# Capacity of a channel that inserts random bits: an upper bound proved in Lean

## Problem

A channel passes on each bit that is sent, and after each, independently with probability 1/8, inserts one uniformly random bit. The receiver isn't told which bits were inserted. The number is the capacity in bits per bit sent: the limit of the greatest mutual information between n input bits and the output, divided by n.

## Result

The exact value is at most 0.601794791030. This result is probabilistic: some of the numerical facts use random numbers, and the proof shows that the chance of a false bound passing is at most 10⁻⁹.

## The claim in Lean 4

```lean
import Mathlib

namespace Problem

noncomputable section

/-- The probability of receiving the second word when the first is sent. -/
def channel : List Bool → List Bool → ℝ
  | [], y => if y = [] then 1 else 0
  | _ :: _, [] => 0
  | a :: x, b :: y =>
    if a = b then 7 / 8 * channel x y + (if y = [] then 0 else 1 / 16 * channel x y.tail) else 0

/-- The mutual information between an input with law `p` and the output, which has `m ≤ 2 * n` bits. -/
def information (n : ℕ) (p : (Fin n → Bool) → ℝ) : ℝ :=
  ∑ m ∈ Finset.range (2 * n + 1), ∑ y : Fin m → Bool,
    let W := fun x : Fin n → Bool => channel (List.ofFn x) (List.ofFn y)
    ∑ x, p x * W x * Real.logb 2 (W x / ∑ x', p x' * W x')

def blockCapacity (n : ℕ) : ℝ := sSup (information n '' stdSimplex ℝ (Fin n → Bool))

end

end Problem

noncomputable def value : ℝ :=
  Filter.limsup (fun n : ℕ => Problem.blockCapacity n / (n : ℝ)) Filter.atTop

def Lower (b : ℝ) : Prop := b ≤ value

def Upper (b : ℝ) : Prop := value ≤ b
```

## Numerical facts

The proof assumes some finite numerical facts, as the proposition `Facts`, with their definitions in the namespace `Numerics`. They were checked in ball arithmetic by a generated program, which isn't shown.

Some assertions are random. `Passes d` says that those hold for a draw `d` of independent uniform numbers, whose law is `Chance.law`. Of them, `Facts` says only that they hold with probability above 10⁻⁹.

## Proof

These are the proof's source modules, each compiled separately. Generated modules, and some other modules and declarations, are left out, often including the final theorem. Some of these lemmas weren't needed in the end, and some belong to baselines or tests with numerical facts of their own. Only the facts behind the result above were checked. Comments that start with `-->` or `/->` are Lean's own output: what is new in the first goal and its hypotheses before the next tactic, apart from very long entries. In them, … is a subterm that hasn't changed since that goal or hypothesis was last shown.

```lean
-- Left out here: 198 repetitive declarations (Word, words, mem_words, …, le_capacity_of_const).
section
namespace Base
open Finset Real Filter
noncomputable section

/-- A one-step inequality may fail on short words. -/
theorem exists_slack {F G : Word → ℝ} {L : ℕ} (le : ∀ s, L ≤ s.length → F s ≤ G s) :
    ∃ U : ℕ → ℝ, (∀ n, 0 ≤ U n) ∧ ∀ s, F s + U (s.length + 1) ≤ G s + U s.length := by
  refine ⟨fun n => (L - n : ℕ) * ∑ s ∈ wordsLt L, |F s - G s|, fun _ => by positivity, fun s => ?_⟩
  --> s : Word
  --> ⊢ F s + (fun n => ↑(L - n) * ∑ s ∈ wordsLt L, |F s - G s|) (List.length s + 1) ≤ G s + (fun n => ↑(L - n) * ∑ s ∈ wordsLt L, |F s - G s|) (List.length s)
  rcases le_or_gt L s.length with h | h
  --> h : L ≤ List.length s
  · simp [h, le, Nat.le_succ_of_le h]
  --> h : List.length s < L
  have := single_le_sum (fun s _ => abs_nonneg (F s - G s)) (mem_wordsLt.2 h)
  --> this : |F s - G s| ≤ ∑ x ∈ wordsLt L, |F x - G x|
  simp only [show L - s.length = L - (s.length + 1) + 1 by omega, Nat.cast_succ]
  --> ⊢ F s + ↑(L - (List.length s + 1)) * ∑ s ∈ wordsLt L, |F s - G s| ≤ G s + (↑(L - (List.length s + 1)) + 1) * ∑ s ∈ wordsLt L, |F s - G s|
  linarith [le_abs_self (F s - G s)]

/-- The sum of `h` over the nonempty suffixes. -/
def sumTails (h : Word → ℝ) : Word → ℝ
  | [] => 0
  | a :: y => h (a :: y) + sumTails h y

theorem W_sumTails (h : Word → ℝ) (c : Bool) (x : Word) : W (sumTails h) (c :: x) =
    W h (c :: x) + W (fun y => h (false :: y) + h (true :: y)) x / 16 + W (sumTails h) x := by
  cases c <;> simp [W_cons, sumTails, W_add] <;> ring

/-- UPPER BOUND from a score `h` per output symbol, an eigenfunction `ψ` and a potential `V`. -/
theorem capacity_le_of_bellman {ψ h V : Word → ℝ} {c P δ B : ℝ} {L : ℕ} (hδ : 0 < δ)
    (hψ : ∀ y, δ ≤ ψ y) (hV : ∀ x, B ≤ V x)
    (kraft : ∀ y, exp (h (false :: y)) * ψ (false :: y) + exp (h (true :: y)) * ψ (true :: y) ≤ exp P * ψ y)
    (step : ∀ b x, L ≤ x.length → amb1 x + V (b :: x) - W h (b :: x)
      - W (fun y => h (false :: y) + h (true :: y)) x / 16 ≤ c + V x) :
    capacity ≤ c + 9 / 8 * P - HZ := by
  obtain ⟨U, U0, hU⟩ := exists_slack fun x hx => max_le (step false x hx) (step true x hx)
  --> U : ℕ → ℝ;  U0 : ∀ (n : ℕ), 0 ≤ U n
  --> hU : ∀ (s : Word), max (amb1 s + V (false :: s) - W h (false :: s) - W (fun y => h (false :: y) + h (true :: y)) s / 16) (amb1 s + V (true :: s) - W h (true :: s) - W (fun y => h (false :: y) + h (true :: y)) s / 16) + U (List.length s + 1) ≤ c + V s + U (List.length s)
  simp only [max_add, max_le_iff] at hU
  --> hU : ∀ (s : Word), … - … + U (List.length s + 1) ≤ c + V s + U (List.length s) ∧ … - … + U (List.length s + 1) ≤ c + V s + U (List.length s)
  have a (m : ℕ) : ∑ y ∈ words m, exp (sumTails h y) * ψ y ≤ exp P ^ m * ψ [] := by
    induction m with
    --> ⊢ ∑ y ∈ words 0, rexp (sumTails h y) * ψ y ≤ rexp P ^ 0 * ψ []
    | zero => simp [sumTails]
    | succ m ih =>
      --> ih : ∑ y ∈ words m, rexp (sumTails h y) * ψ y ≤ rexp P ^ m * ψ []
      --> ⊢ ∑ y ∈ words (m + 1), rexp (sumTails h y) * ψ y ≤ rexp P ^ (m + 1) * ψ []
      grw [sum_words_cons, pow_succ', mul_assoc, ← ih, mul_sum]
      --> ⊢ ∑ w ∈ words m, (rexp (sumTails h (false :: w)) * ψ (false :: w) + rexp (sumTails h (true :: w)) * ψ (true :: w)) ≤ ∑ i ∈ words m, rexp P * (rexp (sumTails h i) * ψ i)
      refine sum_le_sum fun y _ => ?_
      --> y : Word;  x✝ : y ∈ words m
      --> ⊢ rexp (sumTails h (false :: y)) * ψ (false :: y) + rexp (sumTails h (true :: y)) * ψ (true :: y) ≤ rexp P * (rexp (sumTails h y) * ψ y)
      simp only [sumTails, exp_add]
      --> ⊢ rexp (h (false :: y)) * rexp (sumTails h y) * ψ (false :: y) + rexp (h (true :: y)) * rexp (sumTails h y) * ψ (true :: y) ≤ …
      nlinarith [kraft y, exp_pos (sumTails h y)]
  have b (x) : amb x + V x + U x.length - W (sumTails h) x ≤ x.length * c + V [] + U 0 := by
    induction x with
    --> ⊢ amb [] + V [] + U [].length - W (sumTails h) [] ≤ ↑[].length * c + V [] + U 0
    | nil => simp [sumTails]
    | cons b x ih =>
      --> b : Bool;  x : List Bool
      --> ih : amb x + V x + U x.length - W (sumTails h) x ≤ ↑x.length * c + V [] + U 0
      --> ⊢ amb (b :: x) + V (b :: x) + U (b :: x).length - W (sumTails h) (b :: x) ≤ ↑(b :: x).length * c + V [] + U 0
      rw [W_sumTails, amb_cons, List.length_cons, Nat.cast_succ]
      --> ⊢ amb x + amb1 x + V (b :: x) + U (x.length + 1) - (W h (b :: x) + W (fun y => h (false :: y) + h (true :: y)) x / 16 + W (sumTails h) x) ≤ (↑x.length + 1) * c + V [] + U 0
      cases b <;> linarith [(hU x).1, (hU x).2]
  refine capacity_le_of_const (h := sumTails h) (K := ψ [] / δ) (K' := V [] + U 0 - B) (fun m => ?_)
    fun x => by linarith [b x, hV x, U0 x.length]
  --> m : ℕ  ⊢ ∑ y ∈ words m, rexp (sumTails h y) ≤ rexp (↑m * P) * (ψ [] / δ)
  grw [← mul_div_assoc, le_div_iff₀ hδ, exp_nat_mul, ← a, sum_mul]
  --> ⊢ ∑ i ∈ words m, rexp (sumTails h i) * δ ≤ ∑ y ∈ words m, rexp (sumTails h y) * ψ y
  gcongr; /-> i : Word;  a✝ : i ∈ words m  ⊢ δ ≤ ψ i -/ apply hψ

/-- `p (c :: s)` is the probability of sending `c` after the history `s`. -/
structure IsRule (p : Word → ℝ) : Prop where
  nonneg : ∀ c s, 0 ≤ p (c :: s)
  total : ∀ s, p (false :: s) + p (true :: s) = 1

/-- The probability of sending the second word (first symbol first) after the history `s`. -/
def chain (p : Word → ℝ) (s : Word) : Word → ℝ
  | [] => 1
  | c :: x => p (c :: s) * chain p (c :: s) x

/-- The law of the output of `n` more symbols, times the probability of the latest one. -/
def after (p : Word → ℝ) (n : ℕ) (s y : Word) : ℝ := p s * out n (chain p s) y

variable {p V f g : Word → ℝ}

theorem IsRule.law (hp : IsRule p) (n : ℕ) (s : Word) : IsLaw n (chain p s) := by
  constructor
  --> ⊢ ∀ x ∈ words n, 0 ≤ chain p s x
  · rintro x -
    --> x : Word
    induction x generalizing s <;> simp [chain, mul_nonneg, hp.1, *]
  --> ⊢ ∑ x ∈ words n, chain p s x = 1
  · induction n generalizing s <;> simp [chain, sum_words_cons, sum_add_distrib, ← mul_sum, hp.2, *]

theorem IsRule.meas (hp : IsRule p) (n : ℕ) (c : Bool) (s : Word) : Meas (after p n (c :: s)) :=
  (hp.law n _).meas_out.mul (hp.1 c s)

theorem IsRule.mass_after (hp : IsRule p) (n : ℕ) (s : Word) : mass (after p n s) = p s :=
  (mass_mul _ _).trans (by rw [(hp.law n s).mass_out, mul_one])

theorem out_chain_zero (p : Word → ℝ) (s : Word) : out 0 (chain p s) = ker [] := by
  ext; /-> ⊢ out 0 (chain p s) x✝ = ker [] x✝ -/ simp [out, chain]

theorem out_chain_succ (p : Word → ℝ) (n : ℕ) (s : Word) : out (n + 1) (chain p s) =
    fun y => send false (after p n (false :: s)) y + send true (after p n (true :: s)) y := by
  have this (c y) : send c (after p n (c :: s)) y = ∑ x ∈ words n, chain p s (c :: x) * ker (c :: x) y := by
    rcases y with _ | ⟨_ | _, _ | ⟨_ | _, y⟩⟩ <;> cases c <;>
      simp [after, out, chain, ker_cons, send, mul_sum, ← sum_add_distrib] <;> congr <;> ext <;> ring
  ext
  --> ⊢ out (n + 1) (chain p s) x✝ = send false (after p n (false :: s)) x✝ + send true (after p n (true :: s)) x✝
  rw [out, sum_words_cons, sum_add_distrib, this, this]

theorem Meas.append (hf : Meas f) (u : Word) : Meas fun y => f (u ++ y) := by
  induction u generalizing f with
  --> ⊢ Meas fun y => f ([] ++ y)
  | nil => exact hf
  --> a : Bool;  u : List Bool;  ih : ∀ {f : Word → ℝ}, Meas f → Meas fun y => f (u ++ y)
  --> ⊢ Meas fun y => f (a :: u ++ y)
  | cons a u ih => exact ih (hf.cons a)

theorem ovl_le_sum (m : ℕ) (hf : Meas f) (hg : Meas g) (long : ∀ y, y.length < m → g y = 0) {F G : Word → ℝ}
    (a : ∀ u ∈ words m, mass (fun y => f (u ++ y)) ≤ F u) (b : ∀ u ∈ words m, mass (fun y => g (u ++ y)) ≤ G u) :
    ovl f g ≤ ∑ u ∈ words m, h2 (F u) (G u) := by
  induction m generalizing f g F G with
  --> long : ∀ (y : Word), List.length y < 0 → g y = 0;  a : ∀ u ∈ words 0, (mass fun y => f (u ++ y)) ≤ F u
  --> b : ∀ u ∈ words 0, (mass fun y => g (u ++ y)) ≤ G u  ⊢ ovl f g ≤ ∑ u ∈ words 0, h2 (F u) (G u)
  | zero => simpa using ovl_le hf hg (a [] (by simp)) (b [] (by simp))
  | succ m ih =>
    --> ih : ∀ {f g : Word → ℝ}, Meas f → Meas g → (∀ (y : Word), List.length y < m → g y = 0) → ∀ {F G : Word → ℝ}, (∀ u ∈ words m, (mass fun y => f (u ++ y)) ≤ F u) → (∀ u ∈ words m, (mass fun y => g (u ++ y)) ≤ G u) → ovl f g ≤ ∑ u ∈ words m, h2 (F u) (G u)
    --> long : ∀ (y : Word), List.length y < m + 1 → g y = 0
    --> a : ∀ u ∈ words (m + 1), (mass fun y => f (u ++ y)) ≤ F u
    --> b : ∀ u ∈ words (m + 1), (mass fun y => g (u ++ y)) ≤ G u
    --> ⊢ ovl f g ≤ ∑ u ∈ words (m + 1), h2 (F u) (G u)
    have this (c) := ih (hf.cons c) (hg.cons c) (fun y h => long _ (by simpa))
      (fun u h => a (c :: u) (by simpa using h)) fun u h => b (c :: u) (by simpa using h)
    --> this : ∀ (c : Bool), (ovl (fun y => f (c :: y)) fun y => g (c :: y)) ≤ ∑ u ∈ words m, h2 (F (c :: u)) (G (c :: u))
    rw [ovl_split hf, long [] (by simp), h2_zero_right, sum_words_cons, sum_add_distrib]
    --> ⊢ ((0 + ovl (fun y => f (false :: y)) fun y => g (false :: y)) + ovl (fun y => f (true :: y)) fun y => g (true :: y)) ≤ ∑ x ∈ words m, h2 (F (false :: x)) (G (false :: x)) + ∑ x ∈ words m, h2 (F (true :: x)) (G (true :: x))
    linarith [this false, this true]

/-- LOWER BOUND from an input rule `p`, a potential `V` and a bound `T s` on H(X₁, Z₁ | Y, history s). -/
theorem IsRule.le_capacity (hp : IsRule p) {T : Word → ℝ} {c B : ℝ} {L m : ℕ} (hV : ∀ s, V s ≤ B)
    (hT : ∀ n ≥ m, ∀ s, ∑ a, ∑ b, tie b (after p n (a :: s)) (after p n ((a ^^ b) :: s)) ≤ T s)
    (step : ∀ s, L ≤ s.length →
      c + V s + T s ≤ amb1 s + ∑ a, (negMulLog (p (a :: s)) + p (a :: s) * V (a :: s))) :
    c ≤ capacity := by
  obtain ⟨U, U0, hU⟩ := exists_slack step
  --> U : ℕ → ℝ;  U0 : ∀ (n : ℕ), 0 ≤ U n
  --> hU : ∀ (s : Word), c + V s + T s + U (List.length s + 1) ≤ amb1 s + ∑ a, ((p (a :: s)).negMulLog + p (a :: s) * V (a :: s)) + U (List.length s)
  have (n : ℕ) (hn : m ≤ n) (s) : (n - m) * (c + HZ) + amb s + V s - U s.length - B ≤
      ent (out n (chain p s)) + ∑ x ∈ words n, chain p s x * amb (x.reverse ++ s) := by
    induction n, hn using Nat.le_induction generalizing s with
    | base =>
      --> ⊢ (↑m - ↑m) * (c + HZ) + amb s + V s - U (List.length s) - B ≤ ent (out m (chain p s)) + ∑ x ∈ words m, …
      have l := hp.law m s
      --> l : IsLaw m (chain p s)
      have (x : Word) : amb s ≤ amb (x ++ s) := by
        induction x <;> simp [amb_cons, le_add_of_le_of_nonneg, amb1_nonneg, *]
      linarith [ent_nonneg l.meas_out l.mass_out.le, l.le_sum fun x _ => this x.reverse, hV s, U0 s.length]
    | succ n hn ih =>
      --> ih : ∀ (s : Word), (↑n - ↑m) * (c + HZ) + amb s + V s - U (List.length s) - B ≤ ent (out n (chain p s)) + ∑ x ∈ words n, chain p s x * amb (List.reverse x ++ s)
      --> ⊢ (↑(n + 1) - ↑m) * (c + HZ) + amb s + V s - U (List.length s) - B ≤ ent (out (n + 1) (chain p s)) + ∑ x ∈ words (n + 1), …
      have i (a) := mul_le_mul_of_nonneg_left (ih (a :: s)) (hp.1 a s)
      --> i : ∀ (a : Bool), p (a :: s) * ((↑n - ↑m) * (c + HZ) + amb (a :: s) + V (a :: s) - U (a :: s).length - B) ≤ p (a :: s) * (ent (out n (chain p (a :: s))) + ∑ x ∈ words n, chain p (a :: s) x * amb (List.reverse x ++ a :: s))
      have e (s) : ent (after p n s) = _ := ent_mul (hp.law n s).meas_out _
      --> e : ∀ (s : Word), ent (after p n s) = mass (out n (chain p s)) * (p s).negMulLog + p s * ent (out n (chain p s))
      have t := hT n hn s
      --> t : ∑ a, ∑ b, tie b (after p n (a :: s)) (after p n ((a ^^ b) :: s)) ≤ T s
      have u := hU s
      --> u : c + V s + T s + U (List.length s + 1) ≤ amb1 s + ∑ a, ((p (a :: s)).negMulLog + p (a :: s) * V (a :: s)) + U (List.length s)
      rw [out_chain_succ, ent_send_add (hp.meas ..) (hp.meas ..)]
      --> ⊢ … ≤ ent (after p n (false :: s)) + ent (after p n (true :: s)) + (mass (after p n (false :: s)) + mass (after p n (true :: s))) * HZ - (tie false (after p n (false :: s)) (after p n (false :: s)) + tie true (after p n (false :: s)) (after p n (true :: s)) + tie false (after p n (true :: s)) (after p n (true :: s)) + tie true (after p n (true :: s)) (after p n (false :: s))) + …
      simp only [e, hp.mass_after, (hp.law _ _).mass_out, sum_words_cons, sum_add_distrib, chain, mul_assoc,
        ← mul_sum, List.reverse_cons, List.append_assoc, List.singleton_append, amb_cons, Nat.cast_succ,
        Fintype.sum_bool, List.length_cons, Bool.xor_self, Bool.xor_false, Bool.false_xor] at i t u ⊢
      --> i : ∀ (a : Bool), p (a :: s) * ((↑n - ↑m) * (c + HZ) + (amb s + amb1 s) + V (a :: s) - U (List.length s + 1) - B) ≤ …
      --> t : tie true (after p n (true :: s)) (after p n (false :: s)) + tie true (after p n (false :: s)) (after p n (true :: s)) + (tie false (after p n (true :: s)) (after p n (true :: s)) + tie false (after p n (false :: s)) (after p n (false :: s))) ≤ T s
      --> u : … ≤ amb1 s + ((p (true :: s)).negMulLog + (p (false :: s)).negMulLog + (p (true :: s) * V (true :: s) + p (false :: s) * V (false :: s))) + U (List.length s)
      --> ⊢ (long)
      linear_combination i false + i true + t + u
        - ((n - m) * (c + HZ) + amb s + amb1 s - U (s.length + 1) - B + HZ) * hp.2 s
  refine le_capacity_of_const (K := m * (c + HZ) + U 0 + B - V []) <|
    (eventually_ge_atTop m).frequently.mono fun n hn => ⟨_, hp.law n [], ?_⟩
  --> n : ℕ;  hn : m ≤ n  ⊢ ↑n * c - (↑m * (c + HZ) + U 0 + B - V []) ≤ info n (chain p [])
  have := this n hn []
  --> this : (↑n - ↑m) * (c + HZ) + amb [] + V [] - U [].length - B ≤ ent (out n (chain p [])) + ∑ x ∈ words n, chain p [] x * amb (List.reverse x ++ [])
  simp only [List.append_nil, amb_reverse, amb_nil, List.length_nil] at this
  --> this : (↑n - ↑m) * (c + HZ) + 0 + V [] - U 0 - B ≤ ent (out n (chain p [])) + ∑ x ∈ words n, chain p [] x * amb x
  rw [info]; /-> ⊢ … ≤ ent (out n (chain p [])) + ∑ x ∈ words n, chain p [] x * amb x - ↑n * HZ -/ linarith

/-- `P s u` bounds the probability that the output after the history `s` starts with `u`. -/
structure PrefixBound (p : Word → ℝ) (m : ℕ) (P : Word → Word → ℝ) : Prop where
  nil : ∀ s, 1 ≤ P s []
  one : ∀ s a, 7 / 8 * p (a :: s) + 1 / 16 ≤ P s [a]
  two : ∀ s a b u, u.length < m → 7 / 8 * (p (a :: s) * P (a :: s) (b :: u))
    + 1 / 16 * (p ((a ^^ b) :: s) * P ((a ^^ b) :: s) u) ≤ P s (a :: b :: u)

variable {m : ℕ} {P : Word → Word → ℝ}

theorem PrefixBound.mass_le (hP : PrefixBound p m P) (hp : IsRule p) (n : ℕ) (s u : Word)
    (hu : u.length ≤ m + 1) (hn : u.length ≤ n) : mass (fun y => out n (chain p s) (u ++ y)) ≤ P s u :=
  match n, u with
  | n, [] => (hp.law n s).mass_out.trans_le (hP.nil s)
  | n + 1, [a] => by
    --> ⊢ (mass fun y => out (n + 1) (chain p s) ([a] ++ y)) ≤ P s [a]
    simp only [out_chain_succ, List.singleton_append]
    --> ⊢ (mass fun y => send false (after p n (false :: s)) (a :: y) + send true (after p n (true :: s)) (a :: y)) ≤ P s [a]
    rw [mass_add (((hp.meas ..).send _).cons _) (((hp.meas ..).send _).cons _)]
    --> ⊢ ((mass fun y => …) + mass fun y => …) ≤ P s [a]
    have := hP.one s a
    --> this : 7 / 8 * p (a :: s) + 1 / 16 ≤ P s [a]
    cases a <;> simp [mass_send_cons (hp.meas ..), hp.mass_after] <;> linarith [hp.2 s]
  | n + 1, a :: b :: u => by
    --> ⊢ (mass fun y => out (n + 1) (chain p s) (a :: b :: u ++ y)) ≤ P s (a :: b :: u)
    simp only [List.length_cons] at hu hn
    --> hu : u.length + 1 + 1 ≤ m + 1;  hn : u.length + 1 + 1 ≤ n + 1
    have := hp.1 a s
    --> this : 0 ≤ p (a :: s)
    have := hp.1 (a ^^ b) s
    --> this : 0 ≤ p ((a ^^ b) :: s)
    grw [← hP.two s a b u (by omega), ← hP.mass_le hp n _ u (by omega) (by omega),
      ← hP.mass_le hp n _ (b :: u) (by simp; omega) (by simp; /-> ⊢ u.length < n -/ omega)]
    --> ⊢ … ≤ 7 / 8 * (p (a :: s) * mass fun y => out n (chain p (a :: s)) (b :: u ++ y)) + 1 / 16 * (p ((a ^^ b) :: s) * mass fun y => out n (chain p ((a ^^ b) :: s)) (u ++ y))
    simp only [← mass_mul]
    --> ⊢ … ≤ (mass fun y => 7 / 8 * (p (a :: s) * …)) + mass fun y => 1 / 16 * (p ((a ^^ b) :: s) * …)
    refine (congrArg mass ?_).trans_le (mass_add (.mul ((hp.meas ..).append _)) (.mul ((hp.meas ..).append _))).le
    --> ⊢ (fun y => …) = fun y => 7 / 8 * after p n (a :: s) (b :: u ++ y) + 1 / 16 * after p n ((a ^^ b) :: s) (u ++ y)
    cases a <;> cases b <;> simp [out_chain_succ, send, add_comm]

theorem PrefixBound.tie_le (hP : PrefixBound p m P) (hp : IsRule p) {n : ℕ} (hn : m + 1 ≤ n)
    (s : Word) (a b c : Bool) : tie b (after p n (a :: s)) (after p n (c :: s)) ≤
    ∑ u ∈ words m, h2 (7 / 8 * (p (a :: s) * P (a :: s) (b :: u))) (1 / 16 * (p (c :: s) * P (c :: s) u)) := by
  have (a u) (h : u.length ≤ m + 1) : mass (fun y => after p n (a :: s) (u ++ y)) ≤ p (a :: s) * P (a :: s) u :=
    (mass_mul ..).trans_le (mul_le_mul_of_nonneg_left (hP.mass_le hp n _ u h (by omega)) (hp.1 ..))
  refine ovl_le_sum m (.mul ((hp.meas ..).cons _)) (.mul (hp.meas ..)) (fun y hy => ?_) (fun u hu => ?_) fun u hu => ?_
  --> y : Word;  hy : List.length y < m  ⊢ 1 / 16 * after p n (c :: s) y = 0
  · rw [after, out, sum_eq_zero, mul_zero, mul_zero]
    --> ⊢ ∀ x ∈ words n, chain p (c :: s) x * ker x y = 0
    exact fun x hx => mul_eq_zero_of_right _ <| ker_eq_zero fun r => by have := r.length; simp at hx; /-> x : Word;  r : Reach x y;  this : List.length x ≤ List.length y ∧ List.length y ≤ 2 * List.length x;  hx : List.length x = n  ⊢ False -/ omega
  --> u : Word;  hu : u ∈ words m
  --> ⊢ (mass fun y => 7 / 8 * after p n (a :: s) (b :: (u ++ y))) ≤ 7 / 8 * (p (a :: s) * P (a :: s) (b :: u))
  · simpa [mass_mul] using this a (b :: u) (by simp [mem_words.1 hu])
  --> u : Word;  hu : u ∈ words m
  --> ⊢ (mass fun y => 1 / 16 * after p n (c :: s) (u ++ y)) ≤ 1 / 16 * (p (c :: s) * P (c :: s) u)
  · simpa [mass_mul] using this c u (by simp [mem_words.1 hu])

end
end Base
end

section -- Base.Linear
/-! The rules with which terms/Solve.lean replaces the proofs of `omega`. Linear identities are tested at one large point. -/

namespace Linear
open Finset

inductive T | var (i : ℕ) | num (k : ℕ) | add (a b : T) | mul (k : ℕ) (a : T) | mulR (k : ℕ) (a : T)

noncomputable def T.at (ρ : ℕ → ℕ) : T → ℕ := T.rec ρ (fun k => k) (fun _ _ a b => Nat.add a b) (fun k _ a => Nat.mul k a) fun k _ a => Nat.mul a k

theorem T.linear (t : T) : ∃ f : ℕ → ℕ, ∃ m, ∀ n > m, ∀ ρ : ℕ → ℕ, ρ 0 = 1 → t.at (fun i => ρ (i + 1)) = ∑ i ∈ range n, f i * ρ i := by
  induction t with
  --> i : ℕ
  --> ⊢ ∃ f m, ∀ n > m, ∀ (ρ : ℕ → ℕ), ρ 0 = 1 → «at» (fun i => ρ (i + 1)) (var i) = ∑ i ∈ range n, f i * ρ i
  | var i => exact ⟨(if · = i + 1 then 1 else 0), i + 1, fun n h ρ _ => by simp [T.at, h]⟩
  --> k : ℕ
  --> ⊢ ∃ f m, ∀ n > m, ∀ (ρ : ℕ → ℕ), ρ 0 = 1 → «at» (fun i => ρ (i + 1)) (num k) = ∑ i ∈ range n, f i * ρ i
  | num k => exact ⟨(if · = 0 then k else 0), 0, fun n h ρ e => by simp [T.at, h, e]⟩
  | add a b x y =>
    --> a b : T
    --> x : ∃ f m, ∀ n > m, ∀ (ρ : ℕ → ℕ), ρ 0 = 1 → «at» (fun i => ρ (i + 1)) a = ∑ i ∈ range n, f i * ρ i
    --> y : ∃ f m, ∀ n > m, ∀ (ρ : ℕ → ℕ), ρ 0 = 1 → «at» (fun i => ρ (i + 1)) b = ∑ i ∈ range n, f i * ρ i
    --> ⊢ ∃ f m, ∀ n > m, ∀ (ρ : ℕ → ℕ), ρ 0 = 1 → «at» (fun i => ρ (i + 1)) (a.add b) = ∑ i ∈ range n, f i * ρ i
    obtain ⟨f, k, x⟩ := x; obtain ⟨g, m, y⟩ := y
    --> f : ℕ → ℕ;  k : ℕ
    --> x : ∀ n > k, ∀ (ρ : ℕ → ℕ), ρ 0 = 1 → «at» (fun i => ρ (i + 1)) a = ∑ i ∈ range n, f i * ρ i
    --> g : ℕ → ℕ;  m : ℕ
    --> y : ∀ n > m, ∀ (ρ : ℕ → ℕ), ρ 0 = 1 → «at» (fun i => ρ (i + 1)) b = ∑ i ∈ range n, g i * ρ i
    exact ⟨fun i => f i + g i, k + m, fun n h ρ e => by simp only [add_mul, sum_add_distrib, ← x n (by omega) ρ e, ← y n (by omega) ρ e]; /-> n : ℕ;  h : n > k + m;  ρ : ℕ → ℕ;  e : ρ 0 = 1  ⊢ «at» (fun i => ρ (i + 1)) (a.add b) = «at» (fun i => ρ (i + 1)) a + «at» (fun i => ρ (i + 1)) b -/ rfl⟩
  | mul k a x | mulR k a x =>
    obtain ⟨f, m, x⟩ := x
    exact ⟨(k * f ·), m, fun n h ρ e => by simp only [mul_assoc, ← mul_sum, ← x n h ρ e]; first | rfl | exact Nat.mul_comm ..⟩

def point (i : ℕ) := Nat.shiftLeft (nat_lit 1) (Nat.mul (nat_lit 256) i.succ)

noncomputable def same (a b : T) : Bool :=
  Bool.rec (Nat.beq (a.at point) (b.at point)) false (Nat.ble (point 0) (Nat.add (a.at fun _ => nat_lit 1) (b.at fun _ => nat_lit 1)))

theorem of_same {a b} (h : same a b = true) (ρ) : a.at ρ = b.at ρ := by
  obtain ⟨B, p⟩ : ∃ B : ℕ, point = fun i => B ^ (i + 1) := ⟨_, funext fun i => (Nat.one_shiftLeft _).trans (Nat.pow_mul 2 256 _)⟩
  obtain ⟨l, e⟩ : ¬point 0 ≤ a.at (fun _ => 1) + b.at (fun _ => 1) ∧ a.at point = b.at point := by
    rw [same] at h; generalize c : Nat.ble .. = z at h; cases z; /-> c : (point 0).ble ((T.at (fun x => 1) a).add (T.at (fun x => 1) b)) = false;  h : Bool.rec ((T.at point a).beq (T.at point b)) false false = true -/ exacts [⟨Nat.not_le_of_not_ble_eq_true (ne_true_of_eq_false c), Nat.eq_of_beq_eq_true h⟩, nomatch h]
  --> l : ¬point 0 ≤ T.at (fun x => 1) a + T.at (fun x => 1) b;  e : T.at point a = T.at point b
  obtain ⟨f, k, x⟩ := a.linear; obtain ⟨g, m, y⟩ := b.linear
  --> f : ℕ → ℕ;  k : ℕ
  --> x : ∀ n > k, ∀ (ρ : ℕ → ℕ), ρ 0 = 1 → T.at (fun i => ρ (i + 1)) a = ∑ i ∈ range n, f i * ρ i
  --> g : ℕ → ℕ;  m : ℕ
  --> y : ∀ n > m, ∀ (ρ : ℕ → ℕ), ρ 0 = 1 → T.at (fun i => ρ (i + 1)) b = ∑ i ∈ range n, g i * ρ i
  replace x := x (k + m + 1) (by omega); replace y := y (k + m + 1) (by omega)
  --> x : ∀ (ρ : ℕ → ℕ), ρ 0 = 1 → T.at (fun i => ρ (i + 1)) a = ∑ i ∈ range (k + m + 1), f i * ρ i
  --> y : ∀ (ρ : ℕ → ℕ), ρ 0 = 1 → T.at (fun i => ρ (i + 1)) b = ∑ i ∈ range (k + m + 1), g i * ρ i
  simp only [p, x (fun _ => 1) rfl, y (fun _ => 1) rfl, x (B ^ ·) rfl, y (B ^ ·) rfl, sum_range, ← sum_add_distrib, mul_one, zero_add, pow_one, not_le] at l e
  --> l : ∑ x, (f ↑x + g ↑x) < B;  e : ∑ i, f ↑i * B ^ ↑i = ∑ i, g ↑i * B ^ ↑i
  have lt (i : Fin (k + m + 1)) := (single_le_sum (fun _ _ => Nat.zero_le _) (mem_univ i)).trans_lt l
  --> lt : ∀ (i : Fin (k + m + 1)), f ↑i + g ↑i < B
  have := finFunctionFinEquiv.injective (a₁ := fun i => ⟨f i.1, Nat.lt_of_add_right_lt (lt i)⟩) (a₂ := fun i => ⟨g i, Nat.lt_of_add_left_lt (lt i)⟩) (Fin.ext e)
  --> this : (fun i => ⟨f ↑i, ⋯⟩) = fun i => ⟨g ↑i, ⋯⟩
  refine (x (Nat.casesOn · 1 ρ) rfl).trans (.trans ?_ (y (Nat.casesOn · 1 ρ) rfl).symm)
  --> ⊢ ∑ i ∈ range (k + m + 1), f i * Nat.casesOn i 1 ρ = ∑ i ∈ range (k + m + 1), g i * Nat.casesOn i 1 ρ
  simp only [funext_iff, Fin.ext_iff] at this; /-> this : ∀ (x : Fin (k + m + 1)), f ↑x = g ↑x -/ simp only [sum_range, this]

/-- Written out, so that the kernel unfolds nothing when it compares this with a hypothesis. -/
local macro "value%" ρ:ident t:ident : term => `(@T.rec (fun _ => ℕ) $ρ (fun k => k) (fun _ _ (a b : ℕ) => a + b) (fun k _ (a : ℕ) => k * a) (fun k _ (a : ℕ) => a * k) $t)

theorem step (ρ l r p q s g) (ok : same (.add l (.mul g (.add q (.num (nat_lit 1))))) (.add r (.add (.mul g p) (.add s (.num (nat_lit 1))))) = true)
    (h : @LE.le ℕ _ (value% ρ l) (value% ρ r)) : @LE.le ℕ _ (value% ρ p) (value% ρ q) := by
  have e : l.at ρ + g * (q.at ρ + 1) = r.at ρ + (g * p.at ρ + (s.at ρ + 1)) := of_same ok ρ
  change l.at ρ ≤ r.at ρ at h
  exact Nat.le_of_lt_succ (Nat.lt_of_mul_lt_mul_left (show g * p.at ρ < g * (q.at ρ + 1) by omega))

theorem sub (a b : ℕ) : a - b + b = a ∨ a < b ∧ a - b = 0 := by omega
theorem least (a b : ℕ) : a ≤ b ∧ min a b = a ∨ b < a ∧ min a b = b := by omega
theorem most (a b : ℕ) : a ≤ b ∧ max a b = b ∨ b < a ∧ max a b = a := by omega
theorem mod (a k : ℕ) (h : Nat.ble 1 k = true) : a % k < k := Nat.mod_lt a (Nat.le_of_ble_eq_true h)
theorem mod_pow (a k n : ℕ) (h : Nat.ble 1 k = true) : a % k ^ n < k ^ n := Nat.mod_lt a (Nat.pow_pos (Nat.le_of_ble_eq_true h))

-- Left out here: 20 repetitive declarations (phi, amb_snoc, amb1_snoc, …, le_amb_append).
end Linear
namespace Demo
open Numerics Finset

theorem x_le [ok : Vec.Ok] {i} (h : i < vec_n) : vec_x i ≤ 999 := Nat.le_of_lt_succ (ok.vec_small i h)

theorem f_eq (k) : demo_f k = ∑ j ∈ range vec_n, (k + vec_x j) * vec_y j := rfl

theorem y_succ (i) : vec_y (i + 1) = vec_y i + vec_x (i + 1) := by rw [vec_y]; simp

theorem f_le [Num.Ok] : demo_f 2 ≤ ∑ j ∈ range vec_n, (2 + 999) * vec_y j := by
  simp only [demo_f]
  --> ⊢ ∑ x ∈ range vec_n, (2 + vec_x x) * vec_y x ≤ ∑ j ∈ range vec_n, (2 + 999) * vec_y j
  gcongr with j hj
  --> j : ℕ;  hj : j ∈ range vec_n  ⊢ vec_x j ≤ 999
  exact x_le (mem_range.1 hj)

end Demo
end

section -- Env.Bits
/-! Words as numbers, the latest symbol lowest. `par v m` is the input bit sent `m` steps after the first. -/

namespace Env
open Finset Numerics
noncomputable section
variable {a b c i j k m n r s u v x : ℕ} {f : ℕ → Bool}

def par (v : ℕ) : ℕ → Bool
  | 0 => false
  | m + 1 => par v m ^^ v.testBit m

@[simp] theorem par_zero : par v 0 = false := rfl

theorem par_div : par (v / 2 ^ r) m = (par v r ^^ par v (r + m)) := by
  induction m <;> simp [← add_assoc, par, Nat.testBit_div_two_pow, add_comm _ r, *]

theorem par_succ : par v (m + 1) = (v.testBit 0 ^^ par (v / 2) m) := by
  simp [show par (v / 2) m = _ from par_div (r := 1), add_comm 1, par]

theorem par_mod (h : m ≤ j) : par (v % 2 ^ j) m = par v m := by
  induction m with
  --> h : 0 ≤ j  ⊢ par (v % 2 ^ j) 0 = par v 0
  | zero => rfl
  --> ih : m ≤ j → par (v % 2 ^ j) m = par v m;  h : m + 1 ≤ j  ⊢ par (v % 2 ^ j) (m + 1) = par v (m + 1)
  | succ m ih => simp [par, ih (by omega), show m < j from h]

def num (n : ℕ) (f : ℕ → Bool) : ℕ := ∑ b ∈ range n, 2 ^ b * (f b).toNat

theorem num_succ : num (n + 1) f = Nat.bit (f 0) (num n fun b => f (b + 1)) := by
  simp [num, sum_range_succ', Nat.bit_val, mul_sum, pow_succ', mul_assoc]

@[simp] theorem testBit_num : (num n f).testBit i = (i < n && f i) := by
  induction n generalizing f i with
  --> ⊢ (num 0 f).testBit i = (decide (i < 0) && f i)
  | zero => simp [num]
  --> ih : ∀ {i : ℕ} {f : ℕ → Bool}, (num n f).testBit i = (decide (i < n) && f i)
  --> ⊢ (num (n + 1) f).testBit i = (decide (i < n + 1) && f i)
  | succ n ih => cases i <;> simp [num_succ, Nat.testBit_bit_succ, ih]

theorem num_lt : num n f < 2 ^ n := Nat.lt_pow_two_of_testBit _ fun i h => by simp [h.not_gt]

theorem bit_eq : env_bit x i = (x.testBit i).toNat := (Nat.toNat_testBit ..).symm

theorem le_up (h : 0 < b) : a ≤ b * env_up a b := by
  have := Nat.div_add_mod (b - 1 + a) b; have := Nat.mod_lt (b - 1 + a) h; rw [env_up]; /-> this✝ : b * ((b - 1 + a) / b) + (b - 1 + a) % b = b - 1 + a;  this : (b - 1 + a) % b < b  ⊢ a ≤ b * ((b - 1 + a) / b) -/ omega

theorem h_push : env_push (env_h (v / 2)) (v % 2) = env_h v := by
  rw [env_h.eq_def v]; split <;> simp [*]; rw [env_h]; /-> h✝ : v = 0  ⊢ env_push (if 0 = 0 then 0 else env_push (env_h (0 / 2)) (0 % 2)) 0 = 0 -/ rfl

theorem h_bit : (env_h v).testBit i = (i < 60 && par v (i - 7)) := by
  fun_induction env_h v generalizing i with
  --> ⊢ Nat.testBit 0 i = (decide (i < 60) && par 0 (i - 7))
  | case1 => induction i - 7 <;> simp_all [par]
  | case2 v _ ih =>
    --> h✝ : ¬v = 0;  ih : ∀ {i : ℕ}, (env_h (v / 2)).testBit i = (decide (i < 60) && par (v / 2) (i - 7))
    --> ⊢ (env_push (env_h (v / 2)) (v % 2)).testBit i = (decide (i < 60) && par v (i - 7))
    rw [env_push]
    --> ⊢ (if v % 2 = 0 then 2 * env_h (v / 2) % 1152921504606846976 else 1152921504606846720 - 2 * env_h (v / 2) % 1152921504606846976).testBit i = (decide (i < 60) && par v (i - 7))
    have k (i) : (2 * env_h (v / 2) % 1152921504606846976).testBit i = (i < 60 && par (v / 2) (i - 8)) := by
      rw [show 1152921504606846976 = 2 ^ 60 from rfl, Nat.testBit_mod_two_pow, Nat.testBit_two_pow_mul (i := 1), ih]
      --> ⊢ (decide (i < 60) && (decide (i ≥ 1) && (decide (i - 1 < 60) && par (v / 2) (i - 1 - 7)))) = …
      cases i <;> simp; /-> ⊢ (decide (n✝ + 1 < 60) && (decide (n✝ < 60) && par (v / 2) (n✝ - 7))) = (decide (n✝ + 1 < 60) && par (v / 2) (n✝ - 7)) -/ grind
    have l : _ < 1152921504606846976 := Nat.mod_lt (2 * env_h (v / 2)) (by simp)
    --> l : 2 * env_h (v / 2) % 1152921504606846976 < 1152921504606846976
    generalize 2 * env_h (v / 2) % _ = y at k l
    --> y : ℕ;  k : ∀ (i : ℕ), y.testBit i = (decide (i < 60) && par (v / 2) (i - 8))
    --> l : y < 1152921504606846976
    --> ⊢ (if v % 2 = 0 then y else 1152921504606846720 - y).testBit i = (decide (i < 60) && par v (i - 7))
    have z : y % 2 ^ 8 = 0 := Nat.eq_of_testBit_eq fun i => by
      --> ⊢ (y % 2 ^ 8).testBit i = Nat.testBit 0 i
      rw [Nat.testBit_mod_two_pow]; /-> ⊢ (decide (i < 8) && y.testBit i) = Nat.testBit 0 i -/ simp +contextual [k, Nat.sub_eq_zero_of_le, le_of_lt]
    have p : par v (i - 7) = (8 ≤ i && (v % 2 = 1 ^^ par (v / 2) (i - 8))) := by
      by_cases h : 8 ≤ i
      --> h : 8 ≤ i
      · simp [show i - 7 = i - 8 + 1 by omega, par_succ, h]
      --> h : ¬8 ≤ i
      · simp [show i - 7 = 0 by omega, h]
    split
    --> h✝ : v % 2 = 0  ⊢ y.testBit i = (decide (i < 60) && par v (i - 7))
    · by_cases h : 8 ≤ i <;> simp_all [Nat.sub_eq_zero_of_le, le_of_lt]
    --> h✝ : ¬v % 2 = 0  ⊢ (1152921504606846720 - y).testBit i = (decide (i < 60) && par v (i - 7))
    rw [show 1152921504606846720 - y = 2 ^ 8 * (2 ^ 52 - (y / 2 ^ 8 + 1)) by omega, Nat.testBit_two_pow_mul,
      Nat.testBit_two_pow_sub_succ (by omega), Nat.testBit_div_two_pow, k, p]
    --> ⊢ (decide (i ≥ 8) && (decide (i - 8 < 52) && !(decide (i - 8 + 8 < 60) && par (v / 2) (i - 8 + 8 - 8)))) = (decide (i < 60) && (decide (8 ≤ i) && (decide (v % 2 = 1) ^^ par (v / 2) (i - 8))))
    simp [show v % 2 = 1 by omega]; clear * -; /-> ⊢ (decide (8 ≤ i) && (decide (i - 8 < 52) && (!decide (i - 8 + 8 < 60) || !par (v / 2) (i - 8)))) = (decide (i < 60) && (decide (8 ≤ i) && !par (v / 2) (i - 8))) -/ grind

/-- The bits of the history from `k - 1` on. -/
def win (v k n : ℕ) : ℕ := num n fun b => par v (k + b - 8)

theorem win_cut (h : a + b ≤ n) : win v k n / 2 ^ a % 2 ^ b = win v (k + a) b :=
  Nat.eq_of_testBit_eq fun i => by simp [win, Nat.testBit_div_two_pow]; /-> ⊢ (decide (i < b) && (decide (i + a < n) && par v (k + (i + a) - 8))) = (decide (i < b) && par v (k + a + i - 8)) -/ grind

theorem h_cut (h : a + b ≤ 60) : env_h v / 2 ^ a % 2 ^ b = win v (a + 1) b :=
  Nat.eq_of_testBit_eq fun i => by simp [win, Nat.testBit_div_two_pow, h_bit]; /-> ⊢ (decide (i < b) && (decide (i + a < 60) && par v (i + a - 7))) = (decide (i < b) && par v (a + 1 + i - 8)) -/ grind

theorem h_par (h : m < 53) : env_bit (env_h v) (m + 7) = (par v m).toNat := by
  simp [bit_eq, h_bit, show m + 7 < 60 by omega]

theorem win_mod (h : k + n ≤ j + 9) : win (v % 2 ^ j) k n = win v k n :=
  Nat.eq_of_testBit_eq fun i => by by_cases l : i < n <;> simp (disch := omega) [win, l, par_mod]

theorem tilt_succ : env_tilt a v (n + 1) = env_den a v * env_tilt a (v / 2) n := by
  unfold env_tilt; split
  --> h✝ : a = 0  ⊢ env_pot v (n + 1) = env_den a v * env_pot (v / 2) n
  · rw [env_pot]; /-> ⊢ (if n + 1 = 0 then 1 else env_den 0 v * env_pot (v / 2) (n + 1 - 1)) = env_den a v * env_pot (v / 2) n -/ simp [*]
  --> h✝ : ¬a = 0  ⊢ env_two (2 * (n + 1)) = env_den a v * env_two (2 * n)
  · simp [env_two, env_den, pow_mul, pow_succ', *]

theorem tilt_eq : env_tilt a v n = ∏ i ∈ range n, env_den a (v.testBit i).toNat := by
  induction n generalizing v with
  --> ⊢ env_tilt a v 0 = ∏ i ∈ range 0, env_den a (v.testBit i).toNat
  | zero => rw [env_tilt, env_pot]; /-> ⊢ (if a = 0 then if 0 = 0 then 1 else env_den 0 v * env_pot (v / 2) (0 - 1) else env_two (2 * 0)) = … -/ simp [env_two]
  --> ih : ∀ {v : ℕ}, env_tilt a v n = ∏ i ∈ range n, env_den a (v.testBit i).toNat
  --> ⊢ env_tilt a v (n + 1) = ∏ i ∈ range (n + 1), env_den a (v.testBit i).toNat
  | succ n ih => rw [tilt_succ, ih, prod_range_succ', Nat.toNat_testBit v 0]; /-> ⊢ env_den a v * ∏ i ∈ range n, env_den a ((v / 2).testBit i).toNat = (∏ k ∈ range n, env_den a (v.testBit (k + 1)).toNat) * env_den a (v / 2 ^ 0 % 2) -/ simp [Nat.testBit_succ, env_den, mul_comm]

theorem tilt_pos : 0 < env_tilt a v n := by rw [tilt_eq]; unfold env_den; /-> ⊢ 0 < ∏ i ∈ range n, if a = 0 ∧ (v.testBit i).toNat % 2 = 0 then 3 else 4 -/ positivity

theorem tilt_mod : env_tilt a (v % 2 ^ n) n = env_tilt a v n := by
  simp only [tilt_eq]; /-> ⊢ ∏ i ∈ range n, env_den a ((v % 2 ^ n).testBit i).toNat = ∏ i ∈ range n, env_den a (v.testBit i).toNat -/ exact prod_congr rfl (by simp +contextual)

/-- The words that continue `v` by `r` symbols. -/
def below (r v : ℕ) : Finset ℕ := Ico (2 ^ r * v) (2 ^ r * (v + 1))

@[simp] theorem mem_below : u ∈ below r v ↔ u / 2 ^ r = v := by
  rw [below, mem_Ico, mul_comm, ← Nat.le_div_iff_mul_le (by positivity), mul_comm, ← Nat.div_lt_iff_lt_mul (by positivity)]; /-> ⊢ v ≤ u / 2 ^ r ∧ u / 2 ^ r < v + 1 ↔ u / 2 ^ r = v -/ omega

@[simp] theorem below_zero : below 0 v = {v} := by simp [below]

theorem sum_below {M} [AddCommMonoid M] (f : ℕ → M) : ∑ u ∈ below r v, f u = ∑ u ∈ range (2 ^ r), f (2 ^ r * v + u) := by
  simp [below, sum_Ico_eq_sum_range, mul_add]

theorem sum_below_add {M} [AddCommMonoid M] (f : ℕ → M) : ∑ u ∈ below (r + s) v, f u = ∑ w ∈ below s v, ∑ u ∈ below r w, f u := by
  rw [← sum_biUnion fun _ _ _ _ h => disjoint_left.2 (by simp +contextual [h])]
  --> ⊢ ∑ u ∈ below (r + s) v, f u = ∑ x ∈ (below s v).biUnion (below r), f x
  congr 1; ext; /-> ⊢ a✝ ∈ below (r + s) v ↔ a✝ ∈ (below s v).biUnion (below r) -/ simp [pow_add, Nat.div_div_eq_div_mul]

theorem sum_below_succ {M} [AddCommMonoid M] (f : ℕ → M) :
    ∑ u ∈ below (r + 1) v, f u = ∑ c ∈ range 2, ∑ u ∈ below r (2 * v + c), f u := by rw [sum_below_add, sum_below]; /-> ⊢ ∑ u ∈ range (2 ^ 1), ∑ u ∈ below r (2 ^ 1 * v + u), f u = ∑ c ∈ range 2, ∑ u ∈ below r (2 * v + c), f u -/ rfl

variable [ok : Ends.Ok]

theorem lg_eq (h : n < env_ends + 3) (l : x < 2 ^ n) : env_lg (2 ^ n + x) = n := ok.env_logs.2.2 n h x l

theorem low_eq (h : n < env_ends + 3) (l : x < 2 ^ n) : env_low (2 ^ n + x) = x := by simp [env_low, lg_eq h l, env_two]

theorem key_spec (h : s / 2 ≤ env_ends) :
    env_site (env_key x s) = s ∧ env_bits (env_key x s) = 2 * (x / 2 % 2 ^ (s / 2)) ∧ env_key x s < 2 ^ (s / 2 + 2) := by
  have l := Nat.mod_lt (x / 2) (Nat.two_pow_pos (s / 2))
  --> l : x / 2 % 2 ^ (s / 2) < 2 ^ (s / 2)
  have e : env_key x s = 2 * (2 ^ (s / 2) + x / 2 % 2 ^ (s / 2)) + s % 2 := rfl
  rw [env_site, env_bits, show env_key x s / 2 = 2 ^ (s / 2) + x / 2 % 2 ^ (s / 2) by omega, lg_eq (by omega) l, low_eq (by omega) l, pow_add]
  --> ⊢ 2 * (s / 2) + env_key x s % 2 = s ∧ 2 * (x / 2 % 2 ^ (s / 2)) = 2 * (x / 2 % 2 ^ (s / 2)) ∧ env_key x s < 2 ^ (s / 2) * 2 ^ 2
  omega

end
end Env
end

section -- Env.Charge
/-! What R2 estimates. -/

namespace Env
open Finset Base Numerics
noncomputable section

def kind : Word → ℕ
  | [] => 8
  | c :: w => env_move (kind w) c.toNat / 65536 % 256

def omN : Word → ℕ
  | [] => 1
  | c :: w => env_move (kind w) c.toNat / 4294967296 * omN w

def ramp (f : Word → ℝ) (t i : ℕ) (w : Word) : ℝ :=
  (if t = 0 then 1 else (omN w : ℝ) / 3072 ^ w.length) * r2_slope w.length t i * max (f w - r2_from w.length t i) 0

def charge (f : Word → ℝ) : ℝ := ∑ w ∈ wordsLt r2_N, ∑ t ∈ range 2, ∑ i ∈ range r2_ramps, ramp f t i w

end
end Env
end

section -- Env.Sim
/-! The automaton. A state `q` is `256 * lag + kind`; with the word read so far, it determines a state `node v q` of the data. -/

namespace Env
open Finset Base Numerics
noncomputable section
variable {a b c e f i j k n q r s t u v x T : ℕ} {Φ Ψ : ℕ → ℕ}

def Valid (q : ℕ) : Prop := q % 256 < env_kinds ∧ (8 ≤ q % 256 → q < 256)

def cls (q : ℕ) : ℕ := env_class (q % 256)

def node (v q : ℕ) : ℕ := env_abs (128 * min (q / 256) 15 + win v (q / 256 + 2) 7) (q % 256)

/-- `e` is an edge of `a` for the symbol `c`, where `x = 2 * a + c`. -/
def Edge (x e : ℕ) : Prop := ∃ i < env_first (x + 1) - env_first x, env_edge (env_first x + i) = e

def edges (x : ℕ) (f : ℕ → ℕ) : ℕ :=
  ∑ i ∈ range (env_first (x + 1) - env_first x), env_edge (env_first x + i) / 4294967296 * f (env_edge (env_first x + i))

def next (q e : ℕ) : ℕ := 256 * (q / 256) + e / 65536 % 65536 - 256

/-- From values at `v` to values at its parent. -/
def pull (v : ℕ) (Φ : ℕ → ℕ) (q : ℕ) : ℕ := edges (2 * node (v / 2) q + v % 2) fun e => Φ (next q e)

/-- The weight of all paths from a state at `v / 2 ^ (T + j)` to the word `v`. -/
def paths (t T v : ℕ) : ℕ → ℕ → ℕ
  | 0 => fun q => env_N t T (2 ^ T + v % 2 ^ T) (node (v / 2 ^ T) q)
  | j + 1 => pull (v / 2 ^ (T + j)) (paths t T v j)

structure Pair (t q s : ℕ) : Prop where
  left : Valid q
  right : Valid s
  le : cls q ≤ t
  eq : cls s = t + 1

/-- The maximum `x` includes `a`. -/
def Over (x a : ℕ) : Prop := x < env_size ∧ env_covers 3 x a ≠ 0

theorem edges_mono (h : ∀ e, Edge x e → Φ e ≤ Ψ e) : edges x Φ ≤ edges x Ψ :=
  sum_le_sum fun i hi => Nat.mul_le_mul_left _ (h _ ⟨i, mem_range.1 hi, rfl⟩)

theorem mul_edges : a * edges x Φ = edges x (a * Φ ·) := by simp only [edges, mul_sum, mul_left_comm a]

theorem edges_mul : edges x Φ * a = edges x (Φ · * a) := by simp only [edges, sum_mul, mul_assoc]

theorem sum_edges (S : Finset ℕ) (f : ℕ → ℕ → ℕ) : ∑ u ∈ S, edges x (f u) = edges x fun e => ∑ u ∈ S, f u e := by
  simp only [edges, mul_sum]; /-> ⊢ ∑ u ∈ S, ∑ i ∈ range (env_first (x + 1) - env_first x), env_edge (env_first x + i) / 4294967296 * f u (env_edge (env_first x + i)) = ∑ x_1 ∈ range (env_first (x + 1) - env_first x), ∑ i ∈ S, env_edge (env_first x + x_1) / 4294967296 * f i (env_edge (env_first x + x_1)) -/ exact sum_comm

theorem state_eq (h : q / 256 < 53) : env_state (env_h v) q = node v q := by
  rw [node, ← h_cut (a := q / 256 + 1) (by omega)]; /-> ⊢ env_state (env_h v) q = env_abs (128 * min (q / 256) 15 + env_h v / 2 ^ (q / 256 + 1) % 2 ^ 7) (q % 256) -/ rfl

theorem paths_succ (hc : c < 2) (h : u ∈ below (T + j) (2 * v + c)) :
    paths t T u (j + 1) q = edges (2 * node v q + c) fun e => paths t T u j (next q e) := by
  rw [paths, pull, mem_below.1 h]; /-> ⊢ (edges (2 * node ((2 * v + c) / 2) q + (2 * v + c) % 2) fun e => paths t T u j (next q e)) = … -/ congr <;> omega

theorem new_eq {l} (h : i + n ≤ 11) : env_new (min l 16 + 1) (win (v / 2) l 11) (v % 2) i n = win v (l + i + 1) n :=
  sum_congr rfl fun b hb => congrArg (2 ^ b * ·) <| by
    --> ⊢ (if min l 16 + 1 + i + b < 9 then 0 else (env_bit (win (v / 2) l 11) (i + b) + v % 2) % 2) = ((fun b => par v (l + i + 1 + b - 8)) b).toNat
    simp only []; split
    --> h✝ : min l 16 + 1 + i + b < 9  ⊢ 0 = (par v (l + i + 1 + b - 8)).toNat
    · rw [show l + i + 1 + b - 8 = 0 by omega]; /-> ⊢ 0 = (par v 0).toNat -/ rfl
    --> h✝ : ¬min l 16 + 1 + i + b < 9
    --> ⊢ (env_bit (win (v / 2) l 11) (i + b) + v % 2) % 2 = (par v (l + i + 1 + b - 8)).toNat
    rw [show l + i + 1 + b - 8 = l + (i + b) - 8 + 1 by omega, par_succ, bit_eq, win, testBit_num]
    --> ⊢ ((decide (i + b < 11) && par (v / 2) (l + (i + b) - 8)).toNat + v % 2) % 2 = (v.testBit 0 ^^ par (v / 2) (l + (i + b) - 8)).toNat
    grind [Bool.toNat]

theorem Pair.lt (h : Pair t q s) : t < 2 := by have := h.eq; rw [cls, env_class] at this; /-> this : min (s % 256 / 4) 2 = t + 1 -/ omega

variable [ok : Aut.Ok]

theorem node_ok (v q) : node v q < env_real ∧ env_cls (node v q) = cls q ∧ env_kid (node v q) 0 = node v q :=
  ok.env_states _ (by have : win v (q / 256 + 2) 7 < _ := num_lt; omega) _ (by omega)

theorem node_lt : node v q < env_size := (node_ok v q).1.trans_le ok.env_sizes.1

theorem Valid.wrong (h : Valid q) (v) : env_wrong (min (q / 256) 16) (win (v / 2) (q / 256) 11) (q % 256) (v % 2) = 0 := by
  refine (((ok.env_steps _ (num_lt (n := 11)) _ (by omega)).resolve_left (not_not.2 ?_)) _ h.1 _ (by omega)).resolve_left
    (by have := h.2; /-> this : 8 ≤ q % 256 → q < 256  ⊢ ¬(8 ≤ q % 256 ∧ min (q / 256) 16 ≠ 0) -/ omega)
  --> ⊢ (num 11 fun b => par (v / 2) (q / 256 + b - 8)) % 2 ^ (9 - min (q / 256) 16) = 0
  exact Nat.eq_of_testBit_eq fun i => by simp; intros; rw [show q / 256 + i - 8 = 0 by omega]; /-> i : ℕ;  a✝¹ : i < 9 - min (q / 256) 16;  a✝ : i < 11  ⊢ par (v / 2) 0 = false -/ rfl

omit ok in
theorem node_eq : env_abs (128 * min (min (q / 256) 16) 15 + win v (q / 256) 11 / 4 % 128) (q % 256) = node v q := by
  rw [node, ← win_cut (a := 2) (n := 11) (by simp), min_assoc]; /-> ⊢ env_abs (128 * min (q / 256) (min 16 15) + win v (q / 256) 11 / 4 % 128) (q % 256) = env_abs (128 * min (q / 256) 15 + win v (q / 256) 11 / 2 ^ 2 % 2 ^ 7) (q % 256) -/ rfl

theorem Valid.edge (h : Valid q) (he : Edge (2 * node (v / 2) q + v % 2) e) :
    Valid (next q e) ∧ cls (next q e) = cls q ∧ Over (e % 65536) (node v (next q e)) := by
  obtain ⟨i, hi, he⟩ := he
  --> i : ℕ;  hi : i < env_first (2 * node (v / 2) q + v % 2 + 1) - env_first (2 * node (v / 2) q + v % 2)
  --> he : env_edge (env_first (2 * node (v / 2) q + v % 2) + i) = e
  have w := h.wrong v
  --> w : env_wrong (min (q / 256) 16) (win (v / 2) (q / 256) 11) (q % 256) (v % 2) = 0
  simp only [env_wrong, node_eq] at w
  have w := sum_eq_zero_iff.1 (Nat.eq_zero_of_add_eq_zero_right w) i (mem_range.2 hi)
  rw [he, Ne.ite_eq_left_iff (by simp)] at w
  obtain ⟨a, a', b, c, d, f, g⟩ := w
  --> a : e / 65536 % 65536 < 768;  a' : q % 256 < 8 ∨ e / 65536 % 65536 < 512
  --> b : e / 65536 % 65536 % 256 < env_kinds;  c : 1 ≤ min (q / 256) 16 + e / 65536 % 65536 / 256
  --> d : env_class (e / 65536 % 65536 % 256) = env_class (q % 256);  f : e % 65536 < env_size
  --> g : env_covers 3 (e % 65536) (env_abs (128 * min (min (q / 256) 16 + e / 65536 % 65536 / 256 - 1) 15 + env_new (min (q / 256) 16 + 1) (win (v / 2) (q / 256) 11) (v % 2) (e / 65536 % 65536 / 256) 7) (e / 65536 % 65536 % 256)) ≠ 0
  have m : next q e % 256 = e / 65536 % 65536 % 256 := by rw [next]; /-> ⊢ (256 * (q / 256) + e / 65536 % 65536 - 256) % 256 = e / 65536 % 65536 % 256 -/ omega
  have n : next q e / 256 + 1 = q / 256 + e / 65536 % 65536 / 256 := by rw [next]; /-> ⊢ (256 * (q / 256) + e / 65536 % 65536 - 256) / 256 + 1 = q / 256 + e / 65536 % 65536 / 256 -/ omega
  rw [new_eq (by omega), ← n] at g
  --> g : env_covers 3 (e % 65536) (env_abs (… + win v (next q e / 256 + 1 + 1) 7) (e / 65536 % 65536 % 256)) ≠ 0
  refine ⟨⟨by omega, by have := h.2; simp only [env_class] at d; omega⟩, by rwa [cls, m], f, ?_⟩
  --> ⊢ env_covers 3 (e % 65536) (node v (next q e)) ≠ 0
  rw [node, m]; convert g using 5; /-> ⊢ min (next q e / 256) 15 = min (min (q / 256) 16 + e / 65536 % 65536 / 256 - 1) 15 -/ omega

theorem Valid.weight {z o} (h : Valid q) (hk : q % 256 < 8) (hl : 256 ≤ q) (hz : z < 3) (ho : o < 8) (l : 2 ≤ q / 256 + z) :
    ∑ j ∈ range 8, (if env_off j / 8 + z = 2 ∧ 4 * (o / 4) + env_off j % 8 = q % 256 then
      16 * env_T (v % 2) (win v (q / 256 + (z + 6) + 1) 3) o j else 0) ≤
    edges (2 * node (v / 2) q + v % 2) (if · / 65536 % 65536 = 256 * z + o then 1 else 0) := by
  have w := h.wrong v
  --> w : env_wrong (min (q / 256) 16) (win (v / 2) (q / 256) 11) (q % 256) (v % 2) = 0
  simp only [env_wrong, node_eq] at w
  have w := Nat.eq_zero_of_add_eq_zero_left w
  rw [if_neg (by omega)] at w
  have w := sum_eq_zero_iff.1 (sum_eq_zero_iff.1 w z (mem_range.2 hz)) o (mem_range.2 ho)
  rw [if_neg (by omega), Nat.sub_eq_zero_iff_le, new_eq (by omega)] at w
  --> w : (∑ j ∈ range 8, if env_off j / 8 + z = 2 ∧ 4 * (o / 4) + env_off j % 8 = q % 256 then 16 * env_T (v % 2) (win v (q / 256 + (z + 6) + 1) 3) o j else 0) ≤ ∑ x ∈ range (env_first (2 * node (v / 2) q + v % 2 + 1) - env_first (2 * node (v / 2) q + v % 2)), if env_edge (env_first (2 * node (v / 2) q + v % 2) + x) / 65536 % 65536 = 256 * z + o then env_edge (env_first (2 * node (v / 2) q + v % 2) + x) / 4294967296 else 0
  simpa only [edges, mul_boole] using w

theorem Over.le (h : Over x a) (k : ∀ y < env_size, env_cls y = env_cls x → ∀ c < 2, Φ (env_kid y c) ≤ Φ y) :
    env_cls a = env_cls x ∧ Φ a ≤ Φ x := by
  obtain ⟨l, h⟩ := h
  --> l : x < env_size;  h : env_covers 3 x a ≠ 0
  generalize 3 = n at h
  --> n : ℕ;  h : env_covers n x a ≠ 0
  fun_induction env_covers n x a with
  --> k : ∀ y < env_size, env_cls y = env_cls a → ∀ c < 2, Φ (env_kid y c) ≤ Φ y;  l : a < env_size
  --> h : 1 ≠ 0  ⊢ env_cls a = env_cls a ∧ Φ a ≤ Φ a
  | case1 => simp
  --> h✝ : ¬x✝ = a;  k : ∀ y < env_size, env_cls y = env_cls x✝ → ∀ c < 2, Φ (env_kid y c) ≤ Φ y
  --> l : x✝ < env_size;  h : 0 ≠ 0  ⊢ env_cls a = env_cls x✝ ∧ Φ a ≤ Φ x✝
  | case2 => simp at h
  | case3 n x _ _ i0 i1 =>
    --> h✝¹ : ¬x = a;  h✝ : ¬n = 0
    --> i0 : (∀ y < env_size, env_cls y = env_cls (env_kid x 0) → ∀ c < 2, Φ (env_kid y c) ≤ Φ y) → env_kid x 0 < env_size → env_covers (n - 1) (env_kid x 0) a ≠ 0 → env_cls a = env_cls (env_kid x 0) ∧ Φ a ≤ Φ (env_kid x 0)
    --> i1 : (∀ y < env_size, env_cls y = env_cls (env_kid x 1) → ∀ c < 2, Φ (env_kid y c) ≤ Φ y) → env_kid x 1 < env_size → env_covers (n - 1) (env_kid x 1) a ≠ 0 → env_cls a = env_cls (env_kid x 1) ∧ Φ a ≤ Φ (env_kid x 1)
    --> h : env_covers (n - 1) (env_kid x 0) a + env_covers (n - 1) (env_kid x 1) a ≠ 0
    have s (c hc) := And.intro (ok.env_kids x l c hc) (k x l rfl c hc)
    --> s : ∀ c < 2, (env_kid x c < env_size ∧ env_cls (env_kid x c) = env_cls x) ∧ Φ (env_kid x c) ≤ Φ x
    have := s 0 (by simp); have := s 1 (by simp); /-> this✝ : (env_kid x 0 < env_size ∧ env_cls (env_kid x 0) = env_cls x) ∧ Φ (env_kid x 0) ≤ Φ x;  this : (env_kid x 1 < env_size ∧ env_cls (env_kid x 1) = env_cls x) ∧ Φ (env_kid x 1) ≤ Φ x -/ grind

theorem Over.cls (h : Over x a) : env_cls a = env_cls x := (h.le (Φ := 0) (by simp)).1

theorem paired (ha : a < env_size) (hb : b < env_size) (h : env_cls a < env_cls b) (j) :
    (∀ c < 2, env_V j (env_kid a c) b ≤ env_V j a b ∧ env_V j a (env_kid b c) ≤ env_V j a b) ∧
      (env_real ≤ max a b ∨ env_pairs (min j (env_J + 1)) a b ≤ env_V j a b) := by
  have e : env_V (min j (env_J + 1)) = env_V j := by unfold env_V; rw [show min (min j (env_J + 1)) env_J = min j env_J by omega]
  simpa only [e, max_le_iff] using (ok.env_paired (min j (env_J + 1)) (by omega) a ha b hb).resolve_left h.not_ge

namespace Pair
variable (h : Pair t q s)
include h

theorem edge (hc : c < 2) (he : Edge (2 * node v q + c) e) (hf : Edge (2 * node v s + c) f) : Pair t (next q e) (next s f) ∧
    ∀ j, env_V j (node (2 * v + c) (next q e)) (node (2 * v + c) (next s f)) ≤ env_V j (e % 65536) (f % 65536) := by
  obtain ⟨u, rfl, rfl⟩ : ∃ u, v = u / 2 ∧ c = u % 2 := ⟨2 * v + c, by omega⟩
  --> ⊢ Pair t (next q e) (next s f) ∧ ∀ (j : ℕ), env_V j (node (2 * (u / 2) + u % 2) (next q e)) (node (2 * (u / 2) + u % 2) (next s f)) ≤ env_V j (e % 65536) (f % 65536)
  obtain ⟨a, a', A⟩ := h.1.edge he
  --> a : Valid (next q e);  a' : cls (next q e) = cls q;  A : Over (e % 65536) (node u (next q e))
  obtain ⟨b, b', B⟩ := h.2.edge hf
  --> b : Valid (next s f);  b' : cls (next s f) = cls s;  B : Over (f % 65536) (node u (next s f))
  have := h.le; have := h.eq; have x := A.cls; have y := B.cls; have := node_ok u (next q e); have := node_ok u (next s f)
  --> this✝² : cls q ≤ t;  this✝¹ : cls s = t + 1;  x : env_cls (node u (next q e)) = env_cls (e % 65536)
  --> y : env_cls (node u (next s f)) = env_cls (f % 65536)
  --> this✝ : node u (next q e) < env_real ∧ env_cls (node u (next q e)) = cls (next q e) ∧ env_kid (node u (next q e)) 0 = node u (next q e)
  --> this : node u (next s f) < env_real ∧ env_cls (node u (next s f)) = cls (next s f) ∧ env_kid (node u (next s f)) 0 = node u (next s f)
  refine ⟨⟨a, b, by omega, by omega⟩, fun j => ?_⟩
  --> j : ℕ
  rw [Nat.div_add_mod]
  --> ⊢ env_V j (node u (next q e)) (node u (next s f)) ≤ env_V j (e % 65536) (f % 65536)
  have p := (A.le (Φ := (env_V j · (node u (next s f)))) fun y l _ c hc => ((paired l node_lt (by omega) j).1 c hc).1).2
  --> p : env_V j (node u (next q e)) (node u (next s f)) ≤ env_V j (e % 65536) (node u (next s f))
  have r := (B.le (Φ := env_V j (e % 65536)) fun y l _ c hc => ((paired A.1 l (by omega) j).1 c hc).2).2
  --> r : env_V j (e % 65536) (node u (next s f)) ≤ env_V j (e % 65536) (f % 65536)
  exact p.trans r

theorem pairs (v j) : env_pairs (min j (env_J + 1)) (node v q) (node v s) ≤ env_V j (node v q) (node v s) := by
  have := h.le; have := h.eq; have := node_ok v q; have := node_ok v s
  --> this✝² : cls q ≤ t;  this✝¹ : cls s = t + 1
  --> this✝ : node v q < env_real ∧ env_cls (node v q) = cls q ∧ env_kid (node v q) 0 = node v q
  --> this : node v s < env_real ∧ env_cls (node v s) = cls s ∧ env_kid (node v s) 0 = node v s
  exact (paired node_lt node_lt (by omega) j).2.resolve_left (by omega)

theorem V_zero (v) : env_N t env_ends 1 (node v q) * env_N t env_ends 1 (node v s) ≤ 65536 * env_V 0 (node v q) (node v s) := by
  grw [← h.pairs]; /-> ⊢ … ≤ 65536 * env_pairs (min 0 (env_J + 1)) (node v q) (node v s) -/ simpa [env_pairs, node_ok, h.eq] using le_up (by simp)

theorem V_succ (v j) : ∑ c ∈ range 2, (edges (2 * node v q + c) fun e => edges (2 * node v s + c) fun f => env_V j (e % 65536) (f % 65536)) ≤
    env_rho t * env_V (j + 1) (node v q) (node v s) := by
  grw [← h.pairs]
  --> ⊢ … ≤ env_rho t * env_pairs (min (j + 1) (env_J + 1)) (node v q) (node v s)
  rw [env_pairs, (node_ok v s).2.1, h.eq, Nat.add_min_add_right]
  simp only [Nat.add_sub_cancel, Nat.add_one_ne_zero, if_false]
  refine le_trans ?_ (le_up (by have := h.lt; /-> this : t < 2  ⊢ 0 < env_rho t -/ interval_cases t <;> simp [ok.env_sizes]))
  simp only [sum_range_succ, sum_range_zero, zero_add, add_zero, edges, env_V, mul_sum, Nat.mul_assoc, le_rfl]

theorem N_succ (v) (hT : T ≤ env_ends) (i0 : 0 < i) (hi : i < 2 ^ T) :
    ∑ c ∈ range 2, env_N t T (2 * i + c) (node v q) * env_N t T (2 * i + c) (node v s) ≤ env_N t T i (node v q) * env_N t T i (node v s) := by
  have k (q) := ((ok.env_heaps i (hi.trans_le (Nat.pow_le_pow_right two_pos hT)) T (by omega)).resolve_left hi.not_ge).1.resolve_left
    i0.ne' _ (node_ok v q).1
  --> k : ∀ (q : ℕ), env_joined T i (node v q) = 0
  simp only [env_joined, Ne.ite_eq_left_iff Nat.zero_ne_one, node_ok] at k
  --> k : ∀ (q : ℕ), env_N 0 T (2 * i) (node v q) * env_N 0 T (2 * i) (node v q) + env_N 0 T (2 * i + 1) (node v q) * env_N 0 T (2 * i + 1) (node v q) ≤ env_N 0 T i (node v q) * env_N 0 T i (node v q) ∧ (if cls q = 2 then max (env_N 1 T (2 * i) (node v q)) (env_N 1 T (2 * i + 1) (node v q)) else env_N 1 T (2 * i) (node v q) + env_N 1 T (2 * i + 1) (node v q)) ≤ env_N 1 T i (node v q)
  obtain ⟨a, a'⟩ := k q
  --> a : env_N 0 T (2 * i) (node v q) * env_N 0 T (2 * i) (node v q) + env_N 0 T (2 * i + 1) (node v q) * env_N 0 T (2 * i + 1) (node v q) ≤ env_N 0 T i (node v q) * env_N 0 T i (node v q)
  --> a' : (if cls q = 2 then max (env_N 1 T (2 * i) (node v q)) (env_N 1 T (2 * i + 1) (node v q)) else env_N 1 T (2 * i) (node v q) + env_N 1 T (2 * i + 1) (node v q)) ≤ env_N 1 T i (node v q)
  obtain ⟨b, b'⟩ := k s
  --> b : env_N 0 T (2 * i) (node v s) * env_N 0 T (2 * i) (node v s) + env_N 0 T (2 * i + 1) (node v s) * env_N 0 T (2 * i + 1) (node v s) ≤ env_N 0 T i (node v s) * env_N 0 T i (node v s)
  --> b' : (if cls s = 2 then max (env_N 1 T (2 * i) (node v s)) (env_N 1 T (2 * i + 1) (node v s)) else env_N 1 T (2 * i) (node v s) + env_N 1 T (2 * i + 1) (node v s)) ≤ env_N 1 T i (node v s)
  have := h.lt; have := h.le
  --> this✝ : t < 2;  this : cls q ≤ t
  simp only [sum_range_succ, sum_range_zero, zero_add, add_zero]
  --> ⊢ env_N t T (2 * i) (node v q) * env_N t T (2 * i) (node v s) + env_N t T (2 * i + 1) (node v q) * env_N t T (2 * i + 1) (node v s) ≤ …
  interval_cases t
  --> h : Pair 0 q s;  this✝ : 0 < 2;  this : cls q ≤ 0
  --> ⊢ env_N 0 T (2 * i) (node v q) * env_N 0 T (2 * i) (node v s) + env_N 0 T (2 * i + 1) (node v q) * env_N 0 T (2 * i + 1) (node v s) ≤ env_N 0 T i (node v q) * env_N 0 T i (node v s)
  · grw [← Nat.mul_self_le_mul_self_iff, mul_mul_mul_comm, ← a, ← b]
    --> ⊢ (… + …) * (env_N 0 T (2 * i) (node v q) * env_N 0 T (2 * i) (node v s) + env_N 0 T (2 * i + 1) (node v q) * env_N 0 T (2 * i + 1) (node v s)) ≤ (env_N 0 T (2 * i) (node v q) * env_N 0 T (2 * i) (node v q) + env_N 0 T (2 * i + 1) (node v q) * env_N 0 T (2 * i + 1) (node v q)) * (env_N 0 T (2 * i) (node v s) * env_N 0 T (2 * i) (node v s) + env_N 0 T (2 * i + 1) (node v s) * env_N 0 T (2 * i + 1) (node v s))
    zify; linear_combination sq_nonneg ((env_N 0 T (2 * i) (node v q) * env_N 0 T (2 * i + 1) (node v s) : ℤ) -
      env_N 0 T (2 * i) (node v s) * env_N 0 T (2 * i + 1) (node v q))
  --> h : Pair 1 q s;  this✝ : 1 < 2;  this : cls q ≤ 1
  --> ⊢ env_N 1 T (2 * i) (node v q) * env_N 1 T (2 * i) (node v s) + env_N 1 T (2 * i + 1) (node v q) * env_N 1 T (2 * i + 1) (node v s) ≤ env_N 1 T i (node v q) * env_N 1 T i (node v s)
  · grw [← a', ← b', if_neg (by omega), if_pos h.eq, add_mul]; /-> ⊢ … ≤ env_N 1 T (2 * i) (node v q) * max (env_N 1 T (2 * i) (node v s)) (env_N 1 T (2 * i + 1) (node v s)) + env_N 1 T (2 * i + 1) (node v q) * max (env_N 1 T (2 * i) (node v s)) (env_N 1 T (2 * i + 1) (node v s)) -/ gcongr <;> simp

theorem sum_paths (v) : ∑ u ∈ below (env_ends + j) v, paths t env_ends u j q * paths t env_ends u j s ≤
    65536 * env_rho t ^ j * env_V j (node v q) (node v s) := by
  induction j generalizing v q s with
  | zero =>
    --> ⊢ ∑ u ∈ below (env_ends + 0) v, paths t env_ends u 0 q * paths t env_ends u 0 s ≤ 65536 * env_rho t ^ 0 * env_V 0 (node v q) (node v s)
    have k (r) (hr : r ≤ env_ends) : ∑ u ∈ below r 1, env_N t env_ends u (node v q) * env_N t env_ends u (node v s) ≤
        65536 * env_V 0 (node v q) (node v s) := by
      induction r with
      --> hr : 0 ≤ env_ends  ⊢ ∑ u ∈ below 0 1, … ≤ …
      | zero => simpa using h.V_zero v
      | succ r ih =>
        --> ih : r ≤ env_ends → ∑ u ∈ below r 1, env_N t env_ends u (node v q) * env_N t env_ends u (node v s) ≤ 65536 * env_V 0 (node v q) (node v s)
        --> hr : r + 1 ≤ env_ends  ⊢ ∑ u ∈ below (r + 1) 1, … ≤ …
        grw [← ih (by omega), add_comm, sum_below_add]
        --> ⊢ ∑ w ∈ below r 1, ∑ u ∈ below 1 w, … ≤ ∑ u ∈ below r 1, env_N t env_ends u (node v q) * env_N t env_ends u (node v s)
        refine sum_le_sum fun i hi => ?_
        --> i : ℕ;  hi : i ∈ below r 1
        --> ⊢ ∑ u ∈ below 1 i, … ≤ env_N t env_ends i (node v q) * env_N t env_ends i (node v s)
        have := mem_Ico.1 hi; have := Nat.pow_le_pow_right two_pos hr
        --> this✝ : 2 ^ r * 1 ≤ i ∧ i < 2 ^ r * (1 + 1);  this : 2 ^ (r + 1) ≤ 2 ^ env_ends
        rw [sum_below]; /-> ⊢ ∑ u ∈ range (2 ^ 1), env_N t env_ends (2 ^ 1 * i + u) (node v q) * env_N t env_ends (2 ^ 1 * i + u) (node v s) ≤ … -/ exact h.N_succ v le_rfl (by omega) (by omega)
    refine (k _ le_rfl).trans' ?_
    --> ⊢ … ≤ ∑ u ∈ below env_ends 1, env_N t env_ends u (node v q) * env_N t env_ends u (node v s)
    simp only [sum_below]
    --> ⊢ ∑ u ∈ range (2 ^ (env_ends + 0)), paths t env_ends (2 ^ (env_ends + 0) * v + u) 0 q * paths t env_ends (2 ^ (env_ends + 0) * v + u) 0 s ≤ ∑ u ∈ range (2 ^ env_ends), env_N t env_ends (2 ^ env_ends * 1 + u) (node v q) * env_N t env_ends (2 ^ env_ends * 1 + u) (node v s)
    exact sum_le_sum (by simp +contextual [paths, Nat.mul_add_div, Nat.mod_eq_of_lt, Nat.div_eq_of_lt])
  | succ j ih =>
    --> ih : ∀ {q s : ℕ}, Pair t q s → ∀ (v : ℕ), ∑ u ∈ below (env_ends + j) v, paths t env_ends u j q * paths t env_ends u j s ≤ 65536 * env_rho t ^ j * env_V j (node v q) (node v s)
    --> ⊢ ∑ u ∈ below (env_ends + (j + 1)) v, paths t env_ends u (j + 1) q * paths t env_ends u (j + 1) s ≤ 65536 * env_rho t ^ (j + 1) * env_V (j + 1) (node v q) (node v s)
    grw [pow_succ, ← mul_assoc, mul_assoc, ← h.V_succ, ← add_assoc, sum_below_succ, mul_sum]
    --> ⊢ ∑ c ∈ range 2, ∑ u ∈ below (env_ends + j) (2 * v + c), … ≤ ∑ i ∈ range 2, 65536 * env_rho t ^ j * edges (2 * node v q + i) fun e => edges (2 * node v s + i) fun f => env_V j (e % 65536) (f % 65536)
    refine sum_le_sum fun c hc => ?_
    --> c : ℕ;  hc : c ∈ range 2
    --> ⊢ … ≤ 65536 * env_rho t ^ j * edges (2 * node v q + c) fun e => edges (2 * node v s + c) …
    rw [mem_range] at hc
    --> hc : c < 2
    rw [sum_congr rfl fun u hu => by rw [paths_succ hc hu, paths_succ hc hu, edges_mul]]
    --> ⊢ (∑ u ∈ below (env_ends + j) (2 * v + c), edges (2 * node v q + c) fun x => paths t env_ends u j (next q x) * edges (2 * node v s + c) fun e => paths t env_ends u j (next s e)) ≤ …
    simp only [mul_edges, sum_edges]
    --> ⊢ (edges (2 * node v q + c) fun e => edges (2 * node v s + c) fun e_1 => ∑ u ∈ below (env_ends + j) (2 * v + c), paths t env_ends u j (next q e) * paths t env_ends u j (next s e_1)) ≤ edges (2 * node v q + c) fun x => edges (2 * node v s + c) fun x_1 => 65536 * env_rho t ^ j * env_V j (x % 65536) (x_1 % 65536)
    exact edges_mono fun e he => edges_mono fun f hf => by grw [ih (h.edge hc he hf).1, (h.edge hc he hf).2]

end Pair

/-- `k` is a state of om. -/
def Om (k : ℕ) : Prop := 8 ≤ k ∧ k < env_kinds

theorem Om.spec (h : Om k) : Valid k ∧ cls k = 2 ∧ ∀ v, node v k = env_abs 0 k := by
  have l := h.2.trans_le ok.env_sizes.2.2.2.1
  --> l : k < 256
  simp [Valid, cls, node, Nat.mod_eq_of_lt l, Nat.div_eq_of_lt l, l, h.2, win, num, sum_range_succ, env_class]
  --> ⊢ 2 ≤ k / 4
  have := h.1; /-> this : 8 ≤ k -/ omega

theorem Om.move (h : Om k) (v) : Om (env_move k (v % 2) / 65536 % 256) ∧
    ∀ Φ, env_move k (v % 2) / 4294967296 * Φ (env_move k (v % 2) / 65536 % 256) ≤ pull v Φ k := by
  obtain ⟨a, b⟩ := (ok.env_moves k h.2 (v % 2) (by omega)).resolve_left h.1.not_gt
  --> a : env_first (2 * env_abs 0 k + v % 2) < env_first (2 * env_abs 0 k + v % 2 + 1)
  --> b : env_move k (v % 2) / 65536 % 65536 / 256 = 1
  have l := h.2.trans_le ok.env_sizes.2.2.2.1
  --> l : k < 256
  obtain ⟨x, y, z⟩ := h.spec
  --> x : Valid k;  y : cls k = 2;  z : ∀ (v : ℕ), node v k = env_abs 0 k
  have e : next k (env_move k (v % 2)) = env_move k (v % 2) / 65536 % 256 := by rw [next]; /-> ⊢ 256 * (k / 256) + env_move k (v % 2) / 65536 % 65536 - 256 = env_move k (v % 2) / 65536 % 256 -/ omega
  obtain ⟨⟨p, -⟩, q, -⟩ := x.edge (v := v) (e := env_move k (v % 2)) (z _ ▸ ⟨0, by omega, rfl⟩)
  --> p : next k (env_move k (v % 2)) % 256 < env_kinds;  q : cls (next k (env_move k (v % 2))) = cls k
  rw [y, cls, env_class] at q
  --> q : min (next k (env_move k (v % 2)) % 256 / 4) 2 = 2
  refine ⟨⟨by omega, by omega⟩, fun Φ => ?_⟩
  --> Φ : ℕ → ℕ
  rw [pull, z, ← e]
  --> ⊢ env_move k (v % 2) / 4294967296 * Φ (next k (env_move k (v % 2))) ≤ edges (2 * env_abs 0 k + v % 2) fun e => Φ (next k e)
  exact (single_le_sum (by simp) (mem_range.2 (Nat.sub_pos_of_lt a))).trans' le_rfl

theorem om_kind (w) : Om (kind w) := by
  induction w with
  --> ⊢ Om (kind [])
  | nil => exact ⟨le_rfl, ok.env_sizes.2.2.1⟩
  --> c : Bool;  w : List Bool;  ih : Om (kind w)  ⊢ Om (kind (c :: w))
  | cons c w ih => cases c; /-> ⊢ Om (kind (false :: w)) -/ exacts [(ih.move 0).1, (ih.move 1).1]

end
end Env
end

section -- Env.Chain
/-! The vector of the chain at a word of length `S + i`, indexed by `8 * lag + slot`. The automaton dominates its transpose. -/

namespace Env
open Finset Base Numerics
noncomputable section
variable {a b c e i j k m n q r t u v S T : ℕ} {Φ Ψ F : ℕ → ℕ}

def stOf (k : ℕ) : ℕ := 256 * (k / 8) + k % 8

@[simp] theorem stOf_div : stOf k / 256 = k / 8 := by rw [stOf]; /-> ⊢ (256 * (k / 8) + k % 8) / 256 = k / 8 -/ omega

@[simp] theorem stOf_mod : stOf k % 256 = k % 8 := by rw [stOf]; /-> ⊢ (256 * (k / 8) + k % 8) % 256 = k % 8 -/ omega

def rule (v k : ℕ) (F : ℕ → ℕ) : ℕ :=
  ∑ j ∈ range 8, env_T (v % 2) (win v (k / 8 + 8) 3) (k % 8) j * F (k - k % 4 - 8 + env_off j)

abbrev Slot (n k : ℕ) : Prop := k % 8 ≠ 0 ∧ 8 ≤ k ∧ k / 8 ≤ n / 2 + 1

def vec (S : ℕ) : ℕ → ℕ → ℕ → ℕ
  | 0, v, k => if Slot S k then env_start (2 ^ S + v) k else 0
  | i + 1, v, k => if Slot (S + (i + 1)) k then rule v k (vec S i (v / 2)) else 0

/-- The pairing with `Φ` of Lo, Hi or om, for `e` = 0, 1 or 2. -/
def side (e S i v : ℕ) (Φ : ℕ → ℕ) : ℕ :=
  if e = 2 then omN (dec (S + i) v) * Φ (kind (dec (S + i) v))
  else ∑ k ∈ range (8 * ((S + i) / 2 + 3)), if k % 8 / 4 = e then vec S i v k * Φ (stOf k) else 0

def envel (e S i T v : ℕ) : ℕ := side e S i (v / 2 ^ T) fun q => env_R T T v (node (v / 2 ^ T) q)

def both (t S i T j v : ℕ) : ℕ :=
  (∑ e ∈ range (t + 1), side e S i (v / 2 ^ (T + j)) (paths t T v j)) * side (t + 1) S i (v / 2 ^ (T + j)) (paths t T v j)

theorem vec_zero (h : ¬Slot (S + i) k) : vec S i v k = 0 := by cases i <;> exact if_neg h

theorem side_eq (he : e ≠ 2) (h : 8 * ((S + i) / 2 + 2) ≤ m) :
    side e S i v Φ = ∑ k ∈ range m, if k % 8 / 4 = e then vec S i v k * Φ (stOf k) else 0 := by
  rw [side, if_neg he, eventually_constant_sum ?z h, eventually_constant_sum ?z (by omega)]
  --> ⊢ ∀ n ≥ 8 * ((S + i) / 2 + 2), (if n % 8 / 4 = e then vec S i v n * Φ (stOf n) else 0) = 0
  exact fun k hk => by rw [vec_zero (by unfold Slot; omega)]; /-> k : ℕ;  hk : k ≥ 8 * ((S + i) / 2 + 2)  ⊢ (if k % 8 / 4 = e then 0 * Φ (stOf k) else 0) = 0 -/ simp

theorem off_spec (j) (h : j < 8) : env_off j < 24 ∧ env_off j % 8 < 4 := by interval_cases j <;> decide

theorem side_add : side e S i v (fun q => Φ q + Ψ q) = side e S i v Φ + side e S i v Ψ := by
  simp only [side, ← sum_filter, mul_add, sum_add_distrib, ite_add_ite]

theorem dec_succ : kind (dec (n + 1) v) = env_move (kind (dec n (v / 2))) (v % 2) / 65536 % 256 ∧
    omN (dec (n + 1) v) = env_move (kind (dec n (v / 2))) (v % 2) / 4294967296 * omN (dec n (v / 2)) := by
  rw [dec, kind, omN]; /-> ⊢ env_move (kind (dec n (v / 2))) (decide (v % 2 = 1)).toNat / 65536 % 256 = … ∧ env_move (kind (dec n (v / 2))) (decide (v % 2 = 1)).toNat / 4294967296 * omN (dec n (v / 2)) = … -/ rcases v.mod_two_eq_zero_or_one with h | h <;> simp [h]

theorem om_le (h : r ≤ T) : 65536 * omN (dec (n + r) v) ≤
    1536 ^ r * omN (dec n (v / 2 ^ r)) * env_om r (v % 2 ^ T) (kind (dec n (v / 2 ^ r))) := by
  induction r generalizing n with
  --> h : 0 ≤ T
  --> ⊢ 65536 * omN (dec (n + 0) v) ≤ 1536 ^ 0 * omN (dec n (v / 2 ^ 0)) * env_om 0 (v % 2 ^ T) (kind (dec n (v / 2 ^ 0)))
  | zero => rw [env_om]; /-> ⊢ 65536 * omN (dec (n + 0) v) ≤ 1536 ^ 0 * omN (dec n (v / 2 ^ 0)) * if 0 = 0 then 65536 else env_up (env_move (kind (dec n (v / 2 ^ 0))) (env_bit (v % 2 ^ T) (0 - 1)) / 4294967296 * env_om (0 - 1) (v % 2 ^ T) (env_move (kind (dec n (v / 2 ^ 0))) (env_bit (v % 2 ^ T) (0 - 1)) / 65536 % 256)) 1536 -/ simp [mul_comm]
  | succ r ih =>
    --> ih : ∀ {n : ℕ}, r ≤ T → 65536 * omN (dec (n + r) v) ≤ 1536 ^ r * omN (dec n (v / 2 ^ r)) * env_om r (v % 2 ^ T) (kind (dec n (v / 2 ^ r)))
    --> h : r + 1 ≤ T
    --> ⊢ 65536 * omN (dec (n + (r + 1)) v) ≤ 1536 ^ (r + 1) * omN (dec n (v / 2 ^ (r + 1))) * env_om (r + 1) (v % 2 ^ T) (kind (dec n (v / 2 ^ (r + 1))))
    grw [show n + (r + 1) = n + 1 + r by ring, ih (by omega), dec_succ.1, dec_succ.2, env_om.eq_def (r + 1),
      pow_succ 1536, mul_right_comm _ 1536, mul_assoc _ 1536]
    simp only [r.succ_ne_zero, if_false, Nat.add_sub_cancel, bit_eq, Nat.testBit_mod_two_pow, show r < T from h]
    grw [← le_up (by simp)]
    apply le_of_eq; simp [Nat.toNat_testBit, Nat.div_div_eq_div_mul, pow_succ]; ring

variable [ok : Aut.Ok]

theorem valid_stOf : Valid (stOf k) := by have := ok.env_sizes; rw [Valid, stOf_mod]; /-> this : env_real ≤ env_size ∧ env_size ≤ 65536 ∧ 8 < env_kinds ∧ env_kinds ≤ 256 ∧ 0 < env_rho 0 ∧ 0 < env_rho 1  ⊢ k % 8 < env_kinds ∧ (8 ≤ k % 8 → stOf k < 256) -/ omega

omit ok in
theorem cls_stOf : cls (stOf k) = k % 8 / 4 := by rw [cls, stOf_mod, env_class]; /-> ⊢ min (k % 8 / 4) 2 = k % 8 / 4 -/ omega

theorem entry_le (hk : 8 ≤ k) (hm : 8 ≤ m) :
    ∑ j ∈ range 8, (if k - k % 4 - 8 + env_off j = m then 16 * env_T (v % 2) (win v (k / 8 + 8) 3) (k % 8) j else 0) ≤
      edges (2 * node (v / 2) (stOf m) + v % 2) (if next (stOf m) · = stOf k then 1 else 0) := by
  by_cases! h : m / 8 ≤ k / 8 + 1 → m / 8 + 1 < k / 8
  --> h : m / 8 ≤ k / 8 + 1 → m / 8 + 1 < k / 8
  · exact (sum_eq_zero fun j hj => if_neg (by have := off_spec j (mem_range.1 hj); omega)).trans_le (by simp)
  --> h : m / 8 ≤ k / 8 + 1 ∧ k / 8 ≤ m / 8 + 1
  obtain ⟨z, hz, e⟩ : ∃ z < 3, m / 8 + z = k / 8 + 1 := ⟨k / 8 + 1 - m / 8, by omega⟩
  have w := (valid_stOf (k := m)).weight (v := v) (z := z) (o := k % 8)
  --> w : stOf m % 256 < 8 → 256 ≤ stOf m → z < 3 → k % 8 < 8 → 2 ≤ stOf m / 256 + z → (∑ j ∈ range 8, if env_off j / 8 + z = 2 ∧ 4 * (k % 8 / 4) + env_off j % 8 = stOf m % 256 then 16 * env_T (v % 2) (win v (stOf m / 256 + (z + 6) + 1) 3) (k % 8) j else 0) ≤ edges (2 * node (v / 2) (stOf m) + v % 2) fun x => if x / 65536 % 65536 = 256 * z + k % 8 then 1 else 0
  rw [stOf_div, stOf_mod, show m / 8 + (z + 6) + 1 = k / 8 + 8 by omega] at w
  --> w : m % 8 < 8 → 256 ≤ stOf m → z < 3 → k % 8 < 8 → 2 ≤ m / 8 + z → (∑ j ∈ range 8, if env_off j / 8 + z = 2 ∧ 4 * (k % 8 / 4) + env_off j % 8 = m % 8 then 16 * env_T (v % 2) (win v (k / 8 + 8) 3) (k % 8) j else 0) ≤ …
  refine le_trans (sum_le_sum fun j hj => ?_) ((w (by omega) (by unfold stOf; omega) hz (by omega) (by omega)).trans (edges_mono fun f _ => ?_))
  --> j : ℕ;  hj : j ∈ range 8
  --> ⊢ (if k - k % 4 - 8 + env_off j = m then … else 0) ≤ if env_off j / 8 + z = 2 ∧ 4 * (k % 8 / 4) + env_off j % 8 = m % 8 then 16 * env_T (v % 2) (win v (k / 8 + 8) 3) (k % 8) j else 0
  · exact (if_congr (by have := off_spec j (mem_range.1 hj); omega) rfl rfl).le
  --> f : ℕ;  x✝ : Edge (2 * node (v / 2) (stOf m) + v % 2) f
  --> ⊢ (if f / 65536 % 65536 = 256 * z + k % 8 then 1 else 0) ≤ if next (stOf m) f = stOf k then 1 else 0
  · exact (if_congr (by rw [next, stOf_div, stOf]; omega) rfl rfl).le

theorem adjoint : (if e = 2 then 1 else 16) * side e S (i + 1) v Φ ≤ side e S i (v / 2) (pull v Φ) := by
  split_ifs with he
  --> he : e = 2  ⊢ 1 * side e S (i + 1) v Φ ≤ side e S i (v / 2) (pull v Φ)
  · simp only [side, he, if_true, ← add_assoc, dec_succ]
    --> ⊢ 1 * (env_move (kind (dec (S + i) (v / 2))) (v % 2) / 4294967296 * omN (dec (S + i) (v / 2)) * Φ (env_move (kind (dec (S + i) (v / 2))) (v % 2) / 65536 % 256)) ≤ omN (dec (S + i) (v / 2)) * pull v Φ (kind (dec (S + i) (v / 2)))
    grw [← ((om_kind _).move v).2]; /-> ⊢ … ≤ omN (dec (S + i) (v / 2)) * (env_move (kind (dec (S + i) (v / 2))) (v % 2) / 4294967296 * Φ (env_move (kind (dec (S + i) (v / 2))) (v % 2) / 65536 % 256)) -/ exact le_of_eq (by ring)
  --> he : ¬e = 2  ⊢ 16 * side e S (i + 1) v Φ ≤ side e S i (v / 2) (pull v Φ)
  rw [side_eq he le_rfl, side_eq he (m := 8 * (S + i + 9)) (by omega), ← sum_filter, ← sum_filter]
  --> ⊢ 16 * ∑ a ∈ range (8 * ((S + (i + 1)) / 2 + 2)) with a % 8 / 4 = e, vec S (i + 1) v a * Φ (stOf a) ≤ ∑ a ∈ range (8 * (S + i + 9)) with a % 8 / 4 = e, vec S i (v / 2) a * pull v Φ (stOf a)
  simp only [vec, ite_mul, zero_mul, ← sum_filter, mul_sum]
  --> ⊢ ∑ i_1 ∈ {a ∈ range (8 * ((S + (i + 1)) / 2 + 2)) | a % 8 / 4 = e} with Slot (S + (i + 1)) i_1, 16 * (rule v i_1 (vec S i (v / 2)) * Φ (stOf i_1)) ≤ …
  set K := {k ∈ {k ∈ range (8 * ((S + (i + 1)) / 2 + 2)) | k % 8 / 4 = e} | Slot (S + (i + 1)) k}
  --> ⊢ ∑ i_1 ∈ K, … ≤ …
  set M := {k ∈ range (8 * (S + i + 9)) | k % 8 / 4 = e}
  --> ⊢ ∑ i_1 ∈ K, 16 * (rule v i_1 (vec S i (v / 2)) * Φ (stOf i_1)) ≤ ∑ a ∈ M, vec S i (v / 2) a * pull v Φ (stOf a)
  trans ∑ k ∈ K, ∑ m ∈ M, vec S i (v / 2) m * (Φ (stOf k) *
    ∑ j ∈ range 8, if k - k % 4 - 8 + env_off j = m then 16 * env_T (v % 2) (win v (k / 8 + 8) 3) (k % 8) j else 0)
  --> ⊢ … ≤ ∑ k ∈ K, ∑ m ∈ M, vec S i (v / 2) m * (Φ (stOf k) * ∑ j ∈ range 8, if k - k % 4 - 8 + env_off j = m then 16 * env_T (v % 2) (win v (k / 8 + 8) 3) (k % 8) j else 0)
  · refine sum_le_sum fun k hk => ?_
    --> k : ℕ;  hk : k ∈ K  ⊢ 16 * (rule v k (vec S i (v / 2)) * Φ (stOf k)) ≤ …
    simp only [rule, sum_mul, mul_sum, mul_ite, mul_zero]
    --> ⊢ ∑ i_1 ∈ range 8, 16 * (env_T (v % 2) (win v (k / 8 + 8) 3) (k % 8) i_1 * vec S i (v / 2) (k - k % 4 - 8 + env_off i_1) * Φ (stOf k)) ≤ ∑ x ∈ M, ∑ x_1 ∈ range 8, if k - k % 4 - 8 + env_off x_1 = x then vec S i (v / 2) x * (Φ (stOf k) * (16 * env_T (v % 2) (win v (k / 8 + 8) 3) (k % 8) x_1)) else 0
    rw [sum_comm]
    --> ⊢ … ≤ ∑ y ∈ range 8, ∑ x ∈ M, if k - k % 4 - 8 + env_off y = x then vec S i (v / 2) x * (Φ (stOf k) * (16 * env_T (v % 2) (win v (k / 8 + 8) 3) (k % 8) y)) else 0
    refine sum_le_sum fun j hj => le_of_eq ?_
    --> j : ℕ;  hj : j ∈ range 8
    --> ⊢ 16 * (env_T (v % 2) (win v (k / 8 + 8) 3) (k % 8) j * vec S i (v / 2) (k - k % 4 - 8 + env_off j) * Φ (stOf k)) = ∑ x ∈ M, if k - k % 4 - 8 + env_off j = x then vec S i (v / 2) x * (Φ (stOf k) * (16 * env_T (v % 2) (win v (k / 8 + 8) 3) (k % 8) j)) else 0
    rw [sum_ite_eq_of_mem _ _ _ (by have := off_spec j (mem_range.1 hj); simp [K, M, Slot] at hk ⊢; omega)]; /-> ⊢ … = vec S i (v / 2) (k - k % 4 - 8 + env_off j) * … -/ ring
  --> ⊢ ∑ k ∈ K, ∑ m ∈ M, vec S i (v / 2) m * (Φ (stOf k) * ∑ j ∈ range 8, if k - k % 4 - 8 + env_off j = m then 16 * env_T (v % 2) (win v (k / 8 + 8) 3) (k % 8) j else 0) ≤ …
  rw [sum_comm]
  --> ⊢ ∑ y ∈ M, ∑ x ∈ K, vec S i (v / 2) y * (Φ (stOf x) * ∑ j ∈ range 8, if x - x % 4 - 8 + env_off j = y then 16 * env_T (v % 2) (win v (x / 8 + 8) 3) (x % 8) j else 0) ≤ …
  refine sum_le_sum fun m _ => ?_
  --> m : ℕ;  x✝ : m ∈ M
  --> ⊢ ∑ x ∈ K, vec S i (v / 2) m * (Φ (stOf x) * ∑ j ∈ range 8, if x - x % 4 - 8 + env_off j = m then … else 0) ≤ vec S i (v / 2) m * pull v Φ (stOf m)
  by_cases s : Slot (S + i) m; swap; /-> s : ¬Slot (S + i) m -/ simp [vec_zero s]
  --> s : Slot (S + i) m
  rw [← mul_sum]; gcongr
  --> ⊢ (∑ i ∈ K, Φ (stOf i) * ∑ j ∈ range 8, if i - i % 4 - 8 + env_off j = m then 16 * env_T (v % 2) (win v (i / 8 + 8) 3) (i % 8) j else 0) ≤ pull v Φ (stOf m)
  grw [sum_le_sum fun k (hk : k ∈ K) => Nat.mul_le_mul_left (Φ (stOf k)) (entry_le (mem_filter.1 hk).2.2.1 s.2.1)]
  --> ⊢ (∑ i ∈ K, Φ (stOf i) * edges (2 * node (v / 2) (stOf m) + v % 2) fun x => if next (stOf m) x = stOf i then 1 else 0) ≤ pull v Φ (stOf m)
  simp only [mul_edges, sum_edges, mul_boole]
  --> ⊢ (edges (2 * node (v / 2) (stOf m) + v % 2) fun e => ∑ u ∈ K, if next (stOf m) e = stOf u then Φ (stOf u) else 0) ≤ pull v Φ (stOf m)
  refine edges_mono fun f _ => ?_
  --> f : ℕ;  x✝ : Edge (2 * node (v / 2) (stOf m) + v % 2) f
  --> ⊢ (∑ u ∈ K, if next (stOf m) f = stOf u then Φ (stOf u) else 0) ≤ Φ (next (stOf m) f)
  rw [← sum_image (f := fun q => if next (stOf m) f = q then Φ q else 0) (g := stOf) fun a _ b _ h => by unfold stOf at h; omega, sum_ite_eq]
  --> ⊢ (if next (stOf m) f ∈ image stOf K then Φ (next (stOf m) f) else 0) ≤ Φ (next (stOf m) f)
  split <;> simp

theorem side_mono (h : ∀ q, Valid q → a * Φ q ≤ b * Ψ q) : a * side e S i v Φ ≤ b * side e S i v Ψ := by
  simp only [side, mul_ite, mul_sum, mul_left_comm a, mul_left_comm b]
  --> ⊢ (if e = 2 then omN (dec (S + i) v) * (a * Φ (kind (dec (S + i) v))) else ∑ x ∈ range (8 * ((S + i) / 2 + 3)), if x % 8 / 4 = e then vec S i v x * (a * Φ (stOf x)) else a * 0) ≤ if e = 2 then omN (dec (S + i) v) * (b * Ψ (kind (dec (S + i) v))) else ∑ x ∈ range (8 * ((S + i) / 2 + 3)), if x % 8 / 4 = e then vec S i v x * (b * Ψ (stOf x)) else b * 0
  split; /-> h✝ : e = 2  ⊢ omN (dec (S + i) v) * (a * Φ (kind (dec (S + i) v))) ≤ omN (dec (S + i) v) * (b * Ψ (kind (dec (S + i) v))) -/ grw [h _ (om_kind _).spec.1]
  --> h✝ : ¬e = 2  ⊢ (∑ x ∈ range (8 * ((S + i) / 2 + 3)), …) ≤ …
  exact sum_le_sum fun _ _ => by split; grw [h _ valid_stOf]; /-> x✝ : x✝¹ ∈ range (8 * ((S + i) / 2 + 3));  h✝ : ¬x✝¹ % 8 / 4 = e  ⊢ a * 0 ≤ b * 0 -/ simp

theorem both_succ (ht : t < 2) : 16 ^ (2 - t) * both t S (i + 1) T j v ≤ both t S i T (j + 1) v := by
  rw [both, both, paths, ← add_assoc, pow_succ 2, ← Nat.div_div_eq_div_mul]
  --> ⊢ 16 ^ (2 - t) * ((∑ e ∈ range (t + 1), side e S (i + 1) (v / 2 ^ (T + j)) (paths t T v j)) * side (t + 1) S (i + 1) (v / 2 ^ (T + j)) (paths t T v j)) ≤ (∑ e ∈ range (t + 1), side e S i (v / 2 ^ (T + j) / 2) (pull (v / 2 ^ (T + j)) (paths t T v j))) * side (t + 1) S i (v / 2 ^ (T + j) / 2) (pull (v / 2 ^ (T + j)) (paths t T v j))
  grw [← sum_le_sum fun e _ => adjoint (e := e), ← adjoint]
  --> ⊢ … ≤ (∑ i_1 ∈ range (t + 1), (if i_1 = 2 then 1 else 16) * side i_1 S (i + 1) (v / 2 ^ (T + j)) (paths t T v j)) * ((if t + 1 = 2 then 1 else 16) * side (t + 1) S (i + 1) (v / 2 ^ (T + j)) (paths t T v j))
  apply le_of_eq; /-> ⊢ 16 ^ (2 - t) * ((∑ e ∈ range (t + 1), side e S (i + 1) (v / 2 ^ (T + j)) (paths t T v j)) * side (t + 1) S (i + 1) (v / 2 ^ (T + j)) (paths t T v j)) = (∑ i_1 ∈ range (t + 1), (if i_1 = 2 then 1 else 16) * side i_1 S (i + 1) (v / 2 ^ (T + j)) (paths t T v j)) * ((if t + 1 = 2 then 1 else 16) * side (t + 1) S (i + 1) (v / 2 ^ (T + j)) (paths t T v j)) -/ interval_cases t <;> simp [sum_range_succ] <;> ring

theorem both_le (ht : t < 2) : (16 ^ (2 - t)) ^ j * both t S (i + j) T 0 v ≤ both t S i T j v := by
  induction j generalizing i with
  --> ⊢ (16 ^ (2 - t)) ^ 0 * both t S (i + 0) T 0 v ≤ both t S i T 0 v
  | zero => simp
  --> ih : ∀ {i : ℕ}, (16 ^ (2 - t)) ^ j * both t S (i + j) T 0 v ≤ both t S i T j v
  --> ⊢ (16 ^ (2 - t)) ^ (j + 1) * both t S (i + (j + 1)) T 0 v ≤ both t S i T (j + 1) v
  | succ j ih => grw [← both_succ ht, ← ih, add_right_comm, pow_succ', mul_assoc]; /-> ⊢ 16 ^ (2 - t) * ((16 ^ (2 - t)) ^ j * both t S (i + (j + 1)) T 0 v) ≤ 16 ^ (2 - t) * ((16 ^ (2 - t)) ^ j * both t S (i + j + 1) T 0 v) -/ rfl

theorem heap_leaf (hT : T ≤ env_ends) (v) : (∀ t < 2, ∀ u q, env_leaf t T (2 ^ T + v % 2 ^ T) (node u q) ≤ env_N t T (2 ^ T + v % 2 ^ T) (node u q)) ∧
    ∀ k, Om k → 16384 * env_om T (v % 2 ^ T) k ≤ env_g (2 ^ T + v % 2 ^ T) * paths 1 T v 0 k := by
  have l := Nat.mod_lt v T.two_pow_pos
  --> l : v % 2 ^ T < 2 ^ T
  obtain ⟨-, a, b⟩ := (ok.env_heaps _ (l.trans_le (Nat.pow_le_pow_right two_pos hT)) T (by omega)).resolve_left l.not_ge
  --> a : ∀ t < 2, ∀ a < env_real, env_kid a 0 ≠ a ∨ env_leaf t T (env_two T + v % 2 ^ T) a ≤ env_N t T (env_two T + v % 2 ^ T) a
  --> b : ∀ k < env_kinds, k < 8 ∨ 16384 * env_om T (v % 2 ^ T) k ≤ env_g (env_two T + v % 2 ^ T) * env_N 1 T (env_two T + v % 2 ^ T) (env_abs 0 k)
  refine ⟨fun t ht u q => (a t ht _ (node_ok u q).1).resolve_left (by simp [node_ok]), fun k h => ?_⟩
  --> k : ℕ;  h : Om k
  simp only [paths, h.spec]; /-> ⊢ 16384 * env_om T (v % 2 ^ T) k ≤ env_g (2 ^ T + v % 2 ^ T) * env_N 1 T (2 ^ T + v % 2 ^ T) (env_abs 0 k) -/ exact (b k h.2).resolve_left h.1.not_gt

omit ok in
theorem R_top : env_R T T (2 ^ T + v % 2 ^ T) a = env_R T T v a := by simp [env_R, env_place, env_index, env_two]

theorem mul_le_both (hT : T ≤ env_ends) : envel 0 S i T v * envel 1 S i T v ≤ both 0 S i T 0 v := by
  have k (e) : 1 * envel e S i T v ≤ 1 * side e S i (v / 2 ^ T) (paths 0 T v 0) := side_mono fun q _ => by
    --> e q : ℕ;  x✝ : Valid q  ⊢ 1 * env_R T T v (node (v / 2 ^ T) q) ≤ 1 * paths 0 T v 0 q
    simpa [env_leaf, R_top, paths] using (heap_leaf hT v).1 0 (by simp) _ q
  simpa [both] using Nat.mul_le_mul (k 0) (k 1)

theorem add_le_both (hT : T ≤ env_ends) :
    65536 * omN (dec (S + i + T) v) * (envel 0 S i T v + envel 1 S i T v) ≤ 1536 ^ T * both 1 S i T 0 v := by
  have k (e) : env_g (2 ^ T + v % 2 ^ T) * envel e S i T v ≤ 16384 * side e S i (v / 2 ^ T) (paths 1 T v 0) := side_mono fun q _ => by
    --> e q : ℕ;  x✝ : Valid q
    --> ⊢ env_g (2 ^ T + v % 2 ^ T) * env_R T T v (node (v / 2 ^ T) q) ≤ 16384 * paths 1 T v 0 q
    simp only [paths]
    --> ⊢ … ≤ 16384 * env_N 1 T (2 ^ T + v % 2 ^ T) (node (v / 2 ^ T) q)
    grw [← (heap_leaf hT v).1 1 (by simp), env_leaf, if_neg (by simp), ← le_up (by simp), R_top, mul_comm]
  have a := Nat.mul_le_mul (Nat.add_le_add (k 0) (k 1)) ((heap_leaf hT v).2 _ (om_kind (dec (S + i) (v / 2 ^ T))))
  --> a : (env_g (2 ^ T + v % 2 ^ T) * envel 0 S i T v + env_g (2 ^ T + v % 2 ^ T) * envel 1 S i T v) * (16384 * env_om T (v % 2 ^ T) (kind (dec (S + i) (v / 2 ^ T)))) ≤ (16384 * side 0 S i (v / 2 ^ T) (paths 1 T v 0) + 16384 * side 1 S i (v / 2 ^ T) (paths 1 T v 0)) * (env_g (2 ^ T + v % 2 ^ T) * paths 1 T v 0 (kind (dec (S + i) (v / 2 ^ T))))
  grw [om_le le_rfl, both, side, if_pos rfl]
  --> ⊢ 1536 ^ T * omN (dec (S + i) (v / 2 ^ T)) * env_om T (v % 2 ^ T) (kind (dec (S + i) (v / 2 ^ T))) * (envel 0 S i T v + envel 1 S i T v) ≤ 1536 ^ T * ((∑ e ∈ range (1 + 1), side e S i (v / 2 ^ (T + 0)) (paths 1 T v 0)) * (omN (dec (S + i) (v / 2 ^ (T + 0))) * paths 1 T v 0 (kind (dec (S + i) (v / 2 ^ (T + 0))))))
  simp only [sum_range_succ, sum_range_zero, add_zero]
  --> ⊢ … ≤ 1536 ^ T * ((0 + side 0 S i (v / 2 ^ T) (paths 1 T v 0) + side 1 S i (v / 2 ^ T) (paths 1 T v 0)) * (omN (dec (S + i) (v / 2 ^ T)) * paths 1 T v 0 (kind (dec (S + i) (v / 2 ^ T)))))
  refine Nat.le_of_mul_le_mul_left ?_ (show 0 < 16384 * env_g (2 ^ T + v % 2 ^ T) by rw [env_g]; /-> ⊢ 0 < 16384 * (env_om (env_lg (2 ^ T + v % 2 ^ T)) (env_low (2 ^ T + v % 2 ^ T)) 8 + 1) -/ positivity)
  --> ⊢ 16384 * env_g (2 ^ T + v % 2 ^ T) * (… * (envel 0 S i T v + envel 1 S i T v)) ≤ 16384 * env_g (2 ^ T + v % 2 ^ T) * (1536 ^ T * …)
  zify at a ⊢
  --> a : (↑(env_g (2 ^ T + v % 2 ^ T)) * ↑(envel 0 S i T v) + ↑(env_g (2 ^ T + v % 2 ^ T)) * ↑(envel 1 S i T v)) * (16384 * ↑(env_om T (v % 2 ^ T) (kind (dec (S + i) (v / 2 ^ T))))) ≤ (16384 * ↑(side 0 S i (v / 2 ^ T) (paths 1 T v 0)) + 16384 * ↑(side 1 S i (v / 2 ^ T) (paths 1 T v 0))) * (↑(env_g (2 ^ T + v % 2 ^ T)) * ↑(paths 1 T v 0 (kind (dec (S + i) (v / 2 ^ T)))))
  --> ⊢ (long)
  linear_combination 1536 ^ T * omN (dec (S + i) (v / 2 ^ T)) * a

end
end Env
end

section -- Env.Paths
/-! `phi` by counting paths. The input is a sequence of bits `x 0` (sent last), `x 1`, ... At site `2i+1`
there are `i` bits left and the channel may insert one, which leads to site `2i`. Sites `2i+3` and `2i+2`
can emit `x i`, which leads to `2i+1`. A path ends at site 1, or at 0 after a final insertion. -/

namespace Env
open Finset Real Base
noncomputable section

/-- The differences of the bits `x n, ..., x 0`. -/
def word (x : ℕ → Bool) : ℕ → Word
  | 0 => []
  | n + 1 => (x (n + 1) ^^ x n) :: word x n

@[simp] theorem length_word (x n) : (word x n).length = n := by induction n <;> simp [word, *]

theorem word_congr {x y : ℕ → Bool} {n : ℕ} (h : ∀ i ≤ n, x i = y i) : word x n = word y n := by
  induction n with
  --> h : ∀ i ≤ 0, x i = y i  ⊢ word x 0 = word y 0
  | zero => rfl
  --> ih : (∀ i ≤ n, x i = y i) → word x n = word y n;  h : ∀ i ≤ n + 1, x i = y i
  --> ⊢ word x (n + 1) = word y (n + 1)
  | succ n ih => rw [word, word, h _ le_rfl, h n n.le_succ, ih fun i hi => h i (by omega)]

/-- Bits whose differences are `w`. -/
def bit (w : Word) (i : ℕ) : Bool := parity (w.drop (w.length - i))

theorem bit_cons (c : Bool) {w : Word} {i : ℕ} (h : i ≤ w.length) : bit (c :: w) i = bit w i := by
  simp [bit, Nat.succ_sub h]

theorem bit_top (c : Bool) (w : Word) : bit (c :: w) (w.length + 1) = (c ^^ bit w w.length) := by
  simp [bit, parity]

@[simp] theorem word_bit (w : Word) : word (bit w) w.length = w := by
  induction w with
  --> ⊢ word (bit []) [].length = []
  | nil => rfl
  --> c : Bool;  w : List Bool;  ih : word (bit w) w.length = w
  --> ⊢ word (bit (c :: w)) (c :: w).length = c :: w
  | cons c w ih => simp [word, word_congr fun _ => bit_cons c (w := w), ih, bit_top, bit_cons]

/-- The weighted sum over outputs. -/
def tot (f : Word → ℝ) : ℝ := ∑' z, f z / 14 ^ z.length

/-- Finite support. -/
def Short (f : Word → ℝ) : Prop := ∀ᶠ z in .cofinite, f z = 0

variable {f g : Word → ℝ}

theorem Short.of (hf : Short f) (h : ∀ z, f z = 0 → g z = 0 := by simp +contextual) : Short g :=
  Filter.Eventually.mono hf h

theorem Short.add (hf : Short f) (hg : Short g) : Short fun z => f z + g z :=
  (Filter.Eventually.and hf hg).mono (by simp +contextual)

theorem Short.cons (hf : Short f) (b : Bool) : Short fun z => f (b :: z) :=
  List.cons_injective.tendsto_cofinite.eventually hf

theorem short_of_length (n : ℕ) (h : ∀ z, n < z.length → f z = 0) : Short f :=
  (wordsLt (n + 1)).eventually_cofinite_notMem.mono fun z hz => h z (by simpa using hz)

theorem Short.hasSum (hf : Short f) : HasSum (fun z => f z / 14 ^ z.length) (tot f) :=
  (summable_of_hasFiniteSupport (hf.of (g := fun z => f z / 14 ^ z.length))).hasSum

@[simp] theorem tot_zero : tot (fun _ => 0) = 0 := by simp [tot]

theorem tot_nonneg (h : ∀ z, 0 ≤ f z) : 0 ≤ tot f := tsum_nonneg fun z => div_nonneg (h z) (by positivity)

theorem tot_mul (t : ℝ) (f : Word → ℝ) : tot (fun z => t * f z) = t * tot f := by
  simp only [tot, mul_div_assoc, tsum_mul_left]

theorem tot_add (hf : Short f) (hg : Short g) : tot (fun z => f z + g z) = tot f + tot g := by
  simpa only [tot, add_div] using (hf.hasSum.add hg.hasSum).tsum_eq

theorem tot_sum {ι : Type*} {s : Finset ι} {f : ι → Word → ℝ} (h : ∀ i ∈ s, Short (f i)) :
    tot (fun z => ∑ i ∈ s, f i z) = ∑ i ∈ s, tot (f i) := by
  simpa only [tot, sum_div] using (hasSum_sum fun i hi => (h i hi).hasSum).tsum_eq

theorem tot_mono (hf : Short f) (hg : Short g) (h : ∀ z, f z ≤ g z) : tot f ≤ tot g :=
  hasSum_le (fun z => by grw [h]) hf.hasSum hg.hasSum

theorem Short.tot_cons (hf : Short f) :
    tot f = f [] + (tot (fun z => f (false :: z)) + tot fun z => f (true :: z)) / 14 := by
  rw [tot, tsum_word hf.hasSum.summable]
  --> ⊢ f [] / 14 ^ [].length + ∑' (y : List Bool), f (false :: y) / 14 ^ (false :: y).length + ∑' (y : List Bool), f (true :: y) / 14 ^ (true :: y).length = …
  simp [tot, pow_succ, ← div_div, tsum_div_const]; /-> ⊢ f [] + (∑' (x : List Bool), f (false :: x) / 14 ^ x.length) / 14 + (∑' (x : List Bool), f (true :: x) / 14 ^ x.length) / 14 = f [] + (∑' (z : Word), f (false :: z) / 14 ^ List.length z + ∑' (z : Word), f (true :: z) / 14 ^ List.length z) / 14 -/ ring

theorem tot_comp {e : Word → Word} (he : e.Bijective) (len : ∀ z, (e z).length = z.length) (f : Word → ℝ) :
    tot (fun z => f (e z)) = tot f := by
  simpa [tot, len] using (Equiv.ofBijective e he).tsum_eq fun z => f z / 14 ^ z.length

theorem Short.tot_snoc (hf : Short f) :
    tot f = f [] + (tot (fun z => f (z ++ [false])) + tot fun z => f (z ++ [true])) / 14 := by
  have r := tot_comp List.reverse_bijective (by simp)
  --> r : ∀ (f : Word → ℝ), (tot fun z => f (List.reverse z)) = tot f
  rw [← r f, ← r fun z => f (z ++ [false]), ← r fun z => f (z ++ [true]),
    Short.tot_cons (List.reverse_injective.tendsto_cofinite.eventually hf)]
  --> ⊢ f [].reverse + ((tot fun z => f (false :: z).reverse) + tot fun z => f (true :: z).reverse) / 14 = f [] + ((tot fun z => f (List.reverse z ++ [false])) + tot fun z => f (List.reverse z ++ [true])) / 14
  simp

/-- The sum of `B` over the sites that can be reached from `r` by emitting `b`. -/
def step (x : ℕ → Bool) (b : Bool) (B : ℕ → ℝ) (r : ℕ) : ℝ :=
  (if r % 2 = 1 then B (r - 1) else 0) + if 2 ≤ r ∧ x (r / 2 - 1) = b then B (2 * (r / 2) - 1) else 0

/-- The sum of `E` at the ends of the paths from `r` that spell `z`. -/
def back (x : ℕ → Bool) (z : Word) (E : ℕ → ℝ) : ℕ → ℝ := z.foldr (step x) E

def delta (e r : ℕ) : ℝ := if r = e then 1 else 0

/-- The number of paths without a final insertion. -/
def P (x : ℕ → Bool) (z : Word) : ℕ → ℝ := back x z (delta 1)

/-- The number of paths with a final insertion. -/
def Q (x : ℕ → Bool) (z : Word) : ℕ → ℝ := back x z (delta 0)

variable (x : ℕ → Bool) (b : Bool) (z : Word) (B E : ℕ → ℝ) (i r : ℕ)

@[simp] theorem step_zero : step x b B 0 = 0 := by simp [step]

theorem step_odd : step x b B (2 * i + 1) = B (2 * i) + step x b B (2 * i) := by
  simp [step, show (2 * i + 1) / 2 = i by omega, show 1 ≤ 2 * i ↔ 1 ≤ i by omega]

theorem step_even : step x b B (2 * i + 2) = if x i = b then B (2 * i + 1) else 0 := by
  simp [step, mul_add]

@[simp] theorem back_nil : back x [] E = E := rfl

theorem back_cons : back x (b :: z) E = step x b (back x z E) := rfl

theorem back_snoc : back x (z ++ [b]) E = back x z (step x b E) := by simp [back]

theorem P_cons : P x (b :: z) = step x b (P x z) := rfl

theorem Q_cons : Q x (b :: z) = step x b (Q x z) := rfl

@[simp] theorem back_zero : back x z 0 = 0 := by
  induction z <;> ext <;> simp [back_cons, step, *]

theorem back_add : back x z (B + E) = back x z B + back x z E := by
  induction z with
  --> ⊢ back x [] (B + E) = back x [] B + back x [] E
  | nil => rfl
  --> b : Bool;  z : List Bool;  ih : back x z (B + E) = back x z B + back x z E
  --> ⊢ back x (b :: z) (B + E) = back x (b :: z) B + back x (b :: z) E
  | cons b z ih => ext; simp only [back_cons, ih, step, Pi.add_apply]; /-> x✝ : ℕ  ⊢ (long) -/ split_ifs <;> ring

theorem back_nonneg {E : ℕ → ℝ} (h : ∀ r, 0 ≤ E r) (r) : 0 ≤ back x z E r := by
  induction z generalizing r with
  --> ⊢ 0 ≤ back x [] E r
  | nil => exact h r
  --> b : Bool;  z : List Bool;  ih : ∀ (r : ℕ), 0 ≤ back x z E r  ⊢ 0 ≤ back x (b :: z) E r
  | cons b z ih => exact add_nonneg (ite_nonneg (ih _) le_rfl) (ite_nonneg (ih _) le_rfl)

theorem P_nonneg : 0 ≤ P x z r := back_nonneg x z (fun _ => ite_nonneg zero_le_one le_rfl) r

theorem Q_nonneg : 0 ≤ Q x z r := back_nonneg x z (fun _ => ite_nonneg zero_le_one le_rfl) r

theorem back_long (h : r < z.length) : back x z E r = 0 := by
  induction z generalizing r with
  --> h : r < [].length  ⊢ back x [] E r = 0
  | nil => simp at h
  | cons b z ih =>
    --> b : Bool;  z : List Bool;  ih : ∀ r < z.length, back x z E r = 0;  h : r < (b :: z).length
    --> ⊢ back x (b :: z) E r = 0
    rw [List.length_cons] at h
    --> h : r < z.length + 1
    rw [back_cons, step, ite_eq_right_iff.2 fun _ => ih _ (by omega),
      ite_eq_right_iff.2 fun _ => ih _ (by omega), add_zero]

theorem short_back : Short fun z => back x z E r := short_of_length r fun z => back_long x z E r

/-- For example `short_of x r`, when `f` obviously vanishes if there is no path from `r`. -/
theorem short_of (h : ∀ z, P x z r = 0 → Q x z r = 0 → f z = 0 := by simp +contextual) : Short f :=
  short_of_length r fun z hz => h z (back_long _ _ _ _ hz) (back_long _ _ _ _ hz)

/-- Total positivity: the nearer site `t` is likelier to end with an insertion. -/
theorem tp2 {s t : ℕ} (h : t ≤ s) : Q x z s * P x z t ≤ P x z s * Q x z t := by
  induction z generalizing s t with
  --> ⊢ Q x [] s * P x [] t ≤ P x [] s * Q x [] t
  | nil => simp only [P, Q, back_nil, delta]; /-> ⊢ ((if s = 0 then 1 else 0) * if t = 1 then 1 else 0) ≤ (if s = 1 then 1 else 0) * if t = 0 then 1 else 0 -/ split_ifs <;> first | omega | norm_num
  | cons b z ih =>
    --> b : Bool;  z : List Bool;  ih : ∀ {s t : ℕ}, t ≤ s → Q x z s * P x z t ≤ P x z s * Q x z t
    --> ⊢ Q x (b :: z) s * P x (b :: z) t ≤ P x (b :: z) s * Q x (b :: z) t
    rcases h.eq_or_lt with rfl | h
    --> h : t ≤ t  ⊢ Q x (b :: z) t * P x (b :: z) t ≤ P x (b :: z) t * Q x (b :: z) t
    · exact (mul_comm ..).le
    --> h : t < s
    simp only [P_cons, Q_cons, step, mul_add, add_mul, ite_zero_mul_ite_zero]
    refine add_le_add (add_le_add ?_ ?_) (add_le_add ?_ ?_) <;> split <;>
      first | exact le_rfl | exact ih (by omega)

/-- The mass of the matrix `(a b; c d)` times the mutual information between its row and its column. -/
def mi (a b c d : ℝ) : ℝ := h2 (a + b) (c + d) - h2 a c - h2 b d

@[simp] theorem mi_zero_left (c d : ℝ) : mi 0 0 c d = 0 := by simp [mi]

@[simp] theorem mi_zero_right (a b : ℝ) : mi a b 0 0 = 0 := by simp [mi]

/-- The differences of `a :: z`. -/
def dif (a : Bool) : Word → Word
  | [] => []
  | b :: z => (a ^^ b) :: dif b z

theorem dif_bijective (a) : (dif a).Bijective := by
  constructor
  --> ⊢ Function.Injective (dif a)
  · intro y z
    --> y z : Word  ⊢ dif a y = dif a z → y = z
    induction y generalizing a z with
    --> ⊢ dif a [] = dif a z → [] = z
    | nil => cases z <;> simp [dif]
    --> b : Bool;  y : List Bool;  ih : ∀ (a : Bool) ⦃z : Word⦄, dif a y = dif a z → y = z
    --> ⊢ dif a (b :: y) = dif a z → b :: y = z
    | cons b y ih => cases z <;> simp [dif]; rintro rfl h; /-> h : dif b y = dif b tail✝  ⊢ b = b ∧ y = tail✝ -/ exact ⟨rfl, ih _ h⟩
  --> ⊢ Function.Surjective (dif a)
  · intro y
    --> y : Word  ⊢ ∃ a_1, dif a a_1 = y
    induction y generalizing a with
    --> ⊢ ∃ a_1, dif a a_1 = []
    | nil => exact ⟨[], rfl⟩
    --> b : Bool;  y : List Bool;  ih : ∀ (a : Bool), ∃ a_1, dif a a_1 = y  ⊢ ∃ a_1, dif a a_1 = b :: y
    | cons b y ih => obtain ⟨z, h⟩ := ih (a ^^ b); /-> z : Word;  h : dif (a ^^ b) z = y -/ exact ⟨(a ^^ b) :: z, by simp [dif, h]⟩

theorem P_eq_count : P x z (2 * i + 1) = count (word x i) (dif (x i) z) := by
  have nil (r) : P x [] r = if r = 1 then 1 else 0 := rfl
  induction i generalizing z with
  --> ⊢ P x z (2 * 0 + 1) = count (word x 0) (dif (x 0) z)
  | zero => rcases z with _ | ⟨a, _ | ⟨b, z⟩⟩ <;> simp [P_cons, nil, step, word, dif]
  | succ i ih =>
    --> ih : ∀ (z : Word), P x z (2 * i + 1) = count (word x i) (dif (x i) z)
    --> ⊢ P x z (2 * (i + 1) + 1) = count (word x (i + 1)) (dif (x (i + 1)) z)
    have e (b B) : step x b B (2 * (i + 1)) = _ := step_even x b B i
    --> e : ∀ (b : Bool) (B : ℕ → ℝ), step x b B (2 * (i + 1)) = if x i = b then B (2 * i + 1) else 0
    rw [word, count_cons]
    --> ⊢ P x z (2 * (i + 1) + 1) = pre (x (i + 1) ^^ x i) (count (word x i)) (dif (x (i + 1)) z) + pre false (pre (x (i + 1) ^^ x i) (count (word x i))) (dif (x (i + 1)) z) + pre true (pre (!(x (i + 1) ^^ x i)) (count (word x i))) (dif (x (i + 1)) z)
    rcases z with _ | ⟨a, z⟩
    --> ⊢ P x [] (2 * (i + 1) + 1) = pre (x (i + 1) ^^ x i) (count (word x i)) (dif (x (i + 1)) []) + pre false … (dif (x (i + 1)) []) + pre true … (dif (x (i + 1)) [])
    · simp [dif, nil]
    --> a : Bool;  z : List Bool
    --> ⊢ P x (a :: z) (2 * (i + 1) + 1) = pre (x (i + 1) ^^ x i) (count (word x i)) (dif (x (i + 1)) (a :: z)) + pre false … (dif (x (i + 1)) (a :: z)) + pre true … (dif (x (i + 1)) (a :: z))
    rw [P_cons, step_odd, e, ih]
    --> ⊢ (P x z (2 * (i + 1)) + if x i = a then count (word x i) (dif (x i) z) else 0) = …
    rcases z with _ | ⟨b, z⟩
    --> ⊢ (P x [] (2 * (i + 1)) + if x i = a then count (word x i) (dif (x i) []) else 0) = pre (x (i + 1) ^^ x i) (count (word x i)) (dif (x (i + 1)) [a]) + pre false … (dif (x (i + 1)) [a]) + pre true … (dif (x (i + 1)) [a])
    · cases a <;> cases x (i + 1) <;> cases x i <;> simp [dif, nil]
    --> b : Bool
    --> ⊢ (P x (b :: z) (2 * (i + 1)) + if x i = a then count (word x i) (dif (x i) (b :: z)) else 0) = pre (x (i + 1) ^^ x i) (count (word x i)) (dif (x (i + 1)) (a :: b :: z)) + pre false … (dif (x (i + 1)) (a :: b :: z)) + pre true … (dif (x (i + 1)) (a :: b :: z))
    rw [P_cons, e, ih]
    --> ⊢ ((if x i = b then count (word x i) (dif (x i) z) else 0) + …) = …
    cases a <;> cases b <;> cases x (i + 1) <;> cases x i <;> simp [dif, add_comm]

/-- The doubt about the first step, given the weights `E` at the end. -/
def doubt (n : ℕ) (E : ℕ → ℝ) : ℝ := tot fun z => h2 (back x z E (2 * n + 2)) (back x z E (2 * n + 1))

theorem amb1_word (n : ℕ) : amb1 (word x n) = 7 / 8 * (49 / 4) ^ n * doubt x n (delta 1) := by
  have lo (z) : P x z (2 * n + 2) = pre false (count (word x n)) (dif (x n) z) := by
    rcases z with _ | ⟨b, z⟩
    --> ⊢ P x [] (2 * n + 2) = pre false (count (word x n)) (dif (x n) [])
    · rfl
    --> b : Bool;  z : List Bool
    --> ⊢ P x (b :: z) (2 * n + 2) = pre false (count (word x n)) (dif (x n) (b :: z))
    · rw [P_cons, step_even, P_eq_count]; /-> ⊢ (if x n = b then count (word x n) (dif (x n) z) else 0) = pre false (count (word x n)) (dif (x n) (b :: z)) -/ cases b <;> cases x n <;> simp [dif]
  have := tot_comp (dif_bijective (x n)) (fun z => by
    --> z : Word  ⊢ List.length (dif (x n) z) = List.length z
    generalize x n = a; /-> a : Bool  ⊢ List.length (dif a z) = List.length z -/ induction z generalizing a <;> simp [dif, *])
    fun y => h2 (pre false (count (word x n)) y) (count (word x n) y)
  --> this : (tot fun z => h2 (pre false (count (word x n)) (dif (x n) z)) (count (word x n) (dif (x n) z))) = tot fun y => h2 (pre false (count (word x n)) y) (count (word x n) y)
  simp only [← lo, ← P_eq_count] at this
  --> this : (tot fun z => h2 (P x z (2 * n + 2)) (P x z (2 * n + 1))) = …
  rw [show doubt x n _ = _ from this, amb1_eq, ← tot_mul]
  --> ⊢ (ovl (fun y => 7 / 8 * ker (word x n) y) fun y => 1 / 16 * pre false (ker (word x n)) y) = tot fun z => 7 / 8 * (49 / 4) ^ n * h2 (pre false (count (word x n)) z) (count (word x n) z)
  refine tsum_congr fun y => ?_
  --> y : Word
  --> ⊢ h2 ((fun y => 7 / 8 * ker (word x n) y) y) ((fun y => …) y) = (fun z => …) y / 14 ^ List.length y
  rw [mul_div_right_comm, ← h2_mul, h2_comm]
  --> ⊢ h2 … ((fun y => 7 / 8 * ker (word x n) y) y) = h2 (7 / 8 * (49 / 4) ^ n / 14 ^ List.length y * pre false (count (word x n)) y) (7 / 8 * (49 / 4) ^ n / 14 ^ List.length y * count (word x n) y)
  congr 1
  --> ⊢ … y = … * pre false (count (word x n)) y
  · rcases y with _ | ⟨_ | _, y⟩ <;> simp [ker_eq_count]; /-> y : List Bool  ⊢ 16⁻¹ * (count (word x n) y * (49 / 4) ^ n / 14 ^ y.length) = 7 / 8 * (49 / 4) ^ n / 14 ^ (y.length + 1) * count (word x n) y -/ ring
  --> ⊢ (fun y => 7 / 8 * ker (word x n) y) y = 7 / 8 * (49 / 4) ^ n / 14 ^ List.length y * count (word x n) y
  · simp [ker_eq_count]; /-> ⊢ 7 / 8 * (count (word x n) y * (49 / 4) ^ n / 14 ^ List.length y) = … -/ ring

theorem doubt_step (n : ℕ) (h : E (2 * n + 2) = 0) :
    doubt x n E = (doubt x n (step x false E) + doubt x n (step x true E)) / 14 := by
  rw [doubt, Short.tot_snoc (short_back x E (2 * n + 2)).of]
  --> ⊢ h2 (back x [] E (2 * n + 2)) (back x [] E (2 * n + 1)) + ((tot fun z => h2 (back x (z ++ [false]) E (2 * n + 2)) (back x (z ++ [false]) E (2 * n + 1))) + tot fun z => h2 (back x (z ++ [true]) E (2 * n + 2)) (back x (z ++ [true]) E (2 * n + 1))) / 14 = …
  simp [h, back_snoc, doubt]

def lift2 (B : ℕ → ℝ) : ℕ → ℝ | 0 | 1 => 0 | r + 2 => B r

theorem back_lift2 : back x z (lift2 E) = lift2 (back (fun i => x (i + 1)) z E) := by
  induction z with
  --> ⊢ back x [] (lift2 E) = lift2 (back (fun i => x (i + 1)) [] E)
  | nil => rfl
  | cons b z ih =>
    --> b : Bool;  z : List Bool;  ih : back x z (lift2 E) = lift2 (back (fun i => x (i + 1)) z E)
    --> ⊢ back x (b :: z) (lift2 E) = lift2 (back (fun i => x (i + 1)) (b :: z) E)
    ext (_ | _ | _ | _ | r) <;> simp [back_cons, ih, step, lift2]
    --> r : ℕ
    --> ⊢ ((if (r + 1 + 1 + 1 + 1) % 2 = 1 then back (fun i => x (i + 1)) z E (r + 1) else 0) + if x ((r + 1 + 1 + 1 + 1) / 2 - 1) = b then match 2 * ((r + 1 + 1 + 1 + 1) / 2) - 1 with | 0 => 0 | 1 => 0 | r.succ.succ => back (fun i => x (i + 1)) z E r else 0) = (if r % 2 = 1 then back (fun i => x (i + 1)) z E (r + 1) else 0) + if x (r / 2 + 1) = b then back (fun i => x (i + 1)) z E (2 * (r / 2 + 1) - 1) else 0
    simp [add_assoc, show (r + 4) / 2 = r / 2 + 2 by omega, show (r + 4) % 2 = r % 2 by omega, mul_add]

/-- THE FORMULA. The paths start at `2n+2` if a bit was inserted before `x n`, and else at `2n+1`. -/
theorem phi_word (n : ℕ) : phi (word x n) = (49 / 4) ^ (n + 1) / 16 *
    tot fun z => mi (P x z (2 * n + 2)) (Q x z (2 * n + 2)) (P x z (2 * n + 1)) (Q x z (2 * n + 1)) := by
  let y (i : ℕ) := x (i - 1)
  have w (n) : word x n ++ [false] = word y (n + 1) := by
    induction n with
    --> ⊢ word x 0 ++ [false] = word y (0 + 1)
    | zero => simp [word, y]
    --> ih : word x n ++ [false] = word y (n + 1)  ⊢ word x (n + 1) ++ [false] = word y (n + 1 + 1)
    | succ n ih => rw [word, List.cons_append, ih]; /-> ⊢ (x (n + 1) ^^ x n) :: word y (n + 1) = word y (n + 1 + 1) -/ rfl
  have a (b) : step x b (delta 0) = delta 1 := by
    ext r; simp only [step, delta]; /-> r : ℕ  ⊢ ((if r % 2 = 1 then if r - 1 = 0 then 1 else 0 else 0) + if 2 ≤ r ∧ x (r / 2 - 1) = b then if 2 * (r / 2) - 1 = 0 then 1 else 0 else 0) = if r = 1 then 1 else 0 -/ split_ifs <;> first | omega | norm_num
  have c (b) : step y b (delta 1) = if x 0 = b then lift2 (delta 1 + delta 0) else 0 := by
    ext (_ | _ | _ | _ | r) <;> split <;> simp [step, delta, lift2, y, *] <;> omega
  have d : doubt y (n + 1) (delta 1) = doubt x n (delta 1 + delta 0) / 14 := by
    rw [doubt_step _ _ _ (by simp [delta]), c, c]
    --> ⊢ (doubt y (n + 1) (if x 0 = false then lift2 (delta 1 + delta 0) else 0) + doubt y (n + 1) (if x 0 = true then lift2 (delta 1 + delta 0) else 0)) / 14 = doubt x n (delta 1 + delta 0) / 14
    cases x 0 <;> simp [doubt, back_lift2] <;> rfl
  have e := doubt_step x (delta 0) n (by simp [delta])
  --> e : doubt x n (delta 0) = (doubt x n (step x false (delta 0)) + doubt x n (step x true (delta 0))) / 14
  have s (E) : HasSum _ (doubt x n E) := Short.hasSum (short_back x E (2 * n + 2)).of
  --> s : ∀ (E : ℕ → ℝ), HasSum (fun z => h2 (back x z E (2 * n + 2)) (back x z E (2 * n + 1)) / 14 ^ List.length z) (doubt x n E)
  have t := (((s (delta 1 + delta 0)).sub (s (delta 1))).sub (s (delta 0))).tsum_eq
  --> t : ∑' (b : Word), (h2 (back x b (delta 1 + delta 0) (2 * n + 2)) (back x b (delta 1 + delta 0) (2 * n + 1)) / 14 ^ List.length b - h2 (back x b (delta 1) (2 * n + 2)) (back x b (delta 1) (2 * n + 1)) / 14 ^ List.length b - h2 (back x b (delta 0) (2 * n + 2)) (back x b (delta 0) (2 * n + 1)) / 14 ^ List.length b) = doubt x n (delta 1 + delta 0) - doubt x n (delta 1) - doubt x n (delta 0)
  simp only [← sub_div, back_add] at t
  --> t : ∑' (b : Word), (h2 ((back x b (delta 1) + back x b (delta 0)) (2 * n + 2)) ((back x b (delta 1) + back x b (delta 0)) (2 * n + 1)) - … - …) / 14 ^ List.length b = …
  rw [phi, w, amb1_word, amb1_word, d]
  --> ⊢ 7 / 8 * (49 / 4) ^ (n + 1) * (doubt x n (delta 1 + delta 0) / 14) - 7 / 8 * (49 / 4) ^ n * doubt x n (delta 1) = …
  refine Eq.trans ?_ (congrArg _ t.symm)
  --> ⊢ … = (49 / 4) ^ (n + 1) / 16 * (doubt x n (delta 1 + delta 0) - doubt x n (delta 1) - doubt x n (delta 0))
  rw [e, a, a]; /-> ⊢ … = (49 / 4) ^ (n + 1) / 16 * (… - (doubt x n (delta 1) + doubt x n (delta 1)) / 14) -/ ring

end
end Env
end

section -- Env.Mi
/-! Inequalities for the mutual information of a 2×2 table. -/

namespace Env
open Finset Real Base
noncomputable section
variable {a b c d p q r s t u v : ℝ}

theorem mi_transpose (a b c d : ℝ) : mi a b c d = mi a c b d := by
  simp only [mi, h2]; /-> ⊢ (a + b).negMulLog + (c + d).negMulLog - (a + b + (c + d)).negMulLog - (a.negMulLog + c.negMulLog - (a + c).negMulLog) - (b.negMulLog + d.negMulLog - (b + d).negMulLog) = (a + c).negMulLog + (b + d).negMulLog - (a + c + (b + d)).negMulLog - (a.negMulLog + b.negMulLog - (a + b).negMulLog) - (c.negMulLog + d.negMulLog - (c + d).negMulLog) -/ ring_nf

theorem mi_flip (a b c d : ℝ) : mi a b c d = mi d c b a := by
  simp only [mi, h2]; /-> ⊢ (a + b).negMulLog + (c + d).negMulLog - (a + b + (c + d)).negMulLog - (a.negMulLog + c.negMulLog - (a + c).negMulLog) - (b.negMulLog + d.negMulLog - (b + d).negMulLog) = (d + c).negMulLog + (b + a).negMulLog - (d + c + (b + a)).negMulLog - (d.negMulLog + b.negMulLog - (d + b).negMulLog) - (c.negMulLog + a.negMulLog - (c + a).negMulLog) -/ ring_nf

theorem mi_mul (t a b c d : ℝ) : mi (t * a) (t * b) (t * c) (t * d) = t * mi a b c d := by
  simp only [mi, ← mul_add, h2_mul]; /-> ⊢ t * h2 (a + b) (c + d) - t * h2 a c - t * h2 b d = t * (h2 (a + b) (c + d) - h2 a c - h2 b d) -/ ring

theorem mi_nonneg (ha : 0 ≤ a) (hb : 0 ≤ b) (hc : 0 ≤ c) (hd : 0 ≤ d) : 0 ≤ mi a b c d := by
  rw [mi]; /-> ⊢ 0 ≤ h2 (a + b) (c + d) - h2 a c - h2 b d -/ linarith [le_h2_add ha hc hb hd]

theorem mi_eq_zero (h : a * d = b * c) : mi a b c d = 0 := by
  by_cases z : a = 0
  --> z : a = 0
  · obtain e | e : b = 0 ∨ c = 0 := by simpa [z] using h
    all_goals simp [mi, z, e]
  --> z : ¬a = 0
  obtain ⟨t, rfl, rfl⟩ : ∃ t, b = t * a ∧ d = t * c := ⟨b / a, by field_simp, by field_simp; /-> ⊢ d * a = b * c -/ linarith⟩
  --> ⊢ mi a (t * a) c (t * c) = 0
  simp only [mi, ← one_add_mul, h2_mul]; /-> ⊢ (1 + t) * h2 a c - h2 a c - t * h2 a c = 0 -/ ring

theorem superadditive {D : ℝ → ℝ → ℝ} (hom : ∀ t u v, D (t * u) (t * v) = t * D u v)
    (h : ConcaveOn ℝ (Set.Icc 0 1) fun t => D (1 - t) t) (ha : 0 ≤ a) (hb : 0 ≤ b) (hc : 0 ≤ c) (hd : 0 ≤ d) :
    D a c + D b d ≤ D (a + b) (c + d) := by
  have k {a c : ℝ} (ha : 0 ≤ a) (hc : 0 ≤ c) : ∃ m ≥ 0, ∃ t ∈ Set.Icc 0 1, a = m * (1 - t) ∧ c = m * t := by
    obtain ⟨t, h, e⟩ := intermediate_value_Icc zero_le_one (f := fun t => (a + c) * t) (by fun_prop)
      (show c ∈ _ by simp [*])
    --> t : ℝ;  h : t ∈ Set.Icc 0 1;  e : (fun t => (a + c) * t) t = c
    exact ⟨a + c, by positivity, t, h, by linarith, e.symm⟩
  obtain ⟨m, hm, t, ht, rfl, rfl⟩ := k ha hc
  --> m : ℝ;  hm : m ≥ 0;  t : ℝ;  ht : t ∈ Set.Icc 0 1;  ha : 0 ≤ m * (1 - t);  hc : 0 ≤ m * t
  --> ⊢ D (m * (1 - t)) (m * t) + D b d ≤ D (m * (1 - t) + b) (m * t + d)
  obtain ⟨n, hn, s, hs, rfl, rfl⟩ := k hb hd
  --> n : ℝ;  hn : n ≥ 0;  s : ℝ;  hs : s ∈ Set.Icc 0 1;  hb : 0 ≤ n * (1 - s);  hd : 0 ≤ n * s
  --> ⊢ D (m * (1 - t)) (m * t) + D (n * (1 - s)) (n * s) ≤ D (m * (1 - t) + n * (1 - s)) (m * t + n * s)
  obtain ⟨l, hl, r, hr, rfl, rfl⟩ := k hm hn
  --> l : ℝ;  hl : l ≥ 0;  r : ℝ;  hr : r ∈ Set.Icc 0 1;  hm : l * (1 - r) ≥ 0
  --> ha : 0 ≤ l * (1 - r) * (1 - t);  hc : 0 ≤ l * (1 - r) * t;  hn : l * r ≥ 0;  hb : 0 ≤ l * r * (1 - s)
  --> hd : 0 ≤ l * r * s
  --> ⊢ D (l * (1 - r) * (1 - t)) (l * (1 - r) * t) + D (l * r * (1 - s)) (l * r * s) ≤ D (l * (1 - r) * (1 - t) + l * r * (1 - s)) (l * (1 - r) * t + l * r * s)
  refine (Eq.trans_le ?_ (mul_le_mul_of_nonneg_left (h.2 ht hs (sub_nonneg.2 hr.2) hr.1 (by ring)) hl)).trans_eq ?_
  --> ⊢ … = l * ((1 - r) • (fun t => D (1 - t) t) t + r • (fun t => D (1 - t) t) s)
  · rw [hom, hom]; simp; /-> ⊢ l * (1 - r) * D (1 - t) t + l * r * D (1 - s) s = l * ((1 - r) * D (1 - t) t + r * D (1 - s) s) -/ ring
  --> ⊢ l * (fun t => D (1 - t) t) ((1 - r) • t + r • s) = …
  · rw [← hom]; /-> ⊢ D (l * (1 - ((1 - r) • t + r • s))) (l * ((1 - r) • t + r • s)) = … -/ congr 1 <;> simp <;> ring

theorem h2_derivs (hp : 0 ≤ p) (hq : 0 ≤ q) (hr : 0 ≤ r) (hs : 0 ≤ s) (a : 0 < p + q) (b : 0 < r + s) :
    ∃ f : ℝ → ℝ, ∀ t ∈ Set.Ioo 0 1, HasDerivAt (fun t => h2 (p * (1 - t) + q * t) (r * (1 - t) + s * t)) (f t) t ∧
      HasDerivAt f (-((p * s - q * r) ^ 2 / ((p * (1 - t) + q * t) * (r * (1 - t) + s * t) *
        (p * (1 - t) + q * t + (r * (1 - t) + s * t))))) t := by
  refine ⟨fun t => (-log (p * (1 - t) + q * t) - 1) * (q - p) + (-log (r * (1 - t) + s * t) - 1) * (s - r) -
    (-log (p * (1 - t) + q * t + (r * (1 - t) + s * t)) - 1) * (q - p + (s - r)), fun t ⟨t0, t1⟩ => ?_⟩
  --> t : ℝ;  x✝ : t ∈ Set.Ioo 0 1;  t0 : 0 < t;  t1 : t < 1  ⊢ (long)
  have l (p q : ℝ) : HasDerivAt (fun t => p * (1 - t) + q * t) (q - p) t :=
    ((((hasDerivAt_id t).const_sub 1).const_mul p).add ((hasDerivAt_id t).const_mul q)).congr_deriv (by ring)
  have pos {p q : ℝ} (hp : 0 ≤ p) (hq : 0 ≤ q) (a : 0 < p + q) : 0 < p * (1 - t) + q * t := by
    have := sub_pos.2 t1
    --> this : 0 < 1 - t
    rcases hp.eq_or_lt with rfl | hp
    --> a✝ : 0 < p + q✝;  hp : 0 ≤ 0;  a : 0 < 0 + q  ⊢ 0 < 0 * (1 - t) + q * t
    · simp_all
    --> hp : 0 < p
    · positivity
  have A := pos hp hq a
  --> A : 0 < p * (1 - t) + q * t  ⊢ (long)
  have B := pos hr hs b
  --> B : 0 < r * (1 - t) + s * t  ⊢ (long)
  have k {f : ℝ → ℝ} {d} (h : HasDerivAt f d t) (p : 0 < f t) :=
    And.intro ((hasDerivAt_negMulLog p.ne').comp t h) (((h.log p.ne').neg.sub_const 1).mul_const d)
  --> k : ∀ {f : ℝ → ℝ} {d : ℝ}, HasDerivAt f d t → 0 < f t → HasDerivAt (negMulLog ∘ f) ((-log (f t) - 1) * d) t ∧ HasDerivAt (fun y => ((-fun y => log (f y)) y - 1) * d) (-(d / f t) * d) t
  --> ⊢ (long)
  have x := k (l p q) A
  --> x : HasDerivAt (negMulLog ∘ fun t => p * (1 - t) + q * t) ((-log (p * (1 - t) + q * t) - 1) * (q - p)) t ∧ HasDerivAt (fun y => ((-fun y => log (p * (1 - y) + q * y)) y - 1) * (q - p)) (-((q - p) / (p * (1 - t) + q * t)) * (q - p)) t
  --> ⊢ (long)
  have y := k (l r s) B
  --> y : HasDerivAt (negMulLog ∘ fun t => r * (1 - t) + s * t) ((-log (r * (1 - t) + s * t) - 1) * (s - r)) t ∧ HasDerivAt (fun y => ((-fun y => log (r * (1 - y) + s * y)) y - 1) * (s - r)) (-((s - r) / (r * (1 - t) + s * t)) * (s - r)) t
  --> ⊢ (long)
  have z := k ((l p q).fun_add (l r s)) (add_pos A B)
  --> z : HasDerivAt (negMulLog ∘ fun i => p * (1 - i) + q * i + (r * (1 - i) + s * i)) ((-log (p * (1 - t) + q * t + (r * (1 - t) + s * t)) - 1) * (q - p + (s - r))) t ∧ HasDerivAt (fun y => ((-fun y => log (p * (1 - y) + q * y + (r * (1 - y) + s * y))) y - 1) * (q - p + (s - r))) (-((q - p + (s - r)) / (p * (1 - t) + q * t + (r * (1 - t) + s * t))) * (q - p + (s - r))) t
  --> ⊢ (long)
  refine ⟨(x.1.add y.1).sub z.1, ((x.2.add y.2).sub z.2).congr_deriv ?_⟩
  --> ⊢ -((q - p) / (p * (1 - t) + q * t)) * (q - p) + -((s - r) / (r * (1 - t) + s * t)) * (s - r) - -((q - p + (s - r)) / …) * (q - p + (s - r)) = -((p * s - q * r) ^ 2 / ((p * (1 - t) + q * t) * (r * (1 - t) + s * t) * (p * (1 - t) + q * t + (r * (1 - t) + s * t))))
  rw [show p * s - q * r = (p * (1 - t) + q * t) * (s - r) - (r * (1 - t) + s * t) * (q - p) by ring]
  --> ⊢ … = -(((p * (1 - t) + q * t) * (s - r) - (r * (1 - t) + s * t) * (q - p)) ^ 2 / …)
  clear x y z
  generalize p * (1 - t) + q * t = X, r * (1 - t) + s * t = Y at *
  --> X Y : ℝ;  A : 0 < X;  B : 0 < Y
  --> ⊢ -((q - p) / X) * (q - p) + -((s - r) / Y) * (s - r) - -((q - p + (s - r)) / (X + Y)) * (q - p + (s - r)) = -((X * (s - r) - Y * (q - p)) ^ 2 / (X * Y * (X + Y)))
  field_simp; /-> ⊢ (-((q - p) ^ 2 * Y) + -(X * (s - r) ^ 2)) * (X + Y) - -(X * Y * (q - p + (s - r)) ^ 2) = -(X * (s - r) - (q - p) * Y) ^ 2 -/ ring

/-- Comparison of second derivatives. -/
theorem mi_le_mi {p' q' r' s' : ℝ} (hp : 0 < p) (hq : 0 ≤ q) (hr : 0 ≤ r) (hs : 0 < s)
    (hp' : 0 < p') (hq' : 0 ≤ q') (hr' : 0 ≤ r') (hs' : 0 < s') (ha : 0 ≤ a) (hb : 0 ≤ b) (hc : 0 ≤ c) (hd : 0 ≤ d)
    (h : ∀ u > 0, ∀ v > 0, (p * s - q * r) ^ 2 * ((p' * u + q' * v) * (r' * u + s' * v) * (p' * u + q' * v + (r' * u + s' * v))) ≤
      (p' * s' - q' * r') ^ 2 * ((p * u + q * v) * (r * u + s * v) * (p * u + q * v + (r * u + s * v)))) :
    mi (p * a + q * c) (p * b + q * d) (r * a + s * c) (r * b + s * d) ≤
      mi (p' * a + q' * c) (p' * b + q' * d) (r' * a + s' * c) (r' * b + s' * d) := by
  obtain ⟨f, hf⟩ := h2_derivs hp.le hq hr hs.le (by positivity) (by positivity)
  --> f : ℝ → ℝ
  --> hf : ∀ t ∈ Set.Ioo 0 1, HasDerivAt (fun t => h2 (p * (1 - t) + q * t) (r * (1 - t) + s * t)) (f t) t ∧ HasDerivAt f (-((p * s - q * r) ^ 2 / ((p * (1 - t) + q * t) * (r * (1 - t) + s * t) * (p * (1 - t) + q * t + (r * (1 - t) + s * t))))) t
  obtain ⟨g, hg⟩ := h2_derivs hp'.le hq' hr' hs'.le (by positivity) (by positivity)
  --> g : ℝ → ℝ
  --> hg : ∀ t ∈ Set.Ioo 0 1, HasDerivAt (fun t => h2 (p' * (1 - t) + q' * t) (r' * (1 - t) + s' * t)) (g t) t ∧ HasDerivAt g (-((p' * s' - q' * r') ^ 2 / ((p' * (1 - t) + q' * t) * (r' * (1 - t) + s' * t) * (p' * (1 - t) + q' * t + (r' * (1 - t) + s' * t))))) t
  rw [← interior_Icc] at hf hg
  --> hf : ∀ t ∈ interior (Set.Icc 0 1), …;  hg : ∀ t ∈ interior (Set.Icc 0 1), …
  have := superadditive (D := fun u v => h2 (p' * u + q' * v) (r' * u + s' * v) - h2 (p * u + q * v) (r * u + s * v))
    (fun t u v => by simp only [mul_sub, ← h2_mul]; /-> t u v : ℝ  ⊢ h2 (p' * (t * u) + q' * (t * v)) (r' * (t * u) + s' * (t * v)) - h2 (p * (t * u) + q * (t * v)) (r * (t * u) + s * (t * v)) = h2 (t * (p' * u + q' * v)) (t * (r' * u + s' * v)) - h2 (t * (p * u + q * v)) (t * (r * u + s * v)) -/ ring_nf)
    (concaveOn_of_hasDerivWithinAt2_nonpos (convex_Icc _ _) (by unfold h2; /-> ⊢ ContinuousOn (fun t => (p' * (1 - t) + q' * t).negMulLog + (r' * (1 - t) + s' * t).negMulLog - (p' * (1 - t) + q' * t + (r' * (1 - t) + s' * t)).negMulLog - ((p * (1 - t) + q * t).negMulLog + (r * (1 - t) + s * t).negMulLog - (p * (1 - t) + q * t + (r * (1 - t) + s * t)).negMulLog)) (Set.Icc 0 1) -/ fun_prop)
      (fun t h => ((hg t h).1.sub (hf t h).1).hasDerivWithinAt)
      (fun t h => ((hg t h).2.sub (hf t h).2).hasDerivWithinAt) fun t ht => by
        --> t : ℝ;  ht : t ∈ interior (Set.Icc 0 1)
        --> ⊢ -((p' * s' - q' * r') ^ 2 / ((p' * (1 - t) + q' * t) * (r' * (1 - t) + s' * t) * (p' * (1 - t) + q' * t + (r' * (1 - t) + s' * t)))) - -((p * s - q * r) ^ 2 / ((p * (1 - t) + q * t) * (r * (1 - t) + s * t) * (p * (1 - t) + q * t + (r * (1 - t) + s * t)))) ≤ 0
        obtain ⟨a, b⟩ : 0 < t ∧ 0 < 1 - t := by simpa using ht
        rw [sub_nonpos, neg_le_neg_iff, div_le_div_iff₀ (by positivity) (by positivity)]
        --> ⊢ (p * s - q * r) ^ 2 * … ≤ (p' * s' - q' * r') ^ 2 * …
        exact h _ b _ a) ha hb hc hd
  --> this : h2 (p' * a + q' * c) (r' * a + s' * c) - h2 (p * a + q * c) (r * a + s * c) + (h2 (p' * b + q' * d) (r' * b + s' * d) - h2 (p * b + q * d) (r * b + s * d)) ≤ h2 (p' * (a + b) + q' * (c + d)) (r' * (a + b) + s' * (c + d)) - h2 (p * (a + b) + q * (c + d)) (r * (a + b) + s * (c + d))
  simp only [mi, mul_add, add_add_add_comm (_ * a) (_ * b)] at this ⊢
  --> this : … ≤ h2 (p' * a + q' * c + (p' * b + q' * d)) (r' * a + s' * c + (r' * b + s' * d)) - h2 (p * a + q * c + (p * b + q * d)) (r * a + s * c + (r * b + s * d))
  --> ⊢ h2 (p * a + q * c + (p * b + q * d)) (r * a + s * c + (r * b + s * d)) - h2 (p * a + q * c) (r * a + s * c) - h2 (p * b + q * d) (r * b + s * d) ≤ h2 (p' * a + q' * c + (p' * b + q' * d)) (r' * a + s' * c + (r' * b + s' * d)) - h2 (p' * a + q' * c) (r' * a + s' * c) - h2 (p' * b + q' * d) (r' * b + s' * d)
  linarith

/-- How far `(a, b)` is from the ray of `(c, d)`. Linear in the first, and monotone in the second. -/
def dev (a b c d : ℝ) : ℝ := (a * d - b * c) / (d + 2 * c)

@[simp] theorem dev_zero_left : dev 0 0 c d = 0 := by simp [dev]

@[simp] theorem dev_zero_right : dev a b 0 0 = 0 := by simp [dev]

@[simp] theorem dev_self : dev a b a b = 0 := by simp [dev, mul_comm]

theorem dev_nonneg (hc : 0 ≤ c) (hd : 0 ≤ d) (h : b * c ≤ a * d) : 0 ≤ dev a b c d :=
  div_nonneg (by linarith) (by positivity)

theorem dev_nonpos (hc : 0 ≤ c) (hd : 0 ≤ d) (h : a * d ≤ b * c) : dev a b c d ≤ 0 :=
  div_nonpos_of_nonpos_of_nonneg (by linarith) (by positivity)

theorem dev_le (ha : 0 ≤ a) (hb : 0 ≤ b) (hc : 0 ≤ c) (hd : 0 ≤ d) : dev a b c d ≤ a :=
  div_le_of_le_mul₀ (by positivity) ha (by nlinarith)

theorem dev_sum {ι : Type*} (S : Finset ι) (w a b : ι → ℝ) :
    dev (∑ i ∈ S, w i * a i) (∑ i ∈ S, w i * b i) c d = ∑ i ∈ S, w i * dev (a i) (b i) c d := by
  simp only [dev, sum_mul, ← sum_sub_distrib, sum_div]
  --> ⊢ ∑ i ∈ S, (w i * a i * d - w i * b i * c) / (d + 2 * c) = ∑ i ∈ S, w i * ((a i * d - b i * c) / (d + 2 * c))
  exact sum_congr rfl fun _ _ => by ring

theorem dev_mono (ha : 0 ≤ a) (hb : 0 ≤ b) (x : 0 < d + 2 * c) (y : 0 < q + 2 * p) (h : d * p ≤ c * q) :
    dev a b c d ≤ dev a b p q := by
  rw [dev, dev, div_le_div_iff₀ x y]
  --> ⊢ (a * d - b * c) * (q + 2 * p) ≤ (a * q - b * p) * (d + 2 * c)
  linear_combination (b + 2 * a) * h

/-- Strong data processing, when both columns lie between `(p, r)` and `(q, s)`. -/
theorem mi_le_dev (hp : 0 ≤ p) (hq : 0 ≤ q) (hr : 0 ≤ r) (hs : 0 ≤ s) (h : q * r < p * s)
    (ha : 0 ≤ dev a c q s) (hb : 0 ≤ dev b d q s) (hc : 0 ≤ dev c a r p) (hd : 0 ≤ dev d b r p) :
    mi a b c d ≤ mi (dev a c q s) (dev b d q s) (dev c a r p) (dev d b r p) := by
  have ps := (mul_nonneg hq hr).trans_lt h
  --> ps : 0 < p * s
  have hp' := pos_of_mul_pos_left ps hs
  --> hp' : 0 < p
  have hs' := pos_of_mul_pos_right ps hp
  --> hs' : 0 < s
  obtain ⟨D, e, hD⟩ : ∃ D, D = p * s - q * r ∧ 0 < D := by simpa
  convert mi_le_mi (p := p * (s + 2 * q) / D) (q := q * (p + 2 * r) / D) (r := r * (s + 2 * q) / D)
    (s := s * (p + 2 * r) / D) (by positivity) (by positivity) (by positivity) (by positivity)
    one_pos le_rfl le_rfl one_pos ha hb hc hd (fun u hu v hv => ?_) using 2
  --> ⊢ a = p * (s + 2 * q) / D * dev a c q s + q * (p + 2 * r) / D * dev c a r p
  iterate 8 (unfold dev; field_simp; subst e; ring)
  --> u : ℝ;  hu : u > 0;  v : ℝ;  hv : v > 0
  --> ⊢ (p * (s + 2 * q) / D * (s * (p + 2 * r) / D) - q * (p + 2 * r) / D * (r * (s + 2 * q) / D)) ^ 2 * ((1 * u + 0 * v) * (0 * u + 1 * v) * (1 * u + 0 * v + (0 * u + 1 * v))) ≤ (1 * 1 - 0 * 0) ^ 2 * ((p * (s + 2 * q) / D * u + q * (p + 2 * r) / D * v) * (r * (s + 2 * q) / D * u + s * (p + 2 * r) / D * v) * (p * (s + 2 * q) / D * u + q * (p + 2 * r) / D * v + (r * (s + 2 * q) / D * u + s * (p + 2 * r) / D * v)))
  field_simp
  --> ⊢ (s + 2 * q) ^ 2 * (p + 2 * r) ^ 2 * (p * s - q * r) ^ 2 * (u + 0 * v) * (u * 0 + v) * (u + 0 * v + (u * 0 + v)) ≤ D * (1 - 0 ^ 2) ^ 2 * (p * (s + 2 * q) * u + q * (p + 2 * r) * v) * ((s + 2 * q) * r * u + s * (p + 2 * r) * v) * (p * (s + 2 * q) * u + q * (p + 2 * r) * v + ((s + 2 * q) * r * u + s * (p + 2 * r) * v))
  simp only [← e, mul_zero, zero_mul, add_zero, zero_add]
  --> ⊢ (s + 2 * q) ^ 2 * (p + 2 * r) ^ 2 * D ^ 2 * u * v * (u + v) ≤ …
  calc _ = D ^ 2 * (D * (s + 2 * q) * (p + 2 * r) * u * v * ((s + 2 * q) * (p + 2 * r) * (u + v))) / D := by field_simp
    _ ≤ D ^ 2 * ((p * (s + 2 * q) * u + q * (p + 2 * r) * v) * (r * (s + 2 * q) * u + s * (p + 2 * r) * v) *
        ((p + r) * (s + 2 * q) * u + (q + s) * (p + 2 * r) * v)) / D := by
      gcongr _ * ?_ / _
      --> ⊢ D * (s + 2 * q) * (p + 2 * r) * u * v * ((s + 2 * q) * (p + 2 * r) * (u + v)) ≤ (p * (s + 2 * q) * u + q * (p + 2 * r) * v) * (r * (s + 2 * q) * u + s * (p + 2 * r) * v) * ((p + r) * (s + 2 * q) * u + (q + s) * (p + 2 * r) * v)
      rw [e, ← sub_nonneg]; ring_nf; positivity
    _ = _ := by field_simp; /-> ⊢ (s + 2 * q) * u * (p + r) + (p + 2 * r) * v * (q + s) = (1 - 0 ^ 2) ^ 2 * (… + ((s + 2 * q) * u * r + s * (p + 2 * r) * v)) -/ ring

theorem mi_le_h2 (ha : 0 ≤ a) (hb : 0 ≤ b) (hc : 0 ≤ c) (hd : 0 ≤ d) (h : b * c ≤ a * d) :
    mi a b c d ≤ h2 (dev a b c d) (dev d c b a) := by
  have x := dev_nonneg hc hd h
  --> x : 0 ≤ dev a b c d
  have y : 0 ≤ dev d c b a := dev_nonneg hb ha (by linarith)
  rcases h.eq_or_lt with h | h
  --> h : b * c = a * d
  · rw [mi_eq_zero h.symm]; /-> ⊢ 0 ≤ h2 (dev a b c d) (dev d c b a) -/ exact h2_nonneg x y
  --> h : b * c < a * d
  grw [mi_transpose, mi_le_dev ha hc hb hd (by linarith) x (by simp) (by simp) y]
  --> ⊢ mi (dev a b c d) (dev c d c d) (dev b a b a) (dev d c b a) ≤ h2 (dev a b c d) (dev d c b a)
  simp [mi]

theorem h2_le_log (ha : 0 ≤ a) (hb : 0 ≤ b) : h2 a b ≤ log 2 * (a + b) := by
  grw [h2_le ha hb one_pos one_pos]; /-> ⊢ (a + b) * log (1 + 1) - a * log 1 - b * log 1 ≤ log 2 * (a + b) -/ norm_num [mul_comm]

end
end Env
end

section -- Env.Greedy
/-! The envelope, pointwise in the output. A state is `(f, g, p)`: the site `f` of a free path, the site `g`
of the extreme path (the earliest if `e = false`, else the latest), and a flag `p`, which says that the next
site beyond `g` could be reached too, and so must be a dead end. For `e = true`, swap `A` and `B`. -/

namespace Env
open Finset Real Base Classical
noncomputable section

def key (e : Bool) (r : ℕ) : ℤ := bif e then -r else r

theorem key_inj {e f g} : key e f = key e g ↔ f = g := by cases e <;> simp [key]

@[simp] theorem key_not (e r) : key (!e) r = -key e r := by cases e <;> simp [key]

/-- `A / B` grows with the key. -/
structure TP (e : Bool) (A B : ℕ → ℝ) : Prop where
  left : ∀ r, 0 ≤ A r
  right : ∀ r, 0 ≤ B r
  le : ∀ {f g}, key e g ≤ key e f → B f * A g ≤ A f * B g

def Adj (x : ℕ → Bool) (b : Bool) (r r' : ℕ) : Prop :=
  r % 2 = 1 ∧ r' = r - 1 ∨ (2 ≤ r ∧ x (r / 2 - 1) = b) ∧ r' = 2 * (r / 2) - 1

def Beyond (e : Bool) (g : ℕ) (S : ℕ → Prop) : Prop := ∃ h, key e h + 1 = key e g ∧ S h

def Alive (A B : ℕ → ℝ) (r : ℕ) : Prop := ¬(A r = 0 ∧ B r = 0)

/-- The coefficient of the state `(f, g, Beyond e g (Alive A B))`, for the forward counts `A`, `B`. -/
def coef (e : Bool) (A B : ℕ → ℝ) (f g : ℕ) : ℝ :=
  if key e g < key e f then dev (A f) (B f) (A g) (B g) else 0

/-- The value of a state, for the backward counts `A`, `B`. -/
def term (e : Bool) (A B : ℕ → ℝ) (f g : ℕ) (p : Prop) : ℝ :=
  if p ∧ Beyond e g (Alive A B) then 0 else coef e A B f g

/-- One step of the greedy chain. -/
def gstep (e : Bool) (x : ℕ → Bool) (b : Bool) (H : ℕ → ℕ → Prop → ℝ) (f g : ℕ) (p : Prop) : ℝ :=
  if key e g < key e f then step x b (fun g' =>
    if p ∧ Beyond e g (Adj x b · g') then 0
    else step x b (H · g' (Beyond e g' fun h => Adj x b g h ∨ p ∧ Beyond e g (Adj x b · h))) f) g else 0

def dot (m : ℕ) (F A : ℕ → ℝ) : ℝ := ∑ r ∈ range m, F r * A r

def collapse (e : Bool) (m : ℕ) (F G : ℕ → ℝ) (H : ℕ → ℕ → Prop → ℝ) : ℝ :=
  ∑ g ∈ range m, ∑ f ∈ range m, coef e F G f g * H f g (Beyond e g (Alive F G))

variable {e b : Bool} {x : ℕ → Bool} {A B F G : ℕ → ℝ} {f g f' g' r m : ℕ} {p : Prop} {H K : ℕ → ℕ → Prop → ℝ}

theorem Adj.lt (h : Adj x b f f') : f' < f := by rcases h with h | h <;> omega

theorem Adj.planar (a : Adj x b f f') (c : Adj x b g g') (h : key e g < key e f) : key e g' ≤ key e f' := by
  cases e <;> simp [key] at * <;> rcases a with a | a <;> rcases c with c | c <;> omega

theorem step_eq_dot (h : r ≤ m) : step x b A r = dot m (if Adj x b r · then 1 else 0) A := by
  have k (p) [Decidable p] (i) (h : p → i < m) : (if p then A i else 0) = ∑ j ∈ range m, if p ∧ j = i then A j else 0 := by
    split <;> simp [*]
  rw [step, k _ _ (by omega), k _ _ (by omega), ← sum_add_distrib]
  --> ⊢ ∑ x_1 ∈ range m, ((if r % 2 = 1 ∧ x_1 = r - 1 then A x_1 else 0) + if (2 ≤ r ∧ x (r / 2 - 1) = b) ∧ x_1 = 2 * (r / 2) - 1 then A x_1 else 0) = …
  refine sum_congr rfl fun j _ => ?_
  --> j : ℕ;  x✝ : j ∈ range m
  --> ⊢ ((if r % 2 = 1 ∧ j = r - 1 then A j else 0) + if (2 ≤ r ∧ x (r / 2 - 1) = b) ∧ j = 2 * (r / 2) - 1 then A j else 0) = … j * A j
  unfold Adj; /-> ⊢ … = (fun x_1 => if r % 2 = 1 ∧ x_1 = r - 1 ∨ (2 ≤ r ∧ x (r / 2 - 1) = b) ∧ x_1 = 2 * (r / 2) - 1 then 1 else 0) j * A j -/ grind

theorem step_nonneg (h : ∀ r, 0 ≤ A r) : 0 ≤ step x b A r := back_nonneg x [b] h r

theorem step_mono (h : ∀ i, Adj x b r i → A i ≤ B i) : step x b A r ≤ step x b B r := by
  simp only [step_eq_dot le_rfl, dot]
  --> ⊢ ∑ x_1 ∈ range r, (if Adj x b r x_1 then 1 else 0) * A x_1 ≤ ∑ x_1 ∈ range r, (if Adj x b r x_1 then 1 else 0) * B x_1
  exact sum_le_sum fun i _ => by split <;> simp [*]

theorem dot_nonneg (a : ∀ r, 0 ≤ F r) (b : ∀ r, 0 ≤ A r) : 0 ≤ dot m F A :=
  sum_nonneg fun r _ => mul_nonneg (a r) (b r)

theorem dot_comm : dot m F A = dot m A F := by simp [dot, mul_comm]

theorem alive_comm : Alive A B = Alive B A := by ext; /-> x✝ : ℕ  ⊢ Alive A B x✝ ↔ Alive B A x✝ -/ simp only [Alive, and_comm]

/-- Cauchy-Binet. -/
theorem binet (m : ℕ) (F G A B : ℕ → ℝ) : 2 * (dot m F A * dot m G B - dot m F B * dot m G A) =
    ∑ f ∈ range m, ∑ g ∈ range m, (F f * G g - G f * F g) * (A f * B g - B f * A g) := by
  trans dot m F A * dot m G B - dot m F B * dot m G A + (dot m G B * dot m F A - dot m G A * dot m F B)
  --> ⊢ … = dot m F A * dot m G B - dot m F B * dot m G A + (dot m G B * dot m F A - dot m G A * dot m F B)
  · ring
  --> ⊢ dot m F A * dot m G B - dot m F B * dot m G A + (dot m G B * dot m F A - dot m G A * dot m F B) = …
  simp only [dot, sum_mul_sum, ← sum_sub_distrib, ← sum_add_distrib]
  --> ⊢ ∑ x ∈ range m, ∑ x_1 ∈ range m, (F x * A x * (G x_1 * B x_1) - F x * B x * (G x_1 * A x_1) + (G x * B x * (F x_1 * A x_1) - G x * A x * (F x_1 * B x_1))) = …
  congr! 2; /-> a✝¹ : x✝¹ ∈ range m;  a✝ : x✝ ∈ range m  ⊢ F x✝¹ * A x✝¹ * (G x✝ * B x✝) - F x✝¹ * B x✝¹ * (G x✝ * A x✝) + (G x✝¹ * B x✝¹ * (F x✝ * A x✝) - G x✝¹ * A x✝¹ * (F x✝ * B x✝)) = (F x✝¹ * G x✝ - G x✝¹ * F x✝) * (A x✝¹ * B x✝ - B x✝¹ * A x✝) -/ ring

theorem extreme (e : Bool) (S : ℕ → Prop) (h : ∀ r, S r → r < m) (s : S r) : ∃ g, S g ∧ ∀ r, S r → key e g ≤ key e r :=
  Set.exists_min_image {r | S r} (key e) ((Set.finite_Iio m).subset h) ⟨r, s⟩

theorem term_eq {S : ℕ → Prop} (h : ∀ r, S r → Alive A B r → key e g ≤ key e r) :
    term e A B f g (Beyond e g S) = coef e A B f g :=
  if_neg fun ⟨⟨i, a, b⟩, j, c, d⟩ => by
    --> ⊢ False
    obtain rfl : i = j := (key_inj (e := e)).1 (by omega)
    have := h i b d; /-> this : key e g ≤ key e i -/ omega

theorem le_step (h : ∀ r, 0 ≤ A r) (a : Adj x b f f') : A f' ≤ step x b A f := by
  rw [step_eq_dot le_rfl]
  --> ⊢ A f' ≤ dot f (fun x_1 => if Adj x b f x_1 then 1 else 0) A
  exact (single_le_sum (fun i _ => by have := h i; positivity) (mem_range.2 a.lt)).trans' (by simp [a])

theorem gstep_nonneg (h : ∀ f g p, 0 ≤ H f g p) : 0 ≤ gstep e x b H f g p :=
  ite_nonneg (step_nonneg fun _ => ite_nonneg le_rfl (step_nonneg fun _ => h ..)) le_rfl

theorem tp_paths (x z) : TP false (P x z) (Q x z) :=
  ⟨P_nonneg x z, Q_nonneg x z, fun h => tp2 x z (by simpa [key] using h)⟩

namespace TP
variable (h : TP e A B)
include h

theorem swap : TP (!e) B A := ⟨h.2, h.1, fun l => by simp at l; /-> l : key e f✝ ≤ key e g✝  ⊢ A f✝ * B g✝ ≤ B f✝ * A g✝ -/ linarith [h.le l]⟩

theorem pos (a : Alive A B r) : 0 < B r + 2 * A r := by
  have := h.1 r; have := h.2 r; unfold Alive at a; /-> a : ¬(A r = 0 ∧ B r = 0);  this✝ : 0 ≤ A r;  this : 0 ≤ B r -/ grind

theorem dev_nonneg (l : key e g ≤ key e f) : 0 ≤ dev (A f) (B f) (A g) (B g) :=
  Env.dev_nonneg (h.1 g) (h.2 g) (h.le l)

theorem coef_nonneg : 0 ≤ coef e A B f g := by
  unfold coef; split_ifs with l
  --> l : key e g < key e f  ⊢ 0 ≤ dev (A f) (B f) (A g) (B g)
  exacts [h.dev_nonneg l.le, le_rfl]

theorem term_nonneg : 0 ≤ term e A B f g p := ite_nonneg le_rfl h.coef_nonneg

theorem dev_le_coef : dev (A f) (B f) (A g) (B g) ≤ coef e A B f g := by
  unfold coef; split_ifs with l
  --> l : key e g < key e f  ⊢ dev (A f) (B f) (A g) (B g) ≤ dev (A f) (B f) (A g) (B g)
  exacts [le_rfl, dev_nonpos (h.1 g) (h.2 g) (by linarith [h.le (not_lt.1 l)])]

theorem collapse_nonneg (n : ∀ f g p, 0 ≤ H f g p) : 0 ≤ collapse e m A B H :=
  sum_nonneg fun _ _ => sum_nonneg fun _ _ => mul_nonneg h.coef_nonneg (n ..)

theorem det_nonneg (k : TP e F G) : dot m F B * dot m G A ≤ dot m F A * dot m G B := by
  rw [← sub_nonneg, ← mul_nonneg_iff_of_pos_left two_pos, binet]
  --> ⊢ 0 ≤ ∑ f ∈ range m, ∑ g ∈ range m, (F f * G g - G f * F g) * (A f * B g - B f * A g)
  refine sum_nonneg fun f _ => sum_nonneg fun g _ => ?_
  --> f : ℕ;  x✝¹ : f ∈ range m;  g : ℕ;  x✝ : g ∈ range m
  --> ⊢ 0 ≤ (F f * G g - G f * F g) * (A f * B g - B f * A g)
  rcases le_total (key e f) (key e g) with l | l <;> nlinarith [h.le l, k.le l]

/-- Any planar relation preserves total positivity. -/
theorem planar {R : ℕ → ℕ → Prop} (p : ∀ {f g f' g'}, R f f' → R g g' → key e g < key e f → key e g' ≤ key e f') :
    TP e (fun r => dot m (if R r · then 1 else 0) A) fun r => dot m (if R r · then 1 else 0) B := by
  refine ⟨fun _ => dot_nonneg (fun _ => by positivity) h.1, fun _ => dot_nonneg (fun _ => by positivity) h.2, fun l => ?_⟩
  --> l : key e g✝ ≤ key e f✝
  --> ⊢ dot m (fun x => if R f✝ x then 1 else 0) B * dot m (fun x => if R g✝ x then 1 else 0) A ≤ dot m (fun x => if R f✝ x then 1 else 0) A * dot m (fun x => if R g✝ x then 1 else 0) B
  rcases l.eq_or_lt with l | l
  --> l : key e g✝ = key e f✝
  · rw [key_inj.1 l, mul_comm]
  --> l : key e g✝ < key e f✝
  refine h.det_nonneg ⟨fun _ => by positivity, fun _ => by positivity, fun k => ?_⟩
  --> l✝ : key e g✝¹ ≤ key e f✝¹;  l : key e g✝¹ < key e f✝¹;  k : key e g✝ ≤ key e f✝
  --> ⊢ ((if R g✝¹ f✝ then 1 else 0) * if R f✝¹ g✝ then 1 else 0) ≤ (if R f✝¹ f✝ then 1 else 0) * if R g✝¹ g✝ then 1 else 0
  rcases k.eq_or_lt with k | k
  --> k : key e g✝ = key e f✝
  · rw [key_inj.1 k, mul_comm]
  --> k : key e g✝ < key e f✝
  rw [ite_zero_mul_ite_zero, if_neg fun a => (p a.2 a.1 l).not_gt k]; /-> ⊢ 0 ≤ (if R f✝¹ f✝ then 1 else 0) * if R g✝¹ g✝ then 1 else 0 -/ positivity

protected theorem step : TP e (step x b A) (step x b B) :=
  ⟨fun _ => step_nonneg h.1, fun _ => step_nonneg h.2, fun {f g} l => by
    --> ⊢ step x b B f * step x b A g ≤ step x b A f * step x b B g
    simpa only [step_eq_dot (le_max_left f g), step_eq_dot (le_max_right f g)] using (h.planar Adj.planar).le l⟩

/-- A mixture is less extreme than its extreme site. -/
theorem dev_dot (live : Alive A B g) (n : ∀ r < m, Alive A B r → G r = 0 ∨ 0 ≤ G r ∧ key e g ≤ key e r) :
    dev (A f) (B f) (dot m G A) (dot m G B) ≤ coef e A B f g := by
  have k (r) (hr : r ∈ range m) : 0 ≤ G r * A r ∧ 0 ≤ G r * B r ∧ G r * B r * A g ≤ G r * A r * B g := by
    by_cases a : A r = 0 ∧ B r = 0
    --> a : A r = 0 ∧ B r = 0
    · simp [a]
    --> a : ¬(A r = 0 ∧ B r = 0)
    rcases n r (mem_range.1 hr) a with z | ⟨z, l⟩
    --> z : G r = 0
    · simp [z]
    --> z : 0 ≤ G r;  l : key e g ≤ key e r
    exact ⟨mul_nonneg z (h.1 r), mul_nonneg z (h.2 r), by linear_combination G r * h.le l⟩
  have a : 0 ≤ dot m G A := sum_nonneg fun r hr => (k r hr).1
  have b : 0 ≤ dot m G B := sum_nonneg fun r hr => (k r hr).2.1
  rcases (show 0 ≤ dot m G B + 2 * dot m G A by positivity).eq_or_lt' with z | z
  --> z : dot m G B + 2 * dot m G A = 0
  · simpa [dev, z] using h.coef_nonneg
  --> z : 0 < dot m G B + 2 * dot m G A
  refine (dev_mono (h.1 f) (h.2 f) z (h.pos live) ?_).trans h.dev_le_coef
  --> ⊢ dot m G B * A g ≤ dot m G A * B g
  simpa only [dot, sum_mul] using sum_le_sum fun r hr => (k r hr).2.2

theorem alive_step (a : Adj x b f f') (l : Alive A B f') : Alive (step x b A) (step x b B) f := fun z => by
  --> ⊢ False
  linarith [h.pos l, le_step h.1 a, le_step h.2 a, z.1, z.2]

/-- THE STEP. -/
theorem term_step : term e (step x b A) (step x b B) f g p ≤ gstep e x b (term e A B) f g p := by
  have z : 0 ≤ gstep e x b (term e A B) f g p := gstep_nonneg fun _ _ _ => h.term_nonneg
  rw [term, coef]; split_ifs with flag lt <;> try exact z
  --> flag : ¬(p ∧ Beyond e g (Alive (step x b A) (step x b B)));  lt : key e g < key e f
  --> ⊢ dev (step x b A f) (step x b B f) (step x b A g) (step x b B g) ≤ gstep e x b (term e A B) f g p
  by_cases! s : ∀ r, ¬(Adj x b g r ∧ Alive A B r)
  --> s : ∀ (r : ℕ), ¬(Adj x b g r ∧ Alive A B r)
  · have k {C : ℕ → ℝ} (n : ∀ r, 0 ≤ C r) (l : ∀ r, ¬Alive A B r → C r = 0) : step x b C g = 0 :=
      le_antisymm ((step_mono (A := C) (B := 0) fun i a => (l i (s i ⟨a, ·⟩)).le).trans (by simp [step])) (step_nonneg n)
    rwa [k h.1 (by simp +contextual [Alive]), k h.2 (by simp [Alive]), dev_zero_right]
  --> s : ∃ r, Adj x b g r ∧ Alive A B r
  obtain ⟨t, ⟨adj, live⟩, min⟩ := extreme e (fun r => Adj x b g r ∧ Alive A B r) (fun _ a => a.1.lt) s.choose_spec
  --> t : ℕ;  min : ∀ (r : ℕ), Adj x b g r ∧ Alive A B r → key e t ≤ key e r;  adj : Adj x b g t
  --> live : Alive A B t
  have dead {r} (l : Alive A B r) : ¬(p ∧ Beyond e g (Adj x b · r)) :=
    fun ⟨a, i, c, d⟩ => flag ⟨a, i, c, h.alive_step d l⟩
  grw [gstep, if_pos lt, ← le_step (fun _ => ite_nonneg le_rfl (step_nonneg fun _ => h.term_nonneg)) adj, if_neg (dead live)]
  --> ⊢ … ≤ step x b (fun x_1 => term e A B x_1 t (Beyond e t fun h => Adj x b g h ∨ p ∧ Beyond e g fun x_2 => Adj x b x_2 h)) f
  simp only [step_eq_dot le_rfl]
  --> ⊢ dev (dot f (fun x_1 => if Adj x b f x_1 then 1 else 0) A) (dot f (fun x_1 => if Adj x b f x_1 then 1 else 0) B) (dot g (fun x_1 => if Adj x b g x_1 then 1 else 0) A) (dot g (fun x_1 => if Adj x b g x_1 then 1 else 0) B) ≤ dot f (fun x_1 => if Adj x b f x_1 then 1 else 0) fun x_1 => …
  rw [dot, dot, dev_sum]
  --> ⊢ ∑ i ∈ range f, (if Adj x b f i then 1 else 0) * dev (A i) (B i) … … ≤ …
  refine sum_le_sum fun i _ => mul_le_mul_of_nonneg_left ?_ (by positivity)
  --> i : ℕ;  x✝ : i ∈ range f  ⊢ … ≤ (fun x_1 => …) i
  dsimp only
  --> ⊢ … ≤ term e A B i t (Beyond e t fun h => Adj x b g h ∨ p ∧ Beyond e g fun x_1 => Adj x b x_1 h)
  rw [term_eq fun r a l => min r ⟨a.resolve_right (dead l), l⟩]
  --> ⊢ … ≤ coef e A B i t
  exact h.dev_dot live fun r _ l => by by_cases a : Adj x b g r <;> simp [a, min, l]

theorem half {t s} (k : TP e F G) (tm : t < m) (ht : Alive A B t) (mt : ∀ r, Alive F G r ∧ Alive A B r → key e t ≤ key e r)
    (ms : ∀ r, Alive F G r ∧ Alive A B r → key (!e) s ≤ key (!e) r) {U V}
    (hU : U = fun r => dev (F r) (G r) (F t) (G t)) (hV : V = fun r => dev (G r) (F r) (G s) (F s)) :
    0 ≤ dot m U A ∧ 0 ≤ dot m U B ∧ (∀ C, dot m U C = dev (dot m F C) (dot m G C) (F t) (G t)) ∧
      dev (dot m U A) (dot m U B) (dot m V A) (dot m V B) ≤ collapse e m F G (term e A B) := by
  have u (r) (a : Alive A B r) : U r = coef e F G r t := by
    rw [hU, coef]; split_ifs with l; /-> l : key e t < key e r  ⊢ (fun r => dev (F r) (G r) (F t) (G t)) r = dev (F r) (G r) (F t) (G t) -/ · rfl
    --> l : ¬key e t < key e r  ⊢ (fun r => dev (F r) (G r) (F t) (G t)) r = 0
    by_cases z : F r = 0 ∧ G r = 0
    --> z : F r = 0 ∧ G r = 0
    · simp [z]
    --> z : ¬(F r = 0 ∧ G r = 0)
    · simp [key_inj.1 (le_antisymm (mt r ⟨z, a⟩) (not_lt.1 l))]
  have v (C) (z : ∀ r, A r = 0 ∧ B r = 0 → C r = 0) : dot m U C = dot m (coef e F G · t) C :=
    sum_congr rfl fun r _ => if a : A r = 0 ∧ B r = 0 then by simp [z r a] else by rw [u r a]
  refine ⟨v A (by simp +contextual) ▸ dot_nonneg (fun _ => k.coef_nonneg) h.1,
    v B (by simp) ▸ dot_nonneg (fun _ => k.coef_nonneg) h.2, fun C => ?_, ?_⟩
  --> C : ℕ → ℝ  ⊢ dot m U C = dev (dot m F C) (dot m G C) (F t) (G t)
  · simp only [hU, dot, mul_comm _ (C _), dev_sum]
  --> ⊢ dev (dot m U A) (dot m U B) (dot m V A) (dot m V B) ≤ collapse e m F G (term e A B)
  refine ((dev_sum ..).trans (v _ (by simp +contextual))).trans_le <| (single_le_sum
    (fun _ _ => sum_nonneg fun _ _ => mul_nonneg k.coef_nonneg h.term_nonneg) (mem_range.2 tm)).trans' ?_
  --> ⊢ (dot m (fun x => coef e F G x t) fun i => dev (A i) (B i) (dot m V A) (dot m V B)) ≤ ∑ i ∈ range m, coef e F G i t * term e A B i t (Beyond e t (Alive F G))
  refine sum_le_sum fun i _ => mul_le_mul_of_nonneg_left ?_ k.coef_nonneg
  --> i : ℕ;  x✝ : i ∈ range m
  --> ⊢ (fun i => dev (A i) (B i) (dot m V A) (dot m V B)) i ≤ term e A B i t (Beyond e t (Alive F G))
  rw [term_eq fun r a l => mt r ⟨a, l⟩, hV]
  --> ⊢ (fun i => dev (A i) (B i) (dot m (fun r => dev (G r) (F r) (G s) (F s)) A) (dot m (fun r => dev (G r) (F r) (G s) (F s)) B)) i ≤ coef e A B i t
  exact h.dev_dot ht fun r _ l => if z : F r = 0 ∧ G r = 0 then by simp [z] else
    .inr ⟨k.swap.dev_nonneg (ms r ⟨z, l⟩), mt r ⟨z, l⟩⟩

/-- THE CUT. -/
theorem mi_le_collapse (k : TP e F G) (hm : ∀ r, Alive F G r ∧ Alive A B r → r < m) :
    mi (dot m F A) (dot m F B) (dot m G A) (dot m G B) ≤
      h2 (collapse e m F G (term e A B)) (collapse (!e) m G F (term (!e) B A)) := by
  by_cases! z : ∀ f g, (F f * G g - G f * F g) * (A f * B g - B f * A g) = 0
  --> z : ∀ (f g : ℕ), (F f * G g - G f * F g) * (A f * B g - B f * A g) = 0
  · rw [mi_eq_zero (by simpa [z, sub_eq_zero] using binet m F G A B)]
    --> ⊢ 0 ≤ h2 (collapse e m F G (term e A B)) (collapse (!e) m G F (term (!e) B A))
    exact h2_nonneg (k.collapse_nonneg fun _ _ _ => h.term_nonneg) (k.swap.collapse_nonneg fun _ _ _ => h.swap.term_nonneg)
  --> z : ∃ f g, (F f * G g - G f * F g) * (A f * B g - B f * A g) ≠ 0
  obtain ⟨f, g, z⟩ := z
  --> f g : ℕ;  z : (F f * G g - G f * F g) * (A f * B g - B f * A g) ≠ 0
  have af : Alive F G f ∧ Alive A B f := ⟨fun a => by simp [a] at z, fun a => by simp [a] at z⟩
  have ag : Alive F G g ∧ Alive A B g := ⟨fun a => by simp [a] at z, fun a => by simp [a] at z⟩
  obtain ⟨t, ht, mt⟩ := extreme e _ hm af
  --> t : ℕ;  ht : Alive F G t ∧ Alive A B t;  mt : ∀ (r : ℕ), Alive F G r ∧ Alive A B r → key e t ≤ key e r
  obtain ⟨s, hs, ms⟩ := extreme (!e) _ hm af
  --> s : ℕ;  hs : Alive F G s ∧ Alive A B s
  --> ms : ∀ (r : ℕ), Alive F G r ∧ Alive A B r → key (!e) s ≤ key (!e) r
  obtain ⟨a, b, eu, lo⟩ := h.half k (hm t ht) ht.2 mt ms rfl rfl
  --> a : 0 ≤ dot m (fun r => dev (F r) (G r) (F t) (G t)) A
  --> b : 0 ≤ dot m (fun r => dev (F r) (G r) (F t) (G t)) B
  --> eu : ∀ (C : ℕ → ℝ), dot m (fun r => dev (F r) (G r) (F t) (G t)) C = dev (dot m F C) (dot m G C) (F t) (G t)
  --> lo : dev (dot m (fun r => dev (F r) (G r) (F t) (G t)) A) (dot m (fun r => dev (F r) (G r) (F t) (G t)) B) (dot m (fun r => dev (G r) (F r) (G s) (F s)) A) (dot m (fun r => dev (G r) (F r) (G s) (F s)) B) ≤ collapse e m F G (term e A B)
  obtain ⟨d, c, ev, hi⟩ := h.swap.half (s := t) k.swap (hm s hs) (alive_comm ▸ hs.2)
    (by rwa [alive_comm, @alive_comm B]) (by rwa [alive_comm, @alive_comm B, Bool.not_not]) rfl rfl
  --> d : 0 ≤ dot m (fun r => dev (G r) (F r) (G s) (F s)) B
  --> c : 0 ≤ dot m (fun r => dev (G r) (F r) (G s) (F s)) A
  --> ev : ∀ (C : ℕ → ℝ), dot m (fun r => dev (G r) (F r) (G s) (F s)) C = dev (dot m G C) (dot m F C) (G s) (F s)
  --> hi : dev (dot m (fun r => dev (G r) (F r) (G s) (F s)) B) (dot m (fun r => dev (G r) (F r) (G s) (F s)) A) (dot m (fun r => dev (F r) (G r) (F t) (G t)) B) (dot m (fun r => dev (F r) (G r) (F t) (G t)) A) ≤ collapse (!e) m G F (term (!e) B A)
  have pt := k.pos ht.1
  --> pt : 0 < G t + 2 * F t
  have ps := k.swap.pos (alive_comm ▸ hs.1)
  --> ps : 0 < F s + 2 * G s
  have st := k.le (mt s hs)
  --> st : G s * F t ≤ F s * G t
  have lt : F t * G s < F s * G t := lt_of_not_ge fun l => left_ne_zero_of_mul z <| by
    --> l : F s * G t ≤ F t * G s  ⊢ F f * G g - G f * F g = 0
    have o (r) (a : Alive F G r ∧ Alive A B r) : F r * G t = G r * F t :=
      le_antisymm (le_of_mul_le_mul_left
        (by have := k.1; have := k.2
            --> r : ℕ;  a : Alive F G r ∧ Alive A B r;  this✝ : ∀ (r : ℕ), 0 ≤ F r;  this : ∀ (r : ℕ), 0 ≤ G r
            --> ⊢ (F s + 2 * G s) * (F r * G t) ≤ (F s + 2 * G s) * (G r * F t)
            linear_combination mul_le_mul_of_nonneg_left (k.swap.le (ms r a)) (a := F t + 2 * G t) (by grind) +
              mul_le_mul_of_nonneg_left l (a := F r + 2 * G r) (by grind)) ps) (k.le (mt r a))
    apply mul_left_cancel₀ pt.ne'
    --> ⊢ (G t + 2 * F t) * (F f * G g - G f * F g) = (G t + 2 * F t) * 0
    linear_combination (G g + 2 * F g) * o f af - (G f + 2 * F f) * o g ag
  grw [mi_le_dev (k.1 s) (k.1 t) (k.2 s) (k.2 t) lt (eu A ▸ a) (eu B ▸ b) (ev A ▸ c) (ev B ▸ d)]
  --> ⊢ mi (dev (dot m F A) (dot m G A) (F t) (G t)) (dev (dot m F B) (dot m G B) (F t) (G t)) (dev (dot m G A) (dot m F A) (G s) (F s)) (dev (dot m G B) (dot m F B) (G s) (F s)) ≤ …
  rw [← eu, ← eu, ← ev, ← ev]
  --> ⊢ mi (dot m (fun r => dev (F r) (G r) (F t) (G t)) A) (dot m (fun r => dev (F r) (G r) (F t) (G t)) B) (dot m (fun r => dev (G r) (F r) (G s) (F s)) A) (dot m (fun r => dev (G r) (F r) (G s) (F s)) B) ≤ …
  suffices l : _ from (mi_le_h2 a b c d l).trans <|
    h2_mono (Env.dev_nonneg c d l) (Env.dev_nonneg b a (by linarith)) lo hi
  --> ⊢ dot m … B * dot m … A ≤ dot m (fun r => dev (F r) (G r) (F t) (G t)) A * dot m … B
  rw [← sub_nonneg, ← mul_nonneg_iff_of_pos_left two_pos, binet]
  --> ⊢ 0 ≤ ∑ f ∈ range m, ∑ g ∈ range m, (dev (F f) (G f) (F t) (G t) * dev (G g) (F g) (G s) (F s) - dev (G f) (F f) (G s) (F s) * dev (F g) (G g) (F t) (G t)) * (A f * B g - B f * A g)
  have := sub_nonneg.2 (h.det_nonneg (m := m) k)
  --> this : 0 ≤ dot m F A * dot m G B - dot m F B * dot m G A
  have := sub_pos.2 lt
  --> this : 0 < F s * G t - F t * G s
  refine le_of_le_of_eq (b := (F s * G t - F t * G s) / (G t + 2 * F t) / (F s + 2 * G s) *
    (2 * (dot m F A * dot m G B - dot m F B * dot m G A))) (by positivity) ?_
  --> ⊢ (F s * G t - F t * G s) / (G t + 2 * F t) / (F s + 2 * G s) * (2 * (dot m F A * dot m G B - dot m F B * dot m G A)) = …
  simp only [binet, mul_sum, dev]
  --> ⊢ ∑ x ∈ range m, ∑ i ∈ range m, … * ((F x * G i - G x * F i) * (A x * B i - B x * A i)) = ∑ f ∈ range m, ∑ g ∈ range m, ((F f * G t - G f * F t) / (G t + 2 * F t) * ((G g * F s - F g * G s) / (F s + 2 * G s)) - (G f * F s - F f * G s) / (F s + 2 * G s) * ((F g * G t - G g * F t) / (G t + 2 * F t))) * (A f * B g - B f * A g)
  congr! 2; /-> a✝¹ : x✝¹ ∈ range m;  a✝ : x✝ ∈ range m  ⊢ … * ((F x✝¹ * G x✝ - G x✝¹ * F x✝) * (A x✝¹ * B x✝ - B x✝¹ * A x✝)) = ((F x✝¹ * G t - G x✝¹ * F t) / (G t + 2 * F t) * ((G x✝ * F s - F x✝ * G s) / (F s + 2 * G s)) - (G x✝¹ * F s - F x✝¹ * G s) / (F s + 2 * G s) * ((F x✝ * G t - G x✝ * F t) / (G t + 2 * F t))) * (A x✝¹ * B x✝ - B x✝¹ * A x✝) -/ ring

end TP
end
end Env
end

section -- Env.Count
/-! `env_K` bounds the exact coefficients of all outputs of one length. Side 0 counts paths backwards, and side 1 forwards. -/

namespace Env
open Finset Base Numerics Classical
noncomputable section
variable {d e i k n p r s t top T X Y : ℕ} {x : ℕ → Bool} {b : Bool} {z : Word}

def cnt (d : ℕ) (x : ℕ → Bool) (e : Bool) : Word → ℕ → ℕ
  | [], r => if r = e.toNat then 1 else 0
  | b :: z, r => (if r ≠ 0 ∧ (r % 2 ≠ d ∨ x ((r - 1) / 2) = b) then cnt d x e z (r - 1) else 0) +
    if r % 2 = 1 ∧ 2 ≤ r ∧ x (r / 2 + d - 1) = b then cnt d x e z (r - 2) else 0

def flag (e : ℕ) (A B : ℕ → ℝ) (s t : ℕ) : ℕ :=
  if ¬(e = 0 ∧ t = 0) ∧ Alive A B (if e = 0 then t - 1 else s + 1) then 1 else 0

def share (e : ℕ) (A B : ℕ → ℝ) (s t p : ℕ) : ℝ :=
  if flag e A B s t = p ∧ t < s then if e = 0 then dev (A s) (B s) (A t) (B t) else dev (B t) (A t) (B s) (A s) else 0

def shareOf (d : ℕ) (x : ℕ → Bool) (e s t p : ℕ) (z : Word) : ℝ := share e (cnt d x true z ·) (cnt d x false z ·) s t p

def Agree (x : ℕ → Bool) (X k : ℕ) : Prop := ∀ i ≤ k, X.testBit i = (x i ^^ x 0)

def code (x : ℕ → Bool) (z : Word) : ℕ := enc (z.map (· ^^ x 0))

theorem code_cons : code x (b :: z) = 2 * code x z + (b ^^ x 0).toNat := add_comm ..

theorem cnt_le (e) : cnt d x e z r ≤ 2 ^ z.length := by fun_induction cnt <;> grind

theorem cnt_zero (h : r < z.length ∨ 2 * z.length + 1 < r) (e) : cnt d x e z r = 0 := by
  have := e.toNat_le; /-> this : e.toNat ≤ 1 -/ fun_induction cnt <;> grind

theorem Agree.mono (h : Agree x X k) (l : i ≤ k := by omega) : Agree x X i := fun j hj => h j (hj.trans l)

theorem Agree.cut (h : Agree x X i) (l : i ≤ k := by omega) : Agree x (2 * (X / 2 % 2 ^ k)) i
  | 0, _ => by simp
  | j + 1, hj => by simp [← h _ hj, Nat.testBit_succ, show j < k by omega]

theorem Agree.key (h : Agree x X (s / 2)) (k : Agree x Y (s / 2)) : env_key X s = env_key Y s := by
  simp only [env_key, env_two]; congr 3
  --> ⊢ X / 2 % 2 ^ (s / 2) = Y / 2 % 2 ^ (s / 2)
  refine Nat.eq_of_testBit_eq fun i => ?_
  --> i : ℕ  ⊢ (X / 2 % 2 ^ (s / 2)).testBit i = (Y / 2 % 2 ^ (s / 2)).testBit i
  by_cases l : i < s / 2
  --> l : i < s / 2
  · simp [← Nat.testBit_succ, h (i + 1) l, k (i + 1) l]
  --> l : ¬i < s / 2
  · simp [l]

theorem Agree.test (h : Agree x X k) (l : i ≤ k) : (X / env_two i + code x (b :: z)) % 2 = 0 ↔ x i = b := by
  rw [code_cons, Nat.add_mod, env_two, ← Nat.toNat_testBit, h i l]
  --> ⊢ ((x i ^^ x 0).toNat + (2 * code x z + (b ^^ x 0).toNat) % 2) % 2 = 0 ↔ x i = b
  cases x i <;> cases b <;> cases x 0 <;> simp

def Counts (f : ℕ → ℕ → ℕ → ℕ) (d : ℕ) (x : ℕ → Bool) (z : Word) : Prop :=
  ∀ {X r}, Agree x X ((r - 1) / 2) → f X (code x z) r = cnt d x true z r + 4294967296 * cnt d x false z r

theorem counts_step {f : ℕ → ℕ → ℕ → ℕ → ℕ} (hd : d < 2) (ih : ∀ b y, z = b :: y → Counts (f y.length) d x y) :
    Counts (fun X y r => if r < z.length ∨ 2 * z.length + 1 < r then 0 else if z.length = 0 then if r = 1 then 1 else 4294967296 else
      (if r % 2 ≠ d ∨ (X / env_two ((r - 1) / 2) + y) % 2 = 0 then f (z.length - 1) X (y / 2) (r - 1) else 0) +
      if r % 2 = 1 ∧ 2 ≤ r ∧ (X / env_two (r / 2 + d - 1) + y) % 2 = 0 then f (z.length - 1) X (y / 2) (r - 2) else 0) d x z := by
  intro X r h
  --> X r : ℕ;  h : Agree x X ((r - 1) / 2)
  --> ⊢ … X (code x z) r = cnt d x true z r + 4294967296 * cnt d x false z r
  beta_reduce; split; /-> h✝ : r < List.length z ∨ 2 * List.length z + 1 < r  ⊢ 0 = cnt d x true z r + 4294967296 * cnt d x false z r -/ simp only [cnt_zero ‹_›]
  --> h✝ : ¬(r < List.length z ∨ 2 * List.length z + 1 < r)
  --> ⊢ (if List.length z = 0 then if r = 1 then 1 else 4294967296 else (if r % 2 ≠ d ∨ (X / env_two ((r - 1) / 2) + code x z) % 2 = 0 then f (List.length z - 1) X (code x z / 2) (r - 1) else 0) + if r % 2 = 1 ∧ 2 ≤ r ∧ (X / env_two (r / 2 + d - 1) + code x z) % 2 = 0 then f (List.length z - 1) X (code x z / 2) (r - 2) else 0) = …
  rcases z with _ | ⟨b, z⟩
  --> ih : ∀ (b : Bool) (y : List Bool), [] = b :: y → Counts (f y.length) d x y
  --> h✝ : ¬(r < [].length ∨ 2 * [].length + 1 < r)
  --> ⊢ (if [].length = 0 then if r = 1 then 1 else 4294967296 else (if r % 2 ≠ d ∨ (X / env_two ((r - 1) / 2) + code x []) % 2 = 0 then f ([].length - 1) X (code x [] / 2) (r - 1) else 0) + if r % 2 = 1 ∧ 2 ≤ r ∧ (X / env_two (r / 2 + d - 1) + code x []) % 2 = 0 then f ([].length - 1) X (code x [] / 2) (r - 2) else 0) = cnt d x true [] r + 4294967296 * cnt d x false [] r
  · obtain rfl | rfl : r = 0 ∨ r = 1 := by grind
    --> ⊢ (if [].length = 0 then if 0 = 1 then 1 else 4294967296 else (if 0 % 2 ≠ d ∨ (X / env_two ((0 - 1) / 2) + code x []) % 2 = 0 then f ([].length - 1) X (code x [] / 2) (0 - 1) else 0) + if 0 % 2 = 1 ∧ 2 ≤ 0 ∧ (X / env_two (0 / 2 + d - 1) + code x []) % 2 = 0 then f ([].length - 1) X (code x [] / 2) (0 - 2) else 0) = cnt d x true [] 0 + 4294967296 * cnt d x false [] 0
    all_goals generalize 4294967296 = N; simp [cnt]
  --> b : Bool;  z : List Bool
  --> ih : ∀ (b_1 : Bool) (y : List Bool), b :: z = b_1 :: y → Counts (f y.length) d x y
  --> h✝ : ¬(r < (b :: z).length ∨ 2 * (b :: z).length + 1 < r)
  --> ⊢ (if (b :: z).length = 0 then if r = 1 then 1 else 4294967296 else (if r % 2 ≠ d ∨ (X / env_two ((r - 1) / 2) + code x (b :: z)) % 2 = 0 then f ((b :: z).length - 1) X (code x (b :: z) / 2) (r - 1) else 0) + if r % 2 = 1 ∧ 2 ≤ r ∧ (X / env_two (r / 2 + d - 1) + code x (b :: z)) % 2 = 0 then f ((b :: z).length - 1) X (code x (b :: z) / 2) (r - 2) else 0) = cnt d x true (b :: z) r + 4294967296 * cnt d x false (b :: z) r
  have r0 : r ≠ 0 := by grind
  rw [if_neg (by simp), show code x (b :: z) / 2 = code x z from enc_cons_div .., List.length_cons, Nat.add_sub_cancel,
    ih b z rfl h.mono, ih b z rfl h.mono, cnt, cnt, mul_add, add_add_add_comm]
  simp only [mul_ite, ite_add_ite]
  exact congrArg₂ _ (if_congr (by rw [h.test le_rfl, and_iff_right r0]) rfl rfl)
    (if_congr (and_congr_right fun _ => by rw [h.test (by omega)]) rfl rfl)

theorem slow_eq (hd : d < 2) (z) : Counts (env_slow d z.length) d x z := by
  induction z <;> refine fun h => (env_slow.eq_def ..).trans (counts_step (f := env_slow d) hd ?_ h) <;> rintro _ _ ⟨⟩
  --> head✝ : Bool;  tail✝ : List Bool;  tail_ih✝ : Counts (env_slow d tail✝.length) d x tail✝
  --> h : Agree x X✝ ((r✝ - 1) / 2)  ⊢ Counts (env_slow d tail✝.length) d x tail✝
  assumption

theorem le_dev (a b c d : ℕ) : 4294967296 * dev a b c d ≤ env_dev a b c d := by
  rcases (d + 2 * c).eq_zero_or_pos with h | h
  --> h : d + 2 * c = 0
  · simp_all
  --> h : d + 2 * c > 0
  have k := le_up (a := 4294967296 * (a * d - b * c)) h
  --> k : 4294967296 * (a * d - b * c) ≤ (d + 2 * c) * env_up (4294967296 * (a * d - b * c)) (d + 2 * c)
  rw [dev, env_dev, max_eq_right h, ← mul_div_assoc, div_le_iff₀' (mod_cast h), mul_sub, sub_le_iff_le_add]
  --> ⊢ 4294967296 * (↑a * ↑d) ≤ (↑d + 2 * ↑c) * ↑(env_up (4294967296 * (a * d - b * c)) (d + 2 * c)) + 4294967296 * (↑b * ↑c)
  norm_cast; /-> ⊢ 4294967296 * (a * d) ≤ (d + 2 * c) * env_up (4294967296 * (a * d - b * c)) (d + 2 * c) + 4294967296 * (b * c) -/ omega

/-- No site from `2 * top + 2 + d` to `s` is alive. -/
def Behind (d : ℕ) (x : ℕ → Bool) (s : ℕ) (z : Word) (top : ℕ) : Prop := ∀ e r, 2 * top + 1 + d < r → r ≤ s → cnt d x e z r = 0

theorem Behind.append (h : Behind d x s z top) (u : Word) : Behind d x s (u ++ z) (top + u.length) := by
  induction u with
  --> ⊢ Behind d x s ([] ++ z) (top + [].length)
  | nil => exact h
  --> b : Bool;  u : List Bool;  ih : Behind d x s (u ++ z) (top + u.length)
  --> ⊢ Behind d x s (b :: u ++ z) (top + (b :: u).length)
  | cons b u ih => intro e r a c; /-> e : Bool;  r : ℕ;  a : 2 * (top + (b :: u).length) + 1 + d < r;  c : r ≤ s  ⊢ cnt d x e (b :: u ++ z) r = 0 -/ simp [cnt, ih e (r - 1) (by grind) (by omega), ih e (r - 2) (by grind) (by omega)]

theorem Behind.stay (h : Behind d x s z top) (hd : d < 2) (k : top + d ≤ s / 2 → x (top + d) ≠ b) : Behind d x s (b :: z) top := by
  intro e r a c
  --> e : Bool;  r : ℕ;  a : 2 * top + 1 + d < r;  c : r ≤ s  ⊢ cnt d x e (b :: z) r = 0
  have k (i) (e : x i = b) (l : i ≤ s / 2) : i ≠ top + d := by rintro rfl; /-> e : x (top + d) = b;  l : top + d ≤ s / 2  ⊢ False -/ exact k l e
  rw [cnt, ite_eq_right_iff.2 fun y => h _ _ (by have := y.2.imp_right (k _); omega) (by omega),
    ite_eq_right_iff.2 fun y => h _ _ (by have := k _ y.2.2; omega) (by omega)]

theorem shareOf_zero (h : (∀ e, cnt d x e z s = 0) ∨ (∀ e, cnt d x e z t = 0) ∨ ¬t < s) : shareOf d x e s t p z = 0 := by
  rcases h with h | h | h <;> simp [shareOf, share, h]

variable [ok : Ends.Ok]

theorem count_eq (hd : d < 2) (z) : Counts (env_count d z.length) d x z := by
  suffices ∀ z, (∀ b y, z = b :: y → Counts (env_count d y.length) d x y) → Counts (env_count d z.length) d x z by
    --> this : ∀ (z : List Bool), (∀ (b : Bool) (y : List Bool), z = b :: y → Counts (env_count d y.length) d x y) → Counts (env_count d z.length) d x z
    induction z <;> apply this <;> rintro _ _ ⟨⟩
    --> head✝ : Bool;  tail✝ : List Bool;  tail_ih✝ : Counts (env_count d tail✝.length) d x tail✝
    --> ⊢ Counts (env_count d tail✝.length) d x tail✝
    assumption
  intro z ih X r h
  --> z : List Bool;  ih : ∀ (b : Bool) (y : List Bool), z = b :: y → Counts (env_count d y.length) d x y
  --> X r : ℕ;  h : Agree x X ((r - 1) / 2)
  --> ⊢ env_count d z.length X (code x z) r = cnt d x true z r + 4294967296 * cnt d x false z r
  rcases eq_ite_iff.1 (env_count.eq_def d z.length X (code x z) r) with ⟨c, e⟩ | ⟨-, e⟩
  swap; exact e.trans (counts_step hd ih h)
  --> c : z.length = env_memo ∧ r ≤ 2 * z.length + 1
  obtain ⟨a, b, -⟩ := key_spec (x := X) (s := r) (by have := ok.env_logs.1; /-> this : env_memo ≤ env_ends  ⊢ r / 2 ≤ env_ends -/ omega)
  --> a : env_site (env_key X r) = r;  b : env_bits (env_key X r) = 2 * (X / 2 % 2 ^ (r / 2))
  rw [e, ← slow_eq hd z (h.cut (k := r / 2))]
  simp only [env_counts, a, b]; /-> ⊢ env_slow ((2 * code x z + d) % 2) env_memo (2 * (X / 2 % 2 ^ (r / 2))) ((2 * code x z + d) / 2) r = env_slow d z.length (2 * (X / 2 % 2 ^ (r / 2))) (code x z) r -/ congr 1 <;> omega

theorem le_term (hd : d < 2) (hz : z.length ≤ env_ends) (l : t < s) (h : Agree x X (s / 2)) :
    4294967296 * shareOf d x e s t p z ≤ env_term d z.length X e s t p (code x z) := by
  have k (r) (hr : r ≤ s + 1) : cnt d x true z r = env_count d z.length X (code x z) r % 4294967296 ∧
      cnt d x false z r = env_count d z.length X (code x z) r / 4294967296 := by
    have : cnt d x true z r ≤ 2 ^ 30 := (cnt_le _).trans (Nat.pow_le_pow_right two_pos (hz.trans ok.env_logs.2.1.le))
    rw [count_eq hd z h.mono]; /-> ⊢ cnt d x true z r = (cnt d x true z r + 4294967296 * cnt d x false z r) % 4294967296 ∧ cnt d x false z r = (cnt d x true z r + 4294967296 * cnt d x false z r) / 4294967296 -/ omega
  simp only [shareOf, share, env_term]
  generalize env_count d z.length X (code x z) = C at k
  --> C : ℕ → ℕ
  --> k : ∀ r ≤ s + 1, cnt d x true z r = C r % 4294967296 ∧ cnt d x false z r = C r / 4294967296  ⊢ (long)
  have f : flag e (cnt d x true z ·) (cnt d x false z ·) s t = min 1 (if e = 0 ∧ t = 0 then 0 else C (if e = 0 then t - 1 else s + 1)) := by
    simp only [flag, Alive, Nat.cast_eq_zero, k (if e = 0 then t - 1 else s + 1) (by split <;> omega)]
    --> ⊢ (if ¬(e = 0 ∧ t = 0) ∧ ¬(C (if e = 0 then t - 1 else s + 1) % 4294967296 = 0 ∧ C (if e = 0 then t - 1 else s + 1) / 4294967296 = 0) then 1 else 0) = …
    split_ifs <;> omega
  rw [← f]
  by_cases c : flag e (cnt d x true z ·) (cnt d x false z ·) s t = p; swap
  --> c : ¬flag e (fun x_1 => ↑(cnt d x true z x_1)) (fun x_1 => ↑(cnt d x false z x_1)) s t = p  ⊢ (long)
  · rw [if_neg (c ·.1), mul_zero]; /-> ⊢ 0 ≤ ↑(if (if C t = 0 then 0 else env_coef e (C s) (C t)) = 0 ∨ flag e (fun x_1 => ↑(cnt d x true z x_1)) (fun x_1 => ↑(cnt d x false z x_1)) s t = p then if C t = 0 then 0 else env_coef e (C s) (C t) else 0) -/ exact Nat.cast_nonneg _
  --> c : flag e (fun x_1 => ↑(cnt d x true z x_1)) (fun x_1 => ↑(cnt d x false z x_1)) s t = p  ⊢ (long)
  rw [if_pos ⟨c, l⟩, if_pos (Or.inr c)]
  --> ⊢ (4294967296 * if e = 0 then dev ↑(cnt d x true z s) ↑(cnt d x false z s) ↑(cnt d x true z t) ↑(cnt d x false z t) else dev ↑(cnt d x false z t) ↑(cnt d x true z t) ↑(cnt d x false z s) ↑(cnt d x true z s)) ≤ ↑(if C t = 0 then 0 else env_coef e (C s) (C t))
  simp only [k s (by omega), k t (by omega), env_coef]
  --> ⊢ (4294967296 * if e = 0 then dev ↑(C s % 4294967296) ↑(C s / 4294967296) ↑(C t % 4294967296) ↑(C t / 4294967296) else dev ↑(C t / 4294967296) ↑(C t % 4294967296) ↑(C s / 4294967296) ↑(C s % 4294967296)) ≤ ↑(if C t = 0 then 0 else if e = 0 then env_dev (C s % 4294967296) (C s / 4294967296) (C t % 4294967296) (C t / 4294967296) else env_dev (C t / 4294967296) (C t % 4294967296) (C s / 4294967296) (C s % 4294967296))
  by_cases v : C t = 0; /-> v : C t = 0 -/ simp [v]
  --> v : ¬C t = 0
  split_ifs <;> apply le_dev

theorem le_sum (hd : d < 2) (hT : T ≤ env_ends) (l : t < s) (h : Agree x X (s / 2)) (hz : z.length + n = T) (k : Behind d x s z top) :
    4294967296 * ∑ u ∈ words n, shareOf d x e s t p (u ++ z) ≤ env_sum d T X e s t p (code x z) n top := by
  induction n using Nat.strong_induction_on generalizing z top with | _ n ih
  --> ih : ∀ m < n, ∀ {top : ℕ} {z : Word}, List.length z + m = T → Behind d x s z top → 4294967296 * ∑ u ∈ words m, shareOf d x e s t p (u ++ z) ≤ ↑(env_sum d T X e s t p (code x z) m top)
  rw [env_sum]; simp only []; split
  --> h✝ : 2 * (top + n) + 1 + d < s  ⊢ 4294967296 * ∑ u ∈ words n, shareOf d x e s t p (u ++ z) ≤ ↑0
  · rw [sum_eq_zero fun u hu => shareOf_zero (.inl fun e => k.append u e s (by rwa [mem_words.1 hu]) le_rfl)]; /-> ⊢ 4294967296 * 0 ≤ ↑0 -/ simp
  --> h✝ : ¬2 * (top + n) + 1 + d < s
  --> ⊢ … ≤ ↑(if n = 0 then env_term d T X e s t p (code x z) else env_sum d T X e s t p (2 * code x z + X / env_two (top + d) % 2) (n - 1) (top + 1) + env_sum d T X e s t p (2 * code x z + (1 - X / env_two (top + d) % 2)) (n - 1) top)
  rcases n with _ | n
  --> ih : ∀ m < 0, ∀ {top : ℕ} {z : Word}, List.length z + m = T → Behind d x s z top → 4294967296 * ∑ u ∈ words m, shareOf d x e s t p (u ++ z) ≤ ↑(env_sum d T X e s t p (code x z) m top)
  --> hz : List.length z + 0 = T;  h✝ : ¬2 * (top + 0) + 1 + d < s
  --> ⊢ 4294967296 * ∑ u ∈ words 0, shareOf d x e s t p (u ++ z) ≤ ↑(if 0 = 0 then env_term d T X e s t p (code x z) else env_sum d T X e s t p … (0 - 1) (top + 1) + env_sum d T X e s t p … (0 - 1) top)
  · subst hz; simpa using le_term hd hT l h
  --> ih : ∀ m < n + 1, …;  hz : List.length z + (n + 1) = T;  h✝ : ¬2 * (top + (n + 1)) + 1 + d < s
  --> ⊢ 4294967296 * ∑ u ∈ words (n + 1), shareOf d x e s t p (u ++ z) ≤ ↑(if n + 1 = 0 then env_term d T X e s t p (code x z) else env_sum d T X e s t p … (n + 1 - 1) (top + 1) + env_sum d T X e s t p … (n + 1 - 1) top)
  have a := ih n (by simp) (z := (X.testBit (top + d) ^^ x 0) :: z) (by grind) (k.append [_])
  --> a : 4294967296 * ∑ u ∈ words n, shareOf d x e s t p (u ++ (X.testBit (top + d) ^^ x 0) :: z) ≤ ↑(env_sum d T X e s t p (code x ((X.testBit (top + d) ^^ x 0) :: z)) n (top + [X.testBit (top + d) ^^ x 0].length))
  have b := ih n (by simp) (z := (!X.testBit (top + d) ^^ x 0) :: z) (by grind) (k.stay hd fun l => by simp [h _ l])
  --> b : 4294967296 * ∑ u ∈ words n, shareOf d x e s t p (u ++ (!X.testBit (top + d) ^^ x 0) :: z) ≤ ↑(env_sum d T X e s t p (code x ((!X.testBit (top + d) ^^ x 0) :: z)) n top)
  rw [code_cons] at a b
  --> a : … ≤ ↑(env_sum d T X e s t p (2 * code x z + (X.testBit (top + d) ^^ x 0 ^^ x 0).toNat) n …)
  --> b : … ≤ ↑(env_sum d T X e s t p (2 * code x z + (!X.testBit (top + d) ^^ x 0 ^^ x 0).toNat) n top)
  rw [sum_words_snoc, sum_add_distrib, env_two, ← Nat.toNat_testBit]
  --> ⊢ 4294967296 * (∑ x_1 ∈ words n, shareOf d x e s t p (x_1 ++ [false] ++ z) + ∑ x_1 ∈ words n, shareOf d x e s t p (x_1 ++ [true] ++ z)) ≤ ↑(if n + 1 = 0 then env_term d T X e s t p (code x z) else env_sum d T X e s t p (2 * code x z + (X.testBit (top + d)).toNat) (n + 1 - 1) (top + 1) + env_sum d T X e s t p (2 * code x z + (1 - (X.testBit (top + d)).toNat)) (n + 1 - 1) top)
  revert a b
  --> ⊢ 4294967296 * ∑ u ∈ words n, shareOf d x e s t p (u ++ (X.testBit (top + d) ^^ x 0) :: z) ≤ ↑(env_sum d T X e s t p (2 * code x z + (X.testBit (top + d) ^^ x 0 ^^ x 0).toNat) n (top + [X.testBit (top + d) ^^ x 0].length)) → 4294967296 * ∑ u ∈ words n, shareOf d x e s t p (u ++ (!X.testBit (top + d) ^^ x 0) :: z) ≤ ↑(env_sum d T X e s t p (2 * code x z + (!X.testBit (top + d) ^^ x 0 ^^ x 0).toNat) n top) → …
  cases X.testBit (top + d) <;> cases x 0 <;> simp <;> intros <;> linarith

theorem le_K (hd : d < 2) (he : e < 2) (hp : p < 2) (hT : T ≤ env_ends) (h : s ≤ 2 * T + 1 → Agree x X (s / 2)) :
    4294967296 * ∑ z ∈ words T, shareOf d x e s t p z ≤ env_K d T X e s t p := by
  rw [env_K]; split_ifs with c; swap
  --> c : ¬(T ≤ t ∧ t < s ∧ s ≤ 2 * T + 1)  ⊢ 4294967296 * ∑ z ∈ words T, shareOf d x e s t p z ≤ ↑0
  · rw [sum_eq_zero fun u hu => shareOf_zero (.imp cnt_zero (.imp_left cnt_zero) (by rw [mem_words.1 hu]; omega))]; simp
  --> c : T ≤ t ∧ t < s ∧ s ≤ 2 * T + 1
  --> ⊢ … ≤ ↑(env_sums (8 * (t - T) + 4 * d + 2 * e + p) (env_row T X s))
  obtain ⟨a, b, l⟩ := key_spec (x := X) (s := s) (by omega)
  --> a : env_site (env_key X s) = s;  b : env_bits (env_key X s) = 2 * (X / 2 % 2 ^ (s / 2))
  --> l : env_key X s < 2 ^ (s / 2 + 2)
  replace l : _ < 2 ^ (T + 2) := l.trans_le (Nat.pow_le_pow_right two_pos (by omega))
  --> l : env_key X s < 2 ^ (T + 2)
  have := le_sum (z := []) (e := e) (p := p) (top := 0) hd hT c.2.1 ((h c.2.2).cut le_rfl) (zero_add _) fun _ _ _ _ => cnt_zero (by grind) _
  --> this : 4294967296 * ∑ u ∈ words T, shareOf d x e s t p (u ++ []) ≤ ↑(env_sum d T (2 * (X / 2 % 2 ^ (s / 2))) e s t p (code x []) T 0)
  simp only [List.append_nil] at this
  --> this : 4294967296 * ∑ x_1 ∈ words T, shareOf d x e s t p x_1 ≤ …
  simp only [env_sums, env_row, env_two, lg_eq (by omega) l, low_eq (by omega) l, a, b]
  --> ⊢ … ≤ ↑(if T + 2 - 2 + (8 * (t - T) + 4 * d + 2 * e + p) / 8 < s then env_sum ((8 * (t - T) + 4 * d + 2 * e + p) / 4 % 2) (T + 2 - 2) (2 * (X / 2 % 2 ^ (s / 2))) ((8 * (t - T) + 4 * d + 2 * e + p) / 2 % 2) s (T + 2 - 2 + (8 * (t - T) + 4 * d + 2 * e + p) / 8) ((8 * (t - T) + 4 * d + 2 * e + p) % 2) 0 (T + 2 - 2) 0 else 0)
  rw [if_pos (by omega)]
  --> ⊢ … ≤ ↑(env_sum … (T + 2 - 2) (2 * (X / 2 % 2 ^ (s / 2))) … s … … 0 (T + 2 - 2) 0)
  refine this.trans_eq ?_
  --> ⊢ ↑(env_sum d T (2 * (X / 2 % 2 ^ (s / 2))) e s t p (code x []) T 0) = …
  congr 2 <;> omega

end
end Env
end

section -- Env.Total
/-! The envelope summed over outputs. Expand the beginning exactly by `doubts_cons`, cut by `doubts_le`,
and walk by `val_cons` until `T` symbols are left, which are exact again. -/

namespace Env
open Finset Real Base Classical
noncomputable section

/-- The transpose of `step`. -/
def fwd (x : ℕ → Bool) (b : Bool) (F : ℕ → ℝ) (r : ℕ) : ℝ :=
  if r % 2 = 0 then F (r + 1) else if x (r / 2) = b then F (r + 1) + F (r + 2) else 0

def lenWt (T : ℕ) (z : Word) : ℝ := if T ≤ z.length then 1 / 14 ^ z.length else 0

/-- The weighted sum over outputs of length at least `T`. -/
def totGe (T : ℕ) (f : Word → ℝ) : ℝ := ∑' z, lenWt T z * f z

def Tot (T : ℕ) (f : Word → ℝ) (t : ℝ) : Prop := HasSum (fun z => lenWt T z * f z) t

def val (T : ℕ) (e : Bool) (x : ℕ → Bool) (A B : ℕ → ℝ) (f g : ℕ) (p : Prop) : ℝ :=
  totGe T fun z => term e (back x z A) (back x z B) f g p

def doubts (T : ℕ) (x : ℕ → Bool) (m : ℕ) (F G A B : ℕ → ℝ) : ℝ :=
  totGe T fun z => mi (dot m F (back x z A)) (dot m F (back x z B)) (dot m G (back x z A)) (dot m G (back x z B))

variable {T : ℕ} {u v : Word → ℝ} {e b : Bool} {x : ℕ → Bool} {A B F G : ℕ → ℝ} {f g r m : ℕ} {p : Prop} {H K : ℕ → ℕ → Prop → ℝ}

theorem lenWt_nonneg {z} : 0 ≤ lenWt T z := by unfold lenWt; /-> ⊢ 0 ≤ if T ≤ List.length z then 1 / 14 ^ List.length z else 0 -/ positivity

theorem Short.total (h : Short u) : Tot T u (totGe T u) :=
  (summable_of_hasFiniteSupport (h.of (g := fun z => lenWt T z * u z))).hasSum

theorem Short.totGe_succ (h : Short u) : totGe (T + 1) u = (totGe T (fun z => u (false :: z)) + totGe T fun z => u (true :: z)) / 14 := by
  have k (b z) : lenWt (T + 1) (b :: z) = lenWt T z / 14 := by simp [lenWt, ite_div]; /-> ⊢ (if T ≤ z.length then (14 ^ (z.length + 1))⁻¹ else 0) = if T ≤ z.length then (14 ^ z.length)⁻¹ / 14 else 0 -/ ring_nf
  rw [totGe, tsum_word h.total.summable, lenWt]
  --> ⊢ (if T + 1 ≤ [].length then 1 / 14 ^ [].length else 0) * u [] + ∑' (y : List Bool), lenWt (T + 1) (false :: y) * u (false :: y) + ∑' (y : List Bool), lenWt (T + 1) (true :: y) * u (true :: y) = …
  simp [k, div_mul_eq_mul_div, tsum_div_const, totGe, add_div]

theorem Short.totGe_eq (h : Short u) : totGe T u = (∑ z ∈ words T, u z) / 14 ^ T + totGe (T + 1) u := by
  rw [← sub_eq_iff_eq_add, ← (h.total.sub h.total).tsum_eq, tsum_eq_sum (s := words T) (by simp [lenWt]; grind), sum_div]
  --> ⊢ ∑ b ∈ words T, (lenWt T b * u b - lenWt (T + 1) b * u b) = ∑ i ∈ words T, u i / 14 ^ T
  exact sum_congr rfl (by simp +contextual [lenWt, div_eq_inv_mul])

theorem back_short {z : Word} (hm : m ≤ 1) (h : r < z.length ∨ 2 * z.length + 1 < r) : back x z (delta m) r = 0 := by
  refine h.elim (back_long _ _ _ _) ?_
  --> ⊢ 2 * List.length z + 1 < r → back x z (delta m) r = 0
  clear h
  induction z generalizing r with
  --> ⊢ 2 * [].length + 1 < r → back x [] (delta m) r = 0
  | nil => exact fun h => if_neg (by grind)
  --> b : Bool;  z : List Bool;  ih : ∀ {r : ℕ}, 2 * z.length + 1 < r → back x z (delta m) r = 0
  --> ⊢ 2 * (b :: z).length + 1 < r → back x (b :: z) (delta m) r = 0
  | cons b z ih => intro h; rw [back_cons, step, ih (by grind), ih (by grind)]; /-> h : 2 * (b :: z).length + 1 < r  ⊢ ((if r % 2 = 1 then 0 else 0) + if 2 ≤ r ∧ x (r / 2 - 1) = b then 0 else 0) = 0 -/ simp

theorem phi_eq_doubts (x : ℕ → Bool) {n : ℕ} (h : T ≤ n) : phi (word x n) =
    (49 / 4) ^ (n + 1) / 16 * doubts T x (2 * n + 3) (delta (2 * n + 2)) (delta (2 * n + 1)) (delta 1) (delta 0) := by
  rw [phi_word]; congr 1
  --> ⊢ (tot fun z => mi (P x z (2 * n + 2)) (Q x z (2 * n + 2)) (P x z (2 * n + 1)) (Q x z (2 * n + 1))) = …
  refine tsum_congr fun z => ?_
  --> z : Word
  --> ⊢ (fun z => …) z / 14 ^ List.length z = lenWt T z * (fun z => mi (dot (2 * n + 3) (delta (2 * n + 2)) (back x z (delta 1))) (dot (2 * n + 3) (delta (2 * n + 2)) (back x z (delta 0))) (dot (2 * n + 3) (delta (2 * n + 1)) (back x z (delta 1))) (dot (2 * n + 3) (delta (2 * n + 1)) (back x z (delta 0)))) z
  by_cases l : T ≤ z.length <;> simp [lenWt, l, dot, delta, P, Q, div_eq_inv_mul]
  --> l : ¬T ≤ List.length z
  --> ⊢ mi (back x z (delta 1) (2 * n + 2)) (back x z (delta 0) (2 * n + 2)) (back x z (delta 1) (2 * n + 1)) (back x z (delta 0) (2 * n + 1)) = 0
  simp (disch := omega) only [back_short, mi_zero_left]

theorem tp_delta (h : key e g ≤ key e f) : TP e (delta f) (delta g) := by
  unfold delta
  --> ⊢ TP e (fun r => if r = f then 1 else 0) fun r => if r = g then 1 else 0
  exact ⟨fun _ => by positivity, fun _ => by positivity, fun {a b} l => by
    --> a b : ℕ;  l : key e b ≤ key e a
    --> ⊢ ((if a = g then 1 else 0) * if b = f then 1 else 0) ≤ (if a = f then 1 else 0) * if b = g then 1 else 0
    rw [ite_zero_mul_ite_zero]; split
    --> h✝ : a = g ∧ b = f  ⊢ 1 * 1 ≤ (if a = f then 1 else 0) * if b = g then 1 else 0
    · obtain ⟨rfl, rfl⟩ := ‹_ ∧ _›
      --> h : key e a ≤ key e b;  h✝ : a = a ∧ b = b
      --> ⊢ 1 * 1 ≤ (if a = b then 1 else 0) * if b = a then 1 else 0
      simp [key_inj.1 (le_antisymm h l)]
    --> h✝ : ¬(a = g ∧ b = f)  ⊢ 0 ≤ (if a = f then 1 else 0) * if b = g then 1 else 0
    · positivity⟩

theorem fwd_eq_dot (h : r + 2 < m) : fwd x b F r = dot m (if Adj x b · r then 1 else 0) F := by
  rw [dot, sum_eq_add (r + 1) (r + 2) (by simp) (by unfold Adj; grind) (by grind) (by grind)]
  --> ⊢ fwd x b F r = (if Adj x b (r + 1) r then 1 else 0) * F (r + 1) + (if Adj x b (r + 2) r then 1 else 0) * F (r + 2)
  unfold fwd Adj; /-> ⊢ (if r % 2 = 0 then F (r + 1) else if x (r / 2) = b then F (r + 1) + F (r + 2) else 0) = (if (r + 1) % 2 = 1 ∧ r = r + 1 - 1 ∨ (2 ≤ r + 1 ∧ x ((r + 1) / 2 - 1) = b) ∧ r = 2 * ((r + 1) / 2) - 1 then 1 else 0) * F (r + 1) + (if (r + 2) % 2 = 1 ∧ r = r + 2 - 1 ∨ (2 ≤ r + 2 ∧ x ((r + 2) / 2 - 1) = b) ∧ r = 2 * ((r + 2) / 2) - 1 then 1 else 0) * F (r + 2) -/ grind

theorem TP.fwd (h : TP e F G) : TP e (fwd x b F) (fwd x b G) :=
  have k (m) := h.planar (m := m + 3) (R := fun r i => Adj x b i r) fun a c l => not_lt.1 fun k => (c.planar a k).not_gt l
  ⟨fun r => fwd_eq_dot (lt_add_one _) ▸ (k r).1 r, fun r => fwd_eq_dot (lt_add_one _) ▸ (k r).2 r, fun {f g} l => by
    --> ⊢ Env.fwd x b G f * Env.fwd x b F g ≤ Env.fwd x b F f * Env.fwd x b G g
    simpa (disch := omega) only [← fwd_eq_dot] using (k (f + g)).le l⟩

theorem TP.back (h : TP e A B) (z : Word) : TP e (back x z A) (back x z B) := by
  induction z with
  --> ⊢ TP e (Env.back x [] A) (Env.back x [] B)
  | nil => exact h
  --> b : Bool;  z : List Bool;  ih : TP e (Env.back x z A) (Env.back x z B)
  --> ⊢ TP e (Env.back x (b :: z) A) (Env.back x (b :: z) B)
  | cons b z ih => exact ih.step

theorem dot_step (h : ∀ r ≥ m, F r = 0) : dot m F (step x b A) = dot m (fwd x b F) A := by
  trans ∑ r ∈ range m, F r * dot m (if Adj x b r · then 1 else 0) A
  --> ⊢ dot m F (step x b A) = ∑ r ∈ range m, F r * dot m (fun x_1 => if Adj x b r x_1 then 1 else 0) A
  · exact sum_congr rfl fun r hr => by rw [step_eq_dot (mem_range.1 hr).le]
  --> ⊢ ∑ r ∈ range m, F r * dot m (fun x_1 => if Adj x b r x_1 then 1 else 0) A = dot m (fwd x b F) A
  simp only [dot, mul_sum]
  --> ⊢ ∑ x_1 ∈ range m, ∑ i ∈ range m, F x_1 * ((if Adj x b x_1 i then 1 else 0) * A i) = ∑ r ∈ range m, fwd x b F r * A r
  refine sum_comm.trans (sum_congr rfl fun r hr => ?_)
  --> r : ℕ;  hr : r ∈ range m
  --> ⊢ ∑ x_1 ∈ range m, F x_1 * ((if Adj x b x_1 r then 1 else 0) * A r) = fwd x b F r * A r
  rw [fwd_eq_dot (m := m + 2) (by simpa using hr)]
  --> ⊢ … = dot (m + 2) (fun x_1 => if Adj x b x_1 r then 1 else 0) F * A r
  simp [dot, sum_range_succ, h, sum_mul]

theorem short_dot : Short fun z => mi (dot m F (back x z A)) (dot m F (back x z B)) (dot m G (back x z A)) (dot m G (back x z B)) :=
  short_of_length m fun z h => by
    --> ⊢ mi (dot m F (back x z A)) (dot m F (back x z B)) (dot m G (back x z A)) (dot m G (back x z B)) = 0
    have k (A) : dot m F (back x z A) = 0 := sum_eq_zero fun r hr => by rw [back_long _ _ _ _ (by grind), mul_zero]
    simp [k]

theorem doubts_cons (hF : ∀ r ≥ m, F r = 0) (hG : ∀ r ≥ m, G r = 0) :
    doubts (T + 1) x m F G A B =
      (doubts T x m (fwd x false F) (fwd x false G) A B + doubts T x m (fwd x true F) (fwd x true G) A B) / 14 := by
  rw [doubts, short_dot.totGe_succ]
  --> ⊢ ((totGe T fun z => mi (dot m F (back x (false :: z) A)) (dot m F (back x (false :: z) B)) (dot m G (back x (false :: z) A)) (dot m G (back x (false :: z) B))) + totGe T fun z => mi (dot m F (back x (true :: z) A)) (dot m F (back x (true :: z) B)) (dot m G (back x (true :: z) A)) (dot m G (back x (true :: z) B))) / 14 = …
  simp only [back_cons, dot_step hF, dot_step hG]; /-> ⊢ ((totGe T fun z => mi (dot m (fwd x false F) (back x z A)) (dot m (fwd x false F) (back x z B)) (dot m (fwd x false G) (back x z A)) (dot m (fwd x false G) (back x z B))) + totGe T fun z => mi (dot m (fwd x true F) (back x z A)) (dot m (fwd x true F) (back x z B)) (dot m (fwd x true G) (back x z A)) (dot m (fwd x true G) (back x z B))) / 14 = … -/ rfl

theorem short_term : Short fun z => term e (back x z A) (back x z B) f g p :=
  short_of_length f fun z h => by simp [term, coef, back_long _ _ _ _ h]

theorem val_nonneg (h : TP e A B) : 0 ≤ val T e x A B f g p := tsum_nonneg fun z => mul_nonneg lenWt_nonneg (h.back z).term_nonneg

namespace Tot
variable {s t : ℝ}

theorem zero : Tot T (fun _ => 0) 0 := by simp [Tot]

theorem ite [Decidable p] (a : Tot T u s) (b : Tot T v t) : Tot T (fun z => if p then u z else v z) (if p then s else t) := by
  split <;> assumption

theorem add (a : Tot T u s) (b : Tot T v t) : Tot T (fun z => u z + v z) (s + t) := by
  simpa only [Tot, mul_add] using HasSum.add a b

theorem step {u : Word → ℕ → ℝ} (h : ∀ r, Tot T (u · r) (A r)) : Tot T (fun z => step x b (u z) r) (step x b A r) :=
  add (ite (h _) zero) (ite (h _) zero)

theorem collapse : Tot T (fun z => collapse e m F G (term e (back x z A) (back x z B))) (collapse e m F G (val T e x A B)) := by
  simp only [Tot, Env.collapse, mul_sum, mul_left_comm (lenWt ..)]
  --> ⊢ HasSum (fun z => ∑ x_1 ∈ range m, ∑ x_2 ∈ range m, coef e F G x_2 x_1 * (lenWt T z * term e (back x z A) (back x z B) x_2 x_1 (Beyond e x_1 (Alive F G)))) (∑ g ∈ range m, ∑ f ∈ range m, coef e F G f g * val T e x A B f g (Beyond e g (Alive F G)))
  exact hasSum_sum fun _ _ => hasSum_sum fun _ _ => short_term.total.mul_left _

end Tot

theorem val_cons (h : TP e A B) : val T e x A B f g p ≤ (∑ z ∈ words T, term e (back x z A) (back x z B) f g p) / 14 ^ T +
    (gstep e x false (val T e x A B) f g p + gstep e x true (val T e x A B) f g p) / 14 := by
  have t (b) : Tot T (fun z => gstep e x b (term e (back x z A) (back x z B)) f g p) (gstep e x b (val T e x A B) f g p) :=
    .ite (.step fun _ => .ite .zero (.step fun _ => short_term.total)) .zero
  have k (b) := hasSum_le (fun z => mul_le_mul_of_nonneg_left (h.back z).term_step lenWt_nonneg) (short_term.cons b).total (t b)
  --> k : ∀ (b : Bool), (totGe T fun z => term e (back x (b :: z) A) (back x (b :: z) B) f g p) ≤ gstep e x b (val T e x A B) f g p
  grw [val, short_term.totGe_eq, short_term.totGe_succ, k, k]

theorem doubts_le (h : TP e A B) (k : TP e F G) (hF : ∀ r ≥ m, F r = 0) (hG : ∀ r ≥ m, G r = 0) :
    doubts T x m F G A B ≤ h2 (collapse e m F G (val T e x A B)) (collapse (!e) m G F (val T (!e) x B A)) := by
  have n {e A B F G} (h : TP e A B) (k : TP e F G) (z) : 0 ≤ lenWt T z * collapse e m F G (term e (back x z A) (back x z B)) :=
    mul_nonneg lenWt_nonneg (k.collapse_nonneg fun _ _ _ => (h.back z).term_nonneg)
  have a := n h k
  --> a : ∀ (z : Word), 0 ≤ lenWt T z * collapse e m F G (term e (back x z A) (back x z B))
  have b := n h.swap k.swap
  --> b : ∀ (z : Word), 0 ≤ lenWt T z * collapse (!e) m G F (term (!e) (back x z B) (back x z A))
  refine hasSum_le_of_sum_le short_dot.total fun s => (sum_le_sum fun z _ => ?_).trans <|
    (le_h2_sum (fun z _ => a z) fun z _ => b z).trans <| h2_mono (sum_nonneg fun z _ => a z) (sum_nonneg fun z _ => b z)
      (sum_le_hasSum s (fun z _ => a z) Tot.collapse) (sum_le_hasSum s (fun z _ => b z) Tot.collapse)
  --> s : Finset Word;  z : Word;  x✝ : z ∈ s
  --> ⊢ lenWt T z * (fun z => mi (dot m F (back x z A)) (dot m F (back x z B)) (dot m G (back x z A)) (dot m G (back x z B))) z ≤ h2 (lenWt T z * collapse e m F G (term e (back x z A) (back x z B))) (lenWt T z * collapse (!e) m G F (term (!e) (back x z B) (back x z A)))
  rw [h2_mul]
  --> ⊢ … ≤ lenWt T z * h2 (collapse e m F G (term e (back x z A) (back x z B))) (collapse (!e) m G F …)
  exact mul_le_mul_of_nonneg_left ((h.back z).mi_le_collapse k fun r a => not_le.1 fun l => a.1 ⟨hF r l, hG r l⟩) lenWt_nonneg

end
end Env
end

section -- Env.Step
/-! The greedy chain, explicitly. A state is `(s, t, p)` with `t < s`; `e` is 0 for Lo and 1 for Hi. -/

namespace Env
open Finset Base Numerics Classical
noncomputable section
variable {c e i j m o p s t S X : ℕ} {x : ℕ → Bool} {H K : ℕ → ℕ → ℕ → ℝ} {A B : ℕ → ℝ}

def worth (S : ℕ) (x : ℕ → Bool) (e s t p : ℕ) : ℝ :=
  if e = 0 then val S false x (delta 1) (delta 0) s t (p = 1) else val S true x (delta 0) (delta 1) t s (p = 1)

def nxt {R} [AddCommMonoid R] (e : ℕ) (x : ℕ → Bool) (H : ℕ → ℕ → ℕ → R) (s t p : ℕ) : R :=
  let m := if x (s / 2 - 1) = x (t / 2 - 1) then 1 else 0
  let f := 2 * (s / 2) - 1
  let g := 2 * (t / 2) - 1
  if e = 0 then (1 - t % 2 * p) • (m • H f g p + (s % 2) • H (s - 1) g p) +
    (t % 2) • (H f (t - 1) m + (s % 2) • (H (s - 1) (t - 1) 0 + H (s - 1) (t - 1) 1))
  else (1 - (p - s % 2)) • (m • H f g (s % 2) + (t % 2) • H f (t - 1) (s % 2)) +
    (s % 2) • (H (s - 1) g (if x (s / 2) = x (t / 2 - 1) then p else 0) + (t % 2) • (H (s - 1) (t - 1) 0 + H (s - 1) (t - 1) p))

/-- The slot `o` for the positions `j < i`. -/
def slot (x : ℕ → Bool) (H : ℕ → ℕ → ℕ → ℝ) (i j o : ℕ) : ℝ :=
  if o = 0 ∨ 2 ≤ o % 4 ∧ x j ≠ x i then 0
  else H (2 * i + 1) (2 * j + 2 - o % 4 / 2) (if o = 1 then 1 - (x j ^^ x i).toNat else if o = 4 then 1 else o % 4 / 3)

theorem beyond_false {P} : Beyond false t P ↔ t ≠ 0 ∧ P (t - 1) := by cases t <;> simp [Beyond, key]; /-> ⊢ ∀ (x : ℕ), ↑x + 1 = 0 → ¬P x -/ omega

theorem beyond_true {P} : Beyond true s P ↔ P (s + 1) := by
  simp [Beyond, key, show ∀ h : ℕ, -(h : ℤ) + 1 = -s ↔ h = s + 1 by omega]

theorem gstep_eq (t2 : 2 ≤ t) (l : t < s) (hp : p < 2) (V : ℕ → ℕ → Prop → ℝ) :
    gstep false x false V s t (p = 1) + gstep false x true V s t (p = 1) = nxt 0 x (fun s t p => V s t (p = 1)) s t p ∧
    gstep true x false V t s (p = 1) + gstep true x true V t s (p = 1) = nxt 1 x (fun s t p => V t s (p = 1)) s t p := by
  have k {t} (h : 2 ≤ t) : ∃ j, t = 2 * j + 2 ∨ t = 2 * j + 3 := ⟨t / 2 - 1, by omega⟩
  simp only [gstep, key, cond_false, cond_true, neg_lt_neg_iff, Nat.cast_lt, l, if_true, beyond_false, beyond_true]
  obtain ⟨i, hi⟩ := k (t2.trans l.le)
  --> i : ℕ;  hi : s = 2 * i + 2 ∨ s = 2 * i + 3  ⊢ (long)
  obtain ⟨j, hj⟩ := k t2
  --> j : ℕ;  hj : t = 2 * j + 2 ∨ t = 2 * j + 3  ⊢ (long)
  rcases hi with rfl | rfl <;> rcases hj with rfl | rfl <;> simp [step, nxt, Adj, Nat.mul_add_div, Nat.mul_add, Nat.add_assoc, show 2 * j + 1 ≠ 2 * j - 1 by omega] <;>
    interval_cases p <;> cases x i <;> cases x j <;> cases x (i + 1) <;> simp <;> and_intros <;> ring1

theorem nxt_mono (l : 0 < s) (hp : p < 2) (h : ∀ u < s, ∀ v, ∀ q < 2, H u v q ≤ K u v q) :
    nxt e x H s t p ≤ nxt e x K s t p := by
  have (P) [Decidable P] (p) (h : p < 2) : (if P then p else 0) < 2 := by split <;> omega
  by_cases he : e = 0 <;> simp only [nxt, he, if_true, if_false] <;> gcongr <;> apply h <;> first | (apply this; omega) | omega

theorem mul_nxt (a : ℝ) : a * nxt e x H s t p = nxt e x (a * H · · ·) s t p := by
  simp only [nxt, mul_ite, mul_add, mul_smul_comm]

theorem tp_ends : TP false (delta 1) (delta 0) := tp_delta (by simp [key])

theorem worth_nonneg : 0 ≤ worth S x e s t p := ite_nonneg (val_nonneg tp_ends) (val_nonneg tp_ends.swap)

theorem term_share (hp : p < 2) : (if e = 0 then term false A B s t (p = 1) else term true B A t s (p = 1)) =
    share e A B s t 0 + (1 - p : ℕ) * share e A B s t 1 := by
  by_cases he : e = 0 <;> interval_cases p <;> simp [term, coef, share, flag, key, he, beyond_false, beyond_true, @alive_comm B] <;> grind

theorem worth_zero (h : s ≤ t ∨ t < S ∨ 2 * t + 1 < s) : worth S x e s t p = 0 := by
  unfold worth; split <;> refine (tsum_congr fun z => ?_).trans tsum_zero <;>
  · obtain h | h | h | h : ¬t < s ∨ ¬S ≤ z.length ∨ t < z.length ∨ 2 * z.length + 1 < s := by omega
    all_goals simp [term, coef, key, lenWt, h, back_short]

theorem cnt_back (b z r) : (cnt 0 x b z r : ℝ) = back x z (delta b.toNat) r := by
  induction z generalizing r with
  --> ⊢ ↑(cnt 0 x b [] r) = back x [] (delta b.toNat) r
  | nil => simp [cnt, delta]
  --> c : Bool;  z : List Bool;  ih : ∀ (r : ℕ), ↑(cnt 0 x b z r) = back x z (delta b.toNat) r
  --> ⊢ ↑(cnt 0 x b (c :: z) r) = back x (c :: z) (delta b.toNat) r
  | cons c z ih => simp only [cnt, back_cons, step, ← ih]; norm_cast; clear ih; /-> ⊢ ((if ¬r = 0 ∧ (¬r % 2 = 0 ∨ x ((r - 1) / 2) = c) then cnt 0 x b z (r - 1) else 0) + if r % 2 = 1 ∧ 2 ≤ r ∧ x (r / 2 + 0 - 1) = c then cnt 0 x b z (r - 2) else 0) = (if r % 2 = 1 then cnt 0 x b z (r - 1) else 0) + if 2 ≤ r ∧ x (r / 2 - 1) = c then cnt 0 x b z (2 * (r / 2) - 1) else 0 -/ grind

theorem worth_step (he : e < 2) (t2 : 2 ≤ t) (l : t < s) (hp : p < 2) : worth S x e s t p ≤
    (∑ z ∈ words S, shareOf 0 x e s t 0 z + (1 - p : ℕ) * ∑ z ∈ words S, shareOf 0 x e s t 1 z) / 14 ^ S +
      nxt e x (worth S x e) s t p / 14 := by
  simp only [mul_sum, ← sum_add_distrib, shareOf, cnt_back, ← term_share hp]
  --> ⊢ worth S x e s t p ≤ (∑ x_1 ∈ words S, if e = 0 then term false (fun x_2 => back x x_1 (delta true.toNat) x_2) (fun x_2 => back x x_1 (delta false.toNat) x_2) s t (p = 1) else term true (fun x_2 => back x x_1 (delta false.toNat) x_2) (fun x_2 => back x x_1 (delta true.toNat) x_2) t s (p = 1)) / 14 ^ S + nxt e x (worth S x e) s t p / 14
  interval_cases e
  --> he : 0 < 2
  --> ⊢ worth S x 0 s t p ≤ (∑ x_1 ∈ words S, if 0 = 0 then … else …) / 14 ^ S + nxt 0 x (worth S x 0) s t p / 14
  · exact (val_cons tp_ends).trans_eq (by rw [(gstep_eq t2 l hp _).1]; /-> ⊢ (∑ z ∈ words S, term false (back x z (delta 1)) (back x z (delta 0)) s t (p = 1)) / 14 ^ S + nxt 0 x (fun s t p => val S false x (delta 1) (delta 0) s t (p = 1)) s t p / 14 = … -/ rfl)
  --> he : 1 < 2
  --> ⊢ worth S x 1 s t p ≤ (∑ x_1 ∈ words S, if 1 = 0 then … else …) / 14 ^ S + nxt 1 x (worth S x 1) s t p / 14
  · exact (val_cons (e := true) tp_ends.swap).trans_eq (by rw [(gstep_eq t2 l hp _).2]; /-> ⊢ (∑ z ∈ words S, term true (back x z (delta 0)) (back x z (delta 1)) t s (p = 1)) / 14 ^ S + nxt 1 x (fun s t p => val S true x (delta 0) (delta 1) t s (p = 1)) s t p / 14 = … -/ rfl)

theorem worth_far (h2 : 2 ≤ S) (hs : 2 * S + 2 ≤ s) (he : e < 2) (t) (hp : p < 2) :
    14 * worth S x e s t p ≤ nxt e x (worth S x e) s t p := by
  by_cases h : s ≤ t ∨ t < S ∨ 2 * t + 1 < s
  --> h : s ≤ t ∨ t < S ∨ 2 * t + 1 < s
  · rw [worth_zero h, mul_zero]
    --> ⊢ 0 ≤ nxt e x (worth S x e) s t p
    exact (nxt_mono (H := 0) (by omega) hp fun _ _ _ _ _ => worth_nonneg).trans' (by simp [nxt])
  --> h : ¬(s ≤ t ∨ t < S ∨ 2 * t + 1 < s)
  have z (p) : ∑ z ∈ words S, shareOf 0 x e s t p z = 0 :=
    sum_eq_zero fun z hz => shareOf_zero (.inl (cnt_zero (.inr (by rwa [mem_words.1 hz]))))
  grw [worth_step he (by omega) (by omega) hp, z, z]; simp; /-> ⊢ 14 * (nxt e x (worth S x e) s t p / 14) ≤ nxt e x (worth S x e) s t p -/ linarith

def masked (c m o k : ℕ) : ℕ := if 2 ≤ env_off k % 8 ∧ m / 2 ^ (env_off k / 8) % 2 ≠ c then 0 else env_base o k (m % 2) (m / 2 % 2)

theorem slot_step (ho : o < 8) (h : ∀ s ≥ 2, ∀ t, ∀ p < 2, 14 * H (2 * i + s) (2 * j + t) p ≤ nxt (o / 4) x H (2 * i + s) (2 * j + t) p) :
    196 * slot x H (i + 1) (j + 2) o ≤ ∑ k ∈ range 8, masked (x i ^^ x (i + 1)).toNat (num 3 fun d => x (j + 2 - d) ^^ x (i + 1)) o k *
      slot x H i (j + 2 - env_off k / 8) (4 * (o / 4) + env_off k % 8) := by
  have k (t) := And.intro (h 2 le_rfl (t - o % 4 / 2) 0 two_pos) (h 2 le_rfl (t - o % 4 / 2) 1 one_lt_two)
  --> k : ∀ (t : ℕ), 14 * H (2 * i + 2) (2 * j + (t - o % 4 / 2)) 0 ≤ nxt (o / 4) x H (2 * i + 2) (2 * j + (t - o % 4 / 2)) 0 ∧ 14 * H (2 * i + 2) (2 * j + (t - o % 4 / 2)) 1 ≤ nxt (o / 4) x H (2 * i + 2) (2 * j + (t - o % 4 / 2)) 1
  have a := h 3 (by simp) (6 - o % 4 / 2) (if o = 1 then 1 - (x (j + 2) ^^ x (i + 1)).toNat else if o = 4 then 1 else o % 4 / 3) (by split_ifs <;> omega)
  --> a : 14 * H (2 * i + 3) (2 * j + (6 - o % 4 / 2)) (if o = 1 then 1 - (x (j + 2) ^^ x (i + 1)).toNat else if o = 4 then 1 else o % 4 / 3) ≤ nxt (o / 4) x H (2 * i + 3) (2 * j + (6 - o % 4 / 2)) (if o = 1 then 1 - (x (j + 2) ^^ x (i + 1)).toNat else if o = 4 then 1 else o % 4 / 3)
  have b := k 4
  --> b : 14 * H (2 * i + 2) (2 * j + (4 - o % 4 / 2)) 0 ≤ nxt (o / 4) x H (2 * i + 2) (2 * j + (4 - o % 4 / 2)) 0 ∧ 14 * H (2 * i + 2) (2 * j + (4 - o % 4 / 2)) 1 ≤ nxt (o / 4) x H (2 * i + 2) (2 * j + (4 - o % 4 / 2)) 1
  have c := k 5
  --> c : 14 * H (2 * i + 2) (2 * j + (5 - o % 4 / 2)) 0 ≤ nxt (o / 4) x H (2 * i + 2) (2 * j + (5 - o % 4 / 2)) 0 ∧ 14 * H (2 * i + 2) (2 * j + (5 - o % 4 / 2)) 1 ≤ nxt (o / 4) x H (2 * i + 2) (2 * j + (5 - o % 4 / 2)) 1
  have r (k) : ∃ b, x k = (b ^^ x (i + 1)) := ⟨x k ^^ x (i + 1), by simp⟩
  obtain ⟨⟨y, y'⟩, ⟨u, u'⟩, ⟨v, v'⟩, w, w'⟩ := And.intro (r i) (And.intro (r j) (And.intro (r (j + 1)) (r (j + 2))))
  --> y : Bool;  y' : x i = (y ^^ x (i + 1));  u : Bool;  u' : x j = (u ^^ x (i + 1));  v : Bool
  --> v' : x (j + 1) = (v ^^ x (i + 1));  w : Bool;  w' : x (j + 2) = (w ^^ x (i + 1))
  revert a b c; clear h k r
  simp only [sum_range_succ, sum_range_zero, num, masked, env_off]
  interval_cases o <;> simp [slot, nxt, env_base, Nat.mul_add_div, Nat.mul_add, y', u', v', w'] <;>
    cases w <;> cases y <;> cases v <;> cases u <;> simp <;> intros <;> linarith

variable [ok : Ends.Ok]

theorem worth_le_raw (h2 : 2 ≤ S) (hS : S ≤ env_ends) (he : e < 2) (hs : s < 2 * S + 2) (h : Agree x X (s / 2)) (hp : p < 2) :
    4294967296 * 14 ^ S * worth S x e s t p ≤ (if s ≤ t ∨ t < S then 0 else env_raw (env_at S X e s t p) : ℕ) := by
  induction s using Nat.strong_induction_on generalizing X t p with | _ s ih
  --> ih : ∀ m < s, ∀ {p t X : ℕ}, m < 2 * S + 2 → Agree x X (m / 2) → p < 2 → 4294967296 * 14 ^ S * worth S x e m t p ≤ ↑(if m ≤ t ∨ t < S then 0 else env_raw (env_at S X e m t p))
  split; rw [worth_zero (by omega)]; /-> h✝ : s ≤ t ∨ t < S  ⊢ 4294967296 * 14 ^ S * 0 ≤ ↑0 -/ simp
  --> h✝ : ¬(s ≤ t ∨ t < S)  ⊢ 4294967296 * 14 ^ S * worth S x e s t p ≤ ↑(env_raw (env_at S X e s t p))
  have k := h.cut le_rfl
  --> k : Agree x (2 * (X / 2 % 2 ^ (s / 2))) (s / 2)
  have n := (ok.env_raws e he S (by omega) s hs _ (Nat.mod_lt (X / 2) (by positivity)) t (by omega) p hp).resolve_left (by omega)
  --> n : env_need S (2 * (X / 2 % 2 ^ (s / 2))) e s t p ≤ env_raw (env_at S (2 * (X / 2 % 2 ^ (s / 2))) e s t p)
  generalize 2 * (X / 2 % _) = Y at k n
  --> Y : ℕ;  k : Agree x Y (s / 2);  n : env_need S Y e s t p ≤ env_raw (env_at S Y e s t p)
  rw [env_at, env_row, h.key k]
  --> ⊢ … ≤ ↑(env_raw (52 * (env_two (S + 2) + env_key Y s) + 4 * (t - S) + 2 * e + p))
  refine le_trans ?_ (Nat.cast_le.2 n)
  --> ⊢ 4294967296 * 14 ^ S * worth S x e s t p ≤ ↑(env_need S Y e s t p)
  have b (i) (hi : i ≤ s / 2) : env_bit Y i = env_bit Y (t / 2 - 1) ↔ x i = x (t / 2 - 1) := by
    rw [bit_eq, bit_eq, k i hi, k _ (by omega)]; /-> ⊢ (x i ^^ x 0).toNat = (x (t / 2 - 1) ^^ x 0).toNat ↔ x i = x (t / 2 - 1) -/ cases x i <;> cases x 0 <;> cases x (t / 2 - 1) <;> simp
  have eq : env_need S Y e s t p = env_K 0 S Y e s t 0 + (1 - p) * env_K 0 S Y e s t 1 +
      env_up (nxt e x (fun s t p => if s ≤ t ∨ t < S then 0 else env_raw (env_at S Y e s t p)) s t p) 14 := by
    simp only [env_need, nxt, smul_eq_mul, b _ le_rfl, b _ (Nat.sub_le _ 1)]
  have u (H : ℕ → ℕ → ℕ → ℕ) : nxt e x (fun s t p => (H s t p : ℝ)) s t p / 14 ≤ (env_up (nxt e x H s t p) 14 : ℝ) := by
    refine (div_le_iff₀' (by simp)).2 (le_trans (b := ((nxt e x H s t p : ℕ) : ℝ)) ?_ (mod_cast le_up (by simp)))
    --> ⊢ nxt e x (fun s t p => ↑(H s t p)) s t p ≤ ↑(nxt e x H s t p)
    simp only [nxt, nsmul_eq_mul, Nat.cast_id, Nat.cast_ite, Nat.cast_add, Nat.cast_mul, le_rfl]
  grw [eq, Nat.cast_add, Nat.cast_add, Nat.cast_mul, ← u, ← le_K two_pos he two_pos hS fun _ => k, ← le_K two_pos he one_lt_two hS fun _ => k,
    ← nxt_mono (by omega) hp fun u l v _ => ih u l (t := v) (by omega) k.mono, ← mul_nxt, worth_step he (by omega) (by omega) hp]
  --> ⊢ 4294967296 * 14 ^ S * ((∑ z ∈ words S, shareOf 0 x e s t 0 z + ↑(1 - p) * ∑ z ∈ words S, shareOf 0 x e s t 1 z) / 14 ^ S + nxt e x (worth S x e) s t p / 14) ≤ 4294967296 * ∑ z ∈ words S, shareOf 0 x e s t 0 z + ↑(1 - p) * (4294967296 * ∑ z ∈ words S, shareOf 0 x e s t 1 z) + 4294967296 * 14 ^ S * nxt e x (worth S x e) s t p / 14
  apply le_of_eq; /-> ⊢ 4294967296 * 14 ^ S * ((∑ z ∈ words S, shareOf 0 x e s t 0 z + ↑(1 - p) * ∑ z ∈ words S, shareOf 0 x e s t 1 z) / 14 ^ S + nxt e x (worth S x e) s t p / 14) = 4294967296 * ∑ z ∈ words S, shareOf 0 x e s t 0 z + ↑(1 - p) * (4294967296 * ∑ z ∈ words S, shareOf 0 x e s t 1 z) + 4294967296 * 14 ^ S * nxt e x (worth S x e) s t p / 14 -/ field_simp

end
end Env
end

section -- Env.Vec
/-! `vec` bounds the chain. -/

namespace Env
open Finset Base Numerics
variable {e i j k l n o v S : ℕ} {x : ℕ → Bool}

def Spells (x : ℕ → Bool) (n v : ℕ) : Prop := v < 2 ^ n ∧ ∀ m j, m + j = n → par v m = (x j ^^ x n)

theorem Spells.drop (h : Spells x (n + k) v) : Spells x n (v / 2 ^ k) :=
  ⟨(Nat.div_lt_iff_lt_mul k.two_pow_pos).2 (pow_add 2 n k ▸ h.1), fun m j e => by
    --> ⊢ par (v / 2 ^ k) m = (x j ^^ x n)
    rw [par_div, h.2 k n (by omega), h.2 _ j (by omega)]; /-> ⊢ (x n ^^ x (n + k) ^^ (x j ^^ x (n + k))) = (x j ^^ x n) -/ cases x (n + k) <;> simp [Bool.xor_comm]⟩

theorem Spells.rev (h : Spells x n v) : env_rev n v = num n (fun b => x (b + 1) ^^ x 0) ∨ 50 < n := by
  induction n generalizing v with
  --> h : Spells x 0 v  ⊢ (env_rev 0 v = num 0 fun b => x (b + 1) ^^ x 0) ∨ 50 < 0
  | zero => rw [env_rev]; /-> ⊢ ((if 0 = 0 then 0 else env_rev (0 - 1) (v / 2) + env_two (0 - 1) * env_bit (env_h v) (0 + 7)) = num 0 fun b => x (b + 1) ^^ x 0) ∨ 50 < 0 -/ exact .inl rfl
  | succ n ih =>
    --> ih : ∀ {v : ℕ}, Spells x n v → (env_rev n v = num n fun b => x (b + 1) ^^ x 0) ∨ 50 < n
    --> h : Spells x (n + 1) v  ⊢ (env_rev (n + 1) v = num (n + 1) fun b => x (b + 1) ^^ x 0) ∨ 50 < n + 1
    refine (le_or_gt (n + 1) 50).imp_left fun l => ?_
    --> l : n + 1 ≤ 50  ⊢ env_rev (n + 1) v = num (n + 1) fun b => x (b + 1) ^^ x 0
    rw [env_rev, h_par (by omega), h.2 _ 0 rfl, num, sum_range_succ, Bool.xor_comm]
    --> ⊢ (if n + 1 = 0 then 0 else env_rev (n + 1 - 1) (v / 2) + env_two (n + 1 - 1) * (x (n + 1) ^^ x 0).toNat) = ∑ x_1 ∈ range n, 2 ^ x_1 * (x (x_1 + 1) ^^ x 0).toNat + 2 ^ n * (x (n + 1) ^^ x 0).toNat
    exact congrArg (· + _) ((ih (h.drop (k := 1))).resolve_right (by omega))

theorem T_tilt (hk : k < 8) : env_tilt (o / 4) v (l + 1) * env_T (v % 2) (win v (l + 1 + 8) 3) o k =
    12 * masked (v % 2) (win v (l + 1 + 8) 3) o k * env_tilt (o / 4) (v / 2) (l + env_off k / 8) := by
  have d (e) : let m := win v (l + 1 + 8) 3
      env_den e (m + m / 2) = env_den e ((v / 2).testBit l).toNat ∧ env_den e (m / 2 + m / 4) = env_den e ((v / 2).testBit (l + 1)).toNat := by
    simp only [win, num, sum_range_succ, Nat.add_right_comm _ 8, Nat.add_sub_cancel, ← Nat.testBit_add_one]
    generalize l + 1 = l
    simp only [par, add_zero, sum_range_zero]
    cases par v l <;> cases v.testBit l <;> cases v.testBit (l + 1) <;> exact ⟨rfl, rfl⟩
  rw [tilt_succ, env_T, masked, (d _).1, (d _).2]; split; /-> h✝ : 2 ≤ env_off k % 8 ∧ win v (l + 1 + 8) 3 / 2 ^ (env_off k / 8) % 2 ≠ v % 2  ⊢ env_den (o / 4) v * env_tilt (o / 4) (v / 2) l * 0 = 12 * 0 * env_tilt (o / 4) (v / 2) (l + env_off k / 8) -/ simp
  --> h✝ : ¬(2 ≤ env_off k % 8 ∧ win v (l + 1 + 8) 3 / 2 ^ (env_off k / 8) % 2 ≠ v % 2)
  --> ⊢ env_den (o / 4) v * env_tilt (o / 4) (v / 2) l * ((env_base o k (win v (l + 1 + 8) 3 % 2) (win v (l + 1 + 8) 3 / 2 % 2) * (7 - env_den (o / 4) (v % 2)) * if k < 2 then 1 else env_den (o / 4) ((v / 2).testBit l).toNat) * if k < 6 then 1 else env_den (o / 4) ((v / 2).testBit (l + 1)).toNat) = 12 * env_base o k (win v (l + 1 + 8) 3 % 2) (win v (l + 1 + 8) 3 / 2 % 2) * …
  rw [show 12 = env_den (o / 4) v * (7 - env_den (o / 4) (v % 2)) by simp only [env_den, Nat.mod_mod]; /-> ⊢ 12 = (if o / 4 = 0 ∧ v % 2 = 0 then 3 else 4) * (7 - if o / 4 = 0 ∧ v % 2 = 0 then 3 else 4) -/ split <;> rfl]
  --> ⊢ … = env_den (o / 4) v * (7 - env_den (o / 4) (v % 2)) * … * …
  interval_cases k <;> simp [env_off, tilt_eq, prod_range_succ] <;> ring

theorem slot_nonneg : 0 ≤ slot x (worth S x e) i j o := ite_nonneg le_rfl worth_nonneg

theorem slot_zero (ho : o < 8) (e : l + j = n) (h : ¬Slot n (8 * l + o)) : slot x (worth S x k) n j o = 0 :=
  ite_eq_left_iff.2 fun a => worth_zero (by have := (not_or.1 a).1; unfold Slot at h; /-> h : ¬((8 * l + o) % 8 ≠ 0 ∧ 8 ≤ 8 * l + o ∧ (8 * l + o) / 8 ≤ n / 2 + 1);  this : ¬o = 0  ⊢ 2 * n + 1 ≤ 2 * j + 2 - o % 4 / 2 ∨ 2 * j + 2 - o % 4 / 2 < S ∨ 2 * (2 * j + 2 - o % 4 / 2) + 1 < 2 * n + 1 -/ omega)

variable [ok : Ends.Ok]

theorem slot_le_start (h4 : 4 ≤ S) (hS : S ≤ env_ends) (h : Spells x S v) (ho : o < 8) (e : l + j = S) :
    2 ^ 44 * 14 ^ S * slot x (worth S x (o / 4)) S j o ≤ (env_tilt (o / 4) v l * env_start (2 ^ S + v) (8 * l + o) : ℕ) := by
  have := ok.env_logs.2.1
  --> this : env_ends < 30
  have a : Agree x (2 * env_rev S v) ((2 * S + 1) / 2) := by
    rintro (_ | i) hi; /-> hi : 0 ≤ (2 * S + 1) / 2  ⊢ (2 * env_rev S v).testBit 0 = (x 0 ^^ x 0) -/ simp
    --> i : ℕ;  hi : i + 1 ≤ (2 * S + 1) / 2  ⊢ (2 * env_rev S v).testBit (i + 1) = (x (i + 1) ^^ x 0)
    simp [h.rev.resolve_right (by omega), Nat.testBit_succ]; /-> ⊢ ¬x (i + 1) = x 0 → i < S -/ omega
  simp only [env_start, lg_eq (by omega) h.1, low_eq (by omega) h.1, show (8 * l + o) / 8 = l ∧ (8 * l + o) % 8 = o by omega,
    h_par (show l < 53 by omega), h.2 l j e, show 2 * S + 2 - 2 * l = 2 * j + 2 by omega, slot]
  generalize hp : ite (o = 1) _ _ = p
  --> p : ℕ;  hp : (if o = 1 then 1 - (x j ^^ x S).toNat else if o = 4 then 1 else o % 4 / 3) = p
  --> ⊢ (2 ^ 44 * 14 ^ S * if o = 0 ∨ 2 ≤ o % 4 ∧ x j ≠ x S then 0 else worth S x (o / 4) (2 * S + 1) (2 * j + 2 - o % 4 / 2) p) ≤ ↑(env_tilt (o / 4) v l * if o = 0 ∨ 8 * l + o < 8 ∨ 2 * j + 2 - o % 4 / 2 < S ∨ 2 ≤ o % 4 ∧ (x j ^^ x S).toNat = 1 then 0 else env_up (4096 * env_raw (env_at S (2 * env_rev S v) (o / 4) (2 * S + 1) (2 * j + 2 - o % 4 / 2) p)) (env_tilt (o / 4) v l))
  replace hp : p < 2 := by split_ifs at hp <;> omega
  split_ifs with b c c
  --> b : o = 0 ∨ 2 ≤ o % 4 ∧ x j ≠ x S
  --> c : o = 0 ∨ 8 * l + o < 8 ∨ 2 * j + 2 - o % 4 / 2 < S ∨ 2 ≤ o % 4 ∧ (x j ^^ x S).toNat = 1
  --> ⊢ 2 ^ 44 * 14 ^ S * 0 ≤ ↑(env_tilt (o / 4) v l * 0)
  · simp
  --> b : o = 0 ∨ 2 ≤ o % 4 ∧ x j ≠ x S
  --> c : ¬(o = 0 ∨ 8 * l + o < 8 ∨ 2 * j + 2 - o % 4 / 2 < S ∨ 2 ≤ o % 4 ∧ (x j ^^ x S).toNat = 1)
  --> ⊢ 2 ^ 44 * 14 ^ S * 0 ≤ ↑(env_tilt (o / 4) v l * …)
  · rw [mul_zero]; /-> ⊢ 0 ≤ ↑(env_tilt (o / 4) v l * env_up (4096 * env_raw (env_at S (2 * env_rev S v) (o / 4) (2 * S + 1) (2 * j + 2 - o % 4 / 2) p)) (env_tilt (o / 4) v l)) -/ positivity
  --> b : ¬(o = 0 ∨ 2 ≤ o % 4 ∧ x j ≠ x S)
  --> c : o = 0 ∨ 8 * l + o < 8 ∨ 2 * j + 2 - o % 4 / 2 < S ∨ 2 ≤ o % 4 ∧ (x j ^^ x S).toNat = 1
  --> ⊢ 2 ^ 44 * 14 ^ S * worth S x (o / 4) (2 * S + 1) (2 * j + 2 - o % 4 / 2) p ≤ ↑(env_tilt (o / 4) v l * 0)
  · rw [worth_zero (by simp at c; grind)]; /-> ⊢ 2 ^ 44 * 14 ^ S * 0 ≤ ↑(env_tilt (o / 4) v l * 0) -/ simp
  --> b : ¬(o = 0 ∨ 2 ≤ o % 4 ∧ x j ≠ x S)
  --> c : ¬(o = 0 ∨ 8 * l + o < 8 ∨ 2 * j + 2 - o % 4 / 2 < S ∨ 2 ≤ o % 4 ∧ (x j ^^ x S).toNat = 1)
  --> ⊢ 2 ^ 44 * 14 ^ S * … ≤ ↑(env_tilt (o / 4) v l * …)
  have := worth_le_raw (e := o / 4) (t := 2 * j + 2 - o % 4 / 2) (by omega) hS (by omega) (by omega) a hp
  --> this : 4294967296 * 14 ^ S * worth S x (o / 4) (2 * S + 1) (2 * j + 2 - o % 4 / 2) p ≤ ↑(if 2 * S + 1 ≤ 2 * j + 2 - o % 4 / 2 ∨ 2 * j + 2 - o % 4 / 2 < S then 0 else env_raw (env_at S (2 * env_rev S v) (o / 4) (2 * S + 1) (2 * j + 2 - o % 4 / 2) p))
  rw [if_neg (by omega)] at this
  --> this : … ≤ ↑(env_raw …)
  grw [← le_up tilt_pos]; push_cast; /-> ⊢ … ≤ 4096 * ↑(env_raw …) -/ linarith

theorem slot_le_vec (h4 : 4 ≤ S) (hS : S ≤ env_ends) (h : Spells x (S + i) v) (ho : o < 8) (e : l + j = S + i) :
    2352 ^ i * (2 ^ 44 * 14 ^ S * slot x (worth S x (o / 4)) (S + i) j o) ≤ (env_tilt (o / 4) v l * vec S i v (8 * l + o) : ℕ) := by
  induction i using Nat.strong_induction_on generalizing v o l j with | _ i ih
  --> ih : ∀ m < i, ∀ {j l o v : ℕ}, Spells x (S + m) v → o < 8 → l + j = S + m → 2352 ^ m * (2 ^ 44 * 14 ^ S * slot x (worth S x (o / 4)) (S + m) j o) ≤ ↑(env_tilt (o / 4) v l * vec S m v (8 * l + o))
  by_cases s : Slot (S + i) (8 * l + o); swap; /-> s : ¬Slot (S + i) (8 * l + o) -/ simp [slot_zero ho e s, vec_zero s]
  --> s : Slot (S + i) (8 * l + o)
  rcases i with _ | i
  --> ih : ∀ m < 0, ∀ {j l o v : ℕ}, Spells x (S + m) v → o < 8 → l + j = S + m → 2352 ^ m * (2 ^ 44 * 14 ^ S * slot x (worth S x (o / 4)) (S + m) j o) ≤ ↑(env_tilt (o / 4) v l * vec S m v (8 * l + o))
  --> h : Spells x (S + 0) v;  e : l + j = S + 0;  s : Slot (S + 0) (8 * l + o)
  --> ⊢ 2352 ^ 0 * (2 ^ 44 * 14 ^ S * slot x (worth S x (o / 4)) (S + 0) j o) ≤ ↑(env_tilt (o / 4) v l * vec S 0 v (8 * l + o))
  · rw [vec, if_pos (by exact s), pow_zero, one_mul]; /-> ⊢ 2 ^ 44 * 14 ^ S * … ≤ ↑(env_tilt (o / 4) v l * env_start (2 ^ S + v) (8 * l + o)) -/ exact slot_le_start h4 hS h ho e
  --> ih : ∀ m < i + 1, …;  h : Spells x (S + (i + 1)) v;  e : l + j = S + (i + 1)
  --> s : Slot (S + (i + 1)) (8 * l + o)
  --> ⊢ 2352 ^ (i + 1) * (2 ^ 44 * 14 ^ S * slot x (worth S x (o / 4)) (S + (i + 1)) j o) ≤ ↑(env_tilt (o / 4) v l * vec S (i + 1) v (8 * l + o))
  rw [vec, if_pos s, rule, show (8 * l + o) / 8 = l by omega, show (8 * l + o) % 8 = o by omega]
  --> ⊢ … ≤ ↑(env_tilt (o / 4) v l * ∑ j ∈ range 8, env_T (v % 2) (win v (l + 8) 3) o j * vec S i (v / 2) (8 * l + o - (8 * l + o) % 4 - 8 + env_off j))
  obtain ⟨l, j, rfl, rfl⟩ : ∃ a b, l = a + 1 ∧ j = b + 2 := ⟨l - 1, j - 2, by unfold Slot at s; /-> s : (8 * l + o) % 8 ≠ 0 ∧ 8 ≤ 8 * l + o ∧ (8 * l + o) / 8 ≤ (S + (i + 1)) / 2 + 1  ⊢ l = l - 1 + 1 ∧ j = j - 2 + 2 -/ omega⟩
  --> ⊢ 2352 ^ (i + 1) * (2 ^ 44 * 14 ^ S * slot x (worth S x (o / 4)) (S + (i + 1)) (j + 2) o) ≤ ↑(env_tilt (o / 4) v (l + 1) * ∑ j ∈ range 8, env_T (v % 2) (win v (l + 1 + 8) 3) o j * vec S i (v / 2) (8 * (l + 1) + o - (8 * (l + 1) + o) % 4 - 8 + env_off j))
  have st := slot_step (x := x) (i := S + i) (j := j) ho fun s _ t _ => worth_far (S := S) (by omega) (by omega) (by omega) _
  --> st : 196 * slot x (worth S x (o / 4)) (S + i + 1) (j + 2) o ≤ ∑ k ∈ range 8, ↑(masked (x (S + i) ^^ x (S + i + 1)).toNat (num 3 fun d => x (j + 2 - d) ^^ x (S + i + 1)) o k) * slot x (worth S x (o / 4)) (S + i) (j + 2 - env_off k / 8) (4 * (o / 4) + env_off k % 8)
  have m : (num 3 fun d => x (j + 2 - d) ^^ x (S + i + 1)) = win v (l + 1 + 8) 3 := by
    simp only [win, num]; /-> ⊢ ∑ x_1 ∈ range 3, 2 ^ x_1 * (x (j + 2 - x_1) ^^ x (S + i + 1)).toNat = ∑ x ∈ range 3, 2 ^ x * (par v (l + 1 + 8 + x - 8)).toNat -/ exact sum_congr rfl fun d hd => by rw [h.2 _ (j + 2 - d) (by rw [mem_range] at hd; omega)]; /-> d : ℕ;  hd : d ∈ range 3  ⊢ 2 ^ d * (x (j + 2 - d) ^^ x (S + i + 1)).toNat = 2 ^ d * (x (j + 2 - d) ^^ x (S + (i + 1))).toNat -/ rfl
  have c : (x (S + i) ^^ x (S + (i + 1))).toNat = v % 2 := by
    rw [← h.2 1 _ (by omega)]; /-> ⊢ (par v 1).toNat = v % 2 -/ simpa [par] using Nat.toNat_testBit v 0
  rw [m, add_assoc, c, ← le_div_iff₀' (by simp)] at st
  --> st : slot x (worth S x (o / 4)) (S + (i + 1)) (j + 2) o ≤ (∑ k ∈ range 8, ↑(masked (v % 2) (win v (l + 1 + 8) 3) o k) * …) / 196
  grw [st]; simp only [sum_div, mul_sum, Nat.cast_sum]
  --> ⊢ ∑ i_1 ∈ range 8, 2352 ^ (i + 1) * (2 ^ 44 * 14 ^ S * (↑(masked (v % 2) (win v (l + 1 + 8) 3) o i_1) * slot x (worth S x (o / 4)) (S + i) (j + 2 - env_off i_1 / 8) (4 * (o / 4) + env_off i_1 % 8) / 196)) ≤ ∑ x ∈ range 8, ↑(env_tilt (o / 4) v (l + 1) * (env_T (v % 2) (win v (l + 1 + 8) 3) o x * vec S i (v / 2) (… + env_off x)))
  refine sum_le_sum fun k hk => ?_
  --> k : ℕ;  hk : k ∈ range 8
  --> ⊢ 2352 ^ (i + 1) * (2 ^ 44 * 14 ^ S * (↑(masked (v % 2) (win v (l + 1 + 8) 3) o k) * slot x (worth S x (o / 4)) (S + i) (j + 2 - env_off k / 8) (4 * (o / 4) + env_off k % 8) / 196)) ≤ ↑(env_tilt (o / 4) v (l + 1) * (env_T (v % 2) (win v (l + 1 + 8) 3) o k * vec S i (v / 2) (… + env_off k)))
  rw [mem_range] at hk
  --> hk : k < 8
  have := off_spec k hk
  --> this : env_off k < 24 ∧ env_off k % 8 < 4
  have a := ih i (by simp) (o := 4 * (o / 4) + env_off k % 8) (l := l + env_off k / 8) (j := j + 2 - env_off k / 8) (h.drop (k := 1)) (by omega) (by omega)
  --> a : 2352 ^ i * (2 ^ 44 * 14 ^ S * slot x (worth S x ((4 * (o / 4) + env_off k % 8) / 4)) (S + i) (j + 2 - env_off k / 8) (4 * (o / 4) + env_off k % 8)) ≤ ↑(env_tilt ((4 * (o / 4) + env_off k % 8) / 4) (v / 2 ^ 1) (l + env_off k / 8) * vec S i (v / 2 ^ 1) (8 * (l + env_off k / 8) + (4 * (o / 4) + env_off k % 8)))
  rw [show (4 * (o / 4) + env_off k % 8) / 4 = o / 4 by omega] at a
  --> a : 2352 ^ i * (2 ^ 44 * 14 ^ S * slot x (worth S x (o / 4)) (S + i) (j + 2 - env_off k / 8) (4 * (o / 4) + env_off k % 8)) ≤ ↑(env_tilt (o / 4) (v / 2 ^ 1) (l + env_off k / 8) * …)
  rw [← Nat.mul_assoc, T_tilt hk, show 8 * (l + 1) + o - (8 * (l + 1) + o) % 4 - 8 + env_off k = 8 * (l + env_off k / 8) + (4 * (o / 4) + env_off k % 8) by omega]
  --> ⊢ … ≤ ↑(12 * masked (v % 2) (win v (l + 1 + 8) 3) o k * env_tilt (o / 4) (v / 2) (l + env_off k / 8) * vec S i (v / 2) (8 * (l + env_off k / 8) + (4 * (o / 4) + env_off k % 8)))
  push_cast at a ⊢
  --> a : … ≤ ↑(env_tilt (o / 4) (v / 2) (l + env_off k / 8)) * ↑(vec S i (v / 2) …)
  --> ⊢ … ≤ 12 * ↑(masked (v % 2) (win v (l + 1 + 8) 3) o k) * ↑(env_tilt (o / 4) (v / 2) (l + env_off k / 8)) * ↑(vec S i (v / 2) …)
  linear_combination 12 * masked (v % 2) (win v (l + 1 + 8) 3) o k * a

end Env
end

section -- Env.Cut
/-! The first `T` output symbols, exactly, and the envelope. A forward site `ρ` is the site `2 * n + 2 - ρ`. -/

namespace Env
open Finset Base Numerics Classical
noncomputable section
variable {e i j k l m n o p r s t v S T X Y : ℕ} {x y : ℕ → Bool} {z : Word} {H : ℕ → ℕ → ℕ → ℝ}

def ahead (y : ℕ → Bool) (n : ℕ) (e : Bool) (z : Word) (r : ℕ) : ℝ := (if r ≤ 2 * n + 2 then cnt 1 y e z (2 * n + 2 - r) else 0 : ℕ)

theorem ahead_nil (e) : ahead y n e [] = delta (2 * n + 2 - e.toNat) := by
  ext r; simp only [ahead, cnt, delta]; have := e.toNat_le; /-> r : ℕ;  this : e.toNat ≤ 1  ⊢ ↑(if r ≤ 2 * n + 2 then if 2 * n + 2 - r = e.toNat then 1 else 0 else 0) = if r = 2 * n + 2 - e.toNat then 1 else 0 -/ split_ifs <;> simp <;> omega

theorem ahead_cons (e b) : ahead y n e (b :: z) = fwd (fun i => y (n - i)) b (ahead y n e z) := by
  ext r; simp only [ahead, cnt, fwd]; norm_cast
  --> r : ℕ  ⊢ (long)
  by_cases h : r % 2 = 0
  --> h : r % 2 = 0  ⊢ (long)
  · simp only [Nat.sub_sub, h, show (2 * n + 2 - r) % 2 = 0 by omega]; grind
  --> h : ¬r % 2 = 0  ⊢ (long)
  by_cases l : r ≤ 2 * n + 2; swap; /-> l : ¬r ≤ 2 * n + 2  ⊢ (long) -/ grind
  --> l : r ≤ 2 * n + 2  ⊢ (long)
  rw [show (2 * n + 2 - r - 1) / 2 = n - r / 2 by omega, show (2 * n + 2 - r) / 2 + 1 - 1 = n - r / 2 by omega]
  simp only [Nat.sub_sub, show (2 * n + 2 - r) % 2 = 1 by omega]; grind

theorem ahead_zero {e} (r) (h : r ≥ 2 * n + 3) : ahead y n e z r = 0 := by rw [ahead, if_neg (by omega), Nat.cast_zero]

theorem tp_ahead (y n z) : TP false (ahead y n false z) (ahead y n true z) := by
  induction z with
  --> ⊢ TP false (ahead y n false []) (ahead y n true [])
  | nil => simp only [ahead_nil]; /-> ⊢ TP false (delta (2 * n + 2 - false.toNat)) (delta (2 * n + 2 - true.toNat)) -/ exact tp_delta (by simp [key])
  --> b : Bool;  z : List Bool;  ih : TP false (ahead y n false z) (ahead y n true z)
  --> ⊢ TP false (ahead y n false (b :: z)) (ahead y n true (b :: z))
  | cons b z ih => simp only [ahead_cons]; /-> ⊢ TP false (fwd (fun i => y (n - i)) b (ahead y n false z)) (fwd (fun i => y (n - i)) b (ahead y n true z)) -/ exact ih.fwd

def spread (y : ℕ → Bool) (n e : ℕ) (H : ℕ → ℕ → ℕ → ℝ) (z : Word) : ℝ :=
  ∑ t ∈ range (2 * n + 3), ∑ s ∈ range (2 * n + 3), ∑ p ∈ range 2, shareOf 1 y (1 - e) s t p z * H (2 * n + 2 - t) (2 * n + 2 - s) p

theorem collapse_eq (hz : z.length ≤ n) (V : ℕ → ℕ → Prop → ℝ) :
    collapse false (2 * n + 3) (ahead y n false z) (ahead y n true z) V = spread y n 0 (fun s t p => V s t (p = 1)) z ∧
    collapse true (2 * n + 3) (ahead y n true z) (ahead y n false z) V = spread y n 1 (fun s t p => V t s (p = 1)) z := by
  have a (e r s) (h : r + s = 2 * n + 2) : ahead y n e z r = cnt 1 y e z s := by simp [ahead, ← h]
  have k {f g : ℕ → ℝ} (h : ∀ r s, r + s = 2 * n + 2 → f r = g s) : ∑ r ∈ range (2 * n + 3), f r = ∑ r ∈ range (2 * n + 3), g r :=
    (sum_range_reflect ..).symm.trans (sum_congr rfl fun r hr => h _ _ (by rw [mem_range] at hr; /-> f g : ℕ → ℝ;  h : ∀ (r s : ℕ), r + s = 2 * n + 2 → f r = g s;  r : ℕ;  hr : r < 2 * n + 3  ⊢ 2 * n + 3 - 1 - r + r = 2 * n + 2 -/ omega))
  refine ⟨sum_comm.trans ?_, ?_⟩ <;> refine k fun f t hf => k fun g s hg => ?_
  --> f t : ℕ;  hf : f + t = 2 * n + 2;  g s : ℕ;  hg : g + s = 2 * n + 2
  --> ⊢ coef false (ahead y n false z) (ahead y n true z) f g * V f g (Beyond false g (Alive (ahead y n false z) (ahead y n true z))) = ∑ p ∈ range 2, shareOf 1 y (1 - 0) s t p z * (fun s t p => V s t (p = 1)) (2 * n + 2 - t) (2 * n + 2 - s) p
  · have b : Beyond false g (Alive (ahead y n false z) (ahead y n true z)) ↔ Alive (cnt 1 y true z ·) (cnt 1 y false z ·) (s + 1) := by
      rcases g with _ | g
      --> hg : 0 + s = 2 * n + 2  ⊢ Beyond false 0 … ↔ …
      · simp [beyond_false, Alive, cnt_zero (r := s + 1) (z := z) (by omega)]
      --> hg : g + 1 + s = 2 * n + 2  ⊢ Beyond false (g + 1) … ↔ …
      · simp [beyond_false, Alive, a _ g (s + 1) (by omega), imp_not_comm]
    rw [show 2 * n + 2 - t = f by omega, show 2 * n + 2 - s = g by omega, b]
    --> ⊢ … * V f g (Alive (fun x => ↑(cnt 1 y true z x)) (fun x => ↑(cnt 1 y false z x)) (s + 1)) = ∑ p ∈ range 2, shareOf 1 y (1 - 0) s t p z * (fun s t p => V s t (p = 1)) f g p
    by_cases c : Alive (cnt 1 y true z ·) (cnt 1 y false z ·) (s + 1) <;>
      simp [shareOf, share, flag, coef, key, c, sum_range_succ, a _ _ _ hf, a _ _ _ hg, show g < f ↔ t < s by omega]
  --> f t : ℕ;  hf : f + t = 2 * n + 2;  g s : ℕ;  hg : g + s = 2 * n + 2
  --> ⊢ coef true (ahead y n true z) (ahead y n false z) g f * V g f (Beyond true f (Alive (ahead y n true z) (ahead y n false z))) = ∑ p ∈ range 2, shareOf 1 y (1 - 1) s t p z * (fun s t p => V t s (p = 1)) (2 * n + 2 - t) (2 * n + 2 - s) p
  · have b : Beyond true f (Alive (ahead y n true z) (ahead y n false z)) ↔ ¬t = 0 ∧ Alive (cnt 1 y true z ·) (cnt 1 y false z ·) (t - 1) := by
      rcases t with _ | t
      --> hf : f + 0 = 2 * n + 2
      --> ⊢ … ↔ ¬0 = 0 ∧ Alive (fun x => ↑(cnt 1 y true z x)) (fun x => ↑(cnt 1 y false z x)) (0 - 1)
      · simp [beyond_true, Alive, ahead, ← hf]
      --> hf : f + (t + 1) = 2 * n + 2
      --> ⊢ … ↔ ¬t + 1 = 0 ∧ Alive (fun x => ↑(cnt 1 y true z x)) (fun x => ↑(cnt 1 y false z x)) (t + 1 - 1)
      · simp [beyond_true, Alive, a _ (f + 1) t (by omega)]
    rw [show 2 * n + 2 - t = f by omega, show 2 * n + 2 - s = g by omega, b]
    --> ⊢ … * V g f (¬t = 0 ∧ Alive (fun x => ↑(cnt 1 y true z x)) (fun x => ↑(cnt 1 y false z x)) (t - 1)) = ∑ p ∈ range 2, shareOf 1 y (1 - 1) s t p z * (fun s t p => V t s (p = 1)) f g p
    by_cases c : ¬t = 0 ∧ Alive (cnt 1 y true z ·) (cnt 1 y false z ·) (t - 1) <;>
      simp [shareOf, share, flag, coef, key, c, sum_range_succ, a _ _ _ hf, a _ _ _ hg, show g < f ↔ t < s by omega]

theorem phi_le_spread (h : S + T ≤ n) (hx : x = fun i => y (n - i)) : let L e := ∑ z ∈ words T, spread y n e (worth S x e) z
    0 ≤ L 0 ∧ 0 ≤ L 1 ∧ phi (word x n) ≤ (49 / 4) ^ (n + 1) / 16 / 14 ^ T * h2 (L 0) (L 1) := by
  have e : phi (word x n) = (49 / 4) ^ (n + 1) / 16 / 14 ^ T *
      ∑ z ∈ words T, doubts S x (2 * n + 3) (ahead y n false z) (ahead y n true z) (delta 1) (delta 0) := by
    induction T generalizing S with
    --> h : S + 0 ≤ n  ⊢ phi (word x n) = (49 / 4) ^ (n + 1) / 16 / 14 ^ 0 * ∑ z ∈ words 0, …
    | zero => simp [phi_eq_doubts x h, ahead_nil]
    | succ T ih =>
      --> ih : ∀ {S : ℕ}, S + T ≤ n → phi (word x n) = (49 / 4) ^ (n + 1) / 16 / 14 ^ T * ∑ z ∈ words T, doubts S x (2 * n + 3) (ahead y n false z) (ahead y n true z) (delta 1) (delta 0)
      --> h : S + (T + 1) ≤ n
      --> ⊢ phi (word x n) = (49 / 4) ^ (n + 1) / 16 / 14 ^ (T + 1) * ∑ z ∈ words (T + 1), …
      rw [ih (S := S + 1) (by omega), sum_words_cons, sum_congr rfl fun z _ => doubts_cons ahead_zero ahead_zero, ← sum_div]
      simp only [ahead_cons, hx]; ring
  have a (z) (hz : z ∈ words T) : _ = spread y n 0 (worth S x 0) z := (collapse_eq (by simp at hz; omega) (val S false x (delta 1) (delta 0))).1
  --> a : ∀ z ∈ words T, collapse false (2 * n + 3) (ahead y n false z) (ahead y n true z) (val S false x (delta 1) (delta 0)) = spread y n 0 (worth S x 0) z
  have b (z) (hz : z ∈ words T) : _ = spread y n 1 (worth S x 1) z := (collapse_eq (by simp at hz; omega) (val S true x (delta 0) (delta 1))).2
  --> b : ∀ z ∈ words T, collapse true (2 * n + 3) (ahead y n true z) (ahead y n false z) (val S true x (delta 0) (delta 1)) = spread y n 1 (worth S x 1) z
  have c (z hz) := ((tp_ahead y n z).collapse_nonneg fun _ _ _ => val_nonneg tp_ends).trans_eq (a z hz)
  --> c : ∀ z ∈ words T, 0 ≤ spread y n 0 (worth S x 0) z
  have d (z hz) := ((tp_ahead y n z).swap.collapse_nonneg fun _ _ _ => val_nonneg tp_ends.swap).trans_eq (b z hz)
  --> d : ∀ z ∈ words T, 0 ≤ spread y n 1 (worth S x 1) z
  refine ⟨sum_nonneg c, sum_nonneg d, e.trans_le ?_⟩
  --> ⊢ (49 / 4) ^ (n + 1) / 16 / 14 ^ T * ∑ z ∈ words T, doubts S x (2 * n + 3) (ahead y n false z) (ahead y n true z) (delta 1) (delta 0) ≤ (49 / 4) ^ (n + 1) / 16 / 14 ^ T * h2 ((fun e => …) 0) ((fun e => ∑ z ∈ words T, spread y n e (worth S x e) z) 1)
  gcongr
  --> ⊢ ∑ z ∈ words T, doubts S x (2 * n + 3) (ahead y n false z) (ahead y n true z) (delta 1) (delta 0) ≤ h2 ((fun e => ∑ z ∈ words T, spread y n e (worth S x e) z) 0) ((fun e => ∑ z ∈ words T, spread y n e (worth S x e) z) 1)
  refine (sum_le_sum fun z hz => ?_).trans (le_h2_sum c d)
  --> z : Word;  hz : z ∈ words T  ⊢ … ≤ h2 (spread y n 0 (worth S x 0) z) (spread y n 1 (worth S x 1) z)
  rw [← a z hz, ← b z hz]
  --> ⊢ … ≤ h2 (collapse false (2 * n + 3) (ahead y n false z) (ahead y n true z) (val S false x (delta 1) (delta 0))) (collapse true (2 * n + 3) (ahead y n true z) (ahead y n false z) (val S true x (delta 0) (delta 1)))
  exact doubts_le tp_ends (tp_ahead ..) ahead_zero ahead_zero

def weigh (T X n e : ℕ) (H : ℕ → ℕ → ℕ → ℝ) (s t : ℕ) : ℝ :=
  ∑ p ∈ range 2, env_K 1 T X (1 - e) s t p * H (2 * n + 2 - t) (2 * n + 2 - s) p

def cell (W : ℕ → ℕ → ℝ) (r j : ℕ) : ℝ := W (2 * j + 1) (2 * r) + W (2 * j + 2) (2 * r) + (W (2 * j + 2) (2 * r + 1) + W (2 * j + 3) (2 * r + 1))

theorem weigh_zero (h : s ≤ t ∨ 2 * T + 1 < s) : weigh T X n e H s t = 0 :=
  sum_eq_zero fun p _ => by rw [env_K, if_neg (by omega)]; /-> ⊢ ↑0 * H (2 * n + 2 - t) (2 * n + 2 - s) p = 0 -/ simp

theorem sum_cells {W : ℕ → ℕ → ℝ} (h : ∀ s t, s ≤ t ∨ 2 * T + 1 < s → W s t = 0) (hm : 2 * (T + 1) ≤ m) :
    ∑ t ∈ range m, ∑ s ∈ range m, W s t = ∑ r ∈ range (T + 1), ∑ l ∈ range (T + 1 - r), cell W r (r + l) := by
  have two (f : ℕ → ℝ) (n) : ∑ i ∈ range (2 * n), f i = ∑ i ∈ range n, (f (2 * i) + f (2 * i + 1)) := by
    clear * -; induction n <;> simp [mul_add, sum_range_succ, add_assoc, *]
  have k (t n) (l : 2 * T + 1 ≤ t + 2 * n) : ∑ s ∈ range m, W s t = ∑ l ∈ range (2 * n), W (t + 1 + l) t := by
    rw [eventually_constant_sum ?z hm, ← eventually_constant_sum ?z (n := t + 1 + 2 * n) (by omega), sum_range_add,
      sum_eq_zero fun s hs => h _ _ (.inl (mem_range_succ_iff.1 hs)), zero_add]
    --> ⊢ ∀ n ≥ 2 * (T + 1), W n t = 0
    exact fun s hs => h _ _ (.inr hs)
  rw [eventually_constant_sum (fun t ht => sum_eq_zero fun s _ => h _ _ (by omega)) hm, two]
  --> ⊢ ∑ i ∈ range (T + 1), (∑ x ∈ range m, W x (2 * i) + ∑ x ∈ range m, W x (2 * i + 1)) = …
  refine sum_congr rfl fun r _ => ?_
  --> r : ℕ;  x✝ : r ∈ range (T + 1)
  --> ⊢ ∑ x ∈ range m, W x (2 * r) + ∑ x ∈ range m, W x (2 * r + 1) = ∑ l ∈ range (T + 1 - r), cell W r (r + l)
  rw [k _ (T + 1 - r) (by omega), k _ (T + 1 - r) (by omega), two, two, ← sum_add_distrib]
  --> ⊢ ∑ x ∈ range (T + 1 - r), (W (2 * r + 1 + 2 * x) (2 * r) + W (2 * r + 1 + (2 * x + 1)) (2 * r) + (W (2 * r + 1 + 1 + 2 * x) (2 * r + 1) + W (2 * r + 1 + 1 + (2 * x + 1)) (2 * r + 1))) = …
  exact sum_congr rfl fun l _ => by rw [cell]; /-> l : ℕ;  x✝ : l ∈ range (T + 1 - r)  ⊢ W (2 * r + 1 + 2 * l) (2 * r) + W (2 * r + 1 + (2 * l + 1)) (2 * r) + (W (2 * r + 1 + 1 + 2 * l) (2 * r + 1) + W (2 * r + 1 + 1 + (2 * l + 1)) (2 * r + 1)) = W (2 * (r + l) + 1) (2 * r) + W (2 * (r + l) + 2) (2 * r) + (W (2 * (r + l) + 2) (2 * r + 1) + W (2 * (r + l) + 3) (2 * r + 1)) -/ congr 3 <;> ring

theorem cell_le_src (he : e < 2) (hi : r + i = n) (hj : l + j + 2 = n) (hx : env_bit X r = (x i).toNat ∧ env_bit X (l + 1) = (x (j + 1)).toNat)
    (lost : env_lost T X r (l + 1) = 0) (h : ∀ t, ∀ p < 2, 14 * H (2 * i + 2) t p ≤ nxt e x H (2 * i + 2) t p) :
    14 * cell (weigh T X n e H) r l ≤ ∑ o ∈ range 8, if o / 4 = e then env_src T X r (l + 1) o * slot x H i (j + 1) o else 0 := by
  simp only [cell, weigh, sum_range_succ, sum_range_zero, show 2 * n + 2 - 2 * r = 2 * i + 2 ∧ 2 * n + 2 - (2 * r + 1) = 2 * i + 1 ∧
    2 * n + 2 - (2 * l + 1) = 2 * j + 5 ∧ 2 * n + 2 - (2 * l + 2) = 2 * j + 4 ∧ 2 * n + 2 - (2 * l + 3) = 2 * j + 3 by omega]
  have k (a p hp) := mul_le_mul_of_nonneg_left (h (2 * j + (6 - a)) p hp) (env_K 1 T X (1 - e) (2 * l + a) (2 * r) p).cast_nonneg
  --> k : ∀ (a p : ℕ), p < 2 → ↑(env_K 1 T X (1 - e) (2 * l + a) (2 * r) p) * (14 * H (2 * i + 2) (2 * j + (6 - a)) p) ≤ ↑(env_K 1 T X (1 - e) (2 * l + a) (2 * r) p) * nxt e x H (2 * i + 2) (2 * j + (6 - a)) p
  --> ⊢ (long)
  have a := k 1 0; have b := k 1 1; have c := k 2 0; have d := k 2 1
  --> a : 0 < 2 → ↑(env_K 1 T X (1 - e) (2 * l + 1) (2 * r) 0) * (14 * H (2 * i + 2) (2 * j + (6 - 1)) 0) ≤ ↑(env_K 1 T X (1 - e) (2 * l + 1) (2 * r) 0) * nxt e x H (2 * i + 2) (2 * j + (6 - 1)) 0
  --> b : 1 < 2 → ↑(env_K 1 T X (1 - e) (2 * l + 1) (2 * r) 1) * (14 * H (2 * i + 2) (2 * j + (6 - 1)) 1) ≤ ↑(env_K 1 T X (1 - e) (2 * l + 1) (2 * r) 1) * nxt e x H (2 * i + 2) (2 * j + (6 - 1)) 1
  --> c : 0 < 2 → ↑(env_K 1 T X (1 - e) (2 * l + 2) (2 * r) 0) * (14 * H (2 * i + 2) (2 * j + (6 - 2)) 0) ≤ ↑(env_K 1 T X (1 - e) (2 * l + 2) (2 * r) 0) * nxt e x H (2 * i + 2) (2 * j + (6 - 2)) 0
  --> d : 1 < 2 → ↑(env_K 1 T X (1 - e) (2 * l + 2) (2 * r) 1) * (14 * H (2 * i + 2) (2 * j + (6 - 2)) 1) ≤ ↑(env_K 1 T X (1 - e) (2 * l + 2) (2 * r) 1) * nxt e x H (2 * i + 2) (2 * j + (6 - 2)) 1
  --> ⊢ (long)
  revert a b c d lost; clear h k
  interval_cases e <;> simp [env_lost, env_src, slot, nxt, hx, Nat.mul_add, Nat.mul_add_div, sum_range_succ] <;>
    cases x i <;> cases x (j + 1) <;> simp +contextual [Nat.add_assoc] <;> intros <;> linarith

theorem src_congr (a : Agree y X j) (b : Agree y Y j) (h : r ≤ j) : env_src T X r j o = env_src T Y r j o := by
  have k (e s t p) (h : s / 2 ≤ j) : env_K 1 T X e s t p = env_K 1 T Y e s t p := by simp only [env_K, env_row, a.mono.key (s := s) b.mono]
  simp (disch := omega) only [env_src, k, bit_eq, a _, b _]

theorem agree_h (h : j < 50) : Agree (par v) (env_h (v % 2 ^ j) / 128) j := fun i hi => by
  --> ⊢ (env_h (v % 2 ^ j) / 128).testBit i = (par v i ^^ par v 0)
  simp [Nat.testBit_div_two_pow (n := 7), h_bit, par_mod hi]; /-> ⊢ par v i = true → i + 7 < 60 -/ omega

variable [ok : Aut.Ok]

theorem src_le (hT : T ≤ env_ends) (hj : r + l ≤ T) (ho : o < 8) (a : Agree (par v) X (T + 1)) :
    env_src T X r (r + l + 1) o * env_tilt (o / 4) (v / 2 ^ r) (l + 1) ≤
      4096 * env_sources (env_index T r v) (node (v / 2 ^ r) (stOf (8 * (l + 1) + o))) := by
  have := ok.env_logs.2.1
  --> this : env_ends < 30
  have h := ok.env_sourced o ho T (by omega) (r + (l + 1)) (by omega) _ (Nat.mod_lt v (by positivity)) r (by omega)
  --> h : env_source T r (v % 2 ^ (r + (l + 1))) (r + (l + 1) - r) o ≤ 256 * env_sources (env_index T r (v % 2 ^ (r + (l + 1)))) (env_state (env_h (v % 2 ^ (r + (l + 1)) / env_two r)) (256 * (r + (l + 1) - r) + o))
  rw [Nat.add_sub_cancel_left, state_eq (by omega), env_source, src_congr (agree_h (by omega)) a.mono (by omega),
    show 256 * (l + 1) + o = stOf (8 * (l + 1) + o) by rw [stOf]; omega] at h
  --> h : env_up (env_src T X r (r + (l + 1)) o) 16 * env_tilt (o / 4) (v % 2 ^ (r + (l + 1)) / env_two r) (l + 1) ≤ 256 * env_sources … (node (v % 2 ^ (r + (l + 1)) / env_two r) (stOf (8 * (l + 1) + o)))
  simp only [env_index, env_two, pow_add 2 r, Nat.mod_mul_right_div_self, Nat.mod_mul_right_mod, tilt_mod] at h ⊢
  --> h : … * env_tilt (o / 4) (v / 2 ^ r) (l + 1) ≤ 256 * env_sources (2 ^ (T + 1) + 2 ^ r + v % 2 ^ r) (node (v / 2 ^ r % 2 ^ (l + 1)) (stOf (8 * (l + 1) + o)))
  --> ⊢ … ≤ 4096 * env_sources (2 ^ (T + 1) + 2 ^ r + v % 2 ^ r) …
  rw [node, win_mod (by rw [stOf_div]; omega), ← node, ← add_assoc r] at h
  --> h : env_up (env_src T X r (r + l + 1) o) 16 * … ≤ 256 * env_sources (2 ^ (T + 1) + 2 ^ r + v % 2 ^ r) (node (v / 2 ^ r) (stOf (8 * (l + 1) + o)))
  grw [le_up (a := env_src ..) (b := 16) (by simp)]; /-> ⊢ 16 * env_up (env_src T X r (r + l + 1) o) 16 * … ≤ … -/ linarith

theorem fars (hT : T ≤ env_ends) (hr : r ≤ T) : (∀ a < env_size, ∀ c < 2, env_R T r v (env_kid a c) ≤ env_R T r v a) ∧
    ∀ a < env_real, env_sources (env_index T r v) a + env_far T r (v % 2 ^ r) a ≤ env_R T r v a := by
  have l := Nat.mod_lt v r.two_pow_pos
  --> l : v % 2 ^ r < 2 ^ r
  have := (ok.env_fars _ (l.trans_le (Nat.pow_le_pow_right two_pos (hr.trans hT))) T (by omega) r (by omega)).resolve_left l.not_ge
  --> this : (∀ a < env_size, max (env_R T r (v % 2 ^ r) (env_kid a 0)) (env_R T r (v % 2 ^ r) (env_kid a 1)) ≤ env_R T r (v % 2 ^ r) a) ∧ ∀ a < env_real, env_sources (env_index T r (v % 2 ^ r)) a + env_far T r (v % 2 ^ r) a ≤ env_R T r (v % 2 ^ r) a
  simp only [env_R, env_place, env_index, env_two, Nat.mod_mod, max_le_iff] at this ⊢
  --> ⊢ (∀ a < env_size, ∀ c < 2, env_Rs (env_size * (2 ^ (T + 1) + 2 ^ r + v % 2 ^ r) + env_kid a c) ≤ env_Rs (env_size * (2 ^ (T + 1) + 2 ^ r + v % 2 ^ r) + a)) ∧ ∀ a < env_real, env_sources (2 ^ (T + 1) + 2 ^ r + v % 2 ^ r) a + env_far T r (v % 2 ^ r) a ≤ env_Rs (env_size * (2 ^ (T + 1) + 2 ^ r + v % 2 ^ r) + a)
  exact this.imp_left fun h a ha c hc => by interval_cases c; /-> h : ∀ a < env_size, env_Rs (env_size * (2 ^ (T + 1) + 2 ^ r + v % 2 ^ r) + env_kid a 0) ≤ env_Rs (env_size * (2 ^ (T + 1) + 2 ^ r + v % 2 ^ r) + a) ∧ env_Rs (env_size * (2 ^ (T + 1) + 2 ^ r + v % 2 ^ r) + env_kid a 1) ≤ env_Rs (env_size * (2 ^ (T + 1) + 2 ^ r + v % 2 ^ r) + a);  a : ℕ;  ha : a < env_size;  c : ℕ;  hc : 0 < 2  ⊢ env_Rs (… + env_kid a 0) ≤ … -/ exacts [(h a ha).1, (h a ha).2]

theorem pull_le_far {q} (hT : T ≤ env_ends) (hr : r ≤ T) (h : Valid q) :
    1 * pull (v / 2 ^ r) (fun q => env_R T r v (node (v / 2 ^ r) q)) q ≤ 37632 * env_far T (r + 1) (v % 2 ^ (r + 1)) (node (v / 2 ^ r / 2) q) := by
  rw [one_mul]
  --> ⊢ pull (v / 2 ^ r) (fun q => env_R T r v (node (v / 2 ^ r) q)) q ≤ 37632 * env_far T (r + 1) (v % 2 ^ (r + 1)) (node (v / 2 ^ r / 2) q)
  refine (edges_mono (Ψ := fun e => env_R T r v (e % 65536)) fun e he =>
    ((h.edge he).2.2.le (Φ := env_R T r v) fun y l _ => (fars hT hr).1 y l).2).trans ?_
  --> ⊢ (edges (2 * node (v / 2 ^ r / 2) q + v / 2 ^ r % 2) fun e => env_R T r v (e % 65536)) ≤ …
  simp only [env_far, r.succ_ne_zero, if_false, Nat.add_sub_cancel, bit_eq, Nat.testBit_mod_two_pow]
  refine le_trans ?_ (le_up (by simp))
  simp [edges, env_R, env_place, env_index, env_two, pow_succ 2 r, Nat.toNat_testBit]

theorem sum_le_side {f : ℕ → ℝ} (hT : T ≤ env_ends) (he : e < 2)
    (h : ∀ r ≤ T, ∀ k, k + r = m → 2352 ^ k * f r ≤ side e S k (v / 2 ^ r) fun q => env_sources (env_index T r v) (node (v / 2 ^ r) q))
    (hr : r ≤ T) (hk : k + r = m) : 2352 ^ k * ∑ r ∈ range (r + 1), f r ≤ side e S k (v / 2 ^ r) fun q => env_R T r v (node (v / 2 ^ r) q) := by
  induction r using Nat.strong_induction_on generalizing k with | _ r ih
  --> ih : ∀ m_1 < r, ∀ {k : ℕ}, m_1 ≤ T → k + m_1 = m → 2352 ^ k * ∑ r ∈ range (m_1 + 1), f r ≤ ↑(side e S k (v / 2 ^ m_1) fun q => env_R T m_1 v (node (v / 2 ^ m_1) q))
  have := side_mono (e := e) (S := S) (i := k) (v := v / 2 ^ r) fun q _ => Nat.mul_le_mul_left 1 ((fars (v := v) hT hr).2 _ (node_ok (v / 2 ^ r) q).1)
  --> this : (1 * side e S k (v / 2 ^ r) fun q => env_sources (env_index T r v) (node (v / 2 ^ r) q) + env_far T r (v % 2 ^ r) (node (v / 2 ^ r) q)) ≤ 1 * side e S k (v / 2 ^ r) fun q => env_R T r v (node (v / 2 ^ r) q)
  rw [one_mul, one_mul, side_add] at this
  --> this : ((side e S k (v / 2 ^ r) fun q => …) + side e S k (v / 2 ^ r) fun q => …) ≤ …
  grw [← this, sum_range_succ_comm, mul_add, h r hr k hk, Nat.cast_add, add_le_add_iff_left]
  --> ⊢ 2352 ^ k * ∑ x ∈ range r, f x ≤ ↑(side e S k (v / 2 ^ r) fun q => env_far T r (v % 2 ^ r) (node (v / 2 ^ r) q))
  rcases r with _ | r; /-> ih : ∀ m_1 < 0, …;  hr : 0 ≤ T;  hk : k + 0 = m;  this : ((side e S k (v / 2 ^ 0) fun q => env_sources (env_index T 0 v) (node (v / 2 ^ 0) q)) + side e S k (v / 2 ^ 0) fun q => env_far T 0 (v % 2 ^ 0) (node (v / 2 ^ 0) q)) ≤ side e S k (v / 2 ^ 0) fun q => env_R T 0 v (node (v / 2 ^ 0) q)  ⊢ 2352 ^ k * ∑ x ∈ range 0, f x ≤ ↑(side e S k (v / 2 ^ 0) fun q => env_far T 0 (v % 2 ^ 0) (node (v / 2 ^ 0) q)) -/ simp
  --> ih : ∀ m_1 < r + 1, …;  hr : r + 1 ≤ T;  hk : k + (r + 1) = m
  --> this : ((side e S k (v / 2 ^ (r + 1)) fun q => env_sources (env_index T (r + 1) v) (node (v / 2 ^ (r + 1)) q)) + side e S k (v / 2 ^ (r + 1)) fun q => env_far T (r + 1) (v % 2 ^ (r + 1)) (node (v / 2 ^ (r + 1)) q)) ≤ side e S k (v / 2 ^ (r + 1)) fun q => env_R T (r + 1) v (node (v / 2 ^ (r + 1)) q)
  --> ⊢ 2352 ^ k * ∑ x ∈ range (r + 1), f x ≤ ↑(side e S k (v / 2 ^ (r + 1)) fun q => env_far T (r + 1) (v % 2 ^ (r + 1)) (node (v / 2 ^ (r + 1)) q))
  have a := ih r (by simp) (k := k + 1) (by omega) (by omega)
  --> a : 2352 ^ (k + 1) * ∑ r ∈ range (r + 1), f r ≤ ↑(side e S (k + 1) (v / 2 ^ r) fun q => env_R T r v (node (v / 2 ^ r) q))
  have b := side_mono (e := e) (S := S) (i := k) (v := v / 2 ^ r / 2) fun q => pull_le_far (v := v) hT (Nat.le_of_succ_le hr)
  --> b : (1 * side e S k (v / 2 ^ r / 2) fun q => pull (v / 2 ^ r) (fun q => env_R T r v (node (v / 2 ^ r) q)) q) ≤ 37632 * side e S k (v / 2 ^ r / 2) fun q => env_far T (r + 1) (v % 2 ^ (r + 1)) (node (v / 2 ^ r / 2) q)
  grw [← adjoint, if_neg he.ne, Nat.div_div_eq_div_mul, ← pow_succ, ← Nat.cast_le (α := ℝ)] at b
  --> b : ↑(1 * (16 * side e S (k + 1) (v / 2 ^ r) fun q => env_R T r v (node (v / 2 ^ r) q))) ≤ ↑(37632 * side e S k (v / 2 ^ (r + 1)) fun q => env_far T (r + 1) (v % 2 ^ (r + 1)) (node (v / 2 ^ (r + 1)) q))
  push_cast at b; /-> b : 1 * (16 * ↑(side e S (k + 1) (v / 2 ^ r) …)) ≤ 37632 * ↑(side e S k (v / 2 ^ (r + 1)) …) -/ linear_combination (a + b / 16) / 2352

theorem row_le (h4 : 4 ≤ S) (hS : S ≤ env_ends) (hT : T ≤ env_ends) (hn : S + T ≤ n) (hk : S + k + r = n) (hv : v < 2 ^ n) (he : e < 2)
    (hx : x = fun i => par v (n - i)) (hX : X = env_h (v % 2 ^ (T + 1)) / 128) :
    2352 ^ k * (2 ^ 32 * 14 ^ S * ∑ l ∈ range (T + 1 - r), 14 * cell (weigh T X n e (worth S x e)) r (r + l)) ≤
      side e S k (v / 2 ^ r) fun q => env_sources (env_index T r v) (node (v / 2 ^ r) q) := by
  have a : Agree (par v) X (T + 1) := hX ▸ agree_h (by have := ok.env_logs.2.1; /-> this : env_ends < 30  ⊢ T + 1 < 50 -/ omega)
  have sp : Spells x (S + k + r) v := hk ▸ ⟨hv, by rintro m j rfl; /-> m j : ℕ;  hn : S + T ≤ m + j;  hk : S + k + r = m + j;  hv : v < 2 ^ (m + j);  hx : x = fun i => par v (m + j - i)  ⊢ par v m = (x j ^^ x (m + j)) -/ simp [hx]⟩
  have eight (f : ℕ → ℕ) (n) : ∑ l ∈ range n, ∑ o ∈ range 8, f (8 * (l + 1) + o) ≤ ∑ k ∈ range (8 * (n + 1)), f k := by
    induction n with
    --> hn : S + T ≤ n;  hk : S + k + r = n;  hv : v < 2 ^ n;  hx : x = fun i => par v (n - i)
    --> ⊢ ∑ l ∈ range 0, ∑ o ∈ range 8, f (8 * (l + 1) + o) ≤ ∑ k ∈ range (8 * (0 + 1)), f k
    | zero => simp
    --> ih : ∑ l ∈ range n, ∑ o ∈ range 8, f (8 * (l + 1) + o) ≤ ∑ k ∈ range (8 * (n + 1)), f k
    --> ⊢ ∑ l ∈ range (n + 1), ∑ o ∈ range 8, f (8 * (l + 1) + o) ≤ ∑ k ∈ range (8 * (n + 1 + 1)), f k
    | succ n ih => grw [sum_range_succ, ih, ← sum_range_add]; /-> ⊢ ∑ x ∈ range (8 * (n + 1) + 8), f x ≤ ∑ k ∈ range (8 * (n + 1 + 1)), f k -/ rfl
  grw [side_eq he.ne (le_max_left _ (8 * (T + 1 - r + 1))), ← sum_le_sum_of_subset (range_mono (le_max_right ..)), ← eight,
    mul_sum, mul_sum, Nat.cast_sum]
  --> ⊢ ∑ i ∈ range (T + 1 - r), 2352 ^ k * (2 ^ 32 * 14 ^ S * (14 * cell (weigh T X n e (worth S x e)) r (r + i))) ≤ ∑ x ∈ range (T + 1 - r), ↑(∑ o ∈ range 8, if (8 * (x + 1) + o) % 8 / 4 = e then vec S k (v / 2 ^ r) (8 * (x + 1) + o) * env_sources (env_index T r v) (node (v / 2 ^ r) (stOf (8 * (x + 1) + o))) else 0)
  refine sum_le_sum fun l hl => ?_
  --> l : ℕ;  hl : l ∈ range (T + 1 - r)
  --> ⊢ 2352 ^ k * (2 ^ 32 * 14 ^ S * (14 * cell (weigh T X n e (worth S x e)) r (r + l))) ≤ ↑(∑ o ∈ range 8, if (8 * (l + 1) + o) % 8 / 4 = e then vec S k (v / 2 ^ r) (8 * (l + 1) + o) * env_sources (env_index T r v) (node (v / 2 ^ r) (stOf (8 * (l + 1) + o))) else 0)
  replace hl : r + l ≤ T := by rw [mem_range] at hl; /-> hl : l < T + 1 - r -/ omega
  have lost := (ok.env_kept (v % 2 ^ (T + 1)) ((Nat.mod_lt _ (by positivity)).trans_le (by gcongr; simp)) T (by omega)).resolve_left (by simp)
  --> lost : ∑ j ∈ range (T + 2), ∑ r ∈ range j, env_lost T (env_h (v % 2 ^ (T + 1)) / 128) r j = 0
  simp only [← hX, sum_eq_zero_iff, mem_range] at lost
  --> lost : ∀ i < T + 2, ∀ i_1 < i, env_lost T X i_1 i = 0
  have b (r i) (h : r + i = n) (l : r ≤ T + 1) : env_bit X r = (x i).toNat := by simp [bit_eq, a r l, hx, ← h]
  grw [cell_le_src (i := S + k) (j := n - (r + l) - 2) he (by omega) (by omega) ⟨b _ _ (by omega) (by omega), b _ _ (by omega) (by omega)⟩
    (lost _ (by omega) _ (by omega)) fun t _ => worth_far (by omega) (by omega) he t, mul_sum, mul_sum, Nat.cast_sum]
  --> ⊢ ∑ i ∈ range 8, 2352 ^ k * (2 ^ 32 * 14 ^ S * if i / 4 = e then ↑(env_src T X r (r + l + 1) i) * slot x (worth S x e) (S + k) (n - (r + l) - 2 + 1) i else 0) ≤ ∑ x ∈ range 8, ↑(if (8 * (l + 1) + x) % 8 / 4 = e then vec S k (v / 2 ^ r) (8 * (l + 1) + x) * env_sources (env_index T r v) (node (v / 2 ^ r) (stOf (8 * (l + 1) + x))) else 0)
  refine sum_le_sum fun o ho => ?_
  --> o : ℕ;  ho : o ∈ range 8
  --> ⊢ 2352 ^ k * (2 ^ 32 * 14 ^ S * if o / 4 = e then ↑(env_src T X r (r + l + 1) o) * slot x (worth S x e) (S + k) (n - (r + l) - 2 + 1) o else 0) ≤ ↑(if (8 * (l + 1) + o) % 8 / 4 = e then vec S k (v / 2 ^ r) (8 * (l + 1) + o) * env_sources (env_index T r v) (node (v / 2 ^ r) (stOf (8 * (l + 1) + o))) else 0)
  rw [mem_range] at ho
  --> ho : o < 8
  rw [show (8 * (l + 1) + o) % 8 = o by omega]; split; swap; /-> h✝ : ¬o / 4 = e  ⊢ 2352 ^ k * (2 ^ 32 * 14 ^ S * 0) ≤ ↑0 -/ simp
  --> h✝ : o / 4 = e  ⊢ 2352 ^ k * (2 ^ 32 * 14 ^ S * (↑(env_src T X r (r + l + 1) o) * …)) ≤ ↑(… * …)
  subst e
  --> he : o / 4 < 2
  --> ⊢ 2352 ^ k * (2 ^ 32 * 14 ^ S * (↑(env_src T X r (r + l + 1) o) * slot x (worth S x (o / 4)) (S + k) (n - (r + l) - 2 + 1) o)) ≤ …
  have c := slot_le_vec (l := l + 1) (j := n - (r + l) - 2 + 1) h4 hS sp.drop ho (by omega)
  --> c : 2352 ^ k * (2 ^ 44 * 14 ^ S * slot x (worth S x (o / 4)) (S + k) (n - (r + l) - 2 + 1) o) ≤ ↑(env_tilt (o / 4) (v / 2 ^ r) (l + 1) * vec S k (v / 2 ^ r) (8 * (l + 1) + o))
  have d := Nat.cast_le (α := ℝ).2 (src_le hT hl ho a)
  --> d : ↑(env_src T X r (r + l + 1) o * env_tilt (o / 4) (v / 2 ^ r) (l + 1)) ≤ ↑(4096 * env_sources (env_index T r v) (node (v / 2 ^ r) (stOf (8 * (l + 1) + o))))
  push_cast at c d ⊢
  --> c : … ≤ ↑(env_tilt (o / 4) (v / 2 ^ r) (l + 1)) * ↑(vec S k (v / 2 ^ r) (8 * (l + 1) + o))
  --> d : ↑(env_src T X r (r + l + 1) o) * ↑(env_tilt (o / 4) (v / 2 ^ r) (l + 1)) ≤ 4096 * ↑(env_sources (env_index T r v) …)
  --> ⊢ … ≤ ↑(vec S k (v / 2 ^ r) (8 * (l + 1) + o)) * ↑(env_sources (env_index T r v) …)
  linarith [mul_le_mul_of_nonneg_left c (env_src T X r (r + l + 1) o).cast_nonneg,
    mul_le_mul_of_nonneg_left d (vec S k (v / 2 ^ r) (8 * (l + 1) + o)).cast_nonneg]

omit ok in
theorem Spells.word (h : Spells x n v) : word x n = dec n v := by
  induction n generalizing v with
  --> h : Spells x 0 v  ⊢ Env.word x 0 = Base.dec 0 v
  | zero => rfl
  --> ih : ∀ {v : ℕ}, Spells x n v → Env.word x n = Base.dec n v;  h : Spells x (n + 1) v
  --> ⊢ Env.word x (n + 1) = Base.dec (n + 1) v
  | succ n ih => rw [Env.word, ih h.drop, Bool.xor_comm, ← h.2 1 n (by omega)]; /-> ⊢ par v 1 :: Base.dec n (v / 2 ^ 1) = Base.dec (n + 1) v -/ simp [Base.dec, par]

/-- THE ENVELOPE. -/
theorem phi_le_h2 (h4 : 4 ≤ S) (hS : S ≤ env_ends) (hT : T ≤ env_ends) (hv : v < 2 ^ (S + i + T)) :
    phi (dec (S + i + T) v) ≤ 0.875 ^ (S + T + 1) / 2 ^ 68 / 192 ^ i * h2 (envel 0 S i T v) (envel 1 S i T v) := by
  generalize hn : S + i + T = n at *
  --> n : ℕ;  hn : S + i + T = n;  hv : v < 2 ^ n
  --> ⊢ phi (Base.dec n v) ≤ 0.875 ^ (S + T + 1) / 2 ^ 68 / 192 ^ i * h2 ↑(envel 0 S i T v) ↑(envel 1 S i T v)
  obtain ⟨x, hx⟩ : ∃ x, x = fun i => par v (n - i) := ⟨_, rfl⟩
  obtain ⟨X, hX⟩ : ∃ X, X = env_h (v % 2 ^ (T + 1)) / 128 := ⟨_, rfl⟩
  have k (e) (he : e < 2) : 2352 ^ i * (2 ^ 64 * 14 ^ S * 14) * ∑ z ∈ words T, spread (par v) n e (worth S x e) z ≤ envel e S i T v := by
    refine le_trans ?_ (sum_le_side hT he (fun r _ k _ => row_le h4 hS hT (by omega) (by omega) hv he hx hX) le_rfl (Eq.refl (i + T)))
    --> ⊢ … ≤ 2352 ^ i * ∑ r ∈ range (T + 1), 2 ^ 32 * 14 ^ S * ∑ l ∈ range (T + 1 - r), 14 * cell (weigh T X n e (worth S x e)) r (r + l)
    simp only [← mul_sum]
    --> ⊢ … ≤ 2352 ^ i * (2 ^ 32 * 14 ^ S * (14 * ∑ i ∈ range (T + 1), ∑ i_1 ∈ range (T + 1 - i), cell (weigh T X n e (worth S x e)) i (i + i_1)))
    rw [← sum_cells (m := 2 * n + 3) (fun _ _ => weigh_zero) (by omega)]
    --> ⊢ … ≤ 2352 ^ i * (2 ^ 32 * 14 ^ S * (14 * ∑ t ∈ range (2 * n + 3), ∑ s ∈ range (2 * n + 3), weigh T X n e (worth S x e) s t))
    suffices h : 4294967296 * ∑ z ∈ words T, spread (par v) n e (worth S x e) z ≤
      ∑ t ∈ range (2 * n + 3), ∑ s ∈ range (2 * n + 3), weigh T X n e (worth S x e) s t by grw [← h]; /-> h : 4294967296 * ∑ z ∈ words T, spread (par v) n e (worth S x e) z ≤ ∑ t ∈ range (2 * n + 3), ∑ s ∈ range (2 * n + 3), weigh T X n e (worth S x e) s t  ⊢ … ≤ 2352 ^ i * (2 ^ 32 * 14 ^ S * (14 * (4294967296 * ∑ z ∈ words T, spread (par v) n e (worth S x e) z))) -/ linarith
    simp only [spread, sum_comm (s := words T), weigh, ← sum_mul, mul_sum (range _), ← mul_assoc]
    --> ⊢ ∑ x_1 ∈ range (2 * n + 3), ∑ x_2 ∈ range (2 * n + 3), ∑ x_3 ∈ range 2, (4294967296 * ∑ i ∈ words T, shareOf 1 (par v) (1 - e) x_2 x_1 x_3 i) * worth S x e (2 * n + 2 - x_1) (2 * n + 2 - x_2) x_3 ≤ ∑ t ∈ range (2 * n + 3), ∑ s ∈ range (2 * n + 3), ∑ p ∈ range 2, ↑(env_K 1 T X (1 - e) s t p) * worth S x e (2 * n + 2 - t) (2 * n + 2 - s) p
    gcongr; /-> hx : x✝² = fun i => par v (n - i);  a✝² : x✝¹ ∈ range (2 * n + 3);  a✝¹ : x✝ ∈ range (2 * n + 3);  x : ℕ;  a✝ : x ∈ range 2  ⊢ 0 ≤ worth S x✝² e (2 * n + 2 - x✝¹) (2 * n + 2 - x✝) x -/ exact worth_nonneg
    --> hx : x✝² = fun i => par v (n - i);  a✝² : x✝¹ ∈ range (2 * n + 3);  a✝¹ : x✝ ∈ range (2 * n + 3)
    --> x : ℕ;  a✝ : x ∈ range 2
    --> ⊢ 4294967296 * ∑ i ∈ words T, shareOf 1 (par v) (1 - e) x✝ x✝¹ x i ≤ ↑(env_K 1 T X (1 - e) x✝ x✝¹ x)
    exact le_K one_lt_two (by omega) (mem_range.1 ‹_›) hT fun _ => hX ▸ (agree_h (by have := ok.env_logs.2.1; omega)).mono
  obtain ⟨a, b, c⟩ := phi_le_spread (S := S) (T := T) (by omega) hx
  --> a : 0 ≤ (fun e => ∑ z ∈ words T, spread (par v) n e (worth S x e) z) 0
  --> b : 0 ≤ (fun e => ∑ z ∈ words T, spread (par v) n e (worth S x e) z) 1
  --> c : phi (word x n) ≤ (49 / 4) ^ (n + 1) / 16 / 14 ^ T * h2 ((fun e => ∑ z ∈ words T, spread (par v) n e (worth S x e) z) 0) ((fun e => ∑ z ∈ words T, spread (par v) n e (worth S x e) z) 1)
  rw [Spells.word ⟨hv, by rintro m j rfl; simp [hx]⟩] at c
  --> c : phi (Base.dec n v) ≤ …
  grw [c, ← h2_mono (mul_nonneg (by positivity) a) (mul_nonneg (by positivity) b) (k 0 two_pos) (k 1 one_lt_two), h2_mul, ← mul_assoc]
  --> ⊢ (49 / 4) ^ (n + 1) / 16 / 14 ^ T * h2 ((fun e => ∑ z ∈ words T, spread (par v) n e (worth S x e) z) 0) ((fun e => ∑ z ∈ words T, spread (par v) n e (worth S x e) z) 1) ≤ … * (2352 ^ i * (2 ^ 64 * 14 ^ S * 14)) * h2 ((fun e => ∑ z ∈ words T, spread (par v) n e (worth S x e) z) 0) ((fun e => ∑ z ∈ words T, spread (par v) n e (worth S x e) z) 1)
  apply le_of_eq; congr 1
  --> ⊢ (49 / 4) ^ (n + 1) / 16 / 14 ^ T = …
  rw [← hn, show (2352 : ℝ) = 49 / 4 * 192 by norm_num, show (0.875 : ℝ) = 49 / 4 / 14 by norm_num]
  --> ⊢ (49 / 4) ^ (S + i + T + 1) / 16 / 14 ^ T = (49 / 4 / 14) ^ (S + T + 1) / 2 ^ 68 / 192 ^ i * ((49 / 4 * 192) ^ i * (2 ^ 64 * 14 ^ S * 14))
  generalize (49 / 4 : ℝ) = q
  --> q : ℝ
  --> ⊢ q ^ (S + i + T + 1) / 16 / 14 ^ T = (q / 14) ^ (S + T + 1) / 2 ^ 68 / 192 ^ i * ((q * 192) ^ i * (2 ^ 64 * 14 ^ S * 14))
  simp only [mul_pow, div_pow, pow_add]; field_simp; /-> ⊢ q ^ S * q ^ i * q ^ T * q * 2 ^ 4 = q ^ S * q ^ i * q ^ T * q * 16 -/ ring

end
end Env
end

section -- Env.Square
/-! The square of the envelope. -/

namespace Env
open Finset Real Base Numerics

theorem h2_sq_le {a b : ℝ} (ha : 0 ≤ a) (hb : 0 ≤ b) : h2 a b ^ 2 ≤ 2 * (a * b) := by
  have n := h2_nonneg ha hb
  --> n : 0 ≤ h2 a b
  rcases ha.eq_or_lt with rfl | ha; /-> ha : 0 ≤ 0;  n : 0 ≤ h2 0 b  ⊢ h2 0 b ^ 2 ≤ 2 * (0 * b) -/ simp
  --> ha : 0 < a
  rcases hb.eq_or_lt with rfl | hb; /-> hb : 0 ≤ 0;  n : 0 ≤ h2 a 0  ⊢ h2 a 0 ^ 2 ≤ 2 * (a * 0) -/ simp
  --> hb : 0 < b
  have r {a : ℝ} (h : 0 < a) : ∃ x > 0, a = x ^ 2 := ⟨√a, by simpa, by simp [h.le]⟩
  obtain ⟨z, z0, e⟩ := r (add_pos ha hb)
  --> z : ℝ;  z0 : z > 0;  e : a + b = z ^ 2
  obtain ⟨x, x0, rfl⟩ := r ha
  --> x : ℝ;  x0 : x > 0;  ha✝ : 0 ≤ x ^ 2;  n : 0 ≤ h2 (x ^ 2) b;  ha : 0 < x ^ 2;  e : x ^ 2 + b = z ^ 2
  --> ⊢ h2 (x ^ 2) b ^ 2 ≤ 2 * (x ^ 2 * b)
  obtain ⟨y, y0, rfl⟩ := r hb
  --> y : ℝ;  y0 : y > 0;  hb✝ : 0 ≤ y ^ 2;  hb : 0 < y ^ 2;  n : 0 ≤ h2 (x ^ 2) (y ^ 2)
  --> e : x ^ 2 + y ^ 2 = z ^ 2  ⊢ h2 (x ^ 2) (y ^ 2) ^ 2 ≤ 2 * (x ^ 2 * y ^ 2)
  have k {x y : ℝ} (x0 : 0 < x) (e : x ^ 2 + y ^ 2 = z ^ 2) : x ^ 2 * (2 * (log z - log x)) ≤ x * y ^ 2 / z := by
    grw [← log_div z0.ne' x0.ne', self_le_sinh_iff.2 (log_nonneg ((one_le_div x0).2 (show x ≤ z by nlinarith))), sinh_log (by positivity)]
    --> ⊢ x ^ 2 * (2 * ((z / x - (z / x)⁻¹) / 2)) ≤ x * y ^ 2 / z
    field_simp; /-> ⊢ z ^ 2 - x ^ 2 ≤ y ^ 2 -/ linarith
  have l : h2 (x ^ 2) (y ^ 2) ≤ x * y * (x + y) / z := by
    simp only [h2_eq, e, log_pow]; /-> ⊢ z ^ 2 * (↑2 * log z) - x ^ 2 * (↑2 * log x) - y ^ 2 * (↑2 * log y) ≤ x * y * (x + y) / z -/ linear_combination k x0 e + k y0 ((add_comm ..).trans e) - 2 * log z * e
  grw [l]; field_simp; /-> ⊢ (x + y) ^ 2 ≤ z ^ 2 * 2 -/ nlinarith [sq_nonneg (x - y)]

variable {S i j T v : ℕ} [ok : Aut.Ok]

theorem phi_sq_le (h4 : 4 ≤ S) (hS : S ≤ env_ends) (hT : T ≤ env_ends) (hv : v < 2 ^ (S + i + T)) :
    phi (dec (S + i + T) v) ^ 2 ≤ 2 * (0.875 ^ (S + T + 1) / 2 ^ 68 / 192 ^ i) ^ 2 * (envel 0 S i T v * envel 1 S i T v : ℕ) := by
  have := phi_nonneg (dec (S + i + T) v)
  --> this : 0 ≤ phi (dec (S + i + T) v)
  grw [phi_le_h2 h4 hS hT hv, mul_pow, h2_sq_le (by simp) (by simp)]; push_cast; /-> ⊢ … * (2 * (↑(envel 0 S i T v) * ↑(envel 1 S i T v))) ≤ 2 * (0.875 ^ (S + T + 1) / 2 ^ 68 / 192 ^ i) ^ 2 * (↑(envel 0 S i T v) * ↑(envel 1 S i T v)) -/ linarith

end Env
end

section -- Master.Cost
/-! What a violation costs. The unknown word frequencies `p` obey `p w ≤ K * weight lam w`, and
`p w ≤ A * om w + B * δ w` for every tier `(A, B)`, where `δ` sums to at most `D ≤ D0` at each length.
A user with share `sh` may charge `sh * D` to the master theorem. -/

namespace Master
open Finset Real Base
noncomputable section

/-- The product of the symbols' weights. -/
def weight (lam : Bool → ℝ) (w : Word) : ℝ := (w.map lam).prod

@[simp] theorem weight_nil (lam : Bool → ℝ) : weight lam [] = 1 := rfl

@[simp] theorem weight_cons (lam : Bool → ℝ) (c : Bool) (w : Word) : weight lam (c :: w) = lam c * weight lam w := rfl

theorem weight_append (lam : Bool → ℝ) (u v : Word) : weight lam (u ++ v) = weight lam u * weight lam v := by simp [weight]

@[simp] theorem weight_const (t : ℝ) (w : Word) : weight (fun _ => t) w = t ^ w.length := by simp [weight]

theorem weight_pos {lam : Bool → ℝ} (h : ∀ c, 0 < lam c) (w : Word) : 0 < weight lam w := by
  induction w <;> simp [*]

structure Side where
  om : Word → ℝ
  tier : Word → ℝ → ℝ → Prop
  lam : Bool → ℝ
  (K mass D0 : ℝ)
  om_nonneg : ∀ w, 0 ≤ om w
  tier_nonneg : ∀ {w A B}, tier w A B → 0 ≤ A ∧ 0 ≤ B
  K_pos : 0 < K
  lam_pos : ∀ c, 0 < lam c
  mass_pos : 0 < mass
  D0_pos : 0 < D0

namespace Side
variable (S : Side)

/-- The a-priori bound on the frequency of a word. -/
def cap (w : Word) : ℝ := S.K * weight S.lam w

theorem cap_pos (w : Word) : 0 < S.cap w := mul_pos S.K_pos (weight_pos S.lam_pos w)

/-- The word `w` could have frequency `p` and use up `δ` of the relative entropy. -/
structure Fits (w : Word) (p δ : ℝ) : Prop where
  p_nonneg : 0 ≤ p
  δ_nonneg : 0 ≤ δ
  p_le : p ≤ S.cap w
  δ_le : δ ≤ S.D0
  tier : ∀ {A B}, S.tier w A B → p ≤ A * S.om w + B * δ

/-- The cost of a violation `s` at `w`, given the share `sh` for words of that length. -/
def cost (w : Word) (sh s : ℝ) : ℝ := sSup {c | ∃ p δ, S.Fits w p δ ∧ c = p * s - sh * δ}

/-- The largest possible frequency of `w`, and so the largest slope of its cost. -/
def pmax (w : Word) : ℝ := S.cost w 0 1

structure Adversary (p δ : Word → ℝ) (D : ℝ) : Prop where
  fits : ∀ w, S.Fits w (p w) (δ w)
  flow : ∀ w, p (false :: w) + p (true :: w) = p w
  mass : ∀ n, ∑ w ∈ words n, p w ≤ S.mass
  budget : ∀ n, ∑ w ∈ words n, δ w ≤ D
  le : D ≤ S.D0

/-- The violations `s` (only their positive parts matter) cost at most `X`, given the total share `sh`. -/
def Pays (s : Word → ℝ) (sh X : ℝ) : Prop :=
  ∀ p δ D, S.Adversary p δ D → ∀ U : Finset Word, ∑ w ∈ U, p w * s w ≤ sh * D + X

theorem fits_zero (w : Word) : S.Fits w 0 0 :=
  ⟨le_rfl, le_rfl, (S.cap_pos _).le, S.D0_pos.le, fun h => by
    --> ⊢ 0 ≤ A✝ * S.om w + B✝ * 0
    simpa using mul_nonneg (S.tier_nonneg h).1 (S.om_nonneg w)⟩

variable {S} {w : Word} {p δ sh sh' s s' t c A B X X' : ℝ}

theorem cost_le (h : ∀ p δ, S.Fits w p δ → p * s - sh * δ ≤ c) : S.cost w sh s ≤ c :=
  csSup_le ⟨_, _, _, S.fits_zero w, rfl⟩ fun _ ⟨p, δ, f, e⟩ => e ▸ h p δ f

theorem Fits.le_cost (f : S.Fits w p δ) (sh s : ℝ) : p * s - sh * δ ≤ S.cost w sh s := by
  refine le_csSup ⟨S.cap w * |s| + |sh| * S.D0, ?_⟩ ⟨p, δ, f, rfl⟩
  --> ⊢ S.cap w * |s| + |sh| * S.D0 ∈ upperBounds {c | ∃ p δ, S.Fits w p δ ∧ c = p * s - sh * δ}
  rintro _ ⟨p, δ, ⟨a, b, c, d, -⟩, rfl⟩
  --> f : S.Fits w p✝ δ✝;  a : 0 ≤ p;  b : 0 ≤ δ;  c : p ≤ S.cap w;  d : δ ≤ S.D0
  --> ⊢ p * s - sh * δ ≤ S.cap w * |s| + |sh| * S.D0
  grw [← c, ← d, ← le_abs_self s, ← neg_le_abs sh]; /-> ⊢ p * s - sh * δ ≤ p * s + -sh * δ -/ linarith

theorem Fits.le_pmax (f : S.Fits w p δ) : p ≤ S.pmax w := by simpa [pmax] using f.le_cost 0 1

theorem cost_nonneg : 0 ≤ S.cost w sh s := by simpa using (S.fits_zero w).le_cost sh s

theorem pmax_nonneg : 0 ≤ S.pmax w := cost_nonneg

@[gcongr] theorem cost_mono (h' : sh' ≤ sh) (h : s ≤ s') : S.cost w sh s ≤ S.cost w sh' s' :=
  cost_le fun p δ f => by nlinarith [f.le_cost sh' s', f.1, f.2]

theorem cost_eq_zero (hsh : 0 ≤ sh) (h : s ≤ 0) : S.cost w sh s = 0 :=
  le_antisymm (cost_le fun p δ f => by nlinarith [f.1, f.2]) cost_nonneg

theorem cost_max (hsh : 0 ≤ sh) : S.cost w sh (max s 0) = S.cost w sh s := by
  rcases le_total s 0 with h | h <;> simp [h, cost_eq_zero hsh]

theorem cost_add_le : S.cost w (sh + sh') (s + s') ≤ S.cost w sh s + S.cost w sh' s' :=
  cost_le fun p δ f => by linarith [f.le_cost sh s, f.le_cost sh' s']

theorem cost_mul_le (ht : 0 ≤ t) : S.cost w (t * sh) (t * s) ≤ t * S.cost w sh s :=
  cost_le fun p δ f => by grw [← f.le_cost]; /-> ⊢ p * (t * s) - t * sh * δ ≤ t * (p * s - sh * δ) -/ linarith

theorem cost_convex (h0 : 0 ≤ t) (h1 : t ≤ 1) :
    S.cost w sh (t * s + (1 - t) * s') ≤ t * S.cost w sh s + (1 - t) * S.cost w sh s' :=
  cost_le fun p δ f => by nlinarith [f.le_cost sh s, f.le_cost sh s']

theorem cost_star (hsh : 0 ≤ sh) (h0 : 0 ≤ t) (h1 : t ≤ 1) : S.cost w sh (t * s) ≤ t * S.cost w sh s := by
  simpa [cost_eq_zero hsh] using cost_convex (S := S) (w := w) (sh := sh) (s := s) (s' := 0) h0 h1

theorem cost_le_add (s' : ℝ) : S.cost w sh s ≤ S.cost w sh s' + S.pmax w * max (s - s') 0 :=
  cost_le fun p δ f => by have := f.1; grw [← f.le_cost, ← f.le_pmax, ← le_max_left]; /-> this : 0 ≤ p  ⊢ p * s - sh * δ ≤ p * s' - sh * δ + p * (s - s') -/ linarith

theorem cost_le_pmax (hsh : 0 ≤ sh) : S.cost w sh s ≤ S.pmax w * max s 0 := by
  simpa [cost_eq_zero hsh] using cost_le_add (S := S) (w := w) (sh := sh) (s := s) 0

theorem pmax_le_cap : S.pmax w ≤ S.cap w := cost_le fun p δ f => by simpa using f.p_le

theorem pmax_le_tier (h : S.tier w A B) : S.pmax w ≤ A * S.om w + B * S.D0 :=
  cost_le fun p δ f => by nlinarith [f.tier h, f.δ_le, (S.tier_nonneg h).2]

theorem cost_le_tier (h : S.tier w A B) (hs : 0 ≤ s) (le : B * s ≤ sh) :
    S.cost w sh s ≤ A * S.om w * s :=
  cost_le fun p δ f => by nlinarith [f.tier h, f.2]

theorem cost_le_tier_add (h : S.tier w A B) (hs : 0 ≤ s) :
    S.cost w sh s ≤ A * S.om w * s + S.D0 * max (B * s - sh) 0 :=
  cost_le fun p δ f => by have := f.2; grw [f.tier h, ← f.δ_le, ← le_max_left]; /-> this : 0 ≤ δ  ⊢ (A * S.om w + B * δ) * s - sh * δ ≤ A * S.om w * s + δ * (B * s - sh) -/ linarith

/-- The formula of cost.py. -/
theorem cost_le_kink (h : S.tier w A B) (hs : 0 ≤ s) (ht : 0 ≤ t) (le : B * t ≤ sh) :
    S.cost w sh s ≤ A * S.om w * min s t + S.pmax w * max (s - t) 0 := by
  have := (S.tier_nonneg h).2
  --> this : 0 ≤ B
  rcases le_total s t with a | a
  --> a : s ≤ t
  · simpa [a] using cost_le_tier h hs (by grw [a, le])
  --> a : t ≤ s
  · grw [cost_le_add t, cost_le_tier h ht le, min_eq_right a]

variable {f g : Word → ℝ}

theorem Adversary.nonneg {p δ : Word → ℝ} {D : ℝ} (a : S.Adversary p δ D) : 0 ≤ D :=
  (sum_nonneg fun w _ => (a.fits w).2).trans (a.budget 0)

theorem Pays.mono (h : S.Pays f sh X) (le : ∀ w, g w ≤ max (f w) 0) (a : sh ≤ sh') (b : X ≤ X') :
    S.Pays g sh' X' := fun p δ D adv U => by
  --> ⊢ ∑ w ∈ U, p w * g w ≤ sh' * D + X'
  have := adv.nonneg
  --> this : 0 ≤ D
  grw [← a, ← b, ← h p δ D adv {w ∈ U | 0 ≤ f w}, sum_filter]
  --> ⊢ ∑ w ∈ U, p w * g w ≤ ∑ a ∈ U, if 0 ≤ f a then p a * f a else 0
  refine sum_le_sum fun w _ => (mul_le_mul_of_nonneg_left (le w) (adv.fits w).1).trans ?_
  --> w : Word;  x✝ : w ∈ U  ⊢ p w * max (f w) 0 ≤ if 0 ≤ f w then p w * f w else 0
  rw [max_def']; /-> ⊢ (p w * if 0 ≤ f w then f w else 0) ≤ if 0 ≤ f w then p w * f w else 0 -/ split <;> simp

theorem Pays.pos (h : S.Pays f sh X) : S.Pays (fun w => max (f w) 0) sh X :=
  h.mono (fun _ => le_rfl) le_rfl le_rfl

theorem Pays.add (a : S.Pays f sh X) (b : S.Pays g sh' X') :
    S.Pays (fun w => f w + g w) (sh + sh') (X + X') := fun p δ D adv U => by
  --> ⊢ ∑ w ∈ U, p w * (fun w => f w + g w) w ≤ (sh + sh') * D + (X + X')
  simp only [mul_add, sum_add_distrib]
  --> ⊢ ∑ x ∈ U, p x * f x + ∑ x ∈ U, p x * g x ≤ (sh + sh') * D + (X + X')
  linarith [a p δ D adv U, b p δ D adv U]

/-- Short and long words, say. -/
theorem Pays.split {P : Word → Prop} [DecidablePred P] (a : S.Pays (fun w => if P w then f w else 0) sh X)
    (b : S.Pays (fun w => if P w then 0 else f w) sh' X') : S.Pays f (sh + sh') (X + X') :=
  (a.add b).mono (fun w => by split <;> simp) le_rfl le_rfl

theorem Pays.nonneg (h : S.Pays f sh X) : 0 ≤ X := by
  simpa using h 0 0 0 ⟨S.fits_zero, by simp, by simp [S.mass_pos.le], by simp, S.D0_pos.le⟩ ∅

theorem sum_short_le {N : ℕ} {p : Word → ℝ} (hp : ∀ w, 0 ≤ p w) (U : Finset Word) :
    ∑ w ∈ U, p w * (if w.length < N then f w else 0) ≤ ∑ n ∈ range N, ∑ w ∈ words n, p w * max (f w) 0 := by
  simp only [← sum_wordsLt, mul_ite, mul_zero, ← sum_filter]
  --> ⊢ ∑ a ∈ U with List.length a < N, p a * f a ≤ ∑ w ∈ wordsLt N, p w * max (f w) 0
  exact (sum_le_sum fun w _ => mul_le_mul_of_nonneg_left (le_max_left _ 0) (hp w)).trans <|
    sum_le_sum_of_subset_of_nonneg (fun w => by simp) fun w _ _ => mul_nonneg (hp w) (by simp)

theorem Adversary.level {p δ : Word → ℝ} {D : ℝ} (a : S.Adversary p δ D) (hsh : 0 ≤ sh) (n : ℕ) (f : Word → ℝ) :
    ∑ w ∈ words n, p w * f w ≤ sh * D + ∑ w ∈ words n, S.cost w sh (f w) := by
  grw [← a.budget n, mul_sum, ← sum_add_distrib]
  --> ⊢ ∑ w ∈ words n, p w * f w ≤ ∑ x ∈ words n, (sh * δ x + S.cost x sh (f x))
  exact sum_le_sum fun w _ => by linarith [(a.fits w).le_cost sh (f w)]

variable (S)

/-- Word by word. -/
theorem pays_cost (N : ℕ) (f : Word → ℝ) {sh : ℕ → ℝ} (hsh : ∀ n < N, 0 ≤ sh n) :
    S.Pays (fun w => if w.length < N then f w else 0) (∑ n ∈ range N, sh n)
      (∑ w ∈ wordsLt N, S.cost w (sh w.length) (f w)) := fun p δ D adv U => by
  --> ⊢ ∑ w ∈ U, p w * (fun w => if List.length w < N then f w else 0) w ≤ (∑ n ∈ range N, sh n) * D + ∑ w ∈ wordsLt N, S.cost w (sh (List.length w)) (f w)
  grw [sum_short_le fun w => (adv.fits w).1, sum_wordsLt, sum_mul, ← sum_add_distrib]
  --> ⊢ ∑ n ∈ range N, ∑ w ∈ words n, p w * max (f w) 0 ≤ ∑ x ∈ range N, (sh x * D + ∑ w ∈ words x, S.cost w (sh (List.length w)) (f w))
  refine sum_le_sum fun n hn => ?_
  --> n : ℕ;  hn : n ∈ range N
  --> ⊢ ∑ w ∈ words n, p w * max (f w) 0 ≤ sh n * D + ∑ w ∈ words n, S.cost w (sh (List.length w)) (f w)
  have := hsh n (mem_range.1 hn)
  --> this : 0 ≤ sh n
  grw [adv.level this]
  --> ⊢ sh n * D + ∑ w ∈ words n, S.cost w (sh n) (max (f w) 0) ≤ …
  gcongr 2 with w hw
  --> w : Word;  hw : w ∈ words n  ⊢ S.cost w (sh n) (max (f w) 0) ≤ S.cost w (sh (List.length w)) (f w)
  rw [cost_max this, mem_words.1 hw]

/-- A flat allowance. -/
theorem pays_flat (N : ℕ) {t : ℕ → ℝ} (ht : ∀ n < N, 0 ≤ t n) :
    S.Pays (fun w => if w.length < N then t w.length else 0) 0 (S.mass * ∑ n ∈ range N, t n) := by
  intro p δ D adv U
  --> p δ : Word → ℝ;  D : ℝ;  adv : S.Adversary p δ D;  U : Finset Word
  --> ⊢ ∑ w ∈ U, p w * … w ≤ 0 * D + S.mass * ∑ n ∈ range N, t n
  grw [sum_short_le fun w => (adv.fits w).1, zero_mul, zero_add, mul_sum]
  --> ⊢ ∑ n ∈ range N, ∑ w ∈ words n, p w * max (t (List.length w)) 0 ≤ ∑ i ∈ range N, S.mass * t i
  refine sum_le_sum fun n hn => ?_
  --> n : ℕ;  hn : n ∈ range N  ⊢ ∑ w ∈ words n, p w * max (t (List.length w)) 0 ≤ S.mass * t n
  have := ht n (mem_range.1 hn)
  --> this : 0 ≤ t n
  grw [← adv.mass n, sum_mul]
  --> ⊢ ∑ w ∈ words n, p w * max (t (List.length w)) 0 ≤ ∑ i ∈ words n, p i * t n
  exact sum_le_sum fun w hw => by rw [mem_words.1 hw, max_eq_left this]

end Side
end
end Master
end

section -- Master.Defs
/-! The definitions in the master theorem (Master/Main.lean, docs/MASTER.md). Words are oldest first. -/

namespace Master
open Finset Real Base
noncomputable section

/-- The sum over all suffixes, including the word itself and the empty one. -/
def sufSum (f : Word → ℝ) : Word → ℝ
  | [] => f []
  | c :: w => f (c :: w) + sufSum f w

/-- `al (1 + Y_u / 8) Y_y be` from `al Y_y be`. -/
def padL (h : Word → ℝ) (y : Word) : ℝ := h y + (h (false :: y) + h (true :: y)) / 16

def padR (h : Word → ℝ) (y : Word) : ℝ := h y + (h (y ++ [false]) + h (y ++ [true])) / 16

/-- atilde. -/
def lift (h : Word → ℝ) : Word → ℝ := W (padR (padL h))

/-- `al Y_s Y_v ga`, when `g y = al Y_y ga`. -/
def dtheta (g : Word → ℝ) (s : Word) : ℝ := (g (s ++ [false]) - g (s ++ [true])) / 2

/-- `al Y_s (Y_u ga - ga + be)`. -/
def dlin (h g : Word → ℝ) (s : Word) : ℝ := (g (s ++ [false]) + g (s ++ [true])) / 2 - g s + h s

/-- log (2 cosh t). -/
def lc (t : ℝ) : ℝ := log (exp t + exp (-t))

/-- `r` is the reference's bias and `θ` the model's. -/
def Psi (sh r θ : ℝ) : ℝ := sh * lc r + (1 - sh) * lc ((θ - sh * r) / (1 - sh))

/-- The probability of `c` at bias `t`. A positive bias favours S = `false`. -/
def coin (t : ℝ) (c : Bool) : ℝ := exp (if c then -t else t) / (exp t + exp (-t))

/-- The probability of the second word after the past `u`. -/
def chain (f : Word → Bool → ℝ) (u : Word) : Word → ℝ
  | [] => 1
  | c :: y => f u c * chain f (u ++ [c]) y

/-- The last `m` symbols as a number, the latest in the lowest bit. -/
def ctx (m : ℕ) (w : Word) : ℕ := enc w.reverse % 2 ^ m

/-- P(Bin(n, 1/8) = k). -/
def binPmf : ℕ → ℕ → ℝ
  | 0, k => if k = 0 then 1 else 0
  | n + 1, 0 => 7 / 8 * binPmf n 0
  | n + 1, k + 1 => 7 / 8 * binPmf n (k + 1) + 1 / 8 * binPmf n k

/-- The number of supersequences, `∑ i ≤ k, choose (n + k) i`. -/
def ballSize : ℕ → ℕ → ℝ
  | 0, k => 2 ^ k
  | _ + 1, 0 => 1
  | n + 1, k + 1 => ballSize n (k + 1) + ballSize (n + 1) k

theorem binPmf_nonneg (n k : ℕ) : 0 ≤ binPmf n k := by fun_induction binPmf <;> positivity

theorem binPmf_pos (n : ℕ) : 0 < binPmf n 0 := by induction n <;> simp [binPmf, *]

theorem ballSize_pos (n k : ℕ) : 0 < ballSize n k := by fun_induction ballSize <;> positivity

def lamY (c : Bool) : ℝ := if c then 0.614 else 0.642

theorem lamY_pos (c : Bool) : 0 < lamY c := by unfold lamY; /-> ⊢ 0 < if c = true then 0.614 else 0.642 -/ positivity

/-- The number of symbols up to and including the first D. -/
def lead (w : Word) : ℕ := min (w.idxOf true + 1) 8

/-- The number of symbols at which a duplication leaves `w` visible in the output. -/
def ends (w : Word) : ℕ := min w.length (lead w + lead w.reverse)

structure Params where
  om : Word → ℝ
  (gam D0 Kx Ky : ℝ)
  n1 : ℕ
  kmax : ℕ → ℕ
  om_nonneg : ∀ w, 0 ≤ om w
  one_le_gam : 1 ≤ gam
  D0_pos : 0 < D0
  Kx_pos : 0 < Kx
  Ky_pos : 0 < Ky

/-- Stake `L j` on the outputs with `j` insertions among the `m` inner symbols. -/
def Params.Tier (P : Params) (m K e win : ℕ) (A B : ℝ) : Prop := ∃ k ≤ K, ∃ L : ℕ → ℝ, (∀ j, 0 ≤ L j) ∧ ∃ G > 0,
  G ≤ (15 / 16) ^ e * ∑ j ∈ range (k + 1), binPmf m j * L j ∧
  ∑ j ∈ range (k + 1), (P.gam / 2) ^ j * ballSize m j * (exp (L j) - 1) ≤ A * G ∧ win ≤ B * G

theorem Params.Tier.nonneg {P : Params} {m K e win A B} : P.Tier m K e win A B → 0 ≤ A ∧ 0 ≤ B := by
  rintro ⟨k, -, L, L0, G, G0, -, a, b⟩
  --> k : ℕ;  L : ℕ → ℝ;  L0 : ∀ (j : ℕ), 0 ≤ L j;  G : ℝ;  G0 : G > 0
  --> a : ∑ j ∈ range (k + 1), (P.gam / 2) ^ j * ballSize m j * (rexp (L j) - 1) ≤ A * G;  b : ↑win ≤ B * G
  refine ⟨nonneg_of_mul_nonneg_left (a.trans' (sum_nonneg fun j _ => mul_nonneg ?_ (by simp [L0]))) G0,
    nonneg_of_mul_nonneg_left (b.trans' (by positivity)) G0⟩
  --> j : ℕ;  x✝ : j ∈ range (k + 1)  ⊢ 0 ≤ (P.gam / 2) ^ j * ballSize m j
  have := ballSize_pos m j
  --> this : 0 < ballSize m j
  have := P.one_le_gam
  --> this : 1 ≤ P.gam
  positivity

/-- Input words. -/
def Params.x (P : Params) : Side where
  __ := P
  tier w A B := ∃ e, (e = 0 ∨ e = ends w) ∧
    P.Tier (w.length - e) (P.kmax w.length) e (w.length + P.kmax w.length - P.n1) A B
  K := P.Kx
  lam _ := 0.66
  mass := 1
  tier_nonneg := fun ⟨_, _, h⟩ => h.nonneg
  K_pos := P.Kx_pos
  lam_pos := by norm_num
  mass_pos := by norm_num

/-- Output words, with frequencies per input symbol. -/
def Params.y (P : Params) : Side where
  __ := P
  tier w := P.Tier 0 0 0 (w.length - P.n1)
  K := P.Ky
  lam := lamY
  mass := 9 / 8
  tier_nonneg h := h.nonneg
  K_pos := P.Ky_pos
  lam_pos := lamY_pos
  mass_pos := by norm_num

theorem Params.tier_y (P : Params) {w : Word} {L : ℝ} {m : ℕ} (L0 : 0 < L) (hm : w.length - P.n1 ≤ m) :
    P.y.tier w ((exp L - 1) / L) (m / L) :=
  ⟨0, le_rfl, fun _ => L, fun _ => L0.le, L, L0, by simpa [binPmf, ballSize, L0.ne'] using hm⟩

/-- Needed only for convergence, so the constant is free. -/
def Tame (h : Word → ℝ) : Prop := ∃ C, ∀ n, ∑ y ∈ words n, weight lamY y * h y ^ 2 ≤ C * 0.999 ^ n

/-- Words of length `L` or more are negligible. -/
def PhiL2 (L : ℕ) : Prop := ∃ r : ℝ, 0 < r ∧ r < 1 ∧
  ∀ j, ((L + j + 1 : ℕ) + 1) * 0.66 ^ (L + j) * ∑ w ∈ words (L + j), phi w ^ 2 ≤ (4e-14 * ((1 - r) * r ^ j)) ^ 2

/-- The uniform input has rate at least `-log 0.66`. A tiny numerical fact. -/
structure UnifAmb : Prop where
  rate : 0.0992 ≤ (∑ z ∈ words 7, amb1 z) / 2 ^ 7
  start : ∀ n < 7, 0.0992 * (n : ℕ) + 0.051 ≤ ∑ k ∈ range (n + 1), (∑ z ∈ words (k + 1), amb1 z) / 2 ^ (k + 1)

end
end Master
end

section -- Master.Occ
/-! Uniform averages, and counting occurrences. -/

namespace Master
open Finset Real Base
noncomputable section

variable {f g : Word → ℝ} {n : ℕ} {x : Word}

def avg (n : ℕ) (f : Word → ℝ) : ℝ := (∑ z ∈ words n, f z) / 2 ^ n

@[simp] theorem avg_zero : avg 0 f = f [] := by simp [avg]

theorem avg_cons (n : ℕ) (f : Word → ℝ) :
    avg (n + 1) f = (avg n (fun z => f (false :: z)) + avg n fun z => f (true :: z)) / 2 := by
  simp only [avg, sum_words_cons, sum_add_distrib]; /-> ⊢ (∑ x ∈ words n, f (false :: x) + ∑ x ∈ words n, f (true :: x)) / 2 ^ (n + 1) = ((∑ x ∈ words n, f (false :: x)) / 2 ^ n + (∑ x ∈ words n, f (true :: x)) / 2 ^ n) / 2 -/ ring

theorem avg_snoc (n : ℕ) (f : Word → ℝ) :
    avg (n + 1) f = (avg n (fun z => f (z ++ [false])) + avg n fun z => f (z ++ [true])) / 2 := by
  simp only [avg, sum_words_snoc, sum_add_distrib]; /-> ⊢ (∑ x ∈ words n, f (x ++ [false]) + ∑ x ∈ words n, f (x ++ [true])) / 2 ^ (n + 1) = ((∑ x ∈ words n, f (x ++ [false])) / 2 ^ n + (∑ x ∈ words n, f (x ++ [true])) / 2 ^ n) / 2 -/ ring

@[simp] theorem avg_const (t : ℝ) : avg n (fun _ => t) = t := by simp [avg]

theorem avg_add : avg n (fun z => f z + g z) = avg n f + avg n g := by
  simp only [avg, sum_add_distrib, add_div]

theorem avg_sub : avg n (fun z => f z - g z) = avg n f - avg n g := by
  simp only [avg, sum_sub_distrib, sub_div]

theorem avg_mul (t : ℝ) : avg n (fun z => t * f z) = t * avg n f := by
  simp only [avg, ← mul_sum, mul_div_assoc]

theorem avg_mono (h : ∀ z ∈ words n, f z ≤ g z) : avg n f ≤ avg n g :=
  div_le_div_of_nonneg_right (sum_le_sum h) (by positivity)

theorem avg_W_comm (F : Word → Word → ℝ) (u : Word) :
    avg n (fun z => W (F z) u) = W (fun a => avg n (F · a)) u := by
  simp only [avg, W_div_const, W_sum]

/-- A uniform input gives an output that is uniform given its length. -/
theorem avg_W (f : Word → ℝ) (w : Word) : avg w.length (fun z => W f z) = W (fun b => avg b.length f) w := by
  induction w generalizing f with
  --> ⊢ (avg [].length fun z => W f z) = W (fun b => avg (List.length b) f) []
  | nil => simp
  | cons c w ih =>
    --> c : Bool;  w : List Bool
    --> ih : ∀ (f : Word → ℝ), (avg w.length fun z => W f z) = W (fun b => avg (List.length b) f) w
    --> ⊢ (avg (c :: w).length fun z => W f z) = W (fun b => avg (List.length b) f) (c :: w)
    simp only [List.length_cons, avg_cons, W_cons, avg_add, avg_mul, ih, W_div_const, W_add,
      Bool.not_false, Bool.not_true]
    ring

theorem avg_log_le (hf : ∀ z ∈ words n, 0 < f z) {t : ℝ} (ht : 0 < t) :
    avg n (fun z => log (f z)) + (log t + n * log 2 + 1) ≤ t * ∑ z ∈ words n, f z := by
  have := avg_mono fun z hz => show log (f z) + (log t + n * log 2 + 1) ≤ t * 2 ^ n * f z by
    have := hf z hz
    --> hz : z ∈ words n;  this : 0 < f z
    have := log_le_sub_one_of_pos (x := t * 2 ^ n * f z) (by positivity)
    --> this : log (t * 2 ^ n * f z) ≤ t * 2 ^ n * f z - 1
    simp (disch := positivity) only [log_mul, log_pow] at this
    --> this : log t + ↑n * log 2 + log (f z) ≤ t * 2 ^ n * f z - 1
    linarith
  --> this : (avg n fun z => log (f z) + (log t + ↑n * log 2 + 1)) ≤ avg n fun z => t * 2 ^ n * f z
  rwa [avg_add, avg_const, avg_mul, avg.eq_1 n f, mul_assoc, mul_div_cancel₀ _ (by positivity)] at this

theorem sufSum_eq (f : Word → ℝ) (x : Word) : sufSum f x = ∑ i ∈ range (x.length + 1), f (x.drop i) := by
  induction x with
  --> ⊢ sufSum f [] = ∑ i ∈ range ([].length + 1), f (List.drop i [])
  | nil => simp [sufSum]
  --> c : Bool;  x : List Bool;  ih : sufSum f x = ∑ i ∈ range (x.length + 1), f (List.drop i x)
  --> ⊢ sufSum f (c :: x) = ∑ i ∈ range ((c :: x).length + 1), f (List.drop i (c :: x))
  | cons c x ih => rw [sum_range_succ', sufSum, ih, add_comm]; /-> ⊢ ∑ i ∈ range (x.length + 1), f (List.drop i x) + f (c :: x) = ∑ k ∈ range (c :: x).length, f (List.drop (k + 1) (c :: x)) + f (List.drop 0 (c :: x)) -/ rfl

theorem sufSum_add : sufSum (fun s => f s + g s) x = sufSum f x + sufSum g x := by
  simp only [sufSum_eq, sum_add_distrib]

theorem sufSum_sub : sufSum (fun s => f s - g s) x = sufSum f x - sufSum g x := by
  simp only [sufSum_eq, sum_sub_distrib]

theorem sufSum_mul (t : ℝ) : sufSum (fun s => f s * t) x = sufSum f x * t := by
  simp only [sufSum_eq, sum_mul]

theorem sufSum_const (t : ℝ) : sufSum (fun _ => t) x = (x.length + 1) * t := by simp [sufSum_eq]

theorem sufSum_sum {ι : Type*} (s : Finset ι) (F : ι → Word → ℝ) :
    sufSum (fun y => ∑ i ∈ s, F i y) x = ∑ i ∈ s, sufSum (F i) x := by
  simp only [sufSum_eq]; /-> ⊢ ∑ i ∈ range (List.length x + 1), ∑ i_1 ∈ s, F i_1 (List.drop i x) = ∑ x_1 ∈ s, ∑ i ∈ range (List.length x + 1), F x_1 (List.drop i x) -/ exact sum_comm

theorem sufSum_mono (h : ∀ s, f s ≤ g s) : sufSum f x ≤ sufSum g x := by
  simp only [sufSum_eq]; /-> ⊢ ∑ i ∈ range (List.length x + 1), f (List.drop i x) ≤ ∑ i ∈ range (List.length x + 1), g (List.drop i x) -/ exact sum_le_sum fun _ _ => h _

theorem sufSum_nonneg (h : ∀ s, 0 ≤ f s) : 0 ≤ sufSum f x := by
  simpa [sufSum_const] using sufSum_mono (x := x) h

/-- Whether `s` starts with `w`. So `sufSum (starts w) x` is the number of occurrences. -/
def starts (w s : Word) : ℝ := if w <+: s then 1 else 0

theorem starts_nonneg (w s : Word) : 0 ≤ starts w s := by unfold starts; /-> ⊢ 0 ≤ if w <+: s then 1 else 0 -/ positivity

theorem starts_le_one (w s : Word) : starts w s ≤ 1 := by unfold starts; /-> ⊢ (if w <+: s then 1 else 0) ≤ 1 -/ split <;> simp

theorem reverse_eq (h0 : f [] = g []) (h1 : ∀ a, f [a] = g [a]) (h : ∀ a (x : Word) b,
    f (b :: (x.reverse ++ [a])) - f (x.reverse ++ [a]) - (f (b :: x.reverse) - f x.reverse) =
    g (a :: (x ++ [b])) - g (x ++ [b]) - (g (a :: x) - g x)) (x : Word) : f x.reverse = g x := by
  induction x with | nil => exact h0 | cons a x ih
  --> a : Bool;  x : List Bool;  ih : f x.reverse = g x  ⊢ f (a :: x).reverse = g (a :: x)
  suffices f (x.reverse ++ [a]) - f x.reverse = g (a :: x) - g x by simpa [ih]
  clear ih
  induction x using List.reverseRecOn with | nil => simp [h0, h1] | append_singleton x b ih
  --> b : Bool;  ih : f (x.reverse ++ [a]) - f x.reverse = g (a :: x) - g x
  --> ⊢ f ((x ++ [b]).reverse ++ [a]) - f (x ++ [b]).reverse = g (a :: (x ++ [b])) - g (x ++ [b])
  simp; /-> ⊢ f (b :: (x.reverse ++ [a])) - f (b :: x.reverse) = g (a :: (x ++ [b])) - g (x ++ [b]) -/ linear_combination h a x b + ih

theorem occ_reverse (w x : Word) : sufSum (starts w) x.reverse = sufSum (starts w.reverse) x := by
  have this (w x b) : starts w (x ++ [b]) - starts w x = if w = x ++ [b] then 1 else 0 := by
    have : ¬x ++ [b] <+: x := fun h => by simpa using h.length_le
    split <;> simp [starts, List.prefix_concat_iff, *]
  refine reverse_eq (by simp [sufSum, starts]) (fun a => ?_) (fun a x b => ?_) x
  --> a : Bool  ⊢ sufSum (starts w) [a] = sufSum (starts (List.reverse w)) [a]
  · simp only [sufSum, show ∀ w, starts w [a] = _ from fun w => sub_eq_iff_eq_add.1 (this w [] a)]; /-> ⊢ (if w = [] ++ [a] then 1 else 0) + starts w [] + starts w [] = (if List.reverse w = [] ++ [a] then 1 else 0) + starts (List.reverse w) [] + starts (List.reverse w) [] -/ simp [starts]
  --> a b : Bool
  --> ⊢ sufSum (starts w) (b :: (List.reverse x ++ [a])) - sufSum (starts w) (List.reverse x ++ [a]) - (sufSum (starts w) (b :: List.reverse x) - sufSum (starts w) (List.reverse x)) = sufSum (starts (List.reverse w)) (a :: (x ++ [b])) - sufSum (starts (List.reverse w)) (x ++ [b]) - (sufSum (starts (List.reverse w)) (a :: x) - sufSum (starts (List.reverse w)) x)
  · simp only [sufSum, add_sub_cancel_right]; rw [← List.cons_append, ← List.cons_append, this, this]; /-> ⊢ (if w = b :: List.reverse x ++ [a] then 1 else 0) = if List.reverse w = a :: x ++ [b] then 1 else 0 -/ simp

/-- `g` of the first `m` symbols, or 0 if there are fewer. -/
def first (m : ℕ) (g : Word → ℝ) (s : Word) : ℝ := if m ≤ s.length then g (s.take m) else 0

theorem sum_starts (m : ℕ) (g : Word → ℝ) (s : Word) : ∑ w ∈ words m, starts w s * g w = first m g s := by
  rw [sum_congr rfl (g := fun w => if w = s.take m then g w else 0) (by
    --> ⊢ ∀ x ∈ words m, starts x s * g x = if x = List.take m s then g x else 0
    simp +contextual [starts, List.prefix_iff_eq_take, -List.length_take])]
  --> ⊢ (∑ w ∈ words m, if w = List.take m s then g w else 0) = first m g s
  simp [first]

theorem sum_occ (m : ℕ) (g : Word → ℝ) (x : Word) :
    ∑ w ∈ words m, sufSum (starts w) x * g w = sufSum (first m g) x := by
  simp only [← sufSum_mul, ← sufSum_sum, sum_starts]

end
end Master
end

section -- Master.Capped
/-! The a-priori bound for sets of words: those that look alike at the output share one allowance. -/

namespace Master
open Finset Real Base
noncomputable section

variable {ι : Type} {P Q : Word → ℝ} {K M : ℝ}

/-- Prefix-free words `u i` with weights `m i ≤ exp (-KL(ker (u i), R)) / 0.66 ^ n`, for one measure `R`. -/
structure Code (R : (Word → ℝ) →ₗ[ℝ] ℝ) (s : Finset ι) (u : ι → Word) (m : ι → ℝ) : Prop where
  mono : Monotone R
  free : ∀ i ∈ s, ∀ j ∈ s, u i <+: u j → i = j
  nonneg : ∀ i ∈ s, 0 ≤ m i
  below : ∀ i ∈ s, ∀ F G : Word → ℝ, 0 ≤ G → (∀ y, Reach (u i) y → exp (F y) ≤ G y) →
    m i * 0.66 ^ (u i).length * exp (W F (u i)) ≤ R G

variable {R S : (Word → ℝ) →ₗ[ℝ] ℝ} {s : Finset ι} {u : ι → Word} {m : ι → ℝ}

theorem Code.pos (c : Code R s u m) (h : 0 ≤ P) : 0 ≤ R P := map_zero R ▸ c.mono h

theorem Code.eq (c : Code R s u m) {i j : ι} (hi : i ∈ s) (hj : j ∈ s) {x : Word} (a : u i <+: x) (b : u j <+: x) :
    i = j :=
  (List.prefix_or_prefix_of_prefix a b).elim (c.free i hi j hj) fun h => (c.free j hj i hi h).symm

def Wₗ (x : Word) (t : Word → ℝ) : (Word → ℝ) →ₗ[ℝ] ℝ where
  toFun f := W (fun y => f y * t y) x
  map_add' f g := by simp [add_mul, W_add]
  map_smul' c f := by simp [mul_assoc, W_const_mul]

theorem exp_W_le (F : Word → ℝ) (x : Word) : exp (W F x) ≤ W (fun y => exp (F y)) x := by
  have := W_mono (x := x) fun y _ => add_one_le_exp (F y - W F x)
  --> this : W (fun y => F y - W F x + 1) x ≤ W (fun y => rexp (F y - W F x)) x
  simpa [W_add, W_sub, exp_sub, W_div_const, one_le_div (exp_pos _)] using this

theorem code_single (w : Word) : Code (Wₗ w 1) {w} id fun _ => (0.66 ^ w.length)⁻¹ where
  mono _ _ h := W_mono fun y _ => by simpa using h y
  free := by simp
  nonneg _ _ := by positivity
  below i hi F G _ h := by
    --> ⊢ (0.66 ^ List.length w)⁻¹ * 0.66 ^ List.length (id i) * rexp (W F (id i)) ≤ (Wₗ w 1) G
    obtain rfl := mem_singleton.1 hi
    --> hi : i ∈ {i}  ⊢ (0.66 ^ List.length i)⁻¹ * 0.66 ^ List.length (id i) * rexp (W F (id i)) ≤ (Wₗ i 1) G
    simpa (disch := positivity) [Wₗ] using (exp_W_le F i).trans (W_mono h)

theorem Code.append {κ : Type} {t : Finset κ} {v : κ → Word} {n : κ → ℝ} (c : Code R s u m) (d : Code S t v n) :
    Code (R ∘ₗ .pi fun a => S ∘ₗ .funLeft ℝ ℝ (a ++ ·)) (s ×ˢ t) (fun i => u i.1 ++ v i.2) fun i => m i.1 * n i.2 where
  mono _ _ h := c.mono fun _ => d.mono fun _ => h _
  free i hi j hj h := by
    --> ⊢ i = j
    rw [mem_product] at hi hj
    --> hi : i.1 ∈ s ∧ i.2 ∈ t;  hj : j.1 ∈ s ∧ j.2 ∈ t
    have e := c.eq hi.1 hj.1 ((List.prefix_append ..).trans h) (List.prefix_append ..)
    --> e : i.1 = j.1
    exact Prod.ext e (d.free _ hi.2 _ hj.2 (by simpa [e] using h))
  nonneg i hi := mul_nonneg (c.nonneg _ (mem_product.1 hi).1) (d.nonneg _ (mem_product.1 hi).2)
  below i hi F G G0 h := by
    --> ⊢ m i.1 * n i.2 * 0.66 ^ List.length (u i.1 ++ v i.2) * rexp (W F (u i.1 ++ v i.2)) ≤ (R ∘ₗ LinearMap.pi fun a => S ∘ₗ LinearMap.funLeft ℝ ℝ fun x => a ++ x) G
    rw [mem_product] at hi
    --> hi : i.1 ∈ s ∧ i.2 ∈ t
    have S0 (a) : 0 ≤ S fun b => G (a ++ b) := d.pos fun b => G0 (a ++ b)
    rcases (d.nonneg _ hi.2).eq_or_lt' with e | e
    --> e : n i.2 = 0
    · exact le_trans (by simp [e]) (c.pos S0)
    --> e : 0 < n i.2
    refine (c.below _ hi.1 (fun a => log (n i.2 * 0.66 ^ (v i.2).length) + W (fun b => F (a ++ b)) (v i.2)) _ S0
      fun a ra => ?_).trans_eq' ?_
    --> a : Word;  ra : Reach (u i.1) a
    --> ⊢ rexp (log (n i.2 * 0.66 ^ List.length (v i.2)) + W (fun b => F (a ++ b)) (v i.2)) ≤ S fun b => G (a ++ b)
    · rw [exp_add, exp_log (by positivity)]
      --> ⊢ n i.2 * 0.66 ^ List.length (v i.2) * rexp (W (fun b => F (a ++ b)) (v i.2)) ≤ S fun b => G (a ++ b)
      exact d.below _ hi.2 _ _ (fun b => G0 (a ++ b)) fun b rb => h _ (ra.append rb)
    --> ⊢ m i.1 * 0.66 ^ List.length (u i.1) * rexp (W (fun a => log (n i.2 * 0.66 ^ List.length (v i.2)) + W (fun b => F (a ++ b)) (v i.2)) (u i.1)) = …
    · rw [W_add, W_const, exp_add, exp_log (by positivity), W_append, List.length_append]; /-> ⊢ m i.1 * 0.66 ^ List.length (u i.1) * (n i.2 * 0.66 ^ List.length (v i.2) * rexp (W (fun a => W (fun b => F (a ++ b)) (v i.2)) (u i.1))) = m i.1 * n i.2 * 0.66 ^ (List.length (u i.1) + List.length (v i.2)) * rexp (W (fun a => W (fun b => F (a ++ b)) (v i.2)) (u i.1)) -/ ring

structure Capped (P : Word → ℝ) (K : ℝ) : Prop where
  nonneg : ∀ w, 0 ≤ P w
  sum_le : ∀ {ι : Type} {R s} {u : ι → Word} {m}, Code R s u m → ∑ i ∈ s, P (u i) * m i ≤ K * R 1

theorem Capped.le (h : Capped P K) (w : Word) : P w ≤ K * 0.66 ^ w.length := by
  simpa (disch := positivity) [Wₗ, mul_inv_le_iff₀] using h.2 (code_single w)

theorem Capped.nil (h : Capped P K) : P [] ≤ K := by simpa using h.le []

theorem Capped.mono (h : Capped P K) (le : K ≤ M) : Capped P M :=
  ⟨h.1, fun c => (h.2 c).trans (mul_le_mul_of_nonneg_right le (c.pos zero_le_one))⟩

theorem Capped.add (h : Capped P K) (k : Capped Q M) : Capped (fun v => P v + Q v) (K + M) :=
  ⟨fun w => add_nonneg (h.1 w) (k.1 w), fun c => by simpa only [add_mul, sum_add_distrib] using add_le_add (h.2 c) (k.2 c)⟩

theorem Capped.after (h : Capped P K) (c : Code R s u m) : Capped (fun v => ∑ i ∈ s, P (u i ++ v) * m i) (K * R 1) := by
  refine ⟨fun w => sum_nonneg fun i hi => mul_nonneg (h.1 _) (c.nonneg i hi), fun {_ S _ _ _} d => ?_⟩
  --> S : (Word → ℝ) →ₗ[ℝ] ℝ;  x✝² : Finset x✝³;  x✝¹ : x✝³ → Word;  x✝ : x✝³ → ℝ;  d : Code S x✝² x✝¹ x✝
  --> ⊢ ∑ i ∈ x✝², (∑ i_1 ∈ s, P (u i_1 ++ x✝¹ i) * m i_1) * x✝ i ≤ K * R 1 * S 1
  convert h.2 (c.append d) using 1
  --> ⊢ … = ∑ i ∈ s ×ˢ x✝², P (u i.1 ++ x✝¹ i.2) * (m i.1 * x✝ i.2)
  · simp only [sum_product_right, sum_mul, mul_assoc]
  --> ⊢ K * R 1 * S 1 = K * (R ∘ₗ LinearMap.pi fun a => S ∘ₗ LinearMap.funLeft ℝ ℝ fun x => a ++ x) 1
  · rw [mul_assoc, mul_comm (R 1), ← smul_eq_mul (S 1), ← map_smul]
    --> ⊢ K * R (S 1 • 1) = K * (R ∘ₗ LinearMap.pi fun a => S ∘ₗ LinearMap.funLeft ℝ ℝ fun x => a ++ x) 1
    exact congrArg (K * R ·) (funext fun _ => mul_one _)

theorem Capped.shift (h : Capped P K) (w : Word) : Capped (fun v => P (w ++ v)) (K * 0.66 ^ w.length) :=
  ⟨fun _ => h.1 _, fun c => by
    --> ⊢ ∑ i ∈ s✝, P (w ++ u✝ i) * m✝ i ≤ K * 0.66 ^ List.length w * R✝ 1
    have := (h.after (code_single w)).2 c
    --> this : ∑ i ∈ s✝, (∑ i_1 ∈ {w}, P (id i_1 ++ u✝ i) * (0.66 ^ List.length w)⁻¹) * m✝ i ≤ K * (Wₗ w 1) 1 * R✝ 1
    rw [mul_right_comm, ← mul_inv_le_iff₀ (by positivity), sum_mul]
    --> ⊢ ∑ i ∈ s✝, P (w ++ u✝ i) * m✝ i * (0.66 ^ List.length w)⁻¹ ≤ K * R✝ 1
    simpa [Wₗ, mul_right_comm] using this⟩

theorem Capped.sum (h : Capped P K) (u : ι → Word) (nn : ∀ i ∈ s, 0 ≤ m i) :
    Capped (fun v => ∑ i ∈ s, m i * P (u i ++ v)) (K * ∑ i ∈ s, m i * 0.66 ^ (u i).length) := by
  refine ⟨fun w => sum_nonneg fun i hi => mul_nonneg (nn i hi) (h.1 _), fun c => ?_⟩
  --> R✝ : (Word → ℝ) →ₗ[ℝ] ℝ;  s✝ : Finset ι✝;  u✝ : ι✝ → Word;  m✝ : ι✝ → ℝ;  c : Code R✝ s✝ u✝ m✝
  --> ⊢ ∑ i ∈ s✝, (∑ i_1 ∈ s, m i_1 * P (u i_1 ++ u✝ i)) * m✝ i ≤ (K * ∑ i ∈ s, m i * 0.66 ^ List.length (u i)) * R✝ 1
  simp only [sum_mul, mul_sum, sum_comm (t := s)]
  --> ⊢ ∑ y ∈ s, ∑ x ∈ s✝, m y * P (u y ++ u✝ x) * m✝ x ≤ ∑ i ∈ s, K * (m i * 0.66 ^ List.length (u i)) * R✝ 1
  refine sum_le_sum fun i hi => ?_
  --> i : ι;  hi : i ∈ s
  --> ⊢ ∑ x ∈ s✝, m i * P (u i ++ u✝ x) * m✝ x ≤ K * (m i * 0.66 ^ List.length (u i)) * R✝ 1
  have := nn i hi
  --> this : 0 ≤ m i
  simp only [mul_assoc, ← mul_sum]
  --> ⊢ m i * ∑ i_1 ∈ s✝, P (u i ++ u✝ i_1) * m✝ i_1 ≤ K * (m i * (0.66 ^ List.length (u i) * R✝ 1))
  grw [(h.shift (u i)).2 c]; /-> ⊢ m i * (K * 0.66 ^ List.length (u i) * R✝ 1) ≤ K * (m i * (0.66 ^ List.length (u i) * R✝ 1)) -/ linarith

/-- `∑ u, ker u y * P u` if `e = 0`. If `e = 1/16`, the probability that the output starts with `y`. -/
def push (e : ℝ) (P : Word → ℝ) : Word → ℝ
  | [] => P []
  | [a] => 7 / 8 * P [a] + e * P []
  | a :: b :: y => 7 / 8 * push e (fun u => P (a :: u)) (b :: y) + 1 / 16 * push e (fun u => P ((a ^^ b) :: u)) y

end
end Master
end

section -- Master.Kkt
/-! A law that maximises H(Y) + E a(X), and its first-order conditions. -/

namespace Master
open Finset Real Base Filter Topology
noncomputable section

def gain (a : Word → ℝ) (N : ℕ) (p : Word → ℝ) : ℝ := ent (out N p) + ∑ x ∈ words N, p x * a x

structure Optimal (a : Word → ℝ) (N : ℕ) (p : Word → ℝ) : Prop where
  law : IsLaw N p
  max : ∀ p', IsLaw N p' → gain a N p' ≤ gain a N p

variable {a p p' : Word → ℝ} {N : ℕ} {x y : Word}

theorem exists_max (a : Word → ℝ) (N : ℕ) : ∃ p, Optimal a N p := by
  let s : Set (Word → ℝ) := Set.Icc 0 1 ∩ {p | ∑ x ∈ words N, p x = 1}
  have cpt : IsCompact s := isCompact_Icc.inter_right (isClosed_eq (by fun_prop) continuous_const)
  have key (p) (hp : IsLaw N p) : ∃ p' ∈ s, gain a N p' = gain a N p := by
    refine ⟨fun x => if x ∈ words N then p x else 0, ⟨⟨fun x => ?_, fun x => ?_⟩, ?_⟩, ?_⟩
    --> x : Word  ⊢ 0 x ≤ (fun x => if x ∈ words N then p x else 0) x
    · dsimp; split; /-> h✝ : x ∈ words N  ⊢ 0 ≤ p x -/ exacts [hp.1 _ ‹_›, le_rfl]
    --> x : Word  ⊢ (fun x => if x ∈ words N then p x else 0) x ≤ 1 x
    · dsimp; split; /-> h✝ : x ∈ words N  ⊢ p x ≤ 1 -/ exacts [hp.2 ▸ single_le_sum hp.1 ‹_›, zero_le_one]
    --> ⊢ (fun x => if x ∈ words N then p x else 0) ∈ {p | ∑ x ∈ words N, p x = 1}
    · simp [-mem_words, hp.2]
    --> ⊢ (gain a N fun x => if x ∈ words N then p x else 0) = gain a N p
    · unfold gain out; /-> ⊢ (ent fun y => ∑ x ∈ words N, (fun x => if x ∈ words N then p x else 0) x * Base.ker x y) + ∑ x ∈ words N, (fun x => if x ∈ words N then p x else 0) x * a x = (ent fun y => ∑ x ∈ words N, p x * Base.ker x y) + ∑ x ∈ words N, p x * a x -/ simp [-mem_words]
  obtain ⟨p, hp, -⟩ := key _ (isLaw_uniform N)
  --> p : Word → ℝ;  hp : p ∈ s
  obtain ⟨p, hp, mx⟩ := cpt.exists_isMaxOn ⟨p, hp⟩ (f := gain a N) <| by
    --> ⊢ ContinuousOn (gain a N) s
    unfold gain; simp only [ent_out, out]; /-> ⊢ ContinuousOn (fun p => ∑ y ∈ wordsLt (2 * N + 1), (∑ x ∈ words N, p x * Base.ker x y).negMulLog + ∑ x ∈ words N, p x * a x) s -/ exact Continuous.continuousOn (by fun_prop)
  --> hp✝ : p✝ ∈ s;  mx : IsMaxOn (gain a N) s p
  refine ⟨p, ⟨fun x _ => hp.1.1 x, hp.2⟩, fun q hq => ?_⟩
  --> q : Word → ℝ;  hq : IsLaw N q  ⊢ gain a N q ≤ gain a N p
  obtain ⟨q', hq', e⟩ := key q hq
  --> q' : Word → ℝ;  hq' : q' ∈ s;  e : gain a N q' = gain a N q
  exact e ▸ mx hq'

theorem gain_eq (a p : Word → ℝ) (N : ℕ) :
    gain a N p = ∑ x ∈ words N, p x * (a x - W (fun y => log (out N p y)) x) := by
  simp only [gain, ent_out, negMulLog, mul_sub, sum_sub_distrib, neg_mul, sum_neg_distrib, sum_out_mul]
  --> ⊢ -∑ x ∈ words N, p x * W (fun y => log (out N p y)) x + ∑ x ∈ words N, p x * a x = ∑ x ∈ words N, p x * a x - ∑ x ∈ words N, p x * W (fun y => log (out N p y)) x
  ring

theorem sum_out (hp : IsLaw N p) : ∑ y ∈ wordsLt (2 * N + 1), out N p y = 1 := by
  simpa [hp.2] using sum_out_mul N p fun _ => 1

theorem out_le_one (hp : IsLaw N p) (y : Word) : out N p y ≤ 1 := hp.sum_le fun x _ => ker_le_one x y

theorem gain_le (hp : IsLaw N p) (hp' : IsLaw N p') (ac : ∀ y, out N p' y = 0 → out N p y = 0) :
    gain a N p ≤ ∑ x ∈ words N, p x * (a x - W (fun y => log (out N p' y)) x) := by
  have : ent (out N p) ≤ ∑ y ∈ wordsLt (2 * N + 1), (out N p' y - out N p y - out N p y * log (out N p' y)) := by
    rw [ent_out]
    --> ⊢ ∑ y ∈ wordsLt (2 * N + 1), (out N p y).negMulLog ≤ …
    refine sum_le_sum fun y _ => ?_
    --> y : Word;  x✝ : y ∈ wordsLt (2 * N + 1)
    --> ⊢ (out N p y).negMulLog ≤ out N p' y - out N p y - out N p y * log (out N p' y)
    rcases (hp'.meas_out.1 y).eq_or_lt' with e | e
    --> e : out N p' y = 0
    · simp [e, ac y e]
    --> e : 0 < out N p' y
    · exact negMulLog_le (hp.meas_out.1 y) e
  simp only [gain, mul_sub, sum_sub_distrib, sum_out_mul, sum_out hp, sum_out hp'] at this ⊢
  --> this : ent (out N p) ≤ 1 - 1 - ∑ x ∈ words N, p x * W (fun y => log (out N p' y)) x
  --> ⊢ ent (out N p) + ∑ x ∈ words N, p x * a x ≤ ∑ x ∈ words N, p x * a x - ∑ x ∈ words N, p x * W (fun y => log (out N p' y)) x
  linarith

theorem exists_optimal (e : ∀ x, a x.reverse = a x) (N : ℕ) : ∃ p, Optimal a N p ∧ ∀ x, p x.reverse = p x := by
  obtain ⟨p, hp, mx⟩ := exists_max a N
  --> p : Word → ℝ;  hp : IsLaw N p;  mx : ∀ (p' : Word → ℝ), IsLaw N p' → gain a N p' ≤ gain a N p
  let r (x) := (p x + p x.reverse) / 2
  have s (f : Word → ℝ) : ∑ x ∈ words N, r x * f x = ∑ x ∈ words N, p x * ((f x + f x.reverse) / 2) := by
    simp only [r, div_mul_eq_mul_div, mul_div, ← sum_div, add_mul, mul_add, sum_add_distrib]
    --> ⊢ (∑ x ∈ words N, p x * f x + ∑ x ∈ words N, p (List.reverse x) * f x) / 2 = (∑ x ∈ words N, p x * f x + ∑ x ∈ words N, p x * f (List.reverse x)) / 2
    rw [← sum_words_reverse _ fun x => p x * f x.reverse]; /-> ⊢ … = (∑ x ∈ words N, p x * f x + ∑ w ∈ words N, p (List.reverse w) * f (List.reverse w).reverse) / 2 -/ simp
  have nn (x) (hx : x ∈ words N) : 0 ≤ p x ∧ p x / 2 ≤ r x := ⟨hp.1 x hx, by linear_combination hp.1 x.reverse (by simpa using hx) / 2⟩
  have law : IsLaw N r := ⟨fun x hx => by linear_combination (nn x hx).2 + (nn x hx).1 / 2, by simpa [hp.2] using s 1⟩
  refine ⟨r, ⟨law, fun q hq => (mx q hq).trans ((gain_le hp law fun y h => (hp.meas_out.1 y).antisymm' ?_).trans_eq ?_)⟩, by simp [r, add_comm]⟩
  --> q : Word → ℝ;  hq : IsLaw N q;  y : Word;  h : out N r y = 0  ⊢ out N p y ≤ 0
  · grw [← mul_zero 2, ← h, out, out, mul_sum]
    --> ⊢ ∑ x ∈ words N, p x * Base.ker x y ≤ ∑ i ∈ words N, 2 * (r i * Base.ker i y)
    exact sum_le_sum fun x hx => by have := ker_nonneg x y; /-> x : Word;  hx : x ∈ words N;  this : 0 ≤ Base.ker x y  ⊢ p x * Base.ker x y ≤ 2 * (r x * Base.ker x y) -/ linear_combination 2 * ker x y * (nn x hx).2
  --> q : Word → ℝ;  hq : IsLaw N q
  --> ⊢ ∑ x ∈ words N, p x * (a x - W (fun y => log (out N r y)) x) = gain a N r
  have this (y : Word) : out N r y.reverse = out N r y := by
    simp only [out, s, ker_reverse]; /-> ⊢ ∑ x ∈ words N, p x * ((Base.ker x (List.reverse y) + Base.ker x y) / 2) = ∑ x ∈ words N, p x * ((Base.ker x y + Base.ker (List.reverse x) y) / 2) -/ simp only [← ker_reverse (List.reverse _) y, List.reverse_reverse, add_comm]
  simp only [gain_eq, s, e, W_reverse, this, add_self_div_two]

theorem Optimal.mix (hp : Optimal a N p) (hx : x ∈ words N) : ∀ᶠ t in 𝓝[>] 0,
    (∀ y, (1 - t) * out N p y + t * ker x y ∈ Set.Icc (t * ker x y) 1) ∧
    a x - W (fun y => log ((1 - t) * out N p y + t * ker x y)) x ≤ gain a N p := by
  filter_upwards [Ioo_mem_nhdsGT one_pos] with t ⟨t0, t1⟩
  --> t : ℝ;  t0 : 0 < t;  t1 : t < 1
  rw [← sub_pos] at t1
  --> t1 : 0 < 1 - t
  let p' (z) := (1 - t) * p z + if z = x then t else 0
  have e (f : Word → ℝ) : ∑ z ∈ words N, p' z * f z = (1 - t) * ∑ z ∈ words N, p z * f z + t * f x := by
    simp [p', add_mul, sum_add_distrib, mul_sum, mul_assoc, hx]
  have law : IsLaw N p' :=
    ⟨fun z hz => by have := hp.1.1 z hz; positivity, by simpa [hp.1.2] using e 1⟩
  have o (y) : out N p' y = (1 - t) * out N p y + t * ker x y := e _
  have nn := hp.1.meas_out.1
  --> nn : ∀ (y : Word), 0 ≤ out N p y
  refine ⟨fun y => ⟨by nlinarith [nn y], o y ▸ out_le_one law y⟩, ?_⟩
  --> ⊢ a x - W (fun y => log ((1 - t) * out N p y + t * Base.ker x y)) x ≤ gain a N p
  have h1 := hp.2 p' law
  --> h1 : gain a N p' ≤ gain a N p
  have h2 := gain_le (a := a) hp.1 law fun y h => by nlinarith [o y, nn y, ker_nonneg x y]
  --> h2 : gain a N p ≤ ∑ x ∈ words N, p x * (a x - W (fun y => log (out N p' y)) x)
  rw [gain_eq a p', e] at h1
  --> h1 : (1 - t) * ∑ z ∈ words N, p z * (a z - W (fun y => log (out N p' y)) z) + t * (a x - W (fun y => log (out N p' y)) x) ≤ gain a N p
  simp only [← o]
  --> ⊢ a x - W (fun y => log (out N p' y)) x ≤ gain a N p
  nlinarith

theorem tendsto_mix (u v : ℝ) : Tendsto (fun t => (1 - t) * u + t * v) (𝓝[>] 0) (𝓝 u) :=
  (Continuous.tendsto' (by fun_prop) 0 u (by simp)).mono_left nhdsWithin_le_nhds

theorem Optimal.out_pos (hp : Optimal a N p) (hx : x ∈ words N) (r : Reach x y) : 0 < out N p y := by
  refine (exp_pos ((a x - gain a N p) / ker x y)).trans_le (ge_of_tendsto (tendsto_mix _ (ker x y)) ?_)
  --> ⊢ ∀ᶠ (c : ℝ) in 𝓝[>] 0, rexp ((a x - gain a N p) / Base.ker x y) ≤ (1 - c) * out N p y + c * Base.ker x y
  filter_upwards [hp.mix hx, self_mem_nhdsWithin] with t ⟨m, le⟩ (t0 : 0 < t)
  --> t : ℝ;  m : ∀ (y : Word), (1 - t) * out N p y + t * Base.ker x y ∈ Set.Icc (t * Base.ker x y) 1
  --> le : a x - W (fun y => log ((1 - t) * out N p y + t * Base.ker x y)) x ≤ gain a N p;  t0 : 0 < t
  --> ⊢ rexp ((a x - gain a N p) / Base.ker x y) ≤ (1 - t) * out N p y + t * Base.ker x y
  rw [← le_log_iff_exp_le ((mul_pos t0 r.ker_pos).trans_le (m y).1), div_le_iff₀' r.ker_pos, Base.ker,
    ← W_mul_const]
  --> ⊢ a x - gain a N p ≤ W (fun y_1 => (if y_1 = y then 1 else 0) * log ((1 - t) * out N p y + t * W (fun z => if z = y then 1 else 0) x)) x
  refine (sub_le_comm.1 le).trans (W_mono fun z s => ?_)
  --> z : Word;  s : Reach x z
  --> ⊢ log ((1 - t) * out N p z + t * Base.ker x z) ≤ (if z = y then 1 else 0) * …
  split
  --> h✝ : z = y
  --> ⊢ log ((1 - t) * out N p z + t * Base.ker x z) ≤ 1 * log ((1 - t) * out N p y + t * W (fun z => if z = y then 1 else 0) x)
  · simp [*, Base.ker]
  --> h✝ : ¬z = y
  --> ⊢ log ((1 - t) * out N p z + t * Base.ker x z) ≤ 0 * log ((1 - t) * out N p y + t * W (fun z => if z = y then 1 else 0) x)
  · simpa using log_nonpos ((mul_pos t0 s.ker_pos).le.trans (m z).1) (m z).2

theorem Optimal.kkt (hp : Optimal a N p) (hx : x ∈ words N) :
    a x - W (fun y => log (out N p y)) x ≤ gain a N p := by
  refine le_of_tendsto ?_ ((hp.mix hx).mono fun _ h => h.2)
  --> ⊢ Tendsto (fun x_1 => a x - W (fun y => log ((1 - x_1) * out N p y + x_1 * Base.ker x y)) x) (𝓝[>] 0) (𝓝 (a x - W (fun y => log (out N p y)) x))
  simp only [W_eq_sum_wordsLt (Nat.lt_succ_self _)]
  --> ⊢ Tendsto (fun x_1 => a x - ∑ y ∈ wordsLt (2 * List.length x).succ, Base.ker x y * …) (𝓝[>] 0) (𝓝 (a x - ∑ y ∈ wordsLt (2 * List.length x).succ, Base.ker x y * log (out N p y)))
  refine .const_sub _ (tendsto_finsetSum _ fun y _ => ?_)
  --> y : Word;  x✝ : y ∈ wordsLt (2 * List.length x).succ
  --> ⊢ Tendsto (fun x_1 => …) (𝓝[>] 0) (𝓝 (Base.ker x y * log (out N p y)))
  by_cases r : Reach x y
  --> r : Reach x y
  · exact ((tendsto_mix _ _).log (hp.out_pos hx r).ne').const_mul _
  --> r : ¬Reach x y
  · simp [ker_eq_zero r]

theorem Optimal.kkt_ge (hp : Optimal a N p) (hx : x ∈ words N) (pos : 0 < p x) :
    gain a N p ≤ a x - W (fun y => log (out N p y)) x := by
  by_contra! h
  --> h : a x - W (fun y => log (out N p y)) x < gain a N p  ⊢ False
  have := sum_lt_sum (fun x hx => mul_le_mul_of_nonneg_left (hp.kkt hx) (hp.1.1 x hx))
    ⟨x, hx, mul_lt_mul_of_pos_left h pos⟩
  --> this : ∑ i ∈ words N, p i * (a i - W (fun y => log (out N p y)) i) < ∑ i ∈ words N, p i * gain a N p
  simp [← gain_eq, ← sum_mul, hp.1.2] at this

end
end Master
end

section -- Master.Cut
/-! The entropy of the output position of a cut is at most that of a Gaussian. -/

namespace Master
open Finset Real Base
noncomputable section

theorem sum_gauss_le {v : ℝ} (hv : 0 < v) (m : ℝ) (n : ℕ) :
    ∑ j ∈ range n, exp (-((j - m) ^ 2 + 1 / 12) / (2 * v)) ≤ √(2 * π * v) := by
  have b0 : 0 < (2 * v)⁻¹ := by positivity
  rw [show 2 * π * v = π / (2 * v)⁻¹ by field_simp, ← integral_gaussian]
  --> ⊢ ∑ j ∈ range n, rexp (-((↑j - m) ^ 2 + 1 / 12) / (2 * v)) ≤ ∫ (x : ℝ), rexp (-(2 * v)⁻¹ * x ^ 2)
  simp only [div_eq_mul_inv _ (2 * v)]
  --> ⊢ ∑ x ∈ range n, rexp (-((↑x - m) ^ 2 + 1 / 12) * (2 * v)⁻¹) ≤ ∫ (x : ℝ), rexp (-(2 * v)⁻¹ * x ^ 2)
  generalize (2 * v)⁻¹ = b at b0
  --> b : ℝ;  b0 : 0 < b
  --> ⊢ ∑ x ∈ range n, rexp (-((↑x - m) ^ 2 + 1 / 12) * b) ≤ ∫ (x : ℝ), rexp (-b * x ^ 2)
  have one (c : ℝ) : exp (-(c ^ 2 + 1 / 12) * b) ≤ ∫ t in c - 1 / 2..c + 1 / 2, exp (-b * t ^ 2) := by
    refine le_trans ?_ (intervalIntegral.integral_mono (by linarith)
      (f := fun t => exp (-(c ^ 2 + 1 / 12) * b) * (((c ^ 2 + 1 / 12) * b + 1) - b * t ^ 2))
      (Continuous.intervalIntegrable (by fun_prop) ..) (Continuous.intervalIntegrable (by fun_prop) ..) fun t => ?_)
    --> ⊢ rexp (-(c ^ 2 + 1 / 12) * b) ≤ ∫ (u : ℝ) in c - 1 / 2..c + 1 / 2, rexp (-(c ^ 2 + 1 / 12) * b) * ((c ^ 2 + 1 / 12) * b + 1 - b * u ^ 2)
    · rw [intervalIntegral.integral_const_mul, le_mul_iff_one_le_right (exp_pos _),
        intervalIntegral.integral_sub (by simp) (Continuous.intervalIntegrable (by fun_prop) ..)]
      --> ⊢ 1 ≤ (∫ (x : ℝ) in c - 1 / 2..c + 1 / 2, (c ^ 2 + 1 / 12) * b + 1) - ∫ (x : ℝ) in c - 1 / 2..c + 1 / 2, b * x ^ 2
      simp; /-> ⊢ 1 ≤ (c ^ 2 + 12⁻¹) * ((2⁻¹ + 2⁻¹) * b) + (2⁻¹ + 2⁻¹) - b * (((c + 2⁻¹) ^ 3 - (c - 2⁻¹) ^ 3) / (2 + 1)) -/ linarith
    --> t : ℝ
    --> ⊢ (fun t => rexp (-(c ^ 2 + 1 / 12) * b) * ((c ^ 2 + 1 / 12) * b + 1 - b * t ^ 2)) t ≤ rexp (-b * t ^ 2)
    · dsimp only
      --> ⊢ rexp (-(c ^ 2 + 1 / 12) * b) * ((c ^ 2 + 1 / 12) * b + 1 - b * t ^ 2) ≤ rexp (-b * t ^ 2)
      grw [add_sub_right_comm, add_one_le_exp, ← exp_add]
      --> ⊢ rexp (-(c ^ 2 + 1 / 12) * b + ((c ^ 2 + 1 / 12) * b - b * t ^ 2)) ≤ rexp (-b * t ^ 2)
      gcongr exp ?_; /-> ⊢ -(c ^ 2 + 1 / 12) * b + ((c ^ 2 + 1 / 12) * b - b * t ^ 2) ≤ -b * t ^ 2 -/ linarith
  have := intervalIntegral.sum_integral_adjacent_intervals (a := fun j => j - m - 1 / 2) (n := n)
    (f := fun t => exp (-b * t ^ 2)) (μ := MeasureTheory.volume) fun _ _ => Continuous.intervalIntegrable (by fun_prop) ..
  --> this : ∑ k ∈ range n, ∫ (x : ℝ) in ↑k - m - 1 / 2..↑(k + 1) - m - 1 / 2, rexp (-b * x ^ 2) = ∫ (x : ℝ) in ↑0 - m - 1 / 2..↑n - m - 1 / 2, rexp (-b * x ^ 2)
  refine (sum_le_sum fun (j : ℕ) _ => (one (j - m)).trans_eq ?_).trans (this.trans_le ?_)
  --> j : ℕ;  x✝ : j ∈ range n
  --> ⊢ ∫ (t : ℝ) in ↑j - m - 1 / 2..↑j - m + 1 / 2, rexp (-b * t ^ 2) = ∫ (x : ℝ) in ↑j - m - 1 / 2..↑(j + 1) - m - 1 / 2, rexp (-b * x ^ 2)
  · congr 1; push_cast; /-> ⊢ ↑j - m + 1 / 2 = ↑j + 1 - m - 1 / 2 -/ ring
  --> ⊢ ∫ (x : ℝ) in ↑0 - m - 1 / 2..↑n - m - 1 / 2, rexp (-b * x ^ 2) ≤ ∫ (x : ℝ), rexp (-b * x ^ 2)
  · rw [intervalIntegral.integral_of_le (by simp)]
    --> ⊢ ∫ (x : ℝ) in Set.Ioc (↑0 - m - 1 / 2) (↑n - m - 1 / 2), rexp (-b * x ^ 2) ∂MeasureTheory.volume ≤ ∫ (x : ℝ), rexp (-b * x ^ 2)
    exact MeasureTheory.setIntegral_le_integral (integrable_exp_neg_mul_sq b0) (.of_forall fun _ => exp_nonneg _)

theorem W_div_ker_le {F : Word → ℝ} (hF : ∀ a, 0 ≤ F a) {u : Word} {M : ℕ} (hM : 2 * u.length < M) :
    W (fun a => F a / ker u a) u ≤ ∑ a ∈ wordsLt M, F a := by
  rw [W_eq_sum_wordsLt hM]
  --> ⊢ ∑ y ∈ wordsLt M, ker u y * (F y / ker u y) ≤ ∑ a ∈ wordsLt M, F a
  refine sum_le_sum fun a _ => ?_
  --> a : Word;  x✝ : a ∈ wordsLt M  ⊢ ker u a * (F a / ker u a) ≤ F a
  rw [mul_div_left_comm]
  --> ⊢ F a * (ker u a / ker u a) ≤ F a
  exact mul_le_of_le_one_right (hF a) (div_self_le_one _)

theorem sum_le_of_inj {ι κ : Type*} {s : Finset ι} {t : Finset κ} {f : ι → ℝ} {g : κ → ℝ} (e : ι → κ)
    (inj : Set.InjOn e s) (le : ∀ i ∈ s, e i ∈ t ∧ f i ≤ g (e i)) (nn : ∀ k ∈ t, 0 ≤ g k) :
    ∑ i ∈ s, f i ≤ ∑ k ∈ t, g k := by
  classical
  grw [sum_le_sum fun i hi => (le i hi).2, ← sum_image inj]
  --> ⊢ ∑ x ∈ image e s, g x ≤ ∑ k ∈ t, g k
  exact sum_le_sum_of_subset_of_nonneg (image_subset_iff.2 fun i hi => (le i hi).1) fun k hk _ => nn k hk

/-- Each output is counted once for each position. -/
theorem sum_ker_mul_le {ι : Type*} {s : Finset ι} (y : ι → Word) (j : ι → ℕ) (le : ∀ i, j i ≤ (y i).length)
    (inj : ∀ i ∈ s, ∀ k ∈ s, y i = y k → j i = j k → i = k) {F : Word → ℕ → ℝ} (hF : ∀ y j, 0 ≤ F y j) (x : Word) :
    ∑ i ∈ s, ker x (y i) * F (y i) (j i) ≤ W (fun y => ∑ j ∈ range (y.length + 1), F y j) x := by
  simp only [ker, ← W_mul_const, ← W_sum]
  --> ⊢ W (fun y_1 => ∑ i ∈ s, (if y_1 = y i then 1 else 0) * F (y i) (j i)) x ≤ …
  refine W_mono fun z _ => ?_
  --> z : Word;  x✝ : Reach x z
  --> ⊢ ∑ i ∈ s, (if z = y i then 1 else 0) * F (y i) (j i) ≤ ∑ j ∈ range (List.length z + 1), F z j
  simp only [ite_mul, one_mul, zero_mul, ← sum_filter]
  --> ⊢ ∑ a ∈ s with z = y a, F (y a) (j a) ≤ ∑ j ∈ range (List.length z + 1), F z j
  refine sum_le_of_inj j (fun i hi k hk => ?_) ?_ fun _ _ => hF ..
  --> i : ι;  hi : i ∈ ↑({a ∈ s | z = y a});  k : ι;  hk : k ∈ ↑({a ∈ s | z = y a})  ⊢ j i = j k → i = k
  · rw [mem_coe, mem_filter] at hi hk
    --> hi : i ∈ s ∧ z = y i;  hk : k ∈ s ∧ z = y k
    exact inj i hi.1 k hk.1 (hi.2 ▸ hk.2)
  --> ⊢ ∀ i ∈ {a ∈ s | z = y a}, j i ∈ range (List.length z + 1) ∧ F (y i) (j i) ≤ F z (j i)
  · simp +contextual [le]

theorem amb_append_le (u v : Word) {s : ℝ} (hs : 7 / 256 * (u.length + v.length) + 1 / 12 ≤ s) :
    amb (u ++ v) ≤ amb u + amb v + (log √(2 * π * s) + 1 / 2) := by
  have s0 : 0 < s := hs.trans_lt' (by positivity)
  have z0 : 0 < √(2 * π * s) := by positivity
  let r (y : Word) (j : ℕ) :=
    exp (-((j - (y.length / 2 + 9 / 16 * (u.length - v.length))) ^ 2 + 1 / 12) / (2 * s)) / √(2 * π * s)
  have r0 (y j) : 0 < r y j := by positivity
  have nn (y j) := mul_nonneg (ker_nonneg (u ++ v) y) (r0 y j).le
  --> nn : ∀ (y : Word) (j : ℕ), 0 ≤ ker (u ++ v) y * r y j
  have h1 : W (fun a => W (fun b => ker (u ++ v) (a ++ b) * r (a ++ b) a.length / ker v b) v / ker u a) u ≤ 1 := by
    refine (W_div_ker_le (fun a => le_W fun b _ => div_nonneg (nn ..) (ker_nonneg ..)) (lt_add_one _)).trans ?_
    --> ⊢ ∑ a ∈ wordsLt (2 * List.length u + 1), … ≤ 1
    refine (sum_le_sum fun a _ => W_div_ker_le (fun b => nn ..) (lt_add_one _)).trans ?_
    --> ⊢ ∑ i ∈ wordsLt (2 * List.length u + 1), ∑ a ∈ wordsLt (2 * List.length v + 1), ker (u ++ v) (i ++ a) * r (i ++ a) (List.length i) ≤ 1
    rw [← sum_product']
    --> ⊢ ∑ x ∈ wordsLt (2 * List.length u + 1) ×ˢ wordsLt (2 * List.length v + 1), ker (u ++ v) (x.1 ++ x.2) * r (x.1 ++ x.2) (List.length x.1) ≤ 1
    refine (sum_ker_mul_le (fun i : Word × Word => i.1 ++ i.2) (·.1.length) (by simp)
      (fun i _ k _ a b => Prod.ext_iff.2 (List.append_inj a b)) (fun y j => (r0 y j).le) _).trans (W_le fun y _ => ?_)
    --> y : Word;  x✝ : Reach (u ++ v) y  ⊢ ∑ j ∈ range (List.length y + 1), r y j ≤ 1
    rw [← sum_div, div_le_one z0]
    --> ⊢ ∑ i ∈ range (List.length y + 1), rexp (-((↑i - (↑(List.length y) / 2 + 9 / 16 * (↑(List.length u) - ↑(List.length v)))) ^ 2 + 1 / 12) / (2 * s)) ≤ √(2 * π * s)
    exact sum_gauss_le s0 ..
  have h2 := W_mono (x := u) fun a ra => W_mono (x := v) fun b rb =>
    show log (ker (u ++ v) (a ++ b)) - log (ker u a) - log (ker v b) - log √(2 * π * s) + 1 -
      ((a.length + -(9 / 8 * u.length)) ^ 2 + (b.length + -(9 / 8 * v.length)) ^ 2 + 1 / 3
        - 2 * (a.length - 9 / 8 * u.length) * (b.length - 9 / 8 * v.length)) / (8 * s) ≤
      ker (u ++ v) (a ++ b) * r (a ++ b) a.length / ker v b / ker u a by
    have := ra.ker_pos
    --> this : 0 < ker u a
    have := rb.ker_pos
    --> this : 0 < ker v b
    have := (ra.append rb).ker_pos
    --> this : 0 < ker (u ++ v) (a ++ b)
    have := log_le_sub_one_of_pos (x := ker (u ++ v) (a ++ b) * r (a ++ b) a.length / ker v b / ker u a)
      (by positivity)
    --> this : log (ker (u ++ v) (a ++ b) * r (a ++ b) (List.length a) / ker v b / ker u a) ≤ ker (u ++ v) (a ++ b) * r (a ++ b) (List.length a) / ker v b / ker u a - 1
    refine (le_sub_iff_add_le.1 this).trans_eq' ?_
    --> ⊢ log (… / ker u a) + 1 = log (ker (u ++ v) (a ++ b)) - log (ker u a) - log (ker v b) - log √(2 * π * s) + 1 - ((↑(List.length a) + -(9 / 8 * ↑(List.length u))) ^ 2 + (↑(List.length b) + -(9 / 8 * ↑(List.length v))) ^ 2 + 1 / 3 - 2 * (↑(List.length a) - 9 / 8 * ↑(List.length u)) * (↑(List.length b) - 9 / 8 * ↑(List.length v))) / (8 * s)
    simp (disch := positivity) only [r, log_div, log_mul, log_exp, List.length_append, Nat.cast_add]
    --> ⊢ log (ker (u ++ v) (a ++ b)) + (-((↑(List.length a) - ((↑(List.length a) + ↑(List.length b)) / 2 + 9 / 16 * (↑(List.length u) - ↑(List.length v)))) ^ 2 + 1 / 12) / (2 * s) - log √(2 * π * s)) - log (ker v b) - log (ker u a) + 1 = …
    ring
  simp only [W_sub, W_add, W_div_const, W_const, W_const_mul, W_length, W_length_sq, sub_self, mul_zero,
    add_neg_cancel, ← W_append fun y => log (ker (u ++ v) y)] at h2
  --> h2 : W (fun y => log (ker (u ++ v) y)) (u ++ v) - W (fun y => log (ker u y)) u - W (fun y => log (ker v y)) v - log √(2 * π * s) + 1 - (0 ^ 2 + 7 / 64 * ↑(List.length u) + (0 ^ 2 + 7 / 64 * ↑(List.length v)) + 1 / 3 - 0) / (8 * s) ≤ W (fun a => W (fun y => ker (u ++ v) (a ++ y) * r (a ++ y) (List.length a) / ker v y) v / ker u a) u
  have e (x) : W (fun y => log (ker x y)) x = amb x - x.length * HZ := by
    rw [← neg_sub, ← condEnt_eq, condEnt, W_neg, neg_neg]
  simp only [e, List.length_append, Nat.cast_add] at h2
  --> h2 : amb (u ++ v) - (↑(List.length u) + ↑(List.length v)) * HZ - (amb u - ↑(List.length u) * HZ) - (amb v - ↑(List.length v) * HZ) - log √(2 * π * s) + 1 - … ≤ …
  have : (0 ^ 2 + 7 / 64 * u.length + (0 ^ 2 + 7 / 64 * v.length) + 1 / 3 - 0) / (8 * s) ≤ 1 / 2 := by
    rw [div_le_iff₀ (by positivity)]; /-> ⊢ 0 ^ 2 + 7 / 64 * ↑(List.length u) + (0 ^ 2 + 7 / 64 * ↑(List.length v)) + 1 / 3 - 0 ≤ 1 / 2 * (8 * s) -/ linarith
  linarith

end
end Master
end

section -- Master.Pin
/-! Locating a cut by the midpoint of two pins. Cuts that are `Δ` apart share one output position. -/

namespace Master
open Finset Real Base
noncomputable section

def pin (y : Word) (Φ : ℝ → ℝ) (l x r : Word) (t : ℝ) : ℝ :=
  W (fun a => W (fun b => W (fun c => if a ++ (b ++ c) = y then Φ (a.length - c.length + t) else 0) r) x) l

variable {y l x r l' x' r' u v : Word} {Φ : ℝ → ℝ} {t t' : ℝ}

theorem pin_nonneg (h : ∀ t, 0 ≤ Φ t) : 0 ≤ pin y Φ l x r t :=
  le_W fun _ _ => le_W fun _ _ => le_W fun _ _ => ite_nonneg (h _) le_rfl

theorem pin_le (h : ∀ t, Φ t ≤ 1) : pin y Φ l x r t ≤ ker (l ++ (x ++ r)) y := by
  simp only [ker, W_append]
  --> ⊢ pin y Φ l x r t ≤ W (fun a => W (fun a_1 => W (fun b => if a ++ (a_1 ++ b) = y then 1 else 0) r) x) l
  exact W_mono fun _ _ => W_mono fun _ _ => W_mono fun _ _ => by split <;> simp [h]

theorem pin_sub (d : ℝ) : pin y (fun t => Φ (t + d) - Φ (t - d)) l x r t = pin y Φ l x r (t + d) - pin y Φ l x r (t - d) := by
  simp only [pin, ← W_sub, ite_sub_ite, sub_zero, add_assoc, add_sub_assoc]

theorem pin_mono (h : Monotone Φ) (e : l ++ (x ++ r) = l' ++ (x' ++ r')) (hl : l.length ≤ l'.length)
    (hr : r'.length ≤ r.length) (ht : l.length - r.length + t ≤ l'.length - r'.length + t') :
    pin y Φ l x r t ≤ pin y Φ l' x' r' t' := by
  obtain ⟨u, rfl⟩ := List.prefix_of_prefix_length_le ⟨_, e⟩ ⟨_, rfl⟩ hl
  --> u : List Bool;  e : l ++ (x ++ r) = l ++ u ++ (x' ++ r');  hl : List.length l ≤ (l ++ u).length
  --> ht : ↑(List.length l) - ↑(List.length r) + t ≤ ↑(l ++ u).length - ↑(List.length r') + t'
  --> ⊢ pin y Φ l x r t ≤ pin y Φ (l ++ u) x' r' t'
  obtain ⟨v, rfl⟩ := List.suffix_of_suffix_length_le ⟨_, List.append_assoc ..⟩ ⟨_, (List.append_assoc ..).trans e⟩ hr
  --> v : List Bool;  hr : List.length r' ≤ (v ++ r').length
  --> e : l ++ (x ++ (v ++ r')) = l ++ u ++ (x' ++ r')
  --> ht : ↑(List.length l) - ↑(v ++ r').length + t ≤ ↑(l ++ u).length - ↑(List.length r') + t'
  --> ⊢ pin y Φ l x (v ++ r') t ≤ pin y Φ (l ++ u) x' r' t'
  simp only [List.length_append, Nat.cast_add] at ht
  --> ht : ↑(List.length l) - (↑v.length + ↑(List.length r')) + t ≤ ↑(List.length l) + ↑u.length - ↑(List.length r') + t'
  trans pin y Φ l (x ++ v) r' (t - v.length)
  on_goal 2 => rw [show x ++ v = u ++ x' from List.append_cancel_right (bs := r') (by simpa only [List.append_assoc, List.append_right_inj] using e)]
  --> ⊢ pin y Φ l x (v ++ r') t ≤ pin y Φ l (x ++ v) r' (t - ↑v.length)
  all_goals
    simp only [pin, W_append, List.append_assoc, List.length_append, Nat.cast_add]
    refine W_mono fun _ _ => W_mono fun _ a => W_mono fun _ b => W_mono fun _ _ => ?_
    split; swap; rfl
    exact h (by linarith [Nat.cast_le (α := ℝ).2 a.length.1, Nat.cast_le (α := ℝ).2 b.length.1])

theorem W_pos {f : Word → ℝ} (nn : ∀ y, 0 ≤ f y) (r : Reach x y) (h : 0 < f y) : 0 < W f x := by
  rw [W_eq_sum_wordsLt (lt_add_one _)]
  --> ⊢ 0 < ∑ y ∈ wordsLt (2 * List.length x + 1), ker x y * f y
  exact sum_pos' (fun _ _ => mul_nonneg (ker_nonneg ..) (nn _)) ⟨y, by simpa using r.length.2, mul_pos r.ker_pos h⟩

def pinned (Φ : ℝ → ℝ) (l x r a b : Word) : ℝ := pin (a ++ b) Φ l x r (b.length - a.length)

theorem pinned_pos (nn : ∀ t, 0 ≤ Φ t) (pos : ∀ a b, Reach u a → Reach v b → 0 < Φ (b.length - a.length)) {a b : Word}
    (ra : Reach (l ++ u) a) (rb : Reach (v ++ r) b) : 0 < pinned Φ l (u ++ v) r a b := by
  have split {u v y} (r : Reach (u ++ v) y) : ∃ a b, Reach u a ∧ Reach v b ∧ a ++ b = y := by
    by_contra! h
    --> h : ∀ (a b : Word), Reach u a → Reach v b → a ++ b ≠ y  ⊢ False
    exact r.ker_pos.not_ge ((W_append ..).trans_le (W_le fun a ra => W_le fun b rb => (if_neg (h a b ra rb)).le))
  replace ra := split ra; replace rb := split rb
  --> ra : ∃ a_1 b, Reach l a_1 ∧ Reach u b ∧ a_1 ++ b = a
  --> rb : ∃ a b_1, Reach v a ∧ Reach r b_1 ∧ a ++ b_1 = b
  obtain ⟨a, c, ra, rc, rfl⟩ := ra
  --> c : Word;  ra : Reach l a;  rc : Reach u c  ⊢ 0 < pinned Φ l (u ++ v) r (a ++ c) b
  obtain ⟨d, b, rd, rb, rfl⟩ := rb
  --> d : Word;  rd : Reach v d;  rb : Reach r b  ⊢ 0 < pinned Φ l (u ++ v) r (a ++ c) (d ++ b)
  refine W_pos (fun _ => le_W fun _ _ => le_W fun _ _ => ite_nonneg (nn _) le_rfl) ra <|
    W_pos (fun _ => le_W fun _ _ => ite_nonneg (nn _) le_rfl) (rc.append rd) <| W_pos (fun _ => ite_nonneg (nn _) le_rfl) rb ?_
  --> ⊢ 0 < if a ++ (c ++ d ++ b) = a ++ c ++ (d ++ b) then Φ (↑(List.length a) - ↑(List.length b) + (↑(List.length (d ++ b)) - ↑(List.length (a ++ c)))) else 0
  rw [if_pos (by simp)]
  --> ⊢ 0 < Φ (↑(List.length a) - ↑(List.length b) + (↑(List.length (d ++ b)) - ↑(List.length (a ++ c))))
  convert pos c d rc rd using 2
  --> ⊢ ↑(List.length a) - ↑(List.length b) + … = ↑(List.length d) - ↑(List.length c)
  simp; /-> ⊢ ↑(List.length a) - ↑(List.length b) + (↑(List.length d) + ↑(List.length b) - (↑(List.length a) + ↑(List.length c))) = ↑(List.length d) - ↑(List.length c) -/ ring

theorem W_W_div_le {F : Word → Word → ℝ} (nn : ∀ a b, 0 ≤ F a b) {M N : ℕ} (hM : 2 * u.length < M) (hN : 2 * v.length < N) :
    W (fun a => W (fun b => F a b / ker v b / ker u a) v) u ≤ ∑ i ∈ wordsLt M ×ˢ wordsLt N, F i.1 i.2 := by
  simp only [sum_product, W_div_const]
  --> ⊢ W (fun a => W (fun y => F a y / ker v y) v / ker u a) u ≤ ∑ x ∈ wordsLt M, ∑ x_1 ∈ wordsLt N, F x x_1
  exact (W_div_ker_le (fun a => le_W fun b _ => div_nonneg (nn ..) (ker_nonneg ..)) hM).trans
    (sum_le_sum fun a _ => W_div_ker_le (nn a) hN)

theorem pinned_dual (nn : ∀ t, 0 ≤ Φ t) {T : Word → Word → ℝ} (T0 : ∀ a b, 0 ≤ T a b) :
    W (fun a => W (fun c => W (fun d => W (fun b =>
      ker (u ++ v) (c ++ d) * (Φ (d.length - c.length) * T (a ++ c) (d ++ b))) r / ker v d / ker u c) v) u) l ≤
    ∑ i ∈ wordsLt (2 * (l ++ u).length + 1) ×ˢ wordsLt (2 * (v ++ r).length + 1), pinned Φ l (u ++ v) r i.1 i.2 * T i.1 i.2 := by
  simp only [pinned, pin, ← W_mul_const, ← W_sum]
  --> ⊢ … ≤ W (fun y => W (fun y_1 => W (fun y_2 => ∑ i ∈ …, (if y ++ (y_1 ++ y_2) = i.1 ++ i.2 then Φ (↑(List.length y) - ↑(List.length y_2) + (↑(List.length i.2) - ↑(List.length i.1))) else 0) * T i.1 i.2) r) (u ++ v)) l
  refine W_mono fun a ra => (W_W_div_le (fun _ _ => le_W fun _ _ => mul_nonneg (ker_nonneg ..) (mul_nonneg (nn _) (T0 ..)))
    (lt_add_one _) (lt_add_one _)).trans ?_
  --> a : Word;  ra : Reach l a  ⊢ (long)
  simp only [ker, ← W_mul_const, ← W_sum]
  rw [W_comm]
  refine W_mono fun y _ => W_mono fun b rb => sum_le_of_inj (fun i => (a ++ i.1, i.2 ++ b))
    (by simp +contextual [Set.InjOn]) (fun i hi => ⟨?_, le_of_eq ?_⟩) fun _ _ => mul_nonneg (ite_nonneg (nn _) le_rfl) (T0 ..)
  --> y : Word;  x✝ : Reach (u ++ v) y;  b : Word;  rb : Reach r b;  i : Word × Word
  --> hi : i ∈ wordsLt (2 * List.length u + 1) ×ˢ wordsLt (2 * List.length v + 1)
  --> ⊢ (a ++ i.1, i.2 ++ b) ∈ wordsLt (2 * List.length (l ++ u) + 1) ×ˢ wordsLt (2 * List.length (v ++ r) + 1)
  · have := ra.length; have := rb.length; simp at hi ⊢; /-> this✝ : List.length l ≤ List.length a ∧ List.length a ≤ 2 * List.length l;  this : List.length r ≤ List.length b ∧ List.length b ≤ 2 * List.length r;  hi : List.length i.1 ≤ 2 * List.length u ∧ List.length i.2 ≤ 2 * List.length v  ⊢ List.length a + List.length i.1 ≤ 2 * (List.length l + List.length u) ∧ List.length i.2 + List.length b ≤ 2 * (List.length v + List.length r) -/ omega
  --> y : Word;  x✝ : Reach (u ++ v) y;  b : Word;  rb : Reach r b;  i : Word × Word
  --> hi : i ∈ wordsLt (2 * List.length u + 1) ×ˢ wordsLt (2 * List.length v + 1)
  --> ⊢ (if y = i.1 ++ i.2 then 1 else 0) * (Φ … * T (a ++ i.1) (i.2 ++ b)) = (if a ++ (y ++ b) = (a ++ i.1, i.2 ++ b).1 ++ (a ++ i.1, i.2 ++ b).2 then Φ (↑(List.length a) - ↑(List.length b) + (↑(List.length (a ++ i.1, i.2 ++ b).2) - ↑(List.length (a ++ i.1, i.2 ++ b).1))) else 0) * T (a ++ i.1, i.2 ++ b).1 (a ++ i.1, i.2 ++ b).2
  · simp; simp [← List.append_assoc]; /-> ⊢ (if y = i.1 ++ i.2 then … * T (a ++ i.1) (i.2 ++ b) else 0) = if y = i.1 ++ i.2 then Φ (↑(List.length a) - ↑(List.length b) + (↑(List.length i.2) + ↑(List.length b) - (↑(List.length a) + ↑(List.length i.1)))) * T (a ++ i.1) (i.2 ++ b) else 0 -/ ring_nf

theorem le_log_pinned (nn : ∀ t, 0 ≤ Φ t) (pos : ∀ a b, Reach u a → Reach v b → 0 < Φ (b.length - a.length)) (l r : Word) :
    W (fun a => W (fun b => log (Φ (b.length - a.length))) v) u + amb (u ++ v) - amb u - amb v - condEnt (l ++ u) - condEnt (v ++ r)
      ≤ W (fun a => W (fun b => log (pinned Φ l (u ++ v) r a b)) (v ++ r)) (l ++ u) := by
  have k0 (a b) := mul_nonneg (ker_nonneg (l ++ u) a) (ker_nonneg (v ++ r) b)
  --> k0 : ∀ (a b : Word), 0 ≤ ker (l ++ u) a * ker (v ++ r) b
  have h1 := (pinned_dual (l := l) (u := u) (v := v) (r := r) nn fun a b =>
    div_nonneg (b := pinned Φ l (u ++ v) r a b) (k0 a b) (pin_nonneg nn)).trans
    (sum_le_sum fun i _ => (mul_div_left_comm ..).trans_le (mul_le_of_le_one_right (k0 ..) (div_self_le_one _)))
  --> h1 : W (fun a => W (fun c => W (fun d => W (fun b => ker (u ++ v) (c ++ d) * (Φ (↑(List.length d) - ↑(List.length c)) * (ker (l ++ u) (a ++ c) * ker (v ++ r) (d ++ b) / pinned Φ l (u ++ v) r (a ++ c) (d ++ b)))) r / ker v d / ker u c) v) u) l ≤ ∑ i ∈ wordsLt (2 * List.length (l ++ u) + 1) ×ˢ wordsLt (2 * List.length (v ++ r) + 1), ker (l ++ u) i.1 * ker (v ++ r) i.2
  simp only [sum_product, ← sum_mul_sum] at h1
  --> h1 : … ≤ (∑ i ∈ …, ker (l ++ u) i) * ∑ j ∈ …, ker (v ++ r) j
  replace h1 := h1.trans (mul_le_one₀ (sum_ker_le_one ..) (sum_nonneg fun _ _ => ker_nonneg ..) (sum_ker_le_one ..))
  --> h1 : W (fun a => W (fun c => W (fun d => W (fun b => ker (u ++ v) (c ++ d) * (Φ (↑(List.length d) - ↑(List.length c)) * (ker (l ++ u) (a ++ c) * ker (v ++ r) (d ++ b) / pinned Φ l (u ++ v) r (a ++ c) (d ++ b)))) r / ker v d / ker u c) v) u) l ≤ 1
  simp only [← W_div_const] at h1
  --> h1 : W (fun a => W (fun c => W (fun d => W (fun y => ker (u ++ v) (c ++ d) * (… * (ker (l ++ u) (a ++ c) * ker (v ++ r) (d ++ y) / pinned Φ l (u ++ v) r (a ++ c) (d ++ y))) / ker v d / ker u c) r) v) u) l ≤ 1
  have h2 := h1.trans' <| W_mono fun a ra => W_mono fun c rc => W_mono fun d rd => W_mono fun b rb =>
    show log (ker (u ++ v) (c ++ d)) + log (Φ (d.length - c.length)) + log (ker (l ++ u) (a ++ c)) + log (ker (v ++ r) (d ++ b))
      - log (pinned Φ l (u ++ v) r (a ++ c) (d ++ b)) - log (ker v d) - log (ker u c) + 1 ≤ _ by
    have := rc.ker_pos; have := rd.ker_pos; have := (rc.append rd).ker_pos; have := (ra.append rc).ker_pos
    --> this✝² : 0 < ker u c;  this✝¹ : 0 < ker v d;  this✝ : 0 < ker (u ++ v) (c ++ d)
    --> this : 0 < ker (l ++ u) (a ++ c)
    have := (rd.append rb).ker_pos; have := pos c d rc rd; have := pinned_pos nn pos (ra.append rc) (rd.append rb)
    --> this✝¹ : 0 < ker (v ++ r) (d ++ b);  this✝ : 0 < Φ (↑(List.length d) - ↑(List.length c))
    --> this : 0 < pinned Φ l (u ++ v) r (a ++ c) (d ++ b)
    refine le_sub_iff_add_le.1 ((log_le_sub_one_of_pos (by positivity)).trans_eq' ?_)
    --> ⊢ log (… / ker u c) = log (ker (u ++ v) (c ++ d)) + log (Φ (↑(List.length d) - ↑(List.length c))) + log (ker (l ++ u) (a ++ c)) + log (ker (v ++ r) (d ++ b)) - log (pinned Φ l (u ++ v) r (a ++ c) (d ++ b)) - log (ker v d) - log (ker u c)
    simp (disch := positivity) only [log_div, log_mul]; /-> ⊢ log (ker (u ++ v) (c ++ d)) + (… + (log (ker (l ++ u) (a ++ c)) + log (ker (v ++ r) (d ++ b)) - …)) - log (ker v d) - log (ker u c) = log (ker (u ++ v) (c ++ d)) + log (Φ (↑(List.length d) - ↑(List.length c))) + log (ker (l ++ u) (a ++ c)) + log (ker (v ++ r) (d ++ b)) - log (pinned Φ l (u ++ v) r (a ++ c) (d ++ b)) - log (ker v d) - log (ker u c) -/ ring
  --> h2 : W (fun a => W (fun c => W (fun d => W (fun b => log (ker (u ++ v) (c ++ d)) + log (Φ (↑(List.length d) - ↑(List.length c))) + log (ker (l ++ u) (a ++ c)) + log (ker (v ++ r) (d ++ b)) - log (pinned Φ l (u ++ v) r (a ++ c) (d ++ b)) - log (ker v d) - log (ker u c) + 1) r) v) u) l ≤ 1
  have e (u v) := condEnt_eq (u ++ v)
  --> e : ∀ (u v : Word), condEnt (u ++ v) = ↑(List.length (u ++ v)) * HZ - amb (u ++ v)
  have := e u v; have := condEnt_eq u; have := condEnt_eq v
  --> this✝¹ : condEnt (u ++ v) = ↑(List.length (u ++ v)) * HZ - amb (u ++ v)
  --> this✝ : condEnt u = ↑(List.length u) * HZ - amb u;  this : condEnt v = ↑(List.length v) * HZ - amb v
  simp only [condEnt, W_neg, W_append, W_add, W_sub, W_const, List.length_append, Nat.cast_add] at *
  --> e : ∀ (u v : Word), -W (fun y => W (fun y_1 => log (ker (u ++ v) (y ++ y_1))) v) u = (↑(List.length u) + ↑(List.length v)) * HZ - amb (u ++ v)
  --> this✝¹ : -W (fun y => W (fun y_1 => log (ker (u ++ v) (y ++ y_1))) v) u = (↑(List.length u) + ↑(List.length v)) * HZ - amb (u ++ v)
  --> this✝ : -W (fun y => log (ker u y)) u = ↑(List.length u) * HZ - amb u
  --> this : -W (fun y => log (ker v y)) v = ↑(List.length v) * HZ - amb v
  --> ⊢ … - -W (fun y => W (fun y_1 => log (ker (l ++ u) (y ++ y_1))) u) l - -W (fun y => W (fun y_1 => log (ker (v ++ r) (y ++ y_1))) r) v ≤ W (fun a => W (fun b => W (fun a_1 => W (fun b_1 => log (pinned Φ l (u ++ v) r (a ++ b) (a_1 ++ b_1))) r) v) u) l
  linarith

theorem sum_intervals_le {I : Finset ℕ} {lo hi : ℕ → ℝ} (h : ∀ i ∈ I, ∀ k ∈ I, i < k → hi i ≤ lo k) (nn : ∀ i, 0 ≤ lo i)
    (t0 : 0 ≤ t) (le : ∀ i ∈ I, hi i ≤ t) : ∑ i ∈ I, (hi i - lo i) ≤ t := by
  induction I using Finset.induction_on_max generalizing t with
  --> h : ∀ i ∈ ∅, ∀ k ∈ ∅, i < k → hi i ≤ lo k;  le : ∀ i ∈ ∅, hi i ≤ t  ⊢ ∑ i ∈ ∅, (hi i - lo i) ≤ t
  | empty => exact t0
  | insert k I lt ih =>
    --> k : ℕ;  lt : ∀ x ∈ I, x < k
    --> ih : ∀ {t : ℝ}, (∀ i ∈ I, ∀ k ∈ I, i < k → hi i ≤ lo k) → 0 ≤ t → (∀ i ∈ I, hi i ≤ t) → ∑ i ∈ I, (hi i - lo i) ≤ t
    --> h : ∀ i ∈ insert k I, ∀ k_1 ∈ insert k I, i < k_1 → hi i ≤ lo k_1;  le : ∀ i ∈ insert k I, hi i ≤ t
    --> ⊢ ∑ i ∈ insert k I, (hi i - lo i) ≤ t
    grw [sum_insert fun m => (lt k m).false, ih (by grind) (nn k) (by grind), le k (by simp), sub_add_cancel]

/-- Given pins at distance `L`, the entropy of the choice among cuts that are `Δ` apart is at most `log K`. -/
structure Locates (L Δ : ℕ) (K : ℝ) (Φ : ℝ → ℝ) : Prop where
  K_pos : 0 < K
  mono : Monotone Φ
  mem : ∀ t, 0 ≤ Φ t ∧ Φ t ≤ 1
  pos : ∀ t : ℝ, |t| ≤ L → 0 < Φ (t + Δ) - Φ (t - Δ)
  le : ∀ u v : Word, u.length = L → v.length = L →
    -log K ≤ W (fun a => W (fun b => log (Φ (b.length - a.length + Δ) - Φ (b.length - a.length - Δ))) v) u

theorem abs_length_sub {a b : Word} {L : ℕ} (hu : u.length = L) (hv : v.length = L) (ra : Reach u a) (rb : Reach v b) :
    |(b.length - a.length : ℝ)| ≤ L := by
  have := ra.length; have := rb.length
  --> this✝ : List.length u ≤ List.length a ∧ List.length a ≤ 2 * List.length u
  --> this : List.length v ≤ List.length b ∧ List.length b ≤ 2 * List.length v
  rw [abs_sub_le_iff, sub_le_iff_le_add, sub_le_iff_le_add]; norm_cast; /-> ⊢ List.length b ≤ L + List.length a ∧ List.length a ≤ L + List.length b -/ omega

theorem Locates.nonneg {L Δ K} (h : Locates L Δ K Φ) (t : ℝ) : 0 ≤ Φ (t + Δ) - Φ (t - Δ) :=
  sub_nonneg.2 (h.mono (by simp [add_assoc]))

theorem locates_one (L : ℕ) : Locates L 1 (L + 1) fun t => max 0 (min 1 ((t + L + 1) / (2 * (L + 1)))) := by
  have e (t : ℝ) (h : |t| ≤ L) : max 0 (min 1 ((t + (1 : ℕ) + L + 1) / (2 * (L + 1)))) -
      max 0 (min 1 ((t - (1 : ℕ) + L + 1) / (2 * (L + 1)))) = (L + 1 : ℝ)⁻¹ := by
    rw [abs_le] at h
    --> h : -↑L ≤ t ∧ t ≤ ↑L
    rw [Nat.cast_one, min_eq_right, min_eq_right, max_eq_right, max_eq_right] <;> field_simp <;> linarith
  exact ⟨by positivity, fun _ _ _ => by gcongr, by simp, fun t h => by rw [e t h]; /-> t : ℝ;  h : |t| ≤ ↑L  ⊢ 0 < (↑L + 1)⁻¹ -/ positivity,
    fun u v hu hv => le_W fun a ra => le_W fun b rb => by rw [e _ (abs_length_sub hu hv ra rb), log_inv]⟩

end
end Master
end

section -- Master.Exchange
/-! At an optimum, replacing an occurrence of `w` by uniform symbols can't help. So `w` is rare. -/

namespace Master
open Finset Real Base
noncomputable section

theorem exists_reach {w b : Word} (r : Reach w b) (y : Word) (h : y.length = b.length) :
    ∃ z : Word, z.length = w.length ∧ Reach z y := by
  induction r generalizing y with
  --> h : List.length y = [].length  ⊢ ∃ z, List.length z = [].length ∧ Reach z y
  | nil => exact ⟨[], rfl, List.length_eq_zero_iff.1 h ▸ .nil⟩
  | one c r ih =>
    --> c : Bool;  r : Reach x✝ y✝
    --> ih : ∀ (y : Word), List.length y = List.length y✝ → ∃ z, List.length z = List.length x✝ ∧ Reach z y
    --> h : List.length y = (c :: y✝).length  ⊢ ∃ z, List.length z = (c :: x✝).length ∧ Reach z y
    rcases y with _ | ⟨a, y⟩ <;> simp at h
    --> a : Bool;  y : List Bool;  h : y.length = List.length y✝
    --> ⊢ ∃ z, List.length z = (c :: x✝).length ∧ Reach z (a :: y)
    obtain ⟨z, e, s⟩ := ih y h
    --> z : Word;  e : List.length z = List.length x✝;  s : Reach z y
    exact ⟨_, by simpa, s.one a⟩
  | same c r ih | flip c r ih =>
    rcases y with _ | ⟨a, _ | ⟨b, y⟩⟩ <;> simp at h
    obtain ⟨z, e, s⟩ := ih y h
    cases a
    exacts [⟨_, by simpa, s.same b⟩, ⟨(!b) :: z, by simpa, by simpa using s.flip (!b)⟩]

variable {A p : Word → ℝ} {N : ℕ} {K : ℝ} {ι : Type} {R : (Word → ℝ) →ₗ[ℝ] ℝ} {s : Finset ι} {w : ι → Word} {m : ι → ℝ}

/-- The inverse of the probability of `b`, given the rest of the output. -/
def ratio (q : Word → ℝ) (a b c : Word) : ℝ := (∑ z ∈ words b.length, q (a ++ (z ++ c))) / q (a ++ (b ++ c))

def surprise (N : ℕ) (p : Word → ℝ) (κ : Word → Word → ℝ) (b : Word) : ℝ :=
  ∑ i ∈ wordsLt (2 * N + 1) ×ˢ wordsLt (2 * N + 1), κ i.1 (b ++ i.2) * ratio (out N p) i.1 b i.2

theorem ratio_nonneg (hp : IsLaw N p) (a b c : Word) : 0 ≤ ratio (out N p) a b c :=
  div_nonneg (sum_nonneg fun _ _ => hp.meas_out.1 _) (hp.meas_out.1 _)

variable {I : Word → Finset ℕ} {κ : Word → ℕ → Word → Word → ℝ}

theorem sum_surprise_le (hp : IsLaw N p) (le : ∀ x a b, ∑ i ∈ I x, κ x i a b ≤ ker x (a ++ b)) (b : Word) :
    ∑ x ∈ words N, p x * ∑ i ∈ I x, surprise N p (κ x i) b ≤ 9 / 8 * N + 1 := by
  let U := wordsLt (2 * N + 1)
  calc _ ≤ ∑ x ∈ words N, p x * ∑ i ∈ U ×ˢ U, ker x (i.1 ++ (b ++ i.2)) * ratio (out N p) i.1 b i.2 := by
        refine sum_le_sum fun x hx => mul_le_mul_of_nonneg_left (sum_comm.trans_le (sum_le_sum fun i _ => ?_)) (hp.1 x hx)
        --> x : Word;  hx : x ∈ words N;  i : Word × Word;  x✝ : i ∈ wordsLt (2 * N + 1) ×ˢ wordsLt (2 * N + 1)
        --> ⊢ ∑ x_1 ∈ I x, κ x x_1 i.1 (b ++ i.2) * ratio (out N p) i.1 b i.2 ≤ …
        rw [← sum_mul]
        --> ⊢ (∑ i_1 ∈ I x, κ x i_1 i.1 (b ++ i.2)) * ratio (out N p) i.1 b i.2 ≤ …
        exact mul_le_mul_of_nonneg_right (le ..) (ratio_nonneg hp ..)
    _ ≤ ∑ i ∈ U ×ˢ U ×ˢ words b.length, out N p (i.1 ++ (i.2.2 ++ i.2.1)) := by
        simp only [mul_sum, sum_comm (s := words N), ← mul_assoc, ← sum_mul, sum_product]
        --> ⊢ ∑ x ∈ U, ∑ x_1 ∈ U, (∑ i ∈ words N, p i * ker i (x ++ (b ++ x_1))) * ratio (out N p) x b x_1 ≤ ∑ x ∈ U, ∑ x_1 ∈ U, ∑ x_2 ∈ words (List.length b), out N p (x ++ (x_2 ++ x_1))
        refine sum_le_sum fun a _ => sum_le_sum fun c _ => ?_
        --> a : Word;  x✝¹ : a ∈ U;  c : Word;  x✝ : c ∈ U
        --> ⊢ (∑ i ∈ words N, p i * ker i (a ++ (b ++ c))) * ratio (out N p) a b c ≤ ∑ x ∈ words (List.length b), out N p (a ++ (x ++ c))
        rw [ratio, mul_div_left_comm]
        --> ⊢ (∑ z ∈ words (List.length b), out N p (a ++ (z ++ c))) * (… / out N p (a ++ (b ++ c))) ≤ …
        exact mul_le_of_le_one_right (sum_nonneg fun _ _ => hp.meas_out.1 _) (div_self_le_one _)
    _ ≤ _ := by
        simp only [out, sum_comm (t := words N), ← mul_sum]
        --> ⊢ ∑ x ∈ words N, p x * ∑ i ∈ U ×ˢ U ×ˢ words (List.length b), ker x (i.1 ++ (i.2.2 ++ i.2.1)) ≤ 9 / 8 * ↑N + 1
        refine hp.sum_le fun x hx => ?_
        --> x : Word;  hx : x ∈ words N
        --> ⊢ ∑ i ∈ U ×ˢ U ×ˢ words (List.length b), ker x (i.1 ++ (i.2.2 ++ i.2.1)) ≤ 9 / 8 * ↑N + 1
        have := sum_ker_mul_le (s := U ×ˢ U ×ˢ words b.length) (fun i => i.1 ++ (i.2.2 ++ i.2.1)) (·.1.length)
          (by simp) (fun i hi k hk e l => by
            --> i : Word × Word × Word;  hi : i ∈ U ×ˢ U ×ˢ words (List.length b);  k : Word × Word × Word
            --> hk : k ∈ U ×ˢ U ×ˢ words (List.length b);  e : i.1 ++ (i.2.2 ++ i.2.1) = k.1 ++ (k.2.2 ++ k.2.1)
            --> l : List.length i.1 = List.length k.1  ⊢ i = k
            obtain ⟨a, e⟩ := List.append_inj e l
            --> a : i.1 = k.1;  e : i.2.2 ++ i.2.1 = k.2.2 ++ k.2.1
            simp at hi hk
            --> hi : i.1 ∈ U ∧ i.2.1 ∈ U ∧ List.length i.2.2 = List.length b
            --> hk : k.1 ∈ U ∧ k.2.1 ∈ U ∧ List.length k.2.2 = List.length b
            simp [Prod.ext_iff, a, List.append_inj e (by omega)]) (fun _ _ => zero_le_one) x
        --> this : ∑ i ∈ U ×ˢ U ×ˢ words (List.length b), ker x (i.1 ++ (i.2.2 ++ i.2.1)) * 1 ≤ W (fun y => ∑ j ∈ range (List.length y + 1), 1) x
        simpa [W_add, W_length, mem_words.1 hx] using this

/-- Replacing `w` by uniform symbols would gain, if it made no difference to the output's law. -/
structure Gains (A : Word → ℝ) (κ : Word → Word → ℝ) (u w v : Word) (t : ℝ) : Prop where
  nonneg : ∀ a b, 0 ≤ κ a b
  pos : ∀ {a b}, Reach u a → Reach (w ++ v) b → 0 < κ a b
  le : A (u ++ (w ++ v)) - condEnt u - condEnt v ≤ avg w.length (fun z => A (u ++ (z ++ v)))
    + 9 / 8 * w.length * log 2 + t + W (fun a => W (fun b => log (κ a b)) (w ++ v)) u

theorem Optimal.le_surprise (hp : Optimal A N p) {κ u w v t} (h : Gains A κ u w v t)
    (hx : u ++ (w ++ v) ∈ words N) (pos : 0 < p (u ++ (w ++ v))) :
    ∃ F, -t ≤ W F w ∧ ∀ b, Reach w b → exp (F b) ≤ surprise N p κ b := by
  have mem (z : Word) (hz : z.length = w.length) : u ++ (z ++ v) ∈ words N := by simpa [hz] using hx
  have h1 := avg_mono fun z hz => (hp.kkt (mem z (mem_words.1 hz))).trans (hp.kkt_ge hx pos)
  --> h1 : (avg (List.length w) fun z => A (u ++ (z ++ v)) - W (fun y => log (out N p y)) (u ++ (z ++ v))) ≤ avg (List.length w) fun z => A (u ++ (w ++ v)) - W (fun y => log (out N p y)) (u ++ (w ++ v))
  rw [avg_const] at h1
  --> h1 : (avg (List.length w) fun z => A (u ++ (z ++ v)) - W (fun y => log (out N p y)) (u ++ (z ++ v))) ≤ A (u ++ (w ++ v)) - W (fun y => log (out N p y)) (u ++ (w ++ v))
  simp only [avg_sub, W_append, avg_W_comm, avg_W] at h1
  --> h1 : (avg (List.length w) fun z => A (u ++ (z ++ v))) - W (fun a => W (fun b => W (fun a_1 => avg (List.length b) fun x => log (out N p (a ++ (x ++ a_1)))) v) w) u ≤ A (u ++ (w ++ v)) - W (fun a => W (fun a_1 => W (fun b => log (out N p (a ++ (a_1 ++ b)))) v) w) u
  let F (b : Word) := W (fun a => W (fun c => avg b.length (fun z => log (out N p (a ++ (z ++ c))))
    + log (κ a (b ++ c)) - log (ker u a) - log (ker v c) - log (out N p (a ++ (b ++ c))) + b.length * log 2) v) u
  refine ⟨F, ?_, fun b rb => (one_le_div (exp_pos _)).1 ?_⟩
  --> ⊢ -t ≤ W F w
  · rw [W_comm]
    --> ⊢ -t ≤ W (fun b => W (fun a => W (fun c => (avg (List.length a) fun z => log (out N p (b ++ (z ++ c)))) + log (κ b (a ++ c)) - log (ker u b) - log (ker v c) - log (out N p (b ++ (a ++ c))) + ↑(List.length a) * log 2) v) w) u
    simp only [W_add, W_sub, W_const, W_mul_const, W_length]
    --> ⊢ -t ≤ W (fun y => W (fun y_1 => W (fun y_2 => avg (List.length y_1) fun z => log (out N p (y ++ (z ++ y_2)))) v) w) u + W (fun y => W (fun y_1 => W (fun y_2 => log (κ y (y_1 ++ y_2))) v) w) u - W (fun y => log (ker u y)) u - W (fun y => log (ker v y)) v - W (fun y => W (fun y_1 => W (fun y_2 => log (out N p (y ++ (y_1 ++ y_2)))) v) w) u + 9 / 8 * ↑(List.length w) * log 2
    have := h.le
    --> this : A (u ++ (w ++ v)) - condEnt u - condEnt v ≤ (avg (List.length w) fun z => A (u ++ (z ++ v))) + 9 / 8 * ↑(List.length w) * log 2 + t + W (fun a => W (fun b => log (κ a b)) (w ++ v)) u
    simp only [condEnt, W_neg, W_append] at this
    --> this : A (u ++ (w ++ v)) - -W (fun y => log (ker u y)) u - -W (fun y => log (ker v y)) v ≤ … + W (fun a => W (fun a_1 => W (fun b => log (κ a (a_1 ++ b))) v) w) u
    linarith
  --> b : Word;  rb : Reach w b  ⊢ 1 ≤ surprise N p κ b / rexp (F b)
  generalize e : F b = f
  --> f : ℝ;  e : F b = f  ⊢ 1 ≤ surprise N p κ b / rexp f
  have h2 := W_mono (x := u) fun a ra => W_mono (x := v) fun c rc =>
    show avg b.length (fun z => log (out N p (a ++ (z ++ c)))) + log (κ a (b ++ c)) - log (ker u a)
      - log (ker v c) - log (out N p (a ++ (b ++ c))) + b.length * log 2 + (1 - f) ≤
        κ a (b ++ c) * ratio (out N p) a b c / ker v c / ker u a / exp f by
    have := rc.ker_pos
    --> this : 0 < ker v c
    have := ra.ker_pos
    --> this : 0 < ker u a
    have := h.pos ra (rb.append rc)
    --> this : 0 < κ a (b ++ c)
    have := hp.out_pos hx (ra.append (rb.append rc))
    --> this : 0 < out N p (a ++ (b ++ c))
    have := avg_log_le (t := κ a (b ++ c) / ker u a / ker v c / out N p (a ++ (b ++ c)) / exp f) (fun y hy =>
      (exists_reach rb y (mem_words.1 hy)).elim fun z h => hp.out_pos (mem z h.1) (ra.append (h.2.append rc)))
      (by positivity)
    --> this : (avg (List.length b) fun z => log (out N p (a ++ (z ++ c)))) + (log (κ a (b ++ c) / ker u a / ker v c / out N p (a ++ (b ++ c)) / rexp f) + ↑(List.length b) * log 2 + 1) ≤ κ a (b ++ c) / ker u a / ker v c / out N p (a ++ (b ++ c)) / rexp f * ∑ z ∈ words (List.length b), out N p (a ++ (z ++ c))
    simp (disch := positivity) only [log_div, log_exp] at this
    --> this : … + (log (κ a (b ++ c)) - log (ker u a) - log (ker v c) - log (out N p (a ++ (b ++ c))) - f + ↑(List.length b) * log 2 + 1) ≤ …
    rw [ratio]; /-> ⊢ … ≤ κ a (b ++ c) * ((∑ z ∈ words (List.length b), out N p (a ++ (z ++ c))) / out N p (a ++ (b ++ c))) / ker v c / ker u a / rexp f -/ linear_combination this
  --> h2 : W (fun a => W (fun c => (avg (List.length b) fun z => log (out N p (a ++ (z ++ c)))) + log (κ a (b ++ c)) - log (ker u a) - log (ker v c) - log (out N p (a ++ (b ++ c))) + ↑(List.length b) * log 2 + (1 - f)) v) u ≤ W (fun a => W (fun c => κ a (b ++ c) * ratio (out N p) a b c / ker v c / ker u a / rexp f) v) u
  simp only [W_add _ fun _ => 1 - f, W_const, W_div_const (exp f)] at h2
  --> h2 : W (fun y => W (fun y_1 => (avg (List.length b) fun z => log (out N p (y ++ (z ++ y_1)))) + log (κ y (b ++ y_1)) - log (ker u y) - log (ker v y_1) - log (out N p (y ++ (b ++ y_1))) + ↑(List.length b) * log 2) v) u + (1 - f) ≤ W (fun y => W (fun y_1 => κ y (b ++ y_1) * ratio (out N p) y b y_1 / ker v y_1 / ker u y) v) u / rexp f
  simp at hx
  --> hx : List.length u + (List.length w + List.length v) = N
  refine (h2.trans_eq' (by linear_combination e)).trans (div_le_div_of_nonneg_right ?_ (exp_nonneg _))
  --> ⊢ W (fun y => W (fun y_1 => κ y (b ++ y_1) * ratio (out N p) y b y_1 / ker v y_1 / ker u y) v) u ≤ surprise N p κ b
  exact W_W_div_le (fun _ _ => mul_nonneg (h.nonneg ..) (ratio_nonneg hp.1 ..)) (by omega) (by omega)

theorem Optimal.code_le (hp : Optimal A N p) (K0 : 0 < K) (c : Code R s w m)
    (h : ∀ x, ∀ i ∈ I x, ∃ k ∈ s, ∃ v, w k ++ v = x.drop i ∧ Gains A (κ x i) (x.take i) (w k) v (log (K * 0.66 ^ (w k).length)))
    (le : ∀ x a b, ∑ i ∈ I x, κ x i a b ≤ ker x (a ++ b)) :
    ∑ x ∈ words N, p x * ∑ i ∈ I x, ∑ k ∈ s, starts (w k) (x.drop i) * m k ≤ K * ((9 / 8 * N + 1) * R 1) := by
  have := c.mono (b := (9 / 8 * N + 1 : ℝ) • 1) (a := ∑ x ∈ words N, p x • ∑ i ∈ I x, surprise N p (κ x i)) fun b => by
    --> b : Word  ⊢ (∑ x ∈ words N, p x • ∑ i ∈ I x, surprise N p (κ x i)) b ≤ ((9 / 8 * ↑N + 1) • 1) b
    simpa using sum_surprise_le hp.1 le b
  --> this : R (∑ x ∈ words N, p x • ∑ i ∈ I x, surprise N p (κ x i)) ≤ R ((9 / 8 * ↑N + 1) • 1)
  simp only [map_sum, map_smul, smul_eq_mul] at this
  --> this : ∑ x ∈ words N, p x * ∑ x_1 ∈ I x, R (surprise N p (κ x x_1)) ≤ (9 / 8 * ↑N + 1) * R 1
  grw [← this, mul_sum]
  --> ⊢ … ≤ ∑ i ∈ words N, K * (p i * ∑ x ∈ I i, R (surprise N p (κ i x)))
  refine sum_le_sum fun x hx => ?_
  --> x : Word;  hx : x ∈ words N  ⊢ … ≤ K * (p x * ∑ x_1 ∈ I x, R (surprise N p (κ x x_1)))
  rcases (hp.1.1 x hx).eq_or_lt' with e | pos
  --> e : p x = 0
  · simp [e]
  --> pos : 0 < p x
  rw [mul_left_comm, mul_sum _ _ K]
  --> ⊢ p x * ∑ i ∈ I x, ∑ k ∈ s, starts (w k) (List.drop i x) * m k ≤ p x * ∑ i ∈ I x, K * R (surprise N p (κ x i))
  gcongr with i hi
  --> i : ℕ;  hi : i ∈ I x  ⊢ ∑ k ∈ s, starts (w k) (List.drop i x) * m k ≤ K * R (surprise N p (κ x i))
  obtain ⟨k, hk, v, e, g⟩ := h x i hi
  --> k : ι;  hk : k ∈ s;  v : Word;  e : w k ++ v = List.drop i x
  --> g : Gains A (κ x i) (List.take i x) (w k) v (log (K * 0.66 ^ List.length (w k)))
  rw [sum_eq_single_of_mem k hk fun j hj ne => by simp [starts, mt (c.eq hj hk · ⟨v, e⟩) ne], starts, if_pos ⟨v, e⟩]
  --> ⊢ 1 * m k ≤ K * R (surprise N p (κ x i))
  rw [← x.take_append_drop i, ← e] at hx pos
  --> pos : 0 < p (List.take i x ++ (w k ++ v));  hx : List.take i x ++ (w k ++ v) ∈ words N
  obtain ⟨F, l, r⟩ := hp.le_surprise g hx pos
  --> F : Word → ℝ;  l : -log (K * 0.66 ^ List.length (w k)) ≤ W F (w k)
  --> r : ∀ (b : Word), Reach (w k) b → rexp (F b) ≤ surprise N p (κ x i) b
  have := c.nonneg k hk
  --> this : 0 ≤ m k
  grw [← c.below k hk F (surprise N p (κ x i)) (fun _ => sum_nonneg fun _ _ => mul_nonneg (g.nonneg ..) (ratio_nonneg hp.1 ..)) r,
    ← l, exp_neg, exp_log (by positivity)]
  --> ⊢ 1 * m k ≤ K * (m k * 0.66 ^ List.length (w k) * (K * 0.66 ^ List.length (w k))⁻¹)
  field_simp; /-> ⊢ m k ≤ m k -/ rfl

end
end Master
end

section -- Master.Trunc
/-! The problem in which only the words shorter than `L` count. Its optimum has `p w ≤ K * 0.66 ^ n`. -/

namespace Master
open Finset Real Base
open Filter hiding ker
noncomputable section

def trunc (L : ℕ) : Word → ℝ
  | [] => 0
  | _ :: x => amb1 (x.take L) + trunc L x

variable {L N : ℕ} {p : Word → ℝ}

theorem trunc_reverse (L : ℕ) (x : Word) : trunc L x.reverse = trunc L x := by
  have this (x : Word) (b) : amb1 ((x ++ [b]).take L) - amb1 (x.take L) = if x.length < L then phi x else 0 := by
    split <;> rename_i h
    --> h : List.length x < L  ⊢ amb1 (List.take L (x ++ [b])) - amb1 (List.take L x) = phi x
    · simp [List.take_of_length_le, h, h.le, amb1_snoc]
    --> h : ¬List.length x < L  ⊢ amb1 (List.take L (x ++ [b])) - amb1 (List.take L x) = 0
    · rw [List.take_append_of_le_length (not_lt.1 h), sub_self]
  exact reverse_eq rfl (fun _ => rfl) (by simp [trunc, this]) x

theorem amb1_mono {u v : Word} (h : u <+: v) : amb1 u ≤ amb1 v := h.elim fun _ e => e ▸ amb1_le_append ..

theorem le_trunc_append {m : Word} (h : trunc L m = 0) (u v : Word) : trunc L (u ++ m) + trunc L (m ++ v) ≤ trunc L (u ++ m ++ v) := by
  induction u with | nil => simp [h] | cons c u ih
  --> c : Bool;  u : List Bool;  ih : trunc L (u ++ m) + trunc L (m ++ v) ≤ trunc L (u ++ m ++ v)
  --> ⊢ trunc L (c :: u ++ m) + trunc L (m ++ v) ≤ trunc L (c :: u ++ m ++ v)
  simp only [List.cons_append, trunc]
  --> ⊢ amb1 (List.take L (u ++ m)) + trunc L (u ++ m) + trunc L (m ++ v) ≤ amb1 (List.take L (u ++ m ++ v)) + trunc L (u ++ m ++ v)
  linear_combination ih + amb1_mono (((u ++ m).prefix_append v).take L)

theorem trunc_append_le {u : Word} (hu : u.length = L) (l v : Word) :
    trunc L (l ++ u ++ v) + amb u + amb (v.take L) ≤ trunc L (l ++ u) + trunc L v + amb (u ++ v.take L) := by
  induction l with
  | nil =>
    --> ⊢ trunc L ([] ++ u ++ v) + amb u + amb (List.take L v) ≤ trunc L ([] ++ u) + trunc L v + amb (u ++ List.take L v)
    replace hu := hu.le
    --> hu : List.length u ≤ L
    induction u with | nil => simp [trunc] | cons c u ih
    --> c : Bool;  u : List Bool
    --> ih : u.length ≤ L → trunc L ([] ++ u ++ v) + amb u + amb (List.take L v) ≤ trunc L ([] ++ u) + trunc L v + amb (u ++ List.take L v)
    --> hu : (c :: u).length ≤ L
    --> ⊢ trunc L ([] ++ c :: u ++ v) + amb (c :: u) + amb (List.take L v) ≤ trunc L ([] ++ c :: u) + trunc L v + amb (c :: u ++ List.take L v)
    replace hu := Nat.le_of_succ_le hu
    --> hu : u.length ≤ L
    have : amb1 ((u ++ v).take L) ≤ amb1 (u ++ v.take L) := amb1_mono <| by rw [List.take_append, List.take_of_length_le hu]; /-> ⊢ u ++ List.take (L - u.length) v <+: u ++ List.take L v -/ simp
    simp only [List.nil_append, List.cons_append, trunc, amb_cons, List.take_of_length_le hu] at ih ⊢
    --> ih : u.length ≤ L → trunc L (u ++ v) + amb u + amb (List.take L v) ≤ trunc L u + trunc L v + amb (u ++ List.take L v)
    --> ⊢ amb1 (List.take L (u ++ v)) + trunc L (u ++ v) + (amb u + amb1 u) + amb (List.take L v) ≤ amb1 u + trunc L u + trunc L v + (amb (u ++ List.take L v) + amb1 (u ++ List.take L v))
    linear_combination ih hu + this
  | cons c l ih =>
    --> c : Bool;  l : List Bool
    --> ih : trunc L (l ++ u ++ v) + amb u + amb (List.take L v) ≤ trunc L (l ++ u) + trunc L v + amb (u ++ List.take L v)
    --> ⊢ trunc L (c :: l ++ u ++ v) + amb u + amb (List.take L v) ≤ trunc L (c :: l ++ u) + trunc L v + amb (u ++ List.take L v)
    rw [List.cons_append, List.cons_append, trunc, trunc, List.take_append_of_le_length (by simp [hu])]
    --> ⊢ amb1 (List.take L (l ++ u)) + trunc L (l ++ u ++ v) + amb u + amb (List.take L v) ≤ amb1 (List.take L (l ++ u)) + trunc L (l ++ u) + trunc L v + amb (u ++ List.take L v)
    linear_combination ih

theorem trunc_sub_le (L : ℕ) (w v : Word) : trunc L (w ++ v) + amb v ≤ trunc L v + amb (w ++ v) := by
  induction w with | nil => rfl | cons c w ih
  --> c : Bool;  w : List Bool;  ih : trunc L (w ++ v) + amb v ≤ trunc L v + amb (w ++ v)
  --> ⊢ trunc L (c :: w ++ v) + amb v ≤ trunc L v + amb (c :: w ++ v)
  rw [List.cons_append, trunc, amb_cons]
  --> ⊢ amb1 (List.take L (w ++ v)) + trunc L (w ++ v) + amb v ≤ trunc L v + (amb (w ++ v) + amb1 (w ++ v))
  linear_combination ih + amb1_mono ((w ++ v).take_prefix L)

theorem avg_amb1_succ (k : ℕ) (d : Bool) : avg (k + 1) amb1 = avg k fun z => amb1 (z ++ [d]) := by
  simp [avg_snoc, amb1_snoc]

theorem UnifAmb.le_avg (U : UnifAmb) (hL : 7 ≤ L) (n : ℕ) (a d : Bool) (v : Word) :
    0.0992 * n + 0.051 + trunc L (d :: v) ≤ avg n fun z => trunc L ([a] ++ (z ++ d :: v)) := by
  have e : (avg n fun z => trunc L ([a] ++ (z ++ d :: v))) =
      ∑ k ∈ range (n + 1), avg k (fun z => amb1 ((z ++ d :: v).take L)) + trunc L (d :: v) := by
    induction n with | zero => simp [trunc] | succ n ih
    --> ih : (avg n fun z => trunc L ([a] ++ (z ++ d :: v))) = (∑ k ∈ range (n + 1), avg k fun z => amb1 (List.take L (z ++ d :: v))) + trunc L (d :: v)
    --> ⊢ (avg (n + 1) …) = (∑ k ∈ range (n + 1 + 1), …) + trunc L (d :: v)
    rw [sum_range_succ, add_right_comm, ← ih]; simp only [avg_cons, List.cons_append, List.nil_append, trunc, avg_add]; ring
  rw [e, add_le_add_iff_right]; clear e
  --> ⊢ 992e-4 * ↑n + 51e-3 ≤ ∑ k ∈ range (n + 1), avg k fun z => amb1 (List.take L (z ++ d :: v))
  induction n using Nat.strong_induction_on with | _ n ih
  --> ih : ∀ m < n, 992e-4 * ↑m + 51e-3 ≤ ∑ k ∈ range (m + 1), avg k fun z => amb1 (List.take L (z ++ d :: v))
  rcases lt_or_ge n 7 with h | h
  --> h : n < 7
  · refine (U.start n h).trans (sum_le_sum fun k hk => (avg_amb1_succ k d).trans_le ?_)
    --> k : ℕ;  hk : k ∈ range (n + 1)
    --> ⊢ (avg k fun z => amb1 (z ++ [d])) ≤ avg k fun z => amb1 (List.take L (z ++ d :: v))
    exact avg_mono fun z hz => amb1_mono (by simp [List.prefix_take_iff] at hk hz ⊢; /-> z : Word;  hk : k ≤ n;  hz : List.length z = k  ⊢ List.length z < L -/ omega)
  --> h : 7 ≤ n
  obtain ⟨k, rfl⟩ := exists_add_of_le h
  --> k : ℕ
  --> ih : ∀ m < 7 + k, 992e-4 * ↑m + 51e-3 ≤ ∑ k ∈ range (m + 1), avg k fun z => amb1 (List.take L (z ++ d :: v))
  --> h : 7 ≤ 7 + k
  --> ⊢ 992e-4 * ↑(7 + k) + 51e-3 ≤ ∑ k ∈ range (7 + k + 1), avg k fun z => amb1 (List.take L (z ++ d :: v))
  have i := ih (6 + k) (by omega)
  --> i : 992e-4 * ↑(6 + k) + 51e-3 ≤ ∑ k ∈ range (6 + k + 1), avg k fun z => amb1 (List.take L (z ++ d :: v))
  have : avg 7 amb1 ≤ avg (7 + k) fun z => amb1 ((z ++ d :: v).take L) := by
    rw [avg, avg, sum_words_add, pow_add, mul_comm, ← div_div, sum_div _ _ (2 ^ k)]
    --> ⊢ (∑ z ∈ words 7, amb1 z) / 2 ^ 7 ≤ (∑ i ∈ words 7, (∑ v_1 ∈ words k, amb1 (List.take L (i ++ v_1 ++ d :: v))) / 2 ^ k) / 2 ^ 7
    gcongr with a ha
    --> a : Word;  ha : a ∈ words 7
    --> ⊢ amb1 a ≤ (∑ v_1 ∈ words k, amb1 (List.take L (a ++ v_1 ++ d :: v))) / 2 ^ k
    refine (avg_const (n := k) _).ge.trans (avg_mono fun z hz => amb1_mono ?_)
    --> z : Word;  hz : z ∈ words k  ⊢ a <+: List.take L (a ++ z ++ d :: v)
    simpa [List.prefix_take_iff, mem_words.1 ha]
  rw [show 6 + k + 1 = 7 + k by omega] at i
  --> i : 992e-4 * ↑(6 + k) + 51e-3 ≤ ∑ k ∈ range (7 + k), avg k fun z => amb1 (List.take L (z ++ d :: v))
  rw [sum_range_succ]; push_cast at i ⊢
  --> i : 992e-4 * (6 + ↑k) + 51e-3 ≤ ∑ k ∈ range (7 + k), avg k fun z => amb1 (List.take L (z ++ d :: v))
  --> ⊢ 992e-4 * (7 + ↑k) + 51e-3 ≤ (∑ x ∈ range (7 + k), avg x …) + avg (7 + k) fun z => amb1 (List.take L (z ++ d :: v))
  linarith [U.rate.trans this]

theorem rate_const : HZ ≤ 9 / 8 * log 2 + 0.0992 + log 0.66 := by
  have : log (2 ^ 16 / 7 ^ 7 / 0.66 ^ 8) ≤ 0.7936 :=
    (log_le_iff_le_exp (by norm_num)).2 <| (sum_le_exp_of_nonneg (by norm_num) 6).trans' <| by
      --> ⊢ 2 ^ 16 / 7 ^ 7 / 0.66 ^ 8 ≤ ∑ i ∈ range 6, 0.7936 ^ i / ↑i.factorial
      norm_num [sum_range_succ, Nat.factorial]
  simp (disch := positivity) only [log_div, log_pow] at this
  --> this : ↑16 * log 2 - ↑7 * log 7 - ↑8 * log 0.66 ≤ 0.7936
  rw [HZ]; push_cast at this; /-> this : 16 * log 2 - 7 * log 7 - 8 * log 0.66 ≤ 0.7936  ⊢ 25 / 8 * log 2 - 7 / 8 * log 7 ≤ 9 / 8 * log 2 + 992e-4 + log 0.66 -/ linarith

variable {Δ : ℕ} {K : ℝ} {Φ : ℝ → ℝ}

theorem Locates.gains (h : Locates L Δ K Φ) (U : UnifAmb) (hL : 7 ≤ L) {l u v r w d z} (hu : u.length = L)
    (hv : v.length = L) (e : v ++ r = w ++ d :: z) : Gains (trunc L) (pinned (fun t => Φ (t + Δ) - Φ (t - Δ)) l (u ++ v) r)
      (l ++ u) w (d :: z) (log (0.951 * K * 0.66 ^ w.length)) := by
  have pos (a b) (ra : Reach u a) (rb : Reach v b) := h.pos _ (abs_length_sub hu hv ra rb)
  --> pos : ∀ (a b : Word), Reach u a → Reach v b → 0 < Φ (↑(List.length b) - ↑(List.length a) + ↑Δ) - Φ (↑(List.length b) - ↑(List.length a) - ↑Δ)
  refine ⟨fun _ _ => pin_nonneg h.nonneg, fun a b => pinned_pos h.nonneg pos a (e ▸ b), ?_⟩
  --> ⊢ trunc L (l ++ u ++ (w ++ d :: z)) - condEnt (l ++ u) - condEnt (d :: z) ≤ (avg w.length fun z_1 => trunc L (l ++ u ++ (z_1 ++ d :: z))) + 9 / 8 * ↑w.length * log 2 + log (0.951 * K * 0.66 ^ w.length) + W (fun a => W (fun b => log (pinned (fun t => Φ (t + ↑Δ) - Φ (t - ↑Δ)) l (u ++ v) r a b)) (w ++ d :: z)) (l ++ u)
  have k := le_log_pinned h.nonneg pos l r
  --> k : W (fun a => W (fun b => log (Φ (↑(List.length b) - ↑(List.length a) + ↑Δ) - Φ (↑(List.length b) - ↑(List.length a) - ↑Δ))) v) u + amb (u ++ v) - amb u - amb v - condEnt (l ++ u) - condEnt (v ++ r) ≤ W (fun a => W (fun b => log (pinned (fun t => Φ (t + ↑Δ) - Φ (t - ↑Δ)) l (u ++ v) r a b)) (v ++ r)) (l ++ u)
  have := h.le u v hu hv
  --> this : -log K ≤ W (fun a => W (fun b => log (Φ (↑(List.length b) - ↑(List.length a) + ↑Δ) - Φ (↑(List.length b) - ↑(List.length a) - ↑Δ))) v) u
  have a := trunc_append_le hu l (v ++ r)
  --> a : trunc L (l ++ u ++ (v ++ r)) + amb u + amb (List.take L (v ++ r)) ≤ trunc L (l ++ u) + trunc L (v ++ r) + amb (u ++ List.take L (v ++ r))
  rw [List.take_left' hv] at a
  --> a : trunc L (l ++ u ++ (v ++ r)) + amb u + amb v ≤ trunc L (l ++ u) + trunc L (v ++ r) + amb (u ++ v)
  obtain ⟨x, b, rfl⟩ := u.eq_nil_or_concat'.resolve_left (List.ne_nil_of_length_pos (by omega))
  --> x : List Bool;  b : Bool;  hu : (x ++ [b]).length = L
  --> pos : ∀ (a b_1 : Word), Reach (x ++ [b]) a → Reach v b_1 → 0 < Φ (↑(List.length b_1) - ↑(List.length a) + ↑Δ) - Φ (↑(List.length b_1) - ↑(List.length a) - ↑Δ)
  --> k : W … (x ++ [b]) + amb (x ++ [b] ++ v) - amb (x ++ [b]) - amb v - condEnt (l ++ (x ++ [b])) - condEnt (v ++ r) ≤ W (fun a => W (fun b_1 => log (pinned (fun t => Φ (t + ↑Δ) - Φ (t - ↑Δ)) l (x ++ [b] ++ v) r a b_1)) (v ++ r)) (l ++ (x ++ [b]))
  --> this : -log K ≤ W … (x ++ [b])
  --> a : trunc L (l ++ (x ++ [b]) ++ (v ++ r)) + amb (x ++ [b]) + amb v ≤ trunc L (l ++ (x ++ [b])) + trunc L (v ++ r) + amb (x ++ [b] ++ v)
  --> ⊢ trunc L (l ++ (x ++ [b]) ++ (w ++ d :: z)) - condEnt (l ++ (x ++ [b])) - condEnt (d :: z) ≤ (avg w.length fun z_1 => trunc L (l ++ (x ++ [b]) ++ (z_1 ++ d :: z))) + 9 / 8 * ↑w.length * log 2 + log (0.951 * K * 0.66 ^ w.length) + W (fun a => W (fun b_1 => log (pinned (fun t => Φ (t + ↑Δ) - Φ (t - ↑Δ)) l (x ++ [b] ++ v) r a b_1)) (w ++ d :: z)) (l ++ (x ++ [b]))
  have c := trunc_sub_le L w (d :: z)
  --> c : trunc L (w ++ d :: z) + amb (d :: z) ≤ trunc L (d :: z) + amb (w ++ d :: z)
  have K0 := h.K_pos
  --> K0 : 0 < K
  grw [← avg_mono fun y _ => l.append_assoc x [b] ▸ le_trunc_append (L := L) (m := [b]) (by simp [trunc]) (l ++ x) (y ++ d :: z), avg_add, avg_const]
  --> ⊢ … ≤ (trunc L (l ++ (x ++ [b])) + avg w.length fun y => trunc L ([b] ++ (y ++ d :: z))) + 9 / 8 * ↑w.length * log 2 + log (0.951 * K * 0.66 ^ w.length) + …
  simp (disch := positivity) only [e, condEnt_eq (w ++ _), condEnt_eq (d :: z), List.length_append, Nat.cast_add,
    log_mul, log_pow] at a c k ⊢
  --> a : trunc L (l ++ (x ++ [b]) ++ (w ++ d :: z)) + amb (x ++ [b]) + amb v ≤ trunc L (l ++ (x ++ [b])) + trunc L (w ++ d :: z) + amb (x ++ [b] ++ v)
  --> k : … - ((↑w.length + ↑(d :: z).length) * HZ - amb (w ++ d :: z)) ≤ W (fun a => W … (w ++ d :: z)) (l ++ (x ++ [b]))
  --> ⊢ … - (↑(d :: z).length * HZ - amb (d :: z)) ≤ … + (log 0.951 + log K + ↑w.length * log 0.66) + …
  have t : -0.051 ≤ log 0.951 := by
    grw [le_log_iff_exp_le (by norm_num), exp_neg, ← quadratic_le_exp_of_nonneg] <;> norm_num
  linarith [U.le_avg hL w.length b d z, mul_le_mul_of_nonneg_left rate_const w.length.cast_nonneg]

theorem sum_suffix_le (b w x : Word) :
    ∑ i ∈ range (x.length + 1) with b <:+ x.take i, starts w (x.drop i) ≤ sufSum (starts (b ++ w)) x := by
  rw [sufSum_eq]
  --> ⊢ … ≤ ∑ i ∈ range (List.length x + 1), starts (b ++ w) (List.drop i x)
  refine sum_le_of_inj (· - b.length) (fun i hi k hk => ?_) (fun i hi => ⟨by simp at hi ⊢; omega, ?_⟩) fun _ _ => starts_nonneg ..
  --> i : ℕ;  hi : i ∈ ↑({i ∈ range (List.length x + 1) | b <:+ List.take i x});  k : ℕ
  --> hk : k ∈ ↑({i ∈ range (List.length x + 1) | b <:+ List.take i x})
  --> ⊢ (fun x => x - List.length b) i = (fun x => x - List.length b) k → i = k
  · have a := (mem_filter.1 hi).2.length_le
    --> a : List.length b ≤ (List.take i x).length
    have b := (mem_filter.1 hk).2.length_le
    --> hi : i ∈ ↑({i ∈ range (List.length x + 1) | b✝ <:+ List.take i x})
    --> hk : k ∈ ↑({i ∈ range (List.length x + 1) | b✝ <:+ List.take i x})
    --> a : List.length b✝ ≤ (List.take i x).length;  b : List.length b✝ ≤ (List.take k x).length
    --> ⊢ (fun x => x - List.length b✝) i = (fun x => x - List.length b✝) k → i = k
    simp at a b ⊢; /-> a : List.length b✝ ≤ i ∧ List.length b✝ ≤ List.length x;  b : List.length b✝ ≤ k ∧ List.length b✝ ≤ List.length x  ⊢ i - List.length b✝ = k - List.length b✝ → i = k -/ omega
  --> i : ℕ;  hi : i ∈ {i ∈ range (List.length x + 1) | b <:+ List.take i x}
  --> ⊢ starts w (List.drop i x) ≤ starts (b ++ w) (List.drop (i - List.length b) x)
  obtain ⟨l, u, e⟩ := mem_filter.1 hi
  --> l : i ∈ range (List.length x + 1);  u : List Bool;  e : u ++ b = List.take i x
  nth_rw 2 [← x.take_append_drop i]
  --> ⊢ starts w (List.drop i x) ≤ starts (b ++ w) (List.drop (i - List.length b) (List.take i x ++ List.drop i x))
  rw [← e, List.append_assoc, List.drop_left' (by have := congrArg List.length e; simp at this l; /-> this : u.length + List.length b = min i (List.length x);  l : i ≤ List.length x  ⊢ u.length = i - List.length b -/ omega)]
  --> ⊢ starts w (List.drop i x) ≤ starts (b ++ w) (b ++ List.drop i x)
  simp [starts]

/-- An occurrence of `α` that closely follows another is preceded by a word of `B`. -/
def Separates (Δ : ℕ) (B : Finset Word) (α : Word) : Prop := ∀ v ≠ [], v.length < Δ → α <+: v ++ α → ∃ b ∈ B, b <:+ v

theorem Optimal.sparse (hp : Optimal (trunc L) N p) (U : UnifAmb) (hL : 7 ≤ L) (h : Locates L Δ K Φ) {ι R} {s : Finset ι}
    {w m B α C} (c : Code R s w m) (sep : Separates Δ B α) (hw : ∀ k ∈ s, α <+: w k ∧ (w k).length < C) (hC : L ≤ C) :
    ∑ x ∈ words N, p x * ∑ k ∈ s, (sufSum (starts (w k)) x - ∑ b ∈ B, sufSum (starts (b ++ w k)) x) * m k ≤
      0.951 * K * ((9 / 8 * N + 1) * R 1) + ∑ k ∈ s, (2 * C : ℕ) * m k := by
  let I (x : Word) := {i ∈ range (x.length + 1) | (C ≤ i ∧ i + C ≤ x.length) ∧ (∃ k ∈ s, w k <+: x.drop i) ∧ ∀ b ∈ B, ¬b <:+ x.take i}
  have e (x : Word) (i j) : (x.take i).take j ++ ((x.take i).drop j ++ (x.drop i).take L ++ (x.drop i).drop L) = x := by
    rw [List.append_assoc, ← List.append_assoc]; /-> ⊢ List.take j (List.take i x) ++ List.drop j (List.take i x) ++ (List.take L (List.drop i x) ++ List.drop L (List.drop i x)) = x -/ simp only [List.take_append_drop]
  have := h.K_pos
  --> this : 0 < K
  grw [← hp.code_le (I := I) (by positivity) c (κ := fun x i => pinned (fun t => Φ (t + Δ) - Φ (t - Δ)) ((x.take i).take (i - L))
    ((x.take i).drop (i - L) ++ (x.drop i).take L) ((x.drop i).drop L)) (fun x i hi => ?_) fun x a b => ?_]
  --> ⊢ … ≤ ∑ x ∈ words N, p x * ∑ i ∈ I x, ∑ k ∈ s, starts (w k) (List.drop i x) * m k + ∑ k ∈ s, ↑(2 * C) * m k
  · simp only [← sub_le_iff_le_add', ← sum_sub_distrib, ← mul_sub, sum_comm (s := I _), ← sum_mul _ _ (m _), ← sub_mul]
    --> ⊢ ∑ x ∈ words N, p x * ∑ x_1 ∈ s, (sufSum (starts (w x_1)) x - ∑ b ∈ B, sufSum (starts (b ++ w x_1)) x - ∑ i ∈ I x, starts (w x_1) (List.drop i x)) * m x_1 ≤ ∑ k ∈ s, ↑(2 * C) * m k
    refine hp.1.sum_le fun x _ => sum_le_sum fun k hk => mul_le_mul_of_nonneg_right ?_ (c.nonneg k hk)
    --> x : Word;  x✝ : x ∈ words N;  k : ι;  hk : k ∈ s
    --> ⊢ sufSum (starts (w k)) x - ∑ b ∈ B, sufSum (starts (b ++ w k)) x - ∑ i ∈ I x, starts (w k) (List.drop i x) ≤ ↑(2 * C)
    have : #{i ∈ range (x.length + 1) | ¬(C ≤ i ∧ i + C ≤ x.length)} ≤ 2 * C :=
      (card_le_card (by intro; simp; omega)).trans <| (card_union_le (range C) (Ico (x.length + 1 - C) (x.length + 1))).trans (by simp; /-> ⊢ C + (List.length x + 1 - (List.length x + 1 - C)) ≤ 2 * C -/ omega)
    grw [← sum_suffix_le, ← this, sufSum_eq, natCast_card_filter]
    --> ⊢ ∑ i ∈ range (List.length x + 1), starts (w k) (List.drop i x) - ∑ b ∈ B, ∑ i ∈ range (List.length x + 1) with b <:+ List.take i x, starts (w k) (List.drop i x) - … ≤ ∑ a ∈ range (List.length x + 1), if ¬(C ≤ a ∧ a + C ≤ List.length x) then 1 else 0
    simp only [I, sum_filter, sum_comm (s := B), ← sum_sub_distrib]
    --> ⊢ ∑ x_1 ∈ range (List.length x + 1), ((starts (w k) (List.drop x_1 x) - ∑ x_2 ∈ B, if x_2 <:+ List.take x_1 x then starts (w k) (List.drop x_1 x) else 0) - if (C ≤ x_1 ∧ x_1 + C ≤ List.length x) ∧ (∃ k ∈ s, w k <+: List.drop x_1 x) ∧ ∀ b ∈ B, ¬b <:+ List.take x_1 x then starts (w k) (List.drop x_1 x) else 0) ≤ …
    refine sum_le_sum fun i _ => ?_
    --> i : ℕ;  x✝ : i ∈ range (List.length x + 1)
    --> ⊢ ((starts (w k) (List.drop i x) - ∑ x_1 ∈ B, if x_1 <:+ List.take i x then starts (w k) (List.drop i x) else 0) - if (C ≤ i ∧ i + C ≤ List.length x) ∧ (∃ k ∈ s, w k <+: List.drop i x) ∧ ∀ b ∈ B, ¬b <:+ List.take i x then starts (w k) (List.drop i x) else 0) ≤ if ¬(C ≤ i ∧ i + C ≤ List.length x) then 1 else 0
    by_cases pre : w k <+: x.drop i <;> simp only [starts, pre, if_true, if_false, ite_self, sum_const_zero, sub_zero]
    swap; /-> pre : ¬w k <+: List.drop i x  ⊢ 0 ≤ if ¬(C ≤ i ∧ i + C ≤ List.length x) then 1 else 0 -/ positivity
    --> pre : w k <+: List.drop i x
    --> ⊢ ((1 - ∑ x_1 ∈ B, if x_1 <:+ List.take i x then 1 else 0) - if … then 1 else 0) ≤ …
    simp only [sum_boole, sub_le_iff_le_add, show ∃ k ∈ s, w k <+: _ from ⟨k, hk, pre⟩, true_and, ← card_filter_eq_zero_iff]
    --> ⊢ 1 ≤ ((if ¬(C ≤ i ∧ i + C ≤ List.length x) then 1 else 0) + if (C ≤ i ∧ i + C ≤ List.length x) ∧ #({x_1 ∈ B | x_1 <:+ List.take i x}) = 0 then 1 else 0) + ↑(#({x_1 ∈ B | x_1 <:+ List.take i x}))
    norm_cast; /-> ⊢ 1 ≤ … + #({x_1 ∈ B | x_1 <:+ List.take i x}) -/ grind
  --> x : Word;  i : ℕ;  hi : i ∈ I x
  --> ⊢ ∃ k ∈ s, ∃ v, w k ++ v = List.drop i x ∧ Gains (trunc L) (pinned (fun t => Φ (t + ↑Δ) - Φ (t - ↑Δ)) (List.take (i - L) (List.take i x)) (List.drop (i - L) (List.take i x) ++ List.take L (List.drop i x)) (List.drop L (List.drop i x))) (List.take i x) (w k) v (log (0.951 * K * 0.66 ^ List.length (w k)))
  · obtain ⟨l, ⟨k, hk, _ | ⟨d, z⟩, e⟩, -⟩ := (mem_filter.1 hi).2
    --> l : C ≤ i ∧ i + C ≤ List.length x;  k : ι;  hk : k ∈ s;  e : w k ++ [] = List.drop i x
    · have := hw k hk; have := congrArg List.length e; simp at this; /-> this✝ : α <+: w k ∧ List.length (w k) < C;  this : List.length (w k) = List.length x - i -/ omega
    --> l : C ≤ i ∧ i + C ≤ List.length x;  k : ι;  hk : k ∈ s;  d : Bool;  z : List Bool
    --> e : w k ++ d :: z = List.drop i x
    refine ⟨k, hk, _, e, ?_⟩
    --> ⊢ Gains (trunc L) … (List.take i x) (w k) (d :: z) …
    nth_rw 3 [← (x.take i).take_append_drop (i - L)]
    --> ⊢ Gains (trunc L) … (List.take (i - L) (List.take i x) ++ List.drop (i - L) (List.take i x)) (w k) (d :: z) …
    exact h.gains U hL (by simp; omega) (by simp; omega) (by rw [List.take_append_drop, e])
  --> x a b : Word
  --> ⊢ ∑ i ∈ I x, pinned (fun t => Φ (t + ↑Δ) - Φ (t - ↑Δ)) (List.take (i - L) (List.take i x)) (List.drop (i - L) (List.take i x) ++ List.take L (List.drop i x)) (List.drop L (List.drop i x)) a b ≤ ker x (a ++ b)
  simp only [pinned, pin_sub]
  --> ⊢ ∑ i ∈ I x, (pin (a ++ b) Φ (List.take (i - L) (List.take i x)) … (List.drop L (List.drop i x)) (↑(List.length b) - ↑(List.length a) + ↑Δ) - pin (a ++ b) Φ (List.take (i - L) (List.take i x)) (List.drop (i - L) (List.take i x) ++ List.take L (List.drop i x)) (List.drop L (List.drop i x)) (↑(List.length b) - ↑(List.length a) - ↑Δ)) ≤ ker x (a ++ b)
  refine sum_intervals_le (fun i hi k hk lt => ?_) (fun _ => pin_nonneg fun _ => (h.mem _).1) (ker_nonneg ..)
    fun _ _ => (pin_le fun _ => (h.mem _).2).trans (by rw [e])
  --> i : ℕ;  hi : i ∈ I x;  k : ℕ;  hk : k ∈ I x;  lt : i < k
  --> ⊢ … ≤ pin (a ++ b) Φ (List.take (k - L) (List.take k x)) (List.drop (k - L) (List.take k x) ++ List.take L (List.drop k x)) (List.drop L (List.drop k x)) …
  obtain ⟨li, ⟨a, ha, pa⟩, -⟩ := (mem_filter.1 hi).2
  --> li : C ≤ i ∧ i + C ≤ List.length x;  a : ι;  ha : a ∈ s;  pa : w a <+: List.drop i x
  --> ⊢ pin (a✝ ++ b) Φ (List.take (i - L) (List.take i x)) … (List.drop L (List.drop i x)) (↑(List.length b) - ↑(List.length a✝) + ↑Δ) ≤ pin (a✝ ++ b) Φ (List.take (k - L) (List.take k x)) … (List.drop L (List.drop k x)) (↑(List.length b) - ↑(List.length a✝) - ↑Δ)
  obtain ⟨lk, ⟨b, hb, pb⟩, no⟩ := (mem_filter.1 hk).2
  --> lk : C ≤ k ∧ k + C ≤ List.length x;  no : ∀ b ∈ B, ¬b <:+ List.take k x;  b : ι;  hb : b ∈ s
  --> pb : w b <+: List.drop k x
  --> ⊢ pin (a✝ ++ b✝) Φ (List.take (i - L) (List.take i x)) … (List.drop L (List.drop i x)) (↑(List.length b✝) - ↑(List.length a✝) + ↑Δ) ≤ pin (a✝ ++ b✝) Φ (List.take (k - L) (List.take k x)) … (List.drop L (List.drop k x)) (↑(List.length b✝) - ↑(List.length a✝) - ↑Δ)
  obtain ⟨d, rfl⟩ := exists_add_of_le lt.le
  --> d : ℕ;  hk : i + d ∈ I x;  lt : i < i + d;  lk : C ≤ i + d ∧ i + d + C ≤ List.length x
  --> no : ∀ b ∈ B, ¬b <:+ List.take (i + d) x;  pb : w b <+: List.drop (i + d) x
  --> ⊢ … ≤ pin (a✝ ++ b✝) Φ (List.take (i + d - L) (List.take (i + d) x)) (List.drop (i + d - L) (List.take (i + d) x) ++ List.take L (List.drop (i + d) x)) (List.drop L (List.drop (i + d) x)) …
  have : Δ ≤ d := not_lt.1 fun l => by
    --> l : d < Δ  ⊢ False
    rw [← List.drop_drop] at pb
    --> pb : w b <+: List.drop d (List.drop i x)
    have := (x.drop i).take_append_drop d ▸ (List.prefix_append_right_inj ((x.drop i).take d)).2 ((hw b hb).1.trans pb)
    --> this : List.take d (List.drop i x) ++ α <+: List.drop i x
    obtain ⟨b, hb, s⟩ := sep _ (by simp; omega) (by simp; omega) (List.prefix_of_prefix_length_le ((hw a ha).1.trans pa) this (by simp))
    --> c : Code R s✝ w m;  hw : ∀ k ∈ s✝, α <+: w k ∧ List.length (w k) < C;  ha : a ∈ s✝;  hb✝ : b✝ ∈ s✝
    --> pb : w b✝ <+: List.drop d (List.drop i x);  b : Word;  hb : b ∈ B
    --> s : b <:+ List.take d (List.drop i x)
    exact no b hb (s.trans ⟨_, List.take_add.symm⟩)
  refine pin_mono h.mono (by rw [e, e]) (by simp; omega) (by simp; omega) ?_
  --> ⊢ ↑(List.take (i - L) (List.take i x)).length - ↑(List.drop L (List.drop i x)).length + … ≤ ↑….length - ↑(List.drop L (List.drop (i + d) x)).length + …
  norm_cast; simp [Int.subNatNat_eq_coe]; /-> ⊢ min (↑(i - L)) (min ↑i ↑(List.length x)) - ↑(List.length x - (i + L)) + … ≤ min (↑(i + d - L)) (min (↑i + ↑d) ↑(List.length x)) - ↑(List.length x - (i + d + L)) + … -/ omega

theorem Optimal.occ_le (hp : Optimal (trunc L) N p) (U : UnifAmb) (hL : 7 ≤ L) {w : Word} (hw : w.length < L) :
    ∑ x ∈ words N, p x * sufSum (starts w) x ≤ 0.951 * (L + 1) * 0.66 ^ w.length * (9 / 8 * N + 1) + 2 * L := by
  have := hp.sparse U hL (locates_one L) (code_single w) (B := ∅) (α := []) (by simp [Separates]) (by simpa) le_rfl
  --> this : ∑ x ∈ words N, p x * ∑ k ∈ {w}, (sufSum (starts (id k)) x - ∑ b ∈ ∅, sufSum (starts (b ++ id k)) x) * (0.66 ^ List.length w)⁻¹ ≤ 0.951 * (↑L + 1) * ((9 / 8 * ↑N + 1) * (Wₗ w 1) 1) + ∑ k ∈ {w}, ↑(2 * L) * (0.66 ^ List.length w)⁻¹
  simp [Wₗ, ← mul_assoc, ← sum_mul] at this
  --> this : (∑ i ∈ words N, p i * sufSum (starts w) i) * (0.66 ^ List.length w)⁻¹ ≤ 0.951 * (↑L + 1) * (9 / 8 * ↑N + 1) + 2 * ↑L * (0.66 ^ List.length w)⁻¹
  field_simp at this; /-> this : (∑ x ∈ words N, p x * sufSum (starts w) x) * 8 ≤ 0.66 ^ List.length w * 0.951 * (↑L + 1) * (9 * ↑N + 8) + ↑L * 8 * 2 -/ linarith

theorem trunc_succ_le (L : ℕ) (x : Word) : trunc (L + 1) x ≤ trunc L x + sufSum (first L phi) x := by
  suffices ∀ s : Word, amb1 (s.take (L + 1)) ≤ amb1 (s.take L) + first L phi s by
    --> this : ∀ (s : Word), amb1 (List.take (L + 1) s) ≤ amb1 (List.take L s) + first L phi s
    refine (le_add_of_nonneg_right (b := first L phi x) (ite_nonneg (phi_nonneg _) le_rfl)).trans ?_
    --> ⊢ trunc (L + 1) x + first L phi x ≤ trunc L x + sufSum (first L phi) x
    induction x with | nil => rfl | cons c x ih
    --> c : Bool;  x : List Bool;  ih : trunc (L + 1) x + first L phi x ≤ trunc L x + sufSum (first L phi) x
    --> ⊢ trunc (L + 1) (c :: x) + first L phi (c :: x) ≤ trunc L (c :: x) + sufSum (first L phi) (c :: x)
    rw [trunc, trunc, sufSum]; /-> ⊢ amb1 (List.take (L + 1) x) + trunc (L + 1) x + first L phi (c :: x) ≤ amb1 (List.take L x) + trunc L x + (first L phi (c :: x) + sufSum (first L phi) x) -/ linear_combination ih + this x
  intro s
  --> s : Word
  rcases lt_or_ge L s.length with h | h
  --> h : L < List.length s
  · rw [List.take_succ_eq_append_getElem h, amb1_snoc, first, if_pos h.le]
  --> h : List.length s ≤ L
  · simp [List.take_of_length_le, h, Nat.le_succ_of_le h, first, ite_nonneg, phi_nonneg]

theorem trunc_le (L : ℕ) (x : Word) : trunc L x ≤ ∑ w ∈ wordsLt L, sufSum (starts w) x * phi w := by
  simp only [sum_wordsLt, sum_occ]
  --> ⊢ trunc L x ≤ ∑ x_1 ∈ range L, sufSum (first x_1 phi) x
  induction L with
  --> ⊢ trunc 0 x ≤ ∑ x_1 ∈ range 0, sufSum (first x_1 phi) x
  | zero => induction x <;> simp_all [trunc]
  --> ih : trunc L x ≤ ∑ x_1 ∈ range L, sufSum (first x_1 phi) x
  --> ⊢ trunc (L + 1) x ≤ ∑ x_1 ∈ range (L + 1), sufSum (first x_1 phi) x
  | succ L ih => grw [trunc_succ_le, ih, sum_range_succ]

theorem amb_le_trunc (L0 : 1 ≤ L) (k : ℕ) (x : Word) (hx : x.length ≤ 2 ^ k * L) :
    amb x + (k + (2 + log L)) ≤ trunc L x + 2 ^ k * (2 + log L) := by
  induction k generalizing x with
  | zero =>
    --> hx : List.length x ≤ 2 ^ 0 * L  ⊢ amb x + (↑0 + (2 + log ↑L)) ≤ trunc L x + 2 ^ 0 * (2 + log ↑L)
    suffices amb x ≤ trunc L x by simpa
    rw [pow_zero, one_mul] at hx
    --> hx : List.length x ≤ L
    induction x with | nil => simp [trunc] | cons c x ih
    --> c : Bool;  x : List Bool;  ih : x.length ≤ L → amb x ≤ trunc L x;  hx : (c :: x).length ≤ L
    --> ⊢ amb (c :: x) ≤ trunc L (c :: x)
    replace hx := Nat.le_of_succ_le hx
    --> hx : x.length ≤ L
    grw [trunc, List.take_of_length_le hx, amb_cons, ih hx, add_comm]
  | succ k ih =>
    --> ih : ∀ (x : Word), List.length x ≤ 2 ^ k * L → amb x + (↑k + (2 + log ↑L)) ≤ trunc L x + 2 ^ k * (2 + log ↑L)
    --> hx : List.length x ≤ 2 ^ (k + 1) * L
    --> ⊢ amb x + (↑(k + 1) + (2 + log ↑L)) ≤ trunc L x + 2 ^ (k + 1) * (2 + log ↑L)
    rw [pow_succ', mul_assoc] at hx
    --> hx : List.length x ≤ 2 * (2 ^ k * L)
    obtain ⟨u, v, hu, hv, rfl⟩ : ∃ u v : Word, u.length ≤ 2 ^ k * L ∧ v.length ≤ 2 ^ k * L ∧ u ++ v = x :=
      ⟨_, _, x.length_take_le _, by simp; omega, x.take_append_drop _⟩
    --> ⊢ amb (u ++ v) + (↑(k + 1) + (2 + log ↑L)) ≤ trunc L (u ++ v) + 2 ^ (k + 1) * (2 + log ↑L)
    have m : (1 : ℝ) ≤ (2 ^ k * L : ℕ) := Nat.one_le_cast.2 (Nat.mul_pos (by positivity) L0)
    have := amb_append_le u v (s := (2 ^ k * L : ℕ) / (2 * π)) (by grw [hu, hv, pi_lt_d2]; norm_num1; /-> ⊢ 7 / 256 * (↑(2 ^ k * L) + ↑(2 ^ k * L)) + 1 / 12 ≤ ↑(2 ^ k * L) / (63 / 10) -/ linarith)
    --> this : amb (u ++ v) ≤ amb u + amb v + (log √(2 * π * (↑(2 ^ k * L) / (2 * π))) + 1 / 2)
    rw [mul_div_cancel₀ _ (by positivity)] at this
    --> this : amb (u ++ v) ≤ amb u + amb v + (log √↑(2 ^ k * L) + 1 / 2)
    push_cast at this ⊢
    --> this : amb (u ++ v) ≤ amb u + amb v + (log √(2 ^ k * ↑L) + 1 / 2)
    --> ⊢ amb (u ++ v) + (↑k + 1 + (2 + log ↑L)) ≤ trunc L (u ++ v) + 2 ^ (k + 1) * (2 + log ↑L)
    simp (disch := positivity) only [log_sqrt, log_mul, log_pow] at this
    --> this : amb (u ++ v) ≤ amb u + amb v + ((↑k * log 2 + log ↑L) / 2 + 1 / 2)
    rw [pow_succ]
    --> ⊢ amb (u ++ v) + (↑k + 1 + (2 + log ↑L)) ≤ trunc L (u ++ v) + 2 ^ k * 2 * (2 + log ↑L)
    have t := le_trunc_append (L := L) (m := []) rfl u v
    --> t : trunc L (u ++ []) + trunc L ([] ++ v) ≤ trunc L (u ++ [] ++ v)
    rw [List.append_nil, List.nil_append] at t
    --> t : trunc L u + trunc L v ≤ trunc L (u ++ v)
    nlinarith [ih u hu, ih v hv, log_natCast_nonneg L, log_two_lt_d9, k.cast_nonneg (α := ℝ)]

/-- The truncated problem has rate at least `c`. -/
def Attains (L : ℕ) (c : ℝ) : Prop := ∃ᶠ N in atTop, ∃ p, IsLaw N p ∧ N * c ≤ gain (trunc L) N p

theorem Attains.mono {c d : ℝ} (h : Attains L c) (le : d ≤ c) : Attains L d :=
  Frequently.mono h fun N ⟨p, hp, a⟩ => ⟨p, hp, by grw [le, a]⟩

theorem Attains.optimal {c : ℝ} (h : Attains L c) :
    ∃ᶠ N in atTop, ∃ p, Optimal (trunc L) N p ∧ N * c ≤ gain (trunc L) N p :=
  Frequently.mono h fun N ⟨p, hp, le⟩ => (exists_max _ N).imp fun _ o => ⟨o, le.trans (o.2 p hp)⟩

theorem exists_attains (n : ℕ) : ∃ j, Attains (n + j) (capacity + HZ - 3e-14) := by
  obtain ⟨L, hL, le⟩ := ((eventually_ge_atTop (n + 1)).and (eventually_log_le (ε := 1e-14) (by norm_num) 2)).exists
  --> L : ℕ;  hL : n + 1 ≤ L;  le : 2 + log (2 * ↑L + 1) ≤ ↑L * 1e-14
  obtain ⟨ε, hε, h⟩ := exists_law_of_lt_capacity (c := capacity - 1e-14) (by norm_num)
  --> ε : ℝ;  hε : ε > 0;  h : ∃ᶠ (n : ℕ) in atTop, ∃ p, IsLaw n p ∧ ↑n * (capacity - 1e-14 + ε) < info n p
  use L - n
  --> ⊢ Attains (n + (L - n)) (capacity + HZ - 3e-14)
  rw [Nat.add_sub_cancel' (by omega)]
  --> ⊢ Attains L (capacity + HZ - 3e-14)
  refine (h.and_eventually (eventually_ge_atTop L)).mono fun N ⟨⟨p, hp, lt⟩, hN⟩ => ⟨p, hp, ?_⟩
  --> N : ℕ;  x✝ : (∃ p, IsLaw N p ∧ ↑N * (capacity - 1e-14 + ε) < info N p) ∧ L ≤ N;  p : Word → ℝ
  --> hp : IsLaw N p;  lt : ↑N * (capacity - 1e-14 + ε) < info N p;  hN : L ≤ N
  --> ⊢ ↑N * (capacity + HZ - 3e-14) ≤ gain (trunc L) N p
  have L0 : 0 < L := by omega
  obtain ⟨k, a, b⟩ := exists_nat_pow_near (x := N / L) (Nat.div_pos hN L0) one_lt_two
  --> k : ℕ;  a : 2 ^ k ≤ N / L;  b : N / L < 2 ^ (k + 1)
  rw [Nat.le_div_iff_mul_le L0, ← Nat.cast_le (α := ℝ)] at a
  --> a : ↑(2 ^ k * L) ≤ ↑N
  rw [Nat.div_lt_iff_lt_mul L0] at b
  --> b : N < 2 ^ (k + 1) * L
  have := hp.sum_le (f := fun x => amb x - trunc L x) (c := N * 2e-14) fun x hx => by
    --> x : Word;  hx : x ∈ words N  ⊢ amb x - trunc L x ≤ ↑N * 2e-14
    have c := amb_le_trunc L0 (k + 1) x (mem_words.1 hx ▸ b.le)
    --> c : amb x + (↑(k + 1) + (2 + log ↑L)) ≤ trunc L x + 2 ^ (k + 1) * (2 + log ↑L)
    have d : 2 + log L ≤ L * 1e-14 := by grw [← le]; gcongr; norm_cast; /-> ⊢ L ≤ 2 * L + 1 -/ omega
    nth_grw 2 [d] at c
    --> c : amb x + (↑(k + 1) + (2 + log ↑L)) ≤ trunc L x + 2 ^ (k + 1) * (↑L * 1e-14)
    push_cast [pow_succ] at a c
    --> a : 2 ^ k * ↑L ≤ ↑N;  c : amb x + (↑k + 1 + (2 + log ↑L)) ≤ trunc L x + 2 ^ k * 2 * (↑L * 1e-14)
    linarith [log_natCast_nonneg L, k.cast_nonneg (α := ℝ)]
  --> this : ∑ x ∈ words N, p x * (amb x - trunc L x) ≤ ↑N * 2e-14
  simp only [mul_sub, sum_sub_distrib] at this
  --> this : ∑ x ∈ words N, p x * amb x - ∑ x ∈ words N, p x * trunc L x ≤ ↑N * 2e-14
  rw [info] at lt
  --> lt : ↑N * (capacity - 1e-14 + ε) < ent (out N p) + ∑ x ∈ words N, p x * amb x - ↑N * HZ
  rw [gain]
  --> ⊢ ↑N * (capacity + HZ - 3e-14) ≤ ent (out N p) + ∑ x ∈ words N, p x * trunc L x
  linarith [mul_nonneg N.cast_nonneg hε.le]

theorem sum_mul_occ (p g : Word → ℝ) (s t : Finset Word) :
    ∑ x ∈ s, p x * ∑ w ∈ t, sufSum (starts w) x * g w = ∑ w ∈ t, (∑ x ∈ s, p x * sufSum (starts w) x) * g w := by
  simp only [mul_sum, sum_mul, mul_assoc]; /-> ⊢ ∑ x ∈ s, ∑ i ∈ t, p x * (sufSum (starts i) x * g i) = ∑ x ∈ t, ∑ x_1 ∈ s, p x_1 * (sufSum (starts x) x_1 * g x) -/ exact sum_comm

theorem Attains.step (U : UnifAmb) (hL : 7 ≤ L) {c t : ℝ} (h : Attains (L + 1) c) (t0 : 0 < t)
    (m : ((L + 1 : ℕ) + 1) * 0.66 ^ L * ∑ w ∈ words L, phi w ^ 2 ≤ t ^ 2) : Attains L (c - 1.25 * t) := by
  refine (h.optimal.and_eventually (eventually_const_le (ε := t ^ 2 / 9) (by positivity)
    (2 * (L + 1 : ℕ) * ∑ w ∈ words L, phi w ^ 2 + 2 * t ^ 2))).mono fun N ⟨⟨p, hp, le⟩, hN⟩ => ⟨p, hp.1, ?_⟩
  --> N : ℕ
  --> x✝ : (∃ p, Optimal (trunc (L + 1)) N p ∧ ↑N * c ≤ gain (trunc (L + 1)) N p) ∧ 2 * ↑(L + 1) * ∑ w ∈ words L, phi w ^ 2 + 2 * t ^ 2 ≤ ↑N * (t ^ 2 / 9)
  --> p : Word → ℝ;  hp : Optimal (trunc (L + 1)) N p;  le : ↑N * c ≤ gain (trunc (L + 1)) N p
  --> hN : 2 * ↑(L + 1) * ∑ w ∈ words L, phi w ^ 2 + 2 * t ^ 2 ≤ ↑N * (t ^ 2 / 9)
  --> ⊢ ↑N * (c - 1.25 * t) ≤ gain (trunc L) N p
  have a := hp.1.sum_le (c := (N + 1) * t ^ 2) (f := fun x => (trunc (L + 1) x
      - trunc L x) * (2 * t) - ∑ w ∈ words L, sufSum (starts w) x * phi w ^ 2) fun x hx => by
    --> x : Word;  hx : x ∈ words N
    --> ⊢ (trunc (L + 1) x - trunc L x) * (2 * t) - ∑ w ∈ words L, sufSum (starts w) x * phi w ^ 2 ≤ (↑N + 1) * t ^ 2
    grw [trunc_succ_le, add_sub_cancel_left, sum_occ, ← mem_words.1 hx, ← sufSum_const,
      ← sufSum_mul, ← sufSum_sub]
    --> ⊢ sufSum (fun s => first L phi s * (2 * t) - first L (fun w => phi w ^ 2) s) x ≤ sufSum (fun x => t ^ 2) x
    refine sufSum_mono fun s => ?_
    --> s : Word  ⊢ first L phi s * (2 * t) - first L (fun w => phi w ^ 2) s ≤ t ^ 2
    unfold first
    --> ⊢ ((if L ≤ List.length s then phi (List.take L s) else 0) * (2 * t) - if L ≤ List.length s then (fun w => phi w ^ 2) (List.take L s) else 0) ≤ t ^ 2
    split <;> linarith [sq_nonneg (phi (s.take L) - t), sq_nonneg t]
  --> a : ∑ x ∈ words N, p x * ((trunc (L + 1) x - trunc L x) * (2 * t) - ∑ w ∈ words L, sufSum (starts w) x * phi w ^ 2) ≤ (↑N + 1) * t ^ 2
  simp only [mul_sub, sum_sub_distrib, sum_mul_occ, ← mul_assoc, ← sum_mul] at a
  --> a : (∑ x ∈ words N, p x * trunc (L + 1) x - ∑ x ∈ words N, p x * trunc L x) * 2 * t - ∑ w ∈ words L, (∑ x ∈ words N, p x * sufSum (starts w) x) * phi w ^ 2 ≤ (↑N + 1) * t ^ 2
  have b := sum_le_sum fun w (hw : w ∈ words L) => mul_le_mul_of_nonneg_right
    ((hp.occ_le U (by omega) (Nat.lt_succ_of_le (mem_words.1 hw).le)).trans_eq (by rw [mem_words.1 hw])) (sq_nonneg (phi w))
  --> b : ∑ i ∈ words L, (∑ x ∈ words N, p x * sufSum (starts i) x) * phi i ^ 2 ≤ ∑ i ∈ words L, (0.951 * (↑(L + 1) + 1) * 0.66 ^ L * (9 / 8 * ↑N + 1) + 2 * ↑(L + 1)) * phi i ^ 2
  rw [← mul_sum] at b
  --> b : … ≤ … * ∑ i ∈ words L, phi i ^ 2
  simp only [gain] at le ⊢
  --> le : ↑N * c ≤ ent (out N p) + ∑ x ∈ words N, p x * trunc (L + 1) x
  --> ⊢ ↑N * (c - 1.25 * t) ≤ ent (out N p) + ∑ x ∈ words N, p x * trunc L x
  refine le_of_mul_le_mul_right ?_ t0
  --> ⊢ ↑N * (c - 1.25 * t) * t ≤ (ent (out N p) + ∑ x ∈ words N, p x * trunc L x) * t
  linarith [mul_le_mul_of_nonneg_right le t0.le, mul_le_mul_of_nonneg_right m N.cast_nonneg, sq_nonneg t,
    mul_nonneg N.cast_nonneg (sq_nonneg t)]

theorem attains_capacity (U : UnifAmb) (hL : 7 ≤ L) : PhiL2 L → Attains L (capacity + HZ - 1e-13) := by
  rintro ⟨r, r0, r1, l2⟩
  --> r : ℝ;  r0 : 0 < r;  r1 : r < 1
  --> l2 : ∀ (j : ℕ), (↑(L + j + 1) + 1) * 0.66 ^ (L + j) * ∑ w ∈ words (L + j), phi w ^ 2 ≤ (4e-14 * ((1 - r) * r ^ j)) ^ 2
  rw [← sub_pos] at r1
  --> r1 : 0 < 1 - r
  obtain ⟨j, h⟩ := exists_attains L
  --> j : ℕ;  h : Attains (L + j) (capacity + HZ - 3e-14)
  replace h : Attains (L + j) (capacity + HZ - 1e-13 + 5e-14 * (1 - r ^ j)) := h.mono (by linarith [pow_pos r0 j])
  induction j with
  --> h : Attains (L + 0) (capacity + HZ - 1e-13 + 5e-14 * (1 - r ^ 0))
  | zero => exact h.mono (by linarith)
  --> ih : Attains (L + j) (capacity + HZ - 1e-13 + 5e-14 * (1 - r ^ j)) → Attains L (capacity + HZ - 1e-13)
  --> h : Attains (L + (j + 1)) (capacity + HZ - 1e-13 + 5e-14 * (1 - r ^ (j + 1)))
  | succ j ih => exact ih ((h.step U (le_add_right hL) (by positivity) (l2 j)).mono (by rw [pow_succ]; /-> ⊢ capacity + HZ - 1e-13 + 5e-14 * (1 - r ^ j) ≤ capacity + HZ - 1e-13 + 5e-14 * (1 - r ^ j * r) - 1.25 * (4e-14 * ((1 - r) * r ^ j)) -/ linarith))

end
end Master
end

section -- Master.Source
/-! The stationary limit of the optimal inputs, as word frequencies. -/

namespace Master
open Finset Real Base Topology
open Filter hiding ker
noncomputable section

structure Stat (p : Word → ℝ) : Prop where
  nonneg : ∀ w, 0 ≤ p w
  cons : ∀ w, p (false :: w) + p (true :: w) = p w
  snoc : ∀ w, p (w ++ [false]) + p (w ++ [true]) = p w
  rev : ∀ w, p w.reverse = p w

/-- `f` depends only on the first `m` symbols. -/
def Loc (m : ℕ) (f : Word → ℝ) : Prop := ∀ a b : Word, m ≤ a.length → f (a ++ b) = f a

/-- An input `p`, its output `q`, and a number `H` that is at most the output's entropy rate. -/
structure Source (p q : Word → ℝ) (H : ℝ) : Prop where
  x : Stat p
  y : Stat q
  x_nil : p [] = 1
  y_nil : q [] = 9 / 8
  out : ∀ {m f}, Loc m f → ∑ u ∈ words m, q u * f u = ∑ w ∈ words m, p w * W (padL f) w
  ent : ∀ k (g : Word → ℝ), (∀ u ∈ words k, exp (g (u ++ [false])) + exp (g (u ++ [true])) ≤ 1) →
    H + ∑ u ∈ words (k + 1), q u * g u ≤ 0

variable {f g p F G : Word → ℝ} {m : ℕ}

theorem Loc.take (h : Loc m f) (y : Word) : f (y.take m) = f y := by
  rcases le_total y.length m with a | a
  --> a : List.length y ≤ m
  · rw [List.take_of_length_le a]
  --> a : m ≤ List.length y
  · rw [← h _ (y.drop m) (by simpa), List.take_append_drop]

theorem loc_take (m : ℕ) (g : Word → ℝ) : Loc m fun y => g (y.take m) :=
  fun _ _ h => congrArg g (List.take_append_of_le_length h)

theorem Loc.bounded (h : Loc m f) (y : Word) : |f y| ≤ ∑ s ∈ wordsLt (m + 1), |f s| :=
  h.take y ▸ single_le_sum (fun s _ => abs_nonneg (f s)) (by simp)

theorem Loc.W (h : Loc m f) : Loc m (W f) := fun a b le => by
  --> ⊢ Base.W f (a ++ b) = Base.W f a
  rw [W_append]
  --> ⊢ Base.W (fun a => Base.W (fun b => f (a ++ b)) b) a = Base.W f a
  exact W_congr fun y r => by simp [h y _ (le.trans r.length.1)]

theorem Loc.padL (h : Loc m f) : Loc m (padL f) := fun a b le => by
  --> ⊢ Master.padL f (a ++ b) = Master.padL f a
  simp only [Master.padL, ← List.cons_append, h a b le, h (_ :: a) b (Nat.le_succ_of_le le)]

theorem abs_sufSum_le (h : ∀ s, m ≤ s.length → f s = 0) (x : Word) : |sufSum f x| ≤ ∑ s ∈ wordsLt (m + 1), |sufSum f s| := by
  have short {x} := single_le_sum (s := wordsLt (m + 1)) (a := x) fun s _ => abs_nonneg (sufSum f s)
  --> short : ∀ {x : Word}, x ∈ wordsLt (m + 1) → |sufSum f x| ≤ ∑ x ∈ wordsLt (m + 1), |sufSum f x|
  induction x with
  --> ⊢ |sufSum f []| ≤ ∑ s ∈ wordsLt (m + 1), |sufSum f s|
  | nil => exact short (by simp)
  | cons c x ih =>
    --> c : Bool;  x : List Bool;  ih : |sufSum f x| ≤ ∑ s ∈ wordsLt (m + 1), |sufSum f s|
    --> ⊢ |sufSum f (c :: x)| ≤ ∑ s ∈ wordsLt (m + 1), |sufSum f s|
    rcases le_total m (c :: x).length with a | a
    --> a : m ≤ (c :: x).length
    · rwa [sufSum, h _ a, zero_add]
    --> a : (c :: x).length ≤ m
    · exact short (by simpa)

theorem W_sufSum (f : Word → ℝ) (x : Word) : W (sufSum f) x - sufSum (W (padL f)) x = W f x - W (padL f) x := by
  induction x with
  --> ⊢ W (sufSum f) [] - sufSum (W (padL f)) [] = W f [] - W (padL f) []
  | nil => rfl
  | cons c x ih =>
    --> c : Bool;  x : List Bool;  ih : W (sufSum f) x - sufSum (W (padL f)) x = W f x - W (padL f) x
    --> ⊢ W (sufSum f) (c :: x) - sufSum (W (padL f)) (c :: x) = W f (c :: x) - W (padL f) (c :: x)
    have : W (padL f) x = W (fun y => f y + (f (false :: y) + f (true :: y)) / 16) x := rfl
    cases c <;> simp only [W_cons, sufSum, W_add, W_div_const, Bool.not_false, Bool.not_true] at this ⊢ <;> linarith

/-- `R F a` says that `a` is the limit of the mean of `F` per input symbol. -/
structure Mean (R : (Word → ℝ) → ℝ → Prop) (M : ℝ) : Prop where
  add : ∀ {F G a b}, R F a → R G b → R (fun x => F x + G x) (a + b)
  mul : ∀ {F a} t, R F a → R (fun x => F x * t) (a * t)
  le : ∀ {F G a b}, R F a → R G b → F ≤ G → a ≤ b
  near : ∀ {F G : Word → ℝ} {a K}, R F a → (∀ x, |G x - F x| ≤ K) → R G a
  rev : ∀ {F : Word → ℝ} {a}, R F a → R (F ·.reverse) a
  len : R (fun x => x.length) M
  ex : ∀ {F : Word → ℝ} {C : ℝ}, (∀ x, F x ∈ Set.Icc 0 (x.length * C + 1)) → ∃ a, R F a

variable {R : (Word → ℝ) → ℝ → Prop} {M a b : ℝ}

theorem Mean.eq (h : Mean R M) (r : R F a) (s : R F b) : a = b := (h.le r s le_rfl).antisymm (h.le s r le_rfl)

theorem Mean.zero (h : Mean R M) : R (fun _ => 0) 0 := by simpa using h.mul 0 h.len

theorem Mean.output (h : Mean R 1) : Mean (fun F => R (fun x => W F x)) (9 / 8) where
  add r s := by simpa only [W_add] using h.add r s
  mul t r := by simpa only [W_mul_const] using h.mul t r
  le r s k := h.le r s fun x => W_mono fun y _ => k y
  near r k := h.near r fun x => abs_le.2 <| by
    --> ⊢ -?m.64 r k ≤ W G✝ x - W F✝ x ∧ W G✝ x - W F✝ x ≤ ?m.64 r k
    rw [← W_sub]; /-> ⊢ -?m.64 r k ≤ W (fun y => G✝ y - F✝ y) x ∧ W (fun y => G✝ y - F✝ y) x ≤ ?m.64 r k -/ exact ⟨le_W fun y _ => (abs_le.1 (k y)).1, W_le fun y _ => (abs_le.1 (k y)).2⟩
  rev r := by simpa only [W_reverse] using h.rev r
  len := by simpa [W_length, mul_comm] using h.mul (9 / 8) h.len
  ex {F C} k := h.ex (C := 9 / 8 * C) fun x => ⟨le_W fun y _ => (k y).1, (W_mono fun y _ => (k y).2).trans_eq <| by
    --> ⊢ W (fun y => ↑(List.length y) * C + 1) x = ↑(List.length x) * (9 / 8 * C) + 1
    simp only [W_add, W_mul_const, W_length, W_const]; /-> ⊢ 9 / 8 * ↑(List.length x) * C + 1 = ↑(List.length x) * (9 / 8 * C) + 1 -/ ring⟩

theorem Mean.short (h : Mean R M) (r : R (fun x => sufSum f x) a) (m : ℕ) (e : ∀ s, m ≤ s.length → g s = f s) :
    R (fun x => sufSum g x) a :=
  h.near r fun x => by rw [← sufSum_sub]; /-> ⊢ |sufSum (fun s => g s - f s) x| ≤ ?m.17 -/ exact abs_sufSum_le (fun s k => sub_eq_zero.2 (e s k)) x

theorem Mean.stat (h : Mean R M) : ∃ p, Stat p ∧ p [] = M ∧ ∀ w, R (sufSum (starts w)) (p w) := by
  choose p hp using fun w => h.ex (F := sufSum (starts w)) (C := 1) fun x =>
    ⟨sufSum_nonneg (starts_nonneg w), (sufSum_mono (starts_le_one w)).trans (by simp [sufSum_const])⟩
  --> p : Word → ℝ;  hp : ∀ (w : Word), R (sufSum (starts w)) (p w)
  refine ⟨p, ⟨fun w => h.le h.zero (hp w) fun _ => sufSum_nonneg (starts_nonneg w), fun w => ?_, fun w => ?_,
    fun w => h.eq (hp _) (by simpa only [occ_reverse] using h.rev (hp w))⟩,
    h.eq (hp []) (h.near (K := 1) h.len (by simp [sufSum_eq, starts])), hp⟩
  --> w : List Bool  ⊢ p (false :: w) + p (true :: w) = p w
  · refine h.eq (h.near (K := 1) (h.add (hp _) (hp _)) fun x => ?_) (hp w)
    --> x : Word
    --> ⊢ |sufSum (starts w) x - (sufSum (starts (false :: w)) x + sufSum (starts (true :: w)) x)| ≤ 1
    have : sufSum (starts w) x - (sufSum (starts (false :: w)) x + sufSum (starts (true :: w)) x) = starts w x := by
      induction x with
      --> ⊢ sufSum (starts w) [] - (sufSum (starts (false :: w)) [] + sufSum (starts (true :: w)) []) = starts w []
      | nil => simp [sufSum, starts]
      --> c : Bool;  x : List Bool
      --> ih : sufSum (starts w) x - (sufSum (starts (false :: w)) x + sufSum (starts (true :: w)) x) = starts w x
      --> ⊢ sufSum (starts w) (c :: x) - (sufSum (starts (false :: w)) (c :: x) + sufSum (starts (true :: w)) (c :: x)) = starts w (c :: x)
      | cons c x ih => cases c <;> simp [sufSum, starts] at ih ⊢ <;> linarith
    rw [this, abs_of_nonneg (starts_nonneg ..)]
    --> ⊢ starts w x ≤ 1
    exact starts_le_one ..
  --> w : Word  ⊢ p (w ++ [false]) + p (w ++ [true]) = p w
  · refine h.eq (h.add (hp _) (hp _)) ?_
    --> ⊢ R (fun x => sufSum (starts (w ++ [false])) x + sufSum (starts (w ++ [true])) x) (p w)
    simp only [← sufSum_add]
    --> ⊢ R (fun x => sufSum (fun s => starts (w ++ [false]) s + starts (w ++ [true]) s) x) (p w)
    refine h.short (hp w) (w.length + 1) fun s le => ?_
    --> s : Word;  le : List.length w + 1 ≤ List.length s
    --> ⊢ starts (w ++ [false]) s + starts (w ++ [true]) s = starts w s
    induction w generalizing s with
    --> le : [].length + 1 ≤ List.length s
    --> ⊢ starts ([] ++ [false]) s + starts ([] ++ [true]) s = starts [] s
    | nil => rcases s with _ | ⟨_ | _, s⟩ <;> simp [starts] at le ⊢
    --> c : Bool;  w : List Bool
    --> ih : ∀ (s : Word), w.length + 1 ≤ List.length s → starts (w ++ [false]) s + starts (w ++ [true]) s = starts w s
    --> le : (c :: w).length + 1 ≤ List.length s
    --> ⊢ starts (c :: w ++ [false]) s + starts (c :: w ++ [true]) s = starts (c :: w) s
    | cons c w ih => rcases s with _ | ⟨_ | _, s⟩ <;> cases c <;> simp [starts] at le ⊢ <;> exact ih s le

theorem Mean.sum (h : Mean R M) {ι : Type} {F : ι → Word → ℝ} {p : ι → ℝ} (hp : ∀ w, R (F w) (p w)) (s : Finset ι)
    (g : ι → ℝ) : R (fun x => ∑ w ∈ s, F w x * g w) (∑ w ∈ s, p w * g w) := by
  induction s using Finset.cons_induction with
  --> ⊢ R (fun x => ∑ w ∈ ∅, F w x * g w) (∑ w ∈ ∅, p w * g w)
  | empty => exact h.zero
  --> w : ι;  hw : w ∉ s;  ih : R (fun x => ∑ w ∈ s, F w x * g w) (∑ w ∈ s, p w * g w)
  --> ⊢ R (fun x => ∑ w ∈ cons w s hw, F w x * g w) (∑ w ∈ cons w s hw, p w * g w)
  | cons w s hw ih => simpa only [sum_cons] using h.add (h.mul _ (hp w)) ih

theorem Mean.loc (h : Mean R M) (hp : ∀ w, R (sufSum (starts w)) (p w)) (l : Loc m f) :
    R (sufSum f) (∑ w ∈ words m, p w * f w) :=
  h.short (f := first m f) (by simpa only [sum_occ] using h.sum hp (words m) f) m fun s k => by
    --> ⊢ f s = first m f s
    rw [first, if_pos k, l.take]

theorem mean_limit {𝒰 : Ultrafilter ℕ} (top : (𝒰 : Filter ℕ) ≤ atTop) {P : ℕ → Word → ℝ}
    (law : ∀ N, IsLaw N (P N)) (e : ∀ N x, P N x.reverse = P N x) :
    Mean (fun F a => Tendsto (fun N => (∑ x ∈ words N, P N x * F x) / N) 𝒰 (𝓝 a)) 1 where
  add r s := by simpa only [mul_add, sum_add_distrib, add_div] using r.add s
  mul t r := by simpa only [← mul_assoc, ← sum_mul, div_mul_eq_mul_div] using r.mul_const t
  le r s k := le_of_tendsto_of_tendsto' r s fun N => by gcongr with x hx; /-> x : Word;  hx : x ∈ words N  ⊢ 0 ≤ P N x -/ exacts [(law N).1 x hx, k x]
  near {F G a K} r k := by
    --> ⊢ Tendsto (fun N => (∑ x ∈ words N, P N x * G x) / ↑N) (↑𝒰) (𝓝 a)
    refine r.congr_dist (squeeze_zero (fun _ => dist_nonneg) (fun N => ?_)
      ((tendsto_const_div_atTop_nhds_zero_nat K).mono_left top))
    --> N : ℕ  ⊢ dist ((∑ x ∈ words N, P N x * F x) / ↑N) ((∑ x ∈ words N, P N x * G x) / ↑N) ≤ K / ↑N
    simp only [dist_comm ((∑ x ∈ _, _ * F x) / _), Real.dist_eq, ← sub_div, ← sum_sub_distrib, ← mul_sub, abs_div, Nat.abs_cast]
    --> ⊢ |∑ x ∈ words N, P N x * (G x - F x)| / ↑N ≤ K / ↑N
    gcongr
    --> ⊢ |∑ x ∈ words N, P N x * (G x - F x)| ≤ K
    exact abs_le.2 ⟨(law N).le_sum fun x _ => (abs_le.1 (k x)).1, (law N).sum_le fun x _ => (abs_le.1 (k x)).2⟩
  rev r := r.congr fun N => by rw [← sum_words_reverse]; /-> ⊢ (∑ w ∈ words N, P N (List.reverse w) * F✝ (List.reverse w)) / ↑N = (∑ x ∈ words N, P N x * (fun x => F✝ (List.reverse x)) x) / ↑N -/ simp only [e]
  len := tendsto_const_nhds.congr' <| by
    --> ⊢ (fun x => 1) =ᶠ[↑𝒰] fun N => (∑ x ∈ words N, P N x * (fun x => ↑(List.length x)) x) / ↑N
    filter_upwards [top (eventually_ne_atTop 0)] with N hN
    --> N : ℕ;  hN : N ≠ 0  ⊢ 1 = (∑ x ∈ words N, P N x * ↑(List.length x)) / ↑N
    rw [sum_congr rfl fun x hx => by rw [mem_words.1 hx], ← sum_mul, (law N).2]
    --> ⊢ 1 = 1 * ↑N / ↑N
    simp [hN]
  ex {F C} k := by
    --> ⊢ ∃ a, Tendsto (fun N => (∑ x ∈ words N, P N x * F x) / ↑N) (↑𝒰) (𝓝 a)
    refine ((isCompact_Icc (a := 0) (b := C + 1)).ultrafilter_le_nhds' (𝒰.map _) ?_).imp fun _ h => h.2
    --> ⊢ Set.Icc 0 (C + 1) ∈ Ultrafilter.map (fun N => (∑ x ∈ words N, P N x * F x) / ↑N) 𝒰
    refine Ultrafilter.mem_map.2 <| top <| (eventually_ge_atTop 1).mono fun N hN => ⟨?_, ?_⟩
    --> N : ℕ;  hN : 1 ≤ N  ⊢ 0 ≤ (fun N => (∑ x ∈ words N, P N x * F x) / ↑N) N
    · exact div_nonneg ((law N).le_sum fun x _ => (k x).1) N.cast_nonneg
    --> N : ℕ;  hN : 1 ≤ N  ⊢ (fun N => (∑ x ∈ words N, P N x * F x) / ↑N) N ≤ C + 1
    · refine (div_le_iff₀ (by positivity)).2 ((law N).sum_le fun x hx => ?_)
      --> x : Word;  hx : x ∈ words N  ⊢ F x ≤ (C + 1) * ↑N
      linarith [mem_words.1 hx ▸ (k x).2, Nat.one_le_cast (α := ℝ).2 hN]

theorem kraft_first {k : ℕ} (h : ∀ u ∈ words k, exp (g (u ++ [false])) + exp (g (u ++ [true])) ≤ 1) (m : ℕ) :
    ∑ y ∈ words m, exp (sufSum (first (k + 1) g) y) ≤ 2 ^ k := by
  have zero (u : Word) (hu : u.length ≤ k) : sufSum (first (k + 1) g) u = 0 :=
    (sufSum_eq ..).trans (sum_eq_zero fun i _ => if_neg (by simp; /-> u : Word;  hu : List.length u ≤ k;  i : ℕ;  x✝ : i ∈ range (List.length u + 1)  ⊢ List.length u ≤ k + i -/ omega))
  rcases le_total m k with a | a
  --> a : m ≤ k
  · grw [sum_le_card_nsmul _ _ 1 fun u hu => by simp [zero u (by simp_all)]]
    --> ⊢ #(words m) • 1 ≤ 2 ^ k
    simpa using pow_le_pow_right₀ one_le_two a
  --> a : k ≤ m
  obtain ⟨m, rfl⟩ := exists_add_of_le a
  --> a : k ≤ k + m  ⊢ ∑ y ∈ words (k + m), rexp (sufSum (first (k + 1) g) y) ≤ 2 ^ k
  rw [sum_words_add]; clear a
  --> ⊢ ∑ u ∈ words k, ∑ v ∈ words m, rexp (sufSum (first (k + 1) g) (u ++ v)) ≤ 2 ^ k
  refine (sum_le_card_nsmul _ _ 1 fun u hu => ?_).trans (by simp)
  --> u : Word;  hu : u ∈ words k  ⊢ ∑ v ∈ words m, rexp (sufSum (first (k + 1) g) (u ++ v)) ≤ 1
  induction m generalizing u with
  --> ⊢ ∑ v ∈ words 0, rexp (sufSum (first (k + 1) g) (u ++ v)) ≤ 1
  | zero => simp [zero u (mem_words.1 hu).le]
  | succ m ih =>
    --> ih : ∀ u ∈ words k, ∑ v ∈ words m, rexp (sufSum (first (k + 1) g) (u ++ v)) ≤ 1
    --> ⊢ ∑ v ∈ words (m + 1), rexp (sufSum (first (k + 1) g) (u ++ v)) ≤ 1
    have this (c) : ∑ y ∈ words m, exp (sufSum (first (k + 1) g) (u ++ c :: y)) ≤ exp (g (u ++ [c])) := by
      obtain ⟨d, v, e⟩ := List.exists_cons_of_ne_nil (l := u ++ [c]) (by simp)
      --> d : Bool;  v : List Bool;  e : u ++ [c] = d :: v
      have l : v.length = k := by simpa [mem_words.1 hu] using congrArg List.length e.symm
      simp only [fun y => (List.append_cons u c y).trans (congrArg (· ++ y) e)]
      --> ⊢ ∑ x ∈ words m, rexp (sufSum (first (k + 1) g) (d :: v ++ x)) ≤ rexp (g (d :: v ++ []))
      simpa [sufSum, first, l, exp_add, ← mul_sum, e, exp_pos] using ih v (mem_words.2 l)
    grw [sum_words_cons, sum_add_distrib, this, this, h u hu]

/-- The a-priori bound, for the occurrences that do not closely follow another. -/
def Sparse (L : ℕ) (p : Word → ℝ) : Prop := ∀ {Δ K Φ B α}, Locates L Δ K Φ → Separates Δ B α →
  ∀ {ι R} {s : Finset ι} {u m}, Code R s u m → (∀ i ∈ s, α <+: u i) → ∑ i ∈ s, (p (u i) - ∑ b ∈ B, p (b ++ u i)) * m i ≤ 1.07 * K * R 1

theorem exists_source {L : ℕ} (U : UnifAmb) (hL : 7 ≤ L) (l2 : PhiL2 L) : ∃ p q,
    Sparse L p ∧ Source p q (capacity + HZ - 1e-13 - ∑ w ∈ wordsLt L, p w * phi w) := by
  choose P opt e using exists_optimal (trunc_reverse L)
  --> P : ℕ → Word → ℝ;  opt : ∀ (N : ℕ), Optimal (trunc L) N (P N)
  --> e : ∀ (N : ℕ) (x : Word), P N (List.reverse x) = P N x
  have := frequently_iff_neBot.1 <| Frequently.mono (attains_capacity U hL l2) fun N ⟨p, hp, le⟩ => le.trans ((opt N).2 p hp)
  --> this : (atTop ⊓ 𝓟 {x | ↑x * (capacity + HZ - 1e-13) ≤ gain (trunc L) x (P x)}).NeBot
  obtain ⟨𝒰, le⟩ := Ultrafilter.exists_le _ (h := this)
  --> 𝒰 : Ultrafilter ℕ;  le : ↑𝒰 ≤ atTop ⊓ 𝓟 {x | ↑x * (capacity + HZ - 1e-13) ≤ gain (trunc L) x (P x)}
  rw [le_inf_iff, le_principal_iff] at le
  --> le : ↑𝒰 ≤ atTop ∧ {x | ↑x * (capacity + HZ - 1e-13) ≤ gain (trunc L) x (P x)} ∈ ↑𝒰
  have mx := mean_limit le.1 (fun N => (opt N).1) e
  --> mx : Mean (fun F a => Tendsto (fun N => (∑ x ∈ words N, P N x * F x) / ↑N) (↑𝒰) (𝓝 a)) 1
  obtain ⟨p, sp, p1, hp⟩ := mx.stat
  --> p : Word → ℝ;  sp : Stat p;  p1 : p [] = 1
  --> hp : ∀ (w : Word), Tendsto (fun N => (∑ x ∈ words N, P N x * sufSum (starts w) x) / ↑N) (↑𝒰) (𝓝 (p w))
  obtain ⟨q, sq, q1, hq⟩ := mx.output.stat
  --> q : Word → ℝ;  sq : Stat q;  q1 : q [] = 9 / 8
  --> hq : ∀ (w : Word), Tendsto (fun N => (∑ x ∈ words N, P N x * (fun x => W (sufSum (starts w)) x) x) / ↑N) (↑𝒰) (𝓝 (q w))
  have lim {f : ℕ → ℝ} {a b} (t : Tendsto (fun N => f N / N) 𝒰 (𝓝 a)) (K : ℝ)
      (h : ∀ᶠ N : ℕ in 𝒰, f N ≤ N * b + (K + log (2 * N + 1))) : a ≤ b :=
    le_of_forall_pos_le_add fun ε hε => le_of_tendsto t <| by
      --> f : ℕ → ℝ;  a b : ℝ;  t : Tendsto (fun N => f N / ↑N) (↑𝒰) (𝓝 a);  K : ℝ
      --> h : ∀ᶠ (N : ℕ) in ↑𝒰, f N ≤ ↑N * b + (K + log (2 * ↑N + 1));  ε : ℝ;  hε : 0 < ε
      --> ⊢ ∀ᶠ (c : ℕ) in ↑𝒰, f c / ↑c ≤ b + ε
      filter_upwards [h, le.1 (eventually_log_le hε K), le.1 (eventually_gt_atTop 0)] with N a b c
      --> t : Tendsto (fun N => f N / ↑N) (↑𝒰) (𝓝 a✝)
      --> h : ∀ᶠ (N : ℕ) in ↑𝒰, f N ≤ ↑N * b✝ + (K + log (2 * ↑N + 1));  N : ℕ
      --> a : f N ≤ ↑N * b✝ + (K + log (2 * ↑N + 1));  b : K + log (2 * ↑N + 1) ≤ ↑N * ε;  c : 0 < N
      --> ⊢ f N / ↑N ≤ b✝ + ε
      rw [div_le_iff₀ (by positivity)]; /-> ⊢ f N ≤ (b✝ + ε) * ↑N -/ linarith
  refine ⟨p, q, fun {_ K _ B _} h sep _ R t u m c pre => ?_, sp, sq, p1, q1, fun {m f} l => ?_, fun k g h => ?_⟩
  --> K : ℝ;  x✝² : ℝ → ℝ;  B : Finset Word;  x✝¹ : Word;  h : Locates L x✝³ K x✝²
  --> sep : Separates x✝³ B x✝¹;  x✝ : Type;  R : (Word → ℝ) →ₗ[ℝ] ℝ;  t : Finset x✝;  u : x✝ → Word
  --> m : x✝ → ℝ;  c : Code R t u m;  pre : ∀ i ∈ t, x✝¹ <+: u i
  --> ⊢ ∑ i ∈ t, (p (u i) - ∑ b ∈ B, p (b ++ u i)) * m i ≤ 1.07 * K * R 1
  · simp only [sub_eq_add_neg, ← mul_neg_one (∑ b ∈ B, _ : ℝ), sum_mul]
    --> ⊢ ∑ x ∈ t, (p (u x) + ∑ i ∈ B, p (i ++ u x) * -1) * m x ≤ 1.07 * K * R 1
    refine lim (mx.sum (fun i => mx.add (hp (u i)) (mx.sum (fun b => hp (b ++ u i)) B fun _ => -1)) t m)
      (K * R 1 + ∑ i ∈ t, (2 * (t.sup (u · |>.length) + L) : ℕ) * m i) (.of_forall fun N => ?_)
    --> N : ℕ
    --> ⊢ ∑ x ∈ words N, P N x * (fun x => ∑ w ∈ t, (sufSum (starts (u w)) x + ∑ w_1 ∈ B, sufSum (starts (w_1 ++ u w)) x * -1) * m w) x ≤ ↑N * (1.07 * K * R 1) + (K * R 1 + ∑ i ∈ t, ↑(2 * ((t.sup fun x => List.length (u x)) + L)) * m i + log (2 * ↑N + 1))
    have := (opt N).sparse U hL h c sep (C := t.sup (u · |>.length) + L)
      (fun i hi => ⟨pre i hi, (le_sup (f := (u · |>.length)) hi).trans_lt (by omega)⟩) (by simp)
    --> this : ∑ x ∈ words N, P N x * ∑ k ∈ t, (sufSum (starts (u k)) x - ∑ b ∈ B, sufSum (starts (b ++ u k)) x) * m k ≤ 0.951 * K * ((9 / 8 * ↑N + 1) * R 1) + ∑ k ∈ t, ↑(2 * ((t.sup fun x => List.length (u x)) + L)) * m k
    have := mul_nonneg h.K_pos.le (c.pos zero_le_one)
    --> this : 0 ≤ K * R 1
    simp only [mul_neg, mul_one, sum_neg_distrib, ← sub_eq_add_neg]
    --> ⊢ ∑ x ∈ words N, P N x * ∑ x_1 ∈ t, (sufSum (starts (u x_1)) x - ∑ x_2 ∈ B, sufSum (starts (x_2 ++ u x_1)) x) * m x_1 ≤ …
    linarith [mul_nonneg this N.cast_nonneg, log_nonneg (x := 2 * N + 1) (by simp)]
  --> m : ℕ;  f : Word → ℝ;  l : Loc m f  ⊢ ∑ u ∈ words m, q u * f u = ∑ w ∈ words m, p w * W (padL f) w
  · refine mx.eq (mx.output.loc hq l) (mx.near (mx.loc hp l.padL.W) fun x =>
      (congrArg abs (W_sufSum f x)).trans_le ((abs_sub ..).trans (add_le_add (l.W.bounded x) (l.padL.W.bounded x))))
  --> k : ℕ;  g : Word → ℝ;  h : ∀ u ∈ words k, rexp (g (u ++ [false])) + rexp (g (u ++ [true])) ≤ 1
  --> ⊢ capacity + HZ - 1e-13 - ∑ w ∈ wordsLt L, p w * phi w + ∑ u ∈ words (k + 1), q u * g u ≤ 0
  · have := lim (mx.mul (-1) (mx.add (mx.sum hp (wordsLt L) phi) (mx.mul (-1) (mx.output.sum hq (words (k + 1)) g))))
      (b := -(capacity + HZ - 1e-13)) (k * log 2) <| by
      --> ⊢ ∀ᶠ (N : ℕ) in ↑𝒰, ∑ x ∈ words N, P N x * (fun x => (∑ w ∈ wordsLt L, sufSum (starts w) x * phi w + W (fun x => ∑ w ∈ words (k + 1), sufSum (starts w) x * g w) x * -1) * -1) x ≤ ↑N * -(capacity + HZ - 1e-13) + (↑k * log 2 + log (2 * ↑N + 1))
      filter_upwards [le.2] with N a
      --> N : ℕ;  a : ↑N * (capacity + HZ - 1e-13) ≤ gain (trunc L) N (P N)
      --> ⊢ ∑ x ∈ words N, P N x * (… * -1) ≤ …
      have b := (opt N).1.info_le (P := 0) (K := k * log 2) fun m _ =>
        (kraft_first h m).trans (by simp [exp_nat_mul, exp_log])
      --> b : info N (P N) ≤ ∑ x ∈ words N, P N x * (amb x - W (sufSum (first (k + 1) g)) x) + ↑N * (9 / 8 * 0 - HZ) + ↑k * log 2 + log (2 * ↑N + 1)
      have c := (opt N).1.sum_le fun x _ => sub_nonpos.2 (trunc_le L x)
      --> c : ∑ x ∈ words N, P N x * (trunc L x - ∑ w ∈ wordsLt L, sufSum (starts w) x * phi w) ≤ 0
      simp only [sum_occ, info, gain, mul_sub, sum_sub_distrib, mul_neg, mul_one, mul_add, sum_add_distrib,
        sum_neg_distrib] at a b c ⊢
      --> a : ↑N * capacity + ↑N * HZ - ↑N * 1e-13 ≤ ent (out N (P N)) + ∑ x ∈ words N, P N x * trunc L x
      --> b : ent (out N (P N)) + ∑ x ∈ words N, P N x * amb x - ↑N * HZ ≤ ∑ x ∈ words N, P N x * amb x - ∑ x ∈ words N, P N x * W (sufSum (first (k + 1) g)) x + (↑N * (9 / 8 * 0) - ↑N * HZ) + ↑k * log 2 + log (2 * ↑N + 1)
      --> c : ∑ x ∈ words N, P N x * trunc L x - ∑ x ∈ words N, P N x * ∑ w ∈ wordsLt L, sufSum (starts w) x * phi w ≤ 0
      --> ⊢ -(∑ x ∈ words N, P N x * … + -∑ x ∈ words N, P N x * W (fun x => sufSum (first (k + 1) g) x) x) ≤ -(↑N * capacity + ↑N * HZ - ↑N * 1e-13) + (↑k * log 2 + log (2 * ↑N + 1))
      linarith
    --> this : (∑ w ∈ wordsLt L, p w * phi w + (∑ w ∈ words (k + 1), q w * g w) * -1) * -1 ≤ -(capacity + HZ - 1e-13)
    linarith

end
end Master
end

section -- Master.Lift
/-! Sums over the intervals of the output, as sums over the intervals of the input. -/

namespace Master
open Finset Real Base Topology
open Filter hiding ker
noncomputable section

variable {p q f h : Word → ℝ} {H : ℝ} {m : ℕ}

theorem sum_right (hp : ∀ w, p (w ++ [false]) + p (w ++ [true]) = p w) (u : Word) (n : ℕ) :
    ∑ v ∈ words n, p (u ++ v) = p u := by
  induction n with
  --> ⊢ ∑ v ∈ words 0, p (u ++ v) = p u
  | zero => simp
  --> ih : ∑ v ∈ words n, p (u ++ v) = p u  ⊢ ∑ v ∈ words (n + 1), p (u ++ v) = p u
  | succ n ih => simp only [sum_words_snoc, ← List.append_assoc, hp, ih]

theorem Stat.total (hp : Stat p) (n : ℕ) : ∑ w ∈ words n, p w = p [] := sum_right hp.snoc [] n

theorem sum_wordsLt_succ (n : ℕ) (f : Word → ℝ) :
    ∑ w ∈ wordsLt (n + 1), f w = ∑ w ∈ wordsLt n, f w + ∑ w ∈ words n, f w := by
  simp only [sum_wordsLt, sum_range_succ]

theorem sum_sufSum (hp : ∀ w, p (false :: w) + p (true :: w) = p w) (f : Word → ℝ) (n : ℕ) :
    ∑ w ∈ words n, p w * sufSum f w = ∑ w ∈ wordsLt (n + 1), p w * f w := by
  induction n with
  --> ⊢ ∑ w ∈ words 0, p w * sufSum f w = ∑ w ∈ wordsLt (0 + 1), p w * f w
  | zero => simp [sum_wordsLt, sufSum]
  | succ n ih =>
    --> ih : ∑ w ∈ words n, p w * sufSum f w = ∑ w ∈ wordsLt (n + 1), p w * f w
    --> ⊢ ∑ w ∈ words (n + 1), p w * sufSum f w = ∑ w ∈ wordsLt (n + 1 + 1), p w * f w
    rw [sum_wordsLt_succ, ← ih, sum_words_cons, sum_words_cons, ← sum_add_distrib]
    --> ⊢ ∑ w ∈ words n, (p (false :: w) * sufSum f (false :: w) + p (true :: w) * sufSum f (true :: w)) = ∑ x ∈ words n, (p x * sufSum f x + (p (false :: x) * f (false :: x) + p (true :: x) * f (true :: x)))
    exact sum_congr rfl fun w _ => by rw [← hp w, sufSum, sufSum]; /-> w : Word;  x✝ : w ∈ words n  ⊢ p (false :: w) * (f (false :: w) + sufSum f w) + p (true :: w) * (f (true :: w) + sufSum f w) = (p (false :: w) + p (true :: w)) * sufSum f w + (p (false :: w) * f (false :: w) + p (true :: w) * f (true :: w)) -/ ring

def preSum (f : Word → ℝ) (x : Word) : ℝ := sufSum (fun s => f s.reverse) x.reverse

@[simp] theorem preSum_nil : preSum f [] = f [] := rfl

theorem preSum_snoc (x : Word) (c : Bool) : preSum f (x ++ [c]) = f (x ++ [c]) + preSum f x := by
  simp [preSum, sufSum]

theorem Stat.sum_preSum (hp : Stat p) (f : Word → ℝ) (n : ℕ) :
    ∑ w ∈ words n, p w * preSum f w = ∑ w ∈ wordsLt (n + 1), p w * f w := by
  have := sum_sufSum (p := fun w => p w.reverse) (by simp [hp.snoc]) (fun w => f w.reverse) n
  --> this : ∑ w ∈ words n, p (List.reverse w) * sufSum (fun w => f (List.reverse w)) w = ∑ w ∈ wordsLt (n + 1), p (List.reverse w) * f (List.reverse w)
  simp only [sum_wordsLt, sum_words_reverse _ fun w => p w * f w] at this ⊢
  --> this : … = ∑ x ∈ range (n + 1), ∑ w ∈ words x, p w * f w
  --> ⊢ ∑ w ∈ words n, p w * preSum f w = ∑ m ∈ range (n + 1), ∑ w ∈ words m, p w * f w
  rw [← this, ← sum_words_reverse]; /-> ⊢ ∑ w ∈ words n, p (List.reverse w) * preSum f (List.reverse w) = ∑ w ∈ words n, p (List.reverse w) * sufSum (fun w => f (List.reverse w)) w -/ simp [preSum]

theorem padL_preSum (f : Word → ℝ) : padL (preSum f) = fun y => preSum (padL f) y + f [] / 8 := by
  ext y
  --> y : Word  ⊢ padL (preSum f) y = preSum (padL f) y + f [] / 8
  induction y using List.reverseRecOn with
  --> ⊢ padL (preSum f) [] = preSum (padL f) [] + f [] / 8
  | nil => simp [padL, preSum, sufSum]; /-> ⊢ f [] + (f [false] + f [] + (f [true] + f [])) / 16 = f [] + (f [false] + f [true]) / 16 + f [] / 8 -/ ring
  --> y : List Bool;  c : Bool;  ih : padL (preSum f) y = preSum (padL f) y + f [] / 8
  --> ⊢ padL (preSum f) (y ++ [c]) = preSum (padL f) (y ++ [c]) + f [] / 8
  | append_singleton y c ih => simp only [padL, ← List.cons_append, preSum_snoc] at ih ⊢; /-> ih : preSum f y + (preSum f (false :: y) + preSum f (true :: y)) / 16 = preSum (padL f) y + f [] / 8  ⊢ f (y ++ [c]) + preSum f y + (f (false :: y ++ [c]) + preSum f (false :: y) + (f (true :: y ++ [c]) + preSum f (true :: y))) / 16 = f (y ++ [c]) + (f (false :: y ++ [c]) + f (true :: y ++ [c])) / 16 + preSum (padL f) y + f [] / 8 -/ linarith

theorem W_preSum (f : Word → ℝ) (x : Word) : W (preSum f) x - preSum (W (padR f)) x = W f x - W (padR f) x := by
  have := W_sufSum (fun s => f s.reverse) x.reverse
  --> this : W (sufSum fun s => f (List.reverse s)) (List.reverse x) - sufSum (W (padL fun s => f (List.reverse s))) (List.reverse x) = W (fun s => f (List.reverse s)) (List.reverse x) - W (padL fun s => f (List.reverse s)) (List.reverse x)
  unfold preSum padR
  --> ⊢ W (fun x => sufSum (fun s => f (List.reverse s)) (List.reverse x)) x - sufSum (fun s => W (fun y => f y + (f (y ++ [false]) + f (y ++ [true])) / 16) (List.reverse s)) (List.reverse x) = W f x - W (fun y => f y + (f (y ++ [false]) + f (y ++ [true])) / 16) x
  unfold padL at this
  --> this : … - sufSum (W fun y => (fun s => f (List.reverse s)) y + ((fun s => f (List.reverse s)) (false :: y) + (fun s => f (List.reverse s)) (true :: y)) / 16) (List.reverse x) = … - W (fun y => (fun s => f (List.reverse s)) y + ((fun s => f (List.reverse s)) (false :: y) + (fun s => f (List.reverse s)) (true :: y)) / 16) (List.reverse x)
  simpa [W_reverse] using this

theorem Source.lift_eq (S : Source p q H) (z : ∀ y, m < y.length → h y = 0) :
    ∑ y ∈ wordsLt (m + 1), q y * h y = ∑ w ∈ wordsLt (m + 1), p w * lift h w + h [] / 8 := by
  have l : Loc m (preSum h) := fun a b le => by
    --> a b : Word;  le : m ≤ List.length a  ⊢ preSum h (a ++ b) = preSum h a
    induction b using List.reverseRecOn with
    --> ⊢ preSum h (a ++ []) = preSum h a
    | nil => simp
    --> b : List Bool;  c : Bool;  ih : preSum h (a ++ b) = preSum h a
    --> ⊢ preSum h (a ++ (b ++ [c])) = preSum h a
    | append_singleton b c ih => rw [← List.append_assoc, preSum_snoc, ih, z _ (by simp; omega), zero_add]
  rw [← S.y.sum_preSum, ← S.x.sum_preSum, S.out l, ← one_mul (_ / _), ← S.x_nil, ← S.x.total m, sum_mul,
    ← sum_add_distrib, padL_preSum]
  --> ⊢ ∑ w ∈ words m, p w * W (fun y => preSum (padL h) y + h [] / 8) w = ∑ x ∈ words m, (p x * preSum (lift h) x + p x * (h [] / 8))
  refine sum_congr rfl fun x hx => ?_
  --> x : Word;  hx : x ∈ words m
  --> ⊢ p x * W (fun y => preSum (padL h) y + h [] / 8) x = p x * preSum (lift h) x + p x * (h [] / 8)
  have : W (padL h) x = W (padR (padL h)) x := W_congr fun y r => by
    --> y : Word;  r : Reach x y  ⊢ padL h y = padR (padL h) y
    have := mem_words.1 hx ▸ r.length.1
    --> this : m ≤ List.length y
    simp [padR, padL, z (y ++ [_]) (by simpa), z (_ :: (y ++ [_])) (by simp; /-> ⊢ m ≤ List.length y + 1 -/ omega)]
  rw [W_add, W_const, lift]
  --> ⊢ p x * (W (preSum (padL h)) x + h [] / 8) = p x * preSum (W (padR (padL h))) x + p x * (h [] / 8)
  linear_combination p x * (W_preSum (padL h) x + this)

theorem Source.lift_le (S : Source p q H) (h : Word → ℝ) (N : ℕ) (N0 : 0 < N) :
    ∑ w ∈ wordsLt N, p w * lift h w + h [] / 8 ≤
      ∑ y ∈ wordsLt N, q y * h y + ∑ n ∈ range (N + 1), ∑ y ∈ words (N + n), q y * |h y| := by
  let f (y : Word) := if y.length < N then h y else if y.length ≤ N + N then |h y| else 0
  have e := S.lift_eq (h := f) (m := N + N) fun y hy => (if_neg (by omega)).trans (if_neg (by omega))
  --> e : ∑ y ∈ wordsLt (N + N + 1), q y * f y = ∑ w ∈ wordsLt (N + N + 1), p w * lift f w + f [] / 8
  have le (y : Word) (hy : y.length ≤ N + N) : h y ≤ f y := by simp only [f, if_pos hy]; /-> ⊢ h y ≤ if List.length y < N then h y else |h y| -/ split <;> simp [le_abs_self]
  have nn (y : Word) (hy : N ≤ y.length) : 0 ≤ f y := by simp only [f, if_neg hy.not_gt]; /-> ⊢ 0 ≤ if List.length y ≤ N + N then |h y| else 0 -/ positivity
  simp only [add_assoc N, sum_wordsLt, sum_range_add _ N (N + 1)] at e
  --> e : ∑ m ∈ range N, ∑ w ∈ words m, q w * f w + ∑ x ∈ range (N + 1), ∑ w ∈ words (N + x), q w * f w = ∑ m ∈ range N, ∑ w ∈ words m, p w * lift f w + ∑ x ∈ range (N + 1), ∑ w ∈ words (N + x), p w * lift f w + f [] / 8
  simp only [← sum_wordsLt] at e
  --> e : ∑ w ∈ wordsLt N, q w * f w + … = ∑ w ∈ wordsLt N, p w * lift f w + … + f [] / 8
  refine le_trans (add_le_add (le_add_of_le_of_nonneg (sum_le_sum fun w hw => ?_) ?_) (by simp [f, N0]))
    (e.ge.trans (add_le_add (sum_le_sum (by simp +contextual [f])) ?_))
  --> w : Word;  hw : w ∈ wordsLt N  ⊢ p w * lift h w ≤ p w * lift f w
  · refine mul_le_mul_of_nonneg_left (W_mono fun y r => ?_) (S.x.1 w)
    --> y : Word;  r : Reach w y  ⊢ padR (padL h) y ≤ padR (padL f) y
    have := r.length
    --> this : List.length w ≤ List.length y ∧ List.length y ≤ 2 * List.length w
    rw [mem_wordsLt] at hw
    --> hw : List.length w < N
    simp only [padR, padL]
    gcongr <;> refine le _ ?_ <;> (try simp) <;> omega
  --> ⊢ 0 ≤ ∑ x ∈ range (N + 1), ∑ w ∈ words (N + x), p w * lift f w
  · refine sum_nonneg fun n _ => sum_nonneg fun w hw => mul_nonneg (S.x.1 w) (le_W fun y r => ?_)
    --> n : ℕ;  x✝ : n ∈ range (N + 1);  w : Word;  hw : w ∈ words (N + n);  y : Word;  r : Reach w y
    --> ⊢ 0 ≤ padR (padL f) y
    have := mem_words.1 hw ▸ r.length
    --> this : N + n ≤ List.length y ∧ List.length y ≤ 2 * (N + n)
    simp only [padR, padL]
    --> ⊢ 0 ≤ f y + (f (false :: y) + f (true :: y)) / 16 + (f (y ++ [false]) + (f (false :: (y ++ [false])) + f (true :: (y ++ [false]))) / 16 + (f (y ++ [true]) + (f (false :: (y ++ [true])) + f (true :: (y ++ [true]))) / 16)) / 16
    repeat' with_reducible first | apply add_nonneg | refine div_nonneg ?_ (by simp)
    --> ⊢ 0 ≤ f y
    all_goals refine nn _ ?_; (try simp); omega
  --> ⊢ ∑ x ∈ range (N + 1), ∑ w ∈ words (N + x), q w * f w ≤ ∑ n ∈ range (N + 1), ∑ y ∈ words (N + n), q y * |h y|
  · exact sum_le_sum fun n hn => sum_le_sum (by simp +contextual [f, mem_range_succ_iff.1 hn])

theorem Source.prefix_eq (S : Source p q H) (m : ℕ) (u y : Word) (le : y.length ≤ m) :
    ∑ x ∈ words m, p (u ++ x) * W (starts y) x = push (1 / 16) (fun v => p (u ++ v)) y := by
  have nil : starts [] = fun _ => 1 := by ext; /-> ⊢ starts [] x✝ = 1 -/ simp [starts]
  --> nil : starts [] = fun x => 1
  have cons (a b y z) : starts (a :: y) (b :: z) = if a = b then starts y z else 0 := by simp [starts, ite_and]
  induction m generalizing u y with
  --> le : List.length y ≤ 0
  --> ⊢ ∑ x ∈ words 0, p (u ++ x) * W (starts y) x = push (1 / 16) (fun v => p (u ++ v)) y
  | zero => simp_all [push]
  | succ m ih =>
    --> ih : ∀ (u y : Word), List.length y ≤ m → ∑ x ∈ words m, p (u ++ x) * W (starts y) x = push (1 / 16) (fun v => p (u ++ v)) y
    --> le : List.length y ≤ m + 1
    --> ⊢ ∑ x ∈ words (m + 1), p (u ++ x) * W (starts y) x = push (1 / 16) (fun v => p (u ++ v)) y
    have i (c) := ih (u ++ [c])
    --> i : ∀ (c : Bool) (y : Word), List.length y ≤ m → ∑ x ∈ words m, p (u ++ [c] ++ x) * W (starts y) x = push (1 / 16) (fun v => p (u ++ [c] ++ v)) y
    simp only [List.append_assoc, List.singleton_append] at i
    --> i : ∀ (c : Bool) (y : Word), List.length y ≤ m → ∑ x ∈ words m, p (u ++ c :: x) * W (starts y) x = push (1 / 16) (fun v => p (u ++ c :: v)) y
    have t := sum_right S.x.snoc u (m + 1)
    --> t : ∑ v ∈ words (m + 1), p (u ++ v) = p u
    rcases y with _ | ⟨a, _ | ⟨b, y⟩⟩
    --> le : [].length ≤ m + 1
    --> ⊢ ∑ x ∈ words (m + 1), p (u ++ x) * W (starts []) x = push (1 / 16) (fun v => p (u ++ v)) []
    · simp [nil, push, t]
    --> a : Bool;  le : [a].length ≤ m + 1
    --> ⊢ ∑ x ∈ words (m + 1), p (u ++ x) * W (starts [a]) x = push (1 / 16) (fun v => p (u ++ v)) [a]
    · calc _ = 7 / 8 * ∑ x ∈ words m, p (u ++ a :: x) * W (starts []) x + 1 / 16 * ∑ x ∈ words (m + 1), p (u ++ x) := by
            simp only [sum_words_cons, mul_sum, ← sum_add_distrib]
            --> ⊢ ∑ w ∈ words m, (p (u ++ false :: w) * W (starts [a]) (false :: w) + p (u ++ true :: w) * W (starts [a]) (true :: w)) = ∑ x ∈ words m, (7 / 8 * (p (u ++ a :: x) * W (starts []) x) + 1 / 16 * (p (u ++ false :: x) + p (u ++ true :: x)))
            congr; ext; /-> ⊢ p (u ++ false :: x✝) * W (starts [a]) (false :: x✝) + p (u ++ true :: x✝) * W (starts [a]) (true :: x✝) = 7 / 8 * (p (u ++ a :: x✝) * W (starts []) x✝) + 1 / 16 * (p (u ++ false :: x✝) + p (u ++ true :: x✝)) -/ cases a <;> simp [W_cons, cons, nil] <;> ring
        _ = _ := by rw [i _ _ (by simp), t]; /-> ⊢ 7 / 8 * push (1 / 16) (fun v => p (u ++ a :: v)) [] + 1 / 16 * p u = push (1 / 16) (fun v => p (u ++ v)) [a] -/ simp [push]
    --> a b : Bool;  y : List Bool;  le : (a :: b :: y).length ≤ m + 1
    --> ⊢ ∑ x ∈ words (m + 1), p (u ++ x) * W (starts (a :: b :: y)) x = push (1 / 16) (fun v => p (u ++ v)) (a :: b :: y)
    · calc _ = 7 / 8 * ∑ x ∈ words m, p (u ++ a :: x) * W (starts (b :: y)) x
            + 1 / 16 * ∑ x ∈ words m, p (u ++ (a ^^ b) :: x) * W (starts y) x := by
            simp only [sum_words_cons, mul_sum, ← sum_add_distrib]
            --> ⊢ ∑ w ∈ words m, (p (u ++ false :: w) * W (starts (a :: b :: y)) (false :: w) + p (u ++ true :: w) * W (starts (a :: b :: y)) (true :: w)) = ∑ x ∈ words m, (7 / 8 * (p (u ++ a :: x) * W (starts (b :: y)) x) + 1 / 16 * (p (u ++ (a ^^ b) :: x) * W (starts y) x))
            congr; ext; /-> ⊢ p (u ++ false :: x✝) * W (starts (a :: b :: y)) (false :: x✝) + p (u ++ true :: x✝) * W (starts (a :: b :: y)) (true :: x✝) = 7 / 8 * (p (u ++ a :: x✝) * W (starts (b :: y)) x✝) + 1 / 16 * (p (u ++ (a ^^ b) :: x✝) * W (starts y) x✝) -/ cases a <;> cases b <;> simp [W_cons, cons] <;> ring
        _ = _ := by simp at le; /-> le : y.length < m -/ rw [i _ (b :: y) le, i _ y le.le, push]

theorem loc_starts {y : Word} (h : y.length ≤ m) : Loc m (starts y) := fun a b le => by
  --> ⊢ starts y (a ++ b) = starts y a
  simp only [starts, List.prefix_iff_eq_take, List.take_append_of_le_length (h.trans le)]

theorem sum_words_congr (e : ∀ w : Word, w.length = m → f w = h w) : (words m).sum f = (words m).sum h :=
  sum_congr rfl (by simpa)

attribute [local congr] sum_words_congr in
theorem sum_mul_starts (hp : ∀ w, p (w ++ [false]) + p (w ++ [true]) = p w) {y : Word} (h : y.length ≤ m) :
    ∑ z ∈ words m, p z * starts y z = p y := by
  obtain ⟨d, rfl⟩ := exists_add_of_le h
  --> d : ℕ;  h : List.length y ≤ List.length y + d
  --> ⊢ ∑ z ∈ words (List.length y + d), p z * starts y z = p y
  simp +contextual [sum_words_add, starts, List.prefix_iff_eq_take, sum_right hp]

theorem W_length_eq (w : Word) (k : ℕ) : W (fun b => if b.length = k + w.length then 1 else 0) w = binPmf w.length k := by
  induction w generalizing k with
  --> ⊢ W (fun b => if List.length b = k + [].length then 1 else 0) [] = binPmf [].length k
  | nil => simp [binPmf, eq_comm]
  | cons c w ih =>
    --> c : Bool;  w : List Bool
    --> ih : ∀ (k : ℕ), W (fun b => if List.length b = k + w.length then 1 else 0) w = binPmf w.length k
    --> ⊢ W (fun b => if List.length b = k + (c :: w).length then 1 else 0) (c :: w) = binPmf (c :: w).length k
    rcases k with _ | k <;> simp only [W_cons, List.length_cons, binPmf, ← add_assoc, add_left_inj, ih]
    --> ⊢ 7 / 8 * binPmf w.length 0 + 1 / 16 * W (fun y => if List.length y + 1 = 0 + w.length then 1 else 0) w + 1 / 16 * W (fun y => if List.length y + 1 = 0 + w.length then 1 else 0) w = 7 / 8 * binPmf w.length 0
    · rw [W_congr fun b r => if_neg (by have := r.length; omega)]; /-> ⊢ 7 / 8 * binPmf w.length 0 + 1 / 16 * W (fun y => 0) w + 1 / 16 * W (fun y => 0) w = 7 / 8 * binPmf w.length 0 -/ simp
    --> ⊢ 7 / 8 * binPmf w.length (k + 1) + 1 / 16 * W (fun y => if List.length y + 1 = k + 1 + w.length then 1 else 0) w + 1 / 16 * W (fun y => if List.length y + 1 = k + 1 + w.length then 1 else 0) w = 7 / 8 * binPmf w.length (k + 1) + 1 / 8 * binPmf w.length k
    · simp only [add_right_comm k, add_left_inj, ih]; /-> ⊢ 7 / 8 * binPmf w.length (k + 1) + 1 / 16 * binPmf w.length k + 1 / 16 * binPmf w.length k = … -/ ring

theorem Source.eq_push (S : Source p q H) (a : Bool) (y : Word) :
    q (a :: y) = push (1 / 16) p (a :: y) + push (1 / 16) p y / 16 := by
  have := S.out (loc_starts (y := a :: y) le_rfl)
  --> this : ∑ u ∈ words (a :: y).length, q u * starts (a :: y) u = ∑ w ∈ words (a :: y).length, p w * W (padL (starts (a :: y))) w
  rw [sum_mul_starts S.y.snoc le_rfl, show padL (starts (a :: y)) = fun z => starts (a :: y) z + starts y z / 16 by
    ext; cases a <;> simp [padL, starts]] at this
  --> this : q (a :: y) = ∑ w ∈ words (a :: y).length, p w * W (fun z => starts (a :: y) z + starts y z / 16) w
  simp only [W_add, W_div_const, mul_add, sum_add_distrib, ← mul_div_assoc, ← sum_div] at this
  --> this : q (a :: y) = ∑ x ∈ words (a :: y).length, p x * W (starts (a :: y)) x + (∑ i ∈ words (a :: y).length, p i * W (starts y) i) / 16
  rw [this]; /-> ⊢ ∑ x ∈ words (a :: y).length, p x * W (starts (a :: y)) x + (∑ i ∈ words (a :: y).length, p i * W (starts y) i) / 16 = … -/ congr <;> exact S.prefix_eq _ [] _ (by simp)

theorem sum_mul_le_of_sq {s : Finset Word} {M C t : ℝ} (nn : ∀ w, 0 ≤ p w) (mass : ∑ w ∈ s, p w ≤ M)
    (l2 : ∑ w ∈ s, p w * f w ^ 2 ≤ C) (t0 : 0 ≤ t) (le : M * C ≤ t ^ 2) : ∑ w ∈ s, p w * f w ≤ t := by
  have a (w) (_ : w ∈ s) := mul_nonneg (nn w) (sq_nonneg (f w))
  --> a : ∀ w ∈ s, 0 ≤ p w * f w ^ 2
  have := sum_nonneg a
  --> this : 0 ≤ ∑ i ∈ s, p i * f i ^ 2
  have := (sum_nonneg fun w _ => nn w).trans mass
  --> this : 0 ≤ M
  refine le_of_sq_le_sq ?_ t0
  --> ⊢ (∑ w ∈ s, p w * f w) ^ 2 ≤ t ^ 2
  grw [← le, ← l2, ← mass]
  --> ⊢ (∑ w ∈ s, p w * f w) ^ 2 ≤ (∑ w ∈ s, p w) * ∑ w ∈ s, p w * f w ^ 2
  exact sum_sq_le_sum_mul_sum_of_sq_le_mul s (fun w _ => nn w) a fun w _ => by linarith

theorem Source.summable (S : Source p q H) {P : Params} (B : ∀ y, m < y.length → q y ≤ P.Ky * weight lamY y) (t : Tame h) :
    Summable fun n => ∑ y ∈ words n, q y * |h y| := by
  obtain ⟨C, hC⟩ := t
  --> C : ℝ;  hC : ∀ (n : ℕ), ∑ y ∈ words n, weight lamY y * h y ^ 2 ≤ C * 0.999 ^ n
  refine ((summable_geometric_of_lt_one (r := 0.9999) (by norm_num) (by norm_num)).mul_left
    |C + P.Ky|).of_norm_bounded_eventually_nat ((eventually_gt_atTop m).mono fun n hn => ?_)
  --> n : ℕ;  hn : m < n  ⊢ ‖∑ y ∈ words n, q y * |h y|‖ ≤ |C + P.Ky| * 0.9999 ^ n
  rw [norm_of_nonneg (sum_nonneg fun y _ => mul_nonneg (S.y.1 y) (abs_nonneg _))]
  --> ⊢ ∑ i ∈ words n, q i * |h i| ≤ |C + P.Ky| * 0.9999 ^ n
  have := P.Ky_pos
  --> this : 0 < P.Ky
  refine sum_mul_le_of_sq (C := P.Ky * (C * 0.999 ^ n)) S.y.1 (S.y.total n).le ?_ (by positivity) ?_
  --> ⊢ ∑ w ∈ words n, q w * |h w| ^ 2 ≤ P.Ky * (C * 0.999 ^ n)
  · grw [← hC, mul_sum]
    --> ⊢ ∑ w ∈ words n, q w * |h w| ^ 2 ≤ ∑ i ∈ words n, P.Ky * (weight lamY i * h i ^ 2)
    exact sum_le_sum fun y hy => by grw [B y (by simp_all), mul_assoc, sq_abs]
  --> ⊢ q [] * (P.Ky * (C * 0.999 ^ n)) ≤ (|C + P.Ky| * 0.9999 ^ n) ^ 2
  · rw [mul_pow _ _ 2, pow_right_comm, S.y_nil, ← mul_assoc, ← mul_assoc, sq_abs]
    --> ⊢ 9 / 8 * P.Ky * C * 0.999 ^ n ≤ (C + P.Ky) ^ 2 * (0.9999 ^ 2) ^ n
    gcongr ?_ * ?_ ^ n
    --> ⊢ 9 / 8 * P.Ky * C ≤ (C + P.Ky) ^ 2
    · linarith [sq_nonneg (C - P.Ky), sq_nonneg (C + P.Ky)]
    --> ⊢ 0.999 ≤ 0.9999 ^ 2
    · norm_num

theorem Source.eventually_lift_le (S : Source p q H) {P : Params} (B : ∀ y, m < y.length → q y ≤ P.Ky * weight lamY y)
    (t : Tame h) {ε : ℝ} (hε : 0 < ε) :
    ∀ᶠ N in atTop, ∑ w ∈ wordsLt N, p w * lift h w + h [] / 8 ≤ ∑ y ∈ wordsLt N, q y * h y + ε := by
  filter_upwards [eventually_gt_atTop 0,
    (tendsto_sum_nat_add fun n => ∑ y ∈ words n, q y * |h y|).eventually_le_const hε] with N N0 le
  --> N : ℕ;  N0 : 0 < N;  le : ∑' (k : ℕ), ∑ y ∈ words (k + N), q y * |h y| ≤ ε
  grw [S.lift_le h N N0, ← le, add_le_add_iff_left]
  --> ⊢ ∑ n ∈ range (N + 1), ∑ y ∈ words (N + n), q y * |h y| ≤ ∑' (k : ℕ), ∑ y ∈ words (k + N), q y * |h y|
  simp only [add_comm N]
  --> ⊢ ∑ x ∈ range (1 + N), ∑ x ∈ words (x + N), q x * |h x| ≤ ∑' (k : ℕ), ∑ x ∈ words (k + N), q x * |h x|
  exact ((summable_nat_add_iff N).2 (S.summable B t)).sum_le_tsum _ fun n _ =>
    sum_nonneg fun y _ => mul_nonneg (S.y.1 y) (abs_nonneg _)

end
end Master
end

section -- Master.Dv
/-! The relative entropy of the output to the reference, and what it says about word frequencies. -/

namespace Master
open Finset Real Base
open Filter hiding ker
noncomputable section

variable {p q th ν : Word → ℝ} {H D : ℝ} {P : Params}

theorem coin_pos (t : ℝ) (c : Bool) : 0 < coin t c := by unfold coin; /-> ⊢ 0 < rexp (if c = true then -t else t) / (rexp t + rexp (-t)) -/ positivity

theorem coin_add (t : ℝ) : coin t false + coin t true = 1 := by simp [coin]; /-> ⊢ rexp t / (rexp t + rexp (-t)) + rexp (-t) / (rexp t + rexp (-t)) = 1 -/ field_simp

theorem log_coin (t : ℝ) (c : Bool) : log (coin t c) = (if c then -t else t) - lc t := by
  simp (disch := positivity) only [coin, lc, log_div, log_exp]

abbrev refProb (th : Word → ℝ) : Word → Word → ℝ := chain fun u => coin (th u)

theorem refProb_pos (th : Word → ℝ) (u y : Word) : 0 < refProb th u y := by
  induction y generalizing u <;> simp [chain, coin_pos, *]

theorem refProb_snoc (th : Word → ℝ) (u y : Word) :
    refProb th u (y ++ [false]) + refProb th u (y ++ [true]) = refProb th u y := by
  induction y generalizing u <;> simp [chain, coin_add, ← mul_add, *]

/-- The cross entropy given `k` symbols, minus `H`. -/
def excess (q : Word → ℝ) (H : ℝ) (th : Word → ℝ) (k : ℕ) : ℝ :=
  -H - ∑ u ∈ words k, (q (u ++ [false]) * log (coin (th u) false) + q (u ++ [true]) * log (coin (th u) true))

theorem Source.tilt_one (S : Source p q H) (k : ℕ) {M : Word → ℝ} (M0 : ∀ u, 0 < M u) :
    ∑ u ∈ words (k + 1), q u * log (M u) ≤ excess q H th k +
      ∑ u ∈ words k, q u * log (coin (th u) false * M (u ++ [false]) + coin (th u) true * M (u ++ [true])) := by
  let Z (u) := coin (th u) false * M (u ++ [false]) + coin (th u) true * M (u ++ [true])
  have Z0 (u) : 0 < Z u := add_pos (mul_pos (coin_pos ..) (M0 _)) (mul_pos (coin_pos ..) (M0 _))
  have := S.ent k (fun w => log (coin (th w.dropLast) (w.getLastD false)) + log (M w) - log (Z w.dropLast))
    fun u _ => by simpa [exp_sub, exp_add, exp_log, coin_pos, M0, Z0, ← add_div] using div_self_le_one (Z u)
  --> this : H + ∑ u ∈ words (k + 1), q u * (log (coin (th (List.dropLast u)) (List.getLastD u false)) + log (M u) - log (Z (List.dropLast u))) ≤ 0
  rw [sum_congr (s₁ := words k) rfl fun u _ => by rw [← S.y.snoc u]]
  --> ⊢ … ≤ excess q H th k + ∑ u ∈ words k, (q (u ++ [false]) + q (u ++ [true])) * …
  simp only [excess, sum_words_snoc, List.dropLast_concat, List.getLastD_concat, mul_add, mul_sub, add_mul,
    sum_add_distrib, sum_sub_distrib, Z] at this ⊢
  linarith

theorem Source.excess_nonneg (S : Source p q H) (th : Word → ℝ) (k : ℕ) : 0 ≤ excess q H th k := by
  simpa [coin_add] using S.tilt_one (th := th) k fun _ => one_pos

theorem Source.tilt (S : Source p q H) {k : ℕ} (hD : ∀ j ≥ k, excess q H th j ≤ D) {M : Word → ℝ}
    (M0 : ∀ u, 0 < M u) (m : ℕ) : ∑ u ∈ words (k + m), q u * log (M u) ≤
      m * D + ∑ u ∈ words k, q u * log (∑ y ∈ words m, refProb th u y * M (u ++ y)) := by
  induction m generalizing k with
  --> ⊢ ∑ u ∈ words (k + 0), q u * log (M u) ≤ ↑0 * D + ∑ u ∈ words k, q u * log (∑ y ∈ words 0, refProb th u y * M (u ++ y))
  | zero => simp [chain]
  | succ m ih =>
    --> ih : ∀ {k : ℕ}, (∀ j ≥ k, excess q H th j ≤ D) → ∑ u ∈ words (k + m), q u * log (M u) ≤ ↑m * D + ∑ u ∈ words k, q u * log (∑ y ∈ words m, refProb th u y * M (u ++ y))
    --> ⊢ ∑ u ∈ words (k + (m + 1)), q u * log (M u) ≤ ↑(m + 1) * D + ∑ u ∈ words k, q u * log (∑ y ∈ words (m + 1), refProb th u y * M (u ++ y))
    grw [← add_assoc, add_right_comm, ih fun j hj => hD j (by omega), S.tilt_one (th := th) k fun u =>
      sum_pos (fun y _ => mul_pos (refProb_pos ..) (M0 _)) ⟨dec m 0, by simp⟩, hD k le_rfl]
    --> ⊢ ↑m * D + (D + ∑ u ∈ words k, q u * log (coin (th u) false * ∑ i ∈ words m, refProb th (u ++ [false]) i * M (u ++ [false] ++ i) + coin (th u) true * ∑ i ∈ words m, refProb th (u ++ [true]) i * M (u ++ [true] ++ i))) ≤ …
    simp [sum_words_cons, chain, sum_add_distrib, mul_sum, mul_assoc, add_mul, add_assoc]

/-- The probability of `w`, given its first `n` symbols. -/
def after (f : Word → Bool → ℝ) (n : ℕ) (w : Word) : ℝ := chain f (w.take n) (w.drop n)

variable {f : Word → Bool → ℝ} {n : ℕ} {w : Word}

theorem chain_snoc (u y : Word) (c : Bool) : chain f u (y ++ [c]) = chain f u y * f (u ++ y) c := by
  induction y generalizing u <;> simp [chain, mul_assoc, *]

theorem after_short (h : w.length ≤ n) : after f n w = 1 := by rw [after, List.drop_of_length_le h, chain]

theorem after_snoc (h : n ≤ w.length) (c : Bool) : after f n (w ++ [c]) = after f n w * f w c := by
  simp [after, List.take_append_of_le_length h, List.drop_append_of_le_length h, chain_snoc]

theorem Stat.sum_drop (hq : Stat q) (k m : ℕ) (g : Word → ℝ) :
    ∑ w ∈ words (k + m), q w * g (w.drop k) = ∑ w ∈ words m, q w * g w := by
  induction k <;> simp [add_right_comm _ 1, sum_words_cons, ← add_mul, hq.cons, *]

/-- Donsker and Varadhan: after the first `n` symbols, `q` is within `D` per symbol of `ν`. -/
structure Near (q ν : Word → ℝ) (n : ℕ) (D : ℝ) : Prop where
  snoc : ∀ w, ν (w ++ [false]) + ν (w ++ [true]) = ν w
  pos : ∀ w, 0 ≤ ν w
  nonneg : 0 ≤ D
  dv : ∀ (m : ℕ) {f : Word → ℝ}, (∀ y, 0 ≤ f y) →
    ∑ y ∈ words m, q y * log (1 + f y) ≤ (m - n : ℕ) * D + ∑ y ∈ words m, ν y * f y

theorem Source.near (S : Source p q H) (hD : ∀ᶠ j in atTop, excess q H th j ≤ D) {n0 : ℕ}
    (h : ∀ u v c, n0 ≤ u.length → n ≤ v.length → coin (th (u ++ v)) c ≤ f v c) :
    ∃ ν, Near q ν n D ∧ ∀ w, ν w ≤ q (w.take n) * after f n w := by
  obtain ⟨k, hk, hD⟩ := ((eventually_ge_atTop n0).and (eventually_forall_ge_atTop.2 hD)).exists
  --> k : ℕ;  hk : n0 ≤ k;  hD : ∀ (y : ℕ), k ≤ y → excess q H th y ≤ D
  have D0 := (S.excess_nonneg ..).trans (hD k le_rfl)
  --> D0 : 0 ≤ D
  let ν (w : Word) := ∑ u ∈ words k, q (u ++ w.take n) * refProb th (u ++ w.take n) (w.drop n)
  have nn (u y) := mul_nonneg (S.y.1 u) (refProb_pos th u y).le
  --> nn : ∀ (u y : Word), 0 ≤ q u * refProb th u y
  have short (w : Word) (h : w.length ≤ n) : ν w = q w := by
    simp [ν, List.drop_of_length_le h, List.take_of_length_le h, chain]
    --> ⊢ ∑ x ∈ words k, q (x ++ w) = q w
    clear * - S
    induction k <;> simp [sum_words_cons, S.y.cons, *]
  have long (w : Word) (h : n ≤ w.length) (c) : ν (w ++ [c]) =
      ∑ u ∈ words k, q (u ++ w.take n) * refProb th (u ++ w.take n) (w.drop n) * coin (th (u ++ w)) c := by
    simp [ν, List.take_append_of_le_length h, List.drop_append_of_le_length h, chain_snoc, mul_assoc]
  refine ⟨ν, ⟨fun w => ?_, fun w => sum_nonneg fun _ _ => nn .., D0, fun m f f0 => ?_⟩, fun w => ?_⟩
  --> w : Word  ⊢ ν (w ++ [false]) + ν (w ++ [true]) = ν w
  · rcases le_or_gt n w.length with h | h
    --> h : n ≤ List.length w
    · simp only [long w h, ← sum_add_distrib, ← mul_add, coin_add, mul_one]; /-> ⊢ ∑ x ∈ words k, q (x ++ List.take n w) * refProb th (x ++ List.take n w) (List.drop n w) = ν w -/ rfl
    --> h : List.length w < n
    · simp [short, h, h.le, S.y.snoc]
  swap
  --> w : Word
  · induction w using List.reverseRecOn with
    --> ⊢ ν [] ≤ q (List.take n []) * after f n []
    | nil => simp [short, after_short]
    | append_singleton w c ih =>
      --> w : List Bool;  c : Bool;  ih : ν w ≤ q (List.take n w) * after f n w
      --> ⊢ ν (w ++ [c]) ≤ q (List.take n (w ++ [c])) * after f n (w ++ [c])
      rcases le_or_gt n w.length with l | l; swap
      --> l : w.length < n
      · simp [short, after_short, l, List.take_of_length_le]
      --> l : n ≤ w.length
      have := (coin_pos ..).trans_le (h (dec n0 0) w c (by simp) l)
      --> this : 0 < f w c
      grw [long w l, after_snoc l, List.take_append_of_le_length l, ← mul_assoc, ← ih, sum_mul]
      --> ⊢ ∑ u ∈ words k, q (u ++ List.take n w) * refProb th (u ++ List.take n w) (List.drop n w) * coin (th (u ++ w)) c ≤ ∑ i ∈ words k, q (i ++ List.take n w) * refProb th (i ++ List.take n w) (List.drop n w) * f w c
      exact sum_le_sum fun u hu => mul_le_mul_of_nonneg_left (h _ _ _ (mem_words.1 hu ▸ hk) l) (nn ..)
  --> h : ∀ (u v : Word) (c : Bool), n0 ≤ List.length u → n ≤ List.length v → coin (th (u ++ v)) c ≤ f✝ v c
  --> m : ℕ;  f : Word → ℝ;  f0 : ∀ (y : Word), 0 ≤ f y
  --> ⊢ ∑ y ∈ words m, q y * log (1 + f y) ≤ ↑(m - n) * D + ∑ y ∈ words m, ν y * f y
  have pos (y) : 0 < 1 + f y := by linarith [f0 y]
  rcases le_total m n with l | l
  --> l : m ≤ n
  · refine le_add_of_nonneg_of_le (by positivity) (sum_le_sum fun y hy => ?_)
    --> y : Word;  hy : y ∈ words m  ⊢ q y * log (1 + f y) ≤ ν y * f y
    have := S.y.1 y
    --> this : 0 ≤ q y
    grw [short y (mem_words.1 hy ▸ l), log_le_sub_one_of_pos (pos y), add_sub_cancel_left]
  --> l : n ≤ m
  obtain ⟨m, rfl⟩ := exists_add_of_le l
  --> l : n ≤ n + m
  --> ⊢ ∑ y ∈ words (n + m), q y * log (1 + f y) ≤ ↑(n + m - n) * D + ∑ y ∈ words (n + m), ν y * f y
  grw [← S.y.sum_drop k, ← add_assoc, S.tilt (fun j l => hD j (by omega)) fun u => pos (u.drop k), Nat.add_sub_cancel_left,
    sum_words_add, sum_words_add, sum_comm]
  --> ⊢ ↑m * D + ∑ y ∈ words n, ∑ x ∈ words k, q (x ++ y) * log (∑ y_1 ∈ words m, refProb th (x ++ y) y_1 * (1 + f (List.drop k (x ++ y ++ y_1)))) ≤ ↑m * D + ∑ u ∈ words n, ∑ v ∈ words m, ν (u ++ v) * f (u ++ v)
  gcongr with z hz
  --> z : Word;  hz : z ∈ words n
  --> ⊢ ∑ x ∈ words k, q (x ++ z) * log (∑ y ∈ words m, refProb th (x ++ z) y * (1 + f (List.drop k (x ++ z ++ y)))) ≤ ∑ v ∈ words m, ν (z ++ v) * f (z ++ v)
  simp only [ν, sum_mul, sum_comm (t := words k), mul_assoc, List.take_left' (mem_words.1 hz), ← mul_sum]
  --> ⊢ … ≤ ∑ x ∈ words k, q (x ++ z) * ∑ i ∈ words m, refProb th (x ++ z) (List.drop n (z ++ i)) * f (z ++ i)
  refine sum_le_sum fun u hu => mul_le_mul_of_nonneg_left ?_ (S.y.1 _)
  --> u : Word;  hu : u ∈ words k
  --> ⊢ log (∑ y ∈ words m, refProb th (u ++ z) y * (1 + f (List.drop k (u ++ z ++ y)))) ≤ ∑ i ∈ words m, refProb th (u ++ z) (List.drop n (z ++ i)) * f (z ++ i)
  grw [log_le_sub_one_of_pos (sum_pos (fun y _ => mul_pos (refProb_pos ..) (pos _)) ⟨dec m 0, by simp⟩)]
  --> ⊢ ∑ i ∈ words m, refProb th (u ++ z) i * (1 + f (List.drop k (u ++ z ++ i))) - 1 ≤ …
  have this (u) : ∑ y ∈ words m, refProb th u y = 1 := sum_right (refProb_snoc th u) [] m
  simp [mem_words.1 hu, mem_words.1 hz, mul_add, sum_add_distrib, this]

attribute [local congr] sum_words_congr in
theorem Near.single (N : Near q ν n D) (hq : Stat q) (k : ℕ) (w : Word) {e : ℝ} (e0 : 0 < e) :
    q w ≤ (1 + e / 2) * (∑ u ∈ words k, ν (u ++ w) + (k + w.length - n : ℕ) * D / e) := by
  have := N.dv (k + w.length) (f := fun y => if y.drop k = w then e else 0) fun _ => by positivity
  --> this : ∑ y ∈ words (k + List.length w), q y * log (1 + if List.drop k y = w then e else 0) ≤ ↑(k + List.length w - n) * D + ∑ y ∈ words (k + List.length w), ν y * if List.drop k y = w then e else 0
  rw [hq.sum_drop k _ fun y => log (1 + if y = w then e else 0)] at this
  --> this : ∑ w_1 ∈ words (List.length w), q w_1 * log (1 + if w_1 = w then e else 0) ≤ …
  simp +contextual [sum_words_add, add_ite, apply_ite log, ← sum_mul] at this
  --> this : q w * log (1 + e) ≤ ↑(k + List.length w - n) * D + (∑ i ∈ words k, ν (i ++ w)) * e
  have q0 := hq.1 w
  --> q0 : 0 ≤ q w
  grw [← le_log_one_add_of_nonneg e0.le] at this
  --> this : q w * (2 * e / (e + 2)) ≤ ↑(k + List.length w - n) * D + (∑ i ∈ words k, ν (i ++ w)) * e
  field_simp at this ⊢; /-> this : q w * 2 * e ≤ (e + 2) * (↑(k + List.length w - n) * D + e * ∑ i ∈ words k, ν (i ++ w))  ⊢ q w * 2 * e ≤ (2 + e) * (e * ∑ i ∈ words k, ν (i ++ w) + ↑(k + List.length w - n) * D) -/ linarith

end
end Master
end

section -- Master.Cover
/-! The tiers: an input word makes its likely outputs frequent. -/

namespace Master
open Finset Real Base
noncomputable section
attribute [local congr] sum_words_congr

variable {p q ν g g' : Word → ℝ} {H D t : ℝ} {P : Params} {r m : ℕ}

/-- The channel, with the duplications dropped up to the first D, for at most `r` symbols. -/
def Wr : ℕ → (Word → ℝ) → Word → ℝ
  | 0, g, x => W g x
  | _ + 1, g, [] => g []
  | r + 1, g, c :: x => 15 / 16 * (if c then W (fun y => g (c :: y)) x else Wr r (fun y => g (c :: y)) x)
    + 1 / 16 * W (fun y => g (true :: (!c) :: y)) x

theorem Wr_cons (r g c x) : Wr (r + 1) g (c :: x) =
    15 / 16 * Wr (if c then 0 else r) (fun y => g (c :: y)) x + 1 / 16 * Wr 0 (fun y => g (true :: (!c) :: y)) x := by
  cases c <;> rfl

theorem Wr_mono {x : Word} (h : ∀ y, Reach x y → g y ≤ g' y) : Wr r g x ≤ Wr r g' x := by
  induction x generalizing r g g' <;> cases r <;> try exact W_mono h
  --> head✝ : Bool;  tail✝ : List Bool
  --> tail_ih✝ : ∀ {g g' : Word → ℝ} {r : ℕ}, (∀ (y : Word), Reach tail✝ y → g y ≤ g' y) → Wr r g tail✝ ≤ Wr r g' tail✝
  --> h : ∀ (y : Word), Reach (head✝ :: tail✝) y → g y ≤ g' y
  --> ⊢ Wr (n✝ + 1) g (head✝ :: tail✝) ≤ Wr (n✝ + 1) g' (head✝ :: tail✝)
  rename_i c x ih r
  --> c : Bool;  x : List Bool
  --> ih : ∀ {g g' : Word → ℝ} {r : ℕ}, (∀ (y : Word), Reach x y → g y ≤ g' y) → Wr r g x ≤ Wr r g' x
  --> h : ∀ (y : Word), Reach (c :: x) y → g y ≤ g' y  ⊢ Wr (r + 1) g (c :: x) ≤ Wr (r + 1) g' (c :: x)
  grw [Wr_cons, Wr_cons, ih fun y r => h _ (r.one c), ih fun y r => h _ (r.flip c)]

@[simp] theorem Wr_const (x : Word) : Wr r (fun _ => t) x = t := by
  induction x generalizing r <;> cases r <;> simp [Wr, *]; /-> head✝ : Bool;  tail✝ : List Bool;  tail_ih✝ : ∀ {r : ℕ}, Wr r (fun x => t) tail✝ = t  ⊢ 15 / 16 * t + 16⁻¹ * t = t -/ ring

theorem Source.Wr_le (S : Source p q H) (l : Loc m g) (g0 : ∀ y, 0 ≤ g y) (r : ℕ) :
    ∑ x ∈ words (m + r), p x * Wr r g x ≤ ∑ y ∈ words m, q y * g y := by
  obtain ⟨E, hE⟩ : ∃ E : Word → (Word → ℝ) → ℝ, ∀ t g, ∑ x ∈ words m, p (t ++ x) * W g x = E t g := ⟨_, fun _ _ => rfl⟩
  have e {g} (l : Loc m g) (t r) : ∑ x ∈ words (m + r), p (t ++ x) * W g x = E t g := by
    simp +contextual [sum_words_add, l.W _ _, ← List.append_assoc, ← sum_mul, sum_right S.x.snoc, hE]
  have le {g} (g0 : ∀ y, 0 ≤ g y) (c t) : E (c :: t) g ≤ E t g := by
    rw [← hE, ← hE]
    --> ⊢ ∑ x ∈ words m, p (c :: t ++ x) * W g x ≤ ∑ x ∈ words m, p (t ++ x) * W g x
    refine sum_le_sum fun x _ => mul_le_mul_of_nonneg_right ?_ (le_W fun _ _ => g0 _)
    --> x : Word;  x✝ : x ∈ words m  ⊢ p (c :: t ++ x) ≤ p (t ++ x)
    rw [← S.x.cons (t ++ x)]; /-> ⊢ p (c :: t ++ x) ≤ p (false :: (t ++ x)) + p (true :: (t ++ x)) -/ cases c <;> simp [S.x.1]
  have loc {g} (l : Loc m g) (c) : Loc m fun y => g (c :: y) := fun a b h => l (c :: a) b (Nat.le_succ_of_le h)
  have this (t) (ht : t ++ [false] = false :: t) : ∑ x ∈ words (m + r), p (t ++ x) * Wr r g x ≤
      E t g + (E (t ++ [false]) (fun y => g (false :: y)) + E (t ++ [true]) fun y => g (true :: y)) / 16 := by
    have nn {g} (g0 : ∀ y, 0 ≤ g y) (t) : 0 ≤ E t g := hE t g ▸ sum_nonneg fun _ _ => mul_nonneg (S.x.1 _) (le_W fun _ _ => g0 _)
    induction r generalizing t g with
    --> ⊢ ∑ x ∈ words (m + 0), p (t ++ x) * Wr 0 g x ≤ …
    | zero => grw [← nn fun _ => g0 (_ :: _), ← nn fun _ => g0 (_ :: _)]; /-> ⊢ ∑ x ∈ words (m + 0), p (t ++ x) * Wr 0 g x ≤ E t g + (0 + 0) / 16 -/ simp [Wr, hE]
    | succ r ih =>
      --> ih : ∀ {g : Word → ℝ}, Loc m g → (∀ (y : Word), 0 ≤ g y) → ∀ (t : List Bool), t ++ [false] = false :: t → ∑ x ∈ words (m + r), p (t ++ x) * Wr r g x ≤ E t g + ((E (t ++ [false]) fun y => g (false :: y)) + E (t ++ [true]) fun y => g (true :: y)) / 16
      --> ⊢ ∑ x ∈ words (m + (r + 1)), p (t ++ x) * Wr (r + 1) g x ≤ …
      have i := ih (loc l false) (fun _ => g0 _) (t ++ [false]) (by simp only [ht, List.cons_append])
      --> i : ∑ x ∈ words (m + r), p (t ++ [false] ++ x) * Wr r (fun y => g (false :: y)) x ≤ (E (t ++ [false]) fun y => g (false :: y)) + ((E (t ++ [false] ++ [false]) fun y => g (false :: false :: y)) + E (t ++ [false] ++ [true]) fun y => g (false :: true :: y)) / 16
      have a (c) := le (fun y => g0 (false :: c :: y)) false (t ++ [c])
      --> a : ∀ (c : Bool), (E (false :: (t ++ [c])) fun y => g (false :: c :: y)) ≤ E (t ++ [c]) fun y => g (false :: c :: y)
      have b := e l t 1
      --> b : ∑ x ∈ words (m + 1), p (t ++ x) * W g x = E t g
      simp only [← List.cons_append, ← ht] at a
      --> a : ∀ (c : Bool), (E (t ++ [false] ++ [c]) fun y => g (false :: c :: y)) ≤ …
      simp only [← add_assoc, sum_words_cons, Wr, W_cons, mul_add, mul_left_comm (p _), sum_add_distrib, ← mul_sum] at b ⊢
      simp +singlePass only [List.append_cons t] at b ⊢
      simp [hE, e (loc l _), e (loc (loc l _) _), -List.append_assoc] at b ⊢
      --> b : ((((((7 / 8 * E (t ++ [false]) fun y => g (false :: y)) + 16⁻¹ * E (t ++ [false]) fun y => g (false :: false :: y)) + 16⁻¹ * E (t ++ [false]) fun y => g (true :: true :: y)) + 7 / 8 * E (t ++ [true]) fun y => g (true :: y)) + 16⁻¹ * E (t ++ [true]) fun y => g (false :: true :: y)) + 16⁻¹ * E (t ++ [true]) fun y => g (true :: false :: y)) = E t g
      --> ⊢ (((15 / 16 * ∑ w ∈ words (m + r), p (t ++ [false] ++ w) * Wr r (fun y => g (false :: y)) w + 16⁻¹ * E (t ++ [false]) fun y => g (true :: true :: y)) + 15 / 16 * …) + 16⁻¹ * E (t ++ [true]) fun y => g (true :: false :: y)) ≤ E t g + ((E (t ++ [false]) fun y => g (false :: y)) + E (t ++ [true]) fun y => g (true :: y)) / 16
      linarith [a false, a true, (nn (fun _ => g0 _) _).trans (a false), (nn (fun _ => g0 _) _).trans (a true)]
  refine (this [] rfl).trans ?_
  --> ⊢ E [] g + ((E ([] ++ [false]) fun y => g (false :: y)) + E ([] ++ [true]) fun y => g (true :: y)) / 16 ≤ ∑ y ∈ words m, q y * g y
  grw [S.out l, List.nil_append, List.nil_append, le fun _ => g0 _, le fun _ => g0 _]
  --> ⊢ E [] g + ((E [] fun x => g (false :: x)) + E [] fun x => g (true :: x)) / 16 ≤ ∑ w ∈ words m, p w * W (padL g) w
  unfold padL
  --> ⊢ … ≤ ∑ w ∈ words m, p w * W (fun y => g y + (g (false :: y) + g (true :: y)) / 16) w
  simp [← hE, W_add, W_div_const, mul_add, sum_add_distrib, ← mul_div_assoc, ← sum_div]

theorem Wr_left (r : ℕ) (w : Word) : ∃ s, (s = 0 ∨ w.length ≤ min (w.idxOf true + 1) r) ∧ ∀ g x, (∀ y, 0 ≤ g y) →
    letI u := w.take (min (w.idxOf true + 1) r); (15 / 16) ^ u.length * Wr s (fun y => g (u ++ y)) x ≤ Wr r g (u ++ x) := by
  induction w generalizing r with
  --> ⊢ ∃ s, (s = 0 ∨ [].length ≤ min (List.idxOf true [] + 1) r) ∧ ∀ (g : Word → ℝ) (x : Word), (∀ (y : Word), 0 ≤ g y) → (15 / 16) ^ (List.take (min (List.idxOf true [] + 1) r) []).length * Wr s (fun y => g (List.take (min (List.idxOf true [] + 1) r) [] ++ y)) x ≤ Wr r g (List.take (min (List.idxOf true [] + 1) r) [] ++ x)
  | nil => exact ⟨r, by simp⟩
  | cons c w ih =>
    --> c : Bool;  w : List Bool
    --> ih : ∀ (r : ℕ), ∃ s, (s = 0 ∨ w.length ≤ min (List.idxOf true w + 1) r) ∧ ∀ (g : Word → ℝ) (x : Word), (∀ (y : Word), 0 ≤ g y) → (15 / 16) ^ (List.take (min (List.idxOf true w + 1) r) w).length * Wr s (fun y => g (List.take (min (List.idxOf true w + 1) r) w ++ y)) x ≤ Wr r g (List.take (min (List.idxOf true w + 1) r) w ++ x)
    --> ⊢ ∃ s, (s = 0 ∨ (c :: w).length ≤ min (List.idxOf true (c :: w) + 1) r) ∧ ∀ (g : Word → ℝ) (x : Word), (∀ (y : Word), 0 ≤ g y) → (15 / 16) ^ (List.take (min (List.idxOf true (c :: w) + 1) r) (c :: w)).length * Wr s (fun y => g (List.take (min (List.idxOf true (c :: w) + 1) r) (c :: w) ++ y)) x ≤ Wr r g (List.take (min (List.idxOf true (c :: w) + 1) r) (c :: w) ++ x)
    rcases r with _ | r; /-> ⊢ ∃ s, (s = 0 ∨ (c :: w).length ≤ min (List.idxOf true (c :: w) + 1) 0) ∧ ∀ (g : Word → ℝ) (x : Word), (∀ (y : Word), 0 ≤ g y) → (15 / 16) ^ (List.take (min (List.idxOf true (c :: w) + 1) 0) (c :: w)).length * Wr s (fun y => g (List.take (min (List.idxOf true (c :: w) + 1) 0) (c :: w) ++ y)) x ≤ Wr 0 g (List.take (min (List.idxOf true (c :: w) + 1) 0) (c :: w) ++ x) -/ exact ⟨0, by simp⟩
    --> ⊢ ∃ s, (s = 0 ∨ (c :: w).length ≤ min (List.idxOf true (c :: w) + 1) (r + 1)) ∧ ∀ (g : Word → ℝ) (x : Word), (∀ (y : Word), 0 ≤ g y) → (15 / 16) ^ (List.take (min (List.idxOf true (c :: w) + 1) (r + 1)) (c :: w)).length * Wr s (fun y => g (List.take (min (List.idxOf true (c :: w) + 1) (r + 1)) (c :: w) ++ y)) x ≤ Wr (r + 1) g (List.take (min (List.idxOf true (c :: w) + 1) (r + 1)) (c :: w) ++ x)
    obtain ⟨s, a, b⟩ := ih (if c then 0 else r)
    --> s : ℕ;  a : s = 0 ∨ w.length ≤ min (List.idxOf true w + 1) (if c = true then 0 else r)
    --> b : ∀ (g : Word → ℝ) (x : Word), (∀ (y : Word), 0 ≤ g y) → (15 / 16) ^ (List.take (min (List.idxOf true w + 1) (if c = true then 0 else r)) w).length * Wr s (fun y => g (List.take (min (List.idxOf true w + 1) (if c = true then 0 else r)) w ++ y)) x ≤ Wr (if c = true then 0 else r) g (List.take (min (List.idxOf true w + 1) (if c = true then 0 else r)) w ++ x)
    rw [show min _ (r + 1) = min (w.idxOf true + 1) (if c then 0 else r) + 1 by cases c <;> simp]
    refine ⟨s, a.imp_right Nat.succ_le_succ, fun g x g0 => ?_⟩
    --> g : Word → ℝ;  x : Word;  g0 : ∀ (y : Word), 0 ≤ g y
    --> ⊢ (15 / 16) ^ (List.take (min (List.idxOf true w + 1) (if c = true then 0 else r) + 1) (c :: w)).length * Wr s (fun y => g (List.take (min (List.idxOf true w + 1) (if c = true then 0 else r) + 1) (c :: w) ++ y)) x ≤ Wr (r + 1) g (List.take (min (List.idxOf true w + 1) (if c = true then 0 else r) + 1) (c :: w) ++ x)
    grw [List.take_succ_cons, List.cons_append, Wr_cons, ← b _ _ fun _ => g0 _, ← Wr_mono fun _ _ => g0 (true :: _)]
    simp [pow_succ', mul_assoc]

theorem Wr_mid (w x : Word) (l : ℕ → ℝ) (h : ∀ b y n, Reach w b → Reach x y → b.length ≤ n → l n ≤ g (b ++ y)) :
    W (l ·.length) w ≤ Wr r g (w ++ x) := by
  induction w generalizing r g l with
  --> h : ∀ (b y : Word) (n : ℕ), Reach [] b → Reach x y → List.length b ≤ n → l n ≤ g (b ++ y)
  --> ⊢ W (fun x => l (List.length x)) [] ≤ Wr r g ([] ++ x)
  | nil => exact (Wr_const x).ge.trans (Wr_mono fun y r => h _ _ _ .nil r le_rfl)
  | cons c w ih =>
    --> c : Bool;  w : List Bool
    --> ih : ∀ {g : Word → ℝ} {r : ℕ} (l : ℕ → ℝ), (∀ (b y : Word) (n : ℕ), Reach w b → Reach x y → List.length b ≤ n → l n ≤ g (b ++ y)) → W (fun x => l (List.length x)) w ≤ Wr r g (w ++ x)
    --> h : ∀ (b y : Word) (n : ℕ), Reach (c :: w) b → Reach x y → List.length b ≤ n → l n ≤ g (b ++ y)
    --> ⊢ W (fun x => l (List.length x)) (c :: w) ≤ Wr r g (c :: w ++ x)
    cases r
    --> ⊢ W (fun x => l (List.length x)) (c :: w) ≤ Wr 0 g (c :: w ++ x)
    · rw [Wr, W_append]; /-> ⊢ W (fun x => l (List.length x)) (c :: w) ≤ W (fun a => W (fun b => g (a ++ b)) x) (c :: w) -/ exact W_mono fun b rb => le_W fun y r => h _ _ _ rb r le_rfl
    --> ⊢ W (fun x => l (List.length x)) (c :: w) ≤ Wr (n✝ + 1) g (c :: w ++ x)
    grw [List.cons_append, Wr_cons, W_cons, show (15 / 16 : ℝ) = 7 / 8 + 1 / 16 by norm_num, add_mul]
    --> ⊢ 7 / 8 * W (fun y => l (c :: y).length) w + 1 / 16 * W (fun y => l (false :: c :: y).length) w + 1 / 16 * W (fun y => l (true :: (!c) :: y).length) w ≤ 7 / 8 * Wr (if c = true then 0 else n✝) (fun y => g (c :: y)) (w ++ x) + 1 / 16 * Wr (if c = true then 0 else n✝) (fun y => g (c :: y)) (w ++ x) + 1 / 16 * Wr 0 (fun y => g (true :: (!c) :: y)) (w ++ x)
    gcongr
    --> ⊢ W (fun y => l (c :: y).length) w ≤ Wr (if c = true then 0 else n✝) (fun y => g (c :: y)) (w ++ x)
    exacts [ih (fun n => l (n + 1)) fun b y n rb r le => h _ y _ (rb.one c) r (by simpa),
      ih (fun n => l (n + 1 + 1)) fun b y n rb r le => h _ y _ (rb.one c) r (by simp; /-> b y : Word;  n : ℕ;  rb : Reach w b;  r : Reach x y;  le : List.length b ≤ n  ⊢ List.length b ≤ n + 1 -/ omega),
      ih (fun n => l (n + 1 + 1)) fun b y n rb r le => h _ y _ (rb.flip c) r (by simpa)]

theorem W_right (v : Word) (h : true ∉ v.tail) : (15 / 16) ^ v.length ≤ W (starts v) v := by
  induction v with
  --> h : true ∉ [].tail  ⊢ (15 / 16) ^ [].length ≤ W (starts []) []
  | nil => simp [starts]
  | cons c v ih =>
    --> c : Bool;  v : List Bool;  ih : true ∉ v.tail → (15 / 16) ^ v.length ≤ W (starts v) v
    --> h : true ∉ (c :: v).tail  ⊢ (15 / 16) ^ (c :: v).length ≤ W (starts (c :: v)) (c :: v)
    have i := ih (mt List.mem_of_mem_tail h)
    --> i : (15 / 16) ^ v.length ≤ W (starts v) v
    have : v <+: false :: v := by clear * - h; induction v <;> simp_all
    have := W_mono (x := v) fun y _ => show starts v y ≤ starts (c :: v) (c :: false :: y) by
      by_cases h : v <+: y; swap; /-> h : ¬v <+: y -/ simpa [starts, h] using starts_nonneg v (false :: y)
      --> h : v <+: y
      simp [starts, h, this.trans ((List.prefix_cons_inj _).2 h)]
    --> this : W (starts v) v ≤ W (fun y => starts (c :: v) (c :: false :: y)) v
    have nn (a b) := le_W (x := v) fun y _ => starts_nonneg (c :: v) (a :: b :: y)
    --> nn : ∀ (a b : Bool), 0 ≤ W (fun y => starts (c :: v) (a :: b :: y)) v
    rw [W_cons, show (fun y => starts (c :: v) (c :: y)) = starts v by ext; /-> ⊢ starts (c :: v) (c :: x✝) = starts v x✝ -/ simp [starts]]
    --> ⊢ (15 / 16) ^ (c :: v).length ≤ 7 / 8 * W (starts v) v + 1 / 16 * W (fun y => starts (c :: v) (false :: c :: y)) v + 1 / 16 * W (fun y => starts (c :: v) (true :: (!c) :: y)) v
    cases c <;> simp [pow_succ] <;> linarith [nn true true, nn false true]

theorem exists_ends {w : Word} {e : ℕ} (he : e = 0 ∨ e = ends w) : ∃ u m v : Word, ∃ r, w = u ++ m ++ v ∧ e = u.length + v.length ∧
    true ∉ v.tail ∧ (r = 0 ∨ v = []) ∧ ∀ g x, (∀ y, 0 ≤ g y) → (15 / 16) ^ u.length * Wr r (fun y => g (u ++ y)) x ≤ Wr 8 g (u ++ x) := by
  rcases he with rfl | rfl
  --> ⊢ ∃ u m v r, w = u ++ m ++ v ∧ 0 = List.length u + List.length v ∧ …
  · exact ⟨[], w, [], 8, by simp⟩
  --> ⊢ ∃ u m v r, w = u ++ m ++ v ∧ ends w = List.length u + List.length v ∧ …
  obtain ⟨r, a, b⟩ := Wr_left 8 w
  --> r : ℕ;  a : r = 0 ∨ List.length w ≤ min (List.idxOf true w + 1) 8
  --> b : ∀ (g : Word → ℝ) (x : Word), (∀ (y : Word), 0 ≤ g y) → (15 / 16) ^ (List.take (min (List.idxOf true w + 1) 8) w).length * Wr r (fun y => g (List.take (min (List.idxOf true w + 1) 8) w ++ y)) x ≤ Wr 8 g (List.take (min (List.idxOf true w + 1) 8) w ++ x)
  refine ⟨_, (w.drop (lead w)).take (w.length - ends w), (w.drop (lead w)).drop (w.length - ends w), r,
    by rw [List.append_assoc, List.take_append_drop, lead, List.take_append_drop], by simp [ends, lead]; omega, fun h => ?_,
    a.imp_right fun _ => by simp [lead]; omega, b⟩
  --> h : true ∈ (List.drop (List.length w - ends w) (List.drop (lead w) w)).tail  ⊢ False
  rw [List.tail_drop, List.drop_drop, ← List.mem_reverse, List.reverse_drop] at h
  --> h : true ∈ List.take (List.length w - (lead w + (List.length w - ends w + 1))) (List.reverse w)
  rw [List.mem_take_iff_idxOf_lt (List.mem_of_mem_take h)] at h
  --> h : List.idxOf true (List.reverse w) < List.length w - (lead w + (List.length w - ends w + 1))
  simp only [ends, lead] at h; /-> h : List.idxOf true (List.reverse w) < List.length w - (min (List.idxOf true w + 1) 8 + (List.length w - min (List.length w) (min (List.idxOf true w + 1) 8 + min (List.idxOf true (List.reverse w) + 1) 8) + 1)) -/ omega

/-- The bits after `e` whose differences are the given word. -/
def integ (e : Bool) : Word → Word
  | [] => []
  | c :: w => (e ^^ c) :: integ (e ^^ c) w

@[simp] theorem length_integ (e : Bool) (w : Word) : (integ e w).length = w.length := by
  fun_induction integ <;> simp [*]

theorem integ_sublist {w b : Word} (r : Reach w b) (e : Bool) (y : Word) : (integ e w).Sublist (integ e (b ++ y)) := by
  induction r generalizing e with
  --> ⊢ List.Sublist (integ e []) (integ e ([] ++ y))
  | nil => exact List.nil_sublist _
  --> c : Bool;  r : Reach x✝ y✝;  ih : ∀ (e : Bool), List.Sublist (integ e x✝) (integ e (y✝ ++ y))
  --> ⊢ List.Sublist (integ e (c :: x✝)) (integ e (c :: y✝ ++ y))
  | one c r ih => exact (ih _).cons_cons _
  | same c r ih | flip c r ih => cases e <;> cases c <;> exact ((ih _).cons_cons _).cons _

def Params.Inserts (P : Params) : Prop := ∀ u a c v, P.om (u ++ a :: c :: v) ≤ P.gam / 2 * P.om (u ++ (a ^^ c) :: v)

abbrev Embeds (v : Word) (e : Bool) (w b : Word) : Prop := (integ e w).Sublist (integ e b) ∧ (v = [] ∨ parity b = parity w)

section
variable (N : Near q ν P.n1 D) (dom : ∀ w, ν w ≤ t * P.om w) (ins : P.Inserts) (t1 : 1 ≤ t)
include N dom ins t1

theorem Near.ball (v : Word) (j : ℕ) (w : Word) (k : ℕ) (hj : j = w.length + k) (e : Bool) (u : Word) :
    ∑ y ∈ words j with Embeds v e w y, ν (u ++ y ++ v) ≤ (P.gam / 2) ^ k * ballSize w.length k * (t * P.om (u ++ w ++ v)) := by
  have g1 := P.one_le_gam
  --> g1 : 1 ≤ P.gam
  have par (c w) : parity (c :: w) = (c ^^ parity w) := rfl
  induction j using Nat.strong_induction_on generalizing w k e u with | _ j ih
  --> ih : ∀ m < j, ∀ (w : Word) (k : ℕ), m = List.length w + k → ∀ (e : Bool) (u : Word), ∑ y ∈ words m with Embeds v e w y, ν (u ++ y ++ v) ≤ (P.gam / 2) ^ k * ballSize (List.length w) k * (t * P.om (u ++ w ++ v))
  rcases w with _ | ⟨c, w⟩
  --> hj : j = [].length + k
  --> ⊢ ∑ y ∈ words j with Embeds v e [] y, ν (u ++ y ++ v) ≤ (P.gam / 2) ^ k * ballSize [].length k * (t * P.om (u ++ [] ++ v))
  · rcases v with _ | ⟨c, v⟩
    --> ih : ∀ m < j, ∀ (w : Word) (k : ℕ), m = List.length w + k → ∀ (e : Bool) (u : Word), ∑ y ∈ words m with Embeds [] e w y, ν (u ++ y ++ []) ≤ … * (t * P.om (u ++ w ++ []))
    --> ⊢ ∑ y ∈ words j with Embeds [] e [] y, ν (u ++ y ++ []) ≤ … * (t * P.om (u ++ [] ++ []))
    · simpa [Embeds, integ, sum_right N.snoc, ballSize, ← mul_pow] using
        (dom u).trans (le_mul_of_one_le_left ((N.pos u).trans (dom u)) (one_le_pow₀ g1))
    --> c : Bool;  v : List Bool
    --> ih : ∀ m < j, ∀ (w : Word) (k : ℕ), m = List.length w + k → ∀ (e : Bool) (u : Word), ∑ y ∈ words m with Embeds (c :: v) e w y, ν (u ++ y ++ c :: v) ≤ … * (t * P.om (u ++ w ++ c :: v))
    --> ⊢ ∑ y ∈ words j with Embeds (c :: v) e [] y, ν (u ++ y ++ c :: v) ≤ … * (t * P.om (u ++ [] ++ c :: v))
    have this (u y : Word) : P.om (u ++ y ++ c :: v) ≤ (P.gam / 2) ^ y.length * P.om (u ++ (parity y ^^ c) :: v) := by
      induction y generalizing u with
      --> ⊢ P.om (u ++ [] ++ c :: v) ≤ (P.gam / 2) ^ [].length * P.om (u ++ (parity [] ^^ c) :: v)
      | nil => simp [parity]
      --> a : Bool;  y : List Bool
      --> ih : ∀ (u : Word), P.om (u ++ y ++ c :: v) ≤ (P.gam / 2) ^ y.length * P.om (u ++ (parity y ^^ c) :: v)
      --> ⊢ P.om (u ++ a :: y ++ c :: v) ≤ (P.gam / 2) ^ (a :: y).length * P.om (u ++ (parity (a :: y) ^^ c) :: v)
      | cons a y ih => grw [List.append_cons u, ih, ← List.append_cons, ins u]; /-> ⊢ (P.gam / 2) ^ y.length * (P.gam / 2 * P.om (u ++ (a ^^ (parity y ^^ c)) :: v)) ≤ … -/ simp [par, pow_succ, mul_assoc]
    have nn := P.om_nonneg (u ++ c :: v)
    --> nn : 0 ≤ P.om (u ++ c :: v)
    grw [sum_le_card_nsmul _ _ (t * ((P.gam / 2) ^ k * P.om (u ++ c :: v))) fun y hy => ?_, card_filter_le]
    --> ⊢ #(words j) • (t * ((P.gam / 2) ^ k * P.om (u ++ c :: v))) ≤ …
    · simp [hj, ballSize]; /-> ⊢ 2 ^ k * (t * ((P.gam / 2) ^ k * P.om (u ++ c :: v))) ≤ (P.gam / 2) ^ k * 2 ^ k * (t * P.om (u ++ c :: v)) -/ linarith
    --> y : Word;  hy : y ∈ {y ∈ words j | Embeds (c :: v) e [] y}
    --> ⊢ ν (u ++ y ++ c :: v) ≤ t * ((P.gam / 2) ^ k * P.om (u ++ c :: v))
    · grw [dom, this]; simp [Embeds, parity.eq_1 []] at hy; /-> hy : List.length y = j ∧ List.Sublist (integ e []) (integ e y) ∧ parity y = false  ⊢ t * ((P.gam / 2) ^ List.length y * P.om (u ++ (parity y ^^ c) :: v)) ≤ … -/ simp [hy, hj]
  --> c : Bool;  w : List Bool;  hj : j = (c :: w).length + k
  --> ⊢ ∑ y ∈ words j with Embeds v e (c :: w) y, ν (u ++ y ++ v) ≤ (P.gam / 2) ^ k * ballSize (c :: w).length k * (t * P.om (u ++ c :: w ++ v))
  obtain rfl : j = w.length + k + 1 := by simp [hj]; /-> ⊢ w.length + 1 + k = w.length + k + 1 -/ omega
  --> ⊢ ∑ y ∈ words (w.length + k + 1) with Embeds v e (c :: w) y, ν (u ++ y ++ v) ≤ …
  calc _ = ∑ y ∈ words (w.length + k) with Embeds v (e ^^ c) w y, ν (u ++ [c] ++ y ++ v)
        + ∑ y ∈ words (w.length + k) with Embeds v (e ^^ !c) (true :: w) y, ν (u ++ [!c] ++ y ++ v) := by
        simp only [sum_filter, sum_words_cons, sum_add_distrib]
        --> ⊢ ((∑ x ∈ words (w.length + k), if Embeds v e (c :: w) (false :: x) then ν (u ++ false :: x ++ v) else 0) + ∑ x ∈ words (w.length + k), if Embeds v e (c :: w) (true :: x) then ν (u ++ true :: x ++ v) else 0) = (∑ a ∈ words (w.length + k), if Embeds v (e ^^ c) w a then ν (u ++ [c] ++ a ++ v) else 0) + ∑ a ∈ words (w.length + k), if Embeds v (e ^^ !c) (true :: w) a then ν (u ++ [!c] ++ a ++ v) else 0
        cases e <;> cases c <;> simp [Embeds, par, integ, List.cons_sublist_cons' (a := true) (b := false),
          List.cons_sublist_cons' (a := false) (b := true), add_comm]
    _ ≤ _ := by
      grw [ih _ (lt_add_one _) w k rfl]
      --> ⊢ (P.gam / 2) ^ k * ballSize w.length k * (t * P.om (u ++ [c] ++ w ++ v)) + … ≤ …
      rcases k with _ | k
      --> ih : ∀ m < w.length + 0 + 1, …;  hj : w.length + 0 + 1 = (c :: w).length + 0
      --> ⊢ (P.gam / 2) ^ 0 * ballSize w.length 0 * (t * P.om (u ++ [c] ++ w ++ v)) + ∑ y ∈ words (w.length + 0) with Embeds v (e ^^ !c) (true :: w) y, ν (u ++ [!c] ++ y ++ v) ≤ (P.gam / 2) ^ 0 * ballSize (c :: w).length 0 * (t * P.om (u ++ c :: w ++ v))
      · rw [filter_false_of_mem fun y hy s => by simpa [mem_words.1 hy] using s.1.length_le]
        --> ⊢ … + ∑ y ∈ ∅, ν (u ++ [!c] ++ y ++ v) ≤ …
        cases w <;> simp [ballSize]
      --> ih : ∀ m < w.length + (k + 1) + 1, …;  hj : w.length + (k + 1) + 1 = (c :: w).length + (k + 1)
      --> ⊢ (P.gam / 2) ^ (k + 1) * ballSize w.length (k + 1) * (t * P.om (u ++ [c] ++ w ++ v)) + ∑ y ∈ words (w.length + (k + 1)) with Embeds v (e ^^ !c) (true :: w) y, ν (u ++ [!c] ++ y ++ v) ≤ (P.gam / 2) ^ (k + 1) * ballSize (c :: w).length (k + 1) * (t * P.om (u ++ c :: w ++ v))
      have := ballSize_pos (w.length + 1) k
      --> this : 0 < ballSize (w.length + 1) k
      grw [ih _ (lt_add_one _) (true :: w) k (by simp; /-> ⊢ w.length + (k + 1) = w.length + 1 + k -/ omega)]
      --> ⊢ … + (P.gam / 2) ^ k * ballSize (true :: w).length k * (t * P.om (u ++ [!c] ++ true :: w ++ v)) ≤ …
      simp [ballSize]
      --> ⊢ … * (t * P.om (u ++ c :: (w ++ v))) + (P.gam / 2) ^ k * ballSize (w.length + 1) k * (t * P.om (u ++ (!c) :: true :: (w ++ v))) ≤ (P.gam / 2) ^ (k + 1) * (ballSize w.length (k + 1) + ballSize (w.length + 1) k) * (t * P.om (u ++ c :: (w ++ v)))
      grw [ins u (!c)]; simp [pow_succ]; /-> ⊢ (P.gam / 2) ^ k * (P.gam / 2) * ballSize w.length (k + 1) * (t * P.om (u ++ c :: (w ++ v))) + … * (t * (P.gam / 2 * P.om (u ++ c :: (w ++ v)))) ≤ (P.gam / 2) ^ k * (P.gam / 2) * … * (t * P.om (u ++ c :: (w ++ v))) -/ linarith

theorem Near.stake (u w v : Word) (hv : true ∉ v.tail) (h : r = 0 ∨ v = []) {L : ℕ → ℝ} (L0 : ∀ j, 0 ≤ L j) {k : ℕ}
    (hm : (u ++ w ++ v).length + k ≤ m) : ∃ f : Word → ℝ, (0 ≤ f ∧ Loc m f) ∧ ∑ y ∈ words m, ν y * f y ≤
      (∑ j ∈ range (k + 1), (P.gam / 2) ^ j * ballSize w.length j * (exp (L j) - 1)) * (t * P.om (u ++ w ++ v)) ∧
    ∀ x : Word, k ≤ x.length → (15 / 16) ^ v.length * ∑ j ∈ range (k + 1), binPmf w.length j * L j ≤
      Wr r (fun y => log (1 + f (u ++ y))) (w ++ (v ++ x)) := by
  let s (j) := {b ∈ words (j + w.length) | Embeds v false w b}
  have len {j b} (hj : j ∈ range (k + 1)) (hb : b ∈ s j) : (u ++ b ++ v).length ≤ m := by simp [s] at hj hb hm ⊢; /-> hj : j ≤ k;  hb : List.length b = j + List.length w ∧ Embeds v false w b;  hm : List.length u + (List.length w + List.length v) + k ≤ m  ⊢ List.length u + (List.length b + List.length v) ≤ m -/ omega
  have E0 (j) := sub_nonneg.2 (one_le_exp (L0 j))
  --> E0 : ∀ (j : ℕ), 0 ≤ rexp (L j) - 1
  have nn (y j b) (_ : b ∈ s j) := mul_nonneg (starts_nonneg (u ++ b ++ v) y) (E0 j)
  --> nn : ∀ (y : Word) (j : ℕ), ∀ b ∈ s j, 0 ≤ starts (u ++ b ++ v) y * (rexp (L j) - 1)
  let f (y) := ∑ j ∈ range (k + 1), ∑ b ∈ s j, starts (u ++ b ++ v) y * (exp (L j) - 1)
  have f0 (y) : 0 ≤ f y := sum_nonneg fun j _ => sum_nonneg (nn y j)
  refine ⟨f, ⟨f0, fun a c l => sum_congr rfl fun j hj => sum_congr rfl fun b hb => by rw [loc_starts (len hj hb) a c l]⟩, ?_, fun x hx => ?_⟩
  --> ⊢ ∑ y ∈ words m, ν y * f y ≤ (∑ j ∈ range (k + 1), (P.gam / 2) ^ j * ballSize (List.length w) j * (rexp (L j) - 1)) * (t * P.om (u ++ w ++ v))
  · simp only [f, mul_sum, sum_comm (s := words m), sum_mul]
    --> ⊢ ∑ x ∈ range (k + 1), ∑ y ∈ s x, ∑ x_1 ∈ words m, ν x_1 * (starts (u ++ y ++ v) x_1 * (rexp (L x) - 1)) ≤ ∑ i ∈ range (k + 1), (P.gam / 2) ^ i * ballSize (List.length w) i * (rexp (L i) - 1) * (t * P.om (u ++ w ++ v))
    refine sum_le_sum fun j hj => ?_
    --> j : ℕ;  hj : j ∈ range (k + 1)
    --> ⊢ ∑ y ∈ s j, ∑ x ∈ words m, ν x * (starts (u ++ y ++ v) x * (rexp (L j) - 1)) ≤ (P.gam / 2) ^ j * ballSize (List.length w) j * (rexp (L j) - 1) * (t * P.om (u ++ w ++ v))
    have := E0 j
    --> this : 0 ≤ rexp (L j) - 1
    grw [mul_right_comm, ← N.ball dom ins t1 v _ w j (add_comm ..) false, sum_mul]
    --> ⊢ … ≤ ∑ i ∈ words (j + List.length w) with Embeds v false w i, ν (u ++ i ++ v) * (rexp (L j) - 1)
    exact sum_le_sum fun b hb => by simp only [← mul_assoc, ← sum_mul, sum_mul_starts N.snoc (len hj hb), le_rfl]
  --> x : Word;  hx : k ≤ List.length x
  let l (n) := ∑ j ∈ range (k + 1), (if n = j + w.length then 1 else 0) * L j
  have g0 (y) : 0 ≤ log (1 + f y) := log_nonneg (by simp [f0])
  have key {n y} (h : ∀ j ≤ k, n = j + w.length → ∃ b ∈ s j, b ++ v <+: y) : l n ≤ log (1 + f (u ++ y)) := by
    by_cases! e : ∀ j ≤ k, n ≠ j + w.length
    --> e : ∀ j ≤ k, n ≠ j + List.length w
    · exact (sum_eq_zero (by simp +contextual [e])).trans_le (g0 _)
    --> e : ∃ j ≤ k, n = j + List.length w
    obtain ⟨j, hj, rfl⟩ := e
    --> j : ℕ;  hj : j ≤ k
    --> h : ∀ j_1 ≤ k, j + List.length w = j_1 + List.length w → ∃ b ∈ s j_1, b ++ v <+: y
    --> ⊢ l (j + List.length w) ≤ log (1 + f (u ++ y))
    obtain ⟨b, hb, pre⟩ := h j hj rfl
    --> b : Word;  hb : b ∈ s j;  pre : b ++ v <+: y
    have : _ ≤ f (u ++ y) := (single_le_sum (nn _ j) hb).trans (single_le_sum (fun j _ => sum_nonneg (nn _ j)) (mem_range_succ_iff.2 hj))
    --> this : starts (u ++ b ++ v) (u ++ y) * (rexp (L j) - 1) ≤ f (u ++ y)
    simp [starts, pre] at this
    --> this : rexp (L j) ≤ f (u ++ y) + 1
    simpa [l, hj, add_comm (f _)] using log_le_log (exp_pos _) this
  simp only [← W_length_eq, ← W_mul_const, ← W_sum]
  --> ⊢ (15 / 16) ^ List.length v * W (fun y => ∑ i ∈ range (k + 1), (if List.length y = i + List.length w then 1 else 0) * L i) w ≤ …
  rcases h with rfl | rfl
  --> ⊢ … ≤ Wr 0 (fun y => log (1 + f (u ++ y))) (w ++ (v ++ x))
  · simp only [Wr, W_append, ← W_const_mul]
    --> ⊢ W (fun y => (15 / 16) ^ List.length v * …) w ≤ W (fun a => W (fun a_1 => W (fun b => log (1 + f (u ++ (a ++ (a_1 ++ b))))) x) v) w
    refine W_mono fun b rb => ?_
    --> b : Word;  rb : Reach w b
    --> ⊢ (15 / 16) ^ List.length v * ∑ i ∈ range (k + 1), (if List.length b = i + List.length w then 1 else 0) * L i ≤ W (fun a => W (fun b_1 => log (1 + f (u ++ (b ++ (a ++ b_1))))) x) v
    have : 0 ≤ l b.length := sum_nonneg fun j _ => mul_nonneg (by positivity) (L0 j)
    grw [W_right v hv, ← W_mul_const]
    --> ⊢ W (fun y => starts v y * …) v ≤ …
    refine W_mono fun c _ => le_W fun y _ => ?_
    --> c : Word;  x✝¹ : Reach v c;  y : Word;  x✝ : Reach x y
    --> ⊢ starts v c * … ≤ log (1 + f (u ++ (b ++ (c ++ y))))
    rw [starts, boole_mul]; split; swap; /-> h✝ : ¬v <+: c  ⊢ 0 ≤ log (1 + f (u ++ (b ++ (c ++ y)))) -/ apply g0
    --> h✝ : v <+: c  ⊢ … ≤ log (1 + f (u ++ (b ++ (c ++ y))))
    exact key fun j _ e => ⟨b, by simpa [s, e, Embeds, rb.parity_eq] using integ_sublist rb false [],
      (List.prefix_append_right_inj b).2 (List.prefix_append_of_prefix ‹_›)⟩
  --> hv : true ∉ [].tail;  hm : List.length (u ++ w ++ []) + k ≤ m
  --> len : ∀ {j : ℕ} {b : Word}, j ∈ range (k + 1) → b ∈ s j → List.length (u ++ b ++ []) ≤ m
  --> nn : ∀ (y : Word) (j : ℕ), ∀ b ∈ s j, 0 ≤ starts (u ++ b ++ []) y * (rexp (L j) - 1)
  --> key : ∀ {n : ℕ} {y : List Bool}, (∀ j ≤ k, n = j + List.length w → ∃ b ∈ s j, b ++ [] <+: y) → l n ≤ log (1 + f (u ++ y))
  --> ⊢ (15 / 16) ^ [].length * … ≤ Wr r (fun y => log (1 + f (u ++ y))) (w ++ ([] ++ x))
  rw [List.length_nil, pow_zero, one_mul]
  --> ⊢ W (fun y => ∑ i ∈ range (k + 1), (if List.length y = i + List.length w then 1 else 0) * L i) w ≤ Wr r (fun y => log (1 + f (u ++ y))) (w ++ ([] ++ x))
  refine Wr_mid w x l fun b y n rb ry le => key fun j hj e => ⟨(b ++ y).take n, mem_filter.2 ⟨?_, ?_, .inl rfl⟩, by simp [List.take_prefix]⟩
  --> b y : Word;  n : ℕ;  rb : Reach w b;  ry : Reach x y;  le : List.length b ≤ n;  j : ℕ;  hj : j ≤ k
  --> e : n = j + List.length w  ⊢ List.take n (b ++ y) ∈ words (j + List.length w)
  · have := rb.length; have := ry.length; simp; /-> this✝ : List.length w ≤ List.length b ∧ List.length b ≤ 2 * List.length w;  this : List.length x ≤ List.length y ∧ List.length y ≤ 2 * List.length x  ⊢ min n (List.length b + List.length y) = j + List.length w -/ omega
  --> b y : Word;  n : ℕ;  rb : Reach w b;  ry : Reach x y;  le : List.length b ≤ n;  j : ℕ;  hj : j ≤ k
  --> e : n = j + List.length w  ⊢ List.Sublist (integ false w) (integ false (List.take n (b ++ y)))
  · rw [List.take_append, List.take_of_length_le le]; /-> ⊢ List.Sublist (integ false w) (integ false (b ++ List.take (n - List.length b) y)) -/ exact integ_sublist rb ..

end

/-- The cap follows from a tier. -/
def Side.Short (S : Side) (w : Word) : Prop := ∃ A B, S.tier w A B ∧ A * S.om w + B * S.D0 ≤ S.cap w

theorem exists_majorant {ι : Type*} [Nonempty ι] {s : Finset Word} {F : Word → ι → ℝ}
    (h : ∀ t : Word → ι, ∑ w ∈ s, F w (t w) ≤ D) : ∃ δ : Word → ℝ, (∀ w ∈ s, ∀ i, F w i ≤ δ w) ∧ ∑ w ∈ s, δ w ≤ D := by
  use fun w => ⨆ i, F w i
  --> ⊢ (∀ w ∈ s, ∀ (i : ι), F w i ≤ (fun w => ⨆ i, F w i) w) ∧ ∑ w ∈ s, (fun w => ⨆ i, F w i) w ≤ D
  induction s using Finset.cons_induction generalizing D with
  --> h : ∀ (t : Word → ι), ∑ w ∈ ∅, F w (t w) ≤ D
  --> ⊢ (∀ w ∈ ∅, ∀ (i : ι), F w i ≤ (fun w => ⨆ i, F w i) w) ∧ ∑ w ∈ ∅, (fun w => ⨆ i, F w i) w ≤ D
  | empty => simpa using h
  | cons a s ha ih =>
    --> a : Word;  ha : a ∉ s
    --> ih : ∀ {D : ℝ}, (∀ (t : Word → ι), ∑ w ∈ s, F w (t w) ≤ D) → (∀ w ∈ s, ∀ (i : ι), F w i ≤ (fun w => ⨆ i, F w i) w) ∧ ∑ w ∈ s, (fun w => ⨆ i, F w i) w ≤ D
    --> h : ∀ (t : Word → ι), ∑ w ∈ cons a s ha, F w (t w) ≤ D
    --> ⊢ (∀ w ∈ cons a s ha, …) ∧ ∑ w ∈ cons a s ha, (fun w => ⨆ i, F w i) w ≤ D
    have this (t : Word → ι) (i) : F a i ≤ D - ∑ w ∈ s, F w (t w) := by
      have := h (Function.update t a i)
      --> this : ∑ w ∈ cons a s ha, F w (Function.update t a i w) ≤ D
      rw [sum_cons, Function.update_self, sum_congr rfl fun w hw => by
        --> this : F a i + ∑ x ∈ s, F x (Function.update t a i x) ≤ D;  w : Word;  hw : w ∈ s
        --> ⊢ F w (Function.update t a i w) = ?m.112 w
        rw [Function.update_of_ne (ne_of_mem_of_not_mem hw ha)]] at this
      --> this : F a i + ∑ w ∈ s, F w (t w) ≤ D
      linarith
    have i := ih fun t => le_sub_comm.1 (ciSup_le (this t))
    --> i : (∀ w ∈ s, ∀ (i : ι), F w i ≤ (fun w => ⨆ i, F w i) w) ∧ ∑ w ∈ s, (fun w => ⨆ i, F w i) w ≤ D - iSup (F a)
    rw [forall_mem_cons, sum_cons]
    --> ⊢ ((∀ (i : ι), F a i ≤ (fun w => ⨆ i, F w i) a) ∧ ∀ x ∈ s, ∀ (i : ι), F x i ≤ (fun w => ⨆ i, F w i) x) ∧ (⨆ i, F a i) + ∑ x ∈ s, ⨆ i, F x i ≤ D
    exact ⟨⟨le_ciSup ⟨_, Set.forall_mem_range.2 (this (Classical.arbitrary _))⟩, i.1⟩, by linarith [i.2]⟩

theorem exists_budget {ι : Type*} {s : Finset Word} {F : Word → ι → ℝ} {m : ℕ} (D0 : 0 ≤ D) (i0 : ι)
    (h : ∀ t : Word → ι, ∑ w ∈ s, F w (t w) ≤ m * D) (z : ∀ w, F w i0 = 0) :
    ∃ δ : Word → ℝ, (∀ w ∈ s, 0 ≤ δ w ∧ ∀ i, F w i ≤ m * δ w) ∧ ∑ w ∈ s, δ w ≤ D := by
  have := Nonempty.intro i0
  --> this : Nonempty ι
  obtain ⟨δ, a, b⟩ := exists_majorant h
  --> δ : Word → ℝ;  a : ∀ w ∈ s, ∀ (i : ι), F w i ≤ δ w;  b : ∑ w ∈ s, δ w ≤ ↑m * D
  have nn (w hw) : 0 ≤ δ w := z w ▸ a w hw i0
  refine ⟨fun w => δ w / m, fun w hw => ⟨div_nonneg (nn w hw) m.cast_nonneg, fun i => (a w hw i).trans ?_⟩, ?_⟩
  --> w : Word;  hw : w ∈ s;  i : ι  ⊢ δ w ≤ ↑m * (fun w => δ w / ↑m) w
  · rcases eq_or_ne (m : ℝ) 0 with e | e
    --> e : ↑m = 0
    · simpa [e] using (single_le_sum nn hw).trans b
    --> e : ↑m ≠ 0
    · exact (mul_div_cancel₀ _ e).ge
  --> ⊢ ∑ w ∈ s, (fun w => δ w / ↑m) w ≤ D
  · rw [← sum_div]; /-> ⊢ (∑ i ∈ s, δ i) / ↑m ≤ D -/ exact div_le_of_le_mul₀ m.cast_nonneg D0 (by linarith)

/-- If the budget is over `D0`, scale the adversary down. -/
theorem Side.Pays.scale {S : Side} {f : Word → ℝ} {sh X t : ℝ} (pay : S.Pays f sh X) (hp : Stat p) (t1 : 1 ≤ t) (tD : D / t ≤ S.D0)
    (mass : p [] = S.mass) (cap : ∀ w, p w ≤ S.cap w ∨ S.Short w) (h : ∀ n, ∃ δ : Word → ℝ,
      (∀ w ∈ words n, 0 ≤ δ w ∧ ∀ A B, S.tier w A B → p w ≤ A * (t * S.om w) + B * δ w) ∧ ∑ w ∈ words n, δ w ≤ D)
    (U : Finset Word) : ∑ w ∈ U, p w * f w ≤ sh * D + X * t := by
  choose δ a b using h
  --> δ : ℕ → Word → ℝ
  --> a : ∀ (n : ℕ), ∀ w ∈ words n, 0 ≤ δ n w ∧ ∀ (A B : ℝ), S.tier w A B → p w ≤ A * (t * S.om w) + B * δ n w
  --> b : ∀ (n : ℕ), ∑ w ∈ words n, δ n w ≤ D
  have a (w : Word) := a _ w (mem_words.2 rfl)
  --> a : ∀ (w : Word), 0 ≤ δ (List.length w) w ∧ ∀ (A B : ℝ), S.tier w A B → p w ≤ A * (t * S.om w) + B * δ (List.length w) w
  have b (n) : ∑ w ∈ words n, δ w.length w ≤ D := (sum_congr rfl (by simp +contextual)).trans_le (b n)
  have t0 : 0 < t := by positivity
  have le (w) := div_le_self (hp.1 w) t1
  --> le : ∀ (w : Word), p w / t ≤ p w
  have tier {w A B} (h : S.tier w A B) : p w / t ≤ A * S.om w + B * (δ w.length w / t) := by
    grw [(a w).2 _ _ h]; field_simp; /-> ⊢ A * t * S.om w + B * δ (List.length w) w ≤ A * t * S.om w + B * δ (List.length w) w -/ rfl
  have δ1 (w) : δ w.length w / t ≤ S.D0 := by grw [← tD, ← b w.length, ← single_le_sum (fun w _ => (a w).1) (mem_words.2 rfl)]
  have := pay (p · / t) (fun w => δ w.length w / t) (D / t) ⟨fun w => ⟨div_nonneg (hp.1 w) t0.le, div_nonneg (a w).1 t0.le,
      (cap w).elim (le w).trans fun ⟨A, B, h, l⟩ => by have := (S.tier_nonneg h).2; grw [tier h, δ1, l], δ1 w, tier⟩,
    fun w => by rw [← add_div, hp.cons], fun n => by grw [le, hp.total, mass], fun n => by grw [← sum_div, b], tD⟩ U
  --> this : ∑ w ∈ U, p w / t * f w ≤ sh * (D / t) + X
  simp only [div_mul_eq_mul_div, ← sum_div, div_le_iff₀ t0] at this
  --> this : ∑ i ∈ U, p i * f i ≤ (sh * (D / t) + X) * t
  exact this.trans_eq (by field_simp)

variable {f : Word → ℝ} {sh X : ℝ} (N : Near q ν P.n1 D) (S : Source p q H) (dom : ∀ w, ν w ≤ t * P.om w) (t1 : 1 ≤ t) (tD : D / t ≤ P.D0)
include N S dom t1 tD

theorem Near.pays_y (cap : ∀ w, q w ≤ P.y.cap w ∨ P.y.Short w) (pay : P.y.Pays f sh X) (U : Finset Word) :
    ∑ w ∈ U, q w * f w ≤ sh * D + X * t := by
  refine pay.scale S.y t1 tD S.y_nil cap (fun n => ?_) U
  --> n : ℕ
  --> ⊢ ∃ δ, (∀ w ∈ words n, 0 ≤ δ w ∧ ∀ (A B : ℝ), P.y.tier w A B → q w ≤ A * (t * P.y.om w) + B * δ w) ∧ ∑ w ∈ words n, δ w ≤ D
  have nn (L : NNReal) : 0 ≤ exp L - 1 := by simp
  obtain ⟨δ, a, b⟩ := exists_budget (s := words n) (m := n - P.n1) N.nonneg (0 : NNReal)
    (F := fun w (L : NNReal) => q w * L - t * P.om w * (exp L - 1)) (fun t => by
      --> dom : ∀ (w : Word), ν w ≤ t✝ * P.om w;  t1 : 1 ≤ t✝;  tD : D / t✝ ≤ P.D0;  t : Word → NNReal
      --> ⊢ ∑ w ∈ words n, (q w * ↑(t w) - t✝ * P.om w * (rexp ↑(t w) - 1)) ≤ ↑(n - P.n1) * D
      simpa using (N.dv n fun w => nn (t w)).trans <|
        add_le_add le_rfl (sum_le_sum fun w _ => mul_le_mul_of_nonneg_right (dom w) (nn _))) (by simp)
  --> δ : Word → ℝ
  --> a : ∀ w ∈ words n, 0 ≤ δ w ∧ ∀ (i : NNReal), q w * ↑i - t * P.om w * (rexp ↑i - 1) ≤ ↑(n - P.n1) * δ w
  --> b : ∑ w ∈ words n, δ w ≤ D
  refine ⟨δ, fun w hw => ⟨(a w hw).1, fun A B ⟨k, hk, L, L0, G, G0, h⟩ => le_of_mul_le_mul_right ?_ G0⟩, b⟩
  --> w : Word;  hw : w ∈ words n;  A B : ℝ;  x✝ : P.y.tier w A B;  k : ℕ;  hk : k ≤ 0;  L : ℕ → ℝ
  --> L0 : ∀ (j : ℕ), 0 ≤ L j;  G : ℝ;  G0 : G > 0
  --> h : G ≤ (15 / 16) ^ 0 * ∑ j ∈ range (k + 1), binPmf 0 j * L j ∧ ∑ j ∈ range (k + 1), (P.gam / 2) ^ j * ballSize 0 j * (rexp (L j) - 1) ≤ A * G ∧ ↑(List.length w - P.n1) ≤ B * G
  --> ⊢ q w * G ≤ (A * (t * P.y.om w) + B * δ w) * G
  have l : q w * L 0 - t * P.om w * (exp (L 0) - 1) ≤ _ := (a w hw).2 ⟨_, L0 0⟩
  --> l : q w * L 0 - t * P.om w * (rexp (L 0) - 1) ≤ ↑(n - P.n1) * δ w
  have := P.om_nonneg w; have := (a w hw).1; have := S.y.1 w
  --> this✝¹ : 0 ≤ P.om w;  this✝ : 0 ≤ δ w;  this : 0 ≤ q w
  simp [Params.y, Nat.le_zero.1 hk, binPmf, ballSize, mem_words.1 hw] at h ⊢
  --> h : G ≤ L 0 ∧ rexp (L 0) ≤ A * G + 1 ∧ ↑(n - P.n1) ≤ B * G
  --> ⊢ q w * G ≤ (A * (t * P.om w) + B * δ w) * G
  linear_combination l + q w * h.1 + t * P.om w * h.2.1 + δ w * h.2.2

theorem Near.pays_x (ins : P.Inserts) (cap : ∀ w, p w ≤ P.x.cap w ∨ P.x.Short w) (pay : P.x.Pays f sh X) (U : Finset Word) :
    ∑ w ∈ U, p w * f w ≤ sh * D + X * t := by
  refine pay.scale S.x t1 tD S.x_nil cap (fun n => ?_) U
  --> n : ℕ
  --> ⊢ ∃ δ, (∀ w ∈ words n, 0 ≤ δ w ∧ ∀ (A B : ℝ), P.x.tier w A B → p w ≤ A * (t * P.x.om w) + B * δ w) ∧ ∑ w ∈ words n, δ w ≤ D
  obtain ⟨K, hK⟩ : ∃ K, P.kmax n = K := ⟨_, rfl⟩
  obtain ⟨δ, a, b⟩ := exists_budget (s := words n) (m := n + K - P.n1) (ι := {f // 0 ≤ f ∧ Loc (n + K) f}) N.nonneg ⟨0, by simp [Loc]⟩
    (F := fun w f => ∑ x ∈ words (K + 8), p (w ++ x) * Wr 8 (fun y => log (1 + f.1 y)) (w ++ x) - ∑ y ∈ words (n + K), ν y * f.1 y)
    (fun f => by
      --> pay : P.x.Pays f✝ sh X;  f : Word → { f // 0 ≤ f ∧ Loc (n + K) f }
      --> ⊢ ∑ w ∈ words n, (∑ x ∈ words (K + 8), p (w ++ x) * Wr 8 (fun y => log (1 + ↑(f w) y)) (w ++ x) - ∑ y ∈ words (n + K), ν y * ↑(f w) y) ≤ ↑(n + K - P.n1) * D
      have nn (y w) (_ : w ∈ words n) : 0 ≤ (f w).1 y := (f w).2.1 y
      have f0 (y) := sum_nonneg (nn y)
      --> f0 : ∀ (y : Word), 0 ≤ ∑ i ∈ words n, ↑(f i) y
      simp only [sum_sub_distrib, sum_comm (t := words (n + K)), ← mul_sum, sub_le_iff_le_add]
      --> ⊢ ∑ x ∈ words n, ∑ x_1 ∈ words (K + 8), p (x ++ x_1) * Wr 8 (fun y => log (1 + ↑(f x) y)) (x ++ x_1) ≤ ↑(n + K - P.n1) * D + ∑ w ∈ words (n + K), ν w * ∑ i ∈ words n, ↑(f i) w
      grw [← N.dv _ f0, ← S.Wr_le (fun a b l => by simp only [(f _).2.2 a b l]) (fun y => log_nonneg (by simp [f0])) 8,
        add_assoc, sum_words_add n]
      --> ⊢ … ≤ ∑ u ∈ words n, ∑ v ∈ words (K + 8), p (u ++ v) * Wr 8 (fun y => log (1 + ∑ i ∈ words n, ↑(f i) y)) (u ++ v)
      refine sum_le_sum fun w hw => sum_le_sum fun x _ => mul_le_mul_of_nonneg_left (Wr_mono fun y _ => ?_) (S.x.1 _)
      --> w : Word;  hw : w ∈ words n;  x : Word;  x✝¹ : x ∈ words (K + 8);  y : Word;  x✝ : Reach (w ++ x) y
      --> ⊢ log (1 + ↑(f w) y) ≤ log (1 + ∑ i ∈ words n, ↑(f i) y)
      have := nn y w hw
      --> this : 0 ≤ ↑(f w) y
      gcongr; exact single_le_sum (nn y) hw) (by simp)
  --> δ : Word → ℝ
  --> a : ∀ w ∈ words n, 0 ≤ δ w ∧ ∀ (i : { f // 0 ≤ f ∧ Loc (n + K) f }), ∑ x ∈ words (K + 8), p (w ++ x) * Wr 8 (fun y => log (1 + ↑i y)) (w ++ x) - ∑ y ∈ words (n + K), ν y * ↑i y ≤ ↑(n + K - P.n1) * δ w
  --> b : ∑ w ∈ words n, δ w ≤ D
  refine ⟨δ, fun w hw => ⟨(a w hw).1, fun A B ⟨e, he, k, hk, L, L0, G, G0, hG, hA, hB⟩ => le_of_mul_le_mul_right ?_ G0⟩, b⟩
  --> w : Word;  hw : w ∈ words n;  A B : ℝ;  x✝ : P.x.tier w A B;  e : ℕ;  he : e = 0 ∨ e = ends w;  k : ℕ
  --> hk : k ≤ P.kmax (List.length w);  L : ℕ → ℝ;  L0 : ∀ (j : ℕ), 0 ≤ L j;  G : ℝ;  G0 : G > 0
  --> hG : G ≤ (15 / 16) ^ e * ∑ j ∈ range (k + 1), binPmf (List.length w - e) j * L j
  --> hA : ∑ j ∈ range (k + 1), (P.gam / 2) ^ j * ballSize (List.length w - e) j * (rexp (L j) - 1) ≤ A * G
  --> hB : ↑(List.length w + P.kmax (List.length w) - P.n1) ≤ B * G
  --> ⊢ p w * G ≤ (A * (t * P.x.om w) + B * δ w) * G
  obtain ⟨δ0, a⟩ := a w hw
  --> δ0 : 0 ≤ δ w
  --> a : ∀ (i : { f // 0 ≤ f ∧ Loc (n + K) f }), ∑ x ∈ words (K + 8), p (w ++ x) * Wr 8 (fun y => log (1 + ↑i y)) (w ++ x) - ∑ y ∈ words (n + K), ν y * ↑i y ≤ ↑(n + K - P.n1) * δ w
  rw [mem_words] at hw
  --> hw : List.length w = n
  rw [hw, hK] at hB hk
  --> hk : k ≤ K;  hB : ↑(n + K - P.n1) ≤ B * G
  obtain ⟨u, m, v, r, eq, rfl, hv, hr, left⟩ := exists_ends he
  --> u m v : Word;  r : ℕ;  eq : w = u ++ m ++ v
  --> he : List.length u + List.length v = 0 ∨ List.length u + List.length v = ends w
  --> hG : G ≤ (15 / 16) ^ (List.length u + List.length v) * ∑ j ∈ range (k + 1), binPmf (List.length w - (List.length u + List.length v)) j * L j
  --> hA : ∑ j ∈ range (k + 1), (P.gam / 2) ^ j * ballSize (List.length w - (List.length u + List.length v)) j * (rexp (L j) - 1) ≤ A * G
  --> hv : true ∉ List.tail v;  hr : r = 0 ∨ v = []
  --> left : ∀ (g : Word → ℝ) (x : Word), (∀ (y : Word), 0 ≤ g y) → (15 / 16) ^ List.length u * Wr r (fun y => g (u ++ y)) x ≤ Wr 8 g (u ++ x)
  obtain ⟨f, hf, x, y⟩ := N.stake dom ins t1 u m v hv hr L0 (add_le_add (eq ▸ hw.le) hk)
  --> pay : P.x.Pays f✝ sh X;  hf : 0 ≤ f ∧ Loc (n + K) f
  --> x : ∑ y ∈ words (n + K), ν y * f y ≤ (∑ j ∈ range (k + 1), (P.gam / 2) ^ j * ballSize (List.length m) j * (rexp (L j) - 1)) * (t * P.om (u ++ m ++ v))
  --> y : ∀ (x : Word), k ≤ List.length x → (15 / 16) ^ List.length v * ∑ j ∈ range (k + 1), binPmf (List.length m) j * L j ≤ Wr r (fun y => log (1 + f (u ++ y))) (m ++ (v ++ x))
  rw [show w.length - _ = m.length by simp [eq]; omega] at hG hA
  --> hG : G ≤ (15 / 16) ^ (List.length u + List.length v) * ∑ j ∈ range (k + 1), binPmf (List.length m) j * L j
  --> hA : ∑ j ∈ range (k + 1), (P.gam / 2) ^ j * ballSize (List.length m) j * (rexp (L j) - 1) ≤ A * G
  have l := a ⟨f, hf⟩
  --> l : ∑ x ∈ words (K + 8), p (w ++ x) * Wr 8 (fun y => log (1 + ↑⟨f, hf⟩ y)) (w ++ x) - ∑ y ∈ words (n + K), ν y * ↑⟨f, hf⟩ y ≤ ↑(n + K - P.n1) * δ w
  grw [← sum_le_sum fun x hx => mul_le_mul_of_nonneg_left (hG.trans ?_) (S.x.1 (w ++ x)), ← sum_mul, sum_right S.x.snoc] at l
  --> l : p w * G - ∑ y ∈ words (n + K), ν y * ↑⟨f, hf⟩ y ≤ ↑(n + K - P.n1) * δ w
  · have := P.om_nonneg w
    --> this : 0 ≤ P.om w
    simp only [Params.x, ← eq] at x l ⊢
    --> x : ∑ y ∈ words (n + K), ν y * f y ≤ … * (t * P.om w)
    --> l : p w * G - ∑ w ∈ words (n + K), ν w * f w ≤ ↑(n + K - P.n1) * δ w
    --> ⊢ p w * G ≤ (A * (t * P.om w) + B * δ w) * G
    linear_combination l + x + t * P.om w * hA + δ w * hB
  --> x : Word;  hx : x ∈ words (K + 8)
  --> ⊢ (15 / 16) ^ (List.length u + List.length v) * ∑ j ∈ range (k + 1), binPmf (List.length m) j * L j ≤ Wr 8 (fun y => log (1 + ↑⟨f, hf⟩ y)) (w ++ x)
  · grw [pow_add, mul_assoc, y x (by simp at hx; omega), left (fun y => log (1 + f y)) _ fun y => log_nonneg (by simpa using hf.1 y)]
    --> ⊢ Wr 8 (fun y => log (1 + f y)) (u ++ (m ++ (v ++ x))) ≤ Wr 8 (fun y => log (1 + ↑⟨f, hf⟩ y)) (w ++ x)
    simp [eq]

end
end Master
end

section -- Master.Block
/-! Output words are rare: cut them into short blocks, and cover the likely inputs of each by one code. -/

namespace Master
open Finset Real Base Numerics
noncomputable section

variable {P Q : Word → ℝ} {K e : ℝ}

theorem push_nonneg (e0 : 0 ≤ e) (h : ∀ x, 0 ≤ P x) (y : Word) : 0 ≤ push e P y := by
  fun_induction push e P y
  --> h : ∀ (x : Word), 0 ≤ P✝ x  ⊢ 0 ≤ P✝ []
  · apply h
  --> a✝ : Bool;  h : ∀ (x : Word), 0 ≤ P✝ x  ⊢ 0 ≤ 7 / 8 * P✝ [a✝] + e * P✝ []
  · grw [← h, ← h]; /-> ⊢ 0 ≤ 7 / 8 * 0 + e * 0 -/ simp
  --> a✝ b✝ : Bool;  y✝ : List Bool
  --> ih2✝ : (∀ (x : Word), 0 ≤ (fun u => P✝ (a✝ :: u)) x) → 0 ≤ push e (fun u => P✝ (a✝ :: u)) (b✝ :: y✝)
  --> ih1✝ : (∀ (x : Word), 0 ≤ (fun u => P✝ ((a✝ ^^ b✝) :: u)) x) → 0 ≤ push e (fun u => P✝ ((a✝ ^^ b✝) :: u)) y✝
  --> h : ∀ (x : Word), 0 ≤ P✝ x
  --> ⊢ 0 ≤ 7 / 8 * push e (fun u => P✝ (a✝ :: u)) (b✝ :: y✝) + 1 / 16 * push e (fun u => P✝ ((a✝ ^^ b✝) :: u)) y✝
  · rename_i a b; grw [← a fun _ => h _, ← b fun _ => h _]; /-> a : (∀ (x : Word), 0 ≤ (fun u => P✝ (a✝ :: u)) x) → 0 ≤ push e (fun u => P✝ (a✝ :: u)) (b✝ :: y✝);  b : (∀ (x : Word), 0 ≤ (fun u => P✝ ((a✝ ^^ b✝) :: u)) x) → 0 ≤ push e (fun u => P✝ ((a✝ ^^ b✝) :: u)) y✝  ⊢ 0 ≤ 7 / 8 * 0 + 1 / 16 * 0 -/ simp

theorem push_add (y : Word) : push e (fun u => 7 / 8 * P u + 1 / 16 * Q u) y = 7 / 8 * push e P y + 1 / 16 * push e Q y := by
  induction y using List.twoStepInduction generalizing P Q <;> simp only [push, *] <;> ring

theorem push_snoc (y : Word) (a : Bool) : push e P (y ++ [a]) = push 0 P (y ++ [a]) + e * push 0 P y := by
  induction y using List.twoStepInduction generalizing P <;> simp_all [push, -Bool.forall_bool] <;> ring

theorem push_append (y z : Word) (a b : Bool) : push e P (y ++ a :: b :: z) =
    push e (fun v => push 0 (fun u => P (u ++ v)) (y ++ [a])) (b :: z)
      + 1 / 16 * push e (fun v => push 0 (fun u => P (u ++ (a ^^ b) :: v)) y) z := by
  have m (P y) : push e (fun u => 7 / 8 * P u) y = 7 / 8 * push e P y := by
    fun_induction push e P y <;> simp only [push, *] <;> ring
  induction y using List.twoStepInduction generalizing P <;> simp_all [push, push_add, -one_div, -Bool.forall_bool] <;> ring

theorem sum_wordsLt_cons (n : ℕ) (f : Word → ℝ) :
    ∑ w ∈ wordsLt (n + 1), f w = ∑ w ∈ wordsLt n, (f (false :: w) + f (true :: w)) + f [] := by
  simp [sum_wordsLt, sum_range_succ', sum_words_cons]

theorem push_zero {n : ℕ} {y : Word} (h : y.length < n) : push 0 P y = ∑ u ∈ wordsLt n, ker u y * P u := by
  induction n generalizing P y with
  --> h : List.length y < 0  ⊢ push 0 P y = ∑ u ∈ wordsLt 0, ker u y * P u
  | zero => simp at h
  | succ n ih =>
    --> ih : ∀ {P : Word → ℝ} {y : Word}, List.length y < n → push 0 P y = ∑ u ∈ wordsLt n, ker u y * P u
    --> h : List.length y < n + 1  ⊢ push 0 P y = ∑ u ∈ wordsLt (n + 1), ker u y * P u
    rw [sum_wordsLt_cons]
    --> ⊢ push 0 P y = ∑ w ∈ wordsLt n, (ker (false :: w) y * P (false :: w) + ker (true :: w) y * P (true :: w)) + ker [] y * P []
    rcases y with _ | ⟨a, _ | ⟨b, y⟩⟩
    --> h : [].length < n + 1
    --> ⊢ push 0 P [] = ∑ w ∈ wordsLt n, (ker (false :: w) [] * P (false :: w) + ker (true :: w) [] * P (true :: w)) + ker [] [] * P []
    · simp [push, ker_cons]
    --> a : Bool;  h : [a].length < n + 1
    --> ⊢ push 0 P [a] = ∑ w ∈ wordsLt n, (ker (false :: w) [a] * P (false :: w) + ker (true :: w) [a] * P (true :: w)) + ker [] [a] * P []
    · have := ih (P := fun u => P (a :: u)) (y := []) (by simpa using h)
      --> this : push 0 (fun u => P (a :: u)) [] = ∑ u ∈ wordsLt n, ker u [] * P (a :: u)
      cases a <;> simpa [push, ker_cons, mul_assoc, ← mul_sum] using this
    --> a b : Bool;  y : List Bool;  h : (a :: b :: y).length < n + 1
    --> ⊢ push 0 P (a :: b :: y) = ∑ w ∈ wordsLt n, (ker (false :: w) (a :: b :: y) * P (false :: w) + ker (true :: w) (a :: b :: y) * P (true :: w)) + ker [] (a :: b :: y) * P []
    · rw [push, ih (by simpa using h), ih (by simp at h; /-> h : y.length + 1 < n  ⊢ y.length < n -/ omega)]
      --> ⊢ 7 / 8 * ∑ u ∈ wordsLt n, ker u (b :: y) * P (a :: u) + 1 / 16 * ∑ u ∈ wordsLt n, ker u y * P ((a ^^ b) :: u) = …
      cases a <;> cases b <;> simp [ker_cons, mul_assoc, mul_sum, add_mul, sum_add_distrib, add_comm]

/-- The measure is `r` on `B`, and `∑ ν u * ker u` outside. -/
def saving (B : Finset Word) (r : Word → ℝ) (u : Word) (ν : ℝ) : ℝ :=
  ν * exp (∑ b ∈ B, ker u b * log (r b / (ν * ker u b)))

theorem Capped.block (h : Capped P K) (U B : Finset Word) {r ν w : Word → ℝ} (ok : Word → Prop) [DecidablePred ok]
    (r0 : ∀ b, 0 < r b) (ν0 : ∀ u, ok u → 0 < ν u) (w0 : ∀ u, 0 ≤ w u) (free : ∀ u v, ok u → ok v → u <+: v → u = v) :
    Capped (fun v => ∑ u ∈ U, w u * P (u ++ v)) (K * (∑ b ∈ B, r b + ∑ u ∈ U, if ok u then
      ν u * (1 - ∑ b ∈ B, ker u b) + max (w u * 0.66 ^ u.length - saving B r u (ν u)) 0 else w u * 0.66 ^ u.length)) := by
  let m (u) := min (w u) (saving B r u (ν u) / 0.66 ^ u.length)
  have ν0 (u) (hu : u ∈ U.filter ok) := ν0 u (mem_filter.1 hu).2
  --> ν0 : ∀ u ∈ filter ok U, 0 < ν u
  have e (u t) (f : Word → ℝ) : W (fun b => t + if b ∈ B then f b else 0) u = t + ∑ b ∈ B, ker u b * f b := by
    rw [W_add, W_const, sum_ker_mul_eq]
  have c : Code (∑ b ∈ B, r b • .proj b + ∑ u ∈ U with ok u, ν u • Wₗ u fun b => 1 + if b ∈ B then -1 else 0)
      (U.filter ok) id m := by
    refine ⟨fun f g le => ?_, by simp; tauto, fun u hu => le_min (w0 u) (by have := ν0 u hu; unfold saving; /-> u : Word;  hu : u ∈ filter ok U;  this : 0 < ν u  ⊢ 0 ≤ ν u * rexp (∑ b ∈ B, ker u b * log (r b / (ν u * ker u b))) / 0.66 ^ List.length u -/ positivity),
      fun u hu F G (G0 : ∀ b, 0 ≤ G b) le => ?_⟩ <;> simp [Wₗ]
    --> f g : Word → ℝ;  le : f ≤ g
    --> ⊢ ∑ x ∈ B, r x * f x + ∑ x ∈ U with ok x, ν x * W (fun y => f y * (1 + if y ∈ B then -1 else 0)) x ≤ ∑ x ∈ B, r x * g x + ∑ x ∈ U with ok x, ν x * W (fun y => g y * (1 + if y ∈ B then -1 else 0)) x
    · gcongr with b _ u hu
      --> b : Word;  a✝ : b ∈ B  ⊢ 0 ≤ r b
      exacts [(r0 b).le, le b, (ν0 u hu).le, W_mono fun b _ => by split <;> simp [le b]]
    --> u : Word;  hu : u ∈ filter ok U;  F G : Word → ℝ;  G0 : ∀ (b : Word), 0 ≤ G b
    --> le : ∀ (y : Word), Reach (id u) y → rexp (F y) ≤ G y
    --> ⊢ m u * 0.66 ^ List.length u * rexp (W F u) ≤ ∑ x ∈ B, r x * G x + ∑ x ∈ U with ok x, ν x * W (fun y => G y * (1 + if y ∈ B then -1 else 0)) x
    have := ν0 u hu
    --> this : 0 < ν u
    grw [← single_le_sum (fun u hu => mul_nonneg (ν0 u hu).le (le_W (x := u) (f := fun b => G b * (1 + if b ∈ B then -1 else 0))
      fun b _ => by split <;> simp [G0])) hu, show m u ≤ _ from min_le_right .., div_mul_cancel₀ _ (by positivity), saving,
      mul_assoc, ← exp_add, sum_ker_mul_eq, ← W_add, exp_W_le,
      ← sum_le_sum fun b _ => mul_le_of_le_one_right (mul_nonneg (r0 b).le (G0 b)) (div_self_le_one (ker u b))]
    --> ⊢ ν u * W (fun y => rexp ((if y ∈ B then log (r y / (ν u * ker u y)) else 0) + F y)) u ≤ ∑ i ∈ B, r i * G i * (ker u i / ker u i) + ν u * W (fun b => G b * (1 + if b ∈ B then -1 else 0)) u
    simp only [mul_div_left_comm (r _ * _), sum_ker_mul_eq, ← W_const_mul, ← W_add]
    --> ⊢ W (fun y => ν u * …) u ≤ W (fun y => (if y ∈ B then r y * G y / ker u y else 0) + ν u * (G y * (1 + if y ∈ B then -1 else 0))) u
    refine W_mono fun b rb => ?_
    --> b : Word;  rb : Reach u b
    --> ⊢ ν u * rexp ((if b ∈ B then log (r b / (ν u * ker u b)) else 0) + F b) ≤ (if b ∈ B then r b * G b / ker u b else 0) + ν u * (G b * (1 + if b ∈ B then -1 else 0))
    have := rb.ker_pos
    --> this : 0 < ker u b
    have := r0 b
    --> this : 0 < r b
    grw [exp_add, le b rb]
    --> ⊢ ν u * (rexp … * G b) ≤ …
    split; swap; /-> h✝ : b ∉ B  ⊢ ν u * (rexp 0 * G b) ≤ 0 + ν u * (G b * (1 + 0)) -/ simp
    --> h✝ : b ∈ B
    --> ⊢ ν u * (rexp (log (r b / (ν u * ker u b))) * G b) ≤ r b * G b / ker u b + ν u * (G b * (1 + -1))
    rw [exp_log (by positivity)]; field_simp; /-> ⊢ r b * G b ≤ G b * (r b + ν u * ker u b * (1 + -1)) -/ linarith
  convert ((h.after c).add (h.sum (s := U) id (m := fun u => w u - if ok u then m u else 0)
    fun u _ => by split <;> simp [m, w0])) using 1
  --> ⊢ … = fun v => ∑ i ∈ U with ok i, P (id i ++ v) * m i + ∑ i ∈ U, (w i - if ok i then m i else 0) * P (id i ++ v)
  · simp [sum_filter, sub_mul, mul_comm (P _)]
  --> ⊢ K * … = K * (∑ b ∈ B, r b • LinearMap.proj b + ∑ u ∈ U with ok u, ν u • Wₗ u fun b => 1 + if b ∈ B then -1 else 0) 1 + K * ∑ i ∈ U, (w i - if ok i then m i else 0) * 0.66 ^ List.length (id i)
  simp only [Wₗ, LinearMap.add_apply, LinearMap.sum_apply]
  --> ⊢ … = K * (∑ d ∈ B, (r d • LinearMap.proj d) 1 + ∑ d ∈ U with ok d, (ν d • { toFun := fun f => W (fun y => f y * (1 + if y ∈ B then -1 else 0)) d, map_add' := ⋯, map_smul' := ⋯ }) 1) + …
  simp only [sum_filter, ← mul_add, add_assoc, ← sum_add_distrib]
  --> ⊢ … = K * (∑ d ∈ B, (r d • LinearMap.proj d) 1 + ∑ x ∈ U, ((if ok x then (ν x • { toFun := fun f => W … x, map_add' := ⋯, map_smul' := ⋯ }) 1 else 0) + (w x - if ok x then m x else 0) * 0.66 ^ List.length (id x)))
  congr <;> ext u; /-> u : Word  ⊢ r u = (r u • LinearMap.proj u) 1 -/ simp
  --> u : Word
  --> ⊢ (if ok u then … else w u * 0.66 ^ List.length u) = (if ok u then (ν u • { toFun := fun f => W … u, map_add' := ⋯, map_smul' := ⋯ }) 1 else 0) + (w u - if ok u then m u else 0) * 0.66 ^ List.length (id u)
  split <;> simp [e, m, ← sub_eq_add_neg, ← max_sub_sub_left]
  --> h✝ : ok u  ⊢ … = max 0 (w u - saving B r u (ν u) / 0.66 ^ List.length u) * 0.66 ^ List.length u
  rw [max_mul_of_nonneg _ _ (by positivity), sub_mul, div_mul_cancel₀ _ (by positivity), zero_mul, max_comm]

/-- 1 followed by the symbols, in binary. -/
def code (w : Word) : ℕ := 2 ^ w.length + enc w.reverse

@[simp] theorem code_nil : code [] = 1 := rfl

theorem code_snoc (w : Word) (c : Bool) : code (w ++ [c]) = 2 * code w + c.toNat := by simp [code, enc]; /-> ⊢ 2 ^ (List.length w + 1) + (c.toNat + 2 * enc (List.reverse w)) = 2 * (2 ^ List.length w + enc (List.reverse w)) + c.toNat -/ ring

theorem code_bounds (w : Word) : 0 < 2 ^ w.length ∧ 2 ^ w.length ≤ code w ∧ code w < 2 ^ (w.length + 1) := by
  simpa [code, pow_succ, mul_two] using enc_lt w.reverse

theorem code_append (u v : Word) :
    code (u ++ v) / 2 ^ v.length = code u ∧ 2 ^ v.length + code (u ++ v) % 2 ^ v.length = code v := by
  have := v.length_reverse ▸ enc_lt v.reverse
  --> this : enc (List.reverse v) < 2 ^ List.length v
  rw [show code (u ++ v) = enc v.reverse + 2 ^ v.length * code u by simp [code, enc_append]; /-> ⊢ 2 ^ (List.length u + List.length v) + (enc (List.reverse v) + 2 ^ List.length v * enc (List.reverse u)) = enc (List.reverse v) + 2 ^ List.length v * (2 ^ List.length u + enc (List.reverse u)) -/ ring]
  --> ⊢ (enc (List.reverse v) + 2 ^ List.length v * code u) / 2 ^ List.length v = code u ∧ 2 ^ List.length v + (enc (List.reverse v) + 2 ^ List.length v * code u) % 2 ^ List.length v = code v
  simp [Nat.add_mul_div_left, Nat.mod_eq_of_lt, this, code.eq_1 v]

theorem code_inj : code.Injective := fun u v e => by
  --> ⊢ u = v
  have l (w) := Nat.log_eq_of_pow_le_of_lt_pow (code_bounds w).2.1 (code_bounds w).2.2
  --> l : ∀ (w : Word), Nat.log 2 (code w) = List.length w
  have l : u.length = v.length := by rw [← l, e, l]
  rw [← List.reverse_inj, ← dec_enc u.reverse, ← dec_enc v.reverse]
  --> ⊢ dec (List.reverse u).length (enc (List.reverse u)) = dec (List.reverse v).length (enc (List.reverse v))
  simp_all [code, -dec_enc]

def codes (N : ℕ) : Finset Word := (range N).preimage code code_inj.injOn

theorem sum_codes (N : ℕ) (f : ℕ → ℝ) : ∑ i ∈ range N, f i = ∑ w ∈ codes N, f (code w) + if 0 < N then f 0 else 0 := by
  classical
  have (i : ℕ) : i ∈ Set.range code ↔ i ≠ 0 := by
    refine ⟨fun ⟨w, e⟩ => by have := code_bounds w; omega, fun h => ⟨(dec (Nat.log 2 i) (i - 2 ^ Nat.log 2 i)).reverse, ?_⟩⟩
    --> h : i ≠ 0  ⊢ code (List.reverse (dec (Nat.log 2 i) (i - 2 ^ Nat.log 2 i))) = i
    have := Nat.pow_log_le_self 2 h
    --> this : 2 ^ Nat.log 2 i ≤ i
    have := Nat.lt_pow_succ_log_self one_lt_two i
    --> this : i < 2 ^ (Nat.log 2 i).succ
    simp [code, enc_dec]; /-> ⊢ 2 ^ Nat.log 2 i + (i - 2 ^ Nat.log 2 i) % 2 ^ Nat.log 2 i = i -/ rw [Nat.mod_eq_of_lt] <;> omega
  rw [codes, sum_preimage', ← sum_filter_add_sum_filter_not _ (· ∈ Set.range code)]
  --> ⊢ ∑ x ∈ range N with x ∈ Set.range code, f x + ∑ x ∈ range N with x ∉ Set.range code, f x = ∑ x ∈ range N with x ∈ Set.range code, f x + if 0 < N then f 0 else 0
  split <;> simp [*, -Set.mem_range]

theorem code_snoc_facts (w : Word) (c : Bool) :
    ¬code (w ++ [c]) < 2 ∧ code (w ++ [c]) / 2 = code w ∧ code (w ++ [c]) % 2 = c.toNat := by
  have := code_bounds w; have := c.toNat_le; rw [code_snoc]; /-> this✝ : 0 < 2 ^ List.length w ∧ 2 ^ List.length w ≤ code w ∧ code w < 2 ^ (List.length w + 1);  this : c.toNat ≤ 1  ⊢ ¬2 * code w + c.toNat < 2 ∧ (2 * code w + c.toNat) / 2 = code w ∧ (2 * code w + c.toNat) % 2 = c.toNat -/ omega

theorem blen_code (w : Word) : ms_blen (code w) = w.length := by
  induction w using List.reverseRecOn <;> rw [ms_blen] <;> simp [code_snoc_facts, *, -Order.lt_two_iff]

theorem bK_zero (u : ℕ) : ms_bK u 0 = 0 ∧ ms_bK 0 u = 0 := by
  refine ⟨?_, by simp [ms_bK]⟩
  --> ⊢ ms_bK u 0 = 0
  induction u using Nat.strong_induction_on with | _ u ih
  --> ih : ∀ m < u, ms_bK m 0 = 0
  rw [ms_bK]; split; rfl; /-> h✝ : ¬u < 2  ⊢ ((if 0 % 2 = u % 2 then 14 * ms_bK (u / 2) (0 / 2) else 0) + if (0 % 2 + 0 / 2 % 2) % 2 = u % 2 then ms_bK (u / 2) (0 / 2 / 2) else 0) = 0 -/ simp [ih (u / 2) (by omega)]

theorem bK_code (u b : Word) : ms_bK (code u) (code b) = ker u b * 16 ^ u.length := by
  suffices ∀ u b : Word, ms_bK (code u.reverse) (code b.reverse) = ker u b * 16 ^ u.length by
    --> this : ∀ (u b : Word), ↑(ms_bK (code (List.reverse u)) (code (List.reverse b))) = ker u b * 16 ^ List.length u
    simpa [ker_reverse] using this u.reverse b.reverse
  intro u b
  induction u generalizing b with
  --> ⊢ ↑(ms_bK (code [].reverse) (code (List.reverse b))) = ker [] b * 16 ^ [].length
  | nil => simp [ms_bK, code_inj.eq_iff' code_nil]
  | cons c u ih =>
    --> c : Bool;  u : List Bool
    --> ih : ∀ (b : Word), ↑(ms_bK (code u.reverse) (code (List.reverse b))) = ker u b * 16 ^ u.length
    --> ⊢ ↑(ms_bK (code (c :: u).reverse) (code (List.reverse b))) = ker (c :: u) b * 16 ^ (c :: u).length
    have := ih []
    --> this : ↑(ms_bK (code u.reverse) (code [].reverse)) = ker u [] * 16 ^ u.length
    rw [ms_bK, List.reverse_cons, if_neg (code_snoc_facts ..).1, ker_cons_eq]
    --> ⊢ ↑((if code (List.reverse b) % 2 = code (u.reverse ++ [c]) % 2 then 14 * ms_bK (code (u.reverse ++ [c]) / 2) (code (List.reverse b) / 2) else 0) + if (code (List.reverse b) % 2 + code (List.reverse b) / 2 % 2) % 2 = code (u.reverse ++ [c]) % 2 then ms_bK (code (u.reverse ++ [c]) / 2) (code (List.reverse b) / 2 / 2) else 0) = send c (ker u) b * 16 ^ (c :: u).length
    rcases b with _ | ⟨a, b⟩
    --> ⊢ ↑((if code [].reverse % 2 = code (u.reverse ++ [c]) % 2 then 14 * ms_bK (code (u.reverse ++ [c]) / 2) (code [].reverse / 2) else 0) + if (code [].reverse % 2 + code [].reverse / 2 % 2) % 2 = code (u.reverse ++ [c]) % 2 then ms_bK (code (u.reverse ++ [c]) / 2) (code [].reverse / 2 / 2) else 0) = send c (ker u) [] * 16 ^ (c :: u).length
    · simp [bK_zero]
    --> a : Bool;  b : List Bool
    --> ⊢ ↑((if code (a :: b).reverse % 2 = code (u.reverse ++ [c]) % 2 then 14 * ms_bK (code (u.reverse ++ [c]) / 2) (code (a :: b).reverse / 2) else 0) + if (code (a :: b).reverse % 2 + code (a :: b).reverse / 2 % 2) % 2 = code (u.reverse ++ [c]) % 2 then ms_bK (code (u.reverse ++ [c]) / 2) (code (a :: b).reverse / 2 / 2) else 0) = send c (ker u) (a :: b) * 16 ^ (c :: u).length
    simp [code_snoc_facts, ih, send_cons, -Nat.add_mod_mod, -Nat.mod_add_mod]
    --> ⊢ ((if a.toNat = c.toNat then 14 * (ker u b * 16 ^ u.length) else 0) + if (a.toNat + code b.reverse % 2) % 2 = c.toNat then ↑(ms_bK (code u.reverse) (code b.reverse / 2)) else 0) = ((if a = c then 7 / 8 * ker u b else 0) + 16⁻¹ * pre (a ^^ c) (ker u) b) * 16 ^ (u.length + 1)
    rcases b with _ | ⟨_ | _, b⟩ <;> cases a <;> cases c <;>
      simp [code_snoc_facts, ih, bK_zero, -Nat.add_mod_mod] <;> ring

theorem ker_code (u b : Word) : ms_ker (code u) (code b) = ker u b := by simp [ms_ker, ms_bden, bK_code, blen_code]

theorem bK_eq_zero (u b : Word) : ms_bK (code u) (code b) = 0 ↔ ker u b = 0 := by
  rw [← Nat.cast_eq_zero (R := ℝ), bK_code]; /-> ⊢ ker u b * 16 ^ List.length u = 0 ↔ ker u b = 0 -/ simp

theorem unif_le (n : ℕ) : ms_unif n ≤ (∑ z ∈ words n, amb1 z) / 2 ^ n := by
  have f (p : ℝ) : (if p = 0 then 0 else -p * log p) = negMulLog p := ite_eq_right_iff.2 (by simp +contextual)
  simp only [ms_unif, f, ← h2.eq_1, ← sum_words_enc]
  --> ⊢ (∑ w ∈ words n, ∑ x ∈ range (ms_bB / 2), if ms_bK (2 ^ n + enc w) x = 0 then 0 else h2 (7 / 8 * ms_ker (2 ^ n + enc w) (2 * x)) (1 / 16 * ms_ker (2 ^ n + enc w) x)) / 2 ^ n ≤ (∑ z ∈ words n, amb1 z) / 2 ^ n
  gcongr with z hz
  --> z : Word;  hz : z ∈ words n
  --> ⊢ (∑ x ∈ range (ms_bB / 2), if ms_bK (2 ^ n + enc z) x = 0 then 0 else h2 (7 / 8 * ms_ker (2 ^ n + enc z) (2 * x)) (1 / 16 * ms_ker (2 ^ n + enc z) x)) ≤ amb1 z
  rw [sum_codes, show 2 ^ n + enc z = code z.reverse by simp [code, mem_words.1 hz]]
  --> ⊢ ((∑ w ∈ codes (ms_bB / 2), if ms_bK (code (List.reverse z)) (code w) = 0 then 0 else h2 (7 / 8 * ms_ker (code (List.reverse z)) (2 * code w)) (1 / 16 * ms_ker (code (List.reverse z)) (code w))) + if 0 < ms_bB / 2 then if ms_bK (code (List.reverse z)) 0 = 0 then 0 else h2 (7 / 8 * ms_ker (code (List.reverse z)) (2 * 0)) (1 / 16 * ms_ker (code (List.reverse z)) 0) else 0) ≤ amb1 z
  have nn (b) : 0 ≤ h2 (7 / 8 * ker z (false :: b)) (1 / 16 * ker z b) := by apply h2_nonneg <;> simp [ker_nonneg]
  refine le_trans ?_ (((meas_ker z).cons false).mul.summable_h2.sum_le_tsum
    ((codes (ms_bB / 2)).map ⟨_, List.reverse_injective⟩) fun b _ => nn b)
  --> ⊢ … ≤ ∑ i ∈ map { toFun := List.reverse, inj' := ⋯ } (codes (ms_bB / 2)), h2 ((fun y => 7 / 8 * ker z (false :: y)) i) ((fun y => 1 / 16 * ker z y) i)
  simp only [bK_zero, if_true, ite_self, add_zero, sum_map]
  --> ⊢ … ≤ ∑ x ∈ codes (ms_bB / 2), h2 (7 / 8 * ker z (false :: … x)) (1 / 16 * ker z ({ toFun := List.reverse, inj' := ⋯ } x))
  refine sum_le_sum fun b _ => ?_
  --> b : Word;  x✝ : b ∈ codes (ms_bB / 2)
  --> ⊢ (if ms_bK (code (List.reverse z)) (code b) = 0 then 0 else h2 (7 / 8 * ms_ker (code (List.reverse z)) (2 * code b)) (1 / 16 * ms_ker (code (List.reverse z)) (code b))) ≤ h2 (7 / 8 * ker z (false :: … b)) (1 / 16 * ker z (… b))
  split; /-> h✝ : ms_bK (code (List.reverse z)) (code b) = 0  ⊢ 0 ≤ h2 (7 / 8 * ker z (false :: { toFun := List.reverse, inj' := ⋯ } b)) (1 / 16 * ker z ({ toFun := List.reverse, inj' := ⋯ } b)) -/ apply nn
  --> h✝ : ¬ms_bK (code (List.reverse z)) (code b) = 0
  --> ⊢ h2 (7 / 8 * ms_ker (code (List.reverse z)) (2 * code b)) (1 / 16 * ms_ker (code (List.reverse z)) (code b)) ≤ h2 (7 / 8 * ker z (false :: { toFun := List.reverse, inj' := ⋯ } b)) (1 / 16 * ker z ({ toFun := List.reverse, inj' := ⋯ } b))
  rw [← add_zero (2 * _), ← Bool.toNat_false, ← code_snoc]
  --> ⊢ h2 (7 / 8 * ms_ker (code (List.reverse z)) (code (b ++ [false]))) … ≤ …
  simp [ker_code, ← ker_reverse z]

theorem unifAmb [ok : Blk.Ok] : UnifAmb :=
  ⟨ok.ms_rate.trans (unif_le _), fun n h => (ok.ms_start n h).trans (sum_le_sum fun _ _ => unif_le _)⟩

theorem Capped.push (h : Capped P K) (y : Word) :
    Capped (fun v => push 0 (fun u => P (u ++ v)) y) (K * ms_bG (code y)) := by
  have K0 := (h.1 _).trans h.nil
  --> K0 : 0 ≤ K
  simp only [ms_bG]
  generalize min _ 1 * ms_bB = B
  --> B : ℕ  ⊢ (long)
  have T0 : (0 : ℝ) < 1152921504606846976 := by norm_num
  generalize (1152921504606846976 : ℝ) = T at T0
  --> T : ℝ;  T0 : 0 < T  ⊢ (long)
  have := h.block {u ∈ codes (2 ^ (y.length + 1)) | ker u y ≠ 0} (codes B) (w := (ker · y))
    (r := fun b => (∑ i ∈ range (ms_bn (code y)), ms_bnu (code y) (ms_bu (code y) i) * ms_bK (ms_bu (code y) i) (code b) + 1 : ℕ) / T)
    (ν := fun u => ms_bnu (code y) (code u) * 16 ^ u.length / T)
    (fun u => 0 < ms_bnu (code y) (code u) ∧ ∑ k ∈ range u.length, ms_bnu (code y) (code u / 2 ^ (k + 1)) = 0)
    (fun _ => by positivity) (fun u ⟨_, _⟩ => by positivity) (ker_nonneg · y) (by
      --> ⊢ ∀ (u v : Word), 0 < ms_bnu (code y) (code u) ∧ ∑ k ∈ range (List.length u), ms_bnu (code y) (code u / 2 ^ (k + 1)) = 0 → 0 < ms_bnu (code y) (code v) ∧ ∑ k ∈ range (List.length v), ms_bnu (code y) (code v / 2 ^ (k + 1)) = 0 → u <+: v → u = v
      rintro u _ a b ⟨_ | ⟨c, v⟩, rfl⟩; /-> u : Word;  a : 0 < ms_bnu (code y) (code u) ∧ ∑ k ∈ range (List.length u), ms_bnu (code y) (code u / 2 ^ (k + 1)) = 0;  b : 0 < ms_bnu (code y) (code (u ++ [])) ∧ ∑ k ∈ range (u ++ []).length, ms_bnu (code y) (code (u ++ []) / 2 ^ (k + 1)) = 0  ⊢ u = u ++ [] -/ simp
      --> u : Word
      --> a : 0 < ms_bnu (code y) (code u) ∧ ∑ k ∈ range (List.length u), ms_bnu (code y) (code u / 2 ^ (k + 1)) = 0
      --> c : Bool;  v : List Bool
      --> b : 0 < ms_bnu (code y) (code (u ++ c :: v)) ∧ ∑ k ∈ range (u ++ c :: v).length, ms_bnu (code y) (code (u ++ c :: v) / 2 ^ (k + 1)) = 0
      --> ⊢ u = u ++ c :: v
      exact absurd ((code_append u (c :: v)).1 ▸ sum_eq_zero_iff.1 b.2 v.length (by simp; omega)) a.1.ne')
  convert this.mono ?_ using 2
  --> ⊢ Master.push 0 (fun u => P (u ++ x✝)) y = ∑ u ∈ codes (2 ^ (List.length y + 1)) with ker u y ≠ 0, ker u y * P (u ++ x✝)
  · rw [push_zero (lt_add_one _), sum_filter_of_ne fun _ _ => left_ne_zero_of_mul]
    --> ⊢ ∑ u ∈ wordsLt (List.length y + 1), ker u y * P (u ++ x✝) = ∑ x ∈ codes (2 ^ (List.length y + 1)), ker x y * P (x ++ x✝)
    congr; ext u
    --> u : Word  ⊢ u ∈ wordsLt (List.length y + 1) ↔ u ∈ codes (2 ^ (List.length y + 1))
    simp only [codes, mem_preimage, mem_range, mem_wordsLt]
    --> ⊢ List.length u < List.length y + 1 ↔ code u < 2 ^ (List.length y + 1)
    exact ⟨fun l => (code_bounds u).2.2.trans_le (Nat.pow_le_pow_right two_pos l),
      fun l => (Nat.pow_lt_pow_iff_right one_lt_two).1 ((code_bounds u).2.1.trans_lt l)⟩
  gcongr K * (?_ + ?_) <;> rw [sum_codes]
  --> ⊢ ∑ b ∈ codes B, ↑(∑ i ∈ range (ms_bn (code y)), ms_bnu (code y) (ms_bu (code y) i) * ms_bK (ms_bu (code y) i) (code b) + 1) / T ≤ ∑ w ∈ codes B, ↑(∑ x ∈ range (ms_bn (code y)), ms_bnu (code y) (ms_bu (code y) x) * ms_bK (ms_bu (code y) x) (code w) + 1) / T + if 0 < B then ↑(∑ x ∈ range (ms_bn (code y)), ms_bnu (code y) (ms_bu (code y) x) * ms_bK (ms_bu (code y) x) 0 + 1) / T else 0
  · exact le_add_of_nonneg_right (by positivity)
  have z (a b : ℝ) : (if a = 0 then 0 else a * b) = a * b := by simp +contextual
  simp [sum_filter, sum_codes B, bK_zero, bK_eq_zero, bK_code, ker_code, blen_code, ms_bden, z, saving, sum_div]

theorem Capped.push_le [ok : Blk.Ok] (h : Capped P K) (y z : Word) (hy : code y < 2 * ms_bU) :
    Master.push (1 / 16) P (y ++ z) ≤ K * ms_bC (code y) * weight lamY z := by
  induction hn : y.length + 2 * z.length using Nat.strong_induction_on generalizing P K y z with | _ n ih
  --> n : ℕ
  --> ih : ∀ m < n, ∀ {P : Word → ℝ} {K : ℝ}, Capped P K → ∀ (y z : Word), code y < 2 * ms_bU → List.length y + 2 * List.length z = m → Master.push (1 / 16) P (y ++ z) ≤ K * ms_bC (code y) * weight lamY z
  --> hn : List.length y + 2 * List.length z = n
  have K0 := (h.1 _).trans h.nil
  --> K0 : 0 ≤ K
  have w0 (z) := (weight_pos lamY_pos z).le
  --> w0 : ∀ (z : Word), 0 ≤ weight lamY z
  have bd := code_bounds y
  --> bd : 0 < 2 ^ List.length y ∧ 2 ^ List.length y ≤ code y ∧ code y < 2 ^ (List.length y + 1)
  rcases ok.ms_blocks _ hy with e | ⟨-, lt, fin, s, d⟩ | ⟨big, le⟩
  --> e : code y = 0
  · omega
  --> lt : code y < ms_bU;  fin : code y = 1 ∨ ms_bG (code y) + ms_bG (code y / 2) / 16 ≤ ms_bC (code y)
  --> s : ms_bC (2 * code y) ≤ ms_bC (code y) * 0.642;  d : ms_bC (2 * code y + 1) ≤ ms_bC (code y) * 0.614
  · rcases z with _ | ⟨c, z⟩
    --> hn : List.length y + 2 * [].length = n
    --> ⊢ Master.push (1 / 16) P (y ++ []) ≤ K * ms_bC (code y) * weight lamY []
    · rcases y.eq_nil_or_concat' with rfl | ⟨y, a, rfl⟩
      --> hy : code [] < 2 * ms_bU
      --> bd : 0 < 2 ^ [].length ∧ 2 ^ [].length ≤ code [] ∧ code [] < 2 ^ ([].length + 1)
      --> lt : code [] < ms_bU
      --> fin : code [] = 1 ∨ ms_bG (code []) + ms_bG (code [] / 2) / 16 ≤ ms_bC (code [])
      --> s : ms_bC (2 * code []) ≤ ms_bC (code []) * 0.642
      --> d : ms_bC (2 * code [] + 1) ≤ ms_bC (code []) * 0.614;  hn : [].length + 2 * [].length = n
      --> ⊢ Master.push (1 / 16) P ([] ++ []) ≤ K * ms_bC (code []) * weight lamY []
      · simpa [Master.push] using h.nil.trans (le_mul_of_one_le_right K0 ok.ms_root.1)
      --> y : List Bool;  a : Bool;  hy : code (y ++ [a]) < 2 * ms_bU
      --> bd : 0 < 2 ^ (y ++ [a]).length ∧ 2 ^ (y ++ [a]).length ≤ code (y ++ [a]) ∧ code (y ++ [a]) < 2 ^ ((y ++ [a]).length + 1)
      --> lt : code (y ++ [a]) < ms_bU
      --> fin : code (y ++ [a]) = 1 ∨ ms_bG (code (y ++ [a])) + ms_bG (code (y ++ [a]) / 2) / 16 ≤ ms_bC (code (y ++ [a]))
      --> s : ms_bC (2 * code (y ++ [a])) ≤ ms_bC (code (y ++ [a])) * 0.642
      --> d : ms_bC (2 * code (y ++ [a]) + 1) ≤ ms_bC (code (y ++ [a])) * 0.614
      --> hn : (y ++ [a]).length + 2 * [].length = n
      --> ⊢ Master.push (1 / 16) P (y ++ [a] ++ []) ≤ K * ms_bC (code (y ++ [a])) * weight lamY []
      have g (y) := (h.push y).nil
      --> g : ∀ (y : Word), Master.push 0 (fun u => P (u ++ [])) y ≤ K * ms_bG (code y)
      simp [code_snoc_facts, code_inj.eq_iff' code_nil] at fin g
      --> fin : ms_bG (code (y ++ [a])) + ms_bG (code y) / 16 ≤ ms_bC (code (y ++ [a]))
      --> g : ∀ (y : Word), Master.push 0 (fun u => P u) y ≤ K * ms_bG (code y)
      grw [List.append_nil, push_snoc, g, g, weight_nil, ← fin]; /-> ⊢ K * ms_bG (code (y ++ [a])) + 1 / 16 * (K * ms_bG (code y)) ≤ K * (ms_bG (code (y ++ [a])) + ms_bG (code y) / 16) * 1 -/ linarith
    --> c : Bool;  z : List Bool;  hn : List.length y + 2 * (c :: z).length = n
    --> ⊢ Master.push (1 / 16) P (y ++ c :: z) ≤ K * ms_bC (code y) * weight lamY (c :: z)
    have := w0 z
    --> this : 0 ≤ weight lamY z
    grw [List.append_cons, ih _ (by simp at hn ⊢; omega) h _ _ (by have := c.toNat_le; rw [code_snoc]; omega) rfl,
      code_snoc, show ms_bC _ ≤ ms_bC (code y) * lamY c from c.rec (motive := fun c => ms_bC (2 * code y + c.toNat) ≤ _ * lamY c) s d]
    --> ⊢ K * (ms_bC (code y) * lamY c) * weight lamY z ≤ K * ms_bC (code y) * weight lamY (c :: z)
    simp [mul_assoc]
  --> big : 2 ^ (ms_bcut (code y) - 1 + 2) ≤ code y
  --> le : ms_bcost (code y) (ms_bcut (code y) - 1) ≤ ms_bC (code y)
  generalize ms_bcut _ - 1 = k at big le
  --> k : ℕ;  big : 2 ^ (k + 2) ≤ code y;  le : ms_bcost (code y) k ≤ ms_bC (code y)
  have := (Nat.pow_lt_pow_iff_right one_lt_two).1 (big.trans_lt bd.2.2)
  --> this : k + 2 < List.length y + 1
  obtain ⟨u, v, l, rfl⟩ : ∃ u v : Word, v.length = k + 2 ∧ u ++ v = y :=
    ⟨_, _, by simp; omega, y.take_append_drop (y.length - (k + 2))⟩
  --> ⊢ Master.push (1 / 16) P (u ++ v ++ z) ≤ K * ms_bC (code (u ++ v)) * weight lamY z
  rcases v with _ | ⟨a, _ | ⟨b, v⟩⟩ <;> simp at l
  --> a b : Bool;  v : List Bool;  hy : code (u ++ a :: b :: v) < 2 * ms_bU
  --> hn : List.length (u ++ a :: b :: v) + 2 * List.length z = n
  --> bd : 0 < 2 ^ List.length (u ++ a :: b :: v) ∧ 2 ^ List.length (u ++ a :: b :: v) ≤ code (u ++ a :: b :: v) ∧ code (u ++ a :: b :: v) < 2 ^ (List.length (u ++ a :: b :: v) + 1)
  --> big : 2 ^ (k + 2) ≤ code (u ++ a :: b :: v)
  --> le : ms_bcost (code (u ++ a :: b :: v)) k ≤ ms_bC (code (u ++ a :: b :: v))
  --> this : k + 2 < List.length (u ++ a :: b :: v) + 1;  l : v.length = k
  --> ⊢ Master.push (1 / 16) P (u ++ a :: b :: v ++ z) ≤ K * ms_bC (code (u ++ a :: b :: v)) * weight lamY z
  subst l
  --> big : 2 ^ (v.length + 2) ≤ code (u ++ a :: b :: v)
  --> le : ms_bcost (code (u ++ a :: b :: v)) v.length ≤ ms_bC (code (u ++ a :: b :: v))
  --> this : v.length + 2 < List.length (u ++ a :: b :: v) + 1
  have e0 := code_append (u ++ [a, b]) v
  --> e0 : code (u ++ [a, b] ++ v) / 2 ^ v.length = code (u ++ [a, b]) ∧ 2 ^ v.length + code (u ++ [a, b] ++ v) % 2 ^ v.length = code v
  have e1 := code_append (u ++ [a]) (b :: v)
  --> e1 : code (u ++ [a] ++ b :: v) / 2 ^ (b :: v).length = code (u ++ [a]) ∧ 2 ^ (b :: v).length + code (u ++ [a] ++ b :: v) % 2 ^ (b :: v).length = code (b :: v)
  have e2 := code_append u (a :: b :: v)
  --> e2 : code (u ++ a :: b :: v) / 2 ^ (a :: b :: v).length = code u ∧ 2 ^ (a :: b :: v).length + code (u ++ a :: b :: v) % 2 ^ (a :: b :: v).length = code (a :: b :: v)
  have b0 := (code_bounds v).2.2
  --> b0 : code v < 2 ^ (v.length + 1)
  have b1 := (code_bounds (b :: v)).2.2.trans_le big
  --> b1 : code (b :: v) < code (u ++ a :: b :: v)
  simp at e0 e1 e2 hn
  --> e2 : code (u ++ a :: b :: v) / 2 ^ (v.length + 1 + 1) = code u ∧ 2 ^ (v.length + 1 + 1) + code (u ++ a :: b :: v) % 2 ^ (v.length + 1 + 1) = code (a :: b :: v)
  --> e0 : code (u ++ a :: b :: v) / 2 ^ v.length = code (u ++ [a, b]) ∧ 2 ^ v.length + code (u ++ a :: b :: v) % 2 ^ v.length = code v
  --> e1 : code (u ++ a :: b :: v) / 2 ^ (v.length + 1) = code (u ++ [a]) ∧ 2 ^ (v.length + 1) + code (u ++ a :: b :: v) % 2 ^ (v.length + 1) = code (b :: v)
  --> hn : List.length u + (v.length + 1 + 1) + 2 * List.length z = n
  have i := ih _ (by simp; omega) (h.push (u ++ [a])) (b :: v) z (by omega) rfl
  --> i : Master.push (1 / 16) (fun v => Master.push 0 (fun u => P (u ++ v)) (u ++ [a])) (b :: v ++ z) ≤ K * ms_bG (code (u ++ [a])) * ms_bC (code (b :: v)) * weight lamY z
  have j := ih _ (by omega) ((h.push u).shift [a ^^ b]) v z (by omega) rfl
  --> j : Master.push (1 / 16) (fun v => Master.push 0 (fun u => P (u ++ ([a ^^ b] ++ v))) u) (v ++ z) ≤ K * ms_bG (code u) * 0.66 ^ [a ^^ b].length * ms_bC (code v) * weight lamY z
  have := w0 z
  --> this : 0 ≤ weight lamY z
  grw [← le, ms_bcost, e0.2, e1.1, e1.2, e2.1]
  --> ⊢ … ≤ K * (ms_bG (code (u ++ [a])) * ms_bC (code (b :: v)) + 4125e-5 * ms_bG (code u) * ms_bC (code v)) * weight lamY z
  simp [push_append] at i j ⊢
  --> i : Master.push 16⁻¹ … (b :: (v ++ z)) ≤ …
  --> j : Master.push 16⁻¹ (fun v => Master.push 0 (fun u => P (u ++ (a ^^ b) :: v)) u) (v ++ z) ≤ K * ms_bG (code u) * 0.66 * ms_bC (code v) * weight lamY z
  --> ⊢ Master.push 16⁻¹ (fun v => Master.push 0 (fun u => P (u ++ v)) (u ++ [a])) (b :: (v ++ z)) + 16⁻¹ * Master.push 16⁻¹ (fun v => Master.push 0 (fun u => P (u ++ (a ^^ b) :: v)) u) (v ++ z) ≤ …
  linarith

end
end Master
end

section -- Master.Anchor
/-! The constants of the caps. A word that starts with `α` is rarer if `α` cannot overlap itself much. -/

namespace Master
open Finset Real Base Numerics
noncomputable section

variable {L Δ : ℕ} {p q : Word → ℝ} {α : Word} {K H : ℝ}

theorem Sparse.capped (sp : Sparse L p) (hp : Stat p) : Capped p (1.07 * (L + 1)) :=
  ⟨hp.1, fun c => by simpa using sp (B := ∅) (α := []) (locates_one L) (by simp [Separates]) c⟩

theorem Sparse.exclude (sp : Sparse L p) (hp : Stat p) {Φ B} {c : ℝ} (h : Locates L Δ K Φ) (sep : Separates Δ B α)
    (hB : ∀ b ∈ B, α <+: b ++ α) (hc : ∑ b ∈ B, 0.66 ^ b.length ≤ c) (c1 : c < 1) :
    Capped (fun v => p (α ++ v)) (0.66 ^ α.length * (1.07 * K / (1 - c))) := by
  choose! f hf using hB
  --> f : Word → List Bool;  hf : ∀ b ∈ B, α ++ f b = b ++ α
  have step {C} (a : Capped (fun v => p (α ++ v)) C) : Capped (fun v => p (α ++ v)) (0.66 ^ α.length * (1.07 * K) + C * c) := by
    refine ⟨a.1, fun {_ R s u m} d => ?_⟩
    --> x✝ : Type;  R : (Word → ℝ) →ₗ[ℝ] ℝ;  s : Finset x✝;  u : x✝ → Word;  m : x✝ → ℝ;  d : Code R s u m
    --> ⊢ ∑ i ∈ s, p (α ++ u i) * m i ≤ (0.66 ^ List.length α * (1.07 * K) + C * c) * R 1
    have e := sp h sep ((code_single α).append d) (by simp +contextual)
    --> e : ∑ i ∈ {α} ×ˢ s, (p (id i.1 ++ u i.2) - ∑ b ∈ B, p (b ++ (id i.1 ++ u i.2))) * ((0.66 ^ List.length α)⁻¹ * m i.2) ≤ 1.07 * K * (Wₗ α 1 ∘ₗ LinearMap.pi fun a => R ∘ₗ LinearMap.funLeft ℝ ℝ fun x => a ++ x) 1
    have b := ((a.sum (s := B) f fun _ _ => zero_le_one).mono (mul_le_mul_of_nonneg_left (hc.trans_eq' (sum_congr rfl fun b hb => by
      --> b : Word;  hb : b ∈ B  ⊢ 0.66 ^ List.length b = 1 * 0.66 ^ (f b).length
      have := congrArg List.length (hf b hb); simp [add_comm α.length] at this; simp [this])) ((a.1 _).trans a.nil))).2 d
    --> b : ∑ i ∈ s, (∑ i_1 ∈ B, 1 * p (α ++ (f i_1 ++ u i))) * m i ≤ C * c * R 1
    simp +contextual only [← List.append_assoc, hf, one_mul] at b
    --> b : ∑ x ∈ s, (∑ x_1 ∈ B, p (x_1 ++ α ++ u x)) * m x ≤ C * c * R 1
    simp [Wₗ, mul_left_comm _ _⁻¹, ← mul_sum] at b e
    --> b : ∑ x ∈ s, (∑ x_1 ∈ B, p (x_1 ++ (α ++ u x))) * m x ≤ C * c * R 1
    --> e : (0.66 ^ List.length α)⁻¹ * ∑ x ∈ s, (p (α ++ u x) - ∑ x_1 ∈ B, p (x_1 ++ (α ++ u x))) * m x ≤ 1.07 * K * W (fun y => R ((LinearMap.funLeft ℝ ℝ fun x => y ++ x) 1)) α
    rw [inv_mul_le_iff₀ (by positivity), W_congr (g := fun _ => R 1) fun _ _ => by rfl] at e
    --> e : … ≤ 0.66 ^ List.length α * (1.07 * K * W (fun x => R 1) α)
    simp only [sub_mul, sum_sub_distrib, W_const] at e
    --> e : ∑ x ∈ s, p (α ++ u x) * m x - ∑ x ∈ s, (∑ x_1 ∈ B, p (x_1 ++ (α ++ u x))) * m x ≤ 0.66 ^ List.length α * (1.07 * K * R 1)
    linarith
  generalize hC : 0.66 ^ α.length * (1.07 * K / (1 - c)) = C
  --> C : ℝ;  hC : 0.66 ^ List.length α * (1.07 * K / (1 - c)) = C  ⊢ Capped (fun v => p (α ++ v)) C
  obtain ⟨M, a⟩ : ∃ M, Capped _ M := ⟨_, (sp.capped hp).shift α⟩
  --> M : ℝ;  a : Capped (fun v => p (α ++ v)) M
  have this (n : ℕ) : Capped (fun v => p (α ++ v)) (C + c ^ n * (M - C)) :=
    n.rec (by simpa) fun n ih => (step ih).mono (by have := sub_pos.2 c1; rw [← hC, pow_succ]; field_simp; /-> n : ℕ;  ih : Capped (fun v => p (α ++ v)) (C + c ^ n * (M - C));  this : 0 < 1 - c  ⊢ 0.66 ^ List.length α * 1.07 * K * (1 - c) + c * (0.66 ^ List.length α * 1.07 * K + c ^ n * ((1 - c) * M - 0.66 ^ List.length α * 1.07 * K)) ≤ 0.66 ^ List.length α * 1.07 * K + c * c ^ n * ((1 - c) * M - 0.66 ^ List.length α * 1.07 * K) -/ linarith)
  refine ⟨a.1, fun {_ R _ _ _} d => ge_of_tendsto' (x := .atTop) ?_ fun n => (this n).2 d⟩
  --> x✝³ : Type;  R : (Word → ℝ) →ₗ[ℝ] ℝ;  x✝² : Finset x✝³;  x✝¹ : x✝³ → Word;  x✝ : x✝³ → ℝ
  --> d : Code R x✝² x✝¹ x✝
  --> ⊢ Filter.Tendsto (fun n => (C + c ^ n * (M - C)) * R 1) Filter.atTop (nhds (C * R 1))
  simpa using (((tendsto_pow_atTop_nhds_zero_of_lt_one (hc.trans' (by positivity)) c1).mul_const (M - C)).const_add C).mul_const (R 1)

theorem enc_inj {u v : Word} (l : u.length = v.length) : enc u = enc v ↔ u = v :=
  ⟨fun e => by rw [← dec_enc u, l, e, dec_enc], congrArg _⟩

def Returns (α v : Word) : Prop := v ≠ [] ∧ α <+: v ++ α ∧ ∀ b ≠ [], b <:+ v → α <+: b ++ α → v.length ≤ b.length

open Classical in
theorem card_returns (α : Word) (d : ℕ) : #{v ∈ words d | Returns α v} ≤ ms_ret α.length (enc α) d := by
  rw [ms_ret]; split
  --> h✝ : d = 0  ⊢ #({v ∈ words d | Returns α v}) ≤ 0
  · simp [*, Returns]
  --> h✝ : ¬d = 0
  --> ⊢ #({v ∈ words d | Returns α v}) ≤ if List.length α ≤ d then 2 ^ (d - List.length α) else if enc α / 2 ^ d = enc α % 2 ^ (List.length α - d) ∧ (∑ e ∈ range d, if enc α / 2 ^ e = enc α % 2 ^ (List.length α - e) ∧ enc α % 2 ^ d / 2 ^ (d - e) = enc α % 2 ^ e then e else 0) = 0 then 1 else 0
  split
  --> h✝ : List.length α ≤ d  ⊢ #({v ∈ words d | Returns α v}) ≤ 2 ^ (d - List.length α)
  · refine (card_le_card (t := (words (d - α.length)).image (α ++ ·)) fun v hv => ?_).trans (card_image_le.trans (by simp))
    --> v : Word;  hv : v ∈ {v ∈ words d | Returns α v}
    --> ⊢ v ∈ image (fun x => α ++ x) (words (d - List.length α))
    simp at hv
    --> hv : List.length v = d ∧ Returns α v
    obtain ⟨u, rfl⟩ := List.prefix_of_prefix_length_le hv.2.2.1 ⟨_, rfl⟩ (by omega)
    --> u : List Bool;  hv : (α ++ u).length = d ∧ Returns α (α ++ u)
    --> ⊢ α ++ u ∈ image (fun x => α ++ x) (words (d - List.length α))
    simp [← hv.1]
  --> h✝ : ¬List.length α ≤ d  ⊢ #({v ∈ words d | Returns α v}) ≤ …
  have key (v) (hv : v ∈ {v ∈ words d | Returns α v}) : v = α.take d := by
    simp at hv
    --> hv : List.length v = d ∧ Returns α v
    exact hv.1 ▸ List.prefix_iff_eq_take.1 (List.prefix_of_prefix_length_le ⟨_, rfl⟩ hv.2.2.1 (by omega))
  split
  --> h✝ : enc α / 2 ^ d = enc α % 2 ^ (List.length α - d) ∧ (∑ e ∈ range d, if enc α / 2 ^ e = enc α % 2 ^ (List.length α - e) ∧ enc α % 2 ^ d / 2 ^ (d - e) = enc α % 2 ^ e then e else 0) = 0
  --> ⊢ #({v ∈ words d | Returns α v}) ≤ 1
  · exact card_le_one.2 fun u hu v hv => (key u hu).trans (key v hv).symm
  --> h✝ : ¬(enc α / 2 ^ d = enc α % 2 ^ (List.length α - d) ∧ (∑ e ∈ range d, if enc α / 2 ^ e = enc α % 2 ^ (List.length α - e) ∧ enc α % 2 ^ d / 2 ^ (d - e) = enc α % 2 ^ e then e else 0) = 0)
  --> ⊢ #({v ∈ words d | Returns α v}) ≤ 0
  rename_i no
  --> no : ¬(enc α / 2 ^ d = enc α % 2 ^ (List.length α - d) ∧ (∑ e ∈ range d, if enc α / 2 ^ e = enc α % 2 ^ (List.length α - e) ∧ enc α % 2 ^ d / 2 ^ (d - e) = enc α % 2 ^ e then e else 0) = 0)
  refine (card_eq_zero.2 (eq_empty_of_forall_notMem fun v hv => no ?_)).le
  --> v : Word;  hv : v ∈ {v ∈ words d | Returns α v}
  --> ⊢ enc α / 2 ^ d = enc α % 2 ^ (List.length α - d) ∧ (∑ e ∈ range d, if enc α / 2 ^ e = enc α % 2 ^ (List.length α - e) ∧ enc α % 2 ^ d / 2 ^ (d - e) = enc α % 2 ^ e then e else 0) = 0
  obtain rfl := key v hv
  --> hv : List.take d α ∈ {v ∈ words d | Returns α v}
  have per (e) : enc α / 2 ^ e = enc α % 2 ^ (α.length - e) ↔ α <+: α.take e ++ α := by
    rw [← enc_drop, ← enc_take, enc_inj (by simp), ← List.length_drop, ← List.prefix_iff_eq_take,
      ← List.prefix_append_right_inj (α.take e), List.take_append_drop]
  obtain ⟨-, a, b⟩ := (mem_filter.1 hv).2
  --> a : α <+: List.take d α ++ α
  --> b : ∀ (b : List Bool), b ≠ [] → b <:+ List.take d α → α <+: b ++ α → (List.take d α).length ≤ b.length
  refine ⟨(per _).2 a, sum_eq_zero fun e he => ite_eq_right_iff.2 fun ⟨p, s⟩ => by_contra fun h => ?_⟩
  --> e : ℕ;  he : e ∈ range d
  --> x✝ : enc α / 2 ^ e = enc α % 2 ^ (List.length α - e) ∧ enc α % 2 ^ d / 2 ^ (d - e) = enc α % 2 ^ e
  --> p : enc α / 2 ^ e = enc α % 2 ^ (List.length α - e);  s : enc α % 2 ^ d / 2 ^ (d - e) = enc α % 2 ^ e
  --> h : ¬e = 0  ⊢ False
  rw [mem_range] at he
  --> he : e < d
  rw [← enc_take, ← enc_take, ← enc_drop, enc_inj (by simp; omega)] at s
  --> s : List.drop (d - e) (List.take d α) = List.take e α
  have := b _ (List.ne_nil_of_length_pos (by simp; omega)) (s ▸ List.drop_suffix ..) ((per _).1 p)
  --> this : (List.take d α).length ≤ (List.take e α).length
  simp at this; /-> this : d ≤ e ∨ List.length α ≤ e -/ omega

theorem bin_eq (n k : ℕ) : ms_bin n k = binPmf n k := by fun_induction binPmf <;> rw [ms_bin] <;> norm_num [*]

theorem W_binPmf (f : ℕ → ℝ) (w : Word) :
    W (f ·.length) w = ∑ k ∈ range (w.length + 1), binPmf w.length k * f (k + w.length) := by
  simp only [← W_length_eq, ← W_mul_const, ← W_sum]
  --> ⊢ W (fun x => f (List.length x)) w = W (fun y => ∑ i ∈ range (List.length w + 1), (if List.length y = i + List.length w then 1 else 0) * f (i + List.length w)) w
  refine W_congr fun b r => ?_
  --> b : Word;  r : Reach w b
  --> ⊢ f (List.length b) = ∑ i ∈ range (List.length w + 1), (if List.length b = i + List.length w then 1 else 0) * f (i + List.length w)
  obtain ⟨k, e⟩ := Nat.exists_eq_add_of_le' r.length.1
  --> k : ℕ;  e : List.length b = k + List.length w
  have := r.length
  --> this : List.length w ≤ List.length b ∧ List.length b ≤ 2 * List.length w
  simp [e]; /-> ⊢ List.length w < k → f (k + List.length w) = 0 -/ omega

/-- The output `z` costs `T` times its weight, whatever precedes it. -/
def Rest (z : Word) (T : ℝ) : Prop := ∀ ⦃P K⦄, Capped P K → push (1 / 16) P z ≤ K * T * weight lamY z

variable [ok : Anc.Ok]

theorem rest_C (z) : Rest z (ms_bC 1) := fun _ _ c => c.push_le [] z (by have := ok.ms_root.2.2; simp; /-> this : 0 < ms_bU  ⊢ 1 < 2 * ms_bU -/ omega)

theorem locates {n : ℕ} (hn : n < 32) : ∃ K Φ, ms_aH n = 1.07 * K ∧ Locates ms_len (ms_gap n) K Φ := by
  obtain ⟨g0, s0⟩ := ok.ms_gaps n hn
  --> g0 : 0 < ms_gap n;  s0 : 0 < ms_steep n
  have e (t d : ℝ) : sigmoid (ms_steep n * (t + d)) - sigmoid (ms_steep n * (t - d)) =
      (2 - ms_sig n (-2 * d)) / ms_sig n (t - d) / ms_sig n (-(t + d)) := by
    simp only [sigmoid, ms_sig, neg_mul, two_mul, mul_add, mul_sub, mul_neg, exp_neg, exp_add, exp_sub]; /-> ⊢ (1 + (rexp (ms_steep n * t) * rexp (ms_steep n * d))⁻¹)⁻¹ - (1 + (rexp (ms_steep n * t) / rexp (ms_steep n * d))⁻¹)⁻¹ = (2 - (1 + (rexp (ms_steep n * d) * rexp (ms_steep n * d))⁻¹)) / (1 + rexp (ms_steep n * t) / rexp (ms_steep n * d)) / (1 + (rexp (ms_steep n * t) * rexp (ms_steep n * d))⁻¹) -/ field
  refine ⟨_, fun t => sigmoid (ms_steep n * t), rfl, exp_pos _, fun _ _ _ => by gcongr,
    fun _ => ⟨sigmoid_nonneg _, sigmoid_le_one _⟩, fun t _ => ?_, fun u v hu hv => ?_⟩
  --> t : ℝ;  x✝ : |t| ≤ ↑ms_len
  --> ⊢ 0 < (ms_steep n * (t + ↑(ms_gap n))).sigmoid - (ms_steep n * (t - ↑(ms_gap n))).sigmoid
  · rw [e]; unfold ms_sig
    --> ⊢ 0 < (2 - (1 + rexp (ms_steep n * (-2 * ↑(ms_gap n))))) / (1 + rexp (ms_steep n * (t - ↑(ms_gap n)))) / (1 + rexp (ms_steep n * -(t + ↑(ms_gap n))))
    exact div_pos (div_pos (by norm_num [← sub_sub]; positivity) (by positivity)) (by positivity)
  --> u v : Word;  hu : List.length u = ms_len;  hv : List.length v = ms_len  ⊢ (long)
  have (f : ℕ → ℕ → ℝ) := (W_binPmf (fun i => W (f i ·.length) v) u).trans (sum_congr rfl fun i _ => congrArg _ (W_binPmf (f _) v))
  --> this : ∀ (f : ℕ → ℕ → ℝ), W (fun x => W (fun x_1 => f (List.length x) (List.length x_1)) v) u = ∑ i ∈ range (List.length u + 1), binPmf (List.length u) i * ∑ k ∈ range (List.length v + 1), binPmf (List.length v) k * f (i + List.length u) (k + List.length v)
  --> ⊢ (long)
  refine (this fun i j => log (sigmoid (_ * (j - i + _)) - sigmoid (_ * (j - i - _)))).ge.trans' ?_
  simp only [log_exp, neg_neg, hu, hv, bin_eq, e]
  gcongr ∑ i ∈ _, ?_ with i hi
  --> i : ℕ;  hi : i ∈ range (ms_len + 1)  ⊢ (long)
  simp [Nat.cast_sub (le_add_left (mem_range_succ_iff.1 hi)), add_sub_right_comm _ (ms_len : ℝ) i]

variable (sp : Sparse ms_len p) (hp : Stat p)
include sp hp

theorem Sparse.first {m} {c : ℝ} (hm : m < 32) (hc : ∑ d ∈ range (ms_gap m), ms_ret α.length (enc α) d * ms_pow d ≤ c) (c1 : c < 1) :
    Capped (fun v => p (α ++ v)) (0.66 ^ α.length * (ms_aH m / (1 - c))) := by
  classical
  obtain ⟨K, Φ, e, l⟩ := locates hm
  --> K : ℝ;  Φ : ℝ → ℝ;  e : ms_aH m = 1.07 * K;  l : Locates ms_len (ms_gap m) K Φ
  refine e ▸ sp.exclude hp l (B := {v ∈ wordsLt (ms_gap m) | Returns α v}) (fun v => ?_)
    (fun b hb => (mem_filter.1 hb).2.2.1) ?_ c1
  --> v : List Bool
  --> ⊢ v ≠ [] → v.length < ms_gap m → α <+: v ++ α → ∃ b ∈ {v ∈ wordsLt (ms_gap m) | Returns α v}, b <:+ v
  · induction v using (measure List.length).wf.induction with | _ v ih
    --> ih : ∀ (y : List Bool), WellFoundedRelation.rel y v → y ≠ [] → y.length < ms_gap m → α <+: y ++ α → ∃ b ∈ {v ∈ wordsLt (ms_gap m) | Returns α v}, b <:+ y
    intro a b c
    --> hc : ∑ d ∈ range (ms_gap m), ↑(ms_ret (List.length α) (enc α) d) * ms_pow d ≤ c✝;  c1 : c✝ < 1
    --> a : v ≠ [];  b : v.length < ms_gap m;  c : α <+: v ++ α
    by_cases r : Returns α v
    --> r : Returns α v
    · exact ⟨v, by simp [b, r]⟩
    --> r : ¬Returns α v
    simp [Returns, a, c] at r
    --> r : ∃ x, ¬x = [] ∧ x <:+ v ∧ α <+: x ++ α ∧ x.length < v.length
    obtain ⟨u, a, s, c, l⟩ := r
    --> hc : ∑ d ∈ range (ms_gap m), ↑(ms_ret (List.length α) (enc α) d) * ms_pow d ≤ c✝¹;  c1 : c✝¹ < 1
    --> u : List Bool;  a : ¬u = [];  s : u <:+ v;  c : α <+: u ++ α;  l : u.length < v.length
    exact (ih u l a (by omega) c).imp fun _ h => ⟨h.1, h.2.trans s⟩
  --> ⊢ ∑ b ∈ wordsLt (ms_gap m) with Returns α b, 0.66 ^ List.length b ≤ c
  grw [← hc, sum_filter, sum_wordsLt]
  --> ⊢ (∑ m ∈ range (ms_gap m), ∑ w ∈ words m, if Returns α w then 0.66 ^ List.length w else 0) ≤ ∑ d ∈ range (ms_gap m), ↑(ms_ret (List.length α) (enc α) d) * ms_pow d
  refine sum_le_sum fun d _ => ?_
  --> d : ℕ;  x✝ : d ∈ range (ms_gap m)  ⊢ (∑ w ∈ words d, …) ≤ …
  grw [← sum_filter, sum_eq_card_nsmul (b := 0.66 ^ d) (by simp +contextual), card_returns]
  --> ⊢ ms_ret (List.length α) (enc α) d • 0.66 ^ d ≤ ↑(ms_ret (List.length α) (enc α) d) * ms_pow d
  simp [ms_pow]

theorem Sparse.anchor (k : ℕ) (α : Word) : Capped (fun v => p (α ++ v)) (ms_aX k α.length (enc α)) := by
  induction k using Nat.strong_induction_on generalizing α with | _ k ih
  --> ih : ∀ m < k, ∀ (α : Word), Capped (fun v => p (α ++ v)) (ms_aX m (List.length α) (enc α))
  rw [ms_aX]
  generalize hc : Finset.sum (M := ℝ) (range _) _ = c
  --> c : ℝ
  --> hc : (∑ d ∈ range (ms_gap (List.length α)), if ms_ret (List.length α) (enc α) d = 0 then 0 else ↑(ms_ret (List.length α) (enc α) d) * ms_pow d) = c
  --> ⊢ (long)
  generalize ha : ms_pow _ * _ = a
  --> a : ℝ
  --> ha : (ms_pow (List.length α) * if c < 1 ∧ List.length α < 32 then ms_aH (List.length α) / (1 - c) else 1.07 * ↑(ms_len + 1)) = a
  --> ⊢ Capped (fun v => p (α ++ v)) (if k = 0 ∨ c < 0.25 ∨ List.length α < 7 then a else min a (ms_aX (k - 1) (List.length α + 1) (2 * enc α) + ms_aX (k - 1) (List.length α + 1) (1 + 2 * enc α)))
  have a : Capped (fun v => p (α ++ v)) a := by
    rw [← ha]; split; swap
    --> h✝ : ¬(c < 1 ∧ List.length α < 32)
    --> ⊢ Capped (fun v => p (α ++ v)) (ms_pow (List.length α) * (1.07 * ↑(ms_len + 1)))
    · exact ((sp.capped hp).shift α).mono (by simp [ms_pow, mul_comm])
    --> h✝ : c < 1 ∧ List.length α < 32
    --> ⊢ Capped (fun v => p (α ++ v)) (ms_pow (List.length α) * (ms_aH (List.length α) / (1 - c)))
    exact sp.first hp (And.right ‹_›) (hc.le.trans' (sum_le_sum fun _ _ => by split <;> simp [*])) (And.left ‹_›)
  --> ⊢ Capped (fun v => p (α ++ v)) (if … then a✝ else min a✝ …)
  split; /-> h✝ : k = 0 ∨ c < 0.25 ∨ List.length α < 7  ⊢ Capped (fun v => p (α ++ v)) a✝ -/ exact a
  --> h✝ : ¬(k = 0 ∨ c < 0.25 ∨ List.length α < 7)  ⊢ Capped (fun v => p (α ++ v)) (min a✝ …)
  rw [min_def]; split; /-> h✝ : a✝ ≤ ms_aX (k - 1) (List.length α + 1) (2 * enc α) + ms_aX (k - 1) (List.length α + 1) (1 + 2 * enc α)  ⊢ Capped (fun v => p (α ++ v)) a✝ -/ exact a
  --> h✝ : ¬a✝ ≤ ms_aX (k - 1) (List.length α + 1) (2 * enc α) + ms_aX (k - 1) (List.length α + 1) (1 + 2 * enc α)
  --> ⊢ Capped (fun v => p (α ++ v)) …
  have i (c) := ih (k - 1) (by omega) (c :: α)
  --> i : ∀ (c : Bool), Capped (fun v => p (c :: α ++ v)) (ms_aX (k - 1) (c :: α).length (enc (c :: α)))
  simpa [hp.cons, enc] using (i false).add (i true)

theorem Sparse.push_le {T} (T0 : 0 ≤ T) (k : ℕ) (u y z : Word) (hu : u.length + k = ms_depth) (hy : y.length ≤ k)
    (hz : Rest z T ∧ (y ≠ [] → z ≠ [] ∧ Rest z.tail T)) :
    push (1 / 16) (fun v => p (u ++ v)) (y ++ z) ≤ ms_aF k (enc u + 2 ^ u.length * enc (y ++ [true])) * T * weight lamY (y ++ z) := by
  induction k using Nat.strong_induction_on generalizing u y z with | _ k ih
  --> ih : ∀ m < k, ∀ (u y z : Word), List.length u + m = ms_depth → List.length y ≤ m → Rest z T ∧ (y ≠ [] → z ≠ [] ∧ Rest (List.tail z) T) → push (1 / 16) (fun v => p (u ++ v)) (y ++ z) ≤ ms_aF m (enc u + 2 ^ List.length u * enc (y ++ [true])) * T * weight lamY (y ++ z)
  rw [ms_aF]
  simp only [← hu, Nat.add_sub_cancel, Nat.add_mul_div_left _ _ (Nat.two_pow_pos _), Nat.add_mul_mod_self_left,
    Nat.div_eq_of_lt (enc_lt u), Nat.mod_eq_of_lt (enc_lt u), zero_add]
  rcases y with _ | ⟨a, y⟩
  --> hy : [].length ≤ k;  hz : Rest z T ∧ ([] ≠ [] → z ≠ [] ∧ Rest (List.tail z) T)  ⊢ (long)
  · simpa [enc, ms_aT, enc_lt] using hz.1 (sp.anchor hp 12 u)
  --> a : Bool;  y : List Bool;  hy : (a :: y).length ≤ k
  --> hz : Rest z T ∧ (a :: y ≠ [] → z ≠ [] ∧ Rest (List.tail z) T)  ⊢ (long)
  obtain ⟨z0, z1⟩ := hz.2 (by simp)
  --> z0 : z ≠ [];  z1 : Rest (List.tail z) T  ⊢ (long)
  rw [List.length_cons] at hy
  --> hy : y.length + 1 ≤ k  ⊢ (long)
  have i (c y z) := ih (k - 1) (by omega) (u ++ [c]) y z (by simp; /-> hy : y✝.length + 1 ≤ k;  hz : Rest z✝ T ∧ (a :: y✝ ≠ [] → z✝ ≠ [] ∧ Rest (List.tail z✝) T);  z0 : z✝ ≠ [];  z1 : Rest (List.tail z✝) T;  c : Bool;  y : Word  ⊢ List.length u + 1 + (k - 1) = ms_depth -/ omega)
  --> i : ∀ (c : Bool) (y z : Word), List.length y ≤ k - 1 → Rest z T ∧ (y ≠ [] → z ≠ [] ∧ Rest (List.tail z) T) → push (1 / 16) (fun v => p (u ++ [c] ++ v)) (y ++ z) ≤ ms_aF (k - 1) (enc (u ++ [c]) + 2 ^ List.length (u ++ [c]) * enc (y ++ [true])) * T * weight lamY (y ++ z)
  --> ⊢ (long)
  clear ih hu
  have e (c y) : enc (u ++ [c]) + 2 ^ (u ++ [c]).length * enc y = enc u + 2 ^ u.length * (c.toNat + 2 * enc y) := by
    simp [enc_append, enc]; /-> ⊢ enc u + 2 ^ List.length u * c.toNat + 2 ^ (List.length u + 1) * enc y = … -/ ring
  simp only [e, List.append_assoc, List.singleton_append] at i
  --> i : ∀ (c : Bool) (y z : Word), List.length y ≤ k - 1 → … → push (1 / 16) (fun v => p (u ++ c :: v)) (y ++ z) ≤ ms_aF (k - 1) (enc u + 2 ^ List.length u * (c.toNat + 2 * enc (y ++ [true]))) * T * weight lamY (y ++ z)
  --> ⊢ (long)
  have pos (y) : 0 < enc (y ++ [true]) := by simp [enc_append, enc]
  have lam (c : Bool) : (if c.toNat = 0 then 0.642 else 0.614) = lamY c := by cases c <;> rfl
  have := pos y; have := lamY_pos a
  --> this✝ : 0 < enc (y ++ [true]);  this : 0 < lamY a  ⊢ (long)
  rw [if_neg (pos _).ne', if_neg (by rw [List.cons_append, enc]; /-> ⊢ ¬(a.toNat + 2 * enc (y ++ [true]) = 1 ∨ k = 0) -/ omega)]
  simp only [List.cons_append, enc_cons_mod, enc_cons_div, lam]
  rcases y with _ | ⟨b, y⟩
  --> hy : [].length + 1 ≤ k;  hz : Rest z T ∧ ([a] ≠ [] → z ≠ [] ∧ Rest (List.tail z) T)
  --> this : 0 < enc ([] ++ [true])  ⊢ (long)
  · rcases z with _ | ⟨b, z⟩; /-> z0 : [] ≠ [];  z1 : Rest [].tail T;  hz : Rest [] T ∧ ([a] ≠ [] → [] ≠ [] ∧ Rest [].tail T)  ⊢ (long) -/ cases z0 rfl
    --> b : Bool;  z : List Bool;  z0 : b :: z ≠ [];  z1 : Rest (b :: z).tail T
    --> hz : Rest (b :: z) T ∧ ([a] ≠ [] → b :: z ≠ [] ∧ Rest (b :: z).tail T)  ⊢ (long)
    have := weight_pos lamY_pos z
    --> this : 0 < weight lamY z  ⊢ (long)
    have i (c z) (h : Rest z T) := i c [] z (by simp) (by simpa)
    --> i : ∀ (c : Bool) (z : Word), Rest z T → push (1 / 16) (fun v => p (u ++ c :: v)) ([] ++ z) ≤ ms_aF (k - 1) (enc u + 2 ^ List.length u * (c.toNat + 2 * enc ([] ++ [true]))) * T * weight lamY ([] ++ z)
    --> ⊢ (long)
    simp only [List.nil_append] at i ⊢
    --> i : ∀ (c : Bool) (z : Word), Rest z T → push (1 / 16) (fun v => p (u ++ c :: v)) z ≤ ms_aF (k - 1) (enc u + 2 ^ List.length u * (c.toNat + 2 * enc [true])) * T * weight lamY z
    --> ⊢ (long)
    grw [if_pos (by cases a <;> decide), push, i _ _ hz.1, i _ z z1]
    cases b <;> [grw [← le_max_left]; grw [← le_max_right]] <;> cases a <;> norm_num [enc, lamY] <;> linarith
  --> b : Bool;  hy : (b :: y).length + 1 ≤ k
  --> hz : Rest z T ∧ (a :: b :: y ≠ [] → z ≠ [] ∧ Rest (List.tail z) T);  this : 0 < enc (b :: y ++ [true])
  --> ⊢ (long)
  have := pos y; have := lamY_pos b; have := y.length_cons (a := b)
  --> this✝ : 0 < lamY b;  this : (b :: y).length = y.length + 1  ⊢ (long)
  grw [if_neg (by simp [enc]; omega), List.cons_append, push, i _ y z (by omega) ⟨hz.1, fun _ => ⟨z0, z1⟩⟩, ← List.cons_append,
    i _ (b :: y) z (by omega) ⟨hz.1, fun _ => ⟨z0, z1⟩⟩, show 4 = 2 * 2 from rfl, ← Nat.div_div_eq_div_mul, Nat.add_mod]
  simp only [List.cons_append, enc_cons_mod, enc_cons_div, lam, weight_cons,
    show (a.toNat + b.toNat) % 2 = (a ^^ b).toNat by cases a <;> cases b <;> rfl]
  simp only [enc]
  apply le_of_eq; field

theorem Sparse.cap_x {w : Word} (h : ms_depth ≤ w.length) : p w ≤ ms_cap w.length := by
  have a := (sp.anchor hp 12 (w.take ms_depth)).le (w.drop ms_depth)
  --> a : p (List.take ms_depth w ++ List.drop ms_depth w) ≤ ms_aX 12 (List.take ms_depth w).length (enc (List.take ms_depth w)) * 0.66 ^ (List.drop ms_depth w).length
  have l := enc_lt (w.take ms_depth)
  --> l : enc (List.take ms_depth w) < 2 ^ (List.take ms_depth w).length
  rw [List.length_take_of_le h] at a l
  --> a : … ≤ ms_aX 12 ms_depth (enc (List.take ms_depth w)) * …
  --> l : enc (List.take ms_depth w) < 2 ^ ms_depth
  have b := (ok.ms_anchors _ l).1
  --> b : ms_aF 0 (enc (List.take ms_depth w) + 2 ^ ms_depth) ≤ ms_cap ms_depth
  simp [ms_aF, ms_aT, l, Nat.mod_eq_of_lt l] at a b
  --> a : p w ≤ ms_aX 12 ms_depth (enc (List.take ms_depth w)) * 0.66 ^ (List.length w - ms_depth)
  --> b : ms_aX 12 ms_depth (enc (List.take ms_depth w)) ≤ ms_cap ms_depth
  grw [a, b]; /-> ⊢ ms_cap ms_depth * 0.66 ^ (List.length w - ms_depth) ≤ ms_cap (List.length w) -/ simp [ms_cap, mul_assoc, ← pow_add, h]

theorem Sparse.head {T} {w : Word} (T0 : 0 ≤ T) (h : ms_depth < w.length) (a : Rest (w.drop ms_depth) T) (b : Rest (w.drop (ms_depth + 1)) T) :
    push (1 / 16) p w ≤ ms_aF ms_depth (enc w % 2 ^ ms_depth + 2 ^ ms_depth) * T * weight lamY w := by
  simpa [enc_append, enc, enc_take, h.le] using sp.push_le hp T0 _ [] (w.take ms_depth) _ (zero_add _) (by simp) ⟨a, by simp [h, b]⟩

omit hp in
theorem Sparse.cap_y (S : Source p q H) (y : Word) (h : ms_depth + 1 < y.length) : q y ≤ ms_Ky * weight lamY y := by
  have k (w : Word) (h : ms_depth < w.length) : push (1 / 16) p w ≤ ms_Ky / 1.102 * weight lamY w := by
    have := weight_pos lamY_pos w
    --> this : 0 < weight lamY w
    linear_combination sp.head S.x (zero_le_one.trans ok.ms_root.1) h (rest_C _) (rest_C _)
      + weight lamY w / 1.102 * (ok.ms_anchors _ ((enc w).mod_lt ms_depth.two_pow_pos)).2
  rcases y with _ | ⟨a, y⟩; /-> h : ms_depth + 1 < [].length  ⊢ q [] ≤ ms_Ky * weight lamY [] -/ cases h
  --> a : Bool;  y : List Bool;  h : ms_depth + 1 < (a :: y).length
  --> ⊢ q (a :: y) ≤ ms_Ky * weight lamY (a :: y)
  grw [S.eq_push, k _ (by omega), k y (by simpa using h), weight_cons]
  --> ⊢ ms_Ky / 1.102 * (lamY a * weight lamY y) + ms_Ky / 1.102 * weight lamY y / 16 ≤ ms_Ky * (lamY a * weight lamY y)
  cases a <;> norm_num [lamY] <;> linarith [mul_pos ok.ms_pos.2.2.2.2.1 (weight_pos lamY_pos y)]

end
end Master
end

section -- Master.Api
/-! The costs, in terms of the fragment Master.Num. -/

namespace Master
open Finset Real Base Numerics
noncomputable section

def st : Word → ℕ
  | [] => 0
  | c :: w => ms_nxt (st w) c.toNat

def om : Word → ℝ
  | [] => ms_om0
  | c :: w => ms_wt (st w) c.toNat * om w

variable [ok : Num.Ok]

theorem st_lt (w : Word) : st w < ms_states := w.rec ok.ms_pos.1 fun c _ ih => (ok.ms_step _ ih _ c.toNat_lt).1

theorem om_pos (w : Word) : 0 < om w :=
  w.rec ok.ms_pos.2.2.2.2.2 fun c w => mul_pos (ok.ms_step _ (st_lt w) _ c.toNat_lt).2.1

def ms : Params :=
  have h := ok.ms_pos.2
  ⟨om, ms_gam, ms_D0, ms_Kx, ms_Ky, ms_n1, ms_kmax, fun w => (om_pos w).le, h.2.1, h.1, h.2.2.1, h.2.2.2.1⟩

variable {e : ℕ} {w : Word} {o sh s a : ℝ}

theorem cap_eq : ms.x.cap w = ms_cap w.length := congrArg (ms_Kx * ·) (weight_const ..)

theorem e_eq (w : Word) : ms_e w.length (st w) = ends w := by
  suffices ms_left (st w) = lead w ∧ ms_right (st w) = lead w.reverse + if true ∈ w then 0 else 16 by
    --> this : ms_left (st w) = lead w ∧ ms_right (st w) = lead (List.reverse w) + if true ∈ w then 0 else 16
    simp only [ms_e, ends, this, lead]; /-> ⊢ min (List.length w) (min (List.idxOf true w + 1) 8 + (min (List.idxOf true (List.reverse w) + 1) 8 + if true ∈ w then 0 else 16) % 16) = min (List.length w) (min (List.idxOf true w + 1) 8 + min (List.idxOf true (List.reverse w) + 1) 8) -/ split <;> omega
  induction w with
  --> ⊢ ms_left (st []) = lead [] ∧ ms_right (st []) = lead [].reverse + if true ∈ [] then 0 else 16
  | nil => exact ok.ms_init
  | cons c w ih =>
    --> c : Bool;  w : List Bool
    --> ih : ms_left (st w) = lead w ∧ ms_right (st w) = lead w.reverse + if true ∈ w then 0 else 16
    --> ⊢ ms_left (st (c :: w)) = lead (c :: w) ∧ ms_right (st (c :: w)) = lead (c :: w).reverse + if true ∈ c :: w then 0 else 16
    simp only [st, ok.ms_step _ (st_lt w) _ c.toNat_lt, ih]
    --> ⊢ (if c.toNat = 0 then min (lead w + 1) 8 else 1) = lead (c :: w) ∧ (if (lead w.reverse + if true ∈ w then 0 else 16) < 16 ∨ c.toNat = 1 then (lead w.reverse + if true ∈ w then 0 else 16) % 16 else min ((lead w.reverse + if true ∈ w then 0 else 16) + 1) 24) = …
    by_cases h : true ∈ w <;> cases c <;> simp [lead, List.idxOf_append, h] <;> omega

omit ok in
theorem pmf_eq (n k : ℕ) : ms_pmf n k = binPmf n k := by fun_induction binPmf <;> rw [ms_pmf] <;> norm_num [*]

omit ok in
theorem ball_eq (n k : ℕ) : ms_ball n k = (ms_gam / 2) ^ k * ballSize n k := by
  fun_induction ballSize <;> rw [ms_ball] <;> simp [*, ← mul_pow]; /-> ih2✝ : ms_ball n✝ (k✝ + 1) = (ms_gam / 2) ^ (k✝ + 1) * ballSize n✝ (k✝ + 1);  ih1✝ : ms_ball (n✝ + 1) k✝ = (ms_gam / 2) ^ k✝ * ballSize (n✝ + 1) k✝  ⊢ (ms_gam / 2) ^ (k✝ + 1) * ballSize n✝ (k✝ + 1) + ms_gam / 2 * ((ms_gam / 2) ^ k✝ * ballSize (n✝ + 1) k✝) = (ms_gam / 2) ^ (k✝ + 1) * (ballSize n✝ (k✝ + 1) + ballSize (n✝ + 1) k✝) -/ ring

/-- Either 0 or the number of free end symbols, which is better. -/
abbrev Ends (w : Word) (e : ℕ) : Prop := e = 0 ∨ e = ms_e w.length (st w)

theorem ms_tier (he : Ends w e) (i : ℕ) : 0 < ms_B w.length e i ∧ ms.x.tier w (ms_A w.length e i) (ms_B w.length e i) := by
  have key (m K e j k win : ℕ) (hk : k ≤ K) : let G := 0.9375 ^ e * (ms_L j * ms_mom m k 0 + ms_mom m k 1)
      0 < (win + 0.000001) / G ∧ ms.Tier m K e win ((ms_eL j * ms_mom m k 3 - ms_mom m k 2) / G) ((win + 0.000001) / G) := by
    intro G
    --> G : ℝ
    --> ⊢ 0 < (↑win + 1e-6) / G ∧ ms.Tier m K e win ((ms_eL j * ms_mom m k 3 - ms_mom m k 2) / G) ((↑win + 1e-6) / G)
    have L0 : 0 < ms_L j := by unfold ms_L; /-> ⊢ 0 < 0.75 * 0.8 ^ (24 - j) + 0.25 * ↑(j - 24) -/ positivity
    have eq : G = (15 / 16) ^ e * ∑ i ∈ range (k + 1), binPmf m i * (ms_L j + 1.5 * (k - i : ℕ)) := by
      norm_num [G, ms_mom, ms_grade, pmf_eq, mul_add, sum_add_distrib, ← sum_mul, mul_comm (ms_L j)]
    have G0 : 0 < G := eq ▸ mul_pos (by positivity) (sum_pos' (fun _ _ => mul_nonneg (binPmf_nonneg ..) (by positivity))
      ⟨0, by simp, mul_pos (binPmf_pos m) (by positivity)⟩)
    refine ⟨by positivity, k, hk, _, fun _ => by positivity, G, G0, eq.le, ?_, ?_⟩ <;> rw [div_mul_cancel₀ _ G0.ne']
    --> ⊢ ∑ j_1 ∈ range (k + 1), (ms.gam / 2) ^ j_1 * ballSize m j_1 * (rexp (ms_L j + 1.5 * ↑(k - j_1)) - 1) ≤ ms_eL j * ms_mom m k 3 - ms_mom m k 2
    · simp only [ms_mom, mul_sum, ← sum_sub_distrib]
      --> ⊢ … ≤ ∑ x ∈ range (k + 1), (ms_eL j * ((if 3 < 2 then ms_pmf m x else ms_ball m x) * ms_grade 3 (k - x)) - (if 2 < 2 then ms_pmf m x else ms_ball m x) * ms_grade 2 (k - x))
      exact sum_le_sum fun i _ => by simp [ms, ms_grade, ms_eL, ball_eq, exp_add]; /-> x✝ : i ∈ range (k + 1)  ⊢ (ms_gam / 2) ^ i * ballSize m i * (rexp (ms_L j) * rexp (1.5 * ↑(k - i)) - 1) ≤ rexp (ms_L j) * ((ms_gam / 2) ^ i * ballSize m i * rexp (1.5 * ↑(k - i))) - (ms_gam / 2) ^ i * ballSize m i -/ linarith
    --> ⊢ ↑win ≤ ↑win + 1e-6
    · norm_num
  simp +contextual only [ms_A, ms_B, ms_At, ms_Bt, ite_self]
  --> ⊢ 0 < ms_Bf (List.length w) e i ∧ ms.x.tier w (ms_Af (List.length w) e i) (ms_Bf (List.length w) e i)
  exact (key _ _ _ _ _ _ (min_le_left ..)).imp_right fun h => ⟨e, e_eq w ▸ he, h⟩

theorem cost_le_ms (he : Ends w e) (ho : om w ≤ o) (hsh : 0 ≤ sh) (hs : 0 ≤ s) :
    ms.x.cost w sh s ≤ ms_cost w.length e o sh s := by
  simp +contextual only [ms_cost, ms_dA, ms_dAt, ite_self, ms_dAf]
  generalize ite (w.length ≤ ms_n1) 0 _ = i
  --> i : ℕ  ⊢ (long)
  refine Side.cost_le fun p δ ⟨p0, δ0, cap, (δ1 : δ ≤ ms_D0), t⟩ => ?_
  --> p δ : ℝ;  x✝ : ms.x.Fits w p δ;  p0 : 0 ≤ p;  δ0 : 0 ≤ δ;  cap : p ≤ ms.x.cap w;  δ1 : δ ≤ ms_D0
  --> t : ∀ {A B : ℝ}, ms.x.tier w A B → p ≤ A * ms.x.om w + B * δ  ⊢ (long)
  rw [cap_eq] at cap
  --> cap : p ≤ ms_cap (List.length w)  ⊢ (long)
  have t (i) := (t (ms_tier he i).2).trans (add_le_add (mul_le_mul_of_nonneg_left ho
    (ms.x.tier_nonneg (ms_tier he i).2).1) le_rfl)
  --> t : ∀ (i : ℕ), p ≤ ms_A (List.length w) e i * o + ms_B (List.length w) e i * δ  ⊢ (long)
  have B0 := (ms_tier he i).1
  --> B0 : 0 < ms_B (List.length w) e i  ⊢ (long)
  generalize ms_A _ _ = A at t
  --> A : ℕ → ℝ;  t : ∀ (i : ℕ), p ≤ A i * o + ms_B (List.length w) e i * δ
  --> ⊢ p * s - sh * δ ≤ min (ms_cap (List.length w) * s) (A i * o * s + max (ms_B (List.length w) e i * s - sh) 0 * min (if ms_B (List.length w) e (i + 1) * s < sh - 1e-99 then min ms_D0 (o * ((A (i + 1) - A i) / (ms_B (List.length w) e i - ms_B (List.length w) e (i + 1)))) else ms_D0) ((ms_cap (List.length w) - A i * o) / ms_B (List.length w) e i))
  generalize ms_B _ _ = B at t B0
  --> B : ℕ → ℝ;  t : ∀ (i : ℕ), p ≤ A i * o + B i * δ;  B0 : 0 < B i
  --> ⊢ p * s - sh * δ ≤ min (ms_cap (List.length w) * s) (A i * o * s + max (B i * s - sh) 0 * min (if B (i + 1) * s < sh - 1e-99 then min ms_D0 (o * ((A (i + 1) - A i) / (B i - B (i + 1)))) else ms_D0) ((ms_cap (List.length w) - A i * o) / B i))
  refine le_min (by nlinarith) ?_
  --> ⊢ p * s - sh * δ ≤ A i * o * s + …
  rcases le_or_gt (B i * s - sh) 0 with h | h
  --> h : B i * s - sh ≤ 0
  · grw [max_eq_right h, t i]; /-> ⊢ (A i * o + B i * δ) * s - sh * δ ≤ A i * o * s + 0 * … -/ nlinarith
  --> h : 0 < B i * s - sh
  rw [max_eq_left h.le, ← sub_le_iff_le_add', ← div_le_iff₀' h]
  --> ⊢ (p * s - sh * δ - A i * o * s) / (B i * s - sh) ≤ …
  have d : (p * s - sh * δ - A i * o * s) / (B i * s - sh) ≤ ms_D0 := by grw [div_le_iff₀ h, ← δ1, t i]; /-> ⊢ (A i * o + B i * δ) * s - sh * δ - A i * o * s ≤ δ * (B i * s - sh) -/ linarith
  refine le_min ?_ (by rw [div_le_div_iff₀ h B0]; /-> ⊢ (p * s - sh * δ - A i * o * s) * B i ≤ (ms_cap (List.length w) - A i * o) * (B i * s - sh) -/ linear_combination (B i * s - sh) * cap + sh * t i)
  --> ⊢ … ≤ if B (i + 1) * s < sh - 1e-99 then … else ms_D0
  split; swap; /-> h✝ : ¬B (i + 1) * s < sh - 1e-99  ⊢ (p * s - sh * δ - A i * o * s) / (B i * s - sh) ≤ ms_D0 -/ exact d
  --> h✝ : B (i + 1) * s < sh - 1e-99
  --> ⊢ (p * s - sh * δ - A i * o * s) / (B i * s - sh) ≤ min ms_D0 (o * ((A (i + 1) - A i) / (B i - B (i + 1))))
  have l : 0 < sh - B (i + 1) * s := by linarith
  refine le_min d ?_
  --> ⊢ (p * s - sh * δ - A i * o * s) / (B i * s - sh) ≤ o * ((A (i + 1) - A i) / (B i - B (i + 1)))
  rw [← mul_div_assoc, div_le_div_iff₀ h (by nlinarith)]
  --> ⊢ (p * s - sh * δ - A i * o * s) * (B i - B (i + 1)) ≤ o * (A (i + 1) - A i) * (B i * s - sh)
  linear_combination (B i * s - sh) * t (i + 1) + (sh - B (i + 1) * s) * t i

theorem pmax_le_ms (he : Ends w e) (ho : om w ≤ o) : ms.x.pmax w ≤ ms_pmax w.length e o :=
  cost_le_ms he ho le_rfl zero_le_one

/-- For subtrees. The choice of `a` and `j` is free. -/
theorem cost_le_quad (he : Ends w e) (ha : ms_A w.length e 0 ≤ a) (j : ℕ) (hsh : 0 < sh) (hs : 0 ≤ s) :
    ms.x.cost w sh s ≤ a * om w * s + (ms_qb w.length e a j / sh * om w + ms_qc w.length e j / sh) * s ^ 2 := by
  refine Side.cost_le fun p δ ⟨p0, δ0, cap, (δ1 : δ ≤ ms_D0), t⟩ => ?_
  --> p δ : ℝ;  x✝ : ms.x.Fits w p δ;  p0 : 0 ≤ p;  δ0 : 0 ≤ δ;  cap : p ≤ ms.x.cap w;  δ1 : δ ≤ ms_D0
  --> t : ∀ {A B : ℝ}, ms.x.tier w A B → p ≤ A * ms.x.om w + B * δ  ⊢ p * s - sh * δ ≤ …
  rw [cap_eq] at cap
  --> cap : p ≤ ms_cap (List.length w)
  have t (i) : p ≤ _ * om w + _ := t (ms_tier he i).2
  --> t : ∀ (i : ℕ), p ≤ ms_A (List.length w) e i * om w + ms_B (List.length w) e i * δ
  have B0 (i) := (ms_tier he i).1
  --> B0 : ∀ (i : ℕ), 0 < ms_B (List.length w) e i
  have A0 := (ms.x.tier_nonneg (ms_tier he j).2).1
  --> A0 : 0 ≤ ms_A (List.length w) e j
  rw [ms_qc]
  --> ⊢ p * s - sh * δ ≤ a * om w * s + (… + ms_B (List.length w) e j / 4 * min (ms_cap (List.length w)) (ms_B (List.length w) e j * ms_D0) / sh) * s ^ 2
  have o0 := om_pos w
  --> o0 : 0 < om w
  obtain ⟨u, u0, rfl⟩ : ∃ u, 0 ≤ u ∧ s = u * sh := ⟨s / sh, by positivity, by field_simp⟩
  --> ⊢ p * (u * sh) - sh * δ ≤ a * om w * (u * sh) + … * (u * sh) ^ 2
  have this (j) : ∃ i, ms_A w.length e i ≤ a + ms_qb w.length e a j * u ∧ (ms_B w.length e i * u ≤ 1 ∨ i = j) := by
    induction j with
    --> A0 : 0 ≤ ms_A (List.length w) e j
    --> ⊢ ∃ i, ms_A (List.length w) e i ≤ a + ms_qb (List.length w) e a 0 * u ∧ (ms_B (List.length w) e i * u ≤ 1 ∨ i = 0)
    | zero => exact ⟨0, by simpa [ms_qb]⟩
    | succ j ih =>
      --> ih : ∃ i, ms_A (List.length w) e i ≤ a + ms_qb (List.length w) e a j * u ∧ (ms_B (List.length w) e i * u ≤ 1 ∨ i = j)
      --> ⊢ ∃ i, ms_A (List.length w) e i ≤ a + ms_qb (List.length w) e a (j + 1) * u ∧ (ms_B (List.length w) e i * u ≤ 1 ∨ i = j + 1)
      obtain ⟨i, le, h⟩ := ih
      --> i : ℕ;  le : ms_A (List.length w) e i ≤ a + ms_qb (List.length w) e a j * u
      --> h : ms_B (List.length w) e i * u ≤ 1 ∨ i = j
      rw [ms_qb, if_neg j.succ_ne_zero, Nat.add_sub_cancel]
      --> ⊢ ∃ i, ms_A (List.length w) e i ≤ a + max (ms_qb (List.length w) e a j) ((ms_A (List.length w) e (j + 1) - a) * ms_B (List.length w) e j) * u ∧ …
      rcases le_or_gt (ms_B w.length e i * u) 1 with k | k
      --> k : ms_B (List.length w) e i * u ≤ 1
      · exact ⟨i, by grw [le, ← le_max_left], .inl k⟩
      --> k : 1 < ms_B (List.length w) e i * u
      obtain rfl := h.resolve_left k.not_ge
      --> A0 : 0 ≤ ms_A (List.length w) e j
      --> le : ms_A (List.length w) e i ≤ a + ms_qb (List.length w) e a i * u
      --> h : ms_B (List.length w) e i * u ≤ 1 ∨ i = i
      --> ⊢ ∃ i_1, ms_A (List.length w) e i_1 ≤ a + max (ms_qb (List.length w) e a i) ((ms_A (List.length w) e (i + 1) - a) * ms_B (List.length w) e i) * u ∧ (ms_B (List.length w) e i_1 * u ≤ 1 ∨ i_1 = i + 1)
      refine ⟨_, ?_, .inr rfl⟩
      --> ⊢ ms_A (List.length w) e (i + 1) ≤ …
      rcases le_total (ms_A w.length e (i + 1)) a with l | l
      --> l : ms_A (List.length w) e (i + 1) ≤ a
      · have : 0 ≤ ms_qb w.length e a i := by clear * -; fun_induction ms_qb <;> simp [*]
        exact le_add_of_le_of_nonneg l (by positivity)
      --> l : a ≤ ms_A (List.length w) e (i + 1)
      · grw [← le_max_right]; /-> ⊢ ms_A (List.length w) e (i + 1) ≤ a + (ms_A (List.length w) e (i + 1) - a) * ms_B (List.length w) e i * u -/ nlinarith
  obtain ⟨i, le, h⟩ := this j
  --> i : ℕ;  le : ms_A (List.length w) e i ≤ a + ms_qb (List.length w) e a j * u
  --> h : ms_B (List.length w) e i * u ≤ 1 ∨ i = j
  have := B0 j
  --> this : 0 < ms_B (List.length w) e j
  generalize hm : min (ms_cap _) _ = m
  --> m : ℝ;  hm : min (ms_cap (List.length w)) (ms_B (List.length w) e j * ms_D0) = m
  --> ⊢ p * (u * sh) - sh * δ ≤ a * om w * (u * sh) + (… + ms_B (List.length w) e j / 4 * m / sh) * (u * sh) ^ 2
  have m0 : 0 ≤ m := hm ▸ le_min (p0.trans cap) (by nlinarith)
  suffices (p - ms_A w.length e i * om w) * u - δ ≤ ms_B w.length e j / 4 * m * u ^ 2 by
    --> this : (p - ms_A (List.length w) e i * om w) * u - δ ≤ ms_B (List.length w) e j / 4 * m * u ^ 2
    field_simp; /-> ⊢ (p * u - δ) * 4 ≤ u * (a * om w * 4 + u * (om w * ms_qb (List.length w) e a j * 4 + ms_B (List.length w) e j * m)) -/ linear_combination 4 * this + 4 * om w * u * le
  have t := sub_le_iff_le_add'.2 (t i)
  --> t : p - ms_A (List.length w) e i * om w ≤ ms_B (List.length w) e i * δ
  rcases le_or_gt (ms_B w.length e i * u) 1 with k | k
  --> k : ms_B (List.length w) e i * u ≤ 1
  · exact le_trans (b := 0) (by grw [t]; nlinarith) (by positivity)
  --> k : 1 < ms_B (List.length w) e i * u
  obtain rfl := h.resolve_left k.not_ge
  --> A0 : 0 ≤ ms_A (List.length w) e i
  --> le : ms_A (List.length w) e i ≤ a + ms_qb (List.length w) e a i * u
  --> h : ms_B (List.length w) e i * u ≤ 1 ∨ i = i;  this : 0 < ms_B (List.length w) e i
  --> hm : min (ms_cap (List.length w)) (ms_B (List.length w) e i * ms_D0) = m
  --> ⊢ (p - ms_A (List.length w) e i * om w) * u - δ ≤ ms_B (List.length w) e i / 4 * m * u ^ 2
  have l : p - ms_A w.length e i * om w ≤ m := hm ▸ le_min (by nlinarith) (by grw [t, δ1])
  rw [← sub_pos] at k
  --> k : 0 < ms_B (List.length w) e i * u - 1
  refine le_of_mul_le_mul_left ?_ this
  --> ⊢ ms_B (List.length w) e i * (… - δ) ≤ ms_B (List.length w) e i * (ms_B (List.length w) e i / 4 * m * u ^ 2)
  linear_combination t + (ms_B w.length e i * u - 1) * l + m / 4 * sq_nonneg (ms_B w.length e i * u - 2)

end
end Master
end

section -- Master.Decay
namespace Master
open Finset Real Base Numerics

/-- From the envelope. -/
theorem phiL2 {C ρ : ℝ} (ρ0 : 0 < ρ) (h : ∀ n ≥ ms_len, ∑ w ∈ words n, phi w ^ 2 ≤ C * ρ ^ n) (d : 0 < ms_decay C ρ) : PhiL2 ms_len := by
  have C0 := nonneg_of_mul_nonneg_left ((h _ le_rfl).trans' (by positivity)) (pow_pos ρ0 _)
  --> C0 : 0 ≤ C
  rw [ms_decay, sub_pos] at d
  --> d : √((↑ms_len + 2) * C * (0.66 * ρ) ^ ms_len) < 4e-14 * (1 - √(0.66 * ρ * (1 + 1 / (↑ms_len + 2))))
  refine ⟨_, ?_, sub_pos.1 (pos_of_mul_pos_right ((sqrt_nonneg _).trans_lt d) (by norm_num)), fun j => ?_⟩; /-> ⊢ 0 < √(0.66 * ρ * (1 + 1 / (↑ms_len + 2))) -/ positivity
  --> j : ℕ
  --> ⊢ (↑(ms_len + j + 1) + 1) * 0.66 ^ (ms_len + j) * ∑ w ∈ words (ms_len + j), phi w ^ 2 ≤ (4e-14 * ((1 - √(0.66 * ρ * (1 + 1 / (↑ms_len + 2)))) * √(0.66 * ρ * (1 + 1 / (↑ms_len + 2))) ^ j)) ^ 2
  grw [h _ (by simp), ← mul_assoc 4e-14, ← d, mul_pow, pow_right_comm, sq_sqrt, sq_sqrt, mul_pow _ _ j, ← one_add_mul_le_pow]
  --> ⊢ … * (C * ρ ^ (ms_len + j)) ≤ (↑ms_len + 2) * C * (0.66 * ρ) ^ ms_len * ((0.66 * ρ) ^ j * (1 + ↑j * (1 / (↑ms_len + 2))))
  · push_cast; field_simp; ring_nf; /-> ⊢ ↑ms_len * C * ρ ^ ms_len * ρ ^ j * (33 / 50) ^ ms_len * (33 / 50) ^ j + ↑j * C * ρ ^ ms_len * ρ ^ j * (33 / 50) ^ ms_len * (33 / 50) ^ j + C * ρ ^ ms_len * ρ ^ j * (33 / 50) ^ ms_len * (33 / 50) ^ j * 2 ≤ ↑ms_len * C * ρ ^ ms_len * ρ ^ j * (33 / 50) ^ ms_len * (33 / 50) ^ j + ↑j * C * ρ ^ ms_len * ρ ^ j * (33 / 50) ^ ms_len * (33 / 50) ^ j + C * ρ ^ ms_len * ρ ^ j * (33 / 50) ^ ms_len * (33 / 50) ^ j * 2 -/ rfl
  --> ⊢ -2 ≤ 1 / (↑ms_len + 2)
  exacts [le_trans (b := 0) (by simp) (by positivity), by positivity, by positivity]

end Master
end

section -- Master.Dom
/-! The certificate for om. First the frequencies of the words of length `ms_M`, then up to `ms_n1`. -/

namespace Master
open Finset Real Base Numerics
noncomputable section

def up (w : Word) (c : Bool) : ℝ := ms_up (c.toNat + 2 * ctx ms_M w)

variable {p q th : Word → ℝ} {H x : ℝ} {w z : Word} {n0 : ℕ}

theorem up_pos (i : ℕ) : 0 < ms_up i := by unfold ms_up; /-> ⊢ 0 < 1 / (1 + rexp (2 * if i % 2 = 0 then -ms_hi (i / 2) else ms_lo (i / 2))) -/ positivity

theorem after_pos (n : ℕ) (w : Word) : 0 < after up n w := by
  suffices ∀ u y, 0 < chain up u y from this ..
  intro u y; /-> u y : Word -/ fun_induction chain <;> simp [up, up_pos, *]

theorem ctx_lt (w : Word) : ctx ms_M w < ms_N := Nat.mod_lt _ (Nat.two_pow_pos _)

theorem ctx_eq (h : z.length = ms_M) (u : Word) : ctx ms_M (u ++ z) = enc z.reverse := by
  simpa [ctx, enc_append, ← h, Nat.mod_eq_iff_lt] using enc_lt z.reverse

theorem up_eq (h : ms_M ≤ w.length) (u : Word) : up (u ++ w) = up w := by
  obtain ⟨d, e⟩ := exists_add_of_le h
  --> d : ℕ;  e : List.length w = ms_M + d
  ext; /-> x✝ : Bool  ⊢ up (u ++ w) x✝ = up w x✝ -/ simp [up, ctx, enc_append, e, pow_add, mul_assoc]

theorem exists_suffix (h : ms_M ≤ w.length) : ∃ u z : Word, z.length = ms_M ∧ u ++ z = w :=
  ⟨_, _, by simp; omega, w.take_append_drop (w.length - ms_M)⟩

theorem run_succ (h : w.length + 1 = ms_M) (t j : ℕ) (c : Bool) : ms_run t (j + 1) (enc (w ++ [c]).reverse) =
    letI f (b) := ms_run t j (enc (b :: w).reverse) * up (b :: w) c; ms_op t (f false) (f true) := by
  have e (b) : ctx _ (b :: w) = _ := ctx_eq (z := b :: w) h []
  --> e : ∀ (b : Bool), ctx ms_M (b :: w) = enc (b :: w).reverse
  rw [ms_run, if_neg j.succ_ne_zero]
  --> ⊢ ms_op t (ms_run t (j + 1 - 1) (enc (List.reverse (w ++ [c])) / 2) * ms_up (enc (List.reverse (w ++ [c])))) (ms_run t (j + 1 - 1) ((enc (List.reverse (w ++ [c])) + ms_N) / 2) * ms_up (enc (List.reverse (w ++ [c])) + ms_N)) = …
  simp [up, e, enc_append, enc, ms_N]
  have := c.toNat_le
  --> this : c.toNat ≤ 1  ⊢ (long)
  rw [← h]; congr 3 <;> omega

theorem run_le {t} (ht : t ≠ 0) (M0 : 0 < ms_M) (h : z.length = ms_M) (y : Word) :
    ms_run t y.length (ctx ms_M (z ++ y)) ≤ ms_run t 0 (enc z.reverse) * after up ms_M (z ++ y) := by
  induction y using List.reverseRecOn with
  --> ⊢ ms_run t [].length (ctx ms_M (z ++ [])) ≤ ms_run t 0 (enc (List.reverse z)) * after up ms_M (z ++ [])
  | nil => simp [after_short h.le, ← ctx_eq h []]
  | append_singleton y c ih =>
    --> y : List Bool;  c : Bool
    --> ih : ms_run t y.length (ctx ms_M (z ++ y)) ≤ ms_run t 0 (enc (List.reverse z)) * after up ms_M (z ++ y)
    --> ⊢ ms_run t (y ++ [c]).length (ctx ms_M (z ++ (y ++ [c]))) ≤ ms_run t 0 (enc (List.reverse z)) * after up ms_M (z ++ (y ++ [c]))
    have l : ms_M ≤ (z ++ y).length := by simp [h]
    have : 0 < up (z ++ y) c := up_pos _
    grw [← List.append_assoc, after_snoc l, ← mul_assoc, ← ih]
    --> ⊢ ms_run t (y ++ [c]).length (ctx ms_M (z ++ y ++ [c])) ≤ ms_run t y.length (ctx ms_M (z ++ y)) * up (z ++ y) c
    obtain ⟨u, _ | ⟨b, w⟩, l, e⟩ := exists_suffix l; /-> u : Word;  l : [].length = ms_M;  e : u ++ [] = z ++ y -/ simp [← l] at M0
    --> u : Word;  b : Bool;  w : List Bool;  l : (b :: w).length = ms_M;  e : u ++ b :: w = z ++ y
    rw [← e, up_eq l.ge, ctx_eq l, List.append_cons u, List.append_assoc, ctx_eq (by simpa), List.length_append,
      List.length_singleton, run_succ l, ms_op, if_neg ht]
    --> ⊢ min ((fun b => ms_run t y.length (enc (b :: w).reverse) * up (b :: w) c) false) ((fun b => ms_run t y.length (enc (b :: w).reverse) * up (b :: w) c) true) ≤ ms_run t y.length (enc (b :: w).reverse) * up (b :: w) c
    cases b <;> simp

theorem sum_run (j : ℕ) (M0 : 0 < ms_M) (h : z.length = ms_M) :
    ∑ u ∈ words j, ms_pi (enc ((u ++ z).take ms_M).reverse) * after up ms_M (u ++ z) = ms_run 0 j (enc z.reverse) := by
  induction j generalizing z with
  --> ⊢ ∑ u ∈ words 0, … = ms_run 0 0 (enc (List.reverse z))
  | zero => simp [ms_run, after_short, ← h]
  | succ j ih =>
    --> ih : ∀ {z : Word}, List.length z = ms_M → ∑ u ∈ words j, ms_pi (enc (List.take ms_M (u ++ z)).reverse) * after up ms_M (u ++ z) = ms_run 0 j (enc (List.reverse z))
    --> ⊢ ∑ u ∈ words (j + 1), … = ms_run 0 (j + 1) (enc (List.reverse z))
    rcases z.eq_nil_or_concat' with rfl | ⟨w, c, rfl⟩; /-> h : [].length = ms_M  ⊢ ∑ u ∈ words (j + 1), ms_pi (enc (List.take ms_M (u ++ [])).reverse) * after up ms_M (u ++ []) = ms_run 0 (j + 1) (enc [].reverse) -/ simp [← h] at M0
    --> w : List Bool;  c : Bool;  h : (w ++ [c]).length = ms_M
    --> ⊢ ∑ u ∈ words (j + 1), ms_pi (enc (List.take ms_M (u ++ (w ++ [c]))).reverse) * after up ms_M (u ++ (w ++ [c])) = ms_run 0 (j + 1) (enc (w ++ [c]).reverse)
    simp at h
    --> h : w.length + 1 = ms_M
    rw [run_succ h, ms_op, if_pos rfl, sum_words_snoc]
    --> ⊢ ∑ w_1 ∈ words j, (ms_pi (enc (List.take ms_M (w_1 ++ [false] ++ (w ++ [c]))).reverse) * after up ms_M (w_1 ++ [false] ++ (w ++ [c])) + ms_pi (enc (List.take ms_M (w_1 ++ [true] ++ (w ++ [c]))).reverse) * after up ms_M (w_1 ++ [true] ++ (w ++ [c]))) = (fun b => ms_run 0 j (enc (b :: w).reverse) * up (b :: w) c) false + (fun b => ms_run 0 j (enc (b :: w).reverse) * up (b :: w) c) true
    simp only [← fun b => ih (z := b :: w) h, sum_mul, sum_add_distrib]
    congr <;> ext u <;> rw [← List.append_assoc, ← List.append_cons u, after_snoc (by simp [h]),
      List.take_append_of_le_length (by simp [h]), up_eq (w := _ :: w) h.ge, mul_assoc]

theorem after_cons (c : Bool) (w : Word) (M0 : 0 < ms_M) : letI z := w.take ms_M; letI i := enc z.reverse + 2 ^ z.length * c.toNat
    enc ((c :: w).take ms_M).reverse = (if z.length < ms_M then i else i / 2) ∧
    after up ms_M (c :: w) = (if z.length < ms_M then 1 else ms_up i) * after up ms_M w := by
  rcases lt_or_ge w.length ms_M with h | h
  --> h : List.length w < ms_M
  · simp [List.take_of_length_le, after_short, h, h.le, enc_append, enc]
  --> h : ms_M ≤ List.length w
  obtain ⟨v, d, y, l, rfl⟩ : ∃ v d y, v.length + 1 = ms_M ∧ v ++ d :: y = w :=
    ⟨w.take (ms_M - 1), w[ms_M - 1], w.drop (ms_M - 1 + 1), by simp; omega, by simp⟩
  have this (z : Word) (h : ms_M ≤ z.length) : chain up (c :: z) y = chain up z y := by
    clear * - h
    induction y generalizing z with
    --> ⊢ chain up (c :: z) [] = chain up z []
    | nil => rfl
    --> a : Bool;  ih : ∀ (z : Word), ms_M ≤ List.length z → chain up (c :: z) y = chain up z y
    --> ⊢ chain up (c :: z) (a :: y) = chain up z (a :: y)
    | cons a y ih => exact congrArg₂ (· a * ·) (up_eq h [c]) (ih (z ++ [a]) (by simp; /-> ⊢ ms_M ≤ List.length z + 1 -/ omega))
  have e : ctx _ (c :: v) = _ := ctx_eq (z := c :: v) l []
  --> e : ctx ms_M (c :: v) = enc (c :: v).reverse  ⊢ (long)
  have d1 := d.toNat_le
  --> d1 : d.toNat ≤ 1  ⊢ (long)
  simp [after, ← l, List.take_length_add_append, chain, this, enc_append, enc]
  --> ⊢ enc v.reverse + 2 ^ v.length * c.toNat = (d.toNat + 2 * enc v.reverse + 2 ^ (v.length + 1) * c.toNat) / 2 ∧ (up (c :: v) d = ms_up (d.toNat + 2 * enc v.reverse + 2 ^ (v.length + 1) * c.toNat) ∨ chain up (v ++ [d]) y = 0)
  refine ⟨by rw [pow_succ', mul_assoc]; omega, .inl (congrArg ms_up ?_)⟩
  --> ⊢ d.toNat + 2 * ctx ms_M (c :: v) = d.toNat + 2 * enc v.reverse + 2 ^ (v.length + 1) * c.toNat
  simp [e, enc_append, enc]; /-> ⊢ d.toNat + 2 * (enc v.reverse + 2 ^ v.length * c.toNat) = … -/ ring

theorem om_le_top (u w : Word) : om (u ++ w) ≤ ms_top u.length (st w) (om w) := by
  induction u using List.reverseRecOn generalizing w with
  --> ⊢ om ([] ++ w) ≤ ms_top [].length (st w) (om w)
  | nil => simp [ms_top]
  --> u : List Bool;  c : Bool;  ih : ∀ (w : Word), om (u ++ w) ≤ ms_top u.length (st w) (om w)
  --> ⊢ om (u ++ [c] ++ w) ≤ ms_top (u ++ [c]).length (st w) (om w)
  | append_singleton u c ih => grw [ms_top, List.append_assoc, ih]; /-> ⊢ ms_top u.length (st ([c] ++ w)) (om ([c] ++ w)) ≤ if (u ++ [c]).length = 0 then om w else max (ms_top ((u ++ [c]).length - 1) (ms_nxt (st w) 0) (ms_wt (st w) 0 * om w)) (ms_top ((u ++ [c]).length - 1) (ms_nxt (st w) 1) (ms_wt (st w) 1 * om w)) -/ cases c <;> simp [st, om]

/-- The reference's bias is inside the table's range. -/
def Clipped (th : Word → ℝ) (n0 : ℕ) : Prop := ∀ w, n0 ≤ w.length → ∃ y, th w = max (ms_lo (ctx ms_M w)) (min (ms_hi (ctx ms_M w)) y)

variable [ok : Cert.Ok]

theorem inserts : ms.Inserts := fun u a c v => by
  --> ⊢ ms.om (u ++ a :: c :: v) ≤ ms.gam / 2 * ms.om (u ++ (a ^^ c) :: v)
  have g := ms.one_le_gam
  --> g : 1 ≤ ms.gam
  have this (v w) (h : om v * ms_ratio (st v) (st w) ≤ ms.gam / 2 * om w) : om (u ++ v) ≤ ms.gam / 2 * om (u ++ w) := by
    induction u using List.reverseRecOn generalizing v w <;> have := om_pos v <;> have k := ok.ms_pairs _ (st_lt v) _ (st_lt w)
    --> this : 0 < om v
    --> k : 1 ≤ ms_ratio (st v) (st w) ∧ ∀ c < 2, ms_wt (st v) c * ms_ratio (ms_nxt (st v) c) (ms_nxt (st w) c) ≤ ms_wt (st w) c * ms_ratio (st v) (st w)
    --> ⊢ om ([] ++ v) ≤ ms.gam / 2 * om ([] ++ w)
    · exact h.trans' (le_mul_of_one_le_right this.le k.1)
    --> a✝ : ∀ (v w : Word), om v * ms_ratio (st v) (st w) ≤ ms.gam / 2 * om w → om (l✝ ++ v) ≤ ms.gam / 2 * om (l✝ ++ w)
    --> this : 0 < om v
    --> k : 1 ≤ ms_ratio (st v) (st w) ∧ ∀ c < 2, ms_wt (st v) c * ms_ratio (ms_nxt (st v) c) (ms_nxt (st w) c) ≤ ms_wt (st w) c * ms_ratio (st v) (st w)
    --> ⊢ om (l✝ ++ [a✝¹] ++ v) ≤ ms.gam / 2 * om (l✝ ++ [a✝¹] ++ w)
    rename_i u c ih
    --> u : List Bool
    --> ih : ∀ (v w : Word), om v * ms_ratio (st v) (st w) ≤ ms.gam / 2 * om w → om (u ++ v) ≤ ms.gam / 2 * om (u ++ w)
    --> ⊢ om (u ++ [c] ++ v) ≤ ms.gam / 2 * om (u ++ [c] ++ w)
    have := (ok.ms_step _ (st_lt w) _ c.toNat_lt).2.1
    --> this : 0 < ms_wt (st w) c.toNat
    simpa using ih (c :: v) (c :: w) (by simp only [om, st]; /-> ⊢ ms_wt (st v) c.toNat * om v * ms_ratio (ms_nxt (st v) c.toNat) (ms_nxt (st w) c.toNat) ≤ ms.gam / 2 * (ms_wt (st w) c.toNat * om w) -/ linear_combination om v * k.2 _ c.toNat_lt + ms_wt (st w) c.toNat * h)
  refine this _ _ ?_
  --> ⊢ om (a :: c :: v) * ms_ratio (st (a :: c :: v)) (st ((a ^^ c) :: v)) ≤ ms.gam / 2 * om ((a ^^ c) :: v)
  have := om_pos v
  --> this : 0 < om v
  simp only [om, st, ms, show (a ^^ c).toNat = (a.toNat + c.toNat) % 2 by cases a <;> cases c <;> rfl]
  --> ⊢ ms_wt (ms_nxt (st v) c.toNat) a.toNat * (ms_wt (st v) c.toNat * om v) * ms_ratio (ms_nxt (ms_nxt (st v) c.toNat) a.toNat) (ms_nxt (st v) ((a.toNat + c.toNat) % 2)) ≤ ms_gam / 2 * (ms_wt (st v) ((a.toNat + c.toNat) % 2) * om v)
  linear_combination om v * ok.ms_ins _ (st_lt v) _ a.toNat_lt _ c.toNat_lt

theorem le_om (w : Word) : letI z := w.take ms_M; (1 + ms_e1 / 2) * ms_pre (ms_M - z.length) (enc z.reverse) * after up ms_M w ≤ om w := by
  have k (w : Word) := ok.ms_pot (w.take ms_M).length (by simp) _ (List.length_reverse ▸ enc_lt (w.take ms_M).reverse)
  have p := after_pos ms_M
  --> p : ∀ (w : Word), 0 < after up ms_M w
  suffices letI i := 2 ^ (w.take ms_M).length + enc (w.take ms_M).reverse; ms_base (st w) = ms_cls i ∧ ms_U i * after up ms_M w ≤ om w from
    this.2.trans' (mul_le_mul_of_nonneg_right (k w).1 (p w).le)
  induction w with
  --> ⊢ ms_base (st []) = ms_cls (2 ^ (List.take ms_M []).length + enc (List.take ms_M []).reverse) ∧ ms_U (2 ^ (List.take ms_M []).length + enc (List.take ms_M []).reverse) * after up ms_M [] ≤ om []
  | nil => simp [after_short, st, om, ok.ms_sizes]
  | cons c w ih =>
    --> c : Bool;  w : List Bool
    --> ih : ms_base (st w) = ms_cls (2 ^ (List.take ms_M w).length + enc (List.take ms_M w).reverse) ∧ ms_U (2 ^ (List.take ms_M w).length + enc (List.take ms_M w).reverse) * after up ms_M w ≤ om w
    --> ⊢ ms_base (st (c :: w)) = ms_cls (2 ^ (List.take ms_M (c :: w)).length + enc (List.take ms_M (c :: w)).reverse) ∧ ms_U (2 ^ (List.take ms_M (c :: w)).length + enc (List.take ms_M (c :: w)).reverse) * after up ms_M (c :: w) ≤ om (c :: w)
    have k := ((k w).2 _ (st_lt w)).neg_resolve_left ih.1 _ c.toNat_lt
    have := p w; have := (ok.ms_step _ (st_lt w) _ c.toNat_lt).2.1
    --> this✝ : 0 < after up ms_M w;  this : 0 < ms_wt (st w) c.toNat
    simp only [after_cons c w ok.ms_sizes.1, show ((c :: w).take ms_M).length = min ms_M ((w.take ms_M).length + 1) by simp; /-> ⊢ min ms_M (w.length + 1) = min ms_M (min ms_M w.length + 1) -/ omega]
    exact ⟨k.1, by grw [← mul_assoc, k.2, mul_assoc, ih.2, om]⟩

theorem short (h : w.length < ms_depth + 2) : ms.x.Short w ∧ ms.y.Short w := by
  have o := om_le_top w []
  --> o : om (w ++ []) ≤ ms_top (List.length w) (st []) (om [])
  rw [List.append_nil, st, om] at o
  --> o : om w ≤ ms_top (List.length w) 0 ms_om0
  have t := (ms_tier (w := w) (.inl rfl) 0).2
  --> t : ms.x.tier w (ms_A (List.length w) 0 0) (ms_B (List.length w) 0 0)
  have := (ms.x.tier_nonneg t).1
  --> this : 0 ≤ ms_A (List.length w) 0 0
  refine ⟨⟨_, _, t, by grw [cap_eq, ← (ok.ms_short _ h).1, ← o]; rfl⟩, _, _, ms.tier_y one_pos (Nat.sub_le ..),
    le_trans ?_ ((ok.ms_short _ h).2.trans (mul_le_mul_of_nonneg_left ?_ ms.Ky_pos.le))⟩
  --> ⊢ (rexp 1 - 1) / 1 * ms.y.om w + ↑(List.length w) / 1 * ms.y.D0 ≤ (rexp 1 - 1) * ms_top (List.length w) 0 ms_om0 + ↑(List.length w) * ms_D0
  · grw [← o, div_one, div_one]; rfl; /-> ⊢ 0 ≤ rexp 1 - 1 -/ simp
  --> ⊢ 0.614 ^ List.length w ≤ weight ms.y.lam w
  · exact (weight_const ..).ge.trans (List.prod_map_le_prod_map₀ _ _ (by norm_num) (by norm_num [Params.y, lamY]))

theorem Clipped.coin_le (cl : Clipped th n0) (u v : Word) (c : Bool) (hu : n0 ≤ u.length) (hv : ms_M ≤ v.length) :
    coin (th (u ++ v)) c ≤ up v c := by
  obtain ⟨y, e⟩ := cl (u ++ v) (by simp; /-> ⊢ n0 ≤ List.length u + List.length v -/ omega)
  --> y : ℝ;  e : th (u ++ v) = max (ms_lo (ctx ms_M (u ++ v))) (min (ms_hi (ctx ms_M (u ++ v))) y)
  have this (t) : coin t c = 1 / (1 + exp (2 * if c then t else -t)) := by
    cases c <;> simp [coin, two_mul, exp_add, exp_neg] <;> field
  rw [← up_eq hv u, this, up, ms_up, e]
  --> ⊢ 1 / (1 + rexp (2 * if c = true then max (ms_lo (ctx ms_M (u ++ v))) (min (ms_hi (ctx ms_M (u ++ v))) y) else -max (ms_lo (ctx ms_M (u ++ v))) (min (ms_hi (ctx ms_M (u ++ v))) y))) ≤ 1 / (1 + rexp (2 * if (c.toNat + 2 * ctx ms_M (u ++ v)) % 2 = 0 then -ms_hi ((c.toNat + 2 * ctx ms_M (u ++ v)) / 2) else ms_lo ((c.toNat + 2 * ctx ms_M (u ++ v)) / 2)))
  gcongr
  --> ⊢ (if … then … else …) ≤ if c = true then max (ms_lo (ctx ms_M (u ++ v))) (min (ms_hi (ctx ms_M (u ++ v))) y) else -max (ms_lo (ctx ms_M (u ++ v))) (min (ms_hi (ctx ms_M (u ++ v))) y)
  cases c <;> simp [Nat.add_mul_div_left, ok.ms_ranges _ (ctx_lt _)]

variable (S : Source p q H) (cl : Clipped th n0) (hD : ∀ᶠ j in .atTop, excess q H th j ≤ ms_D0 * x)
include S cl hD

theorem Source.le_pi : 0 ≤ x ∧ ∀ z ∈ words ms_M, q z ≤ (1 + x / 8) * ms_pi (enc z.reverse) := by
  obtain ⟨ν, N, le⟩ := S.near hD cl.coin_le
  --> ν : Word → ℝ;  N : Near q ν ms_M (ms_D0 * x)
  --> le : ∀ (w : Word), ν w ≤ q (List.take ms_M w) * after up ms_M w
  obtain ⟨M0, -, e0, -⟩ := ok.ms_sizes
  --> M0 : 0 < ms_M;  e0 : 0 < ms_e0
  have D0 := ok.ms_pos.2.1
  --> D0 : 0 < ms_D0
  have x0 := nonneg_of_mul_nonneg_right N.nonneg D0
  --> x0 : 0 ≤ x
  have lt {z} (h : z ∈ words ms_M) := ctx_eq (mem_words.1 h) [] ▸ ctx_lt _
  --> lt : ∀ {z : Word}, z ∈ words ms_M → enc (List.reverse z) < ms_N
  have pos {z} (h : z ∈ _) := (ok.ms_ranges _ (lt h)).2.2.2
  --> pos : ∀ {z : Word}, z ∈ words ms_M → 0 < ms_pi (enc (List.reverse z))
  obtain ⟨y, hy, mx⟩ := (words ms_M).exists_max_image (fun z => q z / ms_pi (enc z.reverse)) ⟨dec ms_M 0, by simp⟩
  --> y : Word;  hy : y ∈ words ms_M
  --> mx : ∀ x' ∈ words ms_M, q x' / ms_pi (enc (List.reverse x')) ≤ q y / ms_pi (enc (List.reverse y))
  have e := div_mul_cancel₀ (q y) (pos hy).ne'
  --> e : q y / ms_pi (enc (List.reverse y)) * ms_pi (enc (List.reverse y)) = q y
  generalize q y / _ = t at e mx
  --> t : ℝ;  e : t * ms_pi (enc (List.reverse y)) = q y
  --> mx : ∀ x' ∈ words ms_M, q x' / ms_pi (enc (List.reverse x')) ≤ t
  replace mx (z hz) := (div_le_iff₀ (pos hz)).1 (mx z hz)
  --> mx : ∀ z ∈ words ms_M, q z ≤ t * ms_pi (enc (List.reverse z))
  refine ⟨x0, fun z hz => (mx z hz).trans (mul_le_mul_of_nonneg_right (not_lt.1 fun h => ?_) (pos hz).le)⟩
  --> z : Word;  hz : z ∈ words ms_M;  h : 1 + x / 8 < t  ⊢ False
  have t0 : 0 < t := by linarith
  obtain ⟨a, b, -⟩ := ok.ms_mix _ (lt hy)
  --> a : (1 + ms_e0 / 2) * (ms_run 0 ms_M (enc (List.reverse y)) - (ms_mass - 9 / 8) * ms_run 1 ms_M (enc (List.reverse y))) ≤ ms_pi (enc (List.reverse y))
  --> b : ↑ms_M * ms_D0 / ms_e0 ≤ 9 / 64 * ms_run 1 ms_M (enc (List.reverse y))
  rw [mem_words] at hy
  --> hy : List.length y = ms_M
  have r (z hz) := run_le one_ne_zero M0 (z := z) hz y
  --> r : ∀ (z : Word), List.length z = ms_M → ms_run 1 (List.length y) (ctx ms_M (z ++ y)) ≤ ms_run 1 0 (enc (List.reverse z)) * after up ms_M (z ++ y)
  simp only [ctx_eq hy, hy, show ∀ x, ms_run 1 0 x = 1 from ms_run.eq_1 1 0, one_mul] at r
  --> r : ∀ (z : Word), List.length z = ms_M → ms_run 1 ms_M (enc (List.reverse y)) ≤ after up ms_M (z ++ y)
  generalize ms_run 1 _ _ = l at a b r
  --> l : ℝ;  a : (1 + ms_e0 / 2) * (… - (ms_mass - 9 / 8) * l) ≤ ms_pi (enc (List.reverse y))
  --> b : ↑ms_M * ms_D0 / ms_e0 ≤ 9 / 64 * l
  --> r : ∀ (z : Word), List.length z = ms_M → l ≤ after up ms_M (z ++ y)
  have s := sum_le_sum fun z hz => show ν (z ++ y) ≤ t * (ms_pi (enc ((z ++ y).take ms_M).reverse) * after up ms_M (z ++ y))
      + l * (q z - t * ms_pi (enc z.reverse)) by
    grw [le, List.take_left' (mem_words.1 hz)]; /-> hz : z ∈ words ms_M  ⊢ q z * after up ms_M (z ++ y) ≤ t * (ms_pi (enc (List.reverse z)) * after up ms_M (z ++ y)) + … -/ nlinarith only [mx z hz, r z (mem_words.1 hz)]
  --> s : ∑ i ∈ words ms_M, ν (i ++ y) ≤ ∑ i ∈ words ms_M, (t * (ms_pi (enc (List.take ms_M (i ++ y)).reverse) * after up ms_M (i ++ y)) + l * (q i - t * ms_pi (enc (List.reverse i))))
  simp only [sum_add_distrib, ← mul_sum, sum_sub_distrib, sum_run _ M0 hy, S.y.total, S.y_nil,
    sum_words_reverse _ fun z => ms_pi (enc z), sum_words_enc] at s
  --> s : ∑ i ∈ words ms_M, ν (i ++ y) ≤ t * ms_run 0 ms_M (enc (List.reverse y)) + l * (9 / 8 - t * ∑ i ∈ range (2 ^ ms_M), ms_pi i)
  have n := N.single S.y ms_M y e0
  --> n : q y ≤ (1 + ms_e0 / 2) * (∑ u ∈ words ms_M, ν (u ++ y) + ↑(ms_M + List.length y - ms_M) * (ms_D0 * x) / ms_e0)
  grw [s, hy, Nat.add_sub_cancel, ← e, ← a, mul_left_comm, mul_le_mul_iff_right₀ (by positivity), ms_mass, ms_N] at n
  --> n : t * (ms_run 0 ms_M (enc (List.reverse y)) - (∑ x ∈ range (2 ^ ms_M), ms_pi x - 9 / 8) * l) ≤ t * ms_run 0 ms_M (enc (List.reverse y)) + l * (9 / 8 - t * ∑ i ∈ range (2 ^ ms_M), ms_pi i) + ↑ms_M * (ms_D0 * x) / ms_e0
  have := mul_lt_mul_of_pos_right h (b.trans_lt' (by positivity))
  --> this : (1 + x / 8) * (9 / 64 * l) < t * (9 / 64 * l)
  exact this.not_ge (by linear_combination (n + x * b) / 8)

theorem Source.dominated : ∃ ν, Near q ν ms_n1 (ms_D0 * x) ∧ ∀ w, ν w ≤ (1 + x) * om w := by
  obtain ⟨M0, M1, -, e1, -⟩ := ok.ms_sizes
  --> M0 : 0 < ms_M;  M1 : ms_M ≤ ms_n1;  e1 : 0 < ms_e1
  obtain ⟨x0, pi⟩ := S.le_pi cl hD
  --> x0 : 0 ≤ x;  pi : ∀ z ∈ words ms_M, q z ≤ (1 + x / 8) * ms_pi (enc (List.reverse z))
  obtain ⟨ν, N, le⟩ := S.near hD cl.coin_le
  --> ν : Word → ℝ;  N : Near q ν ms_M (ms_D0 * x)
  --> le : ∀ (w : Word), ν w ≤ q (List.take ms_M w) * after up ms_M w
  refine (S.near hD fun u v c a b => cl.coin_le u v c a (M1.trans b)).imp fun _ h => ⟨h.1, fun w => ?_⟩
  --> h : Near q x✝ ms_n1 (ms_D0 * x) ∧ ∀ (w : Word), x✝ w ≤ q (List.take ms_n1 w) * after up ms_n1 w
  --> w : Word  ⊢ x✝ w ≤ (1 + x) * om w
  grw [h.2, ← le_om]
  --> ⊢ q (List.take ms_n1 w) * after up ms_n1 w ≤ (1 + x) * ((1 + ms_e1 / 2) * ms_pre (ms_M - (List.take ms_M w).length) (enc (List.take ms_M w).reverse) * after up ms_M w)
  rcases le_total w.length ms_M with l | l
  --> l : List.length w ≤ ms_M
  · have this (k) (w : Word) (h : w.length + k = ms_M) : q w ≤ (1 + x / 8) * ms_pre k (enc w.reverse) := by
      induction k generalizing w with
      --> h : List.length w + 0 = ms_M  ⊢ q w ≤ (1 + x / 8) * ms_pre 0 (enc (List.reverse w))
      | zero => rw [ms_pre]; /-> ⊢ q w ≤ (1 + x / 8) * if 0 = 0 then ms_pi (enc (List.reverse w)) else ms_pre (0 - 1) (2 * enc (List.reverse w)) + ms_pre (0 - 1) (1 + 2 * enc (List.reverse w)) -/ exact pi w (mem_words.2 h)
      --> ih : ∀ (w : Word), List.length w + k = ms_M → q w ≤ (1 + x / 8) * ms_pre k (enc (List.reverse w))
      --> h : List.length w + (k + 1) = ms_M  ⊢ q w ≤ (1 + x / 8) * ms_pre (k + 1) (enc (List.reverse w))
      | succ k ih => grw [← S.y.snoc, ms_pre, ih _ (by grind), ih _ (by grind)]; /-> ⊢ (1 + x / 8) * ms_pre k (enc (List.reverse (w ++ [false]))) + (1 + x / 8) * ms_pre k (enc (List.reverse (w ++ [true]))) ≤ (1 + x / 8) * if k + 1 = 0 then ms_pi (enc (List.reverse w)) else ms_pre (k + 1 - 1) (2 * enc (List.reverse w)) + ms_pre (k + 1 - 1) (1 + 2 * enc (List.reverse w)) -/ simp [enc, mul_add]
    have a := this _ w (Nat.add_sub_cancel' l)
    --> a : q w ≤ (1 + x / 8) * ms_pre (ms_M - List.length w) (enc (List.reverse w))
    have := nonneg_of_mul_nonneg_right ((S.y.1 w).trans a) (by positivity)
    --> this : 0 ≤ ms_pre (ms_M - List.length w) (enc (List.reverse w))
    simp only [List.take_of_length_le, after_short, l, l.trans M1]
    --> ⊢ q w * 1 ≤ (1 + x) * ((1 + ms_e1 / 2) * ms_pre (ms_M - List.length w) (enc (List.reverse w)) * 1)
    grw [a, ← e1]; /-> ⊢ (1 + x / 8) * … * 1 ≤ (1 + x) * ((1 + 0 / 2) * ms_pre (ms_M - List.length w) (enc (List.reverse w)) * 1) -/ nlinarith
  --> l : ms_M ≤ List.length w
  obtain ⟨z, y, hz, rfl⟩ : ∃ z y : Word, z.length = ms_M ∧ z ++ y = w := ⟨_, _, List.length_take_of_le l, w.take_append_drop _⟩
  --> ⊢ q (List.take ms_n1 (z ++ y)) * after up ms_n1 (z ++ y) ≤ (1 + x) * ((1 + ms_e1 / 2) * ms_pre (ms_M - (List.take ms_M (z ++ y)).length) (enc (List.take ms_M (z ++ y)).reverse) * after up ms_M (z ++ y))
  rw [List.take_left' hz, hz, Nat.sub_self, ms_pre, if_pos rfl]
  --> ⊢ … ≤ (1 + x) * ((1 + ms_e1 / 2) * ms_pi (enc (List.reverse z)) * after up ms_M (z ++ y))
  have base (y : Word) (l : (z ++ y).length ≤ ms_n1) : q ((z ++ y).take ms_n1) * after up ms_n1 (z ++ y) ≤
      (1 + x) * ((1 + ms_e1 / 2) * ms_pi (enc z.reverse) * after up ms_M (z ++ y)) := by
    have a := (ok.ms_mix _ (ctx_lt (z ++ y))).2.2 y.length (by simp at l; /-> l : List.length z + List.length y ≤ ms_n1  ⊢ List.length y < ms_n1 - ms_M + 1 -/ omega)
    --> a : ↑(List.length y) * ms_D0 / ms_e1 ≤ 7 / 8 * ms_run 2 (List.length y) (ctx ms_M (z ++ y))
    have := after_pos ms_M (z ++ y)
    --> this : 0 < after up ms_M (z ++ y)
    grw [run_le two_ne_zero M0 hz, ms_run, if_pos rfl, if_neg (by simp)] at a
    --> a : ↑(List.length y) * ms_D0 / ms_e1 ≤ 7 / 8 * (ms_pi (enc (List.reverse z)) * after up ms_M (z ++ y))
    grw [after_short l, List.take_of_length_le l, N.single S.y 0 _ e1, words_zero, sum_singleton, List.nil_append, le,
      List.take_left' hz, pi z (mem_words.2 hz)]
    --> ⊢ (1 + ms_e1 / 2) * ((1 + x / 8) * ms_pi (enc (List.reverse z)) * after up ms_M (z ++ y) + ↑(0 + List.length (z ++ y) - ms_M) * (ms_D0 * x) / ms_e1) * 1 ≤ …
    simp [hz]; /-> ⊢ (1 + ms_e1 / 2) * (… + ↑(List.length y) * (ms_D0 * x) / ms_e1) ≤ … -/ linear_combination (1 + ms_e1 / 2) * x * a
  clear l
  induction y using List.reverseRecOn with
  --> ⊢ q (List.take ms_n1 (z ++ [])) * after up ms_n1 (z ++ []) ≤ (1 + x) * (… * after up ms_M (z ++ []))
  | nil => exact base _ (by simpa [hz])
  | append_singleton y c ih =>
    --> y : List Bool;  c : Bool
    --> ih : q (List.take ms_n1 (z ++ y)) * after up ms_n1 (z ++ y) ≤ (1 + x) * ((1 + ms_e1 / 2) * ms_pi (enc (List.reverse z)) * after up ms_M (z ++ y))
    --> ⊢ q (List.take ms_n1 (z ++ (y ++ [c]))) * after up ms_n1 (z ++ (y ++ [c])) ≤ (1 + x) * (… * after up ms_M (z ++ (y ++ [c])))
    rcases lt_or_ge (z ++ y).length ms_n1 with l | l; /-> l : List.length (z ++ y) < ms_n1 -/ exact base _ (by simp at l ⊢; /-> l : List.length z + y.length < ms_n1  ⊢ List.length z + (y.length + 1) ≤ ms_n1 -/ omega)
    --> l : ms_n1 ≤ List.length (z ++ y)
    have : 0 < up (z ++ y) c := up_pos _
    rw [← List.append_assoc, after_snoc l, after_snoc (M1.trans l), List.take_append_of_le_length l]
    --> ⊢ q (List.take ms_n1 (z ++ y)) * (after up ms_n1 (z ++ y) * up (z ++ y) c) ≤ (1 + x) * (… * (after up ms_M (z ++ y) * up (z ++ y) c))
    linear_combination up (z ++ y) c * ih

end
end Master
end

section -- Env.L2
/-! The sum of `phi ^ 2` over the words of one length. -/

namespace Env
open Finset Base Numerics
variable {j : ℕ} [ok : Decay.Ok]

theorem sum_both (h : env_J ≤ j) : ∑ u ∈ range (2 ^ (4 + j + env_ends)), (both 0 4 0 env_ends j u : ℝ) ≤ 65536 * env_rho 0 ^ j * env_mass := by
  rw [show range _ = below (env_ends + j + 4) 0 by simp [below]; ring_nf, sum_below_add, show below 4 0 = range 16 from rfl, env_mass, mul_sum]
  --> ⊢ ∑ w ∈ range 16, ∑ u ∈ below (env_ends + j) w, ↑(both 0 4 0 env_ends j u) ≤ ∑ i ∈ range 16, 65536 * ↑(env_rho 0) ^ j * ∑ k ∈ range 32, if k % 8 / 4 = 0 then ↑(env_start (16 + i) k) * ∑ m ∈ range 32, if m % 8 / 4 = 1 then ↑(env_start (16 + i) m) * ↑(env_V env_J (env_node i k) (env_node i m)) else 0 else 0
  refine sum_le_sum fun v _ => ?_
  --> v : ℕ;  x✝ : v ∈ range 16
  --> ⊢ ∑ u ∈ below (env_ends + j) v, ↑(both 0 4 0 env_ends j u) ≤ 65536 * ↑(env_rho 0) ^ j * ∑ k ∈ range 32, if k % 8 / 4 = 0 then ↑(env_start (16 + v) k) * ∑ m ∈ range 32, if m % 8 / 4 = 1 then ↑(env_start (16 + v) m) * ↑(env_V env_J (env_node v k) (env_node v m)) else 0 else 0
  rw [sum_congr rfl fun u hu => by rw [both, mem_below.1 hu, sum_range_one, side_eq (m := 32) (by simp) le_rfl, side_eq (m := 32) (by simp) le_rfl]]
  --> ⊢ ∑ u ∈ below (env_ends + j) v, ↑((∑ k ∈ range 32, if k % 8 / 4 = 0 then vec 4 0 v k * paths 0 env_ends u j (stOf k) else 0) * ∑ k ∈ range 32, if k % 8 / 4 = 0 + 1 then vec 4 0 v k * paths 0 env_ends u j (stOf k) else 0) ≤ …
  simp only [← sum_filter, Nat.cast_mul, Nat.cast_sum, sum_mul]
  simp only [mul_sum, sum_comm (s := below ..)]
  --> ⊢ ∑ x ∈ range 32 with x % 8 / 4 = 0, ∑ y ∈ range 32 with y % 8 / 4 = 0 + 1, ∑ x_1 ∈ below (env_ends + j) v, ↑(vec 4 0 v x) * ↑(paths 0 env_ends x_1 j (stOf x)) * (↑(vec 4 0 v y) * ↑(paths 0 env_ends x_1 j (stOf y))) ≤ ∑ x ∈ range 32 with x % 8 / 4 = 0, ∑ i ∈ range 32 with i % 8 / 4 = 1, 65536 * ↑(env_rho 0) ^ j * (↑(env_start (16 + v) x) * (↑(env_start (16 + v) i) * ↑(env_V env_J (env_node v x) (env_node v i))))
  refine sum_le_sum fun k hk => sum_le_sum fun m hm => ?_
  --> k : ℕ;  hk : k ∈ {a ∈ range 32 | a % 8 / 4 = 0};  m : ℕ;  hm : m ∈ {a ∈ range 32 | a % 8 / 4 = 0 + 1}
  --> ⊢ ∑ x ∈ below (env_ends + j) v, ↑(vec 4 0 v k) * ↑(paths 0 env_ends x j (stOf k)) * (↑(vec 4 0 v m) * ↑(paths 0 env_ends x j (stOf m))) ≤ 65536 * ↑(env_rho 0) ^ j * (↑(env_start (16 + v) k) * (↑(env_start (16 + v) m) * ↑(env_V env_J (env_node v k) (env_node v m))))
  rw [mem_filter, mem_range] at hk hm
  --> hk : k < 32 ∧ k % 8 / 4 = 0;  hm : m < 32 ∧ m % 8 / 4 = 0 + 1
  have s (k) : vec 4 0 v k ≤ env_start (16 + v) k := by rw [vec]; /-> ⊢ (if Slot 4 k then env_start (2 ^ 4 + v) k else 0) ≤ env_start (16 + v) k -/ split <;> simp
  have n (k) (l : k < 32) : env_node v k = node v (stOf k) := state_eq (by omega)
  have p := Pair.sum_paths (j := j) ⟨valid_stOf, valid_stOf, (cls_stOf.trans hk.2).le, cls_stOf.trans hm.2⟩ v
  --> p : ∑ u ∈ below (env_ends + j) v, paths 0 env_ends u j (stOf k) * paths 0 env_ends u j (stOf m) ≤ 65536 * env_rho 0 ^ j * env_V j (node v (stOf k)) (node v (stOf m))
  rw [show env_V j = env_V env_J by unfold env_V; rw [min_eq_right h, min_self], ← n k hk.1, ← n m hm.1] at p
  --> p : … ≤ 65536 * env_rho 0 ^ j * env_V env_J (env_node v k) (env_node v m)
  replace p := Nat.cast_le (α := ℝ).2 p
  --> p : ↑(∑ u ∈ below (env_ends + j) v, …) ≤ ↑(65536 * env_rho 0 ^ j * …)
  simp only [Nat.cast_mul, Nat.cast_sum] at p
  --> p : ∑ x ∈ below (env_ends + j) v, ↑(paths 0 env_ends x j (stOf k)) * ↑(paths 0 env_ends x j (stOf m)) ≤ ↑65536 * ↑(env_rho 0 ^ j) * ↑(env_V env_J (env_node v k) (env_node v m))
  grw [sum_congr rfl fun _ _ => mul_mul_mul_comm .., ← mul_sum, p, s, s]; push_cast; /-> ⊢ ↑(env_start (16 + v) k) * ↑(env_start (16 + v) m) * (65536 * ↑(env_rho 0) ^ j * …) ≤ 65536 * ↑(env_rho 0) ^ j * (↑(env_start (16 + v) k) * (↑(env_start (16 + v) m) * ↑(env_V env_J (env_node v k) (env_node v m)))) -/ linarith

theorem sum_phi_sq {n} (h : 4 + env_ends + env_J ≤ n) : ∑ w ∈ words n, phi w ^ 2 ≤ env_C * env_growth ^ n := by
  obtain ⟨j, rfl⟩ : ∃ j, n = 4 + j + env_ends := ⟨n - 4 - env_ends, by omega⟩
  --> ⊢ ∑ w ∈ words (4 + j + env_ends), phi w ^ 2 ≤ env_C * env_growth ^ (4 + j + env_ends)
  have k (u) : (envel 0 4 j env_ends u * envel 1 4 j env_ends u : ℕ) ≤ (both 0 4 0 env_ends j u / 256 ^ j : ℝ) := by
    grw [mul_le_both le_rfl, ← both_le (i := 0) two_pos]; /-> ⊢ ↑(both 0 4 j env_ends 0 u) ≤ ↑((16 ^ (2 - 0)) ^ j * both 0 4 (0 + j) env_ends 0 u) / 256 ^ j -/ simp
  grw [sum_words_dec, sum_le_sum fun u hu => phi_sq_le le_rfl ok.env_decays.1 le_rfl (mem_range.1 hu), ← mul_sum,
    sum_le_sum fun u _ => k u, ← sum_div, sum_both (by omega), env_C, add_right_comm 4 j, pow_add env_growth _ j, env_growth]
  --> ⊢ 2 * (0.875 ^ (4 + env_ends + 1) / 2 ^ 68 / 192 ^ j) ^ 2 * (65536 * ↑(env_rho 0) ^ j * env_mass / 256 ^ j) ≤ 131072 * (0.875 ^ (4 + env_ends + 1) / 2 ^ 68) ^ 2 * env_mass / (↑(env_rho 0) / 9437184) ^ (4 + env_ends) * ((↑(env_rho 0) / 9437184) ^ (4 + env_ends) * (↑(env_rho 0) / 9437184) ^ j)
  have := ok.env_sizes.2.2.2.2.1
  --> this : 0 < env_rho 0
  rw [div_pow _ _ j, show (9437184 : ℝ) ^ j = 192 ^ j * 192 ^ j * 256 ^ j by norm_num [← mul_pow]]
  --> ⊢ … ≤ … * (… * (↑(env_rho 0) ^ j / (192 ^ j * 192 ^ j * 256 ^ j)))
  field_simp; /-> ⊢ 2 * 65536 * env_mass ≤ env_mass * 131072 -/ linarith

theorem phiL2 : Master.PhiL2 ms_len :=
  Master.phiL2 (by have := ok.env_sizes.2.2.2.2.1; rw [env_growth]; /-> this : 0 < env_rho 0  ⊢ 0 < ↑(env_rho 0) / 9437184 -/ positivity)
    (fun _ h => sum_phi_sq (ok.env_decays.2.1.trans h)) ok.env_decays.2.2

end Env
end

section -- Lin.Earlier
/-- What `T[:i]` means in entry `e` of a recursive table (docs/FRAG.md). Use `simp only [↓earlier]`. -/
@[simp↓] theorem Numerics.earlier (e i x y : ℕ) :
    (if e <= i ∧ e / 2 <= i ∧ e / 2 <= e / 1 ∧ e / 4 <= i ∧ e / 4 <= e / 1 ∧ e / 4 <= e / 2 ∧ e / 8 <= i ∧ e / 8 <= e / 1 ∧ e / 8 <= e / 2 ∧ e / 8 <= e / 4 ∧ e / 16 <= i ∧ e / 16 <= e / 1 ∧ e / 16 <= e / 2 ∧ e / 16 <= e / 4 ∧ e / 16 <= e / 8 then (if (0 : ℕ) = 1 then x else 0) else y) = if i < e then y else 0 := by
  split_ifs <;> first | rfl | contradiction | omega
end

section -- Prob.Lets
/-! `name_lets Core [A : Args] := f A.n (limb A.w 0) with block`
makes every local `x` of the numerics function `f` a definition `Core.x`, with the variables that it needs as parameters.
The locals of an inner function `g` become `Core.g.x`. The tuner's are removed, and `T[:i]` becomes `early T e i`. The local after an `as_1` gets its value.
`Core.def` unfolds `f` in these names, and `Core.T.def` a recursive inner table. Use `rw [Core.x]` for the rest.
Binders, arguments and `with` (locals that remain parameters of the later ones) are optional. -/

namespace Prob

def early (T : ℕ → ℕ) (e i : ℕ) : ℕ :=
  if e ≤ i ∧ e / 2 ≤ i ∧ e / 2 ≤ e / 1 ∧ e / 4 ≤ i ∧ e / 4 ≤ e / 1 ∧ e / 4 ≤ e / 2 ∧ e / 8 ≤ i ∧ e / 8 ≤ e / 1 ∧ e / 8 ≤ e / 2 ∧
    e / 8 ≤ e / 4 ∧ e / 16 ≤ i ∧ e / 16 ≤ e / 1 ∧ e / 16 ≤ e / 2 ∧ e / 16 ≤ e / 4 ∧ e / 16 ≤ e / 8 then 0 else T i

theorem early_def (T e i) : early T e i = if i < e then T i else 0 := Numerics.earlier e i 0 _

@[simp] theorem early_eq {T e i} (h : i < e) : early T e i = T i := (early_def ..).trans (if_pos h)

open Lean Meta Elab

def foldEarly (e : Expr) : Expr := e.replace fun e => do
  let mkApp5 (.const ``ite _) _ (mkApp2 (.const ``And _) (mkApp4 _ _ _ x i) c) _ _ (.app T _) := e | none
  guard (c.find? fun d => d.isAppOfArity ``HDiv.hDiv 6 && d.appArg!.nat? == some 1).isSome
  return mkApp3 (mkConst ``early) T x i

def needed (e : Expr) : MetaM (Array Expr) := do
  return (← sortFVarIds (← (collectFVars {} e).addDependencies).fvarIds).map mkFVar

def define (name : Name) (v : Expr) : MetaM Expr := do
  let xs ← needed v
  let value ← mkLambdaFVars xs v
  addDecl <| .defnDecl { name, value, levelParams := [], type := ← inferType value, safety := .safe,
                         hints := .regular (max 10000 (getMaxHeight (← getEnv) value + 1)) }
  modifyEnv (addNoncomputable · name)
  enableRealizationsForConst name
  return mkAppN (mkConst name) xs

def unfoldProof (f : Expr) : MetaM Expr := do
  let some eqn ← getUnfoldEqnFor? f.getAppFn.constName! true | throwError "name_lets: cannot unfold {f}"
  return mkAppN (mkConst eqn) f.getAppArgs

/-- How many leading arguments all uses of `c` have in common. -/
def commonArgs (c : Name) (e : Expr) : MetaM Nat := do
  let r ← IO.mkRef #[]
  forEachExpr e fun x => do if x.isAppOf c then r.modify (·.push x.getAppNumArgs)
  let r ← r.get
  return ((List.range' 1 999).takeWhile (r.count · == 1)).length

mutual

partial def nameLets (root top : Name) (keep : Array Name) (tables : Array (Name × Nat)) (pre : Name) (e : Expr) : MetaM Expr := do
  let go := nameLets root top keep tables
  let next (c : Expr) (b : Expr → Expr) : MetaM Expr := do
    let x := c.getAppFn.constName!.componentsRev.head!
    if !keep.contains x then return ← go pre (b c)
    withLocalDeclD x (← inferType c) fun y => return (← go pre (b y)).replaceFVar y c
  let ready (x : Expr) := !x.hasLooseBVars && tables.any fun (c, k) => x.isAppOfArity c k
  if let some f := e.find? fun x => ready x && x.getAppArgs.all (·.find? ready |>.isNone) then
    let name := f.getAppFn.constName!.replacePrefix root top
    unless (← getEnv).contains name do nameBody root top keep name f (← define name f)
    return ← next (mkAppN (mkConst name) (← needed f)) fun c => e.replace fun x => if x == f then c else none
  match e with
  | .mdata _ e => go pre e
  | .lam .. => lambdaTelescope e fun xs b => do mkLambdaFVars xs (← go pre b)
  | .letE x _ v b _ =>
    if x.toString.startsWith "as_" then go pre (b.letBody!.instantiateBetaRevRange 0 2 #[v, v])
    else if x.toString.contains '_' then go pre (b.instantiateBetaRevRange 0 1 #[foldEarly (← go pre v)])
    else next (← define (pre ++ x) (← go (pre ++ x) v)) b.instantiate1
  | _ => return e

partial def nameBody (root top : Name) (keep : Array Name) (pre : Name) (f c : Expr) : MetaM Unit := do
  let p ← unfoldProof f
  forallTelescope (← inferType p) fun ys t => do
    let body := t.appArg!.replace fun e => if e == f then c else none
    let tables ← (body.getUsedConstants.filter fun c => root.isPrefixOf c.getPrefix && !c.isInternal).mapM fun c =>
      return (c, min (← commonArgs c body) (← commonArgs c (← inferType (← unfoldProof (mkConst c)))))
    let body ← nameLets root top keep tables pre body
    let xs := (← needed f) ++ ys
    addDecl <| .thmDecl { name := pre ++ `def, levelParams := [], value := ← mkLambdaFVars xs (mkAppN p ys),
                          type := ← mkForallFVars xs (← mkEq (mkAppN c ys) body) }

end

syntax keptLets := " with " (colGt ident)+

elab "name_lets " pre:ident bs:bracketedBinder* " := " f:term keep:(keptLets)? : command =>
  Command.runTermElabM fun _ => Term.elabBinders bs fun _ => do
    let f ← Term.elabTermAndSynthesize f none
    let top := (← getCurrNamespace) ++ pre.getId
    nameBody f.getAppFn.constName! top (keep.elim #[] (·.raw[1].getArgs.map (·.getId))) top f f

-- Left out here: 178 repetitive declarations (Simple, Then, const, …, covers).
end Prob
namespace Prob
open Chance Finset Real
variable {N M : Draw → ℕ} {K L : ℕ → Draw → ℕ} {X Y a b c : ℝ} {j m n : ℕ}

/-- `N` is a hit with probability at least `X / a`. -/
def Rate (X a : ℝ) (N : Draw → ℕ) : Prop := ∃ p ≥ 0, PG (N · ≠ 0) p ∧ X ≤ a * p

namespace Covers

theorem append (h : Covers X 0 m K) (h' : Covers Y 0 n L) :
    Covers (X + Y) 0 (m + n) fun u d => if u < m then K u d else L (u - m) d :=
  let ⟨_, p, a, b⟩ := h'; h.ite (of_prob p (by simpa using a) (by simpa using b) rfl)

theorem extend (h : Covers X 0 m K) (l : m ≤ n) : Covers X 0 n K := by simpa using h.ite (L := K) (zero l)

theorem rate (h : Covers X 0 n K) (i : ∀ k, Indep (randint · j n) (K k) := by indep) : Rate X n (Then (randint · j n) K) := by
  refine ⟨max (X / n) 0, by simp, max_rec' _ (h.prob i) (.zero le_rfl), ?_⟩
  --> ⊢ X ≤ ↑n * max (X / ↑n) 0
  obtain ⟨-, p, -, s⟩ := h
  --> p : ℕ → ℝ;  s : X ≤ ∑ u ∈ Ico 0 n, p u
  grw [← le_max_left]
  --> ⊢ X ≤ ↑n * (X / ↑n)
  by_cases z : n = 0 <;> simp_all [field]

theorem step (h : Covers X 0 n K) : Rate X n fun d => K (randint d 0 n) (part d 0) :=
  let ⟨l, p, a, b⟩ := h; rate (K := fun u d => K u (part d 0)) ⟨l, p, fun u hu => (a u hu).part 0, b⟩

end Covers

theorem PG.rand_lt (j) (h : a ≤ 1) (hn : n ≠ 0) : PG (randint · j n < n * a) a :=
  (PG.rand_mem j (s := range ⌈n * a⌉₊) (n := n) (range_mono (by grw [h]; simp))).mono (by simp [Nat.lt_ceil])
    (by grw [card_range, ← Nat.le_ceil]; /-> ⊢ a ≤ ↑n * a / ↑n -/ simp [hn])

namespace Rate

theorem zero (h : X ≤ 0) : Rate X a N := ⟨0, le_rfl, .zero le_rfl, by simpa⟩

theorem one (h : X ≤ a) : Rate X a fun _ => 1 := ⟨1, zero_le_one, .of_all (by simp) le_rfl, by simpa⟩

theorem scale (h : Rate X a N) (c) (hY : Y ≤ c * X) (hb : c * a ≤ b) (hc : 0 ≤ c := by positivity) : Rate Y b N :=
  let ⟨p, z, h, l⟩ := h; ⟨p, z, h, by grw [hY, l, ← hb, mul_assoc]⟩

theorem le (h : Rate X a N) (hY : Y ≤ X) (hb : a ≤ b) : Rate Y b N := h.scale 1 (by simpa) (by simpa)

theorem congr (h : Rate X a N) (e : ∀ d, N d = M d) : Rate X a M := funext e ▸ h

theorem bound (h : Rate X a N) (ha : 0 ≤ a) : X ≤ a :=
  let ⟨_, _, h, l⟩ := h; l.trans (mul_le_of_le_one_right ha (EG.ge h (by simp)))

protected theorem part (h : Rate X a N) (i) : Rate X a fun d => N (part d i) := let ⟨p, z, h, l⟩ := h; ⟨p, z, h.part i, l⟩

theorem covers (h : Rate X n N) : Covers X 0 n fun _ => N := let ⟨_, _, h, l⟩ := h; (Covers.const h n).le l

/-- `C` holds the cumulative sums of the weights `w`. -/
theorem pick {X : ℕ → ℝ} {C w : ℕ → ℕ} (hC : ∀ k, C k = ∑ i ∈ range k, w i) (hc : 0 ≤ c) (h : ∀ k < n, Rate (X k) (c * w k) (K k))
    (i : ∀ k, Indep (randint · j (C n)) (K k) := by indep) :
    Rate (∑ k ∈ range n, X k) (c * C n) fun d => K (∑ k ∈ range n, min 1 (randint d j (C n) + 1 - C (k + 1))) d := by
  choose! p z h l using h
  --> p : ℕ → ℝ;  z : ∀ k < n, p k ≥ 0;  h : ∀ k < n, PG (fun x => K k x ≠ 0) (p k)
  --> l : ∀ k < n, X k ≤ c * ↑(w k) * p k
  have mono : Monotone C := fun _ _ _ => by rw [hC, hC]; /-> x✝ : x✝² ≤ x✝¹  ⊢ ∑ i ∈ range x✝², w i ≤ ∑ i ∈ range x✝¹, w i -/ gcongr
  have k (m) (hm : m ≤ n) : Covers (∑ k ∈ range m, w k * p k) 0 (C m) fun u => K (∑ k ∈ range n, min 1 (u + 1 - C (k + 1))) := by
    induction m with | zero => exact .zero | succ m ih =>
    --> ih : m ≤ n → Covers (∑ k ∈ range m, ↑(w k) * p k) 0 (C m) fun u => K (∑ k ∈ range n, min 1 (u + 1 - C (k + 1)))
    --> hm : m + 1 ≤ n
    --> ⊢ Covers (∑ k ∈ range (m + 1), ↑(w k) * p k) 0 (C (m + 1)) fun u => K (∑ k ∈ range n, min 1 (u + 1 - C (k + 1)))
    refine ((ih (by omega)).ite (.const (h m hm) (w m) (by simp [hC, sum_range_succ]))).mono (fun u _ a d => ?_) (sum_range_succ ..).le
    --> u : ℕ;  x✝ : 0 ≤ u;  a : u < C (m + 1);  d : Draw
    --> ⊢ (if u < C m then K … d else K m d) ≠ 0 → K (∑ k ∈ range n, min 1 (u + 1 - C (k + 1))) d ≠ 0
    split; /-> h✝ : u < C m  ⊢ K (∑ k ∈ range n, min 1 (u + 1 - C (k + 1))) d ≠ 0 → K (∑ k ∈ range n, min 1 (u + 1 - C (k + 1))) d ≠ 0 -/ exact id
    --> h✝ : ¬u < C m  ⊢ K m d ≠ 0 → K (∑ k ∈ range n, min 1 (u + 1 - C (k + 1))) d ≠ 0
    rw [sum_congr rfl (g := (if · ∈ range m then 1 else 0)) fun k _ => by
      --> k : ℕ;  x✝ : k ∈ range n  ⊢ min 1 (u + 1 - C (k + 1)) = if k ∈ range m then 1 else 0
      have := @mono (k + 1) m; have := @mono (m + 1) (k + 1); simp only [mem_range]; split <;> omega, sum_ite_mem]
    --> ⊢ K m d ≠ 0 → K (∑ i ∈ range n ∩ range m, 1) d ≠ 0
    simp [Nat.le_of_lt hm]
  exact ((k n le_rfl).rate fun _ => i _).scale c (by rw [mul_sum]; gcongr with k hk; grw [l k (mem_range.1 hk), mul_assoc]) le_rfl

theorem coin (h : Rate X a N) (a0 : 0 ≤ a) (a1 : a ≤ 1) (j n) (hn : n ≠ 0) :
    Hits X fun d => if randint d j n < n * a then N (part d j) else 0 :=
  let ⟨_, z, h, l⟩ := h; .of_prob (((PG.rand_lt j a1 hn).and (h.part j) z).mono (by simp) l)

end Rate

theorem exp_chord (h0 : 0 ≤ a) (h1 : a ≤ 1) : exp (-(a * X)) ≤ a * exp (-X) + (1 - a) := by
  simpa using convexOn_exp.2 (Set.mem_univ (-X)) (Set.mem_univ 0) h0 (sub_nonneg.2 h1) (by simp)

/-- Repeat a test until it passes. -/
theorem Hits.again (h : Hits X N) (t : PL (M · = 0) (exp (-X))) :
    Hits X fun d => if M (part d 0) = 0 then 0 else 1 + N (part d 1) := (le_total X 0).elim zero fun hX z h0 h1 => by
  --> ⊢ EL (fun d => wt z ((fun d => if M (part d 0) = 0 then 0 else 1 + N (part d 1)) d)) (rexp (-((1 - z) * X)))
  have e : exp (-((1 - z) * X)) ≤ 1 := by simp; /-> ⊢ 0 ≤ (1 - z) * X -/ nlinarith
  refine (((EL.sub (t.part 0) 1).mul (((h.part 1 z h0 h1).const_mul h0).sub 1) (by simp)
    (fun d => by grw [wt_anti h0 h1 (Nat.zero_le _)]; simpa) (by nlinarith)).sub 1).mono (fun d => ?_) ?_
  --> d : Draw
  --> ⊢ … ≤ 1 - (1 - ind ((fun d => M (part d 0) = 0) d)) * (1 - z * wt z ((fun d => N (part d 1)) d))
  · beta_reduce; split <;> simp [*, wt, pow_add]; /-> h✝ : ¬M (part d 0) = 0  ⊢ (if 1 + N (part d 1) < 1000000 then z * z ^ N (part d 1) else 0) ≤ if N (part d 1) < 1000000 then z * z ^ N (part d 1) else 0 -/ split_ifs <;> first | omega | positivity | rfl
  --> ⊢ 1 - (1 - rexp (-X)) * (1 - z * rexp (-((1 - z) * X))) ≤ rexp (-((1 - z) * X))
  · have : exp (-((1 - z) * X)) * exp (-(z * X)) = exp (-X) := by rw [← exp_add]; /-> ⊢ rexp (-((1 - z) * X) + -(z * X)) = rexp (-X) -/ ring_nf
    linear_combination exp (-((1 - z) * X)) * exp_chord (X := X) h0 h1 - this

end Prob
end

section -- Truth.Names
namespace Truth
open Numerics

class Args where (n w0 w1 w2 w3 boost : ℕ)

name_lets Core [A : Args] := tr_core A.n A.w0 A.w1 A.w2 A.w3 A.boost with block

end Truth
end

section -- Truth.Betting
/-! The sequential test `play`. -/

namespace Truth.Betting
open Numerics Prob Chance Real Finset

theorem simple_early {f : Draw → ℕ → ℕ} {e} (h : ∀ i < e, Simple (f · i)) : Simple fun d => early (f d) e := by
  induction e with
  --> h : ∀ i < 0, Simple fun x => f x i  ⊢ Simple fun d => early (f d) 0
  | zero => simpa [funext (early_def _ _)] using Simple.const _
  | succ e ih =>
    --> ih : (∀ i < e, Simple fun x => f x i) → Simple fun d => early (f d) e
    --> h : ∀ i < e + 1, Simple fun x => f x i  ⊢ Simple fun d => early (f d) (e + 1)
    convert (ih fun i _ => h i (by omega)).map₂ (h e (by omega)) fun g x i => if i = e then x else g i
    --> x✝¹ : Draw  ⊢ early (f x✝¹) (e + 1) x✝ = if x✝ = e then f x✝¹ e else early (f x✝¹) e x✝
    grind [early_def]

theorem div_succ (a : ℕ) {b : ℕ} (h : b ≠ 0) : (a : ℝ) ≤ b * ((a / b : ℕ) + 1) := mod_cast (Nat.lt_mul_div_succ a (by omega)).le

theorem le_ceil {x : ℝ} {a : ℕ} (h) (l : x ≤ a) : x ≤ tr_ceil x a h := by
  fun_induction tr_ceil with
  --> l : x ≤ ↑a✝  ⊢ x ≤ ↑a✝
  | case1 => exact l
  --> h✝ : ¬h = 0
  --> ih : x ≤ ↑(if h_1 : x + 123e-6 < ↑(a - h) then a - h else a) → x ≤ ↑(tr_ceil x (if h_1 : x + 123e-6 < ↑(a - h) then a - h else a) (h / 2))
  --> ⊢ x ≤ ↑(tr_ceil x (if x + 123e-6 < ↑(a - h) then a - h else a) (h / 2))
  | case2 a h _ ih => exact ih (by split <;> linarith)

theorem fix_le {x : ℝ} (p : 0 ≤ x) : tr_fix x ≤ x := by
  have {x : ℝ} {v i h : ℕ} (l : v ≤ x) : tr_floor x v i h ≤ x := by fun_induction tr_floor <;> grind
  rw [tr_fix]; /-> ⊢ ↑(tr_floor (0.999999123 * x) 0 0 2048) ≤ x -/ exact (this (by norm_num; linarith)).trans (by linarith)

theorem spread_spec {l x : ℕ} {r : ℝ} (c) (hl : l ≤ 700) (hx : x ≤ 4194304) (r0 : 0 ≤ r) (r1 : r ≤ 1) :
    exp (-(r * l * (x - (c : ℕ)) + r ^ 2 * tr_spread l c x) / 2 ^ 32) ≤ 1 - r * l * (x - c) / 2 ^ 32 := by
  have u : l * (x - c) < 4294967296 := by grw [hl, hx, Nat.sub_le]; /-> ⊢ 700 * 4194304 < 4294967296 -/ norm_num
  have e : ((x - c + (c - x) : ℕ) : ℝ) ^ 2 = (x - c) ^ 2 ∧ r * (x - c) ≤ (x - c : ℕ) := by
    rcases le_total x c with h | h <;> simp [h] <;> rify at h
    --> h : ↑x ≤ ↑c  ⊢ (↑c - ↑x) ^ 2 = (↑x - ↑c) ^ 2 ∧ r * (↑x - ↑c) ≤ 0
    exacts [⟨by ring, by nlinarith⟩, by nlinarith]
  simp only [tr_spread]
  --> ⊢ rexp (-(r * ↑l * (↑x - ↑c) + r ^ 2 * ↑(l * (x - c + (c - x)) * (l * (x - c + (c - x))) / (2 * (4294967296 - l * (x - c))) + 1)) / 2 ^ 32) ≤ 1 - r * ↑l * (↑x - ↑c) / 2 ^ 32
  generalize hm : 4294967296 - _ = m
  --> m : ℕ;  hm : 4294967296 - l * (x - c) = m
  --> ⊢ rexp (-(r * ↑l * (↑x - ↑c) + r ^ 2 * ↑(… / (2 * m) + 1)) / 2 ^ 32) ≤ 1 - r * ↑l * (↑x - ↑c) / 2 ^ 32
  generalize x - c + (c - x) = y at *
  --> y : ℕ;  e : ↑y ^ 2 = (↑x - ↑c) ^ 2 ∧ r * (↑x - ↑c) ≤ ↑(x - c)
  --> ⊢ rexp (-(r * ↑l * (↑x - ↑c) + r ^ 2 * ↑(l * y * (l * y) / (2 * m) + 1)) / 2 ^ 32) ≤ 1 - r * ↑l * (↑x - ↑c) / 2 ^ 32
  have s := div_succ (l * y * (l * y)) (b := 2 * m) (by omega)
  --> s : ↑(l * y * (l * y)) ≤ ↑(2 * m) * (↑(l * y * (l * y) / (2 * m)) + 1)
  have m0 : 0 < m := by omega
  replace hm : (m : ℝ) + l * (x - c : ℕ) = 2 ^ 32 := by norm_cast; /-> ⊢ m + l * (x - c) = 2 ^ 32 -/ omega
  generalize l * y * (l * y) / (2 * m) = q, x - c = z at *
  --> q z : ℕ;  u : l * z < 4294967296;  e : ↑y ^ 2 = (↑x - ↑c) ^ 2 ∧ r * (↑x - ↑c) ≤ ↑z
  --> s : ↑(l * y * (l * y)) ≤ ↑(2 * m) * (↑q + 1);  hm : ↑m + ↑l * ↑z = 2 ^ 32
  --> ⊢ rexp (-(r * ↑l * (↑x - ↑c) + r ^ 2 * ↑(q + 1)) / 2 ^ 32) ≤ 1 - r * ↑l * (↑x - ↑c) / 2 ^ 32
  push_cast at s ⊢
  --> s : ↑l * ↑y * (↑l * ↑y) ≤ 2 * ↑m * (↑q + 1)
  --> ⊢ rexp (-(r * ↑l * (↑x - ↑c) + r ^ 2 * (↑q + 1)) / 2 ^ 32) ≤ 1 - r * ↑l * (↑x - ↑c) / 2 ^ 32
  refine le_trans (exp_le_exp.2 ?_) (exp_le_one_sub (k := 2 ^ 31 / m) ?_ ?_) <;> field_simp
  --> ⊢ -(r * (↑l * (↑x - ↑c) + r * (↑q + 1)) * 2 * ↑m) ≤ -(r * ↑l * (↑x - ↑c) * (2 * ↑m + r * ↑l * (↑x - ↑c)))
  · linear_combination r ^ 2 * (s - (l : ℝ) ^ 2 * e.1)
  --> ⊢ ↑m ≤ 2 ^ 32
  · linarith [show (0 : ℝ) ≤ l * z by positivity]
  --> ⊢ ↑m ≤ 2 ^ 32 - r * ↑l * (↑x - ↑c)
  · linear_combination hm + (l : ℝ) * e.2

variable [A : Args]

theorem simple_block (row) : Simple (Core.block row) := by
  have h (i) : Simple (Core.block row · i) := by
    induction i using Nat.strong_induction_on with | _ i ih
    --> ih : ∀ m < i, Simple fun x => Core.block row x m
    conv => enter [1, d]; rw [Core.block.def]; simp only [Core.block.old, Core.block.more, Core.block.value]
    by_cases e : i = 0 <;> simp only [e, ↓reduceIte, true_or]
    --> e : i = 0  ⊢ Simple fun d => 2 * tr_entry (256 * Args.n + row / 2 % 256) + row % 2
    · simple
    --> e : ¬i = 0  ⊢ (long)
    peel (Core.block row · (i - 1)); refine .bind (ih _ (by omega)) ?_; simple
  convert (simple_early (e := 66) fun i _ => h i).map fun f i => f (min i 65) with d i
  --> d : Draw;  i : ℕ  ⊢ Core.block row d i = early (Core.block row d) 66 (min i 65)
  rw [early_eq (by omega)]
  --> ⊢ Core.block row d i = Core.block row d (min i 65)
  induction i with | zero => rfl | succ i ih =>
  --> ih : Core.block row d i = Core.block row d (min i 65)
  --> ⊢ Core.block row d (i + 1) = Core.block row d (min (i + 1) 65)
  by_cases l : i < 65
  --> l : i < 65
  · rw [min_eq_left l]
  --> l : ¬i < 65
  rw [Core.block.def, if_pos (by omega), Core.block.old, if_neg (by omega), Nat.add_sub_cancel, ih]; congr 1; /-> ⊢ min i 65 = min (i + 1) 65 -/ omega

theorem simple_sample : Simple Core.sample := by
  have this (row leaf) : Simple fun d => Core.walk row leaf d (part d 0) := by
    simp only [Core.walk, Core.walk.worth]
    peel (fun d => Core.block row (part d 0)); refine .bind ((simple_block row).part 0) ?_; simple
  unfold Core.sample Core.sample.begin Core.sample.k
  peel (randint · 100 _); refine .bind (.randint ..) fun _ => ?_
  --> x✝ : ℕ
  --> ⊢ Simple fun d => if Core.search x✝ < Core.lives then Core.walk (tr_live (Core.left + Core.search x✝) / 137438953472) (tr_pick (randint d 101 (tr_row (tr_live (Core.left + Core.search x✝) / 137438953472) % 137438953472)) (tr_row (tr_live (Core.left + Core.search x✝) / 137438953472) / 137438953472)) d (part d 0) else 0
  split <;> simple


theorem simple_batch (k l c) : Simple (Core.batch k l c) := by
  have := simple_sample
  --> this : Simple Core.sample
  unfold Core.batch Core.batch.xs; /-> ⊢ Simple fun d => 134217728 * ((∑ i ∈ range k, tr_spread l c (Core.sample (part d i))) / k + 1) + ((16 * ∑ i ∈ range k, Core.sample (part d i)) / k + 1) -/ simple

variable {off lev D least debt : ℕ}
local notation "G" => Core.G off lev D least debt

theorem simple_G (e) : Simple (G · e) := by

  induction e using Nat.strong_induction_on with | _ e ih
  --> ih : ∀ m < e, Simple fun x => G x m
  conv => enter [1, d]; rw [Core.G.def]
  --> ⊢ Simple fun d => if e < 5 then if e = 0 then 0 else if e = 1 then debt else if e = 2 then 0 else if e = 3 then 0 else off + lev else Core.G.new off lev D least debt d e (e % 8) (Core.G.old off lev D least debt d e 6)
  delta Core.G.new Core.G.size Core.G.old
  peel (fun d => early (G d) e); refine .bind (simple_early ih) fun _ => ?_
  --> x✝ : ℕ → ℕ  ⊢ (long)
  peel (fun d => Core.batch _ _ _ (part d (e / 8))); exact .bind ((simple_batch ..).part _) fun _ => .const _

theorem G_mix (d d') {t e} (h : e < 8 * t + 7) : G (mix (· < t) (· < t) d d') e = G d e := by
  induction e using Nat.strong_induction_on with | _ e ih
  --> ih : ∀ m < e, m < 8 * t + 7 → G (mix (fun x => x < t) (fun x => x < t) d d') m = G d m
  have a : early (G (mix (· < t) (· < t) d d')) e = early (G d) e := by ext; /-> ⊢ early (G (mix (fun x => x < t) (fun x => x < t) d d')) e x✝ = early (G d) e x✝ -/ grind [early_def]
  have b (_ : e % 8 = 7) : part (mix (· < t) (· < t) d d') (e / 8) = part d (e / 8) := part_mix (by omega)
  rw [Core.G.def, Core.G.def]; unfold Core.G.new Core.G.size Core.G.old; rw [a]
  by_cases h : e % 8 = 7
  --> h : e % 8 = 7  ⊢ (long)
  · rw [b h]
  --> h : ¬e % 8 = 7  ⊢ (long)
  · rw [if_neg h, if_neg h]

theorem G_eq (d t) {f} (h : 5 ≤ f) (h' : f < 13) : G d (8 * t + f) = Core.G.new off lev D least debt d (8 * t + f) (f % 8)
    (Core.G.old off lev D least debt d (8 * t + f) 6) := by rw [Core.G.def, if_neg (by omega), Nat.mul_add_mod]

theorem old_eq (d t i) {f} (h : 5 ≤ f) (h' : f < 13) : Core.G.old off lev D least debt d (8 * t + f) i = if i < f then G d (8 * t + i) else 0 := by
  rw [Core.G.old, early_def, show (8 * t + f - 5) / 8 * 8 = 8 * t by omega]; /-> ⊢ (if 8 * t + i < 8 * t + f then G d (8 * t + i) else 0) = if i < f then G d (8 * t + i) else 0 -/ simp

macro "bet_entry" : tactic => `(tactic| (
  conv_lhs => first | rw [G_eq _ _ (by omega) (by omega)] | rw [mul_add_one, add_assoc, G_eq _ _ (by omega) (by omega)]
  simp [Core.G.new, Core.G.size, old_eq, Nat.mul_add_div, *]))

theorem G_stay {d t} (h : G d (8 * t + 6) = 0) (f) (hf : f < 5) : G d (8 * (t + 1) + f) = G d (8 * t + f) := by
  interval_cases f <;> bet_entry

theorem play_mono {d t u} (h : Core.play t off lev D least debt d = 0) (l : t ≤ u) : Core.play u off lev D least debt d = 0 := by
  induction u, l using Nat.le_induction with | base => exact h | succ u _ ih =>
  --> ih : Core.play u off lev D least debt d = 0  ⊢ Core.play (u + 1) off lev D least debt d = 0
  rw [Core.play, Nat.add_eq_zero_iff] at ih ⊢
  --> ih : tr_dist (G d (8 * u + 1)) (G d (8 * u + 2)) (G d (8 * u + 3)) (G d (8 * u + 4)) D = 0 ∧ least - G d (8 * u + 3) = 0
  --> ⊢ tr_dist (G d (8 * (u + 1) + 1)) (G d (8 * (u + 1) + 2)) (G d (8 * (u + 1) + 3)) (G d (8 * (u + 1) + 4)) D = 0 ∧ least - G d (8 * (u + 1) + 3) = 0
  simpa (disch := omega) only [G_stay (show G d (8 * u + 6) = 0 by bet_entry)] using ih

theorem G_th (d t) : G d (8 * t + 4) ≤ off + max lev (Core.level (-1)) := by
  induction t with
  --> ⊢ G d (8 * 0 + 4) ≤ off + max lev (Core.level (-1))
  | zero => rw [Core.G.def]; /-> ⊢ (if 8 * 0 + 4 < 5 then if 8 * 0 + 4 = 0 then 0 else if 8 * 0 + 4 = 1 then debt else if 8 * 0 + 4 = 2 then 0 else if 8 * 0 + 4 = 3 then 0 else off + lev else Core.G.new off lev D least debt d (8 * 0 + 4) ((8 * 0 + 4) % 8) (Core.G.old off lev D least debt d (8 * 0 + 4) 6)) ≤ off + max lev (Core.level (-1)) -/ simp
  --> ih : G d (8 * t + 4) ≤ off + max lev (Core.level (-1))
  --> ⊢ G d (8 * (t + 1) + 4) ≤ off + max lev (Core.level (-1))
  | succ t ih => bet_entry; /-> ⊢ (if G d (8 * t + 6) = 0 then G d (8 * t + 4) else if tr_refine Args.n (G d (8 * t)) (G d (8 * t + 6)) = 0 then G d (8 * t + 4) else off + Core.level (-1)) ≤ off + max lev (Core.level (-1)) -/ split_ifs <;> omega

variable {μ r α y : ℝ} (le : ∀ d, Core.sample d ≤ 4194304) (mean : EG (Core.sample ·) μ) (r0 : 0 ≤ r) (r1 : r ≤ 1)
include le mean r0 r1

theorem batch_bet {k l} (c) (hk : k ≠ 0) (hl : l ≤ 700) : Bet 0 fun d => letI x := Core.batch k l c d
    (r * ((l * (k * (x % 134217728)) / 16 + 1 : ℕ) - l * k * μ) + r ^ 2 * (k * (x / 134217728) : ℕ)) / 2 ^ 32 := by
  have one := Bet.of_mean (C := fun d => (r * l * (Core.sample d - c) + r ^ 2 * tr_spread l c (Core.sample d)) / 2 ^ 32)
    ((mean.add (.of_le fun _ => le_refl (-c : ℝ))).const_mul (a := r * l / 2 ^ 32) (by positivity))
    fun d => by grw [← neg_div, spread_spec c hl (le d) r0 r1]; /-> d : Draw  ⊢ 1 - r * ↑l * (↑(Core.sample d) - ↑c) / 2 ^ 32 ≤ 1 - r * ↑l / 2 ^ 32 * (↑(Core.sample d) + -↑c) -/ linarith
  --> one : Bet (r * ↑l / 2 ^ 32 * (μ + -↑c)) fun d => (r * ↑l * (↑(Core.sample d) - ↑c) + r ^ 2 * ↑(tr_spread l c (Core.sample d))) / 2 ^ 32
  refine ((Bet.sum (n := k) fun i _ => one.part i).const_add (-(k * (r * l / 2 ^ 32 * (μ + -c))))).mono (fun d => ?_) (by simp)
  --> d : Draw
  --> ⊢ -(↑k * (r * ↑l / 2 ^ 32 * (μ + -↑c))) + ∑ i ∈ range k, (r * ↑l * (↑(Core.sample (part d i)) - ↑c) + r ^ 2 * ↑(tr_spread l c (Core.sample (part d i)))) / 2 ^ 32 ≤ …
  have b := sum_le_card_nsmul (range k) _ _ fun i _ => le (part d i)
  --> b : ∑ i ∈ range k, Core.sample (part d i) ≤ #(range k) • 4194304
  simp only [Core.batch, Core.batch.xs, ← sum_div, sum_add_distrib, ← mul_sum, sum_sub_distrib, ← Nat.cast_sum, sum_const, card_range, smul_eq_mul] at b ⊢
  --> b : ∑ i ∈ range k, Core.sample (part d i) ≤ k * 4194304  ⊢ (long)
  generalize ∑ i ∈ range k, Core.sample _ = x, ∑ i ∈ range k, tr_spread _ _ _ = s at *
  --> x s : ℕ;  b : x ≤ k * 4194304
  --> ⊢ … + (r * ↑l * (↑x - ↑(k * c)) + r ^ 2 * ↑s) / 2 ^ 32 ≤ (r * (↑(l * (k * ((134217728 * (s / k + 1) + (16 * x / k + 1)) % 134217728)) / 16 + 1) - ↑l * ↑k * μ) + r ^ 2 * ↑(k * ((134217728 * (s / k + 1) + (16 * x / k + 1)) / 134217728))) / 2 ^ 32
  have : 16 * x / k ≤ 67108864 := Nat.div_le_of_le_mul (by omega)
  rw [Nat.mul_add_mod, Nat.mod_eq_of_lt (by omega), Nat.mul_add_div (by omega), Nat.div_eq_of_lt (b := 134217728) (by omega), add_zero]
  --> ⊢ … ≤ (r * (↑(l * (k * (16 * x / k + 1)) / 16 + 1) - ↑l * ↑k * μ) + r ^ 2 * ↑(k * (s / k + 1))) / 2 ^ 32
  grw [← (Nat.lt_mul_div_succ s (by omega)).le, ← (Nat.lt_mul_div_succ (16 * x) (by omega)).le, mul_left_comm l, Nat.mul_div_cancel_left _ (by omega)]
  --> ⊢ … ≤ (r * (↑(l * x + 1) - ↑l * ↑k * μ) + r ^ 2 * ↑s) / 2 ^ 32
  push_cast; /-> ⊢ … + (r * ↑l * (↑x - ↑k * ↑c) + r ^ 2 * ↑s) / 2 ^ 32 ≤ (r * (↑l * ↑x + 1 - ↑l * ↑k * μ) + r ^ 2 * ↑s) / 2 ^ 32 -/ linarith

theorem G_bet (t) : Bet (r * debt / 2 ^ 32) fun d => (r * (G d (8 * t + 1) - G d (8 * t + 3) * μ) + r ^ 2 * G d (8 * t + 2)) / 2 ^ 32 := by
  induction t with | zero => exact .of_le fun d => by simp [Core.G.def] | succ t ih =>
  --> ih : Bet (r * ↑debt / 2 ^ 32) fun d => (r * (↑(G d (8 * t + 1)) - ↑(G d (8 * t + 3)) * μ) + r ^ 2 * ↑(G d (8 * t + 2))) / 2 ^ 32
  --> ⊢ Bet (r * ↑debt / 2 ^ 32) fun d => (r * (↑(G d (8 * (t + 1) + 1)) - ↑(G d (8 * (t + 1) + 3)) * μ) + r ^ 2 * ↑(G d (8 * (t + 1) + 2))) / 2 ^ 32
  let V (g : ℕ → ℕ) := (r * (g 1 - g 3 * μ) + r ^ 2 * g 2) / 2 ^ 32
  let C (k l x : ℕ) := if k = 0 then 0 else (r * ((l * (k * (x % 134217728)) / 16 + 1 : ℕ) - l * k * μ) + r ^ 2 * (k * (x / 134217728) : ℕ)) / 2 ^ 32
  refine (EL.bind (f := fun d => early (fun f => G d (8 * t + f)) 7)
    (g := fun g d => exp (-(V g + C (g 6) (g 5) (Core.batch (g 6) (g 5) (min (g 4) 4194304) (part d t))))) (exp <| -V ·)
    (by simpa [V, Bet] using ih) (fun d => ?_) (simple_early fun _ _ => simple_G _) fun g => ⟨(· < t), (· < t), fun d e => ⟨?_, by mix_simp⟩⟩).mono
    (fun d => ?_) le_rfl
  --> d : Draw
  --> ⊢ EL (fun d_1 => rexp (-(V (early (fun f => G d (8 * t + f)) 7) + C (early (fun f => G d (8 * t + f)) 7 6) (early (fun f => G d (8 * t + f)) 7 5) (Core.batch (early (fun f => G d (8 * t + f)) 7 6) (early (fun f => G d (8 * t + f)) 7 5) (min (early (fun f => G d (8 * t + f)) 7 4) 4194304) (part d_1 t))))) (rexp (-V (early (fun f => G d (8 * t + f)) 7)))
  · refine EL.le (Bet.const_add (X := 0) ?_ _) (by rw [add_zero])
    --> ⊢ Bet 0 fun d_1 => …
    simp only [C]; split_ifs with h
    --> h : early (fun f => G d (8 * t + f)) 7 6 = 0  ⊢ Bet 0 fun d => 0
    exacts [.of_le fun _ => le_rfl, (batch_bet le mean r0 r1 _ h (by rw [early_eq (by omega)]; bet_entry)).part t]
  --> g : ℕ → ℕ;  d e : Draw
  --> ⊢ (fun d => early (fun f => G d (8 * t + f)) 7) (mix (fun x => x < t) (fun x => x < t) d e) = (fun d => early (fun f => G d (8 * t + f)) 7) d
  · ext; /-> ⊢ … … x✝ = … d x✝ -/ simp +contextual [early_def, G_mix]
  --> d : Draw
  --> ⊢ rexp (-(fun d => …) d) ≤ Then (fun d => early (fun f => G d (8 * t + f)) 7) (fun g d => rexp (-(V g + C (g 6) (g 5) (Core.batch (g 6) (g 5) (min (g 4) 4194304) (part d t))))) d
  by_cases h : G d (8 * t + 6) = 0
  --> h : G d (8 * t + 6) = 0
  · simp [Then, V, C, h, G_stay h]
  --> h : ¬G d (8 * t + 6) = 0
  have e : G d (8 * t + 7) = Core.batch (G d (8 * t + 6)) (G d (8 * t + 5)) (min (G d (8 * t + 4)) 4194304) (part d t) := by bet_entry
  simp only [mul_add_one, add_assoc]
  --> ⊢ rexp (-((r * (↑(G d (8 * t + (8 + 1))) - ↑(G d (8 * t + (8 + 3))) * μ) + r ^ 2 * ↑(G d (8 * t + (8 + 2)))) / 2 ^ 32)) ≤ …
  iterate 3 rw [G_eq (f := 8 + _) _ _ (by omega) (by omega)]
  simp [Then, V, C, h, e, Core.G.new, old_eq]; linarith

theorem play_le (t) (a : max lev (Core.level (-1)) ≤ α) (b : off + α + y ≤ μ) (c : r * D ≤ y) :
    PL (Core.play t off lev D least debt · = 0) (exp (-(r * debt + r * least * (y - r * D)) / 2 ^ 32)) := by
  refine ((G_bet (off := off) (lev := lev) (D := D) (least := least) (debt := debt) le mean r0 r1 t).tail
    (-(r * least * (y - r * D)) / 2 ^ 32)).mono (fun d h => ?_) (exp_le_exp.2 (by linarith))
  --> d : Draw;  h : Core.play t off lev D least debt d = 0
  --> ⊢ (r * (↑(G d (8 * t + 1)) - ↑(G d (8 * t + 3)) * μ) + r ^ 2 * ↑(G d (8 * t + 2))) / 2 ^ 32 ≤ -(r * ↑least * (y - r * ↑D)) / 2 ^ 32
  have th : (G d (8 * t + 4) : ℝ) ≤ μ - y := by grw [G_th, Nat.cast_add, a]; /-> ⊢ ↑off + α ≤ μ - y -/ linarith
  rw [Core.play, tr_dist] at h
  --> h : G d (8 * t + 1) + (G d (8 * t + 2) - G d (8 * t + 3) * D) - G d (8 * t + 3) * G d (8 * t + 4) + (least - G d (8 * t + 3)) = 0
  generalize G d (8 * t + 1) = A, G d (8 * t + 2) = S, G d (8 * t + 3) = L, G d (8 * t + 4) = T at *
  --> A S L T : ℕ;  h : A + (S - L * D) - L * T + (least - L) = 0;  th : ↑T ≤ μ - y
  --> ⊢ (r * (↑A - ↑L * μ) + r ^ 2 * ↑S) / 2 ^ 32 ≤ -(r * ↑least * (y - r * ↑D)) / 2 ^ 32
  obtain ⟨x, h1, h2, h3⟩ : ∃ x, S ≤ x + L * D ∧ A + x ≤ L * T ∧ least ≤ L := ⟨S - L * D, by omega⟩
  rify at h1 h2 h3
  --> h1 : ↑S ≤ ↑x + ↑L * ↑D;  h2 : ↑A + ↑x ≤ ↑L * ↑T;  h3 : ↑least ≤ ↑L
  rw [← sub_nonneg] at c
  --> c : 0 ≤ y - r * ↑D
  linear_combination (r ^ 2 * h1 + r * (h2 + (L : ℝ) * th + (x : ℝ) * r1 + (y - r * D) * h3)) / 2 ^ 32

omit r0 r1 in
/-- The evidence grows at the rate `1 / scale` up to `y0`, and `β` after that. -/
theorem bet_ge {σ scale t u} {β : ℝ} (y0) (a : max lev (Core.level (-1)) ≤ α) (b : off + α + y ≤ μ) (h0 : 0 ≤ y0) (h : y0 ≤ min y D)
    (hD : 0 < D) (hs : scale ≤ σ) (β0 : 0 ≤ β) (hβ : (σ : ℕ) * β ≤ 1) :
    letI run (t d) := Core.play t off lev D (4294967296 / σ + 1) (D * (4294967296 / scale + 1)) d
    PG (fun d => (if scale ≠ 0 ∧ (run t d = 0 ∨ run u d = 0) then 0 else 1) ≠ 0) (1 - exp (-(y0 / scale + (y - y0) * β))) := by
  by_cases s0 : scale = 0
  --> s0 : scale = 0
  · exact .of_all (by simp [s0]) (by simp [exp_nonneg])
  --> s0 : ¬scale = 0
  obtain ⟨r, e⟩ : ∃ r, min y D = r * D := ⟨min y D / D, by field_simp⟩
  rify at hD
  --> hD : 0 < ↑D
  have r0 : 0 ≤ r := by nlinarith
  have c := e ▸ min_le_left y D
  --> c : r * ↑D ≤ y
  refine (play_le le mean r0 (by nlinarith [min_le_right y D]) (t + u) a b c).not.mono
    (fun d h => ne_of_eq_of_ne (if_neg fun k => h (k.2.elim (play_mono · (by omega)) (play_mono · (by omega)))) one_ne_zero) ?_
  --> ⊢ 1 - … ≤ 1 - rexp (-(r * ↑(D * (4294967296 / scale + 1)) + r * ↑(4294967296 / σ + 1) * (y - r * ↑D)) / 2 ^ 32)
  have k : r * (y - r * D) = y - r * D := by grind
  have p {s : ℕ} (h : s ≠ 0) : 2 ^ 32 / (s : ℝ) ≤ (4294967296 / s + 1 : ℕ) := by
    rw [div_le_iff₀' (by positivity)]; /-> ⊢ 2 ^ 32 ≤ ↑s * ↑(4294967296 / s + 1) -/ exact le_trans (by norm_num) ((div_succ 4294967296 h).trans (by simp))
  have q {s : ℕ} (h : s ≠ 0) (l : s ≤ σ) : β ≤ 1 / s := by grw [le_div_iff₀' (by positivity), l, hβ]
  rw [e, ← sub_nonneg] at h; rw [← sub_nonneg] at c
  --> h : 0 ≤ r * ↑D - y0;  c : 0 ≤ y - r * ↑D
  gcongr
  --> ⊢ … / 2 ^ 32 ≤ -(y0 / ↑scale + (y - y0) * β)
  grw [Nat.cast_mul, ← p s0, ← p (s := σ) (by omega)]
  --> ⊢ -(r * (↑D * (2 ^ 32 / ↑scale)) + r * (2 ^ 32 / ↑σ) * (y - r * ↑D)) / 2 ^ 32 ≤ -(y0 / ↑scale + (y - y0) * β)
  linear_combination (r * D - y0) * q s0 hs + (y - r * D) * q (by omega) le_rfl - k / σ

end Truth.Betting
end

section -- Truth.Split
/-! `phi` as a bilinear form in two signed measures on vectors, one for each side of a bit `i`.
For an output that stops at that bit, lane `2j` counts the paths that stop at bit `i + j`, and lane `2j + 1` those
that stop at an insertion before it. Side 0 holds the bits sent earlier. -/

namespace Exact
open Finset Real Base Env
noncomputable section

theorem sum_range_mul {α} [AddCommMonoid α] (f : ℕ → α) (a b : ℕ) :
    ∑ i ∈ range (a * b), f i = ∑ p ∈ range b, ∑ t ∈ range a, f (a * p + t) := by
  induction b <;> simp [mul_add, sum_range_add, *]

@[ext] structure V where (ev od : ℕ → ℕ)

def same (a b : Bool) : ℕ := if a = b then 1 else 0

@[simp] theorem same_self (a) : same a a = 1 := if_pos rfl

@[simp] theorem same_not (a) : same a (!a) = 0 := by simp [same]

variable (x : ℕ → Bool) (n side i t k : ℕ) (F B : V) {g : V → ℝ} {m : ℕ}

def kidOd (j : ℕ) : ℕ :=
  if t % 3 + side = 1 then F.ev (j + side)
  else same (x (i + j + (1 - side))) (x (i + 1 - side) ^^ t = 2) * (F.od j + F.ev (j + (1 - side)))

def kidEv : ℕ → ℕ
  | 0 => (if t = 3 then 0 else F.ev 0) + (1 - t % 3) * (F.od 0 + (1 - side) * F.ev 1)
  | j + 1 => F.ev (j + 1) + if t % 3 + side = 1 then F.od (j + side) else kidOd x side i t F (j + (1 - side))

/-- Moving on to bit `i` gives four children. Child 3 cancels the part of child 0 that was counted twice. -/
@[simps] def kid : V := ⟨fun j => same (x (i + j)) (x i) * kidEv x side i t F j, kidOd x side i t F⟩

def wt : ℝ := (if t = 3 then -1 else 1) * if t % 3 + side = 1 then 14 else 1

def pull (g : V → ℝ) (F : V) : ℝ := ∑ t ∈ range 4, wt side t * g (kid x side i t F)

theorem pull_left : pull x 0 i g F = g (kid x 0 i 0 F) + 14 * g (kid x 0 i 1 F) + g (kid x 0 i 2 F) + -g (kid x 0 i 3 F) := by
  simp [pull, sum_range_succ, wt]

theorem pull_right : pull x 1 i g F = 14 * g (kid x 1 i 0 F) + g (kid x 1 i 1 F) + g (kid x 1 i 2 F) + -14 * g (kid x 1 i 3 F) := by
  simp [pull, sum_range_succ, wt]

theorem kid_lead : (kid x side i t F).ev 0 = kidEv x side i t F 0 := by simp

def place : ℕ := if side = 0 then n - k else k

@[simps] def seed (p : ℕ) : V :=
  ⟨fun j => if j = 0 then 1 else if j = 1 then p * side * same (x 1) (x 0) else 0, fun j => if j = 0 then p else 0⟩

def meas : ℕ → (V → ℝ) → ℝ
  | 0, g => g (seed x side 1) - g (seed x side 0)
  | k + 1, g => meas k (pull x side (place n side (k + 1)) g)

theorem meas_add (f g : V → ℝ) : meas x n side k (fun F => f F + g F) = meas x n side k f + meas x n side k g := by
  induction k generalizing f g with simp only [meas] | zero => ring | succ k ih =>
  --> ih : ∀ (f g : V → ℝ), (meas x n side k fun F => f F + g F) = meas x n side k f + meas x n side k g
  --> ⊢ meas x n side k (pull x side (place n side (k + 1)) fun F => f F + g F) = meas x n side k (pull x side (place n side (k + 1)) f) + meas x n side k (pull x side (place n side (k + 1)) g)
  unfold pull; /-> ⊢ (meas x n side k fun F => ∑ t ∈ range 4, wt side t * (fun F => f F + g F) (kid x side (place n side (k + 1)) t F)) = (meas x n side k fun F => ∑ t ∈ range 4, wt side t * f (kid x side (place n side (k + 1)) t F)) + meas x n side k fun F => ∑ t ∈ range 4, wt side t * g (kid x side (place n side (k + 1)) t F) -/ simp only [mul_add, sum_add_distrib, ih]

theorem meas_mul (a : ℝ) : meas x n side k (fun F => a * g F) = a * meas x n side k g := by
  induction k generalizing g with simp only [meas] | zero => ring | succ k ih =>
  --> ih : ∀ {g : V → ℝ}, (meas x n side k fun F => a * g F) = a * meas x n side k g
  --> ⊢ meas x n side k (pull x side (place n side (k + 1)) fun F => a * g F) = a * meas x n side k (pull x side (place n side (k + 1)) g)
  unfold pull; /-> ⊢ (meas x n side k fun F => ∑ t ∈ range 4, wt side t * (fun F => a * g F) (kid x side (place n side (k + 1)) t F)) = a * meas x n side k fun F => ∑ t ∈ range 4, wt side t * g (kid x side (place n side (k + 1)) t F) -/ simp only [mul_left_comm _ a, ← mul_sum, ih]

theorem meas_lead (hs : side < 2) (a : ℝ) : meas x n side k (fun F => F.ev 0 * a) = 0 := by
  induction k generalizing a with | zero => simp [meas] | succ k ih =>
  --> ih : ∀ (a : ℝ), (meas x n side k fun F => ↑(F.ev 0) * a) = 0
  --> ⊢ (meas x n side (k + 1) fun F => ↑(F.ev 0) * a) = 0
  rw [meas, ← ih (16 * a)]; congr; ext F
  --> F : V  ⊢ pull x side (place n side (k + 1)) (fun F => ↑(F.ev 0) * a) F = ↑(F.ev 0) * (16 * a)
  interval_cases side <;> simp [pull_left, pull_right, kidEv] <;> ring

def Masked : Prop := ∀ j a, F.ev j * (same (x (i + j)) (x i) * a) = F.ev j * a

def Within : Prop := (∀ j, k + 1 < 2 * j → F.ev j = 0) ∧ ∀ j, k < 2 * j → F.od j = 0

theorem meas_congr {f} (h : ∀ F, Masked x (place n side k) F → (side = 0 → Within k F) → f F = g F) :
    meas x n side k f = meas x n side k g := by
  induction k generalizing f g with
  --> h : ∀ (F : V), Masked x (place n side 0) F → (side = 0 → Within 0 F) → f F = g F
  --> ⊢ meas x n side 0 f = meas x n side 0 g
  | zero => rw [meas, meas, h, h] <;> clear h <;> simp only [Masked, Within, seed, same, place] <;> grind
  | succ k ih =>
  --> ih : ∀ {g f : V → ℝ}, (∀ (F : V), Masked x (place n side k) F → (side = 0 → Within k F) → f F = g F) → meas x n side k f = meas x n side k g
  --> h : ∀ (F : V), Masked x (place n side (k + 1)) F → (side = 0 → Within (k + 1) F) → f F = g F
  --> ⊢ meas x n side (k + 1) f = meas x n side (k + 1) g
  refine ih fun F _ w => sum_congr rfl fun t _ => congrArg _ (h _ (fun j a => ?_) ?_) <;> clear h ih
  --> F : V;  x✝¹ : Masked x (place n side k) F;  w : side = 0 → Within k F;  t : ℕ;  x✝ : t ∈ range 4
  --> j a : ℕ
  --> ⊢ (kid x side (place n side (k + 1)) t F).ev j * (same (x (place n side (k + 1) + j)) (x (place n side (k + 1))) * a) = (kid x side (place n side (k + 1)) t F).ev j * a
  · simp only [kid, same]; /-> ⊢ (if x (place n side (k + 1) + j) = x (place n side (k + 1)) then 1 else 0) * kidEv x side (place n side (k + 1)) t F j * ((if x (place n side (k + 1) + j) = x (place n side (k + 1)) then 1 else 0) * a) = (if x (place n side (k + 1) + j) = x (place n side (k + 1)) then 1 else 0) * kidEv x side (place n side (k + 1)) t F j * a -/ split <;> simp
  --> F : V;  x✝¹ : Masked x (place n side k) F;  w : side = 0 → Within k F;  t : ℕ;  x✝ : t ∈ range 4
  --> ⊢ side = 0 → Within (k + 1) (kid x side (place n side (k + 1)) t F)
  rintro rfl
  --> x✝ : Masked x (place n 0 k) F;  w : 0 = 0 → Within k F
  --> ⊢ Within (k + 1) (kid x 0 (place n 0 (k + 1)) t F)
  obtain ⟨a, b⟩ := w rfl
  --> a : ∀ (j : ℕ), k + 1 < 2 * j → F.ev j = 0;  b : ∀ (j : ℕ), k < 2 * j → F.od j = 0
  refine ⟨fun | j + 1, l => ?_, fun j l => ?_⟩ <;> simp (disch := omega) [kidEv, kidOd, a, b]

/-- `a F = b G` up to lane `m`. -/
def Alike (m a b : ℕ) (F G : V) : Prop := (∀ j, 2 * j ≤ m → F.ev j * a = G.ev j * b) ∧ ∀ j, 2 * j < m → F.od j * a = G.od j * b

structure Test (m : ℕ) (g : V → ℝ) : Prop where
  zero : ∀ F, F.ev 0 = 0 → g F = 0
  eq {a b F G} : Alike m a b F G → a * g F = b * g G

theorem Test.mono {m'} (h : Test m g) (l : m ≤ m') : Test m' g := ⟨h.1, fun a => h.2 ⟨fun j k => a.1 j (k.trans l), fun j k => a.2 j (k.trans_le l)⟩⟩

theorem Test.pull {m'} (h : Test m g) (hs : side < 2) (hm : m + 2 ≤ m' + side) : Test m' (pull x side i g) where
  zero F z := by
    --> ⊢ Exact.pull x side i g F = 0
    have : kid x side i 3 F = kid x side i 0 F := by ext (_ | j) <;> simp [kidEv, kidOd, z]
    simp [Exact.pull, sum_range_succ, this, h.zero (kid _ _ _ 1 _), h.zero (kid _ _ _ 2 _), kidEv, z, wt]
    --> ⊢ ((if side = 1 then 14 * g (kid x side i 0 F) else g (kid x side i 0 F)) + if side = 1 then -(14 * g (kid x side i 0 F)) else -g (kid x side i 0 F)) = 0
    split <;> simp
  eq {a b F G} := fun ⟨e, o⟩ => by
    --> ⊢ ↑a * Exact.pull x side i g F = ↑b * Exact.pull x side i g G
    simp only [Exact.pull, mul_sum, mul_left_comm _ (wt ..)]
    --> ⊢ ∑ x_1 ∈ range 4, wt side x_1 * (↑a * g (kid x side i x_1 F)) = ∑ x_1 ∈ range 4, wt side x_1 * (↑b * g (kid x side i x_1 G))
    refine sum_congr rfl fun t _ => congrArg _ (h.eq ?_)
    --> t : ℕ;  x✝ : t ∈ range 4  ⊢ Alike m a b (kid x side i t F) (kid x side i t G)
    have k (j) (l : 2 * j + side ≤ m) : kidOd x side i t F j * a = kidOd x side i t G j * b := by
      simp (disch := omega) only [kidOd, ite_mul, add_mul, mul_assoc, e, o]
    have : (1 - side) * (F.ev 1 * a) = (1 - side) * (G.ev 1 * b) := by interval_cases side; rw [e 1 (by omega)]; /-> hs : 1 < 2;  hm : m + 2 ≤ m' + 1;  k : ∀ (j : ℕ), 2 * j + 1 ≤ m → kidOd x 1 i t F j * a = kidOd x 1 i t G j * b  ⊢ (1 - 1) * (F.ev 1 * a) = (1 - 1) * (G.ev 1 * b) -/ simp
    refine ⟨fun | 0, l => ?_ | j + 1, l => ?_, fun j l => k j (by omega)⟩ <;>
      simp (disch := omega) only [kid, kidEv, ite_mul, add_mul, zero_mul, mul_assoc, e, o, k, this]

def V.lane (r : ℕ) : ℕ := if r % 2 = 0 then F.od (r / 2) else F.ev (r / 2 + 1)

theorem Alike.lane {a b F G r} (h : Alike m a b F G) (l : r < m) : F.lane r * a = G.lane r * b := by
  unfold V.lane; split; /-> h✝ : r % 2 = 0  ⊢ F.od (r / 2) * a = G.od (r / 2) * b -/ exacts [h.2 _ (by omega), h.1 _ (by omega)]

def mid (m : ℕ) (F B : V) : ℕ := ∑ r ∈ range m, F.lane r * B.lane r

def kern (m : ℕ) (F B : V) : ℝ := h2 (F.ev 0 * B.ev 0 : ℕ) (mid m F B)

theorem kern_comm : kern m F B = kern m B F := by simp only [kern, mid, mul_comm]

theorem Test.kern {r} (l : r ≤ m) : Test m (kern r F) where
  zero B z := by simp [Exact.kern, z]
  eq {a b B C} h := by
    --> ⊢ ↑a * Exact.kern r F B = ↑b * Exact.kern r F C
    simp only [Exact.kern, ← h2_mul, ← Nat.cast_mul, mul_comm a, mul_comm b, mid, sum_mul, mul_assoc, h.1 0 m.zero_le]
    --> ⊢ h2 ↑(F.ev 0 * (C.ev 0 * b)) ↑(∑ x ∈ range r, F.lane x * (B.lane x * a)) = h2 ↑(F.ev 0 * (C.ev 0 * b)) ↑(∑ x ∈ range r, F.lane x * (C.lane x * b))
    congr! 4 with j k; /-> j : ℕ;  k : j ∈ range r  ⊢ B.lane j * a = C.lane j * b -/ exact h.lane ((mem_range.1 k).trans_le l)

theorem kern_within {F} (h : Within k F) (l : k < m) : kern m F B = kern (k + 1) F B := by
  rw [kern, mid, eventually_constant_sum (N := k + 1) (fun r _ => ?_) l]; /-> ⊢ h2 ↑(F.ev 0 * B.ev 0) ↑(∑ k ∈ range (k + 1), F.lane k * B.lane k) = kern (k + 1) F B -/ rfl
  --> r : ℕ;  x✝ : r ≥ k + 1  ⊢ F.lane r * B.lane r = 0
  rw [V.lane]; /-> ⊢ (if r % 2 = 0 then F.od (r / 2) else F.ev (r / 2 + 1)) * B.lane r = 0 -/ split <;> simp (disch := omega) [h.1, h.2]

/-- Moving the cut changes the kernel only by terms that are linear in one side. -/
theorem kern_pull : ∃ u v : V → ℝ, ∀ F B, Masked x (i + 1) F → Masked x i B → Within 14 F →
    pull x 0 i (kern 16 · B) F = pull x 1 (i + 1) (kern 16 F) B + F.ev 0 * u B + B.ev 0 * v F := by
  use fun B => 16 * negMulLog (B.ev 0) - pull x 1 (i + 1) (negMulLog <| ·.ev 0) B, fun F => pull x 0 i (negMulLog <| ·.ev 0) F - 16 * negMulLog (F.ev 0)
  --> ⊢ ∀ (F B : V), Masked x (i + 1) F → Masked x i B → Within 14 F → pull x 0 i (fun x => kern 16 x B) F = pull x 1 (i + 1) (kern 16 F) B + ↑(F.ev 0) * (16 * (↑(B.ev 0)).negMulLog - pull x 1 (i + 1) (fun x => (↑(x.ev 0)).negMulLog) B) + ↑(B.ev 0) * (fun F => pull x 0 i (fun x => (↑(x.ev 0)).negMulLog) F - 16 * (↑(F.ev 0)).negMulLog) F
  intro F B f b w
  --> F B : V;  f : Masked x (i + 1) F;  b : Masked x i B;  w : Within 14 F
  have b (j a) : same (x (i + j)) (x i) * a * B.ev j = a * B.ev j := by linear_combination b j a
  have d (F B) : mid 16 F B = ∑ j ∈ range 8, (F.od j * B.od j + F.ev (j + 1) * B.ev (j + 1)) :=
    (sum_range_mul _ 2 8).trans (sum_congr rfl fun j _ => by simp [sum_range_succ, V.lane, Nat.mul_add_div])
  have e (s i F B) : mid 16 (kid x s i 3 F) B = mid 16 (kid x s i 0 F) B ∧ mid 16 B (kid x s i 3 F) = mid 16 B (kid x s i 0 F) := by
    simp [d, kidEv, kidOd]
  have : mid 16 (kid x 0 i 1 F) B = F.ev 0 * B.od 0 + mid 16 F (kid x 1 (i + 1) 0 B) ∧
      mid 16 F (kid x 1 (i + 1) 1 B) = (F.od 0 + F.ev 1) * B.ev 0 + mid 16 (kid x 0 i 0 F) B ∧
      mid 16 (kid x 0 i 2 F) B = mid 16 F (kid x 1 (i + 1) 2 B) := by
    simp only [d, kid, f _, b]
    simp only [kidEv, kidOd, add_right_comm i 1, Nat.reduceMod, Nat.reduceAdd, Nat.reduceEqDiff, Nat.reduceSub, add_zero, ↓reduceIte, Nat.sub_zero, Nat.add_sub_cancel]
    simp only [sum_range_succ, sum_range_zero, w.1 8 (by omega), w.1 9 (by omega), w.2 8 (by omega), Nat.reduceAdd, add_zero, decide_true, decide_false,
      Bool.xor_true, Bool.xor_false, same_self, same_not]
    and_intros <;> ring
  simp only [pull_left, pull_right, kern, e, this, kid_lead]
  generalize mid 16 (kid x 0 i 0 F) B = a, mid 16 F (kid x 1 (i + 1) 0 B) = b, mid 16 F (kid x 1 (i + 1) 2 B) = c
  --> a b c : ℕ  ⊢ (long)
  simp only [h2, Nat.cast_mul (F.ev 0), Nat.cast_mul _ (B.ev 0), negMulLog_mul]
  norm_num [kidEv]; ring_nf

def nstep (b : Bool) (B : ℕ → ℕ) (r : ℕ) : ℕ := r % 2 * B (r - 1) + if 2 ≤ r then same (x (r / 2 - 1)) b * B (2 * (r / 2) - 1) else 0

@[simp] theorem nstep_zero (b B) : nstep x b B 0 = 0 := by simp [nstep]

@[simp] theorem nstep_even (b B) : nstep x b B (2 * (i + 1)) = same (x i) b * B (2 * i + 1) := by simp [nstep]; /-> ⊢ B (2 * (i + 1) - 1) = B (2 * i + 1) ∨ same (x i) b = 0 -/ exact .inl rfl

@[simp] theorem nstep_odd (b B) : nstep x b B (2 * i + 1) = B (2 * i) + nstep x b B (2 * i) := by
  simp [nstep, show (2 * i + 1) / 2 = i by omega, show 1 ≤ 2 * i ↔ 1 ≤ i by omega]

def Local (G : (ℕ → ℕ) → ℝ) : Prop := ∀ E, Short fun z => G (z.foldr (nstep x) E)

def outs (G : (ℕ → ℕ) → ℝ) (E : ℕ → ℕ) : ℝ := tot fun z => G (z.foldr (nstep x) E)

def signed (f : (ℕ → ℕ) → ℝ) : ℝ := f (fun r => (if r = 1 then 1 else 0) + if r = 0 then 1 else 0) - f (if · = 1 then 1 else 0) - f (if · = 0 then 1 else 0)

@[simps] def view (B : ℕ → ℕ) : V := ⟨fun j => same (x (i + j)) (x i) * B (2 * (i + j) + 1), fun j => B (2 * (i + j + 1))⟩

theorem cast_back (z : Word) (E r) : z.foldr (nstep x) E r = back x z (E ·) r := by
  induction z generalizing r with | nil => rfl | cons b z ih =>
  --> b : Bool;  z : List Bool
  --> ih : ∀ (r : ℕ), ↑(List.foldr (nstep x) E z r) = back x z (fun x => ↑(E x)) r
  --> ⊢ ↑(List.foldr (nstep x) E (b :: z) r) = back x (b :: z) (fun x => ↑(E x)) r
  rcases r.mod_two_eq_zero_or_one with h | h <;> simp [back_cons, step, nstep, ih, h, same, ite_and]

theorem local_view (h : ∀ F, F.ev 0 = 0 → F.od 0 = 0 → g F = 0) : Local x (g <| view x i ·) := fun E =>
  short_of_length (2 * i + 2) fun z l => by
    --> ⊢ (fun x_1 => g (view x i x_1)) (List.foldr (nstep x) E z) = 0
    apply h <;> simp [← Nat.cast_eq_zero (R := ℝ), cast_back] <;> exact back_long _ _ _ _ (by omega)

theorem Local.step {x G} (h : Local x G) (b E) : outs x G E = G E + outs x (fun B => G (nstep x b B) + G (nstep x (!b) B)) E / 14 := by
  refine (h E).tot_cons.trans (congrArg (_ + · / 14) (.trans ?_ (tot_add ((h E).cons b) ((h E).cons !b)).symm))
  --> ⊢ ((tot fun z => G (List.foldr (nstep x) E (false :: z))) + tot fun z => G (List.foldr (nstep x) E (true :: z))) = (tot fun z => G (List.foldr (nstep x) E (b :: z))) + tot fun z => G (List.foldr (nstep x) E ((!b) :: z))
  cases b; rfl; /-> ⊢ … = (tot fun z => G (List.foldr (nstep x) E (true :: z))) + tot fun z => G (List.foldr (nstep x) E ((!true) :: z)) -/ apply add_comm

theorem outs_succ (h : Test m g) (E) (z : ∀ r ≥ 2, E r = 0) :
    outs x (g <| view x (i + 1) ·) E = outs x (pull x 1 (i + 1) g <| view x i ·) E / 196 := by
  have a := local_view x (i + 1) fun F z _ => h.zero F z
  --> a : Local x fun x_1 => g (view x (i + 1) x_1)
  have k (t) := local_view x i (g := (g <| kid x 1 (i + 1) t ·)) fun F a b => h.zero _ (by simp [kidEv, a, b])
  --> k : ∀ (t : ℕ), Local x fun x_1 => g (kid x 1 (i + 1) t (view x i x_1))
  have o : Local x (g <| view x (i + 1) <| nstep x (!x i) ·) := fun E => (a E).cons _
  have e (B) : view x (i + 1) (nstep x (x i) B) = kid x 1 (i + 1) 0 (view x i B) := by
    ext (_ | j) <;> simp [kidEv, kidOd, add_right_comm i 1, ← add_assoc] <;> simp [add_comm]
  have f (B) : kid x 1 (i + 1) 3 (view x i (nstep x (x i) B)) = kid x 1 (i + 1) (2 - same (x i) (x (i + 1))) (view x i B) ∧
      view x (i + 1) (nstep x (!x i) (nstep x (x i) B)) = kid x 1 (i + 1) (1 + same (x i) (x (i + 1))) (view x i B) := by
    have this (a b) : (2 - same a b) % 3 ≠ 0 ∧ (1 + same a b) % 3 ≠ 0 ∧ (b ^^ 2 - same a b = 2) = a ∧ (b ^^ 1 + same a b = 2) = (!a) ∧
      2 - same a b ≠ 3 ∧ 1 + same a b ≠ 3 ∧ 1 - (2 - same a b) % 3 = 0 ∧ 1 - (1 + same a b) % 3 = 0 := by clear * -; decide +revert
    have s (a b c) : same a b * (same a b * c) = same a b * c := by simp +contextual [same]
    constructor <;> ext (_ | j) <;> simp [kidEv, kidOd, add_right_comm i 1, ← add_assoc, this, s]
    --> j : ℕ
    --> ⊢ same (x (i + j + 1)) (x i) * (B (2 * (i + j + 1)) + same (x (i + j)) (x i) * B (2 * (i + j) + 1)) + same (x (i + j + 1)) (x i) * B (2 * (i + j + 1) + 1) = same (x (i + j + 1)) (x i) * B (2 * (i + j + 1) + 1) + same (x (i + j + 1)) (x i) * (B (2 * (i + j + 1)) + same (x (i + j)) (x i) * B (2 * (i + j) + 1)) ∨ same (x (i + j + 1 + 1)) (x (i + 1)) = 0
    exact .inl (add_comm ..)
  conv_rhs => simp only [outs, pull]; rw [tot_sum fun t _ => (k t E).of]
  --> ⊢ … = (∑ i_1 ∈ range 4, tot fun z => wt 1 i_1 * g (kid x 1 (i + 1) i_1 (view x i (List.foldr (nstep x) E z)))) / 196
  rw [a.step (x i), outs, tot_add (by exact (a E).cons _) (o E)]
  --> ⊢ g (view x (i + 1) E) + ((tot fun z => g (view x (i + 1) (nstep x (x i) (List.foldr (nstep x) E z)))) + tot fun z => (fun x_1 => g (view x (i + 1) (nstep x (!x i) x_1))) (List.foldr (nstep x) E z)) / 14 = …
  have p := o.step (x i) E
  --> p : outs x (fun x_1 => g (view x (i + 1) (nstep x (!x i) x_1))) E = g (view x (i + 1) (nstep x (!x i) E)) + outs x (fun B => g (view x (i + 1) (nstep x (!x i) (nstep x (x i) B))) + g (view x (i + 1) (nstep x (!x i) (nstep x (!x i) B)))) E / 14
  have q := (k 3).step (x i) E
  --> q : outs x (fun x_1 => g (kid x 1 (i + 1) 3 (view x i x_1))) E = g (kid x 1 (i + 1) 3 (view x i E)) + outs x (fun B => g (kid x 1 (i + 1) 3 (view x i (nstep x (x i) B))) + g (kid x 1 (i + 1) 3 (view x i (nstep x (!x i) B)))) E / 14
  simp only [f] at p q
  --> p : … = … + outs x (fun B => g (kid x 1 (i + 1) (1 + same (x i) (x (i + 1))) (view x i B)) + …) E / 14
  --> q : … = g (kid x 1 (i + 1) 3 (view x i E)) + outs x (fun B => g (kid x 1 (i + 1) (2 - same (x i) (x (i + 1))) (view x i B)) + …) E / 14
  replace z : E (2 * (i + 1)) = 0 ∧ E (2 * (i + 1) + 1) = 0 := ⟨z _ (by omega), z _ (by omega)⟩
  simp [h.zero, kidEv, z, e, outs, tot_mul] at p q ⊢
  --> p : (tot fun z => g (view x (i + 1) (nstep x (!x i) (List.foldr (nstep x) E z)))) = (tot fun z => g (kid x 1 (i + 1) (1 + same (x i) (x (i + 1))) (view x i (List.foldr (nstep x) E z)))) / 14
  --> q : (tot fun z => g (kid x 1 (i + 1) 3 (view x i (List.foldr (nstep x) E z)))) = (tot fun z => g (kid x 1 (i + 1) (2 - same (x i) (x (i + 1))) (view x i (List.foldr (nstep x) E z)))) / 14
  --> ⊢ ((tot fun z => g (kid x 1 (i + 1) 0 …)) + tot fun z => g (view x (i + 1) (nstep x (!x i) (List.foldr (nstep x) E z)))) / 14 = (∑ x_1 ∈ range 4, wt 1 x_1 * tot fun z => g (kid x 1 (i + 1) x_1 (view x i (List.foldr (nstep x) E z)))) / 196
  simp [sum_range_succ, wt, p, q, same]; split <;> ring_nf

theorem signed_outs (h : Test m g) : signed (outs x (g <| view x i ·)) = meas x n 1 i g / 14 / 196 ^ i := by
  induction i generalizing g m with
  | zero =>
    --> ⊢ signed (outs x fun x_1 => g (view x 0 x_1)) = meas x n 1 0 g / 14 / 196 ^ 0
    have a := local_view x 0 fun F z _ => h.zero F z
    --> a : Local x fun x_1 => g (view x 0 x_1)
    have o : Local x fun B => g (view x 0 (nstep x (x 0) B)) + g (view x 0 (nstep x (!x 0) B)) := fun E => ((a E).cons _).add ((a E).cons _)
    have s (b B) : nstep x b B 1 = B 0 := by simp [nstep]
    have e (E : ℕ → ℕ) (z : ∀ r, E (r + 2) = 0) : (E 1 = 1 → view x 0 E = seed x 1 0) ∧
        ∀ b, E 0 = 1 → view x 0 (nstep x b E) = seed x 1 (same (x 0) b * E 1) := by
      constructor <;> intros <;> ext (_ | _ | j) <;> simp [nstep, mul_add, *]
      --> b✝ : Bool;  a✝ : E 0 = 1
      --> ⊢ same (x 1) (x 0) * (same (x 0) b✝ * E 1) = same (x 0) b✝ * E 1 * same (x 1) (x 0)
      exacts [mul_comm .., .inr (.inr (.trans (congrArg E (by omega)) (z (2 * j + 1))))]
    simp only [signed, a.step (x 0), o.step (x 0)]
    simp [h.zero, s, e, same, meas, outs]; /-> ⊢ (g (seed x 1 1) + g (seed x 1 0)) / 14 - (g (seed x 1 0) + g (seed x 1 0)) / 14 = (g (seed x 1 1) - g (seed x 1 0)) / 14 -/ ring
  | succ i ih =>
    --> ih : ∀ {g : V → ℝ} {m : ℕ}, Test m g → signed (outs x fun x_1 => g (view x i x_1)) = meas x n 1 i g / 14 / 196 ^ i
    --> ⊢ signed (outs x fun x_1 => g (view x (i + 1) x_1)) = meas x n 1 (i + 1) g / 14 / 196 ^ (i + 1)
    rw [meas, pow_succ, ← div_div, ← ih (h.pull x 1 _ one_lt_two le_rfl)]
    --> ⊢ … = signed (outs x fun x_1 => pull x 1 (place n 1 (i + 1)) g (view x i x_1)) / 196
    simp (disch := grind only) only [signed, outs_succ x i h, sub_div]; rfl

theorem phi_split (hk : k < 16) : phi (word x (i + k)) = 7 / 128 / 16 ^ (i + k) * meas x (i + k) 1 i fun B => meas x (i + k) 0 k (kern 16 · B) := by
  generalize e : i + k = n
  --> n : ℕ;  e : i + k = n
  --> ⊢ phi (word x n) = 7 / 128 / 16 ^ n * meas x n 1 i fun B => meas x n 0 k fun x => kern 16 x B
  induction k generalizing i with
  | zero =>
    --> hk : 0 < 16;  e : i + 0 = n
    --> ⊢ phi (word x n) = 7 / 128 / 16 ^ n * meas x n 1 i fun B => meas x n 0 0 fun x => kern 16 x B
    obtain rfl : i = n := e
    --> ⊢ phi (word x i) = 7 / 128 / 16 ^ i * meas x i 1 i fun B => meas x i 0 0 fun x => kern 16 x B
    have this (B) : meas x i 0 0 (kern 16 · B) = kern 1 (seed x 0 1) B := by
      simp only [meas, kern_within (m := 16) 0 _ (show ∀ {p}, Within 0 (seed x 0 p) by simp [Within]; grind) hk]
      --> ⊢ kern (0 + 1) (seed x 0 1) B - kern (0 + 1) (seed x 0 0) B = kern 1 (seed x 0 1) B
      simp [kern, mid, V.lane]
    simp only [this]
    --> ⊢ phi (word x i) = 7 / 128 / 16 ^ i * meas x i 1 i fun B => kern 1 (seed x 0 1) B
    have s (E) : _ := (local_view x i (fun F z _ => (Test.kern (seed x 0 1) (le_refl 1)).zero F z) E).hasSum
    --> s : ∀ (E : ℕ → ℕ), HasSum (fun z => (fun x_1 => kern 1 (seed x 0 1) (view x i x_1)) (List.foldr (nstep x) E z) / 14 ^ List.length z) (tot fun z => (fun x_1 => kern 1 (seed x 0 1) (view x i x_1)) (List.foldr (nstep x) E z))
    have t := (((s _).sub (s _)).sub (s _)).tsum_eq.trans (signed_outs x i i (.kern _ le_rfl))
    rw [phi_word, tot, Eq.trans (tsum_congr fun z => ?_) t]
    --> ⊢ (49 / 4) ^ (i + 1) / 16 * (meas x i 1 i (kern 1 (seed x 0 1)) / 14 / 196 ^ i) = …
    · rw [show (196 : ℝ) = 49 / 4 * 16 by norm_num, mul_pow]; field_simp; /-> ⊢ (49 / 4) ^ (i + 1) * meas x i 1 i (kern 1 (seed x 0 1)) * 128 = 16 * meas x i 1 i (kern 1 (seed x 0 1)) * 14 * (49 / 4) ^ i * 7 -/ ring
    --> z : Word  ⊢ (long)
    have := congrFun (back_add x z (delta 1) (delta 0))
    --> this : ∀ (a : ℕ), back x z (delta 1 + delta 0) a = (back x z (delta 1) + back x z (delta 0)) a
    --> ⊢ (long)
    simp only [delta, Pi.add_def] at this
    --> this : ∀ (a : ℕ), back x z (fun i => (if i = 1 then 1 else 0) + if i = 0 then 1 else 0) a = back x z (delta 1) a + back x z (delta 0) a
    --> ⊢ (long)
    simp [kern, mid, V.lane, cast_back, this, mi, sub_div, h2_comm (Q _ _ (_ + 2)), h2_comm (P _ _ (_ + 2)), h2_comm (P _ _ (_ + 2) + _)]; rfl
  | succ k ih =>
    --> ih : ∀ (i : ℕ), k < 16 → i + k = n → phi (word x n) = 7 / 128 / 16 ^ n * meas x n 1 i fun B => meas x n 0 k fun x => kern 16 x B
    --> hk : k + 1 < 16;  e : i + (k + 1) = n
    --> ⊢ phi (word x n) = 7 / 128 / 16 ^ n * meas x n 1 i fun B => meas x n 0 (k + 1) fun x => kern 16 x B
    obtain ⟨u, v, h⟩ := kern_pull x i
    --> u v : V → ℝ
    --> h : ∀ (F B : V), Masked x (i + 1) F → Masked x i B → Within 14 F → pull x 0 i (fun x => kern 16 x B) F = pull x 1 (i + 1) (kern 16 F) B + ↑(F.ev 0) * u B + ↑(B.ev 0) * v F
    rw [ih (i + 1) (by omega) (by omega), ← add_zero (meas ..), meas, ← meas_lead x n 1 i one_lt_two (meas x n 0 k v), ← meas_add]
    --> ⊢ (7 / 128 / 16 ^ n * meas x n 1 i fun F => pull x 1 (place n 1 (i + 1)) (fun B => meas x n 0 k fun x => kern 16 x B) F + ↑(F.ev 0) * meas x n 0 k v) = …
    refine congrArg _ (meas_congr _ _ _ _ fun B b _ => ?_)
    --> B : V;  b : Masked x (place n 1 i) B;  x✝ : 1 = 0 → Within i B
    --> ⊢ pull x 1 (place n 1 (i + 1)) … B + ↑(B.ev 0) * meas x n 0 k v = …
    rw [meas, show place n 0 (k + 1) = i by simp [place, ← e], meas_congr x n 0 k fun F f w => h F B ?_ b ?_]
    --> ⊢ … = meas x n 0 k fun F => pull x 1 (i + 1) (kern 16 F) B + ↑(F.ev 0) * u B + ↑(B.ev 0) * v F
    · simp only [meas_add, meas_lead _ _ 0 _ two_pos, pull_right, meas_mul, add_zero]; rfl
    --> F : V;  f : Masked x (place n 0 k) F;  w : 0 = 0 → Within k F  ⊢ Masked x (i + 1) F
    · convert f; simp [place]; /-> ⊢ i + 1 = n - k -/ omega
    --> F : V;  f : Masked x (place n 0 k) F;  w : 0 = 0 → Within k F  ⊢ Within 14 F
    · exact ⟨fun _ _ => (w rfl).1 _ (by omega), fun _ _ => (w rfl).2 _ (by omega)⟩

theorem test_meas (hk : k < 16) : Test (k + 1) fun B => meas x n 0 k (kern 16 · B) := by
  have t (F) := Test.kern F (le_refl (k + 1))
  --> t : ∀ (F : V), Test (k + 1) (kern (k + 1) F)
  simp only [meas_congr x n 0 k fun F _ w => kern_within k _ (w rfl) hk]
  --> ⊢ Test (k + 1) fun B => meas x n 0 k fun F => kern (k + 1) F B
  exact ⟨fun B z => by simpa [(t _).zero B z] using meas_lead x n 0 k two_pos 0, fun h => by simp only [← meas_mul, (t _).eq h]⟩

end
end Exact
end

section -- Truth.DagNames
namespace Exact
open Numerics

class Job where (n x flip c cap gap : ℕ)

name_lets Dag [J : Job] := tr_try J.n J.x J.flip J.c J.cap J.gap

open Lean Meta Elab Tactic in
/-- Unfolds the given names and all their locals. -/
elab "expand " ids:(colGt ident)+ loc:(Parser.Tactic.location)? : tactic => withMainContext do
  let f e := deltaExpand e fun c => ids.any fun i => (`Exact.Dag ++ i.getId).isPrefixOf c
  withLocation (expandOptLocation (mkOptionalNode loc)) (fun h => liftMetaTactic1 fun g => do g.replaceLocalDeclDefEq h (← f (← instantiateMVars (← h.getType))))
    (liftMetaTactic1 fun g => do g.replaceTargetDefEq (← f (← instantiateMVars (← g.getType)))) fun _ => failure

end Exact
end

section -- Truth.Level
/-! Each verified level of the heap holds the next measure. -/

namespace Exact
open Finset Numerics Dag Job
noncomputable section

theorem inj_of_lt {n} (a : ℕ → ℕ) (h : ∀ i < n, i = 0 ∨ a (i - 1) < a i) : Set.InjOn a (Set.Iio n) :=
  (strictMonoOn_of_lt_add_one Set.ordConnected_Iio fun i _ _ l => (h _ l).resolve_left i.succ_ne_zero).injOn

theorem sum_inj {α n} {f : ℕ → α} {S : Finset α} (i : Set.InjOn f (Set.Iio n)) (m : ∀ i < n, f i ∈ S) (c : #S = n) (g : α → ℝ) :
    ∑ i ∈ range n, g (f i) = ∑ a ∈ S, g a := by
  rw [← coe_range] at i; simp only [← mem_range] at m
  --> i : Set.InjOn f ↑(range n);  m : ∀ i ∈ range n, f i ∈ S
  exact sum_nbij f m i (surjOn_of_injOn_of_card_le f m i (by simp [c])) fun _ _ => rfl

theorem checked {p} [Decidable p] (h : (if p then 0 else 1) = 0) : p := by simpa using h

theorem passed {p a} [Decidable p] (h : (if p then 1 else a) = 0) : ¬p ∧ a = 0 := by split_ifs at h; /-> h✝ : ¬p;  h : a = 0 -/ trivial

theorem grows : ∀ t < 4, ∀ e < 2, (t + 3) % 4 ≤ e ↔ (t % 3 + e = 1 ↔ e = 0) := by decide

def sgn (f : ℕ) : ℝ := f - 4611686018427387904

def carry (z : ℕ) : ℝ := if z % 2 = 0 then 0 else sgn (z / 2)

theorem add_eq {z f a b t} (h : tr_add z f a b (t / 3) ≠ 0) (a0 : a ≠ 0) (l : t < 4) :
    sgn (tr_add z f a b (t / 3)) = carry z + sgn f / a * b * if t = 3 then -1 else 1 := by
  revert h; delta tr_add; extract_lets m r bad g; split; /-> m r bad g : ℕ;  h✝ : bad ≠ 0  ⊢ 0 ≠ 0 → sgn 0 = carry z + sgn f / ↑a * ↑b * if t = 3 then -1 else 1 -/ simp
  --> m r bad g : ℕ;  h✝ : ¬bad ≠ 0
  --> ⊢ ((if z % 2 = 0 then 4611686018427387904 else z / 2) + g - if min (f / 4611686018427387904) 1 = t / 3 then 2 * g else 0) ≠ 0 → sgn ((if z % 2 = 0 then 4611686018427387904 else z / 2) + g - if min (f / 4611686018427387904) 1 = t / 3 then 2 * g else 0) = …
  have z0 : bad = 0 := not_not.1 ‹_›
  have e : (g : ℝ) = m / a * b := by
    rw [show g = m / a * b + r / a from if_pos z0]
    --> ⊢ ↑(m / a * b + r / a) = ↑m / ↑a * ↑b
    field_simp; norm_cast; /-> ⊢ (m / a * b + r / a) * a = m * b -/ linear_combination b * m.div_add_mod a + r.div_add_mod a - (Nat.max_eq_zero_iff.1 z0).1
  have c : carry z = sgn (if z % 2 = 0 then 4611686018427387904 else z / 2) := by rw [carry]; /-> ⊢ (if z % 2 = 0 then 0 else sgn (z / 2)) = sgn (if z % 2 = 0 then 4611686018427387904 else z / 2) -/ split <;> simp [sgn]
  rw [c]; generalize ite (z % 2 = 0) _ _ = y
  --> y : ℕ  ⊢ (y + g - …) ≠ 0 → sgn (y + g - …) = sgn y + …
  have : min (f / 4611686018427387904) 1 = 0 ∧ f + m = 4611686018427387904 ∨ min (f / 4611686018427387904) 1 = 1 ∧ f = 4611686018427387904 + m := by
    unfold m; /-> ⊢ min (f / 4611686018427387904) 1 = 0 ∧ (f + if f < 4611686018427387904 then 4611686018427387904 - f else f % 4611686018427387904 + 4611686018427387904 * (f / 4611686018427387904 - 1)) = 4611686018427387904 ∨ min (f / 4611686018427387904) 1 = 1 ∧ f = 4611686018427387904 + if f < 4611686018427387904 then 4611686018427387904 - f else f % 4611686018427387904 + 4611686018427387904 * (f / 4611686018427387904 - 1) -/ split <;> omega
  rw [show t / 3 = if t = 3 then 1 else 0 by split <;> omega]
  --> ⊢ (y + g - if min (f / 4611686018427387904) 1 = if t = 3 then 1 else 0 then 2 * g else 0) ≠ 0 → sgn (y + g - if min (f / 4611686018427387904) 1 = if t = 3 then 1 else 0 then 2 * g else 0) = …
  clear_value g bad m; clear * - this e
  obtain ⟨k, l⟩ | ⟨k, l⟩ := this <;> rify at l <;> by_cases q : t = 3 <;> simp only [k, q, ↓reduceIte, zero_ne_one, one_ne_zero, sgn] <;>
    intro h <;> rw [Nat.cast_sub (by omega)] <;> push_cast <;> grind only

def unit (g : V → ℝ) (F : V) : ℝ := g F / F.ev 0

theorem Test.unit {m g F G} (h : Test m g) (l : Alike m (G.ev 0) (F.ev 0) F G) (a : F.ev 0 ≠ 0) (b : G.ev 0 ≠ 0) : unit g F = unit g G := by
  unfold Exact.unit; field_simp; /-> ⊢ g F * ↑(G.ev 0) = ↑(F.ev 0) * g G -/ linear_combination h.eq l

variable [J : Job] {s t h i j m : ℕ} {g : V → ℝ}

def xs (i : ℕ) : Bool := bit i = 1

theorem bit_eq : bit i = (xs i).toNat := by obtain h | h : bit i = 0 ∨ bit i = 1 := Nat.mod_two_eq_zero_or_one _ <;> simp [xs, h]

def see (a : ℕ) : ℕ := heap (4581298450 * (a % 16777216) / 4294967296 + 1)

def wd (h j : ℕ) : ℕ := see (h % 16777216 + j) * if j < h / 16777216 % 16 then 1 else 0

def flux (h : ℕ) : ℕ := see (h % 16777216 - h / 4398046511104) / 2

def vec (h : ℕ) : V := ⟨fun | 0 => h / 268435456 % 16384 | j + 1 => wd h j / 4194304 % 1048576, fun j => wd h j % 1048576⟩

theorem fold : (∀ a, heap (4581298450 * (a % 16777216) / 4294967296 + 1) = see a) ∧
    (∀ h, see (h % 16777216 - h / 4398046511104) / 2 = flux h ∧ h / 268435456 % 16384 = (vec h).ev 0) ∧
    ∀ h j, see (h % 16777216 + j) * (if j < h / 16777216 % 16 then 1 else 0) = wd h j ∧
      wd h j / 4194304 % 1048576 = (vec h).ev (j + 1) ∧ wd h j % 1048576 = (vec h).od j :=
  ⟨fun _ => rfl, fun _ => ⟨rfl, rfl⟩, fun _ _ => ⟨rfl, rfl, rfl⟩⟩

theorem vec_lt (h j) : (vec h).ev 0 < 16384 ∧ (vec h).ev j < 1048576 ∧ (vec h).od j < 1048576 := by
  cases j <;> simp only [vec] <;> generalize wd h _ / _ = a <;> omega

theorem od_zero (l : h / 16777216 % 16 ≤ j) : (vec h).od j = 0 := by simp [vec, wd, l.not_gt]

theorem ev_zero (l : h / 16777216 % 16 < j) : (vec h).ev j = 0 := by
  rcases j with _ | j; omega; /-> l : h / 16777216 % 16 < j + 1  ⊢ (vec h).ev (j + 1) = 0 -/ simp [vec, wd, (Nat.le_of_lt_succ l).not_gt]

def room (s : ℕ) : ℕ := if level.side s = 0 then 64 - 2 * s else n + 1 + cut - s

def idx (s : ℕ) : ℕ := if level.side s = 0 then n - 1 - s else s - cut

open level (side differ wrong target)

theorem side_lt (s) : side s < 2 := Nat.lt_succ_of_le (min_le_right ..)

def child (s h t : ℕ) : V := if t = 4 then vec h else kid xs (side s) (idx s) t (vec h)

theorem lead_eq (l : t < 4) : (if t = 3 then 0 else (vec h).ev 0) + ((vec h).od 0 + (1 - side s) * (vec h).ev (0 + 1)) * (1 - t % 3) = (child s h t).ev 0 := by
  rw [child, if_neg l.ne, kid_lead, kidEv, mul_comm]

open level.differ level.differ.unlike in
theorem k1_eq (hs : s < 32) (ht : t < 4) (hi : i < 16) : k1 s h t i =
    4194304 * (if 2 * i + 1 < room s then (child s h t).ev (i + 1) else 0) + if 2 * i < room s then (child s h t).od i else 0 := by
  have e (w) (l : w < 2) : op.s (r1 s t i + w) = s ∧ op.t (r1 s t i + w) = t % 3 ∧ op.j (r1 s t i + w) = i ∧ (r1 s t i + w) % 2 = w := by
    rw [show r1 s t i = 128 * s + 32 * t + 2 * i by expand level; omega]; expand op; /-> ⊢ (128 * s + 32 * t + 2 * i + w) / 128 = s ∧ (128 * s + 32 * t + 2 * i + w) / 32 % 4 % 3 = t % 3 ∧ (128 * s + 32 * t + 2 * i + w) / 2 % 16 = i ∧ (128 * s + 32 * t + 2 * i + w) % 2 = w -/ omega
  have f (w) (l : w < 2) : op.side (r1 s t i + w) = side s ∧ op.room (r1 s t i + w) = room s - 2 * i := by
    simp only [op.room, op.side, e w l]; /-> ⊢ min (s - cut) 1 = side s ∧ (if min (s - cut) 1 = 0 then 64 - 2 * s else n + 1 + cut - s) - 2 * i = room s - 2 * i -/ exact ⟨rfl, rfl⟩
  obtain ⟨M, M1, hM⟩ : ∃ M ≤ 1, M = if 2 * i + 1 < room s then same (xs (idx s + i + 1)) (xs (idx s)) else 0 := ⟨_, by unfold same; grind, rfl⟩
  have y : if (t + 3) % 4 ≤ side s then y1 s h t i / 4194304 % 1048576 = (vec h).ev i
      else y1 s h t i / 4194304 % 1048576 = (vec h).ev (i + 2) ∧ y1 s h t i % 1048576 = (vec h).od (i + 1) := by
    clear * - hi
    simp only [y1, x1, fold]; simp only [o1, grow1, unlike.j, Nat.mod_eq_of_lt hi]
    by_cases c : (t + 3) % 4 ≤ side s <;> simp only [c, ↓reduceIte, zero_ne_one]
    --> c : (t + 3) % 4 ≤ side s
    --> ⊢ (if (i + 31) % 32 = 31 then 4194304 * (vec h).ev 0 else see (h % 16777216 + (i + 31) % 32) * if (i + 31) % 32 < h / 16777216 % 16 then 1 else 0) / 4194304 % 1048576 = (vec h).ev i
    · rcases i with _ | i
      --> hi : 0 < 16
      --> ⊢ (if (0 + 31) % 32 = 31 then 4194304 * (vec h).ev 0 else see (h % 16777216 + (0 + 31) % 32) * if (0 + 31) % 32 < h / 16777216 % 16 then 1 else 0) / 4194304 % 1048576 = (vec h).ev 0
      · simp [vec_lt]
      --> hi : i + 1 < 16
      --> ⊢ (if (i + 1 + 31) % 32 = 31 then 4194304 * (vec h).ev 0 else see (h % 16777216 + (i + 1 + 31) % 32) * if (i + 1 + 31) % 32 < h / 16777216 % 16 then 1 else 0) / 4194304 % 1048576 = (vec h).ev (i + 1)
      · rw [show (i + 1 + 31) % 32 = i by omega, if_neg (by omega)]; /-> ⊢ (see (h % 16777216 + i) * if i < h / 16777216 % 16 then 1 else 0) / 4194304 % 1048576 = (vec h).ev (i + 1) -/ rfl
    --> c : ¬(t + 3) % 4 ≤ side s
    --> ⊢ (if (i + 1) % 32 = 31 then 4194304 * (vec h).ev 0 else see (h % 16777216 + (i + 1) % 32) * if (i + 1) % 32 < h / 16777216 % 16 then 1 else 0) / 4194304 % 1048576 = (vec h).ev (i + 2) ∧ (if (i + 1) % 32 = 31 then 4194304 * (vec h).ev 0 else see (h % 16777216 + (i + 1) % 32) * if (i + 1) % 32 < h / 16777216 % 16 then 1 else 0) % 1048576 = (vec h).od (i + 1)
    · rw [show (i + 1) % 32 = i + 1 by omega, if_neg (by omega)]; /-> ⊢ (see (h % 16777216 + (i + 1)) * if i + 1 < h / 16777216 % 16 then 1 else 0) / 4194304 % 1048576 = (vec h).ev (i + 2) ∧ (see (h % 16777216 + (i + 1)) * if i + 1 < h / 16777216 % 16 then 1 else 0) % 1048576 = (vec h).od (i + 1) -/ exact ⟨rfl, rfl⟩
  simp only [k1, show u1 s t i = op (r1 s t i + 0) from rfl, v1, w1, x1, unlike.j, Nat.mod_eq_of_lt hi, fold, op, e, f, Nat.reduceLT, ← idx.eq_1]
  by_cases z : 2 * i < room s; swap
  --> z : ¬2 * i < room s  ⊢ (long)
  · simp (disch := omega) only [if_pos, if_neg]; /-> ⊢ 0 % 4294967296 * (vec h).od i + 0 / 4294967296 * (vec h).ev (i + 1) + (0 % 4294967296 * (y1 s h t i % 1048576) + 0 / 4294967296 * (y1 s h t i / 4194304 % 1048576)) = 4194304 * 0 + 0 -/ simp
  --> z : 2 * i < room s  ⊢ (long)
  have k (w) (l : w < 2) : op.coefs.m (r1 s t i + w) (idx s) = 4194304 * M ∧
      op.coefs.u (r1 s t i + w) (idx s) = same (xs (idx s + i + (1 - side s) * (w + 1))) (xs (idx s + 1 - side s) ^^ t = 2) := by
    simp only [op.coefs.m, op.coefs.u, op.coefs.b, e w l, f w l, hM, bit_eq, same, show room s - 2 * i ≠ 1 ↔ 2 * i + 1 < room s by omega]
    --> ⊢ ((if (xs (idx s + i + 1)).toNat = (xs (idx s)).toNat ∧ 2 * i + 1 < room s then 4194304 else 0) = 4194304 * if 2 * i + 1 < room s then if xs (idx s + i + 1) = xs (idx s) then 1 else 0 else 0) ∧ (if ….toNat = ((xs (idx s + 1 - side s)).toNat + t % 3 / 2) % 2 then 1 else 0) = if xs (idx s + i + (1 - side s) * (w + 1)) = … then 1 else 0
    clear * - ht; constructor
    --> ⊢ (if (xs (idx s + i + 1)).toNat = (xs (idx s)).toNat ∧ 2 * i + 1 < room s then 4194304 else 0) = 4194304 * if 2 * i + 1 < room s then if xs (idx s + i + 1) = xs (idx s) then 1 else 0 else 0
    · cases xs (idx s) <;> cases xs _ <;> simp
    --> ⊢ (if (xs (idx s + i + (1 - side s) * (w + 1))).toNat = ((xs (idx s + 1 - side s)).toNat + t % 3 / 2) % 2 then 1 else 0) = if xs (idx s + i + (1 - side s) * (w + 1)) = (xs (idx s + 1 - side s) ^^ decide (t = 2)) then 1 else 0
    · generalize xs (_ + _) = a, xs (_ - _) = b; clear * - ht; revert a b; revert t; /-> ⊢ ∀ {t : ℕ}, t < 4 → ∀ (a b : Bool), (if a.toNat = (b.toNat + t % 3 / 2) % 2 then 1 else 0) = if a = (b ^^ decide (t = 2)) then 1 else 0 -/ decide
  simp only [op.coefs, e, f, k, Nat.reduceLT, z, Nat.sub_ne_zero_of_lt z, ↓reduceIte, child, ht.ne, kid, ← ite_zero_mul, ← add_assoc (idx s), ← hM, kidEv, kidOd]
  have b (a b : Bool) : ∀ v ∈ [4194304 * M, 1 + 4194304 * M, same a b, same a b * (4194304 * M), same a b * (1 + 4194304 * M)], v % 4294967296 = v ∧ v / 4294967296 = 0 := by
    clear * - M1; decide +revert
  simp only [List.forall_mem_cons] at b
  generalize y1 .. = Y at y ⊢
  --> Y : ℕ
  --> y : if (t + 3) % 4 ≤ side s then Y / 4194304 % 1048576 = (vec h).ev i else Y / 4194304 % 1048576 = (vec h).ev (i + 2) ∧ Y % 1048576 = (vec h).od (i + 1)
  --> ⊢ (long)
  obtain ⟨p, q, r⟩ | ⟨p, q, r⟩ | ⟨p, q, r⟩ | ⟨p, q, r⟩ : side s = 0 ∧ t % 3 = 1 ∧ (t + 3) % 4 ≤ 0 ∨ side s = 0 ∧ t % 3 ≠ 1 ∧ ¬(t + 3) % 4 ≤ 0 ∨
    side s = 1 ∧ t % 3 = 0 ∧ ¬(t + 3) % 4 ≤ 1 ∨ side s = 1 ∧ t % 3 ≠ 0 ∧ (t + 3) % 4 ≤ 1 := by
    have := side_lt s; have k := grows t ht _ this; clear * - this k; /-> this : side s < 2;  k : (t + 3) % 4 ≤ side s ↔ (t % 3 + side s = 1 ↔ side s = 0) -/ omega
  all_goals
    simp only [p, r, ↓reduceIte] at y
    simp [p, q, y, Nat.mul_add_div, b, b true true]; ring

open level.differ level.differ.unlike in
theorem differ_eq {g u a b} (hs : s < 32) (ht : t < 4) (hu : u ≤ 4) (z : differ s h t a g u b = 0)
    (e : (child s h t).ev 0 * b = (child s g u).ev 0 * a) : Alike (room s) b a (child s h t) (child s g u) := by
  suffices ∀ i, 2 * i < room s → (child s h t).od i * b = (child s g u).od i * a ∧
      (2 * i + 1 < room s → (child s h t).ev (i + 1) * b = (child s g u).ev (i + 1) * a) from
    ⟨fun | 0, _ => e | i + 1, l => (this i (by omega)).2 l, fun i l => (this i l).1⟩
  --> ⊢ ∀ (i : ℕ), 2 * i < room s → (child s h t).od i * b = (child s g u).od i * a ∧ (2 * i + 1 < room s → (child s h t).ev (i + 1) * b = (child s g u).ev (i + 1) * a)
  intro i l
  --> i : ℕ;  l : 2 * i < room s
  have k (g u) (hu : u ≤ 4) (hi : i < 16) : k2 s g u i % 4194304 = (child s g u).od i ∧
      (2 * i + 1 < room s → k2 s g u i = 4194304 * (child s g u).ev (i + 1) + (child s g u).od i) := by
    have v1 := (vec_lt g i).2.2; have v2 := (vec_lt g (i + side s)).2.1; have v3 := (vec_lt g (i + (1 - side s))).2.1
    --> v1 : (vec g).od i < 1048576;  v2 : (vec g).ev (i + side s) < 1048576
    --> v3 : (vec g).ev (i + (1 - side s)) < 1048576
    rcases hu.eq_or_lt with rfl | hu
    --> z : differ s h t a g✝ u b = 0;  e : (child s h t).ev 0 * b = (child s g✝ u).ev 0 * a;  hu : 4 ≤ 4
    --> ⊢ k2 s g 4 i % 4194304 = (child s g 4).od i ∧ (2 * i + 1 < room s → k2 s g 4 i = 4194304 * (child s g 4).ev (i + 1) + (child s g 4).od i)
    · simp only [k2, w2, x2, unlike.j, Nat.mod_eq_of_lt hi, fold]; simp [child]; /-> ⊢ (vec g).od i < 4194304 -/ omega
    --> hu : u < 4
    rw [show k2 s g u i = k1 s g u i by simp only [k2, u2, unlike.v2, y2, hu.ne, if_false]; rfl, k1_eq hs hu hi]
    --> ⊢ ((4194304 * if 2 * i + 1 < room s then (child s g u).ev (i + 1) else 0) + if 2 * i < room s then (child s g u).od i else 0) % 4194304 = (child s g u).od i ∧ (2 * i + 1 < room s → ((4194304 * if 2 * i + 1 < room s then (child s g u).ev (i + 1) else 0) + if 2 * i < room s then (child s g u).od i else 0) = …)
    suffices (child s g u).od i < 4194304 by simp +contextual [l, this, -mul_ite]
    simp only [child, hu.ne, if_false, kid, kidOd, same]; clear * - v1 v2 v3; /-> ⊢ (if u % 3 + side s = 1 then (vec g).ev (i + side s) else (if xs (idx s + i + (1 - side s)) = (xs (idx s + 1 - side s) ^^ decide (u = 2)) then 1 else 0) * ((vec g).od i + (vec g).ev (i + (1 - side s)))) < 4194304 -/ split_ifs <;> omega
  have o (g u) (hu : u ≤ 4) (c : (if u = 4 then g / 16777216 % 16 else min (g / 16777216 % 16 + grow2 s u) ((room s + 1) / 2)) ≤ i) :
      (child s g u).od i = 0 ∧ (child s g u).ev (i + 1) = 0 := by
    have := side_lt s; clear * - c hu l this
    --> this : side s < 2
    unfold child; split_ifs at c ⊢
    --> h✝ : u = 4;  c : g / 16777216 % 16 ≤ i  ⊢ (vec g).od i = 0 ∧ (vec g).ev (i + 1) = 0
    · exact ⟨od_zero c, ev_zero (by omega)⟩
    --> h✝ : ¬u = 4;  c : min (g / 16777216 % 16 + grow2 s u) ((room s + 1) / 2) ≤ i
    --> ⊢ (kid xs (side s) (idx s) u (vec g)).od i = 0 ∧ (kid xs (side s) (idx s) u (vec g)).ev (i + 1) = 0
    replace c : g / 16777216 % 16 + grow2 s u ≤ i := by omega
    have a := @od_zero _ g; have b := @ev_zero _ g
    --> a : ∀ {j : ℕ}, g / 16777216 % 16 ≤ j → (vec g).od j = 0
    --> b : ∀ {j : ℕ}, g / 16777216 % 16 < j → (vec g).ev j = 0
    have := grows u (by omega) _ this
    --> this : (u + 3) % 4 ≤ side s ↔ (u % 3 + side s = 1 ↔ side s = 0)
    simp only [grow2, this] at c; generalize vec g = F, g / _ % _ = k, side s = e at *; clear l this
    --> F : V;  k e : ℕ;  this : e < 2;  a : ∀ {j : ℕ}, k ≤ j → F.od j = 0;  b : ∀ {j : ℕ}, k < j → F.ev j = 0
    --> c : (k + if u % 3 + e = 1 ↔ e = 0 then 1 else 0) ≤ i
    --> ⊢ (kid xs e (idx s) u F).od i = 0 ∧ (kid xs e (idx s) u F).ev (i + 1) = 0
    have : ∀ d, F.od (i + d) = 0 ∧ F.ev (i + d + 1) = 0 := fun d => ⟨a (by omega), b (by omega)⟩
    have z : F.od i = 0 ∧ F.ev (i + 1) = 0 := this 0
    interval_cases e <;> simp +contextual [kidEv, kidOd, this, z] <;> simp at c <;> grind only
  rw [differ, sum_eq_zero_iff] at z
  --> z : ∀ i ∈ range (max (min (h / 16777216 % 16 + grow1 s t) (level.lim s)) (if u = 4 then g / 16777216 % 16 else min (g / 16777216 % 16 + grow2 s u) (level.lim s))), unlike s h t a g u b i = 0
  obtain c | z := imp_iff_not_or.1 (fun m => And.intro m (z i m))
  --> c : i ∉ range (max (min (h / 16777216 % 16 + grow1 s t) (level.lim s)) (if u = 4 then g / 16777216 % 16 else min (g / 16777216 % 16 + grow2 s u) (level.lim s)))
  · simp only [mem_range, not_lt, max_le_iff] at c
    --> c : min (h / 16777216 % 16 + grow1 s t) (level.lim s) ≤ i ∧ … ≤ i
    simp [o g u hu c.2, o h t ht.le ((if_neg ht.ne).trans_le c.1)]
  --> z : i ∈ … ∧ unlike s h t a g u b i = 0
  have hi : i < 16 := by 
    have this (a t) : a % 16 + grow2 s t ≤ 16 := by clear * -; rw [grow2]; /-> ⊢ (a % 16 + if (t + 3) % 4 ≤ side s then 1 else 0) ≤ 16 -/ split <;> omega
    refine (mem_range.1 z.1).trans_le (max_le (min_le_of_left_le (this ..)) ?_)
    --> ⊢ (if u = 4 then g / 16777216 % 16 else min (g / 16777216 % 16 + grow2 s u) (level.lim s)) ≤ 16
    split; /-> h✝ : u = 4  ⊢ g / 16777216 % 16 ≤ 16 -/ exacts [le_of_add_le_left (this _ 0), min_le_of_left_le (this ..)]
  replace z := checked z.2
  --> z : k1 s h t i * b = k2 s g u i * a ∧ k1 s h t i % 4194304 * b = k2 s g u i % 4194304 * a
  rw [show k1 s h t i = k2 s h t i by simp only [k2, u2, v2, y2, ht.ne, if_false]; rfl, (k h t ht.le hi).1, (k g u hu hi).1] at z
  --> z : k2 s h t i * b = k2 s g u i * a ∧ (child s h t).od i * b = (child s g u).od i * a
  refine ⟨z.2, fun l => ?_⟩
  --> l : 2 * i + 1 < room s  ⊢ (child s h t).ev (i + 1) * b = (child s g u).ev (i + 1) * a
  rw [(k h t ht.le hi).2 l, (k g u hu hi).2 l] at z
  --> z : (4194304 * (child s h t).ev (i + 1) + (child s h t).od i) * b = (4194304 * (child s g u).ev (i + 1) + (child s g u).od i) * a ∧ …
  linarith

theorem sorted {E I N} (z : unsorted E I N = 0) : letI f i := see (I + i) / 16 % 1048576;
    Set.InjOn f (Set.Iio N) ∧ (∀ i < N, f i < N) ∧ Set.InjOn (fun i => see (E + i) / 4 % 4194304) (Set.Iio N) := by
  expand unsorted at z
  simp only [fold, sum_eq_zero_iff, mem_range, ite_eq_left_iff, one_ne_zero, imp_false, not_not] at z
  --> z : ∀ i < N, see (I + i) / 16 % 1048576 < N ∧ see (E + see (I + i) / 16 % 1048576) / 16777216 = see (I + i) / 16777216 ∧ (i = 0 ∨ see (I + (i - 1)) / 16 < see (I + i) / 16 ∧ see (E + (i - 1)) / 4 % 4194304 < see (E + i) / 4 % 4194304)
  refine ⟨fun i a j b e => inj_of_lt (fun i => see (I + i) / 16) (fun i l => (z i l).2.2.imp id (·.1)) a b ?_,
    fun i l => (z i l).1, inj_of_lt _ fun i l => (z i l).2.2.imp id (·.2)⟩
  --> i : ℕ;  a : i ∈ Set.Iio N;  j : ℕ;  b : j ∈ Set.Iio N
  --> e : (fun i => see (I + i) / 16 % 1048576) i = (fun i => see (I + i) / 16 % 1048576) j
  --> ⊢ (fun i => see (I + i) / 16) i = (fun i => see (I + i) / 16) j
  have k (v : ℕ) : v / 16 = v / 16777216 * 1048576 + v / 16 % 1048576 := by rw [← Nat.div_div_eq_div_mul v 16 1048576, Nat.div_add_mod']
  beta_reduce at e ⊢
  --> e : see (I + i) / 16 % 1048576 = see (I + j) / 16 % 1048576  ⊢ see (I + i) / 16 = see (I + j) / 16
  rw [k, ← (z i a).2.1, e, (z j b).2.1, ← k]

def Holds (m N : ℕ) (h : ℕ → ℕ) (μ : (V → ℝ) → ℝ) : Prop :=
  (∀ p < N, (vec (h p)).ev 0 ≠ 0) ∧ ∀ g, Test m g → ∑ p ∈ range N, sgn (flux (h p)) * unit g (vec (h p)) = μ g

def node (at_ p : ℕ) : ℕ := see (heap (at_ + 8) % 16777216 + p)

def item (s i : ℕ) : V := child s (wrong.h s i) (wrong.t s i)

def before (s i : ℕ) : ℝ := carry (min i 1 * wrong.z s (i - 1))

theorem wrong_eq (hs : s < 32) (z : wrong s i = 0) : wrong.id s i / 16 % 1048576 < level.moms s ∧ wrong.a s i ≠ 0 ∧ (item s i).ev 0 ≠ 0 ∧
    ((vec (wrong.h s i)).ev 0 ≠ 0 → sgn (wrong.z s i / 2) = before s i + sgn (flux (wrong.h s i)) / (vec (wrong.h s i)).ev 0 * (item s i).ev 0 * wt (side s) (wrong.t s i)) ∧
    letI k := node (level.next s) (wrong.count s i);
    if wrong.count s (i + 1) = wrong.count s i then (i + 1 = level.size s → before s (i + 1) = 0) ∧
      ∀ g, Test (room s) g → before s (i + 1) * unit g (item s (i + 1)) = sgn (wrong.z s i / 2) * unit g (item s i)
    else wrong.count s (i + 1) = wrong.count s i + 1 ∧ before s (i + 1) = 0 ∧ (vec k).ev 0 ≠ 0 ∧ flux k = wrong.z s i / 2 ∧
      ∀ g, Test (room s) g → unit g (vec k) = unit g (item s i) := by
  have l (i) : wrong.t s i < 4 := Nat.mod_lt _ four_pos
  have a (i) : wrong.a s i = (item s i).ev 0 := lead_eq (l i)
  rw [wrong] at z; replace z := passed z; obtain ⟨c, z⟩ := z
  --> z : (if wrong.z s i = 9223372036854775808 then 0 else target s i (wrong.z s i) (wrong.count s i) (wrong.h s i) (wrong.t s i) (wrong.a s i)) = 0
  simp only [fold, not_or, not_not] at c
  obtain ⟨c1, c2, c3, c4, c5, c6⟩ := c
  --> c1 : ¬level.moms s ≤ wrong.id s i / 16 % 1048576;  c2 : ¬wrong.a s i = 0;  c3 : ¬wrong.z s i < 2
  --> c4 : ¬level.size s ≤ i + wrong.z s i % 2
  --> c5 : see (level.backs s + i) % 4294967296 = wrong.count s i + if wrong.z s i = 9223372036854775808 then 0 else 1 - wrong.z s i % 2
  --> c6 : wrong.z s i / 2 = tr_add (min i 1 * see (level.accs s + (i - 1))) (flux (wrong.h s i)) ((vec (wrong.h s i)).ev 0) (wrong.a s i * if wrong.t s i % 3 + side s = 1 then 14 else 1) (wrong.t s i / 3)
  refine ⟨by omega, c2, a i ▸ c2, fun n => ?_, ?_⟩
  --> n : (vec (wrong.h s i)).ev 0 ≠ 0
  --> ⊢ sgn (wrong.z s i / 2) = before s i + sgn (flux (wrong.h s i)) / ↑((vec (wrong.h s i)).ev 0) * ↑((item s i).ev 0) * wt (side s) (wrong.t s i)
  · rw [c6, add_eq (by omega) n (l i), a, wt, before]; simp only [wrong.z, fold]; push_cast; /-> ⊢ (carry (min i 1 * see (level.accs s + (i - 1))) + … * (↑((item s i).ev 0) * if wrong.t s i % 3 + side s = 1 then 14 else 1) * if wrong.t s i = 3 then -1 else 1) = carry (min i 1 * see (level.accs s + (i - 1))) + sgn (flux (wrong.h s i)) / ↑((vec (wrong.h s i)).ev 0) * ↑((item s i).ev 0) * ((if wrong.t s i = 3 then -1 else 1) * if wrong.t s i % 3 + side s = 1 then 14 else 1) -/ ring
  rw [show wrong.count s (i + 1) = _ from .trans (by simp [wrong.count, fold]) c5]
  --> ⊢ if (wrong.count s i + if wrong.z s i = 9223372036854775808 then 0 else 1 - wrong.z s i % 2) = wrong.count s i then … else (wrong.count s i + if wrong.z s i = 9223372036854775808 then 0 else 1 - wrong.z s i % 2) = wrong.count s i + 1 ∧ …
  clear c1 c5 c6
  split at z
  --> h✝ : wrong.z s i = 9223372036854775808;  z : 0 = 0
  · simp [*, before, carry, sgn]
  --> h✝ : ¬wrong.z s i = 9223372036854775808
  --> z : target s i (wrong.z s i) (wrong.count s i) (wrong.h s i) (wrong.t s i) (wrong.a s i) = 0
  rename_i n; rw [a] at z c2
  --> c2 : ¬(item s i).ev 0 = 0;  n : ¬wrong.z s i = 9223372036854775808
  --> z : target s i (wrong.z s i) (wrong.count s i) (wrong.h s i) (wrong.t s i) ((item s i).ev 0) = 0
  have k {h u} (hu : u ≤ 4) (z : (if (child s h u).ev 0 = 0 then 1 else differ s (wrong.h s i) (wrong.t s i) ((item s i).ev 0) h u ((child s h u).ev 0)) = 0) :
      (child s h u).ev 0 ≠ 0 ∧ ∀ g, Test (room s) g → unit g (child s h u) = unit g (item s i) := by
    split_ifs at z with b
    --> b : ¬(child s h u).ev 0 = 0
    --> z : differ s (wrong.h s i) (wrong.t s i) ((item s i).ev 0) h u ((child s h u).ev 0) = 0
    exact ⟨b, fun g T => (T.unit (differ_eq hs (l i) hu z (mul_comm ..)) c2 b).symm⟩
  expand level.target at z
  by_cases p : wrong.z s i % 2 = 0 <;> simp only [p, ↓reduceIte, fold] at z
  --> p : wrong.z s i % 2 = 0
  --> z : (if (if flux (see (level.kids s + wrong.count s i)) = wrong.z s i / 2 then (vec (see (level.kids s + wrong.count s i))).ev 0 else 0) = 0 then 1 else differ s (wrong.h s i) (wrong.t s i) ((item s i).ev 0) (see (level.kids s + wrong.count s i)) 4 (if flux (see (level.kids s + wrong.count s i)) = wrong.z s i / 2 then (vec (see (level.kids s + wrong.count s i))).ev 0 else 0)) = 0
  · have f : flux (see (level.kids s + wrong.count s i)) = wrong.z s i / 2 := by_contra fun f => by simp [f] at z
    simp only [f, if_true] at z
    --> z : (if … = 0 then 1 else differ s (wrong.h s i) (wrong.t s i) ((item s i).ev 0) … 4 (… 0)) = 0
    simp [before, carry, p, n]; /-> ⊢ ¬(vec (node (level.next s) (wrong.count s i))).ev 0 = 0 ∧ flux (node (level.next s) (wrong.count s i)) = wrong.z s i / 2 ∧ ∀ (g : V → ℝ), Test (room s) g → unit g (vec (node (level.next s) (wrong.count s i))) = unit g (item s i) -/ exact ⟨(k le_rfl z).1, f, (k le_rfl z).2⟩
  --> p : ¬wrong.z s i % 2 = 0
  have w (h) : see (h % 16777216) * min (h / 16777216 % 16) 1 = wd h 0 := congrArg _ (by split <;> omega)
  simp only [w, fold, lead_eq (Nat.mod_lt _ four_pos)] at z
  rw [if_neg n, if_pos (by omega)]
  --> ⊢ (i + 1 = level.size s → before s (i + 1) = 0) ∧ ∀ (g : V → ℝ), Test (room s) g → before s (i + 1) * unit g (item s (i + 1)) = sgn (wrong.z s i / 2) * unit g (item s i)
  refine ⟨by omega, fun g T => ?_⟩
  --> g : V → ℝ;  T : Test (room s) g
  rw [← (k (l (i + 1)).le z).2 g T]; congr 1; /-> ⊢ before s (i + 1) = sgn (wrong.z s i / 2) -/ simp [before, carry, p]

theorem Holds.next {μ} (H : Holds m (level.moms s) (node (level.this s)) μ) (hs : s < 32) (hm : room s + 2 ≤ m + side s) (z : level s = 0) :
    Holds (room s) (heap (level.next s + 12)) (node (level.next s)) fun g => μ (pull xs (side s) (idx s) g) := by
  rw [level] at z
  --> z : (if unsorted (level.edges s) (level.items s) (level.size s) = 0 ∧ ∑ i_1 ∈ range (level.size s), wrong s i_1 = 0 ∧ heap (level.next s + 12) = min (level.size s) 1 * (heap (4581298450 * ((level.backs s + (level.size s - 1)) % 16777216) / 4294967296 + 1) % 4294967296) then 0 else 1) = 0
  obtain ⟨u, z, e⟩ := checked z
  --> u : unsorted (level.edges s) (level.items s) (level.size s) = 0
  --> z : ∑ i_1 ∈ range (level.size s), wrong s i_1 = 0
  --> e : heap (level.next s + 12) = min (level.size s) 1 * (heap (4581298450 * ((level.backs s + (level.size s - 1)) % 16777216) / 4294967296 + 1) % 4294967296)
  replace z (i l) := wrong_eq hs (sum_eq_zero_iff.1 z i (mem_range.2 l))
  let f (g : V → ℝ) (h t) := sgn (flux h) * (wt (side s) t * g (kid xs (side s) (idx s) t (vec h)) / (vec h).ev 0)
  have run (i) (l : i ≤ level.size s) : (i = level.size s → before s i = 0) ∧ Holds (room s) (wrong.count s i) (node (level.next s))
      fun g => ∑ j ∈ range i, f g (wrong.h s j) (wrong.t s j) - before s i * unit g (item s i) := by
    induction i with | zero => simp [before, carry, wrong.count, Holds] | succ i ih =>
    --> ih : i ≤ level.size s → (i = level.size s → before s i = 0) ∧ Holds (room s) (wrong.count s i) (node (level.next s)) fun g => ∑ j ∈ range i, f g (wrong.h s j) (wrong.t s j) - before s i * unit g (item s i)
    --> l : i + 1 ≤ level.size s
    --> ⊢ (i + 1 = level.size s → before s (i + 1) = 0) ∧ Holds (room s) (wrong.count s (i + 1)) (node (level.next s)) fun g => ∑ j ∈ range (i + 1), f g (wrong.h s j) (wrong.t s j) - before s (i + 1) * unit g (item s (i + 1))
    obtain ⟨-, a, b⟩ := ih (by omega)
    --> a : ∀ p < wrong.count s i, (vec (node (level.next s) p)).ev 0 ≠ 0
    --> b : ∀ (g : V → ℝ), Test (room s) g → ∑ p ∈ range (wrong.count s i), sgn (flux (node (level.next s) p)) * unit g (vec (node (level.next s) p)) = (fun g => ∑ j ∈ range i, f g (wrong.h s j) (wrong.t s j) - before s i * unit g (item s i)) g
    obtain ⟨p, -, q, r, k⟩ := z i l
    --> p : wrong.id s i / 16 % 1048576 < level.moms s;  q : (item s i).ev 0 ≠ 0
    --> r : (vec (wrong.h s i)).ev 0 ≠ 0 → sgn (wrong.z s i / 2) = before s i + sgn (flux (wrong.h s i)) / ↑((vec (wrong.h s i)).ev 0) * ↑((item s i).ev 0) * wt (side s) (wrong.t s i)
    have this (g) : f g (wrong.h s i) (wrong.t s i) = (sgn (wrong.z s i / 2) - before s i) * unit g (item s i) := by
      simp only [f, r (H.1 _ p), ← show item s i = kid .. from if_neg (Nat.mod_lt _ four_pos).ne, unit]; field_simp; /-> ⊢ sgn (flux (wrong.h s i)) * wt (side s) (wrong.t s i) * g (item s i) * ↑((item s i).ev 0) / ↑((vec (wrong.h s i)).ev 0) = g (item s i) * (before s i + sgn (flux (wrong.h s i)) * wt (side s) (wrong.t s i) * ↑((item s i).ev 0) / ↑((vec (wrong.h s i)).ev 0) - before s i) -/ ring
    simp only [sum_range_succ, this]
    --> ⊢ … ∧ Holds (room s) (wrong.count s (i + 1)) (node (level.next s)) fun g => ∑ j ∈ range i, f g (wrong.h s j) (wrong.t s j) + (sgn (wrong.z s i / 2) - before s i) * unit g (item s i) - …
    split_ifs at k with c
    --> c : wrong.count s (i + 1) = wrong.count s i
    --> k : (i + 1 = level.size s → before s (i + 1) = 0) ∧ ∀ (g : V → ℝ), Test (room s) g → before s (i + 1) * unit g (item s (i + 1)) = sgn (wrong.z s i / 2) * unit g (item s i)
    · exact ⟨k.1, c ▸ a, fun g T => by rw [c]; /-> g : V → ℝ;  T : Test (room s) g  ⊢ ∑ p ∈ range (wrong.count s i), sgn (flux (node (level.next s) p)) * unit g (vec (node (level.next s) p)) = (fun g => …) g -/ linear_combination b g T + k.2 g T⟩
    --> c : ¬wrong.count s (i + 1) = wrong.count s i
    --> k : wrong.count s (i + 1) = wrong.count s i + 1 ∧ before s (i + 1) = 0 ∧ (vec (node (level.next s) (wrong.count s i))).ev 0 ≠ 0 ∧ flux (node (level.next s) (wrong.count s i)) = wrong.z s i / 2 ∧ ∀ (g : V → ℝ), Test (room s) g → unit g (vec (node (level.next s) (wrong.count s i))) = unit g (item s i)
    simp only [Holds, k, Nat.forall_lt_succ_right, sum_range_succ]
    --> ⊢ (i + 1 = level.size s → True) ∧ ((∀ m < wrong.count s i, (vec (node (level.next s) m)).ev 0 ≠ 0) ∧ (vec (node (level.next s) (wrong.count s i))).ev 0 ≠ 0) ∧ ∀ (g : V → ℝ), Test (room s) g → ∑ x ∈ range (wrong.count s i), sgn (flux (node (level.next s) x)) * unit g (vec (node (level.next s) x)) + sgn (wrong.z s i / 2) * unit g (vec (node (level.next s) (wrong.count s i))) = … - 0 * unit g (item s (i + 1))
    exact ⟨fun _ => trivial, ⟨a, k.2.2.1⟩, fun g T => by rw [b g T, k.2.2.2.2 g T]; /-> g : V → ℝ;  T : Test (room s) g  ⊢ (fun g => … - before s i * unit g (item s i)) g + sgn (wrong.z s i / 2) * unit g (item s i) = ∑ j ∈ range i, f g (wrong.h s j) (wrong.t s j) + … - 0 * unit g (item s (i + 1)) -/ ring⟩
  obtain ⟨a, b, c⟩ := run _ le_rfl
  --> a : level.size s = level.size s → before s (level.size s) = 0
  --> b : ∀ p < wrong.count s (level.size s), (vec (node (level.next s) p)).ev 0 ≠ 0
  --> c : ∀ (g : V → ℝ), Test (room s) g → ∑ p ∈ range (wrong.count s (level.size s)), sgn (flux (node (level.next s) p)) * unit g (vec (node (level.next s) p)) = (fun g => ∑ j ∈ range (level.size s), f g (wrong.h s j) (wrong.t s j) - before s (level.size s) * unit g (item s (level.size s))) g
  obtain ⟨u, v, w⟩ := sorted u
  --> u : Set.InjOn (fun i => see (level.items s + i) / 16 % 1048576) (Set.Iio (level.size s))
  --> v : ∀ i < level.size s, (fun i => see (level.items s + i) / 16 % 1048576) i < level.size s
  --> w : Set.InjOn (fun i => see (level.edges s + i) / 4 % 4194304) (Set.Iio (level.size s))
  rw [e, ← wrong.count]; refine ⟨b, fun g T => (c g T).trans ?_⟩
  --> g : V → ℝ;  T : Test (room s) g
  --> ⊢ (fun g => ∑ j ∈ range (level.size s), f g (wrong.h s j) (wrong.t s j) - before s (level.size s) * unit g (item s (level.size s))) g = (fun g => μ (pull xs (side s) (idx s) g)) g
  simp only [a rfl, zero_mul, sub_zero, ← H.2 _ (T.pull xs _ _ (side_lt s) hm)]
  --> ⊢ … = ∑ p ∈ range (level.moms s), sgn (flux (node (level.this s) p)) * unit (pull xs (side s) (idx s) g) (vec (node (level.this s) p))
  have d (p) : level.degree s p = 3 + min ((vec (node (level.this s) p)).od 0 + (1 - side s) * (vec (node (level.this s) p)).ev 1) 1 := rfl
  simp only [show ∀ j, wrong.h s j = node (level.this s) (wrong.id s j / 16 % 1048576) from fun _ => rfl]
  --> ⊢ ∑ x ∈ range (level.size s), f g (node (level.this s) (wrong.id s x / 16 % 1048576)) (wrong.t s x) = …
  refine (sum_inj (f := fun i => (⟨wrong.id s i / 16 % 1048576, wrong.t s i⟩ : (_ : ℕ) × ℕ)) (S := (range (level.moms s)).sigma (range <| level.degree s ·))
    (fun i a j b e => u a b (w (v i a) (v j b) ?_)) (fun i l => ?_) (by simp [level.size]) fun p => f g (node (level.this s) p.1) p.2).trans ?_
  --> i : ℕ;  a : i ∈ Set.Iio (level.size s);  j : ℕ;  b : j ∈ Set.Iio (level.size s)
  --> e : (fun i => ⟨wrong.id s i / 16 % 1048576, wrong.t s i⟩) i = (fun i => ⟨wrong.id s i / 16 % 1048576, wrong.t s i⟩) j
  --> ⊢ (fun i => see (level.edges s + i) / 4 % 4194304) ((fun i => see (level.items s + i) / 16 % 1048576) i) = (fun i => see (level.edges s + i) / 4 % 4194304) ((fun i => see (level.items s + i) / 16 % 1048576) j)
  · simp only [Sigma.mk.injEq, heq_eq_eq] at e
    --> e : wrong.id s i / 16 % 1048576 = wrong.id s j / 16 % 1048576 ∧ wrong.t s i = wrong.t s j
    have this {a b : ℕ} (e : a / 16 % 1048576 = b / 16 % 1048576 ∧ a / 4 % 4 = b / 4 % 4) : a / 4 % 4194304 = b / 4 % 4194304 := by
      simp [Nat.mod_mul (a := 4) (b := 1048576), Nat.div_div_eq_div_mul, e]
    exact this e
  --> i : ℕ;  l : i < level.size s
  --> ⊢ ⟨wrong.id s i / 16 % 1048576, wrong.t s i⟩ ∈ (range (level.moms s)).sigma fun x => range (level.degree s x)
  · obtain ⟨p, q, -⟩ := z i l
    --> p : wrong.id s i / 16 % 1048576 < level.moms s;  q : wrong.a s i ≠ 0
    have : wrong.t s i < 4 := Nat.mod_lt _ four_pos
    simp only [mem_sigma, mem_range, p, true_and]
    --> ⊢ wrong.t s i < level.degree s (wrong.id s i / 16 % 1048576)
    rw [show level.degree s _ = 3 + min (wrong.w s i % 1048576 + (1 - side s) * (wrong.w s i / 4194304 % 1048576)) 1 by expand level.degree level.wrong; rfl]
    --> ⊢ wrong.t s i < 3 + min (wrong.w s i % 1048576 + (1 - side s) * (wrong.w s i / 4194304 % 1048576)) 1
    rw [wrong.a] at q; clear * - q this; generalize _ % 1048576 + _ = v at *
    --> v : ℕ
    --> q : (if wrong.t s i = 3 then 0 else wrong.h s i / 268435456 % 16384) + v * (1 - wrong.t s i % 3) ≠ 0
    --> ⊢ wrong.t s i < 3 + min v 1
    by_cases e : wrong.t s i = 3 <;> simp only [e, ↓reduceIte, Nat.reduceMod, Nat.reduceSub] at q <;> omega
  --> ⊢ ∑ a ∈ (range (level.moms s)).sigma fun x => range (level.degree s x), f g (node (level.this s) a.fst) a.snd = …
  simp only [sum_sigma, unit, pull, sum_div, mul_sum, d]
  --> ⊢ ∑ x ∈ range (level.moms s), ∑ x_1 ∈ range (3 + min ((vec (node (level.this s) x)).od 0 + (1 - side s) * (vec (node (level.this s) x)).ev 1) 1), f g (node (level.this s) x) x_1 = ∑ x ∈ range (level.moms s), ∑ i ∈ range 4, sgn (flux (node (level.this s) x)) * (wt (side s) i * g (kid xs (side s) (idx s) i (vec (node (level.this s) x))) / ↑((vec (node (level.this s) x)).ev 0))
  refine sum_congr rfl fun p _ => sum_subset (range_mono (by omega)) fun t a b => ?_
  --> p : ℕ;  x✝ : p ∈ range (level.moms s);  t : ℕ;  a : t ∈ range 4
  --> b : t ∉ range (3 + min ((vec (node (level.this s) p)).od 0 + (1 - side s) * (vec (node (level.this s) p)).ev 1) 1)
  --> ⊢ f g (node (level.this s) p) t = 0
  rw [mem_range] at a b
  --> a : t < 4
  --> b : ¬t < 3 + min ((vec (node (level.this s) p)).od 0 + (1 - side s) * (vec (node (level.this s) p)).ev 1) 1
  simp only [f]; rw [T.zero, mul_zero, zero_div, mul_zero]
  --> ⊢ (kid xs (side s) (idx s) t (vec (node (level.this s) p))).ev 0 = 0
  rw [kid_lead, kidEv, show t = 3 by omega, if_pos rfl, Nat.mod_self, Nat.sub_zero]; /-> ⊢ 0 + 1 * ((vec (node (level.this s) p)).od 0 + (1 - side s) * (vec (node (level.this s) p)).ev 1) = 0 -/ omega

theorem root_holds {side age this} (z : root side age this = 0) :
    age < 16 ∧ Holds m (heap (this + 12)) (node this) fun g => 2 ^ (60 - 4 * age) * meas xs n side 0 g := by
  obtain ⟨l, e, g1, g2, h1, h2, w1, w2, f1, f2⟩ := checked z
  --> l : age < 16;  e : heap (this + 12) = 2;  g1 : root.g this / 16777216 % 16 = 1
  --> g2 : root.g this / 268435456 % 16384 = 1;  h1 : root.h this / 16777216 % 16 = 0
  --> h2 : root.h this / 268435456 % 16384 = 1;  w1 : root.w this % 1048576 = 1
  --> w2 : root.w this / 4194304 % 1048576 = if bit 0 = bit 1 then side else 0
  --> f1 : heap (4581298450 * ((root.g this % 16777216 - root.g this / 4398046511104) % 16777216) / 4294967296 + 1) / 2 = 4611686018427387904 + tr_two (60 - 4 * age)
  --> f2 : heap (4581298450 * ((root.h this % 16777216 - root.h this / 4398046511104) % 16777216) / 4294967296 + 1) / 2 + tr_two (60 - 4 * age) = 4611686018427387904
  simp only [root.w, fold, bit_eq] at w1 w2 f1 f2
  --> w1 : see (root.g this % 16777216) % 1048576 = 1
  --> w2 : see (root.g this % 16777216) / 4194304 % 1048576 = if (xs 0).toNat = (xs 1).toNat then side else 0
  --> f1 : flux (root.g this) = 4611686018427387904 + tr_two (60 - 4 * age)
  --> f2 : flux (root.h this) + tr_two (60 - 4 * age) = 4611686018427387904
  have : vec (root.g this) = seed xs side 1 ∧ vec (root.h this) = seed xs side 0 := by
    constructor <;> ext (_ | _ | j) <;> simp [vec, wd, *]
    --> ⊢ (if (xs 0).toNat = (xs 1).toNat then side else 0) = side * same (xs 1) (xs 0)
    cases xs 0 <;> cases xs 1 <;> simp [same]
  --> ⊢ age < 16 ∧ Holds m (heap (this✝ + 12)) (node this✝) fun g => 2 ^ (60 - 4 * age) * meas xs n side 0 g
  rify at f2
  --> f2 : ↑(flux (root.h this✝)) + ↑(tr_two (60 - 4 * age)) = 4611686018427387904
  simp [Holds, l, e, Nat.forall_lt_succ_right, sum_range_succ, show ∀ a, node a 0 = root.g a ∧ node a 1 = root.h a from fun _ => ⟨rfl, rfl⟩,
    this, unit, sgn, f1, ← f2, tr_two, meas, -Order.lt_two_iff]
  --> ⊢ ∀ (g : V → ℝ), Test m g → 2 ^ (60 - 4 * age) * g (seed xs side 1) + -(2 ^ (60 - 4 * age) * g (seed xs side 0)) = 2 ^ (60 - 4 * age) * (g (seed xs side 1) - g (seed xs side 0))
  intros; /-> g✝ : V → ℝ;  a✝ : Test m g✝  ⊢ 2 ^ (60 - 4 * age) * g✝ (seed xs side 1) + -(2 ^ (60 - 4 * age) * g✝ (seed xs side 0)) = 2 ^ (60 - 4 * age) * (g✝ (seed xs side 1) - g✝ (seed xs side 0)) -/ ring

theorem holds (z : bad = 0) (hc : c ≤ n) : cut < 16 ∧ c < 16 ∧
    Holds 16 finish.lefts finish.top (2 ^ (60 - 4 * cut) * meas xs n 0 cut ·) ∧
    Holds (cut + 1) finish.rights (finish.top <| finish.lefts + ·) (2 ^ (60 - 4 * c) * meas xs n 1 c ·) := by
  simp only [bad, Nat.add_eq_zero_iff, sum_eq_zero_iff, mem_range] at z
  --> z : (root 0 cut (ctl (n + 2)) = 0 ∧ root 1 c (ctl (c + 1)) = 0) ∧ ∀ i < n + 2, step i = 0
  obtain ⟨⟨a, b⟩, z⟩ := z
  --> z : ∀ i < n + 2, step i = 0;  a : root 0 cut (ctl (n + 2)) = 0;  b : root 1 c (ctl (c + 1)) = 0
  obtain ⟨l1, a⟩ := root_holds (m := 66) a
  --> l1 : cut < 16
  --> a : Holds 66 (heap (ctl (n + 2) + 12)) (node (ctl (n + 2))) fun g => 2 ^ (60 - 4 * cut) * meas xs n 0 0 g
  obtain ⟨l2, b⟩ := root_holds (m := n + 1) b
  --> l2 : c < 16
  --> b : Holds (n + 1) (heap (ctl (c + 1) + 12)) (node (ctl (c + 1))) fun g => 2 ^ (60 - 4 * c) * meas xs n 1 0 g
  have e : cut + c = n := Nat.sub_add_cancel hc
  have go {s k m μ} (H : Holds m (heap (ctl (k + 1) + 12)) (node (ctl (k + 1))) μ) (l : s ≠ cut ∧ s ≤ n ∧ s + k = n + 1) (hm : room s + 2 ≤ m + side s) :
      Holds (room s) (heap (ctl k + 12)) (node (ctl k)) fun g => μ (pull xs (side s) (idx s) g) := by
    rw [show k + 1 = n + 2 - s by omega] at H; rw [show k = n + 1 - s by omega]
    --> H : Holds m (heap (ctl (n + 2 - s) + 12)) (node (ctl (n + 2 - s))) μ
    --> ⊢ Holds (room s) (heap (ctl (n + 1 - s) + 12)) (node (ctl (n + 1 - s))) fun g => μ (pull xs (side s) (idx s) g)
    exact Holds.next H (by omega) hm ((if_neg (by omega)).symm.trans (z s (by omega)))
  have lex {k m μ} (H : Holds m (heap (ctl (k + 1) + 12)) (node (ctl (k + 1))) μ) (l : k = 0 ∨ k = c + 1) {f : ℕ → ℕ}
      (e : ∀ p < heap (ctl (k + 1) + 12), f p = node (ctl (k + 1)) (see (heap (ctl k + 11) % 16777216 + p) / 16 % 1048576)) : Holds m (heap (ctl (k + 1) + 12)) f μ := by
    have := sorted ((if_pos (by omega)).symm.trans (z (n + 1 - k) (by omega)))
    rw [step.this, step.next, show n + 2 - (n + 1 - k) = k + 1 by omega, Nat.sub_sub_self (by omega)] at this
    --> this : Set.InjOn (fun i => see (heap (ctl k + 11) % 16777216 + i) / 16 % 1048576) (Set.Iio (heap (ctl (k + 1) + 12))) ∧ (∀ i < heap (ctl (k + 1) + 12), (fun i => see (heap (ctl k + 11) % 16777216 + i) / 16 % 1048576) i < heap (ctl (k + 1) + 12)) ∧ Set.InjOn (fun i => see (heap (ctl (k + 1) + 1) % 16777216 + i) / 4 % 4194304) (Set.Iio (heap (ctl (k + 1) + 12)))
    refine ⟨fun p l => e p l ▸ H.1 _ (this.2.1 p l), fun g T => ?_⟩
    --> g : V → ℝ;  T : Test m g
    --> ⊢ ∑ p ∈ range (heap (ctl (k + 1) + 12)), sgn (flux (f p)) * unit g (vec (f p)) = μ g
    rw [← H.2 g T, eq_comm, ← sum_inj this.1 (mem_range.2 <| this.2.1 · ·) (card_range _)]
    --> ⊢ ∑ i ∈ range (heap (ctl (k + 1) + 12)), sgn (flux (node (ctl (k + 1)) (see (heap (ctl k + 11) % 16777216 + i) / 16 % 1048576))) * unit g (vec (node (ctl (k + 1)) (see (heap (ctl k + 11) % 16777216 + i) / 16 % 1048576))) = …
    exact sum_congr rfl fun p l => by rw [e p (mem_range.1 l)]
  have L (s k) (h : s + k = cut) : Holds (66 - 2 * s) (heap (ctl (c + 2 + k) + 12)) (node (ctl (c + 2 + k))) (2 ^ (60 - 4 * cut) * meas xs n 0 s ·) := by
    induction s generalizing k with | zero => rwa [show c + 2 + k = n + 2 by omega] | succ s ih =>
    --> ih : ∀ (k : ℕ), s + k = cut → Holds (66 - 2 * s) (heap (ctl (c + 2 + k) + 12)) (node (ctl (c + 2 + k))) fun x => 2 ^ (60 - 4 * cut) * meas xs n 0 s x
    --> h : s + 1 + k = cut
    --> ⊢ Holds (66 - 2 * (s + 1)) (heap (ctl (c + 2 + k) + 12)) (node (ctl (c + 2 + k))) fun x => 2 ^ (60 - 4 * cut) * meas xs n 0 (s + 1) x
    have := go (s := s) (k := c + 2 + k) (ih (k + 1) (by omega)) (by omega)
    --> this : room s + 2 ≤ 66 - 2 * s + side s → Holds (room s) (heap (ctl (c + 2 + k) + 12)) (node (ctl (c + 2 + k))) fun g => 2 ^ (60 - 4 * cut) * meas xs n 0 s (pull xs (side s) (idx s) g)
    simp only [room, idx, show side s = 0 by rw [side]; omega, if_true, Nat.sub_sub, add_comm 1] at this
    --> this : 64 - 2 * s + 2 ≤ 66 - 2 * s + 0 → Holds (64 - 2 * s) (heap (ctl (c + 2 + k) + 12)) (node (ctl (c + 2 + k))) fun g => 2 ^ (60 - 4 * cut) * meas xs n 0 s (pull xs 0 (n - (s + 1)) g)
    convert! this (by omega) using 1; /-> ⊢ 66 - 2 * (s + 1) = 64 - 2 * s -/ omega
  have R (s k) (h : s + k = c) : Holds (cut + 1 + k) (heap (ctl (k + 1) + 12)) (node (ctl (k + 1))) (2 ^ (60 - 4 * c) * meas xs n 1 s ·) := by
    induction s generalizing k with | zero => rwa [show k = c by omega, add_right_comm, e] | succ s ih =>
    --> ih : ∀ (k : ℕ), s + k = c → Holds (cut + 1 + k) (heap (ctl (k + 1) + 12)) (node (ctl (k + 1))) fun x => 2 ^ (60 - 4 * c) * meas xs n 1 s x
    --> h : s + 1 + k = c
    --> ⊢ Holds (cut + 1 + k) (heap (ctl (k + 1) + 12)) (node (ctl (k + 1))) fun x => 2 ^ (60 - 4 * c) * meas xs n 1 (s + 1) x
    have := go (s := cut + (s + 1)) (ih (k + 1) (by omega)) (by omega)
    --> this : room (cut + (s + 1)) + 2 ≤ cut + 1 + (k + 1) + side (cut + (s + 1)) → Holds (room (cut + (s + 1))) (heap (ctl (k + 1) + 12)) (node (ctl (k + 1))) fun g => 2 ^ (60 - 4 * c) * meas xs n 1 s (pull xs (side (cut + (s + 1))) (idx (cut + (s + 1))) g)
    simp only [room, idx, show side (cut + (s + 1)) = 1 by rw [side]; omega, one_ne_zero, if_false, Nat.add_sub_cancel_left] at this
    --> this : n + 1 + cut - (cut + (s + 1)) + 2 ≤ cut + 1 + (k + 1) + 1 → Holds (n + 1 + cut - (cut + (s + 1))) (heap (ctl (k + 1) + 12)) (node (ctl (k + 1))) fun g => 2 ^ (60 - 4 * c) * meas xs n 1 s (pull xs 1 (s + 1) g)
    convert! this (by omega) using 1; /-> ⊢ cut + 1 + k = n + 1 + cut - (cut + (s + 1)) -/ omega
  have := lex (k := c + 1) (L cut 0 rfl) (.inr rfl) (f := finish.top) fun p (l : p < finish.lefts) => by simp only [finish.top, finish.top.k, l]; /-> p : ℕ;  l : p < finish.lefts  ⊢ heap (4581298450 * ((heap (ctl ((if True then c + 1 else 0) + 1) + 8) % 16777216 + heap (4581298450 * ((heap (ctl (if True then c + 1 else 0) + 11) % 16777216 + if True then p else p - finish.lefts) % 16777216) / 4294967296 + 1) / 16 % 1048576) % 16777216) / 4294967296 + 1) = node (ctl (c + 1 + 1)) (see (heap (ctl (c + 1) + 11) % 16777216 + p) / 16 % 1048576) -/ rfl
  --> this : Holds (66 - 2 * cut) (heap (ctl (c + 1 + 1) + 12)) finish.top fun x => 2 ^ (60 - 4 * cut) * meas xs n 0 cut x
  exact ⟨l1, l2, ⟨this.1, fun g T => this.2 g (T.mono (by omega))⟩, lex (R c 0 rfl) (.inl rfl) fun p _ => by simp [finish.top, finish.top.k, node, see]⟩

end
end Exact
end

section -- Truth.Pair
/-! Fixed-point bounds for the part of the kernel that one lane adds. -/

namespace Exact
open Finset Real Base Env Numerics
noncomputable section

theorem h2_sq {a b : ℝ} (ha : 0 ≤ a) (hb : 0 ≤ b) : h2 a b ^ 2 ≤ 2 * (a * b) := …  -- left out, as it's much like another proof

def rise (a m b : ℕ) : ℝ := h2 a (m + b) - h2 a m

variable (a m b z : ℕ)

theorem rise_nonneg : 0 ≤ rise a m b := sub_nonneg.2 (h2_mono a.cast_nonneg m.cast_nonneg le_rfl (by simp))

theorem rise_le : rise a m b ≤ h2 a b := by
  rcases b.eq_zero_or_pos with rfl | p; /-> ⊢ rise a m 0 ≤ h2 ↑a ↑0 -/ simp [rise]
  --> p : b > 0
  have k (c : ℕ) (l : (c : ℝ) ≤ m + b) : c / (m + b) * h2 a (m + b) ≤ h2 a c := by
    rw [← h2_mul, div_mul_cancel₀ _ (by positivity)]
    --> ⊢ h2 (↑c / (↑m + ↑b) * ↑a) ↑c ≤ h2 ↑a ↑c
    exact h2_mono (by positivity) c.cast_nonneg (by grw [l, div_self_le_one, one_mul]) le_rfl
  grw [rise, ← k m (by simp), ← k b (by simp)]; field_simp; /-> ⊢ h2 (↑a) (↑m + ↑b) * (↑m + ↑b - ↑m) ≤ ↑b * h2 (↑a) (↑m + ↑b) -/ linarith

theorem div_near : (a / b : ℕ) ≤ (a / b : ℝ) ∧ (a / b : ℝ) ≤ (a / b : ℕ) + 1 :=
  ⟨Nat.cast_div_le, Nat.floor_div_eq_div (K := ℝ) a b ▸ (Nat.lt_floor_add_one _).le⟩

theorem mul_near : tr_mul a b ≤ (a * b / 2 ^ 52 : ℝ) ∧ (a * b / 2 ^ 52 : ℝ) ≤ tr_mul a b + 3 := by
  obtain ⟨u, v⟩ := div_near (a / 67108864 * (b % 67108864) + a % 67108864 * (b / 67108864)) 67108864
  --> u : ↑((a / 67108864 * (b % 67108864) + a % 67108864 * (b / 67108864)) / 67108864) ≤ ↑(a / 67108864 * (b % 67108864) + a % 67108864 * (b / 67108864)) / ↑67108864
  --> v : ↑(a / 67108864 * (b % 67108864) + a % 67108864 * (b / 67108864)) / ↑67108864 ≤ ↑((a / 67108864 * (b % 67108864) + a % 67108864 * (b / 67108864)) / 67108864) + 1
  have e := congr($(a.div_add_mod 67108864) * $(b.div_add_mod 67108864))
  --> e : (67108864 * (a / 67108864) + a % 67108864) * (67108864 * (b / 67108864) + b % 67108864) = a * b
  have l := Nat.mul_le_mul (a.mod_lt (y := 67108864) (by simp)).le (b.mod_lt (y := 67108864) (by simp)).le
  --> l : a % 67108864 * (b % 67108864) ≤ 67108864 * 67108864
  rw [tr_mul]; generalize (_ + _) / 67108864 = w at *; generalize a / _ = p, a % _ = q, b / _ = r, b % _ = s at *
  --> w p q r s : ℕ;  e : (67108864 * p + q) * (67108864 * r + s) = a * b;  l : q * s ≤ 67108864 * 67108864
  --> u : ↑w ≤ ↑(p * s + q * r) / ↑67108864;  v : ↑(p * s + q * r) / ↑67108864 ≤ ↑w + 1
  --> ⊢ ↑(p * r + w) ≤ ↑a * ↑b / 2 ^ 52 ∧ ↑a * ↑b / 2 ^ 52 ≤ ↑(p * r + w) + 3
  rify at *; /-> e : (67108864 * ↑p + ↑q) * (67108864 * ↑r + ↑s) = ↑a * ↑b;  l : ↑q * ↑s ≤ 67108864 * 67108864;  u : ↑w ≤ (↑p * ↑s + ↑q * ↑r) / 67108864;  v : (↑p * ↑s + ↑q * ↑r) / 67108864 ≤ ↑w + 1  ⊢ ↑p * ↑r + ↑w ≤ ↑a * ↑b / 2 ^ 52 ∧ ↑a * ↑b / 2 ^ 52 ≤ ↑p * ↑r + ↑w + 3 -/ constructor <;> linarith [show (0 : ℝ) ≤ q * s by positivity]

theorem le_norm : (m + 1) * (4871 / 2 ^ 18 * √(a * b)) ≤ tr_heft m a b := by
  have r (s a) : a ≤ tr_root s a * tr_root s a := by fun_induction tr_root <;> first | assumption | exact Nat.le_mul_self _
  have : 4871 * √(a * b) ≤ tr_sq a * tr_sq b := le_of_sq_le_sq (by
    --> ⊢ (4871 * √(↑a * ↑b)) ^ 2 ≤ (↑(tr_sq a) * ↑(tr_sq b)) ^ 2
    have := Nat.mul_le_mul (r 131072 (4871 * a)) (r 131072 (4871 * b))
    --> this : 4871 * a * (4871 * b) ≤ tr_root 131072 (4871 * a) * tr_root 131072 (4871 * a) * (tr_root 131072 (4871 * b) * tr_root 131072 (4871 * b))
    rify at this; rw [mul_pow, sq_sqrt (by positivity), tr_sq, tr_sq]; linarith) (by positivity)
  simp only [tr_heft]; push_cast; grw [← (div_near ..).2]; push_cast; 
  --> ⊢ (↑m + 1) * (4871 / 2 ^ 18 * √(↑a * ↑b)) ≤ (↑(m / 1024) + 1) * (↑(tr_sq a) * ↑(tr_sq b)) / 256
  grw [← this, show (m / 1024 : ℕ) + 1 ≥ ((m + 1) / 1024 : ℝ) by field_simp; norm_cast; omega]; /-> ⊢ (↑m + 1) * (4871 / 2 ^ 18 * √(↑a * ↑b)) ≤ (↑m + 1) / 1024 * (4871 * √(↑a * ↑b)) / 256 -/ linarith

variable [ok : Truth.Dag.Ok]

theorem f_near (k) (l : k < 524288) : |tr_f k + 2 ^ 40 * negMulLog k| ≤ ((1 + k / 4096 : ℕ) : ℝ) := by
  rcases k with _ | k; /-> l : 0 < 524288  ⊢ |↑(tr_f 0) + 2 ^ 40 * (↑0).negMulLog| ≤ ↑(1 + 0 / 4096) -/ · simp [tr_f]
  --> l : k + 1 < 524288  ⊢ |↑(tr_f (k + 1)) + 2 ^ 40 * (↑(k + 1)).negMulLog| ≤ ↑(1 + (k + 1) / 4096)
  refine (Eq.trans_le ?_ (ok.tr_log k (by omega))).trans (Nat.cast_le.2 (by omega))
  --> ⊢ … = |↑(tr_f (k + 1)) - 1099511627776 * (↑(k + 1) * log ↑(k + 1))|
  rw [negMulLog]; /-> ⊢ |↑(tr_f (k + 1)) + 2 ^ 40 * (-↑(k + 1) * log ↑(k + 1))| = … -/ ring_nf

theorem big_near (s) (l : s < 2147483648) : |tr_big s + 2 ^ 27 * negMulLog s| ≤ ((50 : ℕ) : ℝ) := by
  rcases s.eq_zero_or_pos with rfl | p; /-> l : 0 < 2147483648  ⊢ |↑(tr_big 0) + 2 ^ 27 * (↑0).negMulLog| ≤ ↑50 -/ · simp [tr_big]
  --> p : s > 0
  have k (k) (a : 0 < k) (b : k < 524288) : |s * (tr_ln k - 2 ^ 59 * log k)| ≤ 2 ^ 31 * 40 := by
    have := ok.tr_ln (k - 1) (by omega)
    --> this : |↑(tr_ln (k - 1 + 1)) - 576460752303423488 * log ↑(k - 1 + 1)| ≤ 40
    rw [Nat.sub_add_cancel a] at this; rw [abs_mul, Nat.abs_cast]; gcongr; /-> this : |↑(tr_ln k) - 576460752303423488 * log ↑k| ≤ 40  ⊢ ↑s ≤ 2 ^ 31 -/ exacts [mod_cast l.le, mod_cast this]
  delta tr_big; extract_lets d L
  --> d L : ℕ
  --> ⊢ |↑(s * (L / 4294967296) + s * (L % 4294967296) / 4294967296 + 134217728 * (s % d) + 67108864 * (s % d) * (s % d) / s) + 2 ^ 27 * (↑s).negMulLog| ≤ ↑50
  have d0 : 0 < d := Nat.succ_pos _
  have q0 : 0 < s / d := Nat.div_pos (by omega) d0
  have a := k d d0 (by omega)
  --> a : |↑s * (↑(tr_ln d) - 2 ^ 59 * log ↑d)| ≤ 2 ^ 31 * 40
  have b := k _ q0 (Nat.div_lt_of_lt_mul (by omega))
  --> b : |↑s * (↑(tr_ln (s / d)) - 2 ^ 59 * log ↑(s / d))| ≤ 2 ^ 31 * 40
  have r : s % d ≤ 4096 ∧ s % d * 524288 ≤ s := by have := s.mod_lt d0; /-> this : s % d < d -/ omega
  have e := s.div_add_mod d
  --> e : d * (s / d) + s % d = s
  have f : _ = s * (tr_ln d + tr_ln (s / d)) := congrArg (s * ·) (L.div_add_mod 4294967296)
  --> f : s * (4294967296 * (L / 4294967296) + L % 4294967296) = s * (tr_ln d + tr_ln (s / d))
  have u := div_near (s * (L % 4294967296)) 4294967296
  --> u : ↑(s * (L % 4294967296) / 4294967296) ≤ ↑(s * (L % 4294967296)) / ↑4294967296 ∧ ↑(s * (L % 4294967296)) / ↑4294967296 ≤ ↑(s * (L % 4294967296) / 4294967296) + 1
  have v := div_near (67108864 * (s % d) * (s % d)) s
  --> v : ↑(67108864 * (s % d) * (s % d) / s) ≤ ↑(67108864 * (s % d) * (s % d)) / ↑s ∧ ↑(67108864 * (s % d) * (s % d)) / ↑s ≤ ↑(67108864 * (s % d) * (s % d) / s) + 1
  clear_value L d; generalize s % d = R, s / d = q, L / _ = L1, L % _ = L0 at *
  --> R q L1 L0 : ℕ;  q0 : 0 < q;  b : |↑s * (↑(tr_ln q) - 2 ^ 59 * log ↑q)| ≤ 2 ^ 31 * 40
  --> r : R ≤ 4096 ∧ R * 524288 ≤ s;  e : d * q + R = s
  --> f : s * (4294967296 * L1 + L0) = s * (tr_ln d + tr_ln q)
  --> u : ↑(s * L0 / 4294967296) ≤ ↑(s * L0) / ↑4294967296 ∧ ↑(s * L0) / ↑4294967296 ≤ ↑(s * L0 / 4294967296) + 1
  --> v : ↑(67108864 * R * R / s) ≤ ↑(67108864 * R * R) / ↑s ∧ ↑(67108864 * R * R) / ↑s ≤ ↑(67108864 * R * R / s) + 1
  --> ⊢ |↑(s * L1 + s * L0 / 4294967296 + 134217728 * R + 67108864 * R * R / s) + 2 ^ 27 * (↑s).negMulLog| ≤ ↑50
  rify at r e f u v
  --> r : ↑R ≤ 4096 ∧ ↑R * 524288 ≤ ↑s;  e : ↑d * ↑q + ↑R = ↑s
  --> f : ↑s * (4294967296 * ↑L1 + ↑L0) = ↑s * (↑(tr_ln d) + ↑(tr_ln q))
  --> u : ↑(s * L0 / 4294967296) ≤ ↑s * ↑L0 / 4294967296 ∧ ↑s * ↑L0 / 4294967296 ≤ ↑(s * L0 / 4294967296) + 1
  --> v : ↑(67108864 * R * R / s) ≤ 67108864 * ↑R * ↑R / ↑s ∧ 67108864 * ↑R * ↑R / ↑s ≤ ↑(67108864 * R * R / s) + 1
  obtain ⟨x, x0, hx⟩ : ∃ x : ℝ, 0 ≤ x ∧ R = s * x := ⟨R / s, by positivity, by field_simp⟩
  have x1 : x ≤ 1 / 524288 := by have := r.2; rw [hx] at this; field_simp at this; /-> this : x * 524288 ≤ 1 -/ linarith
  have c : |s * (x + x ^ 2 / 2 + (log d + log q - log s))| ≤ 1 / 2 ^ 25 := by
    have := abs_log_sub_add_sum_range_le (x := x) (by rw [abs_of_nonneg x0]; linarith) 2
    --> this : |∑ i ∈ range 2, x ^ (i + 1) / (↑i + 1) + log (1 - x)| ≤ |x| ^ (2 + 1) / (1 - |x|)
    norm_num [sum_range_succ, abs_of_nonneg x0] at this
    --> this : |x + x ^ 2 / 2 + log (1 - x)| ≤ x ^ 3 / (1 - x)
    rw [← log_mul (by positivity) (by positivity), ← log_div (by positivity) (by positivity), show d * q / s = 1 - x by field_simp; /-> ⊢ ↑d * ↑q = ↑s * (1 - x) -/ linarith]
    --> ⊢ |↑s * (x + x ^ 2 / 2 + log (1 - x))| ≤ 1 / 2 ^ 25
    grw [abs_mul, this, Nat.abs_cast, show 1 - x ≥ 1 / 2 by linarith, pow_succ', mul_div_assoc, ← mul_assoc, ← hx, r.1, x1]; /-> ⊢ 4096 * ((1 / 524288) ^ 2 / (1 / 2)) ≤ 1 / 2 ^ 25 -/ norm_num
  rw [show 67108864 * R * R / s = 67108864 * s * x ^ 2 by rw [hx]; field_simp] at v
  --> v : ↑(67108864 * R * R / s) ≤ 67108864 * ↑s * x ^ 2 ∧ 67108864 * ↑s * x ^ 2 ≤ ↑(67108864 * R * R / s) + 1
  clear * - a b c f u v hx
  push_cast; rw [abs_le] at *; rw [negMulLog]; constructor <;> linarith

omit ok in
theorem diff_near {f : ℕ → ℕ} {c : ℝ} {N E : ℕ} (A B) (e : A = 2 * B ∧ 4 * E ≤ B) (h : ∀ k < N, |f k + c * negMulLog k| ≤ E) (c0 : 0 ≤ c) (l : m + (a + b) < N) :
    letI v up := f (m + (a + b)) + f m + A * up - (B + (f (m + a) + f (m + b)));
    v 0 ≤ c * rise a m b ∧ c * rise a m b ≤ v 1 := by
  have p := h _ l; have q := h m (by omega); have r := h (m + a) (by omega); have s := h (m + b) (by omega)
  --> p : |↑(f (m + (a + b))) + c * (↑(m + (a + b))).negMulLog| ≤ ↑E
  --> q : |↑(f m) + c * (↑m).negMulLog| ≤ ↑E;  r : |↑(f (m + a)) + c * (↑(m + a)).negMulLog| ≤ ↑E
  --> s : |↑(f (m + b)) + c * (↑(m + b)).negMulLog| ≤ ↑E
  have k (x y : ℕ) : ((x - y : ℕ) : ℝ) = max (x - y : ℝ) 0 := by rcases le_total x y with h | h <;> simp [h]
  obtain ⟨rfl, e⟩ := e; rify at e
  --> e : 4 * ↑E ≤ ↑B
  --> ⊢ ↑((fun up => f (m + (a + b)) + f m + 2 * B * up - (B + (f (m + a) + f (m + b)))) 0) ≤ c * rise a m b ∧ c * rise a m b ≤ ↑((fun up => f (m + (a + b)) + f m + 2 * B * up - (B + (f (m + a) + f (m + b)))) 1)
  rw [k, k]; refine ⟨max_le ?_ (mul_nonneg c0 (rise_nonneg ..)), le_max_of_le_left ?_⟩ <;>
    (rw [rise, h2_comm a m, h2, h2, add_left_comm (a : ℝ)]; push_cast [abs_le] at p q r s ⊢; linarith)

theorem slow_near : tr_slow a m b 0 z ≤ z * rise a m b / 4096 ∧ z * rise a m b / 4096 ≤ tr_slow a m b 1 z + 3 := by
  simp only [tr_slow]; split
  --> h✝ : m + (a + b) < 524288
  --> ⊢ ↑(tr_mul z (tr_f (m + (a + b)) + tr_f m + 2 * (4 + (m + (a + b)) / 1024) * 0 - (4 + (m + (a + b)) / 1024 + (tr_f (m + a) + tr_f (m + b))))) ≤ ↑z * rise a m b / 4096 ∧ ↑z * rise a m b / 4096 ≤ ↑(tr_mul z (tr_f (m + (a + b)) + tr_f m + 2 * (4 + (m + (a + b)) / 1024) * 1 - (4 + (m + (a + b)) / 1024 + (tr_f (m + a) + tr_f (m + b))))) + 3
  · have := diff_near a m b (E := 1 + (m + (a + b)) / 4096) _ (4 + (m + (a + b)) / 1024) ⟨rfl, by omega⟩
      (fun k l => (f_near k (by omega)).trans (by grw [Nat.le_of_lt_succ l])) (by positivity) (Nat.lt_succ_self _)
    --> this : ↑((fun up => tr_f (m + (a + b)) + tr_f m + 2 * (4 + (m + (a + b)) / 1024) * up - (4 + (m + (a + b)) / 1024 + (tr_f (m + a) + tr_f (m + b)))) 0) ≤ 2 ^ 40 * rise a m b ∧ 2 ^ 40 * rise a m b ≤ ↑((fun up => tr_f (m + (a + b)) + tr_f m + 2 * (4 + (m + (a + b)) / 1024) * up - (4 + (m + (a + b)) / 1024 + (tr_f (m + a) + tr_f (m + b)))) 1)
    constructor
    --> ⊢ ↑(tr_mul z (tr_f (m + (a + b)) + tr_f m + 2 * (4 + (m + (a + b)) / 1024) * 0 - (4 + (m + (a + b)) / 1024 + (tr_f (m + a) + tr_f (m + b))))) ≤ ↑z * rise a m b / 4096
    · grw [(mul_near ..).1, this.1]; /-> ⊢ ↑z * (2 ^ 40 * rise a m b) / 2 ^ 52 ≤ ↑z * rise a m b / 4096 -/ linarith
    --> ⊢ ↑z * rise a m b / 4096 ≤ ↑(tr_mul z (tr_f (m + (a + b)) + tr_f m + 2 * (4 + (m + (a + b)) / 1024) * 1 - (4 + (m + (a + b)) / 1024 + (tr_f (m + a) + tr_f (m + b))))) + 3
    · grw [← (mul_near ..).2, ← this.2]; /-> ⊢ ↑z * rise a m b / 4096 ≤ ↑z * (2 ^ 40 * rise a m b) / 2 ^ 52 -/ linarith
  --> h✝ : ¬m + (a + b) < 524288  ⊢ (long)
  have k {u v : ℕ} (h : u ≤ 2 ^ 27 * rise a m b ∧ 2 ^ 27 * rise a m b ≤ v) :
      tr_mul (8192 * min u z) (max u z) ≤ z * rise a m b / 4096 ∧ z * rise a m b / 4096 ≤ tr_mul (8192 * min v z) (max v z) + 3 := by
    refine ⟨(mul_near ..).1.trans ?_, .trans ?_ (mul_near ..).2⟩ <;> rw [← Nat.cast_mul, mul_assoc, min_mul_max] <;> push_cast
    --> ⊢ 8192 * (↑u * ↑z) / 2 ^ 52 ≤ ↑z * rise a m b / 4096
    · grw [h.1]; /-> ⊢ 8192 * (2 ^ 27 * rise a m b * ↑z) / 2 ^ 52 ≤ ↑z * rise a m b / 4096 -/ linarith
    --> ⊢ ↑z * rise a m b / 4096 ≤ 8192 * (↑v * ↑z) / 2 ^ 52
    · grw [← h.2]; /-> ⊢ ↑z * rise a m b / 4096 ≤ 8192 * (2 ^ 27 * rise a m b * ↑z) / 2 ^ 52 -/ linarith
  apply k; split
  --> h✝ : m + (a + b) < 2147483648
  --> ⊢ ↑(tr_big (m + (a + b)) + tr_big m + 400 * 0 - (200 + (tr_big (m + a) + tr_big (m + b)))) ≤ 2 ^ 27 * rise a m b ∧ 2 ^ 27 * rise a m b ≤ ↑(tr_big (m + (a + b)) + tr_big m + 400 * 1 - (200 + (tr_big (m + a) + tr_big (m + b))))
  · exact diff_near a m b 400 200 (by simp) big_near (by positivity) ‹_›
  --> h✝ : ¬m + (a + b) < 2147483648
  --> ⊢ ↑(134217728 * 0 * (m + (a + b))) ≤ 2 ^ 27 * rise a m b ∧ 2 ^ 27 * rise a m b ≤ ↑(134217728 * 1 * (m + (a + b)))
  refine ⟨by simp [rise_nonneg], ?_⟩
  --> ⊢ 2 ^ 27 * rise a m b ≤ ↑(134217728 * 1 * (m + (a + b)))
  grw [rise_le, h2_le_log a.cast_nonneg b.cast_nonneg, log_le_sub_one_of_pos two_pos]; /-> ⊢ 2 ^ 27 * ((2 - 1) * (↑a + ↑b)) ≤ ↑(134217728 * 1 * (m + (a + b))) -/ norm_num

def cell (r : ℕ) (B F : V) : ℝ := rise (B.ev 0 * F.ev 0) (mid r B F) (B.lane r * F.lane r)

omit ok

theorem cell_eq (r B F) : cell r B F = kern (r + 1) B F - kern r B F := by
  rw [kern, mid, sum_range_succ, Nat.cast_add]; /-> ⊢ cell r B F = h2 (↑(B.ev 0 * F.ev 0)) (↑(∑ x ∈ range r, B.lane x * F.lane x) + ↑(B.lane r * F.lane r)) - kern r B F -/ rfl

theorem cell_comm (r B F) : cell r B F = cell r F B := by simp only [cell_eq, kern_comm B]

theorem Test.cell (r B) : Test (r + 1) (cell r B) :=
  have a := Test.kern B (le_refl (r + 1)); have b := Test.kern B r.le_succ
  ⟨fun F z => by simp [cell_eq, a.1 F z, b.1 F z], fun h => by simp only [cell_eq, mul_sub, a.2 h, b.2 h]⟩

theorem cell_le (r B F) : (a + 1) * ((b + 1) * cell r B F) ≤ 4096 * (tr_heft a (B.ev 0) (B.lane r) * tr_heft b (F.ev 0) (F.lane r)) := by
  grw [← le_norm, ← le_norm, cell, rise_le, le_sqrt_of_sq_le (h2_sq (by positivity) (by positivity))]
  --> ⊢ (↑a + 1) * ((↑b + 1) * √(2 * (↑(B.ev 0 * F.ev 0) * ↑(B.lane r * F.lane r)))) ≤ 4096 * ((↑a + 1) * (4871 / 2 ^ 18 * √(↑(B.ev 0) * ↑(B.lane r))) * ((↑b + 1) * (4871 / 2 ^ 18 * √(↑(F.ev 0) * ↑(F.lane r)))))
  simp (disch := positivity) only [Nat.cast_mul, sqrt_mul]
  --> ⊢ (↑a + 1) * ((↑b + 1) * (√2 * (√↑(B.ev 0) * √↑(F.ev 0) * (√↑(B.lane r) * √↑(F.lane r))))) ≤ 4096 * ((↑a + 1) * (4871 / 2 ^ 18 * (√↑(B.ev 0) * √↑(B.lane r))) * ((↑b + 1) * (4871 / 2 ^ 18 * (√↑(F.ev 0) * √↑(F.lane r)))))
  grw [show √2 ≤ (4871 / 4096) ^ 2 by norm_num [sqrt_le_iff]]; /-> ⊢ (↑a + 1) * ((↑b + 1) * ((4871 / 4096) ^ 2 * …)) ≤ … -/ linarith

end
end Exact
end

section -- Truth.Finish
/-! The sum over pairs of windows. -/

namespace Exact
open Finset Real Base Env Numerics Dag Job
open finish hiding size key
noncomputable section

variable [J : Job] {i h r : ℕ}

theorem lane_eq : lane h r = (vec h).lane r := rfl

theorem lane_lt (h r) : (vec h).lane r < 1048576 := by rw [V.lane]; /-> ⊢ (if r % 2 = 0 then (vec h).od (r / 2) else (vec h).ev (r / 2 + 1)) < 1048576 -/ split <;> simp only [vec_lt]

theorem base_def (e) : base e = if fork (e / 16) < tr_two (15 - e % 16) then Prob.early base e (e - 16) else total (e / 16) := base.def e

theorem fork_ends (e : i = 0 ∨ i = lefts ∨ i = lefts + rights) : ¬fork i < tr_two (15 - r) := by
  grw [fork, if_pos e, not_lt, tr_two, Nat.sub_le] <;> simp

open finish.fork.weight in
theorem fork_alike (hr : r < 16) (l : fork (i + 1) < tr_two (15 - r)) :
    Alike (r + 1) ((vec (top (i + 1))).ev 0) ((vec (top i)).ev 0) (vec (top i)) (vec (top (i + 1))) := by
  rw [fork, if_neg (fork_ends · l), Nat.add_sub_cancel, fork.weight] at l
  --> l : ∑ i_1 ∈ range (max (top i / 16777216 % 16) (top (i + 1) / 16777216 % 16)), both (top i) (top (i + 1)) i_1 < tr_two (15 - r)
  generalize top i = g, top (i + 1) = h at *
  --> g h : ℕ
  --> l : ∑ i_1 ∈ range (max (g / 16777216 % 16) (h / 16777216 % 16)), both g h i_1 < tr_two (15 - r)
  --> ⊢ Alike (r + 1) ((vec h).ev 0) ((vec g).ev 0) (vec g) (vec h)
  have k (j) : ((if (vec g).od j * (vec h).ev 0 = (vec h).od j * (vec g).ev 0 then 0 else 2) +
      if (vec g).ev (j + 1) * (vec h).ev 0 = (vec h).ev (j + 1) * (vec g).ev 0 then 0 else 1) * 2 ^ (14 - 2 * j) < 2 ^ (15 - r) := by
    refine (em _).elim (fun m => (single_le_sum_of_canonicallyOrdered (i := j) m).trans_lt l) fun m => ?_
    --> m : j ∉ range (max (g / 16777216 % 16) (h / 16777216 % 16))
    simp only [mem_range, not_lt, max_le_iff] at m
    --> m : g / 16777216 % 16 ≤ j ∧ h / 16777216 % 16 ≤ j
    simp [od_zero, ev_zero (j := j + 1), m]
  clear l
  refine ⟨fun | 0, _ => mul_comm .. | j + 1, l => ?_, fun j l => ?_⟩ <;> by_contra n <;> refine (k j).not_ge ?_ <;> rw [if_neg n]
  --> j : ℕ;  l : 2 * (j + 1) ≤ r + 1
  --> n : ¬(vec g).ev (j + 1) * (vec h).ev 0 = (vec h).ev (j + 1) * (vec g).ev 0
  --> ⊢ 2 ^ (15 - r) ≤ ((if (vec g).od j * (vec h).ev 0 = (vec h).od j * (vec g).ev 0 then 0 else 2) + 1) * 2 ^ (14 - 2 * j)
  · grw [← le_add_self, one_mul]; /-> ⊢ 2 ^ (15 - r) ≤ 2 ^ (14 - 2 * j) -/ gcongr 1 <;> omega
  --> j : ℕ;  l : 2 * j < r + 1;  n : ¬(vec g).od j * (vec h).ev 0 = (vec h).od j * (vec g).ev 0
  --> ⊢ 2 ^ (15 - r) ≤ (2 + if (vec g).ev (j + 1) * (vec h).ev 0 = (vec h).ev (j + 1) * (vec g).ev 0 then 0 else 1) * 2 ^ (14 - 2 * j)
  · grw [← le_self_add, ← pow_succ']; /-> ⊢ 2 ^ (15 - r) ≤ 2 ^ (14 - 2 * j + 1) -/ gcongr 1 <;> omega

def share (e : ℕ) : ℝ := if fork (e / 16 + 1) < tr_two (15 - e % 16) then 0 else total (e / 16 + 1) - base e

abbrev Dead (e : ℕ) : Prop := top (e / 16) / 16777216 % 16 ≤ e % 16 / 2 ∨ fork (e / 16 + 1) < tr_two (15 - e % 16) ∨
  lane (top (e / 16)) (e % 16) = 0 ∨ total (e / 16 + 1) = base e

theorem Dead.zero {e} (d : Dead e) : share e = 0 ∨ ∀ B, cell (e % 16) B (vec (top (e / 16))) = 0 := by
  rw [Dead, lane_eq] at d
  --> d : top (e / 16) / 16777216 % 16 ≤ e % 16 / 2 ∨ fork (e / 16 + 1) < tr_two (15 - e % 16) ∨ (vec (top (e / 16))).lane (e % 16) = 0 ∨ total (e / 16 + 1) = base e
  obtain d | d | d | d := d
  --> d : top (e / 16) / 16777216 % 16 ≤ e % 16 / 2
  · simp [cell, rise, V.lane, od_zero d, ev_zero (Nat.lt_succ_of_le d)]
  --> d : fork (e / 16 + 1) < tr_two (15 - e % 16)
  all_goals simp [cell, rise, share, d]

theorem link_eq (l : i < 4294967296) : link i / 4294967296 ≤ i ∧ link i % 4294967296 = ∑ e ∈ range i with ¬Dead e, 1 ∧
    {e ∈ range i | ¬Dead e} = if link i / 4294967296 = 0 then ∅ else insert (link i / 4294967296 - 1) {e ∈ range (link i / 4294967296 - 1) | ¬Dead e} := by
  induction i with | zero => simp [link.def, link.z, Prob.early_def] | succ i ih =>
  --> ih : i < 4294967296 → link i / 4294967296 ≤ i ∧ link i % 4294967296 = ∑ e ∈ range i with ¬Dead e, 1 ∧ {e ∈ range i | ¬Dead e} = if link i / 4294967296 = 0 then ∅ else insert (link i / 4294967296 - 1) ({e ∈ range (link i / 4294967296 - 1) | ¬Dead e})
  --> l : i + 1 < 4294967296
  --> ⊢ link (i + 1) / 4294967296 ≤ i + 1 ∧ link (i + 1) % 4294967296 = ∑ e ∈ range (i + 1) with ¬Dead e, 1 ∧ {e ∈ range (i + 1) | ¬Dead e} = if link (i + 1) / 4294967296 = 0 then ∅ else insert (link (i + 1) / 4294967296 - 1) ({e ∈ range (link (i + 1) / 4294967296 - 1) | ¬Dead e})
  obtain ⟨a, b, c⟩ := ih (by omega)
  --> a : link i / 4294967296 ≤ i;  b : link i % 4294967296 = ∑ e ∈ range i with ¬Dead e, 1
  --> c : {e ∈ range i | ¬Dead e} = if link i / 4294967296 = 0 then ∅ else insert (link i / 4294967296 - 1) ({e ∈ range (link i / 4294967296 - 1) | ¬Dead e})
  have : link (i + 1) = if Dead i then link i else 4294967296 * (i + 1) + (link i + 1) % 4294967296 := by
    simp [link.def (i + 1), link.z, link.e, Dead]
  rw [this, range_add_one, filter_insert, ite_not]; by_cases d : Dead i <;> simp only [d, ↓reduceIte]
  --> d : Dead i
  --> ⊢ link i / 4294967296 ≤ i + 1 ∧ link i % 4294967296 = ∑ x ∈ range i with ¬Dead x, 1 ∧ {e ∈ range i | ¬Dead e} = if link i / 4294967296 = 0 then ∅ else insert (link i / 4294967296 - 1) ({e ∈ range (link i / 4294967296 - 1) | ¬Dead e})
  · exact ⟨by omega, b, c⟩
  --> d : ¬Dead i  ⊢ (long)
  have : link i % 4294967296 ≤ i := by grw [b, filter_subset]; /-> ⊢ ∑ e ∈ range i, 1 ≤ i -/ simp
  rw [sum_insert (by simp), ← b]; clear * - this l
  refine ⟨by omega, by omega, ?_⟩
  --> ⊢ insert i ({e ∈ range i | ¬Dead e}) = if (4294967296 * (i + 1) + (link i + 1) % 4294967296) / 4294967296 = 0 then ∅ else insert ((4294967296 * (i + 1) + (link i + 1) % 4294967296) / 4294967296 - 1) ({e ∈ range ((4294967296 * (i + 1) + (link i + 1) % 4294967296) / 4294967296 - 1) | ¬Dead e})
  simp [Nat.mul_add_div, -not_or]

theorem pos_mono : Monotone pos ∧ ∀ j, pos j ≤ finish.size := by
  have s (i) : finish.size - i ≤ Dag.skip i ∧ Dag.skip i ≤ finish.size := by
    induction i <;> rw [skip.def] <;> simp only [Nat.add_sub_cancel, Nat.sub_zero] <;> split <;> omega
  have k (j) : pos.p j ≤ pos j ∧ (pos.p j ≤ finish.size → pos j ≤ finish.size) := by
    have := s (finish.size - 1 - pos.p j); rw [pos.def]; /-> this : finish.size - (finish.size - 1 - pos.p j) ≤ skip (finish.size - 1 - pos.p j) ∧ skip (finish.size - 1 - pos.p j) ≤ finish.size  ⊢ (pos.p j ≤ if pos.p j < finish.size ∧ win (pos.p j) / 1048576 < j then skip (finish.size - 1 - pos.p j) else pos.p j) ∧ (pos.p j ≤ finish.size → (if pos.p j < finish.size ∧ win (pos.p j) / 1048576 < j then skip (finish.size - 1 - pos.p j) else pos.p j) ≤ finish.size) -/ split <;> omega
  refine ⟨monotone_nat_of_le_succ fun j => by simpa [pos.p] using (k (j + 1)).1, fun j => ?_⟩
  --> j : ℕ
  induction j <;> apply (k _).2 <;> simp [pos.p, Prob.early_def, *]

/-- The `i`-th left window in sorted order, its vector, class and mass. -/
def E (i : ℕ) : ℕ := wins (win i % 1048576) - 1
def cls (i : ℕ) : ℕ := outer.k (E i) (total (E i / 16 + 1)) (base (E i))
def M (i : ℕ) : ℝ := tr_abs (total (E i / 16 + 1)) (base (E i)) / (vec (top (E i / 16))).ev 0

theorem left_eq (i w) (l : w < 5) : left (5 * i + w) = if w = 4 then finish.mass (win i % 1048576) else if E i % 16 + 2 ≤ 4 * w then 0 else
    letI F := vec (top (E i / 16));
    if w = 3 then 281474976710656 * F.lane 14 + 68719476736 * F.ev (2 * w + 1) + 16777216 * F.od (2 * w) + 4096 * F.ev (2 * w - 1 + 1) + F.od (2 * w - 1)
    else 281474976710656 * F.ev (2 * w + 1) + 4294967296 * F.od (2 * w) + 65536 * (if w = 0 then F.lane (E i % 16) else F.ev (2 * w - 1 + 1)) +
      if w = 0 then F.ev 0 else F.od (2 * w - 1) := by
  expand finish.left; simp only [show (5 * i + w) / 5 = i ∧ (5 * i + w) % 5 = w by omega, fold]; rfl

theorem M_near (i) : left (5 * i + 4) ≤ M i ∧ M i ≤ left (5 * i + 4) + 1 := by
  rw [left_eq i 4 (by simp), if_pos rfl]; /-> ⊢ ↑(finish.mass (win i % 1048576)) ≤ M i ∧ M i ≤ ↑(finish.mass (win i % 1048576)) + 1 -/ exact div_near ..

def G (r : ℕ) (B : V) : ℝ := ∑ p ∈ range lefts, sgn (flux (top p)) * unit (cell r B) (vec (top p))

theorem G_test (r) : Test (r + 1) (G r) := by
  refine ⟨fun B z => by simp [G, unit, cell_comm r B, (Test.cell ..).1 B z], fun {a b B C} h => ?_⟩
  --> a b : ℕ;  B C : V;  h : Alike (r + 1) a b B C  ⊢ ↑a * G r B = ↑b * G r C
  simp only [G, mul_sum, mul_left_comm _ (sgn _), unit, ← mul_div_assoc, cell_comm r B, cell_comm r C, (Test.cell ..).2 h]

variable (z : errors = 0)
include z

theorem no_errors : lefts < 1048576 ∧ (∀ i < finish.size, misplaced i = 0) ∧ ∀ p < lefts + rights, large p = 0 := by
  simpa [errors, and_assoc] using z

theorem windows {lo N g} (hr : r < 16) (T : Test (r + 1) g) (e : lo = 0 ∧ N = lefts ∨ lo = lefts ∧ N = rights)
    (H : ∀ p < N, (vec (top (lo + p))).ev 0 ≠ 0) :
    ∑ p ∈ range N, sgn (flux (top (lo + p))) * unit g (vec (top (lo + p))) = ∑ p ∈ range N, share (16 * (lo + p) + r) * unit g (vec (top (lo + p))) := by
  have d (p) : (16 * p + r) / 16 = p ∧ (16 * p + r) % 16 = r ∧ 16 * (p + 1) + r - 16 = 16 * p + r := by omega
  rw [← sub_eq_zero, ← sum_sub_distrib, sum_range_induction _ fun p => (total (lo + p) - base (16 * (lo + p) + r)) * unit g (vec (top (lo + p)))]
  --> ⊢ (↑(total (lo + N)) - ↑(base (16 * (lo + N) + r))) * unit g (vec (top (lo + N))) = 0
  iterate 2 simp only [base_def, d]; rw [if_neg (fork_ends (by omega)), sub_self, zero_mul]
  --> ⊢ ∀ k < N, (↑(total (lo + (k + 1))) - ↑(base (16 * (lo + (k + 1)) + r))) * unit g (vec (top (lo + (k + 1)))) = (↑(total (lo + k)) - ↑(base (16 * (lo + k) + r))) * unit g (vec (top (lo + k))) + (sgn (flux (top (lo + k))) * unit g (vec (top (lo + k))) - share (16 * (lo + k) + r) * unit g (vec (top (lo + k))))
  intro p l
  --> p : ℕ;  l : p < N
  --> ⊢ (↑(total (lo + (p + 1))) - ↑(base (16 * (lo + (p + 1)) + r))) * unit g (vec (top (lo + (p + 1)))) = (↑(total (lo + p)) - ↑(base (16 * (lo + p) + r))) * unit g (vec (top (lo + p))) + (sgn (flux (top (lo + p))) * unit g (vec (top (lo + p))) - share (16 * (lo + p) + r) * unit g (vec (top (lo + p))))
  have t := (passed ((no_errors z).2.2 (lo + p) (by omega))).1
  --> t : ¬total (lo + p + 1) = 0
  replace t : total (lo + p + 1) = total (lo + p) + sgn (flux (top (lo + p))) := by
    rw [total.def, if_neg (by omega)] at t ⊢
    --> t : ¬Prob.early total (lo + p + 1) (lo + p + 1 - 1) + heap (4581298450 * ((top (lo + p + 1 - 1) % 16777216 - top (lo + p + 1 - 1) / 4398046511104) % 16777216) / 4294967296 + 1) / 2 - tr_two 62 = 0
    --> ⊢ ↑(Prob.early total (lo + p + 1) (lo + p + 1 - 1) + heap (4581298450 * ((top (lo + p + 1 - 1) % 16777216 - top (lo + p + 1 - 1) / 4398046511104) % 16777216) / 4294967296 + 1) / 2 - tr_two 62) = …
    rw [Nat.cast_sub (by omega)]; simp [fold, sgn, tr_two]; /-> ⊢ ↑(total (lo + p)) + ↑(flux (top (lo + p))) - 4611686018427387904 = ↑(total (lo + p)) + (↑(flux (top (lo + p))) - 4611686018427387904) -/ ring
  simp only [← add_assoc, base_def (16 * (_ + 1) + r), share, d]
  --> ⊢ (↑(total (lo + p + 1)) - ↑(if fork (lo + p + 1) < tr_two (15 - r) then Prob.early base (16 * (lo + p + 1) + r) (16 * (lo + p) + r) else total (lo + p + 1))) * unit g (vec (top (lo + p + 1))) = … + (… - (if fork (lo + p + 1) < tr_two (15 - r) then 0 else ↑(total (lo + p + 1)) - ↑(base (16 * (lo + p) + r))) * unit g (vec (top (lo + p))))
  split_ifs with f
  --> f : fork (lo + p + 1) < tr_two (15 - r)
  --> ⊢ (↑(total (lo + p + 1)) - ↑(Prob.early base (16 * (lo + p + 1) + r) (16 * (lo + p) + r))) * unit g (vec (top (lo + p + 1))) = … + (… - 0 * unit g (vec (top (lo + p))))
  · rw [← T.unit (fork_alike hr f) (H p l) (H (p + 1) (by_contra fun _ => fork_ends (by omega) f)), Prob.early_eq (by omega), t]; /-> ⊢ (↑(total (lo + p)) + sgn (flux (top (lo + p))) - ↑(base (16 * (lo + p) + r))) * unit g (vec (top (lo + p))) = … -/ ring
  --> f : ¬fork (lo + p + 1) < tr_two (15 - r)
  --> ⊢ (↑(total (lo + p + 1)) - ↑(total (lo + p + 1))) * unit g (vec (top (lo + p + 1))) = … + (… - (↑(total (lo + p + 1)) - ↑(base (16 * (lo + p) + r))) * unit g (vec (top (lo + p))))
  · rw [t]; /-> ⊢ (↑(total (lo + p)) + sgn (flux (top (lo + p))) - (↑(total (lo + p)) + sgn (flux (top (lo + p))))) * unit g (vec (top (lo + p + 1))) = … + (… - (↑(total (lo + p)) + sgn (flux (top (lo + p))) - ↑(base (16 * (lo + p) + r))) * unit g (vec (top (lo + p)))) -/ ring

theorem listed : finish.size ≤ 16 * lefts ∧ (∀ i, wins i ≤ 16 * lefts) ∧
    ∀ f : ℕ → ℝ, ∑ i ∈ range finish.size, f (E i) = ∑ e ∈ range (16 * lefts) with ¬Dead e, f e := by
  obtain ⟨l, m, -⟩ := no_errors z
  --> l : lefts < 1048576;  m : ∀ i < finish.size, misplaced i = 0
  let b : ℕ → ℕ | 0 => 16 * lefts | i + 1 => wins i - 1
  have w (i) : wins i = link (b i) / 4294967296 := by rw [wins.def]; /-> ⊢ link (if i = 0 then 16 * lefts else Prob.early wins i (i - 1) - 1) / 4294967296 = link (b i) / 4294967296 -/ cases i <;> simp [b]
  have bl (i) : b i ≤ 16 * lefts := by
    induction i with | zero => rfl | succ i ih => grw [← ih, ← (link_eq (i := b i) (by omega)).1, ← w]; /-> ih : b i ≤ 16 * lefts  ⊢ b (i + 1) ≤ wins i -/ exact Nat.sub_le ..
  have L (i) := link_eq ((bl i).trans_lt (by omega))
  --> L : ∀ (i : ℕ), link (b i) / 4294967296 ≤ b i ∧ link (b i) % 4294967296 = ∑ e ∈ range (b i) with ¬Dead e, 1 ∧ {e ∈ range (b i) | ¬Dead e} = if link (b i) / 4294967296 = 0 then ∅ else insert (link (b i) / 4294967296 - 1) ({e ∈ range (link (b i) / 4294967296 - 1) | ¬Dead e})
  simp only [← w, ← card_eq_sum_ones] at L
  --> L : ∀ (i : ℕ), wins i ≤ b i ∧ link (b i) % 4294967296 = #({e ∈ range (b i) | ¬Dead e}) ∧ {e ∈ range (b i) | ¬Dead e} = if wins i = 0 then ∅ else insert (wins i - 1) ({e ∈ range (wins i - 1) | ¬Dead e})
  have s : finish.size = _ := (L 0).2.1
  --> s : finish.size = #({e ∈ range (b 0) | ¬Dead e})
  refine ⟨by grw [s, filter_subset, card_range], fun i => (L i).1.trans (bl i), fun f => ?_⟩
  --> f : ℕ → ℝ
  replace m (i l) := checked (m i l)
  --> m : ∀ i < finish.size, misplaced.w i % 1048576 < finish.size ∧ finish.key (misplaced.w i % 1048576) = misplaced.w i / 1048576 ∧ pos (64 * misplaced.k i) ≤ i ∧ i < pos (64 * misplaced.k i + 64) ∧ (i = 0 ∨ win (i - 1) < misplaced.w i)
  refine (sum_inj (fun i a j b e => inj_of_lt win (fun i l => (m i l).2.2.2.2) a b ?_) (fun i l => mem_range.2 (m i l).1) (card_range _) (f <| wins · - 1)).trans ?_
  --> w : ∀ (i : ℕ), wins i = link (b✝ i) / 4294967296;  bl : ∀ (i : ℕ), b✝ i ≤ 16 * lefts
  --> L : ∀ (i : ℕ), wins i ≤ b✝ i ∧ link (b✝ i) % 4294967296 = #({e ∈ range (b✝ i) | ¬Dead e}) ∧ {e ∈ range (b✝ i) | ¬Dead e} = …
  --> s : finish.size = #({e ∈ range (b✝ 0) | ¬Dead e});  i : ℕ;  a : i ∈ Set.Iio finish.size;  j : ℕ
  --> b : j ∈ Set.Iio finish.size;  e : misplaced.w i % 1048576 = misplaced.w j % 1048576  ⊢ win i = win j
  · exact Nat.ext_div_mod ((m i a).2.1.symm.trans ((congrArg _ e).trans (m j b).2.1)) e
  --> ⊢ ∑ a ∈ range finish.size, f (wins a - 1) = ∑ e ∈ range (16 * lefts) with ¬Dead e, f e
  suffices ∀ k i, #{e ∈ range (b i) | ¬Dead e} = k → ∑ j ∈ range k, f (wins (i + j) - 1) = ∑ e ∈ range (b i) with ¬Dead e, f e by
    --> this : ∀ (k i : ℕ), #({e ∈ range (b i) | ¬Dead e}) = k → ∑ j ∈ range k, f (wins (i + j) - 1) = ∑ e ∈ range (b i) with ¬Dead e, f e
    simpa only [zero_add] using this _ 0 s.symm
  intro k
  --> k : ℕ
  --> ⊢ ∀ (i : ℕ), #({e ∈ range (b i) | ¬Dead e}) = k → ∑ j ∈ range k, f (wins (i + j) - 1) = ∑ e ∈ range (b i) with ¬Dead e, f e
  induction k with intro i e | zero => rw [card_eq_zero.1 e]; rfl | succ k ih =>
  --> ih : ∀ (i : ℕ), #({e ∈ range (b i) | ¬Dead e}) = k → ∑ j ∈ range k, f (wins (i + j) - 1) = ∑ e ∈ range (b i) with ¬Dead e, f e
  --> i : ℕ;  e : #({e ∈ range (b i) | ¬Dead e}) = k + 1
  --> ⊢ ∑ j ∈ range (k + 1), f (wins (i + j) - 1) = ∑ e ∈ range (b i) with ¬Dead e, f e
  rw [(L i).2.2] at e ⊢; split_ifs at e ⊢; /-> h✝ : wins i = 0;  e : #∅ = k + 1  ⊢ ∑ j ∈ range (k + 1), f (wins (i + j) - 1) = ∑ x ∈ ∅, f x -/ cases e
  --> h✝ : ¬wins i = 0;  e : #(insert (wins i - 1) ({e ∈ range (wins i - 1) | ¬Dead e})) = k + 1
  --> ⊢ … = ∑ x ∈ insert (wins i - 1) ({e ∈ range (wins i - 1) | ¬Dead e}), f x
  rw [card_insert_of_notMem (by simp)] at e
  --> e : #({e ∈ range (wins i - 1) | ¬Dead e}) + 1 = k + 1
  rw [sum_insert (by simp), ← ih (i + 1) (Nat.succ.inj e), sum_range_succ', add_comm]; /-> ⊢ f (wins (i + 0) - 1) + ∑ k ∈ range k, f (wins (i + (k + 1)) - 1) = f (wins i - 1) + ∑ j ∈ range k, f (wins (i + 1 + j) - 1) -/ ac_rfl

theorem mem_cls {k} : i ∈ Ico (pos (64 * k)) (pos (64 * k + 64)) ↔ i < finish.size ∧ cls i = k := by
  have m (l : i < finish.size) : pos (64 * cls i) ≤ i ∧ i < pos (64 * cls i + 64) := by
    obtain ⟨-, e, a, b, -⟩ := checked ((no_errors z).2.1 i l)
    --> e : finish.key (misplaced.w i % 1048576) = misplaced.w i / 1048576;  a : pos (64 * misplaced.k i) ≤ i
    --> b : i < pos (64 * misplaced.k i + 64)
    have this (a b) : (64 * a + (63 - b)) / 64 = a := by omega
    rw [misplaced.k, ← e, finish.key, this] at a b; /-> a : pos (64 * (2 * (key.e (misplaced.w i % 1048576) % 16) + if total (key.e (misplaced.w i % 1048576) / 16 + 1) < base (key.e (misplaced.w i % 1048576)) then 1 else 0)) ≤ i;  b : i < pos (64 * (2 * (key.e (misplaced.w i % 1048576) % 16) + if total (key.e (misplaced.w i % 1048576) / 16 + 1) < base (key.e (misplaced.w i % 1048576)) then 1 else 0) + 64) -/ exact ⟨a, b⟩
  rw [mem_Ico]; refine ⟨fun a => ?_, fun a => a.2 ▸ m a.1⟩
  --> a : pos (64 * k) ≤ i ∧ i < pos (64 * k + 64)  ⊢ i < finish.size ∧ cls i = k
  have l := a.2.trans_le (pos_mono.2 _)
  --> l : i < finish.size
  have := pos_mono.1.reflect_lt (a.1.trans_lt (m l).2); have := pos_mono.1.reflect_lt ((m l).1.trans_lt a.2)
  --> this✝ : 64 * k < 64 * cls i + 64;  this : 64 * cls i < 64 * k + 64
  omega

theorem narrow (l : i < finish.size) (k) : (vec (top (E i / 16))).lane k < 65536 ∧ (10 ≤ k → (vec (top (E i / 16))).lane k < 4096) := by
  have p : E i / 16 < lefts := by have := (listed z).1; have := (listed z).2.1 (win i % 1048576); rw [E]; /-> this✝ : finish.size ≤ 16 * lefts;  this : wins (win i % 1048576) ≤ 16 * lefts  ⊢ (wins (win i % 1048576) - 1) / 16 < lefts -/ omega
  have := (passed ((no_errors z).2.2 _ (p.trans_le le_self_add))).2
  --> this : (if E i / 16 < lefts then ∑ i_1 ∈ range (large.h (E i / 16) / 16777216 % 16), large.wide (E i / 16) i_1 else 0) = 0
  rw [if_pos p, sum_eq_zero_iff] at this
  --> this : ∀ i_1 ∈ range (large.h (E i / 16) / 16777216 % 16), large.wide (E i / 16) i_1 = 0
  specialize this (k / 2); expand finish.large at this
  --> this : k / 2 ∈ range (top (E i / 16) / 16777216 % 16) → (max (heap (4581298450 * ((top (E i / 16) % 16777216 + k / 2) % 16777216) / 4294967296 + 1) % 1048576) (heap (4581298450 * ((top (E i / 16) % 16777216 + k / 2) % 16777216) / 4294967296 + 1) / 4194304 % 1048576) / 4096 / if k / 2 < 5 then 16 else 1) = 0
  rw [← lane_eq]; expand finish.lane
  by_cases c : k / 2 < top (E i / 16) / 16777216 % 16 <;> simp only [c, mem_range, ↓reduceIte, mul_one, forall_const] at this ⊢
  --> c : k / 2 < top (E i / 16) / 16777216 % 16
  --> this : (max (heap (4581298450 * ((top (E i / 16) % 16777216 + k / 2) % 16777216) / 4294967296 + 1) % 1048576) (heap (4581298450 * ((top (E i / 16) % 16777216 + k / 2) % 16777216) / 4294967296 + 1) / 4194304 % 1048576) / 4096 / if k / 2 < 5 then 16 else 1) = 0
  --> ⊢ (long)
  · generalize heap _ % 1048576 = a, heap _ / _ % 1048576 = b at *; clear * - this; /-> a b : ℕ;  this : (max a b / 4096 / if k / 2 < 5 then 16 else 1) = 0  ⊢ (if k % 2 = 0 then a else b) < 65536 ∧ (10 ≤ k → (if k % 2 = 0 then a else b) < 4096) -/ split_ifs at * <;> omega
  --> c : ¬k / 2 < top (E i / 16) / 16777216 % 16;  this : False → …  ⊢ (long)
  · simp

theorem fields (l : i < finish.size) : letI F := vec (top (E i / 16));
    (∀ w < 3, 4 * w < E i % 16 + 2 → letI v := left (5 * i + w); v % 65536 = (if w = 0 then F.ev 0 else F.lane (4 * w - 2)) ∧
      v / 65536 % 65536 = F.lane (if w = 0 then E i % 16 else 4 * w - 1) ∧ v / 4294967296 % 65536 = F.lane (4 * w) ∧ v / 281474976710656 = F.lane (4 * w + 1)) ∧
    (10 < E i % 16 → letI v := left (5 * i + 3); v % 4096 = F.lane 10 ∧ v / 4096 % 4096 = F.lane 11 ∧
      v / 16777216 % 4096 = F.lane 12 ∧ v / 68719476736 % 4096 = F.lane 13 ∧ v / 281474976710656 = F.lane 14) := by
  have n := narrow z l; have e := left_eq i; have v := (vec_lt (top (E i / 16)) 0).1
  --> n : ∀ (k : ℕ), (vec (top (E i / 16))).lane k < 65536 ∧ (10 ≤ k → (vec (top (E i / 16))).lane k < 4096)
  --> v : (vec (top (E i / 16))).ev 0 < 16384
  generalize vec _ = F, E i % 16 = r at *
  --> F : V;  r : ℕ;  n : ∀ (k : ℕ), F.lane k < 65536 ∧ (10 ≤ k → F.lane k < 4096);  v : F.ev 0 < 16384
  --> ⊢ (long)
  have k {K v q a : ℕ} (e : v = K * q + a) (l : a < K) : v % K = a ∧ v / K = q := by simp [e, Nat.mod_eq_of_lt, Nat.mul_add_div l.pos, l]
  have k4 {K v a b c d : ℕ} (e : v = K * K * K * d + K * K * c + K * b + a) (ha : a < K) (hb : b < K) (hc : c < K) :
      v % K = a ∧ v / K % K = b ∧ v / (K * K) % K = c ∧ v / (K * K * K) = d := by
    simp only [← Nat.div_div_eq_div_mul, k (q := K * (K * d + c) + b) (e.trans (by ring)) ha, k rfl hb, k rfl hc, and_self]
  refine ⟨fun w a b => k4 (K := 65536) ?_ (by split; omega; exact (n _).1) (n _).1 (n _).1, fun b => ?_⟩
  --> w : ℕ;  a : w < 3;  b : 4 * w < r + 2
  --> ⊢ left (5 * i + w) = 65536 * 65536 * 65536 * F.lane (4 * w + 1) + 65536 * 65536 * F.lane (4 * w) + 65536 * F.lane (if w = 0 then r else 4 * w - 1) + if w = 0 then F.ev 0 else F.lane (4 * w - 2)
  · rw [e w (by omega), if_neg (by omega), if_neg (by omega)]; clear * - a; /-> ⊢ (if w = 3 then 281474976710656 * F.lane 14 + 68719476736 * F.ev (2 * w + 1) + 16777216 * F.od (2 * w) + 4096 * F.ev (2 * w - 1 + 1) + F.od (2 * w - 1) else (281474976710656 * F.ev (2 * w + 1) + 4294967296 * F.od (2 * w) + 65536 * if w = 0 then F.lane r else F.ev (2 * w - 1 + 1)) + if w = 0 then F.ev 0 else F.od (2 * w - 1)) = … -/ interval_cases w <;> simp [V.lane]
  --> b : 10 < r
  --> ⊢ left (5 * i + 3) % 4096 = F.lane 10 ∧ left (5 * i + 3) / 4096 % 4096 = F.lane 11 ∧ left (5 * i + 3) / 16777216 % 4096 = F.lane 12 ∧ … = F.lane 13 ∧ left (5 * i + 3) / 281474976710656 = F.lane 14
  obtain ⟨p, q, r, s⟩ := k4 (v := left (5 * i + 3)) (d := 4096 * F.lane 14 + F.lane 13) (by simp [e, b.not_ge, V.lane]; /-> ⊢ 281474976710656 * F.od 7 + 68719476736 * F.ev 7 = 68719476736 * (4096 * F.od 7 + F.ev 7) -/ ring)
    ((n 10).2 le_rfl) ((n 11).2 (by simp)) ((n 12).2 (by simp))
  --> b : 10 < r✝;  p : left (5 * i + 3) % 4096 = F.lane 10;  q : left (5 * i + 3) / 4096 % 4096 = F.lane 11
  --> r : left (5 * i + 3) / (4096 * 4096) % 4096 = F.lane 12
  --> s : left (5 * i + 3) / (4096 * 4096 * 4096) = 4096 * F.lane 14 + F.lane 13
  exact ⟨p, q, r, by simpa [Nat.div_div_eq_div_mul] using k s ((n _).2 (by simp))⟩

open quick in
theorem mid_eq {a o} (H : r / 2 < h / 16777216 % 16) (l : a + o < finish.size) (e : E (a + o) % 16 = r) : pair.m h r a o = mid r (vec h) (vec (top (E (a + o) / 16))) := by
  obtain ⟨f, g⟩ := fields z l
  --> g : 10 < E (a + o) % 16 → left (5 * (a + o) + 3) % 4096 = (vec (top (E (a + o) / 16))).lane 10 ∧ left (5 * (a + o) + 3) / 4096 % 4096 = (vec (top (E (a + o) / 16))).lane 11 ∧ left (5 * (a + o) + 3) / 16777216 % 4096 = (vec (top (E (a + o) / 16))).lane 12 ∧ left (5 * (a + o) + 3) / 68719476736 % 4096 = (vec (top (E (a + o) / 16))).lane 13 ∧ left (5 * (a + o) + 3) / 281474976710656 = (vec (top (E (a + o) / 16))).lane 14
  have n := narrow z l
  --> n : ∀ (k : ℕ), (vec (top (E (a + o) / 16))).lane k < 65536 ∧ (10 ≤ k → (vec (top (E (a + o) / 16))).lane k < 4096)
  have m : a % 4294967296 + o % 4294967296 = a + o := by have := (listed z).1; have := (no_errors z).1; /-> this✝ : finish.size ≤ 16 * lefts;  this : lefts < 1048576 -/ omega
  have hr : r < 16 := by omega
  rw [e] at f g; generalize vec (top _) = F at *
  --> F : V
  --> f : ∀ w < 3, 4 * w < r + 2 → (left (5 * (a + o) + w) % 65536 = if w = 0 then F.ev 0 else F.lane (4 * w - 2)) ∧ left (5 * (a + o) + w) / 65536 % 65536 = F.lane (if w = 0 then r else 4 * w - 1) ∧ left (5 * (a + o) + w) / 4294967296 % 65536 = F.lane (4 * w) ∧ left (5 * (a + o) + w) / 281474976710656 = F.lane (4 * w + 1)
  --> g : 10 < r → left (5 * (a + o) + 3) % 4096 = F.lane 10 ∧ … = F.lane 11 ∧ … = F.lane 12 ∧ … = F.lane 13 ∧ … = F.lane 14
  --> n : ∀ (k : ℕ), F.lane k < 65536 ∧ (10 ≤ k → F.lane k < 4096)  ⊢ pair.m h r a o = mid r (vec h) F
  let t k := if k < r then (vec h).lane k * F.lane k else 0
  have v (j k) (e : k = 2 * j) : (if r ≤ k then 0 else lanes h r j) % 1048576 = (if k < r then (vec h).lane k else 0) ∧
      (if r ≤ k then 0 else lanes h r j) / 4194304 % 1048576 = if k + 1 < r then (vec h).lane (k + 1) else 0 := by
    clear * - e H; subst e
    --> ⊢ ((if r ≤ 2 * j then 0 else lanes h r j) % 1048576 = if 2 * j < r then (vec h).lane (2 * j) else 0) ∧ (if r ≤ 2 * j then 0 else lanes h r j) / 4194304 % 1048576 = if 2 * j + 1 < r then (vec h).lane (2 * j + 1) else 0
    by_cases c : 2 * j < r; swap
    --> c : ¬2 * j < r
    · simp (disch := omega) only [if_pos, if_neg]; /-> ⊢ True ∧ True -/ simp
    --> c : 2 * j < r
    rw [lanes, show lanes.w h j = wd h j by rw [wd, if_pos (by omega), mul_one]; /-> ⊢ lanes.w h j = see (h % 16777216 + j) -/ rfl]
    --> ⊢ ((if r ≤ 2 * j then 0 else if r = 2 * j + 1 then wd h j % 1048576 else wd h j) % 1048576 = …) ∧ (if r ≤ 2 * j then 0 else if r = 2 * j + 1 then wd h j % 1048576 else wd h j) / 4194304 % 1048576 = …
    simp [c, c.not_ge, V.lane, Nat.mul_add_div, vec]; generalize wd h j = w; /-> w : ℕ  ⊢ (if r = 2 * j + 1 then w % 1048576 else w) % 1048576 = w % 1048576 ∧ (if r = 2 * j + 1 then w % 1048576 else w) / 4194304 % 1048576 = if 2 * j + 1 < r then w / 4194304 % 1048576 else 0 -/ split_ifs <;> omega
  clear e l z H
  have x : extra h r a o = ∑ k ∈ range 9, t (6 + k) := by
    expand finish.quick.extra; delta v3 v4 v5 v6 v7
    simp (disch := rfl) only [m, v, ite_zero_mul]
    simp +contextual (disch := omega) only [f, g]
    simp [sum_range_succ, t, add_assoc]
  trans ∑ k ∈ range (6 + 9), t k; swap
  --> ⊢ ∑ k ∈ range (6 + 9), t k = mid r (vec h) F
  · rw [← sum_filter]; /-> ⊢ ∑ a ∈ range (6 + 9) with a < r, (vec h).lane a * F.lane a = mid r (vec h) F -/ exact sum_congr (by ext; simp; omega) fun _ _ => rfl
  --> ⊢ pair.m h r a o = ∑ k ∈ range (6 + 9), t k
  rw [pair.m, x, sum_range_add t, add_comm]; congr 1
  --> ⊢ pair.x2 h r * (pair.w0 a o / 4294967296 % 65536) + (pair.x3 h r * (pair.w0 a o / 281474976710656) + pair.x4 h r * (pair.w1 a o % 65536)) + (pair.x5 h r * (pair.w1 a o / 65536 % 65536) + (pair.x6 h r * (pair.w1 a o / 4294967296 % 65536) + pair.x7 h r * (pair.w1 a o / 281474976710656))) = ∑ x ∈ range 6, t x
  · expand finish.quick.pair; delta v0 v1 v2
    rw [m, ← add_zero (5 * _)]
    simp (disch := rfl) only [v, ite_zero_mul, add_assoc, Nat.reduceAdd]
    simp +contextual (disch := omega) only [f]
    simp [sum_range_succ, t, add_assoc]
  --> ⊢ (if pair.deep r < 7 then 0 else (∑ k ∈ range 9, t (6 + k)) % 1099511627776) = ∑ x ∈ range 9, t (6 + x)
  delta pair.deep; split
  --> h✝ : r + 0 < 7  ⊢ 0 = ∑ k ∈ range 9, t (6 + k)
  · exact (sum_eq_zero fun k _ => if_neg (by omega)).symm
  --> h✝ : ¬r + 0 < 7  ⊢ (∑ k ∈ range 9, t (6 + k)) % 1099511627776 = ∑ k ∈ range 9, t (6 + k)
  refine Nat.mod_eq_of_lt ((sum_le_card_nsmul _ _ (1048576 * 65536) fun k _ => ?_).trans_lt (by simp))
  --> k : ℕ;  x✝ : k ∈ range 9  ⊢ t (6 + k) ≤ 1048576 * 65536
  unfold t; split; /-> h✝ : 6 + k < r  ⊢ (vec h).lane (6 + k) * F.lane (6 + k) ≤ 1048576 * 65536 -/ exacts [Nat.mul_le_mul (lane_lt ..).le (n _).1.le, Nat.zero_le _]

theorem heads (l : i < finish.size) : letI F := vec (top (E i / 16)); left (5 * i) % 65536 = F.ev 0 ∧ left (5 * i) / 65536 % 65536 = F.lane (E i % 16) :=
  ((fields z l).1 0 three_pos (by omega)).imp id (·.1)

variable [ok : Truth.Dag.Ok]

open quick in
theorem rows_near {a b} (H : r / 2 < h / 16777216 % 16) (c : ∀ i ∈ Ico a b, i < finish.size ∧ E i % 16 = r) :
    letI S := (∑ i ∈ Ico a b, M i * cell r (vec h) (vec (top (E i / 16)))) / 4096;
    rows h r ((vec h).lane r) a (b - a) 0 ≤ S ∧ S ≤ rows h r ((vec h).lane r) a (b - a) 1 := by
  have e (up) (u : up % 2 = up) : rows h r ((vec h).lane r) a (b - a) up = ∑ i ∈ Ico a b, (rows.slow h r ((vec h).lane r) up i (top (E i / 16)) + 3 * up) := by
    rw [sum_Ico_eq_sum_range, sum_add_distrib, rows]; congr 1; swap; /-> ⊢ 3 * up * (b - a) = ∑ x ∈ range (b - a), 3 * up -/ simp [mul_comm]
    --> ⊢ (if rows.fast h r ((vec h).lane r) a (b - a) up < rows.flag (b - a) ∨ quick h r ((vec h).lane r) a (b - a) 0 0 (rows.flag (b - a)) < rows.flag (b - a) then rows.fast h r ((vec h).lane r) a (b - a) up else ∑ o ∈ range (b - a), rows.slow h r ((vec h).lane r) up (a + o) (top ((wins (win (a + o) % 1048576) - 1) / 16))) = ∑ x ∈ range (b - a), rows.slow h r ((vec h).lane r) up (a + x) (top (E (a + x) / 16))
    refine ite_eq_right_iff.2 fun f => ?_
    --> f : rows.fast h r ((vec h).lane r) a (b - a) up < rows.flag (b - a) ∨ quick h r ((vec h).lane r) a (b - a) 0 0 (rows.flag (b - a)) < rows.flag (b - a)
    --> ⊢ rows.fast h r ((vec h).lane r) a (b - a) up = ∑ o ∈ range (b - a), rows.slow h r ((vec h).lane r) up (a + o) (top ((wins (win (a + o) % 1048576) - 1) / 16))
    rw [rows.fast, quick]; refine sum_congr rfl fun o m => ?_
    --> o : ℕ;  m : o ∈ range (b - a)  ⊢ pair h r ((vec h).lane r) a up 1 (rows.flag (b - a)) o = …
    obtain ⟨l, e⟩ := c (a + o) (by simp at m ⊢; /-> m : o < b - a  ⊢ a + o < b -/ omega)
    --> l : a + o < finish.size;  e : E (a + o) % 16 = r
    have k {u up on f} (q : quick h r u a (b - a) up on f < f) : pair.m h r a o + (pair.a h a o + pair.b u a o) < 524288 :=
      by_contra fun n => ((single_le_sum_of_canonicallyOrdered m).trans_lt q).ne (if_neg n)
    have s := f.elim k k
    --> s : pair.m h r a o + (pair.a h a o + pair.b ((vec h).lane r) a o) < 524288
    have j : pair.j a o = 5 * (a + o) := by have := (listed z).1; have := (no_errors z).1; rw [pair.j]; /-> this✝ : finish.size ≤ 16 * lefts;  this : lefts < 1048576  ⊢ 5 * (a % 4294967296 + o % 4294967296) = 5 * (a + o) -/ omega
    trans tr_slow (pair.a h a o) (pair.m h r a o) (pair.b ((vec h).lane r) a o) (pair.one up) (pair.z a up 1 o)
    --> ⊢ … = tr_slow (pair.a h a o) (pair.m h r a o) (pair.b ((vec h).lane r) a o) (pair.one up) (pair.z a up 1 o)
    · simp only [pair, pair.y, tr_slow, s, if_true, tr_mul]
    --> ⊢ tr_slow (pair.a h a o) (pair.m h r a o) (pair.b ((vec h).lane r) a o) (pair.one up) (pair.z a up 1 o) = …
    simp only [mid_eq z H l e, pair.a, pair.b, pair.z, pair.w0, j, heads z l, e, pair.one, u, pair.x1, Nat.mod_eq_of_lt (lane_lt ..), pair.live, Nat.reduceMod, one_mul]
    --> ⊢ tr_slow (pair.x0 h * (vec (top (E (a + o) / 16))).ev 0) (mid r (vec h) (vec (top (E (a + o) / 16)))) ((vec h).lane r * (vec (top (E (a + o) / 16))).lane r) up (left (5 * (a + o) + 4) + up) = …
    rfl
  rw [e 0 rfl, e 1 rfl, sum_div]; push_cast
  --> ⊢ ∑ x ∈ Ico a b, (↑(rows.slow h r ((vec h).lane r) 0 x (top (E x / 16))) + 0) ≤ ∑ i ∈ Ico a b, … / 4096 ∧ ∑ i ∈ Ico a b, … / 4096 ≤ ∑ x ∈ Ico a b, (↑(rows.slow h r ((vec h).lane r) 1 x (top (E x / 16))) + 3)
  constructor <;> refine sum_le_sum fun i _ => ?_
  --> i : ℕ;  x✝ : i ∈ Ico a b  ⊢ ↑(rows.slow h r ((vec h).lane r) 0 i (top (E i / 16))) + 0 ≤ …
  · grw [add_zero, rows.slow, (slow_near ..).1, add_zero, (M_near i).1]; rfl; /-> ⊢ 0 ≤ rise (h / 268435456 % 16384 * (top (E i / 16) / 268435456 % 16384)) (∑ k ∈ range r, lane h k * lane (top (E i / 16)) k) ((vec h).lane r * lane (top (E i / 16)) r) -/ apply rise_nonneg
  --> i : ℕ;  x✝ : i ∈ Ico a b  ⊢ … ≤ ↑(rows.slow h r ((vec h).lane r) 1 i (top (E i / 16))) + 3
  · grw [rows.slow, ← (slow_near ..).2, (M_near i).2, Nat.cast_succ]; rfl; /-> ⊢ 0 ≤ cell r (vec h) (vec (top (E i / 16))) -/ apply rise_nonneg

theorem cum_ge {a b} (l : a ≤ b) (c : ∀ i ∈ Ico a b, i < finish.size ∧ E i % 16 = r) (m : ℕ) (B) :
    (m + 1) * ∑ i ∈ Ico a b, M i * cell r B (vec (top (E i / 16))) ≤ 4096 * (tr_heft m (B.ev 0) (B.lane r) * (cum b - cum a : ℕ)) := by
  have : cum b - cum a ≤ ((cum b - cum a : ℕ) : ℝ) := sub_le_iff_le_add.2 (mod_cast le_tsub_add)
  grw [← this, ← sum_Ico_sub (fun i => (cum i : ℝ)) l]
  --> ⊢ … ≤ 4096 * (↑(tr_heft m (B.ev 0) (B.lane r)) * ∑ i ∈ Ico a b, (↑(cum (i + 1)) - ↑(cum i)))
  simp only [mul_sum]; refine sum_le_sum fun i k => ?_
  --> i : ℕ;  k : i ∈ Ico a b
  --> ⊢ (↑m + 1) * (M i * cell r B (vec (top (E i / 16)))) ≤ 4096 * (↑(tr_heft m (B.ev 0) (B.lane r)) * (↑(cum (i + 1)) - ↑(cum i)))
  grw [(M_near i).2, cell_le, cum.def (i + 1)]; simp [mul_add 5, heads z (c i k).1, c i k]; /-> ⊢ 0 ≤ cell r B (vec (top (E i / 16))) -/ apply rise_nonneg

variable (H : ∀ p < lefts, (vec (top p)).ev 0 ≠ 0)
include H

theorem G_eq (hr : r < 16) (B) : G r B = ∑ i ∈ range finish.size,
    if E i % 16 = r then (total (E i / 16 + 1) - base (E i)) * unit (cell r B) (vec (top (E i / 16))) else 0 := by
  have := windows z hr (.cell r B) (.inl ⟨rfl, rfl⟩) (by simpa using H)
  --> this : ∑ p ∈ range lefts, sgn (flux (top (0 + p))) * unit (cell r B) (vec (top (0 + p))) = ∑ p ∈ range lefts, share (16 * (0 + p) + r) * unit (cell r B) (vec (top (0 + p)))
  simp only [zero_add] at this
  --> this : ∑ x ∈ range lefts, sgn (flux (top x)) * unit (cell r B) (vec (top x)) = ∑ x ∈ range lefts, share (16 * x + r) * unit (cell r B) (vec (top x))
  rw [G, this, (listed z).2.2 fun e => if e % 16 = r then (total (e / 16 + 1) - base e) * unit (cell r B) (vec (top (e / 16))) else 0, sum_filter]
  --> ⊢ ∑ x ∈ range lefts, share (16 * x + r) * unit (cell r B) (vec (top x)) = ∑ a ∈ range (16 * lefts), if ¬Dead a then if a % 16 = r then (↑(total (a / 16 + 1)) - ↑(base a)) * unit (cell r B) (vec (top (a / 16))) else 0 else 0
  trans ∑ e ∈ range (16 * lefts), if e % 16 = r then share e * unit (cell r B) (vec (top (e / 16))) else 0
  --> ⊢ … = ∑ e ∈ range (16 * lefts), if e % 16 = r then share e * unit (cell r B) (vec (top (e / 16))) else 0
  · refine .trans (sum_congr rfl fun p _ => ?_) (sum_range_mul ..).symm
    --> p : ℕ;  x✝ : p ∈ range lefts
    --> ⊢ share (16 * p + r) * unit (cell r B) (vec (top p)) = ∑ t ∈ range 16, if (16 * p + t) % 16 = r then share (16 * p + t) * unit (cell r B) (vec (top ((16 * p + t) / 16))) else 0
    rw [sum_eq_single_of_mem r (mem_range.2 hr) fun t m _ => if_neg (by simp at m; omega), if_pos (by omega), show (16 * p + r) / 16 = p by omega]
  --> ⊢ (∑ e ∈ range (16 * lefts), if e % 16 = r then share e * unit (cell r B) (vec (top (e / 16))) else 0) = …
  refine sum_congr rfl fun e _ => ?_
  --> e : ℕ;  x✝ : e ∈ range (16 * lefts)
  --> ⊢ (if e % 16 = r then … else 0) = if ¬Dead e then if e % 16 = r then (↑(total (e / 16 + 1)) - ↑(base e)) * unit (cell r B) (vec (top (e / 16))) else 0 else 0
  by_cases d : Dead e <;> simp only [d, not_true, not_false_iff, ↓reduceIte]
  --> d : Dead e  ⊢ (if e % 16 = r then share e * unit (cell r B) (vec (top (e / 16))) else 0) = 0
  · refine ite_eq_right_iff.2 fun h => ?_; /-> h : e % 16 = r  ⊢ share e * unit (cell r B) (vec (top (e / 16))) = 0 -/ obtain d | d := d.zero <;> simp [d, ← h, unit]
  --> d : ¬Dead e
  --> ⊢ (if e % 16 = r then share e * unit (cell r B) (vec (top (e / 16))) else 0) = if e % 16 = r then (↑(total (e / 16 + 1)) - ↑(base e)) * unit (cell r B) (vec (top (e / 16))) else 0
  · rw [share, if_neg fun f => d (.inr (.inl f))]

theorem outer_ge {e} (l : e % 16 / 2 < h / 16777216 % 16) (hi lo : ℕ) :
    (hi - lo) * unit (G (e % 16)) (vec h) ≤ 2 ^ 64 * (outer e h ((vec h).lane (e % 16)) hi lo - 2 ^ 58) := by
  let S a b := ∑ i ∈ Ico (pos a) (pos b), M i * cell (e % 16) (vec h) (vec (top (E i / 16)))
  have S0 (a b) : 0 ≤ S a b := sum_nonneg fun _ _ => mul_nonneg (by unfold M; positivity) (rise_nonneg ..)
  have a : (hi - lo) * unit (G (e % 16)) (vec h) = tr_abs hi lo / (vec h).ev 0 *
      (S (64 * outer.k e hi lo) (64 * outer.k e hi lo + 64) - S (64 * outer.d e hi lo) (64 * outer.d e hi lo + 64)) := by
    have this (k) : Ico (pos (64 * k)) (pos (64 * k + 64)) = {i ∈ range finish.size | cls i = k} := by ext; /-> ⊢ a✝ ∈ Ico (pos (64 * k)) (pos (64 * k + 64)) ↔ a✝ ∈ {i ∈ range finish.size | cls i = k} -/ simp only [mem_cls z, mem_filter, mem_range]
    rw [unit, G_eq z H (by omega)]
    --> ⊢ (↑hi - ↑lo) * ((∑ i ∈ range finish.size, if E i % 16 = e % 16 then (↑(total (E i / 16 + 1)) - ↑(base (E i))) * unit (cell (e % 16) (vec h)) (vec (top (E i / 16))) else 0) / ↑((vec h).ev 0)) = …
    simp only [S, this, sum_filter, ← sum_sub_distrib, sum_div, mul_sum]
    --> ⊢ ∑ i ∈ range finish.size, (↑hi - ↑lo) * ((if E i % 16 = e % 16 then … else 0) / ↑((vec h).ev 0)) = ∑ i ∈ range finish.size, ↑(tr_abs hi lo) / ↑((vec h).ev 0) * ((if cls i = outer.k e hi lo then M i * cell (e % 16) (vec h) (vec (top (E i / 16))) else 0) - if cls i = outer.d e hi lo then M i * cell (e % 16) (vec h) (vec (top (E i / 16))) else 0)
    refine sum_congr rfl fun i _ => ?_
    --> i : ℕ;  x✝ : i ∈ range finish.size
    --> ⊢ (↑hi - ↑lo) * ((if E i % 16 = e % 16 then (↑(total (E i / 16 + 1)) - ↑(base (E i))) * unit (cell (e % 16) (vec h)) (vec (top (E i / 16))) else 0) / ↑((vec h).ev 0)) = ↑(tr_abs hi lo) / ↑((vec h).ev 0) * ((if cls i = outer.k e hi lo then M i * cell (e % 16) (vec h) (vec (top (E i / 16))) else 0) - if cls i = outer.d e hi lo then M i * cell (e % 16) (vec h) (vec (top (E i / 16))) else 0)
    have k (f a b) : (outer.k f a b = outer.k e hi lo ↔ f % 16 = e % 16 ∧ (a < b ↔ hi < lo)) ∧
        (outer.k f a b = outer.d e hi lo ↔ f % 16 = e % 16 ∧ ¬(a < b ↔ hi < lo)) := by
      clear * -; expand finish.outer; generalize f % 16 = f, e % 16 = e; /-> ⊢ (((2 * f + if a < b then 1 else 0) = 2 * e + if hi < lo then 1 else 0) ↔ f = e ∧ (a < b ↔ hi < lo)) ∧ ((2 * f + if a < b then 1 else 0) = (2 * e + if hi < lo then 1 else 0) + 1 - 2 * ((2 * e + if hi < lo then 1 else 0) % 2) ↔ f = e ∧ ¬(a < b ↔ hi < lo)) -/ split_ifs <;> omega
    simp only [cls, k, ite_and, M, tr_abs, unit]; generalize total _ = a, base _ = b
    --> a b : ℕ  ⊢ (long)
    split; swap; /-> h✝ : ¬E i % 16 = e % 16  ⊢ (↑hi - ↑lo) * (0 / ↑((vec h).ev 0)) = ↑(if hi < lo then lo - hi else hi - lo) / ↑((vec h).ev 0) * (0 - 0) -/ simp
    --> h✝ : E i % 16 = e % 16
    --> ⊢ (↑hi - ↑lo) * ((↑a - ↑b) * (… / ↑((vec (top (E i / 16))).ev 0)) / ↑((vec h).ev 0)) = ↑(if hi < lo then lo - hi else hi - lo) / ↑((vec h).ev 0) * ((if a < b ↔ hi < lo then ↑(if a < b then b - a else a - b) / ↑((vec (top (E i / 16))).ev 0) * … else 0) - if ¬(a < b ↔ hi < lo) then ↑(if a < b then b - a else a - b) / ↑((vec (top (E i / 16))).ev 0) * cell (e % 16) (vec h) (vec (top (E i / 16))) else 0)
    by_cases p : a < b <;> by_cases q : hi < lo <;> simp only [p, q, iff_true, iff_false, not_true, not_false_iff, ↓reduceIte] <;>
      rw [Nat.cast_sub (by omega), Nat.cast_sub (by omega)] <;> ring
  have c {k a b} (hk : k / 2 = e % 16) (ha : 64 * k ≤ a) (hb : b ≤ 64 * k + 64) : ∀ i ∈ Ico (pos a) (pos b), i < finish.size ∧ E i % 16 = e % 16 := fun i m =>
    ((mem_cls z).1 (Ico_subset_Ico (pos_mono.1 ha) (pos_mono.1 hb) m)).imp id (by rw [cls, outer.k]; /-> k a b : ℕ;  hk : k / 2 = e % 16;  ha : 64 * k ≤ a;  hb : b ≤ 64 * k + 64;  i : ℕ;  m : i ∈ Ico (pos a) (pos b)  ⊢ (2 * (E i % 16) + if total (E i / 16 + 1) < base (E i) then 1 else 0) = k → E i % 16 = e % 16 -/ split <;> omega)
  have hk : outer.k e hi lo / 2 = e % 16 ∧ outer.d e hi lo / 2 = e % 16 := by clear * -; expand finish.outer; /-> ⊢ (2 * (e % 16) + if hi < lo then 1 else 0) / 2 = e % 16 ∧ ((2 * (e % 16) + if hi < lo then 1 else 0) + 1 - 2 * ((2 * (e % 16) + if hi < lo then 1 else 0) % 2)) / 2 = e % 16 -/ split <;> omega
  have hf : outer.far h ((vec h).lane (e % 16)) hi lo ≤ 64 := min_le_right ..
  obtain ⟨m1, m2⟩ : outer.mv h hi lo ≤ (tr_abs hi lo / (vec h).ev 0 : ℝ) ∧ tr_abs hi lo / (vec h).ev 0 ≤ (outer.mv h hi lo + 1 : ℝ) := div_near ..
  rw [a]; clear a; delta outer outer.plus outer.minus outer.stop outer.stop2 outer.nv outer.u0
  generalize outer.k .. = k, outer.d .. = d, outer.far .. = f, outer.mv .. = m, (tr_abs hi lo / _ : ℝ) = μ at *
  --> k d f m : ℕ;  μ : ℝ;  hk : k / 2 = e % 16 ∧ d / 2 = e % 16;  hf : f ≤ 64;  m1 : ↑m ≤ μ
  --> m2 : μ ≤ ↑m + 1  ⊢ (long)
  have s (k) : S k (k + f) + S (k + f) (k + 64) = S k (k + 64) := sum_Ico_consecutive _ (pos_mono.1 (by omega)) (pos_mono.1 (by omega))
  have this {p q r : ℕ} (a : (m + 1) * S (64 * k) (64 * k + f) ≤ 2 ^ 64 * p) (b : (m + 1) * S (64 * k + f) (64 * k + 64) ≤ 2 ^ 64 * (q + 3))
      (c : 2 ^ 64 * r ≤ m * S (64 * d) (64 * d + f)) : μ * (S (64 * k) (64 * k + 64) - S (64 * d) (64 * d + 64)) ≤
      2 ^ 64 * ((288230376151711744 + p + q + 3 - r : ℕ) - 2 ^ 58) := by
    have : 288230376151711744 + p + q + 3 ≤ _ + r := le_tsub_add
    --> this : 288230376151711744 + p + q + 3 ≤ 288230376151711744 + p + q + 3 - r + r
    generalize _ - r = v at *; rify at this
    --> v : ℕ;  this : 288230376151711744 + ↑p + ↑q + 3 ≤ ↑v + ↑r
    --> ⊢ μ * (S (64 * k) (64 * k + 64) - S (64 * d) (64 * d + 64)) ≤ 2 ^ 64 * (↑v - 2 ^ 58)
    rw [← s, ← s]
    --> ⊢ μ * (S (64 * k) (64 * k + f) + S (64 * k + f) (64 * k + 64) - (S (64 * d) (64 * d + f) + S (64 * d + f) (64 * d + 64))) ≤ 2 ^ 64 * (↑v - 2 ^ 58)
    linarith [mul_le_mul_of_nonneg_right m2 (add_nonneg (S0 (64 * k) (64 * k + f)) (S0 (64 * k + f) (64 * k + 64))),
      mul_le_mul m1 (le_add_of_nonneg_right (S0 (64 * d + f) (64 * d + 64))) (S0 (64 * d) (64 * d + f)) (m.cast_nonneg.trans m1)]
  refine this ?_ ?_ ?_ <;> clear this s S0 <;> unfold S
  --> ⊢ (↑m + 1) * ∑ i ∈ Ico (pos (64 * k)) (pos (64 * k + f)), M i * cell (e % 16) (vec h) (vec (top (E i / 16))) ≤ 2 ^ 64 * ↑(if pos (64 * k + f) = pos (64 * k) then 0 else tr_mul (m + 1) (rows h (e % 16) ((vec h).lane (e % 16)) (pos (64 * k)) (pos (64 * k + f) - pos (64 * k)) 1) + 3)
  · split; /-> h✝ : pos (64 * k + f) = pos (64 * k)  ⊢ … ≤ 2 ^ 64 * ↑0 -/ simp [*]
    --> h✝ : ¬pos (64 * k + f) = pos (64 * k)  ⊢ … ≤ 2 ^ 64 * ↑(… + 3)
    push_cast; grw [← (mul_near ..).2, ← (rows_near z l (c hk.1 le_rfl (by omega))).2]; push_cast; /-> ⊢ … ≤ 2 ^ 64 * ((↑m + 1) * ((∑ i ∈ Ico (pos (64 * k)) (pos (64 * k + f)), M i * cell (e % 16) (vec h) (vec (top (E i / 16)))) / 4096) / 2 ^ 52) -/ linarith
  --> ⊢ (↑m + 1) * ∑ i ∈ Ico (pos (64 * k + f)) (pos (64 * k + 64)), M i * cell (e % 16) (vec h) (vec (top (E i / 16))) ≤ 2 ^ 64 * (↑(tr_mul (tr_heft m (h / 268435456 % 16384) ((vec h).lane (e % 16))) (cum (pos (64 * k + 64)) - cum (pos (64 * k + f)))) + 3)
  · grw [← (mul_near ..).2, cum_ge z (pos_mono.1 (by omega)) (c hk.1 (by omega) le_rfl), (fold.2.1 h).2]; /-> ⊢ 4096 * (↑(tr_heft m ((vec h).ev 0) ((vec h).lane (e % 16))) * ↑…) ≤ 2 ^ 64 * (↑(tr_heft m ((vec h).ev 0) ((vec h).lane (e % 16))) * ↑(cum (pos (64 * k + 64)) - cum (pos (64 * k + f))) / 2 ^ 52) -/ linarith
  --> ⊢ 2 ^ 64 * ↑(if pos (64 * d + f) = pos (64 * d) then 0 else tr_mul m (rows h (e % 16) ((vec h).lane (e % 16)) (pos (64 * d)) (pos (64 * d + f) - pos (64 * d)) 0)) ≤ ↑m * ∑ i ∈ Ico (pos (64 * d)) (pos (64 * d + f)), M i * cell (e % 16) (vec h) (vec (top (E i / 16)))
  · split; /-> h✝ : pos (64 * d + f) = pos (64 * d)  ⊢ 2 ^ 64 * ↑0 ≤ … -/ simp [*]
    --> h✝ : ¬pos (64 * d + f) = pos (64 * d)  ⊢ 2 ^ 64 * ↑(tr_mul m …) ≤ …
    grw [(mul_near ..).1, (rows_near z l (c hk.2 le_rfl (by omega))).1]; /-> ⊢ 2 ^ 64 * (↑m * ((∑ i ∈ …, …) / 4096) / 2 ^ 52) ≤ ↑m * ∑ i ∈ Ico (pos (64 * d)) (pos (64 * d + f)), M i * cell (e % 16) (vec h) (vec (top (E i / 16))) -/ linarith

theorem result_ge (N) : ∑ p ∈ range N, ∑ r ∈ range 16, share (16 * (lefts + p) + r) * unit (G r) (vec (top (lefts + p))) ≤ 2 ^ 64 * (result N - 2 ^ 62) := by
  have k (e) : share e * unit (G (e % 16)) (vec (top (e / 16))) ≤
      2 ^ 64 * (result.terms.term (e / 16) (top (e / 16)) (fork (e / 16 + 1)) (e % 16) - 2 ^ 58) := by
    have : result.terms.term (e / 16) (top (e / 16)) (fork (e / 16 + 1)) (e % 16) =
        if Dead e then 288230376151711744 else outer e (top (e / 16)) (lane (top (e / 16)) (e % 16)) (total (e / 16 + 1)) (base e) := by
      expand result.terms; simp only [Dead, ite_or, Nat.div_add_mod]; refine ite_congr rfl (fun _ => rfl) fun h => ?_
      --> h : ¬top (e / 16) / 16777216 % 16 ≤ e % 16 / 2  ⊢ (long)
      simp only [lane, lane.w, not_le.1 h, if_true, mul_one, Nat.mod_mod_of_dvd e (show 2 ∣ 16 by simp)]
    rw [this]; split_ifs with d
    --> d : Dead e
    --> ⊢ share e * unit (G (e % 16)) (vec (top (e / 16))) ≤ 2 ^ 64 * (↑288230376151711744 - 2 ^ 58)
    · obtain d | d := d.zero <;> norm_num [d, G, unit, cell_comm _ (vec (top (e / 16)))]
    --> d : ¬Dead e
    --> ⊢ … ≤ 2 ^ 64 * (↑(outer e (top (e / 16)) (lane (top (e / 16)) (e % 16)) (total (e / 16 + 1)) (base e)) - 2 ^ 58)
    rw [share, if_neg fun f => d (.inr (.inl f))]
    --> ⊢ (↑(total (e / 16 + 1)) - ↑(base e)) * … ≤ …
    exact outer_ge z H (not_le.1 (d <| .inl ·)) ..
  induction N with | zero => rw [result.def, if_pos rfl]; norm_num | succ N ih =>
  --> ih : ∑ p ∈ range N, ∑ r ∈ range 16, share (16 * (lefts + p) + r) * unit (G r) (vec (top (lefts + p))) ≤ 2 ^ 64 * (↑(result N) - 2 ^ 62)
  --> ⊢ ∑ p ∈ range (N + 1), … ≤ 2 ^ 64 * (↑(result (N + 1)) - 2 ^ 62)
  have : result N + result.terms (lefts + N) (top (lefts + N)) (fork (lefts + N + 1)) ≤ result (N + 1) + 2 ^ 62 := by
    rw [result.def (N + 1), if_neg (by omega)]; /-> ⊢ … ≤ result (N + 1 - 1) + result.terms (lefts + (N + 1 - 1)) (top (lefts + (N + 1 - 1))) (fork (lefts + (N + 1))) - tr_two 62 + 2 ^ 62 -/ exact le_tsub_add
  rw [result.terms] at this; rify at this
  --> this : ↑(result N) + ∑ x ∈ range 16, ↑(result.terms.term (lefts + N) (top (lefts + N)) (fork (lefts + N + 1)) x) ≤ ↑(result (N + 1)) + 2 ^ 62
  grw [sum_range_succ, ih, sum_le_sum (g := fun r => 2 ^ 64 * (result.terms.term (lefts + N) (top (lefts + N)) (fork (lefts + N + 1)) r - 2 ^ 58 : ℝ))]
  --> ⊢ 2 ^ 64 * (↑(result N) - 2 ^ 62) + ∑ i ∈ range 16, 2 ^ 64 * (↑(result.terms.term (lefts + N) (top (lefts + N)) (fork (lefts + N + 1)) i) - 2 ^ 58) ≤ …
  · rw [← mul_sum, sum_sub_distrib, sum_const, card_range, nsmul_eq_mul]; push_cast; /-> ⊢ 2 ^ 64 * (↑(result N) - 2 ^ 62) + 2 ^ 64 * (∑ x ∈ range 16, ↑(result.terms.term (lefts + N) (top (lefts + N)) (fork (lefts + N + 1)) x) - 16 * 2 ^ 58) ≤ … -/ linarith
  --> ⊢ ∀ i ∈ range 16, share (16 * (lefts + N) + i) * unit (G i) (vec (top (lefts + N))) ≤ 2 ^ 64 * (↑(result.terms.term (lefts + N) (top (lefts + N)) (fork (lefts + N + 1)) i) - 2 ^ 58)
  intro r m; rw [mem_range] at m
  --> r : ℕ;  m : r < 16
  --> ⊢ share (16 * (lefts + N) + r) * unit (G r) (vec (top (lefts + N))) ≤ 2 ^ 64 * (↑(result.terms.term (lefts + N) (top (lefts + N)) (fork (lefts + N + 1)) r) - 2 ^ 58)
  simpa only [show ∀ p, (16 * p + r) / 16 = p ∧ (16 * p + r) % 16 = r by omega] using k (16 * (lefts + N) + r)

omit z H

theorem try_ge (hc : c ≤ n) : letI v := tr_try n x flip c cap gap; v ≠ 0 → n ≤ 30 ∧ phi (word xs n) ≤ v / 2 ^ 52 := by
  rw [Dag.def, finish]; split_ifs with _ b z <;> rintro (_ : ¬_) <;> try contradiction
  --> _ : ¬heap (16 * cap - 16) % 16 ≠ 15;  b : ¬bad ≠ 0;  z : errors = 0
  --> a✝ : ¬7 * (result rights - tr_two 62) / 2048 + 1 = 0
  --> ⊢ n ≤ 30 ∧ phi (word xs n) ≤ ↑(7 * (result rights - tr_two 62) / 2048 + 1) / 2 ^ 52
  obtain ⟨l, k, L, R⟩ := holds (not_not.1 b) hc
  --> l : cut < 16;  k : c < 16;  L : Holds 16 lefts top fun x => 2 ^ (60 - 4 * cut) * meas xs n 0 cut x
  --> R : Holds (cut + 1) rights (fun x => top (lefts + x)) fun x => 2 ^ (60 - 4 * c) * meas xs n 1 c x
  have e : c + cut = n := Nat.add_sub_cancel' hc
  have this (B) : 2 ^ (60 - 4 * cut) * meas xs n 0 cut (kern 16 · B) = ∑ r ∈ range 16, G r B := by
    simp only [G, kern_comm _ B, ← L.2 _ (.kern B le_rfl)]
    --> ⊢ ∑ p ∈ range lefts, sgn (flux (top p)) * unit (kern 16 B) (vec (top p)) = ∑ r ∈ range 16, ∑ p ∈ range lefts, sgn (flux (top p)) * unit (cell r B) (vec (top p))
    refine .trans (sum_congr rfl fun p _ => ?_) sum_comm
    --> p : ℕ;  x✝ : p ∈ range lefts
    --> ⊢ … = ∑ y ∈ range 16, sgn (flux (top p)) * unit (cell y B) (vec (top p))
    simp only [← mul_sum, unit, ← sum_div, cell_eq]
    --> ⊢ sgn (flux (top p)) * (kern 16 B (vec (top p)) / ↑((vec (top p)).ev 0)) = sgn (flux (top p)) * ((∑ i ∈ range 16, (kern (i + 1) B (vec (top p)) - kern i B (vec (top p)))) / ↑((vec (top p)).ev 0))
    rw [sum_range_sub (kern · _ _), show kern 0 _ _ = 0 by simp [kern, mid], sub_zero]
  have : 2 ^ (60 - 4 * cut) * (2 ^ (60 - 4 * c) * meas xs n 1 c fun B => meas xs n 0 cut (kern 16 · B)) ≤ 2 ^ 64 * (result rights - 2 ^ 62) := by
    simp only [← R.2 _ (test_meas xs n cut l), mul_sum, mul_left_comm _ (sgn _), unit, ← mul_div_assoc (_ ^ _), this, sum_div]
    --> ⊢ ∑ x ∈ range rights, ∑ i ∈ range 16, sgn (flux (top (lefts + x))) * (G i (vec (top (lefts + x))) / ↑((vec (top (lefts + x))).ev 0)) ≤ …
    refine (sum_comm.trans (.trans (sum_congr rfl fun r m => ?_) sum_comm)).trans_le (result_ge z L.1 _)
    --> r : ℕ;  m : r ∈ range 16
    --> ⊢ ∑ x ∈ range rights, sgn (flux (top (lefts + x))) * (G r (vec (top (lefts + x))) / ↑((vec (top (lefts + x))).ev 0)) = ∑ y ∈ range rights, share (16 * (lefts + y) + r) * unit (G r) (vec (top (lefts + y)))
    exact windows z (mem_range.1 m) (G_test r) (.inr ⟨rfl, rfl⟩) R.1
  have p {k} (l : k < 16) : (2 : ℝ) ^ (60 - 4 * k) = 2 ^ 60 / 16 ^ k := by rw [pow_sub₀ _ two_ne_zero (by omega), pow_mul]; norm_num; /-> ⊢ 1152921504606846976 * (16 ^ k)⁻¹ = 1152921504606846976 / 16 ^ k -/ rfl
  have v : 7 * result rights ≤ 2048 * (7 * (result rights - tr_two 62) / 2048 + 1) + 7 * 2 ^ 62 := by rw [tr_two]; /-> ⊢ 7 * result rights ≤ 2048 * (7 * (result rights - 2 ^ 62) / 2048 + 1) + 7 * 2 ^ 62 -/ omega
  refine ⟨by omega, ?_⟩
  --> ⊢ phi (word xs n) ≤ ↑(7 * (result rights - tr_two 62) / 2048 + 1) / 2 ^ 52
  rw [← e, phi_split xs _ _ l, pow_add, e]; rw [p l, p k] at this
  --> this : 2 ^ 60 / 16 ^ cut * (2 ^ 60 / 16 ^ c * …) ≤ …
  --> ⊢ (7 / 128 / (16 ^ c * 16 ^ cut) * meas xs n 1 c fun B => meas xs n 0 cut fun x => kern 16 x B) ≤ …
  generalize _ / 2048 + 1 = w at v ⊢; rify at v
  --> w : ℕ;  v : 7 * ↑(result rights) ≤ 2048 * ↑w + 7 * 2 ^ 62
  --> ⊢ (7 / 128 / (16 ^ c * 16 ^ cut) * meas xs n 1 c fun B => meas xs n 0 cut fun x => kern 16 x B) ≤ ↑w / 2 ^ 52
  linear_combination 7 / 2 ^ 127 * this + v / 2 ^ 63

omit J in
theorem exact_ge {n x gap tries} {y : ℕ → Bool} (h : tr_exact n x gap tries ≠ 0) (e : ∀ i ≤ n, i ≤ 30 → y i = (x / 2 ^ i % 2 = 1 : Bool)) :
    phi (word y n) ≤ tr_exact n x gap tries / 2 ^ 52 := by
  obtain ⟨f, c, cap, l, k⟩ : ∃ f c cap, c ≤ n ∧ tr_exact n x gap tries = tr_try n x f c cap gap := ⟨_, _, _, min_le_right .., tr_exact.eq_1 ..⟩
  rw [k] at h ⊢
  --> h : tr_try n x f c cap gap ≠ 0  ⊢ phi (word y n) ≤ ↑(tr_try n x f c cap gap) / 2 ^ 52
  obtain ⟨l : n ≤ 30, h⟩ := try_ge (J := ⟨n, x, f, c, cap, gap⟩) l h
  --> l : n ≤ 30;  h : phi (word xs Job.n) ≤ ↑(tr_try Job.n Job.x Job.flip Job.c Job.cap Job.gap) / 2 ^ 52
  refine Eq.trans_le ?_ h
  --> ⊢ phi (word y n) = phi (word xs Job.n)
  have w (y n) : word y n = (List.range n).reverse.map fun i => y (i + 1) ^^ y i := by clear * -; induction n <;> simp [word, List.range_succ, *]
  rw [word_congr fun i k => e i k (by omega)]; delta xs Dag.bit; dsimp only [Job.n, Job.x, Job.flip]
  --> ⊢ phi (word (fun i => decide (x / 2 ^ i % 2 = 1)) n) = phi (word (fun i => decide (x / tr_two (if f = 0 then i else n - i) % 2 = 1)) n)
  split_ifs; /-> h✝ : f = 0  ⊢ phi (word (fun i => decide (x / 2 ^ i % 2 = 1)) n) = phi (word (fun i => decide (x / tr_two i % 2 = 1)) n) -/ rfl
  --> h✝ : ¬f = 0  ⊢ … = phi (word (fun i => decide (x / tr_two (n - i) % 2 = 1)) n)
  rw [← phi_reverse, w, w]; congr 1
  --> ⊢ (List.map (fun i => decide (x / 2 ^ (i + 1) % 2 = 1) ^^ decide (x / 2 ^ i % 2 = 1)) (List.range n).reverse).reverse = List.map (fun i => decide (x / tr_two (n - (i + 1)) % 2 = 1) ^^ decide (x / tr_two (n - i) % 2 = 1)) (List.range n).reverse
  refine List.ext_getElem (by simp) fun i a _ => ?_
  --> i : ℕ
  --> a : i < (List.map (fun i => decide (x / 2 ^ (i + 1) % 2 = 1) ^^ decide (x / 2 ^ i % 2 = 1)) (List.range n).reverse).reverse.length
  --> x✝ : i < (List.map (fun i => decide (x / tr_two (n - (i + 1)) % 2 = 1) ^^ decide (x / tr_two (n - i) % 2 = 1)) (List.range n).reverse).length
  --> ⊢ …[i] = (List.map … (List.range n).reverse)[i]
  simp at a; simp only [List.map_reverse, List.reverse_reverse, List.getElem_reverse, List.getElem_map, List.getElem_range, List.length_map, List.length_range]
  --> a : i < n
  --> ⊢ (decide (x / 2 ^ (i + 1) % 2 = 1) ^^ decide (x / 2 ^ i % 2 = 1)) = (decide (x / tr_two (n - (n - 1 - i + 1)) % 2 = 1) ^^ decide (x / tr_two (n - (n - 1 - i)) % 2 = 1))
  rw [show n - (n - 1 - i + 1) = i by omega, show n - (n - 1 - i) = i + 1 by omega]; /-> ⊢ … = (decide (x / tr_two i % 2 = 1) ^^ decide (x / tr_two (i + 1) % 2 = 1)) -/ apply Bool.xor_comm

end
end Exact
end

section -- Search.Lg
/-! Integer logarithms: `a` stands for `se_pw a`, and every operation rounds up. -/

namespace Search
open Real Numerics

theorem unit_pos : 0 < se_unit := by rw [se_unit]; /-> ⊢ 0 < log 2 / 1048576 -/ positivity

@[simp] theorem pw_pos (a : ℕ) : 0 < se_pw a := exp_pos _

open Lean Meta Qq Mathlib.Meta.Positivity in
@[positivity se_pw _] def evalPw : PositivityExt where eval {u α} _ p e :=
  match p with | none => pure .none | some _ => do
  match u, α, e with
  | 0, ~q(ℝ), ~q(se_pw $a) => assertInstancesCommute; pure (.positive q(pw_pos $a))
  | _, _, _ => throwError "not se_pw"

@[gcongr] theorem pw_mono {a b : ℕ} (h : a ≤ b) : se_pw a ≤ se_pw b := by
  have := unit_pos; unfold se_pw; /-> this : 0 < se_unit  ⊢ rexp (se_unit * (↑a - ↑se_Z)) ≤ rexp (se_unit * (↑b - ↑se_Z)) -/ gcongr

theorem pw_max (a b : ℕ) : se_pw (max a b) = max (se_pw a) (se_pw b) := Monotone.map_max fun _ _ => pw_mono

theorem pw_shift (a b : ℕ) : se_pw (a + b) = se_pw a * exp (se_unit * b) := by
  rw [se_pw, se_pw, ← exp_add]; congr 1; push_cast; /-> ⊢ se_unit * (↑a + ↑b - ↑se_Z) = se_unit * (↑a - ↑se_Z) + se_unit * ↑b -/ ring

theorem exp_unit (s : ℕ) : exp (se_unit * (1048576 * s : ℕ)) = 2 ^ s := by
  rw [← exp_log (pow_pos two_pos s), log_pow, se_unit]; congr 1; push_cast; /-> ⊢ log 2 / 1048576 * (1048576 * ↑s) = ↑s * log 2 -/ ring

theorem pw_double (s a : ℕ) : se_pw (1048576 * s + a) = 2 ^ s * se_pw a := by
  rw [add_comm, pw_shift, exp_unit, mul_comm]

theorem pw_thin {a lam tau} (h : se_pw a / lam ≤ tau) (m) : se_pw (1048576 * m + a) / lam ≤ 2 ^ m * tau := by
  grw [pw_double, mul_div_assoc, h]

theorem pw_halve (s a : ℕ) : se_pw a / 2 ^ s ≤ se_pw (a - 1048576 * s) := by
  rw [div_le_iff₀' (by positivity), ← pw_double]; gcongr; /-> ⊢ a ≤ 1048576 * s + (a - 1048576 * s) -/ omega

theorem pw_mul (a b : ℕ) : se_pw a * se_pw b ≤ se_pw (se_mul a b) := by
  have : (a + b : ℝ) ≤ se_mul a b + se_Z := by norm_cast; rw [se_mul]; /-> ⊢ a + b ≤ a + b - se_Z + se_Z -/ omega
  simp only [se_pw, ← exp_add, exp_le_exp]; /-> ⊢ se_unit * (↑a - ↑se_Z) + se_unit * (↑b - ↑se_Z) ≤ se_unit * (↑(se_mul a b) - ↑se_Z) -/ nlinarith [unit_pos]

theorem pw_mean (a b : ℕ) : √(se_pw a * se_pw b) ≤ se_pw ((a + b + 1) / 2) := by
  have : (a + b : ℝ) ≤ 2 * ((a + b + 1) / 2 : ℕ) := by norm_cast; /-> ⊢ a + b ≤ 2 * ((a + b + 1) / 2) -/ omega
  simp only [se_pw, ← exp_add, ← exp_half, exp_le_exp]; /-> ⊢ (se_unit * (↑a - ↑se_Z) + se_unit * (↑b - ↑se_Z)) / 2 ≤ se_unit * (↑((a + b + 1) / 2) - ↑se_Z) -/ nlinarith [unit_pos]

theorem pw_le_of_add_le {a b k : ℕ} (h : a + k ≤ b) : se_pw a ≤ exp (-se_unit * k) * se_pw b := by
  grw [← h, pw_shift, mul_left_comm, ← exp_add]; /-> ⊢ se_pw a ≤ se_pw a * rexp (-se_unit * ↑k + se_unit * ↑k) -/ simp

variable [ok : Eng.Ok]

theorem pw_lgs (x s : ℕ) : 2 ^ s * (x + 1) ≤ se_pw (se_lgs x s) := by
  fun_induction se_lgs with
  --> h : x < 8192  ⊢ 2 ^ s * (↑x + 1) ≤ se_pw (1048576 * s + se_LG x)
  | case1 x s h => grw [pw_double, ok.se_LGok x h]
  | case2 x s _ ih =>
    --> h✝ : ¬x < 8192;  ih : 2 ^ (s + 4) * (↑(x / 16) + 1) ≤ se_pw (se_lgs (x / 16) (s + 4))
    --> ⊢ 2 ^ s * (↑x + 1) ≤ se_pw (se_lgs (x / 16) (s + 4))
    grw [← ih, pow_add, mul_assoc]; gcongr _ * ?_; norm_cast; /-> ⊢ x + 1 ≤ 2 ^ 4 * (x / 16 + 1) -/ omega

theorem pw_lg (x : ℕ) : x ≤ se_pw (se_lg x) := by
  rw [se_lg]; /-> ⊢ ↑x ≤ se_pw (if x < 562949953421312 then se_lgs x 0 else se_lgs (x / 1099511627776) 40) -/ split <;> grw [← pw_lgs] <;> norm_cast <;> omega

theorem pw_add (a b : ℕ) : se_pw a + se_pw b ≤ se_pw (se_add a b) := by
  simp only [se_add]
  --> ⊢ se_pw a + se_pw b ≤ se_pw (max a b + se_ADD (min ((2 * max a b - (a + b)) / 4096) 3584))
  wlog h : b ≤ a generalizing a b
  --> this : ∀ (a b : ℕ), b ≤ a → se_pw a + se_pw b ≤ se_pw (max a b + se_ADD (min ((2 * max a b - (a + b)) / 4096) 3584))
  --> h : ¬b ≤ a
  · simpa only [add_comm, max_comm] using this b a (by omega)
  --> h : b ≤ a
  grw [max_eq_left h, pw_shift, ← ok.se_ADDok _ (by omega),
    pw_le_of_add_le (a := b) (b := a) (k := 4096 * min ((2 * a - (a + b)) / 4096) 3584) (by omega), Nat.cast_mul,
    Nat.cast_ofNat]
  --> ⊢ se_pw a + rexp (-se_unit * (4096 * ↑(min ((2 * a - (a + b)) / 4096) 3584))) * se_pw a ≤ se_pw a * (1 + rexp (-se_unit * (4096 * ↑(min ((2 * a - (a + b)) / 4096) 3584))))
  linarith

theorem pw_frac {b m : ℕ} (hb : b ≠ 0) (h : se_frac b m ≤ 1099511627776) :
    1099511627776 * se_pw b ≤ se_frac b m * se_pw m := by
  simp only [se_frac, hb, if_false] at h ⊢
  --> h : (if m < b then 2199023255552 else se_EX (min ((m - b) / 2048) 20480)) ≤ 1099511627776
  --> ⊢ 1099511627776 * se_pw b ≤ ↑(if m < b then 2199023255552 else se_EX (min ((m - b) / 2048) 20480)) * se_pw m
  split_ifs at h ⊢
  --> h✝ : m < b;  h : 2199023255552 ≤ 1099511627776  ⊢ 1099511627776 * se_pw b ≤ ↑2199023255552 * se_pw m
  · omega
  --> h✝ : ¬m < b;  h : se_EX (min ((m - b) / 2048) 20480) ≤ 1099511627776
  --> ⊢ 1099511627776 * se_pw b ≤ ↑(se_EX (min ((m - b) / 2048) 20480)) * se_pw m
  grw [← ok.se_EXok _ (by omega), pw_le_of_add_le (a := b) (b := m) (k := 2048 * min ((m - b) / 2048) 20480) (by omega),
    Nat.cast_mul, Nat.cast_ofNat, mul_assoc]

end Search
end

section -- Search.Walk
/-! The search as a stack machine. The item `D :: w` stands for the subtrees of `D :: w` and `S :: w`, and any other for its own subtree.
Status 0 is dropped, 1 walking (its mass is at most its budget), 2 branching (its budget is a spacing). -/

namespace Search
open Real Numerics Finset Base Prob Chance
noncomputable section

local notation "ONE" => 1099511627776

structure Rates (gap : ℕ) (lam g : ℝ) : Prop where
  lam_pos : 0 < lam
  gap : exp (-(lam * exp (se_unit * gap))) ≤ 1 - lam
  g_pos : 0 < g
  g_lt : g < 1

theorem Rates.lam_lt {gap lam g} (h : Rates gap lam g) : lam < 1 := by linarith [(exp_pos _).trans_le h.gap]

/-- The bound on the expectation of `exp (-charge)`. -/
def pot (st : ℕ) (x : ℝ) : ℝ := if st = 0 then 1 else if st = 1 then 1 - x else exp (-x)

theorem pot_nonneg {st x} (h : st = 1 → x ≤ 1) : 0 ≤ pot st x := by
  unfold pot; /-> ⊢ 0 ≤ if st = 0 then 1 else if st = 1 then 1 - x else rexp (-x) -/ split_ifs with a b <;> simp [exp_nonneg, *]

theorem charge_nonneg {gap lam g} (h : Rates gap lam g) (st c thr) : 0 ≤ se_charge st c thr lam g := by
  have := h.lam_lt; have := h.g_pos; have := h.g_lt
  --> this✝¹ : lam < 1;  this✝ : 0 < g;  this : g < 1
  unfold se_charge; split_ifs
  --> h✝ : c ≤ thr  ⊢ 0 ≤ 0
  · rfl
  --> h✝¹ : ¬c ≤ thr;  h✝ : st = 1  ⊢ 0 ≤ -log (1 - max g (min c lam))
  · exact neg_nonneg.2 (log_nonpos (by grind) (by grind))
  --> h✝¹ : ¬c ≤ thr;  h✝ : ¬st = 1  ⊢ 0 ≤ max c (-log (1 - g))
  · exact le_max_of_le_right (neg_nonneg.2 (log_nonpos (by grind) (by grind)))

theorem charge_mean {gap lam g st x} {n : ℕ} (h : Rates gap lam g) (n0 : 0 < n) (c : ℕ → ℝ) (hc : ∀ u, x ≤ c u) (hx : st = 1 → x ≤ lam) :
    ∑ u ∈ range n, exp (-se_charge st (c u) (g * u / n) lam g) ≤ n * if st = 1 then 1 - x else exp (-x) := by
  have := h.lam_lt; have g0 := h.g_pos; have := h.g_lt
  --> this✝ : lam < 1;  g0 : 0 < g;  this : g < 1
  have hit (u : ℕ) (l : g * u / n < x) : exp (-se_charge st (c u) (g * u / n) lam g) ≤ min (1 - g) (if st = 1 then 1 - x else exp (-x)) := by
    have := hc u
    --> this : x ≤ c u
    rw [se_charge, if_neg (by linarith)]
    --> ⊢ rexp (-if st = 1 then -log (1 - max g (min (c u) lam)) else max (c u) (-log (1 - g))) ≤ …
    split
    --> h✝ : st = 1  ⊢ rexp (- -log (1 - max g (min (c u) lam))) ≤ min (1 - g) (1 - x)
    · rw [neg_neg, exp_log] <;> grind
    --> h✝ : ¬st = 1  ⊢ rexp (-max (c u) (-log (1 - g))) ≤ min (1 - g) (rexp (-x))
    · exact le_min (by grw [← le_max_right, neg_neg, exp_log (by linarith)]) (by grw [← le_max_left, this])
  rcases le_total g x with l | l
  --> l : g ≤ x
  · refine (sum_le_card_nsmul _ _ _ fun u hu => (hit u ?_).trans (min_le_right ..)).trans (by simp)
    --> u : ℕ;  hu : u ∈ range n  ⊢ g * ↑u / ↑n < x
    grw [← l, div_lt_iff₀ (by positivity)]; gcongr; /-> ⊢ u < n -/ simpa using hu
  --> l : x ≤ g
  have k : ⌈n * x / g⌉₊ ≤ n := by rw [Nat.ceil_le, div_le_iff₀ g0]; /-> ⊢ ↑n * x ≤ ↑n * g -/ gcongr
  refine (sum_le_sum (g := fun u => 1 - if u ∈ range ⌈n * x / g⌉₊ then g else 0) fun u _ => ?_).trans ?_
  --> u : ℕ;  x✝ : u ∈ range n
  --> ⊢ rexp (-se_charge st (c u) (g * ↑u / ↑n) lam g) ≤ 1 - if u ∈ range ⌈↑n * x / g⌉₊ then g else 0
  · split_ifs with a
    --> a : u ∈ range ⌈↑n * x / g⌉₊  ⊢ rexp (-se_charge st (c u) (g * ↑u / ↑n) lam g) ≤ 1 - g
    · refine (hit u ?_).trans (min_le_left ..)
      --> ⊢ g * ↑u / ↑n < x
      rw [mem_range, Nat.lt_ceil, lt_div_iff₀' g0] at a
      --> a : g * ↑u < ↑n * x
      rwa [div_lt_iff₀' (by positivity)]
    --> a : u ∉ range ⌈↑n * x / g⌉₊  ⊢ rexp (-se_charge st (c u) (g * ↑u / ↑n) lam g) ≤ 1 - 0
    · simp [charge_nonneg h]
  --> ⊢ ∑ i ∈ range n, (1 - if i ∈ range ⌈↑n * x / g⌉₊ then g else 0) ≤ ↑n * if st = 1 then 1 - x else rexp (-x)
  · rw [sum_sub_distrib, sum_ite_mem, range_inter_range, min_eq_right k]
    --> ⊢ ∑ x ∈ range n, 1 - ∑ i ∈ range ⌈↑n * x / g⌉₊, g ≤ ↑n * if st = 1 then 1 - x else rexp (-x)
    simp only [sum_const, card_range, nsmul_eq_mul]
    --> ⊢ ↑n * 1 - ↑⌈↑n * x / g⌉₊ * g ≤ ↑n * if st = 1 then 1 - x else rexp (-x)
    grw [← Nat.le_ceil, div_mul_cancel₀ _ g0.ne', ← mul_sub]
    --> ⊢ ↑n * (1 - x) ≤ ↑n * if st = 1 then 1 - x else rexp (-x)
    gcongr; split; /-> h✝ : st = 1  ⊢ 1 - x ≤ 1 - x -/ exacts [le_rfl, one_sub_le_exp_neg x]

/-- `f` is the product of the potentials of some slots with total mass `tot`, which are chosen by the numbers below `r`. -/
def Slots (n r : ℕ) (f : ℕ → ℝ) (tot : ℝ) (need : ℕ) : Prop :=
  ∃ A, (need ≤ r → A = 0) ∧ (∀ u, r ≤ u → f u = exp (-A)) ∧ ∑ u ∈ range n, f u ≤ n * exp (-A) * (1 - (tot - A))

theorem Slots.nil (n r) : Slots n r (fun _ => 1) 0 0 := ⟨0, by simp⟩

theorem Slots.cons {n r t f tot need} (x : ℕ → ℝ) (h : Slots n (se_room r t) f tot need) (hr : r ≤ n) (hx : t ≤ n → n * x 2 ≤ t * x 1) :
    Slots n r (fun u => pot (se_pick u r t) (x (se_pick u r t)) * f u) (x 2 + tot) (t + need) := by
  obtain ⟨A, a, b, c⟩ := h
  --> A : ℝ;  a : need ≤ se_room r t → A = 0;  b : ∀ (u : ℕ), se_room r t ≤ u → f u = rexp (-A)
  --> c : ∑ u ∈ range n, f u ≤ ↑n * rexp (-A) * (1 - (tot - A))
  rw [se_room] at a b
  --> a : (need ≤ if r < t then r else r - t) → A = 0
  --> b : ∀ (u : ℕ), (if r < t then r else r - t) ≤ u → f u = rexp (-A)
  split_ifs at a b with l
  --> l : r < t;  a : need ≤ r → A = 0;  b : ∀ (u : ℕ), r ≤ u → f u = rexp (-A)
  · refine ⟨x 2 + A, by omega, fun u hu => by simp [se_pick, l, pot, b u hu, ← exp_add, add_comm], ?_⟩
    --> ⊢ ∑ u ∈ range n, … u ≤ ↑n * rexp (-(x 2 + A)) * (1 - (x 2 + tot - (x 2 + A)))
    simp only [se_pick, l, if_true, ← mul_sum, neg_add, exp_add, show pot 2 (x 2) = exp (-x 2) from rfl]
    --> ⊢ rexp (-x 2) * ∑ i ∈ range n, f i ≤ ↑n * (rexp (-x 2) * rexp (-A)) * (1 - (x 2 + tot - (x 2 + A)))
    linear_combination exp (-x 2) * c
  --> l : ¬r < t;  a : need ≤ r - t → A = 0;  b : ∀ (u : ℕ), r - t ≤ u → f u = rexp (-A)
  have e (u) : pot (se_pick u r t) (x (se_pick u r t)) * f u = f u - if u ∈ Ico (r - t) r then x 1 * exp (-A) else 0 := by
    simp only [mem_Ico]; split
    --> h✝ : r - t ≤ u ∧ u < r  ⊢ pot (se_pick u r t) (x (se_pick u r t)) * f u = f u - x 1 * rexp (-A)
    · simp [show se_pick u r t = 1 by rw [se_pick, if_neg l]; omega, pot, b u (by omega), sub_mul]
    --> h✝ : ¬(r - t ≤ u ∧ u < r)  ⊢ pot (se_pick u r t) (x (se_pick u r t)) * f u = f u - 0
    · simp [show se_pick u r t = 0 by rw [se_pick, if_neg l]; omega, pot]
  simp only [e]
  --> ⊢ Slots n r (fun u => f u - if u ∈ Ico (r - t) r then x 1 * rexp (-A) else 0) (x 2 + tot) (t + need)
  refine ⟨A, fun _ => a (by omega), fun u hu => by simp [hu.not_gt, b u (by omega)], ?_⟩
  --> ⊢ ∑ u ∈ range n, … u ≤ ↑n * rexp (-A) * (1 - (x 2 + tot - A))
  rw [sum_sub_distrib, sum_ite_mem, inter_eq_right.2 (by grind), sum_const, Nat.card_Ico, Nat.sub_sub_self (by omega), nsmul_eq_mul]
  --> ⊢ ∑ x ∈ range n, f x - ↑t * (x 1 * rexp (-A)) ≤ ↑n * rexp (-A) * (1 - (x 2 + tot - A))
  linear_combination c + exp (-A) * hx (by omega)

theorem room_le (r t) : se_room r t ≤ r := by rw [se_room]; /-> ⊢ (if r < t then r else r - t) ≤ r -/ split <;> omega

structure Item where
  v : Word
  (st m : ℕ)

structure Tree where
  (b0 b1 b2 : Word → ℕ)
  test : Word → ℝ → ℝ
  gap : ℕ
  (lam g : ℝ)

def opt (v : Word) (st b m : ℕ) (l : List Item) : List Item := if st = 0 then l else ⟨v, st, if st = 1 then b else m⟩ :: l

def mass (b : ℕ) (y : ℝ) : ℝ := if b = 0 then 0 else y

/-- `C` is a charge, times 2²⁰. -/
def Fixed (C : Draw → ℕ) (p : ℝ) : Prop := EL (fun d => disc (C d / 1048576)) p

theorem Fixed.add {C D p q} (a : Fixed C p) (b : Fixed D q) (i : Indep C D := by indep) : Fixed (fun d => C d + D d) (p * q) :=
  (EL.mul a b (fun _ => disc_nonneg _) (fun _ => disc_nonneg _) (i.map (fun c : ℕ => disc (c / 1048576)) fun c : ℕ => disc (c / 1048576))).mono
    (fun d => by rw [Nat.cast_add, add_div]; apply disc_add <;> positivity) le_rfl

def visit (F : Item → Draw → ℕ) (v : Word) (st b m : ℕ) (d : Draw) : ℕ := if st = 0 then 0 else F ⟨v, st, if st = 1 then b else m⟩ d

namespace Tree
variable (R : Tree)

def budget (i : Item) : ℕ := se_budget i.st R.gap i.m (R.b0 i.v) (R.b1 i.v) (R.b2 i.v)

def dec (i : Item) (u : ℕ) : ℕ := se_decide u (R.budget i) (R.b0 i.v) (R.b1 i.v) (R.b2 i.v)

def next (i : Item) (dec : ℕ) (l : List Item) : List Item :=
  opt (true :: i.v) (dec / 4 % 4) (R.b1 i.v) (R.budget i) (opt (false :: i.v.tail) (dec / 16 % 4) (R.b2 i.v) (R.budget i) l)

def unit (st b m : ℕ) : ℝ := se_pw (if st = 1 then b else m) / R.lam

def charge (i : Item) (st u : ℕ) : ℝ :=
  let unit := R.unit st (R.b0 i.v) (R.budget i)
  if st = 0 then 0 else se_charge st (R.test i.v (unit * (R.g * u / ONE)) / unit) (R.g * u / ONE) R.lam R.g

/-- `exp (-charge)`, or 0 if the fuel runs out. -/
def run : ℕ → ℕ → List Item → Draw → ℝ
  | _, _, [], _ => 1
  | 0, _, _ :: _, _ => 0
  | f + 1, t, i :: l, d => exp (-R.charge i (R.dec i (randint d (2 * t) ONE) % 4) (randint d (2 * t + 1) ONE)) *
      run f (t + 1) (R.next i (R.dec i (randint d (2 * t) ONE)) l) d

theorem run_nonneg (f t l d) : 0 ≤ R.run f t l d := by fun_induction run <;> positivity

theorem run_uses (f t l) : Uses (2 * t ≤ ·) (R.run f t l) := by
  intro d e
  --> d e : Draw  ⊢ R.run f t l (mix (fun x => 2 * t ≤ x) (fun x => 2 * t ≤ x) d e) = R.run f t l d
  generalize h : 2 * t = s
  --> s : ℕ;  h : 2 * t = s  ⊢ R.run f t l (mix (fun x => s ≤ x) (fun x => s ≤ x) d e) = R.run f t l d
  replace h := h.ge
  --> h : s ≤ 2 * t
  fun_induction R.run f t l d <;> simp (disch := omega) only [run, randint_mix, *]

def Fit (b : ℕ) (y : ℝ) : Prop := 0 ≤ y ∧ (b ≠ 0 → y ≤ se_pw b ∧ R.gap ≤ b)

structure Valid (x Y : Word → ℝ) : Prop where
  rates : Rates R.gap R.lam R.g
  split : ∀ v, Y v ≤ mass (R.b0 v) (x v) + (mass (R.b1 v) (Y (true :: v)) + mass (R.b2 v) (Y (false :: v.tail)))
  nonneg : ∀ v, 0 ≤ Y v
  b0 : ∀ v, R.Fit (R.b0 v) (x v)
  b1 : ∀ v, R.Fit (R.b1 v) (Y (true :: v))
  b2 : ∀ v, R.Fit (R.b2 v) (Y (false :: v.tail))
  test : ∀ v thr, x v ≤ R.test v thr

theorem dec_eq (u m b0 b1 b2) : se_decide u m b0 b1 b2 % 4 = se_pick u ONE (se_frac b0 m) ∧
    se_decide u m b0 b1 b2 / 4 % 4 = se_pick u (se_room ONE (se_frac b0 m)) (se_frac b1 m) ∧
    se_decide u m b0 b1 b2 / 16 % 4 = se_pick u (se_room (se_room ONE (se_frac b0 m)) (se_frac b1 m)) (se_frac b2 m) := by
  have p {r t} : se_pick u r t < 4 := by rw [se_pick]; /-> ⊢ (if r < t then 2 else min 1 (min (r - u) (u + t + 1 - r))) < 4 -/ split <;> omega
  have {a b c} : a < 4 → b < 4 → c < 4 → (a + 4 * b + 16 * c) % 4 = a ∧ (a + 4 * b + 16 * c) / 4 % 4 = b ∧
    (a + 4 * b + 16 * c) / 16 % 4 = c := by omega
  rw [se_decide]; exact this p p p

theorem pick_zero {u r b m} (h : se_pick u r (se_frac b m) ≠ 0) : b ≠ 0 := by
  rintro rfl; simp [se_frac, se_pick] at h; /-> h : ¬r - u = 0 ∧ ¬u + 1 - r = 0  ⊢ False -/ omega

def Good (Y : Word → ℝ) (i : Item) : Prop := i.st ≠ 0 ∧ (i.st = 1 → Y i.v ≤ se_pw i.m ∧ R.gap ≤ i.m)

def total (Y : Word → ℝ) (l : List Item) : ℝ := (l.map fun i => pot i.st (Y i.v / (se_pw i.m / R.lam))).prod

variable {R} {x Y : Word → ℝ}

theorem total_opt (v st b m l) : R.total Y (opt v st b m l) = pot st (Y v / R.unit st b m) * R.total Y l := by
  rw [opt]; split; /-> h✝ : st = 0  ⊢ R.total Y l = pot st (Y v / R.unit st b m) * R.total Y l -/ exacts [by simp [pot, *], rfl]

theorem good_opt {v st b m l} (h : R.Fit b (Y v)) (z : st ≠ 0 → b ≠ 0) (hl : ∀ i ∈ l, R.Good Y i) : ∀ i ∈ opt v st b m l, R.Good Y i := by
  rw [opt]; split
  --> h✝ : st = 0  ⊢ ∀ i ∈ l, R.Good Y i
  · exact hl
  --> h✝ : ¬st = 0  ⊢ ∀ i ∈ { v := v, st := st, m := if st = 1 then b else m } :: l, R.Good Y i
  · exact List.forall_mem_cons.2 ⟨⟨‹_›, by simp +contextual [h.2 (z ‹_›)]⟩, hl⟩

variable (h : R.Valid x Y)
include h

theorem Valid.le_lam {y b} (l : y ≤ se_pw b) : y / (se_pw b / R.lam) ≤ R.lam := by
  have := h.rates.lam_pos; field_simp; /-> this : 0 < R.lam  ⊢ y ≤ se_pw b -/ exact l

theorem Valid.total_nonneg {l} (hl : ∀ i ∈ l, R.Good Y i) : 0 ≤ R.total Y l :=
  List.prod_nonneg <| List.forall_mem_map.2 fun i hi => pot_nonneg fun e => (h.le_lam ((hl i hi).2 e).1).trans h.rates.lam_lt.le

variable [Eng.Ok]

theorem Valid.step {i} (hi : R.Good Y i) :
    let P (st b y) := pot st (y / R.unit st b (R.budget i))
    ∑ u ∈ range ONE, P (R.dec i u % 4) (R.b0 i.v) (x i.v) * (P (R.dec i u / 4 % 4) (R.b1 i.v) (Y (true :: i.v)) *
      P (R.dec i u / 16 % 4) (R.b2 i.v) (Y (false :: i.v.tail))) ≤ (ONE : ℕ) * pot i.st (Y i.v / (se_pw i.m / R.lam)) := by
  have l0 := h.rates.lam_pos
  --> l0 : 0 < R.lam
  set m := R.budget i with hm
  --> ⊢ let P := fun st b y => pot st (y / R.unit st b m); …
  have fit {b y} (f : R.Fit b y) (t : se_frac b m ≤ ONE) :
      (ONE : ℕ) * (mass b y / R.unit 2 b m) ≤ se_frac b m * (mass b y / R.unit 1 b m) := by
    rw [mass]; split
    --> h✝ : b = 0  ⊢ ↑1099511627776 * (0 / R.unit 2 b m) ≤ ↑(se_frac b m) * (0 / R.unit 1 b m)
    · simp
    --> h✝ : ¬b = 0  ⊢ ↑1099511627776 * (y / R.unit 2 b m) ≤ ↑(se_frac b m) * (y / R.unit 1 b m)
    · simp [unit]; field_simp; /-> ⊢ 1099511627776 * y * se_pw b ≤ y * se_pw m * ↑(se_frac b m) -/ nlinarith [f.1, pw_frac ‹_› t]
  have e (u r b y z) : pot (se_pick u r (se_frac b m)) (mass b y / z) = pot (se_pick u r (se_frac b m)) (y / z) := by
    by_cases p : se_pick u r (se_frac b m) = 0
    --> p : se_pick u r (se_frac b m) = 0
    exacts [by simp [p, pot], by rw [mass, if_neg (pick_zero p)]]
  obtain ⟨A, a, -, s⟩ := (((Slots.nil ONE _).cons (_ / R.unit · _ m) ((room_le ..).trans (room_le ..)) (fit (h.b2 i.v))).cons
    (_ / R.unit · _ m) (room_le ..) (fit (h.b1 i.v))).cons (_ / R.unit · _ m) le_rfl (fit (h.b0 i.v))
  --> A : ℝ
  --> a : se_frac (R.b0 i.v) m + (se_frac (R.b1 i.v) m + (se_frac (R.b2 i.v) m + 0)) ≤ 1099511627776 → A = 0
  simp only [e, mul_one, add_zero, show ∀ b, R.unit 2 b m = se_pw m / R.lam from fun _ => rfl, ← add_div] at a s
  --> a : se_frac (R.b0 i.v) m + (se_frac (R.b1 i.v) m + se_frac (R.b2 i.v) m) ≤ 1099511627776 → A = 0
  simp only [dec, dec_eq, ← hm]
  grw [s, ← h.split, mul_assoc]
  --> ⊢ ↑1099511627776 * (rexp (-A) * (1 - (Y i.v / (se_pw m / R.lam) - A))) ≤ …
  gcongr
  --> ⊢ rexp (-A) * (1 - (Y i.v / (se_pw m / R.lam) - A)) ≤ pot i.st (Y i.v / (se_pw i.m / R.lam))
  have le : exp (-A) * (1 - (Y i.v / (se_pw m / R.lam) - A)) ≤ exp (-(Y i.v / (se_pw m / R.lam))) := by
    grw [one_sub_le_exp_neg, ← exp_add]; gcongr; /-> ⊢ -A + -(Y i.v / (se_pw m / R.lam) - A) ≤ -(Y i.v / (se_pw m / R.lam)) -/ linarith
  rw [pot, if_neg hi.1]
  --> ⊢ … ≤ if i.st = 1 then 1 - Y i.v / (se_pw i.m / R.lam) else rexp (-(Y i.v / (se_pw i.m / R.lam)))
  rw [budget, se_budget] at hm
  --> hm : m = if i.st = 1 ∧ 1099511627776 < se_frac (R.b0 i.v) i.m + (se_frac (R.b1 i.v) i.m + se_frac (R.b2 i.v) i.m) then i.m - R.gap else i.m
  split_ifs at hm with c
  --> c : i.st = 1 ∧ 1099511627776 < se_frac (R.b0 i.v) i.m + (se_frac (R.b1 i.v) i.m + se_frac (R.b2 i.v) i.m)
  --> hm : m = i.m - R.gap
  · obtain ⟨y1, g⟩ := hi.2 c.1
    --> y1 : Y i.v ≤ se_pw i.m;  g : R.gap ≤ i.m
    have y0 := h.nonneg i.v
    --> y0 : 0 ≤ Y i.v
    have := convexOn_exp.2 (Set.mem_univ (-(R.lam * exp (se_unit * R.gap)))) (Set.mem_univ 0)
      (div_nonneg y0 (pw_pos i.m).le) (sub_nonneg.2 (div_le_one_of_le₀ y1 (by positivity))) (by simp)
    --> this : rexp ((Y i.v / se_pw i.m) • -(R.lam * rexp (se_unit * ↑R.gap)) + (1 - Y i.v / se_pw i.m) • 0) ≤ (Y i.v / se_pw i.m) • rexp (-(R.lam * rexp (se_unit * ↑R.gap))) + (1 - Y i.v / se_pw i.m) • rexp 0
    simp only [smul_eq_mul, exp_zero] at this
    --> this : rexp (Y i.v / se_pw i.m * -(R.lam * rexp (se_unit * ↑R.gap)) + (1 - Y i.v / se_pw i.m) * 0) ≤ Y i.v / se_pw i.m * … + (1 - Y i.v / se_pw i.m) * 1
    grw [h.rates.gap] at this
    --> this : … ≤ Y i.v / se_pw i.m * (1 - R.lam) + (1 - Y i.v / se_pw i.m) * 1
    grw [le, if_pos c.1]
    --> ⊢ rexp (-(Y i.v / (se_pw m / R.lam))) ≤ 1 - Y i.v / (se_pw i.m / R.lam)
    convert this using 1
    --> ⊢ rexp (-(Y i.v / (se_pw m / R.lam))) = rexp (Y i.v / se_pw i.m * -(R.lam * rexp (se_unit * ↑R.gap)) + (1 - Y i.v / se_pw i.m) * 0)
    · rw [show i.m = m + R.gap by omega, pw_shift]; congr 1; field_simp; /-> ⊢ -(Y i.v * R.lam * rexp (se_unit * ↑R.gap)) = -(Y i.v * R.lam * rexp (se_unit * ↑R.gap)) + (se_pw m * rexp (se_unit * ↑R.gap) - Y i.v) * 0 -/ ring
    --> ⊢ 1 - Y i.v / (se_pw i.m / R.lam) = Y i.v / se_pw i.m * (1 - R.lam) + (1 - Y i.v / se_pw i.m) * 1
    · field_simp; /-> ⊢ se_pw i.m - Y i.v * R.lam = Y i.v * (1 - R.lam) + (se_pw i.m - Y i.v) -/ ring
  --> c : ¬(i.st = 1 ∧ 1099511627776 < se_frac (R.b0 i.v) i.m + (se_frac (R.b1 i.v) i.m + se_frac (R.b2 i.v) i.m))
  --> hm : m = i.m
  · split
    --> h✝ : i.st = 1  ⊢ rexp (-A) * (1 - (Y i.v / (se_pw m / R.lam) - A)) ≤ 1 - Y i.v / (se_pw i.m / R.lam)
    · simp [a (by rw [hm]; omega), hm]
    --> h✝ : ¬i.st = 1
    --> ⊢ rexp (-A) * (1 - (Y i.v / (se_pw m / R.lam) - A)) ≤ rexp (-(Y i.v / (se_pw i.m / R.lam)))
    · rwa [← hm]

omit h in
theorem dec_zero (i u) : (R.dec i u % 4 ≠ 0 → R.b0 i.v ≠ 0) ∧ (R.dec i u / 4 % 4 ≠ 0 → R.b1 i.v ≠ 0) ∧ (R.dec i u / 16 % 4 ≠ 0 → R.b2 i.v ≠ 0) := by
  simp only [dec, dec_eq]; /-> ⊢ (se_pick u 1099511627776 (se_frac (R.b0 i.v) (R.budget i)) ≠ 0 → R.b0 i.v ≠ 0) ∧ (se_pick u (se_room 1099511627776 (se_frac (R.b0 i.v) (R.budget i))) (se_frac (R.b1 i.v) (R.budget i)) ≠ 0 → R.b1 i.v ≠ 0) ∧ (se_pick u (se_room (se_room 1099511627776 (se_frac (R.b0 i.v) (R.budget i))) (se_frac (R.b1 i.v) (R.budget i))) (se_frac (R.b2 i.v) (R.budget i)) ≠ 0 → R.b2 i.v ≠ 0) -/ exact ⟨pick_zero, pick_zero, pick_zero⟩

theorem Valid.own {i : Item} {st} (z : st ≠ 0 → R.b0 i.v ≠ 0) (j) : EL (Then (randint · j ONE) fun u _ => exp (-R.charge i st u))
    (pot st (x i.v / R.unit st (R.b0 i.v) (R.budget i))) := by
  have l0 := h.rates.lam_pos
  --> l0 : 0 < R.lam
  by_cases s : st = 0
  --> s : st = 0
  · exact .of_le (by simp [Then, charge, pot, s])
  --> s : ¬st = 0
  refine .rand _ (by norm_num) (fun _ _ => .of_le fun _ => le_rfl) ?_
  --> ⊢ ∑ k ∈ range 1099511627776, rexp (-R.charge i st k) ≤ ↑1099511627776 * pot st …
  simp only [charge, pot, if_neg s]
  --> ⊢ ∑ x ∈ range 1099511627776, rexp (-se_charge st (R.test i.v (R.unit st (R.b0 i.v) (R.budget i) * (R.g * ↑x / 1099511627776)) / R.unit st (R.b0 i.v) (R.budget i)) (R.g * ↑x / 1099511627776) R.lam R.g) ≤ ↑1099511627776 * if st = 1 then 1 - x i.v / R.unit st (R.b0 i.v) (R.budget i) else rexp (-…)
  refine charge_mean (n := ONE) h.rates (by norm_num) _ (fun u => by rw [unit]; gcongr; apply h.test) fun e => ?_
  --> e : st = 1  ⊢ x i.v / R.unit st (R.b0 i.v) (R.budget i) ≤ R.lam
  rw [unit, if_pos e]; /-> ⊢ x i.v / (se_pw (R.b0 i.v) / R.lam) ≤ R.lam -/ exact h.le_lam ((h.b0 _).2 (z s)).1

theorem Valid.run_le (f t l) (hl : ∀ i ∈ l, R.Good Y i) : EL (R.run f t l) (R.total Y l) := by
  induction f generalizing t l with
  --> ⊢ EL (R.run 0 t l) (R.total Y l)
  | zero => cases l; /-> hl : ∀ i ∈ [], R.Good Y i  ⊢ EL (R.run 0 t []) (R.total Y []) -/ exacts [.of_le fun _ => le_rfl, .of_le fun _ => h.total_nonneg hl]
  | succ f ih =>
  --> ih : ∀ (t : ℕ) (l : List Item), (∀ i ∈ l, R.Good Y i) → EL (R.run f t l) (R.total Y l)
  --> ⊢ EL (R.run (f + 1) t l) (R.total Y l)
  rcases l with _ | ⟨i, l⟩
  --> hl : ∀ i ∈ [], R.Good Y i  ⊢ EL (R.run (f + 1) t []) (R.total Y [])
  · exact .of_le fun _ => le_rfl
  --> i : Item;  hl : ∀ i_1 ∈ i :: l, R.Good Y i_1  ⊢ EL (R.run (f + 1) t (i :: l)) (R.total Y (i :: l))
  rw [List.forall_mem_cons] at hl
  --> hl : R.Good Y i ∧ ∀ x ∈ l, R.Good Y x
  have z := R.dec_zero i
  --> z : ∀ (u : ℕ), (R.dec i u % 4 ≠ 0 → R.b0 i.v ≠ 0) ∧ (R.dec i u / 4 % 4 ≠ 0 → R.b1 i.v ≠ 0) ∧ (R.dec i u / 16 % 4 ≠ 0 → R.b2 i.v ≠ 0)
  rw [show R.run (f + 1) t (i :: l) = Then (randint · (2 * t) ONE) fun u d => exp (-R.charge i (R.dec i u % 4)
    (randint d (2 * t + 1) ONE)) * R.run f (t + 1) (R.next i (R.dec i u) l) d from funext fun _ => by rw [run, Then]]
  --> ⊢ EL (Then (fun x => randint x (2 * t) 1099511627776) fun u d => rexp (-R.charge i (R.dec i u % 4) (randint d (2 * t + 1) 1099511627776)) * R.run f (t + 1) (R.next i (R.dec i u) l) d) (R.total Y (i :: l))
  have key (u) := (h.own (z u).1 (2 * t + 1)).mul (ih (t + 1) (R.next i (R.dec i u) l) (good_opt (h.b1 _) (z u).2.1 (good_opt (h.b2 _) (z u).2.2 hl.2)))
    (fun _ => exp_nonneg _) (R.run_nonneg _ _ _) (Uses.indep (A := (· = 2 * t + 1)) (by indep) (R.run_uses _ _ _) (by omega))
  --> key : ∀ (u : ℕ), EL (fun d => Then (fun x => randint x (2 * t + 1) 1099511627776) (fun u_1 x => rexp (-R.charge i (R.dec i u % 4) u_1)) d * R.run f (t + 1) (R.next i (R.dec i u) l) d) (pot (R.dec i u % 4) (x i.v / R.unit (R.dec i u % 4) (R.b0 i.v) (R.budget i)) * R.total Y (R.next i (R.dec i u) l))
  refine .rand _ (by norm_num) (fun u _ => key u) ?_ fun u => Uses.indep (A := (· = 2 * t)) (B := (2 * t < ·)) (by indep)
      (fun d e => congrArg₂ _ (by rw [randint_mix (by omega)]) ((R.run_uses _ _ _).mono (by omega) d e)) (by omega)
  --> ⊢ ∑ k ∈ range 1099511627776, pot (R.dec i k % 4) (x i.v / R.unit (R.dec i k % 4) (R.b0 i.v) (R.budget i)) * R.total Y (R.next i (R.dec i k) l) ≤ ↑1099511627776 * R.total Y (i :: l)
  simp only [next, total_opt, ← mul_assoc _ _ (R.total Y l), ← sum_mul]
  --> ⊢ (∑ i_1 ∈ range 1099511627776, pot (R.dec i i_1 % 4) (x i.v / R.unit (R.dec i i_1 % 4) (R.b0 i.v) (R.budget i)) * (pot (R.dec i i_1 / 4 % 4) (Y (true :: i.v) / R.unit (R.dec i i_1 / 4 % 4) (R.b1 i.v) (R.budget i)) * pot (R.dec i i_1 / 16 % 4) (Y (false :: List.tail i.v) / R.unit (R.dec i i_1 / 16 % 4) (R.b2 i.v) (R.budget i)))) * R.total Y l ≤ ↑1099511627776 * R.total Y (i :: l)
  exact (mul_le_mul_of_nonneg_right (h.step hl.1) (h.total_nonneg hl.2)).trans (mul_assoc ..).le

variable (R) in
/-- The same search by recursion. `r` rounds charges up. -/
def node (r : ℝ → ℕ) (F : Item → Draw → ℕ) (i : Item) (dec : ℕ) (d : Draw) : ℕ :=
  (if dec % 4 = 0 then 0 else r (R.charge i (dec % 4) (randint d 1 ONE))) +
  (visit F (true :: i.v) (dec / 4 % 4) (R.b1 i.v) (R.budget i) (part d 2) + visit F (false :: i.v.tail) (dec / 16 % 4) (R.b2 i.v) (R.budget i) (part d 3))

theorem Valid.dfs {r : ℝ → ℕ} {F : ℕ → Item → Draw → ℕ} (hr : ∀ c, disc (r c / 1048576) ≤ exp (-c))
    (hF : ∀ f i, i.v ≠ [] → ∀ d, F f i d = if f = 0 then 1073741824 else R.node r (F (f - 1)) i (R.dec i (randint d 0 ONE)) d)
    (f i) (v : i.v ≠ []) (hi : R.Good Y i) : Fixed (F f i) (pot i.st (Y i.v / (se_pw i.m / R.lam))) := by
  induction f generalizing i with rw [funext (hF _ i v)]
  --> ⊢ Fixed (fun x => if 0 = 0 then 1073741824 else R.node r (F (0 - 1)) i (R.dec i (randint x 0 1099511627776)) x) …
  | zero => exact EL.of_le fun _ => le_trans (by norm_num [disc]) (pot_nonneg fun e => (h.le_lam (hi.2 e).1).trans h.rates.lam_lt.le)
  | succ f ih =>
  --> ih : ∀ (i : Item), i.v ≠ [] → R.Good Y i → Fixed (F f i) (pot i.st (Y i.v / (se_pw i.m / R.lam)))
  --> ⊢ Fixed (fun x => if f + 1 = 0 then 1073741824 else R.node r (F (f + 1 - 1)) i (R.dec i (randint x 0 1099511627776)) x) …
  have kid {c w st b} (k : R.Fit b (Y (c :: w))) (z : st ≠ 0 → b ≠ 0) (m j) :
      Fixed (fun d => visit (F f) (c :: w) st b m (part d j)) (pot st (Y (c :: w) / R.unit st b m)) := by
    unfold visit; split <;> rename_i s
    --> s : st = 0  ⊢ Fixed (fun d => 0) (pot st (Y (c :: w) / R.unit st b m))
    exacts [EL.of_le (by simp [disc, pot, s]), EL.part (ih ⟨c :: w, st, if st = 1 then b else m⟩ (by simp) ⟨s, by simp +contextual [k.2 (z s)]⟩) j]
  have own {st} (z : st ≠ 0 → R.b0 i.v ≠ 0) : Fixed (fun d => if st = 0 then 0 else r (R.charge i st (randint d 1 ONE))) _ :=
    (h.own z 1).mono (fun d => by beta_reduce; split; exacts [by simp [disc, Then, charge, ‹st = 0›], hr _]) le_rfl
  --> own : ∀ {st : ℕ}, (st ≠ 0 → R.b0 i.v ≠ 0) → Fixed (fun d => if st = 0 then 0 else r (R.charge i st (randint d 1 1099511627776))) (pot st (x i.v / R.unit st (R.b0 i.v) (R.budget i)))
  simp only [if_neg f.add_one_ne_zero, Nat.add_sub_cancel]
  --> ⊢ Fixed (fun x => R.node r (F f) i … x) …
  exact EL.rand (g := fun u d => disc (R.node r (F f) i (R.dec i u) d / 1048576)) _ (by norm_num)
    (fun u _ => have z := R.dec_zero i u; (own z.1).add ((kid (h.b1 _) z.2.1 (R.budget i) 2).add (kid (h.b2 _) z.2.2 (R.budget i) 3))) (h.step hi)
    (by unfold node; /-> ⊢ ∀ (k : ℕ), Indep (fun x => randint x 0 1099511627776) fun d => disc (↑((if R.dec i k % 4 = 0 then 0 else r (R.charge i (R.dec i k % 4) (randint d 1 1099511627776))) + (visit (F f) (true :: i.v) (R.dec i k / 4 % 4) (R.b1 i.v) (R.budget i) (part d 2) + visit (F f) (false :: List.tail i.v) (R.dec i k / 16 % 4) (R.b2 i.v) (R.budget i) (part d 3))) / 1048576) -/ indep)

end Tree
end
end Search
end

section -- Search.Table
/-! The template `engine` runs the stack machine, so its tasks add up to an estimate. -/

namespace Search
open Real Numerics Finset Base Prob Chance
noncomputable section

local notation "ONE" => 1099511627776

/-- The sum of `x` over `k` generations, from `w` down. -/
def sub (x : Word → ℝ) : ℕ → Word → ℝ
  | 0, _ => 0
  | k + 1, w => x w + (sub x k (true :: w) + sub x k (false :: w))

theorem sub_eq (x k w) : sub x k w = ∑ u ∈ wordsLt k, x (u ++ w) := by
  induction k generalizing w <;> simp [sub, *, sum_wordsLt, sum_range_succ', sum_words_snoc, sum_add_distrib, add_comm (x w)]
  --> a✝ : ∀ (w : Word), sub x n✝ w = ∑ u ∈ wordsLt n✝, x (u ++ w)
  --> ⊢ ∑ m ∈ range n✝, ∑ u ∈ words m, x (u ++ true :: w) + ∑ m ∈ range n✝, ∑ u ∈ words m, x (u ++ false :: w) = ∑ x_1 ∈ range n✝, ∑ x_2 ∈ words x_1, x (x_2 ++ false :: w) + ∑ x_1 ∈ range n✝, ∑ x_2 ∈ words x_1, x (x_2 ++ true :: w)
  apply add_comm

def pos : Word → ℕ
  | [] => 0
  | c :: w => pos w + if c then 0 else se_span w.length / 2

theorem pos_nested (u w) : pos w ≤ pos (u ++ w) ∧ pos (u ++ w) < pos w + se_span w.length := by
  have p (n) : 0 < se_span n := Nat.two_pow_pos _
  suffices pos w ≤ pos (u ++ w) ∧ pos (u ++ w) + se_span (u ++ w).length ≤ pos w + se_span w.length by grind
  have h (n) : se_span (n + 1) + se_span n / 2 = se_span n := by
    rw [se_span, se_span, ← Nat.sub_sub]; /-> ⊢ 2 ^ (60 - n - 1) + 2 ^ (60 - n) / 2 = 2 ^ (60 - n) -/ cases 60 - n <;> simp [pow_succ, ← mul_two]
  induction u <;> grind [pos]

/-- The user's part of the template. -/
structure Machine where
  (width gap root : ℕ)
  (lam g : ℝ)
  start : ℕ → ℕ
  col : (ℕ → ℕ) → ℕ → ℕ → ℕ → ℕ → ℕ
  (own kids : (ℕ → ℕ) → ℕ → ℕ → ℕ)
  sib : (ℕ → ℕ) → ℕ → ℕ → ℕ → ℕ
  test : (ℕ → ℕ) → ℕ → ℕ → ℝ → ℝ

/-- What it computes. -/
structure Spec where
  state : Word → ℕ → ℕ
  (own kids sib : Word → ℕ)
  test : Word → ℝ → ℝ

def Has (G : ℕ → ℕ) (m n : ℕ) (f : ℕ → ℕ) : Prop := ∀ i < n, G (m + i) = f i

structure Machine.Computes (M : Machine) (S : Spec) : Prop where
  start : ∀ j < M.width, M.start j = S.state [] j
  col : ∀ {G p m w j} (c : Bool), Has G p M.width (S.state w) → Has G m j (S.state (c :: w)) → j < M.width →
    M.col G p m c.toNat j = S.state (c :: w) j
  own : ∀ {G m w}, Has G m M.width (S.state w) → M.own G m w.length = S.own w
  kids : ∀ {G m w}, Has G m M.width (S.state w) → M.kids G m w.length = S.kids w
  sib : ∀ {G p m w}, Has G p M.width (S.state w) → Has G m M.width (S.state (true :: w)) → M.sib G p m w.length = S.sib w
  test : ∀ {G m w}, Has G m M.width (S.state w) → M.test G m w.length = S.test w

structure Spec.Bounds (S : Spec) (N : ℕ) (x : Word → ℝ) : Prop where
  nonneg : ∀ w, 0 ≤ x w
  own : ∀ w, w.length < N → x w ≤ se_pw (S.own w)
  kids : ∀ k w, w.length + 1 + k = N → sub x k (true :: w) + sub x k (false :: w) ≤ se_pw (S.kids w)
  sib : ∀ k w, w.length + 1 + k = N → sub x k (false :: w) ≤ se_pw (S.sib w)
  test : ∀ w thr, w.length < N → x w ≤ S.test w thr
  test_nonneg : ∀ w thr, 0 ≤ S.test w thr

def upto (T : ℕ → ℕ) (e i : ℕ) : ℕ := if i < e then T i else 0

theorem upto_eq {T e i} (h : i < e) : upto T e i = T i := if_pos h

theorem Has.upto {T m n f} (h : Has T m n f) (e) (l : m + n ≤ e) : Has (upto T e) m n f :=
  fun i hi => (upto_eq (by omega)).trans (h i hi)

namespace Machine
variable (M : Machine) (S : Spec) (x0 x1 : ℕ)

def tree : Tree where
  b0 v := if x0 ≤ pos v ∧ pos v < x1 then max (M.gap + 1) (S.own v) else 0
  b1 v := if pos v < x1 ∧ (x0 ≤ pos v ∨ x0 < pos v + se_span v.length) then max (M.gap + 1) (S.kids v) else 0
  b2 v := match v with
    | true :: w => if pos w + se_span w.length / 2 < x1 ∧ (x0 ≤ pos w ∨ x0 < pos w + se_span w.length) then max (M.gap + 1) (S.sib w) else 0
    | _ => 0
  test := S.test
  gap := M.gap
  lam := M.lam
  g := M.g

theorem tree_valid {N x} (r : Rates M.gap M.lam M.g) (h : S.Bounds N x) :
    ∃ y Y, (M.tree S x0 x1).Valid y Y ∧ Y [] = ∑ w ∈ wordsLt N, if x0 ≤ pos w ∧ pos w < x1 then x w else 0 := by
  let y (w : Word) := if w.length < N ∧ x0 ≤ pos w ∧ pos w < x1 then x w else 0
  let X (w : Word) := sub y (N - w.length) w
  have y0 (w) : 0 ≤ y w := ite_nonneg (h.nonneg w) le_rfl
  have y1 {w b} (l : w.length < N → x w ≤ b) (p : 0 ≤ b) : y w ≤ b := by grind
  have X0 (w) : 0 ≤ X w := by simpa only [X, sub_eq] using sum_nonneg fun _ _ => y0 _
  have X1 (w) : X w ≤ sub x (N - w.length) w := by
    simpa only [X, sub_eq] using sum_le_sum fun _ _ => y1 (fun _ => le_rfl) (h.nonneg _)
  have X2 (w) : X w = y w + (X (true :: w) + X (false :: w)) := by
    simp only [X, List.length_cons, ← Nat.sub_sub]
    --> ⊢ sub y (N - List.length w) w = y w + (sub y (N - List.length w - 1) (true :: w) + sub y (N - List.length w - 1) (false :: w))
    cases e : N - w.length
    --> e : N - List.length w = 0
    --> ⊢ sub y 0 w = y w + (sub y (0 - 1) (true :: w) + sub y (0 - 1) (false :: w))
    exacts [by simp [sub, y, show ¬w.length < N by omega], rfl]
  have X3 (w) (l : ∀ u, ¬(x0 ≤ pos (u ++ w) ∧ pos (u ++ w) < x1)) : X w = 0 := by simp only [X, sub_eq, y, l]; /-> ⊢ (∑ x_1 ∈ wordsLt (N - List.length w), if List.length (x_1 ++ w) < N ∧ False then x (x_1 ++ w) else 0) = 0 -/ simp
  have n (u c w) := List.append_cons u c w ▸ pos_nested (u ++ [c]) w
  --> n : ∀ (u : List Bool) (c : Bool) (w : List Bool), pos w ≤ pos (u ++ c :: w) ∧ pos (u ++ c :: w) < pos w + se_span w.length
  have fit {c} [Decidable c] {b z} (p : 0 ≤ z) (l : z ≤ se_pw b) : (M.tree S x0 x1).Fit (if c then max (M.gap + 1) b else 0) z :=
    ⟨p, by split <;> simp [pw_max, l, tree]⟩
  have v : (M.tree S x0 x1).Valid y fun v => X v + if v.head? = true then X (false :: v.tail) else 0 := by
    refine ⟨r, fun v => ?_, fun v => add_nonneg (X0 _) (ite_nonneg (X0 _) le_rfl), fun v => fit (y0 v) (y1 (h.own v) (by positivity)),
      fun v => fit (add_nonneg (X0 _) (X0 _)) ?_, fun v => ?_, fun v t => y1 (h.test v t) (h.test_nonneg v t)⟩
    --> v : Word
    --> ⊢ (X v + …) ≤ mass ((M.tree S x0 x1).b0 v) (y v) + (mass ((M.tree S x0 x1).b1 v) (X (true :: v) + if (true :: v).head? = some true then X (false :: (true :: v).tail) else 0) + mass ((M.tree S x0 x1).b2 v) (X (false :: List.tail v) + if (false :: List.tail v).head? = some true then X (false :: (false :: List.tail v).tail) else 0))
    · rw [X2 v, add_assoc]
      --> ⊢ y v + (X (true :: v) + X (false :: v) + …) ≤ …
      gcongr ?_ + (?_ + ?_)
      --> ⊢ (if List.length v < N ∧ x0 ≤ pos v ∧ pos v < x1 then x v else 0) ≤ mass ((M.tree S x0 x1).b0 v) (y v)
      · simp only [mass, tree, y]; clear * - h; have := h.nonneg v; /-> this : 0 ≤ x v  ⊢ … ≤ if (if x0 ≤ pos v ∧ pos v < x1 then max (M.gap + 1) (S.own v) else 0) = 0 then 0 else if List.length v < N ∧ x0 ≤ pos v ∧ pos v < x1 then x v else 0 -/ grind
      --> ⊢ X (true :: v) + X (false :: v) ≤ …
      · simp only [mass, tree]; split
        --> h✝ : pos v < x1 ∧ (x0 ≤ pos v ∨ x0 < pos v + se_span (List.length v))
        --> ⊢ X (true :: v) + X (false :: v) ≤ if max (M.gap + 1) (S.kids v) = 0 then 0 else X (true :: v) + …
        · simp
        --> h✝ : ¬(pos v < x1 ∧ (x0 ≤ pos v ∨ x0 < pos v + se_span (List.length v)))
        --> ⊢ X (true :: v) + X (false :: v) ≤ if 0 = 0 then 0 else X (true :: v) + …
        · rw [X3, X3] <;> first | simp; done | intro u; have := n u true v; have := n u false v; omega
      --> ⊢ (if List.head? v = some true then X (false :: List.tail v) else 0) ≤ …
      · rcases v with _ | ⟨_ | _, w⟩ <;> try simp [mass, tree]; done
        --> w : List Bool
        --> ⊢ (if (true :: w).head? = some true then X (false :: (true :: w).tail) else 0) ≤ mass ((M.tree S x0 x1).b2 (true :: w)) (X (false :: (true :: w).tail) + if (false :: (true :: w).tail).head? = some true then X (false :: (false :: (true :: w).tail).tail) else 0)
        simp only [mass, tree, List.head?_cons, if_true]; split
        --> h✝ : pos w + se_span w.length / 2 < x1 ∧ (x0 ≤ pos w ∨ x0 < pos w + se_span w.length)
        --> ⊢ X (false :: (true :: w).tail) ≤ if max (M.gap + 1) (S.sib w) = 0 then 0 else X (false :: (true :: w).tail) + if some false = some true then … else 0
        · simp
        --> h✝ : ¬(pos w + se_span w.length / 2 < x1 ∧ (x0 ≤ pos w ∨ x0 < pos w + se_span w.length))
        --> ⊢ X (false :: (true :: w).tail) ≤ if 0 = 0 then 0 else X (false :: (true :: w).tail) + if some false = some true then … else 0
        · rw [List.tail_cons, X3]; /-> ⊢ 0 ≤ if 0 = 0 then 0 else 0 + if some false = some true then X (false :: (false :: w).tail) else 0 -/ simp
          --> ⊢ ∀ (u : Word), ¬(x0 ≤ pos (u ++ false :: w) ∧ pos (u ++ false :: w) < x1)
          intro u; have := n u false w; have := pos_nested u (false :: w); simp [pos] at this; /-> u : Word;  this✝ : pos w ≤ pos (u ++ false :: w) ∧ pos (u ++ false :: w) < pos w + se_span w.length;  this : pos w + se_span w.length / 2 ≤ pos (u ++ false :: w) ∧ pos (u ++ false :: w) < pos w + se_span w.length / 2 + se_span (w.length + 1) -/ omega
    --> v : Word
    --> ⊢ (X (true :: v) + if (true :: v).head? = some true then X (false :: (true :: v).tail) else 0) ≤ se_pw (S.kids v)
    · by_cases l : v.length < N
      --> l : List.length v < N
      · exact (add_le_add (X1 _) (X1 _)).trans (h.kids _ v (by simp; /-> ⊢ List.length v + 1 + (N - (List.length v + 1)) = N -/ omega))
      --> l : ¬List.length v < N
      · simp [X, show N - (v.length + 1) = 0 by omega, sub, (pw_pos _).le]
    --> v : Word
    --> ⊢ (M.tree S x0 x1).Fit ((M.tree S x0 x1).b2 v) (X (false :: List.tail v) + if (false :: List.tail v).head? = some true then X (false :: (false :: List.tail v).tail) else 0)
    · simp only [List.head?_cons, Option.some.injEq, Bool.false_eq_true, if_false, add_zero]
      --> ⊢ (M.tree S x0 x1).Fit ((M.tree S x0 x1).b2 v) (X (false :: List.tail v))
      rcases v with _ | ⟨_ | _, w⟩ <;> try exact ⟨X0 _, fun h => (h rfl).elim⟩
      --> w : List Bool
      --> ⊢ (M.tree S x0 x1).Fit ((M.tree S x0 x1).b2 (true :: w)) (X (false :: (true :: w).tail))
      refine fit (X0 _) ?_
      --> ⊢ X (false :: (true :: w).tail) ≤ se_pw (S.sib w)
      by_cases l : w.length < N
      --> l : w.length < N
      · exact (X1 _).trans (h.sib _ w (by simp; /-> ⊢ w.length + 1 + (N - (w.length + 1)) = N -/ omega))
      --> l : ¬w.length < N
      · simp [X, show N - (w.length + 1) = 0 by omega, sub, (pw_pos _).le]
  refine ⟨_, _, v, ?_⟩
  --> ⊢ (X [] + if [].head? = some true then X (false :: [].tail) else 0) = …
  simp [X, sub_eq, y]
  --> ⊢ (∑ x_1 ∈ wordsLt N, if List.length x_1 < N ∧ x0 ≤ pos x_1 ∧ pos x_1 < x1 then x x_1 else 0) = …
  exact sum_congr rfl (by simp +contextual)

theorem tree_le [Eng.Ok] {N x} (r : Rates M.gap M.lam M.g) (h : S.Bounds N x) (f) : EL ((M.tree S x0 x1).run f 0 [⟨[], 2, M.root⟩])
    (exp (-((∑ w ∈ wordsLt N, if x0 ≤ pos w ∧ pos w < x1 then x w else 0) / (se_pw M.root / M.lam)))) := by
  obtain ⟨y, Y, v, e⟩ := M.tree_valid S x0 x1 r h
  --> y Y : Word → ℝ;  v : (M.tree S x0 x1).Valid y Y
  --> e : Y [] = ∑ w ∈ wordsLt N, if x0 ≤ pos w ∧ pos w < x1 then x w else 0
  exact (v.run_le f 0 _ (by simp [Tree.Good])).le (by simp [Tree.total, pot, tree, e])

def link (G : ℕ → ℕ) (a : ℕ) : ℕ := if a = 0 then 0 else if a % 8 < 4 then 4 * (a / 8) + 3 else G (a / 8 + 1) - 1

def entry (G : ℕ → ℕ) (u o j : ℕ) : ℕ :=
  let f := 4 + M.width
  let a := G o
  let p := G (o + 1) / 4
  let c := G (o + 1) % 2
  let n := G (o + 2)
  let x := G (o + 3)
  if j = 0 then if o = 0 then 2 else se_push (8 * (o - (f + 7))) (G (o - 3) / 4 % 4) (G (o - 1))
  else if j = 1 then link G a
  else if G (o + 1) = 0 then 0
  else if j < f then
    if o = 0 then if j < 4 then 0 else M.start (j - 4)
    else if j = 2 then G (p + 2) + 1
    else if j = 3 then G (p + 3) + if c = 1 then 0 else se_span (G (p + 2)) / 2
    else M.col G (p + 4) (o + 4) c (j - 4)
  else if j < f + 3 then
    if j = f then if x0 ≤ x ∧ x < x1 then max (M.gap + 1) (M.own G (o + 4) n) else 0
    else if j = f + 1 then if x < x1 ∧ (x0 ≤ x ∨ x0 < x + se_span n) then max (M.gap + 1) (M.kids G (o + 4) n) else 0
    else if n ≠ 0 ∧ c = 1 ∧ x + se_span (n - 1) / 2 < x1 ∧ (x0 ≤ x ∨ x0 < x + se_span (n - 1))
      then max (M.gap + 1) (M.sib G (p + 4) (o + 4) (n - 1)) else 0
  else if j = f + 3 then se_budget (a % 4) M.gap (if o = 0 then M.root else G (a / 8 + (f + if a % 4 = 1 then 1 + a / 4 % 2 else 3)))
    (G (o + f)) (G (o + (f + 1))) (G (o + (f + 2)))
  else if j = f + 4 then se_decide u (G (o + (f + 3))) (G (o + f)) (G (o + (f + 1))) (G (o + (f + 2)))
  else if j = f + 5 then G (a / 8 + (f + (6 - a / 4 % 2)))
  else se_push (8 * o + 4) (G (o + (f + 4)) / 16 % 4) (G (o + (f + 5)))

def Fills (T : ℕ → ℕ) (d : Draw) : Prop :=
  let W := 4 + M.width + 7
  ∀ e, T e = M.entry x0 x1 (upto T e) (randint d (2 * (e / W)) ONE) (e - e % W) (e % W)

def charge (T : ℕ → ℕ) (o u : ℕ) : ℝ :=
  let f := 4 + M.width
  let st := T (o + (f + 4)) % 4
  let unit := se_pw (if st = 1 then T (o + f) else T (o + (f + 3))) / M.lam
  if st = 0 then 0 else se_charge st (M.test T (o + 4) (T (o + 2)) (unit * (M.g * u / ONE)) / unit) (M.g * u / ONE) M.lam M.g

def result (T : ℕ → ℕ) (cap : ℕ) (d : Draw) : ℝ :=
  let W := 4 + M.width + 7
  if T (W * cap) = 0 then ∑ t ∈ range cap, M.charge T (W * t) (randint d (2 * t + 1) ONE) else -2

structure Row (T : ℕ → ℕ) (o : ℕ) (w : Word) : Prop where
  n : T (o + 2) = w.length
  pos : T (o + 3) = pos w
  has : Has T (o + 4) M.width (S.state w)

inductive Stack (T : ℕ → ℕ) (o : ℕ) : ℕ → List Item → Prop
  | nil : Stack T o 0 []
  | cons {a p st m l w} (c : Bool) : st ≠ 0 ∧ a % 4 = st ∧ a / 8 + (4 + M.width + 7) ≤ o ∧ p + (4 + M.width + 7) ≤ o →
    link T a = 4 * p + 2 + c.toNat → M.Row S T p w → T (a / 8 + (4 + M.width + if st = 1 then 1 + a / 4 % 2 else 3)) = m →
    Stack T o (T (a / 8 + (4 + M.width + (6 - a / 4 % 2)))) l → Stack T o a (⟨c :: w, st, m⟩ :: l)

def At (T : ℕ → ℕ) (o : ℕ) (l : List Item) : Prop := o = 0 ∧ T o = 2 ∧ l = [⟨[], 2, M.root⟩] ∨ M.Stack S T o (T o) l

variable {M S x0 x1} {T : ℕ → ℕ} {d : Draw}

theorem Stack.mono {o a l} (h : M.Stack S T o a l) (k) : M.Stack S T (o + k) a l := by
  induction h with
  --> ⊢ M.Stack S T (o + k) 0 []
  | nil => exact .nil
  --> w✝ : Word;  c : Bool
  --> a✝¹ : st✝ ≠ 0 ∧ a✝² % 4 = st✝ ∧ a✝² / 8 + (4 + M.width + 7) ≤ o ∧ p✝ + (4 + M.width + 7) ≤ o
  --> b : link T a✝² = 4 * p✝ + 2 + c.toNat;  r : M.Row S T p✝ w✝
  --> m : T (a✝² / 8 + (4 + M.width + if st✝ = 1 then 1 + a✝² / 4 % 2 else 3)) = m✝
  --> a✝ : M.Stack S T o (T (a✝² / 8 + (4 + M.width + (6 - a✝² / 4 % 2)))) l✝
  --> ih : M.Stack S T (o + k) (T (a✝² / 8 + (4 + M.width + (6 - a✝² / 4 % 2)))) l✝
  --> ⊢ M.Stack S T (o + k) a✝² ({ v := c :: w✝, st := st✝, m := m✝ } :: l✝)
  | cons c _ b r m _ ih => exact .cons c (by omega) b r m ih

variable (M x0 x1 T) in
def Cols (u o : ℕ) : Prop := ∀ j < 4 + M.width + 7, T (o + j) = M.entry x0 x1 (upto T (o + j)) u o j

theorem Fills.cols (h : M.Fills x0 x1 T d) (t) : M.Cols x0 x1 T (randint d (2 * t) ONE) ((4 + M.width + 7) * t) := fun j hj => by
  --> ⊢ T ((4 + M.width + 7) * t + j) = M.entry x0 x1 (upto T ((4 + M.width + 7) * t + j)) (randint d (2 * t) 1099511627776) ((4 + M.width + 7) * t) j
  rw [h, Nat.mul_add_mod, Nat.mod_eq_of_lt hj, Nat.add_sub_cancel, Nat.mul_add_div (by omega), Nat.div_eq_of_lt hj, add_zero]

theorem Fills.top (h : M.Fills x0 x1 T d) (t) : let o := (4 + M.width + 7) * t
    T (o + (4 + M.width + 7)) = se_push (8 * o) (T (o + (4 + M.width + 4)) / 4 % 4) (T (o + (4 + M.width + 6))) := by
  have := h.cols (t + 1) 0 (by omega)
  --> this : T ((4 + M.width + 7) * (t + 1) + 0) = M.entry x0 x1 (upto T ((4 + M.width + 7) * (t + 1) + 0)) (randint d (2 * (t + 1)) 1099511627776) ((4 + M.width + 7) * (t + 1)) 0
  rwa [entry, if_pos rfl, mul_add_one, if_neg (by simp), Nat.add_sub_cancel, upto_eq (by omega), upto_eq (by omega)] at this

section
variable {u o p : ℕ} {c : Bool} {v w : Word} (E : M.Cols x0 x1 T u o)
include E

theorem Cols.edge : T (o + 1) = link (upto T (o + 1)) (T o) := by rw [E _ (by omega)]; /-> ⊢ M.entry x0 x1 (upto T (o + 1)) u o 1 = link (upto T (o + 1)) (T o) -/ simp [entry, upto]

theorem Cols.dead (h : T o = 0) (j) (hj : j < 7) : T (o + (4 + M.width + j)) = 0 := by
  rw [E _ (by omega), entry, if_neg (by omega), if_neg (by omega), upto_eq (by omega), E.edge, h]; rfl

theorem Cols.user (e : T (o + 1) ≠ 0) {j} (hj : j < M.width) : T (o + 4 + j) =
    if o = 0 then M.start j else M.col (upto T (o + 4 + j)) (T (o + 1) / 4 + 4) (o + 4) (T (o + 1) % 2) j := by
  rw [add_assoc, E _ (by omega), entry, if_neg (by omega), if_neg (by omega), upto_eq (by omega), if_neg e, if_pos (by omega),
    if_neg (c := _ = 2) (by omega), if_neg (c := _ = 3) (by omega)]
  --> ⊢ (if o = 0 then if 4 + j < 4 then 0 else M.start (4 + j - 4) else M.col (upto T (o + (4 + j))) (T (o + 1) / 4 + 4) (o + 4) (T (o + 1) % 2) (4 + j - 4)) = if o = 0 then M.start j else M.col (upto T (o + (4 + j))) (T (o + 1) / 4 + 4) (o + 4) (T (o + 1) % 2) j
  simp

theorem Cols.row (C : M.Computes S) (e : T (o + 1) ≠ 0 ∧ T (o + 1) / 4 = p ∧ T (o + 1) % 2 = c.toNat)
    (l : p + (4 + M.width + 7) ≤ o) (r : M.Row S T p w) : M.Row S T o (c :: w) := by
  have : o ≠ 0 ∧ p < o ∧ p ≤ o := by clear e; omega
  refine ⟨?_, ?_, fun j => ?_⟩
  --> ⊢ T (o + 2) = (c :: w).length
  iterate 2 rw [E _ (by simp)]; simp [entry, upto, e, this, r.n, r.pos, pos, Nat.lt_add_right]
  --> j : ℕ  ⊢ j < M.width → T (o + 4 + j) = S.state (c :: w) j
  induction j using Nat.strong_induction_on with | _ j ih
  --> ih : ∀ m < j, m < M.width → T (o + 4 + m) = S.state (c :: w) m
  intro hj
  --> hj : j < M.width
  rw [E.user e.1 hj, if_neg this.1, e.2.1, e.2.2]
  --> ⊢ M.col (upto T (o + 4 + j)) (p + 4) (o + 4) c.toNat j = S.state (c :: w) j
  exact C.col c (r.has.upto _ (by omega)) (.upto (fun i hi => ih i hi (hi.trans hj)) _ le_rfl) hj

theorem Cols.tail (e : T (o + 1) ≠ 0) (j) (hj : j < 7) :
    let f := 4 + M.width; let G := upto T (o + (f + j)); let a := T o; let n := T (o + 2); let x := T (o + 3)
    T (o + (f + j)) = match j with
    | 0 => if x0 ≤ x ∧ x < x1 then max (M.gap + 1) (M.own G (o + 4) n) else 0
    | 1 => if x < x1 ∧ (x0 ≤ x ∨ x0 < x + se_span n) then max (M.gap + 1) (M.kids G (o + 4) n) else 0
    | 2 => if n ≠ 0 ∧ T (o + 1) % 2 = 1 ∧ x + se_span (n - 1) / 2 < x1 ∧ (x0 ≤ x ∨ x0 < x + se_span (n - 1))
      then max (M.gap + 1) (M.sib G (T (o + 1) / 4 + 4) (o + 4) (n - 1)) else 0
    | 3 => se_budget (a % 4) M.gap (if o = 0 then M.root else G (a / 8 + (f + if a % 4 = 1 then 1 + a / 4 % 2 else 3)))
      (T (o + f)) (T (o + (f + 1))) (T (o + (f + 2)))
    | 4 => se_decide u (T (o + (f + 3))) (T (o + f)) (T (o + (f + 1))) (T (o + (f + 2)))
    | 5 => G (a / 8 + (f + (6 - a / 4 % 2)))
    | _ => se_push (8 * o + 4) (T (o + (f + 4)) / 16 % 4) (T (o + (f + 5))) := by
  simp only []
  rw [E _ (by omega), entry, if_neg (by omega), if_neg (by omega), upto_eq (by omega), if_neg e, if_neg (by omega),
    upto_eq (i := o) (by omega), upto_eq (i := o + 2) (by omega), upto_eq (i := o + 3) (by omega)]
  interval_cases j <;> simp +decide only [upto, add_lt_add_iff_left, lt_add_iff_pos_right, add_right_inj, add_eq_left, ↓reduceIte]

end

theorem At.step (C : M.Computes S) (F : M.Fills x0 x1 T d) {t i l} (h : M.At S T ((4 + M.width + 7) * t) (i :: l)) (u) :
    let R := M.tree S x0 x1
    let dec := R.dec i (randint d (2 * t) ONE)
    M.charge T ((4 + M.width + 7) * t) u = R.charge i (dec % 4) u ∧ M.At S T ((4 + M.width + 7) * (t + 1)) (R.next i dec l) := by
  intro R dec
  --> R : Tree;  dec : ℕ
  --> ⊢ M.charge T ((4 + M.width + 7) * t) u = R.charge i (dec % 4) u ∧ M.At S T ((4 + M.width + 7) * (t + 1)) (R.next i dec l)
  have E := F.cols t
  --> E : M.Cols x0 x1 T (randint d (2 * t) 1099511627776) ((4 + M.width + 7) * t)
  have top := F.top t
  --> top : have o := (4 + M.width + 7) * t; T (o + (4 + M.width + 7)) = se_push (8 * o) (T (o + (4 + M.width + 4)) / 4 % 4) (T (o + (4 + M.width + 6)))
  rw [mul_add_one]
  --> ⊢ … ∧ M.At S T ((4 + M.width + 7) * t + (4 + M.width + 7)) (R.next i dec l)
  generalize (4 + M.width + 7) * t = o at h E top ⊢
  --> o : ℕ;  h : M.At S T o (i :: l);  E : M.Cols x0 x1 T (randint d (2 * t) 1099511627776) o
  --> top : have o := o; …
  --> ⊢ M.charge T o u = R.charge i (dec % 4) u ∧ M.At S T (o + (4 + M.width + 7)) (R.next i dec l)
  obtain ⟨v, st, m⟩ := i
  --> v : Word;  st m : ℕ;  h : M.At S T o ({ v := v, st := st, m := m } :: l)
  --> ⊢ M.charge T o u = R.charge { v := v, st := st, m := m } (dec % 4) u ∧ M.At S T (o + (4 + M.width + 7)) (R.next { v := v, st := st, m := m } dec l)
  obtain ⟨e, r, par, hst, hm, rest⟩ : T (o + 1) ≠ 0 ∧ M.Row S T o v ∧
      (v = [] ∨ ∃ c w p, v = c :: w ∧ T (o + 1) = 4 * p + 2 + c.toNat ∧ p + (4 + M.width + 7) ≤ o ∧ M.Row S T p w) ∧ T o % 4 = st ∧
      (if o = 0 then M.root else upto T (o + (4 + M.width + 3)) (T o / 8 + (4 + M.width + if st = 1 then 1 + T o / 4 % 2 else 3))) = m ∧
      M.Stack S T o (upto T (o + (4 + M.width + 5)) (T o / 8 + (4 + M.width + (6 - T o / 4 % 2)))) l := by
    clear top
    have e := E.edge
    --> e : T (o + 1) = link (upto T (o + 1)) (T o)
    rcases h with ⟨rfl, a, ⟨⟩⟩ | h
    --> E : M.Cols x0 x1 T (randint d (2 * t) 1099511627776) 0;  e : T (0 + 1) = link (upto T (0 + 1)) (T 0)
    --> a : T 0 = 2
    --> ⊢ T (0 + 1) ≠ 0 ∧ M.Row S T 0 [] ∧ ([] = [] ∨ ∃ c w p, [] = c :: w ∧ T (0 + 1) = 4 * p + 2 + c.toNat ∧ p + (4 + M.width + 7) ≤ 0 ∧ M.Row S T p w) ∧ T 0 % 4 = 2 ∧ (if 0 = 0 then M.root else upto T (0 + (4 + M.width + 3)) (T 0 / 8 + (4 + M.width + if 2 = 1 then 1 + T 0 / 4 % 2 else 3))) = M.root ∧ M.Stack S T 0 (upto T (0 + (4 + M.width + 5)) (T 0 / 8 + (4 + M.width + (6 - T 0 / 4 % 2)))) []
    · replace e : T 1 = 3 := by rw [e, a]; /-> ⊢ link (upto T (0 + 1)) 2 = 3 -/ rfl
      refine ⟨by simp [e], ⟨?_, ?_, fun j hj => (E.user (by simp [e]) hj).trans (C.start j hj)⟩, .inl rfl, by omega, rfl, ?_⟩
      --> ⊢ T (0 + 2) = [].length
      iterate 2 rw [E _ (by simp)]; simp [entry, pos, Nat.lt_add_right]
      --> ⊢ M.Stack S T 0 (upto T (0 + (4 + M.width + 5)) (T 0 / 8 + (4 + M.width + (6 - T 0 / 4 % 2)))) []
      simpa [upto, a] using .nil
    --> h : M.Stack S T o (T o) ({ v := v, st := st, m := m } :: l)
    generalize T o = a at h e ⊢
    --> a : ℕ;  h : M.Stack S T o a ({ v := v, st := st, m := m } :: l)
    --> e : T (o + 1) = link (upto T (o + 1)) a
    --> ⊢ T (o + 1) ≠ 0 ∧ M.Row S T o v ∧ … ∧ a % 4 = st ∧ (if o = 0 then M.root else upto T (o + (4 + M.width + 3)) (a / 8 + (4 + M.width + if st = 1 then 1 + a / 4 % 2 else 3))) = m ∧ M.Stack S T o (upto T (o + (4 + M.width + 5)) (a / 8 + (4 + M.width + (6 - a / 4 % 2)))) l
    obtain _ | @⟨_, p, _, _, _, w, c, h, e', r, hm, rest⟩ := h
    --> p : ℕ;  w : Word;  c : Bool;  r : M.Row S T p w;  e' : link T a = 4 * p + 2 + c.toNat
    --> h : st ≠ 0 ∧ a % 4 = st ∧ a / 8 + (4 + M.width + 7) ≤ o ∧ p + (4 + M.width + 7) ≤ o
    --> hm : T (a / 8 + (4 + M.width + if st = 1 then 1 + a / 4 % 2 else 3)) = m
    --> rest : M.Stack S T o (T (a / 8 + (4 + M.width + (6 - a / 4 % 2)))) l
    --> ⊢ T (o + 1) ≠ 0 ∧ M.Row S T o (c :: w) ∧ (c :: w = [] ∨ ∃ c_1 w_1 p, c :: w = c_1 :: w_1 ∧ T (o + 1) = 4 * p + 2 + c_1.toNat ∧ p + (4 + M.width + 7) ≤ o ∧ M.Row S T p w_1) ∧ …
    rw [link, upto_eq (by omega), ← link, e'] at e
    --> e : T (o + 1) = 4 * p + 2 + c.toNat
    exact ⟨by omega, E.row C (by have := c.toNat_le; clear h; omega) h.2.2.2 r, .inr ⟨c, w, p, rfl, e, h.2.2.2, r⟩, h.2.1,
      by rwa [if_neg (by omega), upto_eq (by split <;> omega)], by rwa [upto_eq (by omega)]⟩
  have b0 : T (o + (4 + M.width)) = R.b0 v := (E.tail e 0 (by simp)).trans (by rw [r.n, r.pos, C.own (r.has.upto _ (by simp +arith))]; rfl)
  have b1 : _ = R.b1 v := (E.tail e 1 (by simp)).trans (by rw [r.n, r.pos, C.kids (r.has.upto _ (by simp +arith))]; rfl)
  --> b1 : T (o + (4 + M.width + 1)) = R.b1 v
  have b2 : _ = R.b2 v := (E.tail e 2 (by simp)).trans <| by
    simp only [r.n, r.pos]
    --> ⊢ (if List.length v ≠ 0 ∧ T (o + 1) % 2 = 1 ∧ pos v + se_span (List.length v - 1) / 2 < x1 ∧ (x0 ≤ pos v ∨ x0 < pos v + se_span (List.length v - 1)) then max (M.gap + 1) (M.sib (upto T (o + (4 + M.width + 2))) (T (o + 1) / 4 + 4) (o + 4) (List.length v - 1)) else 0) = R.b2 v
    obtain rfl | ⟨c, w, p, rfl, e, l, s⟩ := par
    --> h : M.At S T o ({ v := [], st := st, m := m } :: l);  r : M.Row S T o []
    --> b0 : T (o + (4 + M.width)) = R.b0 [];  b1 : T (o + (4 + M.width + 1)) = R.b1 []
    --> ⊢ (if [].length ≠ 0 ∧ T (o + 1) % 2 = 1 ∧ pos [] + se_span ([].length - 1) / 2 < x1 ∧ (x0 ≤ pos [] ∨ x0 < pos [] + se_span ([].length - 1)) then max (M.gap + 1) (M.sib (upto T (o + (4 + M.width + 2))) (T (o + 1) / 4 + 4) (o + 4) ([].length - 1)) else 0) = R.b2 []
    · rfl
    --> rest : M.Stack S T o (upto T (o + (4 + M.width + 5)) (T o / 8 + (4 + M.width + (6 - T o / 4 % 2)))) l✝
    --> c : Bool;  w : List Bool;  p : ℕ;  h : M.At S T o ({ v := c :: w, st := st, m := m } :: l✝)
    --> r : M.Row S T o (c :: w);  b0 : T (o + (4 + M.width)) = R.b0 (c :: w)
    --> b1 : T (o + (4 + M.width + 1)) = R.b1 (c :: w);  e : T (o + 1) = 4 * p + 2 + c.toNat
    --> l : p + (4 + M.width + 7) ≤ o;  s : M.Row S T p w
    --> ⊢ (if (c :: w).length ≠ 0 ∧ T (o + 1) % 2 = 1 ∧ pos (c :: w) + se_span ((c :: w).length - 1) / 2 < x1 ∧ (x0 ≤ pos (c :: w) ∨ x0 < pos (c :: w) + se_span ((c :: w).length - 1)) then max (M.gap + 1) (M.sib (upto T (o + (4 + M.width + 2))) (T (o + 1) / 4 + 4) (o + 4) ((c :: w).length - 1)) else 0) = R.b2 (c :: w)
    have : T (o + 1) / 4 = p ∧ T (o + 1) % 2 = c.toNat := by clear * - e; have := c.toNat_le; /-> this : c.toNat ≤ 1 -/ omega
    cases c
    --> h : M.At S T o ({ v := false :: w, st := st, m := m } :: l✝);  r : M.Row S T o (false :: w)
    --> b0 : T (o + (4 + M.width)) = R.b0 (false :: w);  b1 : T (o + (4 + M.width + 1)) = R.b1 (false :: w)
    --> e : T (o + 1) = 4 * p + 2 + false.toNat;  this : T (o + 1) / 4 = p ∧ T (o + 1) % 2 = false.toNat
    --> ⊢ (if (false :: w).length ≠ 0 ∧ T (o + 1) % 2 = 1 ∧ pos (false :: w) + se_span ((false :: w).length - 1) / 2 < x1 ∧ (x0 ≤ pos (false :: w) ∨ x0 < pos (false :: w) + se_span ((false :: w).length - 1)) then max (M.gap + 1) (M.sib (upto T (o + (4 + M.width + 2))) (T (o + 1) / 4 + 4) (o + 4) ((false :: w).length - 1)) else 0) = R.b2 (false :: w)
    · simp [R, tree, this]
    --> h : M.At S T o ({ v := true :: w, st := st, m := m } :: l✝);  r : M.Row S T o (true :: w)
    --> b0 : T (o + (4 + M.width)) = R.b0 (true :: w);  b1 : T (o + (4 + M.width + 1)) = R.b1 (true :: w)
    --> e : T (o + 1) = 4 * p + 2 + true.toNat;  this : T (o + 1) / 4 = p ∧ T (o + 1) % 2 = true.toNat
    --> ⊢ (if (true :: w).length ≠ 0 ∧ T (o + 1) % 2 = 1 ∧ pos (true :: w) + se_span ((true :: w).length - 1) / 2 < x1 ∧ (x0 ≤ pos (true :: w) ∨ x0 < pos (true :: w) + se_span ((true :: w).length - 1)) then max (M.gap + 1) (M.sib (upto T (o + (4 + M.width + 2))) (T (o + 1) / 4 + 4) (o + 4) ((true :: w).length - 1)) else 0) = R.b2 (true :: w)
    · simp [R, tree, this, pos, C.sib (s.has.upto (o + (4 + M.width + 2)) (by clear * - l; omega)) (r.has.upto _ (by simp +arith))]
  --> b2 : T (o + (4 + M.width + 2)) = R.b2 v
  have b3 : _ = R.budget ⟨v, st, m⟩ := (E.tail e 3 (by simp)).trans (by simp only [hst, hm, b0, b1, b2]; /-> ⊢ se_budget st M.gap m (R.b0 v) (R.b1 v) (R.b2 v) = R.budget { v := v, st := st, m := m } -/ rfl)
  --> b3 : T (o + (4 + M.width + 3)) = R.budget { v := v, st := st, m := m }
  have b4 : _ = dec := (E.tail e 4 (by simp)).trans (by simp only [b0, b1, b2, b3, dec, Tree.dec])
  --> b4 : T (o + (4 + M.width + 4)) = dec
  have z : dec / 16 % 4 ≠ 0 → R.b2 v ≠ 0 := by simp only [dec, Tree.dec, Tree.dec_eq]; /-> ⊢ se_pick (randint d (2 * t) 1099511627776) (se_room (se_room 1099511627776 (se_frac (R.b0 v) (R.budget { v := v, st := st, m := m }))) (se_frac (R.b1 v) (R.budget { v := v, st := st, m := m }))) (se_frac (R.b2 v) (R.budget { v := v, st := st, m := m })) ≠ 0 → R.b2 v ≠ 0 -/ exact Tree.pick_zero
  clear_value dec
  clear h
  refine ⟨by simp only [charge, b0, b3, b4, r.n, C.test r.has, Tree.charge, Tree.unit]; rfl, .inr ?_⟩
  --> ⊢ M.Stack S T (o + (4 + M.width + 7)) (T (o + (4 + M.width + 7))) (R.next { v := v, st := st, m := m } dec l)
  have push {p w st b l} (c : Bool) (j) (hj : j < 2) (hst : st < 4) (hb : T (o + (4 + M.width + (1 + j))) = b)
      (h : st ≠ 0 → M.Row S T p w ∧ p ≤ o ∧ (if j = 0 then 4 * o + 3 else T (o + 1) - 1) = 4 * p + 2 + c.toNat)
      (s : M.Stack S T (o + (4 + M.width + 7)) (T (o + (4 + M.width + (6 - j)))) l) :
      M.Stack S T (o + (4 + M.width + 7)) (se_push (8 * o + 4 * j) st (T (o + (4 + M.width + (6 - j)))))
        (opt (c :: w) st b (T (o + (4 + M.width + 3))) l) := by
    clear * - hj hst hb h s
    rw [se_push, opt]; split
    --> h✝ : st = 0  ⊢ M.Stack S T (o + (4 + M.width + 7)) (T (o + (4 + M.width + (6 - j)))) l
    · exact s
    --> h✝ : ¬st = 0
    --> ⊢ M.Stack S T (o + (4 + M.width + 7)) (8 * o + 4 * j + st) ({ v := c :: w, st := st, m := if st = 1 then b else T (o + (4 + M.width + 3)) } :: l)
    obtain ⟨r, l, e⟩ := h ‹_›
    --> s : M.Stack S T (o + (4 + M.width + 7)) (T (o + (4 + M.width + (6 - j)))) l✝;  r : M.Row S T p w
    --> l : p ≤ o;  e : (if j = 0 then 4 * o + 3 else T (o + 1) - 1) = 4 * p + 2 + c.toNat
    --> ⊢ M.Stack S T (o + (4 + M.width + 7)) (8 * o + 4 * j + st) (… :: l✝)
    generalize ha : 8 * o + 4 * j + st = a
    --> a : ℕ;  ha : 8 * o + 4 * j + st = a  ⊢ M.Stack S T (o + (4 + M.width + 7)) a …
    have : a ≠ 0 ∧ a % 4 = st ∧ a / 8 = o ∧ a / 4 % 2 = j ∧ (a % 8 < 4 ↔ j = 0) := by clear e h; omega
    exact .cons c (by simpa [this, l]) (by simpa [link, this] using e) r (by split <;> simp [this, hb]) (by simpa [this])
  rw [top, b4, Tree.next, ← b3]
  --> ⊢ M.Stack S T (o + (4 + M.width + 7)) (se_push (8 * o) (dec / 4 % 4) (T (o + (4 + M.width + 6)))) (opt (true :: { v := v, st := st, m := m }.v) (dec / 4 % 4) (R.b1 { v := v, st := st, m := m }.v) (T (o + (4 + M.width + 3))) (opt (false :: List.tail { v := v, st := st, m := m }.v) (dec / 16 % 4) (R.b2 { v := v, st := st, m := m }.v) (T (o + (4 + M.width + 3))) l))
  refine push true 0 two_pos (Nat.mod_lt _ four_pos) b1 (fun _ => ⟨r, le_rfl, rfl⟩) ?_
  --> ⊢ M.Stack S T (o + (4 + M.width + 7)) (T (o + (4 + M.width + (6 - 0)))) …
  simp only [Nat.sub_zero, E.tail e 6 (by simp), b4]
  --> ⊢ M.Stack S T (o + (4 + M.width + 7)) (se_push (8 * o + 4) (dec / 16 % 4) (T (o + (4 + M.width + 5)))) (opt (false :: List.tail v) (dec / 16 % 4) (R.b2 v) (T (o + (4 + M.width + 3))) l)
  refine push (p := T (o + 1) / 4) false 1 one_lt_two (Nat.mod_lt _ four_pos) b2 (fun h => ?_) (E.tail e 5 (by simp) ▸ rest.mono _)
  --> h : dec / 16 % 4 ≠ 0
  --> ⊢ M.Row S T (T (o + 1) / 4) (List.tail v) ∧ T (o + 1) / 4 ≤ o ∧ (if 1 = 0 then 4 * o + 3 else T (o + 1) - 1) = 4 * (T (o + 1) / 4) + 2 + false.toNat
  obtain rfl | ⟨_ | _, w, p, rfl, e, l, s⟩ := par
  --> r : M.Row S T o [];  b0 : T (o + (4 + M.width)) = R.b0 [];  b1 : T (o + (4 + M.width + 1)) = R.b1 []
  --> b2 : T (o + (4 + M.width + 2)) = R.b2 []
  --> b3 : T (o + (4 + M.width + 3)) = R.budget { v := [], st := st, m := m }
  --> z : dec / 16 % 4 ≠ 0 → R.b2 [] ≠ 0  ⊢ M.Row S T (T (o + 1) / 4) [].tail ∧ …
  iterate 2 exact (z h rfl).elim
  --> rest : M.Stack S T o (upto T (o + (4 + M.width + 5)) (T o / 8 + (4 + M.width + (6 - T o / 4 % 2)))) l✝
  --> w : List Bool;  p : ℕ;  r : M.Row S T o (true :: w);  b0 : T (o + (4 + M.width)) = R.b0 (true :: w)
  --> b1 : T (o + (4 + M.width + 1)) = R.b1 (true :: w);  b2 : T (o + (4 + M.width + 2)) = R.b2 (true :: w)
  --> b3 : T (o + (4 + M.width + 3)) = R.budget { v := true :: w, st := st, m := m }
  --> z : dec / 16 % 4 ≠ 0 → R.b2 (true :: w) ≠ 0;  e : T (o + 1) = 4 * p + 2 + true.toNat
  --> l : p + (4 + M.width + 7) ≤ o;  s : M.Row S T p w  ⊢ M.Row S T (T (o + 1) / 4) (true :: w).tail ∧ …
  clear * - e l s
  simp at e ⊢
  --> e : T (o + 1) = 4 * p + 2 + 1
  --> ⊢ M.Row S T (T (o + 1) / 4) w ∧ T (o + 1) / 4 ≤ o ∧ T (o + 1) = 4 * (T (o + 1) / 4) + 1 + 2
  exact ⟨by convert s; omega, by omega⟩

theorem At.run (C : M.Computes S) (F : M.Fills x0 x1 T d) {cap f t l} (h : M.At S T ((4 + M.width + 7) * t) l) (le : cap ≤ f)
    (z : T ((4 + M.width + 7) * (t + cap)) = 0) : (M.tree S x0 x1).run f t l d =
    exp (-∑ s ∈ range cap, M.charge T ((4 + M.width + 7) * (t + s)) (randint d (2 * (t + s) + 1) ONE)) := by
  have nil {o l} (h : M.At S T o l) : l = [] ↔ T o = 0 := by
    rcases h with ⟨-, a, rfl⟩ | h
    --> h : M.At S T ((4 + M.width + 7) * t) l;  a : T o = 2
    --> ⊢ [{ v := [], st := 2, m := M.root }] = [] ↔ T o = 0
    · simp [a]
    --> h : M.Stack S T o (T o) l
    generalize T o = a at h
    --> a : ℕ;  h : M.Stack S T o a l  ⊢ l = [] ↔ a = 0
    cases h <;> simp; /-> h : M.At S T ((4 + M.width + 7) * t) l;  w✝ : Word;  c✝ : Bool;  a✝⁴ : M.Row S T p✝ w✝;  a✝³ : st✝ ≠ 0 ∧ a % 4 = st✝ ∧ a / 8 + (4 + M.width + 7) ≤ o ∧ p✝ + (4 + M.width + 7) ≤ o;  a✝² : link T a = 4 * p✝ + 2 + c✝.toNat;  a✝¹ : T (a / 8 + (4 + M.width + if st✝ = 1 then 1 + a / 4 % 2 else 3)) = m✝;  a✝ : M.Stack S T o (T (a / 8 + (4 + M.width + (6 - a / 4 % 2)))) l✝  ⊢ ¬a = 0 -/ omega
  induction cap generalizing f t l with
  --> le : 0 ≤ f;  z : T ((4 + M.width + 7) * (t + 0)) = 0
  --> ⊢ (M.tree S x0 x1).run f t l d = rexp (-∑ s ∈ range 0, …)
  | zero => simp [(nil h).2 z, Tree.run]
  | succ n ih =>
  --> n : ℕ
  --> ih : ∀ {f t : ℕ} {l : List Item}, M.At S T ((4 + M.width + 7) * t) l → n ≤ f → T ((4 + M.width + 7) * (t + n)) = 0 → (M.tree S x0 x1).run f t l d = rexp (-∑ s ∈ range n, M.charge T ((4 + M.width + 7) * (t + s)) (randint d (2 * (t + s) + 1) 1099511627776))
  --> le : n + 1 ≤ f;  z : T ((4 + M.width + 7) * (t + (n + 1))) = 0
  --> ⊢ (M.tree S x0 x1).run f t l d = rexp (-∑ s ∈ range (n + 1), …)
  obtain ⟨f, rfl⟩ := Nat.exists_eq_add_one.2 (show 0 < f by omega)
  --> le : n + 1 ≤ f + 1  ⊢ (M.tree S x0 x1).run (f + 1) t l d = …
  obtain ⟨t', ht⟩ : ∃ t', t' = t + 1 := ⟨_, rfl⟩
  rw [sum_range_succ']
  --> ⊢ (M.tree S x0 x1).run (f + 1) t l d = rexp (-(∑ k ∈ range n, M.charge T ((4 + M.width + 7) * (t + (k + 1))) (randint d (2 * (t + (k + 1)) + 1) 1099511627776) + M.charge T ((4 + M.width + 7) * (t + 0)) (randint d (2 * (t + 0) + 1) 1099511627776)))
  simp only [neg_add, exp_add, show ∀ s, t + (s + 1) = t' + s by omega, add_zero] at z ⊢
  --> z : T ((4 + M.width + 7) * (t' + n)) = 0
  --> ⊢ (M.tree S x0 x1).run (f + 1) t l d = rexp (-∑ x ∈ range n, M.charge T ((4 + M.width + 7) * (t' + x)) (randint d (2 * (t' + x) + 1) 1099511627776)) * rexp (-M.charge T ((4 + M.width + 7) * t) (randint d (2 * t + 1) 1099511627776))
  subst ht
  --> z : T ((4 + M.width + 7) * (t + 1 + n)) = 0
  --> ⊢ (M.tree S x0 x1).run (f + 1) t l d = rexp (-∑ x ∈ range n, M.charge T ((4 + M.width + 7) * (t + 1 + x)) (randint d (2 * (t + 1 + x) + 1) 1099511627776)) * …
  cases l with
  | nil =>
    --> h : M.At S T ((4 + M.width + 7) * t) []  ⊢ (M.tree S x0 x1).run (f + 1) t [] d = …
    have := (F.cols t).dead ((nil h).1 rfl)
    --> this : ∀ j < 7, T ((4 + M.width + 7) * t + (4 + M.width + j)) = 0
    rw [← ih (l := []) (.inr (by simpa [mul_add_one, F.top t, this, se_push] using .nil)) le_rfl z]
    --> ⊢ (M.tree S x0 x1).run (f + 1) t [] d = (M.tree S x0 x1).run n (t + 1) [] d * …
    simp [Tree.run, charge, this]
  --> i : Item;  h : M.At S T ((4 + M.width + 7) * t) (i :: l)
  --> ⊢ (M.tree S x0 x1).run (f + 1) t (i :: l) d = …
  | cons i l => rw [← ih (f := f) (h.step C F 0).2 (by omega) z, (h.step C F _).1, Tree.run, mul_comm]

variable [Eng.Ok] {N : ℕ} {x : Word → ℝ}

variable (M) in
/-- `task` is the template's `name_task`. -/
def Runs (task : ℕ → ℕ → ℕ → ℕ → Draw → ℝ) : Prop := ∀ x0 x1 d, ∃ T, M.Fills x0 x1 T d ∧ ∀ cap n, task x0 x1 cap n d =
  if -1 < M.result T cap d then M.result T cap d else if n = 0 then 1000 else task x0 x1 (2 * cap) (n - 1) d

theorem Runs.est {task tau} (h : M.Runs task) (C : M.Computes S) (B : S.Bounds N x) (r : Rates M.gap M.lam M.g)
    (l : se_pw M.root / M.lam ≤ tau) (x0 x1 cap n) :
    Est ((∑ w ∈ wordsLt N, if x0 ≤ pos w ∧ pos w < x1 then x w else 0) / tau) (task x0 x1 cap n) := by
  have (d f) (hf : 2 ^ n * cap ≤ f) : 0 ≤ task x0 x1 cap n d ∧ disc (task x0 x1 cap n d) ≤ (M.tree S x0 x1).run f 0 [⟨[], 2, M.root⟩] d := by
    obtain ⟨T, F, e⟩ := h x0 x1 d
    --> T : ℕ → ℕ;  F : M.Fills x0 x1 T d
    --> e : ∀ (cap n : ℕ), task x0 x1 cap n d = if -1 < M.result T cap d then M.result T cap d else if n = 0 then 1000 else task x0 x1 (2 * cap) (n - 1) d
    induction n using Nat.strong_induction_on generalizing cap with | _ n ih
    --> ih : ∀ m < n, ∀ (cap : ℕ), 2 ^ m * cap ≤ f → 0 ≤ task x0 x1 cap m d ∧ disc (task x0 x1 cap m d) ≤ (M.tree S x0 x1).run f 0 [{ v := [], st := 2, m := M.root }] d
    rw [e]; split_ifs with a b
    --> a : -1 < M.result T cap d  ⊢ 0 ≤ M.result T cap d ∧ disc (M.result T cap d) ≤ …
    · simp only [result] at a ⊢
      --> a : -1 < if T ((4 + M.width + 7) * cap) = 0 then ∑ t ∈ range cap, M.charge T ((4 + M.width + 7) * t) (randint d (2 * t + 1) 1099511627776) else -2
      --> ⊢ (0 ≤ if T ((4 + M.width + 7) * cap) = 0 then ∑ t ∈ range cap, M.charge T ((4 + M.width + 7) * t) (randint d (2 * t + 1) 1099511627776) else -2) ∧ disc (if T ((4 + M.width + 7) * cap) = 0 then ∑ t ∈ range cap, M.charge T ((4 + M.width + 7) * t) (randint d (2 * t + 1) 1099511627776) else -2) ≤ …
      split_ifs at a ⊢ with z
      swap; /-> z : ¬T ((4 + M.width + 7) * cap) = 0;  a : -1 < -2  ⊢ 0 ≤ -2 ∧ disc (-2) ≤ (M.tree S x0 x1).run f 0 [{ v := [], st := 2, m := M.root }] d -/ norm_num at a
      --> z : T ((4 + M.width + 7) * cap) = 0
      --> a : -1 < ∑ t ∈ range cap, M.charge T ((4 + M.width + 7) * t) (randint d (2 * t + 1) 1099511627776)
      --> ⊢ 0 ≤ … ∧ disc (∑ t ∈ range cap, …) ≤ …
      rw [At.run C F (t := 0) (cap := cap) (.inl ⟨rfl, by rw [F]; simp [entry], rfl⟩) (le_of_mul_le_of_one_le_right hf Nat.one_le_two_pow) (by simpa)]
      --> ⊢ … ∧ … ≤ rexp (-∑ s ∈ range cap, M.charge T ((4 + M.width + 7) * (0 + s)) (randint d (2 * (0 + s) + 1) 1099511627776))
      exact ⟨sum_nonneg fun _ _ => ite_nonneg le_rfl (charge_nonneg r ..), by simp [disc_le]⟩
    --> a : ¬-1 < M.result T cap d;  b : n = 0
    --> ⊢ 0 ≤ 1000 ∧ disc 1000 ≤ (M.tree S x0 x1).run f 0 [{ v := [], st := 2, m := M.root }] d
    · simp [disc, Tree.run_nonneg]
    --> a : ¬-1 < M.result T cap d;  b : ¬n = 0
    --> ⊢ 0 ≤ task x0 x1 (2 * cap) (n - 1) d ∧ disc (task x0 x1 (2 * cap) (n - 1) d) ≤ …
    · exact ih _ (by omega) _ (by rwa [← mul_assoc, pow_sub_one_mul b])
  refine Est.le ⟨fun d => (this d _ le_rfl).1, (M.tree_le S x0 x1 r B _).mono (fun d => (this d _ le_rfl).2) le_rfl⟩ ?_
  --> ⊢ … / tau ≤ (∑ w ∈ wordsLt N, if x0 ≤ pos w ∧ pos w < x1 then x w else 0) / (se_pw M.root / M.lam)
  exact div_le_div_of_nonneg_left (sum_nonneg fun _ _ => ite_nonneg (B.nonneg _) le_rfl) (div_pos (pw_pos _) r.lam_pos) l

variable (M) in
def thin (m : ℕ) : Machine := {M with root := 1048576 * m + M.root}

theorem Runs.thin {task tau m} (h : (M.thin m).Runs task) (C : M.Computes S) (B : S.Bounds N x) (r : Rates M.gap M.lam M.g)
    (l : se_pw M.root / M.lam ≤ tau) (x0 x1 cap n) :
    Est ((∑ w ∈ wordsLt N, if x0 ≤ pos w ∧ pos w < x1 then x w else 0) / (2 ^ m * tau)) (task x0 x1 cap n) :=
  h.est ⟨C.1, C.2, C.3, C.4, C.5, C.6⟩ B r (pw_thin l m) ..

end Machine

/-- The template's `name_run`. -/
theorem est_run {N P K : ℕ} {tau : ℝ} {x : ℕ → Word → ℝ} {n : ℕ → ℕ} {cut : ℕ → ℕ → ℕ} {task : ℕ → ℕ → Draw → ℝ} (t0 : 0 ≤ tau)
    (x0 : ∀ k w, 0 ≤ x k w) (c : ∀ k < K, cut k 0 = 0 ∧ se_span 0 ≤ cut k (P * n k))
    (h : ∀ k < K, ∀ i, Est ((∑ w ∈ wordsLt N, if cut k i ≤ pos w ∧ pos w < cut k (i + 1) then x k w else 0) / tau) (task k i)) :
    Est ((∑ k ∈ range K, ∑ w ∈ wordsLt N, x k w) / tau)
      fun d => ∑ a ∈ range P, ∑ k ∈ range K, ∑ i ∈ range (n k), task k (P * i + a) (part (part (part d a) k) i) := by
  refine (Est.sum fun a _ => (Est.sum fun k hk => (Est.sum fun i _ => (h k hk (P * i + a)).part i).part k).part a).le ?_
  --> ⊢ … / tau ≤ ∑ i ∈ range P, ∑ i_1 ∈ range K, ∑ i_2 ∈ range (n i_1), (∑ w ∈ wordsLt N, if cut i_1 (P * i_2 + i) ≤ pos w ∧ pos w < cut i_1 (P * i_2 + i + 1) then x i_1 w else 0) / tau
  rw [sum_comm (s := range P)]
  --> ⊢ … ≤ ∑ y ∈ range K, ∑ x_1 ∈ range P, ∑ i ∈ range (n y), (∑ w ∈ wordsLt N, if cut y (P * i + x_1) ≤ pos w ∧ pos w < cut y (P * i + x_1 + 1) then x y w else 0) / tau
  simp only [← sum_div]
  --> ⊢ … ≤ (∑ i ∈ range K, ∑ i_1 ∈ range P, ∑ i_2 ∈ range (n i), ∑ w ∈ wordsLt N, if cut i (P * i_2 + i_1) ≤ pos w ∧ pos w < cut i (P * i_2 + i_1 + 1) then x i w else 0) / tau
  gcongr 2 with k hk
  --> k : ℕ;  hk : k ∈ range K
  --> ⊢ ∑ w ∈ wordsLt N, x k w ≤ ∑ i ∈ range P, ∑ i_1 ∈ range (n k), ∑ w ∈ wordsLt N, if cut k (P * i_1 + i) ≤ pos w ∧ pos w < cut k (P * i_1 + i + 1) then x k w else 0
  have (f : ℕ → ℝ) : ∑ a ∈ range P, ∑ i ∈ range (n k), f (P * i + a) = ∑ i ∈ range (P * n k), f i := by
    rw [sum_comm]; /-> ⊢ ∑ y ∈ range (n k), ∑ x ∈ range P, f (P * y + x) = ∑ i ∈ range (P * n k), f i -/ induction n k <;> simp [sum_range_add, mul_add, *]
  rw [this fun i => ∑ w ∈ wordsLt N, if cut k i ≤ pos w ∧ pos w < cut k (i + 1) then x k w else 0, sum_comm]
  --> ⊢ ∑ w ∈ wordsLt N, x k w ≤ ∑ y ∈ wordsLt N, ∑ x_1 ∈ range (P * n k), if cut k x_1 ≤ pos y ∧ pos y < cut k (x_1 + 1) then x k y else 0
  gcongr with w
  --> w : Word;  a✝ : w ∈ wordsLt N
  --> ⊢ x k w ≤ ∑ x_1 ∈ range (P * n k), if cut k x_1 ≤ pos w ∧ pos w < cut k (x_1 + 1) then x k w else 0
  obtain ⟨c0, c1⟩ := c k (mem_range.1 hk)
  --> c0 : cut k 0 = 0;  c1 : se_span 0 ≤ cut k (P * n k)
  have l : pos w < cut k (P * n k) := by grw [← c1]; /-> ⊢ pos w < se_span 0 -/ simpa [pos] using pos_nested w []
  obtain ⟨i, hi, e⟩ : ∃ i < P * n k, cut k i ≤ pos w ∧ pos w < cut k (i + 1) := by
    clear * - c0 l
    generalize P * n k = m at *
    --> m : ℕ;  l : pos w < cut k m  ⊢ ∃ i < m, cut k i ≤ pos w ∧ pos w < cut k (i + 1)
    induction m <;> grind
  exact (single_le_sum (fun _ _ => ite_nonneg (x0 k w) le_rfl) (mem_range.2 hi)).trans' (if_pos e).ge
end
end Search
end

section -- Lin.Aut
/-! Graph automata with a Lyapunov certificate, and their perturbed trajectories. -/

namespace Lin
open Finset Base
noncomputable section

abbrev Vec := ℕ → ℝ

def dot (r : ℕ) (x y : Vec) : ℝ := ∑ j ∈ range r, x j * y j

def n2 (r : ℕ) (x : Vec) : ℝ := ∑ j ∈ range r, x j ^ 2

section
variable {r i : ℕ} {x y : Vec} {e m : ℝ}

theorem n2_nonneg (r : ℕ) (x : Vec) : 0 ≤ n2 r x := by unfold n2; positivity

theorem dot_sq_le (r : ℕ) (x y : Vec) : dot r x y ^ 2 ≤ n2 r x * n2 r y := sum_mul_sq_le_sq_mul_sq ..

theorem sq_le_n2 (x : Vec) (h : i < r) : x i ^ 2 ≤ n2 r x :=
  single_le_sum (fun j _ => sq_nonneg (x j)) (mem_range.2 h)

theorem n2_le (h : ∀ j < r, |x j| ≤ e) : n2 r x ≤ r * e ^ 2 :=
  (sum_le_card_nsmul _ _ (e ^ 2) fun j hj => by grw [← sq_abs, h j (mem_range.1 hj)]).trans (by simp)

theorem n2_mul (c : ℝ) : n2 r (fun j => c * x j) = c ^ 2 * n2 r x := by simp [n2, mul_pow, mul_sum]

theorem dot_mul (c : ℝ) : dot r y (fun j => c * x j) = c * dot r y x := by simp [dot, mul_sum, mul_left_comm]

theorem dot_sub (z : Vec) : dot r z (fun j => x j - y j) = dot r z x - dot r z y := by simp [dot, mul_sub]

theorem dot_add (z : Vec) : dot r z (fun j => x j + y j) = dot r z x + dot r z y := by
  simp [dot, mul_add, sum_add_distrib]

theorem dot_div (c : ℝ) : dot r y (fun j => x j / c) = dot r y x / c := by simp [dot, sum_div, mul_div]

theorem sum_sq_le (h : ∀ j < r, |y j| ≤ e * |x j|) : (∑ j ∈ range r, y j) ^ 2 ≤ r * e ^ 2 * n2 r x := by
  grw [sq_sum_le_card_mul_sum_sq, card_range, mul_assoc, n2, mul_sum _ _ (e ^ 2)]
  --> ⊢ ↑r * ∑ i ∈ range r, y i ^ 2 ≤ ↑r * ∑ i ∈ range r, e ^ 2 * x i ^ 2
  gcongr 2 with j hj
  --> j : ℕ;  hj : j ∈ range r  ⊢ y j ^ 2 ≤ e ^ 2 * x j ^ 2
  grw [← sq_abs, h j (mem_range.1 hj), mul_pow, sq_abs]

theorem sq_noisy (h0 : 0 < m) (h1 : m ≤ 1) (a b : ℝ) : a ^ 2 ≤ b ^ 2 / (1 - m / 2) + 2 / m * (a - b) ^ 2 := by
  have : 0 < 2 - m := by linarith
  field_simp
  --> ⊢ a ^ 2 * m * (2 - m) ≤ 2 * (b ^ 2 * m + (2 - m) * (a - b) ^ 2)
  linarith [sq_nonneg (m * b - (2 - m) * (a - b))]

theorem n2_noisy (h0 : 0 < m) (h1 : m ≤ 1) (h : ∀ j < r, (x j - y j) ^ 2 ≤ e) :
    n2 r x ≤ n2 r y / (1 - m / 2) + r * (2 / m * e) := by
  refine (sum_le_sum (g := fun j => y j ^ 2 / (1 - m / 2) + 2 / m * e) fun j hj => ?_).trans ?_
  --> j : ℕ;  hj : j ∈ range r  ⊢ x j ^ 2 ≤ y j ^ 2 / (1 - m / 2) + 2 / m * e
  · grw [sq_noisy h0 h1 _ (y j), h j (mem_range.1 hj)]
  --> ⊢ ∑ i ∈ range r, (y i ^ 2 / (1 - m / 2) + 2 / m * e) ≤ n2 r y / (1 - m / 2) + ↑r * (2 / m * e)
  · simp [sum_add_distrib, n2, sum_div]

end

/-- The weight of a word. -/
def Wt (W : Bool → ℝ) (w : Word) : ℝ := (w.map W).prod

/-- The weighted sum of `f` over all words is at most `B`. -/
def Bdd (W : Bool → ℝ) (f : Word → ℝ) (B : ℝ) : Prop := ∀ N, ∑ w ∈ wordsLt N, Wt W w * f w ≤ B

/-- The weighted l2 norm of `f` is at most `e`. -/
def Small (W : Bool → ℝ) (f : Word → ℝ) (e : ℝ) : Prop := 0 ≤ e ∧ Bdd W (fun w => f w ^ 2) (e ^ 2)

class Weights (W : Bool → ℝ) : Prop where
  lo : ∀ b, 0.55 ≤ W b
  hi : ∀ b, W b ≤ 1

variable {W : Bool → ℝ} {f g Q : Word → ℝ} {B B' e e' m : ℝ}

theorem Bdd.nonneg (h : Bdd W f B) : 0 ≤ B := by simpa [wordsLt] using h 0

theorem Bdd.zero : Bdd W (fun _ => 0) 0 := by simp [Bdd]

theorem Bdd.add (a : Bdd W f B) (b : Bdd W g B') : Bdd W (fun w => f w + g w) (B + B') := fun N => by
  --> ⊢ ∑ w ∈ wordsLt N, Wt W w * (fun w => f w + g w) w ≤ B + B'
  simpa [mul_add, sum_add_distrib] using add_le_add (a N) (b N)

theorem Bdd.mul (a : Bdd W f B) (c : ℝ) (h : 0 ≤ c := by positivity) : Bdd W (fun w => c * f w) (c * B) := fun N => by
  --> ⊢ ∑ w ∈ wordsLt N, Wt W w * (fun w => c * f w) w ≤ c * B
  simpa [mul_sum, mul_left_comm] using mul_le_mul_of_nonneg_left (a N) h

theorem Bdd.small (h : Bdd W (fun w => f w ^ 2) B) : Small W f √B := ⟨by positivity, by rwa [Real.sq_sqrt h.nonneg]⟩

variable [hW : Weights W]

theorem Weights.pos (b : Bool) : 0 < W b := by linarith [hW.lo b]

theorem Wt_pos (w : Word) : 0 < Wt W w := List.prod_pos (by simp only [List.forall_mem_map]; /-> ⊢ ∀ j ∈ w, 0 < W j -/ simp [hW.pos])

theorem Bdd.mono (h : Bdd W f B) (le : ∀ w, g w ≤ f w) (b : B ≤ B') : Bdd W g B' := fun N => by
  --> ⊢ ∑ w ∈ wordsLt N, Wt W w * g w ≤ B'
  grw [← b, ← h N]; gcongr with w; /-> w : Word;  a✝ : w ∈ wordsLt N  ⊢ 0 ≤ Wt W w -/ exacts [(Wt_pos w).le, le w]

theorem Bdd.sum_le (h : Bdd W f B) (pos : ∀ w, 0 ≤ f w) (U : Finset Word) : ∑ w ∈ U, Wt W w * f w ≤ B :=
  (sum_le_sum_of_subset_of_nonneg (fun _ hw => mem_wordsLt.2 (Nat.lt_succ_of_le (le_sup hw)))
    fun w _ _ => mul_nonneg (Wt_pos w).le (pos w)).trans (h _)

theorem Bdd.of_step (h : Bdd W g B) (Q : Word → ℝ) (pos : ∀ w, 0 ≤ Q w)
    (step : ∀ w, f w + W false * Q (false :: w) + W true * Q (true :: w) ≤ Q w + g w) : Bdd W f (Q [] + B) := fun N => by
  --> ⊢ ∑ w ∈ wordsLt N, Wt W w * f w ≤ Q [] + B
  have : ∑ w ∈ wordsLt N, Wt W w * f w + ∑ w ∈ words N, Wt W w * Q w ≤ Q [] + ∑ w ∈ wordsLt N, Wt W w * g w := by
    simp only [sum_wordsLt]
    --> ⊢ ∑ m ∈ range N, ∑ w ∈ words m, Wt W w * f w + ∑ w ∈ words N, Wt W w * Q w ≤ Q [] + ∑ m ∈ range N, ∑ w ∈ words m, Wt W w * g w
    induction N with
    --> ⊢ ∑ m ∈ range 0, ∑ w ∈ words m, Wt W w * f w + ∑ w ∈ words 0, Wt W w * Q w ≤ Q [] + ∑ m ∈ range 0, ∑ w ∈ words m, Wt W w * g w
    | zero => simp [Wt]
    | succ N ih =>
      --> ih : ∑ m ∈ range N, ∑ w ∈ words m, Wt W w * f w + ∑ w ∈ words N, Wt W w * Q w ≤ Q [] + ∑ m ∈ range N, ∑ w ∈ words m, Wt W w * g w
      --> ⊢ ∑ m ∈ range (N + 1), ∑ w ∈ words m, Wt W w * f w + ∑ w ∈ words (N + 1), Wt W w * Q w ≤ Q [] + ∑ m ∈ range (N + 1), ∑ w ∈ words m, Wt W w * g w
      have := sum_le_sum fun w (_ : w ∈ words N) => mul_le_mul_of_nonneg_left (step w) (Wt_pos (W := W) w).le
      --> this : ∑ i ∈ words N, Wt W i * (f i + W false * Q (false :: i) + W true * Q (true :: i)) ≤ ∑ i ∈ words N, Wt W i * (Q i + g i)
      have e (b w) : Wt W (b :: w) = Wt W w * W b := mul_comm ..
      simp only [sum_range_succ, sum_words_cons, mul_add, sum_add_distrib, e, mul_assoc] at this ⊢
      --> this : ∑ x ∈ words N, Wt W x * f x + ∑ x ∈ words N, Wt W x * (W false * Q (false :: x)) + ∑ x ∈ words N, Wt W x * (W true * Q (true :: x)) ≤ ∑ x ∈ words N, Wt W x * Q x + ∑ x ∈ words N, Wt W x * g x
      --> ⊢ ∑ m ∈ range N, ∑ w ∈ words m, Wt W w * f w + ∑ w ∈ words N, Wt W w * f w + (∑ x ∈ words N, Wt W x * (W false * Q (false :: x)) + ∑ x ∈ words N, Wt W x * (W true * Q (true :: x))) ≤ Q [] + (∑ m ∈ range N, ∑ w ∈ words m, Wt W w * g w + ∑ w ∈ words N, Wt W w * g w)
      linarith
  linarith [h N, sum_nonneg fun w (_ : w ∈ words N) => mul_nonneg (Wt_pos (W := W) w).le (pos w)]

theorem Small.mono (h : Small W f e) (le : ∀ w, |g w| ≤ |f w|) (b : e ≤ e') : Small W g e' :=
  ⟨h.1.trans b, h.2.mono (fun w => sq_le_sq.2 (le w)) (by have := h.1; /-> this : 0 ≤ e  ⊢ e ^ 2 ≤ e' ^ 2 -/ gcongr)⟩

theorem Small.add (a : Small W f e) (b : Small W g e') : Small W (fun w => f w + g w) (e + e') := by
  refine ⟨add_nonneg a.1 b.1, ?_⟩
  --> ⊢ Bdd W (fun w => (fun w => f w + g w) w ^ 2) ((e + e') ^ 2)
  have p (f : Word → ℝ) (w) : 0 ≤ Wt W w * f w ^ 2 := mul_nonneg (Wt_pos w).le (sq_nonneg _)
  have : Bdd W (fun w => f w * g w) (e * e') := fun N => by
    --> N : ℕ  ⊢ ∑ w ∈ wordsLt N, Wt W w * (fun w => f w * g w) w ≤ e * e'
    refine le_of_sq_le_sq ?_ (mul_nonneg a.1 b.1)
    --> ⊢ (∑ w ∈ wordsLt N, Wt W w * (fun w => f w * g w) w) ^ 2 ≤ (e * e') ^ 2
    grw [sum_sq_le_sum_mul_sum_of_sq_le_mul _ (fun w _ => p f w) (fun w _ => p g w) fun w _ => by linarith, mul_pow]
    --> ⊢ (∑ i ∈ wordsLt N, Wt W i * f i ^ 2) * ∑ i ∈ wordsLt N, Wt W i * g i ^ 2 ≤ e ^ 2 * e' ^ 2
    exact mul_le_mul (a.2 N) (b.2 N) (sum_nonneg fun w _ => p g w) (sq_nonneg _)
  exact ((a.2.add b.2).add (this.mul 2)).mono (fun w => by linarith) (by linarith)

structure Aut where
  r : ℕ
  nxt : ℕ → Bool → ℕ
  A : ℕ → Bool → ℕ → Vec
  z : ℕ → Vec

namespace Aut
variable (M : Aut)

def st : Word → ℕ
  | [] => 0
  | b :: w => M.nxt (st w) b

def vec (x : Vec) : Word → Vec
  | [] => x
  | b :: w => fun i => dot M.r (M.A (M.st w) b i) (vec x w)

def val (x : Vec) (w : Word) : ℝ := dot M.r (M.z (M.st w)) (M.vec x w)

structure Cert (W : Bool → ℝ) (m : ℝ) : Prop where
  lo : 1e-4 ≤ m
  hi : m ≤ 1
  rank : M.r ≤ 2048
  le : ∀ w x, dot M.r (M.z (M.st w)) x ^ 2 + W false * n2 M.r (fun i => dot M.r (M.A (M.st w) false i) x)
    + W true * n2 M.r (fun i => dot M.r (M.A (M.st w) true i) x) ≤ (1 - m) * n2 M.r x

/-- `y` and `out` follow the automaton, with a squared error of `ε w` in each number computed from `y w`. -/
structure Near (y : Word → Vec) (out ε : Word → ℝ) : Prop where
  row : ∀ w b, ∀ i < M.r, (y (b :: w) i - dot M.r (M.A (M.st w) b i) (y w)) ^ 2 ≤ ε w
  out : ∀ w, (out w - dot M.r (M.z (M.st w)) (y w)) ^ 2 ≤ ε w

variable {M} {y : Word → Vec} {out ε : Word → ℝ} {x : Vec}

omit hW in
theorem Cert.pos (c : M.Cert W m) : 0 < m := by linarith [c.lo]

theorem Cert.row (c : M.Cert W m) (w : Word) (b : Bool) (x : Vec) :
    0.55 * n2 M.r (fun i => dot M.r (M.A (M.st w) b i) x) ≤ n2 M.r x := by
  have p (b) := mul_nonneg (hW.pos b).le (n2_nonneg M.r fun i => dot M.r (M.A (M.st w) b i) x)
  --> p : ∀ (b : Bool), 0 ≤ W b * n2 M.r fun i => dot M.r (M.A (M.st w) b i) x
  refine (mul_le_mul_of_nonneg_right (hW.lo b) (n2_nonneg ..)).trans ?_
  --> ⊢ (W b * n2 M.r fun i => dot M.r (M.A (M.st w) b i) x) ≤ n2 M.r x
  cases b <;> linarith [c.le w x, p false, p true, sq_nonneg (dot M.r (M.z (M.st w)) x), mul_nonneg c.pos.le (n2_nonneg M.r x)]

theorem Cert.vec (c : M.Cert W m) (x : Vec) : Bdd W (fun w => n2 M.r (M.vec x w)) (n2 M.r x / m) := by
  have := c.pos
  --> this : 0 < m
  refine (Bdd.zero.of_step (fun w => n2 M.r (M.vec x w) / m) (fun w => div_nonneg (n2_nonneg ..) this.le)
    fun w => ?_).mono (fun _ => le_rfl) (add_zero _).le
  --> w : Word
  --> ⊢ n2 M.r (M.vec x w) + W false * (n2 M.r (M.vec x (false :: w)) / m) + W true * (n2 M.r (M.vec x (true :: w)) / m) ≤ n2 M.r (M.vec x w) / m + 0
  simp only [Aut.vec]; field_simp
  --> ⊢ ((n2 M.r (M.vec x w) * m + W false * n2 M.r fun i => dot M.r (M.A (M.st w) false i) (M.vec x w)) + W true * n2 M.r fun i => dot M.r (M.A (M.st w) true i) (M.vec x w)) ≤ n2 M.r (M.vec x w) + m * 0
  linarith [c.le w (M.vec x w), sq_nonneg (dot M.r (M.z (M.st w)) (M.vec x w))]

theorem Cert.small (c : M.Cert W m) (x : Vec) : Small W (M.val x) √(n2 M.r x) :=
  ((Bdd.zero.of_step (fun w => n2 M.r (M.vec x w)) (fun _ => n2_nonneg ..) fun w => (c.le w _).trans
    (by linarith [mul_nonneg c.pos.le (n2_nonneg M.r (M.vec x w))])).mono (fun _ => le_rfl) (add_zero _).le).small

theorem Near.step (h : M.Near y out ε) (c : M.Cert W m) (w : Word) :
    out w ^ 2 + m / 2 * n2 M.r (y w) + W false * n2 M.r (y (false :: w)) + W true * n2 M.r (y (true :: w))
      ≤ n2 M.r (y w) + 2 / m * (2 * M.r + 1) * ε w := by
  have := c.pos
  --> this : 0 < m
  have e0 := (sq_nonneg _).trans (h.out w)
  --> e0 : 0 ≤ ε w
  have a (b) := mul_le_mul_of_nonneg_left (n2_noisy c.pos c.hi (h.row w b)) (hW.pos b).le
  --> a : ∀ (b : Bool), W b * n2 M.r (y (b :: w)) ≤ W b * ((n2 M.r fun j => dot M.r (M.A (M.st w) b j) (y w)) / (1 - m / 2) + ↑M.r * (2 / m * ε w))
  have d (b) : W b * (M.r * (2 / m * ε w)) ≤ _ := mul_le_of_le_one_left (by positivity) (hW.hi b)
  --> d : ∀ (b : Bool), W b * (↑M.r * (2 / m * ε w)) ≤ ↑M.r * (2 / m * ε w)
  have p : 0 < 1 - m / 2 := by linarith [c.hi]
  have e : (1 - m) * n2 M.r (y w) / (1 - m / 2) ≤ (1 - m / 2) * n2 M.r (y w) := by
    rw [div_le_iff₀ p]; /-> ⊢ (1 - m) * n2 M.r (y w) ≤ (1 - m / 2) * n2 M.r (y w) * (1 - m / 2) -/ linarith [mul_nonneg (sq_nonneg m) (n2_nonneg M.r (y w))]
  linear_combination a false + a true + d false + d true + e + div_le_div_of_nonneg_right (c.le w (y w)) p.le
    + sq_noisy c.pos c.hi (out w) (dot M.r (M.z (M.st w)) (y w)) + 2 / m * h.out w

theorem Near.bdd (h : M.Near y out ε) (c : M.Cert W m) (b : Bdd W ε B) (h0 : ∀ j < M.r, |y [] j - x j| ≤ e) :
    Bdd W (fun w => (out w - M.val x w) ^ 2) (M.r * e ^ 2 + 2 / m * (2 * M.r + 1) * B) := by
  have := c.pos
  --> this : 0 < m
  have d : M.Near (fun w j => y w j - M.vec x w j) (fun w => out w - M.val x w) ε :=
    ⟨by simpa only [dot_sub, vec, sub_sub_sub_cancel_right] using h.row, by simpa [dot_sub, val] using h.out⟩
  refine ((b.mul _).of_step (fun w => n2 M.r fun j => y w j - M.vec x w j) (fun _ => n2_nonneg ..) (d.step c)).mono
    (fun w => le_add_of_nonneg_right (mul_nonneg (by positivity) (n2_nonneg ..))) ?_
  --> ⊢ (n2 M.r fun j => y [] j - M.vec x [] j) + 2 / m * (2 * ↑M.r + 1) * B ≤ ↑M.r * e ^ 2 + 2 / m * (2 * ↑M.r + 1) * B
  grw [← n2_le h0]; /-> ⊢ … ≤ (n2 M.r fun j => y [] j - x j) + 2 / m * (2 * ↑M.r + 1) * B -/ rfl


theorem Near.energy (h : M.Near y out fun w => M.r * (8 / 2 ^ 61) ^ 2 * (n2 M.r (y w) + g w)) (c : M.Cert W m)
    (b : Bdd W g B) (g0 : ∀ w, 0 ≤ g w) : Bdd W (fun w => n2 M.r (y w) + g w) (2.1 / m * n2 M.r (y []) + 1.05 * B) := by
  have := c.pos
  --> this : 0 < m
  refine (b.mul _).of_step (fun w => 2.1 / m * n2 M.r (y w)) (fun w => mul_nonneg (by positivity) (n2_nonneg ..)) fun w => ?_
  --> w : Word
  --> ⊢ n2 M.r (y w) + g w + W false * (2.1 / m * n2 M.r (y (false :: w))) + W true * (2.1 / m * n2 M.r (y (true :: w))) ≤ 2.1 / m * n2 M.r (y w) + 1.05 * g w
  have k : 2.1 / m * (2 / m * (2 * M.r + 1) * (M.r * (8 / 2 ^ 61) ^ 2)) ≤ 0.05 := by grw [← c.lo, ← c.lo, c.rank, c.rank]; /-> ⊢ 2.1 / 1e-4 * (2 / 1e-4 * (2 * ↑2048 + 1) * (↑2048 * (8 / 2 ^ 61) ^ 2)) ≤ 5e-2 -/ norm_num
  linear_combination 2.1 / m * h.step c w + mul_le_mul_of_nonneg_right k (add_nonneg (n2_nonneg M.r (y w)) (g0 w))
    - 1.05 * n2 M.r (y w) * div_self this.ne' + 2.1 / m * sq_nonneg (out w)



end Aut
end
end Lin
end

section -- Lin.Kernel
/-! Fixed-point arithmetic. The definitions are those of Num.gen.py, for arbitrary vectors. -/

namespace Lin
open Finset
noncomputable section

/-- The number that a machine word stands for. -/
def rv (x : ℕ) : ℝ := x / 2305843009213693952 - 2

def sqHi (d : ℕ) : ℕ := d / 2147483648 * (d / 2147483648) + d / 2147483648 * (d % 2147483648) / 1073741824

def sq1 (n : ℕ) (x : ℕ → ℕ) : ℕ := ∑ j ∈ range n, sqHi (2 * max 4611686018427387904 (x j) - (4611686018427387904 + x j))

def sq2 (n : ℕ) (x y : ℕ → ℕ) : ℕ :=
  ∑ j ∈ range n, sqHi (max (x j + y j) (18446744073709551615 - (x j + y j)) % 9223372036854775808)

theorem divmod (x k : ℕ) (h : 0 < k := by norm_num) :
    (x : ℝ) = k * (x / k : ℕ) + (x % k : ℕ) ∧ 0 ≤ ((x % k : ℕ) : ℝ) ∧ ((x % k : ℕ) : ℝ) + 1 ≤ k :=
  mod_cast ⟨(x.div_add_mod k).symm, Nat.zero_le _, x.mod_lt h⟩

theorem cast_tsub (x y : ℕ) : ((x - y : ℕ) : ℝ) = max (x - y : ℝ) 0 := by
  rcases le_total x y with h | h <;> simp [h]

theorem sqHi_spec (d : ℕ) : (sqHi d : ℝ) ≤ d ^ 2 / 2 ^ 62 ∧ (d : ℝ) ^ 2 / 2 ^ 62 ≤ sqHi d + 2 := by
  obtain ⟨a, b, c⟩ := divmod d 2147483648
  --> a : ↑d = ↑2147483648 * ↑(d / 2147483648) + ↑(d % 2147483648);  b : 0 ≤ ↑(d % 2147483648)
  --> c : ↑(d % 2147483648) + 1 ≤ ↑2147483648
  obtain ⟨e, f, g⟩ := divmod (d / 2147483648 * (d % 2147483648)) 1073741824
  --> e : ↑(d / 2147483648 * (d % 2147483648)) = ↑1073741824 * ↑(d / 2147483648 * (d % 2147483648) / 1073741824) + ↑(d / 2147483648 * (d % 2147483648) % 1073741824)
  --> f : 0 ≤ ↑(d / 2147483648 * (d % 2147483648) % 1073741824)
  --> g : ↑(d / 2147483648 * (d % 2147483648) % 1073741824) + 1 ≤ ↑1073741824
  rw [a, sqHi]; push_cast at *
  --> a : ↑d = 2147483648 * ↑(d / 2147483648) + ↑(d % 2147483648);  c : ↑(d % 2147483648) + 1 ≤ 2147483648
  --> g : ↑(d / 2147483648 * (d % 2147483648) % 1073741824) + 1 ≤ 1073741824
  --> e : ↑(d / 2147483648) * ↑(d % 2147483648) = 1073741824 * … + …
  --> ⊢ ↑(d / 2147483648) * ↑(d / 2147483648) + ↑(d / 2147483648 * (d % 2147483648) / 1073741824) ≤ (2147483648 * ↑(d / 2147483648) + ↑(d % 2147483648)) ^ 2 / 2 ^ 62 ∧ (2147483648 * ↑(d / 2147483648) + ↑(d % 2147483648)) ^ 2 / 2 ^ 62 ≤ ↑(d / 2147483648) * ↑(d / 2147483648) + ↑(d / 2147483648 * (d % 2147483648) / 1073741824) + 2
  constructor <;> nlinarith

variable {n : ℕ} {x y : ℕ → ℕ}

theorem sq1_spec (n : ℕ) (x : ℕ → ℕ) :
    (sq1 n x : ℝ) ≤ 2 ^ 60 * n2 n (fun j => rv (x j)) ∧ 2 ^ 60 * n2 n (fun j => rv (x j)) ≤ sq1 n x + n * 2 := by
  have e (x : ℕ) : 2 ^ 60 * rv x ^ 2 = (2 * max 4611686018427387904 x - (4611686018427387904 + x) : ℕ) ^ 2 / 2 ^ 62 := by
    rw [Nat.cast_sub (by omega), max_def, rv]; /-> ⊢ 2 ^ 60 * (↑x / 2305843009213693952 - 2) ^ 2 = (↑(2 * if 4611686018427387904 ≤ x then x else 4611686018427387904) - ↑(4611686018427387904 + x)) ^ 2 / 2 ^ 62 -/ split <;> push_cast <;> ring
  simp only [n2, sq1, mul_sum, e, Nat.cast_sum]
  --> ⊢ ∑ x_1 ∈ range n, ↑(sqHi (2 * max 4611686018427387904 (x x_1) - (4611686018427387904 + x x_1))) ≤ ∑ x_1 ∈ range n, ↑(2 * max 4611686018427387904 (x x_1) - (4611686018427387904 + x x_1)) ^ 2 / 2 ^ 62 ∧ ∑ x_1 ∈ range n, ↑(2 * max 4611686018427387904 (x x_1) - (4611686018427387904 + x x_1)) ^ 2 / 2 ^ 62 ≤ ∑ x_1 ∈ range n, ↑(sqHi (2 * max 4611686018427387904 (x x_1) - (4611686018427387904 + x x_1))) + ↑n * 2
  exact ⟨sum_le_sum fun _ _ => (sqHi_spec _).1, (sum_le_sum fun _ _ => (sqHi_spec _).2).trans (by simp [sum_add_distrib])⟩

/-- A vector that the kernel may be applied to. -/
def Safe (n : ℕ) (x : ℕ → ℕ) : Prop := n2 n (fun j => rv (x j)) ≤ 1.9

theorem Safe.of_sq1 (hn : n ≤ 2048) (h : sq1 n x ≤ 2150000000000000000) : Safe n x := by
  rify at hn h; unfold Safe; /-> hn : ↑n ≤ 2048;  h : ↑(sq1 n x) ≤ 2150000000000000000  ⊢ (n2 n fun j => rv (x j)) ≤ 1.9 -/ linarith [(sq1_spec n x).2]

theorem Safe.entry (h : Safe n x) {j : ℕ} (hj : j < n) : 0 < x j ∧ x j < 9223372036854775808 := by
  have := abs_lt_of_sq_lt_sq' (b := 2) (((sq_le_n2 _ hj).trans h).trans_lt (by norm_num)) (by norm_num)
  --> this : -2 < rv (x j) ∧ rv (x j) < 2
  simp only [rv] at this
  --> this : -2 < ↑(x j) / 2305843009213693952 - 2 ∧ ↑(x j) / 2305843009213693952 - 2 < 2
  rify; /-> ⊢ 0 < ↑(x j) ∧ ↑(x j) < 9223372036854775808 -/ constructor <;> linarith

theorem sq2_term {a b : ℕ} (h : a + b ≤ 18446744073709551615) :
    |sqHi (max (a + b) (18446744073709551615 - (a + b)) % 9223372036854775808) - 2 ^ 60 * (rv a + rv b) ^ 2| ≤ 6 := by
  generalize e : max (a + b) (18446744073709551615 - (a + b)) % 9223372036854775808 = d
  --> d : ℕ;  e : max (a + b) (18446744073709551615 - (a + b)) % 9223372036854775808 = d
  --> ⊢ |↑(sqHi d) - 2 ^ 60 * (rv a + rv b) ^ 2| ≤ 6
  have : d < 9223372036854775808 := by omega
  have k : a + b = 9223372036854775808 + d ∨ a + b + (d + 1) = 9223372036854775808 := by omega
  have l : d + 1 ≤ 9223372036854775808 := this
  rify at k l
  --> k : ↑a + ↑b = 9223372036854775808 + ↑d ∨ ↑a + ↑b + (↑d + 1) = 9223372036854775808
  --> l : ↑d + 1 ≤ 9223372036854775808
  rw [show rv a + rv b = (a + b) / 2 ^ 61 - 4 by unfold rv; ring, abs_le]
  --> ⊢ -6 ≤ ↑(sqHi d) - 2 ^ 60 * ((↑a + ↑b) / 2 ^ 61 - 4) ^ 2 ∧ ↑(sqHi d) - 2 ^ 60 * ((↑a + ↑b) / 2 ^ 61 - 4) ^ 2 ≤ 6
  have := sqHi_spec d
  --> this : ↑(sqHi d) ≤ ↑d ^ 2 / 2 ^ 62 ∧ ↑d ^ 2 / 2 ^ 62 ≤ ↑(sqHi d) + 2
  have := d.cast_nonneg (α := ℝ)
  --> this : 0 ≤ ↑d
  rcases k with k | k
  --> k : ↑a + ↑b = 9223372036854775808 + ↑d
  · rw [k]; /-> ⊢ -6 ≤ ↑(sqHi d) - 2 ^ 60 * ((9223372036854775808 + ↑d) / 2 ^ 61 - 4) ^ 2 ∧ ↑(sqHi d) - 2 ^ 60 * ((9223372036854775808 + ↑d) / 2 ^ 61 - 4) ^ 2 ≤ 6 -/ constructor <;> linarith
  --> k : ↑a + ↑b + (↑d + 1) = 9223372036854775808
  · rw [eq_sub_of_add_eq k]; /-> ⊢ -6 ≤ ↑(sqHi d) - 2 ^ 60 * ((9223372036854775808 - (↑d + 1)) / 2 ^ 61 - 4) ^ 2 ∧ ↑(sqHi d) - 2 ^ 60 * ((9223372036854775808 - (↑d + 1)) / 2 ^ 61 - 4) ^ 2 ≤ 6 -/ constructor <;> linarith

/-- The fast dot product, by polarisation. -/
def fdot (n : ℕ) (x y : ℕ → ℕ) : ℕ := 4611686018427387904 + sq2 n x y - (sq1 n x + sq1 n y)

theorem fdot_spec (hx : Safe n x) (hy : Safe n y) :
    |rv (fdot n x y) - dot n (fun j => rv (x j)) fun j => rv (y j)| ≤ 10 * n / 2 ^ 61 := by
  have h := (abs_sum_le_sum_abs _ _).trans <| sum_le_sum fun j (hj : j ∈ range n) => sq2_term (a := x j) (b := y j)
    (by have := hx.entry (mem_range.1 hj); have := hy.entry (mem_range.1 hj); /-> j : ℕ;  hj : j ∈ range n;  this✝ : 0 < x j ∧ x j < 9223372036854775808;  this : 0 < y j ∧ y j < 9223372036854775808  ⊢ x j + y j ≤ 18446744073709551615 -/ omega)
  --> h : |∑ i ∈ range n, (↑(sqHi (max (x i + y i) (18446744073709551615 - (x i + y i)) % 9223372036854775808)) - 2 ^ 60 * (rv (x i) + rv (y i)) ^ 2)| ≤ ∑ i ∈ range n, 6
  have p : 0 ≤ ∑ j ∈ range n, (rv (x j) + rv (y j)) ^ 2 := by positivity
  have a := sq1_spec n x
  --> a : (↑(sq1 n x) ≤ 2 ^ 60 * n2 n fun j => rv (x j)) ∧ (2 ^ 60 * n2 n fun j => rv (x j)) ≤ ↑(sq1 n x) + ↑n * 2
  have b := sq1_spec n y
  --> b : (↑(sq1 n y) ≤ 2 ^ 60 * n2 n fun j => rv (y j)) ∧ (2 ^ 60 * n2 n fun j => rv (y j)) ≤ ↑(sq1 n y) + ↑n * 2
  rw [sum_sub_distrib, ← Nat.cast_sum, ← sq2] at h
  --> h : |↑(sq2 n x y) - ∑ x_1 ∈ range n, 2 ^ 60 * (rv (x x_1) + rv (y x_1)) ^ 2| ≤ ∑ i ∈ range n, 6
  rw [fdot, rv, cast_tsub, max_def]
  --> ⊢ |(if ↑(4611686018427387904 + sq2 n x y) - ↑(sq1 n x + sq1 n y) ≤ 0 then 0 else ↑(4611686018427387904 + sq2 n x y) - ↑(sq1 n x + sq1 n y)) / 2305843009213693952 - 2 - …| ≤ 10 * ↑n / 2 ^ 61
  simp only [← mul_sum, add_sq, sum_add_distrib, mul_assoc, abs_le, sum_const, card_range, nsmul_eq_mul, n2, dot, Safe] at *
  --> hx : ∑ x_1 ∈ range n, rv (x x_1) ^ 2 ≤ 1.9;  hy : ∑ x ∈ range n, rv (y x) ^ 2 ≤ 1.9
  --> h : -(↑n * 6) ≤ ↑(sq2 n x y) - 2 ^ 60 * (∑ x_1 ∈ range n, rv (x x_1) ^ 2 + 2 * ∑ i ∈ range n, rv (x i) * rv (y i) + ∑ x ∈ range n, rv (y x) ^ 2) ∧ ↑(sq2 n x y) - 2 ^ 60 * (∑ x_1 ∈ range n, rv (x x_1) ^ 2 + 2 * ∑ i ∈ range n, rv (x i) * rv (y i) + ∑ x ∈ range n, rv (y x) ^ 2) ≤ ↑n * 6
  --> p : 0 ≤ ∑ x_1 ∈ range n, rv (x x_1) ^ 2 + 2 * ∑ i ∈ range n, rv (x i) * rv (y i) + ∑ x ∈ range n, rv (y x) ^ 2
  --> a : ↑(sq1 n x) ≤ 2 ^ 60 * ∑ x_1 ∈ range n, rv (x x_1) ^ 2 ∧ 2 ^ 60 * ∑ x_1 ∈ range n, rv (x x_1) ^ 2 ≤ ↑(sq1 n x) + ↑n * 2
  --> b : ↑(sq1 n y) ≤ 2 ^ 60 * ∑ x ∈ range n, rv (y x) ^ 2 ∧ 2 ^ 60 * ∑ x ∈ range n, rv (y x) ^ 2 ≤ ↑(sq1 n y) + ↑n * 2
  --> ⊢ -(10 * ↑n / 2 ^ 61) ≤ … - ∑ x_1 ∈ range n, rv (x x_1) * rv (y x_1) ∧ (if ↑(4611686018427387904 + sq2 n x y) - ↑(sq1 n x + sq1 n y) ≤ 0 then 0 else ↑(4611686018427387904 + sq2 n x y) - ↑(sq1 n x + sq1 n y)) / 2305843009213693952 - 2 - ∑ x_1 ∈ range n, rv (x x_1) * rv (y x_1) ≤ 10 * ↑n / 2 ^ 61
  push_cast
  --> ⊢ -(10 * ↑n / 2 ^ 61) ≤ (if 4611686018427387904 + ↑(sq2 n x y) - (↑(sq1 n x) + ↑(sq1 n y)) ≤ 0 then 0 else 4611686018427387904 + ↑(sq2 n x y) - (↑(sq1 n x) + ↑(sq1 n y))) / 2305843009213693952 - 2 - … ∧ (if 4611686018427387904 + ↑(sq2 n x y) - (↑(sq1 n x) + ↑(sq1 n y)) ≤ 0 then 0 else 4611686018427387904 + ↑(sq2 n x y) - (↑(sq1 n x) + ↑(sq1 n y))) / 2305843009213693952 - 2 - … ≤ 10 * ↑n / 2 ^ 61
  split <;> constructor <;> linarith

theorem fdot_short {r : ℕ} (h : n ≤ r ∧ ∀ j ≥ n, j < r → rv (x j) = 0) (hx : Safe r x) (hy : Safe r y) :
    |rv (fdot n x y) - dot r (fun j => rv (x j)) fun j => rv (y j)| ≤ 10 * r / 2 ^ 61 := by
  have k {x} (s : Safe r x) : Safe n x := (sum_le_sum_of_subset_of_nonneg (range_mono h.1) fun _ _ _ => sq_nonneg _).trans s
  rw [dot, ← sum_subset (range_mono h.1) (by simp +contextual [h.2])]
  --> ⊢ |rv (fdot n x y) - ∑ x_1 ∈ range n, rv (x x_1) * rv (y x_1)| ≤ 10 * ↑r / 2 ^ 61
  exact (fdot_spec (k hx) (k hy)).trans (by grw [h.1])

/-- `rv x * m / d`, rounded towards 0. -/
def muldiv (x m d : ℕ) : ℕ :=
  let o := min 4611686018427387904 x
  let g (y : ℕ) := y / d * m + y % d * m / d
  4611686018427387904 + g (x - o) - g (4611686018427387904 - o)

def mul2 (x m : ℕ) : ℕ :=
  let o := min 4611686018427387904 x
  4611686018427387904 + (x - o) * m / 2 - (4611686018427387904 - o) * m / 2

theorem mul_div_parts (y m : ℕ) {d : ℕ} (h : 0 < d) : y / d * m + y % d * m / d = y * m / d := by
  rw [← Nat.mul_add_div h, ← mul_assoc, ← add_mul, Nat.div_add_mod]

theorem mul2_eq (x m : ℕ) : mul2 x m = muldiv x m 2 := by rw [mul2, muldiv]; /-> ⊢ 4611686018427387904 + (x - min 4611686018427387904 x) * m / 2 - (4611686018427387904 - min 4611686018427387904 x) * m / 2 = 4611686018427387904 + (fun y => y / 2 * m + y % 2 * m / 2) (x - min 4611686018427387904 x) - (fun y => y / 2 * m + y % 2 * m / 2) (4611686018427387904 - min 4611686018427387904 x) -/ simp only [mul_div_parts _ _ two_pos]

theorem muldiv_spec {x m d : ℕ} (hd : 0 < d) (h : 0 < muldiv x m d ∨ -2 ≤ m / d * rv x) :
    |rv (muldiv x m d) - m / d * rv x| ≤ 1 / 2 ^ 61 := by
  have k (y : ℕ) : ((y * m / d : ℕ) : ℝ) ≤ y * (m / d) ∧ y * (m / d : ℝ) ≤ (y * m / d : ℕ) + 1 := by
    have := divmod (y * m) d hd
    --> this : ↑(y * m) = ↑d * ↑(y * m / d) + ↑(y * m % d) ∧ 0 ≤ ↑(y * m % d) ∧ ↑(y * m % d) + 1 ≤ ↑d
    push_cast at this
    --> this : ↑y * ↑m = ↑d * ↑(y * m / d) + ↑(y * m % d) ∧ 0 ≤ ↑(y * m % d) ∧ ↑(y * m % d) + 1 ≤ ↑d
    constructor <;> field_simp <;> linarith
  rw [muldiv] at h ⊢
  --> h : 0 < 4611686018427387904 + (fun y => y / d * m + y % d * m / d) (x - min 4611686018427387904 x) - (fun y => y / d * m + y % d * m / d) (4611686018427387904 - min 4611686018427387904 x) ∨ -2 ≤ ↑m / ↑d * rv x
  --> ⊢ |rv (4611686018427387904 + (fun y => y / d * m + y % d * m / d) (x - min 4611686018427387904 x) - (fun y => y / d * m + y % d * m / d) (4611686018427387904 - min 4611686018427387904 x)) - ↑m / ↑d * rv x| ≤ 1 / 2 ^ 61
  simp only [mul_div_parts _ _ hd, rv] at h ⊢
  --> h : 0 < 4611686018427387904 + (x - min 4611686018427387904 x) * m / d - … * m / d ∨ -2 ≤ ↑m / ↑d * (↑x / 2305843009213693952 - 2)
  --> ⊢ |↑(4611686018427387904 + (x - min 4611686018427387904 x) * m / d - … * m / d) / 2305843009213693952 - 2 - ↑m / ↑d * (↑x / 2305843009213693952 - 2)| ≤ 1 / 2 ^ 61
  rw [← Nat.cast_pos (α := ℝ)] at h
  --> h : 0 < ↑(4611686018427387904 + (x - min 4611686018427387904 x) * m / d - (4611686018427387904 - min 4611686018427387904 x) * m / d) ∨ -2 ≤ ↑m / ↑d * (↑x / 2305843009213693952 - 2)
  have a := k (x - min 4611686018427387904 x)
  --> a : ↑((x - min 4611686018427387904 x) * m / d) ≤ ↑(x - min 4611686018427387904 x) * (↑m / ↑d) ∧ ↑(x - min 4611686018427387904 x) * (↑m / ↑d) ≤ ↑((x - min 4611686018427387904 x) * m / d) + 1
  have b := k (4611686018427387904 - min 4611686018427387904 x)
  --> b : ↑((4611686018427387904 - min 4611686018427387904 x) * m / d) ≤ ↑(4611686018427387904 - min 4611686018427387904 x) * (↑m / ↑d) ∧ ↑(4611686018427387904 - min 4611686018427387904 x) * (↑m / ↑d) ≤ ↑((4611686018427387904 - min 4611686018427387904 x) * m / d) + 1
  rw [Nat.cast_sub (by omega)] at a b
  --> a : … ≤ (↑x - ↑(min 4611686018427387904 x)) * (↑m / ↑d) ∧ (↑x - ↑(min 4611686018427387904 x)) * (↑m / ↑d) ≤ …
  --> b : … ≤ (↑4611686018427387904 - ↑(min 4611686018427387904 x)) * (↑m / ↑d) ∧ (↑4611686018427387904 - ↑(min 4611686018427387904 x)) * (↑m / ↑d) ≤ …
  rw [cast_tsub, max_def, Nat.cast_add, Nat.cast_ofNat] at h ⊢
  --> h : (0 < if 4611686018427387904 + ↑((x - min 4611686018427387904 x) * m / d) - ↑(… / d) ≤ 0 then 0 else 4611686018427387904 + ↑((x - min 4611686018427387904 x) * m / d) - ↑((4611686018427387904 - min 4611686018427387904 x) * m / d)) ∨ …
  --> ⊢ |(if 4611686018427387904 + ↑((x - min 4611686018427387904 x) * m / d) - ↑(… / d) ≤ 0 then 0 else 4611686018427387904 + ↑((x - min 4611686018427387904 x) * m / d) - ↑((4611686018427387904 - min 4611686018427387904 x) * m / d)) / 2305843009213693952 - 2 - …| ≤ 1 / 2 ^ 61
  rw [Nat.cast_ofNat] at b
  --> b : … ≤ (4611686018427387904 - ↑(min 4611686018427387904 x)) * (↑m / ↑d) ∧ (4611686018427387904 - ↑(min 4611686018427387904 x)) * (↑m / ↑d) ≤ …
  generalize (m / d : ℝ) = t at *
  --> t : ℝ;  k : ∀ (y : ℕ), ↑(y * m / d) ≤ ↑y * t ∧ ↑y * t ≤ ↑(y * m / d) + 1
  --> h : … ∨ -2 ≤ t * (↑x / 2305843009213693952 - 2)
  --> a : … ≤ (↑x - ↑(min 4611686018427387904 x)) * t ∧ (↑x - ↑(min 4611686018427387904 x)) * t ≤ …
  --> b : … ≤ … * t ∧ … * t ≤ …  ⊢ |… - t * (↑x / 2305843009213693952 - 2)| ≤ 1 / 2 ^ 61
  rw [abs_le]
  --> ⊢ -(1 / 2 ^ 61) ≤ … ∧ (if 4611686018427387904 + ↑((x - min 4611686018427387904 x) * m / d) - ↑((4611686018427387904 - min 4611686018427387904 x) * m / d) ≤ 0 then 0 else 4611686018427387904 + ↑((x - min 4611686018427387904 x) * m / d) - ↑((4611686018427387904 - min 4611686018427387904 x) * m / d)) / 2305843009213693952 - 2 - t * (↑x / 2305843009213693952 - 2) ≤ 1 / 2 ^ 61
  split_ifs at h ⊢ <;> rcases h with h | h <;> constructor <;> linarith

def hiTerm (a b : ℕ) : ℕ :=
  9007199254740992 - 33554432 * (a / 137438953472 + b / 137438953472) + a / 137438953472 * (b / 137438953472)

def loTerm (a b : ℕ) : ℕ :=
  let x := a % 137438953472
  let y := b % 137438953472
  2251799813685248 + (a / 137438953472 * y + x * (b / 137438953472) + x / 32 * (y / 32) / 134217728) / 4096 - 8192 * (x + y)

theorem terms_spec {a b : ℕ} (ha : a < 9223372036854775808) (hb : b < 9223372036854775808) :
    |8192 * (hiTerm a b - 7 * 2 ^ 50) + (loTerm a b - 2 ^ 51) / 4096 - 2 ^ 61 * (rv a * rv b)| ≤ 1.02 / 4096 := by
  have ha : a / 137438953472 ≤ 67108864 := by omega
  have hb : b / 137438953472 ≤ 67108864 := by omega
  obtain ⟨a1, a2, a3⟩ := divmod a 137438953472
  --> a1 : ↑a = ↑137438953472 * ↑(a / 137438953472) + ↑(a % 137438953472);  a2 : 0 ≤ ↑(a % 137438953472)
  --> a3 : ↑(a % 137438953472) + 1 ≤ ↑137438953472
  obtain ⟨b1, b2, b3⟩ := divmod b 137438953472
  --> b1 : ↑b = ↑137438953472 * ↑(b / 137438953472) + ↑(b % 137438953472);  b2 : 0 ≤ ↑(b % 137438953472)
  --> b3 : ↑(b % 137438953472) + 1 ≤ ↑137438953472
  rw [hiTerm, loTerm, rv, rv, a1, b1, Nat.cast_sub (m := 8192 * _) (by omega), Nat.cast_add, Nat.cast_sub (by omega)]
  clear a1 b1
  generalize a / 137438953472 = p, b / 137438953472 = q, a % 137438953472 = x, b % 137438953472 = y at *
  --> p q x y : ℕ;  ha : p ≤ 67108864;  hb : q ≤ 67108864;  a2 : 0 ≤ ↑x;  a3 : ↑x + 1 ≤ ↑137438953472
  --> b2 : 0 ≤ ↑y;  b3 : ↑y + 1 ≤ ↑137438953472
  --> ⊢ |8192 * (↑9007199254740992 - ↑(33554432 * (p + q)) + ↑(p * q) - 7 * 2 ^ 50) + (↑(2251799813685248 + (p * y + x * q + x / 32 * (y / 32) / 134217728) / 4096) - ↑(8192 * (x + y)) - 2 ^ 51) / 4096 - 2 ^ 61 * (((↑137438953472 * ↑p + ↑x) / 2305843009213693952 - 2) * ((↑137438953472 * ↑q + ↑y) / 2305843009213693952 - 2))| ≤ 1.02 / 4096
  obtain ⟨x1, x2, x3⟩ := divmod x 32
  --> x1 : ↑x = ↑32 * ↑(x / 32) + ↑(x % 32);  x2 : 0 ≤ ↑(x % 32);  x3 : ↑(x % 32) + 1 ≤ ↑32
  obtain ⟨y1, y2, y3⟩ := divmod y 32
  --> y1 : ↑y = ↑32 * ↑(y / 32) + ↑(y % 32);  y2 : 0 ≤ ↑(y % 32);  y3 : ↑(y % 32) + 1 ≤ ↑32
  have c := divmod (x / 32 * (y / 32)) 134217728
  --> c : ↑(x / 32 * (y / 32)) = ↑134217728 * ↑(x / 32 * (y / 32) / 134217728) + ↑(x / 32 * (y / 32) % 134217728) ∧ 0 ≤ ↑(x / 32 * (y / 32) % 134217728) ∧ ↑(x / 32 * (y / 32) % 134217728) + 1 ≤ ↑134217728
  have d := divmod (p * y + x * q + x / 32 * (y / 32) / 134217728) 4096
  --> d : ↑(p * y + x * q + x / 32 * (y / 32) / 134217728) = ↑4096 * ↑((p * y + x * q + x / 32 * (y / 32) / 134217728) / 4096) + ↑((p * y + x * q + x / 32 * (y / 32) / 134217728) % 4096) ∧ 0 ≤ ↑((p * y + x * q + x / 32 * (y / 32) / 134217728) % 4096) ∧ ↑((p * y + x * q + x / 32 * (y / 32) / 134217728) % 4096) + 1 ≤ ↑4096
  push_cast at *
  --> a3 : ↑x + 1 ≤ 137438953472;  b3 : ↑y + 1 ≤ 137438953472;  x1 : ↑x = 32 * ↑(x / 32) + ↑(x % 32)
  --> x3 : ↑(x % 32) + 1 ≤ 32;  y1 : ↑y = 32 * ↑(y / 32) + ↑(y % 32);  y3 : ↑(y % 32) + 1 ≤ 32
  --> c : ↑(x / 32) * ↑(y / 32) = 134217728 * ↑(x / 32 * (y / 32) / 134217728) + ↑(x / 32 * (y / 32) % 134217728) ∧ … ∧ … ≤ 134217728
  --> d : ↑p * ↑y + ↑x * ↑q + ↑(x / 32 * (y / 32) / 134217728) = 4096 * … + … ∧ … ∧ … ≤ 4096
  --> ⊢ |8192 * (9007199254740992 - 33554432 * (↑p + ↑q) + ↑p * ↑q - 7 * 2 ^ 50) + (2251799813685248 + ↑(… / 4096) - 8192 * (↑x + ↑y) - 2 ^ 51) / 4096 - 2 ^ 61 * (((137438953472 * ↑p + ↑x) / 2305843009213693952 - 2) * ((137438953472 * ↑q + ↑y) / 2305843009213693952 - 2))| ≤ 1.02 / 4096
  have e : 1024 * ((x / 32 : ℕ) * (y / 32 : ℕ) : ℝ) ≤ x * y := by rw [x1, y1]; grw [← x2, ← y2]; /-> ⊢ 1024 * (↑(x / 32) * ↑(y / 32)) ≤ (32 * ↑(x / 32) + 0) * (32 * ↑(y / 32) + 0) -/ linarith
  have f : (x * y : ℝ) ≤ 1024 * ((x / 32 : ℕ) * (y / 32 : ℕ)) + x * (y % 32 : ℕ) + (x % 32 : ℕ) * y := by
    rw [x1, y1]; /-> ⊢ (32 * ↑(x / 32) + ↑(x % 32)) * (32 * ↑(y / 32) + ↑(y % 32)) ≤ 1024 * (↑(x / 32) * ↑(y / 32)) + (32 * ↑(x / 32) + ↑(x % 32)) * ↑(y % 32) + ↑(x % 32) * (32 * ↑(y / 32) + ↑(y % 32)) -/ linarith [mul_nonneg x2 y2]
  rw [abs_le]
  --> ⊢ -(1.02 / 4096) ≤ … ∧ 8192 * (9007199254740992 - 33554432 * (↑p + ↑q) + ↑p * ↑q - 7 * 2 ^ 50) + (2251799813685248 + ↑((p * y + x * q + x / 32 * (y / 32) / 134217728) / 4096) - 8192 * (↑x + ↑y) - 2 ^ 51) / 4096 - 2 ^ 61 * (((137438953472 * ↑p + ↑x) / 2305843009213693952 - 2) * ((137438953472 * ↑q + ↑y) / 2305843009213693952 - 2)) ≤ 1.02 / 4096
  constructor <;> linarith [mul_le_mul_of_nonneg_left y3 a2, mul_le_mul_of_nonneg_left x3 b2]

def combine (n hi lo : ℕ) : ℕ :=
  let h := 1125899906842624 + hi - 7881299347898368 * n
  if h = 0 ∨ 2048 < n then 0 else 8192 * h + lo / 4096 - (4611686018427387904 + 549755813888 * n)

/-- The precise dot product, or 0. -/
def pdot (n : ℕ) (x y : ℕ → ℕ) : ℕ := combine n (∑ j ∈ range n, hiTerm (x j) (y j)) (∑ j ∈ range n, loTerm (x j) (y j))

theorem pdot_spec (hx : ∀ j, x j < 9223372036854775808) (hy : ∀ j, y j < 9223372036854775808) (h : 0 < pdot n x y) :
    |rv (pdot n x y) - dot n (fun j => rv (x j)) fun j => rv (y j)| ≤ 1.51 / 2 ^ 61 := by
  have k := (abs_sum_le_sum_abs _ _).trans <| sum_le_sum fun j (_ : j ∈ range n) => terms_spec (hx j) (hy j)
  --> k : |∑ i ∈ range n, (8192 * (↑(hiTerm (x i) (y i)) - 7 * 2 ^ 50) + (↑(loTerm (x i) (y i)) - 2 ^ 51) / 4096 - 2 ^ 61 * (rv (x i) * rv (y i)))| ≤ ∑ i ∈ range n, 1.02 / 4096
  simp only [sum_sub_distrib, sum_add_distrib, ← mul_sum, ← sum_div, sum_const, card_range, nsmul_eq_mul, ← Nat.cast_sum] at k
  --> k : |8192 * (↑(∑ x_1 ∈ range n, hiTerm (x x_1) (y x_1)) - 7 * (↑n * 2 ^ 50)) + (↑(∑ x_1 ∈ range n, loTerm (x x_1) (y x_1)) - ↑n * 2 ^ 51) / 4096 - 2 ^ 61 * ∑ i ∈ range n, rv (x i) * rv (y i)| ≤ ↑n * 1.02 / 4096
  rw [pdot, combine] at h ⊢
  --> h : 0 < if 1125899906842624 + ∑ j ∈ range n, hiTerm (x j) (y j) - 7881299347898368 * n = 0 ∨ 2048 < n then 0 else 8192 * (1125899906842624 + ∑ j ∈ range n, hiTerm (x j) (y j) - 7881299347898368 * n) + (∑ j ∈ range n, loTerm (x j) (y j)) / 4096 - (4611686018427387904 + 549755813888 * n)
  --> ⊢ |rv (if 1125899906842624 + ∑ j ∈ range n, hiTerm (x j) (y j) - 7881299347898368 * n = 0 ∨ 2048 < n then 0 else 8192 * (1125899906842624 + ∑ j ∈ range n, hiTerm (x j) (y j) - 7881299347898368 * n) + (∑ j ∈ range n, loTerm (x j) (y j)) / 4096 - (4611686018427387904 + 549755813888 * n)) - …| ≤ 1.51 / 2 ^ 61
  generalize ∑ j ∈ range n, hiTerm (x j) (y j) = a, ∑ j ∈ range n, loTerm (x j) (y j) = b at *
  --> a b : ℕ
  --> h : 0 < if 1125899906842624 + a - 7881299347898368 * n = 0 ∨ 2048 < n then 0 else 8192 * (1125899906842624 + a - 7881299347898368 * n) + b / 4096 - …
  --> k : |8192 * (↑a - 7 * (↑n * 2 ^ 50)) + (↑b - ↑n * 2 ^ 51) / 4096 - …| ≤ ↑n * 1.02 / 4096
  --> ⊢ |rv (if 1125899906842624 + a - 7881299347898368 * n = 0 ∨ 2048 < n then 0 else 8192 * (1125899906842624 + a - 7881299347898368 * n) + b / 4096 - …) - …| ≤ 1.51 / 2 ^ 61
  split_ifs at h ⊢ with c
  --> c : 1125899906842624 + a - 7881299347898368 * n = 0 ∨ 2048 < n;  h : 0 < 0
  --> ⊢ |rv 0 - dot n (fun j => rv (x j)) fun j => rv (y j)| ≤ 1.51 / 2 ^ 61
  · omega
  --> c : ¬(1125899906842624 + a - 7881299347898368 * n = 0 ∨ 2048 < n)
  --> h : 0 < 8192 * (1125899906842624 + a - 7881299347898368 * n) + b / 4096 - (4611686018427387904 + 549755813888 * n)
  --> ⊢ |rv (… - …) - …| ≤ 1.51 / 2 ^ 61
  have hn : (n : ℝ) ≤ 2048 := by norm_cast; /-> ⊢ n ≤ 2048 -/ omega
  have := divmod b 4096
  --> this : ↑b = ↑4096 * ↑(b / 4096) + ↑(b % 4096) ∧ 0 ≤ ↑(b % 4096) ∧ ↑(b % 4096) + 1 ≤ ↑4096
  rw [rv, Nat.cast_sub (by omega), Nat.cast_add, Nat.cast_mul, Nat.cast_sub (by omega), dot]
  --> ⊢ |(↑8192 * (↑(1125899906842624 + a) - ↑(7881299347898368 * n)) + ↑(b / 4096) - ↑…) / 2305843009213693952 - 2 - ∑ j ∈ range n, rv (x j) * rv (y j)| ≤ 1.51 / 2 ^ 61
  push_cast at this ⊢
  --> this : ↑b = 4096 * ↑(b / 4096) + ↑(b % 4096) ∧ 0 ≤ ↑(b % 4096) ∧ ↑(b % 4096) + 1 ≤ 4096
  --> ⊢ |(8192 * (1125899906842624 + ↑a - 7881299347898368 * ↑n) + ↑(b / 4096) - (4611686018427387904 + 549755813888 * ↑n)) / 2305843009213693952 - 2 - ∑ j ∈ range n, rv (x j) * rv (y j)| ≤ 1.51 / 2 ^ 61
  rw [abs_le] at k ⊢
  --> k : -(↑n * 1.02 / 4096) ≤ … ∧ 8192 * (↑a - 7 * (↑n * 2 ^ 50)) + (↑b - ↑n * 2 ^ 51) / 4096 - 2 ^ 61 * ∑ i ∈ range n, rv (x i) * rv (y i) ≤ ↑n * 1.02 / 4096
  --> ⊢ -(1.51 / 2 ^ 61) ≤ … ∧ (8192 * (1125899906842624 + ↑a - 7881299347898368 * ↑n) + ↑(b / 4096) - (4611686018427387904 + 549755813888 * ↑n)) / 2305843009213693952 - 2 - ∑ j ∈ range n, rv (x j) * rv (y j) ≤ 1.51 / 2 ^ 61
  constructor <;> linarith

end
end Lin
end

section -- Lin.Cert
/-! Every stored automaton has a Lyapunov certificate. -/

namespace Lin
open Finset Base Numerics
noncomputable section

def aut (a : ℕ) : Aut where
  r := lin_r a
  nxt s b := lin_nxt a s b.toNat
  A s b i j := rv (lin_B a s b.toNat i j)
  z s j := rv (lin_B a s 2 0 j)

/-- The weights of side 0 (x) or 1 (y). -/
def sideW (x : ℕ) (b : Bool) : ℝ := lin_w x b.toNat

theorem sq1_congr {n : ℕ} {x y : ℕ → ℕ} (h : ∀ j < n, x j = y j) : sq1 n x = sq1 n y :=
  sum_congr rfl fun j hj => by rw [h j (mem_range.1 hj)]

theorem sq2_congr {n : ℕ} {x y x' y' : ℕ → ℕ} (h : ∀ j < n, x j = x' j) (h' : ∀ j < n, y j = y' j) :
    sq2 n x y = sq2 n x' y' := sum_congr rfl fun j hj => by rw [h j (mem_range.1 hj), h' j (mem_range.1 hj)]

theorem sq1_short {n r : ℕ} {x : ℕ → ℕ} (h : n ≤ r ∧ ∀ j ≥ n, j < r → rv (x j) = 0) : sq1 r x = sq1 n x :=
  .symm <| sum_subset (range_mono h.1) fun j a b => by
    --> ⊢ sqHi (2 * max 4611686018427387904 (x j) - (4611686018427387904 + x j)) = 0
    have := h.2 j (by simpa using b) (mem_range.1 a)
    --> this : rv (x j) = 0
    rw [show x j = 4611686018427387904 by rw [rv] at this; rify; linarith]; /-> ⊢ sqHi (2 * max 4611686018427387904 4611686018427387904 - (4611686018427387904 + 4611686018427387904)) = 0 -/ simp [sqHi]

theorem dot_sq (r : ℕ) (z x : Vec) : dot r z x ^ 2 = ∑ i ∈ range r, ∑ j ∈ range r, x i * (z i * z j) * x j := by
  rw [dot, sq, sum_mul_sum]; congr! 2; /-> a✝¹ : x✝¹ ∈ range r;  a✝ : x✝ ∈ range r  ⊢ z x✝¹ * x x✝¹ * (z x✝ * x x✝) = x x✝¹ * (z x✝¹ * z x✝) * x x✝ -/ ring

theorem n2_dot (r : ℕ) (A : ℕ → Vec) (x : Vec) :
    n2 r (fun l => dot r (A l) x) = ∑ i ∈ range r, ∑ j ∈ range r, x i * (∑ l ∈ range r, A l i * A l j) * x j := by
  simp only [n2, dot_sq, mul_sum, sum_mul]
  --> ⊢ ∑ x_1 ∈ range r, ∑ i ∈ range r, ∑ j ∈ range r, x i * (A x_1 i * A x_1 j) * x j = ∑ x_1 ∈ range r, ∑ x_2 ∈ range r, ∑ i ∈ range r, x x_1 * (A i x_1 * A i x_2) * x x_2
  exact sum_comm.trans (sum_congr rfl fun _ _ => sum_comm)

theorem chol_bound {r : ℕ} {c e : ℝ} {H L : ℕ → Vec} (s : ∀ i j, H i j = H j i)
    (h : ∀ i < r, ∀ j ≤ i, |H i j + ∑ l ∈ range (j + 1), L i l * L j l - if i = j then c else 0| ≤ e) (x : Vec) :
    ∑ i ∈ range r, ∑ j ∈ range r, x i * H i j * x j ≤ (c + r * e) * n2 r x := by
  let U (l i) := if l ≤ i then L i l else 0
  have k (i j) (hi : i < r) (hj : j < r) : |H i j + ∑ l ∈ range r, U l i * U l j - if i = j then c else 0| ≤ e := by
    wlog l : j ≤ i generalizing i j
    --> this : ∀ (i j : ℕ), i < r → j < r → j ≤ i → |H i j + ∑ l ∈ range r, U l i * U l j - if i = j then c else 0| ≤ e
    --> l : ¬j ≤ i
    · simpa [s i, mul_comm, eq_comm] using this j i hj hi (by omega)
    --> l : j ≤ i
    rw [← sum_subset_zero_on_sdiff (f := fun l => L i l * L j l) (range_mono hj) (by grind) (by grind)]; /-> ⊢ |H i j + ∑ i_1 ∈ range j.succ, L i i_1 * L j i_1 - if i = j then c else 0| ≤ e -/ exact h i hi j l
  grw [sum_le_sum fun i hi => sum_le_sum (g := fun j => (if i = j then c * x i ^ 2 else 0) + e / 2 * (x i ^ 2 + x j ^ 2)
    - x i * (∑ l ∈ range r, U l i * U l j) * x j) fun j hj => ?_]
  --> ⊢ ∑ i ∈ range r, ∑ i_1 ∈ range r, ((if i = i_1 then c * x i ^ 2 else 0) + e / 2 * (x i ^ 2 + x i_1 ^ 2) - (x i * ∑ l ∈ range r, U l i * U l i_1) * x i_1) ≤ (c + ↑r * e) * n2 r x
  · simp only [sum_sub_distrib, ← n2_dot]
    --> ⊢ (∑ x_1 ∈ range r, ∑ x_2 ∈ range r, ((if x_1 = x_2 then c * x x_1 ^ 2 else 0) + e / 2 * (x x_1 ^ 2 + x x_2 ^ 2)) - n2 r fun l => dot r (U l) x) ≤ (c + ↑r * e) * n2 r x
    grw [← n2_nonneg r fun l => dot r (U l) x]
    --> ⊢ … - 0 ≤ (c + ↑r * e) * n2 r x
    simp +contextual [sum_add_distrib, ← mul_sum, n2, -mem_range]; /-> ⊢ c * ∑ i ∈ range r, x i ^ 2 + e / 2 * (↑r * ∑ i ∈ range r, x i ^ 2 + ↑r * ∑ i ∈ range r, x i ^ 2) ≤ (c + ↑r * e) * ∑ i ∈ range r, x i ^ 2 -/ linarith
  --> i : ℕ;  hi : i ∈ range r;  j : ℕ;  hj : j ∈ range r
  --> ⊢ x i * H i j * x j ≤ (if i = j then c * x i ^ 2 else 0) + e / 2 * (x i ^ 2 + x j ^ 2) - (x i * ∑ l ∈ range r, U l i * U l j) * x j
  obtain ⟨a, b⟩ := abs_le.1 (k i j (mem_range.1 hi) (mem_range.1 hj))
  --> a : -e ≤ H i j + ∑ l ∈ range r, U l i * U l j - if i = j then c else 0
  --> b : (H i j + ∑ l ∈ range r, U l i * U l j - if i = j then c else 0) ≤ e
  split_ifs at a b ⊢ with c <;> (try subst c)
  --> hj : i ∈ range r;  a : -e ≤ H i i + ∑ l ∈ range r, U l i * U l i - c
  --> b : H i i + ∑ l ∈ range r, U l i * U l i - c ≤ e
  --> ⊢ x i * H i i * x i ≤ c * x i ^ 2 + e / 2 * (x i ^ 2 + x i ^ 2) - (x i * ∑ l ∈ range r, U l i * U l i) * x i
  · linear_combination x i ^ 2 * b
  --> h : ∀ i < r, ∀ j ≤ i, |H i j + ∑ l ∈ range (j + 1), L i l * L j l - if i = j then c✝ else 0| ≤ e
  --> k : ∀ (i j : ℕ), i < r → j < r → |H i j + ∑ l ∈ range r, U l i * U l j - if i = j then c✝ else 0| ≤ e
  --> c : ¬i = j;  a : -e ≤ H i j + ∑ l ∈ range r, U l i * U l j - 0
  --> b : H i j + ∑ l ∈ range r, U l i * U l j - 0 ≤ e
  --> ⊢ x i * H i j * x j ≤ 0 + e / 2 * (x i ^ 2 + x j ^ 2) - (x i * ∑ l ∈ range r, U l i * U l j) * x j
  · linear_combination (x i - x j) ^ 2 / 4 * a + (x i + x j) ^ 2 / 4 * b

theorem dot_near {r : ℕ} {a b : Vec} {e : ℝ} (h : ∀ j < r, |a j - b j| ≤ e) (x : Vec) :
    (dot r a x - dot r b x) ^ 2 ≤ r * e ^ 2 * n2 r x := by
  rw [dot, dot, ← sum_sub_distrib]
  --> ⊢ (∑ x_1 ∈ range r, (a x_1 * x x_1 - b x_1 * x x_1)) ^ 2 ≤ ↑r * e ^ 2 * n2 r x
  exact sum_sq_le fun j hj => by grw [← sub_mul, abs_mul, h j hj]

theorem cut_spec (x : ℕ) {w : ℕ} (h : w ≤ 65536) : |w / 65536 * rv x - (lin_cut x w / 2 ^ 24 - 2)| ≤ 6e-8 := by
  obtain ⟨a, b, c⟩ := divmod x 65536
  --> a : ↑x = ↑65536 * ↑(x / 65536) + ↑(x % 65536);  b : 0 ≤ ↑(x % 65536);  c : ↑(x % 65536) + 1 ≤ ↑65536
  have := divmod (x / 65536 * w + 70368744177664 * (65536 - w)) 137438953472
  --> this : ↑(x / 65536 * w + 70368744177664 * (65536 - w)) = ↑137438953472 * ↑((x / 65536 * w + 70368744177664 * (65536 - w)) / 137438953472) + ↑((x / 65536 * w + 70368744177664 * (65536 - w)) % 137438953472) ∧ 0 ≤ ↑((x / 65536 * w + 70368744177664 * (65536 - w)) % 137438953472) ∧ ↑((x / 65536 * w + 70368744177664 * (65536 - w)) % 137438953472) + 1 ≤ ↑137438953472
  rw [lin_cut, rv, a, abs_le]
  --> ⊢ -6e-8 ≤ ↑w / 65536 * ((↑65536 * ↑(x / 65536) + ↑(x % 65536)) / 2305843009213693952 - 2) - (↑((x / 65536 * w + 70368744177664 * (65536 - w)) / 137438953472) / 2 ^ 24 - 2) ∧ ↑w / 65536 * ((↑65536 * ↑(x / 65536) + ↑(x % 65536)) / 2305843009213693952 - 2) - (↑((x / 65536 * w + 70368744177664 * (65536 - w)) / 137438953472) / 2 ^ 24 - 2) ≤ 6e-8
  push_cast [h] at this c ⊢
  --> c : ↑(x % 65536) + 1 ≤ 65536
  --> this : ↑(x / 65536) * ↑w + 70368744177664 * (65536 - ↑w) = 137438953472 * … + … ∧ … ∧ … ≤ 137438953472
  --> ⊢ -6e-8 ≤ ↑w / 65536 * ((65536 * ↑(x / 65536) + ↑(x % 65536)) / 2305843009213693952 - 2) - … ∧ ↑w / 65536 * ((65536 * ↑(x / 65536) + ↑(x % 65536)) / 2305843009213693952 - 2) - … ≤ 6e-8
  rify at h
  --> h : ↑w ≤ 65536
  constructor <;> linarith [mul_le_mul_of_nonneg_left h b, mul_nonneg b w.cast_nonneg]

def sv (x : ℕ) : ℝ := x / 2 ^ 24 - 2

theorem term_eq (x y : ℕ) : (lin_term x y : ℝ) = 2 ^ 48 * (sv (x % 67108864) * sv (y % 67108864) + 12) := by
  rw [lin_term, Nat.cast_add, Nat.cast_sub (by omega), sv, sv]; push_cast; /-> ⊢ 4503599627370496 - 33554432 * (↑(x % 67108864) + ↑(y % 67108864)) + ↑(x % 67108864) * ↑(y % 67108864) = 2 ^ 48 * ((↑(x % 67108864) / 2 ^ 24 - 2) * (↑(y % 67108864) / 2 ^ 24 - 2) + 12) -/ ring

theorem fits_spec {x u v t : ℕ} (h : t = lin_fits x u v) (p : t ≠ 0) : x = t ∧ |(u - v - 3 * 2 ^ 50 : ℝ)| ≤ 2 ^ 24 := by
  rw [lin_fits] at h
  --> h : t = if u ≤ 3377699737305088 + v ∧ 3377699703750656 + v ≤ u then x else 0
  split_ifs at h with c
  --> c : u ≤ 3377699737305088 + v ∧ 3377699703750656 + v ≤ u;  h : t = x
  exacts [⟨h.symm, abs_le.2 (by rify at c; constructor <;> linarith)⟩, absurd h p]

theorem factor_spec {r c S g} (h : ∏ e ∈ range (r * r), min (lin_chol.T r c S g e) 1 ≠ 0) (H : ℕ → Vec) (s : ∀ i j, H i j = H j i)
    (hH : ∀ i < r, ∀ j < r, H i j = (g i j - 2 ^ 25 * (S i + S j)) / 2 ^ 48 - 12) (x : Vec) :
    ∑ i ∈ range r, ∑ j ∈ range r, x i * H i j * x j ≤ (c / 2 ^ 48 + r * (1 / 2 ^ 24)) * n2 r x := by
  refine chol_bound (L := fun i l => sv (lin_chol.T r c S g (i * r + l) % 67108864)) s (fun i hi j hj => ?_) x
  --> i : ℕ;  hi : i < r;  j : ℕ;  hj : j ≤ i
  --> ⊢ |H i j + ∑ l ∈ range (j + 1), sv (lin_chol.T r c S g (i * r + l) % 67108864) * sv (lin_chol.T r c S g (j * r + l) % 67108864) - if i = j then ↑c / 2 ^ 48 else 0| ≤ 1 / 2 ^ 24
  have dm : (i * r + j) / r = i ∧ (i * r + j) % r = j := (Nat.div_mod_unique (by omega)).2 ⟨by ring, by omega⟩
  have le := Nat.mul_le_mul_right r hj
  --> le : j * r ≤ i * r
  have lt : j * r < i * r ↔ ¬i = j := by rw [Nat.mul_lt_mul_right hi.pos]; /-> ⊢ j < i ↔ ¬i = j -/ omega
  have p := prod_ne_zero_iff.1 h (i * r + j) (mem_range.2 (by nlinarith only [hi, hj]))
  --> p : min (lin_chol.T r c S g (i * r + j)) 1 ≠ 0
  have e := lin_chol.T.eq_def r c S g (i * r + j)
  simp -implicitDefEqProofs only [↓earlier, dm, if_pos hj, Nat.add_lt_add_iff_right, lt] at e
  generalize lin_chol.T r c S g = T at *
  --> T : ℕ → ℕ;  h : ∏ e ∈ range (r * r), min (T e) 1 ≠ 0;  p : min (T (i * r + j)) 1 ≠ 0
  --> ⊢ |H i j + ∑ l ∈ range (j + 1), sv (T (i * r + l) % 67108864) * sv (T (j * r + l) % 67108864) - if i = j then ↑c / 2 ^ 48 else 0| ≤ 1 / 2 ^ 24
  obtain ⟨x, k⟩ := fits_spec e (by omega)
  rw [x, sum_congr (g := fun l => lin_term (T (i * r + l)) (T (j * r + l))) rfl fun l hl => by
    --> l : ℕ;  hl : l ∈ range j
    --> ⊢ 4503599627370496 - 33554432 * ((if i * r + l < i * r + j then T (i * r + l) else 0) % 67108864 + (if j * r + l < i * r + j then T (j * r + l) else 0) % 67108864) + (if i * r + l < i * r + j then T (i * r + l) else 0) % 67108864 * ((if j * r + l < i * r + j then T (j * r + l) else 0) % 67108864) = lin_term (T (i * r + l)) (T (j * r + l))
    rw [mem_range] at hl; /-> hl : l < j -/ rw [if_pos (by omega), if_pos (by omega), lin_term],
    show ite (i = j) (T _) _ = T (j * r + j) by clear * -; split <;> simp [*]] at k
  --> k : |↑(g i j + ∑ l ∈ range j, lin_term (T (i * r + l)) (T (j * r + l)) + lin_term (T (i * r + j)) (T (j * r + j))) - ↑(33554432 * (S i + S j) + 3377699720527872 * (j + 1) + if i = j then c else 0) - 3 * 2 ^ 50| ≤ 2 ^ 24
  rw [hH i hi j (by omega), sum_range_succ]
  --> ⊢ |(↑(g i j) - 2 ^ 25 * (↑(S i) + ↑(S j))) / 2 ^ 48 - 12 + (∑ x ∈ range j, sv (T (i * r + x) % 67108864) * sv (T (j * r + x) % 67108864) + sv (T (i * r + j) % 67108864) * sv (T (j * r + j) % 67108864)) - if i = j then ↑c / 2 ^ 48 else 0| ≤ 1 / 2 ^ 24
  clear * - k
  push_cast [term_eq, ← mul_sum, sum_add_distrib, sum_const, card_range, nsmul_eq_mul, abs_le] at k ⊢
  --> ⊢ (-(1 / 2 ^ 24) ≤ …) ∧ ((↑(g i j) - 2 ^ 25 * (↑(S i) + ↑(S j))) / 2 ^ 48 - 12 + (∑ x ∈ range j, sv (T (i * r + x) % 67108864) * sv (T (j * r + x) % 67108864) + sv (T (i * r + j) % 67108864) * sv (T (j * r + j) % 67108864)) - if i = j then ↑c / 2 ^ 48 else 0) ≤ 1 / 2 ^ 24
  split_ifs at k ⊢ <;> constructor <;> linarith

variable [ok : Num.Ok] {a s b i j k : ℕ}

theorem weights {x : ℕ} (h : x < 2) : Weights (sideW x) := by
  have (b : Bool) := ok.lin_weights x h b.toNat b.toNat_lt
  --> this : ∀ (b : Bool), 48700 ≤ lin_wq x b.toNat ∧ lin_wq x b.toNat ≤ 65536
  rify at this
  --> this : ∀ (b : Bool), 48700 ≤ ↑(lin_wq x b.toNat) ∧ ↑(lin_wq x b.toNat) ≤ 65536
  exact ⟨fun b => by grw [sideW, lin_w, ← (this b).1]; norm_num, fun b => by grw [sideW, lin_w, (this b).2]; /-> b : Bool  ⊢ (65536 / 65536) ^ 2 ≤ 1 -/ norm_num⟩

instance : Weights (sideW 0) := weights two_pos
instance : Weights (sideW 1) := weights one_lt_two
instance : Weights (sideW (lin_sideOf k)) := weights (by unfold lin_sideOf; /-> ⊢ (if k < lin_nx then 0 else 1) < 2 -/ split <;> omega)

section
variable (ha : a < lin_auts) (hs : s < lin_n a)
include ha hs

theorem decode (hk : k < 2 * lin_r a + 1) (hj : j < lin_r a) {e : ℕ}
    (he : lin_off a + (s * (2 * lin_r a + 1) + k) * lin_r a + j = e) :
    lin_own (e / 1024) = a ∧ (e - lin_off a) / lin_r a / (2 * lin_r a + 1) = s ∧
      (e - lin_off a) / lin_r a % (2 * lin_r a + 1) = k ∧ (e - lin_off a) % lin_r a = j := by
  obtain ⟨-, -, -, -, c, d⟩ := ok.lin_shape a ha
  --> c : lin_off a % 1024 = 0
  --> d : ∀ i < (1023 + lin_n a * (2 * lin_r a + 1) * lin_r a) / 1024, lin_own (lin_off a / 1024 + i) = a
  have dm {x r j : ℕ} (h : j < r) : (x * r + j) / r = x ∧ (x * r + j) % r = j :=
    (Nat.div_mod_unique (by omega)).2 ⟨by ring, h⟩
  have lt {x n r j : ℕ} (h : x < n) (h : j < r) : x * r + j < n * r := by nlinarith
  have := lt (lt hs hk) hj
  --> this : (s * (2 * lin_r a + 1) + k) * lin_r a + j < lin_n a * (2 * lin_r a + 1) * lin_r a
  refine ⟨Eq.trans (by congr 1; omega) (d ((e - lin_off a) / 1024) (by omega)), ?_⟩
  --> ⊢ (e - lin_off a) / lin_r a / (2 * lin_r a + 1) = s ∧ (e - lin_off a) / lin_r a % (2 * lin_r a + 1) = k ∧ (e - lin_off a) % lin_r a = j
  simp only [← he, add_assoc, Nat.add_sub_cancel_left, dm hj, dm hk, and_self]

theorem A_eq (h : b < 2 ∧ i < lin_r a ∨ b = 2 ∧ i = 0) (j : ℕ) (hj : j < lin_r a) :
    lin_A (lin_off a + (s * (2 * lin_r a + 1) + (b * lin_r a + i)) * lin_r a + j) = lin_B a s b i j := by
  have : (b * lin_r a + i) / lin_r a = b ∧ (b * lin_r a + i) % lin_r a = i :=
    (Nat.div_mod_unique (by omega)).2 ⟨by ring, by omega⟩
  rw [lin_A]
  simp only [decode ha hs (k := b * lin_r a + i) (by rcases h with ⟨_, _⟩ | ⟨_, _⟩ <;> nlinarith) hj rfl, hs, if_true, this]

theorem S_eq (h : b < 2 ∧ i < lin_r a ∨ b = 2 ∧ i = 0) :
    lin_S a (s * (2 * lin_r a + 1) + (b * lin_r a + i)) = sq1 (lin_r a) (lin_B a s b i) ∧ Safe (lin_r a) (lin_B a s b i) := by
  have lt : s * (2 * lin_r a + 1) + (b * lin_r a + i) < lin_n a * (2 * lin_r a + 1) := by
    rcases h with ⟨_, _⟩ | ⟨_, _⟩ <;> nlinarith
  have sh := ok.lin_shape a ha
  --> sh : lin_r a ≤ 2048 ∧ lin_side a < 2 ∧ (a = 0 ∨ 0 < lin_n a) ∧ lin_n a * (2 * lin_r a + 1) ≤ lin_rows ∧ lin_off a % 1024 = 0 ∧ ∀ i < (1023 + lin_n a * (2 * lin_r a + 1) * lin_r a) / 1024, lin_own (lin_off a / 1024 + i) = a
  refine (fun e => ⟨e, .of_sq1 sh.1 (e.symm.trans_le (ok.lin_safe a ha _ (lt.trans_le sh.2.2.2.1)))⟩) (?_ : _ = _)
  --> ⊢ lin_S a (s * (2 * lin_r a + 1) + (b * lin_r a + i)) = sq1 (lin_r a) (lin_B a s b i)
  rw [← sq1_congr (A_eq ha hs h), lin_S, if_pos lt]; rfl

theorem Z_eq (hk : k < lin_r a) (hj : j < lin_r a) (x : ℕ) : letI y := lin_cut (lin_B a s 1 j k) (lin_wq (lin_side a) 1)
    (4294967296 * x + y) / 4294967296 = x ∧ (4294967296 * x + y) % 4294967296 = y := by
  have := ((S_eq ha hs (.inl ⟨one_lt_two, hj⟩)).2.entry hk).2
  --> this : lin_B a s 1 j k < 9223372036854775808
  have := Nat.mul_le_mul_left (lin_B a s 1 j k / 65536) (ok.lin_weights _ (ok.lin_shape a ha).2.1 1 one_lt_two).2
  --> this : lin_B a s 1 j k / 65536 * lin_wq (lin_side a) 1 ≤ lin_B a s 1 j k / 65536 * 65536
  exact (Nat.div_mod_unique (by omega)).2 ⟨add_comm .., by rw [lin_cut]; /-> ⊢ (lin_B a s 1 j k / 65536 * lin_wq (lin_side a) 1 + 70368744177664 * (65536 - lin_wq (lin_side a) 1)) / 137438953472 < 4294967296 -/ omega⟩

def zeta (a s b l j : ℕ) : ℝ := lin_cut (lin_B a s b l j) (lin_wq (lin_side a) b) / 2 ^ 24 - 2

theorem gram_le (x : Vec) : n2 (lin_r a) (fun l => dot (lin_r a) (zeta a s 0 l) x) + n2 (lin_r a) (fun l => dot (lin_r a) (zeta a s 1 l) x)
    + dot (lin_r a) (fun j => sv (lin_cut (lin_B a s 2 0 j) 65536)) x ^ 2 ≤ (1 - lin_mu - (lin_r a + 1) / 5000000) * n2 (lin_r a) x := by
  have p := ok.lin_psd (8 * a + s % 8) (by omega) (s / 8)
  --> p : s / 8 < (lin_n ((8 * a + s % 8) / 8) + 7 - (8 * a + s % 8) % 8) / 8 → lin_chol ((8 * a + s % 8) / 8) (8 * (s / 8) + (8 * a + s % 8) % 8) ≠ 0
  rw [show (8 * a + s % 8) / 8 = a by omega, show 8 * (s / 8) + (8 * a + s % 8) % 8 = s by omega, lin_chol] at p
  simp -implicitDefEqProofs only at p
  rw [n2_dot, n2_dot, dot_sq]
  --> ⊢ ∑ i ∈ range (lin_r a), ∑ j ∈ range (lin_r a), (x i * ∑ l ∈ range (lin_r a), zeta a s 0 l i * zeta a s 0 l j) * x j + ∑ i ∈ range (lin_r a), ∑ j ∈ range (lin_r a), (x i * ∑ l ∈ range (lin_r a), zeta a s 1 l i * zeta a s 1 l j) * x j + ∑ i ∈ range (lin_r a), ∑ j ∈ range (lin_r a), x i * (sv (lin_cut (lin_B a s 2 0 i) 65536) * …) * x j ≤ …
  simp only [← sum_add_distrib, ← add_mul, ← mul_add]
  --> ⊢ ∑ x_1 ∈ range (lin_r a), ∑ x_2 ∈ range (lin_r a), x x_1 * (∑ x ∈ range (lin_r a), (zeta a s 0 x x_1 * zeta a s 0 x x_2 + zeta a s 1 x x_1 * zeta a s 1 x x_2) + sv (lin_cut (lin_B a s 2 0 x_1) 65536) * sv (lin_cut (lin_B a s 2 0 x_2) 65536)) * x x_2 ≤ …
  refine (factor_spec (p (by omega)) _ (by simp only [mul_comm, implies_true]) (fun i hi j hj => ?_) x).trans
    (mul_le_mul_of_nonneg_right ?_ (n2_nonneg ..)) <;> clear p
  --> i : ℕ;  hi : i < lin_r a;  j : ℕ;  hj : j < lin_r a  ⊢ (long)
  · have dm {l} (h : l ∈ range (lin_r a)) (i) : (i * lin_r a + l) / lin_r a = i ∧ (i * lin_r a + l) % lin_r a = l ∧ l < lin_r a :=
      and_assoc.1 ⟨(Nat.div_mod_unique hi.pos).2 ⟨by ring, mem_range.1 h⟩, mem_range.1 h⟩
    have z {i} (hi : i < lin_r a) := Nat.mod_eq_of_lt <| show lin_cut (lin_B a s 2 0 i) 65536 < 67108864 by
      have := (S_eq ha hs (.inr ⟨rfl, rfl⟩)).2.entry hi; rw [lin_cut]; /-> this : 0 < lin_B a s 2 0 i ∧ lin_B a s 2 0 i < 9223372036854775808  ⊢ (lin_B a s 2 0 i / 65536 * 65536 + 70368744177664 * (65536 - 65536)) / 137438953472 < 67108864 -/ omega
    --> z : ∀ {i : ℕ}, i < lin_r a → lin_cut (lin_B a s 2 0 i) 65536 % 67108864 = lin_cut (lin_B a s 2 0 i) 65536
    --> ⊢ (long)
    have A {b l} (hb) (h : l ∈ range (lin_r a)) := A_eq (b := b) ha hs (.inl ⟨hb, mem_range.1 h⟩)
    --> A : ∀ {b l : ℕ}, b < 2 → l ∈ range (lin_r a) → ∀ j < lin_r a, lin_A (lin_off a + (s * (2 * lin_r a + 1) + (b * lin_r a + l)) * lin_r a + j) = lin_B a s b l j
    --> ⊢ (long)
    have Z {k l} (hk) (h : l ∈ range (lin_r a)) := Z_eq (k := k) ha hs hk (mem_range.1 h)
    --> Z : ∀ {k l : ℕ}, k < lin_r a → l ∈ range (lin_r a) → ∀ (x : ℕ), (4294967296 * x + lin_cut (lin_B a s 1 l k) (lin_wq (lin_side a) 1)) / 4294967296 = x ∧ (4294967296 * x + lin_cut (lin_B a s 1 l k) (lin_wq (lin_side a) 1)) % 4294967296 = lin_cut (lin_B a s 1 l k) (lin_wq (lin_side a) 1)
    --> ⊢ (long)
    have e (x y : ℝ) : (x / 2 ^ 24 - 2) * (y / 2 ^ 24 - 2) = x * y / 2 ^ 48 - (x + y) / 2 ^ 23 + 4 := by ring
    simp +contextual -implicitDefEqProofs only [dm, A two_pos, A one_lt_two, Z, A_eq ha hs (.inr ⟨rfl, rfl⟩), hi, hj, z, zeta, e,
      Nat.cast_add, term_eq, sum_add_distrib, sum_sub_distrib, ← sum_div]
    simp; ring
  --> ⊢ ↑(16777216 * (lin_c - 5 * (lin_r a + 1))) / 2 ^ 48 + ↑(lin_r a) * (1 / 2 ^ 24) ≤ 1 - lin_mu - (↑(lin_r a) + 1) / 5000000
  · obtain ⟨-, -, -, -, ⟨_, _⟩, -⟩ := ok.lin_basic
    --> left✝ : 20000 ≤ lin_c;  right✝ : ↑lin_c / 16777216 ≤ 1 - lin_mu
    have := (ok.lin_shape a ha).1
    --> this : lin_r a ≤ 2048
    rw [Nat.cast_mul, Nat.cast_sub (by omega)]; push_cast; /-> ⊢ 16777216 * (↑lin_c - 5 * (↑(lin_r a) + 1)) / 2 ^ 48 + ↑(lin_r a) * (1 / 2 ^ 24) ≤ … -/ linarith [(lin_r a).cast_nonneg (α := ℝ)]

end

theorem st_lt (h0 : 0 < a) (ha : a < lin_auts) (w : Word) : (aut a).st w < lin_n a := by
  have := (ok.lin_shape a ha).2.2.1.resolve_left h0.ne'
  --> this : 0 < lin_n a
  cases w; /-> ⊢ (aut a).st [] < lin_n a -/ exacts [this, Nat.mod_lt _ this]

theorem cert (h0 : 0 < a) (ha : a < lin_auts) : (aut a).Cert (sideW (lin_side a)) lin_mu := by
  obtain ⟨hr, hx, -⟩ := ok.lin_shape a ha
  --> hr : lin_r a ≤ 2048;  hx : lin_side a < 2
  obtain ⟨m0, m1, -⟩ := ok.lin_basic
  --> m0 : 1e-4 ≤ lin_mu;  m1 : lin_mu ≤ 0.1
  refine ⟨by linarith, by linarith, hr, fun w x => ?_⟩
  --> w : Word;  x : Vec
  --> ⊢ ((dot (aut a).r ((aut a).z ((aut a).st w)) x ^ 2 + sideW (lin_side a) false * n2 (aut a).r fun i => dot (aut a).r ((aut a).A ((aut a).st w) false i) x) + sideW (lin_side a) true * n2 (aut a).r fun i => dot (aut a).r ((aut a).A ((aut a).st w) true i) x) ≤ (1 - lin_mu) * n2 (aut a).r x
  have hs := st_lt h0 ha w
  --> hs : (aut a).st w < lin_n a
  generalize (aut a).st w = s at *
  --> s : ℕ;  hs : s < lin_n a
  --> ⊢ ((dot (aut a).r ((aut a).z s) x ^ 2 + sideW (lin_side a) false * n2 (aut a).r fun i => dot (aut a).r ((aut a).A s false i) x) + sideW (lin_side a) true * n2 (aut a).r fun i => dot (aut a).r ((aut a).A s true i) x) ≤ (1 - lin_mu) * n2 (aut a).r x
  have p := gram_le ha hs x
  --> p : ((n2 (lin_r a) fun l => dot (lin_r a) (zeta a s 0 l) x) + n2 (lin_r a) fun l => dot (lin_r a) (zeta a s 1 l) x) + dot (lin_r a) (fun j => sv (lin_cut (lin_B a s 2 0 j) 65536)) x ^ 2 ≤ (1 - lin_mu - (↑(lin_r a) + 1) / 5000000) * n2 (lin_r a) x
  rw [show (aut a).r = lin_r a from rfl]
  --> ⊢ ((dot (lin_r a) ((aut a).z s) x ^ 2 + sideW (lin_side a) false * n2 (lin_r a) fun i => dot (lin_r a) ((aut a).A s false i) x) + sideW (lin_side a) true * n2 (lin_r a) fun i => dot (lin_r a) ((aut a).A s true i) x) ≤ (1 - lin_mu) * n2 (lin_r a) x
  generalize lin_r a = r at *
  --> r : ℕ;  hr : r ≤ 2048
  --> p : ((n2 r fun l => dot r (zeta a s 0 l) x) + n2 r fun l => dot r (zeta a s 1 l) x) + dot r … x ^ 2 ≤ (1 - lin_mu - (↑r + 1) / 5000000) * n2 r x
  --> ⊢ ((dot r ((aut a).z s) x ^ 2 + sideW (lin_side a) false * n2 r fun i => dot r ((aut a).A s false i) x) + sideW (lin_side a) true * n2 r fun i => dot r ((aut a).A s true i) x) ≤ (1 - lin_mu) * n2 r x
  rify at hr
  --> hr : ↑r ≤ 2048
  have k (b : Bool) := n2_noisy (m := (r + 1) / 5000000) (r := r) (by positivity) (by linarith) fun l _ =>
    dot_near (r := r) (a := fun j => lin_wq (lin_side a) b.toNat / 65536 * (aut a).A s b l j) (b := zeta a s b.toNat l)
      (fun j _ => cut_spec _ (ok.lin_weights _ hx _ b.toNat_lt).2) x
  --> k : ∀ (b : Bool), (n2 r fun l => dot r (fun j => ↑(lin_wq (lin_side a) b.toNat) / 65536 * (aut a).A s b l j) x) ≤ (n2 r fun l => dot r (zeta a s b.toNat l) x) / (1 - (↑r + 1) / 5000000 / 2) + ↑r * (2 / ((↑r + 1) / 5000000) * (↑r * 6e-8 ^ 2 * n2 r x))
  have z := dot_near (r := r) (a := (aut a).z s) (b := fun j => sv (lin_cut (lin_B a s 2 0 j) 65536)) (e := 6e-8)
    (fun j _ => by simpa [aut, sv] using cut_spec (lin_B a s 2 0 j) le_rfl) x
  --> z : (dot r ((aut a).z s) x - dot r (fun j => sv (lin_cut (lin_B a s 2 0 j) 65536)) x) ^ 2 ≤ ↑r * 6e-8 ^ 2 * n2 r x
  grw [sq_noisy (m := (r + 1) / 5000000) (by positivity) (by linarith) _ (dot r (fun j => sv (lin_cut (lin_B a s 2 0 j) 65536)) x), z]
  --> ⊢ ((dot r (fun j => sv (lin_cut (lin_B a s 2 0 j) 65536)) x ^ 2 / (1 - (↑r + 1) / 5000000 / 2) + 2 / ((↑r + 1) / 5000000) * (↑r * 6e-8 ^ 2 * n2 r x) + …) + …) ≤ (1 - lin_mu) * n2 r x
  have e (c : ℝ) (y : Vec) : dot r (fun j => c * y j) x = c * dot r y x := by simp [dot, mul_sum, mul_assoc]
  simp only [e, n2_mul, Bool.forall_bool, Bool.toNat_false, Bool.toNat_true] at k
  --> k : ((↑(lin_wq (lin_side a) 0) / 65536) ^ 2 * n2 r fun j => dot r ((aut a).A s false j) x) ≤ (n2 r fun l => dot r (zeta a s 0 l) x) / (1 - (↑r + 1) / 5000000 / 2) + … ∧ ((↑(lin_wq (lin_side a) 1) / 65536) ^ 2 * n2 r fun j => dot r ((aut a).A s true j) x) ≤ (n2 r fun l => dot r (zeta a s 1 l) x) / (1 - (↑r + 1) / 5000000 / 2) + ↑r * (2 / ((↑r + 1) / 5000000) * (↑r * 6e-8 ^ 2 * n2 r x))
  have l : (2 * r + 1) * (2 / ((r + 1) / 5000000) * (r * 6e-8 ^ 2)) ≤ (r + 1 : ℝ) / 5000000 / 2 := by
    field_simp; /-> ⊢ 2 ^ 2 * ↑r * (2 * ↑r + 1) * 5000000 ^ 2 * 6e-8 ^ 2 ≤ (↑r + 1) ^ 2 -/ linarith [sq_nonneg (r : ℝ)]
  have t0 : 0 < (r + 1 : ℝ) / 5000000 := by positivity
  have t1 : 0 < 1 - (r + 1 : ℝ) / 5000000 / 2 := by linarith
  generalize (r + 1 : ℝ) / 5000000 = t at *
  --> t : ℝ;  p : … ≤ (1 - lin_mu - t) * n2 r x
  --> k : … ≤ … / (1 - t / 2) + ↑r * (2 / t * (↑r * 6e-8 ^ 2 * n2 r x)) ∧ … ≤ … / (1 - t / 2) + ↑r * (2 / t * (↑r * 6e-8 ^ 2 * n2 r x))
  --> l : (2 * ↑r + 1) * (2 / t * (↑r * 6e-8 ^ 2)) ≤ t / 2;  t0 : 0 < t;  t1 : 0 < 1 - t / 2
  --> ⊢ ((… / (1 - t / 2) + 2 / t * (↑r * 6e-8 ^ 2 * n2 r x) + …) + …) ≤ (1 - lin_mu) * n2 r x
  have u : (1 - lin_mu - t) / (1 - t / 2) ≤ 1 - lin_mu - t / 2 := by rw [div_le_iff₀ t1]; /-> ⊢ 1 - lin_mu - t ≤ (1 - lin_mu - t / 2) * (1 - t / 2) -/ nlinarith only [t0, m0]
  simp only [sideW, lin_w, Bool.toNat_false, Bool.toNat_true]
  --> ⊢ ((… + (↑(lin_wq (lin_side a) 0) / 65536) ^ 2 * …) + (↑(lin_wq (lin_side a) 1) / 65536) ^ 2 * …) ≤ (1 - lin_mu) * n2 r x
  linear_combination k.1 + k.2 + div_le_div_of_nonneg_right p t1.le + mul_le_mul_of_nonneg_right (add_le_add l u) (n2_nonneg r x)

end
end Lin
end

section -- Lin.Step
/-! The computed trajectory of instance `k`: the interface to the search. -/

namespace Lin
open Finset Base Numerics
noncomputable section

/-- A sum of `n` squares, four at a time and each four backwards. -/
def fours (n : ℕ) (f : ℕ → ℕ → ℕ) : ℕ := ∑ i ∈ range (n / 4),
  let d j := f (4 * (i % 4294967296)) j % 9223372036854775808
  let a j := d j / 2147483648 * (d j / 2147483648)
  let b j := d j / 2147483648 * (d j % 2147483648) / 1073741824
  a 0 + a 1 + a 2 + a 3 + (b 0 + b 1 + b 2 + b 3)

theorem fours_eq {n f} {g : ℕ → ℕ} (h : n % 4 = 0 ∧ n ≤ 2048) (e : ∀ i, ∀ j < 4, i + 3 < n → f i j % 9223372036854775808 = g (i + (3 - j))) :
    fours n f = ∑ j ∈ range n, sqHi (g j) := by
  have s (m) : ∑ j ∈ range (4 * m), sqHi (g j) = ∑ i ∈ range m, ∑ j ∈ range 4, sqHi (g (4 * i + j)) := by
    induction m with
    --> ⊢ ∑ j ∈ range (4 * 0), sqHi (g j) = ∑ i ∈ range 0, ∑ j ∈ range 4, sqHi (g (4 * i + j))
    | zero => rfl
    --> ih : ∑ j ∈ range (4 * m), sqHi (g j) = ∑ i ∈ range m, ∑ j ∈ range 4, sqHi (g (4 * i + j))
    --> ⊢ ∑ j ∈ range (4 * (m + 1)), sqHi (g j) = ∑ i ∈ range (m + 1), ∑ j ∈ range 4, sqHi (g (4 * i + j))
    | succ m ih => rw [Nat.mul_succ, sum_range_add, ih, sum_range_succ _ m]
  conv_rhs => rw [← Nat.mul_div_cancel' (Nat.dvd_of_mod_eq_zero h.1), s]
  --> ⊢ fours n f = ∑ i ∈ range (n / 4), ∑ j ∈ range 4, sqHi (g (4 * i + j))
  refine sum_congr rfl fun i hi => ?_
  --> i : ℕ;  hi : i ∈ range (n / 4)
  --> ⊢ (have d := fun j => f (4 * (i % 4294967296)) j % 9223372036854775808; have a := fun j => d j / 2147483648 * (d j / 2147483648); have b := fun j => d j / 2147483648 * (d j % 2147483648) / 1073741824; a 0 + a 1 + a 2 + a 3 + (b 0 + b 1 + b 2 + b 3)) = ∑ j ∈ range 4, sqHi (g (4 * i + j))
  have hi : 4 * i + 3 < n := by have := mem_range.1 hi; /-> this : i < n / 4 -/ omega
  simp +decide only [Nat.mod_eq_of_lt (show i < 4294967296 by omega), e, hi, sum_range_succ, sum_range_zero, sqHi, Nat.reduceSub]
  ac_rfl

def size4 (n : ℕ) (T : ℕ → ℕ) (y : ℕ) : ℕ :=
  fours n fun i j => max (4611686018427387904 + T (y + 3 + i - j)) (18446744073709551615 - (4611686018427387904 + T (y + 3 + i - j)) + 1)

def dot4 (n : ℕ) (A T : ℕ → ℕ) (x y : ℕ) : ℕ :=
  fours n fun i j => max (A (x + 3 + i - j) + T (y + 3 + i - j)) (18446744073709551615 - (A (x + 3 + i - j) + T (y + 3 + i - j)))

theorem back_eq (y i) {j} (h : j < 4) : y + 3 + i - j = y + (i + (3 - j)) := by omega

theorem dot4_eq {n} (h : n % 4 = 0 ∧ n ≤ 2048) (A T x y) : dot4 n A T x y = sq2 n (fun i => A (x + i)) fun i => T (y + i) :=
  fours_eq h fun _ _ hj _ => by simp only [back_eq _ _ hj]

theorem size4_eq {n r y} {T x : ℕ → ℕ} (h : n % 4 = 0 ∧ n ≤ 2048) (hn : n ≤ r) (s : Safe r x) (e : ∀ i < r, T (y + i) = x i) : size4 n T y = sq1 n x := by
  refine fours_eq h fun i j hj _ => ?_
  --> i j : ℕ;  hj : j < 4;  x✝ : i + 3 < n
  --> ⊢ max (4611686018427387904 + T (y + 3 + i - j)) (18446744073709551615 - (4611686018427387904 + T (y + 3 + i - j)) + 1) % 9223372036854775808 = 2 * max 4611686018427387904 (x (i + (3 - j))) - (4611686018427387904 + x (i + (3 - j)))
  have l : i + (3 - j) < r := by omega
  have := s.entry l
  --> this : 0 < x (i + (3 - j)) ∧ x (i + (3 - j)) < 9223372036854775808
  rw [back_eq _ _ hj, e _ l]
  --> ⊢ max … (18446744073709551615 - (4611686018427387904 + x (i + (3 - j))) + 1) % 9223372036854775808 = 2 * max 4611686018427387904 (x (i + (3 - j))) - (4611686018427387904 + x (i + (3 - j)))
  omega

variable (k : ℕ)

/-- The pasted `step`, where `T` is what `T[:i]` reads. -/
def step (T : ℕ → ℕ) (p m c j : ℕ) : ℕ :=
  let a := lin_aut k
  let r := lin_r a
  let dot (n o b q : ℕ) := 4611686018427387904
    + dot4 n lin_A T (lin_off a + (T o * (2 * r + 1) + b) * r) (o + 2)
    - (lin_S a (T o * (2 * r + 1) + b) + q)
  let q := T (p + (r + 2))
  let n := lin_len a r (j - 2)
  if j = 0 then lin_nxt a (T p) c else if j = 1 then T (p + 1) + lin_shift q
  else if j < r + 2 then lin_norm (dot n p (c * r + (j - 2)) (if n = r then q else size4 n T (p + 2))) q
  else if j = r + 2 then size4 r T (m + 2) else dot r m (2 * r) (T (m + (r + 2)))

abbrev rank : ℕ := lin_r (lin_aut k)

def mantissa : Word → ℕ → ℕ
  | [] => lin_x0 k
  | c :: w => fun i => lin_norm (fdot (lin_len (lin_aut k) (rank k) i) (lin_B (lin_aut k) ((aut (lin_aut k)).st w) c.toNat i) (mantissa w))
      (sq1 (rank k) (mantissa w))

/-- Column `lin_width k - 2`. -/
def colQ (w : Word) : ℕ := sq1 (rank k) (mantissa k w)

/-- Column 1. -/
def colU : Word → ℕ
  | [] => lin_u0 k
  | _ :: w => colU w + lin_shift (colQ k w)

/-- Column `lin_width k - 1`. -/
def colV (w : Word) : ℕ := fdot (rank k) (lin_B (lin_aut k) ((aut (lin_aut k)).st w) 2 0) (mantissa k w)

def state (w : Word) (j : ℕ) : ℕ :=
  if j = 0 then (aut (lin_aut k)).st w else if j = 1 then colU k w else if j < rank k + 2 then mantissa k w (j - 2)
  else if j = rank k + 2 then colQ k w else if j = rank k + 3 then colV k w else 0

def scale (w : Word) : ℝ := 2 ^ w.length / 2 ^ colU k w

def val (w : Word) : ℝ := scale k w * rv (colV k w)

def q (w : Word) : ℝ := scale k w ^ 2 * ((1048576 + colQ k w) / 2 ^ 60)

theorem width_eq : lin_width k = rank k + 4 := rfl

theorem state_nil : state k [] = lin_start k := by
  funext j; rw [state, lin_start, colV, fdot, lin_v0, colQ, mantissa]; /-> j : ℕ  ⊢ (long) -/ rfl

variable {k} (w : Word)

theorem state_U : state k w 1 = colU k w := by simp [state]
theorem state_Q : state k w (lin_width k - 2) = colQ k w := by simp [state, width_eq]
theorem state_V : state k w (lin_width k - 1) = colV k w := by simp [state, width_eq]
theorem scale_pos : 0 < scale k w := by unfold scale; /-> ⊢ 0 < 2 ^ List.length w / 2 ^ colU k w -/ positivity
theorem q_pos : 0 < q k w := by have := scale_pos (k := k) w; rw [q]; /-> this : 0 < scale k w  ⊢ 0 < scale k w ^ 2 * ((1048576 + ↑(colQ k w)) / 2 ^ 60) -/ positivity

def gain (q : ℕ) : ℝ := (2 ^ lin_shift q : ℕ) / (2 : ℕ)

theorem gain_spec (q : ℕ) : 1 / 2 ≤ gain q ∧ (gain q = 1 / 2 ∨ gain q ^ 2 * (1048576 + q) ≤ 2 ^ 60) ∧
    1 / gain q ^ 2 ≤ (1048576 + q) / 2 ^ 58 + 1 / 64 := by
  rw [gain, lin_shift]
  split_ifs <;> first | omega | (rify at *; norm_num; (try constructor) <;> linarith)

theorem gain_le (q : ℕ) : gain q ≤ 8 := by rw [gain, lin_shift]; /-> ⊢ ↑(2 ^ ((((if q ≤ 18014398508433408 then 1 else 0) + if q ≤ 72057594036879360 then 1 else 0) + if q ≤ 288230376150663168 then 1 else 0) + if q ≤ 1152921504605798400 then 1 else 0)) / ↑2 ≤ 8 -/ split_ifs <;> norm_num

theorem norm_eq (x q : ℕ) : lin_norm x q = muldiv x (2 ^ lin_shift q) 2 := by
  have : lin_shift q < 5 := by rw [lin_shift]; /-> ⊢ ((((if q ≤ 18014398508433408 then 1 else 0) + if q ≤ 72057594036879360 then 1 else 0) + if q ≤ 288230376150663168 then 1 else 0) + if q ≤ 1152921504605798400 then 1 else 0) < 5 -/ split_ifs <;> omega
  have e : ∀ e < 5, (if e = 0 then 1 else if e = 1 then 2 else if e = 2 then 4 else if e = 3 then 8 else 16) = 2 ^ e := by decide
  rw [← mul2_eq, mul2, lin_norm, e _ this]

theorem scale_cons (c : Bool) : scale k (c :: w) = scale k w / gain (colQ k w) := by
  simp [scale, colU, gain, pow_add]; /-> ⊢ 2 ^ List.length w * 2 / (2 ^ colU k w * 2 ^ lin_shift (colQ k w)) = 2 ^ List.length w / 2 ^ colU k w / (2 ^ lin_shift (colQ k w) / 2) -/ field_simp

variable [ok : Num.Ok] (k)

theorem aut_mem (hk : k < lin_count) : 0 < lin_aut k ∧ lin_aut k < lin_auts := by
  have := ok.lin_pair k hk; have := ok.lin_basic; /-> this : 1e-4 ≤ lin_mu ∧ lin_mu ≤ 0.1 ∧ 2 < lin_bases ∧ lin_bases ≤ lin_auts ∧ (20000 ≤ lin_c ∧ ↑lin_c / 16777216 ≤ 1 - lin_mu) ∧ 0 < lin_nx ∧ 0 < lin_ny -/ omega

theorem inst_cert (hk : k < lin_count) : (aut (lin_aut k)).Cert (sideW (lin_sideOf k)) lin_mu := by
  simpa only [ok.lin_pair k hk] using cert (aut_mem k hk).1 (aut_mem k hk).2

variable {k} (hk : k < lin_count)
include hk

theorem row_S {b i : ℕ} (h : b < 2 ∧ i < rank k ∨ b = 2 ∧ i = 0) :
    type_of% (S_eq (aut_mem k hk).2 (st_lt (aut_mem k hk).1 (aut_mem k hk).2 w) h) :=
  S_eq (aut_mem k hk).2 (st_lt (aut_mem k hk).1 (aut_mem k hk).2 w) h

theorem row_len (s i : ℕ) (b : Bool) : letI n := lin_len (lin_aut k) (rank k) i
    n ≤ rank k ∧ ∀ j ≥ n, j < rank k → rv (lin_B (lin_aut k) s b.toNat i j) = 0 := by
  obtain ⟨hb, -, -, -, -, hr, -⟩ := ok.lin_pair k hk
  --> hb : lin_bases ≤ lin_aut k
  --> hr : lin_r (lin_aut k) = lin_r (lin_fi (lin_aut k)) + lin_r (lin_co (lin_aut k))
  have z (m d) : lin_mul 4611686018427387904 m d = 4611686018427387904 := by simp [lin_mul, lin_muldiv]
  simp only [lin_len, rank]; split; /-> h✝ : lin_r (lin_aut k) < 32 ∨ lin_r (lin_fi (lin_aut k)) ≤ i  ⊢ lin_r (lin_aut k) ≤ lin_r (lin_aut k) ∧ ∀ j ≥ lin_r (lin_aut k), j < lin_r (lin_aut k) → … -/ exact ⟨le_rfl, by omega⟩
  --> h✝ : ¬(lin_r (lin_aut k) < 32 ∨ lin_r (lin_fi (lin_aut k)) ≤ i)
  --> ⊢ lin_r (lin_fi (lin_aut k)) ≤ lin_r (lin_aut k) ∧ ∀ j ≥ lin_r (lin_fi (lin_aut k)), j < lin_r (lin_aut k) → …
  refine ⟨by omega, fun j hj _ => ?_⟩
  --> j : ℕ;  hj : j ≥ lin_r (lin_fi (lin_aut k));  x✝ : j < lin_r (lin_aut k)
  simp only [lin_B, lin_P, if_neg hb.not_gt, if_neg hj.not_gt, b.toNat_lt, show i < lin_r (lin_fi (lin_aut k)) by omega, and_self, if_true, z]
  --> ⊢ rv 4611686018427387904 = 0
  norm_num [rv]

theorem rank_four : rank k % 4 = 0 ∧ rank k ≤ 2048 := ⟨ok.lin_fours _ (aut_mem k hk).2, (inst_cert k hk).rank⟩

theorem len_four (i : ℕ) : lin_len (lin_aut k) (rank k) i % 4 = 0 := by
  obtain ⟨a, b, -, -, c, -⟩ := ok.lin_pair k hk
  --> a : lin_bases ≤ lin_aut k;  b : lin_aut k < lin_auts;  c : lin_fi (lin_aut k) < lin_bases
  simp only [lin_len]; split; /-> h✝ : rank k < 32 ∨ lin_r (lin_fi (lin_aut k)) ≤ i  ⊢ rank k % 4 = 0 -/ exacts [(rank_four hk).1, ok.lin_fours _ ((c.trans_le a).trans b)]

variable {w} in
theorem step_of_safe {T : ℕ → ℕ} {p m j : ℕ} {c : Bool} (s : ∀ w, Safe (rank k) (mantissa k w)) (hp : ∀ i < lin_width k, T (p + i) = state k w i)
    (hm : ∀ i < j, T (m + i) = state k (c :: w) i) (hj : j < lin_width k) : step k T p m c.toNat j = state k (c :: w) j := by
  have rd {o w n} (h : ∀ i < n, T (o + i) = state k w i) (hn : rank k + 2 ≤ n) (i) (hi : i < rank k) :
    T (o + 2 + i) = mantissa k w i := by rw [add_assoc, add_comm 2, h _ (by omega)]; /-> ⊢ state k w (i + 2) = mantissa k w i -/ simp [state, hi]
  have key {o w n b i l} (h : ∀ i < n, T (o + i) = state k w i) (hn : rank k + 2 < n) (r : b < 2 ∧ i < rank k ∨ b = 2 ∧ i = 0)
      (hl : l ≤ rank k ∧ ∀ j ≥ l, j < rank k → rv (lin_B (lin_aut k) ((aut (lin_aut k)).st w) b i j) = 0) (f : l % 4 = 0) :
      4611686018427387904 + dot4 l lin_A T (lin_off (lin_aut k) + (T o * (2 * rank k + 1) + (b * rank k + i)) * rank k) (o + 2)
        - (lin_S (lin_aut k) (T o * (2 * rank k + 1) + (b * rank k + i)) + if l = rank k then T (o + (rank k + 2)) else size4 l T (o + 2))
        = fdot l (lin_B (lin_aut k) ((aut (lin_aut k)).st w) b i) (mantissa k w) := by
    have f := And.intro f (hl.1.trans (rank_four hk).2)
    --> f : l % 4 = 0 ∧ l ≤ 2048
    rw [show T o = (aut (lin_aut k)).st w from h 0 (by omega), (row_S w hk r).1, h _ hn, fdot, sq1_short hl,
      size4_eq f hl.1 (s w) (rd h hn.le), dot4_eq f, sq2_congr
      (fun j hj => A_eq (aut_mem k hk).2 (st_lt (aut_mem k hk).1 (aut_mem k hk).2 w) r j (hj.trans_le hl.1)) fun j hj => rd h hn.le j (by omega),
      ite_eq_right_iff.2 (by simp +contextual [state, colQ])]
  rw [width_eq] at hp hj
  --> hp : ∀ i < rank k + 4, T (p + i) = state k w i;  hj : j < rank k + 4
  have e : T (p + (rank k + 2)) = colQ k w := by simp [hp, state]
  rw [step, state]
  simp only [rank] at *
  --> s : ∀ (w : Word), Safe (lin_r (lin_aut k)) (mantissa k w)
  --> hp : ∀ i < lin_r (lin_aut k) + 4, T (p + i) = state k w i;  hj : j < lin_r (lin_aut k) + 4
  --> rd : ∀ {o : ℕ} {w : Word} {n : ℕ}, (∀ i < n, T (o + i) = state k w i) → lin_r (lin_aut k) + 2 ≤ n → ∀ i < lin_r (lin_aut k), T (o + 2 + i) = mantissa k w i
  --> e : T (p + (lin_r (lin_aut k) + 2)) = colQ k w  ⊢ (long)
  refine ite_congr rfl ?_ fun _ => ite_congr rfl ?_ fun _ => ite_congr rfl ?_ fun _ => ite_congr rfl ?_ ?_ <;> intro
  --> a✝ : j = 0  ⊢ lin_nxt (lin_aut k) (T p) c.toNat = (aut (lin_aut k)).st (c :: w)
  · rw [show T p = (aut (lin_aut k)).st w from hp 0 (by omega)]; /-> ⊢ lin_nxt (lin_aut k) ((aut (lin_aut k)).st w) c.toNat = (aut (lin_aut k)).st (c :: w) -/ rfl
  --> x✝ : ¬j = 0;  a✝ : j = 1  ⊢ T (p + 1) + lin_shift (T (p + (lin_r (lin_aut k) + 2))) = colU k (c :: w)
  · rw [e, hp 1 (by omega), state_U, colU]
  --> x✝¹ : ¬j = 0;  x✝ : ¬j = 1;  a✝ : j < lin_r (lin_aut k) + 2  ⊢ (long)
  · rw [key (l := lin_len (lin_aut k) (lin_r (lin_aut k)) (j - 2)) hp (by omega) (.inl ⟨c.toNat_lt, by omega⟩) (row_len hk ..) (len_four hk _), e, mantissa, colQ]
  --> x✝² : ¬j = 0;  x✝¹ : ¬j = 1;  x✝ : ¬j < lin_r (lin_aut k) + 2;  a✝ : j = lin_r (lin_aut k) + 2
  --> ⊢ size4 (lin_r (lin_aut k)) T (m + 2) = colQ k (c :: w)
  · exact size4_eq (rank_four hk) le_rfl (s _) (rd hm (by omega))
  --> x✝² : ¬j = 0;  x✝¹ : ¬j = 1;  x✝ : ¬j < lin_r (lin_aut k) + 2;  a✝ : ¬j = lin_r (lin_aut k) + 2
  --> ⊢ 4611686018427387904 + dot4 (lin_r (lin_aut k)) lin_A T (lin_off (lin_aut k) + (T m * (2 * lin_r (lin_aut k) + 1) + 2 * lin_r (lin_aut k)) * lin_r (lin_aut k)) (m + 2) - (lin_S (lin_aut k) (T m * (2 * lin_r (lin_aut k) + 1) + 2 * lin_r (lin_aut k)) + T (m + (lin_r (lin_aut k) + 2))) = if j = lin_r (lin_aut k) + 3 then colV k (c :: w) else 0
  · rw [colV, ← key hm (by omega) (.inr ⟨rfl, rfl⟩) ⟨le_rfl, by omega⟩ (rank_four hk).1, add_zero, if_pos rfl, if_pos (by omega)]

omit ok hk in
theorem entry_err {r l : ℕ} {a x : ℕ → ℕ} (hl : l ≤ r ∧ ∀ j ≥ l, j < r → rv (a j) = 0) (hr : 0 < r) (hr' : r ≤ 2048) (ha : Safe r a) (hx : Safe r x) :
    n2 r (fun j => gain (sq1 r x) * rv (x j)) ≤ 1 ∧
    |rv (lin_norm (fdot l a x) (sq1 r x)) - gain (sq1 r x) * dot r (fun j => rv (a j)) fun j => rv (x j)|
      ≤ gain (sq1 r x) * (12 * r / 2 ^ 61) := by
  obtain ⟨g1, g2, -⟩ := gain_spec (sq1 r x)
  --> g1 : 1 / 2 ≤ gain (sq1 r x)
  --> g2 : gain (sq1 r x) = 1 / 2 ∨ gain (sq1 r x) ^ 2 * (1048576 + ↑(sq1 r x)) ≤ 2 ^ 60
  have g3 := gain_le (sq1 r x)
  --> g3 : gain (sq1 r x) ≤ 8
  have hr : (1 : ℝ) ≤ r := mod_cast hr
  rify at hr'
  --> hr' : ↑r ≤ 2048
  have n : n2 r (fun j => gain (sq1 r x) * rv (x j)) ≤ 1 := by
    rw [n2_mul]
    --> ⊢ (gain (sq1 r x) ^ 2 * n2 r fun j => rv (x j)) ≤ 1
    rcases g2 with g | g
    --> g : gain (sq1 r x) = 1 / 2
    · rw [g]; /-> ⊢ ((1 / 2) ^ 2 * n2 r fun j => rv (x j)) ≤ 1 -/ linarith [show n2 _ _ ≤ _ from hx]
    --> g : gain (sq1 r x) ^ 2 * (1048576 + ↑(sq1 r x)) ≤ 2 ^ 60
    · linear_combination (g + gain (sq1 r x) ^ 2 * ((sq1_spec r x).2 + 2 * hr') + 1044480 * sq_nonneg (gain (sq1 r x))) / 2 ^ 60
  have d := (abs_le_of_sq_le_sq' (b := 1.5) ((dot_sq_le r _ _).trans
    ((mul_le_mul ha n (n2_nonneg ..) (by norm_num)).trans (by norm_num))) (by norm_num)).1
  --> d : -1.5 ≤ dot r (fun j => rv (a j)) fun j => gain (sq1 r x) * rv (x j)
  have f := mul_le_mul_of_nonneg_left (fdot_short hl ha hx) (abs_nonneg (gain (sq1 r x)))
  --> f : |gain (sq1 r x)| * |rv (fdot l a x) - dot r (fun j => rv (a j)) fun j => rv (x j)| ≤ |gain (sq1 r x)| * (10 * ↑r / 2 ^ 61)
  rw [← abs_mul, abs_le, abs_of_pos (by linarith)] at f
  --> f : -(gain (sq1 r x) * (10 * ↑r / 2 ^ 61)) ≤ gain (sq1 r x) * (rv (fdot l a x) - …) ∧ gain (sq1 r x) * (rv (fdot l a x) - dot r (fun j => rv (a j)) fun j => rv (x j)) ≤ gain (sq1 r x) * (10 * ↑r / 2 ^ 61)
  rw [dot_mul] at d
  --> d : -1.5 ≤ gain (sq1 r x) * dot r (fun j => rv (a j)) fun j => rv (x j)
  have m := muldiv_spec (x := fdot l a x) (m := 2 ^ lin_shift (sq1 r x)) two_pos
  --> m : 0 < muldiv (fdot l a x) (2 ^ lin_shift (sq1 r x)) 2 ∨ -2 ≤ ↑(2 ^ lin_shift (sq1 r x)) / ↑2 * rv (fdot l a x) → |rv (muldiv (fdot l a x) (2 ^ lin_shift (sq1 r x)) 2) - ↑(2 ^ lin_shift (sq1 r x)) / ↑2 * rv (fdot l a x)| ≤ 1 / 2 ^ 61
  rw [← gain, ← norm_eq, abs_le] at m
  --> m : 0 < lin_norm (fdot l a x) (sq1 r x) ∨ -2 ≤ gain (sq1 r x) * rv (fdot l a x) → -(1 / 2 ^ 61) ≤ rv (lin_norm (fdot l a x) (sq1 r x)) - gain (sq1 r x) * rv (fdot l a x) ∧ rv (lin_norm (fdot l a x) (sq1 r x)) - gain (sq1 r x) * rv (fdot l a x) ≤ 1 / 2 ^ 61
  have := m (.inr (by nlinarith only [f.1, d, g3, hr, hr']))
  --> this : -(1 / 2 ^ 61) ≤ rv (lin_norm (fdot l a x) (sq1 r x)) - gain (sq1 r x) * rv (fdot l a x) ∧ rv (lin_norm (fdot l a x) (sq1 r x)) - gain (sq1 r x) * rv (fdot l a x) ≤ 1 / 2 ^ 61
  exact ⟨n, abs_le.2 (by constructor <;> linarith [mul_le_mul_of_nonneg_right g1 r.cast_nonneg])⟩

theorem mantissa_safe : Safe (rank k) (mantissa k w) := by
  have c := inst_cert k hk
  --> c : (aut (lin_aut k)).Cert (sideW (lin_sideOf k)) lin_mu
  have hr : rank k ≤ 2048 := c.rank
  induction w with
  --> ⊢ Safe (rank k) (mantissa k [])
  | nil => exact .of_sq1 hr (show lin_s0 k ≤ _ by simp only [ok.lin_pair k hk])
  | cons b w ih =>
    --> b : Bool;  w : List Bool;  ih : Safe (rank k) (mantissa k w)  ⊢ Safe (rank k) (mantissa k (b :: w))
    rcases (rank k).eq_zero_or_pos with r0 | r0
    --> r0 : rank k = 0
    · norm_num [Safe, r0, n2]
    --> r0 : rank k > 0
    have e (i) (hi : i < rank k) := entry_err (row_len hk ..) r0 hr (row_S w hk (.inl ⟨b.toNat_lt, hi⟩)).2 ih
    refine (n2_noisy (m := 0.01) (e := 1e-6 ^ 2) (y := fun i => dot (rank k) ((aut (lin_aut k)).A ((aut (lin_aut k)).st w) b i)
      fun j => gain (colQ k w) * rv (mantissa k w j)) (by norm_num) (by norm_num) fun i hi => ?_).trans ?_
    --> i : ℕ;  hi : i < rank k
    --> ⊢ (rv (mantissa k (b :: w) i) - dot (rank k) ((aut (lin_aut k)).A ((aut (lin_aut k)).st w) b i) fun j => gain (colQ k w) * rv (mantissa k w j)) ^ 2 ≤ 1e-6 ^ 2
    · rw [← sq_abs, dot_mul]; gcongr
      --> ⊢ |rv (mantissa k (b :: w) i) - gain (colQ k w) * dot (rank k) … fun j => rv (mantissa k w j)| ≤ 1e-6
      exact (e i hi).2.trans (by grw [gain_le, hr]; /-> ⊢ 8 * (12 * ↑2048 / 2 ^ 61) ≤ 1e-6 -/ norm_num)
    --> ⊢ (n2 (rank k) fun i => dot (rank k) ((aut (lin_aut k)).A ((aut (lin_aut k)).st w) b i) fun j => gain (colQ k w) * rv (mantissa k w j)) / (1 - 1e-2 / 2) + ↑(rank k) * (2 / 1e-2 * 1e-6 ^ 2) ≤ 1.9
    · have := (c.row w b _).trans (e 0 r0).1
      --> this : (0.55 * n2 (aut (lin_aut k)).r fun i => dot (aut (lin_aut k)).r ((aut (lin_aut k)).A ((aut (lin_aut k)).st w) b i) fun j => gain (sq1 (rank k) (mantissa k w)) * rv (mantissa k w j)) ≤ 1
      change 0.55 * n2 (rank k) (fun i => dot (rank k) _ fun j => gain (colQ k w) * _) ≤ 1 at this
      --> this : (0.55 * n2 (rank k) fun i => dot (rank k) … fun j => gain (colQ k w) * rv (mantissa k w j)) ≤ 1
      rify at hr; norm_num; /-> hr : ↑(rank k) ≤ 2048  ⊢ … / (199 / 200) + ↑(rank k) * (1 / 5000000000) ≤ 19 / 10 -/ linarith

variable {w} in
theorem step_eq {T : ℕ → ℕ} {p m j : ℕ} {c : Bool} (hp : ∀ i < lin_width k, T (p + i) = state k w i)
    (hm : ∀ i < j, T (m + i) = state k (c :: w) i) (hj : j < lin_width k) : step k T p m c.toNat j = state k (c :: w) j :=
  step_of_safe hk (mantissa_safe · hk) hp hm hj

theorem run_near : (aut (lin_aut k)).Near (fun w j => scale k w * rv (mantissa k w j)) (val k)
    fun w => (12 * rank k / 2 ^ 61) ^ 2 * scale k w ^ 2 where
  out w := by
    --> ⊢ (val k w - dot (aut (lin_aut k)).r ((aut (lin_aut k)).z ((aut (lin_aut k)).st w)) fun j => scale k w * rv (mantissa k w j)) ^ 2 ≤ (12 * ↑(rank k) / 2 ^ 61) ^ 2 * scale k w ^ 2
    rw [val, dot_mul, ← mul_sub, mul_pow, mul_comm, ← sq_abs]; gcongr
    --> ⊢ |rv (colV k w) - dot (aut (lin_aut k)).r … fun j => rv (mantissa k w j)| ≤ 12 * ↑(rank k) / 2 ^ 61
    exact (fdot_spec (row_S w hk (.inr ⟨rfl, rfl⟩)).2 (mantissa_safe w hk)).trans (by gcongr; /-> ⊢ 10 ≤ 12 -/ norm_num)
  row w b i hi := by
    --> ⊢ (scale k (b :: w) * rv (mantissa k (b :: w) i) - dot (aut (lin_aut k)).r ((aut (lin_aut k)).A ((aut (lin_aut k)).st w) b i) fun j => scale k w * rv (mantissa k w j)) ^ 2 ≤ (12 * ↑(rank k) / 2 ^ 61) ^ 2 * scale k w ^ 2
    have : scale k w = scale k (b :: w) * gain (colQ k w) := by
      rw [scale_cons, div_mul_cancel₀]; /-> ⊢ gain (colQ k w) ≠ 0 -/ linarith [(gain_spec (colQ k w)).1]
    rw [dot_mul, ← mul_pow, mul_comm _ (scale k w), this, mul_assoc, mul_assoc, ← mul_sub, mul_pow, mul_pow, ← sq_abs (_ - _)]
    --> ⊢ scale k (b :: w) ^ 2 * |rv (mantissa k (b :: w) i) - gain (colQ k w) * dot (aut (lin_aut k)).r … fun j => rv (mantissa k w j)| ^ 2 ≤ scale k (b :: w) ^ 2 * (gain (colQ k w) * (12 * ↑(rank k) / 2 ^ 61)) ^ 2
    gcongr
    --> ⊢ … ≤ gain (colQ k w) * (12 * ↑(rank k) / 2 ^ 61)
    exact (entry_err (row_len hk ..) hi.pos (inst_cert k hk).rank (row_S w hk (.inl ⟨b.toNat_lt, hi⟩)).2 (mantissa_safe w hk)).2

omit ok hk in
theorem scale_step (b : Bool) : scale k (b :: w) ^ 2 ≤ 4 * q k w + scale k w ^ 2 / 64 := by
  rw [scale_cons, q]; /-> ⊢ (scale k w / gain (colQ k w)) ^ 2 ≤ 4 * (scale k w ^ 2 * ((1048576 + ↑(colQ k w)) / 2 ^ 60)) + scale k w ^ 2 / 64 -/ linear_combination scale k w ^ 2 * (gain_spec (colQ k w)).2.2

theorem q_spec : q k w ≤ n2 (rank k) (fun j => scale k w * rv (mantissa k w j)) + scale k w ^ 2 / 2 ^ 40 ∧
    n2 (rank k) (fun j => scale k w * rv (mantissa k w j)) + 0.9 * scale k w ^ 2 / 2 ^ 40 ≤ q k w := by
  have hr : (rank k : ℝ) ≤ 2048 := mod_cast (inst_cert k hk).rank
  have := sq1_spec (rank k) (mantissa k w)
  --> this : (↑(sq1 (rank k) (mantissa k w)) ≤ 2 ^ 60 * n2 (rank k) fun j => rv (mantissa k w j)) ∧ (2 ^ 60 * n2 (rank k) fun j => rv (mantissa k w j)) ≤ ↑(sq1 (rank k) (mantissa k w)) + ↑(rank k) * 2
  rw [q, colQ, n2_mul]
  --> ⊢ scale k w ^ 2 * ((1048576 + ↑(sq1 (rank k) (mantissa k w))) / 2 ^ 60) ≤ (scale k w ^ 2 * n2 (rank k) fun j => rv (mantissa k w j)) + scale k w ^ 2 / 2 ^ 40 ∧ (scale k w ^ 2 * n2 (rank k) fun j => rv (mantissa k w j)) + 0.9 * scale k w ^ 2 / 2 ^ 40 ≤ scale k w ^ 2 * ((1048576 + ↑(sq1 (rank k) (mantissa k w))) / 2 ^ 60)
  constructor
  --> ⊢ scale k w ^ 2 * ((1048576 + ↑(sq1 (rank k) (mantissa k w))) / 2 ^ 60) ≤ (scale k w ^ 2 * n2 (rank k) fun j => rv (mantissa k w j)) + scale k w ^ 2 / 2 ^ 40
  · linear_combination scale k w ^ 2 * this.1 / 2 ^ 60
  --> ⊢ (scale k w ^ 2 * n2 (rank k) fun j => rv (mantissa k w j)) + 0.9 * scale k w ^ 2 / 2 ^ 40 ≤ scale k w ^ 2 * ((1048576 + ↑(sq1 (rank k) (mantissa k w))) / 2 ^ 60)
  · linear_combination scale k w ^ 2 * (this.2 + 2 * hr) / 2 ^ 60 + (0.1 - 1 / 256) / 2 ^ 40 * sq_nonneg (scale k w)

theorem q_margin : val k w ^ 2 + lin_mu / 2.01 * q k w + lin_W k 0 * q k (false :: w) + lin_W k 1 * q k (true :: w) ≤ q k w := by
  have c := inst_cert k hk
  --> c : (aut (lin_aut k)).Cert (sideW (lin_sideOf k)) lin_mu
  have hW : Weights (sideW (lin_sideOf k)) := inferInstance
  have h := (run_near hk).step c w
  have hr := c.rank
  --> hr : (aut (lin_aut k)).r ≤ 2048
  rw [show (aut (lin_aut k)).r = rank k from rfl] at h hr
  --> hr : rank k ≤ 2048
  have a (b) := mul_le_mul_of_nonneg_left (q_spec (b :: w) hk).1 (hW.pos b).le
  --> a : ∀ (b : Bool), sideW (lin_sideOf k) b * q k (b :: w) ≤ sideW (lin_sideOf k) b * ((n2 (rank k) fun j => scale k (b :: w) * rv (mantissa k (b :: w) j)) + scale k (b :: w) ^ 2 / 2 ^ 40)
  have b (b) := (mul_le_of_le_one_left (sq_nonneg _) (hW.hi b)).trans (scale_step (k := k) w b)
  --> b : ∀ (b : Bool), sideW (lin_sideOf k) b * scale k (b :: w) ^ 2 ≤ 4 * q k w + scale k w ^ 2 / 64
  have d : 2 / lin_mu * (2 * rank k + 1) * (12 * rank k / 2 ^ 61) ^ 2 ≤ 1e-14 := by grw [← c.lo, hr, hr]; /-> ⊢ 2 / 1e-4 * (2 * ↑2048 + 1) * (12 * ↑2048 / 2 ^ 61) ^ 2 ≤ 1e-14 -/ norm_num
  have s := sq_nonneg (scale k w)
  --> s : 0 ≤ scale k w ^ 2
  have p := (q_pos (k := k) w).le
  --> p : 0 ≤ q k w
  change _ + sideW _ false * _ + sideW _ true * _ ≤ _
  --> ⊢ val k w ^ 2 + lin_mu / 2.01 * q k w + sideW (lin_sideOf k) false * q k (false :: w) + sideW (lin_sideOf k) true * q k (true :: w) ≤ q k w
  linarith [a false, a true, b false, b true, mul_le_mul_of_nonneg_right d s, mul_le_mul_of_nonneg_right c.hi s,
    mul_le_mul_of_nonneg_right c.lo p, mul_le_mul_of_nonneg_left (q_spec w hk).2 (show 0 ≤ 1 - lin_mu / 2 by linarith [c.hi]),
    show lin_mu / 2.01 * q k w = 100 / 201 * (lin_mu * q k w) by ring]

theorem q_step : val k w ^ 2 + lin_W k 0 * q k (false :: w) + lin_W k 1 * q k (true :: w) ≤ q k w := by
  have := (inst_cert k hk).pos
  --> this : 0 < lin_mu
  linear_combination q_margin w hk + lin_mu / 2.01 * (q_pos (k := k) w).le

theorem val_small : Small (sideW (lin_sideOf k)) (fun u => val k (u ++ w)) √(q k w) :=
  ((Bdd.zero.of_step (fun u => q k (u ++ w)) (fun _ => (q_pos _).le) fun _ => (q_step _ hk).trans (add_zero _).ge).mono
    (fun _ => le_rfl) (add_zero _).le).small

theorem run_small : Small (sideW (lin_sideOf k)) (fun w => val k w - (aut (lin_aut k)).val (fun j => scale k [] * rv (lin_x0 k j)) w)
    √(2 / lin_mu * (2 * rank k + 1) * ((12 * rank k / 2 ^ 61) ^ 2 * (2 * scale k [] ^ 2 + 17 / lin_mu * q k []))) := by
  have c := inst_cert k hk
  --> c : (aut (lin_aut k)).Cert (sideW (lin_sideOf k)) lin_mu
  have hW : Weights (sideW (lin_sideOf k)) := inferInstance
  have := c.pos
  --> this : 0 < lin_mu
  have a : Bdd (sideW (lin_sideOf k)) (fun w => lin_mu / 2.01 * q k w) (q k [] + 0) :=
    Bdd.zero.of_step _ (fun w => (q_pos w).le) fun w => by
      --> w : Word
      --> ⊢ lin_mu / 2.01 * q k w + sideW (lin_sideOf k) false * q k (false :: w) + sideW (lin_sideOf k) true * q k (true :: w) ≤ q k w + 0
      change _ + lin_W k 0 * _ + lin_W k 1 * _ ≤ _
      --> ⊢ lin_mu / 2.01 * q k w + lin_W k 0 * q k (false :: w) + lin_W k 1 * q k (true :: w) ≤ q k w + 0
      linarith [q_margin w hk, sq_nonneg (val k w)]
  have b := (a.mul (17 / lin_mu)).of_step (f := fun w => scale k w ^ 2) (fun w => 1.04 * scale k w ^ 2) (fun w => by positivity)
    fun w => by
      --> w : Word
      --> ⊢ scale k w ^ 2 + sideW (lin_sideOf k) false * (1.04 * scale k (false :: w) ^ 2) + sideW (lin_sideOf k) true * (1.04 * scale k (true :: w) ^ 2) ≤ 1.04 * scale k w ^ 2 + 17 / lin_mu * (lin_mu / 2.01 * q k w)
      have b (b) := (mul_le_of_le_one_left (sq_nonneg _) (hW.hi b)).trans (scale_step (k := k) w b)
      --> b : ∀ (b : Bool), sideW (lin_sideOf k) b * scale k (b :: w) ^ 2 ≤ 4 * q k w + scale k w ^ 2 / 64
      field_simp
      --> ⊢ (scale k w ^ 2 + sideW (lin_sideOf k) false * 1.04 * scale k (false :: w) ^ 2 + 1.04 * sideW (lin_sideOf k) true * scale k (true :: w) ^ 2) * 2.01 ≤ scale k w ^ 2 * 1.04 * 2.01 + 17 * q k w
      linarith [b false, b true, sq_nonneg (scale k w), q_pos (k := k) w]
  --> b : Bdd (sideW (lin_sideOf k)) (fun w => scale k w ^ 2) (1.04 * scale k [] ^ 2 + 17 / lin_mu * (q k [] + 0))
  refine (((run_near hk).bdd c (b.mul _) (e := 0) (by simp [mantissa])).mono (fun _ => le_rfl) ?_).small
  --> ⊢ ↑(aut (lin_aut k)).r * 0 ^ 2 + 2 / lin_mu * (2 * ↑(aut (lin_aut k)).r + 1) * ((12 * ↑(rank k) / 2 ^ 61) ^ 2 * (1.04 * scale k [] ^ 2 + 17 / lin_mu * (q k [] + 0))) ≤ 2 / lin_mu * (2 * ↑(rank k) + 1) * …
  rw [add_zero, zero_pow two_ne_zero, mul_zero, zero_add, show (aut (lin_aut k)).r = rank k from rfl]
  --> ⊢ 2 / lin_mu * (2 * ↑(rank k) + 1) * ((12 * ↑(rank k) / 2 ^ 61) ^ 2 * (1.04 * scale k [] ^ 2 + 17 / lin_mu * q k [])) ≤ …
  gcongr; /-> ⊢ 1.04 ≤ 2 -/ norm_num

end
end Lin
end

section -- Lin.Tower
/-! The instances of a tower add up to its dense automaton. -/

namespace Lin
open Finset Base Numerics
noncomputable section

theorem Aut.Near.small {M : Aut} {W} [Weights W] {y out g x B X}
    (h : M.Near y out fun w => M.r * (8 / 2 ^ 61) ^ 2 * (n2 M.r (y w) + (g : Word → ℝ) w)) (c : M.Cert W lin_mu)
    (b : Bdd W g B) (g0 : ∀ w, 0 ≤ g w) (h0 : ∀ j < M.r, |y [] j - (x : Vec) j| ≤ 8 / 2 ^ 61) (hx : n2 M.r x ≤ X) :
    Small W (fun w => out w - M.val x w) (lin_loss M.r X B) := by
  have : n2 M.r (y []) ≤ 1.01 * X + 1e-29 := by
    have := n2_noisy (m := 0.01) (by norm_num) (by norm_num) fun j hj => sq_le_sq' (abs_le.1 (h0 j hj)).1 (abs_le.1 (h0 j hj)).2
    --> this : n2 M.r (y []) ≤ n2 M.r x / (1 - 1e-2 / 2) + ↑M.r * (2 / 1e-2 * (8 / 2 ^ 61) ^ 2)
    have r := c.rank
    --> r : M.r ≤ 2048
    rify at r; norm_num at this; /-> r : ↑M.r ≤ 2048;  this : n2 M.r (y []) ≤ n2 M.r x / (199 / 200) + ↑M.r * (25 / 10384593717069655257060992658440192) -/ linarith [n2_nonneg M.r x]
  refine ((h.bdd c ((h.energy c b g0).mul _) h0).mono (fun _ => le_rfl) ?_).small
  --> ⊢ ↑M.r * (8 / 2 ^ 61) ^ 2 + 2 / lin_mu * (2 * ↑M.r + 1) * (↑M.r * (8 / 2 ^ 61) ^ 2 * (2.1 / lin_mu * n2 M.r (y []) + 1.05 * B)) ≤ ↑M.r * (8 / 2 ^ 61) ^ 2 * (1 + 2 / lin_mu * (2 * ↑M.r + 1) * (2.1 / lin_mu * (1.01 * X + 1e-29) + 1.05 * B))
  have p := c.pos
  --> p : 0 < lin_mu
  grw [this]; /-> ⊢ ↑M.r * (8 / 2 ^ 61) ^ 2 + 2 / lin_mu * (2 * ↑M.r + 1) * (↑M.r * (8 / 2 ^ 61) ^ 2 * …) ≤ ↑M.r * (8 / 2 ^ 61) ^ 2 * (1 + 2 / lin_mu * (2 * ↑M.r + 1) * (2.1 / lin_mu * (1.01 * X + 1e-29) + 1.05 * B)) -/ linarith

def start (a t : ℕ) (j : ℕ) : ℝ := rv (lin_D (lin_xp a t + j))

/-- The exact function of automaton `a` from its `t`-th start vector. -/
def exactVal (a t : ℕ) : Word → ℝ := (aut a).val (start a t)

theorem lin_mul_spec {x m d : ℕ} (h : 0 < lin_mul x m d) (hd : 0 < d) :
    0 < x ∧ |rv (lin_mul x m d) - m / d * rv x| ≤ 1 / 2 ^ 61 := by
  rw [lin_mul] at h ⊢
  --> h : 0 < if m = d ∨ x = 0 then x else lin_muldiv x m d
  --> ⊢ 0 < x ∧ |rv (if m = d ∨ x = 0 then x else lin_muldiv x m d) - ↑m / ↑d * rv x| ≤ 1 / 2 ^ 61
  split_ifs at h ⊢ with c
  --> c : m = d ∨ x = 0;  h : 0 < x  ⊢ 0 < x ∧ |rv x - ↑m / ↑d * rv x| ≤ 1 / 2 ^ 61
  · simp [c.resolve_right h.ne', h, hd.ne']
  --> c : ¬(m = d ∨ x = 0);  h : 0 < lin_muldiv x m d
  --> ⊢ 0 < x ∧ |rv (lin_muldiv x m d) - ↑m / ↑d * rv x| ≤ 1 / 2 ^ 61
  · exact ⟨by omega, muldiv_spec hd (.inl h)⟩

/-- `x` is 0 or within `e` ulps of `y`. -/
def Approx (x : ℕ) (y e : ℝ) : Prop := 0 < x → |rv x - y| ≤ e / 2 ^ 61

theorem Approx.refl (x : ℕ) {e : ℝ} (h : 0 ≤ e := by norm_num) : Approx x (rv x) e := fun _ => by simp; /-> ⊢ 0 ≤ e / 2 ^ 61 -/ positivity

theorem Approx.sub {x y : ℕ} {u v : ℝ} (a : Approx x u 1.51) (b : Approx y v 1.51) : Approx (lin_sub x y) (u - v) 3.02 := fun h => by
  --> ⊢ |rv (lin_sub x y) - (u - v)| ≤ 3.02 / 2 ^ 61
  rw [lin_sub] at h ⊢
  --> h : 0 < if x = 0 ∨ y = 0 then 0 else 4611686018427387904 + x - y
  --> ⊢ |rv (if x = 0 ∨ y = 0 then 0 else 4611686018427387904 + x - y) - (u - v)| ≤ 3.02 / 2 ^ 61
  split_ifs at h ⊢ with c
  --> c : x = 0 ∨ y = 0;  h : 0 < 0  ⊢ |rv 0 - (u - v)| ≤ 3.02 / 2 ^ 61
  · omega
  --> c : ¬(x = 0 ∨ y = 0);  h : 0 < 4611686018427387904 + x - y
  --> ⊢ |rv (4611686018427387904 + x - y) - (u - v)| ≤ 3.02 / 2 ^ 61
  have a := a (by omega); have b := b (by omega)
  --> a : |rv x - u| ≤ 1.51 / 2 ^ 61;  b : |rv y - v| ≤ 1.51 / 2 ^ 61
  rw [rv, abs_le] at a b ⊢
  --> a : -(1.51 / 2 ^ 61) ≤ ↑x / 2305843009213693952 - 2 - u ∧ ↑x / 2305843009213693952 - 2 - u ≤ 1.51 / 2 ^ 61
  --> b : -(1.51 / 2 ^ 61) ≤ ↑y / 2305843009213693952 - 2 - v ∧ ↑y / 2305843009213693952 - 2 - v ≤ 1.51 / 2 ^ 61
  --> ⊢ -(3.02 / 2 ^ 61) ≤ ↑(4611686018427387904 + x - y) / 2305843009213693952 - 2 - (u - v) ∧ ↑(4611686018427387904 + x - y) / 2305843009213693952 - 2 - (u - v) ≤ 3.02 / 2 ^ 61
  rw [Nat.cast_sub (by omega)]; push_cast; /-> ⊢ -(3.02 / 2 ^ 61) ≤ (4611686018427387904 + ↑x - ↑y) / 2305843009213693952 - 2 - (u - v) ∧ (4611686018427387904 + ↑x - ↑y) / 2305843009213693952 - 2 - (u - v) ≤ 3.02 / 2 ^ 61 -/ constructor <;> linarith

theorem Approx.scale {x K K' : ℕ} {u e : ℝ} (a : Approx x u e) (h : 0 < lin_mul (lin_mul x 65536 K') K 65536)
    (hK : 19200 ≤ K) (hK' : 19200 ≤ K') (he : 65536 / K' * e ≤ 3.02) :
    |65536 / K' * u - rv (lin_mul (lin_mul x 65536 K') K 65536) * (65536 / K)| ≤ 8 / 2 ^ 61 := by
  obtain ⟨h, b⟩ := lin_mul_spec h (by norm_num)
  --> h : 0 < lin_mul x 65536 K'
  --> b : |rv (lin_mul (lin_mul x 65536 K') K 65536) - ↑K / ↑65536 * rv (lin_mul x 65536 K')| ≤ 1 / 2 ^ 61
  obtain ⟨h, c⟩ := lin_mul_spec h (by omega)
  --> h : 0 < x;  c : |rv (lin_mul x 65536 K') - ↑65536 / ↑K' * rv x| ≤ 1 / 2 ^ 61
  rify at hK
  --> hK : 19200 ≤ ↑K
  have : (65536 / K : ℝ) ≤ 3.5 := by grw [← hK]; /-> ⊢ 65536 / 19200 ≤ 3.5 -/ norm_num
  calc _ = |65536 / K' * (rv x - u) + (rv (lin_mul x 65536 K') - (65536 : ℕ) / K' * rv x)
      + 65536 / K * (rv (lin_mul (lin_mul x 65536 K') K 65536) - K / (65536 : ℕ) * rv (lin_mul x 65536 K'))| := by
        rw [abs_sub_comm]; congr 1; push_cast; field_simp; /-> ⊢ 65536 * (… * ↑K' - ↑K * u) = ↑K * (65536 * (rv x - u) + (↑K' * rv (lin_mul x 65536 K') - 65536 * rv x)) + ↑K' * (… * 65536 - ↑K * rv (lin_mul x 65536 K')) -/ ring
    _ ≤ _ := by
      grw [abs_add_three, abs_mul, abs_mul, a h, b, c, abs_of_nonneg (by positivity), abs_of_nonneg (by positivity)]
      --> ⊢ 65536 / ↑K' * (e / 2 ^ 61) + 1 / 2 ^ 61 + 65536 / ↑K * (1 / 2 ^ 61) ≤ 8 / 2 ^ 61
      linarith

theorem K_ge (a s j : ℕ) : 19200 ≤ lin_K a s j := by simp only [lin_K]; /-> ⊢ 19200 ≤ if j < lin_r (lin_fi a) then 19200 + lin_G (lin_k a + s * lin_r (lin_fi a) + j) else 65536 -/ split <;> omega

theorem K_eq {a s j : ℕ} (h : ¬j < lin_r (lin_fi a)) : lin_K a s j = 65536 := by rw [lin_K, if_neg h]

theorem p_col (a s b j l : ℕ) : lin_p a s b 0 + j + lin_r a * l = lin_p a s b l + j := by simp only [lin_p]; /-> ⊢ lin_src a + (s * (2 * lin_r a + 1) + (b * lin_r a + 0)) * lin_r a + j + lin_r a * l = lin_src a + (s * (2 * lin_r a + 1) + (b * lin_r a + l)) * lin_r a + j -/ ring

theorem m_row (a s i l : ℕ) : lin_m a s 0 + i + lin_r (lin_co a) * l = lin_m a s l + i := by simp only [lin_m]; /-> ⊢ lin_src a + (s * lin_r (lin_fi a) + 0) * lin_r (lin_co a) + i + lin_r (lin_co a) * l = lin_src a + (s * lin_r (lin_fi a) + l) * lin_r (lin_co a) + i -/ ring

theorem B_base {a : ℕ} (h : a < lin_bases) (s b i j) : lin_B a s b i j = lin_D (lin_p a s b i + j) := if_pos h

def join (r : ℕ) (x y : Vec) (j : ℕ) : ℝ := if j < r then x j else y (j - r)

theorem dot_join (r n : ℕ) (a b x y : Vec) : dot (r + n) (join r a b) (join r x y) = dot r a x + dot n b y := by
  rw [dot, sum_range_add]
  --> ⊢ ∑ x_1 ∈ range r, join r a b x_1 * join r x y x_1 + ∑ x_1 ∈ range n, join r a b (r + x_1) * join r x y (r + x_1) = dot r a x + dot n b y
  congr 1 <;> exact sum_congr rfl (by simp +contextual [join])

theorem dot_split (r n : ℕ) (M : ℕ → Vec) (c d x y : Vec) :
    dot (r + n) (join r (fun j => dot n c (M j) - d j) c) (join r x fun i => y i - dot r (M · i) x) = dot n c y - dot r d x := by
  rw [dot_join]
  --> ⊢ (dot r (fun j => dot n c (M j) - d j) x + dot n c …) = dot n c y - dot r d x
  simp only [dot, sub_mul, mul_sub, sum_sub_distrib, sum_mul, mul_sum, mul_assoc]
  --> ⊢ ∑ x_1 ∈ range r, ∑ x_2 ∈ range n, c x_2 * (M x_1 x_2 * x x_1) - ∑ x_1 ∈ range r, d x_1 * x x_1 + (∑ x ∈ range n, c x * y x - ∑ x_1 ∈ range n, ∑ i ∈ range r, c x_1 * (M i x_1 * x i)) = ∑ j ∈ range n, c j * y j - ∑ j ∈ range r, d j * x j
  rw [sum_comm]; /-> ⊢ ∑ y ∈ range n, ∑ x_1 ∈ range r, c y * (M x_1 y * x x_1) - ∑ x_1 ∈ range r, d x_1 * x x_1 + … = … -/ ring

theorem dot_approx (n p d q e : ℕ) :
    Approx (lin_dot n p d q e) (dot n (fun j => rv (lin_D (p + d * j))) fun j => rv (lin_D (q + e * j))) 1.51 := by
  have this (i) : lin_D i < 9223372036854775808 := by rw [lin_D]; /-> ⊢ lin_word i % 9223372036854775808 < 9223372036854775808 -/ omega
  rw [lin_dot]; simp -implicitDefEqProofs only; split_ifs with h; swap; /-> h : ¬(p + q < 4294967296 ∧ n + d + e < 65536)  ⊢ Approx 0 (dot n (fun j => rv (lin_D (p + d * j))) fun j => rv (lin_D (q + e * j))) 1.51 -/ exact nofun
  --> h : p + q < 4294967296 ∧ n + d + e < 65536  ⊢ (long)
  have k {p d j} (a : p < 4294967296) (b : n + d < 65536) (c : j ∈ range n) : p % 4294967296 + d % 65536 * (j % 65536) = p + d * j := by
    rw [mem_range] at c; /-> c : j < n -/ simp (disch := omega) only [Nat.mod_eq_of_lt]
  convert show Approx (pdot n (fun j => lin_D (p + d * j)) fun j => lin_D (q + e * j)) _ 1.51 from pdot_spec (fun _ => this _) fun _ => this _ using 1
  rw [pdot, ← show lin_end = combine by ext; /-> ⊢ lin_end x✝² x✝¹ x✝ = combine x✝² x✝¹ x✝ -/ rw [lin_end, combine]]
  refine congrArg₂ _ (sum_congr rfl fun j l => ?_) (sum_congr rfl fun j l => ?_) <;> rw [k (by omega) (by omega) l, k (by omega) (by omega) l]
  --> j : ℕ;  l : j ∈ range n
  --> ⊢ 9007199254740992 - 33554432 * (lin_D (p + d * j) / 137438953472 + lin_D (q + e * j) / 137438953472) + lin_D (p + d * j) / 137438953472 * (lin_D (q + e * j) / 137438953472) = hiTerm (lin_D (p + d * j)) (lin_D (q + e * j))
  · rw [hiTerm]
  --> j : ℕ;  l : j ∈ range n
  --> ⊢ 2251799813685248 - 8192 * (lin_D (p + d * j) % 137438953472 + lin_D (q + e * j) % 137438953472) + (lin_D (p + d * j) / 137438953472 * (lin_D (q + e * j) % 137438953472) + lin_D (p + d * j) % 137438953472 * (lin_D (q + e * j) / 137438953472) + lin_D (p + d * j) % 137438953472 / 32 * (lin_D (q + e * j) % 137438953472 / 32) / 134217728) / 4096 = loTerm (lin_D (p + d * j)) (lin_D (q + e * j))
  · rw [loTerm, Nat.sub_add_comm (by omega)]

def embed (a s j i : ℕ) : ℝ := rv (lin_D (lin_m a s j + i))

def pairRaw (a s : ℕ) (x X : Vec) : Vec := join (lin_r (lin_fi a)) x fun i => X i - dot (lin_r (lin_fi a)) (embed a s · i) x

/-- The state of pair `a`, given those of its fine and coarse parts. -/
def pairVec (a s : ℕ) (x X : Vec) (j : ℕ) : ℝ := 65536 / lin_K a s j * pairRaw a s x X j

theorem P_low {a b i : ℕ} (hf : lin_fi a < lin_bases) (hc : lin_co a < lin_bases) (h : ¬(b < 2 ∧ i < lin_r (lin_fi a))) (s j : ℕ) :
    letI f := lin_fi a
    letI C (l) := rv (lin_B (lin_co a) (lin_up a s) b (i - lin_r f) l)
    Approx (lin_P a s b i j) (join (lin_r f) (fun j => dot (lin_r (lin_co a)) C (embed a s j)
      - if b < 2 then dot (lin_r f) (embed a (lin_nxt a s b) · (i - lin_r f)) fun l => rv (lin_B f s b l j)
        else rv (lin_B f s b i j)) C j) 3.02 := by
  rw [lin_P]
  simp only [if_neg h, join, ← not_lt, ite_not, B_base hf, B_base hc]
  unfold embed
  split
  --> h✝ : j < lin_r (lin_fi a)  ⊢ (long)
  · refine .sub (by simpa only [one_mul] using dot_approx _ _ 1 _ 1) ?_
    split
    --> h✝ : b < 2
    --> ⊢ Approx (lin_dot (lin_r (lin_fi a)) (lin_m a (lin_nxt a s b) 0 + (i - lin_r (lin_fi a))) (lin_r (lin_co a)) (lin_p (lin_fi a) s b 0 + j) (lin_r (lin_fi a))) (dot (lin_r (lin_fi a)) (fun x => rv (lin_D (lin_m a (lin_nxt a s b) x + (i - lin_r (lin_fi a))))) fun l => rv (lin_D (lin_p (lin_fi a) s b l + j))) 1.51
    · simpa only [m_row, p_col] using dot_approx _ (lin_m a _ 0 + _) (lin_r (lin_co a)) (lin_p (lin_fi a) s b 0 + j) (lin_r (lin_fi a))
    --> h✝ : ¬b < 2
    --> ⊢ Approx (lin_D (lin_p (lin_fi a) s b i + j)) (rv (lin_D (lin_p (lin_fi a) s b i + j))) 1.51
    · exact .refl _
  --> h✝ : ¬j < lin_r (lin_fi a)
  --> ⊢ Approx (lin_D (lin_p (lin_co a) (lin_up a s) b (i - lin_r (lin_fi a)) + (j - lin_r (lin_fi a)))) (rv (lin_D (lin_p (lin_co a) (lin_up a s) b (i - lin_r (lin_fi a)) + (j - lin_r (lin_fi a))))) 3.02
  · exact .refl _

variable [ok : Num.Ok] {k : ℕ}

section
variable {a : ℕ} (hk : k < lin_count) (ea : lin_aut k = a) (w : Word) (x X : Vec)
include hk ea

theorem pair_st : (aut (lin_fi a)).st w = (aut a).st w ∧ (aut (lin_co a)).st w = lin_up a ((aut a).st w) := by
  obtain ⟨hb, ha, hc, -, -, -, hn, hg, -, -, -, u0, up⟩ := ok.lin_pair k hk
  --> hb : lin_bases ≤ lin_aut k;  ha : lin_aut k < lin_auts;  hc : lin_co (lin_aut k) < lin_bases
  --> hn : lin_n (lin_fi (lin_aut k)) = lin_n (lin_aut k)
  --> hg : lin_g (lin_fi (lin_aut k)) = lin_g (lin_aut k);  u0 : lin_up (lin_aut k) 0 = 0
  --> up : ∀ s < lin_n (lin_aut k), ∀ b < 2, lin_up (lin_aut k) (lin_nxt (lin_aut k) s b) = lin_nxt (lin_co (lin_aut k)) (lin_up (lin_aut k) s) b
  subst ea
  --> ⊢ (aut (lin_fi (lin_aut k))).st w = (aut (lin_aut k)).st w ∧ (aut (lin_co (lin_aut k))).st w = lin_up (lin_aut k) ((aut (lin_aut k)).st w)
  induction w with
  --> ⊢ (aut (lin_fi (lin_aut k))).st [] = (aut (lin_aut k)).st [] ∧ (aut (lin_co (lin_aut k))).st [] = lin_up (lin_aut k) ((aut (lin_aut k)).st [])
  | nil => exact ⟨rfl, u0.symm⟩
  | cons b w ih =>
    --> b : Bool;  w : List Bool
    --> ih : (aut (lin_fi (lin_aut k))).st w = (aut (lin_aut k)).st w ∧ (aut (lin_co (lin_aut k))).st w = lin_up (lin_aut k) ((aut (lin_aut k)).st w)
    --> ⊢ (aut (lin_fi (lin_aut k))).st (b :: w) = (aut (lin_aut k)).st (b :: w) ∧ (aut (lin_co (lin_aut k))).st (b :: w) = lin_up (lin_aut k) ((aut (lin_aut k)).st (b :: w))
    simp only [Aut.st, ih]
    --> ⊢ (aut (lin_fi (lin_aut k))).nxt ((aut (lin_aut k)).st w) b = (aut (lin_aut k)).nxt ((aut (lin_aut k)).st w) b ∧ (aut (lin_co (lin_aut k))).nxt (lin_up (lin_aut k) ((aut (lin_aut k)).st w)) b = lin_up (lin_aut k) ((aut (lin_aut k)).nxt ((aut (lin_aut k)).st w) b)
    exact ⟨by simp only [aut, lin_nxt, hn, hg], (up _ (st_lt (by omega) ha w) _ b.toNat_lt).symm⟩

theorem pair_key {b i K : ℕ} {e : ℝ} {P : Vec} (h : b < 2 ∧ i < lin_r a ∨ b = 2 ∧ i = 0)
    (hP : ∀ j, Approx (lin_P a ((aut a).st w) b i j) (P j) e)
    (hK : (if b < 2 then lin_K a (lin_nxt a ((aut a).st w) b) i else 65536) = K) (he : 65536 / K * e ≤ 3.02) :
    letI s := (aut a).st w
    (65536 / K * dot (lin_r (lin_fi a) + lin_r (lin_co a)) P (pairRaw a s x X)
      - dot (lin_r a) (fun j => rv (lin_B a s b i j)) (pairVec a s x X)) ^ 2
      ≤ lin_r a * (8 / 2 ^ 61) ^ 2 * (n2 (lin_r a) (pairVec a s x X) + n2 (lin_r (lin_fi a)) x) := by
  obtain ⟨hb, -, -, -, -, hr, -⟩ := ok.lin_pair k hk
  --> hb : lin_bases ≤ lin_aut k
  --> hr : lin_r (lin_aut k) = lin_r (lin_fi (lin_aut k)) + lin_r (lin_co (lin_aut k))
  have safe := (row_S w hk (by rwa [rank, ea])).2
  --> safe : Safe (lin_r (lin_aut k)) (lin_B (lin_aut k) ((aut (lin_aut k)).st w) b i)
  rw [ea] at hb hr safe
  --> hb : lin_bases ≤ a;  hr : lin_r a = lin_r (lin_fi a) + lin_r (lin_co a)
  --> safe : Safe (lin_r a) (lin_B a ((aut a).st w) b i)
  generalize (aut a).st w = s at *
  --> s : ℕ;  hP : ∀ (j : ℕ), Approx (lin_P a s b i j) (P j) e
  --> hK : (if b < 2 then lin_K a (lin_nxt a s b) i else 65536) = K;  safe : Safe (lin_r a) (lin_B a s b i)
  --> ⊢ (65536 / ↑K * dot … P (pairRaw a s x X) - dot (lin_r a) (fun j => rv (lin_B a s b i j)) (pairVec a s x X)) ^ 2 ≤ ↑(lin_r a) * (8 / 2 ^ 61) ^ 2 * (n2 (lin_r a) (pairVec a s x X) + n2 (lin_r (lin_fi a)) x)
  have : n2 (lin_r a) (pairRaw a s x X) ≤ n2 (lin_r a) (pairVec a s x X) + n2 (lin_r (lin_fi a)) x := by
    rw [hr, n2, n2, sum_range_add, sum_range_add, add_comm]
    --> ⊢ ∑ x_1 ∈ range (lin_r (lin_co a)), pairRaw a s x X (lin_r (lin_fi a) + x_1) ^ 2 + ∑ x_1 ∈ range (lin_r (lin_fi a)), pairRaw a s x X x_1 ^ 2 ≤ ∑ x_1 ∈ range (lin_r (lin_fi a)), pairVec a s x X x_1 ^ 2 + ∑ x_1 ∈ range (lin_r (lin_co a)), pairVec a s x X (lin_r (lin_fi a) + x_1) ^ 2 + n2 (lin_r (lin_fi a)) x
    refine add_le_add (le_add_of_nonneg_of_le (by positivity) ?_) (sum_le_sum (by simp +contextual [pairRaw, join]))
    --> ⊢ ∑ x_1 ∈ range (lin_r (lin_co a)), pairRaw a s x X (lin_r (lin_fi a) + x_1) ^ 2 ≤ ∑ x_1 ∈ range (lin_r (lin_co a)), pairVec a s x X (lin_r (lin_fi a) + x_1) ^ 2
    simp [pairVec, K_eq]
  grw [← this, ← hr, ← dot_near (a := fun j => 65536 / K * P j) (b := fun j => rv (lin_B a s b i j) * (65536 / lin_K a s j))]
  --> ⊢ (65536 / ↑K * dot (lin_r a) P (pairRaw a s x X) - …) ^ 2 ≤ (dot (lin_r a) (fun j => 65536 / ↑K * P j) (pairRaw a s x X) - dot (lin_r a) (fun j => rv (lin_B a s b i j) * (65536 / ↑(lin_K a s j))) (pairRaw a s x X)) ^ 2
  · simp [dot, pairVec, mul_sum, mul_assoc]
  --> ⊢ ∀ j < lin_r a, |65536 / ↑K * P j - rv (lin_B a s b i j) * (65536 / ↑(lin_K a s j))| ≤ 8 / 2 ^ 61
  intro j hj
  --> j : ℕ;  hj : j < lin_r a
  have := (safe.entry hj).1
  --> this : 0 < lin_B a s b i j
  rw [lin_B, if_neg hb.not_gt, hK] at this ⊢
  --> this : 0 < lin_mul (lin_mul (lin_P a s b i j) 65536 K) (lin_K a s j) 65536
  --> ⊢ |65536 / ↑K * P j - rv (lin_mul (lin_mul (lin_P a s b i j) 65536 K) (lin_K a s j) 65536) * (65536 / ↑(lin_K a s j))| ≤ 8 / 2 ^ 61
  exact (hP j).scale this (K_ge ..) (by subst hK; split <;> simp [K_ge]) he

theorem pair_near : letI f := aut (lin_fi a); letI c := aut (lin_co a)
    letI y (w) := pairVec a ((aut a).st w) (f.vec x w) (c.vec X w)
    (aut a).Near y (fun w => c.val X w - f.val x w)
      fun w => lin_r a * (8 / 2 ^ 61) ^ 2 * (n2 (lin_r a) (y w) + n2 (lin_r (lin_fi a)) (f.vec x w)) := by
  obtain ⟨-, -, hc, -, hf, -⟩ := ok.lin_pair k hk
  --> hc : lin_co (lin_aut k) < lin_bases;  hf : lin_fi (lin_aut k) < lin_bases
  rw [ea] at hc hf
  --> hc : lin_co a < lin_bases;  hf : lin_fi a < lin_bases
  have sq {u v d e : ℝ} (h : (v - d) ^ 2 ≤ e) (k : u = v) : (u - d) ^ 2 ≤ e := k ▸ h
  refine ⟨fun w b i hi => ?_, fun w => ?_⟩
  swap
  --> w : Word
  --> ⊢ (… - dot (aut a).r ((aut a).z ((aut a).st w)) (pairVec a ((aut a).st w) ((aut (lin_fi a)).vec x w) ((aut (lin_co a)).vec X w))) ^ 2 ≤ …
  · refine sq (pair_key hk ea w _ _ (.inr ⟨rfl, rfl⟩) (P_low hf hc (by simp) _) (if_neg (by simp)) (by norm_num)) ?_
    rw [pairRaw, dot_split]; simp only [Aut.val, pair_st hk ea]; simp [aut]
  --> w : List Bool;  b : Bool;  i : ℕ;  hi : i < (aut a).r
  --> ⊢ (pairVec a ((aut a).st (b :: w)) ((aut (lin_fi a)).vec x (b :: w)) ((aut (lin_co a)).vec X (b :: w)) i - dot (aut a).r ((aut a).A ((aut a).st w) b i) (pairVec a ((aut a).st w) ((aut (lin_fi a)).vec x w) ((aut (lin_co a)).vec X w))) ^ 2 ≤ …
  by_cases h : i < lin_r (lin_fi a)
  --> h : i < lin_r (lin_fi a)
  · refine sq (pair_key hk ea w _ _ (e := 0) (P := join (lin_r (lin_fi a)) ((aut (lin_fi a)).A ((aut a).st w) b i) 0)
      (.inl ⟨b.toNat_lt, hi⟩) (fun j _ => ?_) (if_pos b.toNat_lt) (by norm_num)) (congrArg₂ (· * ·) rfl ?_)
    swap
    --> ⊢ pairRaw a ((aut a).st (b :: w)) ((aut (lin_fi a)).vec x (b :: w)) ((aut (lin_co a)).vec X (b :: w)) i = dot (lin_r (lin_fi a) + lin_r (lin_co a)) (join (lin_r (lin_fi a)) ((aut (lin_fi a)).A ((aut a).st w) b i) 0) (pairRaw a ((aut a).st w) ((aut (lin_fi a)).vec x w) ((aut (lin_co a)).vec X w))
    · rw [pairRaw, pairRaw, dot_join, show dot _ 0 _ = 0 by simp [dot], add_zero, join, if_pos h, Aut.vec, (pair_st hk ea w).1]; /-> ⊢ (fun i => dot (aut (lin_fi a)).r … ((aut (lin_fi a)).vec x w)) i = dot (lin_r (lin_fi a)) ((aut (lin_fi a)).A ((aut a).st w) b i) ((aut (lin_fi a)).vec x w) -/ rfl
    --> j : ℕ;  x✝ : 0 < lin_P a ((aut a).st w) b.toNat i j
    --> ⊢ |rv (lin_P a ((aut a).st w) b.toNat i j) - join (lin_r (lin_fi a)) ((aut (lin_fi a)).A ((aut a).st w) b i) 0 j| ≤ 0 / 2 ^ 61
    · rw [lin_P]
      simp only [h, b.toNat_lt, and_self, if_true, join]
      --> ⊢ |rv (if j < lin_r (lin_fi a) then lin_D (lin_p (lin_fi a) ((aut a).st w) b.toNat i + j) else 4611686018427387904) - if j < lin_r (lin_fi a) then (aut (lin_fi a)).A ((aut a).st w) b i j else 0 (j - lin_r (lin_fi a))| ≤ 0 / 2 ^ 61
      split <;> norm_num [aut, B_base hf, rv]
  --> h : ¬i < lin_r (lin_fi a)
  · refine sq (pair_key hk ea w _ _ (.inl ⟨b.toNat_lt, hi⟩) (P_low hf hc (by omega) _) (if_pos b.toNat_lt)
      (by norm_num [K_eq h])) (congrArg₂ (· * ·) rfl ?_)
    rw [pairRaw, pairRaw, dot_split]
    simp only [join, if_neg h, if_pos b.toNat_lt, Aut.vec, dot, mul_sum, sum_mul, mul_assoc, pair_st hk ea]
    exact congrArg _ sum_comm

end

omit ok in
theorem scale_nil : scale k [] = 1 / 2 ^ lin_u0 k := by simp [scale, colU]

theorem pair_start (hk : k < lin_count) (j : ℕ) (hj : j < rank k) :
    |pairVec (lin_aut k) 0 (start (lin_fi (lin_aut k)) (lin_track k)) (start (lin_co (lin_aut k)) (lin_track k)) j
      - scale k [] * rv (lin_x0 k j)| ≤ 8 / 2 ^ 61 := by
  have h := ((mantissa_safe [] hk).entry hj).1
  --> h : 0 < mantissa k [] j
  rw [mantissa, lin_x0] at h
  --> h : 0 < lin_mul (lin_y0 k j) (2 ^ lin_u0 k) 1
  obtain ⟨h, e1⟩ := lin_mul_spec h one_pos
  --> h : 0 < lin_y0 k j
  --> e1 : |rv (lin_mul (lin_y0 k j) (2 ^ lin_u0 k) 1) - ↑(2 ^ lin_u0 k) / ↑1 * rv (lin_y0 k j)| ≤ 1 / 2 ^ 61
  have e4 : |scale k [] * rv (lin_x0 k j) - rv (lin_y0 k j)| ≤ 1 / 2 ^ 61 := by
    rw [← lin_x0] at e1
    --> e1 : |rv (lin_x0 k j) - ↑(2 ^ lin_u0 k) / ↑1 * rv (lin_y0 k j)| ≤ 1 / 2 ^ 61
    rw [scale_nil]
    --> ⊢ |1 / 2 ^ lin_u0 k * rv (lin_x0 k j) - rv (lin_y0 k j)| ≤ 1 / 2 ^ 61
    generalize rv (lin_x0 k j) = u, rv (lin_y0 k j) = v, lin_u0 k = n at *
    --> u v : ℝ;  n : ℕ;  h : 0 < lin_mul (lin_y0 k j) (2 ^ n) 1;  e1 : |u - ↑(2 ^ n) / ↑1 * v| ≤ 1 / 2 ^ 61
    --> ⊢ |1 / 2 ^ n * u - v| ≤ 1 / 2 ^ 61
    refine le_trans ((le_mul_of_one_le_left (abs_nonneg _) (a := |2 ^ n|) (by simp [one_le_pow₀])).trans_eq ?_) e1
    --> ⊢ |2 ^ n| * |1 / 2 ^ n * u - v| = |u - ↑(2 ^ n) / ↑1 * v|
    simp [← abs_mul, mul_sub, -abs_pow]
  rw [lin_y0, if_pos hj] at e4 h
  --> h : 0 < lin_mul (lin_Q (lin_aut k) (lin_track k) j) 65536 (lin_K (lin_aut k) 0 j)
  --> e4 : |scale k [] * rv (lin_x0 k j) - rv (lin_mul (lin_Q (lin_aut k) (lin_track k) j) 65536 (lin_K (lin_aut k) 0 j))| ≤ 1 / 2 ^ 61
  generalize lin_aut k = a, lin_track k = t at *
  --> a t : ℕ;  h : 0 < lin_mul (lin_Q a t j) 65536 (lin_K a 0 j)
  --> e4 : |scale k [] * rv (lin_x0 k j) - rv (lin_mul (lin_Q a t j) 65536 (lin_K a 0 j))| ≤ 1 / 2 ^ 61
  --> ⊢ |pairVec a 0 (start (lin_fi a) t) (start (lin_co a) t) j - scale k [] * rv (lin_x0 k j)| ≤ 8 / 2 ^ 61
  obtain ⟨h, e2⟩ := lin_mul_spec h (by grw [← K_ge]; /-> ⊢ 0 < 19200 -/ norm_num)
  --> h : 0 < lin_Q a t j
  --> e2 : |rv (lin_mul (lin_Q a t j) 65536 (lin_K a 0 j)) - ↑65536 / ↑(lin_K a 0 j) * rv (lin_Q a t j)| ≤ 1 / 2 ^ 61
  have e3 : |(65536 : ℕ) / lin_K a 0 j * rv (lin_Q a t j) - pairVec a 0 (start (lin_fi a) t) (start (lin_co a) t) j| ≤ 3.02 / 2 ^ 61 := by
    rw [lin_Q] at h ⊢
    --> h : 0 < if j < lin_r (lin_fi a) then lin_D (lin_xp (lin_fi a) t + j) else lin_sub (lin_D (lin_xp (lin_co a) t + (j - lin_r (lin_fi a)))) (lin_dot (lin_r (lin_fi a)) (lin_m a 0 0 + (j - lin_r (lin_fi a))) (lin_r (lin_co a)) (lin_xp (lin_fi a) t) 1)
    --> ⊢ |↑65536 / ↑(lin_K a 0 j) * rv (if j < lin_r (lin_fi a) then lin_D (lin_xp (lin_fi a) t + j) else lin_sub (lin_D (lin_xp (lin_co a) t + (j - lin_r (lin_fi a)))) (lin_dot (lin_r (lin_fi a)) (lin_m a 0 0 + (j - lin_r (lin_fi a))) (lin_r (lin_co a)) (lin_xp (lin_fi a) t) 1)) - …| ≤ 3.02 / 2 ^ 61
    simp only [pairVec, pairRaw, join] at h ⊢
    --> ⊢ |… - 65536 / ↑(lin_K a 0 j) * if j < lin_r (lin_fi a) then start (lin_fi a) t j else start (lin_co a) t (j - lin_r (lin_fi a)) - dot (lin_r (lin_fi a)) (fun x => embed a 0 x (j - lin_r (lin_fi a))) (start (lin_fi a) t)| ≤ 3.02 / 2 ^ 61
    unfold start embed
    --> ⊢ |… - 65536 / ↑(lin_K a 0 j) * if j < lin_r (lin_fi a) then rv (lin_D (lin_xp (lin_fi a) t + j)) else rv (lin_D (lin_xp (lin_co a) t + (j - lin_r (lin_fi a)))) - dot (lin_r (lin_fi a)) (fun x => rv (lin_D (lin_m a 0 x + (j - lin_r (lin_fi a))))) fun j => rv (lin_D (lin_xp (lin_fi a) t + j))| ≤ 3.02 / 2 ^ 61
    split_ifs at h ⊢ with l
    --> l : j < lin_r (lin_fi a);  h : 0 < lin_D (lin_xp (lin_fi a) t + j)
    --> ⊢ |↑65536 / ↑(lin_K a 0 j) * … - 65536 / ↑(lin_K a 0 j) * …| ≤ 3.02 / 2 ^ 61
    · norm_num
    --> l : ¬j < lin_r (lin_fi a)
    --> h : 0 < lin_sub (lin_D (lin_xp (lin_co a) t + (j - lin_r (lin_fi a)))) (lin_dot (lin_r (lin_fi a)) (lin_m a 0 0 + (j - lin_r (lin_fi a))) (lin_r (lin_co a)) (lin_xp (lin_fi a) t) 1)
    --> ⊢ |↑65536 / ↑(lin_K a 0 j) * rv (lin_sub … …) - 65536 / ↑(lin_K a 0 j) * (… - …)| ≤ 3.02 / 2 ^ 61
    · simpa [K_eq l, m_row] using ((Approx.refl _).sub (dot_approx _ _ _ _ _)) h
  rw [abs_le] at e2 e3 e4 ⊢
  --> e4 : -(1 / 2 ^ 61) ≤ … ∧ scale k [] * rv (lin_x0 k j) - rv (lin_mul (lin_Q a t j) 65536 (lin_K a 0 j)) ≤ 1 / 2 ^ 61
  --> e2 : -(1 / 2 ^ 61) ≤ … ∧ rv (lin_mul (lin_Q a t j) 65536 (lin_K a 0 j)) - ↑65536 / ↑(lin_K a 0 j) * rv (lin_Q a t j) ≤ 1 / 2 ^ 61
  --> e3 : -(3.02 / 2 ^ 61) ≤ … ∧ ↑65536 / ↑(lin_K a 0 j) * rv (lin_Q a t j) - pairVec a 0 (start (lin_fi a) t) (start (lin_co a) t) j ≤ 3.02 / 2 ^ 61
  --> ⊢ -(8 / 2 ^ 61) ≤ … ∧ pairVec a 0 (start (lin_fi a) t) (start (lin_co a) t) j - scale k [] * rv (lin_x0 k j) ≤ 8 / 2 ^ 61
  constructor <;> linarith

theorem pair_small (hk : k < lin_count) : Small (sideW (lin_sideOf k))
    (fun w => exactVal (lin_co (lin_aut k)) (lin_track k) w - exactVal (lin_fi (lin_aut k)) (lin_track k) w - val k w) (lin_err k) := by
  obtain ⟨hb, ha, -, f0, hf, -, -, -, -, sf, -⟩ := ok.lin_pair k hk
  --> hb : lin_bases ≤ lin_aut k;  ha : lin_aut k < lin_auts;  f0 : 0 < lin_fi (lin_aut k)
  --> hf : lin_fi (lin_aut k) < lin_bases;  sf : lin_side (lin_fi (lin_aut k)) = lin_sideOf k
  have cf := cert f0 (by omega)
  --> cf : (aut (lin_fi (lin_aut k))).Cert (sideW (lin_side (lin_fi (lin_aut k)))) lin_mu
  rw [sf] at cf
  --> cf : (aut (lin_fi (lin_aut k))).Cert (sideW (lin_sideOf k)) lin_mu
  refine (((run_small hk).mono (fun _ => (abs_sub_comm ..).le) le_rfl).add
    ((pair_near hk rfl (start _ _) (start _ _)).small (X := q k []) (inst_cert k hk) (cf.vec _) (fun _ => n2_nonneg ..) (pair_start hk)
    ((le_add_of_nonneg_right (by positivity)).trans (q_spec [] hk).2))).mono (fun w => by simp [exactVal]) (le_of_eq ?_)
  --> ⊢ √(2 / lin_mu * (2 * ↑(rank k) + 1) * ((12 * ↑(rank k) / 2 ^ 61) ^ 2 * (2 * scale k [] ^ 2 + 17 / lin_mu * q k []))) + lin_loss (aut (lin_aut k)).r (q k []) (n2 (aut (lin_fi (lin_aut k))).r (start (lin_fi (lin_aut k)) (lin_track k)) / lin_mu) = lin_err k
  rw [q, scale_nil, lin_err, colQ, mantissa, lin_s0]; rfl

theorem tower_small {o n x t hub : ℕ} (n0 : 0 < n) (h : ∀ k < n, o + k < lin_count ∧ lin_sideOf (o + k) = x ∧ lin_track (o + k) = t)
    (l : lin_r (lin_fi (lin_aut o)) = 0 ∧ lin_co (lin_aut (o + (n - 1))) = hub ∧
      ∀ k < n - 1, lin_fi (lin_aut (o + (k + 1))) = lin_co (lin_aut (o + k))) :
    Small (sideW x) (fun w => exactVal hub t w - ∑ k ∈ range n, val (o + k) w) (∑ k ∈ range n, lin_err (o + k)) := by
  obtain ⟨n, rfl⟩ := Nat.exists_eq_add_one.2 n0
  --> n0 : 0 < n + 1;  h : ∀ k < n + 1, o + k < lin_count ∧ lin_sideOf (o + k) = x ∧ lin_track (o + k) = t
  --> l : lin_r (lin_fi (lin_aut o)) = 0 ∧ lin_co (lin_aut (o + (n + 1 - 1))) = hub ∧ ∀ k < n + 1 - 1, …
  --> ⊢ Small (sideW x) (fun w => exactVal hub t w - ∑ k ∈ range (n + 1), val (o + k) w) (∑ k ∈ range (n + 1), lin_err (o + k))
  obtain ⟨z, rfl, l⟩ := l
  --> z : lin_r (lin_fi (lin_aut o)) = 0
  --> l : ∀ k < n + 1 - 1, lin_fi (lin_aut (o + (k + 1))) = lin_co (lin_aut (o + k))
  --> ⊢ Small (sideW x) (fun w => exactVal (lin_co (lin_aut (o + (n + 1 - 1)))) t w - ∑ k ∈ range (n + 1), val (o + k) w) …
  have : Weights (sideW x) := (h 0 n0).2.1 ▸ inferInstance
  have p (k hk) := (h k hk).2.1 ▸ (h k hk).2.2 ▸ pair_small (h k hk).1
  --> p : ∀ k < n + 1, Small (sideW x) (fun w => exactVal (lin_co (lin_aut (o + k))) t w - exactVal (lin_fi (lin_aut (o + k))) t w - val (o + k) w) (lin_err (o + k))
  clear h n0
  induction n with
  --> l : ∀ k < 0 + 1 - 1, lin_fi (lin_aut (o + (k + 1))) = lin_co (lin_aut (o + k));  p : ∀ k < 0 + 1, …
  --> ⊢ Small (sideW x) (fun w => exactVal (lin_co (lin_aut (o + (0 + 1 - 1)))) t w - ∑ k ∈ range (0 + 1), val (o + k) w) (∑ k ∈ range (0 + 1), lin_err (o + k))
  | zero => simpa [show ∀ w, exactVal (lin_fi (lin_aut o)) t w = 0 by simp [exactVal, Aut.val, aut, z, dot]] using p 0
  | succ n ih =>
    --> ih : (∀ k < n + 1 - 1, lin_fi (lin_aut (o + (k + 1))) = lin_co (lin_aut (o + k))) → (∀ k < n + 1, Small (sideW x) (fun w => exactVal (lin_co (lin_aut (o + k))) t w - exactVal (lin_fi (lin_aut (o + k))) t w - val (o + k) w) (lin_err (o + k))) → Small (sideW x) (fun w => exactVal (lin_co (lin_aut (o + (n + 1 - 1)))) t w - ∑ k ∈ range (n + 1), val (o + k) w) (∑ k ∈ range (n + 1), lin_err (o + k))
    --> l : ∀ k < n + 1 + 1 - 1, lin_fi (lin_aut (o + (k + 1))) = lin_co (lin_aut (o + k))
    --> p : ∀ k < n + 1 + 1, …
    --> ⊢ Small (sideW x) (fun w => exactVal (lin_co (lin_aut (o + (n + 1 + 1 - 1)))) t w - ∑ k ∈ range (n + 1 + 1), val (o + k) w) (∑ k ∈ range (n + 1 + 1), lin_err (o + k))
    refine ((ih (fun k _ => l k (by omega)) fun k _ => p k (by omega)).add (p (n + 1) (by omega))).mono
      (fun w => le_of_eq ?_) (sum_range_succ ..).ge
    --> w : Word
    --> ⊢ |…| = |exactVal (lin_co (lin_aut (o + (n + 1 - 1)))) t w - ∑ k ∈ range (n + 1), val (o + k) w + (exactVal (lin_co (lin_aut (o + (n + 1)))) t w - exactVal (lin_fi (lin_aut (o + (n + 1)))) t w - val (o + (n + 1)) w)|
    simp only [l n (by omega), sum_range_succ _ (n + 1), Nat.add_sub_cancel]; /-> ⊢ |… - (∑ k ∈ range (n + 1), val (o + k) w + val (o + (n + 1)) w)| = |exactVal (lin_co (lin_aut (o + n))) t w - ∑ k ∈ range (n + 1), val (o + k) w + (exactVal (lin_co (lin_aut (o + (n + 1)))) t w - exactVal (lin_co (lin_aut (o + n))) t w - val (o + (n + 1)) w)| -/ ring_nf

end
end Lin
end

section -- Lin.Pay
/-! Paying for a function of small l2 norm with the a-priori cap. -/

namespace Lin
open Finset Base Master

variable {W lam : Bool → ℝ} {t e : ℝ} {f : Word → ℝ}

theorem weight_le (pos : ∀ c, 0 ≤ lam c) (le : ∀ c, lam c ≤ t * W c) (w : Word) : weight lam w ≤ t ^ w.length * Wt W w :=
  (List.prod_map_le_prod_map₀ _ _ (fun c _ => pos c) fun c _ => le c).trans (by simp [Wt])

theorem Small.pays [hW : Weights W] {S : Side} (h : Small W f e) (le : ∀ c, S.lam c ≤ t * W c) (t1 : t < 1) (N : ℕ) :
    S.Pays (fun w => if w.length < N then 0 else |f w|) 0 (√(S.K * S.mass * (t ^ N / (1 - t))) * e) := by
  intro p δ D adv U
  --> p δ : Word → ℝ;  D : ℝ;  adv : S.Adversary p δ D;  U : Finset Word
  --> ⊢ ∑ w ∈ U, p w * … w ≤ 0 * D + √(S.K * S.mass * (t ^ N / (1 - t))) * e
  have t0 : 0 < t := pos_of_mul_pos_left ((S.lam_pos true).trans_le (le _)) (hW.pos _).le
  have := S.K_pos; have := S.mass_pos; have := h.1; have := sub_pos.2 t1
  --> this✝² : 0 < S.K;  this✝¹ : 0 < S.mass;  this✝ : 0 ≤ e;  this : 0 < 1 - t
  have p0 (w) := (adv.fits w).1
  --> p0 : ∀ (w : Word), 0 ≤ p w
  let k (n : ℕ) := if n < N then 0 else t ^ n
  have k0 (w : Word) : 0 ≤ S.K * k w.length * p w := by have := p0 w; /-> this : 0 ≤ p w -/ positivity
  rw [zero_mul, zero_add]
  --> ⊢ ∑ w ∈ U, p w * (fun w => if List.length w < N then 0 else |f w|) w ≤ √(S.K * S.mass * (t ^ N / (1 - t))) * e
  refine le_of_sq_le_sq ?_ (by positivity)
  --> ⊢ (∑ w ∈ U, …) ^ 2 ≤ (√(S.K * S.mass * (t ^ N / (1 - t))) * e) ^ 2
  grw [sum_sq_le_sum_mul_sum_of_sq_le_mul _ (fun w _ => k0 w) (fun w _ => mul_nonneg (Wt_pos (W := W) w).le (sq_nonneg (f w))),
    h.2.sum_le (fun _ => sq_nonneg _), mul_pow, Real.sq_sqrt (by positivity)]
  --> ⊢ (∑ i ∈ U, S.K * k (List.length i) * p i) * e ^ 2 ≤ S.K * S.mass * (t ^ N / (1 - t)) * e ^ 2
  · gcongr
    --> ⊢ ∑ i ∈ U, S.K * k (List.length i) * p i ≤ S.K * S.mass * (t ^ N / (1 - t))
    grw [sum_le_sum_of_subset_of_nonneg (fun _ hw => mem_wordsLt.2 (Nat.lt_succ_of_le (le_sup hw))) fun w _ _ => k0 w]
    --> ⊢ ∑ i ∈ wordsLt (U.sup List.length).succ, S.K * k (List.length i) * p i ≤ S.K * S.mass * (t ^ N / (1 - t))
    generalize Nat.succ _ = M
    --> M : ℕ  ⊢ ∑ i ∈ wordsLt M, S.K * k (List.length i) * p i ≤ S.K * S.mass * (t ^ N / (1 - t))
    grw [← geom_sum_Ico_le_of_lt_one (n := M) t0.le t1, show Ico N M = {n ∈ range M | ¬n < N} by grind, sum_filter, mul_sum, sum_wordsLt]
    --> ⊢ ∑ m ∈ range M, ∑ w ∈ words m, S.K * k (List.length w) * p w ≤ ∑ i ∈ range M, S.K * S.mass * if ¬i < N then t ^ i else 0
    gcongr with n
    --> n : ℕ;  a✝ : n ∈ range M
    --> ⊢ ∑ w ∈ words n, S.K * k (List.length w) * p w ≤ S.K * S.mass * if ¬n < N then t ^ n else 0
    grw [sum_congr rfl fun w hw => by rw [mem_words.1 hw], ← mul_sum, adv.mass, ite_not]; /-> ⊢ S.K * k n * S.mass ≤ S.K * S.mass * if n < N then 0 else t ^ n -/ linarith
  --> ⊢ 0 ≤ ∑ i ∈ U, S.K * k (List.length i) * p i
  · exact sum_nonneg fun w _ => k0 w
  --> ⊢ ∀ i ∈ U, (p i * … i) ^ 2 ≤ S.K * k (List.length i) * p i * (Wt W i * f i ^ 2)
  · intro w _
    --> w : Word;  a✝ : w ∈ U  ⊢ (p w * … w) ^ 2 ≤ S.K * k (List.length w) * p w * (Wt W w * f w ^ 2)
    simp only [k]; split; /-> h✝ : List.length w < N  ⊢ (p w * 0) ^ 2 ≤ S.K * 0 * p w * (Wt W w * f w ^ 2) -/ · simp
    --> h✝ : ¬List.length w < N  ⊢ (p w * |f w|) ^ 2 ≤ S.K * t ^ List.length w * p w * (Wt W w * f w ^ 2)
    have := p0 w
    --> this : 0 ≤ p w
    nth_grw 1 [mul_pow, sq_abs, sq, (adv.fits w).p_le, Side.cap, weight_le (fun c => (S.lam_pos c).le) le]; /-> ⊢ S.K * (t ^ List.length w * Wt W w) * p w * f w ^ 2 ≤ S.K * t ^ List.length w * p w * (Wt W w * f w ^ 2) -/ linarith

end Lin
end

section -- Lin.Hub
/-! The model `h`, and the instances that add up to its lift. -/

namespace Lin
open Finset Base Numerics Master
noncomputable section

def model : Word → ℝ := exactVal 0 0

theorem rdot_spec (n p q e : ℕ) :
    |lin_rdot n p q e - dot n (fun j => rv (lin_D (p + j))) fun j => rv (lin_D (q + e * j))| ≤ 1.51 / 2 ^ 61 := by
  rw [lin_rdot]
  --> ⊢ |(if 0 < lin_dot n p 1 q e then lin_rv (lin_dot n p 1 q e) else ∑ j ∈ range n, lin_v (p + j) * lin_v (q + e * j)) - …| ≤ 1.51 / 2 ^ 61
  have := dot_approx n p 1 q e
  --> this : Approx (lin_dot n p 1 q e) (dot n (fun j => rv (lin_D (p + 1 * j))) fun j => rv (lin_D (q + e * j))) 1.51
  generalize lin_dot n p 1 q e = x at *
  --> x : ℕ;  this : Approx x (dot n (fun j => rv (lin_D (p + 1 * j))) fun j => rv (lin_D (q + e * j))) 1.51
  --> ⊢ |(if 0 < x then lin_rv x else …) - …| ≤ 1.51 / 2 ^ 61
  simp only [one_mul] at this ⊢
  --> this : Approx x (dot n (fun j => rv (lin_D (p + j))) fun j => rv (lin_D (q + e * j))) 1.51
  split
  --> h✝ : 0 < x
  --> ⊢ |lin_rv x - dot n (fun j => rv (lin_D (p + j))) fun j => rv (lin_D (q + e * j))| ≤ 1.51 / 2 ^ 61
  · exact this ‹_›
  --> h✝ : ¬0 < x  ⊢ |… - …| ≤ 1.51 / 2 ^ 61
  · exact (abs_eq_zero.2 (sub_self _)).trans_le (by positivity)

theorem W_dot (r : ℕ) (a : Vec) (f : Word → Vec) (w : Word) : W (fun y => dot r a (f y)) w = dot r a fun j => W (f · j) w := by
  simp only [dot, W_sum, W_const_mul]

theorem dot_assoc (r : ℕ) (a x : Vec) (A : ℕ → Vec) : dot r a (fun l => dot r (A l) x) = dot r (fun j => dot r a (A · j)) x := by
  simp only [dot, mul_sum, sum_mul, mul_assoc]; /-> ⊢ ∑ j ∈ range r, ∑ i ∈ range r, a j * (A j i * x i) = ∑ x_1 ∈ range r, ∑ x_2 ∈ range r, a x_2 * (A x_2 x_1 * x x_1) -/ exact sum_comm

variable [ok : Num.Ok]

theorem hub_st {a : ℕ} (h : a < 3) (w : Word) : (aut a).st w = 0 := by
  have := ok.lin_hubs
  --> this : lin_n 0 = 0 ∧ lin_n 1 = 1 ∧ lin_n 2 = 1 ∧ lin_r 1 = lin_r 0 ∧ lin_r 2 = lin_r 0 ∧ lin_side 1 = 0 ∧ lin_side 2 = 1 ∧ lin_nxt 0 0 0 = 0 ∧ lin_nxt 0 0 1 = 0
  rcases a.eq_zero_or_pos with rfl | a0
  --> h : 0 < 3  ⊢ (aut 0).st w = 0
  · induction w with | nil => rfl | cons b w ih => rw [Aut.st, ih]; /-> b : Bool;  w : List Bool;  ih : (aut 0).st w = 0  ⊢ (aut 0).nxt 0 b = 0 -/ cases b <;> simp [aut, this]
  --> a0 : a > 0
  · have := st_lt a0 (by have := ok.lin_basic; omega) w
    --> this : (aut a).st w < lin_n a
    interval_cases a <;> omega

theorem B_hub {a : ℕ} (h : a < 3) (s b i j) : lin_B a s b i j = lin_D (lin_p a s b i + j) :=
  B_base (by have := ok.lin_basic; omega) ..

theorem hub_cert {x : ℕ} (h : x < 2) : (aut (x + 1)).Cert (sideW x) lin_mu := by
  have := cert x.succ_pos (by have := ok.lin_basic; /-> this : 1e-4 ≤ lin_mu ∧ lin_mu ≤ 0.1 ∧ 2 < lin_bases ∧ lin_bases ≤ lin_auts ∧ (20000 ≤ lin_c ∧ ↑lin_c / 16777216 ≤ 1 - lin_mu) ∧ 0 < lin_nx ∧ 0 < lin_ny  ⊢ x.succ < lin_auts -/ omega)
  --> this : (aut x.succ).Cert (sideW (lin_side x.succ)) lin_mu
  interval_cases x <;> simpa [ok.lin_hubs] using this

omit ok in
theorem v_eq (p : ℕ) : lin_v p = rv (lin_D p) := rfl

theorem lift_near : Small (sideW 0) (fun w => lift model w - exactVal 1 0 w) (lin_loss (lin_r 1) (lin_n2 1 0) 0) := by
  have r1 : lin_r 1 = lin_r 0 := ok.lin_hubs.2.2.2.1
  let B (a b i j) := rv (lin_B a 0 b i j)
  let v := (aut 0).vec (start 0 0)
  have vc (b w) : v (b :: w) = fun i => dot (lin_r 0) (B 0 b.toNat i) (v w) := by simp only [v, Aut.vec, hub_st three_pos]; /-> ⊢ (fun i => dot (aut 0).r ((aut 0).A 0 b i) ((aut 0).vec (start 0 0) w)) = fun i => dot (lin_r 0) (B 0 b.toNat i) ((aut 0).vec (start 0 0) w) -/ rfl
  let u (w j) := padR (v · j) w
  have uc (b w) : u (b :: w) = fun i => dot (lin_r 0) (B 0 b.toNat i) (u w) := by
    simp only [u, padR, List.cons_append, vc, dot_add, dot_div]
  have hh (b i c j) : |lin_hh b i c j - dot (lin_r 0) (B 0 b i) (B 0 c · j)| ≤ 1.51 / 2 ^ 61 := by
    simpa only [B, B_hub three_pos, p_col, lin_hh] using rdot_spec _ _ (lin_p 0 0 c 0 + j) (lin_r 0)
  have key {t : ℝ} {b i b1 i1 c1 b2 i2 c2} (y : Vec) (h : ∀ j < lin_r 0,
      |t * lin_v (lin_p 0 0 b i + j) + (lin_hh b1 i1 c1 j + lin_hh b2 i2 c2 j) / 16 - lin_v (lin_p 1 0 b i + j)| ≤ 4 / 2305843009213693952) :
      (t * dot (lin_r 0) (B 0 b i) y + 1 / 16 * dot (lin_r 0) (B 0 b1 i1) (fun l => dot (lin_r 0) (B 0 c1 l) y)
        + 1 / 16 * dot (lin_r 0) (B 0 b2 i2) (fun l => dot (lin_r 0) (B 0 c2 l) y) - dot (lin_r 1) (B 1 b i) y) ^ 2
        ≤ lin_r 1 * (8 / 2 ^ 61) ^ 2 * (n2 (lin_r 1) y + 0) := by
    grw [add_zero, r1, dot_assoc, dot_assoc, ← dot_near (b := B 1 b i) (a := fun j => t * B 0 b i j
      + 1 / 16 * dot (lin_r 0) (B 0 b1 i1) (B 0 c1 · j) + 1 / 16 * dot (lin_r 0) (B 0 b2 i2) (B 0 c2 · j))]
    · simp only [dot.eq_1 _ _ y, add_mul, sum_add_distrib, mul_sum, mul_assoc, le_refl]
    --> ⊢ ∀ j < lin_r 0, |((t * B 0 b i j + 1 / 16 * dot (lin_r 0) (B 0 b1 i1) fun x => B 0 c1 x j) + 1 / 16 * dot (lin_r 0) (B 0 b2 i2) fun x => B 0 c2 x j) - B 1 b i j| ≤ 8 / 2 ^ 61
    intro j hj
    --> j : ℕ;  hj : j < lin_r 0
    have := And.intro (h j hj) (And.intro (hh b1 i1 c1 j) (hh b2 i2 c2 j))
    --> this : |t * lin_v (lin_p 0 0 b i + j) + (lin_hh b1 i1 c1 j + lin_hh b2 i2 c2 j) / 16 - lin_v (lin_p 1 0 b i + j)| ≤ 4 / 2305843009213693952 ∧ |lin_hh b1 i1 c1 j - dot (lin_r 0) (B 0 b1 i1) fun x => B 0 c1 x j| ≤ 1.51 / 2 ^ 61 ∧ |lin_hh b2 i2 c2 j - dot (lin_r 0) (B 0 b2 i2) fun x => B 0 c2 x j| ≤ 1.51 / 2 ^ 61
    simp (disch := omega) only [abs_le, v_eq, B, B_hub] at this ⊢
    constructor <;> linarith
  refine Aut.Near.small (y := fun w j => W (u · j) w) ⟨fun w b i hi => ?_, fun w => ?_⟩ (hub_cert two_pos) .zero
    (fun _ => le_rfl) (fun i hi => ?_) le_rfl
  --> w : List Bool;  b : Bool;  i : ℕ;  hi : i < (aut 1).r
  --> ⊢ (W (fun x => u x i) (b :: w) - dot (aut 1).r ((aut 1).A ((aut 1).st w) b i) fun j => W (fun x => u x j) w) ^ 2 ≤ ↑(aut 1).r * (8 / 2 ^ 61) ^ 2 * ((n2 (aut 1).r fun j => W (fun x => u x j) w) + 0)
  · simp only [W_cons, uc, W_dot, hub_st (a := 0 + 1) (by omega), show (!b).toNat = 1 - b.toNat by cases b <;> rfl]
    --> ⊢ ((((7 / 8 * dot (lin_r 0) (B 0 b.toNat i) fun j => W (fun x => u x j) w) + 1 / 16 * dot (lin_r 0) (B 0 false.toNat i) fun j => dot (lin_r 0) (B 0 b.toNat j) fun j => W (fun x => u x j) w) + 1 / 16 * dot (lin_r 0) (B 0 true.toNat i) fun j => dot (lin_r 0) (B 0 (1 - b.toNat) j) fun j => W (fun x => u x j) w) - dot (aut 1).r ((aut 1).A 0 b i) fun j => W (fun x => u x j) w) ^ 2 ≤ …
    exact key _ (ok.lin_liftA _ b.toNat_lt i (r1 ▸ hi))
  --> w : Word
  --> ⊢ (lift model w - dot (aut 1).r ((aut 1).z ((aut 1).st w)) fun j => W (fun x => u x j) w) ^ 2 ≤ ↑(aut 1).r * (8 / 2 ^ 61) ^ 2 * ((n2 (aut 1).r fun j => W (fun x => u x j) w) + 0)
  · have e : padR (padL model) = fun y => 1 * dot (lin_r 0) (B 0 2 0) (u y) + 1 / 16 * dot (lin_r 0) (B 0 2 0) (u (false :: y))
        + 1 / 16 * dot (lin_r 0) (B 0 2 0) (u (true :: y)) := by
      have (y : Word) : model y = dot (lin_r 0) (B 0 2 0) (v y) := by rw [model, exactVal, Aut.val, hub_st three_pos]; /-> ⊢ dot (aut 0).r ((aut 0).z 0) ((aut 0).vec (start 0 0) y) = dot (lin_r 0) (B 0 2 0) (v y) -/ rfl
      ext y; simp only [u, padR, padL, this, dot_add, dot_div, List.cons_append]; /-> y : Word  ⊢ (long) -/ ring
    simp only [lift, e, W_add, W_const_mul, uc, W_dot, hub_st (a := 0 + 1) (by omega)]
    --> ⊢ ((((1 * dot (lin_r 0) (B 0 2 0) fun j => W (fun x => u x j) w) + 1 / 16 * dot (lin_r 0) (B 0 2 0) fun j => dot (lin_r 0) (B 0 false.toNat j) fun j => W (fun x => u x j) w) + 1 / 16 * dot (lin_r 0) (B 0 2 0) fun j => dot (lin_r 0) (B 0 true.toNat j) fun j => W (fun x => u x j) w) - dot (aut 1).r ((aut 1).z 0) fun j => W (fun x => u x j) w) ^ 2 ≤ …
    exact key _ (by simpa using ok.lin_liftZ)
  --> i : ℕ;  hi : i < (aut 1).r  ⊢ |W (fun x => u x i) [] - start 1 0 i| ≤ 8 / 2 ^ 61
  · have ax (b) := rdot_spec (lin_r 0) (lin_p 0 0 b i) (lin_xp 0 0) 1
    --> ax : ∀ (b : ℕ), |lin_rdot (lin_r 0) (lin_p 0 0 b i) (lin_xp 0 0) 1 - dot (lin_r 0) (fun j => rv (lin_D (lin_p 0 0 b i + j))) fun j => rv (lin_D (lin_xp 0 0 + 1 * j))| ≤ 1.51 / 2 ^ 61
    have := And.intro (ok.lin_liftX i (r1 ▸ hi)) (And.intro (ax 0) (ax 1))
    simp only [W_nil, u, padR, List.nil_append, vc, Bool.toNat_false, Bool.toNat_true]
    --> ⊢ |v [] i + (dot (lin_r 0) (B 0 0 i) (v []) + dot (lin_r 0) (B 0 1 i) (v [])) / 16 - start 1 0 i| ≤ 8 / 2 ^ 61
    simp only [abs_le, v_eq, B, B_hub three_pos, lin_ax, one_mul, v, Aut.vec] at this ⊢
    --> ⊢ -(8 / 2 ^ 61) ≤ start 0 0 i + (dot (lin_r 0) (fun j => rv (lin_D (lin_p 0 0 0 i + j))) (start 0 0) + dot (lin_r 0) (fun j => rv (lin_D (lin_p 0 0 1 i + j))) (start 0 0)) / 16 - start 1 0 i ∧ start 0 0 i + (dot (lin_r 0) (fun j => rv (lin_D (lin_p 0 0 0 i + j))) (start 0 0) + dot (lin_r 0) (fun j => rv (lin_D (lin_p 0 0 1 i + j))) (start 0 0)) / 16 - start 1 0 i ≤ 8 / 2 ^ 61
    unfold start
    --> ⊢ -(8 / 2 ^ 61) ≤ rv (lin_D (lin_xp 0 0 + i)) + ((dot (lin_r 0) … fun j => rv (lin_D (lin_xp 0 0 + j))) + dot (lin_r 0) … fun j => rv (lin_D (lin_xp 0 0 + j))) / 16 - rv (lin_D (lin_xp 1 0 + i)) ∧ rv (lin_D (lin_xp 0 0 + i)) + ((dot (lin_r 0) … fun j => rv (lin_D (lin_xp 0 0 + j))) + dot (lin_r 0) … fun j => rv (lin_D (lin_xp 0 0 + j))) / 16 - rv (lin_D (lin_xp 1 0 + i)) ≤ 8 / 2 ^ 61
    constructor <;> linarith

theorem lift_small : Small (sideW 0) (fun w => lift model w - ∑ k ∈ range lin_nx, val k w) lin_errA := by
  have := ok.lin_basic
  --> this : 1e-4 ≤ lin_mu ∧ lin_mu ≤ 0.1 ∧ 2 < lin_bases ∧ lin_bases ≤ lin_auts ∧ (20000 ≤ lin_c ∧ ↑lin_c / 16777216 ≤ 1 - lin_mu) ∧ 0 < lin_nx ∧ 0 < lin_ny
  refine (lift_near.add (tower_small (t := 0) (by omega) (fun k hk => ?_) ok.lin_towera)).mono (by simp) le_rfl
  --> k : ℕ;  hk : k < lin_nx  ⊢ 0 + k < lin_count ∧ lin_sideOf (0 + k) = 0 ∧ lin_track (0 + k) = 0
  simp [lin_count, lin_sideOf, lin_track]; /-> ⊢ k < lin_nx + lin_ny * lin_tracks ∧ k < lin_nx ∧ (lin_ny = 0 ∨ k - lin_nx < lin_ny) -/ omega

theorem track_eq {t l : ℕ} (ht : t < lin_tracks) (hl : l < lin_ny) :
    letI k := lin_nx + lin_ny * t + l
    k < lin_count ∧ lin_sideOf k = 1 ∧ lin_track k = t := by
  refine ⟨by rw [lin_count]; nlinarith, if_neg (by omega), ?_⟩
  --> ⊢ lin_track (lin_nx + lin_ny * t + l) = t
  rw [lin_track, add_assoc, Nat.add_sub_cancel_left, Nat.mul_add_div (by simp [ok.lin_basic]), Nat.div_eq_of_lt hl, add_zero]

theorem track_small {t : ℕ} (ht : t < lin_tracks) :
    Small (sideW 1) (fun w => exactVal 2 t w - ∑ l ∈ range lin_ny, val (lin_nx + lin_ny * t + l) w) (lin_errT t) :=
  tower_small (by simp [ok.lin_basic]) (fun _ => track_eq ht) (ok.lin_towert t ht)

theorem Small.tame {f : Word → ℝ} {e : ℝ} (h : Small (sideW 1) f e) : Tame f := by
  have k (w : Word) : weight lamY w ≤ 0.999 ^ w.length * Wt (sideW 1) w := weight_le (fun c => (lamY_pos c).le) (fun c => by
    --> w : Word;  c : Bool  ⊢ lamY c ≤ 0.999 * sideW 1 c
    have := ok.lin_tame
    --> this : 0.643 ≤ lin_w 1 0 ∧ 0.615 ≤ lin_w 1 1
    cases c <;> norm_num [lamY, sideW] <;> linarith) w
  refine ⟨e ^ 2, fun n => ?_⟩
  --> n : ℕ  ⊢ ∑ y ∈ words n, weight lamY y * f y ^ 2 ≤ e ^ 2 * 0.999 ^ n
  grw [← h.2.sum_le (fun _ => sq_nonneg _) (words n), sum_mul]
  --> ⊢ ∑ y ∈ words n, weight lamY y * f y ^ 2 ≤ ∑ i ∈ words n, Wt (sideW 1) i * f i ^ 2 * 0.999 ^ n
  exact sum_le_sum fun w hw => by grw [k, mem_words.1 hw]; /-> w : Word;  hw : w ∈ words n  ⊢ 0.999 ^ n * Wt (sideW 1) w * f w ^ 2 ≤ Wt (sideW 1) w * f w ^ 2 * 0.999 ^ n -/ linarith

end
end Lin
end

section -- Search.Meet
/-! `sx_dense` is at most the exact value of automaton 1. Its matrices are scaled to contractions, so errors just add up. -/

namespace Search.Dense
open Real Numerics Finset Base Lin
noncomputable section

def len (x : Vec) : ℝ := √(n2 sx_r x)

def vec (x : ℕ → ℕ) : Vec := fun j => rv (x j)

theorem len_nonneg (x) : 0 ≤ len x := sqrt_nonneg _

theorem len_sq (x) : len x ^ 2 = n2 sx_r x := sq_sqrt (n2_nonneg ..)

theorem dot_comm (x y) : dot sx_r x y = dot sx_r y x := by simp [dot, mul_comm]

theorem dot_le (x y) : |dot sx_r x y| ≤ len x * len y :=
  (abs_le_sqrt (dot_sq_le ..)).trans (sqrt_mul (n2_nonneg ..) _).le

theorem len_le {x c} (p : 0 ≤ c) (h : dot sx_r x x ≤ len x * c) : len x ≤ c := by
  have : len x ^ 2 = dot sx_r x x := by rw [len_sq]; /-> ⊢ n2 sx_r x = dot sx_r x x -/ simp [n2, dot, sq]
  nlinarith

theorem len_add (x y) : len (x + y) ≤ len x + len y := len_le (add_nonneg (len_nonneg _) (len_nonneg _)) <| by
  --> ⊢ dot sx_r (x + y) (x + y) ≤ len (x + y) * (len x + len y)
  grw [mul_add, ← dot_le, ← dot_le, ← le_abs_self, ← le_abs_self]; /-> ⊢ dot sx_r (x + y) (x + y) ≤ dot sx_r (x + y) x + dot sx_r (x + y) y -/ exact (dot_add _).le

theorem len_tri (x y) : len x ≤ len (x - y) + len y := by simpa using len_add (x - y) y

theorem len_entries {x : Vec} {e} (p : 0 ≤ e) (h : ∀ j < sx_r, |x j| ≤ e) : len x ≤ √sx_r * e := by
  grw [len, n2_le h]; /-> ⊢ √(↑sx_r * e ^ 2) ≤ √↑sx_r * e -/ simp [p]

def g : ℝ := sx_g / 65536

def mat (m i j : ℕ) : ℝ := g * rv (if m < 2 then lin_B 1 0 (m % 2) i j else lin_B 1 0 (m % 2) j i)

def app (m : ℕ) (x : Vec) : Vec := fun i => dot sx_r (mat m i) x

theorem adjoint {m} (h : 2 ≤ m) (x y) : dot sx_r (app m x) y = dot sx_r x (app (m % 2) y) := by
  unfold app; rw [dot_assoc]; /-> ⊢ dot sx_r (fun i => dot sx_r (mat m i) x) y = dot sx_r (fun j => dot sx_r x fun x => mat (m % 2) x j) y -/ simp [dot, mat, h.not_gt, m.mod_lt two_pos, mul_comm]

theorem app_eq (c : Bool) (x) : app c.toNat x = fun i => g * dot sx_r ((aut 1).A 0 c i) x := by
  ext; /-> x✝ : ℕ  ⊢ app c.toNat x x✝ = g * dot sx_r ((aut 1).A 0 c x✝) x -/ cases c <;> simp [app, mat, dot, aut, mul_sum, mul_assoc]

def mv (m : ℕ) (x : ℕ → ℕ) (i : ℕ) : ℕ := fdot sx_r (sx_B m i) x

def run (s n w : ℕ) : ℕ → ℕ → ℕ
  | 0 => sx_root0 s
  | d + 1 => mv (sx_sym s n w d) (run s n w d)

def exact (s n w : ℕ) : ℕ → Vec
  | 0 => vec (sx_root0 s)
  | d + 1 => app (sx_sym s n w d) (exact s n w d)

theorem sym_eq (s n w d) : sx_sym s n w d = 2 * s + w / 2 ^ (if s = 0 then n - (d + 1) else d) % 2 := rfl

theorem divmod {r j : ℕ} (i) (h : j < r) : (r * i + j) / r = i ∧ (r * i + j) % r = j :=
  (Nat.div_mod_unique h.pos).2 ⟨add_comm .., h⟩

def row (a : ℕ) (x : ℕ → ℕ) (q : ℕ) : ℕ := 4611686018427387904 + sq2 sx_r (fun j => sx_A (sx_r * a + j)) x - (sx_S a + q)

theorem sq1_eq (x : ℕ → ℕ) : ∑ j ∈ range sx_r, sx_sq1 (x j) = sq1 sx_r x := by simp only [sq1, sx_sq1, sx_sq, sqHi]

theorem sq2_eq (x y : ℕ → ℕ) : ∑ j ∈ range sx_r, sx_sq2 (x j) (y j) = sq2 sx_r x y := by simp only [sq2, sx_sq2, sx_sq, sqHi]

theorem row_eq {m i G p x} (hi : i < sx_r) (h : Has G p sx_r x) : row (sx_r * m + i) (fun j => G (p + j)) (sq1 sx_r x) = mv m x i := by
  have (j) (hj : j < sx_r) : sx_A (sx_r * (sx_r * m + i) + j) = sx_B m i j := by simp only [sx_A, divmod _ hi, divmod _ hj]
  rw [row, sx_S, sq1_eq, sq1_congr this, sq2_congr this h, mv, fdot]

theorem Q_eq {d} (h : d ≤ sx_D) (i) : sx_Q d i = sq1 sx_r fun j => sx_V d (sx_r * i + j) := by
  rw [← sq1_eq]; rw [sx_D] at h; /-> h : d ≤ 16  ⊢ sx_Q d i = ∑ j ∈ range sx_r, sx_sq1 (sx_V d (sx_r * i + j)) -/ interval_cases d <;> rfl

theorem V_eq {d} (h : d < sx_D) (e) : sx_V (d + 1) e = row (sx_r * (sx_edge d (e / sx_r) % 4) + e % sx_r)
    (fun j => sx_V d (sx_r * (sx_edge d (e / sx_r) / 4) + j)) (sx_Q d (sx_edge d (e / sx_r) / 4)) := by
  rw [row]; rw [sx_D] at h; /-> h : d < 16  ⊢ sx_V (d + 1) e = (4611686018427387904 + sq2 sx_r (fun j => sx_A (sx_r * … + j)) fun j => …) - (sx_S (sx_r * (sx_edge d (e / sx_r) % 4) + e % sx_r) + sx_Q d (sx_edge d (e / sx_r) / 4)) -/ interval_cases d <;> rfl

def At (s n w d i : ℕ) : Prop := (d ≤ sx_D ∧ i < sx_size d) ∧ Has (sx_V d) (sx_r * i) sx_r (run s n w d)

theorem At.Q {s n w d i} (h : At s n w d i) : sx_Q d i = sq1 sx_r (run s n w d) := (Q_eq h.1.1 i).trans (sq1_congr h.2)

theorem At.flat {s n w d i} (h : At s n w d i) : Has sx_W (sx_r * (17 * i + d)) sx_r (run s n w d) := fun j hj => by
  --> ⊢ sx_W (sx_r * (17 * i + d) + j) = run s n w d j
  simp only [sx_W, divmod _ hj, divmod (r := 17) _ (Nat.lt_succ_of_le h.1.1), if_pos h.1.2, h.2 j hj]

theorem at_root {s} (h : s < sx_size 0) (n w) : At s n w 0 s := ⟨⟨Nat.zero_le _, h⟩, fun j hj => by simp only [sx_V, if_true, sx_V0, divmod _ hj, run]⟩

theorem At.walk {s n w d i} (h : At s n w d i) (hs : s < 2) (m) :
    sx_walk m d i s n w % 64 ≤ d + m ∧ At s n w (sx_walk m d i s n w % 64) (sx_walk m d i s n w / 64) := by
  fun_induction sx_walk with
  --> h✝ : m✝ = 0 ∨ sx_D ≤ d✝ ∨ sx_edge d✝ j✝ ≠ e✝ ∨ sx_size (d✝ + 1) ≤ j✝;  h : At s n w d✝ i✝
  --> ⊢ (64 * i✝ + d✝) % 64 ≤ d✝ + m✝ ∧ At s n w ((64 * i✝ + d✝) % 64) ((64 * i✝ + d✝) / 64)
  | case1 => simp only [divmod _ (h.1.1.trans_lt (show sx_D < 64 by decide))]; /-> ⊢ d✝ ≤ d✝ + m✝ ∧ At s n w d✝ i✝ -/ simpa
  | case2 m d i e j c ih =>
    --> e j : ℕ;  c : ¬(m = 0 ∨ sx_D ≤ d ∨ sx_edge d j ≠ e ∨ sx_size (d + 1) ≤ j)
    --> ih : At s n w (d + 1) j → sx_walk (m - 1) (d + 1) j s n w % 64 ≤ d + 1 + (m - 1) ∧ At s n w (sx_walk (m - 1) (d + 1) j s n w % 64) (sx_walk (m - 1) (d + 1) j s n w / 64)
    --> ⊢ sx_walk (m - 1) (d + 1) j s n w % 64 ≤ d + m ∧ At s n w (sx_walk (m - 1) (d + 1) j s n w % 64) (sx_walk (m - 1) (d + 1) j s n w / 64)
    push Not at c
    --> c : m ≠ 0 ∧ d < sx_D ∧ sx_edge d j = e ∧ j < sx_size (d + 1)
    refine (ih ⟨⟨c.2.1, c.2.2.2⟩, fun l hl => ?_⟩).imp (by omega) id
    --> l : ℕ;  hl : l < sx_r  ⊢ sx_V (d + 1) (sx_r * j + l) = run s n w (d + 1) l
    simp only [V_eq c.2.1, divmod _ hl, c.2.2.1, e, divmod _ (show sx_sym s n w d < 4 by rw [sym_eq]; omega), h.Q, row_eq hl h.2, run]

theorem gap_has {n w d i} {T : ℕ → ℕ} (h : At 1 n w d i) (hT : ∀ e, T e =
    let t := e / (sx_r + 1); let j := e % (sx_r + 1)
    if t = 0 then if j < sx_r then sx_V d (sx_r * i + j) else sx_Q d i
    else if j < sx_r then row (sx_r * sx_sym 1 n w (d + (t - 1)) + j) (fun l => upto T e ((sx_r + 1) * (t - 1) + l)) (upto T e ((sx_r + 1) * (t - 1) + sx_r))
    else ∑ l ∈ range sx_r, sx_sq1 (upto T e ((sx_r + 1) * t + l))) (t) :
    Has T ((sx_r + 1) * t) sx_r (run 1 n w (d + t)) ∧ T ((sx_r + 1) * t + sx_r) = sq1 sx_r (run 1 n w (d + t)) := by
  have dm (t) {j} (h : j ≤ sx_r) := divmod t (Nat.lt_add_one_of_le h)
  --> dm : ∀ (t : ℕ) {j : ℕ}, j ≤ sx_r → ((sx_r + 1) * t + j) / (sx_r + 1) = t ∧ ((sx_r + 1) * t + j) % (sx_r + 1) = j
  induction t with
  --> ⊢ Has T ((sx_r + 1) * 0) sx_r (run 1 n w (d + 0)) ∧ T ((sx_r + 1) * 0 + sx_r) = sq1 sx_r (run 1 n w (d + 0))
  | zero => exact ⟨fun j hj => by rw [hT]; simp only [dm _ hj.le, hj, if_true, h.2 j hj, add_zero], by rw [hT]; simp [h.Q]⟩
  | succ t ih =>
    --> ih : Has T ((sx_r + 1) * t) sx_r (run 1 n w (d + t)) ∧ T ((sx_r + 1) * t + sx_r) = sq1 sx_r (run 1 n w (d + t))
    --> ⊢ Has T ((sx_r + 1) * (t + 1)) sx_r (run 1 n w (d + (t + 1))) ∧ T ((sx_r + 1) * (t + 1) + sx_r) = sq1 sx_r (run 1 n w (d + (t + 1)))
    have : Has T ((sx_r + 1) * (t + 1)) sx_r (run 1 n w (d + (t + 1))) := fun j hj => by
      --> j : ℕ;  hj : j < sx_r  ⊢ T ((sx_r + 1) * (t + 1) + j) = run 1 n w (d + (t + 1)) j
      rw [hT]; simp only [dm _ hj.le, if_pos hj, if_neg t.add_one_ne_zero, Nat.add_sub_cancel]
      --> ⊢ row (sx_r * sx_sym 1 n w (d + t) + j) (fun l => upto T ((sx_r + 1) * (t + 1) + j) ((sx_r + 1) * t + l)) (upto T ((sx_r + 1) * (t + 1) + j) ((sx_r + 1) * t + sx_r)) = run 1 n w (d + (t + 1)) j
      rw [upto_eq (by grind), ih.2, row_eq hj (ih.1.upto _ (by grind))]; /-> ⊢ mv (sx_sym 1 n w (d + t)) (run 1 n w (d + t)) j = run 1 n w (d + (t + 1)) j -/ rfl
    refine ⟨this, ?_⟩
    --> ⊢ T ((sx_r + 1) * (t + 1) + sx_r) = sq1 sx_r (run 1 n w (d + (t + 1)))
    rw [hT]; simp only [dm _ le_rfl, lt_irrefl, t.add_one_ne_zero, if_false, sq1_eq]
    --> ⊢ (sq1 sx_r fun j => upto T ((sx_r + 1) * (t + 1) + sx_r) ((sx_r + 1) * (t + 1) + j)) = sq1 sx_r (run 1 n w (d + (t + 1)))
    exact sq1_congr (this.upto _ le_rfl)

variable [ok : Search.Dense.Ok]

theorem meet_eq {n w c h d i} (a : At 0 n w c h) (b : At 1 n w d i) (t) :
    sx_meet n w c h d i t = sx_low c (d + t) (4611686018427387904 + sq2 sx_r (run 0 n w c) (run 1 n w (d + t)))
      (sq1 sx_r (run 0 n w c)) (sq1 sx_r (run 1 n w (d + t))) := by
  have f := dot4_eq (n := sx_r) ⟨ok.lin_fours 1 (by have := ok.lin_basic; omega), (hub_cert two_pos).rank⟩
  --> f : ∀ (A T : ℕ → ℕ) (x y : ℕ), dot4 sx_r A T x y = sq2 sx_r (fun i => A (x + i)) fun i => T (y + i)
  have k := gap_has (T := sx_meet.T n w d i sx_r) b (fun e => by rw [sx_meet.T]; simp only [↓earlier, row, ← f sx_A (upto _ e)]; rfl) t
  --> k : Has (sx_meet.T n w d i sx_r) ((sx_r + 1) * t) sx_r (run 1 n w (d + t)) ∧ sx_meet.T n w d i sx_r ((sx_r + 1) * t + sx_r) = sq1 sx_r (run 1 n w (d + t))
  simp only [dot4, fours] at f
  simp only [sx_meet, f, sq2_eq, a.Q, b.Q, k.2]
  --> ⊢ sx_low c (d + t) (if t = 0 then 4611686018427387904 + sq2 sx_r (fun i => sx_W (sx_r * (17 * h + c) + i)) fun i_1 => sx_W (sx_r * (17 * i + d) + i_1) else 4611686018427387904 + sq2 sx_r (fun i => sx_W (sx_r * (17 * h + c) + i)) fun j => sx_meet.T n w d i sx_r ((sx_r + 1) * t + j)) (sq1 sx_r (run 0 n w c)) (if t = 0 then sq1 sx_r (run 1 n w d) else sq1 sx_r (run 1 n w (d + t))) = …
  rw [sq2_congr a.flat b.flat, sq2_congr a.flat k.1]
  --> ⊢ sx_low c (d + t) (if t = 0 then 4611686018427387904 + sq2 sx_r (run 0 n w c) (run 1 n w d) else 4611686018427387904 + …) (sq1 sx_r (run 0 n w c)) (if t = 0 then sq1 sx_r (run 1 n w d) else sq1 sx_r (run 1 n w (d + t))) = sx_low c (d + t) (4611686018427387904 + sq2 sx_r (run 0 n w c) (run 1 n w (d + t))) (sq1 sx_r (run 0 n w c)) (sq1 sx_r (run 1 n w (d + t)))
  cases t <;> simp only [if_true, Nat.add_one_ne_zero, if_false, add_zero]

theorem r_le : (sx_r : ℝ) ≤ 2048 := mod_cast (hub_cert two_pos).rank

theorem g_pos : 0 < g := by
  have : 0 < sx_g := by have := ok.lin_weights 0 two_pos; rw [sx_g]; /-> this : ∀ b < 2, 48700 ≤ lin_wq 0 b ∧ lin_wq 0 b ≤ 65536  ⊢ 0 < min (lin_wq 0 0) (lin_wq 0 1) -/ grind
  unfold g; /-> ⊢ 0 < ↑sx_g / 65536 -/ positivity

theorem cert (c : Bool) (x) : dot sx_r (vec (sx_root0 1)) x ^ 2 + n2 sx_r (app c.toNat x) ≤ n2 sx_r x := by
  have p (b) := mul_nonneg (Weights.pos (W := sideW 0) b).le (n2_nonneg sx_r fun i => dot sx_r ((aut 1).A 0 b i) x)
  --> p : ∀ (b : Bool), 0 ≤ sideW 0 b * n2 sx_r fun i => dot sx_r ((aut 1).A 0 b i) x
  have : g ^ 2 ≤ sideW 0 c := by rw [g, sideW, lin_w]; gcongr; /-> ⊢ sx_g ≤ lin_wq 0 c.toNat -/ cases c <;> simp [sx_g]
  refine le_trans ?_ (((hub_cert two_pos).le [] x).trans (mul_le_of_le_one_left (n2_nonneg ..) (by linarith [ok.lin_basic.1])))
  --> ⊢ … ≤ (dot (aut (0 + 1)).r ((aut (0 + 1)).z ((aut (0 + 1)).st [])) x ^ 2 + sideW 0 false * n2 (aut (0 + 1)).r fun i => dot (aut (0 + 1)).r ((aut (0 + 1)).A ((aut (0 + 1)).st []) false i) x) + sideW 0 true * n2 (aut (0 + 1)).r fun i => dot (aut (0 + 1)).r ((aut (0 + 1)).A ((aut (0 + 1)).st []) true i) x
  grw [app_eq, n2_mul, mul_le_mul_of_nonneg_right this (n2_nonneg ..), add_assoc]
  --> ⊢ (dot sx_r (vec (sx_root0 1)) x ^ 2 + sideW 0 c * n2 sx_r fun i => dot sx_r ((aut 1).A 0 c i) x) ≤ … + ((sideW 0 false * …) + …)
  refine add_le_add le_rfl ?_
  --> ⊢ (sideW 0 c * …) ≤ … + …
  cases c; /-> this : g ^ 2 ≤ sideW 0 false  ⊢ (sideW 0 false * n2 sx_r fun i => dot sx_r ((aut 1).A 0 false i) x) ≤ … -/ exacts [le_add_of_nonneg_right (p _), le_add_of_nonneg_left (p _)]

theorem len_app (m x) : len (app m x) ≤ len x := by
  have (m) (h : m < 2) (x) : len (app m x) ≤ len x := sqrt_le_sqrt <| by
    --> h : m < 2  ⊢ n2 sx_r (app m x) ≤ n2 sx_r x
    grw [← cert (m = 1) x]; /-> ⊢ n2 sx_r (app m x) ≤ dot sx_r (vec (sx_root0 1)) x ^ 2 + n2 sx_r (app (decide (m = 1)).toNat x) -/ interval_cases m <;> simp [sq_nonneg]
  refine (lt_or_ge m 2).elim (this m · x) fun h => len_le (len_nonneg _) ?_
  --> h : 2 ≤ m  ⊢ dot sx_r (app m x) (app m x) ≤ len (app m x) * len x
  have _ := len_nonneg x
  --> x✝ : 0 ≤ len x
  grw [adjoint h, le_abs_self (dot ..), dot_le, this (m % 2) (by omega), mul_comm]

theorem len_mat (m) {i} (h : i < sx_r) : len (mat m i) ≤ 1 := len_le zero_le_one <| by
  --> ⊢ dot sx_r (mat m i) (mat m i) ≤ len (mat m i) * 1
  grw [mul_one, ← len_app m]; /-> ⊢ dot sx_r (mat m i) (mat m i) ≤ len (app m (mat m i)) -/ exact le_sqrt_of_sq_le (sq_le_n2 (app m _) h)

theorem root_eq {j} (h : j ∈ range sx_r) : vec (sx_root0 0) j = sx_gain * lin_v (lin_xp 1 0 + j) := ok.sx_start.2.2.2 j (mem_range.1 h)

theorem len_exact (s n w d) : len (exact s n w d) ≤ 1 := by
  induction d with
  --> ih : len (exact s n w d) ≤ 1  ⊢ len (exact s n w (d + 1)) ≤ 1
  | succ d ih => exact (len_app ..).trans ih
  | zero =>
    --> ⊢ len (exact s n w 0) ≤ 1
    cases s
    --> ⊢ len (exact 0 n w 0) ≤ 1
    · refine sqrt_le_one.2 (le_of_eq_of_le ?_ ok.sx_start.2.2.1)
      --> ⊢ n2 sx_r (exact 0 n w 0) = ↑(sx_gain ^ 2) * lin_n2 1 0
      simp +contextual only [exact, n2, lin_n2, mul_sum, root_eq, mul_pow, Nat.cast_pow]; /-> ⊢ ∑ x ∈ range sx_r, ↑sx_gain ^ 2 * lin_v (lin_xp 1 0 + x) ^ 2 = ∑ i ∈ range (lin_r 1), ↑sx_gain ^ 2 * lin_v (lin_xp 1 0 + i) ^ 2 -/ rfl
    --> ⊢ len (exact (n✝ + 1) n w 0) ≤ 1
    · exact len_le zero_le_one (by rw [mul_one]; /-> ⊢ dot sx_r (exact (n✝ + 1) n w 0) (exact (n✝ + 1) n w 0) ≤ len (exact (n✝ + 1) n w 0) -/ exact le_sqrt_of_sq_le ((le_add_of_nonneg_right (n2_nonneg ..)).trans (cert true _)))

omit ok in
theorem safe {x} (h : len (vec x) ≤ 1.1) : Safe sx_r x := (len_sq (vec x)).ge.trans (by nlinarith [len_nonneg (vec x)])

omit ok in
theorem sqrt_r : √sx_r ≤ sx_r := sqrt_le_iff.2 (mod_cast ⟨Nat.zero_le _, Nat.le_self_pow two_ne_zero _⟩)

theorem mv_near (m) {x} (h : len (vec x) ≤ 1.1) : len (vec (mv m x) - app m (vec x)) ≤ sx_delta := by
  refine len_entries (by rw [sx_ulp]; positivity) fun i hi => ?_
  --> i : ℕ;  hi : i < sx_r  ⊢ |(vec (mv m x) - app m (vec x)) i| ≤ sx_ulp
  have a : len (vec (sx_B m i) - mat m i) ≤ √sx_r * (1 / 2 ^ 61) := len_entries (by positivity) fun j hj => by
    --> j : ℕ;  hj : j < sx_r  ⊢ |(vec (sx_B m i) - mat m i) j| ≤ 1 / 2 ^ 61
    have := abs_le.1 ((abs_le_sqrt (sq_le_n2 _ hj)).trans (len_mat m hi))
    --> this : -1 ≤ mat m i j ∧ mat m i j ≤ 1
    rw [Pi.sub_apply, vec, sx_B, lin_muldiv, ← muldiv]
    --> ⊢ |rv (muldiv (if m < 2 then lin_B 1 0 (m % 2) i j else lin_B 1 0 (m % 2) j i) sx_g 65536) - mat m i j| ≤ 1 / 2 ^ 61
    exact muldiv_spec (by norm_num) (.inr (le_trans (by norm_num) this.1))
  grw [sqrt_r] at a
  --> a : len (vec (sx_B m i) - mat m i) ≤ ↑sx_r * (1 / 2 ^ 61)
  have b := fdot_spec (safe (x := sx_B m i) (by grw [len_tri _ (mat m i), a, len_mat m hi, r_le]; norm_num)) (safe h)
  --> b : |rv (fdot sx_r (sx_B m i) x) - dot sx_r (fun j => rv (sx_B m i j)) fun j => rv (x j)| ≤ 10 * ↑sx_r / 2 ^ 61
  have c := (dot_le _ _).trans (mul_le_mul h a (len_nonneg _) (by norm_num))
  --> c : |dot sx_r (vec x) (vec (sx_B m i) - mat m i)| ≤ 1.1 * (↑sx_r * (1 / 2 ^ 61))
  rw [Pi.sub_def, dot_sub, dot_comm, dot_comm (vec x)] at c
  --> c : |dot sx_r (vec (sx_B m i)) (vec x) - dot sx_r (mat m i) (vec x)| ≤ 1.1 * (↑sx_r * (1 / 2 ^ 61))
  refine (abs_sub_le _ _ _).trans ((add_le_add b c).trans ?_)
  --> ⊢ 10 * ↑sx_r / 2 ^ 61 + 1.1 * (↑sx_r * (1 / 2 ^ 61)) ≤ sx_ulp
  rw [sx_ulp]; /-> ⊢ 10 * ↑sx_r / 2 ^ 61 + 1.1 * (↑sx_r * (1 / 2 ^ 61)) ≤ 12 * ↑sx_r / 2 ^ 61 -/ linarith [sx_r.cast_nonneg (α := ℝ)]

theorem run_near (s n w) {d} (h : d ≤ 60) : len (vec (run s n w d) - exact s n w d) ≤ d * sx_delta ∧ len (vec (run s n w d)) ≤ 1.1 := by
  have k : sx_delta ≤ 0.001 := by grw [sx_delta, sx_ulp, sqrt_r, r_le, r_le]; /-> ⊢ 2048 * (12 * 2048 / 2 ^ 61) ≤ 1e-3 -/ norm_num
  induction d using Nat.strong_induction_on with | _ d ih
  --> ih : ∀ m < d, m ≤ 60 → len (vec (run s n w m) - exact s n w m) ≤ ↑m * sx_delta ∧ len (vec (run s n w m)) ≤ 1.1
  refine (fun a => ⟨a, by grw [len_tri _ (exact s n w d), a, len_exact, k, h]; norm_num⟩) (?_ : _ ≤ _)
  --> ⊢ len (vec (run s n w d) - exact s n w d) ≤ ↑d * sx_delta
  rcases d with _ | d
  --> ih : ∀ m < 0, m ≤ 60 → len (vec (run s n w m) - exact s n w m) ≤ ↑m * sx_delta ∧ len (vec (run s n w m)) ≤ 1.1
  --> h : 0 ≤ 60  ⊢ len (vec (run s n w 0) - exact s n w 0) ≤ ↑0 * sx_delta
  · simp [run, exact, len, n2]
  --> ih : ∀ m < d + 1, m ≤ 60 → len (vec (run s n w m) - exact s n w m) ≤ ↑m * sx_delta ∧ len (vec (run s n w m)) ≤ 1.1
  --> h : d + 1 ≤ 60  ⊢ len (vec (run s n w (d + 1)) - exact s n w (d + 1)) ≤ ↑(d + 1) * sx_delta
  obtain ⟨a, b⟩ := ih d (by omega) (by omega)
  --> a : len (vec (run s n w d) - exact s n w d) ≤ ↑d * sx_delta;  b : len (vec (run s n w d)) ≤ 1.1
  grw [Nat.cast_succ, add_one_mul, ← a, ← len_app (sx_sym s n w d) (_ - exact s n w d), ← mv_near (sx_sym s n w d) b, ← len_add]
  --> ⊢ … ≤ len (app (sx_sym s n w d) (vec (run s n w d) - exact s n w d) + (vec (mv (sx_sym s n w d) (run s n w d)) - app (sx_sym s n w d) (vec (run s n w d))))
  refine (congrArg _ (funext fun i => ?_)).le
  --> i : ℕ
  --> ⊢ (vec (run s n w (d + 1)) - exact s n w (d + 1)) i = (app (sx_sym s n w d) (vec (run s n w d) - exact s n w d) + (vec (mv (sx_sym s n w d) (run s n w d)) - app (sx_sym s n w d) (vec (run s n w d)))) i
  simp [run, exact, app, Pi.sub_def, dot_sub]

theorem len_le_len (x) : len (vec x) ≤ sx_len (sq1 sx_r x) := by
  rw [sx_len]; refine sqrt_le_iff.2 ⟨by positivity, ?_⟩
  --> ⊢ n2 sx_r (vec x) ≤ (√↑(4096 + sq1 sx_r x) * 932e-12) ^ 2
  rw [mul_pow, sq_sqrt (by positivity)]; unfold vec; push_cast; /-> ⊢ (n2 sx_r fun j => rv (x j)) ≤ (4096 + ↑(sq1 sx_r x)) * 932e-12 ^ 2 -/ linarith [(sq1_spec sx_r x).2, r_le, (sq1 sx_r x).cast_nonneg (α := ℝ)]

omit ok in
theorem sym_word (u c v) : letI w := u ++ c :: v
    sx_sym 0 w.length (enc w) v.length = c.toNat ∧ sx_sym 1 w.length (enc w) u.length = 2 + c.toNat := by
  simp [sym_eq, ← enc_drop]

theorem exact_col {w} (v) (h : v <:+ w) (z) :
    dot sx_r z (exact 0 w.length (enc w) v.length) = sx_unit v.length * dot sx_r z ((aut 1).vec (start 1 0) v) := by
  induction v generalizing z with rw [← dot_mul]
  --> h : [] <:+ w
  --> ⊢ dot sx_r z (exact 0 w.length (enc w) [].length) = dot sx_r z fun j => sx_unit [].length * (aut 1).vec (start 1 0) [] j
  | nil => exact sum_congr rfl fun j hj => congrArg _ ((root_eq hj).trans (by simp only [sx_unit, List.length_nil, pow_zero, mul_one]; /-> j : ℕ;  hj : j ∈ range sx_r  ⊢ ↑sx_gain * lin_v (lin_xp 1 0 + j) = ↑sx_gain * (aut 1).vec (start 1 0) [] j -/ rfl))
  | cons c v ih =>
    --> c : Bool
    --> ih : v <:+ w → ∀ (z : Vec), dot sx_r z (exact 0 w.length (enc w) v.length) = sx_unit v.length * dot sx_r z ((aut 1).vec (start 1 0) v)
    --> h : c :: v <:+ w
    --> ⊢ dot sx_r z (exact 0 w.length (enc w) (c :: v).length) = dot sx_r z fun j => sx_unit (c :: v).length * (aut 1).vec (start 1 0) (c :: v) j
    obtain ⟨u, rfl⟩ := h
    --> u : List Bool
    --> ih : v <:+ u ++ c :: v → ∀ (z : Vec), dot sx_r z (exact 0 (u ++ c :: v).length (enc (u ++ c :: v)) v.length) = …
    --> ⊢ dot sx_r z (exact 0 (u ++ c :: v).length (enc (u ++ c :: v)) (c :: v).length) = …
    rw [List.length_cons, exact, (sym_word ..).1, app_eq]
    --> ⊢ (dot sx_r z fun i => g * dot sx_r ((aut 1).A 0 c i) (exact 0 (u ++ c :: v).length (enc (u ++ c :: v)) v.length)) = dot sx_r z fun j => sx_unit (v.length + 1) * (aut 1).vec (start 1 0) (c :: v) j
    simp only [ih ⟨u ++ [c], by simp⟩, Aut.vec, hub_st (a := 1) (by omega), sx_unit, pow_succ', mul_assoc, mul_left_comm g sx_gain]; /-> ⊢ (dot sx_r z fun i => ↑sx_gain * (g * ((↑sx_g / 65536) ^ v.length * dot sx_r ((aut 1).A 0 c i) ((aut 1).vec (start 1 0) v)))) = dot sx_r z fun j => ↑sx_gain * (↑sx_g / 65536 * ((↑sx_g / 65536) ^ v.length * dot (aut 1).r ((aut 1).A 0 c j) ((aut 1).vec (start 1 0) v))) -/ rfl

theorem exact_dot {w} (u v) (h : u ++ v = w) :
    dot sx_r (exact 1 w.length (enc w) u.length) (exact 0 w.length (enc w) v.length) = sx_unit w.length * exactVal 1 0 w := by
  induction u using List.reverseRecOn generalizing v with
  --> h : [] ++ v = w  ⊢ dot sx_r (exact 1 (List.length w) (enc w) [].length) … = …
  | nil => subst h; rw [exact_col v (by simp), exactVal, Aut.val, hub_st (by omega)]; /-> ⊢ sx_unit (List.length v) * dot sx_r (exact 1 (List.length ([] ++ v)) (enc ([] ++ v)) [].length) ((aut 1).vec (start 1 0) v) = sx_unit (List.length ([] ++ v)) * dot (aut 1).r ((aut 1).z 0) ((aut 1).vec (start 1 0) ([] ++ v)) -/ rfl
  | append_singleton u c ih =>
    --> u : List Bool;  c : Bool
    --> ih : ∀ (v : Word), u ++ v = w → dot sx_r (exact 1 (List.length w) (enc w) u.length) (exact 0 (List.length w) (enc w) (List.length v)) = sx_unit (List.length w) * exactVal 1 0 w
    --> h : u ++ [c] ++ v = w  ⊢ dot sx_r (exact 1 (List.length w) (enc w) (u ++ [c]).length) … = …
    rw [List.append_assoc, List.singleton_append] at h
    --> h : u ++ c :: v = w
    rw [← ih _ h, List.length_append, List.length_singleton, List.length_cons, exact, exact, ← h]
    --> ⊢ dot sx_r (app (sx_sym 1 (u ++ c :: v).length (enc (u ++ c :: v)) u.length) (exact 1 (u ++ c :: v).length (enc (u ++ c :: v)) u.length)) (exact 0 (u ++ c :: v).length (enc (u ++ c :: v)) (List.length v)) = dot sx_r (exact 1 (u ++ c :: v).length (enc (u ++ c :: v)) u.length) (app (sx_sym 0 (u ++ c :: v).length (enc (u ++ c :: v)) (List.length v)) (exact 0 (u ++ c :: v).length (enc (u ++ c :: v)) (List.length v)))
    simp only [sym_word]; rw [adjoint (by omega)]; /-> ⊢ dot sx_r … (app ((2 + c.toNat) % 2) …) = dot sx_r … (app c.toNat …) -/ cases c <;> rfl

theorem dense_le {w : Word} (hw : w.length ≤ 60) : sx_dense w.length (enc w) ≤ exactVal 1 0 w := by
  obtain ⟨a, ha⟩ := (at_root ok.sx_start.2.1 w.length (enc w)).walk one_lt_two w.length
  --> a : sx_walk (List.length w) 0 1 1 (List.length w) (enc w) % 64 ≤ 0 + List.length w
  --> ha : At 1 (List.length w) (enc w) (sx_walk (List.length w) 0 1 1 (List.length w) (enc w) % 64) (sx_walk (List.length w) 0 1 1 (List.length w) (enc w) / 64)
  obtain ⟨b, hb⟩ := (at_root ok.sx_start.2.1.pos w.length (enc w)).walk two_pos (w.length - sx_walk w.length 0 1 1 w.length (enc w) % 64)
  --> b : sx_walk (List.length w - sx_walk (List.length w) 0 1 1 (List.length w) (enc w) % 64) 0 0 0 (List.length w) (enc w) % 64 ≤ 0 + (List.length w - sx_walk (List.length w) 0 1 1 (List.length w) (enc w) % 64)
  --> hb : At 0 (List.length w) (enc w) (sx_walk (List.length w - sx_walk (List.length w) 0 1 1 (List.length w) (enc w) % 64) 0 0 0 (List.length w) (enc w) % 64) (sx_walk (List.length w - sx_walk (List.length w) 0 1 1 (List.length w) (enc w) % 64) 0 0 0 (List.length w) (enc w) / 64)
  rw [zero_add] at a b
  --> a : sx_walk (List.length w) 0 1 1 (List.length w) (enc w) % 64 ≤ List.length w
  --> b : … ≤ List.length w - …
  rw [sx_dense, meet_eq hb ha]
  clear ha hb
  generalize sx_walk _ 0 0 0 _ _ % 64 = c at b ⊢
  --> c : ℕ;  b : c ≤ List.length w - sx_walk (List.length w) 0 1 1 (List.length w) (enc w) % 64  ⊢ (long)
  generalize hd : _ + (_ - c) = d
  --> d : ℕ
  --> hd : sx_walk (List.length w) 0 1 1 (List.length w) (enc w) % 64 + (List.length w - sx_walk (List.length w) 0 1 1 (List.length w) (enc w) % 64 - c) = d
  --> ⊢ sx_low c d (4611686018427387904 + sq2 sx_r (run 0 (List.length w) (enc w) c) (run 1 (List.length w) (enc w) d)) (sq1 sx_r (run 0 (List.length w) (enc w) c)) (sq1 sx_r (run 1 (List.length w) (enc w) d)) ≤ exactVal 1 0 w
  replace hd : c + d = w.length := by omega
  clear a b
  rw [sx_low, ← fdot, hd, div_le_iff₀' (c := sx_unit _) (mul_pos (Nat.cast_pos.2 ok.sx_start.1) (pow_pos g_pos _)),
    ← exact_dot _ _ (w.take_append_drop d), List.length_take_of_le (by omega), List.length_drop, Nat.sub_eq_of_eq_add hd.symm, dot_comm]
  --> ⊢ lin_rv (fdot sx_r (run 0 (List.length w) (enc w) c) (run 1 (List.length w) (enc w) d)) - (sx_ulp + sx_delta * (↑c * sx_len … + ↑d * (sx_len (sq1 sx_r (run 0 (List.length w) (enc w) c)) + ↑c * sx_delta))) ≤ dot sx_r (exact 0 (List.length w) (enc w) c) (exact 1 (List.length w) (enc w) d)
  have p : 0 ≤ sx_delta := by rw [sx_delta, sx_ulp]; /-> ⊢ 0 ≤ √↑sx_r * (12 * ↑sx_r / 2 ^ 61) -/ positivity
  obtain ⟨x1, x2⟩ := run_near 0 w.length (enc w) (d := c) (by omega)
  --> x1 : len (vec (run 0 (List.length w) (enc w) c) - exact 0 (List.length w) (enc w) c) ≤ ↑c * sx_delta
  --> x2 : len (vec (run 0 (List.length w) (enc w) c)) ≤ 1.1
  obtain ⟨y1, y2⟩ := run_near 1 w.length (enc w) (d := d) (by omega)
  --> y1 : len (vec (run 1 (List.length w) (enc w) d) - exact 1 (List.length w) (enc w) d) ≤ ↑d * sx_delta
  --> y2 : len (vec (run 1 (List.length w) (enc w) d)) ≤ 1.1
  have f := (abs_le.1 (fdot_spec (safe x2) (safe y2))).2
  --> f : (rv (fdot sx_r (run 0 (List.length w) (enc w) c) (run 1 (List.length w) (enc w) d)) - dot sx_r (fun j => rv (run 0 (List.length w) (enc w) c j)) fun j => rv (run 1 (List.length w) (enc w) d j)) ≤ 10 * ↑sx_r / 2 ^ 61
  generalize run 0 _ _ _ = x, run 1 _ _ _ = y, exact 0 _ _ _ = X, exact 1 _ _ _ = Y at *
  --> x y : ℕ → ℕ;  X Y : Vec;  x1 : len (vec x - X) ≤ ↑c * sx_delta;  x2 : len (vec x) ≤ 1.1
  --> y1 : len (vec y - Y) ≤ ↑d * sx_delta;  y2 : len (vec y) ≤ 1.1
  --> f : (rv (fdot sx_r x y) - dot sx_r (fun j => rv (x j)) fun j => rv (y j)) ≤ 10 * ↑sx_r / 2 ^ 61
  --> ⊢ lin_rv (fdot sx_r x y) - (sx_ulp + sx_delta * (↑c * sx_len (sq1 sx_r y) + ↑d * (sx_len (sq1 sx_r x) + ↑c * sx_delta))) ≤ dot sx_r X Y
  have k {x y a b} (h : len x ≤ a) (k : len y ≤ b) := abs_le.1 ((dot_le x y).trans (mul_le_mul h k (len_nonneg _) ((len_nonneg _).trans h)))
  --> k : ∀ {x y : Vec} {a b : ℝ}, len x ≤ a → len y ≤ b → -(a * b) ≤ dot sx_r x y ∧ dot sx_r x y ≤ a * b
  have e : dot sx_r X Y = dot sx_r (vec x) (vec y) + dot sx_r (vec x - X) (vec y - Y) - dot sx_r (vec x - X) (vec y) - dot sx_r (vec x) (vec y - Y) := by
    simp only [dot, Pi.sub_apply, sub_mul, mul_sub, sum_sub_distrib]; /-> ⊢ ∑ j ∈ range sx_r, X j * Y j = ∑ j ∈ range sx_r, vec x j * vec y j + (∑ x_1 ∈ range sx_r, vec x x_1 * vec y x_1 - ∑ x ∈ range sx_r, X x * vec y x - (∑ x_1 ∈ range sx_r, vec x x_1 * Y x_1 - ∑ x ∈ range sx_r, X x * Y x)) - (∑ x_1 ∈ range sx_r, vec x x_1 * vec y x_1 - ∑ x ∈ range sx_r, X x * vec y x) - (∑ x_1 ∈ range sx_r, vec x x_1 * vec y x_1 - ∑ x_1 ∈ range sx_r, vec x x_1 * Y x_1) -/ ring
  change _ - dot _ (vec x) (vec y) ≤ _ at f
  --> f : rv (fdot sx_r x y) - dot sx_r (vec x) (vec y) ≤ 10 * ↑sx_r / 2 ^ 61
  rw [sx_ulp, lin_rv, ← rv]; /-> ⊢ rv (fdot sx_r x y) - (12 * ↑sx_r / 2 ^ 61 + …) ≤ dot sx_r X Y -/ linarith [k x1 y1, k x1 (len_le_len y), k (len_le_len x) y1, sx_r.cast_nonneg (α := ℝ)]

end
end Search.Dense
end

section -- Search.Eval
/-! EVAL: `sx_allow` is at most `allow`, which exceeds the model by at most the sum of the levels' targets. -/

namespace Search
open Real Numerics Finset Base Lin
noncomputable section

/-- Words are passed as their length and four limbs. -/
def limb (w : Word) (i : ℕ) : ℕ := enc w / 2 ^ (60 * i) % 2 ^ 60

theorem limb_cons (c : Bool) (w : Word) {i} (h : i < 4) :
    (2 * limb w i + if i = 0 then c.toNat else limb w (i - 1) / 576460752303423488) % 1152921504606846976 = limb (c :: w) i := by
  have := c.toNat_le
  --> this : c.toNat ≤ 1
  interval_cases i <;> simp [limb, enc] <;> omega

theorem limb_bit (w : Word) {i} (h : i < 240) :
    (if i < 60 then limb w 0 else if i < 120 then limb w 1 else if i < 180 then limb w 2 else limb w 3) / 2 ^ (i % 60) % 2 = enc (w.drop i) % 2 := by
  trans limb w (i / 60) / 2 ^ (i % 60) % 2
  --> ⊢ … = limb w (i / 60) / 2 ^ (i % 60) % 2
  · split_ifs <;> congr 3 <;> omega
  --> ⊢ limb w (i / 60) / 2 ^ (i % 60) % 2 = enc (List.drop i w) % 2
  rw [enc_drop, ← Nat.toNat_testBit, ← Nat.toNat_testBit, limb, Nat.testBit_mod_two_pow, Nat.testBit_div_two_pow, Nat.mod_add_div]
  --> ⊢ (decide (i % 60 < 60) && (enc w).testBit i).toNat = ((enc w).testBit i).toNat
  simp [Nat.mod_lt]

theorem bit_eq (w : Word) {i} (h : i < 240) : sx_bit i (limb w 0) (limb w 1) (limb w 2) (limb w 3) = enc (w.drop i) % 2 := limb_bit w h

theorem Has.step {k T p m v} {c : Bool} [Num.Ok] (hp : Has T p (lin_width k) (state k v)) (hk : k < lin_count) (l : p + lin_width k ≤ m)
    (h : ∀ j < lin_width k, T (m + j) = step k (Search.upto T (m + j)) p m c.toNat j) : Has T m (lin_width k) (state k (c :: v)) := fun j => by
  --> ⊢ j < lin_width k → T (m + j) = state k (c :: v) j
  induction j using Nat.strong_induction_on with | _ j ih
  --> ih : ∀ m_1 < j, m_1 < lin_width k → T (m + m_1) = state k (c :: v) m_1
  exact fun hj => (h j hj).trans (step_eq hk (hp.upto _ (by omega)) (Has.upto (fun i hi => ih i hi (hi.trans hj)) _ le_rfl) hj)

theorem chain_has {k T d S} {w : Word} {C : ℕ → ℕ} [Num.Ok] (hk : k < lin_count) (hd : d ≤ w.length) (hC : ∀ i < d, C i = enc (w.drop i) % 2)
    (h : ∀ e, T e = if e / lin_width k = 0 then (S : ℕ → ℕ) (e % lin_width k) else
      step k (upto T e) (lin_width k * (e / lin_width k - 1)) (lin_width k * (e / lin_width k)) (C (d - e / lin_width k)) (e % lin_width k))
    (hS : ∀ j < lin_width k, S j = state k (w.drop d) j) (t) (ht : t ≤ d) : Has T (lin_width k * t) (lin_width k) (state k (w.drop (d - t))) := by
  induction t with
  --> ht : 0 ≤ d  ⊢ Has T (lin_width k * 0) (lin_width k) (state k (List.drop (d - 0) w))
  | zero => exact fun j hj => by rw [h]; /-> j : ℕ;  hj : j < lin_width k  ⊢ (if (lin_width k * 0 + j) / lin_width k = 0 then S ((lin_width k * 0 + j) % lin_width k) else step k (upto T (lin_width k * 0 + j)) (lin_width k * ((lin_width k * 0 + j) / lin_width k - 1)) (lin_width k * ((lin_width k * 0 + j) / lin_width k)) (C (d - (lin_width k * 0 + j) / lin_width k)) ((lin_width k * 0 + j) % lin_width k)) = state k (List.drop (d - 0) w) j -/ simp [hj, Nat.mod_eq_of_lt, hS]
  | succ t ih =>
    --> ih : t ≤ d → Has T (lin_width k * t) (lin_width k) (state k (List.drop (d - t) w));  ht : t + 1 ≤ d
    --> ⊢ Has T (lin_width k * (t + 1)) (lin_width k) (state k (List.drop (d - (t + 1)) w))
    have e := w.drop_eq_getElem_cons (i := d - (t + 1)) (by omega)
    --> e : List.drop (d - (t + 1)) w = w[d - (t + 1)] :: List.drop (d - (t + 1) + 1) w
    rw [show d - (t + 1) + 1 = d - t by omega] at e
    --> e : List.drop (d - (t + 1)) w = w[d - (t + 1)] :: List.drop (d - t) w
    refine e ▸ (ih (by omega)).step hk le_rfl fun j hj => ?_
    --> j : ℕ;  hj : j < lin_width k
    --> ⊢ T (lin_width k * (t + 1) + j) = step k (upto T (lin_width k * (t + 1) + j)) (lin_width k * t) (lin_width k * (t + 1)) w[d - (t + 1)].toNat j
    rw [h]; simp only [Dense.divmod _ hj]; rw [hC _ (by omega), e, enc_cons_mod]; /-> ⊢ (if t + 1 = 0 then S j else step k … (lin_width k * (t + 1 - 1)) (lin_width k * (t + 1)) w[d - (t + 1)].toNat j) = step k (upto T (lin_width k * (t + 1) + j)) (lin_width k * t) (lin_width k * (t + 1)) w[d - (t + 1)].toNat j -/ rfl

theorem memo_has [Num.Ok] (hk : 0 < lin_count) (w : Word) : Has sx_M (lin_width 0 * (2 ^ w.length + enc w)) (lin_width 0) (state 0 w) := by
  have h (h) {j} (hj : j < lin_width 0) : sx_M (lin_width 0 * h + j) = if h < 2 then lin_start 0 j else
      step 0 (upto sx_M (lin_width 0 * h + j)) (lin_width 0 * (h / 2)) (lin_width 0 * h) (h % 2) j := by
    rw [sx_M]; simp only [↓earlier, sx_width, Dense.divmod _ hj]; rfl
  induction w with
  --> ⊢ Has sx_M (lin_width 0 * (2 ^ [].length + enc [])) (lin_width 0) (state 0 [])
  | nil => exact fun j hj => by rw [h _ hj, state_nil]; /-> j : ℕ;  hj : j < lin_width 0  ⊢ (if 2 ^ [].length + enc [] < 2 then lin_start 0 j else step 0 (upto sx_M (lin_width 0 * (2 ^ [].length + enc []) + j)) (lin_width 0 * ((2 ^ [].length + enc []) / 2)) … ((2 ^ [].length + enc []) % 2) j) = lin_start 0 j -/ rfl
  | cons c w ih =>
    --> c : Bool;  w : List Bool
    --> ih : Has sx_M (lin_width 0 * (2 ^ w.length + enc w)) (lin_width 0) (state 0 w)
    --> ⊢ Has sx_M (lin_width 0 * (2 ^ (c :: w).length + enc (c :: w))) (lin_width 0) (state 0 (c :: w))
    have := w.length.two_pow_pos
    --> this : 0 < 2 ^ w.length
    rw [show 2 ^ (c :: w).length + enc (c :: w) = 2 * (2 ^ w.length + enc w) + c.toNat by simp [enc]; /-> ⊢ 2 ^ (w.length + 1) + (c.toNat + 2 * enc w) = 2 * (2 ^ w.length + enc w) + c.toNat -/ ring]
    --> ⊢ Has sx_M (lin_width 0 * (2 * (2 ^ w.length + enc w) + c.toNat)) (lin_width 0) (state 0 (c :: w))
    refine ih.step hk (by rw [← mul_add_one]; gcongr _ * ?_; omega) fun j hj => ?_
    --> j : ℕ;  hj : j < lin_width 0
    --> ⊢ sx_M (lin_width 0 * … + j) = step 0 (upto sx_M (lin_width 0 * (2 * (2 ^ w.length + enc w) + c.toNat) + j)) (lin_width 0 * (2 ^ w.length + enc w)) (lin_width 0 * (2 * (2 ^ w.length + enc w) + c.toNat)) c.toNat j
    rw [h _ hj, if_neg (by omega)]; /-> ⊢ step 0 … (lin_width 0 * (… / 2)) (lin_width 0 * (2 * (2 ^ w.length + enc w) + c.toNat)) ((2 * (2 ^ w.length + enc w) + c.toNat) % 2) j = step 0 (upto sx_M (lin_width 0 * (2 * (2 ^ w.length + enc w) + c.toNat) + j)) (lin_width 0 * (2 ^ w.length + enc w)) (lin_width 0 * (2 * (2 ^ w.length + enc w) + c.toNat)) c.toNat j -/ simp only [Dense.divmod _ c.toNat_lt]

theorem limb_short {w : Word} (h : w.length ≤ 60) : limb w 0 = enc w := by
  simpa [limb] using (enc_lt w).trans_le (Nat.pow_le_pow_right two_pos h)

theorem heap_has [Num.Ok] (hk : 0 < lin_count) (w : Word) : letI d := w.length - sx_skip 0 w.length
    Has sx_M (sx_width * sx_heap w.length d (limb w 0)) (lin_width 0) (state 0 (w.drop d)) := by
  rw [sx_width]; convert memo_has hk _ using 2
  --> ⊢ … = 2 ^ ….length + enc (List.drop (List.length w - sx_skip 0 (List.length w)) w)
  rw [sx_heap]; split_ifs with e
  --> e : List.length w - sx_skip 0 (List.length w) = List.length w
  --> ⊢ 1 = 2 ^ (List.drop (List.length w - sx_skip 0 (List.length w)) w).length + enc (List.drop (List.length w - sx_skip 0 (List.length w)) w)
  · simp [e]
  --> e : ¬List.length w - sx_skip 0 (List.length w) = List.length w
  --> ⊢ (lin_two (List.length w) + limb w 0) / lin_two … = …
  rw [limb_short (by grind [sx_skip]), lin_two, lin_two, Nat.add_div_of_dvd_right (pow_dvd_pow _ (Nat.sub_le ..)),
    Nat.pow_div (Nat.sub_le ..) two_pos, enc_drop, List.length_drop]

theorem Has.cols {G m k w} (h : Has G m (lin_width k) (state k w)) :
    G (m + 1) = colU k w ∧ G (m + (lin_width k - 2)) = colQ k w ∧ G (m + (lin_width k - 1)) = colV k w := by
  have := width_eq k
  --> this : lin_width k = rank k + 4
  rw [h, h, h, state_U, state_Q, state_V] <;> omega

theorem val_eq (k w) : sx_val w.length (colU k w) (colV k w) = val k w := by
  rw [sx_val, Lin.val, scale]; congr 1
  --> ⊢ (if colU k w < List.length w then 2 ^ (List.length w - colU k w) else (1 / 2) ^ (colU k w - List.length w)) = 2 ^ List.length w / 2 ^ colU k w
  split <;> rw [pow_sub₀ _ (by norm_num) (by omega)] <;> simp [div_eq_mul_inv, mul_comm]

def go (m k mode : ℕ) (w : Word) : ℝ → ℝ → ℝ → ℝ := sx_go m k mode w.length (limb w 0) (limb w 1) (limb w 2) (limb w 3)

theorem nx_lt {k} (h : k < lin_nx) : k < lin_count := by rw [lin_count]; /-> ⊢ k < lin_nx + lin_ny * lin_tracks -/ omega

def chain (k : ℕ) (w : Word) : ℕ → ℕ := letI d := w.length - sx_skip k w.length
  sx_go.T k (lin_aut k) (lin_r (lin_aut k)) (lin_off (lin_aut k)) (lin_width k) d (sx_heap w.length d (limb w 0))
    (sx_bit · (limb w 0) (limb w 1) (limb w 2) (limb w 3))

/-- The soft radius after level `k`. It is an arbitrary function. -/
def rad (k : ℕ) (w : Word) : ℝ := se_pw (sx_radius k w.length (limb w 0) (colU k w) (colQ k w) (colV k w))

def Go (m k mode : ℕ) (w : Word) (G goal tol x v R : ℝ) : Prop := ∃ act : ℕ, x =
  let J := if mode = 0 then G - v else max (G - v) (-R)
  if m = 0 ∨ act = 0 ∧ mode ≠ 2 then if mode = 0 then G - v + R else J
  else if act = 2 ∧ mode = 0 ∧ w.length ≤ 60 then -sx_dense w.length (limb w 0) else go (m - 1) (k + 1) mode w J goal tol

theorem go_def (m k mode w G goal tol) : letI T (j) := chain k w (lin_width k * (w.length - sx_skip k w.length) + j)
    Go m k mode w G goal tol (go m k mode w G goal tol) (sx_val w.length (T 1) (T (lin_width k - 1)))
      (se_pw (sx_radius k w.length (limb w 0) (T 1) (T (lin_width k - 2)) (T (lin_width k - 1)))) :=
  ⟨_, sx_go.eq_def ..⟩

/-- How far the best lower estimate so far exceeds the sum of the first `k` levels. -/
def excess (w : Word) : ℕ → ℝ
  | 0 => -sx_t w.length
  | k + 1 => max (excess w k - val k w) (-rad k w)

def allow (w : Word) : ℝ := sx_t w.length + max (excess w lin_nx + ∑ k ∈ range lin_nx, val k w) (exactVal 1 0 w)

def peak (w : Word) : ℕ → ℕ → ℝ
  | 0, _ => 0
  | m + 1, k => max 0 (val k w + peak w m (k + 1))

theorem peak_nonneg (w m k) : 0 ≤ peak w m k := by cases m <;> simp [peak]

def target (k : ℕ) (w : Word) : ℝ := min (excess w k) 0 - val k w - peak w (lin_nx - (k + 1)) (k + 1)

theorem target_le (k w) : target k w ≤ -val k w := by grw [target, min_le_right, ← peak_nonneg]; /-> ⊢ 0 - Lin.val k w - 0 ≤ -Lin.val k w -/ simp

theorem allow_le (w) : allow w ≤ max (∑ k ∈ range lin_nx, val k w) (exactVal 1 0 w) + sx_t w.length + ∑ k ∈ range lin_nx, max (target k w) 0 := by
  suffices ∀ l ≤ lin_nx, excess w l - peak w (lin_nx - l) l ≤ ∑ k ∈ range l, max (target k w) 0 by
    --> this : ∀ l ≤ lin_nx, excess w l - peak w (lin_nx - l) l ≤ ∑ k ∈ range l, max (target k w) 0
    have p : 0 ≤ ∑ k ∈ range lin_nx, max (target k w) 0 := by positivity
    have := this _ le_rfl
    --> this : excess w lin_nx - peak w (lin_nx - lin_nx) lin_nx ≤ ∑ k ∈ range lin_nx, max (target k w) 0
    rw [Nat.sub_self, peak] at this; /-> this : excess w lin_nx - 0 ≤ ∑ k ∈ range lin_nx, max (target k w) 0 -/ grind [allow]
  intro l hl
  --> l : ℕ;  hl : l ≤ lin_nx
  induction l with
  --> hl : 0 ≤ lin_nx  ⊢ excess w 0 - peak w (lin_nx - 0) 0 ≤ ∑ k ∈ range 0, max (target k w) 0
  | zero => have : 0 ≤ sx_t w.length := by unfold sx_t; /-> ⊢ 0 ≤ if List.length w < sx_N then |sx_flat (List.length w)| else 0 -/ positivity
            grw [← peak_nonneg]; /-> ⊢ excess w 0 - 0 ≤ ∑ k ∈ range 0, max (target k w) 0 -/ simpa [excess]
  | succ l ih =>
    --> ih : l ≤ lin_nx → excess w l - peak w (lin_nx - l) l ≤ ∑ k ∈ range l, max (target k w) 0
    --> hl : l + 1 ≤ lin_nx
    --> ⊢ excess w (l + 1) - peak w (lin_nx - (l + 1)) (l + 1) ≤ ∑ k ∈ range (l + 1), max (target k w) 0
    have a := ih (by omega)
    --> a : excess w l - peak w (lin_nx - l) l ≤ ∑ k ∈ range l, max (target k w) 0
    have b : 0 ≤ ∑ k ∈ range l, max (target k w) 0 := by positivity
    have c := peak_nonneg w (lin_nx - (l + 1)) (l + 1)
    --> c : 0 ≤ peak w (lin_nx - (l + 1)) (l + 1)
    have d : 0 < rad l w := pw_pos _
    rw [show lin_nx - l = lin_nx - (l + 1) + 1 by omega, peak] at a
    --> a : excess w l - max 0 (Lin.val l w + peak w (lin_nx - (l + 1)) (l + 1)) ≤ ∑ k ∈ range l, max (target k w) 0
    rw [sum_range_succ, target, excess]
    --> ⊢ max (excess w l - Lin.val l w) (-rad l w) - peak w (lin_nx - (l + 1)) (l + 1) ≤ ∑ x ∈ range l, max (target x w) 0 + max (min (excess w l) 0 - Lin.val l w - peak w (lin_nx - (l + 1)) (l + 1)) 0
    grind

theorem excess_mono (w) : Monotone fun k => excess w k + ∑ j ∈ range k, val j w :=
  monotone_nat_of_le_succ fun k => by grw [excess, sum_range_succ, ← le_max_left]; /-> ⊢ excess w k + ∑ j ∈ range k, Lin.val j w ≤ excess w k - Lin.val k w + (∑ x ∈ range k, Lin.val x w + Lin.val k w) -/ linarith

theorem allow_nonneg (w) : 0 ≤ allow w := by
  have := excess_mono w lin_nx.zero_le
  --> this : (fun k => excess w k + ∑ j ∈ range k, Lin.val j w) 0 ≤ (fun k => excess w k + ∑ j ∈ range k, Lin.val j w) lin_nx
  simp [excess] at this; grw [allow, ← le_max_left]; /-> this : -sx_t (List.length w) ≤ excess w lin_nx + ∑ j ∈ range lin_nx, Lin.val j w  ⊢ 0 ≤ sx_t (List.length w) + (excess w lin_nx + ∑ k ∈ range lin_nx, Lin.val k w) -/ linarith

variable [ok : Dense.Ok] {w : Word} {m k : ℕ}

theorem go_eq (hk : k + m < lin_nx) (hw : w.length ≤ 240) (mode G goal tol) :
    Go m k mode w G goal tol (go m k mode w G goal tol) (val k w) (rad k w) := by
  have hk : k < lin_count := nx_lt (by omega)
  have h := chain_has (T := chain k w) hk (Nat.sub_le _ (sx_skip k w.length))
    (S := fun j => if k ≠ 0 then lin_start k j else sx_M (lin_width k * sx_heap w.length (w.length - sx_skip k w.length) (limb w 0) + j))
    (fun i hi => bit_eq w (by omega)) (fun e => by rw [chain, sx_go.T]; simp only [↓earlier]; /-> e : ℕ  ⊢ (long) -/ rfl)
    (fun j hj => by cases k; exacts [heap_has hk w j hj, by simp [sx_skip, state_nil]]) _ le_rfl
  --> h : Has (chain k w) (lin_width k * (List.length w - sx_skip k (List.length w))) (lin_width k) (state k (List.drop (List.length w - sx_skip k (List.length w) - (List.length w - sx_skip k (List.length w))) w))
  rw [Nat.sub_self, w.drop_zero] at h
  --> h : Has (chain k w) (lin_width k * (List.length w - sx_skip k (List.length w))) (lin_width k) (state k w)
  simpa only [h.cols, val_eq, rad] using go_def m k mode w G goal tol

theorem stop_le (hk : k < lin_nx) : sx_t w.length - (-∑ j ∈ range k, val j w - val k w + rad k w) ≤ allow w := by
  have := excess_mono w (Nat.add_one_le_of_lt hk)
  --> this : (fun k => excess w k + ∑ j ∈ range k, Lin.val j w) (k + 1) ≤ (fun k => excess w k + ∑ j ∈ range k, Lin.val j w) lin_nx
  simp only [excess, sum_range_succ] at this
  --> this : max (excess w k - Lin.val k w) (-rad k w) + (∑ j ∈ range k, Lin.val j w + Lin.val k w) ≤ excess w lin_nx + ∑ j ∈ range lin_nx, Lin.val j w
  grw [allow, ← le_max_left, ← this, ← le_max_right]; /-> ⊢ … ≤ sx_t (List.length w) + (-rad k w + (∑ j ∈ range k, Lin.val j w + Lin.val k w)) -/ linarith

theorem dense_le (h : w.length ≤ 60) : sx_t w.length - -sx_dense w.length (limb w 0) ≤ allow w := by
  grw [allow, ← le_max_right, sub_neg_eq_add, limb_short h, Dense.dense_le h]

theorem go_zero (hw : w.length ≤ 240) (hk : k + m < lin_nx) (goal tol) :
    sx_t w.length - go m k 0 w (-∑ j ∈ range k, val j w) goal tol ≤ allow w := by
  induction m using Nat.strong_induction_on generalizing k with | _ m ih
  --> ih : ∀ m_1 < m, ∀ {k : ℕ}, k + m_1 < lin_nx → sx_t (List.length w) - go m_1 k 0 w (-∑ j ∈ range k, Lin.val j w) goal tol ≤ allow w
  obtain ⟨_, e⟩ := go_eq hk hw 0 (-∑ j ∈ range k, val j w) goal tol
  --> e : go m k 0 w (-∑ j ∈ range k, Lin.val j w) goal tol = have J := if 0 = 0 then -∑ j ∈ range k, Lin.val j w - Lin.val k w else max (-∑ j ∈ range k, Lin.val j w - Lin.val k w) (-rad k w); if m = 0 ∨ w✝ = 0 ∧ 0 ≠ 2 then if 0 = 0 then -∑ j ∈ range k, Lin.val j w - Lin.val k w + rad k w else J else if w✝ = 2 ∧ 0 = 0 ∧ List.length w ≤ 60 then -sx_dense (List.length w) (limb w 0) else go (m - 1) (k + 1) 0 w J goal tol
  simp only [e, if_true]; clear e; split_ifs with a b
  --> a : m = 0 ∨ w✝ = 0 ∧ 0 ≠ 2
  --> ⊢ sx_t (List.length w) - (-∑ j ∈ range k, Lin.val j w - Lin.val k w + rad k w) ≤ allow w
  · exact stop_le (by omega)
  --> a : ¬(m = 0 ∨ w✝ = 0 ∧ 0 ≠ 2);  b : w✝ = 2 ∧ True ∧ List.length w ≤ 60
  --> ⊢ sx_t (List.length w) - -sx_dense (List.length w) (limb w 0) ≤ allow w
  · exact dense_le b.2.2
  --> a : ¬(m = 0 ∨ w✝ = 0 ∧ 0 ≠ 2);  b : ¬(w✝ = 2 ∧ True ∧ List.length w ≤ 60)
  --> ⊢ sx_t (List.length w) - go (m - 1) (k + 1) 0 w (-∑ j ∈ range k, Lin.val j w - Lin.val k w) goal tol ≤ allow w
  · rw [← neg_add', ← sum_range_succ]; /-> ⊢ sx_t (List.length w) - go (m - 1) (k + 1) 0 w (-∑ x ∈ range (k + 1), Lin.val x w) goal tol ≤ allow w -/ apply ih <;> omega

theorem go_one (hw : w.length ≤ 240) (hk : k + m < lin_nx) (G tol) : G - peak w (m + 1) k ≤ go m k 1 w G tol tol := by
  induction m using Nat.strong_induction_on generalizing k G with | _ m ih
  --> ih : ∀ m_1 < m, ∀ {k : ℕ}, k + m_1 < lin_nx → ∀ (G : ℝ), G - peak w (m_1 + 1) k ≤ go m_1 k 1 w G tol tol
  obtain ⟨_, e⟩ := go_eq hk hw 1 G tol tol
  --> e : go m k 1 w G tol tol = have J := if 1 = 0 then G - Lin.val k w else max (G - Lin.val k w) (-rad k w); if m = 0 ∨ w✝ = 0 ∧ 1 ≠ 2 then if 1 = 0 then G - Lin.val k w + rad k w else J else if w✝ = 2 ∧ 1 = 0 ∧ List.length w ≤ 60 then -sx_dense (List.length w) (limb w 0) else go (m - 1) (k + 1) 1 w J tol tol
  grw [e, peak, ← le_max_right]; simp only [one_ne_zero, if_false, false_and, and_false]; split
  --> h✝ : m = 0 ∨ w✝ = 0 ∧ 1 ≠ 2
  --> ⊢ G - (Lin.val k w + peak w m (k + 1)) ≤ max (G - Lin.val k w) (-rad k w)
  · grw [← peak_nonneg]; /-> ⊢ G - (Lin.val k w + 0) ≤ max (G - Lin.val k w) (-rad k w) -/ simp
  --> h✝ : ¬(m = 0 ∨ w✝ = 0 ∧ 1 ≠ 2)
  --> ⊢ G - (Lin.val k w + peak w m (k + 1)) ≤ go (m - 1) (k + 1) 1 w (max (G - Lin.val k w) (-rad k w)) tol tol
  · grw [← ih _ (by omega) (by omega), ← le_max_left, Nat.sub_add_cancel (by omega), sub_sub]

theorem go_two (hw : w.length ≤ 240) (hk : k + m < lin_nx) (tol) : go m k 2 w (excess w k) tol tol = excess w (k + m + 1) := by
  induction m generalizing k with rw [(go_eq hk hw ..).choose_spec]
  --> hk : k + 0 < lin_nx
  --> ⊢ (have J := if 2 = 0 then excess w k - Lin.val k w else max (excess w k - Lin.val k w) (-rad k w); if 0 = 0 ∨ Exists.choose ⋯ = 0 ∧ 2 ≠ 2 then if 2 = 0 then excess w k - Lin.val k w + rad k w else J else if Exists.choose ⋯ = 2 ∧ 2 = 0 ∧ List.length w ≤ 60 then -sx_dense (List.length w) (limb w 0) else go (0 - 1) (k + 1) 2 w J tol tol) = excess w (k + 0 + 1)
  | zero => simp [excess]
  --> ih : ∀ {k : ℕ}, k + m < lin_nx → go m k 2 w (excess w k) tol tol = excess w (k + m + 1)
  --> hk : k + (m + 1) < lin_nx
  --> ⊢ (have J := if 2 = 0 then excess w k - Lin.val k w else max (excess w k - Lin.val k w) (-rad k w); if m + 1 = 0 ∨ Exists.choose ⋯ = 0 ∧ 2 ≠ 2 then if 2 = 0 then excess w k - Lin.val k w + rad k w else J else if Exists.choose ⋯ = 2 ∧ 2 = 0 ∧ List.length w ≤ 60 then -sx_dense (List.length w) (limb w 0) else go (m + 1 - 1) (k + 1) 2 w J tol tol) = excess w (k + (m + 1) + 1)
  | succ m ih => simpa [← excess.eq_2, Nat.add_right_comm k 1, ← add_assoc] using ih (k := k + 1) (by omega)

theorem next_le (hw : w.length ≤ 240) (goal tol) :
    sx_t w.length - sx_next w.length (limb w 0) (limb w 1) (limb w 2) (limb w 3) goal tol (-val 0 w) (rad 0 w) ≤ allow w := by
  have := ok.sx_rank.2
  --> this : 1 < lin_nx
  rw [sx_next]; split_ifs with a b
  --> a : sx_policy 0 (List.length w) (limb w 0) (-Lin.val 0 w) (rad 0 w) goal tol = 0
  --> ⊢ sx_t (List.length w) - (-Lin.val 0 w + rad 0 w) ≤ allow w
  exacts [by simpa using stop_le this.pos, dense_le b.2, by simpa [go] using go_zero (k := 1) (m := lin_nx - 2) hw (by omega) goal tol]

theorem width_zero : lin_width 0 = 8 := congrArg (· + 4) ok.sx_rank.1

theorem count_pos : 0 < lin_count := nx_lt ok.sx_rank.2.pos

theorem scalar_cols (w) : state 0 w 0 = (aut sx_a).st w ∧ state 0 w 1 = colU 0 w ∧ state 0 w 2 = mantissa 0 w 0 ∧ state 0 w 3 = mantissa 0 w 1 ∧
    state 0 w 4 = mantissa 0 w 2 ∧ state 0 w 5 = mantissa 0 w 3 ∧ state 0 w 6 = colQ 0 w ∧ state 0 w 7 = colV 0 w := by
  simp [state, rank, ok.sx_rank.1, sx_a]

theorem scalar (w) : letI y := mantissa 0 w; letI g := (aut sx_a).st w; letI q := colQ 0 w
    sx_norm (y 0) (y 1) (y 2) (y 3) = q ∧ sx_dot (g * 9 + 8) (y 0) (y 1) (y 2) (y 3) q = colV 0 w ∧
    ∀ c : Bool, ∀ i < 4, sx_entry g c.toNat i (y 0) (y 1) (y 2) (y 3) q = mantissa 0 (c :: w) i := by
  have r : lin_r (lin_aut 0) = 4 := ok.sx_rank.1
  obtain ⟨a0, a1⟩ := aut_mem 0 count_pos
  --> a0 : 0 < lin_aut 0;  a1 : lin_aut 0 < lin_auts
  have four (f : ℕ → ℕ) : ∑ j ∈ range 4, f j = f 0 + (f 1 + (f 2 + (f 3 + 0))) := rfl
  have key (b i) (h : b < 2 ∧ i < rank 0 ∨ b = 2 ∧ i = 0) (y : ℕ → ℕ) :
      sx_dot ((aut sx_a).st w * 9 + (b * 4 + i)) (y 0) (y 1) (y 2) (y 3) (sq1 (rank 0) y) = fdot (rank 0) (lin_B sx_a ((aut sx_a).st w) b i) y := by
    rw [fdot, sx_a, ← (row_S w count_pos h).1, ← sq2_congr (A_eq a1 (st_lt a0 a1 w) h) fun _ _ => rfl, rank, r, sq2, four]
    simp only [sx_dot, sqHi, sx_off, sx_a]
  refine ⟨?_, by rw [colV, colQ, ← sx_a, ← key 2 0 (by simp)], fun c i hi => ?_⟩
  --> ⊢ sx_norm (mantissa 0 w 0) (mantissa 0 w 1) (mantissa 0 w 2) (mantissa 0 w 3) = colQ 0 w
  · simp only [colQ, rank, r, sq1, four, sx_norm, sqHi]
  --> c : Bool;  i : ℕ;  hi : i < 4
  · rw [sx_entry, colQ, key _ _ (.inl ⟨c.toNat_lt, hi.trans_eq r.symm⟩), mantissa, sx_a, show lin_len _ (rank 0) = fun _ => rank 0 from funext fun _ => if_pos (.inl (by simp [rank, r]))]

theorem roll_le (hw : w.length ≤ 240) (goal tol d) (hd : d ≤ w.length) : letI v := w.drop d; letI y := mantissa 0 v
    sx_t w.length - sx_roll w.length (limb w 0) (limb w 1) (limb w 2) (limb w 3) goal tol d ((aut sx_a).st v) (colU 0 v) (y 0) (y 1) (y 2) (y 3) ≤ allow w := by
  induction d with rw [sx_roll]
  --> hd : 0 ≤ List.length w  ⊢ (long)
  | zero => simpa only [if_true, scalar, List.drop_zero, val_eq, rad] using next_le hw goal tol
  | succ d ih =>
    --> ih : d ≤ List.length w → sx_t (List.length w) - sx_roll (List.length w) (limb w 0) (limb w 1) (limb w 2) (limb w 3) goal tol d ((aut sx_a).st (List.drop d w)) (colU 0 (List.drop d w)) (mantissa 0 (List.drop d w) 0) (mantissa 0 (List.drop d w) 1) (mantissa 0 (List.drop d w) 2) (mantissa 0 (List.drop d w) 3) ≤ allow w
    --> hd : d + 1 ≤ List.length w  ⊢ (long)
    replace ih := ih (by omega)
    --> ih : sx_t (List.length w) - sx_roll (List.length w) (limb w 0) (limb w 1) (limb w 2) (limb w 3) goal tol d ((aut sx_a).st (List.drop d w)) (colU 0 (List.drop d w)) (mantissa 0 (List.drop d w) 0) (mantissa 0 (List.drop d w) 1) (mantissa 0 (List.drop d w) 2) (mantissa 0 (List.drop d w) 3) ≤ allow w
    --> ⊢ (long)
    simp only [if_neg d.add_one_ne_zero, Nat.add_sub_cancel, bit_eq w (hd.trans hw), w.drop_eq_getElem_cons hd, enc_cons_mod, scalar, Nat.reduceLT] at ih ⊢
    --> ih : sx_t (List.length w) - sx_roll (List.length w) (limb w 0) (limb w 1) (limb w 2) (limb w 3) goal tol d ((aut sx_a).st (w[d] :: List.drop (d + 1) w)) (colU 0 (w[d] :: List.drop (d + 1) w)) (mantissa 0 (w[d] :: List.drop (d + 1) w) 0) (mantissa 0 (w[d] :: List.drop (d + 1) w) 1) (mantissa 0 (w[d] :: List.drop (d + 1) w) 2) (mantissa 0 (w[d] :: List.drop (d + 1) w) 3) ≤ allow w
    --> ⊢ (long)
    rwa [colU] at ih

theorem lower_le (hw : w.length ≤ 240) (goal tol) : sx_lower w.length (limb w 0) (limb w 1) (limb w 2) (limb w 3) goal tol ≤ allow w := by
  have := heap_has count_pos w
  --> this : Has sx_M (sx_width * sx_heap (List.length w) (List.length w - sx_skip 0 (List.length w)) (limb w 0)) (lin_width 0) (state 0 (List.drop (List.length w - sx_skip 0 (List.length w)) w))
  rw [width_zero, Has] at this
  --> this : ∀ i < 8, sx_M (sx_width * … + i) = state 0 … i
  simp only [sx_lower, ↓this, Nat.reduceLT, scalar_cols]
  exact roll_le hw _ _ _ (Nat.sub_le ..)

theorem short_le (hw : w.length ≤ 27) (goal tol) : sx_short w.length (limb w 0) (limb w 1) (limb w 2) (limb w 3) goal tol ≤ allow w := by
  simp only [sx_short]; split
  --> h✝ : List.length w - sx_walk (List.length w) 0 1 1 (List.length w) (limb w 0) % 64 - sx_walk (List.length w - sx_walk (List.length w) 0 1 1 (List.length w) (limb w 0) % 64) 0 0 0 (List.length w) (limb w 0) % 64 = 0
  --> ⊢ (long)
  exacts [by simpa only [sx_dense, sub_neg_eq_add] using dense_le (w := w) (hw.trans (by simp)), lower_le (hw.trans (by simp)) ..]

theorem sx_allow_le (w : Word) (goal tol) : sx_allow w.length (limb w 0) (limb w 1) (limb w 2) (limb w 3) goal tol ≤ allow w := by
  rw [sx_allow]; split
  --> h✝ : List.length w ≤ 240
  --> ⊢ max 0 (sx_sharp (List.length w) (limb w 0) (limb w 1) (limb w 2) (limb w 3) goal tol) ≤ allow w
  · simp +contextual only [sx_sharp, max_le_iff, apply_ite (· ≤ allow w), allow_nonneg, short_le, lower_le ‹_›, ite_self, and_self]
  --> h✝ : ¬List.length w ≤ 240  ⊢ 0 ≤ allow w
  · exact allow_nonneg w

theorem le_sx_target (hw : w.length ≤ 240) (hk : k < lin_nx) (tol) :
    target k w ≤ sx_target k w.length (limb w 0) (limb w 1) (limb w 2) (limb w 3) (-val k w) tol := by
  have : (if k = 0 then -sx_t w.length else go (k - 1) 0 2 w (-sx_t w.length) tol tol) = excess w k := by
    cases k; /-> hk : 0 < lin_nx  ⊢ (if 0 = 0 then -sx_t (List.length w) else go (0 - 1) 0 2 w (-sx_t (List.length w)) tol tol) = excess w 0 -/ exacts [rfl, (go_two (k := 0) hw (by omega) tol).trans (by simp)]
  simp only [sx_target, ← go.eq_1, this, target]; split
  --> h✝ : lin_nx ≤ k + 1 ∨ min (excess w k) 0 + -Lin.val k w ≤ tol
  --> ⊢ min (excess w k) 0 - Lin.val k w - peak w (lin_nx - (k + 1)) (k + 1) ≤ min (excess w k) 0 + -Lin.val k w
  · grw [← peak_nonneg]; /-> ⊢ min (excess w k) 0 - Lin.val k w - 0 ≤ min (excess w k) 0 + -Lin.val k w -/ linarith
  --> h✝ : ¬(lin_nx ≤ k + 1 ∨ min (excess w k) 0 + -Lin.val k w ≤ tol)
  --> ⊢ min (excess w k) 0 - Lin.val k w - peak w (lin_nx - (k + 1)) (k + 1) ≤ go (lin_nx - (k + 2)) (k + 1) 1 w (min (excess w k) 0 + -Lin.val k w) tol tol
  · grw [← go_one hw (by grind)]; /-> ⊢ … ≤ min (excess w k) 0 + -Lin.val k w - peak w (lin_nx - (k + 2) + 1) (k + 1) -/ grind

end
end Search
end

section -- Truth.Sound
namespace Exact
open Base Env Numerics Search

theorem sure_lt (n w0 w1 w2 w3 s) : tr_sure n w0 w1 w2 w3 s < 2 := by
  have this (f g t o) : tr_again f n w0 w1 s g t o < 2 := by fun_induction tr_again <;> first | assumption | decide
  rw [tr_sure]; split; simp; /-> h✝ : ¬30 < n  ⊢ tr_again 10 n w0 w1 s (tr_gap 128 0 0 (↑(700000000000003 + 80000000000000003 / (15 + tr_calm n w0 0)) * tr_room n w0 s)) 0 4611686018427387904 < 2 -/ apply this

theorem parities (w : Word) : word (tr_parities w.length (enc w) / 2 ^ · % 2 = 1) w.length = w.reverse := by
  have k (y) (n : ℕ) : word y (n + 1) = word (y <| · + 1) n ++ [y 1 ^^ y 0] := n.rec rfl fun _ => congrArg (_ :: ·)
  induction w with | nil => rfl | cons b w ih =>
  --> b : Bool;  w : List Bool
  --> ih : word (fun x => decide (tr_parities w.length (enc w) / 2 ^ x % 2 = 1)) w.length = w.reverse
  --> ⊢ word (fun x => decide (tr_parities (b :: w).length (enc (b :: w)) / 2 ^ x % 2 = 1)) (b :: w).length = (b :: w).reverse
  rw [List.reverse_cons, ← ih, List.length_cons, k, tr_parities]
  have : enc (b :: w) / 2 = enc w ∧ enc (b :: w) % 2 = b.toNat := by cases b <;> simp [enc] <;> omega
  simp [pow_succ', ← Nat.div_div_eq_div_mul, Nat.mul_add_div, this]
  --> ⊢ (decide (tr_parities w.length (enc w) % 2 = 1) ^^ decide ((tr_parities w.length (enc w) + enc (b :: w)) % 2 = 1)) = b
  rw [Nat.add_mod, this.2]; /-> ⊢ (… ^^ decide ((tr_parities w.length (enc w) % 2 + b.toNat) % 2 = 1)) = b -/ obtain h | h := (tr_parities w.length (enc w)).mod_two_eq_zero_or_one <;> cases b <;> simp [h]

variable [Truth.Dag.Ok]

theorem sure_goal {w : Word} {w1 w2 w3 s} (h : tr_sure w.length (enc w) w1 w2 w3 s = 0) : ∃ goal tol, phi w ≤ tr_both w.length (enc w) w1 goal tol + s := by
  obtain ⟨f, g, t, o, k⟩ : ∃ f g t o, tr_again f w.length (enc w) w1 s g t o = 0 := ⟨_, _, _, _, (passed h).2⟩
  fun_induction tr_again f w.length (enc w) w1 s g t o with
  | case1 _ gap _ _ v goal lack h =>
    --> gap v : ℕ;  goal lack : ℝ;  h : lack ≤ 0;  k : 0 = 0
    unfold lack at h; split_ifs at h with z <;> push_cast at h; /-> z : v = 0;  h : 1 ≤ 0 -/ linarith
    --> z : ¬v = 0;  h : goal - tr_both (List.length w) (enc w) w1 goal (↑gap / 18014398509481984) ≤ 0
    have := exact_ge z fun _ _ _ => rfl
    --> this : phi (word (fun x => decide (tr_parities (List.length w) (enc w) / 2 ^ x % 2 = 1)) (List.length w)) ≤ ↑(tr_exact (List.length w) (tr_parities (List.length w) (enc w)) gap tries✝) / 2 ^ 52
    rw [parities, phi_reverse] at this
    --> this : phi w ≤ ↑(tr_exact (List.length w) (tr_parities (List.length w) (enc w)) gap tries✝) / 2 ^ 52
    exact ⟨goal, gap / 18014398509481984, by linear_combination this + h - (rfl : goal = v / 4503599627370496 - s)⟩
  --> h✝¹ : ¬lack✝ ≤ 0;  h✝ : fuel✝ = 0 ∨ v✝ ≠ 0 ∧ ↑(old✝ - v✝ + gap✝ / 2) < 4503599627370496 * lack✝
  --> k : 1 = 0
  | case2 => cases k
  --> h✝¹ : ¬lack✝ ≤ 0;  h✝ : ¬(fuel✝ = 0 ∨ v✝ ≠ 0 ∧ ↑(old✝ - v✝ + gap✝ / 2) < 4503599627370496 * lack✝)
  --> ih1✝ : tr_again (fuel✝ - 1) (List.length w) (enc w) w1 s (if h : v✝ = 0 then gap✝ else gap✝ / 6) (tries✝ + (1 - v✝)) (if h : v✝ = 0 then old✝ else v✝) = 0 → ∃ goal tol, phi w ≤ tr_both (List.length w) (enc w) w1 goal tol + s
  --> k : tr_again (fuel✝ - 1) (List.length w) (enc w) w1 s (if v✝ = 0 then gap✝ else gap✝ / 6) (tries✝ + (1 - v✝)) (if v✝ = 0 then old✝ else v✝) = 0
  | case3 => solve_by_elim

variable [Dense.Ok] {w : Word} {s : ℝ}

omit [Truth.Dag.Ok] [Dense.Ok] in
theorem short (h : w.length ≤ 60) {α} (F : ℕ → ℕ → ℕ → ℕ → α) : F (limb w 0) (limb w 1) (limb w 2) (limb w 3) = F (enc w) 0 0 0 := by
  have := limb_short h
  --> this : limb w 0 = enc w
  simp only [limb] at *; /-> this : enc w / 2 ^ (60 * 0) % 2 ^ 60 = enc w  ⊢ F (enc w / 2 ^ (60 * 0) % 2 ^ 60) (enc w / 2 ^ (60 * 1) % 2 ^ 60) (enc w / 2 ^ (60 * 2) % 2 ^ 60) (enc w / 2 ^ (60 * 3) % 2 ^ 60) = F (enc w) 0 0 0 -/ congr 1 <;> omega

theorem allow_le (l : w.length ≤ 60) {goal tol} : tr_allow w.length (enc w) goal tol ≤ allow w := by
  grw [tr_allow, ← short l (sx_allow _), sx_allow_le]

theorem sure_le (h : tr_sure w.length (limb w 0) (limb w 1) (limb w 2) (limb w 3) s = 0) : phi w ≤ allow w + s := by
  have l : w.length ≤ 60 := by have := (passed h).1; /-> this : ¬30 < List.length w -/ omega
  rw [short l (tr_sure _)] at h
  --> h : tr_sure (List.length w) (enc w) 0 0 0 s = 0
  obtain ⟨_, _, h⟩ := sure_goal h
  --> h : phi w ≤ tr_both (List.length w) (enc w) 0 w✝¹ w✝ + s
  grw [h, tr_both, if_pos rfl, allow_le l]

theorem twin_le (h : tr_sure w.length (enc w) (enc w.reverse + 1) 0 0 s = 0) : max (phi w - allow w) (phi w.reverse - allow w.reverse) ≤ s := by
  have l : w.length ≤ 60 := by have := (passed h).1; omega
  obtain ⟨_, _, h⟩ := sure_goal h
  --> h : phi w ≤ tr_both (List.length w) (enc w) (enc (List.reverse w) + 1) w✝¹ w✝ + s
  grw [tr_both, if_neg (Nat.add_one_ne_zero _), allow_le l, Nat.add_sub_cancel, ← w.length_reverse, allow_le (by simpa)] at h
  --> h : phi w ≤ min (allow w) (allow (List.reverse w)) + s
  rwa [phi_reverse, max_sub_sub_left, sub_le_iff_le_add']

end Exact
end

section -- Truth.Thin
/-! `tr_test` accepts a violation `v` with probability at most `max (1 - b v) (exp (-c v))`. -/

namespace Truth
open Numerics Prob Chance Real Finset Betting

/-- What the test needs from the sampler and the exact evaluator. -/
structure Measures [A : Args] (φ : ℝ) : Prop where
  le : ∀ d, Core.sample d ≤ 4194304
  mean : EG (Core.sample ·) (Core.gain * φ / Core.Z)
  exact : ∀ s, tr_sure A.n A.w0 A.w1 A.w2 A.w3 s = 0 → ∃ goal, φ ≤ sx_allow A.n A.w0 A.w1 A.w2 A.w3 goal (-1) + s

abbrev Args.of (w : Base.Word) (boost : ℕ) : Args := ⟨w.length, Search.limb w 0, Search.limb w 1, Search.limb w 2, Search.limb w 3, boost⟩

namespace Thin

theorem layers {t f y : ℝ} (t0 : 0 ≤ t) (f0 : 0 ≤ f) (y0 : 0 ≤ y) : letI m := min y (5 * f)
    1 - exp (-(t + y)) ≤ t + (13 * f * (1 - exp (-(m / (10 * f) + (y - m)))) + (1 - (t + 13 * f)) * (1 - exp (-(y - m)))) := by
  have k {m} (a : 0 ≤ m) (b : m ≤ 5 * f) : 13 * f * exp (-(m / (10 * f))) ≤ 13 * f - m := by
    rcases f0.eq_or_lt with rfl | f0
    --> f0 : 0 ≤ 0;  b : m ≤ 5 * 0  ⊢ 13 * 0 * rexp (-(m / (10 * 0))) ≤ 13 * 0 - m
    · linarith
    --> f0 : 0 < f
    obtain ⟨z, z0, rfl⟩ : ∃ z, 0 ≤ z ∧ m = z * (10 * f) := ⟨m / (10 * f), by positivity, by field_simp⟩
    --> ⊢ 13 * f * rexp (-(z * (10 * f) / (10 * f))) ≤ 13 * f - z * (10 * f)
    grw [mul_div_cancel_right₀ _ (by positivity), exp_neg, ← quadratic_le_exp_of_nonneg z0]
    --> ⊢ 13 * f * (1 + z + z ^ 2 / 2)⁻¹ ≤ 13 * f - z * (10 * f)
    field_simp at b ⊢
    --> b : z * 10 ≤ 5  ⊢ 13 * 2 ≤ ((1 + z) * 2 + z ^ 2) * (13 - z * 10)
    nlinarith [mul_le_mul_of_nonneg_left b z0]
  have e : (t + min y (5 * f) - (t + y)) = -(y - min y (5 * f)) := by ring
  specialize k (by positivity) (min_le_right y _)
  --> k : 13 * f * rexp (-(min y (5 * f) / (10 * f))) ≤ 13 * f - min y (5 * f)
  generalize min y (5 * f) = m at *
  --> m : ℝ;  k : 13 * f * rexp (-(m / (10 * f))) ≤ 13 * f - m;  e : t + m - (t + y) = -(y - m)
  --> ⊢ 1 - rexp (-(t + y)) ≤ t + (13 * f * (1 - rexp (-(m / (10 * f) + (y - m)))) + (1 - (t + 13 * f)) * (1 - rexp (-(y - m))))
  rw [show -(t + y) = -(t + m) + -(y - m) by ring, neg_add (m / _), exp_add, exp_add]
  --> ⊢ 1 - rexp (-(t + m)) * rexp (-(y - m)) ≤ t + (13 * f * (1 - rexp (-(m / (10 * f))) * rexp (-(y - m))) + …)
  linear_combination exp (-(y - m)) * (k + one_sub_le_exp_neg (t + m))

variable [A : Args] {φ a s v p : ℝ}

theorem gain_pos : 0 < Core.gain := by rw [Core.gain]; /-> ⊢ 0 < 1152921504606846976 * ∏ j ∈ range (Args.n + 1 - Core.cut - Core.cut), 0.5 * ↑(tr_kappa Args.boost j + 1) -/ positivity

theorem Z_pos : 0 < Core.Z := by rw [Core.Z]; /-> ⊢ 0 < Core.cum Core.lives / 4194304 + 1 -/ omega

theorem thinned_lt (s h c d) : Core.thinned s h c d < 2 := by
  simp only [Core.thinned, Core.split, Core.split.layer, Core.split.bet]
  split_ifs <;> simp [↓Exact.sure_lt]

variable (M : Measures φ) (ha : ∀ goal tol, sx_allow A.n A.w0 A.w1 A.w2 A.w3 goal tol ≤ a)

theorem allow_nonneg (goal tol) : 0 ≤ sx_allow A.n A.w0 A.w1 A.w2 A.w3 goal tol := by rw [sx_allow]; /-> ⊢ 0 ≤ if Args.n ≤ 240 then max 0 (sx_sharp Args.n Args.w0 Args.w1 Args.w2 Args.w3 goal tol) else 0 -/ positivity

include ha in
theorem level_le (tol) : Core.level tol ≤ Core.gain * a / Core.Z := by
  have := gain_pos; have := allow_nonneg 1 tol
  --> this✝ : 0 < Core.gain;  this : 0 ≤ sx_allow Args.n Args.w0 Args.w1 Args.w2 Args.w3 1 tol
  grw [← ha 1 tol, Core.level, Lin.cast_tsub, ← le_ceil _ (by simp; /-> ⊢ 0 ≤ Core.gain * sx_allow Args.n Args.w0 Args.w1 Args.w2 Args.w3 1 tol / ↑Core.Z -/ positivity)]
  --> ⊢ max (↑4194304 - (4194304 - Core.gain * sx_allow Args.n Args.w0 Args.w1 Args.w2 Args.w3 1 tol / ↑Core.Z)) 0 ≤ Core.gain * sx_allow Args.n Args.w0 Args.w1 Args.w2 Args.w3 1 tol / ↑Core.Z
  simp; positivity

include M in
theorem coin_ge (i) (p0 : 0 ≤ p) (p1 : p ≤ 2 ^ 28) :
    EG (fun d => Core.coin (randint d i 1125899906842624) p (part d i)) (p / 2 ^ 50 * (Core.gain * φ / Core.Z)) := by
  unfold Core.coin
  --> ⊢ EG (fun d => ↑(if ↑(randint d i 1125899906842624) < 4194304 * p ∧ ↑(randint d i 1125899906842624) < ↑(Core.sample (part d i)) * p then 1 else 0)) …
  peel (fun d => Core.sample (part d i))
  --> ⊢ EG (Then (fun d => Core.sample (part d i)) fun a d => ↑(if … ∧ ↑(randint d i 1125899906842624) < ↑a * p then 1 else 0)) …
  refine .bind (fun x : ℕ => p / 2 ^ 50 * x) ((M.mean.part i).const_mul (by positivity)) (fun d => ?_) (simple_sample.part i)
  --> d : Draw
  --> ⊢ EG (fun d_1 => ↑(if ↑(randint d_1 i 1125899906842624) < 4194304 * p ∧ ↑(randint d_1 i 1125899906842624) < ↑(Core.sample (part d i)) * p then 1 else 0)) (p / 2 ^ 50 * ↑(Core.sample (part d i)))
  have l := M.le (part d i)
  --> l : Core.sample (part d i) ≤ 4194304
  generalize Core.sample _ = x at *
  --> x : ℕ;  l : x ≤ 4194304
  --> ⊢ EG (fun d => ↑(if ↑(randint d i 1125899906842624) < 4194304 * p ∧ ↑(randint d i 1125899906842624) < ↑x * p then 1 else 0)) (p / 2 ^ 50 * ↑x)
  refine EG.mono (PG.rand_mem i (s := range ⌈x * p⌉₊) (n := 1125899906842624)
    (range_mono (Nat.ceil_le.2 (by grw [l, p1]; norm_num)))) (fun d => ?_) (by grw [card_range, ← Nat.le_ceil]; norm_num; /-> ⊢ p / 1125899906842624 * ↑x ≤ ↑x * p / 1125899906842624 -/ linarith)
  --> ⊢ ind ((fun x_1 => randint x_1 i 1125899906842624 ∈ range ⌈↑x * p⌉₊) d) ≤ …
  simp only [mem_range, Nat.lt_ceil, ind_eq]; split
  --> h✝ : ↑(randint d i 1125899906842624) < ↑x * p
  --> ⊢ 1 ≤ ↑(if ↑(randint d i 1125899906842624) < 4194304 * p ∧ ↑(randint d i 1125899906842624) < ↑x * p then 1 else 0)
  · rw [if_pos ⟨by rify at l; nlinarith, ‹_›⟩]; /-> ⊢ 1 ≤ ↑1 -/ simp
  --> h✝ : ¬↑(randint d i 1125899906842624) < ↑x * p
  --> ⊢ 0 ≤ ↑(if ↑(randint d i 1125899906842624) < 4194304 * p ∧ ↑(randint d i 1125899906842624) < ↑x * p then 1 else 0)
  · positivity

include M in
theorem le_size : φ ≤ Core.size := by
  have := gain_pos; have := Z_pos
  --> this✝ : 0 < Core.gain;  this : 0 < Core.Z
  have := M.mean.ge (a := 4194304) (mod_cast M.le)
  --> this : Core.gain * φ / ↑Core.Z ≤ 4194304
  rw [Core.size]; push_cast; field_simp at this ⊢; /-> this : Core.gain * φ ≤ ↑Core.Z * 4194304  ⊢ Core.gain * φ ≤ ↑Core.Z * 4194304 -/ linarith

include M ha

theorem sure_le (h : tr_sure A.n A.w0 A.w1 A.w2 A.w3 s = 0) : φ ≤ a + s := let ⟨_, h⟩ := M.exact s h; by grw [h, ha]

theorem split_le {base lev span : ℕ} (hl : lev ≤ Core.gain * a / Core.Z) (hv : base + v ≤ Core.gain * (φ - a)) (p0 : 0 ≤ p)
    (hp : span ≠ 0 → exp (-(v / span)) ≤ p) : PL (Core.split base lev span · = 0) p := by
  unfold Core.split; split_ifs with s0
  --> s0 : span = 0  ⊢ PL (fun x => False) p
  · exact .of_not (by simp) p0
  --> s0 : ¬span = 0  ⊢ PL (fun x => Core.split.layer base lev span x (randint x 0 span) = 0) p
  have g0 := gain_pos; have Z0 := Z_pos
  --> g0 : 0 < Core.gain;  Z0 : 0 < Core.Z
  have hf : Core.split.t base lev span + Core.Z * (13 * Core.split.fine base lev span) ≤ span ∧
      5 * Core.split.fine base lev span ≤ Core.split.D base lev span := by
    rw [Core.split.fine]; split; /-> h✝ : Core.split.t base lev span + Core.Z * (13 * Core.split.want base lev span) ≤ span ∧ 5 * Core.split.want base lev span ≤ Core.split.D base lev span  ⊢ Core.split.t base lev span + Core.Z * (13 * Core.split.want base lev span) ≤ span ∧ 5 * Core.split.want base lev span ≤ Core.split.D base lev span -/ exacts [‹_›, by simp [Core.split.t]]
  have hD : 0 < Core.split.D base lev span := Nat.succ_pos _
  delta Core.split.layer Core.split.bet Core.split.bet.run Core.split.off
  generalize Core.split.t .. = t, Core.split.fine .. = f, Core.split.D .. = D at *
  --> t f D : ℕ;  hf : t + Core.Z * (13 * f) ≤ span ∧ 5 * f ≤ D;  hD : 0 < D  ⊢ (long)
  peel (randint · 0 span)
  have fin {K} (h : Covers (span * (1 - exp (-(v / span)))) 0 span K) (i : ∀ k, Indep (randint · 0 span) (K k)) :
      PL (Then (randint · 0 span) (K · · = 0)) p := (h.prob i).not.mono (by simp [Then]) (by simpa [s0] using hp s0)
  refine fin ?_ (by indep)
  have sure (m) (h : m ≤ v) (l : m ≤ t) : Covers (1 * m) 0 t fun u _ =>
      tr_sure A.n A.w0 A.w1 A.w2 A.w3 ((base + u : ℕ) / Core.gain) :=
    .below (fun k hk => .of_all (fun _ e => by
      --> m : ℝ;  h : m ≤ v;  l : m ≤ ↑t;  k : ℕ;  hk : ↑k < m;  x✝ : Draw
      --> e : tr_sure Args.n Args.w0 Args.w1 Args.w2 Args.w3 (↑(base + (0 + k)) / Core.gain) = 0  ⊢ False
      have := sure_le M ha e
      --> this : φ ≤ a + ↑(base + (0 + k)) / Core.gain
      grw [this] at hv; simp [field] at hv; linarith) le_rfl) zero_le_one l
  --> sure : ∀ m ≤ v, m ≤ ↑t → Covers (1 * m) 0 t fun u x => tr_sure Args.n Args.w0 Args.w1 Args.w2 Args.w3 (↑(base + u) / Core.gain)
  --> ⊢ (long)
  rcases le_total v t with l | l
  --> l : v ≤ ↑t  ⊢ (long)
  · exact ((sure v le_rfl l).ite .zero).le (by grw [← one_sub_le_exp_neg]; /-> ⊢ ↑span * (1 - (1 - v / ↑span)) ≤ 1 * v + 0 -/ simp [field])
  --> l : ↑t ≤ v  ⊢ (long)
  obtain ⟨y, y0, rfl⟩ : ∃ y, 0 ≤ y ∧ v = t + Core.Z * y := ⟨(v - t) / Core.Z, by bound, by simp [field]⟩
  have lv : max lev (Core.level (-1)) ≤ Core.gain * a / Core.Z := by simp [hl, level_le ha]
  have hy : ((base + t) / Core.Z : ℕ) + Core.gain * a / Core.Z + y ≤ Core.gain * φ / Core.Z := by
    grw [Nat.cast_div_le]; push_cast; field_simp; /-> ⊢ ↑base + ↑t + Core.gain * a + ↑Core.Z * y ≤ Core.gain * φ -/ linarith
  have hβ : (span / Core.Z : ℕ) * (Core.Z / span : ℝ) ≤ 1 := by grw [Nat.cast_div_le]; /-> ⊢ ↑span / ↑Core.Z * (↑Core.Z / ↑span) ≤ 1 -/ simp [field]
  refine ((sure t l le_rfl).ite (.ite (.const ((bet_ge M.le M.mean (min y (5 * f)) lv hy (by positivity)
    (by gcongr; exact mod_cast hf.2) hD ((Nat.le_div_iff_mul_le Z0).2 (by nlinarith)) (by positivity) hβ).part 0) _ rfl)
    (.const (p := 1 - exp (-((y - min y (5 * f)) * (Core.Z / span)))) ?_ _ (Nat.add_sub_cancel' hf.1).symm))).le ?_
  · rcases le_total y (5 * f) with h | h
    --> h : y ≤ 5 * ↑f  ⊢ (long)
    · exact .zero (by simp [h])
    --> h : 5 * ↑f ≤ y  ⊢ (long)
    exact ((bet_ge (y := y - 5 * f) M.le M.mean 0 lv (by push_cast; linarith) le_rfl (by simpa) hD le_rfl (by positivity) hβ).part 0).le (by simp [h])
  --> ⊢ ↑span * (1 - rexp (-((↑t + ↑Core.Z * y) / ↑span))) ≤ 1 * ↑t + (↑(Core.Z * (13 * f)) * (1 - rexp (-(min y (5 * ↑f) / ↑(10 * f) + (y - min y (5 * ↑f)) * (↑Core.Z / ↑span)))) + ↑(span - (t + Core.Z * (13 * f))) * (1 - rexp (-((y - min y (5 * ↑f)) * (↑Core.Z / ↑span)))))
  have := @layers (t / span) (f * (Core.Z / span)) (y * (Core.Z / span)) (by positivity) (by positivity) (by positivity)
  rw [← mul_assoc 5, ← mul_assoc 10, ← min_mul_of_nonneg _ _ (by positivity), mul_div_mul_right _ _ (by positivity), ← sub_mul] at this
  --> this : 1 - rexp (-(↑t / ↑span + y * (↑Core.Z / ↑span))) ≤ ↑t / ↑span + (13 * (↑f * (↑Core.Z / ↑span)) * (1 - rexp (-(min y (5 * ↑f) / (10 * ↑f) + (y - min y (5 * ↑f)) * (↑Core.Z / ↑span)))) + (1 - (↑t / ↑span + 13 * (↑f * (↑Core.Z / ↑span)))) * (1 - rexp (-((y - min y (5 * ↑f)) * (↑Core.Z / ↑span)))))
  grw [show (t + Core.Z * y) / span = t / span + y * (Core.Z / span) by ring, this, Nat.cast_sub hf.1]
  --> ⊢ ↑span * (↑t / ↑span + (13 * (↑f * (↑Core.Z / ↑span)) * (1 - rexp (-(min y (5 * ↑f) / (10 * ↑f) + …))) + (1 - (↑t / ↑span + 13 * (↑f * (↑Core.Z / ↑span)))) * …)) ≤ 1 * ↑t + (↑(Core.Z * (13 * f)) * (1 - rexp (-(min y (5 * ↑f) / ↑(10 * f) + (y - min y (5 * ↑f)) * (↑Core.Z / ↑span)))) + (↑span - ↑(t + Core.Z * (13 * f))) * (1 - rexp (-((y - min y (5 * ↑f)) * (↑Core.Z / ↑span)))))
  push_cast; field_simp; linarith

variable (s0 : 0 ≤ s) (v0 : 0 < v) (hv : φ = a + s + v)
include s0 hv

theorem thinned_le {h : ℕ} {c : ℝ} (p0 : 0 ≤ p) (hp : ∀ x > 0, (if h = 0 then 0 < c → x * c ≤ 1 else x * h ≤ a + s) → exp (-(v / x)) ≤ p) :
    PL (Core.thinned s h c · = 0) p := by
  have := gain_pos; have := Z_pos
  --> this✝ : 0 < Core.gain;  this : 0 < Core.Z
  have b : Core.thinned.base s ≤ Core.gain * s := fix_le (by positivity)
  refine split_le M ha (v := Core.gain * v) (level_le ha s) (by rw [hv]; linarith) p0 fun n0 => ?_
  --> n0 : (if h = 0 then tr_fix (Core.gain / c) else (Core.thinned.base s + Core.Z * Core.thinned.lev s) / h) ≠ 0
  --> ⊢ rexp (-(Core.gain * v / ↑(if h = 0 then tr_fix (Core.gain / c) else (Core.thinned.base s + Core.Z * Core.thinned.lev s) / h))) ≤ p
  rw [mul_comm Core.gain, ← div_div_eq_mul_div]
  --> ⊢ rexp (-(v / (… / Core.gain))) ≤ p
  refine hp _ (by positivity) ?_
  --> ⊢ if h = 0 then 0 < c → … / Core.gain * c ≤ 1 else ↑(if h = 0 then tr_fix (Core.gain / c) else (Core.thinned.base s + Core.Z * Core.thinned.lev s) / h) / Core.gain * ↑h ≤ a + s
  split
  --> h✝ : h = 0  ⊢ 0 < c → ↑(tr_fix (Core.gain / c)) / Core.gain * c ≤ 1
  · intro; grw [fix_le (by positivity)]; /-> a✝ : 0 < c  ⊢ Core.gain / c / Core.gain * c ≤ 1 -/ simp [field]
  --> h✝ : ¬h = 0  ⊢ ↑((Core.thinned.base s + Core.Z * Core.thinned.lev s) / h) / Core.gain * ↑h ≤ a + s
  · grw [Nat.cast_div_le]; push_cast; grw [b, Core.thinned.lev, level_le ha]; field_simp; /-> ⊢ s + a ≤ a + s -/ linarith

include v0

theorem thin_le {k : ℕ} {c} (c0 : 0 < c) (hk : Core.size * c ≤ k) : PL (Core.thin s k c · = 0) ((1 - c * v / k) ^ k) ∧ c * v ≤ k := by
  have g0 := gain_pos; have Z0 := Z_pos
  --> g0 : 0 < Core.gain;  Z0 : 0 < Core.Z
  have a0 := (allow_nonneg 0 0).trans (ha ..)
  --> a0 : 0 ≤ a
  have φ0 : 0 < φ := by linarith
  have l := le_size M
  --> l : φ ≤ Core.size
  have z0 := φ0.trans_le l
  --> z0 : 0 < Core.size
  have k0 : (0 : ℝ) < k := hk.trans_lt' (by positivity)
  refine ⟨?_, by grw [← hk, ← l]; field_simp; /-> ⊢ v ≤ φ -/ linarith⟩
  --> ⊢ PL (fun x => Core.thin s k c x = 0) ((1 - c * v / ↑k) ^ k)
  unfold Core.thin Core.thin.hits
  --> ⊢ PL (fun x => (if Core.coins k (268435456 * (Core.size * c / ↑k)) (part x 0) = 0 then 0 else Core.thinned s (Core.coins k (268435456 * (Core.size * c / ↑k)) (part x 0)) 0 (part x 1)) = 0) ((1 - c * v / ↑k) ^ k)
  peel (fun d => Core.coins _ _ (part d 0))
  --> ⊢ PL (Then (fun d => Core.coins k (268435456 * (Core.size * c / ↑k)) (part d 0)) fun a d => (if a = 0 then 0 else Core.thinned s a 0 (part d 1)) = 0) ((1 - c * v / ↑k) ^ k)
  refine .bind (((a + s) / φ) ^ ·) (EL.part (F := fun d => _ ^ Core.coins _ _ d) ?_ 0) (fun d => ?_)
    (by have := simple_sample; unfold Core.coins Core.coin; /-> this : Simple Core.sample  ⊢ Simple fun d => ∑ i ∈ range k, if ↑(randint (part d 0) i 1125899906842624) < 4194304 * (268435456 * (Core.size * c / ↑k)) ∧ ↑(randint (part d 0) i 1125899906842624) < ↑(Core.sample (part (part d 0) i)) * (268435456 * (Core.size * c / ↑k)) then 1 else 0 -/ simple)
  --> ⊢ EL (fun d => ((a + s) / φ) ^ Core.coins k (268435456 * (Core.size * c / ↑k)) d) ((1 - c * v / ↑k) ^ k)
  · simp only [Core.coins, ← prod_pow_eq_pow_sum]
    --> ⊢ EL (fun d => ∏ i ∈ range k, ((a + s) / φ) ^ Core.coin (randint d i 1125899906842624) (268435456 * (Core.size * c / ↑k)) (part d i)) ((1 - c * v / ↑k) ^ k)
    refine (EL.prod (b := fun _ => 1 - c * v / k) (fun i _ => ?_) (fun _ _ _ => by positivity)).le (by simp)
    --> i : ℕ;  x✝ : i < k  ⊢ EL (fun d => …) (1 - c * v / ↑k)
    refine (((coin_ge M i (p := 268435456 * (Core.size * c / k)) (by positivity) (by grw [hk]; norm_num [k0.ne'])).const_mul
      (a := v / φ) (by positivity)).sub 1).mono (fun d => ?_) (by rw [Core.size]; push_cast; field_simp; /-> ⊢ ↑k * 2 ^ 50 - v * 268435456 * 4194304 * c ≤ 2 ^ 50 * (↑k - v * c) -/ linarith)
    --> d : Draw
    --> ⊢ … ≤ 1 - v / φ * ↑(Core.coin (randint d i 1125899906842624) (268435456 * (Core.size * c / ↑k)) (part d i))
    rw [Core.coin]; split <;> simp; field_simp; /-> h✝ : ↑(randint d i 1125899906842624) < 4194304 * (268435456 * (Core.size * c / ↑k)) ∧ ↑(randint d i 1125899906842624) < ↑(Core.sample (part d i)) * (268435456 * (Core.size * c / ↑k))  ⊢ a + s ≤ φ - v -/ linarith
  --> d : Draw
  --> ⊢ PL (fun d_1 => (if … = 0 then 0 else Core.thinned s (Core.coins k (268435456 * (Core.size * c / ↑k)) (part d 0)) 0 (part d_1 1)) = 0) (((a + s) / φ) ^ Core.coins k (268435456 * (Core.size * c / ↑k)) (part d 0))
  generalize Core.coins .. = h
  --> h : ℕ  ⊢ PL (fun d => (if h = 0 then 0 else Core.thinned s h 0 (part d 1)) = 0) (((a + s) / φ) ^ h)
  split_ifs with h0
  --> h0 : h = 0  ⊢ PL (fun d => 0 = 0) (((a + s) / φ) ^ h)
  · exact .one (by simp [h0])
  --> h0 : ¬h = 0  ⊢ PL (fun d => Core.thinned s h 0 (part d 1) = 0) (((a + s) / φ) ^ h)
  refine (thinned_le M ha s0 hv (by positivity) fun x x0 l => ?_).part 1
  --> x : ℝ;  x0 : x > 0;  l : if h = 0 then 0 < 0 → x * 0 ≤ 1 else x * ↑h ≤ a + s
  --> ⊢ rexp (-(v / x)) ≤ ((a + s) / φ) ^ h
  rw [if_neg h0] at l
  --> l : x * ↑h ≤ a + s
  have : 0 < a + s := l.trans_lt' (by positivity)
  grw [← le_log_iff_exp_le (by positivity), log_pow, ← one_sub_inv_le_log_of_pos (by positivity)]
  --> ⊢ -(v / x) ≤ ↑h * (1 - ((a + s) / φ)⁻¹)
  field_simp; rw [hv]; /-> ⊢ -(v * (a + s)) ≤ x * ↑h * (a + s - (a + s + v)) -/ nlinarith

theorem core_le {b c} (b0 : 0 < b) (c0 : 0 < c) : letI f := tr_core A.n A.w0 A.w1 A.w2 A.w3 A.boost s b c
    (∃ m, ∀ d, f d = m + 2) ∨ (∀ d, f d < 2) ∧ PL (f · = 0) (max (1 - b * v) (exp (-(c * v)))) := by
  have lt (k c d) : Core.thin s k c d < 2 := by rw [Core.thin]; split; /-> h✝ : Core.thin.hits k c d = 0  ⊢ 0 < 2 -/ exacts [two_pos, thinned_lt ..]
  simp only [Core.def, Core.heavy]
  generalize @ite _ _ (_) Core.retune _ = new
  --> new : ℕ  ⊢ (long)
  split_ifs with h1 h2 h3 h4
  --> h1 : Core.size < s
  --> ⊢ (∃ m, ∀ (d : Draw), False) ∨ (∀ (d : Draw), 0 < 2) ∧ PL (fun x => 0 = 0) (max (1 - b * v) (rexp (-(c * v))))
  · linarith [le_size M, (allow_nonneg 0 0).trans (ha ..)]
  --> h1 : ¬Core.size < s;  h2 : Core.size * b < 1
  --> ⊢ (∃ m, ∀ (d : Draw), Core.thin s 1 b d = m + 2) ∨ (∀ (d : Draw), Core.thin s 1 b d < 2) ∧ PL (fun x => Core.thin s 1 b x = 0) (max (1 - b * v) (rexp (-(c * v))))
  · exact .inr ⟨lt _ _, (thin_le M ha s0 v0 hv (k := 1) b0 (mod_cast h2.le)).1.mono (fun _ => id) (by simp)⟩
  --> h1 : ¬Core.size < s;  h2 : ¬Core.size * b < 1;  h3 : new ≠ Args.boost
  --> ⊢ (∃ m, ∀ (d : Draw), new + 2 = m + 2) ∨ (∀ (d : Draw), new + 2 < 2) ∧ PL (fun x => False) (max (1 - b * v) (rexp (-(c * v))))
  · exact .inl ⟨_, fun _ => rfl⟩
  --> h1 : ¬Core.size < s;  h2 : ¬Core.size * b < 1;  h3 : ¬new ≠ Args.boost;  h4 : Core.size * c < 256
  --> ⊢ (∃ m, ∀ (d : Draw), Core.thin s (tr_ceil (Core.size * c) 256 128) c d = m + 2) ∨ (∀ (d : Draw), Core.thin s (tr_ceil (Core.size * c) 256 128) c d < 2) ∧ PL (fun x => Core.thin s (tr_ceil (Core.size * c) 256 128) c x = 0) (max (1 - b * v) (rexp (-(c * v))))
  · have := thin_le M ha s0 v0 hv c0 (le_ceil (a := 256) 128 h4.le)
    --> this : PL (fun x => Core.thin s (tr_ceil (Core.size * c) 256 128) c x = 0) ((1 - c * v / ↑(tr_ceil (Core.size * c) 256 128)) ^ tr_ceil (Core.size * c) 256 128) ∧ c * v ≤ ↑(tr_ceil (Core.size * c) 256 128)
    exact .inr ⟨lt _ _, this.1.mono (fun _ => id) (le_max_of_le_right (one_sub_div_pow_le_exp_neg this.2))⟩
  --> h1 : ¬Core.size < s;  h2 : ¬Core.size * b < 1;  h3 : ¬new ≠ Args.boost;  h4 : ¬Core.size * c < 256
  --> ⊢ (∃ m, ∀ (d : Draw), Core.thinned s 0 c d = m + 2) ∨ (∀ (d : Draw), Core.thinned s 0 c d < 2) ∧ PL (fun x => Core.thinned s 0 c x = 0) (max (1 - b * v) (rexp (-(c * v))))
  · refine .inr ⟨thinned_lt _ _ _, thinned_le M ha s0 hv (by positivity) fun x x0 l => le_max_of_le_right ?_⟩
    --> x : ℝ;  x0 : x > 0;  l : if 0 = 0 then 0 < c → x * c ≤ 1 else x * ↑0 ≤ a + s
    --> ⊢ rexp (-(v / x)) ≤ rexp (-(c * v))
    have := l c0
    --> this : x * c ≤ 1
    rw [exp_le_exp]; field_simp; /-> ⊢ -1 ≤ -(x * c) -/ linarith

end Thin

open Search in
theorem test_le {w : Base.Word} {φ s v : ℝ} [Dense.Ok] (M : w.length < tr_N → ∀ boost, @Measures (.of w boost) φ)
    (s0 : 0 ≤ s) (v0 : 0 < v) (hv : φ = allow w + s + v) (b c) :
    PL (tr_test w.length (limb w 0) (limb w 1) (limb w 2) (limb w 3) s b c · = 0) (max (1 - b * v) (exp (-(c * v)))) := by
  unfold tr_test; split_ifs with hn; swap
  --> hn : ¬List.length w < tr_N  ⊢ PL (fun x => False) (max (1 - b * v) (rexp (-(c * v))))
  · exact .of_not (by simp) (by positivity)
  --> hn : List.length w < tr_N
  --> ⊢ PL (fun x => tr_loop 20 (List.length w) (limb w 0) (limb w 1) (limb w 2) (limb w 3) 0 s b c x = 0) (max (1 - b * v) (rexp (-(c * v))))
  refine (le_or_gt b 0).elim (fun _ => .one (le_max_of_le_left (by nlinarith))) fun b0 => ?_
  --> b0 : 0 < b
  refine (le_or_gt c 0).elim (fun _ => .one (le_max_of_le_right (one_le_exp (by nlinarith)))) fun c0 => ?_
  --> c0 : 0 < c
  suffices ∀ f boost, PL (tr_loop f w.length (limb w 0) (limb w 1) (limb w 2) (limb w 3) boost s b c · = 0) _ from this ..
  --> ⊢ ∀ (f boost : ℕ), PL (fun x => tr_loop f (List.length w) (limb w 0) (limb w 1) (limb w 2) (limb w 3) boost s b c x = 0) (max (1 - b * v) (rexp (-(c * v))))
  intro f
  --> f : ℕ  ⊢ ∀ (boost : ℕ), …
  induction f using Nat.strong_induction_on with | _ f ih
  --> ih : ∀ m < f, ∀ (boost : ℕ), PL (fun x => tr_loop m (List.length w) (limb w 0) (limb w 1) (limb w 2) (limb w 3) boost s b c x = 0) (max (1 - b * v) (rexp (-(c * v))))
  intro boost
  --> boost : ℕ
  conv => enter [1, d]; rw [tr_loop]
  have := @Thin.core_le (.of w boost) _ _ _ _ (M hn _) (sx_allow_le w) s0 v0 hv _ _ b0 c0
  --> this : (∃ m, ∀ (d : Draw), tr_core Args.n Args.w0 Args.w1 Args.w2 Args.w3 Args.boost s b c d = m + 2) ∨ (∀ (d : Draw), tr_core Args.n Args.w0 Args.w1 Args.w2 Args.w3 Args.boost s b c d < 2) ∧ PL (fun x => tr_core Args.n Args.w0 Args.w1 Args.w2 Args.w3 Args.boost s b c x = 0) (max (1 - b * v) (rexp (-(c * v))))
  --> ⊢ (long)
  dsimp only [Args.n, Args.w0, Args.w1, Args.w2, Args.w3, Args.boost] at this
  --> this : (∃ m, ∀ (d : Draw), tr_core (List.length w) (limb w 0) (limb w 1) (limb w 2) (limb w 3) boost s b c d = m + 2) ∨ (∀ (d : Draw), tr_core (List.length w) (limb w 0) (limb w 1) (limb w 2) (limb w 3) boost s b c d < 2) ∧ PL (fun x => tr_core (List.length w) (limb w 0) (limb w 1) (limb w 2) (limb w 3) boost s b c x = 0) (max (1 - b * v) (rexp (-(c * v))))
  --> ⊢ (long)
  obtain ⟨m, e⟩ | ⟨e, h⟩ := this
  --> m : ℕ
  --> e : ∀ (d : Draw), tr_core (List.length w) (limb w 0) (limb w 1) (limb w 2) (limb w 3) boost s b c d = m + 2
  --> ⊢ (long)
  · simp only [e]; split_ifs
    --> h✝ : m + 2 < 2  ⊢ PL (fun d => False) (max (1 - b * v) (rexp (-(c * v))))
    exacts [by omega, .of_not (by simp) (by positivity), ih _ (by omega) _]
  --> e : ∀ (d : Draw), tr_core (List.length w) (limb w 0) (limb w 1) (limb w 2) (limb w 3) boost s b c d < 2
  --> h : PL (fun x => tr_core (List.length w) (limb w 0) (limb w 1) (limb w 2) (limb w 3) boost s b c x = 0) (max (1 - b * v) (rexp (-(c * v))))
  --> ⊢ (long)
  · simpa only [e, if_true]

end Truth
end

section -- Ins.Filter
/-! Insurance: bounds on `amb1 x` from a pruned search over the output's prefixes, given `L` symbols of `x`.
Under each of the two hypotheses, `r i` is the mass that has used `i` inputs and `j i` the mass that
still owes a symbol. `e = 1` rounds up and `e = 0` down. -/

namespace Ins
open Base Finset Real
noncomputable section

def stepR (e x l a : ℕ) (r j : ℕ → ℕ) (i : ℕ) : ℕ := (x / 2 ^ i + (l + a + 1)) % 2 * j i +
  match i with | 0 => 0 | h + 1 => (x / 2 ^ i + (a + 1)) % 2 * ((7 * r h + 7 * e) / 8)

def stepJ (e : ℕ) (r : ℕ → ℕ) : ℕ → ℕ | 0 => 0 | i + 1 => (r i + 15 * e) / 16

def Dfs (L e x : ℕ) (U : ℕ → ℕ → (r j s k : ℕ → ℕ) → ℝ) (Leaf : ℝ → (r j s k : ℕ → ℕ) → Prop) : Prop :=
  ∀ d l r j s k, Leaf (U d l r j s k) r j s k ∨ (d ≠ 0 ∧ r L = 0 ∧ s L = 0) ∧ U d l r j s k =
    ∑ a ∈ range 2, U (d - 1) a (stepR e x l a r j) (stepJ e r) (stepR e x l a s k) (stepJ e s)

def letter (x : Word) (i : ℕ) : Bool := (false :: x).getD i false

def mix (L : ℕ) (x : Word) (l : Bool) (r j : ℕ → ℝ) (y : Word) : ℝ :=
  ∑ i ∈ range (L + 1), (r i * ker (x.drop i) y + j i * pre (l ^^ letter x i) (ker (x.drop i)) y)

variable {L : ℕ} {x : Word}

theorem meas_term (r j : ℕ) (x b) : Meas fun y => r * ker x y + j * pre b (ker x) y :=
  .add (.mul (meas_ker _)) (.mul ((meas_ker _).pre _))

theorem meas_mix (L x l) (r j : ℕ → ℕ) : Meas (mix L x l (r ·) (j ·)) := .sum fun _ _ => meas_term ..

theorem mass_mix (L x l) (r j : ℕ → ℕ) :
    mass (mix L x l (r ·) (j ·)) = (∑ i ∈ range (L + 1), (r i + j i) : ℕ) := by
  rw [Nat.cast_sum]
  --> ⊢ mass (mix L x l (fun x => ↑(r x)) fun x => ↑(j x)) = ∑ x ∈ range (L + 1), ↑(r x + j x)
  refine (mass_sum fun _ _ => meas_term ..).trans (sum_congr rfl fun i _ => ?_)
  --> i : ℕ;  x✝ : i ∈ range (L + 1)
  --> ⊢ (mass fun y => ↑(r i) * ker (List.drop i x) y + ↑(j i) * pre (l ^^ letter x i) (ker (List.drop i x)) y) = ↑(r i + j i)
  rw [mass_add (.mul (meas_ker _)) (.mul ((meas_ker _).pre _))]
  --> ⊢ ((mass fun y => ↑(r i) * ker (List.drop i x) y) + mass fun y => …) = ↑(r i + j i)
  simp [mass_mul, mass_pre (meas_ker _)]

theorem mix_mono {r j s k : ℕ → ℝ} (h : ∀ i ≤ L, r i ≤ s i ∧ j i ≤ k i) (l y) :
    mix L x l r j y ≤ mix L x l s k y := sum_le_sum fun i hi => by
  --> ⊢ r i * ker (List.drop i x) y + j i * pre (l ^^ letter x i) (ker (List.drop i x)) y ≤ s i * ker (List.drop i x) y + k i * pre (l ^^ letter x i) (ker (List.drop i x)) y
  obtain ⟨_, _⟩ := h i (mem_range_succ_iff.1 hi)
  --> left✝ : r i ≤ s i;  right✝ : j i ≤ k i
  gcongr
  --> ⊢ 0 ≤ ker (List.drop i x) y
  exacts [ker_nonneg .., pre_nonneg (ker_nonneg _) ..]

def shift (r : ℕ → ℝ) : ℕ → ℝ | 0 => 0 | i + 1 => r i

theorem ker_drop (hx : L ≤ x.length) {i : ℕ} (hi : i ∈ range L) :
    ker (x.drop i) = send (letter x (i + 1)) (ker (x.drop (i + 1))) := by
  have := (mem_range.1 hi).trans_le hx
  --> this : i < List.length x
  rw [List.drop_eq_getElem_cons this, ker_cons_eq]; /-> ⊢ send x[i] (ker (List.drop (i + 1) x)) = send (letter x (i + 1)) (ker (List.drop (i + 1) x)) -/ simp [letter, this]

theorem mix_nil (hx : L ≤ x.length) {r : ℕ → ℝ} (hr : r L = 0) (l j) : mix L x l r j [] = 0 := by
  simp +contextual [mix, sum_range_succ, hr, sum_eq_zero fun i hi =>
    show r i * ker (x.drop i) [] = 0 by rw [ker_drop hx hi]; /-> hi : i ∈ range L  ⊢ r i * send (letter x (i + 1)) (ker (List.drop (i + 1) x)) [] = 0 -/ simp]

theorem mix_cons (hx : L ≤ x.length) {r : ℕ → ℝ} (hr : r L = 0) (l j a y) : mix L x l r j (a :: y) =
    mix L x a (fun i => (if (l ^^ letter x i) = a then j i else 0) + if a = letter x i then 7 / 8 * shift r i else 0)
      (shift r · / 16) y := by
  have : ∑ i ∈ range (L + 1), r i * ker (x.drop i) (a :: y) =
      ∑ i ∈ range (L + 1), shift r i * send (letter x i) (ker (x.drop i)) (a :: y) := by
    rw [sum_range_succ, sum_range_succ', hr, sum_congr rfl fun i hi => by rw [ker_drop hx hi]]
    --> ⊢ ∑ i ∈ range L, r i * send (letter x (i + 1)) (ker (List.drop (i + 1) x)) (a :: y) + 0 * ker (List.drop L x) (a :: y) = ∑ k ∈ range L, shift r (k + 1) * send (letter x (k + 1)) (ker (List.drop (k + 1) x)) (a :: y) + shift r 0 * send (letter x 0) (ker (List.drop 0 x)) (a :: y)
    simp [shift]
  rw [mix, sum_add_distrib, this, ← sum_add_distrib]
  --> ⊢ ∑ x_1 ∈ range (L + 1), (shift r x_1 * send (letter x x_1) (ker (List.drop x_1 x)) (a :: y) + j x_1 * pre (l ^^ letter x x_1) (ker (List.drop x_1 x)) (a :: y)) = …
  refine sum_congr rfl fun i _ => ?_
  --> i : ℕ;  x✝ : i ∈ range (L + 1)
  --> ⊢ shift r i * send (letter x i) (ker (List.drop i x)) (a :: y) + j i * pre (l ^^ letter x i) (ker (List.drop i x)) (a :: y) = … i * ker (List.drop i x) y + (fun x => shift r x / 16) i * pre (a ^^ letter x i) (ker (List.drop i x)) y
  simp only [send_cons, pre_cons]
  --> ⊢ (shift r i * ((if a = letter x i then 7 / 8 * ker (List.drop i x) y else 0) + 1 / 16 * …) + j i * if (l ^^ letter x i) = a then ker (List.drop i x) y else 0) = ((if (l ^^ letter x i) = a then j i else 0) + if a = letter x i then 7 / 8 * shift r i else 0) * ker (List.drop i x) y + shift r i / 16 * pre (a ^^ letter x i) (ker (List.drop i x)) y
  split_ifs <;> ring

theorem bit_letter {i : ℕ} (hi : i ≤ L) (b : ℕ) :
    (2 * (enc x % 2 ^ L) / 2 ^ i + b) % 2 = ((letter x i).toNat + b) % 2 := by
  have (w : Word) : enc w % 2 = (w.head?.getD false).toNat := by cases w <;> simp
  rw [show 2 * (enc x % 2 ^ L) = enc ((false :: x).take (L + 1)) by simp [enc, enc_take], ← enc_drop,
    ← Nat.mod_add_mod, this, List.head?_drop, List.getElem?_take_of_lt (by omega)]
  --> ⊢ (((false :: x)[i]?.getD false).toNat + b) % 2 = ((letter x i).toNat + b) % 2
  rfl

theorem mix_step (hx : L ≤ x.length) {r : ℕ → ℕ} (hr : r L = 0) (l) (j : ℕ → ℕ) (a y) :
    let F e := mix L x a (stepR e (2 * (enc x % 2 ^ L)) (Bool.toNat l) a.toNat r j ·) (stepJ e r ·) y
    F 0 ≤ mix L x l (r ·) (j ·) (a :: y) ∧ mix L x l (r ·) (j ·) (a :: y) ≤ F 1 := by
  have (n : ℕ) : ((7 * n / 8 : ℕ) : ℝ) ≤ 7 / 8 * n ∧ 7 / 8 * n ≤ (((7 * n + 7) / 8 : ℕ) : ℝ) ∧
      ((n / 16 : ℕ) : ℝ) ≤ n / 16 ∧ n / 16 ≤ (((n + 15) / 16 : ℕ) : ℝ) := by
    refine ⟨?_, ?_, ?_, ?_⟩ <;> field_simp <;> norm_cast <;> omega
  rw [mix_cons hx (by simpa)]
  --> ⊢ let F := …; F 0 ≤ mix L x a (fun i => (if (l ^^ letter x i) = a then ↑(j i) else 0) + if a = letter x i then 7 / 8 * shift (fun x => ↑(r x)) i else 0) (fun x => shift (fun x => ↑(r x)) x / 16) y ∧ mix L x a (fun i => (if (l ^^ letter x i) = a then ↑(j i) else 0) + if a = letter x i then 7 / 8 * shift (fun x => ↑(r x)) i else 0) (fun x => shift (fun x => ↑(r x)) x / 16) y ≤ F 1
  constructor <;> refine mix_mono (fun i hi => ?_) _ _ <;> simp only [stepR, bit_letter hi] <;>
    cases letter x i <;> cases l <;> cases a <;> cases i <;> simp [shift, stepJ, this]

variable {U : ℕ → ℕ → (r j s k : ℕ → ℕ) → ℝ}

def point (n i : ℕ) : ℕ := if i = 0 then n else 0

theorem ovl_point (L x) : ovl (mix L x false (point (7 * 2 ^ 37) ·) (point 0 ·))
    (mix L x false (point 0 ·) (point (2 ^ 36) ·)) = 1099511627776 * amb1 x := by
  rw [amb1_eq, ← ovl_mul]
  --> ⊢ … = ovl (fun y => 1099511627776 * (7 / 8 * ker x y)) fun y => 1099511627776 * (1 / 16 * pre false (ker x) y)
  congr 1 <;> ext <;> simp [mix, point, letter] <;> ring

theorem Dfs.upper (H : Dfs L 1 (2 * (enc x % 2 ^ L)) U fun u r j s k =>
    u = h2 (∑ i ∈ range (L + 1), (r i + j i) : ℕ) (∑ i ∈ range (L + 1), (s i + k i) : ℕ)) (hx : L ≤ x.length) (d) :
    amb1 x ≤ U d 0 (point (7 * 2 ^ 37)) (point 0) (point 0) (point (2 ^ 36)) / 1099511627776 := by
  suffices ∀ l (r j s k : ℕ → ℕ), ovl (mix L x l (r ·) (j ·)) (mix L x l (s ·) (k ·)) ≤ U d l.toNat r j s k by
    --> this : ∀ (l : Bool) (r j s k : ℕ → ℕ), ovl (mix L x l (fun x => ↑(r x)) fun x => ↑(j x)) (mix L x l (fun x => ↑(s x)) fun x => ↑(k x)) ≤ U d l.toNat r j s k
    rw [le_div_iff₀' (by norm_num), ← ovl_point L]; /-> ⊢ ovl (mix L x false (fun x => ↑(point (7 * 2 ^ 37) x)) fun x => ↑(point 0 x)) (mix L x false (fun x => ↑(point 0 x)) fun x => ↑(point (2 ^ 36) x)) ≤ … -/ apply this
  induction d using Nat.strong_induction_on with | _ d ih => ?_
  --> ih : ∀ m < d, ∀ (l : Bool) (r j s k : ℕ → ℕ), ovl (mix L x l (fun x => ↑(r x)) fun x => ↑(j x)) (mix L x l (fun x => ↑(s x)) fun x => ↑(k x)) ≤ U m l.toNat r j s k
  intro l r j s k
  --> l : Bool;  r j s k : ℕ → ℕ
  rcases H d l.toNat r j s k with h | ⟨⟨hd, hr, hs⟩, h⟩ <;> rw [h]
  --> h : U d l.toNat r j s k = h2 ↑(∑ i ∈ range (L + 1), (r i + j i)) ↑(∑ i ∈ range (L + 1), (s i + k i))
  --> ⊢ … ≤ h2 ↑(∑ i ∈ range (L + 1), (r i + j i)) ↑(∑ i ∈ range (L + 1), (s i + k i))
  · exact ovl_le (meas_mix ..) (meas_mix ..) (mass_mix ..).le (mass_mix ..).le
  --> h : U d l.toNat r j s k = ∑ a ∈ range 2, U (d - 1) a (stepR 1 (2 * (enc x % 2 ^ L)) l.toNat a r j) (stepJ 1 r) (stepR 1 (2 * (enc x % 2 ^ L)) l.toNat a s k) (stepJ 1 s)
  --> hd : d ≠ 0;  hr : r L = 0;  hs : s L = 0
  --> ⊢ … ≤ ∑ a ∈ range 2, U (d - 1) a (stepR 1 (2 * (enc x % 2 ^ L)) l.toNat a r j) (stepJ 1 r) (stepR 1 (2 * (enc x % 2 ^ L)) l.toNat a s k) (stepJ 1 s)
  have this (a) := (ovl_mono ((meas_mix ..).cons a) ((meas_mix ..).cons a) (meas_mix ..)
    (mix_step hx hr l j a · |>.2) (mix_step hx hs l k a · |>.2)).trans (ih (d - 1) (by omega) ..)
  --> this : ∀ (a : Bool), (ovl (fun y => mix L x l (fun x => ↑(r x)) (fun x => ↑(j x)) (a :: y)) fun y => mix L x l (fun x => ↑(s x)) (fun x => ↑(k x)) (a :: y)) ≤ U (d - 1) a.toNat (stepR 1 (2 * (enc x % 2 ^ L)) l.toNat a.toNat r j) (stepJ 1 r) (stepR 1 (2 * (enc x % 2 ^ L)) l.toNat a.toNat s k) (stepJ 1 s)
  rw [ovl_split (meas_mix ..), mix_nil hx (by simpa)]
  --> ⊢ ((h2 0 (mix L x l (fun x => ↑(s x)) (fun x => ↑(k x)) []) + ovl (fun y => mix L x l (fun x => ↑(r x)) (fun x => ↑(j x)) (false :: y)) fun y => mix L x l (fun x => ↑(s x)) (fun x => ↑(k x)) (false :: y)) + ovl (fun y => mix L x l (fun x => ↑(r x)) (fun x => ↑(j x)) (true :: y)) fun y => mix L x l (fun x => ↑(s x)) (fun x => ↑(k x)) (true :: y)) ≤ …
  simpa [sum_range_succ] using add_le_add (this false) (this true)

theorem Dfs.lower (H : Dfs L 0 (2 * (enc x % 2 ^ L)) U fun u r j s k =>
    u = 0 ∨ u = ∑ i ∈ range (L + 1), (h2 (r i) (s i) + h2 (j i) (k i))) (hx : L ≤ x.length) (d) :
    U d 0 (point (7 * 2 ^ 37)) (point 0) (point 0) (point (2 ^ 36)) / 1099511627776 ≤ amb1 x := by
  suffices ∀ l (r j s k : ℕ → ℕ), U d (Bool.toNat l) r j s k ≤ ovl (mix L x l (r ·) (j ·)) (mix L x l (s ·) (k ·)) by
    --> this : ∀ (l : Bool) (r j s k : ℕ → ℕ), U d l.toNat r j s k ≤ ovl (mix L x l (fun x => ↑(r x)) fun x => ↑(j x)) (mix L x l (fun x => ↑(s x)) fun x => ↑(k x))
    rw [div_le_iff₀' (by norm_num), ← ovl_point L]; /-> ⊢ … ≤ ovl (mix L x false (fun x => ↑(point (7 * 2 ^ 37) x)) fun x => ↑(point 0 x)) (mix L x false (fun x => ↑(point 0 x)) fun x => ↑(point (2 ^ 36) x)) -/ apply this false
  induction d using Nat.strong_induction_on with | _ d ih => ?_
  --> ih : ∀ m < d, ∀ (l : Bool) (r j s k : ℕ → ℕ), U m l.toNat r j s k ≤ ovl (mix L x l (fun x => ↑(r x)) fun x => ↑(j x)) (mix L x l (fun x => ↑(s x)) fun x => ↑(k x))
  intro l r j s k
  --> l : Bool;  r j s k : ℕ → ℕ
  rcases H d l.toNat r j s k with (h | h) | ⟨⟨hd, hr, hs⟩, h⟩ <;> rw [h]
  --> h : U d l.toNat r j s k = 0
  --> ⊢ 0 ≤ ovl (mix L x l (fun x => ↑(r x)) fun x => ↑(j x)) (mix L x l (fun x => ↑(s x)) fun x => ↑(k x))
  · exact ovl_nonneg (meas_mix ..) (meas_mix ..)
  --> h : U d l.toNat r j s k = ∑ i ∈ range (L + 1), (h2 ↑(r i) ↑(s i) + h2 ↑(j i) ↑(k i))
  --> ⊢ ∑ i ∈ range (L + 1), (h2 ↑(r i) ↑(s i) + h2 ↑(j i) ↑(k i)) ≤ …
  · refine (sum_le_sum fun i _ => ?_).trans (le_ovl_sum (fun _ _ => meas_term ..) fun _ _ => meas_term ..)
    --> i : ℕ;  x✝ : i ∈ range (L + 1)
    --> ⊢ h2 ↑(r i) ↑(s i) + h2 ↑(j i) ↑(k i) ≤ ovl (fun y => (fun x => ↑(r x)) i * ker (List.drop i x) y + (fun x => ↑(j x)) i * pre (l ^^ letter x i) (ker (List.drop i x)) y) fun y => (fun x => ↑(s x)) i * ker (List.drop i x) y + (fun x => ↑(k x)) i * pre (l ^^ letter x i) (ker (List.drop i x)) y
    have m := meas_ker (x.drop i)
    --> m : Meas (ker (List.drop i x))
    refine le_trans ?_ (le_ovl_add m.mul m.mul (m.pre _).mul (m.pre _).mul)
    --> ⊢ h2 ↑(r i) ↑(s i) + h2 ↑(j i) ↑(k i) ≤ (ovl (fun y => …) fun y => …) + ovl (fun y => (fun x => ↑(j x)) i * …) fun y => (fun x => ↑(k x)) i * pre (l ^^ letter x i) (ker (List.drop i x)) y
    simp [ovl_self, mass_pre m]
  --> h : U d l.toNat r j s k = ∑ a ∈ range 2, U (d - 1) a (stepR 0 (2 * (enc x % 2 ^ L)) l.toNat a r j) (stepJ 0 r) (stepR 0 (2 * (enc x % 2 ^ L)) l.toNat a s k) (stepJ 0 s)
  --> hd : d ≠ 0;  hr : r L = 0;  hs : s L = 0
  --> ⊢ ∑ a ∈ range 2, U (d - 1) a (stepR 0 (2 * (enc x % 2 ^ L)) l.toNat a r j) (stepJ 0 r) (stepR 0 (2 * (enc x % 2 ^ L)) l.toNat a s k) (stepJ 0 s) ≤ …
  have this (a) := (ih (d - 1) (by omega) ..).trans (ovl_mono (meas_mix ..) (meas_mix ..) ((meas_mix ..).cons a)
    (mix_step hx hr l j a · |>.1) (mix_step hx hs l k a · |>.1))
  --> this : ∀ (a : Bool), U (d - 1) a.toNat (stepR 0 (2 * (enc x % 2 ^ L)) l.toNat a.toNat r j) (stepJ 0 r) (stepR 0 (2 * (enc x % 2 ^ L)) l.toNat a.toNat s k) (stepJ 0 s) ≤ ovl (fun y => mix L x l (fun x => ↑(r x)) (fun x => ↑(j x)) (a :: y)) fun x_1 => mix L x l (fun x => ↑(s x)) (fun x => ↑(k x)) (a :: x_1)
  rw [ovl_split (meas_mix ..), mix_nil hx (by simpa)]
  --> ⊢ … ≤ (h2 0 (mix L x l (fun x => ↑(s x)) (fun x => ↑(k x)) []) + ovl (fun y => mix L x l (fun x => ↑(r x)) (fun x => ↑(j x)) (false :: y)) fun y => mix L x l (fun x => ↑(s x)) (fun x => ↑(k x)) (false :: y)) + ovl (fun y => mix L x l (fun x => ↑(r x)) (fun x => ↑(j x)) (true :: y)) fun y => mix L x l (fun x => ↑(s x)) (fun x => ↑(k x)) (true :: y)
  simpa [sum_range_succ] using add_le_add (this false) (this true)

theorem enc_cons_window (c : Bool) (w : Word) (n : ℕ) : enc (c :: w) % n = (c.toNat + 2 * (enc w % n)) % n :=
  (((Nat.mod_modEq _ n).mul_left 2).add_left _).symm

theorem h2_nat (u v : ℕ) :
    (if u = 0 ∨ v = 0 then 0 else u * log ((u + v : ℕ) / u) + v * log ((u + v : ℕ) / v)) = h2 u v := by
  rcases u.eq_zero_or_pos with rfl | hu; /-> ⊢ (if 0 = 0 ∨ v = 0 then 0 else ↑0 * log (↑(0 + v) / ↑0) + ↑v * log (↑(0 + v) / ↑v)) = h2 ↑0 ↑v -/ · simp
  --> hu : u > 0
  rcases v.eq_zero_or_pos with rfl | hv; /-> ⊢ (if u = 0 ∨ 0 = 0 then 0 else ↑u * log (↑(u + 0) / ↑u) + ↑0 * log (↑(u + 0) / ↑0)) = h2 ↑u ↑0 -/ · simp
  --> hv : v > 0
  rw [if_neg (by omega), h2_eq, log_div, log_div, Nat.cast_add] <;> first | positivity | ring

end
end Ins
end

section -- Ins.Lo.Main
namespace Ins
open Base Finset Real
noncomputable section

theorem H_eq (u v : ℕ) : h2 u v = Numerics.H u v := (h2_nat u v).symm

theorem dfs (x) : Dfs 18 0 x (U x) fun u r j s k =>
    u = 0 ∨ u = ∑ i ∈ range (18 + 1), (h2 (r i) (s i) + h2 (j i) (k i)) := by
  intro d l r j s k
  --> d l : ℕ;  r j s k : ℕ → ℕ
  --> ⊢ (fun u r j s k => …) (U x d l r j s k) r j s k ∨ (d ≠ 0 ∧ r 18 = 0 ∧ s 18 = 0) ∧ U x d l r j s k = ∑ a ∈ range 2, U x (d - 1) a (stepR 0 x l a r j) (stepJ 0 r) (stepR 0 x l a s k) (stepJ 0 s)
  simp only [H_eq]
  --> ⊢ (U x d l r j s k = 0 ∨ U x d l r j s k = ∑ x ∈ range (18 + 1), (Numerics.H (r x) (s x) + Numerics.H (j x) (k x))) ∨ …
  rcases eq_ite_iff.1 (Numerics.U.eq_def .. : U x d l r j s k = _) with ⟨-, h⟩ | ⟨c, h⟩
  · exact .inl ((eq_ite_iff.1 h).imp And.right And.right)
  · exact .inr ⟨⟨fun e => c (.inl e), by_contra fun e => c (.inr (.inl e)),
      by_contra fun e => c (.inr (.inr (.inl e)))⟩, h⟩

def p (w : Word) : ℝ := Numerics.p (enc w % 2) (enc w / 2 % 1024)

def P (s u : Word) : ℝ := Numerics.P (enc (u ++ [true])) (enc s % 1024)

theorem prefixBound (m) : PrefixBound p m P := by
  have (u : Word) : enc (u ++ [true]) ≠ 0 := by simp [enc_append, enc]
  have e (b u) : enc (b :: (u ++ [true])) ≠ 0 := this (b :: u)
  have o : enc [true] ≠ 0 := this []
  have z (s) : Numerics.P (enc [true]) s = 1 := Numerics.P.eq_def ..
  constructor <;> intros <;> refine Eq.ge ((Numerics.P.eq_def ..).trans ?_) <;>
    simp [p, P, this, e, o, z, enc_cons_window _ _ 1024]
  --> s✝ : List Bool;  a✝¹ b✝ : Bool;  u✝ : List Bool;  a✝ : u✝.length < m
  --> ⊢ Numerics.p ((a✝¹.toNat + b✝.toNat) % 2) (enc s✝ % 1024) * Numerics.P (enc (u✝ ++ [true])) (((a✝¹.toNat + b✝.toNat) % 2 + 2 * (enc s✝ % 1024)) % 1024) = Numerics.p (a✝¹ ^^ b✝).toNat (enc s✝ % 1024) * Numerics.P (enc (u✝ ++ [true])) (((a✝¹ ^^ b✝).toNat + 2 * (enc s✝ % 1024)) % 1024)
  rename_i a b _ _
  --> a b : Bool
  --> ⊢ Numerics.p ((a.toNat + b.toNat) % 2) (enc s✝ % 1024) * Numerics.P (enc (u✝ ++ [true])) (((a.toNat + b.toNat) % 2 + 2 * (enc s✝ % 1024)) % 1024) = Numerics.p (a ^^ b).toNat (enc s✝ % 1024) * Numerics.P (enc (u✝ ++ [true])) (((a ^^ b).toNat + 2 * (enc s✝ % 1024)) % 1024)
  cases a <;> cases b <;> rfl

theorem lower {b : ℝ} (hp : ∀ s < 1024, 0 ≤ Numerics.p1 s ∧ Numerics.p1 s ≤ 1)
    (hV : ∀ s < 262144, Numerics.V s ≤ 100)
    (step : ∀ s < 262144, b * log 2 + Numerics.V s + Numerics.T (s % 1024) ≤ Numerics.A s + ∑ a ∈ range 2,
      (negMulLog (Numerics.p a (s % 1024)) + Numerics.p a (s % 1024) * Numerics.V ((a + 2 * s) % 262144))) :
    Lower b := by
  have lt (i) : i % 262144 < 262144 := by omega
  have r : IsRule p := ⟨fun c s => by cases c <;> simp [p, Numerics.p, hp (enc s % 1024) (by omega)],
    by simp [p, Numerics.p]⟩
  refine lower_iff.2 <| r.le_capacity (L := 18) (m := 11 + 1) (T := fun s => Numerics.T (enc s % 1024))
    (fun s => hV _ (lt (enc s))) (fun n hn s => ?_) fun s hs => ?_
  --> n : ℕ;  hn : n ≥ 11 + 1;  s : List Bool
  --> ⊢ ∑ a, ∑ b, tie b (after p n (a :: s)) (after p n ((a ^^ b) :: s)) ≤ Numerics.T (enc s % 1024)
  · refine (sum_le_sum fun _ _ => sum_le_sum fun _ _ => (prefixBound 11).tie_le r hn ..).trans_eq ?_
    --> ⊢ ∑ i, ∑ i_1, ∑ u ∈ words 11, h2 (7 / 8 * (p (i :: s) * P (i :: s) (i_1 :: u))) (1 / 16 * (p ((i ^^ i_1) :: s) * P ((i ^^ i_1) :: s) u)) = Numerics.T (enc s % 1024)
    have (f : ℕ → ℝ) : ∑ a ∈ range 2, f a = ∑ a : Bool, f a.toNat := by simp [sum_range_succ, add_comm]
    simp only [Numerics.T, this, ← sum_words_enc 11]
    --> ⊢ … = ∑ a, ∑ a_1, ∑ w ∈ words 11, Numerics.hh (7 / 8 * Numerics.Q a.toNat (a_1.toNat + 2 * (enc w + 2048)) (enc s % 1024)) (1 / 16 * Numerics.Q ((a.toNat + a_1.toNat) % 2) (enc w + 2048) (enc s % 1024))
    refine sum_congr rfl fun a _ => sum_congr rfl fun b _ => sum_congr rfl fun u hu => ?_
    --> step : ∀ s < 262144, b✝ * log 2 + Numerics.V s + Numerics.T (s % 1024) ≤ …;  a : Bool;  x✝¹ : a ∈ univ
    --> b : Bool;  x✝ : b ∈ univ;  u : Word;  hu : u ∈ words 11
    --> ⊢ h2 (7 / 8 * (p (a :: s) * P (a :: s) (b :: u))) (1 / 16 * (p ((a ^^ b) :: s) * P ((a ^^ b) :: s) u)) = Numerics.hh (7 / 8 * Numerics.Q a.toNat (b.toNat + 2 * (enc u + 2048)) (enc s % 1024)) (1 / 16 * Numerics.Q ((a.toNat + b.toNat) % 2) (enc u + 2048) (enc s % 1024))
    have x : (a.toNat + b.toNat) % 2 = (a ^^ b).toNat := by cases a <;> cases b <;> rfl
    simp only [P, p, enc_cons_window _ _ 1024, enc_cons_mod, enc_cons_div, x, h2_eq, Numerics.hh, Numerics.Q,
      List.cons_append]
    simp [enc, enc_append, mem_words.1 hu]
  --> s : Word;  hs : 18 ≤ List.length s
  --> ⊢ b * log 2 + Numerics.V (enc s % 262144) + Numerics.T (enc s % 1024) ≤ amb1 s + ∑ a, ((p (a :: s)).negMulLog + p (a :: s) * Numerics.V (enc (a :: s) % 262144))
  have a : Numerics.A (enc s % 262144) ≤ amb1 s := (dfs _).lower hs 50
  have := step _ (lt (enc s))
  --> this : b * log 2 + Numerics.V (enc s % 262144) + Numerics.T (enc s % 262144 % 1024) ≤ Numerics.A (enc s % 262144) + ∑ a ∈ range 2, ((Numerics.p a (enc s % 262144 % 1024)).negMulLog + Numerics.p a (enc s % 262144 % 1024) * Numerics.V ((a + 2 * (enc s % 262144)) % 262144))
  rw [Nat.mod_mod_of_dvd _ (by norm_num)] at this
  --> this : … + Numerics.T (enc s % 1024) ≤ Numerics.A (enc s % 262144) + ∑ a ∈ range 2, ((Numerics.p a (enc s % 1024)).negMulLog + Numerics.p a (enc s % 1024) * …)
  simp only [p, enc_cons_window _ _ 262144, enc_cons_mod, enc_cons_div, Fintype.sum_bool, sum_range_succ,
    sum_range_zero, Bool.toNat_false, Bool.toNat_true] at this ⊢
  --> this : … ≤ Numerics.A (enc s % 262144) + (0 + ((Numerics.p 0 (enc s % 1024)).negMulLog + Numerics.p 0 (enc s % 1024) * Numerics.V ((0 + 2 * (enc s % 262144)) % 262144)) + ((Numerics.p 1 (enc s % 1024)).negMulLog + Numerics.p 1 (enc s % 1024) * Numerics.V ((1 + 2 * (enc s % 262144)) % 262144)))
  --> ⊢ … ≤ amb1 s + ((Numerics.p 1 (enc s % 1024)).negMulLog + Numerics.p 1 (enc s % 1024) * Numerics.V ((1 + 2 * (enc s % 262144)) % 262144) + ((Numerics.p 0 (enc s % 1024)).negMulLog + Numerics.p 0 (enc s % 1024) * Numerics.V ((0 + 2 * (enc s % 262144)) % 262144)))
  linarith

end
end Ins
end

section -- Ins.Up.Main
namespace Ins
open Base Finset Real

theorem H_eq (u v : ℕ) : h2 u v = Numerics.H u v := (h2_nat u v).symm

theorem dfs (x) : Dfs 19 1 x (U x) fun u r j s k =>
    u = h2 (∑ i ∈ range (19 + 1), (r i + j i) : ℕ) (∑ i ∈ range (19 + 1), (s i + k i) : ℕ) := by
  intro d l r j s k
  --> d l : ℕ;  r j s k : ℕ → ℕ
  --> ⊢ (fun u r j s k => …) (U x d l r j s k) r j s k ∨ (d ≠ 0 ∧ r 19 = 0 ∧ s 19 = 0) ∧ U x d l r j s k = ∑ a ∈ range 2, U x (d - 1) a (stepR 1 x l a r j) (stepJ 1 r) (stepR 1 x l a s k) (stepJ 1 s)
  simp only [H_eq]
  --> ⊢ U x d l r j s k = Numerics.H (∑ i ∈ range (19 + 1), (r i + j i)) (∑ i ∈ range (19 + 1), (s i + k i)) ∨ …
  rcases eq_ite_iff.1 (Numerics.U.eq_def .. : U x d l r j s k = _) with ⟨-, h⟩ | ⟨c, h⟩
  · exact .inl h
  · exact .inr ⟨⟨fun e => c (.inl e), by_contra fun e => c (.inr (.inl e)),
      by_contra fun e => c (.inr (.inr (.inl e)))⟩, h⟩

theorem butterfly {L : ℕ} {T : ℕ → ℕ → ℕ → ℝ} {g : ℕ → ℝ}
    (base : ∀ k < L + 2, ∀ u < 2 ^ k, k < L ∨ T k u 0 ≤ g (u % 2 ^ L))
    (step : ∀ k < L, ∀ u < 2 ^ k, ∀ c < 2, ∀ x < 2 ^ (L - (k + 1)), T k u (c + 2 * x) ≤
      7 / 8 * T (k + 1) (u + 2 ^ k * c) x + 1 / 16 * T (k + 2) (u + 2 ^ k * (2 * c)) (x % 2 ^ (L - (k + 2)))
      + 1 / 16 * T (k + 2) (u + 2 ^ k * (3 - 2 * c)) (x % 2 ^ (L - (k + 2))))
    (x u : Word) (hu : u.length < L + 2) (hx : L ≤ u.length + x.length) :
    T u.length (enc u) (enc x % 2 ^ (L - u.length)) ≤ W (fun y => g (enc (u ++ y) % 2 ^ L)) x := by
  rcases le_or_gt L u.length with h | h
  --> h : L ≤ List.length u
  · simpa [← enc_take, List.take_append_of_le_length h, h, h.not_gt, Nat.mod_one] using base _ hu _ (enc_lt u)
  --> h : List.length u < L
  match x with
  --> hx : L ≤ List.length u + [].length
  --> ⊢ T (List.length u) (enc u) (enc [] % 2 ^ (L - List.length u)) ≤ W (fun y => g (enc (u ++ y) % 2 ^ L)) []
  | [] => simp at hx; /-> hx : L ≤ List.length u -/ omega
  | c :: x =>
    --> c : Bool;  x : List Bool;  hx : L ≤ List.length u + (c :: x).length
    --> ⊢ T (List.length u) (enc u) (enc (c :: x) % 2 ^ (L - List.length u)) ≤ W (fun y => g (enc (u ++ y) % 2 ^ L)) (c :: x)
    simp only [List.length_cons] at hx
    --> hx : L ≤ List.length u + (x.length + 1)
    have ih (v : Word) (hv : v.length = 1 ∨ v.length = 2) :=
      butterfly base step x (u ++ v) (by simp; omega) (by simp; /-> v : Word;  hv : List.length v = 1 ∨ List.length v = 2  ⊢ L ≤ List.length u + List.length v + x.length -/ omega)
    --> ih : ∀ (v : Word), List.length v = 1 ∨ List.length v = 2 → T (List.length (u ++ v)) (enc (u ++ v)) (enc x % 2 ^ (L - List.length (u ++ v))) ≤ W (fun y => g (enc (u ++ v ++ y) % 2 ^ L)) x
    simp only [List.append_assoc] at ih
    --> ih : ∀ (v : Word), … → … ≤ W (fun y => g (enc (u ++ (v ++ y)) % 2 ^ L)) x
    rw [show L - u.length = L - (u.length + 1) + 1 by omega, pow_succ', Nat.mod_mul, enc_cons_mod,
      enc_cons_div, W_cons]
    --> ⊢ T (List.length u) (enc u) (c.toNat + 2 * (enc x % 2 ^ (L - (List.length u + 1)))) ≤ 7 / 8 * W (fun y => g (enc (u ++ c :: y) % 2 ^ L)) x + 1 / 16 * W (fun y => g (enc (u ++ false :: c :: y) % 2 ^ L)) x + 1 / 16 * W (fun y => g (enc (u ++ true :: (!c) :: y) % 2 ^ L)) x
    refine (step _ h _ (enc_lt u) _ c.toNat_lt _ (Nat.mod_lt _ (by positivity))).trans ?_
    --> ⊢ 7 / 8 * T (List.length u + 1) (enc u + 2 ^ List.length u * c.toNat) … + 1 / 16 * T (List.length u + 2) (enc u + 2 ^ List.length u * (2 * c.toNat)) (enc x % 2 ^ (L - (List.length u + 1)) % 2 ^ (L - (List.length u + 2))) + 1 / 16 * T (List.length u + 2) (enc u + 2 ^ List.length u * (3 - 2 * c.toNat)) (enc x % 2 ^ (L - (List.length u + 1)) % 2 ^ (L - (List.length u + 2))) ≤ …
    rw [Nat.mod_mod_of_dvd _ (pow_dvd_pow _ (by omega))]
    --> ⊢ … + 1 / 16 * T (List.length u + 2) … (enc x % 2 ^ (L - (List.length u + 2))) + 1 / 16 * T (List.length u + 2) … (enc x % 2 ^ (L - (List.length u + 2))) ≤ …
    gcongr
    --> ⊢ T (List.length u + 1) (enc u + 2 ^ List.length u * c.toNat) (enc x % 2 ^ (L - (List.length u + 1))) ≤ W (fun y => g (enc (u ++ c :: y) % 2 ^ L)) x
    · simpa [enc_append, enc] using ih [c] (by simp)
    --> ⊢ T (List.length u + 2) (enc u + 2 ^ List.length u * (2 * c.toNat)) (enc x % 2 ^ (L - (List.length u + 2))) ≤ W (fun y => g (enc (u ++ false :: c :: y) % 2 ^ L)) x
    · simpa [enc_append, enc] using ih [false, c] (by simp)
    --> ⊢ T (List.length u + 2) (enc u + 2 ^ List.length u * (3 - 2 * c.toNat)) (enc x % 2 ^ (L - (List.length u + 2))) ≤ W (fun y => g (enc (u ++ true :: (!c) :: y) % 2 ^ L)) x
    · have := ih [true, !c] (by simp)
      --> this : T (List.length (u ++ [true, !c])) (enc (u ++ [true, !c])) (enc x % 2 ^ (L - List.length (u ++ [true, !c]))) ≤ W (fun y => g (enc (u ++ ([true, !c] ++ y)) % 2 ^ L)) x
      cases c <;> simpa [enc_append, enc] using this

theorem upper {b : ℝ} (pos : ∀ i < 524288, 0.1 ≤ Numerics.psi i)
    (fly : ∀ x : Word, 19 ≤ x.length → Numerics.T 0 0 (enc x % 524288) ≤ W (fun y => Numerics.g (enc y % 524288)) x)
    (last : ∀ x < 524288, Numerics.A x - Numerics.T 0 0 x ≤ b * log 2 + HZ) : Upper b := by
  have lt (i) : i % 524288 < 524288 := by omega
  have p (i) : 0 < Numerics.psi (i % 524288) := by linarith [pos _ (lt i)]
  refine upper_iff.2 <| (capacity_le_of_bellman (L := 19) (P := 0) (c := b * log 2 + HZ) (V := fun _ => 0)
    (h := fun y => Numerics.h (enc y.tail % 524288)) (by norm_num) (fun y => pos _ (lt (enc y)))
    (fun _ => le_rfl) (fun y => ?_) fun c x hx => ?_).trans (by simp)
  --> y : List Bool
  --> ⊢ rexp (Numerics.h (enc (false :: y).tail % 524288)) * Numerics.psi (enc (false :: y) % 524288) + rexp (Numerics.h (enc (true :: y).tail % 524288)) * Numerics.psi (enc (true :: y) % 524288) ≤ rexp 0 * Numerics.psi (enc y % 524288)
  · simp only [List.tail_cons, Numerics.h, enc_cons_window, Bool.toNat_false, Bool.toNat_true, zero_add]
    --> ⊢ rexp (log (Numerics.psi (enc y % 524288) / (Numerics.psi (2 * (enc y % 524288) % 524288) + Numerics.psi ((1 + 2 * (enc y % 524288)) % 524288)))) * Numerics.psi (2 * (enc y % 524288) % 524288) + rexp (log (Numerics.psi (enc y % 524288) / (Numerics.psi (2 * (enc y % 524288) % 524288) + Numerics.psi ((1 + 2 * (enc y % 524288)) % 524288)))) * Numerics.psi ((1 + 2 * (enc y % 524288)) % 524288) ≤ …
    rw [← mul_add, exp_log (div_pos (p _) (add_pos (p _) (p _))), div_mul_cancel₀ _ (add_pos (p _) (p _)).ne']
    --> ⊢ Numerics.psi (enc y % 524288) ≤ rexp 0 * Numerics.psi (enc y % 524288)
    simp
  --> c : Bool;  x : Word;  hx : 19 ≤ List.length x
  --> ⊢ amb1 x + 0 - W (fun y => Numerics.h (enc (List.tail y) % 524288)) (c :: x) - W (fun y => Numerics.h (enc (false :: y).tail % 524288) + Numerics.h (enc (true :: y).tail % 524288)) x / 16 ≤ b * log 2 + HZ + 0
  have a : amb1 x ≤ Numerics.A (enc x % 524288) := (dfs _).upper hx 50
  have f := fly x hx
  --> f : Numerics.T 0 0 (enc x % 524288) ≤ W (fun y => Numerics.g (enc y % 524288)) x
  have l := last _ (lt (enc x))
  --> l : Numerics.A (enc x % 524288) - Numerics.T 0 0 (enc x % 524288) ≤ b * log 2 + HZ
  cases c <;> simp only [W_cons, List.tail_cons, Numerics.g, W_add, W_div_const, enc_cons_window,
    Bool.toNat_false, Bool.toNat_true, zero_add, Bool.not_false, Bool.not_true] at f ⊢ <;> linarith

-- Left out here: 236 repetitive declarations (Chain, St, mv, …, lower).
end Ins
namespace Master
open Finset Base
noncomputable section
variable {p q P Q f g δ : Word → ℝ} {H a b e : ℝ} {w u v z : Word} {i j k n N : ℕ}

def edge (w : Word) : ℕ := min (w.idxOf true + 1) w.length

theorem push_ge (z : Word) (P0 : ∀ x, 0 ≤ P x) (h : ∀ x c, P (x ++ [c]) ≤ P x) :
    (7 / 8) ^ z.length * (15 / 14) ^ edge z.reverse * P z ≤ push (1 / 16) P z := by
  have this (c) (z : Word) : edge (c :: z).reverse = edge z.reverse + if true ∈ z then 0 else 1 := by
    have := List.idxOf_lt_length_iff (a := true) (l := z.reverse)
    --> this : List.idxOf true (List.reverse z) < (List.reverse z).length ↔ true ∈ List.reverse z
    by_cases h : true ∈ z <;> simp [edge, List.idxOf_append, h] at this ⊢ <;> omega
  induction z using List.twoStepInduction generalizing P with
  --> ⊢ (7 / 8) ^ [].length * (15 / 14) ^ edge [].reverse * P [] ≤ push (1 / 16) P []
  | nil => simp [push, edge]
  --> a : Bool  ⊢ (7 / 8) ^ [a].length * (15 / 14) ^ edge [a].reverse * P [a] ≤ push (1 / 16) P [a]
  | singleton a => simp [push, edge]; /-> ⊢ 7 / 8 * (15 / 14) * P [a] ≤ 7 / 8 * P [a] + 16⁻¹ * P [] -/ linarith [show P [a] ≤ _ from h [] a]
  | cons_cons a b y i j =>
    --> a b : Bool;  y : List Bool
    --> i : ∀ {P : Word → ℝ}, (∀ (x : Word), 0 ≤ P x) → (∀ (x : Word) (c : Bool), P (x ++ [c]) ≤ P x) → (7 / 8) ^ y.length * (15 / 14) ^ edge y.reverse * P y ≤ push (1 / 16) P y
    --> j : ∀ (y_1 : Bool) {P : Word → ℝ}, (∀ (x : Word), 0 ≤ P x) → (∀ (x : Word) (c : Bool), P (x ++ [c]) ≤ P x) → (7 / 8) ^ (y_1 :: y).length * (15 / 14) ^ edge (y_1 :: y).reverse * P (y_1 :: y) ≤ push (1 / 16) P (y_1 :: y)
    --> ⊢ (7 / 8) ^ (a :: b :: y).length * (15 / 14) ^ edge (a :: b :: y).reverse * P (a :: b :: y) ≤ push (1 / 16) P (a :: b :: y)
    grw [push, ← j b (fun _ => P0 _) fun x => h (a :: x), this a, List.length_cons]
    --> ⊢ (7 / 8) ^ ((b :: y).length + 1) * (15 / 14) ^ (edge (b :: y).reverse + if true ∈ b :: y then 0 else 1) * P (a :: b :: y) ≤ 7 / 8 * ((7 / 8) ^ (b :: y).length * (15 / 14) ^ edge (b :: y).reverse * P (a :: b :: y)) + 1 / 16 * push (1 / 16) (fun u => P ((a ^^ b) :: u)) y
    split
    --> h✝ : true ∈ b :: y
    --> ⊢ (7 / 8) ^ ((b :: y).length + 1) * (15 / 14) ^ (edge (b :: y).reverse + 0) * P (a :: b :: y) ≤ …
    · grw [← push_nonneg (by simp) fun _ => P0 _, pow_succ, add_zero]; /-> ⊢ (7 / 8) ^ (b :: y).length * (7 / 8) * (15 / 14) ^ edge (b :: y).reverse * P (a :: b :: y) ≤ … + 1 / 16 * 0 -/ linarith
    --> h✝ : true ∉ b :: y
    --> ⊢ (7 / 8) ^ ((b :: y).length + 1) * (15 / 14) ^ (edge (b :: y).reverse + 1) * P (a :: b :: y) ≤ …
    obtain ⟨rfl, hy⟩ : b = false ∧ true ∉ y := by rename_i k; /-> k : true ∉ b :: y -/ simpa using k
    --> ⊢ (7 / 8) ^ ((false :: y).length + 1) * (15 / 14) ^ (edge (false :: y).reverse + 1) * P (a :: false :: y) ≤ 7 / 8 * ((7 / 8) ^ (false :: y).length * (15 / 14) ^ edge (false :: y).reverse * P (a :: false :: y)) + 1 / 16 * push (1 / 16) (fun u => P ((a ^^ false) :: u)) y
    have e : y ++ [false] = false :: y := by clear * - hy; induction y <;> simp_all
    grw [← i (fun _ => P0 _) fun x => h (_ :: x), ← h (_ :: y) false, this, if_neg hy]
    --> ⊢ (7 / 8) ^ ((false :: y).length + 1) * (15 / 14) ^ (edge y.reverse + 1 + 1) * P (a :: false :: y) ≤ 7 / 8 * ((7 / 8) ^ (false :: y).length * (15 / 14) ^ (edge y.reverse + 1) * P (a :: false :: y)) + 1 / 16 * ((7 / 8) ^ y.length * (15 / 14) ^ edge y.reverse * P ((a ^^ false) :: y ++ [false]))
    simp [e, pow_succ]; /-> ⊢ (7 / 8) ^ y.length * (7 / 8) * (7 / 8) * ((15 / 14) ^ edge y.reverse * (15 / 14) * (15 / 14)) * P (a :: false :: y) ≤ 7 / 8 * ((7 / 8) ^ y.length * (7 / 8) * ((15 / 14) ^ edge y.reverse * (15 / 14)) * P (a :: false :: y)) + 16⁻¹ * (… * P (a :: false :: y)) -/ linear_combination (7 / 8) ^ y.length * (15 / 14) ^ edge y.reverse / 256 * P0 (a :: false :: y)

def mixed (p : Word → ℝ) (u v z : Word) : ℝ := push (1 / 16) (fun x => push 0 (fun t => p (t ++ (v ++ x))) u) z

/-- The input `v` lies between the outputs `u` and `z`. From here on, words are latest first. -/
def hybrid (p : Word → ℝ) (z v u : Word) : ℝ :=
  (7 / 8) ^ v.length * (mixed p u.reverse v.reverse z.reverse + mixed p u.reverse.tail v.reverse z.reverse / 16)

theorem push_le_add (h : ∀ x, a * f x ≤ P x + Q x / 16) (y : Word) : a * push (1 / 16) f y ≤ push (1 / 16) P y + push (1 / 16) Q y / 16 := by
  induction y using List.twoStepInduction generalizing f P Q <;> simp only [push]
  --> ⊢ a * f [] ≤ P [] + Q [] / 16
  · exact h []
  --> x✝ : Bool
  --> ⊢ a * (7 / 8 * f [x✝] + 1 / 16 * f []) ≤ 7 / 8 * P [x✝] + 1 / 16 * P [] + (7 / 8 * Q [x✝] + 1 / 16 * Q []) / 16
  · linear_combination 7 / 8 * h [‹_›] + h [] / 16
  --> x✝ y✝ : Bool;  xs✝ : List Bool
  --> a✝¹ : ∀ {P Q f : Word → ℝ}, (∀ (x : Word), a * f x ≤ P x + Q x / 16) → a * push (1 / 16) f xs✝ ≤ push (1 / 16) P xs✝ + push (1 / 16) Q xs✝ / 16
  --> a✝ : ∀ (y : Bool) {P Q f : Word → ℝ}, (∀ (x : Word), a * f x ≤ P x + Q x / 16) → a * push (1 / 16) f (y :: xs✝) ≤ push (1 / 16) P (y :: xs✝) + push (1 / 16) Q (y :: xs✝) / 16
  --> ⊢ a * (7 / 8 * push (1 / 16) (fun u => f (x✝ :: u)) (y✝ :: xs✝) + 1 / 16 * push (1 / 16) (fun u => f ((x✝ ^^ y✝) :: u)) xs✝) ≤ 7 / 8 * push (1 / 16) (fun u => P (x✝ :: u)) (y✝ :: xs✝) + 1 / 16 * push (1 / 16) (fun u => P ((x✝ ^^ y✝) :: u)) xs✝ + (7 / 8 * push (1 / 16) (fun u => Q (x✝ :: u)) (y✝ :: xs✝) + 1 / 16 * push (1 / 16) (fun u => Q ((x✝ ^^ y✝) :: u)) xs✝) / 16
  · rename_i b c y i j
    --> b c : Bool;  y : List Bool
    --> i : ∀ {P Q f : Word → ℝ}, (∀ (x : Word), a * f x ≤ P x + Q x / 16) → a * push (1 / 16) f y ≤ push (1 / 16) P y + push (1 / 16) Q y / 16
    --> j : ∀ (y_1 : Bool) {P Q f : Word → ℝ}, (∀ (x : Word), a * f x ≤ P x + Q x / 16) → a * push (1 / 16) f (y_1 :: y) ≤ push (1 / 16) P (y_1 :: y) + push (1 / 16) Q (y_1 :: y) / 16
    --> ⊢ a * (7 / 8 * push (1 / 16) (fun u => f (b :: u)) (c :: y) + 1 / 16 * push (1 / 16) (fun u => f ((b ^^ c) :: u)) y) ≤ 7 / 8 * push (1 / 16) (fun u => P (b :: u)) (c :: y) + 1 / 16 * push (1 / 16) (fun u => P ((b ^^ c) :: u)) y + (7 / 8 * push (1 / 16) (fun u => Q (b :: u)) (c :: y) + 1 / 16 * push (1 / 16) (fun u => Q ((b ^^ c) :: u)) y) / 16
    linear_combination 7 / 8 * j c (h <| b :: ·) + i (h <| (b ^^ c) :: ·) / 16

theorem Stat.le_hybrid (hp : Stat p) (z v : Word) (hu : u ≠ []) :
    (7 / 8) ^ (z ++ v ++ u).length * (15 / 14) ^ (edge u.reverse + edge z) * p (z ++ v ++ u).reverse ≤ hybrid p z v u := by
  have rev (P : Word → ℝ) (y : Word) : push 0 (P ·.reverse) y.reverse = push 0 P y := by
    simp only [push_zero (lt_add_one _), sum_wordsLt, List.length_reverse]
    --> ⊢ ∑ m ∈ range (List.length y + 1), ∑ w ∈ words m, ker w (List.reverse y) * P (List.reverse w) = ∑ m ∈ range (List.length y + 1), ∑ u ∈ words m, ker u y * P u
    congr; ext; rw [← sum_words_reverse]; /-> x✝ : ℕ  ⊢ ∑ w ∈ words x✝, ker (List.reverse w) (List.reverse y) * P (List.reverse w).reverse = ∑ u ∈ words x✝, ker u y * P u -/ simp [ker_reverse]
  have r := push_ge (P := fun x => p (u.reverse ++ (v.reverse ++ x))) z.reverse (fun _ => hp.1 _) fun x c => by
    --> x : Word;  c : Bool
    --> ⊢ p (List.reverse u ++ (List.reverse v ++ (x ++ [c]))) ≤ p (List.reverse u ++ (List.reverse v ++ x))
    rw [← hp.snoc (_ ++ (_ ++ x))]; /-> ⊢ … ≤ p (List.reverse u ++ (List.reverse v ++ x) ++ [false]) + p (List.reverse u ++ (List.reverse v ++ x) ++ [true]) -/ cases c <;> simp [hp.1]
  --> r : (7 / 8) ^ (List.reverse z).length * (15 / 14) ^ edge (List.reverse z).reverse * p (List.reverse u ++ (List.reverse v ++ List.reverse z)) ≤ push (1 / 16) (fun x => p (List.reverse u ++ (List.reverse v ++ x))) (List.reverse z)
  grw [hybrid, mixed, mixed, ← push_le_add (a := (7 / 8) ^ u.length * (15 / 14) ^ edge u.reverse)
    (f := fun x => p (u.reverse ++ (v.reverse ++ x))) fun x => ?_, ← r]
  --> ⊢ … ≤ (7 / 8) ^ List.length v * ((7 / 8) ^ List.length u * (15 / 14) ^ edge (List.reverse u) * ((7 / 8) ^ (List.reverse z).length * (15 / 14) ^ edge (List.reverse z).reverse * p (List.reverse u ++ (List.reverse v ++ List.reverse z))))
  · simp [pow_add]; /-> ⊢ (7 / 8) ^ List.length z * ((7 / 8) ^ List.length v * (7 / 8) ^ List.length u) * ((15 / 14) ^ edge (List.reverse u) * (15 / 14) ^ edge z) * … ≤ (7 / 8) ^ List.length v * ((7 / 8) ^ List.length u * (15 / 14) ^ edge (List.reverse u) * ((7 / 8) ^ List.length z * (15 / 14) ^ edge z * p (List.reverse u ++ (List.reverse v ++ List.reverse z)))) -/ linarith
  --> x : Word
  --> ⊢ (7 / 8) ^ List.length u * (15 / 14) ^ edge (List.reverse u) * p (List.reverse u ++ (List.reverse v ++ x)) ≤ push 0 (fun t => p (t ++ (List.reverse v ++ x))) (List.reverse u) + push 0 (fun t => p (t ++ (List.reverse v ++ x))) (List.reverse u).tail / 16
  refine (push_ge (P := fun t => p (t.reverse ++ _)) u (fun _ => hp.1 _) fun t c => ?_).trans ?_
  --> t : Word;  c : Bool
  --> ⊢ p (List.reverse (t ++ [c]) ++ (List.reverse v ++ x)) ≤ p (List.reverse t ++ (List.reverse v ++ x))
  · rw [← hp.cons (t.reverse ++ _)]; /-> ⊢ … ≤ p (false :: …) + p (true :: (List.reverse t ++ (List.reverse v ++ x))) -/ cases c <;> simp [hp.1]
  --> ⊢ push (1 / 16) (fun t => p (List.reverse t ++ (List.reverse v ++ x))) u ≤ …
  obtain ⟨u, c, rfl⟩ := u.eq_nil_or_concat'.resolve_left hu
  --> u : List Bool;  c : Bool;  hu : u ++ [c] ≠ []
  --> r : … * p ((u ++ [c]).reverse ++ (List.reverse v ++ List.reverse z)) ≤ push (1 / 16) (fun x => p ((u ++ [c]).reverse ++ (List.reverse v ++ x))) (List.reverse z)
  --> ⊢ push (1 / 16) … (u ++ [c]) ≤ push 0 … (u ++ [c]).reverse + push 0 … (u ++ [c]).reverse.tail / 16
  rw [← rev _ (List.reverse _), ← rev _ (List.tail _), push_snoc]
  --> ⊢ push 0 … (u ++ [c]) + 1 / 16 * push 0 (fun t => p (List.reverse t ++ (List.reverse v ++ x))) u ≤ push 0 (fun x_1 => p (List.reverse x_1 ++ (List.reverse v ++ x))) (u ++ [c]).reverse.reverse + push 0 (fun x_1 => p (List.reverse x_1 ++ (List.reverse v ++ x))) (u ++ [c]).reverse.tail.reverse / 16
  simp; /-> ⊢ 16⁻¹ * … ≤ push 0 … u / 16 -/ linarith

def merge : ℕ → Word → Word
  | 0, b :: a :: u => (a ^^ b) :: u
  | i + 1, b :: a :: u => b :: merge i (a :: u)
  | _, [] | _, [_] => []

@[simp] theorem length_merge (i w) : (merge i w).length = w.length - 1 := by fun_induction merge <;> simp [*]

theorem merge_append (z u : Word) (a b : Bool) : merge z.length (z ++ b :: a :: u) = z ++ (a ^^ b) :: u := by
  induction z with
  --> ⊢ merge [].length ([] ++ b :: a :: u) = [] ++ (a ^^ b) :: u
  | nil => rfl
  --> c : Bool;  z : List Bool;  ih : merge z.length (z ++ b :: a :: u) = z ++ (a ^^ b) :: u
  --> ⊢ merge (c :: z).length (c :: z ++ b :: a :: u) = c :: z ++ (a ^^ b) :: u
  | cons c z ih => rw [List.cons_append (bs := _ :: u), ← ih]; /-> ⊢ merge (c :: z).length (c :: z ++ b :: a :: u) = c :: merge z.length (z ++ b :: a :: u) -/ cases z <;> rfl

theorem sum_merge (n i) (f : Word → ℝ) : ∑ w ∈ words (n + 1), f (merge i w) = 2 * ∑ w ∈ words n, f w := by
  induction n generalizing i f with
  --> ⊢ ∑ w ∈ words (0 + 1), f (merge i w) = 2 * ∑ w ∈ words 0, f w
  | zero => simp [sum_words_one, merge, two_mul]
  | succ n ih =>
    --> ih : ∀ (i : ℕ) (f : Word → ℝ), ∑ w ∈ words (n + 1), f (merge i w) = 2 * ∑ w ∈ words n, f w
    --> ⊢ ∑ w ∈ words (n + 1 + 1), f (merge i w) = 2 * ∑ w ∈ words (n + 1), f w
    rcases i with _ | i
    --> ⊢ ∑ w ∈ words (n + 1 + 1), f (merge 0 w) = 2 * ∑ w ∈ words (n + 1), f w
    · simp [sum_words_cons, merge, sum_add_distrib]; /-> ⊢ ∑ x ∈ words n, f (false :: x) + ∑ x ∈ words n, f (true :: x) + (∑ x ∈ words n, f (true :: x) + ∑ x ∈ words n, f (false :: x)) = 2 * (∑ x ∈ words n, f (false :: x) + ∑ x ∈ words n, f (true :: x)) -/ ring
    --> ⊢ ∑ w ∈ words (n + 1 + 1), f (merge (i + 1) w) = 2 * ∑ w ∈ words (n + 1), f w
    · rw [sum_words_cons n, ← ih i]; /-> ⊢ … = ∑ w ∈ words (n + 1), (f (false :: merge i w) + f (true :: merge i w)) -/ simp only [sum_words_cons, merge]

/-- The terms with `j - 1, j - 3, ..` deletions from the `k` symbols that end at position `i`. -/
def bonf (f : Word → ℝ) : ℕ → ℕ → ℕ → Word → ℝ
  | 0, _, _, _ => 0
  | j + 1, 0, i, w => (if j % 2 = 0 then f w else 0) + bonf f j 1 i (merge i w) / 14
  | j + 1, k + 1, i, w => bonf f (j + 1) k (i - 1) w + bonf f j (k + 1) i (merge i w) / 14

theorem Source.hybrid_le (S : Source p q H) (hz : j ≤ z.length) (hu : j < u.length) :
    letI B (j) := bonf (q ·.reverse) j v.length ((z ++ v).length - 1) (z ++ v ++ u)
    B (j - 1) - B j ≤ (-1) ^ j * hybrid p z v u := by
  induction j generalizing z v u with
  | zero =>
    --> hz : 0 ≤ List.length z;  hu : 0 < List.length u  ⊢ … (0 - 1) - … 0 ≤ (-1) ^ 0 * hybrid p z v u
    have this (u v z) : 0 ≤ mixed p u v z := push_nonneg (by simp) (fun _ => push_nonneg le_rfl (fun _ => S.x.1 _) _) _
    grw [pow_zero, hybrid, ← this, ← this]; /-> ⊢ … ≤ 1 * ((7 / 8) ^ List.length v * (0 + 0 / 16)) -/ simp
  | succ j ih =>
  --> ih : ∀ {u v z : Word}, j ≤ List.length z → j < List.length u → (fun j => bonf (fun x => q (List.reverse x)) j (List.length v) (List.length (z ++ v) - 1) (z ++ v ++ u)) (j - 1) - (fun j => bonf (fun x => q (List.reverse x)) j (List.length v) (List.length (z ++ v) - 1) (z ++ v ++ u)) j ≤ (-1) ^ j * hybrid p z v u
  --> hz : j + 1 ≤ List.length z;  hu : j + 1 < List.length u
  --> ⊢ … (j + 1 - 1) - … (j + 1) ≤ (-1) ^ (j + 1) * hybrid p z v u
  have e (z u : Word) (a b) : merge ((z ++ [b]).length - 1) (z ++ [b] ++ a :: u) = z ++ [a ^^ b] ++ u := by simp [merge_append]
  induction v using List.reverseRecOn generalizing u
  --> ⊢ (fun j => bonf (fun x => q (List.reverse x)) j [].length (List.length (z ++ []) - 1) (z ++ [] ++ u)) (j + 1 - 1) - (fun j => bonf (fun x => q (List.reverse x)) j [].length (List.length (z ++ []) - 1) (z ++ [] ++ u)) (j + 1) ≤ (-1) ^ (j + 1) * hybrid p z [] u
  all_goals
    obtain ⟨a, u, rfl⟩ := u.exists_cons_of_length_pos (by omega)
    obtain ⟨c, t, ht⟩ := u.reverse.exists_cons_of_length_pos (by grind)
  --> a : Bool;  u : List Bool;  hu : j + 1 < (a :: u).length;  c : Bool;  t : List Bool
  --> ht : u.reverse = c :: t
  --> ⊢ (fun j => bonf (fun x => q (List.reverse x)) j [].length (List.length (z ++ []) - 1) (z ++ [] ++ a :: u)) (j + 1 - 1) - (fun j => bonf (fun x => q (List.reverse x)) j [].length (List.length (z ++ []) - 1) (z ++ [] ++ a :: u)) (j + 1) ≤ (-1) ^ (j + 1) * hybrid p z [] (a :: u)
  · obtain ⟨z, b, rfl⟩ := z.eq_nil_or_concat'.resolve_left (by grind)
    --> z : List Bool;  b : Bool;  hz : j + 1 ≤ (z ++ [b]).length
    --> ⊢ (fun j => bonf (fun x => q (List.reverse x)) j [].length (List.length (z ++ [b] ++ []) - 1) (z ++ [b] ++ [] ++ a :: u)) (j + 1 - 1) - (fun j => bonf (fun x => q (List.reverse x)) j [].length (List.length (z ++ [b] ++ []) - 1) (z ++ [b] ++ [] ++ a :: u)) (j + 1) ≤ (-1) ^ (j + 1) * hybrid p (z ++ [b]) [] (a :: u)
    have i := @ih u [a ^^ b] z (by simpa using hz) (by simpa using hu)
    --> i : (fun j => bonf (fun x => q (List.reverse x)) j [a ^^ b].length (List.length (z ++ [a ^^ b]) - 1) (z ++ [a ^^ b] ++ u)) (j - 1) - (fun j => bonf (fun x => q (List.reverse x)) j [a ^^ b].length (List.length (z ++ [a ^^ b]) - 1) (z ++ [a ^^ b] ++ u)) j ≤ (-1) ^ j * hybrid p z [a ^^ b] u
    have : hybrid p (z ++ [b]) [] (a :: u) = q (z ++ [b] ++ a :: u).reverse - hybrid p z [a ^^ b] u / 14 := by
      simp [hybrid, mixed, ht, S.eq_push, -one_div]; simp only [← List.cons_append, push_append]; ring
    rw [this, List.append_nil]
    --> ⊢ (fun j => bonf (fun x => q (List.reverse x)) j [].length ((z ++ [b]).length - 1) (z ++ [b] ++ a :: u)) (j + 1 - 1) - (fun j => bonf (fun x => q (List.reverse x)) j [].length ((z ++ [b]).length - 1) (z ++ [b] ++ a :: u)) (j + 1) ≤ (-1) ^ (j + 1) * (q (z ++ [b] ++ a :: u).reverse - hybrid p z [a ^^ b] u / 14)
    rcases j with _ | j <;> simp only [Nat.add_sub_cancel, List.length_nil, bonf.eq_1, bonf.eq_2, e]
    --> ih : ∀ {u v z : Word}, 0 ≤ List.length z → 0 < List.length u → … (0 - 1) - … 0 ≤ (-1) ^ 0 * hybrid p z v u
    --> hu : 0 + 1 < (a :: u).length;  hz : 0 + 1 ≤ (z ++ [b]).length
    --> i : … (0 - 1) - … 0 ≤ (-1) ^ 0 * hybrid p z [a ^^ b] u
    --> ⊢ 0 - ((if True then q (List.reverse (z ++ [b] ++ a :: u)) else 0) + 0 / 14) ≤ (-1) ^ (0 + 1) * …
    · simp [bonf] at i ⊢; /-> i : 0 ≤ hybrid p z [a ^^ b] u  ⊢ 0 ≤ hybrid p z [a ^^ b] u / 14 -/ linarith
    --> ih : ∀ {u v z : Word}, j + 1 ≤ List.length z → j + 1 < List.length u → … (j + 1 - 1) - … (j + 1) ≤ (-1) ^ (j + 1) * hybrid p z v u
    --> hu : j + 1 + 1 < (a :: u).length;  hz : j + 1 + 1 ≤ (z ++ [b]).length
    --> i : … (j + 1 - 1) - … (j + 1) ≤ (-1) ^ (j + 1) * hybrid p z [a ^^ b] u
    --> ⊢ (if j % 2 = 0 then q (List.reverse (z ++ [b] ++ a :: u)) else 0) + bonf (fun x => q (List.reverse x)) j 1 ((z ++ [b]).length - 1) (z ++ [a ^^ b] ++ u) / 14 - ((if (j + 1) % 2 = 0 then q (List.reverse (z ++ [b] ++ a :: u)) else 0) + bonf (fun x => q (List.reverse x)) (j + 1) 1 ((z ++ [b]).length - 1) (z ++ [a ^^ b] ++ u) / 14) ≤ (-1) ^ (j + 1 + 1) * …
    rcases j.mod_two_eq_zero_or_one with h | h <;>
      simp [pow_succ, neg_one_pow_eq_pow_mod_two j, Nat.add_mod j, h] at i ⊢ <;> linear_combination i / 14
  --> l✝ : List Bool;  a✝¹ : Bool
  --> a✝ : ∀ {u : Word}, j + 1 < List.length u → (fun j => bonf (fun x => q (List.reverse x)) j l✝.length (List.length (z ++ l✝) - 1) (z ++ l✝ ++ u)) (j + 1 - 1) - (fun j => bonf (fun x => q (List.reverse x)) j l✝.length (List.length (z ++ l✝) - 1) (z ++ l✝ ++ u)) (j + 1) ≤ (-1) ^ (j + 1) * hybrid p z l✝ u
  --> a : Bool;  u : List Bool;  hu : j + 1 < (a :: u).length;  c : Bool;  t : List Bool
  --> ht : u.reverse = c :: t
  --> ⊢ (fun j => bonf (fun x => q (List.reverse x)) j (l✝ ++ [a✝¹]).length (List.length (z ++ (l✝ ++ [a✝¹])) - 1) (z ++ (l✝ ++ [a✝¹]) ++ a :: u)) (j + 1 - 1) - (fun j => bonf (fun x => q (List.reverse x)) j (l✝ ++ [a✝¹]).length (List.length (z ++ (l✝ ++ [a✝¹])) - 1) (z ++ (l✝ ++ [a✝¹]) ++ a :: u)) (j + 1) ≤ (-1) ^ (j + 1) * hybrid p z (l✝ ++ [a✝¹]) (a :: u)
  · rename_i v b k
    --> v : List Bool;  b : Bool
    --> k : ∀ {u : Word}, j + 1 < List.length u → (fun j => bonf (fun x => q (List.reverse x)) j v.length (List.length (z ++ v) - 1) (z ++ v ++ u)) (j + 1 - 1) - (fun j => bonf (fun x => q (List.reverse x)) j v.length (List.length (z ++ v) - 1) (z ++ v ++ u)) (j + 1) ≤ (-1) ^ (j + 1) * hybrid p z v u
    --> ⊢ (fun j => bonf (fun x => q (List.reverse x)) j (v ++ [b]).length (List.length (z ++ (v ++ [b])) - 1) (z ++ (v ++ [b]) ++ a :: u)) (j + 1 - 1) - (fun j => bonf (fun x => q (List.reverse x)) j (v ++ [b]).length (List.length (z ++ (v ++ [b])) - 1) (z ++ (v ++ [b]) ++ a :: u)) (j + 1) ≤ (-1) ^ (j + 1) * hybrid p z (v ++ [b]) (a :: u)
    have i := @ih u (v ++ [a ^^ b]) z (by omega) (by simpa using hu)
    --> i : (fun j => bonf (fun x => q (List.reverse x)) j (v ++ [a ^^ b]).length (List.length (z ++ (v ++ [a ^^ b])) - 1) (z ++ (v ++ [a ^^ b]) ++ u)) (j - 1) - (fun j => bonf (fun x => q (List.reverse x)) j (v ++ [a ^^ b]).length (List.length (z ++ (v ++ [a ^^ b])) - 1) (z ++ (v ++ [a ^^ b]) ++ u)) j ≤ (-1) ^ j * hybrid p z (v ++ [a ^^ b]) u
    replace k := @k (b :: a :: u) (hu.trans (by simp))
    --> k : (fun j => bonf (fun x => q (List.reverse x)) j v.length (List.length (z ++ v) - 1) (z ++ v ++ b :: a :: u)) (j + 1 - 1) - (fun j => bonf (fun x => q (List.reverse x)) j v.length (List.length (z ++ v) - 1) (z ++ v ++ b :: a :: u)) (j + 1) ≤ (-1) ^ (j + 1) * hybrid p z v (b :: a :: u)
    have m (t v z) : mixed p (t ++ [a, b]) v z = 7 / 8 * mixed p (t ++ [a]) (b :: v) z + 1 / 16 * mixed p t ((a ^^ b) :: v) z := by
      simp only [mixed, ← push_add, push_append]; /-> ⊢ push (1 / 16) (fun x => push 0 (fun v_1 => push 0 (fun u => p (u ++ v_1 ++ (v ++ x))) (t ++ [a])) [b] + 1 / 16 * push 0 (fun v_1 => push 0 (fun u => p (u ++ (a ^^ b) :: v_1 ++ (v ++ x))) t) []) z = push (1 / 16) (fun u => 7 / 8 * push 0 (fun t => p (t ++ (b :: v ++ u))) (t ++ [a]) + 1 / 16 * push 0 (fun t => p (t ++ ((a ^^ b) :: v ++ u))) t) z -/ simp [push]
    have : hybrid p z (v ++ [b]) (a :: u) = hybrid p z v (b :: a :: u) - hybrid p z (v ++ [a ^^ b]) u / 14 := by
      simp [hybrid, ht]; simp only [← List.cons_append, m]; ring
    rw [this, ← List.append_assoc, v.length_append]
    --> ⊢ (fun j => bonf (fun x => q (List.reverse x)) j (v.length + [b].length) ((z ++ v ++ [b]).length - 1) (z ++ v ++ [b] ++ a :: u)) (j + 1 - 1) - (fun j => bonf (fun x => q (List.reverse x)) j (v.length + [b].length) ((z ++ v ++ [b]).length - 1) (z ++ v ++ [b] ++ a :: u)) (j + 1) ≤ (-1) ^ (j + 1) * (hybrid p z v (b :: a :: u) - hybrid p z (v ++ [a ^^ b]) u / 14)
    rcases j with _ | j <;> simp only [Nat.add_sub_cancel, List.length_singleton, e]
    --> ih : ∀ {u v z : Word}, 0 ≤ List.length z → 0 < List.length u → … (0 - 1) - … 0 ≤ (-1) ^ 0 * hybrid p z v u
    --> hz : 0 + 1 ≤ List.length z;  hu : 0 + 1 < (a :: u).length
    --> i : … (0 - 1) - … 0 ≤ (-1) ^ 0 * hybrid p z (v ++ [a ^^ b]) u
    --> k : … (0 + 1 - 1) - … (0 + 1) ≤ (-1) ^ (0 + 1) * hybrid p z v (b :: a :: u)
    --> ⊢ bonf (fun x => q (List.reverse x)) 0 (v.length + 1) ((z ++ v ++ [b]).length - 1) (z ++ v ++ [b] ++ a :: u) - bonf (fun x => q (List.reverse x)) (0 + 1) (v.length + 1) ((z ++ v ++ [b]).length - 1) (z ++ v ++ [b] ++ a :: u) ≤ (-1) ^ (0 + 1) * …
    · simp [bonf] at i k ⊢; /-> i : 0 ≤ hybrid p z (v ++ [a ^^ b]) u;  k : hybrid p z v (b :: a :: u) ≤ bonf (fun x => q (List.reverse x)) 1 v.length (List.length z + v.length - 1) (z ++ (v ++ b :: a :: u))  ⊢ hybrid p z v (b :: a :: u) ≤ hybrid p z (v ++ [a ^^ b]) u / 14 + bonf (fun x => q (List.reverse x)) 1 v.length (List.length z + v.length - 1) (z ++ (v ++ b :: a :: u)) -/ linear_combination k + i / 14
    --> ih : ∀ {u v z : Word}, j + 1 ≤ List.length z → j + 1 < List.length u → … (j + 1 - 1) - … (j + 1) ≤ (-1) ^ (j + 1) * hybrid p z v u
    --> hz : j + 1 + 1 ≤ List.length z;  hu : j + 1 + 1 < (a :: u).length
    --> i : … (j + 1 - 1) - … (j + 1) ≤ (-1) ^ (j + 1) * hybrid p z (v ++ [a ^^ b]) u
    --> k : … (j + 1 + 1 - 1) - … (j + 1 + 1) ≤ (-1) ^ (j + 1 + 1) * hybrid p z v (b :: a :: u)
    --> ⊢ bonf (fun x => q (List.reverse x)) (j + 1) (v.length + 1) ((z ++ v ++ [b]).length - 1) (z ++ v ++ [b] ++ a :: u) - bonf (fun x => q (List.reverse x)) (j + 1 + 1) (v.length + 1) ((z ++ v ++ [b]).length - 1) (z ++ v ++ [b] ++ a :: u) ≤ (-1) ^ (j + 1 + 1) * …
    rw [bonf, bonf.eq_3 _ _ _ (j + 1), e]
    simp [pow_succ] at i k ⊢; linear_combination k + i / 14

theorem bonf_le (h : ∀ y : Word, n ≤ y.length → y.length ≤ N → a * f y ≤ b * g y + e * δ y) (j k i) (l : n + j ≤ w.length + 1)
    (u : w.length ≤ N) : a * bonf f j k i w ≤ b * bonf g j k i w + e * bonf δ j k i w := by
  fun_induction bonf f j k i w with
  --> l : n + 0 ≤ List.length x✝ + 1;  u : List.length x✝ ≤ N
  --> ⊢ a * 0 ≤ b * bonf g 0 x✝² x✝¹ x✝ + e * bonf δ 0 x✝² x✝¹ x✝
  | case1 => simp [bonf]
  | case2 j i w ih =>
    --> ih : n + j ≤ List.length (merge i w) + 1 → List.length (merge i w) ≤ N → a * bonf f j 1 i (merge i w) ≤ b * bonf g j 1 i (merge i w) + e * bonf δ j 1 i (merge i w)
    --> l : n + j.succ ≤ List.length w + 1
    --> ⊢ a * ((if j % 2 = 0 then f w else 0) + bonf f j 1 i (merge i w) / 14) ≤ b * bonf g j.succ 0 i w + e * bonf δ j.succ 0 i w
    have := ih (by simp; omega) (by simp; omega); have := h w (by omega) u
    --> this✝ : a * bonf f j 1 i (merge i w) ≤ b * bonf g j 1 i (merge i w) + e * bonf δ j 1 i (merge i w)
    --> this : a * f w ≤ b * g w + e * δ w
    rw [bonf, bonf]; /-> ⊢ … ≤ b * ((if j % 2 = 0 then g w else 0) + bonf g j 1 i (merge i w) / 14) + e * ((if j % 2 = 0 then δ w else 0) + bonf δ j 1 i (merge i w) / 14) -/ split <;> linarith
  --> x : n + (j + 1) ≤ List.length w + 1 → List.length w ≤ N → a * bonf f (j + 1) k (i - 1) w ≤ b * bonf g (j + 1) k (i - 1) w + e * bonf δ (j + 1) k (i - 1) w
  --> y : n + j ≤ List.length (merge i w) + 1 → List.length (merge i w) ≤ N → a * bonf f j (k + 1) i (merge i w) ≤ b * bonf g j (k + 1) i (merge i w) + e * bonf δ j (k + 1) i (merge i w)
  --> l : n + j.succ ≤ List.length w + 1
  --> ⊢ a * (bonf f (j + 1) k (i - 1) w + bonf f j (k + 1) i (merge i w) / 14) ≤ b * bonf g j.succ k.succ i w + e * bonf δ j.succ k.succ i w
  | case3 j k i w x y => rw [bonf, bonf]; /-> ⊢ … ≤ b * (bonf g (j + 1) k (i - 1) w + bonf g j (k + 1) i (merge i w) / 14) + e * (bonf δ (j + 1) k (i - 1) w + bonf δ j (k + 1) i (merge i w) / 14) -/ linear_combination x l u + y (by simp; omega) (by simp; omega) / 14

theorem bonf_nonneg (h : ∀ y, 0 ≤ f y) (j k i w) : 0 ≤ bonf f j k i w := by
  fun_induction bonf f j k i w <;> have := h ‹_› <;> positivity

end
end Master
end

section -- M2.Charge
/-! What R2 estimates: `Est (charge (phi - allow) knee) r2_run`, for any `knee`. -/

namespace Master
open Finset Base Numerics
noncomputable section

def omR (w : Word) : ℝ := rn_omega w.length 0 (enc w)

theorem omega_nonneg (n o w : ℕ) : 0 ≤ rn_omega n o w := by fun_induction rn_omega <;> positivity

def ramp (f : Word → ℝ) (t i : ℕ) (w : Word) : ℝ :=
  (if t = 0 then 1 else omR w) * r2_slope w.length t i * max (f w - r2_from w.length t i) 0

/-- Below the knee, the ramp from 0 may have the slope `r2_least`. -/
def rebate (f : Word → ℝ) (knee : ℝ) (w : Word) : ℝ :=
  letI b := omR w * r2_slope w.length 1 0
  (b - r2_least w.length (enc w % 2 ^ 60) knee b) * (max (f w) 0 - max (f w - knee) 0)

/-- Periodic words need a steeper ramp of type 0. -/
def extra (f : Word → ℝ) (w : Word) : ℝ := r2_extra w.length * max (f w - r2_from w.length 0 0) 0

/-- Beyond twice its knot, the ramp of type 0 continues as a parabola. -/
def bow (f : Word → ℝ) (w : Word) : ℝ := if 14 ≤ w.length then r2_slope w.length 0 0 * max (f w - 2 * r2_from w.length 0 0) 0 ^ 2 / (4 * r2_from w.length 0 0) else 0

def charge (f knee : Word → ℝ) : ℝ := ∑ n ∈ range r2_N, (1 - Real.exp (-r2_hit n)) *
  (∑ w ∈ words n, (∑ t ∈ range 2, ∑ i ∈ range r2_ramps, ramp f t i w - rebate f (knee w) w + bow f w) + ∑ k ∈ range (r2_cycles n), extra f (dec n (r2_cycle n k)))

-- Left out here: 15 repetitive declarations (coin_pos, coin_add, log_coin, …, sum_drop).
end
end Master
namespace Master
open Finset Real Base
open Filter hiding ker
noncomputable section
variable {p q th ν : Word → ℝ} {H D : ℝ} {P : Params}
variable {f : Word → Bool → ℝ} {n : ℕ} {w : Word}

structure Flow (ν : Word → ℝ) : Prop where
  snoc : ∀ w, ν (w ++ [false]) + ν (w ++ [true]) = ν w
  pos : ∀ w, 0 ≤ ν w

/-- Donsker and Varadhan: after the first `n` symbols, `q` is within `D` per symbol of `ν`. -/
structure Near (q ν : Word → ℝ) (n : ℕ) (D : ℝ) : Prop extends Flow ν where
  nonneg : 0 ≤ D
  dv : ∀ (m : ℕ) {f : Word → ℝ}, (∀ y, 0 < 1 + f y) →
    ∑ y ∈ words m, q y * log (1 + f y) ≤ (m - n : ℕ) * D + ∑ y ∈ words m, ν y * f y

theorem Source.near (S : Source p q H) (hD : ∀ᶠ j in atTop, excess q H th j ≤ D) (n0 n : ℕ) :
    ∃ ν, Near q ν n D ∧ ∀ σ (f : Word → Bool → ℝ), (∀ v c, 0 < f v c) →
      (∀ u v c, n0 ≤ u.length → n ≤ v.length → σ * coin (th (u ++ v)) c ≤ σ * f v c) →
      ∀ w, σ * ν w ≤ σ * q (w.take n) * after f n w := by
  obtain ⟨k, hk, hD⟩ := ((eventually_ge_atTop n0).and (eventually_forall_ge_atTop.2 hD)).exists
  --> k : ℕ;  hk : n0 ≤ k;  hD : ∀ (y : ℕ), k ≤ y → excess q H th y ≤ D
  have D0 := (S.excess_nonneg ..).trans (hD k le_rfl)
  --> D0 : 0 ≤ D
  let ν (w : Word) := ∑ u ∈ words k, q (u ++ w.take n) * refProb th (u ++ w.take n) (w.drop n)
  have nn (u y) := mul_nonneg (S.y.1 u) (refProb_pos th u y).le
  --> nn : ∀ (u y : Word), 0 ≤ q u * refProb th u y
  have short (w : Word) (h : w.length ≤ n) : ν w = q w := by
    simp [ν, List.drop_of_length_le h, List.take_of_length_le h, chain]
    --> ⊢ ∑ x ∈ words k, q (x ++ w) = q w
    clear * - S
    induction k <;> simp [sum_words_cons, S.y.cons, *]
  have long (w : Word) (h : n ≤ w.length) (c) : ν (w ++ [c]) =
      ∑ u ∈ words k, q (u ++ w.take n) * refProb th (u ++ w.take n) (w.drop n) * coin (th (u ++ w)) c := by
    simp [ν, List.take_append_of_le_length h, List.drop_append_of_le_length h, chain_snoc, mul_assoc]
  refine ⟨ν, ⟨⟨fun w => ?_, fun w => sum_nonneg fun _ _ => nn ..⟩, D0, fun m f pos => ?_⟩, fun σ f f0 h w => ?_⟩
  --> w : Word  ⊢ ν (w ++ [false]) + ν (w ++ [true]) = ν w
  · rcases le_or_gt n w.length with h | h
    --> h : n ≤ List.length w
    · simp only [long w h, ← sum_add_distrib, ← mul_add, coin_add, mul_one]; rfl
    --> h : List.length w < n
    · simp [short, h, h.le, S.y.snoc]
  swap
  --> σ : ℝ;  f : Word → Bool → ℝ;  f0 : ∀ (v : Word) (c : Bool), 0 < f v c
  --> h : ∀ (u v : Word) (c : Bool), n0 ≤ List.length u → n ≤ List.length v → σ * coin (th (u ++ v)) c ≤ σ * f v c
  --> w : Word
  · induction w using List.reverseRecOn with
    --> ⊢ σ * ν [] ≤ σ * q (List.take n []) * after f n []
    | nil => simp [short, after_short]
    | append_singleton w c ih =>
      --> w : List Bool;  c : Bool;  ih : σ * ν w ≤ σ * q (List.take n w) * after f n w
      --> ⊢ σ * ν (w ++ [c]) ≤ σ * q (List.take n (w ++ [c])) * after f n (w ++ [c])
      rcases le_or_gt n w.length with l | l; swap
      --> l : w.length < n
      · simp [short, after_short, l, List.take_of_length_le]
      --> l : n ≤ w.length
      have := f0 w c
      --> this : 0 < f w c
      grw [long w l, after_snoc l, List.take_append_of_le_length l, ← mul_assoc, ← ih, mul_sum, mul_sum, sum_mul]
      --> ⊢ ∑ i ∈ words k, σ * (q (i ++ List.take n w) * refProb th (i ++ List.take n w) (List.drop n w) * coin (th (i ++ w)) c) ≤ ∑ i ∈ words k, σ * (q (i ++ List.take n w) * refProb th (i ++ List.take n w) (List.drop n w)) * f w c
      exact sum_le_sum fun u hu => by
        --> u : Word;  hu : u ∈ words k
        --> ⊢ σ * (q (u ++ List.take n w) * refProb th (u ++ List.take n w) (List.drop n w) * coin (th (u ++ w)) c) ≤ σ * (q (u ++ List.take n w) * refProb th (u ++ List.take n w) (List.drop n w)) * f w c
        linear_combination mul_le_mul_of_nonneg_left (h u w c (mem_words.1 hu ▸ hk) l) (nn (u ++ w.take n) (w.drop n))
  --> m : ℕ;  f : Word → ℝ;  pos : ∀ (y : Word), 0 < 1 + f y
  --> ⊢ ∑ y ∈ words m, q y * log (1 + f y) ≤ ↑(m - n) * D + ∑ y ∈ words m, ν y * f y
  rcases le_total m n with l | l
  --> l : m ≤ n
  · refine le_add_of_nonneg_of_le (by positivity) (sum_le_sum fun y hy => ?_)
    --> y : Word;  hy : y ∈ words m  ⊢ q y * log (1 + f y) ≤ ν y * f y
    have := S.y.1 y
    --> this : 0 ≤ q y
    grw [short y (mem_words.1 hy ▸ l), log_le_sub_one_of_pos (pos y), add_sub_cancel_left]
  --> l : n ≤ m
  obtain ⟨m, rfl⟩ := exists_add_of_le l
  --> l : n ≤ n + m
  --> ⊢ ∑ y ∈ words (n + m), q y * log (1 + f y) ≤ ↑(n + m - n) * D + ∑ y ∈ words (n + m), ν y * f y
  grw [← S.y.sum_drop k, ← add_assoc, S.tilt (fun j l => hD j (by omega)) fun u => pos (u.drop k), Nat.add_sub_cancel_left,
    sum_words_add, sum_words_add, sum_comm]
  --> ⊢ ↑m * D + ∑ y ∈ words n, ∑ x ∈ words k, q (x ++ y) * log (∑ y_1 ∈ words m, refProb th (x ++ y) y_1 * (1 + f (List.drop k (x ++ y ++ y_1)))) ≤ ↑m * D + ∑ u ∈ words n, ∑ v ∈ words m, ν (u ++ v) * f (u ++ v)
  gcongr with z hz
  --> z : Word;  hz : z ∈ words n
  --> ⊢ ∑ x ∈ words k, q (x ++ z) * log (∑ y ∈ words m, refProb th (x ++ z) y * (1 + f (List.drop k (x ++ z ++ y)))) ≤ ∑ v ∈ words m, ν (z ++ v) * f (z ++ v)
  simp only [ν, sum_mul, sum_comm (t := words k), mul_assoc, List.take_left' (mem_words.1 hz), ← mul_sum]
  --> ⊢ … ≤ ∑ x ∈ words k, q (x ++ z) * ∑ i ∈ words m, refProb th (x ++ z) (List.drop n (z ++ i)) * f (z ++ i)
  refine sum_le_sum fun u hu => mul_le_mul_of_nonneg_left ?_ (S.y.1 _)
  --> u : Word;  hu : u ∈ words k
  --> ⊢ log (∑ y ∈ words m, refProb th (u ++ z) y * (1 + f (List.drop k (u ++ z ++ y)))) ≤ ∑ i ∈ words m, refProb th (u ++ z) (List.drop n (z ++ i)) * f (z ++ i)
  grw [log_le_sub_one_of_pos (sum_pos (fun y _ => mul_pos (refProb_pos ..) (pos _)) ⟨dec m 0, by simp⟩)]
  --> ⊢ ∑ i ∈ words m, refProb th (u ++ z) i * (1 + f (List.drop k (u ++ z ++ i))) - 1 ≤ …
  have this (u) : ∑ y ∈ words m, refProb th u y = 1 := sum_right (refProb_snoc th u) [] m
  simp [mem_words.1 hu, mem_words.1 hz, mul_add, sum_add_distrib, this]

attribute [local congr] sum_words_congr in
theorem Near.one (N : Near q ν n D) (hq : Stat q) (k : ℕ) (w : Word) {e : ℝ} (e0 : 0 < 1 + e) :
    q w * log (1 + e) ≤ (k + w.length - n : ℕ) * D + (∑ u ∈ words k, ν (u ++ w)) * e := by
  have := N.dv (k + w.length) (f := fun y => if y.drop k = w then e else 0) fun _ => by split <;> simp [e0]
  --> this : ∑ y ∈ words (k + List.length w), q y * log (1 + if List.drop k y = w then e else 0) ≤ ↑(k + List.length w - n) * D + ∑ y ∈ words (k + List.length w), ν y * if List.drop k y = w then e else 0
  rw [hq.sum_drop k _ fun y => log (1 + if y = w then e else 0)] at this
  --> this : ∑ w_1 ∈ words (List.length w), q w_1 * log (1 + if w_1 = w then e else 0) ≤ …
  simpa +contextual [sum_words_add, add_ite, apply_ite log, ← sum_mul] using this

theorem Near.single (N : Near q ν n D) (hq : Stat q) (w : Word) {e : ℝ} (e0 : 0 < e) :
    q w ≤ (1 + e / 2) * (ν w + (w.length - n : ℕ) * D / e) := by
  have := N.one hq 0 w (add_pos one_pos e0)
  --> this : q w * log (1 + e) ≤ ↑(0 + List.length w - n) * D + (∑ u ∈ words 0, ν (u ++ w)) * e
  simp at this
  --> this : q w * log (1 + e) ≤ ↑(List.length w - n) * D + ν w * e
  have q0 := hq.1 w
  --> q0 : 0 ≤ q w
  grw [← le_log_one_add_of_nonneg e0.le] at this
  --> this : q w * (2 * e / (e + 2)) ≤ ↑(List.length w - n) * D + ν w * e
  field_simp at this ⊢; /-> this : q w * 2 * e ≤ (e + 2) * (↑(List.length w - n) * D + e * ν w)  ⊢ q w * 2 * e ≤ (2 + e) * (e * ν w + ↑(List.length w - n) * D) -/ linarith

-- Left out here: 8 repetitive declarations (Wr, Wr_cons, Wr_mono, …, W_right).
end
end Master
namespace Master
open Finset Real Base
noncomputable section
variable {p q ν g g' : Word → ℝ} {H D t : ℝ} {P : Params} {r m : ℕ}

theorem exists_ends {w : Word} {e : ℕ} (he : e = 0 ∨ e = ends w) : ∃ u m v : Word, ∃ r, w = u ++ m ++ v ∧ e = u.length + v.length ∧
    (u.length ≤ 8 ∧ true ∉ u.dropLast) ∧ true ∉ v.tail ∧ (r = 0 ∨ v = []) ∧ ∀ g x, (∀ y, 0 ≤ g y) → (15 / 16) ^ u.length * Wr r (fun y => g (u ++ y)) x ≤ Wr 8 g (u ++ x) := by
  rcases he with rfl | rfl
  --> ⊢ ∃ u m v r, w = u ++ m ++ v ∧ 0 = List.length u + List.length v ∧ …
  · exact ⟨[], w, [], 8, by simp⟩
  --> ⊢ ∃ u m v r, w = u ++ m ++ v ∧ ends w = List.length u + List.length v ∧ …
  obtain ⟨r, a, b⟩ := Wr_left 8 w
  --> r : ℕ;  a : r = 0 ∨ List.length w ≤ min (List.idxOf true w + 1) 8
  --> b : ∀ (g : Word → ℝ) (x : Word), (∀ (y : Word), 0 ≤ g y) → (15 / 16) ^ (List.take (min (List.idxOf true w + 1) 8) w).length * Wr r (fun y => g (List.take (min (List.idxOf true w + 1) 8) w ++ y)) x ≤ Wr 8 g (List.take (min (List.idxOf true w + 1) 8) w ++ x)
  refine ⟨_, (w.drop (lead w)).take (w.length - ends w), (w.drop (lead w)).drop (w.length - ends w), r,
    by rw [List.append_assoc, List.take_append_drop, lead, List.take_append_drop], by simp [ends, lead]; omega, ⟨by simp, fun h => ?_⟩, fun h => ?_,
    a.imp_right fun _ => by simp [lead]; omega, b⟩
  --> h : true ∈ (List.take (min (List.idxOf true w + 1) 8) w).dropLast  ⊢ False
  · rw [List.dropLast_eq_take, List.take_take] at h
    --> h : true ∈ List.take (min (….length - 1) (min (List.idxOf true w + 1) 8)) w
    rw [List.mem_take_iff_idxOf_lt (List.mem_of_mem_take h), List.length_take] at h; /-> h : List.idxOf true w < min (min (min (List.idxOf true w + 1) 8) (List.length w) - 1) (min (List.idxOf true w + 1) 8) -/ omega
  --> h : true ∈ (List.drop (List.length w - ends w) (List.drop (lead w) w)).tail  ⊢ False
  rw [List.tail_drop, List.drop_drop, ← List.mem_reverse, List.reverse_drop] at h
  --> h : true ∈ List.take (List.length w - (lead w + (List.length w - ends w + 1))) (List.reverse w)
  rw [List.mem_take_iff_idxOf_lt (List.mem_of_mem_take h)] at h
  --> h : List.idxOf true (List.reverse w) < List.length w - (lead w + (List.length w - ends w + 1))
  simp only [ends, lead] at h; omega

-- Left out here: 10 repetitive declarations (integ, length_integ, integ_sublist, …, exists_budget).

/-- If the budget is over `D0`, scale the adversary down. -/
theorem Side.scale {S : Side} (R : Word → ℝ → Prop) (hp : Stat p) (t1 : 1 ≤ t) (tD : D / t ≤ S.D0)
    (mass : p [] = S.mass) (cap : ∀ w, p w ≤ S.cap w ∨ S.Short w) (h : ∀ n, ∃ δ : Word → ℝ,
      (∀ w ∈ words n, (0 ≤ δ w ∧ ∀ A B, S.tier w A B → p w ≤ A * (t * S.om w) + B * δ w) ∧ R w (δ w / t)) ∧ ∑ w ∈ words n, δ w ≤ D) :
    ∃ δ, S.Adversary (p · / t) δ (D / t) ∧ ∀ w, R w (δ w) := by
  choose δ a b using h
  --> δ : ℕ → Word → ℝ
  --> a : ∀ (n : ℕ), ∀ w ∈ words n, (0 ≤ δ n w ∧ ∀ (A B : ℝ), S.tier w A B → p w ≤ A * (t * S.om w) + B * δ n w) ∧ R w (δ n w / t)
  --> b : ∀ (n : ℕ), ∑ w ∈ words n, δ n w ≤ D
  choose a r using fun w : Word => a _ w (mem_words.2 rfl)
  --> a : ∀ (w : Word), 0 ≤ δ (List.length w) w ∧ ∀ (A B : ℝ), S.tier w A B → p w ≤ A * (t * S.om w) + B * δ (List.length w) w
  --> r : ∀ (w : Word), R w (δ (List.length w) w / t)
  have b (n) : ∑ w ∈ words n, δ w.length w ≤ D := (sum_congr rfl (by simp +contextual)).trans_le (b n)
  have t0 : 0 < t := by positivity
  have le (w) := div_le_self (hp.1 w) t1
  --> le : ∀ (w : Word), p w / t ≤ p w
  have tier {w A B} (h : S.tier w A B) : p w / t ≤ A * S.om w + B * (δ w.length w / t) := by
    grw [(a w).2 _ _ h]; field_simp; rfl
  have δ1 (w) : δ w.length w / t ≤ S.D0 := by grw [← tD, ← b w.length, ← single_le_sum (fun w _ => (a w).1) (mem_words.2 rfl)]
  exact ⟨fun w => δ w.length w / t, ⟨fun w => ⟨div_nonneg (hp.1 w) t0.le, div_nonneg (a w).1 t0.le,
      (cap w).elim (le w).trans fun ⟨A, B, h, l⟩ => by have := (S.tier_nonneg h).2; grw [tier h, δ1, l], δ1 w, tier⟩,
    fun w => by rw [← add_div, hp.cons], fun n => by grw [le, hp.total, mass], fun n => by grw [← sum_div, b], tD⟩, r⟩

/-- A combination of output words. -/
abbrev Stake := (Word → ℝ) →ₗ[ℝ] ℝ

def Stake.Below (L : Stake) (m : ℕ) : Prop := ∀ f g : Word → ℝ, (∀ b : Word, b.length < m → f b ≤ g b) → L f ≤ L g

theorem Stake.Below.nonneg {L : Stake} (h : L.Below m) (g0 : ∀ b, 0 ≤ g b) : 0 ≤ L g := L.map_zero ▸ h 0 g fun b _ => g0 b

def Stake.gain (L : Stake) (y : Word) : ℝ := log (1 + L (starts · y))

def Params.win (P : Params) (n : ℕ) : ℕ := n + P.kmax n - P.n1

def Params.Stakes (P : Params) (w : Word) (p δ : ℝ) : Prop := ∀ (L : Stake) G, L.Below (w.length + P.kmax w.length + 1) →
  (∀ z, G ≤ Wr 8 L.gain (w ++ z)) → p * G ≤ L P.om + P.win w.length * δ

variable (N : Near q ν P.n1 D) (S : Source p q H) (dom : ∀ w, ν w ≤ t * P.om w) (t1 : 1 ≤ t) (tD : D / t ≤ P.D0)
include N S dom t1 tD

theorem Near.adversary_y (cap : ∀ w, q w ≤ P.y.cap w ∨ P.y.Short w) : ∃ δ, P.y.Adversary (q · / t) δ (D / t) := by
  refine (Side.scale (fun _ _ => True) S.y t1 tD S.y_nil cap fun n => ?_).imp fun _ => And.left
  --> n : ℕ
  --> ⊢ ∃ δ, (∀ w ∈ words n, (0 ≤ δ w ∧ ∀ (A B : ℝ), P.y.tier w A B → q w ≤ A * (t * P.y.om w) + B * δ w) ∧ True) ∧ ∑ w ∈ words n, δ w ≤ D
  have nn (L : NNReal) : 0 ≤ exp L - 1 := by simp
  obtain ⟨δ, a, b⟩ := exists_budget (s := words n) (m := n - P.n1) N.nonneg (0 : NNReal)
    (F := fun w (L : NNReal) => q w * L - t * P.om w * (exp L - 1)) (fun t => by
      --> dom : ∀ (w : Word), ν w ≤ t✝ * P.om w;  t1 : 1 ≤ t✝;  tD : D / t✝ ≤ P.D0;  t : Word → NNReal
      --> ⊢ ∑ w ∈ words n, (q w * ↑(t w) - t✝ * P.om w * (rexp ↑(t w) - 1)) ≤ ↑(n - P.n1) * D
      simpa using (N.dv n fun w => one_pos.trans_le (le_add_of_nonneg_right (nn (t w)))).trans <|
        add_le_add le_rfl (sum_le_sum fun w _ => mul_le_mul_of_nonneg_right (dom w) (nn _))) (by simp)
  --> δ : Word → ℝ
  --> a : ∀ w ∈ words n, 0 ≤ δ w ∧ ∀ (i : NNReal), q w * ↑i - t * P.om w * (rexp ↑i - 1) ≤ ↑(n - P.n1) * δ w
  --> b : ∑ w ∈ words n, δ w ≤ D
  refine ⟨δ, fun w hw => ⟨⟨(a w hw).1, fun A B ⟨k, hk, L, L0, G, G0, h⟩ => le_of_mul_le_mul_right ?_ G0⟩, trivial⟩, b⟩
  --> w : Word;  hw : w ∈ words n;  A B : ℝ;  x✝ : P.y.tier w A B;  k : ℕ;  hk : k ≤ 0;  L : ℕ → ℝ
  --> L0 : ∀ (j : ℕ), 0 ≤ L j;  G : ℝ;  G0 : G > 0
  --> h : G ≤ (15 / 16) ^ 0 * ∑ j ∈ range (k + 1), binPmf 0 j * L j ∧ ∑ j ∈ range (k + 1), (P.gam / 2) ^ j * ballSize 0 j * (rexp (L j) - 1) ≤ A * G ∧ ↑(List.length w - P.n1) ≤ B * G
  --> ⊢ q w * G ≤ (A * (t * P.y.om w) + B * δ w) * G
  have l : q w * L 0 - t * P.om w * (exp (L 0) - 1) ≤ _ := (a w hw).2 ⟨_, L0 0⟩
  --> l : q w * L 0 - t * P.om w * (rexp (L 0) - 1) ≤ ↑(n - P.n1) * δ w
  have := P.om_nonneg w; have := (a w hw).1; have := S.y.1 w
  --> this✝¹ : 0 ≤ P.om w;  this✝ : 0 ≤ δ w;  this : 0 ≤ q w
  simp [Params.y, Nat.le_zero.1 hk, binPmf, ballSize, mem_words.1 hw] at h ⊢
  --> h : G ≤ L 0 ∧ rexp (L 0) ≤ A * G + 1 ∧ ↑(n - P.n1) ≤ B * G
  --> ⊢ q w * G ≤ (A * (t * P.om w) + B * δ w) * G
  linear_combination l + q w * h.1 + t * P.om w * h.2.1 + δ w * h.2.2

theorem Near.adversary_x (ins : P.Inserts) (cap : ∀ w, p w ≤ P.x.cap w ∨ P.x.Short w) :
    ∃ δ, P.x.Adversary (p · / t) δ (D / t) ∧ ∀ w, P.Stakes w (p w / t) (δ w) := by
  refine Side.scale (fun w => P.Stakes w (p w / t)) S.x t1 tD S.x_nil cap fun n => ?_
  --> n : ℕ
  --> ⊢ ∃ δ, (∀ w ∈ words n, (0 ≤ δ w ∧ ∀ (A B : ℝ), P.x.tier w A B → p w ≤ A * (t * P.x.om w) + B * δ w) ∧ P.Stakes w (p w / t) (δ w / t)) ∧ ∑ w ∈ words n, δ w ≤ D
  obtain ⟨K, hK⟩ : ∃ K, P.kmax n = K := ⟨_, rfl⟩
  obtain ⟨δ, a, b⟩ := exists_budget (s := words n) (m := n + K - P.n1) (ι := {f // 0 ≤ f ∧ Loc (n + K) f}) N.nonneg ⟨0, by simp [Loc]⟩
    (F := fun w f => ∑ x ∈ words (K + 8), p (w ++ x) * Wr 8 (fun y => log (1 + f.1 y)) (w ++ x) - ∑ y ∈ words (n + K), ν y * f.1 y)
    (fun f => by
      --> f : Word → { f // 0 ≤ f ∧ Loc (n + K) f }
      --> ⊢ ∑ w ∈ words n, (∑ x ∈ words (K + 8), p (w ++ x) * Wr 8 (fun y => log (1 + ↑(f w) y)) (w ++ x) - ∑ y ∈ words (n + K), ν y * ↑(f w) y) ≤ ↑(n + K - P.n1) * D
      have nn (y w) (_ : w ∈ words n) : 0 ≤ (f w).1 y := (f w).2.1 y
      have f0 (y) := sum_nonneg (nn y)
      --> f0 : ∀ (y : Word), 0 ≤ ∑ i ∈ words n, ↑(f i) y
      simp only [sum_sub_distrib, sum_comm (t := words (n + K)), ← mul_sum, sub_le_iff_le_add]
      --> ⊢ ∑ x ∈ words n, ∑ x_1 ∈ words (K + 8), p (x ++ x_1) * Wr 8 (fun y => log (1 + ↑(f x) y)) (x ++ x_1) ≤ ↑(n + K - P.n1) * D + ∑ w ∈ words (n + K), ν w * ∑ i ∈ words n, ↑(f i) w
      grw [← N.dv _ fun y => one_pos.trans_le (le_add_of_nonneg_right (f0 y)), ← S.Wr_le (fun a b l => by simp only [(f _).2.2 a b l]) (fun y => log_nonneg (by simp [f0])) 8,
        add_assoc, sum_words_add n]
      --> ⊢ … ≤ ∑ u ∈ words n, ∑ v ∈ words (K + 8), p (u ++ v) * Wr 8 (fun y => log (1 + ∑ i ∈ words n, ↑(f i) y)) (u ++ v)
      refine sum_le_sum fun w hw => sum_le_sum fun x _ => mul_le_mul_of_nonneg_left (Wr_mono fun y _ => ?_) (S.x.1 _)
      --> w : Word;  hw : w ∈ words n;  x : Word;  x✝¹ : x ∈ words (K + 8);  y : Word;  x✝ : Reach (w ++ x) y
      --> ⊢ log (1 + ↑(f w) y) ≤ log (1 + ∑ i ∈ words n, ↑(f i) y)
      have := nn y w hw
      --> this : 0 ≤ ↑(f w) y
      gcongr; exact single_le_sum (nn y) hw) (by simp)
  --> δ : Word → ℝ
  --> a : ∀ w ∈ words n, 0 ≤ δ w ∧ ∀ (i : { f // 0 ≤ f ∧ Loc (n + K) f }), ∑ x ∈ words (K + 8), p (w ++ x) * Wr 8 (fun y => log (1 + ↑i y)) (w ++ x) - ∑ y ∈ words (n + K), ν y * ↑i y ≤ ↑(n + K - P.n1) * δ w
  --> b : ∑ w ∈ words n, δ w ≤ D
  refine ⟨δ, fun w hw => ⟨⟨(a w hw).1, fun A B ⟨e, he, k, hk, L, L0, G, G0, hG, hA, hB⟩ => le_of_mul_le_mul_right ?_ G0⟩, fun L G h g => ?_⟩, b⟩
  --> w : Word;  hw : w ∈ words n;  A B : ℝ;  x✝ : P.x.tier w A B;  e : ℕ;  he : e = 0 ∨ e = ends w;  k : ℕ
  --> hk : k ≤ P.kmax (List.length w);  L : ℕ → ℝ;  L0 : ∀ (j : ℕ), 0 ≤ L j;  G : ℝ;  G0 : G > 0
  --> hG : G ≤ (15 / 16) ^ e * ∑ j ∈ range (k + 1), binPmf (List.length w - e) j * L j
  --> hA : ∑ j ∈ range (k + 1), (P.gam / 2) ^ j * ballSize (List.length w - e) j * (rexp (L j) - 1) ≤ A * G
  --> hB : ↑(List.length w + P.kmax (List.length w) - P.n1) ≤ B * G
  --> ⊢ p w * G ≤ (A * (t * P.x.om w) + B * δ w) * G
  all_goals obtain ⟨δ0, a⟩ := a w hw; rw [mem_words] at hw
  swap
  --> hw : List.length w = n;  L : Stake;  h : L.Below (List.length w + P.kmax (List.length w) + 1)
  --> g : ∀ (z : Word), G ≤ Wr 8 L.gain (w ++ z);  δ0 : 0 ≤ δ w
  --> a : ∀ (i : { f // 0 ≤ f ∧ Loc (n + K) f }), ∑ x ∈ words (K + 8), p (w ++ x) * Wr 8 (fun y => log (1 + ↑i y)) (w ++ x) - ∑ y ∈ words (n + K), ν y * ↑i y ≤ ↑(n + K - P.n1) * δ w
  --> ⊢ p w / t * G ≤ L P.om + ↑(P.win (List.length w)) * (δ w / t)
  · rw [hw, hK] at h
    --> h : L.Below (n + K + 1)
    have l := a ⟨fun y => L (starts · y), fun y => h.nonneg fun _ => starts_nonneg .., fun a b l => by
      --> a b : Word;  l : n + K ≤ List.length a
      --> ⊢ (fun y => L fun x => starts x y) (a ++ b) = (fun y => L fun x => starts x y) a
      refine (h _ _ ?_).antisymm (h _ _ ?_) <;> intro c k <;> rw [loc_starts (Nat.le_of_lt_succ k) a b l]⟩
    --> l : ∑ x ∈ words (K + 8), p (w ++ x) * Wr 8 (fun y => log (1 + ↑⟨fun y => L fun x => starts x y, ⋯⟩ y)) (w ++ x) - ∑ y ∈ words (n + K), ν y * ↑⟨fun y => L fun x => starts x y, ⋯⟩ y ≤ ↑(n + K - P.n1) * δ w
    have e := h (∑ y ∈ words (n + K), ν y • (starts · y)) (t • P.om) fun b l => by simpa [sum_mul_starts N.snoc (Nat.le_of_lt_succ l)] using dom b
    --> e : L (∑ y ∈ words (n + K), ν y • fun x => starts x y) ≤ L (t • P.om)
    unfold Stake.gain at g
    --> g : ∀ (z : Word), G ≤ Wr 8 (fun y => log (1 + L fun x => starts x y)) (w ++ z)
    simp only [map_sum, map_smul, smul_eq_mul] at e l
    --> e : (∑ w ∈ words (n + K), ν w * L fun x => starts x w) ≤ t * L P.om
    --> l : (∑ w_1 ∈ words (K + 8), p (w ++ w_1) * Wr 8 (fun y => log (1 + L fun x => starts x y)) (w ++ w_1) - ∑ w ∈ words (n + K), ν w * L fun x => starts x w) ≤ ↑(n + K - P.n1) * δ w
    grw [← sum_le_sum fun x _ => mul_le_mul_of_nonneg_left (g x) (S.x.1 (w ++ x)), ← sum_mul, sum_right S.x.snoc, e] at l
    --> l : p w * G - t * L P.om ≤ ↑(n + K - P.n1) * δ w
    rw [Params.win, hw, hK]; field_simp; /-> ⊢ p w * G ≤ t * L P.om + ↑(n + K - P.n1) * δ w -/ linarith only [l]
  --> hw : List.length w = n;  δ0 : 0 ≤ δ w
  --> a : ∀ (i : { f // 0 ≤ f ∧ Loc (n + K) f }), ∑ x ∈ words (K + 8), p (w ++ x) * Wr 8 (fun y => log (1 + ↑i y)) (w ++ x) - ∑ y ∈ words (n + K), ν y * ↑i y ≤ ↑(n + K - P.n1) * δ w
  rw [hw, hK] at hB hk
  --> hk : k ≤ K;  hB : ↑(n + K - P.n1) ≤ B * G
  obtain ⟨u, m, v, r, eq, rfl, -, hv, hr, left⟩ := exists_ends he
  --> u m v : Word;  r : ℕ;  eq : w = u ++ m ++ v
  --> he : List.length u + List.length v = 0 ∨ List.length u + List.length v = ends w
  --> hG : G ≤ (15 / 16) ^ (List.length u + List.length v) * ∑ j ∈ range (k + 1), binPmf (List.length w - (List.length u + List.length v)) j * L j
  --> hA : ∑ j ∈ range (k + 1), (P.gam / 2) ^ j * ballSize (List.length w - (List.length u + List.length v)) j * (rexp (L j) - 1) ≤ A * G
  --> hv : true ∉ List.tail v;  hr : r = 0 ∨ v = []
  --> left : ∀ (g : Word → ℝ) (x : Word), (∀ (y : Word), 0 ≤ g y) → (15 / 16) ^ List.length u * Wr r (fun y => g (u ++ y)) x ≤ Wr 8 g (u ++ x)
  obtain ⟨f, hf, x, y⟩ := N.stake dom ins t1 u m v hv hr L0 (add_le_add (eq ▸ hw.le) hk)
  --> f : Word → ℝ;  hf : 0 ≤ f ∧ Loc (n + K) f
  --> x : ∑ y ∈ words (n + K), ν y * f y ≤ (∑ j ∈ range (k + 1), (P.gam / 2) ^ j * ballSize (List.length m) j * (rexp (L j) - 1)) * (t * P.om (u ++ m ++ v))
  --> y : ∀ (x : Word), k ≤ List.length x → (15 / 16) ^ List.length v * ∑ j ∈ range (k + 1), binPmf (List.length m) j * L j ≤ Wr r (fun y => log (1 + f (u ++ y))) (m ++ (v ++ x))
  rw [show w.length - _ = m.length by simp [eq]; omega] at hG hA
  --> hG : G ≤ (15 / 16) ^ (List.length u + List.length v) * ∑ j ∈ range (k + 1), binPmf (List.length m) j * L j
  --> hA : ∑ j ∈ range (k + 1), (P.gam / 2) ^ j * ballSize (List.length m) j * (rexp (L j) - 1) ≤ A * G
  have l := a ⟨f, hf⟩
  --> l : ∑ x ∈ words (K + 8), p (w ++ x) * Wr 8 (fun y => log (1 + ↑⟨f, hf⟩ y)) (w ++ x) - ∑ y ∈ words (n + K), ν y * ↑⟨f, hf⟩ y ≤ ↑(n + K - P.n1) * δ w
  grw [← sum_le_sum fun x hx => mul_le_mul_of_nonneg_left (hG.trans ?_) (S.x.1 (w ++ x)), ← sum_mul, sum_right S.x.snoc] at l
  --> l : p w * G - ∑ y ∈ words (n + K), ν y * ↑⟨f, hf⟩ y ≤ ↑(n + K - P.n1) * δ w
  · have := P.om_nonneg w
    --> this : 0 ≤ P.om w
    simp only [Params.x, ← eq] at x l ⊢
    --> x : ∑ y ∈ words (n + K), ν y * f y ≤ … * (t * P.om w)
    --> l : p w * G - ∑ w ∈ words (n + K), ν w * f w ≤ ↑(n + K - P.n1) * δ w
    --> ⊢ p w * G ≤ (A * (t * P.om w) + B * δ w) * G
    linear_combination l + x + t * P.om w * hA + δ w * hB
  --> x : Word;  hx : x ∈ words (K + 8)
  --> ⊢ (15 / 16) ^ (List.length u + List.length v) * ∑ j ∈ range (k + 1), binPmf (List.length m) j * L j ≤ Wr 8 (fun y => log (1 + ↑⟨f, hf⟩ y)) (w ++ x)
  · grw [pow_add, mul_assoc, y x (by simp at hx; omega), left (fun y => log (1 + f y)) _ fun y => log_nonneg (by simpa using hf.1 y)]
    --> ⊢ Wr 8 (fun y => log (1 + f y)) (u ++ (m ++ (v ++ x))) ≤ Wr 8 (fun y => log (1 + ↑⟨f, hf⟩ y)) (w ++ x)
    simp [eq]

end
end Master
end

section -- M2.Output
/-! What `master` lets its user assume about the output's frequencies. -/

namespace Master
open Finset Real Base Numerics
noncomputable section

def tnh (x : ℝ) : ℝ := 1 - 2 / (exp (2 * x) + 1)

theorem tnh_lip (a b : ℝ) : |tnh a - tnh b| ≤ |a - b| := by
  have d (x : ℝ) : HasDerivAt tnh _ x :=
    ((hasDerivAt_const x 2).div (((hasDerivAt_id' x).const_mul 2).exp.add_const 1) (by positivity)).const_sub 1
  --> d : ∀ (x : ℝ), HasDerivAt tnh (-((0 * (rexp (2 * x) + 1) - 2 * (rexp (2 * x) * (2 * 1))) / (rexp (2 * x) + 1) ^ 2)) x
  simpa using convex_univ.norm_image_sub_le_of_norm_hasDerivWithin_le (C := 1) (x := b) (y := a) (fun x _ => (d x).hasDerivWithinAt)
    (fun x _ => by simp; field_simp; linarith [sq_nonneg (exp (2 * x) - 1)]) trivial trivial

theorem tnh_le (x : ℝ) : |tnh x| ≤ 1 := by
  rw [tnh, abs_le]; field_simp; /-> ⊢ -(rexp (2 * x) + 1) ≤ rexp (2 * x) + 1 - 2 ∧ rexp (2 * x) + 1 - 2 ≤ rexp (2 * x) + 1 -/ constructor <;> linarith [exp_pos (2 * x)]

theorem lc_le (a b : ℝ) : lc b ≤ lc a + tnh a * (b - a) + (b - a) ^ 2 / 2 := by
  have d (x : ℝ) : HasDerivAt lc (tnh x) x :=
    (((hasDerivAt_exp x).fun_add (hasDerivAt_neg x).exp).log (by positivity)).congr_deriv
      (by rw [tnh, two_mul, exp_add, exp_neg]; field_simp; /-> x : ℝ  ⊢ rexp x ^ 2 + -1 = rexp x ^ 2 + 1 - 2 -/ ring)
  have e (t : ℝ) := (((d _).comp t (((hasDerivAt_id' t).mul_const (b - a)).const_add a)).fun_sub
    ((hasDerivAt_id' t).mul_const (tnh a * (b - a)))).fun_sub ((hasDerivAt_pow 2 t).mul_const ((b - a) ^ 2 / 2))
  --> e : ∀ (t : ℝ), HasDerivAt (fun i => (lc ∘ fun x => a + x * (b - a)) i - i * (tnh a * (b - a)) - i ^ 2 * ((b - a) ^ 2 / 2)) (tnh (a + t * (b - a)) * (1 * (b - a)) - 1 * (tnh a * (b - a)) - ↑2 * t ^ (2 - 1) * ((b - a) ^ 2 / 2)) t
  obtain ⟨t, ht, e⟩ := exists_hasDerivAt_eq_slope _ _ zero_lt_one (fun t _ => (e t).continuousAt.continuousWithinAt) fun t _ => e t
  --> t : ℝ;  ht : t ∈ Set.Ioo 0 1
  --> e : … - … = ((lc ∘ fun x => a + x * (b - a)) 1 - 1 * (tnh a * (b - a)) - 1 ^ 2 * ((b - a) ^ 2 / 2) - ((lc ∘ fun x => a + x * (b - a)) 0 - 0 * (tnh a * (b - a)) - 0 ^ 2 * ((b - a) ^ 2 / 2))) / (1 - 0)
  have : (tnh (a + t * (b - a)) - tnh a) * (b - a) ≤ t * (b - a) ^ 2 := by
    grw [le_abs_self ((_ - _) * _), abs_mul, tnh_lip]; /-> ⊢ |a + t * (b - a) - a| * |b - a| ≤ t * (b - a) ^ 2 -/ simp [abs_of_pos ht.1, mul_assoc, sq]
  simp at e; /-> e : tnh (a + t * (b - a)) * (b - a) - tnh a * (b - a) - 2 * t * ((b - a) ^ 2 / 2) = lc b - tnh a * (b - a) - (b - a) ^ 2 / 2 - lc a -/ linarith

@[gcongr] theorem tnh_mono {a b : ℝ} (h : a ≤ b) : tnh a ≤ tnh b := by unfold tnh; /-> ⊢ 1 - 2 / (rexp (2 * a) + 1) ≤ 1 - 2 / (rexp (2 * b) + 1) -/ gcongr

/-- `T i r` bounds the mass of the parses from symbol `i` on, times what is left of `r`. A symbol emitted alone takes off its two gaps' `c`. -/
structure Parses (n : ℕ) (c : ℕ → ℕ) (T : ℕ → ℕ → ℝ) : Prop where
  step : ∀ i < n, ∀ r, 0.5775 * T (i + 1) (r - (c i + c (i + 1))) + 0.04125 * T (i + 2) r ≤ T i r
  last : ∀ r : ℕ, r ≤ T n r ∧ r / 0.66 ≤ T (n + 1) r

variable [Num.Ok]

def my : Params := { ms with n1 := ms_M, D0 := 8 * ms_D0, D0_pos := mul_pos (by simp) ms.D0_pos }

structure Output (p δ : Word → ℝ) (D : ℝ) : Prop where
  reverse : ∀ w, p w.reverse = p w
  cap : ∀ w, p w ≤ my_K w.length (enc w / 2 ^ (60 * 0) % 2 ^ 60) (enc w / 2 ^ (60 * 1) % 2 ^ 60) * weight lamY w
  nonneg : ∀ w, 0 ≤ δ w
  budget : ∀ n, ∑ w ∈ words n, δ w ≤ D
  back : ∀ w t, ms_M ≤ w.length → t * (p (false :: w) - p (true :: w)) ≤
    p w * (max (t * tnh (ms_lo (enc w % 2 ^ ms_M))) (t * tnh (ms_hi (enc w % 2 ^ ms_M))) + t ^ 2 / 2) + δ w
  tame : ∀ {w c T} (r : ℕ), 34 ≤ w.length → c 0 = 0 → Parses w.length c T →
    r * p w ≤ 14 * ∑ i ∈ range (w.length + 1), c i * p (w.insertIdx i false) + ms_Kx * (T 0 r + T 1 r / 16)

def PaysY (f : Word → ℝ) (sh Y : ℝ) : Prop :=
  ∀ p δ δ' D, my.y.Adversary p δ D → Output p δ' D → ∀ᶠ k in .atTop, ∑ w ∈ wordsLt k, p w * f w ≤ sh * D + Y

variable {f g : Word → ℝ} {sh sh' X X' : ℝ}

theorem Side.Pays.y (a : my.y.Pays f sh X) : PaysY f sh X := fun p δ _ D adv _ => .of_forall fun _ => a p δ D adv _

theorem PaysY.add (a : PaysY f sh X) (b : PaysY g sh' X') : PaysY (fun w => f w + g w) (sh + sh') (X + X') := fun p δ δ' D adv o => by
  --> ⊢ ∀ᶠ (k : ℕ) in Filter.atTop, ∑ w ∈ wordsLt k, p w * (fun w => f w + g w) w ≤ (sh + sh') * D + (X + X')
  filter_upwards [a p δ δ' D adv o, b p δ δ' D adv o] with k a b
  --> k : ℕ;  a : ∑ w ∈ wordsLt k, p w * f w ≤ sh * D + X;  b : ∑ w ∈ wordsLt k, p w * g w ≤ sh' * D + X'
  --> ⊢ ∑ w ∈ wordsLt k, p w * (f w + g w) ≤ (sh + sh') * D + (X + X')
  simp only [mul_add, sum_add_distrib]
  --> ⊢ ∑ x ∈ wordsLt k, p x * f x + ∑ x ∈ wordsLt k, p x * g x ≤ (sh + sh') * D + (X + X')
  linear_combination a + b

end
end Master
end

section -- M2.Dom
/-! The certificate for om. First the frequencies of the words of length `ms_M`, then up to `ms_n1`. -/

namespace Master
open Finset Real Base Numerics
noncomputable section

def up (s : ℕ) (w : Word) (c : Bool) : ℝ := ms_up s (c.toNat + 2 * ctx ms_M w)

variable {p q th : Word → ℝ} {H x : ℝ} {w z : Word} {n0 s : ℕ}

theorem up_pos (s i : ℕ) : 0 < ms_up s i := by unfold ms_up; /-> ⊢ 0 < 1 / (1 + rexp ((if i % 2 = 0 then -2 else 2) * if i % 2 = s then ms_hi (i / 2) else ms_lo (i / 2))) -/ positivity

theorem after_pos (s n : ℕ) (w : Word) : 0 < after (up s) n w := by
  suffices ∀ u y, 0 < chain (up s) u y from this ..
  intro u y; fun_induction chain <;> simp [up, up_pos, *]

theorem ctx_lt (w : Word) : ctx ms_M w < ms_N := Nat.mod_lt _ (Nat.two_pow_pos _)

theorem ctx_eq (h : z.length = ms_M) (u : Word) : ctx ms_M (u ++ z) = enc z.reverse := by
  simpa [ctx, enc_append, ← h, Nat.mod_eq_iff_lt] using enc_lt z.reverse

theorem up_eq (h : ms_M ≤ w.length) (u : Word) : up s (u ++ w) = up s w := by
  obtain ⟨d, e⟩ := exists_add_of_le h
  --> d : ℕ;  e : List.length w = ms_M + d
  ext; /-> x✝ : Bool  ⊢ up s (u ++ w) x✝ = up s w x✝ -/ simp [up, ctx, enc_append, e, pow_add, mul_assoc]

theorem exists_suffix (h : ms_M ≤ w.length) : ∃ u z : Word, z.length = ms_M ∧ u ++ z = w :=
  ⟨_, _, by simp; omega, w.take_append_drop (w.length - ms_M)⟩

theorem run_succ (h : w.length + 1 = ms_M) (t j : ℕ) (c : Bool) : ms_run s t (j + 1) (enc (w ++ [c]).reverse) =
    letI f (b) := ms_run s t j (enc (b :: w).reverse) * up s (b :: w) c; ms_op t (f false) (f true) := by
  have e (b) : ctx _ (b :: w) = _ := ctx_eq (z := b :: w) h []
  --> e : ∀ (b : Bool), ctx ms_M (b :: w) = enc (b :: w).reverse
  rw [ms_run, if_neg j.succ_ne_zero]
  --> ⊢ ms_op t (ms_run s t (j + 1 - 1) (enc (List.reverse (w ++ [c])) / 2) * ms_up s (enc (List.reverse (w ++ [c])))) (ms_run s t (j + 1 - 1) ((enc (List.reverse (w ++ [c])) + ms_N) / 2) * ms_up s (enc (List.reverse (w ++ [c])) + ms_N)) = …
  simp [up, e, enc_append, enc, ms_N]
  have := c.toNat_le
  --> this : c.toNat ≤ 1  ⊢ (long)
  rw [← h]; congr 3 <;> omega

theorem run_le {t} (ht : t ≠ 0) (M0 : 0 < ms_M) (h : z.length = ms_M) (y : Word) :
    ms_run s t y.length (ctx ms_M (z ++ y)) ≤ ms_run s t 0 (enc z.reverse) * after (up s) ms_M (z ++ y) := by
  induction y using List.reverseRecOn with
  --> ⊢ ms_run s t [].length (ctx ms_M (z ++ [])) ≤ ms_run s t 0 (enc (List.reverse z)) * after (up s) ms_M (z ++ [])
  | nil => simp [after_short h.le, ← ctx_eq h []]
  | append_singleton y c ih =>
    --> y : List Bool;  c : Bool
    --> ih : ms_run s t y.length (ctx ms_M (z ++ y)) ≤ ms_run s t 0 (enc (List.reverse z)) * after (up s) ms_M (z ++ y)
    --> ⊢ ms_run s t (y ++ [c]).length (ctx ms_M (z ++ (y ++ [c]))) ≤ ms_run s t 0 (enc (List.reverse z)) * after (up s) ms_M (z ++ (y ++ [c]))
    have l : ms_M ≤ (z ++ y).length := by simp [h]
    have : 0 < up s (z ++ y) c := up_pos ..
    grw [← List.append_assoc, after_snoc l, ← mul_assoc, ← ih]
    --> ⊢ ms_run s t (y ++ [c]).length (ctx ms_M (z ++ y ++ [c])) ≤ ms_run s t y.length (ctx ms_M (z ++ y)) * up s (z ++ y) c
    obtain ⟨u, _ | ⟨b, w⟩, l, e⟩ := exists_suffix l; simp [← l] at M0
    --> u : Word;  b : Bool;  w : List Bool;  l : (b :: w).length = ms_M;  e : u ++ b :: w = z ++ y
    rw [← e, up_eq l.ge, ctx_eq l, List.append_cons u, List.append_assoc, ctx_eq (by simpa), List.length_append,
      List.length_singleton, run_succ l, ms_op, if_neg ht]
    --> ⊢ min ((fun b => ms_run s t y.length (enc (b :: w).reverse) * up s (b :: w) c) false) ((fun b => ms_run s t y.length (enc (b :: w).reverse) * up s (b :: w) c) true) ≤ ms_run s t y.length (enc (b :: w).reverse) * up s (b :: w) c
    cases b <;> simp

theorem sum_run (j : ℕ) (M0 : 0 < ms_M) (h : z.length = ms_M) :
    ∑ u ∈ words j, ms_pi s (enc ((u ++ z).take ms_M).reverse) * after (up s) ms_M (u ++ z) = ms_run s 0 j (enc z.reverse) := by
  induction j generalizing z with
  --> ⊢ ∑ u ∈ words 0, … = ms_run s 0 0 (enc (List.reverse z))
  | zero => simp [ms_run, after_short, ← h]
  | succ j ih =>
    --> ih : ∀ {z : Word}, List.length z = ms_M → ∑ u ∈ words j, ms_pi s (enc (List.take ms_M (u ++ z)).reverse) * after (up s) ms_M (u ++ z) = ms_run s 0 j (enc (List.reverse z))
    --> ⊢ ∑ u ∈ words (j + 1), … = ms_run s 0 (j + 1) (enc (List.reverse z))
    rcases z.eq_nil_or_concat' with rfl | ⟨w, c, rfl⟩; /-> h : [].length = ms_M  ⊢ ∑ u ∈ words (j + 1), ms_pi s (enc (List.take ms_M (u ++ [])).reverse) * after (up s) ms_M (u ++ []) = ms_run s 0 (j + 1) (enc [].reverse) -/ simp [← h] at M0
    --> w : List Bool;  c : Bool;  h : (w ++ [c]).length = ms_M
    --> ⊢ ∑ u ∈ words (j + 1), ms_pi s (enc (List.take ms_M (u ++ (w ++ [c]))).reverse) * after (up s) ms_M (u ++ (w ++ [c])) = ms_run s 0 (j + 1) (enc (w ++ [c]).reverse)
    simp at h
    --> h : w.length + 1 = ms_M
    rw [run_succ h, ms_op, if_pos rfl, sum_words_snoc]
    --> ⊢ ∑ w_1 ∈ words j, (ms_pi s (enc (List.take ms_M (w_1 ++ [false] ++ (w ++ [c]))).reverse) * after (up s) ms_M (w_1 ++ [false] ++ (w ++ [c])) + ms_pi s (enc (List.take ms_M (w_1 ++ [true] ++ (w ++ [c]))).reverse) * after (up s) ms_M (w_1 ++ [true] ++ (w ++ [c]))) = (fun b => ms_run s 0 j (enc (b :: w).reverse) * up s (b :: w) c) false + (fun b => ms_run s 0 j (enc (b :: w).reverse) * up s (b :: w) c) true
    simp only [← fun b => ih (z := b :: w) h, sum_mul, sum_add_distrib]
    congr <;> ext u <;> rw [← List.append_assoc, ← List.append_cons u, after_snoc (by simp [h]),
      List.take_append_of_le_length (by simp [h]), up_eq (w := _ :: w) h.ge, mul_assoc]

theorem after_cons (c : Bool) (w : Word) (M0 : 0 < ms_M) : letI z := w.take ms_M; letI i := enc z.reverse + 2 ^ z.length * c.toNat
    enc ((c :: w).take ms_M).reverse = (if z.length < ms_M then i else i / 2) ∧
    after (up s) ms_M (c :: w) = (if z.length < ms_M then 1 else ms_up s i) * after (up s) ms_M w := by
  rcases lt_or_ge w.length ms_M with h | h
  --> h : List.length w < ms_M
  · simp [List.take_of_length_le, after_short, h, h.le, enc_append, enc]
  --> h : ms_M ≤ List.length w
  obtain ⟨v, d, y, l, rfl⟩ : ∃ v d y, v.length + 1 = ms_M ∧ v ++ d :: y = w :=
    ⟨w.take (ms_M - 1), w[ms_M - 1], w.drop (ms_M - 1 + 1), by simp; omega, by simp⟩
  have this (z : Word) (h : ms_M ≤ z.length) : chain (up s) (c :: z) y = chain (up s) z y := by
    clear * - h
    induction y generalizing z with
    --> ⊢ chain (up s) (c :: z) [] = chain (up s) z []
    | nil => rfl
    --> a : Bool;  ih : ∀ (z : Word), ms_M ≤ List.length z → chain (up s) (c :: z) y = chain (up s) z y
    --> ⊢ chain (up s) (c :: z) (a :: y) = chain (up s) z (a :: y)
    | cons a y ih => exact congrArg₂ (· a * ·) (up_eq h [c]) (ih (z ++ [a]) (by simp; omega))
  have e : ctx _ (c :: v) = _ := ctx_eq (z := c :: v) l []
  --> e : ctx ms_M (c :: v) = enc (c :: v).reverse  ⊢ (long)
  have d1 := d.toNat_le
  --> d1 : d.toNat ≤ 1  ⊢ (long)
  simp [after, ← l, List.take_length_add_append, chain, this, enc_append, enc]
  --> ⊢ enc v.reverse + 2 ^ v.length * c.toNat = (d.toNat + 2 * enc v.reverse + 2 ^ (v.length + 1) * c.toNat) / 2 ∧ (up s (c :: v) d = ms_up s (d.toNat + 2 * enc v.reverse + 2 ^ (v.length + 1) * c.toNat) ∨ chain (up s) (v ++ [d]) y = 0)
  refine ⟨by rw [pow_succ', mul_assoc]; omega, .inl (congrArg (ms_up s) ?_)⟩
  --> ⊢ d.toNat + 2 * ctx ms_M (c :: v) = d.toNat + 2 * enc v.reverse + 2 ^ (v.length + 1) * c.toNat
  simp [e, enc_append, enc]; ring

theorem om_le_top (u w : Word) : om (u ++ w) ≤ ms_top u.length (st w) (om w) := …  -- left out, as it's much like another proof

/-- The reference's bias is inside the table's range. -/
def Clipped (th : Word → ℝ) (n0 : ℕ) : Prop := ∀ w, n0 ≤ w.length → ∃ y, th w = max (ms_lo (ctx ms_M w)) (min (ms_hi (ctx ms_M w)) y)

variable [ok : M2.Cert.Ok]

theorem inserts : ms.Inserts := …  -- left out, as it's much like another proof

theorem le_om (w : Word) : letI z := w.take ms_M; (1 + ms_e1 / 2) * ms_pre (ms_M - z.length) (enc z.reverse) * after (up 0) ms_M w ≤ om w := by
  have k (w : Word) := ok.ms_pot (w.take ms_M).length (by simp) _ (List.length_reverse ▸ enc_lt (w.take ms_M).reverse)
  have p := after_pos 0 ms_M
  --> p : ∀ (w : Word), 0 < after (up 0) ms_M w
  suffices letI i := 2 ^ (w.take ms_M).length + enc (w.take ms_M).reverse; ms_base (st w) = ms_cls i ∧ ms_U i * after (up 0) ms_M w ≤ om w from
    this.2.trans' (mul_le_mul_of_nonneg_right (k w).1 (p w).le)
  induction w with
  --> ⊢ ms_base (st []) = ms_cls (2 ^ (List.take ms_M []).length + enc (List.take ms_M []).reverse) ∧ ms_U (2 ^ (List.take ms_M []).length + enc (List.take ms_M []).reverse) * after (up 0) ms_M [] ≤ om []
  | nil => simp [after_short, st, om, ok.ms_sizes]
  | cons c w ih =>
    --> c : Bool;  w : List Bool
    --> ih : ms_base (st w) = ms_cls (2 ^ (List.take ms_M w).length + enc (List.take ms_M w).reverse) ∧ ms_U (2 ^ (List.take ms_M w).length + enc (List.take ms_M w).reverse) * after (up 0) ms_M w ≤ om w
    --> ⊢ ms_base (st (c :: w)) = ms_cls (2 ^ (List.take ms_M (c :: w)).length + enc (List.take ms_M (c :: w)).reverse) ∧ ms_U (2 ^ (List.take ms_M (c :: w)).length + enc (List.take ms_M (c :: w)).reverse) * after (up 0) ms_M (c :: w) ≤ om (c :: w)
    have k := ((k w).2 _ (st_lt w)).neg_resolve_left ih.1 _ c.toNat_lt
    have := p w; have := (ok.ms_step _ (st_lt w) _ c.toNat_lt).2.1
    --> this✝ : 0 < after (up 0) ms_M w;  this : 0 < ms_wt (st w) c.toNat
    simp only [after_cons (s := 0) c w ok.ms_sizes.1, show ((c :: w).take ms_M).length = min ms_M ((w.take ms_M).length + 1) by simp; omega]
    exact ⟨k.1, by grw [← mul_assoc, k.2, mul_assoc, ih.2, om]⟩

theorem short (h : w.length < ms_depth + 2) : ms.x.Short w ∧ my.y.Short w := …  -- left out, as it's much like another proof

theorem Clipped.coin_le (cl : Clipped th n0) (hs : s < 2) (u v : Word) (c : Bool) (hu : n0 ≤ u.length) (hv : ms_M ≤ v.length) :
    (-1) ^ s * coin (th (u ++ v)) c ≤ (-1) ^ s * up s v c := by
  obtain ⟨y, e⟩ := cl (u ++ v) (by simp; omega)
  --> y : ℝ;  e : th (u ++ v) = max (ms_lo (ctx ms_M (u ++ v))) (min (ms_hi (ctx ms_M (u ++ v))) y)
  have this (t) : coin t c = 1 / (1 + exp (2 * if c then t else -t)) := by
    cases c <;> simp [coin, two_mul, exp_add, exp_neg] <;> field
  rw [← up_eq hv u, this, up, ms_up, e]
  interval_cases s <;> simp only [pow_zero, pow_one, one_mul, neg_one_mul, neg_le_neg_iff] <;> gcongr 1 / (1 + exp ?_) <;>
    cases c <;> simp [Nat.add_mul_div_left, (ok.ms_ranges _ (ctx_lt _)).2.1]

def ref (s : ℕ) (w : Word) : ℝ := ms_pi s (enc (w.take ms_M).reverse) * after (up s) ms_M w

structure Pinned (ν : Word → ℝ) (t : ℝ) : Prop where
  snoc : ∀ w, ν (w ++ [false]) + ν (w ++ [true]) = ν w
  nonneg : 0 ≤ t
  le : ∀ w, ms_M ≤ w.length → ν w ≤ t * ((1 + ms_e1 / 2) * ref 0 w)

theorem Pinned.le_om {ν t} (h : Pinned ν t) (w : Word) : ν w ≤ t * om w := by
  have := h.2
  --> this : 0 ≤ t
  grw [← Master.le_om]
  --> ⊢ ν w ≤ t * ((1 + ms_e1 / 2) * ms_pre (ms_M - (List.take ms_M w).length) (enc (List.take ms_M w).reverse) * after (up 0) ms_M w)
  rcases le_total w.length ms_M with l | l; swap
  --> l : ms_M ≤ List.length w
  · simpa [l, ms_pre, ref, mul_assoc] using h.le w l
  --> l : List.length w ≤ ms_M
  have this (k) (w : Word) (e : w.length + k = ms_M) : ν w ≤ t * ((1 + ms_e1 / 2) * ms_pre k (enc w.reverse)) := by
    induction k generalizing w with
    --> e : List.length w + 0 = ms_M  ⊢ ν w ≤ t * ((1 + ms_e1 / 2) * ms_pre 0 (enc (List.reverse w)))
    | zero => simpa [ms_pre, ref, ← e, after_short] using h.le w e.ge
    --> ih : ∀ (w : Word), List.length w + k = ms_M → ν w ≤ t * ((1 + ms_e1 / 2) * ms_pre k (enc (List.reverse w)))
    --> e : List.length w + (k + 1) = ms_M
    --> ⊢ ν w ≤ t * ((1 + ms_e1 / 2) * ms_pre (k + 1) (enc (List.reverse w)))
    | succ k ih => grw [← h.snoc, ms_pre, ih _ (by grind), ih _ (by grind)]; /-> ⊢ t * ((1 + ms_e1 / 2) * ms_pre k (enc (List.reverse (w ++ [false])))) + t * ((1 + ms_e1 / 2) * ms_pre k (enc (List.reverse (w ++ [true])))) ≤ t * ((1 + ms_e1 / 2) * if k + 1 = 0 then ms_pi 0 (enc (List.reverse w)) else ms_pre (k + 1 - 1) (2 * enc (List.reverse w)) + ms_pre (k + 1 - 1) (1 + 2 * enc (List.reverse w))) -/ simp [enc, mul_add]
  simpa [List.take_of_length_le, after_short, l] using this _ w (Nat.add_sub_cancel' l)

theorem Pinned.shift {ν t k} (h : Pinned ν t) (hk : k ≤ ms_M) : Pinned (fun w => ∑ u ∈ words k, ν (u ++ w)) (1.01 * t) := by
  have := h.2
  --> this : 0 ≤ t
  obtain ⟨M0, -, e1, -⟩ := ok.ms_sizes
  --> M0 : 0 < ms_M;  e1 : 0 < ms_e1
  refine ⟨fun w => by simp only [← sum_add_distrib, ← List.append_assoc, h.snoc], by positivity, fun w l => ?_⟩
  --> w : Word;  l : ms_M ≤ List.length w
  --> ⊢ ∑ u ∈ words k, ν (u ++ w) ≤ 1.01 * t * ((1 + ms_e1 / 2) * ref 0 w)
  suffices ∑ u ∈ words k, ref 0 (u ++ w) ≤ 1.01 * ref 0 w by
    --> this : ∑ u ∈ words k, ref 0 (u ++ w) ≤ 1.01 * ref 0 w
    grw [sum_le_sum fun u _ => h.le (u ++ w) (by simp; omega), ← mul_sum, ← mul_sum, this]; /-> ⊢ t * ((1 + ms_e1 / 2) * (1.01 * ref 0 w)) ≤ 1.01 * t * ((1 + ms_e1 / 2) * ref 0 w) -/ linarith
  obtain ⟨z, y, hz, rfl⟩ : ∃ z y : Word, z.length = ms_M ∧ z ++ y = w := ⟨_, _, List.length_take_of_le l, w.take_append_drop _⟩
  --> ⊢ ∑ u ∈ words k, ref 0 (u ++ (z ++ y)) ≤ 1.01 * ref 0 (z ++ y)
  clear l
  induction y using List.reverseRecOn with
  | nil =>
    --> ⊢ ∑ u ∈ words k, ref 0 (u ++ (z ++ [])) ≤ 1.01 * ref 0 (z ++ [])
    have := (ok.ms_mix _ (ctx_eq hz [] ▸ ctx_lt _)).1 k (by omega)
    --> this : ms_run 0 0 k (enc (List.reverse z)) ≤ 1.01 * ms_pi 0 (enc (List.reverse z))
    simp only [ref, List.append_nil, sum_run k M0 hz, after_short hz.le, List.take_of_length_le hz.le]; /-> ⊢ ms_run 0 0 k (enc (List.reverse z)) ≤ 1.01 * (ms_pi 0 (enc (List.reverse z)) * 1) -/ linarith
  | append_singleton y c ih =>
    --> y : List Bool;  c : Bool;  ih : ∑ u ∈ words k, ref 0 (u ++ (z ++ y)) ≤ 1.01 * ref 0 (z ++ y)
    --> ⊢ ∑ u ∈ words k, ref 0 (u ++ (z ++ (y ++ [c]))) ≤ 1.01 * ref 0 (z ++ (y ++ [c]))
    have l : ms_M ≤ (z ++ y).length := by simp [hz]
    have e (u) : ref 0 (u ++ (z ++ (y ++ [c]))) = ref 0 (u ++ (z ++ y)) * up 0 (z ++ y) c := by
      rw [← List.append_assoc z, ← List.append_assoc, ref, after_snoc, List.take_append_of_le_length, up_eq l, ref, mul_assoc] <;> simp <;> omega
    grw [sum_congr rfl fun u _ => e u, ← sum_mul, ← (z ++ (y ++ _)).nil_append, e, ← mul_assoc]
    --> ⊢ (∑ i ∈ words k, ref 0 (i ++ (z ++ y))) * up 0 (z ++ y) c ≤ 1.01 * ref 0 ([] ++ (z ++ y)) * up 0 (z ++ y) c
    exact mul_le_mul_of_nonneg_right ih (up_pos ..).le

variable (S : Source p q H) (cl : Clipped th n0) (hD : ∀ᶠ j in .atTop, excess q H th j ≤ ms_D0 * x)
include S cl hD

theorem Source.le_pi (hs : s < 2) : 0 ≤ x ∧ ∀ z ∈ words ms_M, (-1) ^ s * q z ≤ ((-1) ^ s + x / 8) * ms_pi s (enc z.reverse) := by
  obtain ⟨ν, N, le⟩ := S.near hD n0 ms_M
  --> ν : Word → ℝ;  N : Near q ν ms_M (ms_D0 * x)
  --> le : ∀ (σ : ℝ) (f : Word → Bool → ℝ), (∀ (v : Word) (c : Bool), 0 < f v c) → (∀ (u v : Word) (c : Bool), n0 ≤ List.length u → ms_M ≤ List.length v → σ * coin (th (u ++ v)) c ≤ σ * f v c) → ∀ (w : Word), σ * ν w ≤ σ * q (List.take ms_M w) * after f ms_M w
  replace le := le _ (up s) (fun _ _ => up_pos ..) (cl.coin_le hs)
  --> le : ∀ (w : Word), (-1) ^ s * ν w ≤ (-1) ^ s * q (List.take ms_M w) * after (up s) ms_M w
  have M0 := ok.ms_sizes.1
  --> M0 : 0 < ms_M
  have D0 := ok.ms_pos.2.1
  --> D0 : 0 < ms_D0
  have x0 := nonneg_of_mul_nonneg_right N.nonneg D0
  --> x0 : 0 ≤ x
  have lt {z} (h : z ∈ words ms_M) := ctx_eq (mem_words.1 h) [] ▸ ctx_lt _
  --> lt : ∀ {z : Word}, z ∈ words ms_M → enc (List.reverse z) < ms_N
  have k {z} (h : z ∈ _) := (ok.ms_ranges _ (lt h)).2.2.2 s hs
  --> k : ∀ {z : Word}, z ∈ words ms_M → 0 < ms_pi s (enc (List.reverse z)) ∧ 0 < ms_run s 1 ms_M (enc (List.reverse z)) ∧ 9 - ↑s ≤ 9 * ms_tilt s (ms_run s 1 ms_M (enc (List.reverse z))) ∧ 0 ≤ (-1) ^ s * (ms_pi s (enc (List.reverse z)) - ms_tilt s (ms_run s 1 ms_M (enc (List.reverse z))) * (ms_run s 0 ms_M (enc (List.reverse z)) - (ms_mass s - 9 / 8) * ms_run s 1 ms_M (enc (List.reverse z))))
  obtain ⟨y, hy, mx⟩ := (words ms_M).exists_max_image (fun z => (-1) ^ s * (q z / ms_pi s (enc z.reverse))) ⟨dec ms_M 0, by simp⟩
  --> y : Word;  hy : y ∈ words ms_M
  --> mx : ∀ x' ∈ words ms_M, (-1) ^ s * (q x' / ms_pi s (enc (List.reverse x'))) ≤ (-1) ^ s * (q y / ms_pi s (enc (List.reverse y)))
  obtain ⟨pos, l0, b, a⟩ := k hy
  --> pos : 0 < ms_pi s (enc (List.reverse y));  l0 : 0 < ms_run s 1 ms_M (enc (List.reverse y))
  --> b : 9 - ↑s ≤ 9 * ms_tilt s (ms_run s 1 ms_M (enc (List.reverse y)))
  --> a : 0 ≤ (-1) ^ s * (ms_pi s (enc (List.reverse y)) - ms_tilt s (ms_run s 1 ms_M (enc (List.reverse y))) * (ms_run s 0 ms_M (enc (List.reverse y)) - (ms_mass s - 9 / 8) * ms_run s 1 ms_M (enc (List.reverse y))))
  have e := div_mul_cancel₀ (q y) pos.ne'
  --> e : q y / ms_pi s (enc (List.reverse y)) * ms_pi s (enc (List.reverse y)) = q y
  have t0 := div_nonneg (S.y.1 y) pos.le
  --> t0 : 0 ≤ q y / ms_pi s (enc (List.reverse y))
  generalize q y / _ = t at e mx t0
  --> t : ℝ;  e : t * ms_pi s (enc (List.reverse y)) = q y
  --> mx : ∀ x' ∈ words ms_M, (-1) ^ s * (q x' / ms_pi s (enc (List.reverse x'))) ≤ (-1) ^ s * t
  --> t0 : 0 ≤ t
  replace mx (z hz) := (div_le_iff₀ (k hz).1).1 (mul_div_assoc (G := ℝ) .. ▸ mx z hz)
  --> mx : ∀ z ∈ words ms_M, (-1) ^ s * q z ≤ (-1) ^ s * t * ms_pi s (enc (List.reverse z))
  refine ⟨x0, fun z hz => (mx z hz).trans (mul_le_mul_of_nonneg_right ?_ (k hz).1.le)⟩
  --> z : Word;  hz : z ∈ words ms_M  ⊢ (-1) ^ s * t ≤ (-1) ^ s + x / 8
  rw [mem_words] at hy
  --> hy : List.length y = ms_M
  have r (z hz) := run_le (s := s) one_ne_zero M0 (z := z) hz y
  --> r : ∀ (z : Word), List.length z = ms_M → ms_run s 1 (List.length y) (ctx ms_M (z ++ y)) ≤ ms_run s 1 0 (enc (List.reverse z)) * after (up s) ms_M (z ++ y)
  simp only [ctx_eq hy, hy, show ∀ x, ms_run s 1 0 x = 1 from ms_run.eq_1 s 1 0, one_mul] at r
  --> r : ∀ (z : Word), List.length z = ms_M → ms_run s 1 ms_M (enc (List.reverse y)) ≤ after (up s) ms_M (z ++ y)
  generalize ms_run s 1 _ _ = l at a b r l0
  --> l : ℝ
  --> a : 0 ≤ (-1) ^ s * (ms_pi s (enc (List.reverse y)) - ms_tilt s l * (… - (ms_mass s - 9 / 8) * l))
  --> b : 9 - ↑s ≤ 9 * ms_tilt s l;  r : ∀ (z : Word), List.length z = ms_M → l ≤ after (up s) ms_M (z ++ y)
  --> l0 : 0 < l
  have σ0 : (-1 : ℝ) ^ s ≠ 0 := by simp
  simp only [ms_tilt, ms_ex] at a b
  --> a : 0 ≤ (-1) ^ s * (ms_pi s (enc (List.reverse y)) - (rexp ((-1) ^ s * (↑ms_M * ms_D0 / ((9 - ↑s) / 64 * l))) - 1) / ((-1) ^ s * (↑ms_M * ms_D0 / ((9 - ↑s) / 64 * l))) * …)
  --> b : 9 - ↑s ≤ 9 * ((rexp ((-1) ^ s * (↑ms_M * ms_D0 / ((9 - ↑s) / 64 * l))) - 1) / ((-1) ^ s * (↑ms_M * ms_D0 / ((9 - ↑s) / 64 * l))))
  generalize (-1 : ℝ) ^ s = σ at a b σ0 le mx
  --> σ : ℝ;  a : 0 ≤ σ * (ms_pi s (enc (List.reverse y)) - (rexp (σ * …) - 1) / (σ * …) * …)
  --> b : 9 - ↑s ≤ 9 * ((rexp (σ * …) - 1) / (σ * …));  σ0 : σ ≠ 0
  --> le : ∀ (w : Word), σ * ν w ≤ σ * q (List.take ms_M w) * after (up s) ms_M w
  --> mx : ∀ z ∈ words ms_M, σ * q z ≤ σ * t * ms_pi s (enc (List.reverse z))  ⊢ σ * t ≤ σ + x / 8
  have m := sum_le_sum fun z hz => show σ * ν (z ++ y) ≤ σ * (t * (ms_pi s (enc ((z ++ y).take ms_M).reverse) * after (up s) ms_M (z ++ y))
      + l * (q z - t * ms_pi s (enc z.reverse))) by
    grw [le, List.take_left' (mem_words.1 hz)]; /-> hz : z ∈ words ms_M  ⊢ σ * q z * after (up s) ms_M (z ++ y) ≤ σ * (t * (ms_pi s (enc (List.reverse z)) * after (up s) ms_M (z ++ y)) + …) -/ nlinarith only [mx z hz, r z (mem_words.1 hz)]
  --> m : ∑ i ∈ words ms_M, σ * ν (i ++ y) ≤ ∑ i ∈ words ms_M, σ * (t * (ms_pi s (enc (List.take ms_M (i ++ y)).reverse) * after (up s) ms_M (i ++ y)) + l * (q i - t * ms_pi s (enc (List.reverse i))))
  simp only [sum_add_distrib, ← mul_sum, sum_sub_distrib, sum_run _ M0 hy, S.y.total, S.y_nil,
    sum_words_reverse _ fun z => ms_pi s (enc z), sum_words_enc] at m
  --> m : σ * ∑ i ∈ words ms_M, ν (i ++ y) ≤ σ * (t * ms_run s 0 ms_M (enc (List.reverse y)) + l * (9 / 8 - t * ∑ i ∈ range (2 ^ ms_M), ms_pi s i))
  have s0 : (0 : ℝ) < 9 - s := by rify at hs; /-> hs : ↑s < 2 -/ linarith
  obtain ⟨L, L0, hL⟩ : ∃ L > 0, ms_M * ms_D0 / ((9 - s) / 64 * l) = L := ⟨_, by positivity, rfl⟩
  obtain ⟨E, hE⟩ := mul_right_surjective₀ (mul_ne_zero σ0 L0.ne') (exp (σ * L) - 1)
  --> E : ℝ;  hE : (fun g => g * (σ * L)) E = rexp (σ * L) - 1
  rw [hL, ← hE, mul_div_cancel_right₀ _ (by positivity)] at a b
  --> b : 9 - ↑s ≤ 9 * E;  a : 0 ≤ σ * (ms_pi s (enc (List.reverse y)) - E * …)
  have E0 : 0 < E := by linarith
  have n := N.one S.y ms_M y (e := exp (σ * L) - 1) (by simp [exp_pos])
  --> n : q y * log (1 + (rexp (σ * L) - 1)) ≤ ↑(ms_M + List.length y - ms_M) * (ms_D0 * x) + (∑ u ∈ words ms_M, ν (u ++ y)) * (rexp (σ * L) - 1)
  rw [add_sub_cancel, log_exp, ← hE, hy, Nat.add_sub_cancel, ← e] at n
  --> n : t * ms_pi s (enc (List.reverse y)) * (σ * L) ≤ ↑ms_M * (ms_D0 * x) + (∑ u ∈ words ms_M, ν (u ++ y)) * (fun g => g * (σ * L)) E
  rw [div_eq_iff (by positivity)] at hL
  --> hL : ↑ms_M * ms_D0 = L * ((9 - ↑s) / 64 * l)
  rw [ms_mass, ms_N] at a
  --> a : 0 ≤ σ * (ms_pi s (enc (List.reverse y)) - E * (… - (∑ x ∈ range (2 ^ ms_M), ms_pi s x - 9 / 8) * l))
  refine le_of_mul_le_mul_left ?_ (show 0 < L * l * E by positivity)
  --> ⊢ L * l * E * (σ * t) ≤ L * l * E * (σ + x / 8)
  linear_combination 8 / 9 * (n + L * E * m + L * t * a + x * hL + x * L * l / 64 * b)

theorem Source.le_ref : ∃ ν, Near q ν ms_M (ms_D0 * x) ∧ ∀ s < 2, ∀ w, ms_M ≤ w.length → (-1) ^ s * ν w ≤ ((-1) ^ s + x / 8) * ref s w :=
  (S.near hD n0 ms_M).imp fun _ h => ⟨h.1, fun s hs w l => by
    --> ⊢ (-1) ^ s * x✝ w ≤ ((-1) ^ s + x / 8) * ref s w
    have := after_pos s ms_M w
    --> this : 0 < after (up s) ms_M w
    grw [h.2 _ (up s) (fun _ _ => up_pos ..) (cl.coin_le hs), (S.le_pi cl hD hs).2 _ (by simpa), ref, mul_assoc]⟩

theorem Source.dominated : ∃ ν, Near q ν ms_n1 (ms_D0 * x) ∧ Pinned ν (1 + x) := by
  obtain ⟨M0, M1, e1, -⟩ := ok.ms_sizes
  --> M0 : 0 < ms_M;  M1 : ms_M ≤ ms_n1;  e1 : 0 < ms_e1
  have x0 := (S.le_pi cl hD two_pos).1
  --> x0 : 0 ≤ x
  obtain ⟨ν, N, le⟩ := S.le_ref cl hD
  --> ν : Word → ℝ;  N : Near q ν ms_M (ms_D0 * x)
  --> le : ∀ s < 2, ∀ (w : Word), ms_M ≤ List.length w → (-1) ^ s * ν w ≤ ((-1) ^ s + x / 8) * ref s w
  refine (S.near hD n0 ms_n1).imp fun _ h => ⟨h.1, h.1.snoc, by positivity, fun w l => ?_⟩
  --> h : Near q x✝ ms_n1 (ms_D0 * x) ∧ ∀ (σ : ℝ) (f : Word → Bool → ℝ), (∀ (v : Word) (c : Bool), 0 < f v c) → (∀ (u v : Word) (c : Bool), n0 ≤ List.length u → ms_n1 ≤ List.length v → σ * coin (th (u ++ v)) c ≤ σ * f v c) → ∀ (w : Word), σ * x✝ w ≤ σ * q (List.take ms_n1 w) * after f ms_n1 w
  --> w : Word;  l : ms_M ≤ List.length w  ⊢ x✝ w ≤ (1 + x) * ((1 + ms_e1 / 2) * ref 0 w)
  replace h := h.2 _ (up 0) (fun _ _ => up_pos ..) (fun u v c a b => cl.coin_le two_pos u v c a (M1.trans b))
  --> h : ∀ (w : Word), (-1) ^ 0 * x✝ w ≤ (-1) ^ 0 * q (List.take ms_n1 w) * after (up 0) ms_n1 w
  replace le := le 0 two_pos
  --> le : ∀ (w : Word), ms_M ≤ List.length w → (-1) ^ 0 * ν w ≤ ((-1) ^ 0 + x / 8) * ref 0 w
  simp only [pow_zero, one_mul] at h le
  --> h : ∀ (w : Word), x✝ w ≤ q (List.take ms_n1 w) * after (up 0) ms_n1 w
  --> le : ∀ (w : Word), ms_M ≤ List.length w → ν w ≤ (1 + x / 8) * ref 0 w
  obtain ⟨z, y, hz, rfl⟩ : ∃ z y : Word, z.length = ms_M ∧ z ++ y = w := ⟨_, _, List.length_take_of_le l, w.take_append_drop _⟩
  --> ⊢ x✝ (z ++ y) ≤ (1 + x) * ((1 + ms_e1 / 2) * ref 0 (z ++ y))
  grw [h, ref, List.take_left' hz]
  --> ⊢ q (List.take ms_n1 (z ++ y)) * after (up 0) ms_n1 (z ++ y) ≤ (1 + x) * ((1 + ms_e1 / 2) * (ms_pi 0 (enc (List.reverse z)) * after (up 0) ms_M (z ++ y)))
  have base (y : Word) (l : (z ++ y).length ≤ ms_n1) : q ((z ++ y).take ms_n1) * after (up 0) ms_n1 (z ++ y) ≤
      (1 + x) * ((1 + ms_e1 / 2) * (ms_pi 0 (enc z.reverse) * after (up 0) ms_M (z ++ y))) := by
    have a := (ok.ms_mix _ (ctx_lt (z ++ y))).2 y.length (by simp at l; omega)
    --> a : ↑(List.length y) * ms_D0 / ms_e1 ≤ 7 / 8 * ms_run 0 2 (List.length y) (ctx ms_M (z ++ y))
    have := after_pos 0 ms_M (z ++ y)
    --> this : 0 < after (up 0) ms_M (z ++ y)
    grw [run_le two_ne_zero M0 hz, ms_run, if_pos rfl, if_neg (by simp)] at a
    --> a : ↑(List.length y) * ms_D0 / ms_e1 ≤ 7 / 8 * (ms_pi 0 (enc (List.reverse z)) * after (up 0) ms_M (z ++ y))
    grw [after_short l, List.take_of_length_le l, N.single S.y _ e1, le _ (by simp [hz]), ref, List.take_left' hz]
    --> ⊢ (1 + ms_e1 / 2) * ((1 + x / 8) * … + ↑(List.length (z ++ y) - ms_M) * (ms_D0 * x) / ms_e1) * 1 ≤ (1 + x) * ((1 + ms_e1 / 2) * (ms_pi 0 (enc (List.reverse z)) * after (up 0) ms_M (z ++ y)))
    simp [hz]; linear_combination (1 + ms_e1 / 2) * x * a
  clear l
  induction y using List.reverseRecOn with
  --> ⊢ q (List.take ms_n1 (z ++ [])) * after (up 0) ms_n1 (z ++ []) ≤ (1 + x) * ((1 + ms_e1 / 2) * (ms_pi 0 (enc (List.reverse z)) * after (up 0) ms_M (z ++ [])))
  | nil => exact base _ (by simpa [hz])
  | append_singleton y c ih =>
    --> y : List Bool;  c : Bool
    --> ih : q (List.take ms_n1 (z ++ y)) * after (up 0) ms_n1 (z ++ y) ≤ (1 + x) * ((1 + ms_e1 / 2) * (ms_pi 0 (enc (List.reverse z)) * after (up 0) ms_M (z ++ y)))
    --> ⊢ q (List.take ms_n1 (z ++ (y ++ [c]))) * after (up 0) ms_n1 (z ++ (y ++ [c])) ≤ (1 + x) * ((1 + ms_e1 / 2) * (ms_pi 0 (enc (List.reverse z)) * after (up 0) ms_M (z ++ (y ++ [c]))))
    rcases lt_or_ge (z ++ y).length ms_n1 with l | l; exact base _ (by simp at l ⊢; omega)
    --> l : ms_n1 ≤ List.length (z ++ y)
    have : 0 < up 0 (z ++ y) c := up_pos ..
    rw [← List.append_assoc, after_snoc l, after_snoc (M1.trans l), List.take_append_of_le_length l]
    --> ⊢ q (List.take ms_n1 (z ++ y)) * (after (up 0) ms_n1 (z ++ y) * up 0 (z ++ y) c) ≤ (1 + x) * ((1 + ms_e1 / 2) * (ms_pi 0 (enc (List.reverse z)) * (after (up 0) ms_M (z ++ y) * up 0 (z ++ y) c)))
    linear_combination up 0 (z ++ y) c * ih

end
end Master
end

section -- M2.Run
/-! All the inputs that give a run of D's share one code: independent symbols, with the right number of D's. -/

namespace Master
open Finset Real Base Numerics
noncomputable section

def runLog : Word → ℝ
  | [] => 0
  | c :: b => log (bif c then 1.06625 else 0.147) + runLog b

def runLaw (k : ℕ) (b : Word) : ℝ := if b.count true ≤ k ∧ (k - b.count true) % 2 = 0 then exp (runLog b) else 0

theorem sum_runLaw (n k : ℕ) : 0.30708 * ∑ b ∈ wordsLt n, runLaw k b ≤ 1.25 ^ k - if k % 2 = 0 then 0.64 else 0.8 := by
  induction n generalizing k with
  --> ⊢ 0.30708 * ∑ b ∈ wordsLt 0, runLaw k b ≤ 1.25 ^ k - if k % 2 = 0 then 0.64 else 0.8
  | zero => grw [← one_le_pow₀ (by norm_num), sum_wordsLt]; /-> ⊢ 0.30708 * ∑ m ∈ range 0, ∑ w ∈ words m, runLaw k w ≤ 1 - if k % 2 = 0 then 0.64 else 0.8 -/ split <;> norm_num
  | succ n ih =>
    --> ih : ∀ (k : ℕ), 0.30708 * ∑ b ∈ wordsLt n, runLaw k b ≤ 1.25 ^ k - if k % 2 = 0 then 0.64 else 0.8
    --> ⊢ 0.30708 * ∑ b ∈ wordsLt (n + 1), runLaw k b ≤ 1.25 ^ k - if k % 2 = 0 then 0.64 else 0.8
    have e (b) : runLaw k (false :: b) = 0.147 * runLaw k b ∧ runLaw k (true :: b) = (if k = 0 then 0 else 1.06625) * runLaw (k - 1) b := by
      cases k <;> simp (disch := positivity) [runLaw, runLog, exp_add, exp_log] <;> rfl
    simp only [sum_wordsLt_cons, e, sum_add_distrib, ← mul_sum]
    --> ⊢ 0.30708 * (0.147 * ∑ b ∈ wordsLt n, runLaw k b + (if k = 0 then 0 else 1.06625) * ∑ i ∈ wordsLt n, runLaw (k - 1) i + runLaw k []) ≤ …
    rw [show runLaw k [] = if k % 2 = 0 then 1 else 0 by simp [runLaw, runLog]]
    --> ⊢ 0.30708 * (… + if k % 2 = 0 then 1 else 0) ≤ …
    have a := ih k
    --> a : 0.30708 * ∑ b ∈ wordsLt n, runLaw k b ≤ 1.25 ^ k - if k % 2 = 0 then 0.64 else 0.8
    rcases k with _ | k; simp at a ⊢; /-> e : ∀ (b : List Bool), runLaw 0 (false :: b) = 0.147 * runLaw 0 b ∧ runLaw 0 (true :: b) = (if 0 = 0 then 0 else 1.06625) * runLaw (0 - 1) b;  a : 0.30708 * ∑ b ∈ wordsLt n, runLaw 0 b ≤ 1 - 0.64  ⊢ 0.30708 * (0.147 * ∑ b ∈ wordsLt n, runLaw 0 b + 1) ≤ 1 - 0.64 -/ linear_combination 0.147 * a
    --> e : ∀ (b : List Bool), runLaw (k + 1) (false :: b) = 0.147 * runLaw (k + 1) b ∧ runLaw (k + 1) (true :: b) = (if k + 1 = 0 then 0 else 1.06625) * runLaw (k + 1 - 1) b
    --> a : 0.30708 * ∑ b ∈ wordsLt n, runLaw (k + 1) b ≤ 1.25 ^ (k + 1) - if (k + 1) % 2 = 0 then 0.64 else 0.8
    --> ⊢ 0.30708 * (0.147 * ∑ b ∈ wordsLt n, runLaw (k + 1) b + (if k + 1 = 0 then 0 else 1.06625) * ∑ i ∈ wordsLt n, runLaw (k + 1 - 1) i + if (k + 1) % 2 = 0 then 1 else 0) ≤ 1.25 ^ (k + 1) - if (k + 1) % 2 = 0 then 0.64 else 0.8
    have b := ih k
    --> b : 0.30708 * ∑ b ∈ wordsLt n, runLaw k b ≤ 1.25 ^ k - if k % 2 = 0 then 0.64 else 0.8
    rcases k.mod_two_eq_zero_or_one with h | h <;> simp [Nat.add_mod k, h] at a b ⊢ <;> linear_combination 0.147 * a + 1.06625 * b

def runLen : Word → ℕ
  | [] => 0
  | c :: u => runLen u + bif c then 1 else 2

theorem ker_run (u : Word) (k : ℕ) : ker u (.replicate k true) = if runLen u = k then weight (cond · (7 / 8) (1 / 16)) u else 0 := by
  induction u generalizing k with | nil => cases k <;> simp [runLen] | cons c u ih
  --> c : Bool;  u : List Bool
  --> ih : ∀ (k : ℕ), ker u (List.replicate k true) = if runLen u = k then weight (fun x => bif x then 7 / 8 else 1 / 16) u else 0
  --> ⊢ ker (c :: u) (List.replicate k true) = if runLen (c :: u) = k then weight … (c :: u) else 0
  rcases k with _ | _ | k <;> cases c <;> simp [ker_cons, List.replicate_succ, runLen, ih, show ker u [] = _ from ih 0,
    show ∀ k, ker u (true :: .replicate k true) = _ from fun k => ih (k + 1)]

def Block (y : Word) (i : ℕ) : Prop :=
  ∀ ⦃P K⦄, Capped P K → Capped (fun v => push 0 (fun u => P (u ++ v)) y) (K * (i / 32768 * weight lamY y))

variable [ok : M2.Cap.Ok]

theorem run_entropy (u : Word) : ∃ t, amb1 u ≤ t ∧ (u ≠ [] → 0.0785 ≤ t) ∧
    weight (cond · (7 / 8) (1 / 16)) u * 0.66 ^ u.length ≤ 0.4696 ^ runLen u * exp (W runLog u + condEnt u - t) := by
  induction u with | nil => exact ⟨0, by simp [runLen, runLog, condEnt]⟩ | cons c u ih
  --> c : Bool;  u : List Bool
  --> ih : ∃ t, amb1 u ≤ t ∧ (u ≠ [] → 785e-4 ≤ t) ∧ weight (fun x => bif x then 7 / 8 else 1 / 16) u * 0.66 ^ u.length ≤ 0.4696 ^ runLen u * rexp (W runLog u + condEnt u - t)
  --> ⊢ ∃ t, amb1 (c :: u) ≤ t ∧ (c :: u ≠ [] → 785e-4 ≤ t) ∧ weight … (c :: u) * 0.66 ^ (c :: u).length ≤ 0.4696 ^ runLen (c :: u) * rexp (W runLog (c :: u) + condEnt (c :: u) - t)
  obtain ⟨t, a, -, b⟩ := ih
  --> t : ℝ;  a : amb1 u ≤ t
  --> b : weight (fun x => bif x then 7 / 8 else 1 / 16) u * 0.66 ^ u.length ≤ 0.4696 ^ runLen u * rexp (W runLog u + condEnt u - t)
  obtain ⟨s, d, l⟩ := ok.my_logs
  --> s : my_h (7 / 8) (1 / 16) ≤ 0.23;  d : my_h (7 / 128) (15 / 256) ≤ 785e-4
  --> l : 4125e-5 ≤ 0.4696 ^ 2 * rexp (my_letter 0) ∧ 0.5775 ≤ 0.4696 * rexp (my_letter 1)
  refine ⟨cond c 0.0785 0.23, ?_, by cases c <;> norm_num, ?_⟩
  --> ⊢ amb1 (c :: u) ≤ bif c then 785e-4 else 0.23
  · cases c; /-> ⊢ amb1 (false :: u) ≤ bif false then 785e-4 else 0.23 -/ exact (amb1_le _).trans s
    --> ⊢ amb1 (true :: u) ≤ bif true then 785e-4 else 0.23
    have m := meas_ker u
    --> m : Meas (ker u)
    have := ovl_le (p := 7 / 128) (q := 15 / 256) ((m.mul (t := 1 / 16)).mul (t := 7 / 8)) (((m.send true).cons true).mul (t := 1 / 16))
      (by norm_num [mass_mul]) (by norm_num [mass_mul, mass_send_cons m])
    --> this : (ovl (fun y => 7 / 8 * (1 / 16 * ker u y)) fun y => 1 / 16 * send true (ker u) (true :: y)) ≤ h2 (7 / 128) (15 / 256)
    rw [amb1, tie, ovl_split ((meas_ker _).cons _).mul, ker_cons_eq]
    --> ⊢ ((h2 (7 / 8 * send true (ker u) [false]) (1 / 16 * send true (ker u) []) + ovl (fun y => 7 / 8 * send true (ker u) (false :: false :: y)) fun y => 1 / 16 * send true (ker u) (false :: y)) + ovl (fun y => 7 / 8 * send true (ker u) (false :: true :: y)) fun y => 1 / 16 * send true (ker u) (true :: y)) ≤ bif true then 785e-4 else 0.23
    simpa [send_cons _ false] using this.trans d
  --> ⊢ … ≤ 0.4696 ^ runLen (c :: u) * rexp (… - bif c then 785e-4 else 0.23)
  replace l : cond c (7 / 8) (1 / 16) * 0.66 ≤ 0.4696 ^ cond c 1 2 * exp (my_letter c.toNat) := by cases c <;> dsimp <;> linarith only [l.1, l.2]
  have := weight_pos (lam := (cond · (7 / 8) (1 / 16))) (by simp) u
  --> this : 0 < weight (fun x => bif x then 7 / 8 else 1 / 16) u
  grw [weight_cons, List.length_cons, pow_succ', mul_mul_mul_comm, l, b, mul_mul_mul_comm, ← pow_add, ← exp_add, add_comm, runLen]
  --> ⊢ 0.4696 ^ (runLen u + bif c then 1 else 2) * rexp (my_letter c.toNat + (W runLog u + condEnt u - t)) ≤ 0.4696 ^ (runLen u + bif c then 1 else 2) * …
  gcongr _ * exp ?_
  --> ⊢ my_letter c.toNat + (W runLog u + condEnt u - t) ≤ … - bif c then 785e-4 else 0.23
  rw [condEnt_cons, HZ]
  --> ⊢ … ≤ W runLog (c :: u) + (condEnt u + (25 / 8 * log 2 - 7 / 8 * log 7) - amb1 u) - bif c then 785e-4 else 0.23
  cases c <;> simp [W_cons, runLog, W_add, my_letter] <;> linear_combination a

theorem block_run {k : ℕ} (k0 : k ≠ 0) (k1 : k < 121) : Block (.replicate k true) (my_G (2048 + k)) := fun P K h => by
  --> ⊢ Capped (fun v => push 0 (fun u => P (u ++ v)) (List.replicate k true)) (K * (↑(my_G (2048 + k)) / 32768 * weight lamY (List.replicate k true)))
  have r0 (b) : 0 ≤ runLaw k b := ite_nonneg (exp_nonneg _) le_rfl
  have c : Code ((0.4696 ^ k / exp 0.0785) • ∑ b ∈ wordsLt (2 * k + 1), runLaw k b • .proj b) {u ∈ wordsLt (k + 1) | runLen u = k} id
      (weight (cond · (7 / 8) (1 / 16))) := by
    refine ⟨fun f g le => ?_, fun u hu v hv p => ?_, fun u _ => (weight_pos (by simp) u).le, fun u hu F G G0 le => ?_⟩
    --> f g : Word → ℝ;  le : f ≤ g
    --> ⊢ … f ≤ ((0.4696 ^ k / rexp 785e-4) • ∑ b ∈ wordsLt (2 * k + 1), runLaw k b • LinearMap.proj b) g
    · simp; gcongr; /-> x : Word;  a✝ : x ∈ wordsLt (2 * k + 1)  ⊢ 0 ≤ runLaw k x -/ exacts [r0 _, le _]
    --> u : Word;  hu : u ∈ {u ∈ wordsLt (k + 1) | runLen u = k};  v : Word
    --> hv : v ∈ {u ∈ wordsLt (k + 1) | runLen u = k};  p : id u <+: id v  ⊢ u = v
    · have e := (mem_filter.1 hu).2.trans (mem_filter.1 hv).2.symm
      --> e : runLen u = runLen v
      obtain ⟨v, rfl⟩ := p; clear hu hv
      --> v : List Bool;  e : runLen u = runLen (id u ++ v)  ⊢ u = id u ++ v
      induction u <;> [rcases v with _ | ⟨_ | _, v⟩; rename_i ih] <;> simp [runLen] at e ⊢
      --> head✝ : Bool;  ih : runLen tail✝ = runLen (id tail✝ ++ v) → tail✝ = id tail✝ ++ v
      --> e : runLen tail✝ = runLen (tail✝ ++ v)  ⊢ v = []
      simpa using ih e
    --> u : Word;  hu : u ∈ {u ∈ wordsLt (k + 1) | runLen u = k};  F G : Word → ℝ;  G0 : 0 ≤ G
    --> le : ∀ (y : Word), Reach (id u) y → rexp (F y) ≤ G y
    --> ⊢ weight (fun x => bif x then 7 / 8 else 1 / 16) u * 0.66 ^ List.length (id u) * rexp (W F (id u)) ≤ … G
    obtain ⟨l, rfl⟩ := mem_filter.1 hu
    --> k0 : runLen u ≠ 0;  k1 : runLen u < 121;  r0 : ∀ (b : Word), 0 ≤ runLaw (runLen u) b
    --> hu : u ∈ {u_1 ∈ wordsLt (runLen u + 1) | runLen u_1 = runLen u};  l : u ∈ wordsLt (runLen u + 1)
    --> ⊢ … ≤ ((0.4696 ^ runLen u / rexp 785e-4) • ∑ b ∈ wordsLt (2 * runLen u + 1), runLaw (runLen u) b • LinearMap.proj b) G
    obtain ⟨t, -, a, b⟩ := run_entropy u
    --> t : ℝ;  a : u ≠ [] → 785e-4 ≤ t
    --> b : weight (fun x => bif x then 7 / 8 else 1 / 16) u * 0.66 ^ List.length u ≤ 0.4696 ^ runLen u * rexp (W runLog u + condEnt u - t)
    have := (exp_W_le (fun b => runLog b + -log (ker u b) + F b) u).trans <| le_trans (W_mono fun b r => ?_) <|
      W_div_ker_le (M := 2 * runLen u + 1) (fun b => mul_nonneg (r0 b) (G0 b)) (by simp at l; /-> l : List.length u ≤ runLen u  ⊢ 2 * List.length u < 2 * runLen u + 1 -/ omega)
    --> this : rexp (W (fun b => runLog b + -log (ker u b) + F b) u) ≤ ∑ a ∈ wordsLt (2 * runLen u + 1), runLaw (runLen u) a * G a
    · grw [id, b, ← a (by rintro rfl; exact k0 rfl)]
      --> ⊢ 0.4696 ^ runLen u * rexp (W runLog u + condEnt u - 785e-4) * rexp (W F u) ≤ …
      simp; grw [← this, W_add, W_add, ← condEnt, exp_sub, exp_add _ (W F u)]; /-> ⊢ 0.4696 ^ runLen u * (rexp (W runLog u + condEnt u) / rexp 785e-4) * rexp (W F u) ≤ 0.4696 ^ runLen u / rexp 785e-4 * (rexp (W runLog u + condEnt u) * rexp (W F u)) -/ exact le_of_eq (by ring)
    --> b : Word;  r : Reach u b
    --> ⊢ rexp (runLog b + -log (ker u b) + F b) ≤ runLaw (runLen u) b * G b / ker u b
    have : b.count true ≤ runLen u ∧ (runLen u - b.count true) % 2 = 0 := by
      clear * - r; induction r; decide; /-> c✝ : Bool;  a✝ : Reach x✝ y✝;  a_ih✝ : List.count true y✝ ≤ runLen x✝ ∧ (runLen x✝ - List.count true y✝) % 2 = 0  ⊢ List.count true (c✝ :: y✝) ≤ runLen (c✝ :: x✝) ∧ (runLen (c✝ :: x✝) - List.count true (c✝ :: y✝)) % 2 = 0 -/ all_goals cases ‹Bool› <;> simp [runLen] <;> omega
    have k := r.ker_pos
    --> k : 0 < ker u b
    grw [runLaw, if_pos this, exp_add, le b r, exp_add, exp_neg, exp_log k]; /-> ⊢ rexp (runLog b) * (ker u b)⁻¹ * G b ≤ rexp (runLog b) * G b / ker u b -/ exact le_of_eq (by ring)
  convert (h.after c).mono (mul_le_mul_of_nonneg_left ?_ ((h.1 _).trans h.nil)) using 2
  --> x✝ : Word
  --> ⊢ push 0 (fun u => P (u ++ x✝)) (List.replicate k true) = ∑ i ∈ wordsLt (k + 1) with runLen i = k, P (id i ++ x✝) * weight (fun x => bif x then 7 / 8 else 1 / 16) i
  · simp [push_zero (lt_add_one _), ker_run, sum_filter, mul_comm]
  --> ⊢ ((0.4696 ^ k / rexp 785e-4) • ∑ b ∈ wordsLt (2 * k + 1), runLaw k b • LinearMap.proj b) 1 ≤ ↑(my_G (2048 + k)) / 32768 * weight lamY (List.replicate k true)
  have a := (sum_runLaw (2 * k + 1) k).trans (sub_le_self _ (by positivity))
  --> a : 0.30708 * ∑ b ∈ wordsLt (2 * k + 1), runLaw k b ≤ 1.25 ^ k
  rw [← le_div_iff₀' (by norm_num)] at a
  --> a : ∑ b ∈ wordsLt (2 * k + 1), runLaw k b ≤ 1.25 ^ k / 0.30708
  simp [weight, lamY]
  --> ⊢ 0.4696 ^ k / rexp 785e-4 * ∑ x ∈ wordsLt (2 * k + 1), runLaw k x ≤ ↑(my_G (2048 + k)) / 32768 * 0.614 ^ k
  grw [a, ← add_one_le_exp, ← ok.my_runs k k1, mul_assoc, div_mul_div_comm, ← mul_pow, ← mul_pow, div_eq_inv_mul]
  --> ⊢ ((785e-4 + 1) * 0.30708)⁻¹ * (0.4696 * 1.25) ^ k ≤ 3.02 * (0.587 / 0.614 * 0.614) ^ k
  gcongr ?_ * ?_ ^ k <;> norm_num

theorem block_short {y : Word} (l : y.length < 11) : Block y (my_G (enc y + 2 ^ y.length)) := fun P K h => by
  --> ⊢ Capped (fun v => push 0 (fun u => P (u ++ v)) y) (K * (↑(my_G (enc y + 2 ^ List.length y)) / 32768 * weight lamY y))
  have e (u) : my_want y.length (enc y) (code u) = ms_bG (code (u ++ y)) / weight lamY y := by
    clear l
    induction y generalizing u <;> rw [my_want]; /-> ⊢ (if [].length = 0 then ms_bG (code u) else my_want ([].length - 1) (enc [] / 2) (2 * code u + enc [] % 2) / if enc [] % 2 = 0 then 0.642 else 0.614) = ms_bG (code (u ++ [])) / weight lamY [] -/ simp
    --> head✝ : Bool;  tail✝ : List Bool
    --> tail_ih✝ : ∀ (u : Word), my_want tail✝.length (enc tail✝) (code u) = ms_bG (code (u ++ tail✝)) / weight lamY tail✝
    --> ⊢ (if (head✝ :: tail✝).length = 0 then ms_bG (code u) else my_want ((head✝ :: tail✝).length - 1) (enc (head✝ :: tail✝) / 2) (2 * code u + enc (head✝ :: tail✝) % 2) / if enc (head✝ :: tail✝) % 2 = 0 then 0.642 else 0.614) = ms_bG (code (u ++ head✝ :: tail✝)) / weight lamY (head✝ :: tail✝)
    rename_i c y ih
    --> c : Bool;  y : List Bool
    --> ih : ∀ (u : Word), my_want y.length (enc y) (code u) = ms_bG (code (u ++ y)) / weight lamY y
    --> ⊢ (if (c :: y).length = 0 then ms_bG (code u) else my_want ((c :: y).length - 1) (enc (c :: y) / 2) (2 * code u + enc (c :: y) % 2) / if enc (c :: y) % 2 = 0 then 0.642 else 0.614) = ms_bG (code (u ++ c :: y)) / weight lamY (c :: y)
    simp [← code_snoc, ih, div_div, mul_comm (lamY c)]; /-> ⊢ (ms_bG (code (u ++ c :: y)) / if c = false then weight lamY y * 0.642 else weight lamY y * 0.614) = ms_bG (code (u ++ c :: y)) / (weight lamY y * lamY c) -/ cases c <;> rfl
  refine (h.push y).mono (mul_le_mul_of_nonneg_left ?_ ((h.1 _).trans h.nil))
  --> ⊢ ms_bG (code y) ≤ ↑(my_G (enc y + 2 ^ List.length y)) / 32768 * weight lamY y
  exact (div_le_iff₀ (weight_pos lamY_pos y)).1 ((e []).ge.trans (ok.my_blocks.2 _ l _ (enc_lt y)))

end
end Master
end

section -- M2.Rest
/-! The cap of one output word. -/

namespace Master
open Finset Real Base Numerics

variable {p q : Word → ℝ} {H : ℝ} {z : Word} {s : ℕ → ℕ} {k : ℕ}

theorem Rest.mono {T U} (h : Rest z T) (le : T ≤ U) : Rest z U := fun _ _ k => by
  --> ⊢ push (1 / 16) x✝¹ z ≤ x✝ * U * weight lamY z
  have := (k.1 _).trans k.nil; have := weight_pos lamY_pos z
  --> this✝ : 0 ≤ x✝;  this : 0 < weight lamY z
  grw [h k, le]

theorem Rest.cut {l i j T U : ℕ} (lt : l < z.length) (a : Block (z.take (l + 1)) i) (b : Block (z.take l) j) (r : Rest (z.drop (l + 1)) (T / 4294967296))
    (s : Rest (z.drop (l + 2)) (U / 4294967296)) : Rest z (((9 * i * T + j * U) / 294912 + 1 : ℕ) / 4294967296) := fun P K h => by
  --> ⊢ push (1 / 16) P z ≤ K * (↑((9 * i * T + j * U) / 294912 + 1) / 4294967296) * weight lamY z
  obtain ⟨y, c, z, rfl, rfl⟩ : ∃ y c v, y.length = l ∧ y ++ c :: v = z := ⟨z.take l, z[l], z.drop (l + 1), by simp [lt.le]⟩
  --> ⊢ push (1 / 16) P (y ++ c :: z) ≤ … * weight lamY (y ++ c :: z)
  simp [List.take_length_add_append] at a b r s
  --> a : Block (y ++ [c]) i;  b : Block y j;  r : Rest z (↑T / 4294967296)
  --> s : Rest z.tail (↑U / 4294967296)
  have K0 := (h.1 _).trans h.nil
  --> K0 : 0 ≤ K
  have w := weight_pos lamY_pos
  --> w : ∀ (w : Word), 0 < weight lamY w
  have lam (c) : 0.614 ≤ lamY c := by cases c <;> norm_num [lamY]
  have up (n : ℕ) : (n / 294912 : ℝ) ≤ (n / 294912 + 1 : ℕ) := by rw [div_le_iff₀' (by simp)]; norm_cast; /-> ⊢ n ≤ 294912 * (n / 294912 + 1) -/ omega
  have := w y; have := w (y ++ c :: z)
  --> this✝ : 0 < weight lamY y;  this : 0 < weight lamY (y ++ c :: z)
  grw [← up]
  --> ⊢ push (1 / 16) P (y ++ c :: z) ≤ K * (↑(9 * i * T + j * U) / 294912 / 4294967296) * weight lamY (y ++ c :: z)
  replace r := r (a h)
  --> r : push (1 / 16) (fun v => push 0 (fun u => P (u ++ v)) (y ++ [c])) z ≤ K * (↑i / 32768 * weight lamY (y ++ [c])) * (↑T / 4294967296) * weight lamY z
  rcases z with _ | ⟨d, z⟩
  --> lt : y.length < List.length (y ++ [c]);  s : Rest [].tail (↑U / 4294967296)
  --> this : 0 < weight lamY (y ++ [c]);  r : push (1 / 16) … [] ≤ … * weight lamY []
  --> ⊢ push (1 / 16) P (y ++ [c]) ≤ K * (↑(9 * i * T + j * U) / 294912 / 4294967296) * weight lamY (y ++ [c])
  · replace s := s (b h)
    --> s : push (1 / 16) (fun v => push 0 (fun u => P (u ++ v)) y) [].tail ≤ K * (↑j / 32768 * weight lamY y) * (↑U / 4294967296) * weight lamY [].tail
    simp [push_snoc (e := _⁻¹), push, weight_append] at r s ⊢
    --> r : push 0 (fun u => P u) (y ++ [c]) ≤ K * (↑i / 32768 * (weight lamY y * lamY c)) * (↑T / 4294967296)
    --> s : push 0 (fun u => P u) y ≤ K * (↑j / 32768 * weight lamY y) * (↑U / 4294967296)
    --> ⊢ push 0 P (y ++ [c]) + 16⁻¹ * push 0 P y ≤ K * ((9 * ↑i * ↑T + ↑j * ↑U) / 294912 / 4294967296) * (weight lamY y * lamY c)
    linear_combination r + s / 16 + K * j * U * weight lamY y / 9 / 2 ^ 47 * (lam c).trans' (show 9 / 16 ≤ _ by norm_num)
  --> d : Bool;  lt : y.length < List.length (y ++ c :: d :: z);  s : Rest (d :: z).tail (↑U / 4294967296)
  --> this : 0 < weight lamY (y ++ c :: d :: z);  r : push (1 / 16) … (d :: z) ≤ … * weight lamY (d :: z)
  --> ⊢ push (1 / 16) P (y ++ c :: d :: z) ≤ … * weight lamY (y ++ c :: d :: z)
  replace s := s ((b h).shift [c ^^ d])
  --> s : push (1 / 16) (fun v => push 0 (fun u => P (u ++ ([c ^^ d] ++ v))) y) (d :: z).tail ≤ K * (↑j / 32768 * weight lamY y) * 0.66 ^ [c ^^ d].length * (↑U / 4294967296) * weight lamY (d :: z).tail
  have := w z
  --> this : 0 < weight lamY z
  have k : 0.37125 ≤ lamY c * lamY d := by have := lamY_pos d; grw [← lam, ← lam]; /-> this : 0 < lamY d  ⊢ 0.37125 ≤ 0.614 * 0.614 -/ norm_num
  simp [push_append, weight_append] at r s ⊢
  --> r : push 16⁻¹ … (d :: z) ≤ K * (↑i / 32768 * (weight lamY y * lamY c)) * (↑T / 4294967296) * (lamY d * weight lamY z)
  --> s : push 16⁻¹ (fun v => push 0 (fun u => P (u ++ (c ^^ d) :: v)) y) z ≤ K * (↑j / 32768 * weight lamY y) * 0.66 * (↑U / 4294967296) * weight lamY z
  --> ⊢ push 16⁻¹ (fun v => push 0 (fun u => P (u ++ v)) (y ++ [c])) (d :: z) + 16⁻¹ * push 16⁻¹ (fun v => push 0 (fun u => P (u ++ (c ^^ d) :: v)) y) z ≤ K * ((9 * ↑i * ↑T + ↑j * ↑U) / 294912 / 4294967296) * (weight lamY y * (lamY c * (lamY d * weight lamY z)))
  linear_combination r + s / 16 + K * j * U * weight lamY y * weight lamY z / 9 / 2 ^ 47 * k

def front (z : Word) : ℕ := enc z % 65536 + 65536 * z.idxOf false

theorem front_eq (h : ∀ u c v, u ++ c :: v = z → s v.length = c.toNat) (v) (e : v <:+ z) : my_half.s s v.length = front v := by
  induction v <;> rw [my_half.s]; /-> e : [] <:+ z  ⊢ (if [].length = 0 then 0 else my_push (s ([].length - 1)) (my_half.s s ([].length - 1))) = front [] -/ rfl
  --> head✝ : Bool;  tail_ih✝ : tail✝ <:+ z → my_half.s s tail✝.length = front tail✝
  --> e : head✝ :: tail✝ <:+ z
  --> ⊢ (if (head✝ :: tail✝).length = 0 then 0 else my_push (s ((head✝ :: tail✝).length - 1)) (my_half.s s ((head✝ :: tail✝).length - 1))) = front (head✝ :: tail✝)
  rename_i c v ih
  --> c : Bool;  ih : v <:+ z → my_half.s s v.length = front v;  e : c :: v <:+ z
  --> ⊢ (if (c :: v).length = 0 then 0 else my_push (s ((c :: v).length - 1)) (my_half.s s ((c :: v).length - 1))) = front (c :: v)
  simp [ih ((v.suffix_cons c).trans e), e.elim (h · c v)]
  --> ⊢ my_push c.toNat (front v) = front (c :: v)
  cases c <;> simp [my_push, front, enc] <;> omega

variable [ok : M2.Cap.Ok]

theorem rest_best (hz : z.length < 121) (z0 : 0 < z.length) (hs : ∀ v, v <:+ z → my_half.s s v.length = front v) :
    Rest z (my_half.c s z.length / 4294967296) := by
  induction z using (measure List.length).wf.induction with | _ z ih
  --> z : List Bool
  --> ih : ∀ (y : List Bool), WellFoundedRelation.rel y z → y.length < 121 → 0 < y.length → (∀ (v : List Bool), v <:+ y → my_half.s s v.length = front v) → Rest y (↑(my_half.c s y.length) / 4294967296)
  --> hz : z.length < 121;  z0 : 0 < z.length  ⊢ Rest z (↑(my_half.c s z.length) / 4294967296)
  let R (a : ℕ) := Rest z (a / 4294967296)
  suffices ∀ t old, (∀ l, Rest (z.drop (l + 1)) ((old l : ℕ) / 4294967296)) → R (my_half.c.best z.length (front z) old t) by
    --> this : ∀ (t : ℕ) (old : ℕ → ℕ), (∀ (l : ℕ), Rest (List.drop (l + 1) z) (↑(old l) / 4294967296)) → R (my_half.c.best z.length (front z) old t)
    rw [my_half.c, hs z z.suffix_refl]
    --> ⊢ Rest z (↑(my_half.c.best z.length (front z) (fun l => if z.length ≤ l + 1 then 4294967296 else my_half.c s (z.length - (l + 1))) 10) / 4294967296)
    refine this _ _ fun l => ?_
    --> l : ℕ
    --> ⊢ Rest (List.drop (l + 1) z) (↑(if z.length ≤ l + 1 then 4294967296 else my_half.c s (z.length - (l + 1))) / 4294967296)
    split
    --> h✝ : z.length ≤ l + 1  ⊢ Rest (List.drop (l + 1) z) (↑4294967296 / 4294967296)
    · exact fun _ _ h => by simpa [List.drop_of_length_le ‹_›, push] using h.nil
    --> h✝ : ¬z.length ≤ l + 1
    --> ⊢ Rest (List.drop (l + 1) z) (↑(my_half.c s (z.length - (l + 1))) / 4294967296)
    rw [← List.length_drop]
    --> ⊢ Rest (List.drop (l + 1) z) (↑(my_half.c s (List.drop (l + 1) z).length) / 4294967296)
    exact ih _ (show List.length _ < _ by simpa) (by simp; omega) (by simp; omega) fun v h => hs v (h.trans (z.drop_suffix _))
  intro t old o
  --> t : ℕ;  old : ℕ → ℕ;  o : ∀ (l : ℕ), Rest (List.drop (l + 1) z) (↑(old l) / 4294967296)
  induction t using Nat.strong_induction_on with | _ t ih
  --> ih : ∀ m < t, R (my_half.c.best z.length (front z) old m)
  refine my_half.c.best.eq_def .. ▸ ?_; extract_lets l G v
  --> l : ℕ;  G : ℕ → ℕ;  v : ℕ
  --> ⊢ R (if t = 0 then v else min v (my_half.c.best z.length (front z) old (t - 1)))
  have := z.idxOf_le_length (a := false)
  --> this : List.idxOf false z ≤ z.length
  have hl : l < z.length ∧ (10 ≤ l → l < z.idxOf false) := by simp only [l, front]; /-> ⊢ (if t < 10 then min t (z.length - 1) else (enc z % 65536 + 65536 * List.idxOf false z) / 65536 - 1) < z.length ∧ ((10 ≤ if t < 10 then min t (z.length - 1) else (enc z % 65536 + 65536 * List.idxOf false z) / 65536 - 1) → (if t < 10 then min t (z.length - 1) else (enc z % 65536 + 65536 * List.idxOf false z) / 65536 - 1) < List.idxOf false z) -/ split <;> omega
  have b (i) (h : i ≤ l + 1) : Block (z.take i) (G i) := by
    unfold G; extract_lets p; split <;> rename_i k
    --> p : ℕ;  k : i < 11  ⊢ Block (List.take i z) (my_G (front z % p + p))
    · obtain ⟨e, d⟩ : p = 2 ^ i ∧ 2 ^ i ∣ 65536 := by clear h; revert p; revert i; /-> ⊢ ∀ i < 11, let p := if i = 0 then 1 else if i = 1 then 2 else if i = 2 then 4 else if i = 3 then 8 else if i = 4 then 16 else if i = 5 then 32 else if i = 6 then 64 else if i = 7 then 128 else if i = 8 then 256 else if i = 9 then 512 else 1024; p = 2 ^ i ∧ 2 ^ i ∣ 65536 -/ decide
      rw [e, ← Nat.mod_mod_of_dvd _ d, front, Nat.add_mul_mod_self_left]
      --> ⊢ Block (List.take i z) (my_G (enc z % 65536 % 65536 % 2 ^ i + 2 ^ i))
      simpa [h.trans hl.1, enc_take, d] using block_short (k.trans_le' (z.length_take_le i))
    --> p : ℕ;  k : ¬i < 11  ⊢ Block (List.take i z) (my_G (2048 + i))
    convert block_run (k := i) (by omega) (by omega)
    --> ⊢ List.take i z = List.replicate i true
    exact List.ext_getElem (by simp; omega) fun j _ k => by simpa using List.not_of_lt_findIdx (show j < z.idxOf false by simp at k; /-> j : ℕ;  x✝ : j < (List.take i z).length;  k : j < i -/ omega)
  have : R v := .cut hl.1 (b _ le_rfl) (b _ l.le_succ) (o _) (o _)
  exact iteInduction (fun _ => this) fun h => min_rec' R this (ih _ (by omega))

variable (sp : Sparse ms_len p) (S : Source p q H)
include sp S

theorem Sparse.half {a b d} (l : 18 < z.length ∧ z.length ≤ 120) (h : ∀ u c v, u ++ c :: v = z →
    letI i := if d = 0 then u.length else v.length; (if i < 60 then a else b) / 2 ^ (i % 60) % 2 = c.toNat) :
    q z ≤ my_half z.length a b d * weight lamY z := by
  delta my_half; extract_lets bit head
  --> bit : ℕ → ℕ;  head : ℕ → ℝ
  --> ⊢ q z ≤ (head (List.length z) + 0.102 * head (List.length z - 1)) * weight lamY z
  have hs := front_eq (s := bit) fun u c v e => (h u c v e).symm.trans (by simp [bit, ← e]) |>.symm
  --> hs : ∀ (v : List Bool), v <:+ z → my_half.s bit v.length = front v
  have k (w) (e : w <:+ z) (h : 17 < w.length) : 0 ≤ head w.length ∧ push (1 / 16) p w ≤ head w.length * weight lamY w := by
    have r (i T : ℕ) (hi : i < 18) (le : my_half.c bit (w.length - i) ≤ T) : Rest (w.drop i) (T / 4294967296) := by
      have := e.length_le
      --> this : w.length ≤ List.length z
      refine (rest_best (by simp; omega) (by simp; omega) fun v h => hs v ((h.trans (w.drop_suffix i)).trans e)).mono ?_
      --> ⊢ ↑(my_half.c bit (List.drop i w).length) / 4294967296 ≤ ↑T / 4294967296
      grw [← le, List.length_drop]
    have := Sparse.head @sp S.x (w := w) (T := (max (my_half.c bit (w.length - 16)) (my_half.c bit (w.length - 17)) : ℕ) / 4294967296) (by positivity)
    rw [ok.my_blocks.1] at this
    --> this : 16 < w.length → Rest (List.drop 16 w) (↑(max (my_half.c bit (w.length - 16)) (my_half.c bit (w.length - 17))) / 4294967296) → Rest (List.drop (16 + 1) w) (↑(max (my_half.c bit (w.length - 16)) (my_half.c bit (w.length - 17))) / 4294967296) → push (1 / 16) p w ≤ ms_aF 16 (enc w % 2 ^ 16 + 2 ^ 16) * (↑(max (my_half.c bit (w.length - 16)) (my_half.c bit (w.length - 17))) / 4294967296) * weight lamY w
    replace : _ ≤ head w.length * _ := (this (by omega) (r _ _ (by simp) (le_max_left ..)) (r _ _ (by simp) (le_max_right ..))).trans_eq
      (congrArg (· * _) (by simp [head, hs w e, front, add_comm 65536, mul_div]))
    --> this : push (1 / 16) p w ≤ head w.length * weight lamY w
    exact ⟨nonneg_of_mul_nonneg_left ((push_nonneg (by simp) S.x.1 w).trans this) (weight_pos lamY_pos w), this⟩
  obtain ⟨x, z, rfl⟩ := z.exists_cons_of_length_pos (by omega)
  --> x : Bool;  z : List Bool;  l : 18 < (x :: z).length ∧ (x :: z).length ≤ 120
  --> h : ∀ (u : List Bool) (c : Bool) (v : List Bool), u ++ c :: v = x :: z → …
  --> hs : ∀ (v : List Bool), v <:+ x :: z → my_half.s bit v.length = front v
  --> k : ∀ (w : List Bool), w <:+ x :: z → …
  --> ⊢ q (x :: z) ≤ (head (x :: z).length + 0.102 * head ((x :: z).length - 1)) * weight lamY (x :: z)
  obtain ⟨a, b⟩ := k z (by simp) (by simp at l; /-> l : 18 ≤ z.length ∧ z.length < 120  ⊢ 17 < z.length -/ omega)
  --> h : ∀ (u : List Bool) (c : Bool) (v : List Bool), u ++ c :: v = x :: z → (if … then a✝ else b✝) / … % 2 = c.toNat
  --> a : 0 ≤ head z.length;  b : push (1 / 16) p z ≤ head z.length * weight lamY z
  have := weight_pos lamY_pos z
  --> this : 0 < weight lamY z
  grw [S.eq_push, b, (k _ (by simp) (by omega)).2, weight_cons, List.length_cons, Nat.add_sub_cancel]
  --> ⊢ head (z.length + 1) * (lamY x * weight lamY z) + head z.length * weight lamY z / 16 ≤ (head (z.length + 1) + 0.102 * head z.length) * (lamY x * weight lamY z)
  have k : 1 / 16 ≤ 0.102 * lamY x := by cases x <;> norm_num [lamY]
  linear_combination head z.length * weight lamY z * k

theorem Sparse.cap_word (l : 18 < z.length ∧ z.length ≤ 120) (d : ℕ) :
    q z ≤ my_half z.length (enc z / 2 ^ (60 * 0) % 2 ^ 60) (enc z / 2 ^ (60 * 1) % 2 ^ 60) d * weight lamY z := by
  have this (u : Word) (c : Bool) (v) (e : u ++ c :: v = z) :
      (if u.length < 60 then enc z / 2 ^ (60 * 0) % 2 ^ 60 else enc z / 2 ^ (60 * 1) % 2 ^ 60) / 2 ^ (u.length % 60) % 2 = c.toNat := by
    rw [← apply_ite fun i => enc z / 2 ^ (60 * i) % _, show ite _ 0 1 = u.length / 60 by simp [← e] at l; /-> l : 18 < List.length u + (v.length + 1) ∧ List.length u + (v.length + 1) ≤ 120 -/ split <;> omega,
      ← Nat.toNat_testBit, Nat.testBit_mod_two_pow, Nat.testBit_div_two_pow, Nat.mod_add_div]
    --> ⊢ (decide (List.length u % 60 < 60) && (enc z).testBit (List.length u)).toNat = c.toNat
    simp [Nat.mod_lt, Nat.toNat_testBit, ← enc_drop, ← e]
  by_cases h : d = 0
  --> h : d = 0
  · exact Sparse.half @sp S l (by simpa only [if_pos h])
  --> h : ¬d = 0
  rw [← z.length_reverse] at l ⊢
  --> l : 18 < (List.reverse z).length ∧ (List.reverse z).length ≤ 120
  --> ⊢ q z ≤ my_half (List.reverse z).length (enc z / 2 ^ (60 * 0) % 2 ^ 60) (enc z / 2 ^ (60 * 1) % 2 ^ 60) d * weight lamY z
  rw [← S.y.rev, show weight lamY z = weight lamY z.reverse by simp [weight]]
  --> ⊢ q (List.reverse z) ≤ … * weight lamY (List.reverse z)
  exact Sparse.half @sp S l fun u c v e => by simpa [h] using this v.reverse c u.reverse (by simpa using congrArg List.reverse e)

end Master
end

section -- M2.Even
/-! The facts in `Output`. -/

namespace Master
open Finset Real Base Numerics
attribute [local congr] sum_words_congr

variable {p q th f : Word → ℝ} {H D : ℝ} {m : ℕ}

theorem Stat.excess_eq (hq : Stat q) (H : ℝ) (th : Word → ℝ) (k : ℕ) : excess q H th k =
    ∑ u ∈ words k, (q u * lc (th u) - (q (u ++ [false]) - q (u ++ [true])) * th u) - H := by
  rw [excess, neg_sub_comm, ← sum_neg_distrib]
  --> ⊢ ∑ x ∈ words k, -(q (x ++ [false]) * log (coin (th x) false) + q (x ++ [true]) * log (coin (th x) true)) - H = …
  congr; ext u
  --> u : Word
  --> ⊢ -(q (u ++ [false]) * log (coin (th u) false) + q (u ++ [true]) * log (coin (th u) true)) = q u * lc (th u) - …
  simp [log_coin, ← hq.snoc u]; /-> ⊢ -(q (u ++ [true]) * (-th u - lc (th u))) + -(q (u ++ [false]) * (th u - lc (th u))) = (q (u ++ [false]) + q (u ++ [true])) * lc (th u) - … -/ ring

theorem Parses.tail {c T} (h : Parses (m + 1) c T) : Parses m (fun i => c (i + 1)) fun i => T (i + 1) :=
  ⟨fun i hi => h.1 _ (by omega), h.2⟩

theorem push_tame (w : Word) {c T C} (r : ℕ) (h : Parses w.length c T) (p0 : ∀ x, 0 ≤ p x) (C0 : 0 ≤ C)
    (le : ∀ x, w.length ≤ 2 * x.length + 1 → p x ≤ C * 0.66 ^ x.length) :
    r * push (1 / 16) p w ≤ 14 * ∑ i ∈ range (w.length + 1), c i * push (1 / 16) p (w.insertIdx i false) + C * T 0 r := by
  induction w using (measure List.length).wf.induction generalizing p c T C r with | _ w ih
  --> w : List Bool
  --> ih : ∀ (y : List Bool), WellFoundedRelation.rel y w → ∀ {p : Word → ℝ} {c : ℕ → ℕ} {T : ℕ → ℕ → ℝ} {C : ℝ} (r : ℕ), Parses y.length c T → (∀ (x : Word), 0 ≤ p x) → 0 ≤ C → (∀ (x : Word), y.length ≤ 2 * List.length x + 1 → p x ≤ C * 0.66 ^ List.length x) → ↑r * push (1 / 16) p y ≤ 14 * ∑ i ∈ range (y.length + 1), ↑(c i) * push (1 / 16) p (y.insertIdx i false) + C * T 0 r
  --> h : Parses w.length c T
  --> le : ∀ (x : Word), w.length ≤ 2 * List.length x + 1 → p x ≤ C * 0.66 ^ List.length x
  --> ⊢ ↑r * push (1 / 16) p w ≤ 14 * ∑ i ∈ range (w.length + 1), ↑(c i) * push (1 / 16) p (w.insertIdx i false) + C * T 0 r
  have nn (u w) := push_nonneg (e := 1 / 16) (by simp) (fun x => p0 (u ++ x)) w
  --> nn : ∀ (u w : Word), 0 ≤ push (1 / 16) (fun x => p (u ++ x)) w
  rcases w with _ | ⟨a, w⟩
  --> ih : ∀ (y : List Bool), WellFoundedRelation.rel y [] → …;  h : Parses [].length c T
  --> le : ∀ (x : Word), [].length ≤ 2 * List.length x + 1 → p x ≤ C * 0.66 ^ List.length x
  --> ⊢ ↑r * push (1 / 16) p [] ≤ 14 * ∑ i ∈ range ([].length + 1), ↑(c i) * push (1 / 16) p ([].insertIdx i false) + C * T 0 r
  · grw [← (h.2 r).1.trans_eq (c := T 0 r) rfl, push, le _ (by simp)]
    --> ⊢ ↑r * (C * 0.66 ^ [].length) ≤ … + C * ↑r
    exact le_add_of_nonneg_of_le (by simpa using mul_nonneg (c 0).cast_nonneg (nn [] _)) (by simp [mul_comm])
  --> a : Bool;  ih : ∀ (y : List Bool), WellFoundedRelation.rel y (a :: w) → …
  --> h : Parses (a :: w).length c T
  --> le : ∀ (x : Word), (a :: w).length ≤ 2 * List.length x + 1 → p x ≤ C * 0.66 ^ List.length x
  --> ⊢ ↑r * push (1 / 16) p (a :: w) ≤ 14 * ∑ i ∈ range ((a :: w).length + 1), ↑(c i) * push (1 / 16) p ((a :: w).insertIdx i false) + C * T 0 r
  have k (b) {n} (l : w.length ≤ n + 1) (x : Word) (hx : n ≤ 2 * x.length + 1) : p (b :: x) ≤ C * 0.66 * 0.66 ^ x.length :=
    (le _ (by simp; omega)).trans_eq (by simp; /-> b : Bool;  n : ℕ;  l : w.length ≤ n + 1;  x : Word;  hx : n ≤ 2 * List.length x + 1  ⊢ C * 0.66 ^ (List.length x + 1) = C * 0.66 * 0.66 ^ List.length x -/ ring)
  have i := ih w (Nat.lt_succ_self _) (r - (c 0 + c 1)) h.tail (fun _ => p0 _) (by positivity) (k a le_self_add)
  --> i : ↑(r - (c 0 + c 1)) * push (1 / 16) (fun x => p (a :: x)) w ≤ 14 * ∑ i ∈ range (w.length + 1), ↑(c (i + 1)) * push (1 / 16) (fun x => p (a :: x)) (w.insertIdx i false) + C * 0.66 * T (0 + 1) (r - (c 0 + c 1))
  have s := h.1 0 (by simp) r
  --> s : 0.5775 * T (0 + 1) (r - (c 0 + c (0 + 1))) + 4125e-5 * T (0 + 2) r ≤ T 0 r
  have t := mul_le_mul_of_nonneg_right (Nat.cast_le.2 (le_tsub_add (a := c 0 + c 1) (b := r))) (nn [a] w)
  --> t : ↑r * push (1 / 16) (fun x => p ([a] ++ x)) w ≤ ↑(r - (c 0 + c 1) + (c 0 + c 1)) * push (1 / 16) (fun x => p ([a] ++ x)) w
  have u := mul_nonneg (c 0).cast_nonneg (nn [false] (a :: w))
  --> u : 0 ≤ ↑(c 0) * push (1 / 16) (fun x => p ([false] ++ x)) (a :: w)
  rcases w with _ | ⟨b, w⟩
  --> ih : ∀ (y : List Bool), WellFoundedRelation.rel y [a] → …;  h : Parses [a].length c T
  --> le : ∀ (x : Word), [a].length ≤ 2 * List.length x + 1 → p x ≤ C * 0.66 ^ List.length x
  --> k : ∀ (b : Bool) {n : ℕ}, [].length ≤ n + 1 → …
  --> i : ↑(r - (c 0 + c 1)) * push (1 / 16) (fun x => p (a :: x)) [] ≤ 14 * ∑ i ∈ range ([].length + 1), ↑(c (i + 1)) * push (1 / 16) (fun x => p (a :: x)) ([].insertIdx i false) + …
  --> t : ↑r * push (1 / 16) (fun x => p ([a] ++ x)) [] ≤ ↑(r - (c 0 + c 1) + (c 0 + c 1)) * push (1 / 16) (fun x => p ([a] ++ x)) []
  --> u : 0 ≤ ↑(c 0) * push (1 / 16) (fun x => p ([false] ++ x)) [a]
  --> ⊢ ↑r * push (1 / 16) p [a] ≤ 14 * ∑ i ∈ range ([a].length + 1), ↑(c i) * push (1 / 16) p ([a].insertIdx i false) + C * T 0 r
  · have v := mul_nonneg (c 1).cast_nonneg (nn [a] [false])
    --> v : 0 ≤ ↑(c 1) * push (1 / 16) (fun x => p ([a] ++ x)) [false]
    have l := le [] le_rfl; have e := (h.2 r).2
    --> l : p [] ≤ C * 0.66 ^ [].length;  e : ↑r / 0.66 ≤ T ([a].length + 1) r
    simp [sum_range_succ, push] at i t u v l e ⊢
    --> i : ↑(r - (c 0 + c 1)) * p [a] ≤ 14 * (↑(c 1) * (7 / 8 * p [a, false] + 16⁻¹ * p [a])) + C * 0.66 * T 1 (r - (c 0 + c 1))
    --> t : ↑r * p [a] ≤ (↑(r - (c 0 + c 1)) + (↑(c 0) + ↑(c 1))) * p [a]
    --> u : 0 ≤ ↑(c 0) * (7 / 8 * p [false, a] + 16⁻¹ * p [false])
    --> v : 0 ≤ ↑(c 1) * (7 / 8 * p [a, false] + 16⁻¹ * p [a]);  l : p [] ≤ C;  e : ↑r / 0.66 ≤ T 2 r
    --> ⊢ ↑r * (7 / 8 * p [a] + 16⁻¹ * p []) ≤ 14 * (↑(c 0) * (7 / 8 * (7 / 8 * p [false, a] + 16⁻¹ * p [false]) + 16⁻¹ * p [a]) + ↑(c 1) * (7 / 8 * (7 / 8 * p [a, false] + 16⁻¹ * p [a]) + 16⁻¹ * p [a])) + C * T 0 r
    linear_combination 7 / 8 * (i + t + 14 * u) + C * s + r / 16 * l + C * 0.04125 * e
  --> b : Bool;  ih : ∀ (y : List Bool), WellFoundedRelation.rel y (a :: b :: w) → …
  --> h : Parses (a :: b :: w).length c T
  --> le : ∀ (x : Word), (a :: b :: w).length ≤ 2 * List.length x + 1 → p x ≤ C * 0.66 ^ List.length x
  --> k : ∀ (b_1 : Bool) {n : ℕ}, (b :: w).length ≤ n + 1 → ∀ (x : Word), n ≤ 2 * List.length x + 1 → p (b_1 :: x) ≤ C * 0.66 * 0.66 ^ List.length x
  --> i : ↑(r - (c 0 + c 1)) * push (1 / 16) (fun x => p (a :: x)) (b :: w) ≤ 14 * ∑ i ∈ range ((b :: w).length + 1), ↑(c (i + 1)) * push (1 / 16) (fun x => p (a :: x)) ((b :: w).insertIdx i false) + …
  --> t : ↑r * push (1 / 16) (fun x => p ([a] ++ x)) (b :: w) ≤ ↑(r - (c 0 + c 1) + (c 0 + c 1)) * push (1 / 16) (fun x => p ([a] ++ x)) (b :: w)
  --> u : 0 ≤ ↑(c 0) * push (1 / 16) (fun x => p ([false] ++ x)) (a :: b :: w)
  --> ⊢ ↑r * push (1 / 16) p (a :: b :: w) ≤ 14 * ∑ i ∈ range ((a :: b :: w).length + 1), ↑(c i) * push (1 / 16) p ((a :: b :: w).insertIdx i false) + C * T 0 r
  have j := ih w (Nat.le_succ _) r h.tail.tail (fun _ => p0 _) (by positivity) (k (a ^^ b) le_rfl)
  --> j : ↑r * push (1 / 16) (fun x => p ((a ^^ b) :: x)) w ≤ 14 * ∑ i ∈ range (w.length + 1), ↑(c (i + 1 + 1)) * push (1 / 16) (fun x => p ((a ^^ b) :: x)) (w.insertIdx i false) + C * 0.66 * T (0 + 1 + 1) r
  simp only [List.length_cons, sum_range_succ' _ (_ + 1), List.insertIdx_succ_cons, show ∀ a w, (a :: w).insertIdx 0 false = false :: a :: w from fun _ _ => rfl,
    push.eq_3 _ p, mul_add, sum_add_distrib, mul_left_comm (c _ : ℝ), ← mul_sum, Bool.xor_false, Bool.false_xor, List.singleton_append, Nat.cast_add] at i t u ⊢
  --> u : 0 ≤ ↑(c 0) * push (1 / 16) (fun x => p (false :: x)) (a :: b :: w)
  --> i : … ≤ 14 * ∑ k ∈ range (w.length + 1), ↑(c (k + 1 + 1)) * push (1 / 16) (fun x => p (a :: x)) (b :: w.insertIdx k false) + 14 * (↑(c (0 + 1)) * push (1 / 16) (fun x => p (a :: x)) (false :: b :: w)) + …
  --> t : ↑r * push (1 / 16) (fun x => p (a :: x)) (b :: w) ≤ (↑(r - (c 0 + c 1)) + (↑(c 0) + ↑(c 1))) * push (1 / 16) (fun x => p (a :: x)) (b :: w)
  --> ⊢ (long)
  linear_combination 7 / 8 * (i + t + 14 * u) + C * s + j / 16

theorem Source.tame (S : Source p q H) {C} (C0 : 0 ≤ C) (le : ∀ x, 16 ≤ x.length → p x ≤ C * 0.66 ^ x.length) {w c T} (r : ℕ)
    (l : 34 ≤ w.length) (c0 : c 0 = 0) (h : Parses w.length c T) :
    r * q w ≤ 14 * ∑ i ∈ range (w.length + 1), c i * q (w.insertIdx i false) + C * (T 0 r + T 1 r / 16) ∧ 0 ≤ T 0 r + T 1 r / 16 := by
  have nn {n c T} (h : Parses n c T) (r) : 0 ≤ T 0 r ∧ 0 ≤ T 1 r := by
    induction n generalizing c T r with
    --> h : Parses 0 c T
    | zero => exact (h.2 r).imp (le_trans (by simp)) (le_trans (by positivity))
    --> ih : ∀ {c : ℕ → ℕ} {T : ℕ → ℕ → ℝ}, Parses n c T → ∀ (r : ℕ), 0 ≤ T 0 r ∧ 0 ≤ T 1 r
    --> h : Parses (n + 1) c T
    | succ n ih => exact ⟨by grw [← h.1 0 n.succ_pos, ← (ih h.tail _).1, ← (ih h.tail _).2]; simp, (ih h.tail r).1⟩
  refine ⟨?_, by linear_combination (nn h r).1 + (nn h r).2 / 16⟩
  --> ⊢ ↑r * q w ≤ 14 * ∑ i ∈ range (List.length w + 1), ↑(c i) * q (List.insertIdx w i false) + C * (T 0 r + T 1 r / 16)
  rcases w with _ | ⟨a, w⟩; /-> l : 34 ≤ [].length;  h : Parses [].length c T  ⊢ ↑r * q [] ≤ 14 * ∑ i ∈ range ([].length + 1), ↑(c i) * q ([].insertIdx i false) + C * (T 0 r + T 1 r / 16) -/ cases l
  --> a : Bool;  w : List Bool;  l : 34 ≤ (a :: w).length;  h : Parses (a :: w).length c T
  --> ⊢ ↑r * q (a :: w) ≤ 14 * ∑ i ∈ range ((a :: w).length + 1), ↑(c i) * q ((a :: w).insertIdx i false) + C * (T 0 r + T 1 r / 16)
  have i := push_tame _ r h S.x.1 C0 fun _ _ => le _ (by omega)
  --> i : ↑r * push (1 / 16) p (a :: w) ≤ 14 * ∑ i ∈ range ((a :: w).length + 1), ↑(c i) * push (1 / 16) p ((a :: w).insertIdx i false) + C * T 0 r
  have j := push_tame w r h.tail S.x.1 C0 fun _ _ => le _ (by simp at l; /-> x✝ : w.length ≤ 2 * List.length x✝¹ + 1;  l : 33 ≤ w.length  ⊢ 16 ≤ List.length x✝¹ -/ omega)
  --> j : ↑r * push (1 / 16) p w ≤ 14 * ∑ i ∈ range (w.length + 1), ↑(c (i + 1)) * push (1 / 16) p (w.insertIdx i false) + C * T (0 + 1) r
  simp only [List.length_cons, sum_range_succ' _ (_ + 1), List.insertIdx_succ_cons, S.eq_push, c0, mul_add, sum_add_distrib, ← mul_div_assoc, ← sum_div] at i ⊢
  --> i : ↑r * push (1 / 16) p (a :: w) ≤ 14 * ∑ k ∈ range (w.length + 1), ↑(c (k + 1)) * push (1 / 16) p (a :: w.insertIdx k false) + 14 * (↑0 * push (1 / 16) p ((a :: w).insertIdx 0 false)) + C * T 0 r
  --> ⊢ ↑r * push (1 / 16) p (a :: w) + ↑r * push (1 / 16) p w / 16 ≤ 14 * ∑ x ∈ range (w.length + 1), ↑(c (x + 1)) * push (1 / 16) p (a :: w.insertIdx x false) + (14 * ∑ i ∈ range (w.length + 1), ↑(c (i + 1)) * push (1 / 16) p (w.insertIdx i false)) / 16 + 14 * (↑0 * q ((a :: w).insertIdx 0 false)) + (C * T 0 r + C * T 1 r / 16)
  linear_combination i + j / 16

variable [ok : M2.Cert.Ok]

theorem Source.output (S : Source p q H) (sp : Sparse ms_len p) (cl : Clipped th m) (hD : ∀ᶠ j in .atTop, excess q H th j ≤ D) {x} (x1 : 1 ≤ x)
    (cap : ∀ w, q w / x ≤ ms_Ky * weight lamY w) : ∃ δ, Output (q · / x) δ (D / x) := by
  let K (w t) := max (t * tnh (ms_lo (enc w % 2 ^ ms_M))) (t * tnh (ms_hi (enc w % 2 ^ ms_M))) + t ^ 2 / 2
  have key (n) (t : Word → ℝ) : ∑ w ∈ words n, (if ms_M ≤ n then t w * (q (false :: w) - q (true :: w)) - q w * K w (t w) else 0) ≤ D := by
    obtain ⟨k, l, hD⟩ := ((Filter.eventually_ge_atTop (m + n)).and hD).exists
    --> k : ℕ;  l : m + n ≤ k;  hD : excess q H th k ≤ D
    split; swap; /-> h✝ : ¬ms_M ≤ n  ⊢ ∑ w ∈ words n, 0 ≤ D -/ simpa using (S.excess_nonneg ..).trans hD
    --> h✝ : ms_M ≤ n  ⊢ ∑ w ∈ words n, (t w * (q (false :: w) - q (true :: w)) - q w * K w (t w)) ≤ D
    obtain ⟨k, rfl⟩ := exists_add_of_le (le_of_add_le_right l)
    --> l : m + n ≤ n + k;  hD : excess q H th (n + k) ≤ D
    refine le_trans ?_ ((sub_le_self _ (S.excess_nonneg (fun u => th u + t (u.reverse.take n)) (n + k))).trans hD)
    --> ⊢ … ≤ excess q H th (n + k) - excess q H (fun u => th u + t (List.take n (List.reverse u))) (n + k)
    rw [S.y.excess_eq, S.y.excess_eq, sub_sub_sub_cancel_right, ← sum_sub_distrib, ← sum_words_reverse (n + k), sum_words_add]
    refine sum_le_sum fun w hw => ?_
    --> w : Word;  hw : w ∈ words n  ⊢ (long)
    rw [← sum_right S.y.snoc w k, ← sum_right S.y.snoc (false :: w) k, ← sum_right S.y.snoc (true :: w) k, ← sum_sub_distrib, mul_sum, sum_mul, ← sum_sub_distrib]
    refine sum_le_sum fun v hv => ?_
    --> v : Word;  hv : v ∈ words k  ⊢ (long)
    rw [mem_words] at hw hv
    --> hw : List.length w = n;  hv : List.length v = k  ⊢ (long)
    obtain ⟨y, e⟩ := cl (w ++ v).reverse (by simp; /-> ⊢ m ≤ List.length v + List.length w -/ omega)
    --> y : ℝ
    --> e : th (List.reverse (w ++ v)) = max (ms_lo (ctx ms_M (List.reverse (w ++ v)))) (min (ms_hi (ctx ms_M (List.reverse (w ++ v)))) y)
    --> ⊢ (long)
    obtain ⟨d, rfl⟩ := exists_add_of_le ‹ms_M ≤ n›
    --> d : ℕ;  h✝ : ms_M ≤ ms_M + d;  l : m + (ms_M + d) ≤ ms_M + d + k
    --> hD : excess q H th (ms_M + d + k) ≤ D;  hw : List.length w = ms_M + d  ⊢ (long)
    rw [show ctx ms_M _ = enc w % 2 ^ ms_M by simp [ctx, enc_append, hw, pow_add, mul_assoc]] at e
    --> e : th (List.reverse (w ++ v)) = max (ms_lo (enc w % 2 ^ ms_M)) (min (ms_hi (enc w % 2 ^ ms_M)) y)
    --> ⊢ (long)
    generalize th _ = θ at e
    --> θ : ℝ;  e : θ = max (ms_lo (enc w % 2 ^ ms_M)) (min (ms_hi (enc w % 2 ^ ms_M)) y)  ⊢ (long)
    have : lc (θ + t w) ≤ lc θ + K w (t w) := by
      grw [lc_le θ (θ + t w), add_sub_cancel_left, add_assoc, mul_comm]
      --> ⊢ lc θ + (t w * tnh θ + t w ^ 2 / 2) ≤ lc θ + K w (t w)
      simp only [K]; gcongr
      --> ⊢ t w * tnh θ ≤ max (t w * tnh (ms_lo (enc w % 2 ^ ms_M))) (t w * tnh (ms_hi (enc w % 2 ^ ms_M)))
      rcases le_total 0 (t w) with h | h
      --> h : 0 ≤ t w
      exacts [le_max_of_le_right (by gcongr; /-> ⊢ θ ≤ ms_hi (enc w % 2 ^ ms_M) -/ exact e ▸ max_le (ok.ms_ranges _ (Nat.mod_lt _ ms_M.two_pow_pos)).2.1 (min_le_left ..)),
        le_max_of_le_left (mul_le_mul_of_nonpos_left (tnh_mono (by simp [e])) h)]
    have q0 := S.y.1 (w ++ v)
    --> q0 : 0 ≤ q (w ++ v)  ⊢ (long)
    simp only [← List.reverse_cons, S.y.rev, List.cons_append, List.reverse_reverse, List.take_left' hw]
    --> ⊢ t w * (q (false :: (w ++ v)) - q (true :: (w ++ v))) - q (w ++ v) * K w (t w) ≤ q (w ++ v) * lc θ - (q (false :: (w ++ v)) - q (true :: (w ++ v))) * θ - (q (w ++ v) * lc (θ + t w) - (q (false :: (w ++ v)) - q (true :: (w ++ v))) * (θ + t w))
    linear_combination q (w ++ v) * this
  choose δ a b using fun n => exists_majorant (F := fun w t => if ms_M ≤ n then t * _ - q w * K w t else 0) (key n)
  --> δ : ℕ → Word → ℝ
  --> a : ∀ (n : ℕ), ∀ w ∈ words n, ∀ (i : ℝ), (if ms_M ≤ n then i * (q (false :: w) - q (true :: w)) - q w * K w i else 0) ≤ δ n w
  --> b : ∀ (n : ℕ), ∑ w ∈ words n, δ n w ≤ D
  have a (w : Word) := a _ w (mem_words.2 rfl)
  --> a : ∀ (w : Word) (i : ℝ), (if ms_M ≤ List.length w then … else 0) ≤ δ (List.length w) w
  have x0 := one_pos.trans_le x1
  --> x0 : 0 < x
  refine ⟨fun w => δ w.length w / x, by simp [S.y.rev], fun w => ?_, fun w => div_nonneg (by simpa [K] using a w 0) x0.le, fun n => ?_, fun w t l => ?_, fun r l c h => ?_⟩
  --> w : Word
  --> ⊢ q w / x ≤ my_K (List.length w) (enc w / 2 ^ (60 * 0) % 2 ^ 60) (enc w / 2 ^ (60 * 1) % 2 ^ 60) * weight lamY w
  · rw [my_K]; split; swap; /-> h✝ : ¬(18 < List.length w ∧ List.length w ≤ 120)  ⊢ q w / x ≤ ms_Ky * weight lamY w -/ apply cap
    --> h✝ : 18 < List.length w ∧ List.length w ≤ 120
    --> ⊢ q w / x ≤ min ms_Ky (min (my_half (List.length w) (enc w / 2 ^ (60 * 0) % 2 ^ 60) (enc w / 2 ^ (60 * 1) % 2 ^ 60) 0) (my_half (List.length w) (enc w / 2 ^ (60 * 0) % 2 ^ 60) (enc w / 2 ^ (60 * 1) % 2 ^ 60) 1)) * weight lamY w
    have k (d) := (div_le_self (S.y.1 w) x1).trans (Sparse.cap_word @sp S ‹_› d)
    --> k : ∀ (d : ℕ), q w / x ≤ my_half (List.length w) (enc w / 2 ^ (60 * 0) % 2 ^ 60) (enc w / 2 ^ (60 * 1) % 2 ^ 60) d * weight lamY w
    exact min_rec' (_ ≤ · * _) (cap w) (min_rec' (_ ≤ · * _) (k 0) (k 1))
  --> n : ℕ  ⊢ ∑ w ∈ words n, δ (List.length w) w / x ≤ D / x
  · grw [← b n, ← sum_div]; /-> ⊢ (∑ i ∈ words n, δ (List.length i) i) / x ≤ (∑ w ∈ words n, δ n w) / x -/ simp +contextual
  --> w : List Bool;  t : ℝ;  l : ms_M ≤ w.length
  --> ⊢ t * (q (false :: w) / x - q (true :: w) / x) ≤ q w / x * (max (t * tnh (ms_lo (enc w % 2 ^ ms_M))) (t * tnh (ms_hi (enc w % 2 ^ ms_M))) + t ^ 2 / 2) + δ w.length w / x
  · linear_combination (if_pos l).ge.trans (a w t) / x
  --> w✝ : Word;  c✝ : ℕ → ℕ;  T✝ : ℕ → ℕ → ℝ;  r : ℕ;  l : 34 ≤ List.length w✝;  c : c✝ 0 = 0
  --> h : Parses (List.length w✝) c✝ T✝
  --> ⊢ ↑r * (q w✝ / x) ≤ 14 * ∑ i ∈ range (List.length w✝ + 1), ↑(c✝ i) * (q (List.insertIdx w✝ i false) / x) + ms_Kx * (T✝ 0 r + T✝ 1 r / 16)
  · have k := ms.Kx_pos.le.trans_eq (c := ms_Kx) rfl
    --> k : 0 ≤ ms_Kx
    obtain ⟨a, b⟩ := S.tame k (fun w l => Sparse.cap_x @sp S.x (ok.my_blocks.1 ▸ l)) r l c h
    --> a : ↑r * q w✝ ≤ 14 * ∑ i ∈ range (List.length w✝ + 1), ↑(c✝ i) * q (List.insertIdx w✝ i false) + ms_Kx * (T✝ 0 r + T✝ 1 r / 16)
    --> b : 0 ≤ T✝ 0 r + T✝ 1 r / 16
    simp only [← mul_div_assoc, ← sum_div]
    --> ⊢ ↑r * q w✝ / x ≤ (14 * ∑ i ∈ range (List.length w✝ + 1), ↑(c✝ i) * q (List.insertIdx w✝ i false)) / x + ms_Kx * (T✝ 0 r + T✝ 1 r / 16)
    linear_combination a / x + div_le_self (mul_nonneg k b) x1

end Master
end

section -- M2.Signed
/-! The signed tier. -/

namespace Master
open Finset Real Base Numerics
noncomputable section

variable {p q ν δ : Word → ℝ} {H D T x y : ℝ} {w : Word} {s a b i j k m n N : ℕ}

theorem sum_bonf_le (h : ∀ m ≤ N, ∑ w ∈ words m, δ w ≤ T) (j k i) (l : j ≤ n) (u : n ≤ N) :
    ∑ w ∈ words n, bonf δ (j + 1) k i w ≤ ms_paths j k * T := by
  induction j generalizing k i n with
  --> l : 0 ≤ n  ⊢ ∑ w ∈ words n, bonf δ (0 + 1) k i w ≤ ms_paths 0 k * T
  | zero => rw [ms_paths]; /-> ⊢ ∑ w ∈ words n, bonf δ (0 + 1) k i w ≤ (if 0 = 0 then 1 else (if k ≠ 0 then ms_paths 0 (k - 1) else ↑(if 0 % 2 = 0 then 1 else 0)) + ms_paths (0 - 1) (max k 1) / 7) * T -/ induction k generalizing i <;> simp_all [bonf]
  | succ j ih =>
    --> ih : ∀ {n : ℕ} (k i : ℕ), j ≤ n → n ≤ N → ∑ w ∈ words n, bonf δ (j + 1) k i w ≤ ms_paths j k * T
    --> l : j + 1 ≤ n  ⊢ ∑ w ∈ words n, bonf δ (j + 1 + 1) k i w ≤ ms_paths (j + 1) k * T
    rcases n with _ | n; /-> l : j + 1 ≤ 0;  u : 0 ≤ N  ⊢ ∑ w ∈ words 0, bonf δ (j + 1 + 1) k i w ≤ ms_paths (j + 1) k * T -/ omega
    --> l : j + 1 ≤ n + 1;  u : n + 1 ≤ N
    --> ⊢ ∑ w ∈ words (n + 1), bonf δ (j + 1 + 1) k i w ≤ ms_paths (j + 1) k * T
    replace ih (k i) := @ih n k i (by omega) (by omega)
    --> ih : ∀ (k i : ℕ), ∑ w ∈ words n, bonf δ (j + 1) k i w ≤ ms_paths j k * T
    induction k generalizing i <;> rw [ms_paths] <;> simp +singlePass only [bonf] <;>
      grw [sum_add_distrib, ← sum_div, sum_merge, ih]
    --> ⊢ (∑ x ∈ words (n + 1), if (j + 1) % 2 = 0 then δ x else 0) + 2 * (ms_paths j 1 * T) / 14 ≤ (if j + 1 = 0 then 1 else (if 0 ≠ 0 then ms_paths (j + 1) (0 - 1) else ↑(if (j + 1) % 2 = 0 then 1 else 0)) + ms_paths (j + 1 - 1) (max 0 1) / 7) * T
    · by_cases e : (j + 1) % 2 = 0 <;> simp [e] <;> linarith [h _ u]
    --> a✝ : ∀ (i : ℕ), ∑ w ∈ words (n + 1), bonf δ (j + 1 + 1) n✝ i w ≤ ms_paths (j + 1) n✝ * T
    --> ⊢ ∑ x ∈ words (n + 1), bonf δ (j + 1 + 1) n✝ (i - 1) x + 2 * (ms_paths j (n✝ + 1) * T) / 14 ≤ (if j + 1 = 0 then 1 else (if n✝ + 1 ≠ 0 then ms_paths (j + 1) (n✝ + 1 - 1) else ↑(if (j + 1) % 2 = 0 then 1 else 0)) + ms_paths (j + 1 - 1) (max (n✝ + 1) 1) / 7) * T
    · rename_i k x; grw [x]; simp; /-> x : ∀ (i : ℕ), ∑ w ∈ words (n + 1), bonf δ (j + 1 + 1) k i w ≤ ms_paths (j + 1) k * T  ⊢ ms_paths (j + 1) k * T + 2 * (ms_paths j (k + 1) * T) / 14 ≤ (ms_paths (j + 1) k + ms_paths j (k + 1) / 7) * T -/ linarith

def leaf (s : ℕ) (w : Word) : ℝ := ms_nu s (w.length - 14) (enc w) 1048576 / 2 ^ w.length

theorem bonf_eq (s j k i) (hw : w.length = m + 14) (a : j ≤ m) (b : k + j ≤ i) (c : i + j < w.length) :
    ms_bonf s j k (2 ^ i) m (enc w) = 7 ^ j * 2 ^ w.length * bonf (leaf s) (j + 1) k i w := by
  induction j generalizing k i m w with
  --> a : 0 ≤ m;  b : k + 0 ≤ i;  c : i + 0 < List.length w
  --> ⊢ ↑(ms_bonf s 0 k (2 ^ i) m (enc w)) = 7 ^ 0 * 2 ^ List.length w * bonf (leaf s) (0 + 1) k i w
  | zero => clear b c; rw [ms_bonf, if_pos rfl]; induction k generalizing i; simp [bonf, leaf, hw]; field; rename_i h; /-> h : ∀ (i : ℕ), ↑(ms_nu s m (enc w) 1048576) = 7 ^ 0 * 2 ^ List.length w * bonf (leaf s) (0 + 1) n✝ i w  ⊢ ↑(ms_nu s m (enc w) 1048576) = 7 ^ 0 * 2 ^ List.length w * bonf (leaf s) (0 + 1) (n✝ + 1) i w -/ simpa [bonf] using h _
  | succ j ih =>
    --> ih : ∀ {w : Word} {m : ℕ} (k i : ℕ), List.length w = m + 14 → j ≤ m → k + j ≤ i → i + j < List.length w → ↑(ms_bonf s j k (2 ^ i) m (enc w)) = 7 ^ j * 2 ^ List.length w * bonf (leaf s) (j + 1) k i w
    --> a : j + 1 ≤ m;  b : k + (j + 1) ≤ i;  c : i + (j + 1) < List.length w
    --> ⊢ ↑(ms_bonf s (j + 1) k (2 ^ i) m (enc w)) = 7 ^ (j + 1) * 2 ^ List.length w * bonf (leaf s) (j + 1 + 1) k i w
    rcases m with _ | m; /-> hw : List.length w = 0 + 14;  a : j + 1 ≤ 0  ⊢ ↑(ms_bonf s (j + 1) k (2 ^ i) 0 (enc w)) = 7 ^ (j + 1) * 2 ^ List.length w * bonf (leaf s) (j + 1 + 1) k i w -/ omega
    --> hw : List.length w = m + 1 + 14;  a : j + 1 ≤ m + 1
    --> ⊢ ↑(ms_bonf s (j + 1) k (2 ^ i) (m + 1) (enc w)) = …
    replace ih (k i) (b : k + j ≤ i) (c : i + (j + 1) < w.length) :
        ms_bonf s j k (2 ^ i) m (ms_merge (2 ^ i) (enc w)) = 7 ^ j * 2 ^ w.length / 2 * bonf (leaf s) (j + 1) k i (merge i w) := by
      convert @ih (merge i w) m k i (by simp [hw]) (by omega) b (by simp; omega) using 2; swap; simp [hw]; /-> ⊢ 7 ^ j * 2 ^ (m + 1 + 14) / 2 = 7 ^ j * 2 ^ (m + 14) -/ ring
      --> ⊢ ms_bonf s j k (2 ^ i) m (ms_merge (2 ^ i) (enc w)) = ms_bonf s j k (2 ^ i) m (enc (merge i w))
      obtain ⟨z, x, y, u, rfl, rfl⟩ : ∃ z x y u, z.length = i ∧ z ++ x :: y :: u = w :=
        ⟨w.take i, w[i], w[i + 1], w.drop (i + 2), by simp; omega, by simp⟩
      --> ⊢ ms_bonf s j k (2 ^ z.length) m (ms_merge (2 ^ z.length) (enc (z ++ x :: y :: u))) = ms_bonf s j k (2 ^ z.length) m (enc (merge z.length (z ++ x :: y :: u)))
      simp only [merge_append, ms_merge, enc_append, Nat.add_mul_mod_self_left, Nat.add_mul_div_left _ _ (Nat.two_pow_pos _),
        Nat.mod_eq_of_lt (enc_lt z), Nat.div_eq_of_lt (enc_lt z)]
      --> ⊢ ms_bonf s j k (2 ^ z.length) m (enc z + 2 ^ z.length * ((0 + enc (x :: y :: u) + (0 + enc (x :: y :: u)) / 2) % 2 + 2 * ((0 + enc (x :: y :: u)) / 4))) = ms_bonf s j k (2 ^ z.length) m (enc z + 2 ^ z.length * enc ((y ^^ x) :: u))
      congr 3; /-> ⊢ … + 2 * ((0 + enc (x :: y :: u)) / 4) = enc ((y ^^ x) :: u) -/ cases x <;> cases y <;> simp [enc] <;> omega
    induction k generalizing i <;> rw [ms_bonf, bonf]
    --> b : 0 + (j + 1) ≤ i
    --> ⊢ ↑(if j + 1 = 0 then ms_nu s (m + 1) (enc w) 1048576 else (if 0 ≠ 0 then ms_bonf s (j + 1) (0 - 1) (2 ^ i / 2) (m + 1) (enc w) else if (j + 1) % 2 = 0 then 7 ^ (j + 1) * ms_nu s (m + 1) (enc w) 1048576 else 0) + ms_bonf s (j + 1 - 1) (max 0 1) (2 ^ i) (m + 1 - 1) (ms_merge (2 ^ i) (enc w))) = 7 ^ (j + 1) * 2 ^ List.length w * ((if (j + 1) % 2 = 0 then leaf s w else 0) + bonf (leaf s) (j + 1) 1 i (merge i w) / 14)
    · by_cases e : (j + 1) % 2 = 0 <;> simp [e, ih 1 i (by omega) c, leaf, hw] <;> field
    --> a✝ : ∀ (i : ℕ), n✝ + (j + 1) ≤ i → i + (j + 1) < List.length w → ↑(ms_bonf s (j + 1) n✝ (2 ^ i) (m + 1) (enc w)) = 7 ^ (j + 1) * 2 ^ List.length w * bonf (leaf s) (j + 1 + 1) n✝ i w
    --> b : n✝ + 1 + (j + 1) ≤ i  ⊢ (long)
    · rename_i k x
      --> x : ∀ (i : ℕ), k + (j + 1) ≤ i → i + (j + 1) < List.length w → ↑(ms_bonf s (j + 1) k (2 ^ i) (m + 1) (enc w)) = 7 ^ (j + 1) * 2 ^ List.length w * bonf (leaf s) (j + 1 + 1) k i w
      --> b : k + 1 + (j + 1) ≤ i  ⊢ (long)
      obtain ⟨i, rfl⟩ := Nat.exists_eq_add_one.2 (show 0 < i by omega)
      --> b : k + 1 + (j + 1) ≤ i + 1;  c : i + 1 + (j + 1) < List.length w  ⊢ (long)
      simp [ih (k + 1) _ (by omega) c, show 2 ^ (i + 1) / 2 = 2 ^ i by omega, x i (by omega) (by omega)]; /-> ⊢ … + 7 ^ j * 2 ^ List.length w / 2 * bonf (leaf s) (j + 1) (k + 1) (i + 1) (merge (i + 1) w) = 7 ^ (j + 1) * 2 ^ List.length w * (bonf (leaf s) (j + 1 + 1) k i w + bonf (leaf s) (j + 1) (k + 1) (i + 1) (merge (i + 1) w) / 14) -/ ring

theorem edge_eq (u v : Word) : ms_edge u.length (enc (u ++ v)) = edge u := by
  induction u <;> rw [ms_edge]; /-> ⊢ (if [].length = 0 then 0 else if enc ([] ++ v) % 2 = 1 then 1 else ms_edge ([].length - 1) (enc ([] ++ v) / 2) + 1) = edge [] -/ rfl
  --> head✝ : Bool;  tail✝ : List Bool;  tail_ih✝ : ms_edge tail✝.length (enc (tail✝ ++ v)) = edge tail✝
  --> ⊢ (if (head✝ :: tail✝).length = 0 then 0 else if enc (head✝ :: tail✝ ++ v) % 2 = 1 then 1 else ms_edge ((head✝ :: tail✝).length - 1) (enc (head✝ :: tail✝ ++ v) / 2) + 1) = edge (head✝ :: tail✝)
  cases ‹Bool› <;> simp [edge, *]

theorem rev_eq (w u : Word) : ms_rev w.length (enc w) (enc u) = enc (w.reverse ++ u) := by
  induction w generalizing u <;> rw [ms_rev]; /-> ⊢ (if [].length = 0 then enc u else ms_rev ([].length - 1) (enc [] / 2) (enc [] % 2 + 2 * enc u)) = enc ([].reverse ++ u) -/ rfl
  --> head✝ : Bool;  tail✝ : List Bool
  --> tail_ih✝ : ∀ (u : Word), ms_rev tail✝.length (enc tail✝) (enc u) = enc (tail✝.reverse ++ u)
  --> ⊢ (if (head✝ :: tail✝).length = 0 then enc u else ms_rev ((head✝ :: tail✝).length - 1) (enc (head✝ :: tail✝) / 2) (enc (head✝ :: tail✝) % 2 + 2 * enc u)) = enc ((head✝ :: tail✝).reverse ++ u)
  simp [← ‹∀ u, _›]; /-> ⊢ ms_rev tail✝.length (enc tail✝) (head✝.toNat + 2 * enc u) = ms_rev tail✝.length (enc tail✝) (enc (head✝ :: u)) -/ rfl

theorem Near.budget (N : Near q ν m D) (hq : Stat q) (n : ℕ) : ∃ δ : ℕ → Word → ℝ, (∀ s y, 0 ≤ δ s y) ∧ δ 0 [] + δ 1 [] ≤ D ∧
    (∀ s, ∀ k ≤ n, ∑ y ∈ words k, δ s y.reverse ≤ δ s []) ∧ ∀ s y, y.length ≤ n → ∀ L ≥ 0,
      q y * ((-1) ^ s * L) - ν y * (exp ((-1) ^ s * L) - 1) ≤ (n - m : ℕ) * δ s y := by
  obtain ⟨δ, a, b⟩ := exists_budget (s := words n) (m := n - m) N.nonneg 0 (F := fun w L => q w * L - ν w * (exp L - 1))
    (fun t => by simpa using N.dv n (f := fun w => exp (t w) - 1) (by simp [exp_pos])) (by simp)
  --> δ : Word → ℝ;  a : ∀ w ∈ words n, 0 ≤ δ w ∧ ∀ (i : ℝ), q w * i - ν w * (rexp i - 1) ≤ ↑(n - m) * δ w
  --> b : ∑ w ∈ words n, δ w ≤ D
  let d (s : ℕ) (y) := if 0 < (-1) ^ s * (q y - ν y) then |δ y| else 0
  refine ⟨fun s y => ∑ v ∈ words (n - y.length), d s (y ++ v), fun _ _ => by positivity, ?_, fun s k hk => ?_, fun s y hy L L0 => ?_⟩
  --> ⊢ (fun s y => ∑ v ∈ words (n - List.length y), d s (y ++ v)) 0 [] + (fun s y => ∑ v ∈ words (n - List.length y), d s (y ++ v)) 1 [] ≤ D
  · grw [← b, ← sum_add_distrib]
    --> ⊢ ∑ x ∈ words (n - [].length), (d 0 ([] ++ x) + d 1 ([] ++ x)) ≤ ∑ w ∈ words n, δ w
    exact sum_le_sum fun y hy => by have := (a y hy).1; simp [d, abs_of_nonneg this]; /-> y : Word;  hy : y ∈ words (n - [].length);  this : 0 ≤ δ y  ⊢ ((if ν y < q y then δ y else 0) + if q y < ν y then δ y else 0) ≤ δ y -/ split_ifs <;> linarith
  --> s k : ℕ;  hk : k ≤ n
  --> ⊢ ∑ y ∈ words k, (fun s y => ∑ v ∈ words (n - List.length y), d s (y ++ v)) s (List.reverse y) ≤ (fun s y => ∑ v ∈ words (n - List.length y), d s (y ++ v)) s []
  · obtain ⟨j, rfl⟩ := exists_add_of_le hk
    --> j : ℕ
    --> a : ∀ w ∈ words (k + j), 0 ≤ δ w ∧ ∀ (i : ℝ), q w * i - ν w * (rexp i - 1) ≤ ↑(k + j - m) * δ w
    --> b : ∑ w ∈ words (k + j), δ w ≤ D;  hk : k ≤ k + j
    --> ⊢ ∑ y ∈ words k, (fun s y => ∑ v ∈ words (k + j - List.length y), d s (y ++ v)) s (List.reverse y) ≤ (fun s y => ∑ v ∈ words (k + j - List.length y), d s (y ++ v)) s []
    rw [← sum_words_reverse]; /-> ⊢ ∑ w ∈ words k, … s (List.reverse w).reverse ≤ … -/ simpa [sum_words_add] using sum_le_sum (by simp +contextual)
  --> s : ℕ;  y : Word;  hy : List.length y ≤ n;  L : ℝ;  L0 : L ≥ 0
  --> ⊢ … ≤ ↑(n - m) * (fun s y => ∑ v ∈ words (n - List.length y), d s (y ++ v)) s y
  rw [← sum_right hq.snoc y (n - y.length), ← sum_right N.snoc y (n - y.length), sum_mul, sum_mul, ← sum_sub_distrib, mul_sum]
  --> ⊢ ∑ x ∈ words (n - List.length y), (q (y ++ x) * ((-1) ^ s * L) - ν (y ++ x) * (rexp ((-1) ^ s * L) - 1)) ≤ ∑ i ∈ words (n - List.length y), ↑(n - m) * d s (y ++ i)
  refine sum_le_sum fun v hv => ?_
  --> v : Word;  hv : v ∈ words (n - List.length y)
  --> ⊢ q (y ++ v) * ((-1) ^ s * L) - ν (y ++ v) * (rexp ((-1) ^ s * L) - 1) ≤ ↑(n - m) * d s (y ++ v)
  obtain ⟨z, a⟩ := a (y ++ v) (by simp [mem_words.1 hv, hy])
  --> z : 0 ≤ δ (y ++ v);  a : ∀ (i : ℝ), q (y ++ v) * i - ν (y ++ v) * (rexp i - 1) ≤ ↑(n - m) * δ (y ++ v)
  simp only [d, abs_of_nonneg z]; split; /-> h✝ : 0 < (-1) ^ s * (q (y ++ v) - ν (y ++ v))  ⊢ q (y ++ v) * ((-1) ^ s * L) - ν (y ++ v) * (rexp ((-1) ^ s * L) - 1) ≤ ↑(n - m) * δ (y ++ v) -/ exact a _
  --> h✝ : ¬0 < (-1) ^ s * (q (y ++ v) - ν (y ++ v))
  --> ⊢ q (y ++ v) * ((-1) ^ s * L) - ν (y ++ v) * (rexp ((-1) ^ s * L) - 1) ≤ ↑(n - m) * 0
  linear_combination L * not_lt.1 ‹_› + mul_le_mul_of_nonneg_left (add_one_le_exp ((-1) ^ s * L)) (N.pos (y ++ v))

/-- `a` is `x` rounded up, or down. -/
def Rounds (s a : ℕ) (x : ℝ) : Prop := 0 ≤ x ∧ (-1) ^ s * (1048576 * x - a) ≤ 0

theorem Rounds.mul (hs : s < 2) (h : Rounds s a x) (k : Rounds s b y) : Rounds s (ms_mul s a b) (x * y) := by
  have := h.1; have := k.1
  --> this✝ : 0 ≤ x;  this : 0 ≤ y
  suffices (-1 : ℝ) ^ s * (a * b - 1048576 * ms_mul s a b) ≤ 0 from
    ⟨by positivity, by linear_combination (this + (b : ℝ) * h.2) / 1048576 + x * k.2⟩
  interval_cases s <;> simp only [pow_zero, pow_one, one_mul, neg_one_mul, neg_sub, sub_nonpos, ms_mul] <;> norm_cast <;> omega

variable [ok : M2.Cert.Ok]

theorem nu_rounds (hs : s < 2) (h : Rounds s a x) (m y : ℕ) :
    Rounds s (ms_nu s m y a) (x * (16384 * ms_pi s (y / 2 ^ m % 16384) * ∏ i ∈ range m, 2 * ms_up s (y / 2 ^ i % 32768))) := by
  have fix (i) (hi : i < 65536) : Rounds s (ms_fix s i) (ms_factor s i) := by
    have := ((ok.ms_ranges (i / 2 % 16384) (by rw [ms_N, ok.ms_literals.1]; omega)).2.2.2 s hs).1
    --> this : 0 < ms_pi s (i / 2 % 16384)
    exact ⟨by unfold ms_factor ms_up; positivity, ok.ms_fixed s hs i hi⟩
  have slow {a x} (h : Rounds s a x) (y m) (hm : m ≤ 4) :
      Rounds s (ms_slow s m (y % 262144) a) (x * ∏ i ∈ range m, 2 * ms_up s (y / 2 ^ i % 32768)) := by
    induction m <;> rw [ms_slow]; /-> hm : 0 ≤ 4  ⊢ Rounds s (if 0 = 0 then a else ms_mul s (ms_slow s (0 - 1) (y % 262144) a) (ms_fix s (2 * (y % 262144 / 2 ^ (0 - 1) % 32768)))) (x * ∏ i ∈ range 0, 2 * ms_up s (y / 2 ^ i % 32768)) -/ simpa
    --> h✝ : Rounds s a✝¹ x✝
    --> a✝ : n✝ ≤ 4 → Rounds s (ms_slow s n✝ (y % 262144) a) (x * ∏ i ∈ range n✝, 2 * ms_up s (y / 2 ^ i % 32768))
    --> hm : n✝ + 1 ≤ 4
    --> ⊢ Rounds s (if n✝ + 1 = 0 then a else ms_mul s (ms_slow s (n✝ + 1 - 1) (y % 262144) a) (ms_fix s (2 * (y % 262144 / 2 ^ (n✝ + 1 - 1) % 32768)))) (x * ∏ i ∈ range (n✝ + 1), 2 * ms_up s (y / 2 ^ i % 32768))
    rename_i m ih
    --> ih : m ≤ 4 → Rounds s (ms_slow s m (y % 262144) a) (x * ∏ i ∈ range m, 2 * ms_up s (y / 2 ^ i % 32768))
    --> hm : m + 1 ≤ 4
    --> ⊢ Rounds s (if m + 1 = 0 then a else ms_mul s (ms_slow s (m + 1 - 1) (y % 262144) a) (ms_fix s (2 * (y % 262144 / 2 ^ (m + 1 - 1) % 32768)))) (x * ∏ i ∈ range (m + 1), 2 * ms_up s (y / 2 ^ i % 32768))
    have : y % 262144 / 2 ^ m % 32768 = y / 2 ^ m % 32768 := by rw [Nat.add_one_le_iff] at hm; /-> hm : m < 4 -/ interval_cases m <;> omega
    simpa [ms_factor, this, prod_range_succ, mul_assoc] using (ih (by omega)).mul hs (fix (2 * (y / 2 ^ m % 32768)) (by omega))
  have e (m) : (s + 2 * m) % 2 = s ∧ (s + 2 * m) / 2 = m ∧ (s + 2 * m < 8 ↔ m < 4) := by omega
  induction m using Nat.strong_induction_on generalizing a x y with | _ m ih
  --> ih : ∀ m_1 < m, ∀ {x : ℝ} {a : ℕ}, Rounds s a x → ∀ (y : ℕ), Rounds s (ms_nu s m_1 y a) (x * (16384 * ms_pi s (y / 2 ^ m_1 % 16384) * ∏ i ∈ range m_1, 2 * ms_up s (y / 2 ^ i % 32768)))
  rw [ms_nu]; simp only [ms_chunk, e, ← ms_mul.eq_1]
  --> ⊢ Rounds s (if m < 4 then ms_mul s a (ms_slow s (min m 4) (y % 262144) (if min m 4 < 4 then ms_fix s (2 * (y % 262144 / 2 ^ min m 4 % 16384) + 1) else 1048576)) else ms_nu s (m - 4) (y / 16) (ms_mul s a (ms_slow s (min m 4) (y % 262144) (if min m 4 < 4 then ms_fix s (2 * (y % 262144 / 2 ^ min m 4 % 16384) + 1) else 1048576)))) …
  split <;> rename_i l
  --> l : m < 4  ⊢ Rounds s … …
  · have : y % 262144 / 2 ^ m % 16384 = y / 2 ^ m % 16384 := by interval_cases m <;> omega
    simpa [l, l.le, this, ms_factor, Nat.mul_add_div] using h.mul hs (slow (fix (2 * (y / 2 ^ m % 16384) + 1) (by omega)) y m l.le)
  --> l : ¬m < 4  ⊢ Rounds s (ms_nu s (m - 4) (y / 16) …) …
  obtain ⟨m, rfl⟩ := exists_add_of_le (not_lt.1 l)
  --> ih : ∀ m_1 < 4 + m, …;  l : ¬4 + m < 4
  --> ⊢ Rounds s (ms_nu s (4 + m - 4) (y / 16) (ms_mul s a (ms_slow s (min (4 + m) 4) (y % 262144) (if min (4 + m) 4 < 4 then ms_fix s (2 * (y % 262144 / 2 ^ min (4 + m) 4 % 16384) + 1) else 1048576)))) (x * (16384 * ms_pi s (y / 2 ^ (4 + m) % 16384) * ∏ i ∈ range (4 + m), 2 * ms_up s (y / 2 ^ i % 32768)))
  convert ih m (by omega) (h.mul hs (slow (a := 1048576) (x := 1) (by simp [Rounds]) y 4 le_rfl)) (y / 16) using 1
  --> ⊢ ms_nu s (4 + m - 4) (y / 16) … = ms_nu s m (y / 16) (ms_mul s a (ms_slow s 4 (y % 262144) 1048576))
  · simp
  --> ⊢ x * … = x * (1 * ∏ i ∈ range 4, 2 * ms_up s (y / 2 ^ i % 32768)) * (16384 * ms_pi s (y / 16 / 2 ^ m % 16384) * ∏ i ∈ range m, 2 * ms_up s (y / 16 / 2 ^ i % 32768))
  · simp [prod_range_add, pow_add, Nat.div_div_eq_div_mul]; /-> ⊢ x * (16384 * ms_pi s (y / (16 * 2 ^ m) % 16384) * ((∏ i ∈ range 4, 2 * ms_up s (y / 2 ^ i % 32768)) * ∏ x ∈ range m, 2 * ms_up s (y / (16 * 2 ^ x) % 32768))) = (x * …) * (16384 * ms_pi s (y / (16 * 2 ^ m) % 16384) * ∏ x ∈ range m, 2 * ms_up s (y / (16 * 2 ^ x) % 32768)) -/ ring

theorem ref_rounds (hs : s < 2) (l : 14 ≤ w.length) : 0 ≤ ref s w.reverse ∧ (-1) ^ s * (1048576 * ref s w.reverse - leaf s w) ≤ 0 := by
  have M := ok.ms_literals.1
  --> M : ms_M = 14
  obtain ⟨m, hw⟩ := exists_add_of_le l
  --> m : ℕ;  hw : List.length w = 14 + m
  have r := nu_rounds (a := 1048576) (x := 1) hs (by simp [Rounds]) m (enc w)
  --> r : Rounds s (ms_nu s m (enc w) 1048576) (1 * (16384 * ms_pi s (enc w / 2 ^ m % 16384) * ∏ i ∈ range m, 2 * ms_up s (enc w / 2 ^ i % 32768)))
  rw [one_mul, show 16384 * _ * _ = ref s w.reverse * 2 ^ w.length by
    clear r l
    induction m generalizing w with
    --> hw : List.length w = 14 + 0
    --> ⊢ 16384 * ms_pi s (enc w / 2 ^ 0 % 16384) * ∏ i ∈ range 0, 2 * ms_up s (enc w / 2 ^ i % 32768) = …
    | zero => norm_num [ref, after_short, List.take_of_length_le, M, hw, Nat.mod_eq_of_lt (show _ < 16384 from (enc_lt w).trans_eq (by rw [hw]; rfl)), mul_comm]
    | succ m ih =>
      --> ih : ∀ {w : Word}, List.length w = 14 + m → 16384 * ms_pi s (enc w / 2 ^ m % 16384) * ∏ i ∈ range m, 2 * ms_up s (enc w / 2 ^ i % 32768) = ref s (List.reverse w) * 2 ^ List.length w
      --> hw : List.length w = 14 + (m + 1)
      --> ⊢ 16384 * ms_pi s (enc w / 2 ^ (m + 1) % 16384) * ∏ i ∈ range (m + 1), 2 * ms_up s (enc w / 2 ^ i % 32768) = …
      obtain ⟨c, w, rfl⟩ := w.exists_cons_of_length_pos (by omega)
      --> c : Bool;  w : List Bool;  hw : (c :: w).length = 14 + (m + 1)
      --> ⊢ 16384 * ms_pi s (enc (c :: w) / 2 ^ (m + 1) % 16384) * ∏ i ∈ range (m + 1), 2 * ms_up s (enc (c :: w) / 2 ^ i % 32768) = ref s (c :: w).reverse * 2 ^ (c :: w).length
      replace hw : w.length = 14 + m := Nat.succ_injective hw
      simp only [prod_range_succ', pow_succ', ← Nat.div_div_eq_div_mul, enc_cons_div, ← mul_assoc, ih hw]
      --> ⊢ ref s w.reverse * 2 ^ w.length * 2 * ms_up s (enc (c :: w) / 2 ^ 0 % 32768) = …
      simp [ref, after_snoc, List.take_append_of_le_length, M, hw, up, ctx, enc,
        show (c.toNat + 2 * enc w) % 32768 = c.toNat + 2 * (enc w % 16384) by have := c.toNat_le; omega]
      --> ⊢ ms_pi s (enc (List.take 14 w.reverse).reverse) * after (up s) 14 w.reverse * 2 ^ (14 + m) * 2 * ms_up s (c.toNat + 2 * (enc w % 16384)) = ms_pi s (enc (List.take 14 w.reverse).reverse) * (after (up s) 14 w.reverse * ms_up s (c.toNat + 2 * (enc w % 16384))) * 2 ^ (14 + m + 1)
      ring] at r
  --> r : Rounds s (ms_nu s m (enc w) 1048576) (ref s (List.reverse w) * 2 ^ List.length w)
  refine ⟨by simpa using r.1, le_of_mul_le_mul_right (a := 2 ^ w.length) ?_ (by simp)⟩
  --> ⊢ (-1) ^ s * (1048576 * ref s (List.reverse w) - leaf s w) * 2 ^ List.length w ≤ 0 * 2 ^ List.length w
  simpa [leaf, hw, mul_assoc, sub_mul] using r.2

theorem Near.signed (N : Near q ν ms_M D) (S : Source p q H) (x0 : 0 ≤ x)
    (le : ∀ s < 2, ∀ w, ms_M ≤ w.length → (-1) ^ s * ν w ≤ ((-1) ^ s + x / 8) * ref s w) (hn : 18 ≤ n) : ∃ δ : Word → ℝ,
      (∀ w ∈ words n, 0 ≤ δ w ∧ ∀ r > 0, r * (p w / (1 + x)) ≤ r * ms_signed n (enc w) r + δ w) ∧ ∑ w ∈ words n, δ w ≤ D / (1 + x) := by
  obtain ⟨M, hk⟩ := ok.ms_literals
  --> M : ms_M = 14;  hk : ms_block ≤ 7 ∧ 0 < ms_most
  rw [M] at N le
  --> N : Near q ν 14 D
  --> le : ∀ s < 2, ∀ (w : Word), 14 ≤ List.length w → (-1) ^ s * ν w ≤ ((-1) ^ s + x / 8) * ref s w
  obtain ⟨δ, δ0, tot, lev, dv⟩ := N.budget S.y n
  --> δ : ℕ → Word → ℝ;  δ0 : ∀ (s : ℕ) (y : Word), 0 ≤ δ s y;  tot : δ 0 [] + δ 1 [] ≤ D
  --> lev : ∀ (s k : ℕ), k ≤ n → ∑ y ∈ words k, δ s (List.reverse y) ≤ δ s []
  --> dv : ∀ (s : ℕ) (y : Word), List.length y ≤ n → ∀ L ≥ 0, q y * ((-1) ^ s * L) - ν y * (rexp ((-1) ^ s * L) - 1) ≤ ↑(n - 14) * δ s y
  have m0 := hk.2
  --> m0 : 0 < ms_most
  obtain ⟨z, hz⟩ : ∃ z, min 8 (n - 13) = z := ⟨_, rfl⟩
  let B (f j) (w : Word) := bonf f (j + 1) ms_block (z + ms_block - 1) w.reverse
  have B0 (s j w) : 0 ≤ B (δ s ·.reverse) j w := bonf_nonneg (fun _ => δ0 ..) ..
  refine ⟨fun w => (B (δ 0 ·.reverse) 4 w + B (δ 1 ·.reverse) 3 w) / ms_most / (1 + x), fun w hw => ⟨by have := B0 0 4 w; have := B0 1 3 w; positivity, fun r r0 => ?_⟩, ?_⟩
  swap
  --> ⊢ ∑ w ∈ words n, (fun w => (B (fun x => δ 0 (List.reverse x)) 4 w + B (fun x => δ 1 (List.reverse x)) 3 w) / ms_most / (1 + x)) w ≤ D / (1 + x)
  · have := δ0 0 []; have := δ0 1 []
    --> this✝ : 0 ≤ δ 0 [];  this : 0 ≤ δ 1 []
    simp only [← sum_div, sum_add_distrib, B, sum_words_reverse]
    --> ⊢ (∑ w ∈ words n, bonf (fun x => δ 0 (List.reverse x)) (4 + 1) ms_block (z + ms_block - 1) w + ∑ w ∈ words n, bonf (fun x => δ 1 (List.reverse x)) (3 + 1) ms_block (z + ms_block - 1) w) / ms_most / (1 + x) ≤ D / (1 + x)
    gcongr
    --> ⊢ (∑ w ∈ words n, bonf (fun x => δ 0 (List.reverse x)) (4 + 1) ms_block (z + ms_block - 1) w + ∑ w ∈ words n, bonf (fun x => δ 1 (List.reverse x)) (3 + 1) ms_block (z + ms_block - 1) w) / ms_most ≤ D
    grw [div_le_iff₀' m0, sum_bonf_le (lev 0) _ _ _ (by omega) le_rfl, sum_bonf_le (lev 1) _ _ _ (by omega) le_rfl, ← tot, mul_add]
    --> ⊢ ms_paths 4 ms_block * δ 0 [] + ms_paths 3 ms_block * δ 1 [] ≤ ms_most * δ 0 [] + ms_most * δ 1 []
    gcongr <;> simp [ms_most]
  --> w : Word;  hw : w ∈ words n;  r : ℝ;  r0 : r > 0
  --> ⊢ r * (p w / (1 + x)) ≤ r * ms_signed n (enc w) r + (fun w => (B (fun x => δ 0 (List.reverse x)) 4 w + B (fun x => δ 1 (List.reverse x)) 3 w) / ms_most / (1 + x)) w
  rw [mem_words] at hw
  --> hw : List.length w = n
  have hy : ms_rev n (enc w) 0 = enc w.reverse := by simpa [hw] using rev_eq w []
  have low : 0.875 ^ n * (15 / 14) ^ (ms_edge (n - z - ms_block) (enc w) + ms_edge z (enc w.reverse)) * p w ≤ B (q ·.reverse) 4 w - B (q ·.reverse) 3 w := by
    obtain ⟨a, b, c, ha, hb, hc, e⟩ : ∃ a b c : Word, a.length = z ∧ b.length = ms_block ∧ c.reverse.length = n - z - ms_block ∧ a ++ (b ++ c) = w.reverse :=
      ⟨w.reverse.take z, (w.reverse.drop z).take ms_block, (w.reverse.drop z).drop ms_block, by simp; omega, by simp; /-> ⊢ ms_block ≤ List.length w - z -/ omega,
        by simp; omega, by simp only [List.take_append_drop]⟩
    have l := hc; rw [List.length_reverse] at l
    --> l : List.length c = n - z - ms_block
    have u := S.hybrid_le (j := 5) (z := a) (v := b) (u := c) (by omega) (by omega)
    --> u : (fun j => bonf (fun x => q (List.reverse x)) j (List.length b) (List.length (a ++ b) - 1) (a ++ b ++ c)) (5 - 1) - (fun j => bonf (fun x => q (List.reverse x)) j (List.length b) (List.length (a ++ b) - 1) (a ++ b ++ c)) 5 ≤ (-1) ^ 5 * hybrid p a b c
    have v := S.x.le_hybrid a b (c.ne_nil_of_length_pos (by omega))
    --> v : (7 / 8) ^ List.length (a ++ b ++ c) * (15 / 14) ^ (edge (List.reverse c) + edge a) * p (List.reverse (a ++ b ++ c)) ≤ hybrid p a b c
    rw [← edge_eq a (b ++ c), ← edge_eq _ (a ++ b).reverse, ← List.reverse_append] at v
    --> v : (7 / 8) ^ List.length (a ++ b ++ c) * (15 / 14) ^ (ms_edge (List.reverse c).length (enc (a ++ b ++ c).reverse) + ms_edge (List.length a) (enc (a ++ (b ++ c)))) * p (List.reverse (a ++ b ++ c)) ≤ hybrid p a b c
    simp only [List.append_assoc, e, List.length_append, ha, hb, hc, w.length_reverse, List.reverse_reverse, hw] at u v
    --> u : bonf (fun x => q (List.reverse x)) (5 - 1) ms_block (z + ms_block - 1) (List.reverse w) - bonf (fun x => q (List.reverse x)) 5 ms_block (z + ms_block - 1) (List.reverse w) ≤ (-1) ^ 5 * hybrid p a b c
    --> v : (7 / 8) ^ n * (15 / 14) ^ (ms_edge (n - z - ms_block) (enc w) + ms_edge z (enc (List.reverse w))) * p w ≤ hybrid p a b c
    norm_num; /-> ⊢ (7 / 8) ^ n * … * p w ≤ … -/ linear_combination u + v
  have num (s j) (hj : j ≤ 4) := bonf_eq (w := w.reverse) (m := n - 14) s j ms_block (z + ms_block - 1) (by simp; omega) (by omega) (by omega) (by simp; /-> s j : ℕ;  hj : j ≤ 4  ⊢ z + ms_block - 1 + j < List.length w -/ omega)
  --> num : ∀ (s j : ℕ), j ≤ 4 → ↑(ms_bonf s j ms_block (2 ^ (z + ms_block - 1)) (n - 14) (enc (List.reverse w))) = 7 ^ j * 2 ^ (List.reverse w).length * bonf (leaf s) (j + 1) ms_block (z + ms_block - 1) (List.reverse w)
  simp only [ms_signed, hy, hz, Nat.cast_mul, num 0 4 le_rfl, num 1 3 (by simp), List.length_reverse, hw]
  generalize hG : (0.875 ^ n * _ : ℝ) = G at low
  --> G : ℝ
  --> hG : 0.875 ^ n * (15 / 14) ^ (ms_edge (n - z - ms_block) (enc w) + ms_edge z (enc (List.reverse w))) = G
  --> low : G * p w ≤ B (fun x => q (List.reverse x)) 4 w - B (fun x => q (List.reverse x)) 3 w  ⊢ (long)
  have G0 : 0 < G := by subst hG; /-> low : 0.875 ^ n * (15 / 14) ^ (ms_edge (n - z - ms_block) (enc w) + ms_edge z (enc (List.reverse w))) * p w ≤ …  ⊢ 0 < 0.875 ^ n * (15 / 14) ^ (ms_edge (n - z - ms_block) (enc w) + ms_edge z (enc (List.reverse w))) -/ positivity
  have w0 : 0 < n - 14 := by omega
  generalize hL : r * _ * _ / G = L
  --> L : ℝ;  hL : r * ms_most * ↑(n - 14) / G = L  ⊢ (long)
  have L0 : 0 < L := by subst hL; /-> ⊢ 0 < r * ms_most * ↑(n - 14) / G -/ positivity
  have key (s) (hs : s < 2) (j) (hj : j ≤ 4) := bonf_le (n := 14) (N := n) (w := w.reverse) (a := (-1) ^ s * L) (f := (q ·.reverse)) (g := leaf s)
    (b := L * ms_ex ((-1) ^ s * L) * ((-1) ^ s + x / 8) / 1048576) (e := (n - 14 : ℕ)) (δ := (δ s ·.reverse)) (fun y a b => by
      --> s : ℕ;  hs : s < 2;  j : ℕ;  hj : j ≤ 4;  y : Word;  a : 14 ≤ List.length y;  b : List.length y ≤ n
      --> ⊢ (-1) ^ s * L * q (List.reverse y) ≤ L * ms_ex ((-1) ^ s * L) * ((-1) ^ s + x / 8) / 1048576 * leaf s y + ↑(n - 14) * δ s (List.reverse y)
      have : (-1) ^ s * ν y.reverse ≤ ((-1) ^ s + x / 8) * leaf s y / 1048576 := by
        have l := le s hs y.reverse (by simpa); have r := (ref_rounds hs a).2
        --> r0 : r✝ > 0;  hL : r✝ * ms_most * ↑(n - 14) / G = L
        --> l : (-1) ^ s * ν (List.reverse y) ≤ ((-1) ^ s + x / 8) * ref s (List.reverse y)
        --> r : (-1) ^ s * (1048576 * ref s (List.reverse y) - leaf s y) ≤ 0
        have z : 0 ≤ leaf s y := by unfold leaf; /-> ⊢ 0 ≤ ↑(ms_nu s (List.length y - 14) (enc y) 1048576) / 2 ^ List.length y -/ positivity
        interval_cases s
        --> hs : 0 < 2;  l : (-1) ^ 0 * ν (List.reverse y) ≤ ((-1) ^ 0 + x / 8) * ref 0 (List.reverse y)
        --> r : (-1) ^ 0 * (1048576 * ref 0 (List.reverse y) - leaf 0 y) ≤ 0;  z : 0 ≤ leaf 0 y
        --> ⊢ (-1) ^ 0 * ν (List.reverse y) ≤ ((-1) ^ 0 + x / 8) * leaf 0 y / 1048576
        · linear_combination l + (1 + x / 8) / 1048576 * r
        --> hs : 1 < 2;  l : (-1) ^ 1 * ν (List.reverse y) ≤ ((-1) ^ 1 + x / 8) * ref 1 (List.reverse y)
        --> r : (-1) ^ 1 * (1048576 * ref 1 (List.reverse y) - leaf 1 y) ≤ 0;  z : 0 ≤ leaf 1 y
        --> ⊢ (-1) ^ 1 * ν (List.reverse y) ≤ ((-1) ^ 1 + x / 8) * leaf 1 y / 1048576
        · rcases le_total x 8 with h | h <;> nlinarith only [l, r, z, h, N.pos y.reverse]
      have E0 : 0 ≤ ms_ex ((-1) ^ s * L) := div_nonneg_iff.2 (by simpa using le_total ..)
      have E : ms_ex ((-1) ^ s * L) * _ = _ := div_mul_cancel₀ _ (by simp [L0.ne'])
      --> E : ms_ex ((-1) ^ s * L) * ((-1) ^ s * L) = rexp ((-1) ^ s * L) - 1
      linear_combination dv s y.reverse (by simpa) L L0.le + L * ms_ex ((-1) ^ s * L) * this - ν y.reverse * E)
    (j + 1) ms_block (z + ms_block - 1) (by simp; omega) (by simp [hw])
  --> key : ∀ s < 2, ∀ j ≤ 4, (-1) ^ s * L * bonf (fun x => q (List.reverse x)) (j + 1) ms_block (z + ms_block - 1) (List.reverse w) ≤ L * ms_ex ((-1) ^ s * L) * ((-1) ^ s + x / 8) / 1048576 * bonf (leaf s) (j + 1) ms_block (z + ms_block - 1) (List.reverse w) + ↑(n - 14) * bonf (fun x => δ s (List.reverse x)) (j + 1) ms_block (z + ms_block - 1) (List.reverse w)
  --> ⊢ (long)
  have u := key 0 two_pos 4 le_rfl; have v := key 1 one_lt_two 3 (by simp)
  --> u : (-1) ^ 0 * L * bonf (fun x => q (List.reverse x)) (4 + 1) ms_block (z + ms_block - 1) (List.reverse w) ≤ L * ms_ex ((-1) ^ 0 * L) * ((-1) ^ 0 + x / 8) / 1048576 * bonf (leaf 0) (4 + 1) ms_block (z + ms_block - 1) (List.reverse w) + ↑(n - 14) * bonf (fun x => δ 0 (List.reverse x)) (4 + 1) ms_block (z + ms_block - 1) (List.reverse w)
  --> v : (-1) ^ 1 * L * bonf (fun x => q (List.reverse x)) (3 + 1) ms_block (z + ms_block - 1) (List.reverse w) ≤ L * ms_ex ((-1) ^ 1 * L) * ((-1) ^ 1 + x / 8) / 1048576 * bonf (leaf 1) (3 + 1) ms_block (z + ms_block - 1) (List.reverse w) + ↑(n - 14) * bonf (fun x => δ 1 (List.reverse x)) (3 + 1) ms_block (z + ms_block - 1) (List.reverse w)
  --> ⊢ (long)
  simp only [pow_zero, pow_one, one_mul, neg_one_mul] at u v
  --> u : L * … ≤ L * ms_ex L * (1 + x / 8) / 1048576 * … + …
  --> v : -L * … ≤ L * ms_ex (-L) * (-1 + x / 8) / 1048576 * … + …  ⊢ (long)
  generalize hm : max (α := ℝ) _ _ = m
  --> m : ℝ  ⊢ r * (p w / (1 + x)) ≤ r * (m / (G * 2517630976 * 2 ^ n)) + …
  obtain ⟨a, b⟩ := max_le_iff.1 hm.le
  --> a : ms_ex L * (7 ^ 4 * 2 ^ n * bonf (leaf 0) (4 + 1) ms_block (z + ms_block - 1) (List.reverse w)) - ms_ex (-L) * (↑7 * (7 ^ 3 * 2 ^ n * bonf (leaf 1) (3 + 1) ms_block (z + ms_block - 1) (List.reverse w))) ≤ m
  --> b : (ms_ex L * (7 ^ 4 * 2 ^ n * bonf (leaf 0) (4 + 1) ms_block (z + ms_block - 1) (List.reverse w)) + ms_ex (-L) * (↑7 * (7 ^ 3 * 2 ^ n * bonf (leaf 1) (3 + 1) ms_block (z + ms_block - 1) (List.reverse w)))) / 8 ≤ m
  obtain ⟨m, rfl⟩ := mul_left_surjective₀ (a := (2517630976 * 2 ^ n : ℝ)) (by positivity) m
  --> a : … ≤ (fun g => 2517630976 * 2 ^ n * g) m;  b : … ≤ (fun g => 2517630976 * 2 ^ n * g) m
  --> ⊢ r * (p w / (1 + x)) ≤ r * ((fun g => 2517630976 * 2 ^ n * g) m / (G * 2517630976 * 2 ^ n)) + …
  rw [show ((n - 14 : ℕ) : ℝ) = L * (G / r / ms_most) by subst hL; field_simp] at u v
  --> u : … ≤ … + L * (G / r / ms_most) * …;  v : … ≤ … + L * (G / r / ms_most) * …
  have : G * p w ≤ (1 + x) * m + G / r / ms_most * (B (δ 0 ·.reverse) 4 w + B (δ 1 ·.reverse) 3 w) :=
    le_of_mul_le_mul_left (a := 2 ^ n * L) (by linear_combination 2 ^ n * (L * low + u + v) + L * (a + x * b) / 2517630976) (by positivity)
  push_cast; field_simp at this ⊢; /-> this : G * p w * r * ms_most ≤ (1 + x) * m * r * ms_most + G * …  ⊢ G * p w * r * ms_most ≤ (1 + x) * m * r * ms_most + G * … -/ linear_combination this

end
end Master
end

section -- M2.Sharp
/-! Two more facts about the input's frequencies, which `master` lets its user assume. -/

namespace Master
open Finset Base Numerics

/-- No period is at most `S`. -/
def Aperiodic (S : ℕ) (w : Word) : Prop := ∀ i < S, ¬w.drop (i + 1) <+: w

noncomputable def phiLt (w : Word) : ℝ := if w.length < ms_len then phi w else 0

theorem Aperiodic.ret_le {S w} (ap : Aperiodic S w) (l : S < w.length) (d) : ms_ret w.length (enc w) d ≤ if d ≤ S then 0 else 2 ^ (d - w.length) := by
  rw [ms_ret]; split_ifs with a b c e e <;> first | omega | simp [Nat.one_le_two_pow]
  --> a : ¬d = 0;  c : ¬List.length w ≤ d
  --> e : enc w / 2 ^ d = enc w % 2 ^ (List.length w - d) ∧ (∑ e ∈ range d, if enc w / 2 ^ e = enc w % 2 ^ (List.length w - e) ∧ enc w % 2 ^ d / 2 ^ (d - e) = enc w % 2 ^ e then e else 0) = 0
  --> h✝ : d ≤ S  ⊢ False
  have := e.1
  --> this : enc w / 2 ^ d = enc w % 2 ^ (List.length w - d)
  rw [← enc_drop, ← enc_take, enc_inj (by simp), ← List.length_drop, ← List.prefix_iff_eq_take] at this
  --> this : List.drop d w <+: w
  cases d; /-> a : ¬0 = 0;  c : ¬List.length w ≤ 0;  e : enc w / 2 ^ 0 = enc w % 2 ^ (List.length w - 0) ∧ (∑ e ∈ range 0, if … ∧ enc w % 2 ^ 0 / 2 ^ (0 - e) = enc w % 2 ^ e then e else 0) = 0;  h✝ : 0 ≤ S;  this : List.drop 0 w <+: w -/ exacts [a rfl, ap _ ‹_› this]

variable [Num.Ok]

structure Sharp (p : Word → ℝ) (D : ℝ) : Prop where
  single : ∀ {w S A B d}, S ≤ 14 → Aperiodic S w → ms.x.tier w A B → 0 ≤ d → (ms.win w.length + S) * ms_D0 ≤ ms.win w.length * d →
    (S - 0.5) * p w ≤ (S + 1) * 1.01 * A * om w + B * d
  rare : ∀ {w : Word} {c : ℝ}, ∑ d ∈ range (ms_gap 31), ms_ret w.length (enc w) d * ms_pow d ≤ c → c < 1 → p w ≤ ms_pow w.length * (ms_aH 31 / (1 - c))
  signed : ∀ n ≥ 18, ∃ δ : Word → ℝ, (∀ w ∈ words n, 0 ≤ δ w ∧ ∀ r > 0, r * p w ≤ r * ms_signed n (enc w) r + δ w) ∧ ∑ w ∈ words n, δ w ≤ D

def PaysX (f : Word → ℝ) (sh X : ℝ) : Prop :=
  ∀ p δ D, ms.x.Adversary p δ D → Sharp p D → (∀ w, ms.Stakes w (p w) (δ w)) → ∀ U : Finset Word, ∑ w ∈ U, p w * f w ≤ sh * D + X

end Master
end

section -- M2.Single
/-! A word that can't overlap itself much may be looked for at many places in one window. -/

namespace Master
open Finset Real Base
noncomputable section
attribute [local congr] sum_words_congr

variable {p q ν g : Word → ℝ} {H D G t : ℝ} {P : Params} {w x : Word} {S : ℕ}

theorem W_dups (G0 : 0 ≤ G) (le : G ≤ W g x) (u : Word) (hu : true ∉ u.dropLast) (s : ℕ) {F : Word → ℝ} (F0 : ∀ y, 0 ≤ F y)
    (h : ∀ d < s, d ≤ u.length → ∀ y, g y ≤ F (.replicate d false ++ (u ++ y))) :
    ((15 / 16) ^ u.length - (17 / 16) ^ u.length / 3 ^ s) * G ≤ W F (u ++ x) := by
  induction u generalizing s F <;> rcases s with _ | s
  --> hu : true ∉ [].dropLast
  --> h : ∀ d < 0, d ≤ [].length → ∀ (y : Word), g y ≤ F (List.replicate d false ++ ([] ++ y))
  --> ⊢ ((15 / 16) ^ [].length - (17 / 16) ^ [].length / 3 ^ 0) * G ≤ W F ([] ++ x)
  case nil.zero | cons.zero => exact le_W fun _ _ => (mul_nonpos_of_nonpos_of_nonneg (by
    rw [pow_zero, div_one, sub_nonpos]; gcongr; norm_num) G0).trans (F0 _)
  --> hu : true ∉ [].dropLast
  --> h : ∀ d < s + 1, d ≤ [].length → ∀ (y : Word), g y ≤ F (List.replicate d false ++ ([] ++ y))
  --> ⊢ ((15 / 16) ^ [].length - (17 / 16) ^ [].length / 3 ^ (s + 1)) * G ≤ W F ([] ++ x)
  · exact (mul_le_of_le_one_left G0 (by simp)).trans (le.trans (W_mono fun y _ => h 0 s.succ_pos le_rfl y))
  --> head✝ : Bool;  tail✝ : List Bool
  --> tail_ih✝ : true ∉ tail✝.dropLast → ∀ (s : ℕ) {F : Word → ℝ}, (∀ (y : Word), 0 ≤ F y) → (∀ d < s, d ≤ tail✝.length → ∀ (y : Word), g y ≤ F (List.replicate d false ++ (tail✝ ++ y))) → ((15 / 16) ^ tail✝.length - (17 / 16) ^ tail✝.length / 3 ^ s) * G ≤ W F (tail✝ ++ x)
  --> hu : true ∉ (head✝ :: tail✝).dropLast
  --> h : ∀ d < s + 1, d ≤ (head✝ :: tail✝).length → ∀ (y : Word), g y ≤ F (List.replicate d false ++ (head✝ :: tail✝ ++ y))
  --> ⊢ ((15 / 16) ^ (head✝ :: tail✝).length - (17 / 16) ^ (head✝ :: tail✝).length / 3 ^ (s + 1)) * G ≤ W F (head✝ :: tail✝ ++ x)
  rename_i c u ih
  --> c : Bool;  u : List Bool
  --> ih : true ∉ u.dropLast → ∀ (s : ℕ) {F : Word → ℝ}, (∀ (y : Word), 0 ≤ F y) → (∀ d < s, d ≤ u.length → ∀ (y : Word), g y ≤ F (List.replicate d false ++ (u ++ y))) → ((15 / 16) ^ u.length - (17 / 16) ^ u.length / 3 ^ s) * G ≤ W F (u ++ x)
  --> hu : true ∉ (c :: u).dropLast
  --> h : ∀ d < s + 1, d ≤ (c :: u).length → ∀ (y : Word), g y ≤ F (List.replicate d false ++ (c :: u ++ y))
  --> ⊢ ((15 / 16) ^ (c :: u).length - (17 / 16) ^ (c :: u).length / 3 ^ (s + 1)) * G ≤ W F (c :: u ++ x)
  have e : (u = [] ∨ c = false) ∧ true ∉ u.dropLast := by clear * - hu; cases u <;> simp_all
  have this {d} (l : d ≤ u.length) (y) : c :: (.replicate d false ++ y) = .replicate d false ++ c :: y := by
    rcases e.1 with rfl | rfl
    --> ih : true ∉ [].dropLast → ∀ (s : ℕ) {F : Word → ℝ}, (∀ (y : Word), 0 ≤ F y) → (∀ d < s, d ≤ [].length → ∀ (y : Word), g y ≤ F (List.replicate d false ++ ([] ++ y))) → ((15 / 16) ^ [].length - (17 / 16) ^ [].length / 3 ^ s) * G ≤ W F ([] ++ x)
    --> hu : true ∉ [c].dropLast
    --> h : ∀ d < s + 1, d ≤ [c].length → ∀ (y : Word), g y ≤ F (List.replicate d false ++ ([c] ++ y))
    --> e : ([] = [] ∨ c = false) ∧ true ∉ [].dropLast;  l : d ≤ [].length
    · rw [Nat.le_zero.1 l]; /-> ⊢ c :: (List.replicate 0 false ++ y) = List.replicate 0 false ++ c :: y -/ rfl
    --> hu : true ∉ (false :: u).dropLast
    --> h : ∀ d < s + 1, d ≤ (false :: u).length → ∀ (y : Word), g y ≤ F (List.replicate d false ++ (false :: u ++ y))
    --> e : (u = [] ∨ false = false) ∧ true ∉ u.dropLast
    --> ⊢ false :: (List.replicate d false ++ y) = List.replicate d false ++ false :: y
    · rw [List.append_cons, ← List.replicate_succ']; /-> ⊢ false :: (List.replicate d false ++ y) = List.replicate (d + 1) false ++ y -/ rfl
  grw [List.cons_append, W_cons, ← ih e.2 (s + 1) (fun _ => F0 (c :: _)) fun d a l y => this l _ ▸ h d a (l.trans (by simp)) y,
    ← ih e.2 s (fun _ => F0 (false :: c :: _)) fun d a l y => this l _ ▸ h (d + 1) (by simpa) (by simpa) y, ← le_W fun _ _ => F0 _]
  --> ⊢ … ≤ 7 / 8 * (((15 / 16) ^ u.length - (17 / 16) ^ u.length / 3 ^ (s + 1)) * G) + 1 / 16 * (((15 / 16) ^ u.length - (17 / 16) ^ u.length / 3 ^ s) * G) + 1 / 16 * 0
  simp only [List.length_cons]; apply le_of_eq; /-> ⊢ ((15 / 16) ^ (u.length + 1) - (17 / 16) ^ (u.length + 1) / 3 ^ (s + 1)) * G = … -/ ring

def occurs (w : Word) (s : ℕ) (x : Word) : ℝ := if ∃ i < s, w <+: x.drop i then 1 else 0

theorem Aperiodic.cons (h : Aperiodic S w) {s : ℕ} (le : s ≤ S) (c : Bool) : occurs w (s + 1) (c :: x) = starts w (c :: x) + occurs w s x := by
  simp only [occurs, starts, Nat.exists_lt_succ_left, List.drop]
  --> ⊢ (if w <+: c :: x ∨ ∃ m < s, w <+: List.drop m x then 1 else 0) = (if w <+: c :: x then 1 else 0) + if ∃ i < s, w <+: List.drop i x then 1 else 0
  by_cases e : w <+: c :: x <;> simp [e]
  --> e : w <+: c :: x  ⊢ ∀ x_1 < s, ¬w <+: List.drop x_1 x
  exact fun i hi k => h i (by omega) (List.prefix_of_prefix_length_le (e.drop _) k (by simp))

theorem Source.renew (R : Source p q H) (ap : Aperiodic S w) {F : ℕ → Word → ℝ} {K : ℕ} (F0 : ∀ s y, 0 ≤ F s y)
    (sh : ∀ s c y, F s y ≤ F (s + 1) (c :: y)) (loc : Loc (w.length + K + S) (F (S + 1))) (G0 : 0 ≤ G)
    (hit : ∀ s x, K ≤ x.length → (1 - 2.75 / 3 ^ s) * G ≤ W (F s) (w ++ x)) :
    (S - 0.5) * (p w * G) ≤ ∑ y ∈ words (w.length + K + S), q y * F (S + 1) y := by
  have W0 (s x) : 0 ≤ W (F s) x := le_W fun _ _ => F0 ..
  have o0 (s x) : 0 ≤ occurs w s x := by unfold occurs; /-> ⊢ 0 ≤ if ∃ i < s, w <+: List.drop i x then 1 else 0 -/ positivity
  have pG := mul_nonneg (R.x.1 w) G0
  --> pG : 0 ≤ p w * G
  have key (s m) (hs : s ≤ S + 1) (le : w.length + K + s ≤ m + 1) :
      ((8 * s - 11) / 9 + 1 / 3 ^ s) * (p w * G) ≤ ∑ x ∈ words m, p x * (occurs w s x * W (F s) x) := by
    induction s using Nat.twoStepInduction generalizing m with
    | zero | one => exact (mul_nonpos_of_nonpos_of_nonneg (by norm_num) pG).trans (sum_nonneg fun x _ =>
      mul_nonneg (R.x.1 x) (mul_nonneg (o0 ..) (W0 ..)))
    | more s a b =>
      --> a : ∀ (m : ℕ), s ≤ S + 1 → List.length w + K + s ≤ m + 1 → ((8 * ↑s - 11) / 9 + 1 / 3 ^ s) * (p w * G) ≤ ∑ x ∈ words m, p x * (occurs w s x * W (F s) x)
      --> b : ∀ (m : ℕ), s + 1 ≤ S + 1 → List.length w + K + (s + 1) ≤ m + 1 → ((8 * ↑(s + 1) - 11) / 9 + 1 / 3 ^ (s + 1)) * (p w * G) ≤ ∑ x ∈ words m, p x * (occurs w (s + 1) x * W (F (s + 1)) x)
      --> hs : s + 2 ≤ S + 1;  le : List.length w + K + (s + 2) ≤ m + 1
      --> ⊢ ((8 * ↑(s + 2) - 11) / 9 + 1 / 3 ^ (s + 2)) * (p w * G) ≤ ∑ x ∈ words m, p x * (occurs w (s + 2) x * W (F (s + 2)) x)
      rcases m with _ | m; /-> le : List.length w + K + (s + 2) ≤ 0 + 1  ⊢ … ≤ ∑ x ∈ words 0, … -/ omega
      --> le : List.length w + K + (s + 2) ≤ m + 1 + 1  ⊢ … ≤ ∑ x ∈ words (m + 1), …
      have this (c) (x : Word) (hx : x ∈ words m) := mul_le_mul_of_nonneg_left (show starts w (c :: x) * ((1 - 2.75 / 3 ^ (s + 2)) * G) +
          (7 / 8 * (occurs w (s + 1) x * W (F (s + 1)) x) + 1 / 8 * (occurs w s x * W (F s) x)) ≤ occurs w (s + 2) (c :: x) * W (F (s + 2)) (c :: x) by
        rw [ap.cons (by omega), add_mul]
        --> ⊢ … ≤ starts w (c :: x) * W (F (s + 2)) (c :: x) + occurs w (s + 1) x * W (F (s + 2)) (c :: x)
        refine add_le_add ?_ ?_
        --> ⊢ starts w (c :: x) * ((1 - 2.75 / 3 ^ (s + 2)) * G) ≤ starts w (c :: x) * W (F (s + 2)) (c :: x)
        · simp only [starts, boole_mul]; split; swap; /-> h✝ : ¬w <+: c :: x  ⊢ 0 ≤ 0 -/ rfl
          --> h✝ : w <+: c :: x  ⊢ (1 - 2.75 / 3 ^ (s + 2)) * G ≤ W (F (s + 2)) (c :: x)
          obtain ⟨v, e⟩ := ‹w <+: _›
          --> v : List Bool;  e : w ++ v = c :: x
          exact e ▸ hit _ v (by have := congrArg List.length e; simp at this hx; /-> this : List.length w + v.length = List.length x + 1;  hx : List.length x = m  ⊢ K ≤ v.length -/ omega)
        --> ⊢ … + 1 / 8 * (occurs w s x * W (F s) x) ≤ …
        have := o0 (s + 1) x; have := W0 s x
        --> this✝ : 0 ≤ occurs w (s + 1) x;  this : 0 ≤ W (F s) x
        have l (a b) := W_mono (x := x) fun y _ => (sh s a y).trans (sh _ b _)
        --> l : ∀ (a b : Bool), W (F s) x ≤ W (fun y => F (s + 1 + 1) (b :: a :: y)) x
        grw [W_cons, ← l, ← l, ← W_mono fun y _ => sh (s + 1) c y, show occurs w s x ≤ occurs w (s + 1) x by unfold occurs; split; rw [if_pos (‹∃ _, _›.imp fun _ => .imp_left Nat.lt_succ_of_lt)]; /-> h✝ : ¬∃ i < s, w <+: List.drop i x  ⊢ 0 ≤ if ∃ i < s + 1, w <+: List.drop i x then 1 else 0 -/ positivity]
        --> ⊢ … + 1 / 8 * (occurs w (s + 1) x * W (F s) x) ≤ occurs w (s + 1) x * (7 / 8 * W (fun y => F (s + 1) y) x + 1 / 16 * W (F s) x + 1 / 16 * W (F s) x)
        linarith) (R.x.1 (c :: x))
      --> this : ∀ (c : Bool), ∀ x ∈ words m, p (c :: x) * (starts w (c :: x) * ((1 - 2.75 / 3 ^ (s + 2)) * G) + (7 / 8 * (occurs w (s + 1) x * W (F (s + 1)) x) + 1 / 8 * (occurs w s x * W (F s) x))) ≤ p (c :: x) * (occurs w (s + 2) (c :: x) * W (F (s + 2)) (c :: x))
      refine le_trans (by push_cast; apply le_of_eq; ring) ((add_le_add (le_refl (p w * ((1 - 2.75 / 3 ^ (s + 2)) * G))) <| add_le_add
        (mul_le_mul_of_nonneg_left (a := 7 / 8) (b m (by omega) (by omega)) (by norm_num))
        (mul_le_mul_of_nonneg_left (a := 1 / 8) (a m (by omega) (by omega)) (by norm_num))).trans ?_)
      --> ⊢ p w * ((1 - 2.75 / 3 ^ (s + 2)) * G) + (7 / 8 * ∑ x ∈ words m, p x * (occurs w (s + 1) x * W (F (s + 1)) x) + 1 / 8 * ∑ x ∈ words m, p x * (occurs w s x * W (F s) x)) ≤ …
      rw [← sum_mul_starts (m := m + 1) R.x.snoc (y := w) (by omega)]
      --> ⊢ (∑ z ∈ words (m + 1), p z * starts w z) * ((1 - 2.75 / 3 ^ (s + 2)) * G) + … ≤ …
      simp only [sum_words_cons, sum_mul, mul_sum, ← sum_add_distrib]
      --> ⊢ ∑ x ∈ words m, ((p (false :: x) * starts w (false :: x) + p (true :: x) * starts w (true :: x)) * ((1 - 2.75 / 3 ^ (s + 2)) * G) + (7 / 8 * (p x * …) + 1 / 8 * (p x * (occurs w s x * W (F s) x)))) ≤ ∑ w_1 ∈ words m, (p (false :: w_1) * (occurs w (s + 2) (false :: w_1) * W (F (s + 2)) (false :: w_1)) + p (true :: w_1) * (occurs w (s + 2) (true :: w_1) * W (F (s + 2)) (true :: w_1)))
      exact sum_le_sum fun x hx => by rw [← R.x.cons x]; /-> x : Word;  hx : x ∈ words m  ⊢ … + (7 / 8 * ((p (false :: x) + p (true :: x)) * …) + 1 / 8 * ((p (false :: x) + p (true :: x)) * (occurs w s x * W (F s) x))) ≤ p (false :: x) * (occurs w (s + 2) (false :: x) * W (F (s + 2)) (false :: x)) + p (true :: x) * (occurs w (s + 2) (true :: x) * W (F (s + 2)) (true :: x)) -/ linear_combination this false x hx + this true x hx
  have this (s) (h : s ≤ S + 1) : (8 * s - 11) / 9 * (p w * G) ≤ ∑ x ∈ words (w.length + K + S), p x * W (F s) x :=
    (mul_le_mul_of_nonneg_right (by simp) pG).trans <| (key s _ h (by omega)).trans <| sum_le_sum fun x _ =>
      mul_le_mul_of_nonneg_left (mul_le_of_le_one_left (W0 ..) (ite_le_one le_rfl zero_le_one)) (R.x.1 x)
  refine le_trans ?_ ((add_le_add (this _ le_rfl) (div_le_div_of_nonneg_right (this S S.le_succ) (c := 8) (by simp))).trans ?_)
  --> ⊢ (↑S - 0.5) * (p w * G) ≤ (8 * ↑(S + 1) - 11) / 9 * (p w * G) + (8 * ↑S - 11) / 9 * (p w * G) / 8
  · push_cast; /-> ⊢ (↑S - 0.5) * (p w * G) ≤ (8 * (↑S + 1) - 11) / 9 * (p w * G) + (8 * ↑S - 11) / 9 * (p w * G) / 8 -/ linarith
  --> ⊢ ∑ x ∈ words (List.length w + K + S), p x * W (F (S + 1)) x + (∑ x ∈ words (List.length w + K + S), p x * W (F S) x) / 8 ≤ …
  rw [R.out loc, sum_div, ← sum_add_distrib]
  --> ⊢ ∑ x ∈ words (List.length w + K + S), (p x * W (F (S + 1)) x + p x * W (F S) x / 8) ≤ ∑ w ∈ words (List.length w + K + S), p w * W (padL (F (S + 1))) w
  refine sum_le_sum fun x _ => ?_
  --> x : Word;  x✝ : x ∈ words (List.length w + K + S)
  --> ⊢ p x * W (F (S + 1)) x + p x * W (F S) x / 8 ≤ p x * W (padL (F (S + 1))) x
  rw [mul_div_assoc, ← mul_add, ← W_div_const, ← W_add]
  --> ⊢ p x * W (fun y => F (S + 1) y + F S y / 8) x ≤ p x * W (padL (F (S + 1))) x
  exact mul_le_mul_of_nonneg_left (W_mono fun y _ => by rw [padL]; linear_combination (sh S false y + sh S true y) / 16) (R.x.1 x)

theorem Near.aperiodic (N : Near q ν P.n1 D) (R : Source p q H) (dom : ∀ k ≤ S, ∀ w, ∑ u ∈ words k, ν (u ++ w) ≤ t * P.om w)
    (ins : P.Inserts) (t1 : 1 ≤ t) (ap : Aperiodic S w) {A B d : ℝ} (h : P.x.tier w A B) (d0 : 0 ≤ d)
    (hd : (P.win w.length + S) * D ≤ P.win w.length * d) : (S - 0.5) * p w ≤ (S + 1) * t * A * P.om w + B * d := by
  obtain ⟨e, he, k, hk, L, L0, G, G0, hG, hA, hB⟩ := h
  --> e : ℕ;  he : e = 0 ∨ e = ends w;  k : ℕ;  hk : k ≤ P.kmax (List.length w);  L : ℕ → ℝ
  --> L0 : ∀ (j : ℕ), 0 ≤ L j;  G : ℝ;  G0 : G > 0
  --> hG : G ≤ (15 / 16) ^ e * ∑ j ∈ range (k + 1), binPmf (List.length w - e) j * L j
  --> hA : ∑ j ∈ range (k + 1), (P.gam / 2) ^ j * ballSize (List.length w - e) j * (rexp (L j) - 1) ≤ A * G
  --> hB : ↑(List.length w + P.kmax (List.length w) - P.n1) ≤ B * G
  rw [Params.win] at hd
  --> hd : (↑(List.length w + P.kmax (List.length w) - P.n1) + ↑S) * D ≤ ↑(List.length w + P.kmax (List.length w) - P.n1) * d
  generalize P.kmax _ = K at hd hk hB
  --> K : ℕ;  hd : (↑(List.length w + K - P.n1) + ↑S) * D ≤ ↑(List.length w + K - P.n1) * d;  hk : k ≤ K
  --> hB : ↑(List.length w + K - P.n1) ≤ B * G
  obtain ⟨u, m, v, r, eq, rfl, hu, hv, -⟩ := exists_ends he
  --> u m v : Word;  r : ℕ;  eq : w = u ++ m ++ v
  --> he : List.length u + List.length v = 0 ∨ List.length u + List.length v = ends w
  --> hG : G ≤ (15 / 16) ^ (List.length u + List.length v) * ∑ j ∈ range (k + 1), binPmf (List.length w - (List.length u + List.length v)) j * L j
  --> hA : ∑ j ∈ range (k + 1), (P.gam / 2) ^ j * ballSize (List.length w - (List.length u + List.length v)) j * (rexp (L j) - 1) ≤ A * G
  --> hu : List.length u ≤ 8 ∧ true ∉ List.dropLast u;  hv : true ∉ List.tail v
  have N' : Flow fun w => ∑ k ∈ range (S + 1), ∑ u ∈ words k, ν (u ++ w) :=
    ⟨fun w => by simp only [← sum_add_distrib, ← List.append_assoc, N.snoc], fun _ => sum_nonneg fun _ _ => sum_nonneg fun _ _ => N.pos _⟩
  obtain ⟨f, ⟨f0, loc⟩, a, b⟩ := N'.stake (t := (S + 1) * t) (m := w.length + K) (fun w => by
    --> ap : Aperiodic S w✝;  hd : (↑(List.length w✝ + K - P.n1) + ↑S) * D ≤ ↑(List.length w✝ + K - P.n1) * d
    --> hB : ↑(List.length w✝ + K - P.n1) ≤ B * G;  eq : w✝ = u ++ m ++ v
    --> he : List.length u + List.length v = 0 ∨ List.length u + List.length v = ends w✝
    --> hG : G ≤ … * ∑ j ∈ range (k + 1), binPmf (List.length w✝ - (List.length u + List.length v)) j * L j
    --> hA : ∑ j ∈ range (k + 1), (P.gam / 2) ^ j * ballSize (List.length w✝ - (List.length u + List.length v)) j * (rexp (L j) - 1) ≤ A * G
    --> ⊢ ∑ k ∈ range (S + 1), ∑ u ∈ words k, ν (u ++ w) ≤ (↑S + 1) * t * P.om w
    grw [sum_le_sum fun k hk => dom k (mem_range_succ_iff.1 hk) w]; simp [mul_assoc]) ins (one_le_mul_of_one_le_of_one_le (by simp) t1)
    u m v hv (.inl rfl) L0 (add_le_add (congrArg _ eq).ge hk)
  --> f : Word → ℝ;  f0 : 0 ≤ f;  loc : Loc (List.length w + K) f
  --> a : ∑ y ∈ words (List.length w + K), (∑ k ∈ range (S + 1), ∑ u ∈ words k, ν (u ++ y)) * f y ≤ (∑ j ∈ range (k + 1), (P.gam / 2) ^ j * ballSize (List.length m) j * (rexp (L j) - 1)) * ((↑S + 1) * t * P.om (u ++ m ++ v))
  --> b : ∀ (x : Word), k ≤ List.length x → (15 / 16) ^ List.length v * ∑ j ∈ range (k + 1), binPmf (List.length m) j * L j ≤ Wr 0 (fun y => log (1 + f (u ++ y))) (m ++ (v ++ x))
  rw [show w.length - _ = m.length by simp [eq]; omega] at hG hA
  --> hG : G ≤ (15 / 16) ^ (List.length u + List.length v) * ∑ j ∈ range (k + 1), binPmf (List.length m) j * L j
  --> hA : ∑ j ∈ range (k + 1), (P.gam / 2) ^ j * ballSize (List.length m) j * (rexp (L j) - 1) ≤ A * G
  have s1 (s) (y : Word) : 1 ≤ 1 + ∑ i ∈ range s, f (y.drop i) := le_add_of_nonneg_right (sum_nonneg fun _ _ => f0 _)
  have s0 (s y) := one_pos.trans_le (s1 s y)
  --> s0 : ∀ (s : ℕ) (y : Word), 0 < 1 + ∑ i ∈ range s, f (List.drop i y)
  have l := R.renew (K := K) ap (fun s y => log_nonneg (s1 s y)) (fun s c y => log_le_log (s0 ..) (by simpa [sum_range_succ'] using f0 _))
    (fun a b l => by
      --> a b : Word;  l : List.length w + K + S ≤ List.length a
      --> ⊢ log (1 + ∑ i ∈ range (S + 1), f (List.drop i (a ++ b))) = log (1 + ∑ i ∈ range (S + 1), f (List.drop i a))
      congr! 3 with i hi
      --> i : ℕ;  hi : i ∈ range (S + 1)  ⊢ f (List.drop i (a ++ b)) = f (List.drop i a)
      rw [mem_range] at hi
      --> hi : i < S + 1
      rw [List.drop_append_of_le_length (by omega), loc _ _ (by simp; omega)]) G0.le fun s x hx => by
    --> s : ℕ;  x : Word;  hx : K ≤ List.length x
    --> ⊢ (1 - 2.75 / 3 ^ s) * G ≤ W (fun y => log (1 + ∑ i ∈ range s, f (List.drop i y))) (w ++ x)
    refine le_trans ?_ (W_dups (G := G / (15 / 16) ^ u.length) (by positivity) (le_trans ?_ (b x (by omega))) u hu.2 s (fun y => log_nonneg (s1 s y))
      (fun d hd _ y => log_le_log (s0 1 (u ++ y) |>.trans_eq (by simp)) ?_) |>.trans_eq (by simp [eq]))
    --> ⊢ (1 - 2.75 / 3 ^ s) * G ≤ ((15 / 16) ^ List.length u - (17 / 16) ^ List.length u / 3 ^ s) * (G / (15 / 16) ^ List.length u)
    · grw [pow_le_pow_left₀ (a := 17 / 16) (b := (17 / 15 * (15 / 16) : ℝ)) (by norm_num) (by norm_num), mul_pow,
        (pow_le_pow_right₀ (a := (17 / 15 : ℝ)) (by norm_num) hu.1).trans (c := 2.75) (by norm_num)]
      --> ⊢ (1 - 2.75 / 3 ^ s) * G ≤ ((15 / 16) ^ List.length u - 2.75 * (15 / 16) ^ List.length u / 3 ^ s) * (G / (15 / 16) ^ List.length u)
      field_simp; /-> ⊢ 3 ^ s - 2.75 ≤ 3 ^ s - 2.75 -/ rfl
    --> ⊢ G / (15 / 16) ^ List.length u ≤ (15 / 16) ^ List.length v * ∑ j ∈ range (k + 1), binPmf (List.length m) j * L j
    · grw [hG]; field_simp; rw [pow_add]; /-> ⊢ (15 / 16) ^ List.length u * (15 / 16) ^ List.length v * ∑ x ∈ range (k + 1), binPmf (List.length m) x * L x ≤ (∑ x ∈ range (k + 1), binPmf (List.length m) x * L x) * (15 / 16) ^ List.length u * (15 / 16) ^ List.length v -/ linarith
    --> d0 : 0 ≤ d✝;  hd✝ : (↑(List.length w + K - P.n1) + ↑S) * D ≤ ↑(List.length w + K - P.n1) * d✝;  d : ℕ
    --> hd : d < s;  x✝ : d ≤ List.length u;  y : Word
    --> ⊢ 1 + f (u ++ y) ≤ 1 + ∑ i ∈ range s, f (List.drop i (List.replicate d false ++ (u ++ y)))
    · grw [← single_le_sum (fun i _ => f0 (List.drop i _)) (mem_range.2 hd)]; /-> ⊢ 1 + f (u ++ y) ≤ 1 + f (List.drop d (List.replicate d false ++ (u ++ y))) -/ simp
  --> l : (↑S - 0.5) * (p w * G) ≤ ∑ y ∈ words (List.length w + K + S), q y * log (1 + ∑ i ∈ range (S + 1), f (List.drop i y))
  have e : ∑ y ∈ words (w.length + K + S), ν y * ∑ i ∈ range (S + 1), f (y.drop i) =
      ∑ y ∈ words (w.length + K), (∑ k ∈ range (S + 1), ∑ u ∈ words k, ν (u ++ y)) * f y := by
    simp only [mul_sum, sum_mul, sum_comm (t := range _)]
    --> ⊢ ∑ y ∈ range (S + 1), ∑ x ∈ words (List.length w + K + S), ν x * f (List.drop y x) = ∑ y ∈ range (S + 1), ∑ x ∈ words (List.length w + K), ∑ i ∈ words y, ν (i ++ x) * f x
    refine sum_congr rfl fun i hi => ?_
    --> i : ℕ;  hi : i ∈ range (S + 1)
    --> ⊢ ∑ x ∈ words (List.length w + K + S), ν x * f (List.drop i x) = ∑ x ∈ words (List.length w + K), ∑ i ∈ words i, ν (i ++ x) * f x
    obtain ⟨j, rfl⟩ := exists_add_of_le (mem_range_succ_iff.1 hi)
    --> j : ℕ;  dom : ∀ k ≤ i + j, ∀ (w : Word), ∑ u ∈ words k, ν (u ++ w) ≤ t * P.om w
    --> ap : Aperiodic (i + j) w
    --> hd : (↑(List.length w + K - P.n1) + ↑(i + j)) * D ≤ ↑(List.length w + K - P.n1) * d
    --> N' : Flow fun w => ∑ k ∈ range (i + j + 1), ∑ u ∈ words k, ν (u ++ w)
    --> a : ∑ y ∈ words (List.length w + K), (∑ k ∈ range (i + j + 1), ∑ u ∈ words k, ν (u ++ y)) * f y ≤ … * ((↑(i + j) + 1) * t * P.om (u ++ m ++ v))
    --> l : (↑(i + j) - 0.5) * (p w * G) ≤ ∑ y ∈ words (List.length w + K + (i + j)), q y * log (1 + ∑ i ∈ range (i + j + 1), f (List.drop i y))
    --> hi : i ∈ range (i + j + 1)  ⊢ ∑ x ∈ words (List.length w + K + (i + j)), ν x * f (List.drop i x) = …
    generalize w.length + K = n at loc ⊢
    --> n : ℕ;  loc : Loc n f
    --> ⊢ ∑ x ∈ words (n + (i + j)), ν x * f (List.drop i x) = ∑ x ∈ words n, ∑ i ∈ words i, ν (i ++ x) * f x
    rw [sum_comm, add_left_comm]
    --> ⊢ ∑ x ∈ words (i + (n + j)), ν x * f (List.drop i x) = ∑ y ∈ words i, ∑ x ∈ words n, ν (y ++ x) * f x
    simp +contextual only [sum_words_add, List.drop_left']
    --> ⊢ ∑ w ∈ words i, ∑ u ∈ words n, ∑ v ∈ words j, ν (w ++ (u ++ v)) * f (u ++ v) = …
    congr! 2 with a _ b hb
    --> a : Word;  a✝ : List.length a = i;  b : Word;  hb : List.length b = n
    --> ⊢ ∑ v ∈ words j, ν (a ++ (b ++ v)) * f (b ++ v) = ν (a ++ b) * f b
    simp only [loc b _ hb.ge, ← List.append_assoc, ← sum_mul, sum_right N.snoc]
  have := N.nonneg; have := P.om_nonneg w
  --> this✝ : 0 ≤ D;  this : 0 ≤ P.om w
  grw [N.dv _ (s0 _), e, a, ← eq, hA, add_tsub_le_tsub_add, Nat.cast_add, hd, hB] at l
  --> l : (↑S - 0.5) * (p w * G) ≤ B * G * d + A * G * ((↑S + 1) * t * P.om w)
  exact le_of_mul_le_mul_right (by linear_combination l) G0

end
end Master
end

section -- M2.Main
/-! The master theorem. See docs/MASTER.md. -/

namespace Master
open Finset Real Base Filter

variable {p q th : Word → ℝ} {H : ℝ}

theorem Stat.excess_le (hq : Stat q) {B : ℝ} {k : ℕ} (h : ∀ u ∈ words k, |th u| ≤ B) :
    excess q H th k ≤ q [] * (log (exp B + exp B) + B) - H := by
  rw [hq.excess_eq, ← hq.total k, sum_mul]
  --> ⊢ ∑ u ∈ words k, (q u * lc (th u) - (q (u ++ [false]) - q (u ++ [true])) * th u) - H ≤ ∑ i ∈ words k, q i * (log (rexp B + rexp B) + B) - H
  gcongr ∑ u ∈ _, ?_ - _ with u hu
  --> u : Word;  hu : u ∈ words k
  --> ⊢ q u * lc (th u) - (q (u ++ [false]) - q (u ++ [true])) * th u ≤ q u * (log (rexp B + rexp B) + B)
  have a := abs_le'.1 (h u hu)
  --> a : th u ≤ B ∧ -th u ≤ B
  have : lc (th u) ≤ log (exp B + exp B) := by rw [lc]; gcongr; /-> ⊢ th u ≤ B -/ exacts [a.1, a.2]
  rw [← hq.snoc u]
  --> ⊢ (q (u ++ [false]) + q (u ++ [true])) * lc (th u) - … ≤ (q (u ++ [false]) + q (u ++ [true])) * (log (rexp B + rexp B) + B)
  nlinarith [hq.1 (u ++ [false]), hq.1 (u ++ [true]), a.1, a.2]

theorem Stat.telescope (hq : Stat q) (h g : Word → ℝ) (k : ℕ) :
    q [] * g [] + ∑ u ∈ words k, q u * sufSum (dlin h g) u
      + ∑ u ∈ words k, (q (u ++ [false]) - q (u ++ [true])) * sufSum (dtheta g) u =
    ∑ y ∈ wordsLt (k + 1), q y * h y + ∑ y ∈ words (k + 1), q y * g y := by
  rw [sum_sufSum hq.cons, sum_sufSum fun w => by rw [← hq.cons (w ++ _), ← hq.cons (w ++ _)]; simp; /-> w : List Bool  ⊢ q (false :: (w ++ [false])) - q (false :: (w ++ [true])) + (q (true :: (w ++ [false])) - q (true :: (w ++ [true]))) = q (false :: (w ++ [false])) + q (true :: (w ++ [false])) - (q (false :: (w ++ [true])) + q (true :: (w ++ [true]))) -/ ring]
  --> ⊢ q [] * g [] + ∑ w ∈ wordsLt (k + 1), q w * dlin h g w + ∑ w ∈ wordsLt (k + 1), (q (w ++ [false]) - q (w ++ [true])) * dtheta g w = …
  induction k + 1 with
  --> ⊢ q [] * g [] + ∑ w ∈ wordsLt 0, q w * dlin h g w + ∑ w ∈ wordsLt 0, … = ∑ y ∈ wordsLt 0, q y * h y + ∑ y ∈ words 0, q y * g y
  | zero => simp [sum_wordsLt]
  | succ n ih =>
    --> n : ℕ
    --> ih : q [] * g [] + ∑ w ∈ wordsLt n, q w * dlin h g w + ∑ w ∈ wordsLt n, (q (w ++ [false]) - q (w ++ [true])) * dtheta g w = ∑ y ∈ wordsLt n, q y * h y + ∑ y ∈ words n, q y * g y
    --> ⊢ q [] * g [] + ∑ w ∈ wordsLt (n + 1), q w * dlin h g w + ∑ w ∈ wordsLt (n + 1), … = ∑ y ∈ wordsLt (n + 1), q y * h y + ∑ y ∈ words (n + 1), q y * g y
    have : ∑ u ∈ words n, (q u * dlin h g u + (q (u ++ [false]) - q (u ++ [true])) * dtheta g u
        + q u * g u - q u * h u) = ∑ y ∈ words (n + 1), q y * g y := by
      rw [sum_words_snoc]; congr; ext u; rw [dlin, dtheta, ← hq.snoc u]; /-> u : Word  ⊢ (q (u ++ [false]) + q (u ++ [true])) * ((g (u ++ [false]) + g (u ++ [true])) / 2 - g u + h u) + … * ((g (u ++ [false]) - g (u ++ [true])) / 2) + (q (u ++ [false]) + q (u ++ [true])) * g u - (q (u ++ [false]) + q (u ++ [true])) * h u = q (u ++ [false]) * g (u ++ [false]) + q (u ++ [true]) * g (u ++ [true]) -/ ring
    simp only [sum_wordsLt_succ, sum_sub_distrib, sum_add_distrib] at this ⊢
    --> this : ∑ x ∈ words n, q x * dlin h g x + ∑ x ∈ words n, (q (x ++ [false]) - q (x ++ [true])) * dtheta g x + ∑ x ∈ words n, q x * g x - ∑ x ∈ words n, q x * h x = ∑ x ∈ words (n + 1), q x * g x
    --> ⊢ q [] * g [] + (∑ w ∈ wordsLt n, q w * dlin h g w + ∑ w ∈ words n, q w * dlin h g w) + (∑ w ∈ wordsLt n, … + ∑ w ∈ words n, (q (w ++ [false]) - q (w ++ [true])) * dtheta g w) = ∑ y ∈ wordsLt n, q y * h y + ∑ y ∈ words n, q y * h y + ∑ y ∈ words (n + 1), q y * g y
    linarith

theorem Source.bellman (S : Source p q H) {h g f : Word → ℝ} {c sh : ℝ} {k : ℕ} (sh_lt : sh < 1)
    (le : ∀ w ∈ words k, g [] + sufSum (dlin h g) w + Psi sh (th w) (sufSum (dtheta g) w) ≤ c + sufSum f w) :
    H + sh * excess q H th k + ∑ y ∈ wordsLt (k + 1), q y * h y + ∑ y ∈ words (k + 1), q y * g y ≤
      9 / 8 * c + ∑ y ∈ wordsLt (k + 1), q y * f y := by
  rw [← sub_pos] at sh_lt
  --> sh_lt : 0 < 1 - sh
  let θ (w) := (sufSum (dtheta g) w - sh * th w) / (1 - sh)
  have a : sh * (excess q H th k + H) + (1 - sh) * (excess q H θ k + H) = ∑ u ∈ words k,
      (q u * Psi sh (th u) (sufSum (dtheta g) u) - (q (u ++ [false]) - q (u ++ [true])) * sufSum (dtheta g) u) := by
    simp only [S.y.excess_eq, sub_add_cancel, mul_sum, ← sum_add_distrib, Psi, θ]
    --> ⊢ ∑ x ∈ words k, (sh * (q x * lc (th x) - (q (x ++ [false]) - q (x ++ [true])) * th x) + (1 - sh) * (q x * lc ((sufSum (dtheta g) x - sh * th x) / (1 - sh)) - (q (x ++ [false]) - q (x ++ [true])) * ((sufSum (dtheta g) x - sh * th x) / (1 - sh)))) = ∑ u ∈ words k, (q u * (sh * lc (th u) + (1 - sh) * lc ((sufSum (dtheta g) u - sh * th u) / (1 - sh))) - …)
    congr; ext; field_simp; /-> x✝ : Word  ⊢ sh * (q x✝ * lc (th x✝) - (q (x✝ ++ [false]) - q (x✝ ++ [true])) * th x✝) + (q x✝ * (1 - sh) * lc ((sufSum (dtheta g) x✝ - sh * th x✝) / (1 - sh)) - (q (x✝ ++ [false]) - q (x✝ ++ [true])) * (sufSum (dtheta g) x✝ - sh * th x✝)) = q x✝ * (sh * lc (th x✝) + (1 - sh) * lc ((sufSum (dtheta g) x✝ - sh * th x✝) / (1 - sh))) - (q (x✝ ++ [false]) - q (x✝ ++ [true])) * sufSum (dtheta g) x✝ -/ ring
  have b := sum_le_sum fun w hw => mul_le_mul_of_nonneg_left (le w hw) (S.y.1 w)
  --> b : ∑ i ∈ words k, q i * (g [] + sufSum (dlin h g) i + Psi sh (th i) (sufSum (dtheta g) i)) ≤ ∑ i ∈ words k, q i * (c + sufSum f i)
  have t := S.y.telescope h g k
  --> t : q [] * g [] + ∑ u ∈ words k, q u * sufSum (dlin h g) u + ∑ u ∈ words k, (q (u ++ [false]) - q (u ++ [true])) * sufSum (dtheta g) u = ∑ y ∈ wordsLt (k + 1), q y * h y + ∑ y ∈ words (k + 1), q y * g y
  simp only [mul_add, sum_add_distrib, sum_sub_distrib, ← sum_mul, S.y.total, S.y_nil, sum_sufSum S.y.cons f] at a b t
  --> a : sh * excess q H th k + sh * H + ((1 - sh) * excess q H θ k + (1 - sh) * H) = ∑ x ∈ words k, q x * Psi sh (th x) (sufSum (dtheta g) x) - ∑ x ∈ words k, (q (x ++ [false]) - q (x ++ [true])) * sufSum (dtheta g) x
  --> b : 9 / 8 * g [] + ∑ x ∈ words k, q x * sufSum (dlin h g) x + ∑ x ∈ words k, q x * Psi sh (th x) (sufSum (dtheta g) x) ≤ 9 / 8 * c + ∑ w ∈ wordsLt (k + 1), q w * f w
  --> t : 9 / 8 * g [] + … + … = …
  linarith [mul_nonneg sh_lt.le (S.excess_nonneg θ k)]

theorem master [ok : M2.Cert.Ok] {h g th f : Word → ℝ} {c sh shx shy X Y : ℝ} {n0 : ℕ}
    (l2 : PhiL2 Numerics.ms_len) (hh : Tame h) (hg : Tame g) (cl : Clipped th n0)
    (sh_pos : 0 < sh) (sh_lt : sh < 1)
    (bellman : ∀ w, n0 ≤ w.length →
      g [] + sufSum (dlin h g) w + Psi sh (th w) (sufSum (dtheta g) w) ≤ c + sufSum f w)
    (px : PaysX (fun w => phiLt w - lift h w) shx X) (py : PaysY f shy Y)
    (shares : X + Y / 8 ≤ (sh - shx - shy) * ms.D0) :
    capacity ≤ 9 / 8 * c - h [] / 8 - HZ + X + Y + 1e-13 := by
  obtain ⟨p, q, sp, S⟩ := exists_source unifAmb ok.ms_sizes.2.2.2.1 l2
  --> p q : Word → ℝ;  sp : Sparse Numerics.ms_len p
  --> S : Source p q (capacity + HZ - 1e-13 - ∑ w ∈ wordsLt Numerics.ms_len, p w * phi w)
  generalize hH : capacity + HZ - _ - _ = H at S
  --> H : ℝ;  hH : capacity + HZ - 1e-13 - ∑ w ∈ wordsLt Numerics.ms_len, p w * phi w = H;  S : Source p q H
  have rate := Sparse.cap_y @sp S
  --> rate : ∀ (y : Word), Numerics.ms_depth + 1 < List.length y → q y ≤ Numerics.ms_Ky * weight lamY y
  refine le_of_forall_pos_le_add fun ε hε => not_lt.1 fun lt => ?_
  --> ε : ℝ;  hε : 0 < ε;  lt : 9 / 8 * c - h [] / 8 - HZ + X + Y + 1e-13 + ε < capacity  ⊢ False
  have ε0 : 0 < ε / 3 := by positivity
  -- If the bound is false, every bound on the relative entropy can be improved.
  have step (D) (hD : ∀ᶠ k in atTop, excess q H th k ≤ D) : ∀ᶠ k in atTop, excess q H th k ≤ D - ε / 3 := by
    have D0 := ms.D0_pos
    --> D0 : 0 < ms.D0
    obtain ⟨t, rfl⟩ := mul_left_surjective₀ D0.ne' D
    --> t : ℝ;  hD : ∀ᶠ (k : ℕ) in atTop, excess q H th k ≤ (fun g => ms.D0 * g) t
    --> ⊢ ∀ᶠ (k : ℕ) in atTop, excess q H th k ≤ (fun g => ms.D0 * g) t - ε / 3
    obtain ⟨ν, N, dom⟩ := S.dominated cl hD
    --> ν : Word → ℝ;  N : Near q ν Numerics.ms_n1 (Numerics.ms_D0 * t);  dom : Pinned ν (1 + t)
    have t0 := (S.le_pi cl hD two_pos).1
    --> t0 : 0 ≤ t
    obtain ⟨ν', M, le⟩ := S.le_ref cl hD
    --> ν' : Word → ℝ;  M : Near q ν' Numerics.ms_M (Numerics.ms_D0 * t)
    --> le : ∀ s < 2, ∀ (w : Word), Numerics.ms_M ≤ List.length w → (-1) ^ s * ν' w ≤ ((-1) ^ s + t / 8) * ref s w
    have dom' : Pinned ν' (1 + t / 8) := ⟨M.snoc, by positivity, fun w l => by
      --> w : Word;  l : Numerics.ms_M ≤ List.length w
      --> ⊢ ν' w ≤ (1 + t / 8) * ((1 + Numerics.ms_e1 / 2) * ref 0 w)
      have := ok.ms_sizes.2.2.1; have := (ref_rounds (w := w.reverse) two_pos (by simpa [ok.ms_literals] using l)).1
      --> this✝ : 0 < Numerics.ms_e1;  this : 0 ≤ ref 0 (List.reverse w).reverse
      rw [w.reverse_reverse] at this
      --> this : 0 ≤ ref 0 w
      grw [← ok.ms_sizes.2.2.1]; /-> ⊢ ν' w ≤ (1 + t / 8) * ((1 + 0 / 2) * ref 0 w) -/ simpa using le 0 two_pos w l⟩
    have sharp : Sharp (p · / (1 + t)) (ms.D0 * t / (1 + t)) := by
      refine ⟨@fun w n A B d hn ap h d0 hd => ?_, fun a b => (div_le_self (S.x.1 _) (le_add_of_nonneg_right t0)).trans
        (by simpa [Numerics.ms_pow] using (Sparse.first @sp S.x (by simp) a b).nil), fun n => M.signed S t0 le⟩
      --> hh : Tame h✝
      --> bellman : ∀ (w : Word), n0 ≤ List.length w → g [] + sufSum (dlin h✝ g) w + Psi sh (th w) (sufSum (dtheta g) w) ≤ c + sufSum f w
      --> px : PaysX (fun w => phiLt w - lift h✝ w) shx X
      --> lt : 9 / 8 * c - h✝ [] / 8 - HZ + X + Y + 1e-13 + ε < capacity;  w : Word;  n : ℕ;  A B d : ℝ
      --> hn : n ≤ 14;  ap : Aperiodic n w;  h : ms.x.tier w A B;  d0 : 0 ≤ d
      --> hd : (↑(ms.win (List.length w)) + ↑n) * Numerics.ms_D0 ≤ ↑(ms.win (List.length w)) * d
      --> ⊢ (↑n - 0.5) * (p w / (1 + t)) ≤ (↑n + 1) * 1.01 * A * om w + B * d
      have := N.aperiodic (P := ms) (d := t * d) S (fun k hk => (dom.shift (by grind [ok.ms_literals.1])).le_om) inserts (by linarith) ap h
        (by positivity) (by linear_combination t * hd)
      --> this : (↑n - 0.5) * p w ≤ (↑n + 1) * (1.01 * (1 + t)) * A * ms.om w + B * (t * d)
      rw [← mul_div_assoc, div_le_iff₀ (by positivity)]
      --> ⊢ (↑n - 0.5) * p w ≤ ((↑n + 1) * 1.01 * A * om w + B * d) * (1 + t)
      simp only [ms] at this
      --> this : (↑n - 0.5) * p w ≤ (↑n + 1) * (1.01 * (1 + t)) * A * om w + B * (t * d)
      linear_combination this + d * (ms.x.tier_nonneg h).2
    have tD : ms.D0 * t / (1 + t) ≤ ms.D0 := by field_simp; /-> ⊢ t ≤ 1 + t -/ simp
    have t1 : 1 ≤ 1 + t / 8 := by linarith
    obtain ⟨_, y⟩ := M.adversary_y (P := my) (D := ms.D0 * t) S dom'.le_om t1 (by change _ ≤ 8 * ms.D0; field_simp; simp) fun w => (lt_or_ge ..).imp
      (rate w) fun _ => (short (by omega)).2
    --> y : my.y.Adversary (fun x => q x / (1 + t / 8)) w✝ (ms.D0 * t / (1 + t / 8))
    obtain ⟨_, out⟩ := S.output @sp cl hD t1 fun w => (y.fits w).p_le
    --> y : my.y.Adversary (fun x => q x / (1 + t / 8)) w✝¹ (ms.D0 * t / (1 + t / 8))
    --> out : Output (fun x => q x / (1 + t / 8)) w✝ ((fun g => ms.D0 * g) t / (1 + t / 8))
    filter_upwards [(tendsto_add_atTop_nat 1).eventually (py _ _ _ _ y out), eventually_ge_atTop n0, eventually_ge_atTop Numerics.ms_len,
      (tendsto_add_atTop_nat 1).eventually ((S.eventually_lift_le (P := ms) rate hh ε0).and
        ((S.summable (P := ms) rate hg).tendsto_atTop_zero.eventually_le_const ε0))] with k y k0 b ⟨eh, eg⟩
    --> k : ℕ;  y : ∑ w ∈ wordsLt (k + 1), q w / (1 + t / 8) * f w ≤ shy * (ms.D0 * t / (1 + t / 8)) + Y
    --> k0 : n0 ≤ k;  b : Numerics.ms_len ≤ k
    --> eh : ∑ w ∈ wordsLt (k + 1), p w * lift h w + h [] / 8 ≤ ∑ y ∈ wordsLt (k + 1), q y * h y + ε / 3
    --> eg : ∑ y ∈ words (k + 1), q y * |g y| ≤ ε / 3  ⊢ excess q H th k ≤ ms.D0 * t - ε / 3
    replace b : ∑ w ∈ wordsLt (k + 1), p w * phiLt w = ∑ w ∈ wordsLt Numerics.ms_len, p w * phi w := by
      simp only [phiLt, mul_ite, mul_zero, ← sum_filter]; congr 1; ext; simp; /-> a✝ : Word  ⊢ List.length a✝ < Numerics.ms_len → List.length a✝ ≤ k -/ omega
    have a := S.bellman (k := k) sh_lt fun w hw => bellman w (mem_words.1 hw ▸ k0)
    --> a : H + sh * excess q H th k + ∑ y ∈ wordsLt (k + 1), q y * h y + ∑ y ∈ words (k + 1), q y * g y ≤ 9 / 8 * c + ∑ y ∈ wordsLt (k + 1), q y * f y
    have d := sum_le_sum (s := words (k + 1)) fun y _ => mul_le_mul_of_nonneg_left (neg_le_abs (g y)) (S.y.1 y)
    --> d : ∑ i ∈ words (k + 1), q i * -g i ≤ ∑ i ∈ words (k + 1), q i * |g i|
    obtain ⟨_, x, z⟩ := N.adversary_x (P := ms) (D := ms.D0 * t) S dom.le_om (by simpa) tD inserts fun w => (le_or_gt ..).imp
      (cap_eq ▸ Sparse.cap_x @sp S.x) fun _ => (short (by omega)).1
    --> y✝ : my.y.Adversary (fun x => q x / (1 + t / 8)) w✝² (ms.D0 * t / (1 + t / 8))
    --> out : Output (fun x => q x / (1 + t / 8)) w✝¹ ((fun g => ms.D0 * g) t / (1 + t / 8))
    --> x : ms.x.Adversary (fun x => p x / (1 + t)) w✝ (ms.D0 * t / (1 + t))
    --> z : ∀ (w : Word), ms.Stakes w (p w / (1 + t)) (w✝ w)
    replace x := px _ _ _ x sharp z (wordsLt (k + 1))
    --> x : ∑ w ∈ wordsLt (k + 1), p w / (1 + t) * (fun w => phiLt w - lift h w) w ≤ shx * (ms.D0 * t / (1 + t)) + X
    simp only [div_mul_eq_mul_div, ← sum_div, mul_sub, sum_sub_distrib, mul_neg, sum_neg_distrib] at x y d
    --> x : (∑ i ∈ wordsLt (k + 1), p i * phiLt i) / (1 + t) - (∑ i ∈ wordsLt (k + 1), p i * lift h i) / (1 + t) ≤ shx * (ms.D0 * t / (1 + t)) + X
    --> y : (∑ i ∈ wordsLt (k + 1), q i * f i) / (1 + t / 8) ≤ shy * (ms.D0 * t / (1 + t / 8)) + Y
    --> d : -∑ x ∈ words (k + 1), q x * g x ≤ ∑ i ∈ words (k + 1), q i * |g i|
    field_simp at x y
    --> x : ∑ x ∈ wordsLt (k + 1), p x * phiLt x - ∑ x ∈ wordsLt (k + 1), p x * lift h x ≤ t * shx * ms.D0 + (1 + t) * X
    --> y : (∑ x ∈ wordsLt (k + 1), q x * f x) * 8 ≤ t * ms.D0 * 8 * shy + (8 + t) * Y
    refine le_of_mul_le_mul_left ?_ sh_pos
    --> ⊢ sh * excess q H th k ≤ sh * (ms.D0 * t - ε / 3)
    linear_combination a - b + hH + d + x + y / 8 + eh + eg + lt + t * shares + ε / 3 * sh_lt
  have hB (w : Word) (hw : n0 ≤ w.length) : |th w| ≤ 1 := by obtain ⟨y, e⟩ := cl w hw; have := ok.ms_ranges _ (ctx_lt w); clear * - e this; /-> y : ℝ;  e : th w = max (Numerics.ms_lo (ctx Numerics.ms_M w)) (min (Numerics.ms_hi (ctx Numerics.ms_M w)) y) -/ grind
  obtain ⟨D, hD⟩ : ∃ D, ∀ᶠ k in atTop, excess q H th k ≤ D := 
    ⟨_, (eventually_ge_atTop n0).mono fun k l => S.y.excess_le fun w hw => hB w (mem_words.1 hw ▸ l)⟩
  have this (n : ℕ) : ∀ᶠ k in atTop, excess q H th k ≤ D - n • (ε / 3) := by
    induction n with
    --> ⊢ ∀ᶠ (k : ℕ) in atTop, excess q H th k ≤ D - 0 • (ε / 3)
    | zero => simpa using hD
    --> ih : ∀ᶠ (k : ℕ) in atTop, excess q H th k ≤ D - n • (ε / 3)
    --> ⊢ ∀ᶠ (k : ℕ) in atTop, excess q H th k ≤ D - (n + 1) • (ε / 3)
    | succ n ih => simpa only [succ_nsmul, sub_sub] using step _ ih
  obtain ⟨n, hn⟩ := exists_lt_nsmul ε0 D
  --> n : ℕ;  hn : D < n • (ε / 3)
  obtain ⟨k, hk⟩ := (this n).exists
  --> k : ℕ;  hk : excess q H th k ≤ D - n • (ε / 3)
  linarith [S.excess_nonneg th k]

end Master
end

section -- M2.Uniform
/-! Stakes on the outputs of a word, run by run. Long runs have a large `om`, but their duplications all look alike. -/

namespace Master.Uniform
open Finset Real Base Numerics
noncomputable section

variable {j k r s t m n x E D : ℕ} {G : ℕ → ℕ → ℝ} {g g' : Word → ℝ} {w z : Word}

def spell (u : Word) : Word := u.flatMap fun c => if c then [true, true] else [false]

def kind (m e : ℕ) : Finset Word := {u ∈ words m | u.count true = e}

def om1 (b : Word) : ℝ := om b / ms_om0

def Om (b : Word) : ℝ := om1 (true :: true :: b)

theorem class_eq (m e b) : ∑ u ∈ kind m e, Om (spell u ++ b) = ms_class m e (st b) * om1 b := by
  simp only [om1, kind, sum_filter, spell]
  --> ⊢ (∑ a ∈ words m, if List.count true a = e then Om (List.flatMap (fun c => if c = true then [true, true] else [false]) a ++ b) else 0) = ms_class m e (st b) * (om b / ms_om0)
  induction m generalizing e b <;> rw [ms_class] <;> cases e
  --> ⊢ (∑ a ∈ words 0, if List.count true a = 0 then … else 0) = (ms_wt (st b) 0 * (fun f t => if 0 = 0 then 0 else ms_class (0 - 1) f t) 0 (ms_nxt (st b) 0) + ms_wt (ms_nxt (st b) 1) 1 * ms_wt (st b) 1 * if 0 ≠ 0 then (fun f t => if 0 = 0 then 0 else ms_class (0 - 1) f t) (0 - 1) (ms_nxt (ms_nxt (st b) 1) 1) else ↑(if 0 = 0 then 1 else 0)) * (om b / ms_om0)
  iterate 2 simp [Om, om1, om, st, mul_assoc, mul_div_assoc]
  --> a✝ : ∀ (e : ℕ) (b : Word), (∑ a ∈ words n✝, if List.count true a = e then Om (List.flatMap (fun c => if c = true then [true, true] else [false]) a ++ b) else 0) = ms_class n✝ e (st b) * (om b / ms_om0)
  --> ⊢ (∑ a ∈ words (n✝ + 1), if List.count true a = 0 then … else 0) = (ms_wt (st b) 0 * (fun f t => if n✝ + 1 = 0 then 0 else ms_class (n✝ + 1 - 1) f t) 0 (ms_nxt (st b) 0) + ms_wt (ms_nxt (st b) 1) 1 * ms_wt (st b) 1 * if 0 ≠ 0 then (fun f t => if n✝ + 1 = 0 then 0 else ms_class (n✝ + 1 - 1) f t) (0 - 1) (ms_nxt (ms_nxt (st b) 1) 1) else ↑(if n✝ + 1 = 0 then 1 else 0)) * (om b / ms_om0)
  all_goals simp [sum_words_snoc, sum_add_distrib, *, om, st]; ring

theorem Om_eq (b) : Om b = ms_class 0 0 (st b) * om1 b := by rw [← class_eq]; /-> ⊢ Om b = ∑ u ∈ kind 0 0, Om (spell u ++ b) -/ simp [kind, sum_filter, spell]

/-- In the state 1 an S may still be inserted. The state 2 is the start. -/
def V (s : ℕ) (g : Word → ℝ) (z : Word) : ℝ := Wr (8 * (s / 2)) g z + (s % 2 : ℕ) * Wr 0 (fun y => g (false :: y)) z / 14

theorem Wr_nonneg (h : ∀ y, 0 ≤ g y) : 0 ≤ Wr r g z := (Wr_const z).ge.trans (Wr_mono fun y _ => h y)

theorem V_mono (h : ∀ y, g y ≤ g' y) : V s g z ≤ V s g' z := by unfold V; /-> ⊢ Wr (8 * (s / 2)) g z + ↑(s % 2) * Wr 0 (fun y => g (false :: y)) z / 14 ≤ Wr (8 * (s / 2)) g' z + ↑(s % 2) * Wr 0 (fun y => g' (false :: y)) z / 14 -/ gcongr <;> exact Wr_mono fun _ _ => h _

structure Wins (j t E D : ℕ) (G : ℕ → ℕ → ℝ) (g : Word → ℝ) (z : Word) : Prop where
  lt : t < 2
  G0 (e d) : 0 ≤ G e d
  g0 (y) : 0 ≤ g y
  le (u : Word) (d) : u.count true < E → d < D → u.length = j + d → G (u.count true) d ≤ V (t - d) (fun y => g (spell u ++ (.replicate t true ++ y))) z ∧
    (t = 0 → ∀ y, G (u.count true) d ≤ g (spell u ++ y))

theorem Wins.dup (h : Wins j t E D G g z) : Wins j t E (D - 1) (fun e d => G e (d + 1)) (fun y => g (false :: y)) z :=
  ⟨h.1, fun _ _ => h.2 .., fun _ => h.3 _, fun u d a b c => (h.le (false :: u) (d + 1) a (Nat.add_lt_of_lt_sub b) (congrArg (· + 1) c)).imp_left <| le_trans' <| by
    --> ⊢ V (t - (d + 1)) (fun y => g (spell (false :: u) ++ (List.replicate t true ++ y))) z ≤ V (t - d) (fun y => g (false :: (spell u ++ (List.replicate t true ++ y)))) z
    have := h.1
    --> this : t < 2
    grw [show t - (d + 1) = 0 by omega, V.eq_1 (t - d), Nat.div_eq_of_lt (by omega), ← Wr_nonneg fun _ => h.3 (_ :: (_ ++ (_ ++ _ :: _)))]
    --> ⊢ V 0 … z ≤ Wr (8 * 0) … z + ↑((t - d) % 2) * 0 / 14
    simp [V, spell]⟩

theorem shift (F G : ℕ → ℝ) : ∑ d ∈ range D, (if d = 0 then 0 else F (d - 1)) * G d = ∑ d ∈ range (D - 1), F d * G (d + 1) := by
  cases D <;> simp [sum_range_succ']

theorem Wins.odds (h : Wins j t E D G g z) (r) :
    ∑ e ∈ range E, ∑ d ∈ range D, ms_odds j r t e d * G e d ≤ 1073741824 * Wr r g (.replicate j false ++ (.replicate t true ++ z)) := by
  induction j generalizing r E D G g with
  | zero =>
    --> h : Wins 0 t E D G g z
    --> ⊢ ∑ e ∈ range E, ∑ d ∈ range D, ↑(ms_odds 0 r t e d) * G e d ≤ 1073741824 * Wr r g (List.replicate 0 false ++ (List.replicate t true ++ z))
    rcases E with _ | E; /-> h : Wins 0 t 0 D G g z  ⊢ ∑ e ∈ range 0, … ≤ … -/ simpa using Wr_nonneg h.3
    --> h : Wins 0 t (E + 1) D G g z  ⊢ ∑ e ∈ range (E + 1), … ≤ …
    rcases D with _ | D; /-> h : Wins 0 t (E + 1) 0 G g z  ⊢ ∑ e ∈ range (E + 1), ∑ d ∈ range 0, ↑(ms_odds 0 r t e d) * G e d ≤ … -/ simpa using Wr_nonneg h.3
    --> h : Wins 0 t (E + 1) (D + 1) G g z
    --> ⊢ ∑ e ∈ range (E + 1), ∑ d ∈ range (D + 1), ↑(ms_odds 0 r t e d) * G e d ≤ …
    have a := h.le [] 0; have b := h.le [false] 1
    --> a : List.count true [] < E + 1 → 0 < D + 1 → [].length = 0 + 0 → G (List.count true []) 0 ≤ V (t - 0) (fun y => g (spell [] ++ (List.replicate t true ++ y))) z ∧ (t = 0 → ∀ (y : Word), G (List.count true []) 0 ≤ g (spell [] ++ y))
    --> b : List.count true [false] < E + 1 → 1 < D + 1 → [false].length = 0 + 1 → G (List.count true [false]) 1 ≤ V (t - 1) (fun y => g (spell [false] ++ (List.replicate t true ++ y))) z ∧ (t = 0 → ∀ (y : Word), G (List.count true [false]) 1 ≤ g (spell [false] ++ y))
    have c (u) : 0 ≤ W (fun y => g (u ++ y)) z := le_W fun _ _ => h.3 _
    have d := c [false, true]; replace c := c [true]
    --> d : 0 ≤ W (fun y => g ([false, true] ++ y)) z;  c : 0 ≤ W (fun y => g ([true] ++ y)) z
    have := h.1
    --> this : t < 2
    interval_cases t
    --> h : Wins 0 0 (E + 1) (D + 1) G g z
    --> a : List.count true [] < E + 1 → 0 < D + 1 → [].length = 0 + 0 → G (List.count true []) 0 ≤ V (0 - 0) (fun y => g (spell [] ++ (List.replicate 0 true ++ y))) z ∧ (0 = 0 → …)
    --> b : List.count true [false] < E + 1 → 1 < D + 1 → [false].length = 0 + 1 → G (List.count true [false]) 1 ≤ V (0 - 1) (fun y => g (spell [false] ++ (List.replicate 0 true ++ y))) z ∧ (0 = 0 → …)
    --> this : 0 < 2
    --> ⊢ ∑ e ∈ range (E + 1), ∑ d ∈ range (D + 1), ↑(ms_odds 0 r 0 e d) * G e d ≤ 1073741824 * Wr r g (List.replicate 0 false ++ (List.replicate 0 true ++ z))
    · simpa [sum_range_succ', ms_odds.eq_1 0] using Wr_mono (r := r) (x := z) (g' := g) fun y _ => (a E.succ_pos D.succ_pos rfl).2 rfl y
    --> h : Wins 0 1 (E + 1) (D + 1) G g z
    --> a : List.count true [] < E + 1 → 0 < D + 1 → [].length = 0 + 0 → G (List.count true []) 0 ≤ V (1 - 0) (fun y => g (spell [] ++ (List.replicate 1 true ++ y))) z ∧ (1 = 0 → …)
    --> b : List.count true [false] < E + 1 → 1 < D + 1 → [false].length = 0 + 1 → G (List.count true [false]) 1 ≤ V (1 - 1) (fun y => g (spell [false] ++ (List.replicate 1 true ++ y))) z ∧ (1 = 0 → …)
    --> this : 1 < 2
    --> ⊢ ∑ e ∈ range (E + 1), ∑ d ∈ range (D + 1), ↑(ms_odds 0 r 1 e d) * G e d ≤ 1073741824 * Wr r g (List.replicate 0 false ++ (List.replicate 1 true ++ z))
    cases D <;> cases r <;> simp [sum_range_succ', ms_odds.eq_1 0, V, spell, Wr, W_cons] at a b c d ⊢ <;> linarith
  | succ j ih =>
    --> ih : ∀ {E D : ℕ} {G : ℕ → ℕ → ℝ} {g : Word → ℝ}, Wins j t E D G g z → ∀ (r : ℕ), ∑ e ∈ range E, ∑ d ∈ range D, ↑(ms_odds j r t e d) * G e d ≤ 1073741824 * Wr r g (List.replicate j false ++ (List.replicate t true ++ z))
    --> h : Wins (j + 1) t E D G g z
    --> ⊢ ∑ e ∈ range E, ∑ d ∈ range D, ↑(ms_odds (j + 1) r t e d) * G e d ≤ 1073741824 * Wr r g (List.replicate (j + 1) false ++ (List.replicate t true ++ z))
    have o : Wins j t E D G (fun y => g (false :: y)) z := ⟨h.1, h.2, fun _ => h.3 _, fun u d a b c => h.le (false :: u) d a b (by simp; /-> u : Word;  d : ℕ;  a : List.count true u < E;  b : d < D;  c : List.length u = j + d  ⊢ List.length u + 1 = j + 1 + d -/ omega)⟩
    have f : Wins j t (E - 1) D (fun e => G (e + 1)) (fun y => g (true :: true :: y)) z :=
      ⟨h.1, fun _ _ => h.2 .., fun _ => h.3 _, fun u d a b c => by simpa using! h.le (true :: u) d (by simp; omega) b (by simp; /-> u : Word;  d : ℕ;  a : List.count true u < E - 1;  b : d < D;  c : List.length u = j + d  ⊢ List.length u + 1 = j + 1 + d -/ omega)⟩
    have a := ih o (r - 1); have b := ih o.dup 0; replace f := ih f 0
    --> a : ∑ e ∈ range E, ∑ d ∈ range D, ↑(ms_odds j (r - 1) t e d) * G e d ≤ 1073741824 * Wr (r - 1) (fun y => g (false :: y)) (List.replicate j false ++ (List.replicate t true ++ z))
    --> b : ∑ e ∈ range E, ∑ d ∈ range (D - 1), ↑(ms_odds j 0 t e d) * G e (d + 1) ≤ 1073741824 * Wr 0 (fun y => g (false :: false :: y)) (List.replicate j false ++ (List.replicate t true ++ z))
    --> f : ∑ e ∈ range (E - 1), ∑ d ∈ range D, ↑(ms_odds j 0 t e d) * G (e + 1) d ≤ 1073741824 * Wr 0 (fun y => g (true :: true :: y)) (List.replicate j false ++ (List.replicate t true ++ z))
    rw [sum_congr rfl fun e _ => (shift _ (G e)).symm] at b
    --> b : ∑ e ∈ range E, ∑ d ∈ range D, (if d = 0 then 0 else ↑(ms_odds j 0 t e (d - 1))) * G e d ≤ …
    rw [sum_comm, sum_congr rfl fun d _ => (shift _ (G · d)).symm, sum_comm] at f
    --> f : ∑ y ∈ range E, ∑ x ∈ range D, (if y = 0 then 0 else ↑(ms_odds j 0 t (y - 1) x)) * G y x ≤ …
    simp only [ms_odds.eq_1 (j + 1), j.succ_ne_zero, ↓reduceIte]
    --> ⊢ ∑ x ∈ range E, ∑ x_1 ∈ range D, ↑(((if r ≠ 0 then 15 * ms_odds (j + 1 - 1) (r - 1) t x x_1 else 14 * ms_odds (j + 1 - 1) 0 t x x_1 + if x_1 = 0 then 0 else ms_odds (j + 1 - 1) 0 t x (x_1 - 1)) + if x = 0 then 0 else ms_odds (j + 1 - 1) 0 t (x - 1) x_1) / 16) * G x x_1 ≤ …
    grw [sum_le_sum fun e _ => sum_le_sum fun d _ => mul_le_mul_of_nonneg_right Nat.cast_div_le (h.2 e d)]
    --> ⊢ ∑ i ∈ range E, ∑ i_1 ∈ range D, ↑((if r ≠ 0 then 15 * ms_odds (j + 1 - 1) (r - 1) t i i_1 else 14 * ms_odds (j + 1 - 1) 0 t i i_1 + if i_1 = 0 then 0 else ms_odds (j + 1 - 1) 0 t i (i_1 - 1)) + if i = 0 then 0 else ms_odds (j + 1 - 1) 0 t (i - 1) i_1) / ↑16 * G i i_1 ≤ …
    cases r <;> simp [-ite_mul, List.replicate_succ, Wr, W_cons, div_mul_eq_mul_div, ← sum_div, add_mul, sum_add_distrib, mul_assoc, ← mul_sum] at a b f ⊢ <;> linarith

theorem Wins.chance (h : Wins j t E D G g z) (s) :
    ∑ e ∈ range E, ∑ d ∈ range D, ms_chance j s t e d * G e d ≤ 1073741824 * V s g (.replicate j false ++ (.replicate t true ++ z)) := by
  have b := h.dup.odds 0
  --> b : ∑ e ∈ range E, ∑ d ∈ range (D - 1), ↑(ms_odds j 0 t e d) * G e (d + 1) ≤ 1073741824 * Wr 0 (fun y => g (false :: y)) (List.replicate j false ++ (List.replicate t true ++ z))
  rw [sum_congr rfl fun e _ => (shift _ (G e)).symm] at b
  --> b : ∑ e ∈ range E, ∑ d ∈ range D, (if d = 0 then 0 else ↑(ms_odds j 0 t e (d - 1))) * G e d ≤ …
  refine le_trans ?_ ((add_le_add (h.odds (8 * (s / 2))) (mul_le_mul_of_nonneg_left b (a := (s % 2 : ℕ) / (14 : ℝ)) (by positivity))).trans_eq (by rw [V]; /-> ⊢ 1073741824 * Wr (8 * (s / 2)) g … + ↑(s % 2) / 14 * (1073741824 * Wr 0 (fun y => g (false :: y)) (List.replicate j false ++ (List.replicate t true ++ z))) = 1073741824 * (Wr (8 * (s / 2)) g (List.replicate j false ++ (List.replicate t true ++ z)) + ↑(s % 2) * Wr 0 (fun y => g (false :: y)) (List.replicate j false ++ (List.replicate t true ++ z)) / 14) -/ ring))
  --> ⊢ … ≤ ∑ e ∈ range E, ∑ d ∈ range D, ↑(ms_odds j (8 * (s / 2)) t e d) * G e d + ↑(s % 2) / 14 * ∑ e ∈ range E, ∑ d ∈ range D, (if d = 0 then 0 else ↑(ms_odds j 0 t e (d - 1))) * G e d
  simp only [mul_sum, ← sum_add_distrib]
  --> ⊢ … ≤ ∑ x ∈ range E, ∑ x_1 ∈ range D, (↑(ms_odds j (8 * (s / 2)) t x x_1) * G x x_1 + ↑(s % 2) / 14 * ((if x_1 = 0 then 0 else ↑(ms_odds j 0 t x (x_1 - 1))) * G x x_1))
  refine sum_le_sum fun e _ => sum_le_sum fun d _ => ?_
  --> e : ℕ;  x✝¹ : e ∈ range E;  d : ℕ;  x✝ : d ∈ range D
  --> ⊢ ↑(ms_chance j s t e d) * G e d ≤ ↑(ms_odds j (8 * (s / 2)) t e d) * G e d + ↑(s % 2) / 14 * ((if d = 0 then 0 else ↑(ms_odds j 0 t e (d - 1))) * G e d)
  have := h.2 e d
  --> this : 0 ≤ G e d
  grw [ms_chance, Nat.cast_add, Nat.cast_div_le]; push_cast; /-> ⊢ (↑(ms_odds j (8 * (s / 2)) t e d) + (↑(s % 2) * if d = 0 then 0 else ↑(ms_odds j 0 t e (d - 1))) / 14) * G e d ≤ … -/ linarith

theorem gain_nonneg {L : Stake} (h : L.Below m) (y) : 0 ≤ L.gain y := log_nonneg (by simpa using h.nonneg (starts_nonneg · y))

theorem le_V {c : ℝ} (c0 : 0 ≤ c) (h : ∀ y, c ≤ g y) : c ≤ V s g z := (V_mono h).trans' (by simp [V]; /-> ⊢ 0 ≤ ↑(s % 2) * c / 14 -/ positivity)

def reach (k x : ℕ) : ℕ := if x = 0 then 0 else if k = 0 then 1 else k + x / 16

def Good (k s x : ℕ) (w : Word) : Prop := ∃ L : Stake, L.Below (reach k x) ∧
  ∀ z, ms_price k s x / 16777216 + ms_rate (k - 1) x * L Om ≤ V s L.gain (w ++ z)

theorem Good.zero (h : ms_price k s x = 0) : Good k s x w := ⟨0, by simp [Stake.Below], fun _ => le_V (by simp [h]) (by simp [h, Stake.gain])⟩

variable [ok : M2.Uni.Ok]

theorem om_pos (b) : 0 < om1 b := div_pos (Master.om_pos b) (Master.om_pos [])

theorem class_pos (b) : 0 < ms_class 0 0 (st b) := pos_of_mul_pos_left (Om_eq b ▸ om_pos _) (om_pos b).le

theorem rate_pos (n x) : 0 < ms_rate n x := div_pos (exp_pos _) (class_pos [])

theorem weigh_ge (m e) {b : Word} (h : t = 0 ∧ b.length = 0 ∨ t = 1) : ∑ u ∈ kind m e, Om (spell u ++ (.replicate t true ++ b)) ≤ ms_weigh t m e * Om b := by
  have c := class_pos b; have := om_pos b
  --> c : 0 < ms_class 0 0 (st b);  this : 0 < om1 b
  rw [class_eq, Om_eq, ← div_le_iff₀ (by positivity), ms_weigh]
  --> ⊢ ms_class m e (st (List.replicate t true ++ b)) * om1 (List.replicate t true ++ b) / (ms_class 0 0 (st b) * om1 b) ≤ if t = 0 then ms_class m e 0 / ms_class 0 0 0 else ms_worst ms_states m e
  obtain ⟨rfl, h⟩ | rfl := h
  --> h : List.length b = 0
  --> ⊢ ms_class m e (st (List.replicate 0 true ++ b)) * om1 (List.replicate 0 true ++ b) / (ms_class 0 0 (st b) * om1 b) ≤ if 0 = 0 then ms_class m e 0 / ms_class 0 0 0 else ms_worst ms_states m e
  · cases List.length_eq_zero_iff.1 h; /-> c : 0 < ms_class 0 0 (st []);  this : 0 < om1 [];  h : [].length = 0  ⊢ ms_class m e (st (List.replicate 0 true ++ [])) * om1 (List.replicate 0 true ++ []) / (ms_class 0 0 (st []) * om1 []) ≤ … -/ exact (mul_div_mul_right _ _ this.ne').le
  --> ⊢ ms_class m e (st (List.replicate 1 true ++ b)) * om1 (List.replicate 1 true ++ b) / (ms_class 0 0 (st b) * om1 b) ≤ if 1 = 0 then ms_class m e 0 / ms_class 0 0 0 else ms_worst ms_states m e
  simp [st, show om1 (true :: b) = ms_wt (st b) 1 * om1 b from mul_div_assoc .., ← mul_assoc, mul_div_mul_right _ _ this.ne']
  --> ⊢ ms_class m e (ms_nxt (st b) 1) * ms_wt (st b) 1 / ms_class 0 0 (st b) ≤ ms_worst ms_states m e
  have l := st_lt b; generalize ms_states = n at l
  --> n : ℕ;  l : st b < n
  --> ⊢ ms_class m e (ms_nxt (st b) 1) * ms_wt (st b) 1 / ms_class 0 0 (st b) ≤ ms_worst n m e
  induction l <;> rw [ms_worst] <;> simp [*]

theorem Good.step (hj : j < 128) (hs : s < 3) (hx : x < 336) (nil : k = 0 → w = []) (h : ∀ r < 3, ∀ y ≤ x, Good k r y w) (le : 1073741824 * ms_price (j + k + 1) s x ≤ ms_term j k s x) :
    Good (j + k + 1) s x (.replicate j false ++ (.replicate (min k 1) true ++ w)) := by
  have T := ok.ms_legals j hj (2 * s + min k 1) (by omega)
  --> T : ∀ e < ms_flips j, ∀ d < ms_dups j, ms_legal j ((2 * s + min k 1) % 2) e d (ms_runs (ms_place j ((2 * s + min k 1) / 2) ((2 * s + min k 1) % 2) e + d)) ≠ 0 ∧ ms_runs (ms_place j ((2 * s + min k 1) / 2) ((2 * s + min k 1) % 2) e + d) / 512 ≤ ms_chance j ((2 * s + min k 1) / 2) ((2 * s + min k 1) % 2) e d
  rw [show (2 * s + min k 1) / 2 = s by omega, show (2 * s + min k 1) % 2 = min k 1 by omega] at T
  --> T : ∀ e < ms_flips j, ∀ d < ms_dups j, ms_legal j (min k 1) e d (ms_runs (ms_place j s (min k 1) e + d)) ≠ 0 ∧ ms_runs (ms_place j s (min k 1) e + d) / 512 ≤ ms_chance j s (min k 1) e d
  simp only [ms_term, ms_legal, ite_ne_right_iff, ← ms_price.eq_1] at le T
  --> le : … ≤ ∑ x_1 ∈ range (ms_flips j), ∑ x_2 ∈ range (ms_dups j), ms_runs (ms_place j s (min k 1) x_1 + x_2) / 512 * ms_price k (min k 1 - x_2) (x - ms_runs (ms_place j s (min k 1) x_1 + x_2) % 512)
  --> T : ∀ e < ms_flips j, ∀ d < ms_dups j, ((… % 512 = 511 ∨ 16 * (e + d) ≤ ms_runs (ms_place j s (min k 1) e + d) % 512 ∧ 1073741825 * ms_class 0 0 0 * ms_rate (j + min k 1) (ms_runs (ms_place j s (min k 1) e + d) % 512) * ms_weigh (min k 1) (j + d) e ≤ ↑(ms_runs (ms_place j s (min k 1) e + d) / 512)) ∧ 1 ≠ 0) ∧ ms_runs (ms_place j s (min k 1) e + d) / 512 ≤ ms_chance j s (min k 1) e d
  obtain ⟨R, e⟩ : ∃ R : ℕ → ℕ → ℕ, ∀ e d, ms_runs (ms_place j s (min k 1) e + d) = R e d := ⟨_, fun _ _ => rfl⟩
  simp only [e] at le T; clear e
  --> le : … ≤ ∑ x_1 ∈ range (ms_flips j), ∑ x_2 ∈ range (ms_dups j), R x_1 x_2 / 512 * ms_price k (min k 1 - x_2) (x - R x_1 x_2 % 512)
  --> T : ∀ e < ms_flips j, ∀ d < ms_dups j, ((R e d % 512 = 511 ∨ 16 * (e + d) ≤ R e d % 512 ∧ 1073741825 * ms_class 0 0 0 * ms_rate (j + min k 1) (R e d % 512) * ms_weigh (min k 1) (j + d) e ≤ ↑(R e d / 512)) ∧ 1 ≠ 0) ∧ R e d / 512 ≤ ms_chance j s (min k 1) e d
  generalize ht : min k 1 = t at *
  --> t : ℕ;  ht : min k 1 = t
  --> le : … ≤ ∑ x_1 ∈ range (ms_flips j), ∑ x_2 ∈ range (ms_dups j), R x_1 x_2 / 512 * ms_price k (t - x_2) (x - R x_1 x_2 % 512)
  --> T : ∀ e < ms_flips j, ∀ d < ms_dups j, ((R e d % 512 = 511 ∨ 16 * (e + d) ≤ R e d % 512 ∧ 1073741825 * ms_class 0 0 0 * ms_rate (j + t) (R e d % 512) * ms_weigh t (j + d) e ≤ ↑(R e d / 512)) ∧ 1 ≠ 0) ∧ R e d / 512 ≤ ms_chance j s t e d
  --> ⊢ Good (j + k + 1) s x (List.replicate j false ++ (List.replicate t true ++ w))
  choose L B win using fun e d => h (t - d) (by omega) (x - R e d % 512) (Nat.sub_le ..)
  --> L : ℕ → ℕ → Stake;  B : ∀ (e d : ℕ), (L e d).Below (reach k (x - R e d % 512))
  --> win : ∀ (e d : ℕ) (z : Word), ↑(ms_price k (t - d) (x - R e d % 512)) / 16777216 + ms_rate (k - 1) (x - R e d % 512) * (L e d) Om ≤ V (t - d) (L e d).gain (w ++ z)
  obtain ⟨M, eq⟩ : ∃ M : Stake, ∀ f, M f = ∑ e ∈ range (ms_flips j), ∑ d ∈ range (ms_dups j), ∑ u ∈ kind (j + d) e, L e d fun b => f (spell u ++ (.replicate t true ++ b)) :=
    ⟨∑ e ∈ range (ms_flips j), ∑ d ∈ range (ms_dups j), ∑ u ∈ kind (j + d) e, L e d ∘ₗ .funLeft ℝ ℝ fun b => spell u ++ (.replicate t true ++ b),
      fun _ => by simp only [LinearMap.sum_apply]; /-> x✝ : Word → ℝ  ⊢ ∑ x ∈ range (ms_flips j), ∑ x_1 ∈ range (ms_dups j), ∑ d ∈ kind (j + x_1) x, (L x x_1 ∘ₗ LinearMap.funLeft ℝ ℝ fun b => spell d ++ (List.replicate t true ++ b)) x✝ = ∑ e ∈ range (ms_flips j), ∑ d ∈ range (ms_dups j), ∑ u ∈ kind (j + d) e, (L e d) fun b => x✝ (spell u ++ (List.replicate t true ++ b)) -/ rfl⟩
  replace T {e d} (he : e ∈ range _) (hd : d ∈ range _) := T e (mem_range.1 he) d (mem_range.1 hd)
  --> T : ∀ {e d : ℕ}, e ∈ range (ms_flips j) → d ∈ range (ms_dups j) → …
  have below : M.Below (reach (j + k + 1) x) := fun f g h => by
    --> f g : Word → ℝ;  h : ∀ (b : Word), List.length b < reach (j + k + 1) x → f b ≤ g b  ⊢ M f ≤ M g
    rw [eq, eq]; gcongr with e he d hd u hu
    --> e : ℕ;  he : e ∈ range (ms_flips j);  d : ℕ;  hd : d ∈ range (ms_dups j);  u : Word
    --> hu : u ∈ kind (j + d) e
    --> ⊢ ((L e d) fun b => f (spell u ++ (List.replicate t true ++ b))) ≤ (L e d) fun b => g (spell u ++ (List.replicate t true ++ b))
    refine B _ _ _ _ fun b l => h _ ?_
    --> b : Word;  l : List.length b < reach k (x - R e d % 512)
    --> ⊢ List.length (spell u ++ (List.replicate t true ++ b)) < reach (j + k + 1) x
    have : (spell u).length = u.length + u.count true := by clear * -; induction u; rfl; /-> head✝ : Bool;  tail✝ : List Bool;  tail_ih✝ : List.length (spell tail✝) = tail✝.length + List.count true tail✝  ⊢ List.length (spell (head✝ :: tail✝)) = (head✝ :: tail✝).length + List.count true (head✝ :: tail✝) -/ cases ‹Bool› <;> simp_all [spell] <;> omega
    have := (T he hd).1.1.imp_right And.left
    --> this : R e d % 512 = 511 ∨ 16 * (e + d) ≤ R e d % 512
    simp [kind, reach] at hu l ⊢; /-> l : List.length b < if x - R e d % 512 = 0 then 0 else if k = 0 then 1 else k + (x - R e d % 512) / 16;  hu : List.length u = j + d ∧ List.count true u = e  ⊢ List.length (spell u) + (t + List.length b) < if x = 0 then 0 else j + k + 1 + x / 16 -/ split_ifs at l ⊢ <;> omega
  have O0 (e d) : 0 ≤ L e d Om := (B e d).nonneg fun _ => (om_pos _).le
  refine ⟨M, below, fun z => ?_⟩
  --> z : Word
  --> ⊢ ↑(ms_price (j + k + 1) s x) / 16777216 + ms_rate (j + k + 1 - 1) x * M Om ≤ V s M.gain (List.replicate j false ++ (List.replicate t true ++ w) ++ z)
  have more (u : Word) (d) (he : u.count true < ms_flips j) (hd : d < ms_dups j) (l : u.length = j + d) (y) :
      (L (u.count true) d).gain y ≤ M.gain (spell u ++ (.replicate t true ++ y)) := by
    have nn (e d) (a : Word → Word) (y) := (B e d).nonneg fun b => starts_nonneg (a b) y
    --> nn : ∀ (e d : ℕ) (a : Word → Word) (y : Word), 0 ≤ (L e d) fun b => starts (a b) y
    refine log_le_log (add_pos_of_pos_of_nonneg one_pos (nn ..)) ?_
    --> ⊢ (1 + (L (List.count true u) d) fun x => starts x y) ≤ 1 + M fun x => starts x …
    grw [eq, ← single_le_sum (fun _ _ => sum_nonneg fun _ _ => sum_nonneg fun _ _ => nn ..) (mem_range.2 he),
      ← single_le_sum (fun _ _ => sum_nonneg fun _ _ => nn ..) (mem_range.2 hd), ← single_le_sum (a := u) (fun _ _ => nn ..) (by simpa [kind])]
    --> ⊢ … ≤ 1 + (L (List.count true u) d) fun b => starts (spell u ++ (List.replicate t true ++ b)) …
    simp [starts]
  have c := Wins.chance ⟨by omega, fun e d => add_nonneg (by positivity) (mul_nonneg (rate_pos ..).le (O0 e d)), gain_nonneg below,
    fun u d a b c => ⟨(win _ d z).trans (V_mono (more u d a b c)), fun e y => (win _ d []).trans <| le_trans (by
      --> u : Word;  d : ℕ;  a : List.count true u < ms_flips j;  b : d < ms_dups j;  c : List.length u = j + d
      --> e : t = 0;  y : Word
      --> ⊢ V (t - d) (L (List.count true u) d).gain (w ++ []) ≤ (L (List.count true u) d).gain y
      obtain rfl : k = 0 := by omega
      simp [e, nil, V, Wr]
      --> ⊢ (L (List.count true u) d).gain [] ≤ (L (List.count true u) d).gain y
      exact log_le_log (add_pos_of_pos_of_nonneg one_pos ((B _ _).nonneg fun _ => starts_nonneg ..)) <| add_le_add le_rfl <| B _ _ _ _ fun b l => by
        --> b : Word;  l : List.length b < reach 0 (x - R (List.count true u) d % 512)
        --> ⊢ starts b [] ≤ starts b y
        cases b; simp [starts]; simp [reach] at l; split at l <;> omega) ((more u d a b c y).trans_eq (by rw [e]; rfl))⟩⟩ s
    (G := fun e d => ms_price k (t - d) (x - R e d % 512) / 16777216 + ms_rate (k - 1) (x - R e d % 512) * L e d Om)
  --> c : ∑ e ∈ range (ms_flips j), ∑ d ∈ range (ms_dups j), ↑(ms_chance j s t e d) * (↑(ms_price k (t - d) (x - R e d % 512)) / 16777216 + ms_rate (k - 1) (x - R e d % 512) * (L e d) Om) ≤ 1073741824 * V s M.gain (List.replicate j false ++ (List.replicate t true ++ (w ++ z)))
  rify at le
  --> le : 1073741824 * ↑(ms_price (j + k + 1) s x) ≤ ∑ x_1 ∈ range (ms_flips j), ∑ x_2 ∈ range (ms_dups j), ↑(↑(R x_1 x_2) / 512) * ↑(ms_price k (t - x_2) (x - R x_1 x_2 % 512))
  refine le_of_mul_le_mul_left (a := 1073741824) ?_ (by simp)
  --> ⊢ 1073741824 * (… + ms_rate (j + k + 1 - 1) x * M Om) ≤ 1073741824 * …
  grw [List.append_assoc, List.append_assoc, ← c, mul_add, ← mul_div_assoc, le, eq]
  simp only [mul_sum (range _), sum_div, ← sum_add_distrib]
  refine sum_le_sum fun e he => sum_le_sum fun d hd => ?_
  --> e : ℕ;  he : e ∈ range (ms_flips j);  d : ℕ;  hd : d ∈ range (ms_dups j)
  --> ⊢ ↑(↑(R e d) / 512) * ↑(ms_price k (t - d) (x - R e d % 512)) / 16777216 + 1073741824 * (ms_rate (j + k + 1 - 1) x * ∑ u ∈ kind (j + d) e, (L e d) fun b => Om (spell u ++ (List.replicate t true ++ b))) ≤ ↑(ms_chance j s t e d) * (↑(ms_price k (t - d) (x - R e d % 512)) / 16777216 + ms_rate (k - 1) (x - R e d % 512) * (L e d) Om)
  have := O0 e d; have r := rate_pos (k - 1) (x - R e d % 512)
  --> this : 0 ≤ (L e d) Om;  r : 0 < ms_rate (k - 1) (x - R e d % 512)
  grw [← (T he hd).2]
  --> ⊢ … ≤ ↑(R e d / 512) * …
  have := B e d ((1073741824 * ms_rate (j + k) x) • ∑ u ∈ kind (j + d) e, fun b => Om (spell u ++ (.replicate t true ++ b)))
    (((R e d / 512 : ℕ) * ms_rate (k - 1) (x - R e d % 512)) • Om) fun b l => by
      --> b : Word;  l : List.length b < reach k (x - R e d % 512)
      --> ⊢ ((1073741824 * ms_rate (j + k) x) • ∑ u ∈ kind (j + d) e, …) b ≤ ((↑(R e d / 512) * ms_rate (k - 1) (x - R e d % 512)) • Om) b
      obtain ⟨l, a⟩ : R e d % 512 < x ∧ (t = 0 ∧ b.length = 0 ∨ t = 1) := by rw [reach] at l; /-> l : List.length b < if x - R e d % 512 = 0 then 0 else if k = 0 then 1 else k + (x - R e d % 512) / 16 -/ split_ifs at l <;> omega
      have c : 0 < ms_class 0 0 0 := class_pos []
      have : 0 < Om b := om_pos _
      have := rate_pos (j + k) x; have := rate_pos (j + t) (R e d % 512)
      --> this✝ : 0 < ms_rate (j + k) x;  this : 0 < ms_rate (j + t) (R e d % 512)
      simp only [Pi.smul_apply, smul_eq_mul, Finset.sum_apply]
      --> ⊢ 1073741824 * ms_rate (j + k) x * ∑ c ∈ kind (j + d) e, Om (spell c ++ (List.replicate t true ++ b)) ≤ ↑(R e d / 512) * ms_rate (k - 1) (x - R e d % 512) * Om b
      grw [← ((T he hd).1.1.resolve_left (by omega)).2, mul_right_comm _ (ms_weigh ..), mul_assoc _ (ms_weigh ..), ← weigh_ge _ _ a]
      --> ⊢ … ≤ 1073741825 * ms_class 0 0 0 * ms_rate (j + t) (R e d % 512) * ms_rate (k - 1) (x - R e d % 512) * ∑ u ∈ kind (j + d) e, Om (spell u ++ (List.replicate t true ++ b))
      refine mul_le_mul_of_nonneg_right ?_ (sum_nonneg fun _ _ => (om_pos _).le)
      --> ⊢ 1073741824 * ms_rate (j + k) x ≤ …
      suffices ms_class 0 0 0 * ms_rate (j + t) (R e d % 512) * ms_rate (k - 1) (x - R e d % 512) = ms_rate (j + k) x by linarith
      simp only [ms_rate, show j + k = j + t + (k - 1) by omega, Nat.cast_sub l.le, Nat.cast_add]
      --> ⊢ ms_class 0 0 0 * (rexp (ms_best * (↑j + ↑t) - 625e-4 * ↑(R e d % 512)) / ms_class 0 0 0) * (rexp (ms_best * ↑(k - 1) - 625e-4 * (↑x - ↑(R e d % 512))) / ms_class 0 0 0) = rexp (ms_best * (↑j + ↑t + ↑(k - 1)) - 625e-4 * ↑x) / ms_class 0 0 0
      rw [mul_div_cancel₀ _ c.ne', ← mul_div_assoc, ← exp_add]; congr 2; /-> ⊢ ms_best * (↑j + ↑t) - 625e-4 * ↑(R e d % 512) + … = ms_best * (↑j + ↑t + ↑(k - 1)) - 625e-4 * ↑x -/ ring
  --> this : (L e d) ((1073741824 * ms_rate (j + k) x) • ∑ u ∈ kind (j + d) e, fun b => Om (spell u ++ (List.replicate t true ++ b))) ≤ (L e d) ((↑(R e d / 512) * ms_rate (k - 1) (x - R e d % 512)) • Om)
  simp only [map_smul, map_sum, smul_eq_mul, Nat.add_sub_cancel] at this ⊢
  --> this : (1073741824 * ms_rate (j + k) x * ∑ x ∈ kind (j + d) e, (L e d) fun b => Om (spell x ++ (List.replicate t true ++ b))) ≤ ↑(R e d / 512) * ms_rate (k - 1) (x - R e d % 512) * (L e d) Om
  --> ⊢ … + 1073741824 * (ms_rate (j + k) x * …) ≤ …
  rw [show (((R e d : ℤ) / 512 : ℤ) : ℝ) = (R e d / 512 : ℕ) by norm_cast]; /-> ⊢ ↑(R e d / 512) * … / 16777216 + … ≤ … -/ linarith only [this]

theorem good (hk : k < 129) (hs : s < 3) (hx : x < 336) (hw : w.length = k - 1) : Good k s x w := by
  induction k using Nat.strong_induction_on generalizing s x w with | _ n ih
  --> n : ℕ
  --> ih : ∀ m < n, ∀ {s x : ℕ} {w : Word}, m < 129 → s < 3 → x < 336 → List.length w = m - 1 → Good m s x w
  --> hk : n < 129;  hw : List.length w = n - 1  ⊢ Good n s x w
  obtain z | ⟨x0, a, b⟩ := ok.ms_priced x hx n hk s hs; /-> z : ms_price n s x = 0 -/ exact .zero z
  --> x0 : x ≠ 0
  --> a : n ≠ 0 ∨ ↑(ms_price 0 s x) ≤ 16777216 * (625e-4 * ↑x - 1 + ms_class 0 0 0 * ms_rate 0 x)
  --> b : ∀ k < n, 1073741824 * ms_price n s x ≤ ms_term (n - 1 - k) k s x
  rcases n with _ | n
  --> ih : ∀ m < 0, ∀ {s x : ℕ} {w : Word}, m < 129 → s < 3 → x < 336 → List.length w = m - 1 → Good m s x w
  --> hk : 0 < 129;  hw : List.length w = 0 - 1
  --> a : 0 ≠ 0 ∨ ↑(ms_price 0 s x) ≤ 16777216 * (625e-4 * ↑x - 1 + ms_class 0 0 0 * ms_rate 0 x)
  --> b : ∀ k < 0, 1073741824 * ms_price 0 s x ≤ ms_term (0 - 1 - k) k s x  ⊢ Good 0 s x w
  · have e : 0 ≤ exp (0.0625 * x) - 1 := by simp; /-> ⊢ 0 ≤ 625e-4 * ↑x -/ positivity
    refine ⟨(exp (0.0625 * x) - 1) • .proj [], fun f g h => mul_le_mul_of_nonneg_left (h [] (by simp [reach, x0])) e,
      fun z => le_trans ?_ (le_V (c := 0.0625 * x) (by positivity) (by simp [Stake.gain, starts]))⟩
    --> z : Word
    --> ⊢ ↑(ms_price 0 s x) / 16777216 + ms_rate (0 - 1) x * ((rexp (625e-4 * ↑x) - 1) • LinearMap.proj []) Om ≤ 625e-4 * ↑x
    have c : 0 < ms_class 0 0 0 := class_pos []
    grw [a.neg_resolve_left rfl]; simp [ms_rate, Om_eq, st, exp_neg, om1, om, ok.ms_pos.2.2.2.2.2.ne']; /-> ⊢ 625e-4 * ↑x - 1 + ms_class 0 0 0 * ((rexp (625e-4 * ↑x))⁻¹ / ms_class 0 0 0) + (rexp (625e-4 * ↑x))⁻¹ / ms_class 0 0 0 * ((rexp (625e-4 * ↑x) - 1) * ms_class 0 0 0) ≤ 625e-4 * ↑x -/ exact le_of_eq (by field)
  --> ih : ∀ m < n + 1, ∀ {s x : ℕ} {w : Word}, m < 129 → s < 3 → x < 336 → List.length w = m - 1 → Good m s x w
  --> hk : n + 1 < 129;  hw : List.length w = n + 1 - 1
  --> a : n + 1 ≠ 0 ∨ ↑(ms_price 0 s x) ≤ 16777216 * (625e-4 * ↑x - 1 + ms_class 0 0 0 * ms_rate 0 x)
  --> b : ∀ k < n + 1, 1073741824 * ms_price (n + 1) s x ≤ ms_term (n + 1 - 1 - k) k s x
  --> ⊢ Good (n + 1) s x w
  obtain ⟨j, k, w, rfl, l, rfl⟩ : ∃ j k v, n = j + k ∧ v.length = k - 1 ∧ w = .replicate j false ++ (.replicate (min k 1) true ++ v) := by
    obtain rfl : _ = n := hw
    --> ih : ∀ m < List.length w + 1, …;  hk : List.length w + 1 < 129
    --> a : List.length w + 1 ≠ 0 ∨ ↑(ms_price 0 s x) ≤ 16777216 * (625e-4 * ↑x - 1 + ms_class 0 0 0 * ms_rate 0 x)
    --> b : ∀ k < List.length w + 1, 1073741824 * ms_price (List.length w + 1) s x ≤ ms_term (List.length w + 1 - 1 - k) k s x
    --> ⊢ ∃ j k v, List.length w = j + k ∧ …
    clear * -
    induction w with
    --> ⊢ ∃ j k v, [].length = j + k ∧ List.length v = k - 1 ∧ [] = …
    | nil => exact ⟨0, 0, [], by simp⟩
    | cons c w ih =>
      --> c : Bool;  w : List Bool
      --> ih : ∃ j k v, w.length = j + k ∧ List.length v = k - 1 ∧ w = List.replicate j false ++ (List.replicate (min k 1) true ++ v)
      --> ⊢ ∃ j k v, (c :: w).length = j + k ∧ List.length v = k - 1 ∧ c :: w = …
      obtain ⟨j, k, v, a, b, e⟩ := ih
      --> j : ℕ;  v : Word;  a : w.length = j + k;  b : List.length v = k - 1
      --> e : w = List.replicate j false ++ (List.replicate (min k 1) true ++ v)
      cases c; /-> ⊢ ∃ j k v, (false :: w).length = j + k ∧ List.length v = k - 1 ∧ false :: w = … -/ exacts [⟨j + 1, k, v, by simp; omega, b, congrArg _ e⟩, ⟨0, w.length + 1, w, by simp⟩]
  --> ⊢ Good (j + k + 1) s x (List.replicate j false ++ (List.replicate (min k 1) true ++ w))
  exact .step (by omega) hs hx (fun e => by simpa [e] using l) (fun r hr y hy => ih k (by omega) (by omega) hr (by omega) l) (by simpa using b k (by omega))

theorem price {p δ : ℝ} (h : ms.Stakes w p δ) (hw : w.length < 128) (hx : x < 336) (K : x / 16 ≤ ms_kmax w.length) (l : ms_far ≤ p * ms_rate w.length x) :
    p * (ms_price (w.length + 1) 2 x / 16777216) ≤ ms.win w.length * δ := by
  obtain ⟨L, B, g⟩ := good (k := w.length + 1) (s := 2) (by omega) (by simp) hx rfl
  --> L : Stake;  B : L.Below (reach (List.length w + 1) x)
  --> g : ∀ (z : Word), ↑(ms_price (List.length w + 1) 2 x) / 16777216 + ms_rate (List.length w + 1 - 1) x * L Om ≤ V 2 L.gain (w ++ z)
  replace h := h L _ (fun f g h => B f g fun b l => h b (by simp [reach, ms] at l ⊢; split at l <;> omega)) (by simpa [V] using g)
  --> h : p * (↑(ms_price (List.length w + 1) 2 x) / 16777216 + ms_rate (List.length w) x * L Om) ≤ L ms.om + ↑(ms.win (List.length w)) * δ
  have := B ms.om ((p * ms_rate w.length x) • Om) fun b _ => by
    --> b : Word;  x✝ : List.length b < reach (List.length w + 1) x
    --> ⊢ ms.om b ≤ ((p * ms_rate (List.length w) x) • Om) b
    have := class_pos b; have := om_pos b
    --> this✝ : 0 < ms_class 0 0 (st b);  this : 0 < om1 b
    grw [Pi.smul_apply, smul_eq_mul, Om_eq, ← l, ← mul_assoc, ← ok.ms_starts _ (st_lt b), om1, mul_div_cancel₀ _ ok.ms_pos.2.2.2.2.2.ne']; /-> ⊢ ms.om b ≤ om b -/ rfl
  --> this : L ms.om ≤ L ((p * ms_rate (List.length w) x) • Om)
  rw [map_smul, smul_eq_mul] at this; /-> this : L ms.om ≤ p * ms_rate (List.length w) x * L Om -/ linarith only [h, this]

end
end Master.Uniform
end

section -- M2.Pays
/-! The ramps pay for `phi - allow`. -/

namespace Master
open Finset Base Numerics

theorem line_le_ramps {ι : Type} {I : Finset ι} {b f : ι → ℝ} {p c : ℝ} (p0 : 0 ≤ p) (c0 : 0 ≤ c) (top : p ≤ ∑ i ∈ I, b i)
    (knot : ∀ j ∈ I, p * f j - c ≤ ∑ i ∈ I, b i * max (f j - f i) 0) (s : ℝ) :
    p * s - c ≤ ∑ i ∈ I, b i * max (s - f i) 0 := by
  have key (j) (hj : j ∈ I) (h : ∀ i ∈ I, if f i ≤ s then f i ≤ f j else f j ≤ f i)
      (k : (p - ∑ i ∈ I with f i ≤ s, b i) * (s - f j) ≤ 0) : p * s - c ≤ ∑ i ∈ I, b i * max (s - f i) 0 := by
    suffices ∑ i ∈ I, b i * max (s - f i) 0 = ∑ i ∈ I, b i * max (f j - f i) 0 + (∑ i ∈ I with f i ≤ s, b i) * (s - f j) by
      --> this : ∑ i ∈ I, b i * max (s - f i) 0 = ∑ i ∈ I, b i * max (f j - f i) 0 + (∑ i ∈ I with f i ≤ s, b i) * (s - f j)
      linarith [knot j hj]
    rw [sum_filter, sum_mul, ← sum_add_distrib]
    --> ⊢ ∑ i ∈ I, b i * max (s - f i) 0 = ∑ x ∈ I, (b x * max (f j - f x) 0 + (if f x ≤ s then b x else 0) * (s - f j))
    exact sum_congr rfl fun i hi => by grind
  rcases le_or_gt p (∑ i ∈ I with f i ≤ s, b i) with h | h
  --> h : p ≤ ∑ i ∈ I with f i ≤ s, b i
  · rcases eq_empty_or_nonempty {i ∈ I | f i ≤ s} with e | e
    --> e : {i ∈ I | f i ≤ s} = ∅
    · rw [le_antisymm (by simpa [e] using h) p0, sum_eq_zero fun i hi => by grind [filter_eq_empty_iff.1 e hi]]
      --> ⊢ 0 * s - c ≤ 0
      linarith
    --> e : {i ∈ I | f i ≤ s}.Nonempty
    obtain ⟨j, hj, m⟩ := exists_max_image _ f e
    --> j : ι;  hj : j ∈ {i ∈ I | f i ≤ s};  m : ∀ x' ∈ {i ∈ I | f i ≤ s}, f x' ≤ f j
    exact key j (by grind) (by grind) (by nlinarith [(mem_filter.1 hj).2])
  --> h : ∑ i ∈ I with f i ≤ s, b i < p
  · obtain ⟨j, hj, m⟩ := exists_min_image {i ∈ I | s < f i} f <| by
      --> ⊢ {i ∈ I | s < f i}.Nonempty
      contrapose! h; /-> h : {i ∈ I | s < f i} = ∅  ⊢ p ≤ ∑ i ∈ I with f i ≤ s, b i -/ rwa [filter_true_of_mem (by simpa using h)]
    --> j : ι;  hj : j ∈ {i ∈ I | s < f i};  m : ∀ x' ∈ {i ∈ I | s < f i}, f j ≤ f x'
    exact key j (by grind) (by grind) (by nlinarith [(mem_filter.1 hj).2])

theorem exists_cycle {w : Word} (h : ¬Aperiodic (r2_period w.length) w) : ∃ k < r2_cycles w.length, r2_cycle w.length k = enc w := by
  have two (c u) : 2 ≤ enc (c :: (u ++ [true])) := by have := u.length.two_pow_pos; simp [enc, enc_append]; /-> this : 0 < 2 ^ u.length  ⊢ 2 ≤ c.toNat + 2 * (enc u + 2 ^ u.length) -/ omega
  have turn (c : Bool) (u) : r2_turn (enc (u ++ [true])) c.toNat = enc (u ++ [c] ++ [true]) := by
    induction u <;> rw [r2_turn]; /-> ⊢ (if enc ([] ++ [true]) < 2 then c.toNat + 2 else enc ([] ++ [true]) % 2 + 2 * r2_turn (enc ([] ++ [true]) / 2) c.toNat) = enc ([] ++ [c] ++ [true]) -/ rfl
    --> tail✝ : List Bool;  tail_ih✝ : r2_turn (enc (tail✝ ++ [true])) c.toNat = enc (tail✝ ++ [c] ++ [true])
    --> ⊢ (if enc (head✝ :: tail✝ ++ [true]) < 2 then c.toNat + 2 else enc (head✝ :: tail✝ ++ [true]) % 2 + 2 * r2_turn (enc (head✝ :: tail✝ ++ [true]) / 2) c.toNat) = enc (head✝ :: tail✝ ++ [c] ++ [true])
    rw [List.cons_append, if_neg (two ..).not_gt, enc_cons_mod, enc_cons_div, ‹r2_turn _ _ = _›]; /-> ⊢ head✝.toNat + 2 * enc (tail✝ ++ [c] ++ [true]) = enc (head✝ :: tail✝ ++ [c] ++ [true]) -/ rfl
  have rep (w u : Word) (hu : u ≠ []) (h : w <+: u ++ w) : r2_repeat w.length (enc (u ++ [true])) = enc w := by
    induction w generalizing u <;> rw [r2_repeat]; /-> h : [] <+: u ++ []  ⊢ (if [].length = 0 then 0 else enc (u ++ [true]) % 2 + 2 * r2_repeat ([].length - 1) (r2_turn (enc (u ++ [true]) / 2) (enc (u ++ [true]) % 2))) = enc [] -/ rfl
    --> head✝ : Bool;  tail✝ : List Bool
    --> tail_ih✝ : ∀ (u : Word), u ≠ [] → tail✝ <+: u ++ tail✝ → r2_repeat tail✝.length (enc (u ++ [true])) = enc tail✝
    --> h : head✝ :: tail✝ <+: u ++ head✝ :: tail✝
    --> ⊢ (if (head✝ :: tail✝).length = 0 then 0 else enc (u ++ [true]) % 2 + 2 * r2_repeat ((head✝ :: tail✝).length - 1) (r2_turn (enc (u ++ [true]) / 2) (enc (u ++ [true]) % 2))) = enc (head✝ :: tail✝)
    rename_i a w ih
    --> a : Bool;  w : List Bool
    --> ih : ∀ (u : Word), u ≠ [] → w <+: u ++ w → r2_repeat w.length (enc (u ++ [true])) = enc w
    --> h : a :: w <+: u ++ a :: w
    --> ⊢ (if (a :: w).length = 0 then 0 else enc (u ++ [true]) % 2 + 2 * r2_repeat ((a :: w).length - 1) …) = enc (a :: w)
    obtain ⟨c, u, rfl⟩ := u.exists_cons_of_ne_nil hu
    --> c : Bool;  u : List Bool;  hu : c :: u ≠ [];  h : a :: w <+: c :: u ++ a :: w
    --> ⊢ (if (a :: w).length = 0 then 0 else enc (c :: u ++ [true]) % 2 + 2 * r2_repeat ((a :: w).length - 1) (r2_turn (enc (c :: u ++ [true]) / 2) (enc (c :: u ++ [true]) % 2))) = enc (a :: w)
    obtain ⟨rfl, h⟩ := List.cons_prefix_cons.1 h
    --> h✝ : w <+: u.append (a :: w);  hu : a :: u ≠ [];  h : a :: w <+: a :: u ++ a :: w
    --> ⊢ (if (a :: w).length = 0 then 0 else enc (a :: u ++ [true]) % 2 + 2 * r2_repeat ((a :: w).length - 1) (r2_turn (enc (a :: u ++ [true]) / 2) (enc (a :: u ++ [true]) % 2))) = enc (a :: w)
    simp [turn, ih (u ++ [a]) (by simp) (by simpa), -List.append_assoc]; /-> ⊢ a.toNat + 2 * enc w = enc (a :: w) -/ rfl
  obtain ⟨i, hi, h⟩ : ∃ i < r2_period w.length, w.drop (i + 1) <+: w := by simpa [Aperiodic] using h
  obtain ⟨c, u, l, e⟩ : ∃ c u, u.length ≤ i ∧ w <+: c :: u ++ w := by
    rcases w with _ | ⟨c, w⟩; /-> h✝ : ¬Aperiodic (r2_period [].length) [];  hi : i < r2_period [].length;  h : List.drop (i + 1) [] <+: []  ⊢ ∃ c u, u.length ≤ i ∧ [] <+: c :: u ++ [] -/ exact ⟨true, [], by simp⟩
    --> c : Bool;  w : List Bool;  h✝ : ¬Aperiodic (r2_period (c :: w).length) (c :: w)
    --> hi : i < r2_period (c :: w).length;  h : List.drop (i + 1) (c :: w) <+: c :: w
    --> ⊢ ∃ c_1 u, u.length ≤ i ∧ c :: w <+: c_1 :: u ++ c :: w
    exact ⟨c, w.take i, by simp, by simpa using (List.prefix_append_right_inj (w.take i)).2 h⟩
  refine ⟨_, Nat.sub_lt_sub_right (two c u) ((enc_lt _).trans_le (Nat.pow_le_pow_right two_pos (by simp; omega))), ?_⟩
  --> ⊢ r2_cycle (List.length w) (enc (c :: (u ++ [true])) - 2) = enc w
  rw [r2_cycle, Nat.sub_add_cancel (two ..)]; /-> ⊢ r2_repeat (List.length w) (enc (c :: (u ++ [true]))) = enc w -/ exact rep _ _ (by simp) e

variable [ok : M2.Costs.Ok] {w : Word}

theorem om_le_ratio (hw : w.length < r2_N) (u v : Word) (e : u ++ v = w) {o : ℝ} (o0 : 0 ≤ o) (le : om v ≤ r2_ratio (min v.length 16) (st v) * o) :
    om w ≤ r2_ratio (min w.length 16) (st w) * (o * rn_omega u.length (r2_kind (st v)) (enc w)) := by
  induction u using List.reverseRecOn generalizing v o <;> rw [rn_omega]
  --> e : [] ++ v = w
  --> ⊢ om w ≤ … * (o * if [].length = 0 then 1 else ↑(r2_wt (r2_kind (st v)) (enc w / tr_two ([].length - 1) % 2)) / 3072 * rn_omega ([].length - 1) (r2_nxt (r2_kind (st v)) (enc w / tr_two ([].length - 1) % 2)) (enc w))
  · simpa [← e]
  --> l✝ : List Bool;  a✝¹ : Bool
  --> a✝ : ∀ (v : Word), l✝ ++ v = w → ∀ {o : ℝ}, 0 ≤ o → om v ≤ r2_ratio (min (List.length v) 16) (st v) * o → om w ≤ r2_ratio (min (List.length w) 16) (st w) * (o * rn_omega l✝.length (r2_kind (st v)) (enc w))
  --> e : l✝ ++ [a✝¹] ++ v = w
  --> ⊢ om w ≤ … * (o * if (l✝ ++ [a✝¹]).length = 0 then 1 else ↑(r2_wt (r2_kind (st v)) (enc w / tr_two ((l✝ ++ [a✝¹]).length - 1) % 2)) / 3072 * rn_omega ((l✝ ++ [a✝¹]).length - 1) (r2_nxt (r2_kind (st v)) (enc w / tr_two ((l✝ ++ [a✝¹]).length - 1) % 2)) (enc w))
  rename_i u c ih
  --> u : List Bool;  c : Bool
  --> ih : ∀ (v : Word), u ++ v = w → ∀ {o : ℝ}, 0 ≤ o → om v ≤ r2_ratio (min (List.length v) 16) (st v) * o → om w ≤ r2_ratio (min (List.length w) 16) (st w) * (o * rn_omega u.length (r2_kind (st v)) (enc w))
  --> e : u ++ [c] ++ v = w
  --> ⊢ om w ≤ … * (o * if (u ++ [c]).length = 0 then 1 else ↑(r2_wt (r2_kind (st v)) (enc w / tr_two ((u ++ [c]).length - 1) % 2)) / 3072 * rn_omega ((u ++ [c]).length - 1) (r2_nxt (r2_kind (st v)) (enc w / tr_two ((u ++ [c]).length - 1) % 2)) (enc w))
  obtain ⟨a, b⟩ := (ok.r2_follows v.length (hw.trans_le' (List.IsSuffix.length_le ⟨_, e⟩)) _ (st_lt v)).2 _ c.toNat_lt
  --> a : r2_nxt (r2_kind (st v)) c.toNat = r2_kind (ms_nxt (st v) c.toNat)
  --> b : 3072 * ms_wt (st v) c.toNat * r2_ratio (min (List.length v) 16) (st v) ≤ r2_ratio (min (List.length v + 1) 16) (ms_nxt (st v) c.toNat) * ↑(r2_wt (r2_kind (st v)) c.toNat)
  have : enc w / tr_two u.length % 2 = c.toNat := by simp [tr_two, ← enc_drop, ← e]
  refine (ih (c :: v) (by simp [← e]) (o := o * (r2_wt (r2_kind (st v)) c.toNat / 3072)) (by positivity) ?_).trans_eq (by simp [this, st, a, mul_assoc])
  --> ⊢ om (c :: v) ≤ r2_ratio (min (c :: v).length 16) (st (c :: v)) * (o * (↑(r2_wt (r2_kind (st v)) c.toNat) / 3072))
  have := (ok.ms_step _ (st_lt v) _ c.toNat_lt).2.1
  --> this : 0 < ms_wt (st v) c.toNat
  rw [om, st, List.length_cons]
  --> ⊢ ms_wt (st v) c.toNat * om v ≤ r2_ratio (min (List.length v + 1) 16) (ms_nxt (st v) c.toNat) * …
  linear_combination o / 3072 * b + ms_wt (st v) c.toNat * le

theorem le_of_mix {o a b c u v : ℝ} {k : ℕ} (o0 : 0 ≤ o) (ho : om w ≤ r2_om (min w.length 16) (ms_e w.length (st w)) * o)
    (h : r2_mix w.length (ms_e w.length (st w)) k a b u v = 0) (a0 : 0 ≤ a) (d : ℝ) (d0 : 0 ≤ d)
    (le : ∀ {A B}, ms.x.tier w A B → c ≤ a * A * om w + B * (b * d)) : c ≤ v * d + o * u := by
  replace h := of_not_not fun n => one_ne_zero ((if_neg n).symm.trans h)
  --> h : r2_A (List.length w) (ms_e (List.length w) (st w)) (r2_tier (List.length w) (ms_e (List.length w) (st w)) k) * a ≤ u ∧ r2_B (List.length w) (ms_e (List.length w) (st w)) (r2_tier (List.length w) (ms_e (List.length w) (st w)) k) * b ≤ v
  rw [r2_A, r2_B] at h
  generalize r2_tier _ _ _ = z at h
  --> z : ℕ
  have t (i) := (ms_tier (w := w) (e := z % 2 * ms_e w.length (st w)) (by rcases z.mod_two_eq_zero_or_one with e | e <;> simp [e, Ends]) i).2
  --> t : ∀ (i : ℕ), ms.x.tier w (ms_A (List.length w) (z % 2 * ms_e (List.length w) (st w)) i) (ms_B (List.length w) (z % 2 * ms_e (List.length w) (st w)) i)
  replace t (i) := (le (t i)).trans (add_le_add (mul_le_mul_of_nonneg_left ho (mul_nonneg a0 (ms.x.tier_nonneg (t i)).1)) le_rfl)
  --> t : ∀ (i : ℕ), c ≤ a * ms_A (List.length w) … i * (r2_om (min (List.length w) 16) (ms_e (List.length w) (st w)) * o) + ms_B (List.length w) … i * (b * d)
  have : 0 ≤ (32 - (z % 64 / 2 : ℕ) : ℝ) := by rw [sub_nonneg]; norm_cast; /-> ⊢ z % 64 / 2 ≤ 32 -/ omega
  linear_combination d * h.2 + o * h.1 + ((32 - (z % 64 / 2 : ℕ) : ℝ) * t (z / 64) + ((z % 64 / 2 : ℕ) : ℝ) * t (z / 64 + 1)) / 32

theorem climb {p δ y : ℝ} (fit : ms.x.Fits w p δ) (h : ms.Stakes w p δ) (hw : w.length < r2_N) (hy : y ≤ p) (x) (hx : x ≤ 336) (l : y ≤ r2_climb x w.length) :
    y ≤ r2_next w.length * r2_top w.length ∨ r2_from w.length 0 0 * p * y ≤ r2_top w.length * (r2_sh w.length * δ) := by
  obtain ⟨sh, -, -, -, -, -, c, q, -⟩ := ok.r2_plain _ hw
  --> sh : 0 ≤ r2_sh (List.length w);  c : 0 < r2_top (List.length w);  q : 0 < r2_from (List.length w) 0 0
  induction x <;> rw [r2_climb] at l; /-> hx : 0 ≤ 336 -/ exact .inl l
  --> a✝ : n✝ ≤ 336 → y ≤ r2_climb n✝ (List.length w) → y ≤ r2_next (List.length w) * r2_top (List.length w) ∨ r2_from (List.length w) 0 0 * p * y ≤ r2_top (List.length w) * (r2_sh (List.length w) * δ)
  --> hx : n✝ + 1 ≤ 336
  rename_i x ih
  --> ih : x ≤ 336 → y ≤ r2_climb x (List.length w) → y ≤ r2_next (List.length w) * r2_top (List.length w) ∨ r2_from (List.length w) 0 0 * p * y ≤ r2_top (List.length w) * (r2_sh (List.length w) * δ)
  --> hx : x + 1 ≤ 336
  replace ih := ih (x.le_succ.trans hx)
  --> ih : y ≤ r2_climb x (List.length w) → y ≤ r2_next (List.length w) * r2_top (List.length w) ∨ r2_from (List.length w) 0 0 * p * y ≤ r2_top (List.length w) * (r2_sh (List.length w) * δ)
  simp only [x.succ_ne_zero, ↓reduceIte, Nat.add_sub_cancel] at l
  --> l : y ≤ if List.length w < 128 ∧ x / 16 ≤ ms_kmax (List.length w) ∧ 0 < r2_win (List.length w) ∧ ms_far ≤ r2_climb x (List.length w) * ms_rate (List.length w) x then max (r2_climb x (List.length w)) (r2_top (List.length w) * r2_sh (List.length w) * (↑(ms_price (List.length w + 1) 2 x) / 16777216) / (r2_from (List.length w) 0 0 * ↑(r2_win (List.length w)))) else r2_climb x (List.length w)
  split_ifs at l with k; swap; /-> k : ¬(List.length w < 128 ∧ x / 16 ≤ ms_kmax (List.length w) ∧ 0 < r2_win (List.length w) ∧ ms_far ≤ r2_climb x (List.length w) * ms_rate (List.length w) x);  l : y ≤ r2_climb x (List.length w) -/ exact ih l
  --> k : List.length w < 128 ∧ x / 16 ≤ ms_kmax (List.length w) ∧ 0 < r2_win (List.length w) ∧ ms_far ≤ r2_climb x (List.length w) * ms_rate (List.length w) x
  --> l : y ≤ max (r2_climb x (List.length w)) (r2_top (List.length w) * r2_sh (List.length w) * (↑(ms_price (List.length w + 1) 2 x) / 16777216) / (r2_from (List.length w) 0 0 * ↑(r2_win (List.length w))))
  obtain ⟨a, b, _, e⟩ := k
  --> a : List.length w < 128;  b : x / 16 ≤ ms_kmax (List.length w);  left✝ : 0 < r2_win (List.length w)
  --> e : ms_far ≤ r2_climb x (List.length w) * ms_rate (List.length w) x
  refine (le_or_gt _ _).elim ih fun k => .inr ?_
  --> k : r2_climb x (List.length w) < y
  --> ⊢ r2_from (List.length w) 0 0 * p * y ≤ r2_top (List.length w) * (r2_sh (List.length w) * δ)
  replace l := (le_max_iff.1 l).resolve_left k.not_ge
  --> l : y ≤ r2_top (List.length w) * r2_sh (List.length w) * (↑(ms_price (List.length w + 1) 2 x) / 16777216) / (r2_from (List.length w) 0 0 * ↑(r2_win (List.length w)))
  have := Uniform.rate_pos w.length x
  --> this : 0 < ms_rate (List.length w) x
  grw [k.le, hy] at e
  --> e : ms_far ≤ p * ms_rate (List.length w) x
  have : _ ≤ r2_win w.length * δ := Uniform.price h a hx b e
  --> this : p * (↑(ms_price (List.length w + 1) 2 x) / 16777216) ≤ ↑(r2_win (List.length w)) * δ
  have p0 := fit.1
  --> p0 : 0 ≤ p
  grw [l]; field_simp; /-> ⊢ p * r2_sh (List.length w) * ↑(ms_price (List.length w + 1) 2 x) ≤ r2_sh (List.length w) * 16777216 * ↑(r2_win (List.length w)) * δ -/ linear_combination 16777216 * r2_sh w.length * this

theorem le_bow {y c q m u : ℝ} (c0 : 0 < c) (q0 : 0 < q) (l : c < y) (h : q * y * (y - c) ≤ c * m) : y * u - m ≤ c * u + c * max (u - q) 0 ^ 2 / (4 * q) := by
  rw [← sub_pos] at l
  --> l : 0 < y - c
  refine le_of_mul_le_mul_left ?_ c0
  --> ⊢ c * (y * u - m) ≤ c * (c * u + c * max (u - q) 0 ^ 2 / (4 * q))
  rw [mul_le_mul_iff_right₀ c0]; field_simp
  --> ⊢ (y * u - m) * q * 4 ≤ c * (u * q * 4 + max (u - q) 0 ^ 2)
  exact le_of_mul_le_mul_left (by linear_combination 4 * q * h + sq_nonneg (c * max (u - q) 0 - 2 * q * (y - c)) + 4 * q * c * (y - c) * le_max_left (u - q) 0) c0

open Classical in
theorem gain_le_ramps {p : Word → ℝ} {δ D : ℝ} (fit : ms.x.Fits w (p w) δ) (sharp : Sharp p D) (stake : ms.Stakes w (p w) δ) (s : ℝ) (hw : w.length < r2_N) :
    p w * s - r2_sh w.length * δ ≤ r2_unit w.length * (∑ t ∈ range 2, ∑ i ∈ range r2_ramps, ramp (fun _ => s) t i w + bow (fun _ => s) w
      + if Aperiodic (r2_period w.length) w then 0 else extra (fun _ => s) w) := by
  have o0 : 0 ≤ omR w := omega_nonneg ..
  have ho := om_le_ratio hw w [] w.append_nil zero_le_one (by simp [om, st, ok.r2_start])
  --> ho : om w ≤ r2_ratio (min (List.length w) 16) (st w) * (1 * rn_omega (List.length w) (r2_kind (st [])) (enc w))
  grw [one_mul, st, ok.r2_start.1, ← omR, (ok.r2_follows _ hw _ (st_lt w)).1] at ho
  --> ho : om w ≤ r2_om (min (List.length w) 16) (ms_e (List.length w) (st w)) * omR w
  obtain ⟨sh, -, e0, -, m0, -, c0, q0, r1, last⟩ := ok.r2_plain _ hw
  --> sh : 0 ≤ r2_sh (List.length w);  e0 : 0 ≤ r2_extra (List.length w);  m0 : 0 < r2_ramps
  --> c0 : 0 < r2_top (List.length w);  q0 : 0 < r2_from (List.length w) 0 0
  --> r1 : 1 ≤ r2_next (List.length w)
  --> last : ∀ i < r2_ramps, r2_from (List.length w) 1 i ≤ r2_from (List.length w) 0 0
  obtain e | ⟨top, single, next, knot⟩ := ok.r2_above _ hw (ms_e w.length (st w)) (by simp only [e_eq, ends, lead]; /-> ⊢ min (List.length w) (min (List.idxOf true w + 1) 8 + min (List.idxOf true (List.reverse w) + 1) 8) < 17 -/ omega)
  --> e : r2_om (min (List.length w) 16) (ms_e (List.length w) (st w)) = 0
  · linarith [om_pos w, e ▸ ho]
  --> top : ms_cap (List.length w) ≤ r2_most (List.length w) + r2_unit (List.length w) * r2_extra (List.length w) ∨ r2_mix (List.length w) (ms_e (List.length w) (st w)) (2 * r2_ramps) 1 ms_D0 (r2_line (List.length w) 1 1 0) (r2_top (List.length w) + r2_unit (List.length w) * r2_extra (List.length w)) = 0
  --> next : r2_knot (List.length w) (ms_e (List.length w) (st w)) 1 (r2_next (List.length w) * r2_from (List.length w) 0 0) (r2_from (List.length w) 0 0 + r2_next (List.length w) * r2_from (List.length w) 0 0) = 0
  --> knot : ∀ t < 2, ∀ i < r2_ramps, r2_from (List.length w) t i = 0 ∨ r2_knot (List.length w) (ms_e (List.length w) (st w)) (t * r2_ramps + i) (r2_from (List.length w) t i) (r2_from (List.length w) t i) = 0
  have mix {k a b c u v} := le_of_mix (k := k) (a := a) (b := b) (c := c) (u := u) (v := v) (by positivity) ho
  --> mix : ∀ {k : ℕ} {a b c u v : ℝ}, r2_mix (List.length w) (ms_e (List.length w) (st w)) k a b u v = 0 → 0 ≤ a → ∀ (d : ℝ), 0 ≤ d → (∀ {A B : ℝ}, ms.x.tier w A B → c ≤ a * A * om w + B * (b * d)) → c ≤ v * d + omR w * u
  have tier {A B} (h) : p w ≤ A * om w + B * δ := fit.tier h
  have nn := ok.r2_signs.2; have τ := (ok.r2_signs.1.2 _ hw).2
  --> nn : ∀ n < r2_N, ∀ t < 2, ∀ i < r2_ramps, 0 ≤ r2_slope n t i ∧ 0 ≤ r2_from n t i
  --> τ : 0 < r2_unit (List.length w)
  have p0 := fit.1; have δ0 := mul_nonneg sh fit.2
  --> p0 : 0 ≤ p w;  δ0 : 0 ≤ r2_sh (List.length w) * δ
  have l0 (t) (ht : t < 2) (s h) : 0 ≤ r2_line w.length t s h := mul_nonneg τ.le <|
    sum_nonneg fun i hi => mul_nonneg (nn _ hw t ht i (mem_range.1 hi)).1 (le_max_right ..)
  have b0 (s h) := mul_nonneg o0 (l0 1 one_lt_two s h)
  --> b0 : ∀ (s h : ℝ), 0 ≤ omR w * r2_line (List.length w) 1 s h
  have K {k x y} (x0 : 0 ≤ x) (h : x = 0 ∨ r2_knot w.length (ms_e w.length (st w)) k x y = 0) : p w * x - r2_sh w.length * δ ≤ omR w * r2_line w.length 1 y 1 := by
    obtain rfl | h := h; /-> x0 : 0 ≤ 0  ⊢ p w * 0 - r2_sh (List.length w) * δ ≤ omR w * r2_line (List.length w) 1 y 1 -/ linarith only [δ0, b0 y 1]
    --> h : r2_knot (List.length w) (ms_e (List.length w) (st w)) k x y = 0
    linear_combination mix (c := x * p w) h x0 δ fit.2 fun h => by linear_combination x * tier h
  replace knot (t ht i hi) := K (nn _ hw t ht i hi).2 (knot t ht i hi)
  --> knot : ∀ t < 2, ∀ i < r2_ramps, p w * r2_from (List.length w) t i - r2_sh (List.length w) * δ ≤ omR w * r2_line (List.length w) 1 (r2_from (List.length w) t i) 1
  replace next := K (by positivity) (.inr next)
  --> next : p w * … - r2_sh (List.length w) * δ ≤ omR w * r2_line (List.length w) 1 … 1
  obtain ⟨x, x0, hx⟩ : ∃ x ≥ 0, (if Aperiodic (r2_period w.length) w then 0 else r2_unit w.length * r2_extra w.length) = x := ⟨_, by positivity, rfl⟩
  replace top : p w ≤ r2_most w.length + x ∨ p w ≤ (r2_top w.length + x) * 1 + omR w * r2_line w.length 1 1 0 := by
    replace top := top.imp (fit.p_le.trans_eq cap_eq).trans fun h => mix (c := p w) h zero_le_one 1 zero_le_one fun h => by
      --> h✝ : r2_mix (List.length w) (ms_e (List.length w) (st w)) (2 * r2_ramps) 1 ms_D0 (r2_line (List.length w) 1 1 0) (r2_top (List.length w) + r2_unit (List.length w) * r2_extra (List.length w)) = 0
      --> h : ms.x.tier w A✝ B✝  ⊢ p w ≤ 1 * A✝ * om w + B✝ * (ms_D0 * 1)
      grw [tier h, fit.δ_le]; simp; rfl; /-> ⊢ 0 ≤ B✝ -/ exact (ms.x.tier_nonneg h).2
    --> top : p w ≤ … ∨ p w ≤ … * 1 + omR w * r2_line (List.length w) 1 1 0
    subst hx; split; swap; /-> x0 : (if Aperiodic (r2_period (List.length w)) w then 0 else r2_unit (List.length w) * r2_extra (List.length w)) ≥ 0;  h✝ : ¬Aperiodic (r2_period (List.length w)) w  ⊢ p w ≤ r2_most (List.length w) + r2_unit (List.length w) * r2_extra (List.length w) ∨ p w ≤ (r2_top (List.length w) + r2_unit (List.length w) * r2_extra (List.length w)) * 1 + … -/ exact top
    --> x0 : (if Aperiodic (r2_period (List.length w)) w then 0 else r2_unit (List.length w) * r2_extra (List.length w)) ≥ 0
    --> h✝ : Aperiodic (r2_period (List.length w)) w
    --> ⊢ p w ≤ r2_most (List.length w) + 0 ∨ p w ≤ (r2_top (List.length w) + 0) * 1 + …
    obtain e | ⟨l, c, h⟩ | ⟨S0, S1, w0, h⟩ := single; /-> e : r2_extra (List.length w) = 0 -/ simpa [e] using top
    --> l : r2_period (List.length w) < List.length w;  c : r2_back (List.length w) < 1
    --> h : ms_pow (List.length w) * (ms_aH 31 / (1 - r2_back (List.length w))) ≤ r2_most (List.length w)
    · grw [add_zero, ← h]; /-> ⊢ p w ≤ ms_pow (List.length w) * (ms_aH 31 / (1 - r2_back (List.length w))) ∨ … -/ exact .inl (sharp.rare (c := r2_back _) (sum_le_sum fun d _ => by grw [ms_pow, Aperiodic.ret_le ‹_› l]) c)
    --> S0 : 0 < ↑(r2_period (List.length w)) - 0.5;  S1 : r2_period (List.length w) ≤ 14
    --> w0 : 0 < r2_win (List.length w)
    --> h : r2_mix (List.length w) (ms_e (List.length w) (st w)) r2_ramps (↑(r2_period (List.length w) + 1) * 1.01) (ms_D0 * (1 + ↑(r2_period (List.length w)) / ↑(r2_win (List.length w)))) ((↑(r2_period (List.length w)) - 0.5) * r2_line (List.length w) 1 1 0) ((↑(r2_period (List.length w)) - 0.5) * r2_top (List.length w)) = 0
    have := ok.ms_pos.2.1
    --> this : 0 < ms_D0
    push_cast at h
    --> h : r2_mix (List.length w) (ms_e (List.length w) (st w)) r2_ramps ((↑(r2_period (List.length w)) + 1) * 1.01) … … … = 0
    have := mix h (by positivity) 1 zero_le_one fun h => sharp.single (d := ms_D0 * (1 + r2_period w.length / r2_win w.length) * 1) S1 ‹_› h (by positivity) (by
      --> h : ms.x.tier w A✝ B✝
      --> ⊢ (↑(ms.win (List.length w)) + ↑(r2_period (List.length w))) * ms_D0 ≤ ↑(ms.win (List.length w)) * (ms_D0 * (1 + ↑(r2_period (List.length w)) / ↑(r2_win (List.length w))) * 1)
      rw [show ms.win w.length = r2_win w.length from rfl]; field_simp; /-> ⊢ 1 ≤ 1 -/ rfl)
    --> this : (↑(r2_period (List.length w)) - 0.5) * p w ≤ (↑(r2_period (List.length w)) - 0.5) * r2_top (List.length w) * 1 + omR w * ((↑(r2_period (List.length w)) - 0.5) * r2_line (List.length w) 1 1 0)
    exact .inr (le_of_mul_le_mul_left (by linear_combination this) S0)
  clear single mix tier K
  suffices p w * s - r2_sh w.length * δ ≤ omR w * r2_line w.length 1 s 1 + (r2_top w.length + x) * max (s - r2_from w.length 0 0) 0 + r2_unit w.length * bow (fun _ => s) w by
    --> this : p w * s - r2_sh (List.length w) * δ ≤ omR w * r2_line (List.length w) 1 s 1 + (r2_top (List.length w) + x) * max (s - r2_from (List.length w) 0 0) 0 + r2_unit (List.length w) * bow (fun x => s) w
    grw [this, sum_range_succ, sum_range_one, ← single_le_sum (f := (ramp _ 0 · w)) (fun i hi => by
      --> i : ℕ;  hi : i ∈ range r2_ramps  ⊢ 0 ≤ ramp (fun x => s) 0 i w
      have := (nn _ hw 0 two_pos i (mem_range.1 hi)).1; unfold ramp; positivity) (mem_range.2 m0), ← hx]
    simp [r2_line, r2_top, ramp, extra, mul_assoc, ← mul_sum]; split <;> linarith only
  --> ⊢ p w * s - r2_sh (List.length w) * δ ≤ omR w * r2_line (List.length w) 1 s 1 + (r2_top (List.length w) + x) * max (s - r2_from (List.length w) 0 0) 0 + r2_unit (List.length w) * bow (fun x => s) w
  have B : 0 ≤ r2_unit w.length * bow (fun _ => s) w := by have := (nn _ hw 0 two_pos 0 m0).1; rw [bow]; /-> this : 0 ≤ r2_slope (List.length w) 0 0  ⊢ 0 ≤ r2_unit (List.length w) * if 14 ≤ List.length w then r2_slope (List.length w) 0 0 * max (s - 2 * r2_from (List.length w) 0 0) 0 ^ 2 / (4 * r2_from (List.length w) 0 0) else 0 -/ positivity
  --> B : 0 ≤ r2_unit (List.length w) * bow (fun x => s) w
  have k := knot 0 two_pos 0 m0
  --> k : p w * r2_from (List.length w) 0 0 - r2_sh (List.length w) * δ ≤ omR w * r2_line (List.length w) 1 (r2_from (List.length w) 0 0) 1
  obtain l | l := le_total s (r2_from w.length 0 0)
  --> l : s ≤ r2_from (List.length w) 0 0
  · have := line_le_ramps (I := range (r2_ramps + 1)) (b := fun i => if i = 0 then p w else omR w * (r2_unit w.length * r2_slope w.length 1 (i - 1)))
      (f := fun i => r2_from w.length (min i 1) (i - 1)) p0 δ0 (by simpa [sum_range_succ', r2_line, mul_sum] using b0 1 0) (by
        --> ⊢ ∀ j ∈ range (r2_ramps + 1), p w * r2_from (List.length w) (min j 1) (j - 1) - r2_sh (List.length w) * δ ≤ ∑ i ∈ range (r2_ramps + 1), (if i = 0 then p w else omR w * (r2_unit (List.length w) * r2_slope (List.length w) 1 (i - 1))) * max (r2_from (List.length w) (min j 1) (j - 1) - r2_from (List.length w) (min i 1) (i - 1)) 0
        rintro (_ | i) hi
        --> hi : 0 ∈ range (r2_ramps + 1)
        --> ⊢ p w * r2_from (List.length w) (min 0 1) (0 - 1) - r2_sh (List.length w) * δ ≤ ∑ i ∈ range (r2_ramps + 1), … * max (r2_from (List.length w) (min 0 1) (0 - 1) - …) 0
        · simpa [sum_range_succ', r2_line, mul_sum, mul_assoc] using k
        --> i : ℕ;  hi : i + 1 ∈ range (r2_ramps + 1)
        --> ⊢ p w * r2_from (List.length w) (min (i + 1) 1) (i + 1 - 1) - r2_sh (List.length w) * δ ≤ ∑ i_1 ∈ range (r2_ramps + 1), (if i_1 = 0 then p w else omR w * (r2_unit (List.length w) * r2_slope (List.length w) 1 (i_1 - 1))) * max (r2_from (List.length w) (min (i + 1) 1) (i + 1 - 1) - r2_from (List.length w) (min i_1 1) (i_1 - 1)) 0
        replace hi : i < r2_ramps := by simpa using hi
        simpa [sum_range_succ', r2_line, mul_sum, mul_assoc, last i hi] using knot 1 one_lt_two i hi) s
    --> this : p w * s - r2_sh (List.length w) * δ ≤ ∑ i ∈ range (r2_ramps + 1), (if i = 0 then p w else omR w * (r2_unit (List.length w) * r2_slope (List.length w) 1 (i - 1))) * max (s - r2_from (List.length w) (min i 1) (i - 1)) 0
    grw [← B]; /-> ⊢ p w * s - r2_sh (List.length w) * δ ≤ … + 0 -/ simpa [sum_range_succ', r2_line, mul_sum, mul_assoc, l] using this
  --> l : r2_from (List.length w) 0 0 ≤ s
  obtain ⟨u, u0, rfl⟩ := exists_nonneg_add_of_le l
  --> u : ℝ;  u0 : 0 ≤ u
  --> B : 0 ≤ r2_unit (List.length w) * bow (fun x => r2_from (List.length w) 0 0 + u) w
  --> l : r2_from (List.length w) 0 0 ≤ r2_from (List.length w) 0 0 + u
  --> ⊢ p w * (r2_from (List.length w) 0 0 + u) - r2_sh (List.length w) * δ ≤ omR w * r2_line (List.length w) 1 (r2_from (List.length w) 0 0 + u) 1 + (r2_top (List.length w) + x) * max (r2_from (List.length w) 0 0 + u - r2_from (List.length w) 0 0) 0 + r2_unit (List.length w) * bow (fun x => r2_from (List.length w) 0 0 + u) w
  have A {u} (u0 : 0 ≤ u) : r2_line w.length 1 (r2_from w.length 0 0 + u) 1 = r2_line w.length 1 (r2_from w.length 0 0) 1 + u * r2_line w.length 1 1 0 := by
    simp only [r2_line, mul_sum, ← sum_add_distrib]
    --> ⊢ ∑ i ∈ range r2_ramps, r2_unit (List.length w) * (r2_slope (List.length w) 1 i * max (r2_from (List.length w) 0 0 + u - 1 * r2_from (List.length w) 1 i) 0) = ∑ x ∈ range r2_ramps, (r2_unit (List.length w) * (r2_slope (List.length w) 1 x * max (r2_from (List.length w) 0 0 - 1 * r2_from (List.length w) 1 x) 0) + u * (r2_unit (List.length w) * (r2_slope (List.length w) 1 x * max (1 - 0 * r2_from (List.length w) 1 x) 0)))
    exact sum_congr rfl fun i hi => by have := last i (mem_range.1 hi); simp [this, le_add_of_le_of_nonneg this u0]; /-> i : ℕ;  hi : i ∈ range r2_ramps;  this : r2_from (List.length w) 1 i ≤ r2_from (List.length w) 0 0  ⊢ r2_unit (List.length w) * (r2_slope (List.length w) 1 i * (r2_from (List.length w) 0 0 + u - r2_from (List.length w) 1 i)) = r2_unit (List.length w) * (r2_slope (List.length w) 1 i * (r2_from (List.length w) 0 0 - r2_from (List.length w) 1 i)) + u * (r2_unit (List.length w) * r2_slope (List.length w) 1 i) -/ ring
  rw [A (by positivity)] at next ⊢
  --> next : … ≤ omR w * (r2_line (List.length w) 1 (r2_from (List.length w) 0 0) 1 + … * r2_line (List.length w) 1 1 0)
  --> ⊢ … ≤ omR w * (r2_line (List.length w) 1 (r2_from (List.length w) 0 0) 1 + u * r2_line (List.length w) 1 1 0) + … + …
  rw [add_sub_cancel_left, max_eq_left u0]
  --> ⊢ … ≤ … + (r2_top (List.length w) + x) * u + …
  obtain l | l := le_or_gt (p w - x - omR w * r2_line w.length 1 1 0) (r2_top w.length); /-> l : p w - x - omR w * r2_line (List.length w) 1 1 0 ≤ r2_top (List.length w) -/ linear_combination k + B + u * l
  --> l : r2_top (List.length w) < p w - x - omR w * r2_line (List.length w) 1 1 0
  have b := b0 1 0
  --> b : 0 ≤ omR w * r2_line (List.length w) 1 1 0
  replace top := top.resolve_right (by linarith only [l])
  --> top : p w ≤ r2_most (List.length w) + x
  rw [r2_most] at top; split_ifs at top with n; /-> n : List.length w < 14;  top : p w ≤ r2_top (List.length w) + x -/ linarith only [top, l, b]
  --> n : ¬List.length w < 14;  top : p w ≤ r2_climb 336 (List.length w) + x
  rw [bow, if_pos (not_lt.1 n), two_mul, add_sub_add_left_eq_sub]
  --> ⊢ … ≤ … + r2_unit (List.length w) * (r2_slope (List.length w) 0 0 * max (u - r2_from (List.length w) 0 0) 0 ^ 2 / (4 * r2_from (List.length w) 0 0))
  have := le_bow (u := u) (m := omR w * r2_line w.length 1 (r2_from w.length 0 0) 1 + r2_sh w.length * δ - p w * r2_from w.length 0 0) c0 q0 l <| by
    --> ⊢ r2_from (List.length w) 0 0 * (p w - x - omR w * r2_line (List.length w) 1 1 0) * (p w - x - omR w * r2_line (List.length w) 1 1 0 - r2_top (List.length w)) ≤ r2_top (List.length w) * (omR w * … + r2_sh (List.length w) * δ - p w * r2_from (List.length w) 0 0)
    rw [← sub_pos] at l
    --> l : 0 < p w - x - omR w * r2_line (List.length w) 1 1 0 - r2_top (List.length w)
    obtain h | h := climb fit stake hw (sub_le_self _ x0) _ le_rfl (sub_le_iff_le_add.2 top)
    --> h : p w - x ≤ r2_next (List.length w) * r2_top (List.length w)
    · linear_combination r2_top w.length * (next + r2_from w.length 0 0 * (x * r1 + h)) + r2_from w.length 0 0 * mul_le_mul_of_nonneg_left (add_le_add h b) l.le
    --> h : r2_from (List.length w) 0 0 * p w * (p w - x) ≤ r2_top (List.length w) * (r2_sh (List.length w) * δ)
    · linear_combination h + r2_top w.length * b0 (r2_from w.length 0 0) 1 + r2_from w.length 0 0 * (p w * b + mul_nonneg l.le (add_nonneg x0 b))
  --> this : (p w - x - omR w * r2_line (List.length w) 1 1 0) * u - (omR w * r2_line (List.length w) 1 (r2_from (List.length w) 0 0) 1 + r2_sh (List.length w) * δ - p w * r2_from (List.length w) 0 0) ≤ r2_top (List.length w) * u + r2_top (List.length w) * max (u - r2_from (List.length w) 0 0) 0 ^ 2 / (4 * r2_from (List.length w) 0 0)
  rw [r2_top] at this ⊢; /-> this : … ≤ r2_unit (List.length w) * r2_slope (List.length w) 0 0 * u + r2_unit (List.length w) * r2_slope (List.length w) 0 0 * … / (4 * r2_from (List.length w) 0 0)  ⊢ … ≤ … + (r2_unit (List.length w) * r2_slope (List.length w) 0 0 + x) * u + … -/ linear_combination this

open Classical in
theorem gain_le_charge {p f : Word → ℝ} {δ ε D t : ℝ} (fit : ms.x.Fits w (p w) δ) (sharp : Sharp p D) (stake : ms.Stakes w (p w) δ) (hw : w.length < r2_N) (ε0 : 0 ≤ ε)
    (h : 18 ≤ w.length → ∀ r > 0, r * p w ≤ r * ms_signed w.length (enc w) r + ε) :
    p w * max (f w) 0 ≤ r2_sh w.length * δ + r2_sh2 w.length * ε + r2_unit w.length * (∑ t ∈ range 2, ∑ i ∈ range r2_ramps, ramp f t i w - rebate f t w + bow f w
      + if Aperiodic (r2_period w.length) w then 0 else extra f w) := by
  obtain ⟨-, sh, x0, z, m0, -⟩ := ok.r2_plain _ hw
  --> sh : 0 ≤ r2_sh2 (List.length w);  x0 : 0 ≤ r2_extra (List.length w)
  --> z : r2_from (List.length w) 1 0 = 0;  m0 : 0 < r2_ramps
  have nn := ok.r2_signs.2; have τ := (ok.r2_signs.1.2 _ hw).2
  --> nn : ∀ n < r2_N, ∀ t < 2, ∀ i < r2_ramps, 0 ≤ r2_slope n t i ∧ 0 ≤ r2_from n t i
  --> τ : 0 < r2_unit (List.length w)
  have o0 : 0 ≤ omR w := omega_nonneg ..
  set b := omR w * r2_slope w.length 1 0 with hb
  obtain ⟨s, s0, s1, le⟩ : ∃ s ≥ 0, s ≤ max (f w) 0 ∧ p w * s ≤ r2_sh2 w.length * ε + r2_unit w.length * (b * s - rebate f t w) := by
    rw [rebate, r2_least, ← hb, min_def]; split_ifs with c; rotate_right; /-> c : ¬(18 ≤ List.length w ∧ List.length w ≤ 60 ∧ 0 < r2_sh2 (List.length w) ∧ 0 < t)  ⊢ ∃ s ≥ 0, s ≤ max (f w) 0 ∧ p w * s ≤ r2_sh2 (List.length w) * ε + r2_unit (List.length w) * (b * s - (b - b) * (max (f w) 0 - max (f w - t) 0)) -/ iterate 2 exact ⟨0, by simp; positivity⟩
    --> c : 18 ≤ List.length w ∧ List.length w ≤ 60 ∧ 0 < r2_sh2 (List.length w) ∧ 0 < t
    --> h✝ : ¬b ≤ ms_signed (List.length w) (enc w % 2 ^ 60) (t / r2_sh2 (List.length w)) / r2_unit (List.length w)
    --> ⊢ ∃ s ≥ 0, s ≤ max (f w) 0 ∧ p w * s ≤ r2_sh2 (List.length w) * ε + r2_unit (List.length w) * (b * s - (b - ms_signed (List.length w) (enc w % 2 ^ 60) (t / r2_sh2 (List.length w)) / r2_unit (List.length w)) * (max (f w) 0 - max (f w - t) 0))
    obtain ⟨a, l, sh, t0⟩ := c
    --> a : 18 ≤ List.length w;  l : List.length w ≤ 60;  sh : 0 < r2_sh2 (List.length w);  t0 : 0 < t
    rw [Nat.mod_eq_of_lt ((enc_lt w).trans_le (Nat.pow_le_pow_right two_pos l))]
    --> ⊢ ∃ s ≥ 0, s ≤ max (f w) 0 ∧ p w * s ≤ r2_sh2 (List.length w) * ε + r2_unit (List.length w) * (b * s - (b - ms_signed (List.length w) (enc w) (t / r2_sh2 (List.length w)) / r2_unit (List.length w)) * (max (f w) 0 - max (f w - t) 0))
    generalize e : max (f w) 0 - _ = s
    --> s : ℝ;  e : max (f w) 0 - max (f w - t) 0 = s
    --> ⊢ ∃ s_1 ≥ 0, s_1 ≤ max (f w) 0 ∧ p w * s_1 ≤ r2_sh2 (List.length w) * ε + r2_unit (List.length w) * (b * s_1 - … * s)
    obtain ⟨s0, s1, st⟩ : 0 ≤ s ∧ s ≤ max (f w) 0 ∧ s ≤ t := by clear * - e t0; grind
    refine ⟨s, s0, s1, le_of_mul_le_mul_left ?_ t0⟩
    --> ⊢ t * (p w * s) ≤ t * (r2_sh2 (List.length w) * ε + r2_unit (List.length w) * (b * s - …))
    replace h := h a _ (div_pos t0 sh)
    --> h : t / r2_sh2 (List.length w) * p w ≤ t / r2_sh2 (List.length w) * ms_signed (List.length w) (enc w) (t / r2_sh2 (List.length w)) + ε
    field_simp at h
    --> h : t * p w ≤ t * ms_signed (List.length w) (enc w) (t / r2_sh2 (List.length w)) + r2_sh2 (List.length w) * ε
    linear_combination s * h + r2_sh2 w.length * ε * st - t * s * mul_div_cancel₀ (ms_signed w.length (enc w) (t / r2_sh2 w.length)) τ.ne'
  have mono (t) (ht : t < 2) (i) (hi : i < r2_ramps) : max (max (f w) 0 - s - r2_from w.length t i) 0 ≤ max (f w - r2_from w.length t i) 0 := by
    have := (nn _ hw t ht i hi).2; clear * - this s0; /-> this : 0 ≤ r2_from (List.length w) t i -/ grind
  have e (c : Prop) : ite c 0 (extra (fun _ => max (f w) 0 - s) w) ≤ ite c 0 (extra f w) := by
    split; rfl; /-> h✝ : ¬c  ⊢ extra (fun x => max (f w) 0 - s) w ≤ extra f w -/ exact mul_le_mul_of_nonneg_left (mono 0 two_pos 0 m0) x0
  --> e : ∀ (c : Prop), (if c then 0 else extra (fun x => max (f w) 0 - s) w) ≤ if c then 0 else extra f w
  have B : bow (fun _ => max (f w) 0 - s) w ≤ bow f w := by
    obtain ⟨_, h⟩ := nn _ hw 0 two_pos 0 m0
    --> left✝ : 0 ≤ r2_slope (List.length w) 0 0;  h : 0 ≤ r2_from (List.length w) 0 0
    unfold bow; split; swap; /-> h✝ : ¬14 ≤ List.length w  ⊢ 0 ≤ 0 -/ rfl
    --> h✝ : 14 ≤ List.length w
    --> ⊢ r2_slope (List.length w) 0 0 * max ((fun x => max (f w) 0 - s) w - 2 * r2_from (List.length w) 0 0) 0 ^ 2 / (4 * r2_from (List.length w) 0 0) ≤ r2_slope (List.length w) 0 0 * max (f w - 2 * r2_from (List.length w) 0 0) 0 ^ 2 / (4 * r2_from (List.length w) 0 0)
    gcongr _ * ?_ ^ 2 / _; clear * - h s0; /-> ⊢ max ((fun x => max (f w) 0 - s) w - 2 * r2_from (List.length w) 0 0) 0 ≤ max (f w - 2 * r2_from (List.length w) 0 0) 0 -/ grind
  --> B : bow (fun x => max (f w) 0 - s) w ≤ bow f w
  have g := gain_le_ramps fit sharp stake (max (f w) 0 - s) hw
  --> g : p w * (max (f w) 0 - s) - r2_sh (List.length w) * δ ≤ r2_unit (List.length w) * (∑ t ∈ range 2, ∑ i ∈ range r2_ramps, ramp (fun x => max (f w) 0 - s) t i w + bow (fun x => max (f w) 0 - s) w + if Aperiodic (r2_period (List.length w)) w then 0 else extra (fun x => max (f w) 0 - s) w)
  grw [e, B, sum_le_sum fun t ht => sum_le_sum fun i hi =>
    show _ ≤ ramp f t i w - if i = 0 then if t = 1 then b * s else 0 else 0 from ?_] at g
  --> g : … ≤ r2_unit (List.length w) * (∑ i ∈ range 2, ∑ i_1 ∈ range r2_ramps, (ramp f i i_1 w - if i_1 = 0 then if i = 1 then b * s else 0 else 0) + bow f w + if … then 0 else extra f w)
  · simp only [sum_sub_distrib, sum_ite_eq', mem_range, m0, one_lt_two, if_true] at g; /-> g : … ≤ r2_unit (List.length w) * (∑ x ∈ range 2, ∑ x_1 ∈ range r2_ramps, ramp f x x_1 w - b * s + bow f w + …) -/ linear_combination g + le
  --> le : p w * s ≤ r2_sh2 (List.length w) * ε + r2_unit (List.length w) * (b * s - rebate f t✝ w)
  --> g : … ≤ r2_unit (List.length w) * (… + bow f w + if … then 0 else extra f w);  t : ℕ
  --> ht : t ∈ range 2;  i : ℕ;  hi : i ∈ range r2_ramps
  --> ⊢ ramp (fun x => max (f w) 0 - s) t i w ≤ ramp f t i w - if i = 0 then if t = 1 then b * s else 0 else 0
  rw [mem_range] at ht hi
  --> ht : t < 2;  hi : i < r2_ramps
  rw [← ite_and]; split
  --> h✝ : i = 0 ∧ t = 1  ⊢ ramp (fun x => max (f w) 0 - s) t i w ≤ ramp f t i w - b * s
  · simp [‹_ ∧ _›, ramp, z, s1, b, mul_sub, -le_sup_iff]
  --> h✝ : ¬(i = 0 ∧ t = 1)  ⊢ ramp (fun x => max (f w) 0 - s) t i w ≤ ramp f t i w - 0
  · have := (nn _ hw t ht i hi).1; /-> this : 0 ≤ r2_slope (List.length w) t i -/ grw [ramp, mono t ht i hi, sub_zero, ramp]

theorem ramps_pay {allow a : Word → ℝ} {sh X} (knee : Word → ℝ) (h0 : ∀ w, 0 ≤ allow w) (r1 : ms.x.Pays (fun w => allow w - a w) sh X) :
    PaysX (fun w => phiLt w - a w) (r2_shares + sh) (r2_tau * charge (fun w => phi w - allow w) knee + X) := fun p δ D adv sharp stake U => by
  --> ⊢ ∑ w ∈ U, p w * (fun w => phiLt w - a w) w ≤ (r2_shares + sh) * D + (r2_tau * charge (fun w => phi w - allow w) knee + X)
  classical
  have p0 (w) := (adv.fits w).1
  --> p0 : ∀ (w : Word), 0 ≤ p w
  set f := fun w => phi w - allow w
  --> ⊢ ∑ w ∈ U, p w * (fun w => phiLt w - a w) w ≤ (r2_shares + sh) * D + (r2_tau * charge f knee + X)
  suffices ∑ n ∈ range r2_N, ∑ w ∈ words n, p w * max (f w) 0 ≤ r2_shares * D + r2_tau * charge f knee by
    --> this : ∑ n ∈ range r2_N, ∑ w ∈ words n, p w * max (f w) 0 ≤ r2_shares * D + r2_tau * charge f knee
    grw [add_mul, add_add_add_comm, ← this, ← r1 p δ D adv U, ← Side.sum_short_le p0 U, ← sum_add_distrib]
    --> ⊢ … ≤ ∑ x ∈ U, ((p x * if List.length x < r2_N then f x else 0) + p x * (fun w => allow w - a w) x)
    exact sum_le_sum fun w _ => by by_cases l : w.length < r2_N <;> simp [phiLt, ok.r2_start, l, f, mul_sub, mul_nonneg, p0, h0]
  simp only [r2_shares, charge, sum_mul, mul_sum (range r2_N), ← sum_add_distrib]
  --> ⊢ … ≤ ∑ x ∈ range r2_N, ((r2_sh x + r2_sh2 x) * D + r2_tau * ((1 - Real.exp (-r2_hit x)) * (∑ w ∈ words x, (∑ t ∈ range 2, ∑ i ∈ range r2_ramps, ramp f t i w - rebate f (knee w) w + bow f w) + ∑ k ∈ range (r2_cycles x), extra f (dec x (r2_cycle x k)))))
  refine sum_le_sum fun n hn => ?_
  --> n : ℕ;  hn : n ∈ range r2_N
  --> ⊢ ∑ w ∈ words n, p w * max (f w) 0 ≤ (r2_sh n + r2_sh2 n) * D + r2_tau * ((1 - Real.exp (-r2_hit n)) * (∑ w ∈ words n, … + ∑ k ∈ range (r2_cycles n), extra f (dec n (r2_cycle n k))))
  rw [mem_range] at hn
  --> hn : n < r2_N
  obtain ⟨_, _, _, -⟩ := ok.r2_plain _ hn
  --> left✝² : 0 ≤ r2_sh n;  left✝¹ : 0 ≤ r2_sh2 n;  left✝ : 0 ≤ r2_extra n
  have := (ok.r2_signs.1.2 _ hn).2
  --> this : 0 < r2_unit n
  rw [← mul_assoc r2_tau, ← r2_unit]
  --> ⊢ ∑ w ∈ words n, p w * max (f w) 0 ≤ (r2_sh n + r2_sh2 n) * D + r2_unit n * …
  obtain ⟨ε, a, b⟩ : ∃ ε : Word → ℝ, (∀ w ∈ words n, 0 ≤ ε w ∧ (18 ≤ n → ∀ r > 0, r * p w ≤ r * ms_signed n (enc w) r + ε w)) ∧ ∑ w ∈ words n, ε w ≤ D :=
    if l : 18 ≤ n then by simpa [l] using sharp.signed n l else ⟨0, by simp [l, adv.nonneg]⟩
  grw [sum_le_sum fun w hw => show _ ≤ r2_sh n * δ w + r2_sh2 n * ε w + r2_unit n * (∑ t ∈ range 2, ∑ i ∈ range r2_ramps, ramp f t i w
    - rebate f (knee w) w + bow f w + ∑ k ∈ range (r2_cycles n), if w = dec n (r2_cycle n k) then extra f w else 0) from ?_]
  --> ⊢ ∑ i ∈ words n, (r2_sh n * δ i + r2_sh2 n * ε i + r2_unit n * (∑ t ∈ range 2, ∑ i_1 ∈ range r2_ramps, ramp f t i_1 i - rebate f (knee i) i + bow f i + ∑ k ∈ range (r2_cycles n), if i = dec n (r2_cycle n k) then extra f i else 0)) ≤ …
  · simp [sum_add_distrib, ← mul_sum, sum_comm (t := range (r2_cycles n))]
    --> ⊢ r2_sh n * ∑ i ∈ words n, δ i + r2_sh2 n * ∑ i ∈ words n, ε i ≤ (r2_sh n + r2_sh2 n) * D
    linear_combination r2_sh n * adv.budget n + r2_sh2 n * b
  --> w : Word;  hw : w ∈ words n
  --> ⊢ p w * max (f w) 0 ≤ r2_sh n * δ w + r2_sh2 n * ε w + r2_unit n * (… + bow f w + ∑ k ∈ range (r2_cycles n), if w = dec n (r2_cycle n k) then extra f w else 0)
  obtain rfl := mem_words.1 hw
  --> hn : List.length w < r2_N;  left✝² : 0 ≤ r2_sh (List.length w);  left✝¹ : 0 ≤ r2_sh2 (List.length w)
  --> left✝ : 0 ≤ r2_extra (List.length w);  this : 0 < r2_unit (List.length w)
  --> a : ∀ w_1 ∈ words (List.length w), 0 ≤ ε w_1 ∧ (18 ≤ List.length w → ∀ r > 0, r * p w_1 ≤ r * ms_signed (List.length w) (enc w_1) r + ε w_1)
  --> b : ∑ w ∈ words (List.length w), ε w ≤ D;  hw : w ∈ words (List.length w)
  --> ⊢ p w * max (f w) 0 ≤ r2_sh (List.length w) * δ w + r2_sh2 (List.length w) * ε w + r2_unit (List.length w) * (… + ∑ k ∈ range (r2_cycles (List.length w)), if w = dec (List.length w) (r2_cycle (List.length w) k) then extra f w else 0)
  grw [gain_le_charge (t := knee w) (adv.fits w) sharp (stake w) hn (a w hw).1 (a w hw).2]
  --> ⊢ … + r2_unit (List.length w) * (… + if Aperiodic (r2_period (List.length w)) w then 0 else extra f w) ≤ r2_sh (List.length w) * δ w + r2_sh2 (List.length w) * ε w + r2_unit (List.length w) * (∑ t ∈ range 2, ∑ i ∈ range r2_ramps, ramp f t i w - rebate f (knee w) w + bow f w + …)
  have : 0 ≤ extra f w := by unfold extra; /-> ⊢ 0 ≤ r2_extra (List.length w) * max (f w - r2_from (List.length w) 0 0) 0 -/ positivity
  gcongr; split; /-> h✝ : Aperiodic (r2_period (List.length w)) w  ⊢ 0 ≤ ∑ k ∈ range (r2_cycles (List.length w)), if w = dec (List.length w) (r2_cycle (List.length w) k) then extra f w else 0 -/ positivity
  --> h✝ : ¬Aperiodic (r2_period (List.length w)) w  ⊢ extra f w ≤ …
  obtain ⟨k, hk, e⟩ := exists_cycle ‹_›
  --> k : ℕ;  hk : k < r2_cycles (List.length w);  e : r2_cycle (List.length w) k = enc w
  exact le_trans (by simp [e]) (single_le_sum (fun _ _ => by positivity) (mem_range.2 hk))

end Master
end

section -- Mart.Flow
/-! Sums over suffixes, and second-order bounds for a flow on the tree of words. -/

namespace Lin.Bell
open Finset Real Base Master Lin
noncomputable section

variable {f g p d : Word → ℝ} {W : Bool → ℝ} {γ ε P : ℝ}

def diff (F : Word → ℝ) : Word → ℝ
  | [] => F []
  | c :: w => F (c :: w) - F w

@[simp] theorem sufSum_diff (w) : sufSum (diff f) w = f w := by induction w <;> simp [sufSum, diff, *]

theorem sufSum_add (w) : sufSum (fun s => f s + g s) w = sufSum f w + sufSum g w := by induction w <;> grind [sufSum]

theorem sufSum_mul (a : ℝ) (w) : sufSum (fun s => a * f s) w = a * sufSum f w := by induction w <;> grind [sufSum]

theorem sufSum_mono (h : ∀ s, f s ≤ g s) (w) : sufSum f w ≤ sufSum g w := by induction w <;> simp [sufSum, add_le_add, *]

theorem sufSum_dtheta (w) : sufSum (dtheta (diff f)) w = dtheta f w := by induction w <;> grind [sufSum, dtheta, diff]

theorem sufSum_dlin (w) : sufSum (dlin 0 (diff f)) w = dlin 0 f w - f [] := by induction w <;> simp [sufSum, dlin, diff, *] <;> ring

def along (f : Bool → Word → ℝ) : Word → ℝ
  | [] => 0
  | c :: w => along f w + f c w

theorem along_le {f : Bool → Word → ℝ} (h : ∀ c w, |f c w| ≤ |g w|) (w) : |along f w| ≤ sufSum (|g ·|) w := by
  refine le_of_add_le_of_nonneg_left ?_ (abs_nonneg (g w))
  --> ⊢ |along f w| + |g w| ≤ sufSum (fun x => |g x|) w
  induction w with | nil => simp [along, sufSum] | cons c w ih => grw [along, sufSum, abs_add_le, h, ih, add_comm]

theorem sum_along (flow : ∀ w, p (false :: w) + p (true :: w) = p w) (f k) :
    ∑ w ∈ words k, p w * along f w = ∑ w ∈ wordsLt k, (p (false :: w) * f false w + p (true :: w) * f true w) := by
  rw [sum_wordsLt]
  --> ⊢ ∑ w ∈ words k, p w * along f w = ∑ m ∈ range k, ∑ w ∈ words m, …
  induction k with
  --> ⊢ ∑ w ∈ words 0, p w * along f w = ∑ m ∈ range 0, …
  | zero => simp [along]
  | succ k ih =>
    --> ih : ∑ w ∈ words k, p w * along f w = ∑ m ∈ range k, ∑ w ∈ words m, (p (false :: w) * f false w + p (true :: w) * f true w)
    --> ⊢ ∑ w ∈ words (k + 1), p w * along f w = ∑ m ∈ range (k + 1), …
    simp only [sum_range_succ, ← ih, sum_words_cons, ← sum_add_distrib, along]
    --> ⊢ ∑ w ∈ words k, (p (false :: w) * (along f w + f false w) + p (true :: w) * (along f w + f true w)) = ∑ x ∈ words k, (p x * along f x + (p (false :: x) * f false x + p (true :: x) * f true x))
    exact sum_congr rfl fun w _ => by rw [← flow w]; /-> w : Word;  x✝ : w ∈ words k  ⊢ … + … = (p (false :: w) + p (true :: w)) * along f w + (p (false :: w) * f false w + p (true :: w) * f true w) -/ ring

def spread (γ : ℝ) (d : Word → ℝ) (s : Word) : ℝ := d s ^ 2 / (γ ^ s.length * (1 - γ))

theorem sufSum_sq (h0 : 0 < γ) (h1 : γ < 1) (w) : sufSum d w ^ 2 ≤ sufSum (spread γ d) w := by
  have := sub_pos.2 h1
  --> this : 0 < 1 - γ
  have k (t : ℝ) (s) : 2 * t * d s ≤ t ^ 2 * (γ ^ s.length * (1 - γ)) + spread γ d s := by
    rw [spread]; field_simp; /-> ⊢ 2 * t * d s * γ ^ List.length s * (1 - γ) ≤ t ^ 2 * (γ ^ List.length s) ^ 2 * (1 - γ) ^ 2 + d s ^ 2 -/ linarith [sq_nonneg (t * γ ^ s.length * (1 - γ) - d s)]
  have l (t : ℝ) : 2 * t * sufSum d w ≤ t ^ 2 * (1 - γ ^ (w.length + 1)) + sufSum (spread γ d) w := by
    induction w with
    --> ⊢ 2 * t * sufSum d [] ≤ t ^ 2 * (1 - γ ^ ([].length + 1)) + sufSum (spread γ d) []
    | nil => simpa [sufSum] using k t []
    --> c : Bool;  w : List Bool
    --> ih : 2 * t * sufSum d w ≤ t ^ 2 * (1 - γ ^ (w.length + 1)) + sufSum (spread γ d) w
    --> ⊢ 2 * t * sufSum d (c :: w) ≤ t ^ 2 * (1 - γ ^ ((c :: w).length + 1)) + sufSum (spread γ d) (c :: w)
    | cons c w ih => have := k t (c :: w); simp only [sufSum, List.length_cons] at *; /-> this : 2 * t * d (c :: w) ≤ t ^ 2 * (γ ^ (w.length + 1) * (1 - γ)) + spread γ d (c :: w)  ⊢ 2 * t * (d (c :: w) + sufSum d w) ≤ t ^ 2 * (1 - γ ^ (w.length + 1 + 1)) + (spread γ d (c :: w) + sufSum (spread γ d) w) -/ linear_combination ih + this
  linarith [l (sufSum d w), show 0 ≤ sufSum d w ^ 2 * γ ^ (w.length + 1) by positivity]


variable [hW : Weights W]

theorem small_select {f : ℕ → Word → ℝ} {e : ℕ → ℝ} {n} (h : ∀ i < n, Small W (f i) (e i)) (s : ∀ w, ∃ i < n, g w = f i w) :
    Small W g √(∑ i ∈ range n, e i ^ 2) := by
  refine (Bdd.mono (f := fun w => ∑ i ∈ range n, f i w ^ 2) (fun N => ?_) (fun w => ?_) le_rfl).small
  --> N : ℕ  ⊢ ∑ w ∈ wordsLt N, Wt W w * (fun w => ∑ i ∈ range n, f i w ^ 2) w ≤ ∑ i ∈ range n, e i ^ 2
  · simp only [mul_sum]; /-> ⊢ ∑ x ∈ wordsLt N, ∑ i ∈ range n, Wt W x * f i x ^ 2 ≤ ∑ i ∈ range n, e i ^ 2 -/ exact sum_comm.trans_le (sum_le_sum fun i hi => (h i (mem_range.1 hi)).2 N)
  --> w : Word  ⊢ g w ^ 2 ≤ ∑ i ∈ range n, f i w ^ 2
  · obtain ⟨i, hi, e⟩ := s w
    --> h : ∀ i < n, Small W (f i) (e✝ i);  i : ℕ;  hi : i < n;  e : g w = f i w
    exact e ▸ single_le_sum (fun i _ => sq_nonneg (f i w)) (mem_range.2 hi)

theorem small_abs {e} (a : Small W f ε) (b : Small W g e) : Small W (fun w => |f w| + |g w|) (ε + e) :=
  (a.mono (by simp) le_rfl).add (b.mono (by simp) le_rfl)

theorem sum_spread (h0 : 0 < γ) (h1 : γ < 1) (h : Small W d ε) (P0 : 0 ≤ P) (le : ∀ u, p u ≤ P * (γ ^ u.length * Wt W u)) (U) :
    ∑ u ∈ U, p u * spread γ d u ≤ P / (1 - γ) * ε ^ 2 := by
  have := sub_pos.2 h1
  --> this : 0 < 1 - γ
  grw [← h.2.sum_le (fun _ => sq_nonneg _) U, mul_sum]
  --> ⊢ ∑ u ∈ U, p u * spread γ d u ≤ ∑ i ∈ U, P / (1 - γ) * (Wt W i * d i ^ 2)
  exact sum_le_sum fun u _ => by grw [spread, le]; field_simp; /-> u : Word;  x✝ : u ∈ U  ⊢ P * Wt W u * d u ^ 2 ≤ P * Wt W u * d u ^ 2 -/ rfl

/-- The increments `f` of a function of `sufSum d` with slope `ζ` and curvature `κ`. -/
theorem sum_second {om ζ y : Word → ℝ} {κ z b O : ℝ} (h0 : 0 < γ) (h1 : γ < 1) (h : Small W d ε) (P0 : 0 ≤ P)
    (le : ∀ u, p u ≤ P * (γ ^ u.length * Wt W u)) (p0 : ∀ u, 0 ≤ p u) (flow : ∀ w, p (false :: w) + p (true :: w) = p w)
    (ho : Small W (fun u => om u / Wt W u) O) (κ0 : 0 ≤ κ) (z0 : 0 ≤ z) (b0 : 0 ≤ b) (hz : ζ [] ≤ z)
    (hζ : ∀ c u, ζ (c :: u) ≤ ζ u + κ * |d u|) (hf : ∀ u, f u ≤ |d u| * (ζ u + κ * |d u| / 2))
    (cost : ∀ u s, 0 ≤ s → p u * s - y u ≤ |om u| * s + b * Wt W u * s ^ 2) (k) :
    ∑ u ∈ wordsLt k, max 0 (p u * f u - y u) ≤ z * (O * ε) + z ^ 2 * b * ε ^ 2 + κ / 2 * (P / (1 - γ) * ε ^ 2) := by
  let D := sufSum (|d ·|)
  have a (u) : |d u| ≤ D u ∧ ζ u ≤ z + κ * (D u - |d u|) := by
    induction u with
    --> ⊢ |d []| ≤ D [] ∧ ζ [] ≤ z + κ * (D [] - |d []|)
    | nil => simpa [D, sufSum]
    --> c : Bool;  u : List Bool;  ih : |d u| ≤ D u ∧ ζ u ≤ z + κ * (D u - |d u|)
    --> ⊢ |d (c :: u)| ≤ D (c :: u) ∧ ζ (c :: u) ≤ z + κ * (D (c :: u) - |d (c :: u)|)
    | cons c u ih => simp only [D, sufSum] at ih ⊢; /-> ih : |d u| ≤ sufSum (fun x => |d x|) u ∧ ζ u ≤ z + κ * (sufSum (fun x => |d x|) u - |d u|)  ⊢ |d (c :: u)| ≤ |d (c :: u)| + sufSum (fun x => |d x|) u ∧ ζ (c :: u) ≤ z + κ * (|d (c :: u)| + sufSum (fun x => |d x|) u - |d (c :: u)|) -/ constructor <;> linarith [hζ c u, abs_nonneg (d u)]
  have cs : ∑ u ∈ wordsLt k, |om u| * |d u| ≤ O * ε := by
    have q (f : Word → ℝ) (w) : 0 ≤ Wt W w * f w ^ 2 := mul_nonneg (Wt_pos w).le (sq_nonneg _)
    refine le_of_sq_le_sq ?_ (mul_nonneg ho.1 h.1)
    --> ⊢ (∑ u ∈ wordsLt k, |om u| * |d u|) ^ 2 ≤ (O * ε) ^ 2
    grw [sum_sq_le_sum_mul_sum_of_sq_le_mul _ (fun w _ => q (fun u => om u / Wt W u) w) (fun w _ => q d w), mul_pow]
    --> ⊢ (∑ i ∈ wordsLt k, Wt W i * (om i / Wt W i) ^ 2) * ∑ i ∈ wordsLt k, Wt W i * d i ^ 2 ≤ O ^ 2 * ε ^ 2
    · exact mul_le_mul (ho.2 k) (h.2 k) (sum_nonneg fun w _ => q d w) (sq_nonneg _)
    --> ⊢ ∀ i ∈ wordsLt k, (|om i| * |d i|) ^ 2 ≤ Wt W i * (om i / Wt W i) ^ 2 * (Wt W i * d i ^ 2)
    · intro w _; have := Wt_pos (W := W) w; field_simp; /-> w : Word;  a✝ : w ∈ wordsLt k;  this : 0 < Wt W w  ⊢ |om w| ^ 2 * |d w| ^ 2 ≤ om w ^ 2 * d w ^ 2 -/ simp
  have fl : ∑ u ∈ wordsLt k, p u * diff (D · ^ 2) u ≤ ∑ u ∈ wordsLt k, p u * spread γ (|d ·|) u := by
    cases k; /-> cs : ∑ u ∈ wordsLt 0, |om u| * |d u| ≤ O * ε  ⊢ ∑ u ∈ wordsLt 0, p u * diff (fun x => D x ^ 2) u ≤ ∑ u ∈ wordsLt 0, p u * spread γ (fun x => |d x|) u -/ · simp [sum_wordsLt]
    --> cs : ∑ u ∈ wordsLt (n✝ + 1), |om u| * |d u| ≤ O * ε
    --> ⊢ ∑ u ∈ wordsLt (n✝ + 1), p u * diff (fun x => D x ^ 2) u ≤ ∑ u ∈ wordsLt (n✝ + 1), p u * spread γ (fun x => |d x|) u
    simp only [← sum_sufSum flow, sufSum_diff]
    --> ⊢ ∑ x ∈ words n✝, p x * D x ^ 2 ≤ ∑ w ∈ words n✝, p w * sufSum (spread γ fun x => |d x|) w
    exact sum_le_sum fun u _ => mul_le_mul_of_nonneg_left (sufSum_sq h0 h1 u) (p0 u)
  grw [← cs, ← fl.trans (sum_spread h0 h1 (h.mono (by simp) le_rfl) P0 le _), ← h.2 k]
  --> ⊢ … ≤ z * ∑ u ∈ wordsLt k, |om u| * |d u| + z ^ 2 * b * ∑ w ∈ wordsLt k, Wt W w * (fun w => d w ^ 2) w + κ / 2 * ∑ u ∈ wordsLt k, p u * diff (fun x => D x ^ 2) u
  simp only [mul_sum, ← sum_add_distrib]
  --> ⊢ … ≤ ∑ x ∈ wordsLt k, (z * (|om x| * |d x|) + z ^ 2 * b * (Wt W x * d x ^ 2) + κ / 2 * (p x * diff (fun x => D x ^ 2) x))
  refine sum_le_sum fun u _ => ?_
  --> u : Word;  x✝ : u ∈ wordsLt k
  --> ⊢ max 0 (p u * f u - y u) ≤ z * (|om u| * |d u|) + z ^ 2 * b * (Wt W u * d u ^ 2) + κ / 2 * (p u * diff (fun x => D x ^ 2) u)
  have := p0 u; have := Wt_pos (W := W) u; have := sub_nonneg.2 (a u).1
  --> this✝¹ : 0 ≤ p u;  this✝ : 0 < Wt W u;  this : 0 ≤ D u - |d u|
  rw [show diff (D · ^ 2) u = |d u| * (2 * (D u - |d u|) + |d u|) by cases u <;> simp only [diff, D, sufSum] <;> ring]
  --> ⊢ max 0 (p u * f u - y u) ≤ … + κ / 2 * (p u * (|d u| * (2 * (D u - |d u|) + |d u|)))
  refine max_le (by positivity) ?_
  --> ⊢ p u * f u - y u ≤ …
  grw [hf, (a u).2, ← sq_abs (d u)]
  --> ⊢ p u * (|d u| * (z + κ * (D u - |d u|) + κ * |d u| / 2)) - y u ≤ z * (|om u| * |d u|) + z ^ 2 * b * (Wt W u * |d u| ^ 2) + …
  linarith [cost u (z * |d u|) (by positivity)]

variable {Q : Params} {w : Word} {q δ om cap r L : ℝ}

/-- The share at length `n` is `n * r`. -/
theorem fits_kink (h : Q.y.Fits w q δ) (ho : Q.om w ≤ om) (r0 : 0 ≤ r) (L0 : 0 ≤ L) (s : ℝ) :
    q * s - (w.length - Q.n1 : ℕ) * r * δ ≤ r * (exp L - 1) * om + q * max (s - r * L) 0 := by
  have := h.1; have := h.2; have := sub_nonneg.2 (one_le_exp L0)
  --> this✝¹ : 0 ≤ q;  this✝ : 0 ≤ δ;  this : 0 ≤ rexp L - 1
  have : L * q ≤ (exp L - 1) * om + (w.length - Q.n1 : ℕ) * δ := by
    rcases L0.eq_or_lt with rfl | L0
    --> L0 : 0 ≤ 0;  this : 0 ≤ rexp 0 - 1  ⊢ 0 * q ≤ (rexp 0 - 1) * om + ↑(List.length w - Q.n1) * δ
    · rw [zero_mul, exp_zero, sub_self, zero_mul]; /-> ⊢ 0 ≤ 0 + ↑(List.length w - Q.n1) * δ -/ positivity
    --> L0 : 0 < L
    grw [← ho, h.tier (Q.tier_y L0 le_rfl)]
    --> ⊢ L * ((rexp L - 1) / L * Q.y.om w + ↑(List.length w - Q.n1) / L * δ) ≤ (rexp L - 1) * Q.om w + ↑(List.length w - Q.n1) * δ
    field_simp; /-> ⊢ (rexp L - 1) * Q.y.om w + ↑(List.length w - Q.n1) * δ ≤ (rexp L - 1) * Q.om w + ↑(List.length w - Q.n1) * δ -/ rfl
  grw [← le_max_left]
  --> ⊢ q * s - ↑(List.length w - Q.n1) * r * δ ≤ r * (rexp L - 1) * om + q * (s - r * L)
  linear_combination r * this

theorem fits_quad {s} (h : Q.y.Fits w q δ) (hc : Q.y.cap w ≤ cap) (r0 : 0 < r) (L0 : 0 < L) (s0 : 0 ≤ s) :
    q * s - (w.length - Q.n1 : ℕ) * r * δ ≤ (exp L - 1) / L * Q.om w * s + cap / (4 * L * r) * s ^ 2 := by
  have t := Q.tier_y (w := w) L0 le_rfl
  --> t : Q.y.tier w ((rexp L - 1) / L) (↑(List.length w - Q.n1) / L)
  have := sub_nonneg.2 (one_le_exp L0.le); have := Q.y.om_nonneg w; have := (Q.y.cap_pos w).trans_le hc
  --> this✝¹ : 0 ≤ rexp L - 1;  this✝ : 0 ≤ Q.y.om w;  this : 0 < cap
  have k : max (s - r * L) 0 ≤ s ^ 2 / (4 * L * r) := max_le (by field_simp; linarith [sq_nonneg (s - 2 * r * L)]) (by positivity)
  grw [h.le_cost, Side.cost_le_kink (t := r * L) t s0 (by positivity) (by field_simp; rfl), min_le_left, Side.pmax_le_cap, hc, k]
  --> ⊢ (rexp L - 1) / L * Q.y.om w * s + cap * (s ^ 2 / (4 * L * r)) ≤ …
  exact le_of_eq (by simp only [Params.y]; /-> ⊢ (rexp L - 1) / L * Q.om w * s + cap * (s ^ 2 / (4 * L * r)) = … -/ ring)

end
end Lin.Bell
end

section -- Mart.Model
/-! Summed over suffixes, the model is nearly a martingale in the oldest symbol, whose steps are the outputs of automaton 2. -/

namespace Lin.Bell
open Finset Real Base Master Numerics
noncomputable section

def mart (f : Word → ℝ) : Word → ℝ := along fun c w => be_sg c.toNat * f w

@[simp] theorem mart_nil (f) : mart f [] = 0 := rfl

@[simp] theorem mart_cons (f c w) : mart f (c :: w) = mart f w + be_sg c.toNat * f w := rfl

theorem sg_le (c : Bool) (x : ℝ) : |be_sg c.toNat * x| ≤ |x| := by cases c <;> norm_num [be_sg]; /-> ⊢ 29 / 32 * |x| ≤ |x| -/ linarith [abs_nonneg x]

theorem mart_le (f w) : |mart f w| ≤ sufSum (|f ·|) w := along_le (fun c w => sg_le c (f w)) w

def steps : Word → ℝ := (aut 2).val lin_be

def read (z : Vec) (w : Word) : ℝ := dot (lin_r 0) z ((aut 0).vec (start 0 0) w)

def scaled (w : Word) (j : ℕ) : ℝ := lin_dd j * (aut 0).vec (start 0 0) w j

variable [ok : Mart.Top.Ok]

theorem scaled_near : (aut 2).Near scaled (read fun j => be_row 2 2 0 j * lin_dd j) fun w => lin_r 2 * (8 / 2 ^ 61) ^ 2 * (n2 (lin_r 2) (scaled w) + 0) := by
  have r2 : lin_r 2 = lin_r 0 := ok.lin_hubs.2.2.2.2.1
  have r (a) : (aut a).r = lin_r a := rfl
  refine ⟨fun w b i hi => ?_, fun w => ?_⟩ <;> simp (disch := omega) only [scaled.eq_1, read, Aut.vec, hub_st, r, r2, add_zero, dot]
  --> w : List Bool;  b : Bool;  i : ℕ;  hi : i < (aut 2).r
  --> ⊢ (lin_dd i * ∑ x ∈ range (lin_r 0), (aut 0).A 0 b i x * (aut 0).vec (start 0 0) w x - ∑ x ∈ range (lin_r 0), (aut 2).A 0 b i x * (lin_dd x * (aut 0).vec (start 0 0) w x)) ^ 2 ≤ ↑(lin_r 0) * (8 / 2 ^ 61) ^ 2 * n2 (lin_r 0) (scaled w)
  · rw [mul_sum, ← sum_sub_distrib]
    --> ⊢ (∑ x ∈ range (lin_r 0), (lin_dd i * ((aut 0).A 0 b i x * (aut 0).vec (start 0 0) w x) - …)) ^ 2 ≤ …
    refine sum_sq_le fun j hj => ?_
    --> j : ℕ;  hj : j < lin_r 0
    --> ⊢ |lin_dd i * ((aut 0).A 0 b i j * (aut 0).vec (start 0 0) w j) - (aut 2).A 0 b i j * (lin_dd j * (aut 0).vec (start 0 0) w j)| ≤ 8 / 2 ^ 61 * |scaled w j|
    simp (disch := omega) only [scaled, aut, B_hub, ← v_eq]
    grw [← mul_assoc, ← mul_assoc, ← sub_mul, abs_mul, ok.lin_subA _ b.toNat_lt i (r2 ▸ hi) j hj, abs_mul, ← le_abs_self (lin_dd j), mul_assoc]
    --> ⊢ 8 / 2305843009213693952 * (lin_dd j * |{ r := lin_r 0, nxt := fun s b => lin_nxt 0 s b.toNat, A := fun s b i j => lin_v (lin_p 0 s b.toNat i + j), z := fun s j => lin_v (lin_p 0 s 2 0 + j) }.vec (start 0 0) w j|) ≤ 8 / 2 ^ 61 * (lin_dd j * |{ r := lin_r 0, nxt := fun s b => lin_nxt 0 s b.toNat, A := fun s b i j => lin_v (lin_p 0 s b.toNat i + j), z := fun s j => lin_v (lin_p 0 s 2 0 + j) }.vec (start 0 0) w j|)
    norm_num
  --> w : Word
  --> ⊢ (∑ x ∈ range (lin_r 0), be_row 2 2 0 x * lin_dd x * (aut 0).vec (start 0 0) w x - ∑ x ∈ range (lin_r 0), (aut 2).z 0 x * (lin_dd x * (aut 0).vec (start 0 0) w x)) ^ 2 ≤ ↑(lin_r 0) * (8 / 2 ^ 61) ^ 2 * n2 (lin_r 0) (scaled w)
  · have := n2_nonneg (lin_r 0) (scaled w)
    --> this : 0 ≤ n2 (lin_r 0) (scaled w)
    rw [sub_eq_zero.2, zero_pow two_ne_zero]; positivity; /-> ⊢ ∑ x ∈ range (lin_r 0), be_row 2 2 0 x * lin_dd x * (aut 0).vec (start 0 0) w x = ∑ x ∈ range (lin_r 0), (aut 2).z 0 x * (lin_dd x * (aut 0).vec (start 0 0) w x) -/ exact sum_congr rfl fun _ _ => mul_assoc ..

theorem read_small (z) : Small (sideW 1) (read z) √(n2 (lin_r 0) (fun j => z j / lin_dd j) * (2.1 / lin_mu * n2 (lin_r 0) lin_be)) := by
  have e := scaled_near.energy (hub_cert one_lt_two) .zero fun _ => le_rfl
  --> e : Bdd (sideW 1) (fun w => n2 (aut 2).r (scaled w) + 0) (2.1 / lin_mu * n2 (aut 2).r (scaled []) + 1.05 * 0)
  simp only [show (aut 2).r = lin_r 0 from ok.lin_hubs.2.2.2.2.1, mul_zero, add_zero] at e
  --> e : Bdd (sideW 1) (fun w => n2 (lin_r 0) (scaled w)) (2.1 / lin_mu * n2 (lin_r 0) (scaled []))
  refine ((e.mul _ (n2_nonneg ..)).mono (fun w => (dot_sq_le ..).trans_eq' (congrArg (· ^ 2) (sum_congr rfl fun j hj => ?_))) le_rfl).small
  --> w : Word;  j : ℕ;  hj : j ∈ range (lin_r 0)
  --> ⊢ z j / lin_dd j * scaled w j = z j * (aut 0).vec (start 0 0) w j
  have := ok.be_scales j (mem_range.1 hj)
  --> this : 0 < lin_dd j
  rw [scaled]; /-> ⊢ z j / lin_dd j * (lin_dd j * (aut 0).vec (start 0 0) w j) = z j * (aut 0).vec (start 0 0) w j -/ field_simp

theorem model_eq : model = read (be_row 0 2 0) := by ext; rw [model, exactVal, Aut.val, hub_st three_pos]; /-> x✝ : Word  ⊢ dot (aut 0).r ((aut 0).z 0) ((aut 0).vec (start 0 0) x✝) = read (be_row 0 2 0) x✝ -/ rfl

theorem tame_model : Tame model := model_eq ▸ (read_small _).tame

theorem model_sum : ∃ b r e, Small (sideW 1) b e ∧ Small (sideW 1) r be_errZ ∧ ∀ w, sufSum model w ≤ be_h0 + mart steps w + b w + sufSum (|r ·|) w := by
  let d (c : Bool) := read fun j => dot (lin_r 0) be_Z (be_row 0 c.toNat · j) - be_Z j + be_row 0 2 0 j - be_sg c.toNat * (be_row 2 2 0 j * lin_dd j)
  let e (w) := read (fun j => be_row 2 2 0 j * lin_dd j) w - steps w
  have a (c) : Small (sideW 1) (d c) (be_dZ c.toNat) := read_small _
  have b : Small (sideW 1) e lin_errH :=
    scaled_near.small (hub_cert one_lt_two) .zero (fun _ => le_rfl) (fun i hi => (abs_eq_zero.2 (sub_self _)).trans_le (by positivity)) le_rfl
  refine ⟨_, _, _, small_abs (read_small (be_row 0 2 0)) (read_small be_Z), small_abs (small_abs b (a false)) (a true), fun w => ?_⟩
  --> w : Word
  --> ⊢ sufSum model w ≤ be_h0 + mart steps w + (|read (be_row 0 2 0) w| + |read be_Z w|) + sufSum (fun x => |||e x| + |d false x|| + |d true x||) w
  have k : sufSum model w - model w + read be_Z w = be_h0 + mart steps w + along (fun c w => be_sg c.toNat * e w + d c w) w := by
    induction w with
    --> ⊢ sufSum model [] - model [] + read be_Z [] = be_h0 + mart steps [] + along … []
    | nil => simp [sufSum, along]; /-> ⊢ read be_Z [] = be_h0 -/ rfl
    | cons c w ih =>
      --> c : Bool;  w : List Bool
      --> ih : sufSum model w - model w + read be_Z w = be_h0 + mart steps w + along (fun c w => be_sg c.toNat * e w + d c w) w
      --> ⊢ sufSum model (c :: w) - model (c :: w) + read be_Z (c :: w) = be_h0 + mart steps (c :: w) + along … (c :: w)
      have : read be_Z (c :: w) = read (fun j => dot (lin_r 0) be_Z (be_row 0 c.toNat · j)) w := by
        rw [read, Aut.vec, hub_st three_pos]; /-> ⊢ (dot (lin_r 0) be_Z fun i => dot (aut 0).r ((aut 0).A 0 c i) ((aut 0).vec (start 0 0) w)) = … -/ exact dot_assoc ..
      have : d c w = read be_Z (c :: w) - read be_Z w + model w - be_sg c.toNat * (e w + steps w) := by
        rw [this]; /-> ⊢ d c w = read (fun j => dot (lin_r 0) be_Z fun x => be_row 0 c.toNat x j) w - read be_Z w + model w - be_sg c.toNat * (e w + steps w) -/ simp [d, e, model_eq, read, dot, sub_mul, add_mul, sum_add_distrib, mul_sum, mul_assoc]
      rw [sufSum, along, mart_cons]; /-> ⊢ model (c :: w) + sufSum model w - model (c :: w) + read be_Z (c :: w) = be_h0 + (mart steps w + be_sg c.toNat * steps w) + (along … w + (be_sg c.toNat * e w + d c w)) -/ linarith
  grw [← along_le (f := fun c w => be_sg c.toNat * e w + d c w), ← model_eq, ← le_abs_self, ← neg_le_abs, ← le_abs_self]
  --> ⊢ sufSum model w ≤ be_h0 + mart steps w + (model w + -read be_Z w) + along (fun c w => be_sg c.toNat * e w + d c w) w
  · linarith
  --> ⊢ ∀ (c : Bool) (w : Word), |be_sg c.toNat * e w + d c w| ≤ |||e w| + |d false w|| + |d true w||
  · intro c w
    --> k : sufSum model w✝ - model w✝ + read be_Z w✝ = be_h0 + mart steps w✝ + along … w✝;  c : Bool
    grw [← le_abs_self (|_| + _), ← le_abs_self (|_| + _), abs_add_le, sg_le]; /-> ⊢ |e w| + |d c w| ≤ |e w| + |d false w| + |d true w| -/ cases c <;> simp

end
end Lin.Bell
end

section -- Mart.Window
/-! The dense part of the potential, which solves the Poisson equation of a chain on windows. -/

namespace Lin.Bell
open Finset Real Base Master Numerics
open Search (Has upto)
noncomputable section
set_option maxHeartbeats 300000

def win : Word → ℕ
  | [] => 0
  | c :: w => if win w < be_I then be_kid (win w) c.toNat else win w

def trk (w : Word) : ℕ := be_hi (win w)

def dense (w : Word) : ℝ := exactVal 2 (lin_tracks + trk w) w

/-- Below the windows, `dtheta dense` is the sum of the levels `hat l` and the rounding error `err`. -/
def hat (l : ℕ) (w : Word) : ℝ := if win w < be_I then 0 else val (be_hat (trk w) + l) w

def err (w : Word) : ℝ := if win w < be_I then 0 else dtheta dense w - ∑ l ∈ range lin_ny, hat l w

def rho (w : Word) : ℝ := dlin steps dense w + be_m (trk w) * dtheta dense w

theorem chain_has {k T} {w : Word} {C : ℕ → ℕ} [Lin.Num.Ok] (hk : k < lin_count) (hC : ∀ i < w.length, C i = enc (w.drop i) % 2)
    (h : ∀ e, T e = if e / lin_width k = 0 then lin_start k (e % lin_width k) else
      step k (upto T e) (lin_width k * (e / lin_width k - 1)) (lin_width k * (e / lin_width k)) (C (w.length - e / lin_width k)) (e % lin_width k))
    (v) (hv : v <:+ w) : Has T (lin_width k * v.length) (lin_width k) (state k v) := by
  induction v with
  --> hv : [] <:+ w  ⊢ Has T (lin_width k * [].length) (lin_width k) (state k [])
  | nil => exact fun j hj => by rw [h]; /-> j : ℕ;  hj : j < lin_width k  ⊢ (long) -/ simp [hj, Nat.mod_eq_of_lt, state_nil]
  | cons c v ih =>
    --> c : Bool;  ih : v <:+ w → Has T (lin_width k * v.length) (lin_width k) (state k v);  hv : c :: v <:+ w
    --> ⊢ Has T (lin_width k * (c :: v).length) (lin_width k) (state k (c :: v))
    intro j
    --> j : ℕ  ⊢ j < lin_width k → T (lin_width k * (c :: v).length + j) = state k (c :: v) j
    induction j using Nat.strong_induction_on with | _ j ij
    --> ij : ∀ m < j, m < lin_width k → T (lin_width k * (c :: v).length + m) = state k (c :: v) m
    intro hj
    --> hj : j < lin_width k
    obtain ⟨u, rfl⟩ := hv
    --> u : List Bool;  hC : ∀ i < (u ++ c :: v).length, C i = enc (List.drop i (u ++ c :: v)) % 2
    --> h : ∀ (e : ℕ), T e = if e / lin_width k = 0 then lin_start k (e % lin_width k) else step k (upto T e) … (lin_width k * (e / lin_width k)) (C ((u ++ c :: v).length - e / lin_width k)) (e % lin_width k)
    --> ih : v <:+ u ++ c :: v → Has T (lin_width k * v.length) (lin_width k) (state k v)
    rw [h, Nat.mul_add_mod, Nat.mod_eq_of_lt hj, Nat.mul_add_div hj.pos, Nat.div_eq_of_lt hj, hC _ (by simp)]
    --> ⊢ (if (c :: v).length + 0 = 0 then lin_start k j else step k (upto T (lin_width k * (c :: v).length + j)) (lin_width k * ((c :: v).length + 0 - 1)) (lin_width k * ((c :: v).length + 0)) (enc (List.drop ((u ++ c :: v).length - ((c :: v).length + 0)) (u ++ c :: v)) % 2) j) = state k (c :: v) j
    simpa using step_eq hk ((ih ⟨u ++ [c], by simp⟩).upto _ (by simp [mul_add])) (Search.Has.upto (fun i hi => ij i hi (hi.trans hj)) _ le_rfl) hj

theorem has_cols {G m k w} (h : Has G m (lin_width k) (state k w)) :
    G (m + 1) = colU k w ∧ G (m + (lin_width k - 2)) = colQ k w ∧ G (m + (lin_width k - 1)) = colV k w := by
  have := width_eq k
  rw [h, h, h, state_U, state_Q, state_V] <;> omega

theorem eval_eq [Lin.Num.Ok] {t l} (ht : t < lin_tracks) (hl : l < lin_ny) (w : Word) :
    be_eval (be_hat t + l) w.length (enc w) = val (be_hat t + l) w := by
  have := has_cols (chain_has (k := be_hat t + l) (C := (enc w / 2 ^ · % 2))
    (T := letI k := be_hat t + l; be_eval.T k w.length (lin_aut k) (lin_r (lin_aut k)) (lin_off (lin_aut k)) (lin_width k) (enc w / 2 ^ · % 2))
    (track_eq ht hl).1 (fun i _ => by rw [enc_drop]) (fun e => by rw [be_eval.T]; simp only [↓earlier]; rfl) w List.suffix_rfl)
  simp only [be_eval, this]; /-> ⊢ be_val (List.length w) (colU (be_hat t + l) w) (colV (be_hat t + l) w) = val (be_hat t + l) w -/ rfl

variable [ok : Mart.Top.Ok]

theorem win_spec (w) : win w < be_top ∧ (∀ b, win (w ++ [b]) = be_ext (win w) b.toNat) ∧
    ∃ v, v <:+ w ∧ be_len (win w) = v.length ∧ be_code (win w) = enc v ∧ (win w < be_I → v = w ∧ w.length ≤ win w) := by
  induction w with
  --> ⊢ win [] < be_top ∧ (∀ (b : Bool), win ([] ++ [b]) = be_ext (win []) b.toNat) ∧ ∃ v, v <:+ [] ∧ be_len (win []) = v.length ∧ be_code (win []) = enc v ∧ (win [] < be_I → v = [] ∧ [].length ≤ win [])
  | nil => simp [win, ok.be_start]
  | cons c w ih =>
    --> c : Bool;  w : List Bool
    --> ih : win w < be_top ∧ (∀ (b : Bool), win (w ++ [b]) = be_ext (win w) b.toNat) ∧ ∃ v, v <:+ w ∧ be_len (win w) = v.length ∧ be_code (win w) = enc v ∧ (win w < be_I → v = w ∧ w.length ≤ win w)
    --> ⊢ win (c :: w) < be_top ∧ (∀ (b : Bool), win (c :: w ++ [b]) = be_ext (win (c :: w)) b.toNat) ∧ ∃ v, v <:+ c :: w ∧ be_len (win (c :: w)) = v.length ∧ be_code (win (c :: w)) = enc v ∧ (win (c :: w) < be_I → v = c :: w ∧ (c :: w).length ≤ win (c :: w))
    obtain ⟨a, b, v, s, l, x, h⟩ := ih
    --> a : win w < be_top;  b : ∀ (b : Bool), win (w ++ [b]) = be_ext (win w) b.toNat;  v : List Bool
    --> s : v <:+ w;  l : be_len (win w) = v.length;  x : be_code (win w) = enc v
    --> h : win w < be_I → v = w ∧ w.length ≤ win w
    simp only [List.cons_append, win, b]; split
    --> h✝ : win w < be_I
    --> ⊢ be_kid (win w) c.toNat < be_top ∧ (∀ (b : Bool), (if be_ext (win w) b.toNat < be_I then be_kid (be_ext (win w) b.toNat) c.toNat else be_ext (win w) b.toNat) = be_ext (be_kid (win w) c.toNat) b.toNat) ∧ ∃ v, v <:+ c :: w ∧ be_len (be_kid (win w) c.toNat) = v.length ∧ be_code (be_kid (win w) c.toNat) = enc v ∧ (be_kid (win w) c.toNat < be_I → v = c :: w ∧ (c :: w).length ≤ be_kid (win w) c.toNat)
    · obtain ⟨rfl, _⟩ := h ‹_›
      --> a : win v < be_top;  b : ∀ (b : Bool), win (v ++ [b]) = be_ext (win v) b.toNat;  s : v <:+ v
      --> l : be_len (win v) = v.length;  x : be_code (win v) = enc v
      --> h : win v < be_I → v = v ∧ v.length ≤ win v;  h✝ : win v < be_I;  right✝ : v.length ≤ win v
      --> ⊢ be_kid (win v) c.toNat < be_top ∧ (∀ (b : Bool), (if be_ext (win v) b.toNat < be_I then be_kid (be_ext (win v) b.toNat) c.toNat else be_ext (win v) b.toNat) = be_ext (be_kid (win v) c.toNat) b.toNat) ∧ ∃ v_1, v_1 <:+ c :: v ∧ be_len (be_kid (win v) c.toNat) = v_1.length ∧ be_code (be_kid (win v) c.toNat) = enc v_1 ∧ (be_kid (win v) c.toNat < be_I → v_1 = c :: v ∧ (c :: v).length ≤ be_kid (win v) c.toNat)
      obtain ⟨_, a, l', x', -, -, -, -, e⟩ := ok.be_edges _ ‹_› _ c.toNat_lt
      --> left✝ : win v < be_kid (win v) c.toNat;  a : be_kid (win v) c.toNat < be_top
      --> l' : be_len (be_kid (win v) c.toNat) = be_len (win v) + 1
      --> x' : be_code (be_kid (win v) c.toNat) = c.toNat + 2 * be_code (win v)
      --> e : ∀ b < 2, be_ext (be_kid (win v) c.toNat) b = if be_ext (win v) b < be_I then be_kid (be_ext (win v) b) c.toNat else be_ext (win v) b
      exact ⟨a, fun b => (e _ b.toNat_lt).symm, _, List.suffix_rfl, by simp [l', x', l, x, enc]; /-> ⊢ be_kid (win v) c.toNat < be_I → v.length < be_kid (win v) c.toNat -/ omega⟩
    --> h✝ : ¬win w < be_I
    --> ⊢ win w < be_top ∧ (∀ (b : Bool), (if be_ext (win w) b.toNat < be_I then be_kid (be_ext (win w) b.toNat) c.toNat else be_ext (win w) b.toNat) = be_ext (win w) b.toNat) ∧ ∃ v, v <:+ c :: w ∧ be_len (win w) = v.length ∧ be_code (win w) = enc v ∧ (win w < be_I → v = c :: w ∧ (c :: w).length ≤ win w)
    · exact ⟨a, fun b => if_neg (by have := (ok.be_nodes _ a).2.2.2 _ b.toNat_lt; omega), v, s.trans (by simp), l, x, by omega⟩

theorem trk_lt (w) : trk w < lin_tracks := (ok.be_nodes _ (win_spec w).1).2.1

theorem trk_m (w) : |be_m (trk w)| ≤ 0.25 := (ok.be_nodes _ (win_spec w).1).2.2.1

theorem trk_snoc (w) (b : Bool) : trk (w ++ [b]) = lin_chain (trk w) b.toNat := by
  rw [trk, (win_spec w).2.1]; /-> ⊢ be_hi (be_ext (win w) b.toNat) = lin_chain (trk w) b.toNat -/ exact ((ok.be_nodes _ (win_spec w).1).2.2.2 _ b.toNat_lt).1

theorem trk_mem (u w) : be_lo (win w) ≤ trk (u ++ w) ∧ trk (u ++ w) ≤ trk w := by
  induction u using List.reverseRec generalizing w with
  --> ⊢ be_lo (win w) ≤ trk ([] ++ w) ∧ trk ([] ++ w) ≤ trk w
  | nil => exact ⟨(ok.be_nodes _ (win_spec w).1).1, le_rfl⟩
  | append_singleton u c ih =>
    --> u : List Bool;  c : Bool;  ih : ∀ (w : Word), be_lo (win w) ≤ trk (u ++ w) ∧ trk (u ++ w) ≤ trk w
    --> ⊢ be_lo (win w) ≤ trk (u ++ [c] ++ w) ∧ trk (u ++ [c] ++ w) ≤ trk w
    have := ih (c :: w)
    --> this : be_lo (win (c :: w)) ≤ trk (u ++ c :: w) ∧ trk (u ++ c :: w) ≤ trk (c :: w)
    rw [trk.eq_1 (c :: w), win] at this
    --> this : be_lo (if win w < be_I then be_kid (win w) c.toNat else win w) ≤ trk (u ++ c :: w) ∧ trk (u ++ c :: w) ≤ be_hi (if win w < be_I then be_kid (win w) c.toNat else win w)
    rw [← List.append_cons, trk.eq_1 w]
    --> ⊢ be_lo (win w) ≤ trk (u ++ c :: w) ∧ trk (u ++ c :: w) ≤ be_hi (win w)
    split_ifs at this with h
    --> h : win w < be_I
    --> this : be_lo (be_kid (win w) c.toNat) ≤ trk (u ++ c :: w) ∧ trk (u ++ c :: w) ≤ be_hi (be_kid (win w) c.toNat)
    exacts [by obtain ⟨-, -, -, -, _, _, -⟩ := ok.be_edges _ h _ c.toNat_lt; omega, this]

theorem norm_small (t a b c u) : Small (sideW 1) (fun w => a * exactVal 2 (lin_tracks + lin_chain t 0) (w ++ [false])
    + b * exactVal 2 (lin_tracks + lin_chain t 1) (w ++ [true]) + c * (aut 2).val lin_be w - exactVal 2 u w) (be_norm t a b c u) := by
  let y (b : Bool) (w) := (aut 2).vec (start 2 (lin_tracks + lin_chain t b.toNat)) (w ++ [b])
  let x (w i) := a * y false w i + b * y true w i + c * (aut 2).vec lin_be w i - (aut 2).vec (start 2 u) w i
  have s := hub_st (a := 2) (by omega)
  --> s : ∀ (w : Word), (aut 2).st w = 0
  have e (w) : (aut 2).vec (x []) w = x w := by
    induction w with | nil => rfl | cons _ _ ih => rw [Aut.vec, ih]; /-> head✝ : Bool;  tail✝ : List Bool;  ih : (aut 2).vec (x []) tail✝ = x tail✝  ⊢ (fun i => dot (aut 2).r ((aut 2).A ((aut 2).st tail✝) head✝ i) (x tail✝)) = x (head✝ :: tail✝) -/ simp only [x, y, List.cons_append, Aut.vec, s, dot_sub, dot_add, dot_mul]
  refine ((hub_cert one_lt_two).small (x [])).mono (fun w => ?_) (sqrt_le_sqrt (sum_le_sum fun i _ => ?_))
  --> w : Word  ⊢ |…| ≤ |(aut (1 + 1)).val (x []) w|
  · simp [exactVal, Aut.val, e, s]; /-> ⊢ |a * dot (aut 2).r ((aut 2).z 0) ((aut 2).vec (start 2 (lin_tracks + lin_chain t 0)) (w ++ [false])) + b * dot (aut 2).r ((aut 2).z 0) ((aut 2).vec (start 2 (lin_tracks + lin_chain t 1)) (w ++ [true])) + c * dot (aut 2).r ((aut 2).z 0) ((aut 2).vec lin_be w) - dot (aut 2).r ((aut 2).z 0) ((aut 2).vec (start 2 u) w)| ≤ |dot (aut 2).r ((aut 2).z 0) (x w)| -/ simp [x, y, dot_sub, dot_add, dot_mul]
  --> i : ℕ;  x✝ : i ∈ range (aut (1 + 1)).r
  --> ⊢ x [] i ^ 2 ≤ (|a * be_ax t 0 i + b * be_ax t 1 i + c * lin_be i - lin_v (lin_xp 2 u + i)| + (|a| + |b|) * 1e-18) ^ 2
  have k (a : ℝ) (b : Bool) : |a * (be_ax t b.toNat i - y b [] i)| ≤ |a| * 1e-18 := by
    simp only [abs_mul, y, List.nil_append, Aut.vec, Aut.st, aut, B_hub (a := 2) (by omega)]
    --> ⊢ |a| * |be_ax t b.toNat i - dot (lin_r 2) (fun j => rv (lin_D (lin_p 2 0 b.toNat i + j))) (start 2 (lin_tracks + lin_chain t b.toNat))| ≤ |a| * 1e-18
    exact mul_le_mul_of_nonneg_left ((rdot_spec ..).trans (by norm_num) |>.trans_eq' (by simp only [be_ax, lin_ax]; congr; simp; rfl)) (abs_nonneg a)
  rw [← sq_abs]; gcongr
  --> ⊢ |x [] i| ≤ |a * be_ax t 0 i + b * be_ax t 1 i + c * lin_be i - lin_v (lin_xp 2 u + i)| + (|a| + |b|) * 1e-18
  have := k a false; have := k b true
  --> this✝ : |a * (be_ax t false.toNat i - y false [] i)| ≤ |a| * 1e-18
  --> this : |b * (be_ax t true.toNat i - y true [] i)| ≤ |b| * 1e-18
  simp only [x, Aut.vec, start, ← v_eq, Bool.toNat_false, Bool.toNat_true] at *
  --> e : ∀ (w : Word), (aut 2).vec (fun i => a * y false [] i + b * y true [] i + c * lin_be i - lin_v (lin_xp 2 u + i)) w = fun i => a * y false w i + b * y true w i + c * (aut 2).vec lin_be w i - (aut 2).vec (start 2 u) w i
  --> this✝ : |a * (be_ax t 0 i - y false [] i)| ≤ |a| * 1e-18
  --> this : |b * (be_ax t 1 i - y true [] i)| ≤ |b| * 1e-18
  --> ⊢ |a * y false [] i + b * y true [] i + c * lin_be i - lin_v (lin_xp 2 u + i)| ≤ …
  clear k e s; grind

theorem errT_small {t} (ht : t < lin_tracks) : ∃ f, Small (sideW 1) f (be_errT t) ∧
    ∀ w, trk w = t → dtheta dense w = f w + ∑ l ∈ range lin_ny, val (be_hat t + l) w :=
  ⟨_, (norm_small ..).add (track_small ht), fun w e => by simp [dtheta, dense, trk_snoc, e, be_hat]; /-> ⊢ (exactVal 2 (lin_tracks + lin_chain t 0) (w ++ [false]) - exactVal 2 (lin_tracks + lin_chain t 1) (w ++ [true])) / 2 = 0.5 * exactVal 2 (lin_tracks + lin_chain t 0) (w ++ [false]) + -(0.5 * exactVal 2 (lin_tracks + lin_chain t 1) (w ++ [true])) -/ ring⟩

theorem rho_small : Small (sideW 1) rho be_errL :=
  small_select (fun _ _ => norm_small ..) fun w => ⟨_, trk_lt w, by simp [rho, steps, dlin, dtheta, dense, trk_snoc]; ring⟩

theorem dense_small : ∃ e, Small (sideW 1) dense e :=
  ⟨_, small_select (fun t _ => (hub_cert one_lt_two).small (start 2 (lin_tracks + t))) fun w => ⟨_, trk_lt w, rfl⟩⟩

theorem err_small : Small (sideW 1) err √(∑ t ∈ range lin_tracks, be_errT t ^ 2) := by
  choose! f a b using fun t (h : t < _) => errT_small h
  --> f : ℕ → Word → ℝ;  a : ∀ t < lin_tracks, Small (sideW 1) (f t) (be_errT t)
  --> b : ∀ t < lin_tracks, ∀ (w : Word), trk w = t → dtheta dense w = f t w + ∑ l ∈ range lin_ny, val (be_hat t + l) w
  refine (small_select (g := fun w => f (trk w) w) a fun w => ⟨_, trk_lt w, rfl⟩).mono (fun w => ?_) le_rfl
  --> w : Word  ⊢ |err w| ≤ |f (trk w) w|
  by_cases h : win w < be_I <;> simp [err, hat, h, b _ (trk_lt w) w rfl]

theorem V_near {w} (h : win w < be_I) : |dtheta dense w - be_V (win w)| ≤ be_dV (win w) := by
  obtain ⟨-, -, v, -, l, x, e⟩ := win_spec w
  --> v : List Bool;  l : be_len (win w) = v.length;  x : be_code (win w) = enc v
  --> e : win w < be_I → v = w ∧ List.length w ≤ win w
  obtain ⟨f, hf, d⟩ := errT_small (trk_lt w)
  --> f : Word → ℝ;  hf : Small (sideW 1) f (be_errT (trk w))
  --> d : ∀ (w_1 : Word), trk w_1 = trk w → dtheta dense w_1 = f w_1 + ∑ l ∈ range lin_ny, val (be_hat (trk w) + l) w_1
  have k := weight_le (W := sideW 1) (t := 1) (fun _ => sq_nonneg 0.78) (fun c => by cases c <;> simp [sideW] <;> linarith [ok.lin_tame]) w
  --> k : weight (fun x => 0.78 ^ 2) w ≤ 1 ^ List.length w * Wt (sideW 1) w
  rw [be_V, be_dV, if_pos h, l, x, (e h).1, ← trk, sum_congr rfl fun l hl => eval_eq (trk_lt w) (mem_range.1 hl) w, d w rfl, le_div_iff₀' (by positivity)]
  --> ⊢ 0.78 ^ List.length w * |f w + ∑ l ∈ range lin_ny, val (be_hat (trk w) + l) w - ∑ l ∈ range lin_ny, val (be_hat (trk w) + l) w| ≤ be_errT (trk w)
  refine le_of_sq_le_sq ((hf.2.sum_le (fun _ => sq_nonneg _) {w}).trans' ?_) hf.1
  --> ⊢ (0.78 ^ List.length w * …) ^ 2 ≤ ∑ w ∈ {w}, Wt (sideW 1) w * f w ^ 2
  grw [mul_pow, pow_right_comm, ← weight_const, k]; /-> ⊢ 1 ^ List.length w * Wt (sideW 1) w * … ^ 2 ≤ ∑ w ∈ {w}, Wt (sideW 1) w * f w ^ 2 -/ simp

omit ok in
theorem mart_top {w} (h : win w < be_I) : (∀ l, mart (hat l) w = 0) ∧ mart err w = 0 := by
  induction w with
  --> h : win [] < be_I  ⊢ (∀ (l : ℕ), mart (hat l) [] = 0) ∧ mart err [] = 0
  | nil => simp
  --> c : Bool;  w : List Bool;  ih : win w < be_I → (∀ (l : ℕ), mart (hat l) w = 0) ∧ mart err w = 0
  --> h : win (c :: w) < be_I  ⊢ (∀ (l : ℕ), mart (hat l) (c :: w) = 0) ∧ mart err (c :: w) = 0
  | cons c w ih => have k : win w < be_I := (by grind [win]); simp [ih k, hat.eq_1, err.eq_1, k]

theorem top_sums (w) : |mart (dtheta dense) w - ∑ l ∈ range lin_ny, mart (hat l) w - mart err w - be_A (win w)| ≤ be_rad (win w) ∧
    mart (dlin steps dense) w + be_m (trk w) * mart (dtheta dense) w ≤ be_B (win w) + mart rho w := by
  induction w with
  --> ⊢ |mart (dtheta dense) [] - ∑ l ∈ range lin_ny, mart (hat l) [] - mart err [] - be_A (win [])| ≤ be_rad (win []) ∧ mart (dlin steps dense) [] + be_m (trk []) * mart (dtheta dense) [] ≤ be_B (win []) + mart rho []
  | nil => simp [win, ok.be_start]
  | cons c w ih =>
    --> c : Bool;  w : List Bool
    --> ih : |mart (dtheta dense) w - ∑ l ∈ range lin_ny, mart (hat l) w - mart err w - be_A (win w)| ≤ be_rad (win w) ∧ mart (dlin steps dense) w + be_m (trk w) * mart (dtheta dense) w ≤ be_B (win w) + mart rho w
    --> ⊢ |mart (dtheta dense) (c :: w) - ∑ l ∈ range lin_ny, mart (hat l) (c :: w) - mart err (c :: w) - be_A (win (c :: w))| ≤ be_rad (win (c :: w)) ∧ mart (dlin steps dense) (c :: w) + be_m (trk (c :: w)) * mart (dtheta dense) (c :: w) ≤ be_B (win (c :: w)) + mart rho (c :: w)
    obtain ⟨a, b⟩ := ih
    --> a : |mart (dtheta dense) w - ∑ l ∈ range lin_ny, mart (hat l) w - mart err w - be_A (win w)| ≤ be_rad (win w)
    --> b : mart (dlin steps dense) w + be_m (trk w) * mart (dtheta dense) w ≤ be_B (win w) + mart rho w
    simp only [mart_cons, rho.eq_1 w, err.eq_1 w, trk, win] at b ⊢
    --> b : mart (dlin steps dense) w + be_m (be_hi (win w)) * mart (dtheta dense) w ≤ be_B (win w) + mart rho w
    --> ⊢ (long)
    split_ifs with h
    swap; /-> h : ¬win w < be_I  ⊢ (long) -/ exact ⟨by rw [sum_add_distrib, ← mul_sum]; convert a using 2; ring, by linarith⟩
    --> h : win w < be_I  ⊢ (long)
    obtain ⟨-, -, -, -, -, -, r, s, -⟩ := ok.be_edges _ h _ c.toNat_lt
    --> r : |be_A (win w) + be_sg c.toNat * be_V (win w) - be_A (be_kid (win w) c.toNat)| + be_dV (win w) + be_rad (win w) ≤ be_rad (be_kid (win w) c.toNat)
    --> s : be_B (win w) + be_turn (win w) (be_kid (win w) c.toNat) ≤ be_B (be_kid (win w) c.toNat)  ⊢ (long)
    simp [mart_top h, hat.eq_1 _ w, h] at a ⊢
    --> a : |mart (dtheta dense) w - be_A (win w)| ≤ be_rad (win w)
    --> ⊢ |mart (dtheta dense) w + be_sg c.toNat * dtheta dense w - be_A (be_kid (win w) c.toNat)| ≤ be_rad (be_kid (win w) c.toNat) ∧ mart (dlin steps dense) w + be_sg c.toNat * dlin steps dense w + be_m (be_hi (be_kid (win w) c.toNat)) * (mart (dtheta dense) w + be_sg c.toNat * dtheta dense w) ≤ be_B (be_kid (win w) c.toNat) + (mart rho w + be_sg c.toNat * (dlin steps dense w + be_m (be_hi (win w)) * dtheta dense w))
    refine (and_iff_left_of_imp fun a => ?_).2 ?_
    --> a : |mart (dtheta dense) w + be_sg c.toNat * dtheta dense w - be_A (be_kid (win w) c.toNat)| ≤ be_rad (be_kid (win w) c.toNat)
    --> ⊢ mart (dlin steps dense) w + be_sg c.toNat * dlin steps dense w + be_m (be_hi (be_kid (win w) c.toNat)) * (mart (dtheta dense) w + be_sg c.toNat * dtheta dense w) ≤ be_B (be_kid (win w) c.toNat) + (mart rho w + be_sg c.toNat * (dlin steps dense w + be_m (be_hi (win w)) * dtheta dense w))
    · grw [← s, be_turn, ← a, ← abs_mul, ← le_abs_self]; /-> ⊢ … ≤ be_B (win w) + ((be_m (be_hi (be_kid (win w) c.toNat)) - be_m (be_hi (win w))) * be_A (be_kid (win w) c.toNat) + (be_m (be_hi (be_kid (win w) c.toNat)) - be_m (be_hi (win w))) * (mart (dtheta dense) w + be_sg c.toNat * dtheta dense w - be_A (be_kid (win w) c.toNat))) + … -/ linarith
    --> ⊢ |mart (dtheta dense) w + be_sg c.toNat * dtheta dense w - be_A (be_kid (win w) c.toNat)| ≤ be_rad (be_kid (win w) c.toNat)
    · grw [← r, ← a, ← V_near h, ← sg_le c (_ - be_V _), ← abs_add_three]; ring_nf; /-> ⊢ … ≤ |mart (dtheta dense) w + be_sg c.toNat * dtheta dense w - be_A (be_kid (win w) c.toNat)| -/ rfl

end
end Lin.Bell
end

section -- Mart.Smooth
/-! `be_R l` bounds level `l`'s part of the Bellman inequality, and has slope `be_S` and curvature `be_kap`. -/

namespace Lin.Bell
open Real Master Numerics
noncomputable section

class Pos (x : ℝ) : Prop where pos : 0 < x

open Lean Meta Qq Mathlib.Meta.Positivity in
@[positivity be_sh, be_eta, be_eta2, be_eta3, be_zcut, be_k0, be_k1, be_k2, be_smax, be_gam, be_r, be_ulp, be_L _, be_pi _, be_kap _, be_a _, be_b _, be_cc _ _, be_rate _ _ _]
def evalPos : PositivityExt where eval {u α} _ p e :=
  match p with | none => pure .none | some _ => do
  match u, α with
  | 0, ~q(ℝ) => let i ← synthInstanceQ q(Pos $e); assertInstancesCommute; pure (.positive q(($i).pos))
  | _, _ => failure

instance (l) : Pos (be_L l) := ⟨exp_pos _⟩
instance (l) : Pos (be_pi l) := ⟨exp_pos _⟩
instance (l) : Pos (be_a l) := ⟨mul_pos (div_pos (by simp [Pos.pos]) Pos.pos) (by norm_num)⟩
instance : Pos be_ulp := ⟨by norm_num [be_ulp]⟩

theorem huber_ge {a c z : ℝ} (a0 : 0 < a) (h : |z| ≤ c) (y) : z * (y - a * z / 2) + a / 2 * (z - be_clamp a c y) ^ 2 ≤ be_huber a c y := by
  have : 0 ≤ (be_clamp a c y - z) * (y / a - be_clamp a c y) := by rw [mul_nonneg_iff, be_clamp]; generalize y / a = y; /-> ⊢ 0 ≤ max (-c) (min c y) - z ∧ 0 ≤ y - max (-c) (min c y) ∨ max (-c) (min c y) - z ≤ 0 ∧ y - max (-c) (min c y) ≤ 0 -/ grind
  rw [be_huber]; field_simp at this; /-> this : 0 * a ≤ (be_clamp a c y - z) * (y - be_clamp a c y * a)  ⊢ z * (y - a * z / 2) + a / 2 * (z - be_clamp a c y) ^ 2 ≤ be_clamp a c y * (y - a * be_clamp a c y / 2) -/ linarith

theorem huber_le {a c : ℝ} (a0 : 0 < a) (c0 : 0 < c) (x y) : |be_clamp a c y| ≤ c ∧ be_huber a c y ≤ be_huber a c x + c * |y - x| ∧
    be_huber a c y ≤ be_huber a c x + |be_clamp a c x| * |y - x| + |y - x| ^ 2 / (2 * a) := by
  have h : |be_clamp a c y| ≤ c := by simp [be_clamp, abs_le, c0.le]
  grw [← huber_ge a0 h x, ← mul_le_mul_of_nonneg_right h (abs_nonneg _), ← abs_mul, ← abs_mul, ← le_abs_self (_ * _), ← le_abs_self (_ * _), be_huber, sq_abs]
  --> ⊢ |be_clamp a c y| ≤ c ∧ be_clamp a c y * (y - a * be_clamp a c y / 2) ≤ be_clamp a c y * (x - a * be_clamp a c y / 2) + a / 2 * (be_clamp a c y - be_clamp a c x) ^ 2 + be_clamp a c y * (y - x) ∧ be_clamp a c y * (y - a * be_clamp a c y / 2) ≤ be_clamp a c y * (x - a * be_clamp a c y / 2) + a / 2 * (be_clamp a c y - be_clamp a c x) ^ 2 + be_clamp a c x * (y - x) + (y - x) ^ 2 / (2 * a)
  generalize be_clamp a c y = u, be_clamp a c x = v at *
  --> u v : ℝ;  h : |u| ≤ c
  --> ⊢ |u| ≤ c ∧ u * (y - a * u / 2) ≤ u * (x - a * u / 2) + a / 2 * (u - v) ^ 2 + u * (y - x) ∧ u * (y - a * u / 2) ≤ u * (x - a * u / 2) + a / 2 * (u - v) ^ 2 + v * (y - x) + (y - x) ^ 2 / (2 * a)
  exact ⟨h, by nlinarith [sq_nonneg (u - v)], by field_simp; /-> ⊢ u * a * (y * 2 - u * a) ≤ a * (u * (2 * x - u * a) + a * (u - v) ^ 2 + 2 * v * (y - x)) + (y - x) ^ 2 -/ linarith [sq_nonneg (a * (u - v) - (y - x))]⟩

theorem lc_lip (a b : ℝ) : lc b ≤ lc a + |b - a| := by
  rw [lc, log_le_iff_le_exp (by positivity), exp_add, lc, exp_log (by positivity), add_mul, ← exp_add, ← exp_add]
  --> ⊢ rexp b + rexp (-b) ≤ rexp (a + |b - a|) + rexp (-a + |b - a|)
  gcongr exp ?_ + exp ?_ <;> grind

theorem lc_eq : be_lc = lc := by ext; /-> x✝ : ℝ  ⊢ be_lc x✝ = lc x✝ -/ simp [be_lc, lc, exp_neg]

theorem dev_nonneg (t y) : 0 ≤ be_dev t y := by unfold be_dev; /-> ⊢ 0 ≤ min 1.25 |y - be_th t| -/ positivity

theorem dev_le (t a b) : be_dev t b ≤ be_dev t a + |b - a| := by unfold be_dev; /-> ⊢ min 1.25 |b - be_th t| ≤ min 1.25 |a - be_th t| + |b - a| -/ grind

def inner (x : ℕ) (y : ℝ) : ℝ := (y - be_sh * be_ref x y) * be_k1

variable {t : ℕ} (hm : |be_m t| ≤ 0.25)

include hm in
theorem lc_dev (a b : ℝ) : lc b ≤ lc a + be_m t * (b - a) + |b - a| * (be_dev t a + |b - a| / 2) := by
  have : |tnh a - be_m t| ≤ be_dev t a := le_min (by grw [abs_sub, tnh_le, hm]; norm_num) (tnh_lip ..)
  grw [← this, lc_le a b, ← sq_abs]
  --> ⊢ lc a + tnh a * (b - a) + |b - a| ^ 2 / 2 ≤ lc a + be_m t * (b - a) + |b - a| * (|tnh a - be_m t| + |b - a| / 2)
  linarith [abs_mul (tnh a - be_m t) (b - a) ▸ le_abs_self _]

variable [ok : Mart.Y.Ok]

theorem sh_lt : 0 < 1 - be_sh := sub_pos.2 ok.be_consts.2.1

theorem gam_lt : be_gam < 1 := ok.be_decay.2.elim lt_of_le_of_lt

instance : Pos be_sh := ⟨ok.be_consts.1⟩
instance : Pos be_eta := ⟨by simp [ok.be_consts]⟩
instance : Pos be_eta2 := ⟨by simp [ok.be_consts]⟩
instance : Pos be_zcut := ⟨by simp [ok.be_consts]⟩
instance : Pos be_gam := ⟨ok.be_decay.1⟩
instance : Pos be_r := ⟨Pos.pos.trans_le ok.be_decay.2.1⟩
instance : Pos be_k1 := ⟨one_div_pos.2 sh_lt⟩
instance : Pos be_k2 := ⟨by have := sh_lt; rw [be_k2]; /-> this : 0 < 1 - be_sh  ⊢ 0 < (1 - be_sh + be_eta + be_eta2) * be_k1 -/ positivity⟩
instance : Pos be_eta3 := ⟨by rw [be_eta3]; /-> ⊢ 0 < 1 / (1 / be_eta2 + be_k1) -/ positivity⟩
instance : Pos be_k0 := ⟨by rw [be_k0]; /-> ⊢ 0 < (1 / be_eta + 1 / be_eta3) / be_pi 0 -/ positivity⟩
instance : Pos be_smax := ⟨by rw [be_smax]; /-> ⊢ 0 < max ((be_sh + be_k2) * 1.25) (be_zcut + 2.5) -/ positivity⟩
instance (l) : Pos (be_kap l) := ⟨by rw [be_kap]; /-> ⊢ 0 < if l = 0 then be_sh + be_k2 * be_k1 else 1 / (be_pi l * be_eta3) -/ positivity⟩
instance (l) : Pos (be_b l) := ⟨div_pos (by positivity) (sub_pos.2 gam_lt)⟩
instance (l i n) : Pos (be_rate l i n) := ⟨by rw [be_rate]; /-> ⊢ 0 < be_r ^ n * rexp (-↑(be_lsh l i (min n 127)) / 64) -/ positivity⟩
instance (l n) : Pos (be_cc l n) := ⟨by rw [be_cc]; /-> ⊢ 0 < 0.314 / (be_L l * be_rate l 0 n) -/ positivity⟩

theorem ref_lip (x a b) : |be_ref x b - be_ref x a| ≤ |b - a| ∧ |inner x b - inner x a| ≤ |b - a| * be_k1 := by
  have := sh_lt; have := ok.be_consts.1; have k : 0 < be_k1 := Pos.pos
  --> this✝ : 0 < 1 - be_sh;  this : 0 < be_sh
  rw [inner, inner, ← sub_mul, abs_mul, abs_of_pos k, mul_le_mul_iff_left₀ k, sub_sub_sub_comm, ← mul_sub]
  --> ⊢ |be_ref x b - be_ref x a| ≤ |b - a| ∧ |b - a - be_sh * (be_ref x b - be_ref x a)| ≤ |b - a|
  have : be_ref x b - be_ref x a ∈ Set.uIcc 0 (b - a) := by simp only [be_ref, Set.mem_uIcc]; /-> ⊢ 0 ≤ max (ms_lo x) (min (ms_hi x) b) - max (ms_lo x) (min (ms_hi x) a) ∧ max (ms_lo x) (min (ms_hi x) b) - max (ms_lo x) (min (ms_hi x) a) ≤ b - a ∨ b - a ≤ max (ms_lo x) (min (ms_hi x) b) - max (ms_lo x) (min (ms_hi x) a) ∧ max (ms_lo x) (min (ms_hi x) b) - max (ms_lo x) (min (ms_hi x) a) ≤ 0 -/ grind
  generalize be_ref x b - be_ref x a = r, b - a = d at *
  --> r d : ℝ;  this : r ∈ Set.uIcc 0 d  ⊢ |r| ≤ |d| ∧ |d - be_sh * r| ≤ |d|
  rcases Set.mem_uIcc.1 this with ⟨u, v⟩ | ⟨u, v⟩ <;> simp only [abs_le] <;> and_intros <;> nlinarith [le_abs_self d, neg_le_abs d]

theorem slope_le (l t x o a b) : be_S l t x o b ≤ be_S l t x o a + be_kap l * |b - a| := by
  simp only [be_S, be_kap, be_slope, ← inner.eq_1]; split
  --> h✝ : l = 0
  --> ⊢ be_sh * be_dev t (be_ref x (o + b)) + be_k2 * be_dev t (inner x (o + b)) ≤ be_sh * be_dev t (be_ref x (o + a)) + be_k2 * be_dev t (inner x (o + a)) + (be_sh + be_k2 * be_k1) * |b - a|
  · grw [dev_le t (be_ref x (o + a)), dev_le t (inner x (o + a)) (inner x (o + b)), (ref_lip ..).1, (ref_lip ..).2, add_sub_add_left_eq_sub]; /-> ⊢ be_sh * (be_dev t (be_ref x (o + a)) + |b - a|) + be_k2 * (be_dev t (inner x (o + a)) + |b - a| * be_k1) ≤ … -/ linarith
  --> h✝ : ¬l = 0
  --> ⊢ be_zcut + |be_clamp (be_pi l * be_eta3) 2.5 b| ≤ be_zcut + |be_clamp (be_pi l * be_eta3) 2.5 a| + 1 / (be_pi l * be_eta3) * |b - a|
  · rw [← abs_of_pos (a := 1 / _) (by positivity), ← abs_mul, one_div_mul_eq_div, sub_div, be_clamp, be_clamp]
    --> ⊢ be_zcut + |max (-2.5) (min 2.5 (b / (be_pi l * be_eta3)))| ≤ be_zcut + |max (-2.5) (min 2.5 (a / (be_pi l * be_eta3)))| + |b / (be_pi l * be_eta3) - a / (be_pi l * be_eta3)|
    generalize b / _ = b, a / _ = a; /-> ⊢ be_zcut + |max (-2.5) (min 2.5 b)| ≤ be_zcut + |max (-2.5) (min 2.5 a)| + |b - a| -/ grind

theorem slope_mem (l t x o a) : 0 ≤ be_S l t x o a ∧ be_S l t x o a ≤ be_smax := by
  simp only [be_S, be_slope, be_dev, be_smax]
  refine ⟨by positivity, ?_⟩; split
  --> h✝ : l = 0
  --> ⊢ be_sh * min 1.25 |be_ref x (o + a) - be_th t| + be_k2 * min 1.25 |(o + a - be_sh * be_ref x (o + a)) * be_k1 - be_th t| ≤ max ((be_sh + be_k2) * 1.25) (be_zcut + 2.5)
  · grw [min_le_left, min_le_left, ← le_max_left, add_mul]
  --> h✝ : ¬l = 0
  --> ⊢ be_zcut + |be_clamp (be_pi l * be_eta3) 2.5 a| ≤ max ((be_sh + be_k2) * 1.25) (be_zcut + 2.5)
  · grw [(huber_le (by positivity) (by positivity) 0 a).1, ← le_max_right]

@[gcongr] theorem inc_mono {l a b c d} (h : a ≤ b) (k : c ≤ d) (b0 : 0 ≤ b) (c0 : 0 ≤ c) : be_inc l a c ≤ be_inc l b d := by
  have := c0.trans k
  --> this : 0 ≤ d
  unfold be_inc; grw [h]; /-> ⊢ c * (b + be_kap l * c / 2) ≤ d * (b + be_kap l * d / 2) -/ gcongr

include hm

theorem F_le (x a b) : be_F t x b ≤ be_F t x a + be_inc 0 (be_slope t x a) |b - a| := by
  have := sh_lt; have k : _ * be_k1 = _ := mul_one_div_cancel this.ne'; have c : 0 < be_zcut := Pos.pos
  --> this : 0 < 1 - be_sh;  k : (1 - be_sh) * be_k1 = 1
  have := dev_nonneg t (be_ref x a); have := dev_nonneg t (inner x a); have := dev_nonneg t (inner x b)
  --> this✝¹ : 0 ≤ be_dev t (be_ref x a);  this✝ : 0 ≤ be_dev t (inner x a)
  --> this : 0 ≤ be_dev t (inner x b)
  have m (a b) : max (be_dev t b - be_zcut) 0 ^ 2 ≤ max (be_dev t a - be_zcut) 0 ^ 2 + 2 * be_dev t a * |b - a| + |b - a| ^ 2 := by
    grw [show max (be_dev t b - be_zcut) 0 ≤ max (be_dev t a - be_zcut) 0 + |b - a| by clear * -; have := dev_le t a b; grind, add_sq]
    --> ⊢ max (be_dev t a - be_zcut) 0 ^ 2 + 2 * max (be_dev t a - be_zcut) 0 * |b - a| + |b - a| ^ 2 ≤ …
    gcongr; /-> ⊢ max (be_dev t a - be_zcut) 0 ≤ be_dev t a -/ simp [c.le, dev_nonneg]
  simp only [be_F, be_inc, be_slope, ← inner.eq_1, lc_eq]
  grw [m (inner x a), lc_dev hm (be_ref x a), lc_dev hm (inner x a) (inner x b), dev_le t (inner x a) (inner x b)]
  iterate 2 grw [(ref_lip ..).1, (ref_lip ..).2]
  simp only [be_kap, be_k2, inner, if_true]
  linear_combination be_m t * (b - a - be_sh * (be_ref x b - be_ref x a)) * k

theorem R_le (l x o p a b) : be_R l t x o p b ≤ be_R l t x o p a + be_inc l (be_S l t x o a) |b - a| := by
  have k : 0 ≤ be_inc l (be_S l t x o a) |b - a| := by have := (slope_mem l t x o a).1; rw [be_inc]; /-> this : 0 ≤ be_S l t x o a  ⊢ 0 ≤ |b - a| * (be_S l t x o a + be_kap l * |b - a| / 2) -/ positivity
  cases l <;> simp only [be_R, be_S, if_true, Nat.succ_ne_zero, if_false] at k ⊢
  --> k : 0 ≤ be_inc 0 (be_slope t x (o + a)) |b - a|
  --> ⊢ max (p + be_F t x (o + b)) (-be_eps) ≤ max (p + be_F t x (o + a)) (-be_eps) + be_inc 0 (be_slope t x (o + a)) |b - a|
  · grw [F_le hm x (o + a), add_sub_add_left_eq_sub, ← max_add_add_right, add_assoc]; gcongr; /-> ⊢ -be_eps ≤ -be_eps + be_inc 0 (be_slope t x (o + a)) |b - a| -/ linarith
  --> k : 0 ≤ be_inc (n✝ + 1) (be_zcut + |be_clamp (be_pi (n✝ + 1) * be_eta3) 2.5 a|) |b - a|
  --> ⊢ be_huber (be_pi (n✝ + 1) * be_eta) be_zcut b + be_huber (be_pi (n✝ + 1) * be_eta3) 2.5 b ≤ be_huber (be_pi (n✝ + 1) * be_eta) be_zcut a + be_huber (be_pi (n✝ + 1) * be_eta3) 2.5 a + be_inc (n✝ + 1) (be_zcut + |be_clamp (be_pi (n✝ + 1) * be_eta3) 2.5 a|) |b - a|
  · grw [(huber_le (by positivity) (Pos.pos (x := be_zcut)) a b).2.1, (huber_le (c := 2.5) (by positivity) (by positivity) a b).2.2]
    --> ⊢ … + be_zcut * |b - a| + (… + … * |b - a| + |b - a| ^ 2 / (2 * (be_pi (n✝ + 1) * be_eta3))) ≤ be_huber (be_pi (n✝ + 1) * be_eta) be_zcut a + be_huber (be_pi (n✝ + 1) * be_eta3) 2.5 a + be_inc (n✝ + 1) (be_zcut + |be_clamp (be_pi (n✝ + 1) * be_eta3) 2.5 a|) |b - a|
    simp only [be_inc, be_kap, Nat.succ_ne_zero, if_false]; ring_nf; rfl

theorem Psi_le (x y e) : ∃ u v, |u| ≤ be_zcut ∧ |v| ≤ 2.5 ∧
    Psi be_sh (be_ref x y) (y + e) ≤ be_F t x y + be_m t * (y + e) + (u + v) * e - (be_eta * u ^ 2 + be_eta3 * v ^ 2) / 2 := by
  have s := sh_lt; have c : 0 < be_zcut := Pos.pos
  --> s : 0 < 1 - be_sh
  have a := lc_dev hm (inner x y) (inner x y + e * be_k1); have b := lc_lip (inner x y) (inner x y + e * be_k1)
  --> a : lc (inner x y + e * be_k1) ≤ lc (inner x y) + be_m t * (inner x y + e * be_k1 - inner x y) + |inner x y + e * be_k1 - inner x y| * (be_dev t (inner x y) + |inner x y + e * be_k1 - inner x y| / 2)
  --> b : lc (inner x y + e * be_k1) ≤ lc (inner x y) + |inner x y + e * be_k1 - inner x y|
  have d0 := dev_nonneg t (inner x y); have d1 : be_dev t (inner x y) ≤ _ := min_le_left ..
  --> d0 : 0 ≤ be_dev t (inner x y);  d1 : be_dev t (inner x y) ≤ 1.25
  simp only [be_F, ← inner.eq_1, lc_eq, Psi]
  --> ⊢ ∃ u v, |u| ≤ be_zcut ∧ |v| ≤ 2.5 ∧ be_sh * lc (be_ref x y) + (1 - be_sh) * lc ((y + e - be_sh * be_ref x y) / (1 - be_sh)) ≤ be_sh * lc (be_ref x y) + (1 - be_sh) * lc (inner x y) - be_m t * y + (be_eta * be_dev t (inner x y) ^ 2 + be_eta2 * max (be_dev t (inner x y) - be_zcut) 0 ^ 2) / 2 + be_m t * (y + e) + (u + v) * e - …
  generalize be_dev t _ = d at *
  --> d : ℝ;  a : lc (inner x y + e * be_k1) ≤ … + |inner x y + e * be_k1 - inner x y| * (d + …)
  --> d0 : 0 ≤ d;  d1 : d ≤ 1.25
  --> ⊢ ∃ u v, |u| ≤ be_zcut ∧ |v| ≤ 2.5 ∧ … ≤ … + (be_eta * d ^ 2 + be_eta2 * max (d - be_zcut) 0 ^ 2) / 2 + be_m t * (y + e) + (u + v) * e - …
  obtain ⟨k, k0, k1, k2, l⟩ : ∃ k, 0 ≤ k ∧ k ≤ |e| * be_k1 ∧ d + k ≤ 2.5 ∧ lc (inner x y + e * be_k1) ≤ lc (inner x y) + (be_m t * e + |e| * (d + k / 2)) * be_k1 := by
    rw [add_sub_cancel_left, abs_mul, abs_of_pos (a := be_k1) Pos.pos] at a b
    --> b : lc (inner x y + e * be_k1) ≤ lc (inner x y) + |e| * be_k1
    --> a : lc (inner x y + e * be_k1) ≤ lc (inner x y) + be_m t * (e * be_k1) + |e| * be_k1 * (d + |e| * be_k1 / 2)
    rcases le_total (|e| * be_k1) (2.5 - 2 * d) with h | h
    --> h : |e| * be_k1 ≤ 2.5 - 2 * d
    · exact ⟨_, by positivity, le_rfl, by linarith, by linarith⟩
    --> h : 2.5 - 2 * d ≤ |e| * be_k1
    · exact ⟨_, by linarith, h, by linarith, by linear_combination b + be_k1 * (neg_abs_le (be_m t * e) + abs_mul (be_m t) e) + be_k1 * |e| * hm⟩
  obtain ⟨z, z1, ze⟩ : ∃ z : ℝ, |z| = 1 ∧ z * e = |e| := by rcases abs_choice e with h | h; /-> h : |e| = e -/ exacts [⟨1, by simp [h]⟩, ⟨-1, by simp [h]⟩]
  have v : 0 ≤ max (d - be_zcut) 0 ∧ max (d - be_zcut) 0 ≤ d ∧ d - be_zcut ≤ max (d - be_zcut) 0 := by simp [-tsub_le_iff_right, c.le, d0]
  generalize max (d - _) 0 = m at v
  --> m : ℝ;  v : 0 ≤ m ∧ m ≤ d ∧ d - be_zcut ≤ m
  --> ⊢ ∃ u v, |u| ≤ be_zcut ∧ |v| ≤ 2.5 ∧ … ≤ … + (be_eta * d ^ 2 + be_eta2 * m ^ 2) / 2 + be_m t * (y + e) + (u + v) * e - …
  obtain ⟨m0, m1, m2⟩ := v
  --> m0 : 0 ≤ m;  m1 : m ≤ d;  m2 : d - be_zcut ≤ m
  refine ⟨(d - m) * z, (m + k) * z, ?_, ?_, ?_⟩
  --> ⊢ |(d - m) * z| ≤ be_zcut
  iterate 2 rw [abs_mul, z1, abs_of_nonneg] <;> linarith
  --> ⊢ … ≤ … + ((d - m) * z + (m + k) * z) * e - (be_eta * ((d - m) * z) ^ 2 + be_eta3 * ((m + k) * z) ^ 2) / 2
  have q : be_eta3 * (m + k) ^ 2 ≤ be_eta2 * m ^ 2 + k * |e| := by
    grw [← (div_le_iff₀ Pos.pos).2 k1, be_eta3]; field_simp; /-> ⊢ be_eta2 * be_k1 * (m + k) ^ 2 ≤ (1 + be_eta2 * be_k1) * (be_eta2 * be_k1 * m ^ 2 + k ^ 2) -/ linarith [sq_nonneg (be_eta2 * be_k1 * m - k)]
  grw [show (y + e - _) / _ = inner x y + e * be_k1 by rw [inner, be_k1]; ring, l, ← add_mul, mul_assoc _ z, ze, mul_pow, mul_pow, ← sq_abs z, z1,
    one_pow, mul_one, mul_one, q, show (d - m) ^ 2 ≤ d ^ 2 by gcongr; linarith, inner, be_k1]
  --> ⊢ be_sh * lc (be_ref x y) + (1 - be_sh) * (lc ((y - be_sh * be_ref x y) * (1 / (1 - be_sh))) + (be_m t * e + |e| * (d + k / 2)) * (1 / (1 - be_sh))) ≤ be_sh * lc (be_ref x y) + (1 - be_sh) * lc ((y - be_sh * be_ref x y) * (1 / (1 - be_sh))) - be_m t * y + … + be_m t * (y + e) + (d - m + (m + k)) * |e| - (be_eta * d ^ 2 + (be_eta2 * m ^ 2 + k * |e|)) / 2
  field_simp; /-> ⊢ be_sh * lc (be_ref x y) * 2 + ((1 - be_sh) * lc ((y - be_sh * be_ref x y) / (1 - be_sh)) * 2 + (be_m t * e * 2 + |e| * (d * 2 + k))) ≤ 2 * (be_sh * lc (be_ref x y) + (1 - be_sh) * lc ((y - be_sh * be_ref x y) / (1 - be_sh)) - y * be_m t) + (d ^ 2 * be_eta + be_eta2 * m ^ 2) + be_m t * 2 * (y + e) + |e| * 2 * (d - m + (m + k)) - (d ^ 2 * be_eta + (be_eta2 * m ^ 2 + |e| * k)) -/ linarith

theorem Psi_split {n} (hn : lin_ny = n + 1) (x y z) (e : ℕ → ℝ) : Psi be_sh (be_ref x y) z ≤
    be_F t x y + be_m t * z + ∑ l ∈ .range n, be_R (l + 1) 0 0 0 0 (e l) + be_k0 / 2 * (z - y - ∑ l ∈ .range n, e l) ^ 2 := by
  obtain ⟨u, v, hu, hv, h⟩ := Psi_le hm x y (z - y)
  --> u v : ℝ;  hu : |u| ≤ be_zcut;  hv : |v| ≤ 2.5
  --> h : Psi be_sh (be_ref x y) (y + (z - y)) ≤ be_F t x y + be_m t * (y + (z - y)) + (u + v) * (z - y) - (be_eta * u ^ 2 + be_eta3 * v ^ 2) / 2
  have s := ok.be_levels
  --> s : ∑ l ∈ Finset.range lin_ny, be_pi l ≤ 1
  have a (l) : (u + v) * e l - (be_eta * u ^ 2 + be_eta3 * v ^ 2) / 2 * be_pi (l + 1) ≤ be_R (l + 1) 0 0 0 0 (e l) := by
    grw [be_R, if_neg l.succ_ne_zero, ← huber_ge (by positivity) hu, ← huber_ge (by positivity) hv, ← sq_nonneg (u - _), ← sq_nonneg (v - _)]; /-> ⊢ … ≤ u * (e l - be_pi (l + 1) * be_eta * u / 2) + be_pi (l + 1) * be_eta / 2 * 0 + (v * (e l - be_pi (l + 1) * be_eta3 * v / 2) + be_pi (l + 1) * be_eta3 / 2 * 0) -/ linarith
  rw [hn, Finset.sum_range_succ'] at s; rw [add_sub_cancel] at h
  --> h : Psi be_sh (be_ref x y) z ≤ be_F t x y + be_m t * z + (u + v) * (z - y) - …
  --> s : ∑ k ∈ Finset.range n, be_pi (k + 1) + be_pi 0 ≤ 1
  have b (d) : (u + v) * d - (be_eta * u ^ 2 + be_eta3 * v ^ 2) / 2 * be_pi 0 ≤ be_k0 / 2 * d ^ 2 := by
    rw [be_k0]; field_simp; /-> ⊢ be_eta * be_eta3 * be_pi 0 * ((u + v) * d * 2 - (u ^ 2 * be_eta + v ^ 2 * be_eta3) * be_pi 0) ≤ d ^ 2 * (be_eta3 + be_eta) -/ linear_combination be_eta3 * sq_nonneg (be_pi 0 * be_eta * u - d) + be_eta * sq_nonneg (be_pi 0 * be_eta3 * v - d)
  grw [h, ← Finset.sum_le_sum fun l _ => a l, ← b, Finset.sum_sub_distrib, ← Finset.mul_sum, ← Finset.mul_sum]
  --> ⊢ be_F t x y + be_m t * z + (u + v) * (z - y) - (be_eta * u ^ 2 + be_eta3 * v ^ 2) / 2 ≤ be_F t x y + be_m t * z + ((u + v) * ∑ i ∈ Finset.range n, e i - (be_eta * u ^ 2 + be_eta3 * v ^ 2) / 2 * ∑ i ∈ Finset.range n, be_pi (i + 1)) + ((u + v) * (z - y - ∑ l ∈ Finset.range n, e l) - (be_eta * u ^ 2 + be_eta3 * v ^ 2) / 2 * be_pi 0)
  linear_combination (be_eta * u ^ 2 + be_eta3 * v ^ 2) / 2 * s

end
end Lin.Bell
end

section -- Mart.Tame
/-! The credits of the words S^a D^m S^b are paid for by the debits of their neighbours. -/

namespace Lin.Bell
open Finset Base Master Numerics
open List (replicate)
noncomputable section

/-- Only level 0 uses the trie. -/
def node (l : ℕ) : Word → ℕ
  | [] => be_N * l
  | c :: w => be_ch (node l w) c.toNat

def ess : Word → ℕ
  | [] => 0
  | c :: w => (ess w + 1) * (1 - c.toNat)

def dees : Word → ℕ
  | [] => 0
  | c :: w => dees w + c.toNat

def gaps : Word → ℕ
  | [] => 0
  | c :: w => gaps w + c.toNat * min (dees w) 1 * ess w

def credit (w : Word) : ℕ := be_credit w.length (ess w) (dees w) (gaps w)

def debit (l : ℕ) (w : Word) : ℕ := be_debit (node l w) w.length (ess w) (dees w) (gaps w)

def net (w : Word) : ℝ := (if node 0 w < be_N then credit w else 0) - debit 0 w

theorem cast_sub_ge (a b : ℕ) : (a - b : ℝ) ≤ (a - b : ℕ) := by rw [sub_le_iff_le_add]; norm_cast; omega

def shape (n a m : ℕ) : Word := replicate a false ++ (replicate m true ++ replicate (n - (a + m)) false)

theorem shape_eq {w} (h : gaps w = 0) : shape w.length (ess w) (dees w) = w ∧ (dees w = 0 → ess w = w.length) := by
  induction w with
  --> h : gaps [] = 0  ⊢ shape [].length (ess []) (dees []) = [] ∧ (dees [] = 0 → ess [] = [].length)
  | nil => decide
  | cons c w ih =>
    --> c : Bool;  w : List Bool
    --> ih : gaps w = 0 → shape w.length (ess w) (dees w) = w ∧ (dees w = 0 → ess w = w.length)
    --> h : gaps (c :: w) = 0
    --> ⊢ shape (c :: w).length (ess (c :: w)) (dees (c :: w)) = c :: w ∧ (dees (c :: w) = 0 → ess (c :: w) = (c :: w).length)
    cases c <;> simp [gaps] at h <;> simp only [ess, dees, shape] at ih ⊢
    --> ih : gaps w = 0 → replicate (ess w) false ++ (replicate (dees w) true ++ replicate (w.length - (ess w + dees w)) false) = w ∧ (dees w = 0 → ess w = w.length)
    --> h : gaps w = 0
    --> ⊢ replicate ((ess w + 1) * (1 - false.toNat)) false ++ (replicate (dees w + false.toNat) true ++ replicate ((false :: w).length - ((ess w + 1) * (1 - false.toNat) + (dees w + false.toNat))) false) = false :: w ∧ (dees w + false.toNat = 0 → (ess w + 1) * (1 - false.toNat) = (false :: w).length)
    · simpa [List.replicate_succ, add_right_comm _ 1] using ih h
    --> ih : gaps w = 0 → replicate (ess w) false ++ (replicate (dees w) true ++ replicate (w.length - (ess w + dees w)) false) = w ∧ (dees w = 0 → ess w = w.length)
    --> h : gaps w = 0 ∧ (dees w = 0 ∨ ess w = 0)
    --> ⊢ replicate ((ess w + 1) * (1 - true.toNat)) false ++ (replicate (dees w + true.toNat) true ++ replicate ((true :: w).length - ((ess w + 1) * (1 - true.toNat) + (dees w + true.toNat))) false) = true :: w ∧ (dees w + true.toNat = 0 → (ess w + 1) * (1 - true.toNat) = (true :: w).length)
    · obtain ⟨a, b⟩ := ih h.1
      --> a : replicate (ess w) false ++ (replicate (dees w) true ++ replicate (w.length - (ess w + dees w)) false) = w
      --> b : dees w = 0 → ess w = w.length
      rcases h.2 with h | h <;> simpa [List.replicate_succ, h, b] using a

theorem runs_eq (k w) : (∀ c : Bool, node 0 (replicate k c ++ w) = be_rep k c.toNat (node 0 w) ∧ dees (replicate k c ++ w) = dees w + k * c.toNat) ∧
    ess (replicate k false ++ w) = ess w + k ∧ gaps (replicate k false ++ w) = gaps w ∧
    ess (replicate (k + 1) true ++ w) = 0 ∧ gaps (replicate (k + 1) true ++ w) = gaps w + min (dees w) 1 * ess w := by
  induction k <;> unfold be_rep <;> simp_all [List.replicate_succ, node, ess, dees, gaps, add_assoc]; /-> ⊢ gaps (replicate n✝ true ++ w) + min (dees w + n✝) 1 * ess (replicate n✝ true ++ w) = gaps w + min (dees w) 1 * ess w -/ grind

theorem defect [ok : Mart.Runs.Ok] {n a m i} (h : be_coin n a m ≠ 0) (g : a < i ∧ i < a + m) : letI w := (shape n a m).insertIdx i false
    w.length = n + 1 ∧ ess w = a ∧ dees w = m ∧ gaps w = 1 ∧ node 0 w < be_N ∧ a + (w.drop a).idxOf false = i := by
  obtain ⟨i, rfl⟩ := Nat.exists_eq_add_of_lt g.1
  --> g : a < a + i + 1 ∧ a + i + 1 < a + m
  --> ⊢ (List.insertIdx (shape n a m) (a + i + 1) false).length = n + 1 ∧ ess (List.insertIdx (shape n a m) (a + i + 1) false) = a ∧ dees (List.insertIdx (shape n a m) (a + i + 1) false) = m ∧ gaps (List.insertIdx (shape n a m) (a + i + 1) false) = 1 ∧ node 0 (List.insertIdx (shape n a m) (a + i + 1) false) < be_N ∧ a + List.idxOf false (List.drop a (List.insertIdx (shape n a m) (a + i + 1) false)) = a + i + 1
  obtain ⟨j, rfl⟩ : ∃ j, m = i + 1 + (j + 1) := ⟨m - i - 2, by omega⟩
  have l := (ite_ne_right_iff.1 h).1
  --> l : 34 ≤ n ∧ n < be_T ∧ a + (i + 1 + (j + 1)) ≤ n  ⊢ (long)
  have d := (ok.be_defects n l.2.1 a (by omega) _ (by omega)).resolve_left h (i + 1) (by omega)
  --> d : i + 1 = 0 ∨ be_rep a 0 (be_rep (i + 1) 1 (be_ch (be_rep (i + 1 + (j + 1) - (i + 1)) 1 (be_rep (n - (a + (i + 1 + (j + 1)))) 0 0)) 0)) < be_N
  --> ⊢ (long)
  have e (u v : Word) : (u ++ v).insertIdx u.length false = u ++ false :: v := by clear * -; induction u <;> simp [*]
  replace e := e (replicate a false ++ replicate (i + 1) true)
  --> e : ∀ (v : Word), List.insertIdx (replicate a false ++ replicate (i + 1) true ++ v) (replicate a false ++ replicate (i + 1) true).length false = replicate a false ++ replicate (i + 1) true ++ false :: v
  --> ⊢ (long)
  have r (k) := runs_eq k []
  --> r : ∀ (k : ℕ), (∀ (c : Bool), node 0 (replicate k c ++ []) = be_rep k c.toNat (node 0 []) ∧ dees (replicate k c ++ []) = dees [] + k * c.toNat) ∧ ess (replicate k false ++ []) = ess [] + k ∧ gaps (replicate k false ++ []) = gaps [] ∧ ess (replicate (k + 1) true ++ []) = 0 ∧ gaps (replicate (k + 1) true ++ []) = gaps [] + min (dees []) 1 * ess []
  --> ⊢ (long)
  simp [node, dees, gaps, ← add_assoc a i] at e d r
  --> e : ∀ (v : Word), (replicate a false ++ (replicate (i + 1) true ++ v)).insertIdx (a + i + 1) false = replicate a false ++ (replicate (i + 1) true ++ false :: v)
  --> d : be_rep a 0 (be_rep (i + 1) 1 (be_ch (be_rep (j + 1) 1 (be_rep (n - (a + (i + 1 + (j + 1)))) 0 0)) 0)) < be_N
  --> r : ∀ (k : ℕ), ((node 0 (replicate k false) = be_rep k 0 0 ∧ dees (replicate k false) = 0) ∧ node 0 (replicate k true) = be_rep k 1 0 ∧ dees (replicate k true) = k) ∧ ess (replicate k false) = ess [] + k ∧ gaps (replicate k false) = 0 ∧ ess (replicate (k + 1) true) = 0 ∧ gaps (replicate (k + 1) true) = 0
  --> ⊢ (long)
  rw [shape, List.replicate_add (i + 1), List.append_assoc, e]
  simp [runs_eq, r, node, ess, dees, gaps, d, List.idxOf_append]; /-> ⊢ a + (i + 1 + (j + 1 + (n - (a + (i + 1 + (j + 1)))) + 1)) = n + 1 ∧ j + 1 + (i + 1) = i + 1 + (j + 1) ∧ a + (i + 1) = a + i + 1 -/ omega

structure Foe [Master.Num.Ok] where
  (p δ δ' : Word → ℝ) (D : ℝ) (adv : my.y.Adversary p δ D) (nonneg : ∀ w, 0 ≤ δ' w) (out : p = 0 ∨ Output p δ' D)

variable [Mart.Runs.Ok] (A : Foe)

theorem Foe.pos (w) : 0 ≤ A.p w := (A.adv.fits w).1

theorem credit_le (out : Output A.p A.δ' A.D) (n) : ∑ w ∈ words n, A.p w * credit w ≤ ∑ w ∈ words (n + 1), A.p w * debit 0 w
    + ∑ a ∈ range be_T, ∑ m ∈ range be_T, if be_coin n a m = 0 then 0 else be_coin n a m * be_tail n a m := by
  have fib {k} {F : Word → ℕ} (h : ∀ w ∈ words k, be_coin n (ess w) (dees w) = 0 → F w = 0) :
      ∑ w ∈ words k, A.p w * F w = ∑ a ∈ range be_T, ∑ m ∈ range be_T, ∑ w ∈ words k with ess w = a ∧ dees w = m, A.p w * F w := by
    simp only [sum_filter, sum_comm (t := words k)]
    --> ⊢ ∑ w ∈ words k, A.p w * ↑(F w) = ∑ y ∈ words k, ∑ x ∈ range be_T, ∑ x_1 ∈ range be_T, if ess y = x ∧ dees y = x_1 then A.p y * ↑(F y) else 0
    refine sum_congr rfl fun w hw => ?_
    --> w : Word;  hw : w ∈ words k
    --> ⊢ A.p w * ↑(F w) = ∑ x ∈ range be_T, ∑ x_1 ∈ range be_T, if ess w = x ∧ dees w = x_1 then A.p w * ↑(F w) else 0
    by_cases c : be_coin n (ess w) (dees w) = 0; /-> c : be_coin n (ess w) (dees w) = 0 -/ simp [h w hw c]
    --> c : ¬be_coin n (ess w) (dees w) = 0
    have := (ite_ne_right_iff.1 c).1
    --> this : 34 ≤ n ∧ n < be_T ∧ ess w + dees w ≤ n
    simp [ite_and, show ess w < be_T ∧ dees w < be_T by omega]
  rw [fib (by simp +contextual [credit, be_credit]), fib (by simp +contextual [debit, be_debit])]
  --> ⊢ ∑ a ∈ range be_T, ∑ m ∈ range be_T, ∑ w ∈ words n with ess w = a ∧ dees w = m, A.p w * ↑(credit w) ≤ ∑ a ∈ range be_T, ∑ m ∈ range be_T, ∑ w ∈ words (n + 1) with ess w = a ∧ dees w = m, A.p w * ↑(debit 0 w) + …
  simp only [← sum_add_distrib]
  --> ⊢ … ≤ ∑ x ∈ range be_T, ∑ x_1 ∈ range be_T, (∑ w ∈ words (n + 1) with ess w = x ∧ dees w = x_1, A.p w * ↑(debit 0 w) + if be_coin n x x_1 = 0 then 0 else ↑(be_coin n x x_1) * be_tail n x x_1)
  refine sum_le_sum fun a _ => sum_le_sum fun m _ => ?_
  --> a : ℕ;  x✝¹ : a ∈ range be_T;  m : ℕ;  x✝ : m ∈ range be_T
  --> ⊢ … ≤ ∑ w ∈ words (n + 1) with ess w = a ∧ dees w = m, A.p w * ↑(debit 0 w) + if be_coin n a m = 0 then 0 else ↑(be_coin n a m) * be_tail n a m
  have p (w) (k : ℕ) := mul_nonneg (A.pos w) k.cast_nonneg
  --> p : ∀ (w : Word) (k : ℕ), 0 ≤ A.p w * ↑k
  split_ifs with h
  --> h : be_coin n a m = 0
  --> ⊢ ∑ w ∈ words n with ess w = a ∧ dees w = m, A.p w * ↑(credit w) ≤ ∑ w ∈ words (n + 1) with ess w = a ∧ dees w = m, A.p w * ↑(debit 0 w) + 0
  · exact (sum_eq_zero (by simp +contextual [credit, be_credit, h])).trans_le (by simp [sum_nonneg, p])
  --> h : ¬be_coin n a m = 0  ⊢ … ≤ … + ↑(be_coin n a m) * be_tail n a m
  have l := (ite_ne_right_iff.1 h).1
  --> l : 34 ≤ n ∧ n < be_T ∧ a + m ≤ n
  have e : (shape n a m).length = n := by simp [shape]; /-> ⊢ a + (m + (n - (a + m))) = n -/ omega
  have t := out.tame (w := shape n a m) (c := be_gap a m) (T := fun i => be_tail.T n a m (n + 1 - i)) (be_tame n a m 1) (by omega) (by simp [be_gap]) (by
    --> ⊢ Parses (List.length (shape n a m)) (be_gap a m) fun i => be_tail.T n a m (n + 1 - i)
    rw [e]; refine ⟨fun i hi r => ?_, fun r => by constructor <;> rw [be_tail.T] <;> simp⟩
    --> i : ℕ;  hi : i < n;  r : ℕ
    --> ⊢ 0.5775 * be_tail.T n a m (n + 1 - (i + 1)) (r - (be_gap a m i + be_gap a m (i + 1))) + 4125e-5 * be_tail.T n a m (n + 1 - (i + 2)) r ≤ be_tail.T n a m (n + 1 - i) r
    rw [be_tail.T.eq_def n a m (n + 1 - i)]; simp only []
    --> ⊢ … ≤ if n + 1 - i = 0 then ↑r / 0.66 else if n + 1 - i = 1 then ↑r else 0.5775 * be_tail.T n a m (n + 1 - i - 1) (r - (be_gap a m (n + 1 - (n + 1 - i)) + be_gap a m (n + 1 - (n + 1 - i) + 1))) + 4125e-5 * be_tail.T n a m (n + 1 - i - 2) r
    rw [if_neg (by omega), if_neg (by omega), Nat.sub_sub_self (by omega), Nat.sub_sub, Nat.sub_sub])
  --> t : ↑(be_tame n a m 1) * A.p (shape n a m) ≤ 14 * ∑ i ∈ range (List.length (shape n a m) + 1), ↑(be_gap a m i) * A.p (List.insertIdx (shape n a m) i false) + ms_Kx * (be_tail.T n a m (n + 1 - 0) (be_tame n a m 1) + be_tail.T n a m (n + 1 - 1) (be_tame n a m 1) / 16)
  grw [← sum_le_sum_of_subset_of_nonneg (s := image ((shape n a m).insertIdx · false) {i ∈ range (n + 1) | a < i ∧ i < a + m}) (t := filter _ (words (n + 1)))
      (image_subset_iff.2 fun i hi => by simp [defect h (mem_filter.1 hi).2]) fun _ _ _ => p ..,
    sum_image (Set.LeftInvOn.injOn (f₁' := fun w => a + (w.drop a).idxOf false) fun i hi => (defect h (mem_filter.1 hi).2).2.2.2.2.2),
    sum_congr (ι := ℕ) rfl (g := fun i => A.p ((shape n a m).insertIdx i false) * (be_coin n a m * 14)) fun i hi => by simp [debit, be_debit, defect h (mem_filter.1 hi).2],
    sum_le_sum (s := filter _ (words n)) (g := fun w => if shape n a m = w then A.p w * (be_coin n a m * be_tame n a m 1 : ℕ) else 0),
    sum_ite_eq, ite_le_sup, max_eq_left (p ..)]
  --> ⊢ A.p (shape n a m) * ↑(be_coin n a m * be_tame n a m 1) ≤ ∑ i ∈ range (n + 1) with a < i ∧ i < a + m, A.p (List.insertIdx (shape n a m) i false) * (↑(be_coin n a m) * 14) + ↑(be_coin n a m) * be_tail n a m
  · simp [e, be_gap, ← sum_filter, ← sum_mul, be_tail] at t ⊢
    --> t : … ≤ 14 * ∑ a_1 ∈ range (n + 1) with a < a_1 ∧ a_1 < a + m, A.p (List.insertIdx (shape n a m) a_1 false) + ms_Kx * (be_tail.T n a m (n + 1) (be_tame n a m 1) + be_tail.T n a m n (be_tame n a m 1) / 16)
    --> ⊢ A.p (shape n a m) * (↑(be_coin n a m) * ↑(be_tame n a m 1)) ≤ (∑ i ∈ range (n + 1) with a < i ∧ i < a + m, …) * (↑(be_coin n a m) * 14) + ↑(be_coin n a m) * (ms_Kx * (be_tail.T n a m (n + 1) (be_tame n a m 1) + be_tail.T n a m n (be_tame n a m 1) / 16))
    linear_combination (be_coin n a m : ℝ) * t
  --> ⊢ ∀ i ∈ {w ∈ words n | ess w = a ∧ dees w = m}, A.p i * ↑(credit i) ≤ if shape n a m = i then A.p i * ↑(be_coin n a m * be_tame n a m 1) else 0
  · simp only [mem_filter, mem_words]; rintro w ⟨rfl, rfl, rfl⟩
    --> w : Word
    --> fib : ∀ {k : ℕ} {F : Word → ℕ}, (∀ w_1 ∈ words k, be_coin (List.length w) (ess w_1) (dees w_1) = 0 → F w_1 = 0) → …
    --> x✝¹ : ess w ∈ range be_T;  x✝ : dees w ∈ range be_T
    --> h : ¬be_coin (List.length w) (ess w) (dees w) = 0
    --> l : 34 ≤ List.length w ∧ List.length w < be_T ∧ ess w + dees w ≤ List.length w
    --> e : List.length (shape (List.length w) (ess w) (dees w)) = List.length w
    --> ⊢ A.p w * ↑(credit w) ≤ if shape (List.length w) (ess w) (dees w) = w then A.p w * ↑(be_coin (List.length w) (ess w) (dees w) * be_tame (List.length w) (ess w) (dees w) 1) else 0
    rw [credit, be_credit]; split
    --> h✝ : gaps w = 0 ∧ be_coin (List.length w) (ess w) (dees w) ≠ 0
    --> ⊢ … ≤ if shape (List.length w) (ess w) (dees w) = w then A.p w * ↑(be_coin (List.length w) (ess w) (dees w) * be_tame (List.length w) (ess w) (dees w) 1) else 0
    exacts [by simp [shape_eq ‹_ = _ ∧ _›.1], by have := A.pos w; simp; /-> h✝ : ¬(gaps w = 0 ∧ be_coin (List.length w) (ess w) (dees w) ≠ 0);  this : 0 ≤ A.p w  ⊢ 0 ≤ if … then A.p w * (↑(be_coin (List.length w) (ess w) (dees w)) * ↑(be_tame (List.length w) (ess w) (dees w) 1)) else 0 -/ positivity]

theorem net_le (out : Output A.p A.δ' A.D) {k} (h : be_T < k) : ∑ w ∈ wordsLt k, A.p w * net w ≤ be_tails := by
  have a := sum_le_sum fun n (_ : n ∈ range be_T) => credit_le A out n
  --> a : ∑ i ∈ range be_T, ∑ w ∈ words i, A.p w * ↑(credit w) ≤ ∑ i ∈ range be_T, (∑ w ∈ words (i + 1), A.p w * ↑(debit 0 w) + ∑ a ∈ range be_T, ∑ m ∈ range be_T, if be_coin i a m = 0 then 0 else ↑(be_coin i a m) * be_tail i a m)
  have p (n) : 0 ≤ ∑ w ∈ words n, A.p w * debit 0 w := sum_nonneg fun w _ => mul_nonneg (A.pos w) (by simp)
  have b := sum_le_sum_of_subset_of_nonneg (range_mono h) fun n _ _ => p n
  --> b : ∑ i ∈ range be_T.succ, ∑ w ∈ words i, A.p w * ↑(debit 0 w) ≤ ∑ i ∈ range k, ∑ w ∈ words i, A.p w * ↑(debit 0 w)
  rw [sum_add_distrib, ← be_tails, sum_subset (range_mono h.le) fun n _ h => sum_eq_zero (by rw [mem_range] at h; simp +contextual [credit, be_credit, be_coin, h])] at a
  --> a : ∑ x ∈ range k, ∑ x ∈ words x, A.p x * ↑(credit x) ≤ ∑ x ∈ range be_T, ∑ w ∈ words (x + 1), A.p w * ↑(debit 0 w) + be_tails
  grw [sum_range_succ', ← p 0] at b
  --> b : ∑ k ∈ range be_T, ∑ w ∈ words (k + 1), A.p w * ↑(debit 0 w) + 0 ≤ …
  grw [sum_le_sum (g := fun w => A.p w * credit w - A.p w * debit 0 w), sum_sub_distrib, sum_wordsLt, sum_wordsLt]
  --> ⊢ ∑ m ∈ range k, ∑ w ∈ words m, A.p w * ↑(credit w) - ∑ m ∈ range k, ∑ w ∈ words m, A.p w * ↑(debit 0 w) ≤ be_tails
  · linarith
  --> ⊢ ∀ i ∈ wordsLt k, A.p i * net i ≤ A.p i * ↑(credit i) - A.p i * ↑(debit 0 i)
  · intro w _; have := A.pos w; grw [net, ite_le_sup]; /-> w : Word;  a✝ : w ∈ wordsLt k;  this : 0 ≤ A.p w  ⊢ A.p w * (↑(max (credit w) 0) - ↑(debit 0 w)) ≤ A.p w * ↑(credit w) - A.p w * ↑(debit 0 w) -/ simp [mul_sub]

end
end Lin.Bell
end

section -- Mart.Residual
/-! The potential, the Bellman inequality, and a-priori bounds on the cost of its violations. -/

namespace Lin.Bell
open Finset Real Base Master Numerics
open Search (sub sub_eq)
noncomputable section
set_option maxHeartbeats 300000

variable (l : ℕ)

/-- The number of suffixes of `w` that determine all table lookups. -/
def age : Word → ℕ
  | [] => 0
  | c :: w => if be_I ≤ win (c :: w) ∧ be_N ≤ node l (c :: w) ∧ be_N ≤ node l (c :: w ++ [false]) ∧ be_N ≤ node l (c :: w ++ [true]) ∧
      ms_M * (1 - l) ≤ w.length + 1 then age w + 1 else 0

def debt : Word → ℕ
  | [] => 4611686018427387904
  | _ :: w => debt w + debit l w - if node l w < be_N then be_dp (node l w) + credit w else 0

def th0 (w : Word) : ℝ := be_th0 (win w) (node l (w ++ [false])) (node l (w ++ [true]))

def res (w : Word) : ℝ → ℝ :=
  be_R l (trk w) (ctx (ms_M * (1 - l)) w) (th0 l w) (be_lin (win w) (node l w) (node l (w ++ [false])) (node l (w ++ [true])) (debt l w))

def slo (w : Word) : ℝ → ℝ := be_S l (trk w) (ctx (ms_M * (1 - l)) w) (th0 l w)

def zeta (w : Word) : ℝ := slo l w (mart (hat l) w)

def rise (c : Bool) (w : Word) : ℝ := if age l w = 0 then be_dp (node l w) / 65536 else
  res l w (mart (hat l) (c :: w)) - if age l w ≤ 1 then 0 else res l w (mart (hat l) w)

def total (w : Word) : ℝ := mart dense w + be_G (node 0 w)

def potential : Word → ℝ := diff total

def thRef (w : Word) : ℝ := be_ref (ctx ms_M w) (th0 0 w + mart (hat 0) w)

def resid (w : Word) : ℝ := sufSum model w + dlin 0 total w + Psi be_sh (thRef w) (dtheta total w) - be_c

def payment : Word → ℝ := diff resid

theorem bellman (w : Word) (_ : 0 ≤ w.length) :
    potential [] + sufSum (dlin model potential) w + Psi be_sh (thRef w) (sufSum (dtheta potential) w) ≤ be_c + sufSum payment w := by
  rw [show dlin model potential = fun w => model w + dlin 0 potential w by ext; simp [dlin, add_comm], sufSum_add, potential, sufSum_dlin,
    sufSum_dtheta, payment, sufSum_diff, resid, diff]
  --> ⊢ total [] + (sufSum model w + (dlin 0 total w - total [])) + Psi be_sh (thRef w) (dtheta total w) ≤ be_c + (sufSum model w + dlin 0 total w + Psi be_sh (thRef w) (dtheta total w) - be_c)
  linarith

variable {l}

theorem ctx_cons (M) (c : Bool) (w : Word) : ctx M (c :: w) = ctx M w + if w.length < M then 2 ^ w.length * c.toNat else 0 := by
  have a := enc_lt (c :: w).reverse
  --> a : enc (c :: w).reverse < 2 ^ (c :: w).reverse.length
  simp only [ctx, List.reverse_cons, enc_append, List.length_reverse, List.length_append, enc, mul_zero, add_zero] at a ⊢
  --> a : enc (List.reverse w) + 2 ^ List.length w * c.toNat < 2 ^ (List.length w + [c].length)
  --> ⊢ (enc (List.reverse w) + 2 ^ List.length w * c.toNat) % 2 ^ M = enc (List.reverse w) % 2 ^ M + …
  split
  --> h✝ : List.length w < M  ⊢ … = enc (List.reverse w) % 2 ^ M + 2 ^ List.length w * c.toNat
  · replace a := a.trans_le (Nat.pow_le_pow_right two_pos ‹_›)
    --> a : enc (List.reverse w) + 2 ^ List.length w * c.toNat < 2 ^ M
    rw [Nat.mod_eq_of_lt a, Nat.mod_eq_of_lt (by omega)]
  --> h✝ : ¬List.length w < M
  --> ⊢ (enc (List.reverse w) + 2 ^ List.length w * c.toNat) % 2 ^ M = enc (List.reverse w) % 2 ^ M + 0
  · rw [← Nat.add_sub_cancel' (show M ≤ w.length by omega), pow_add, mul_assoc, Nat.add_mul_mod_self_left]; /-> ⊢ enc (List.reverse w) % 2 ^ M = enc (List.reverse w) % 2 ^ M + 0 -/ rfl

theorem node_long (l w) : min w.length be_N ≤ node l w := by induction w <;> grind [node, be_ch]

theorem node_cons {w} (h : be_N ≤ node l w) (c) : node l (c :: w) = node l w := if_neg h.not_gt

theorem old {w} (h : age l w ≠ 0) (c) : age l (c :: w) = age l w + 1 ∧ trk (c :: w) = trk w ∧ res l (c :: w) = res l w ∧ slo l (c :: w) = slo l w ∧
    val (be_hat (trk w) + l) w = hat l w ∧ be_dp (node l w) = 0 ∧ ¬win w < be_I := by
  have : ¬win w < be_I ∧ be_N ≤ node l w ∧ be_N ≤ node l (w ++ [false]) ∧ be_N ≤ node l (w ++ [true]) ∧ ¬w.length < ms_M * (1 - l) := by
    cases w <;> simp_all [age]
  simp [age, trk, win, node_cons, ctx_cons, res, slo, th0, hat, debt, debit, be_debit, be_dp, this, this.2.1.not_gt]; /-> ⊢ be_I ≤ win w ∧ ms_M * (1 - l) ≤ List.length w + 1 -/ omega

theorem rises (w) : along (rise l) w = along (fun _ w => be_dp (node l w) / 65536) w + if age l w ≤ 1 then 0 else res l w (mart (hat l) w) := by
  induction w with
  --> ⊢ along (rise l) [] = along … [] + if age l [] ≤ 1 then 0 else res l [] (mart (hat l) [])
  | nil => simp [along, age]
  | cons c w ih =>
    --> c : Bool;  w : List Bool
    --> ih : along (rise l) w = along (fun x w => ↑(be_dp (node l w)) / 65536) w + if age l w ≤ 1 then 0 else res l w (mart (hat l) w)
    --> ⊢ along (rise l) (c :: w) = along … (c :: w) + if age l (c :: w) ≤ 1 then 0 else res l (c :: w) (mart (hat l) (c :: w))
    rw [along, along, ih, rise]
    --> ⊢ ((along … w + if age l w ≤ 1 then 0 else res l w (mart (hat l) w)) + if age l w = 0 then ↑(be_dp (node l w)) / 65536 else res l w (mart (hat l) (c :: w)) - if age l w ≤ 1 then 0 else res l w (mart (hat l) w)) = along (fun x w => ↑(be_dp (node l w)) / 65536) w + ↑(be_dp (node l w)) / 65536 + …
    by_cases h : age l w = 0
    --> h : age l w = 0
    · simp [h, show age l (c :: w) ≤ 1 by rw [age]; /-> ⊢ (if be_I ≤ win (c :: w) ∧ be_N ≤ node l (c :: w) ∧ be_N ≤ node l (c :: w ++ [false]) ∧ be_N ≤ node l (c :: w ++ [true]) ∧ ms_M * (1 - l) ≤ w.length + 1 then age l w + 1 else 0) ≤ 1 -/ split <;> omega]
    --> h : ¬age l w = 0
    · simp [h, old h c]

theorem debt_ge (w) : (4611686018427387904 - debt 0 w : ℝ) ≤ 65536 * along (fun _ w => be_dp (node 0 w) / 65536) w + along (fun _ => net) w := by
  induction w with
  --> ⊢ 4611686018427387904 - ↑(debt 0 []) ≤ 65536 * along … [] + along (fun x => net) []
  | nil => simp [debt, along]
  --> c : Bool;  w : List Bool
  --> ih : 4611686018427387904 - ↑(debt 0 w) ≤ 65536 * along (fun x w => ↑(be_dp (node 0 w)) / 65536) w + along (fun x => net) w
  --> ⊢ 4611686018427387904 - ↑(debt 0 (c :: w)) ≤ 65536 * along … (c :: w) + along (fun x => net) (c :: w)
  | cons c w ih => grw [debt, ← cast_sub_ge, along, along, net, be_dp]; /-> ⊢ 4611686018427387904 - (↑(debt 0 w + debit 0 w) - ↑(if node 0 w < be_N then (if node 0 w < be_N then 256 * be_paid (node 0 w) else 0) + credit w else 0)) ≤ 65536 * (along … w + ↑(if node 0 w < be_N then 256 * be_paid (node 0 w) else 0) / 65536) + (along (fun x => net) w + (↑(if node 0 w < be_N then credit w else 0) - ↑(debit 0 w))) -/ split <;> push_cast <;> linarith

variable [ok : Mart.Y.Ok]

theorem potential_tame : Tame potential := by
  obtain ⟨e, h⟩ := dense_small
  --> e : ℝ;  h : Small (sideW 1) dense e
  have p (w) := mul_nonneg (Wt_pos (W := sideW 1) w).le (sq_nonneg (diff (fun w => be_G (node 0 w)) w))
  --> p : ∀ (w : Word), 0 ≤ Wt (sideW 1) w * diff (fun w => be_G (node 0 w)) w ^ 2
  have k : Bdd (sideW 1) (diff (mart dense) · ^ 2) _ := (h.2.add h.2).of_step (diff (mart dense) · ^ 2) (fun _ => sq_nonneg _) fun w => by
    --> w : Word
    --> ⊢ diff (mart dense) w ^ 2 + sideW 1 false * diff (mart dense) (false :: w) ^ 2 + sideW 1 true * diff (mart dense) (true :: w) ^ 2 ≤ diff (mart dense) w ^ 2 + (dense w ^ 2 + dense w ^ 2)
    have this (c) : sideW 1 c * diff (mart dense) (c :: w) ^ 2 ≤ dense w ^ 2 := by grw [Weights.hi (W := sideW 1), ← sq_le_sq.2 (sg_le c (dense w))]; /-> ⊢ 1 * diff (mart dense) (c :: w) ^ 2 ≤ (be_sg c.toNat * dense w) ^ 2 -/ simp [diff]
    grw [this, this, add_assoc]
  --> k : Bdd (sideW 1) (fun x => diff (mart dense) x ^ 2) (diff (mart dense) [] ^ 2 + (e ^ 2 + e ^ 2))
  refine ((k.small.add (Bdd.small fun N => sum_le_hasSum _ (fun w _ => p w) (hasSum_sum_of_ne_finset_zero (L := .unconditional _) (s := wordsLt (be_N + 1)) ?_))).mono
    (fun w => by cases w <;> simp only [potential, diff, total] <;> ring_nf <;> rfl) le_rfl).tame
  --> N : ℕ
  --> ⊢ ∀ b ∉ wordsLt (be_N + 1), Wt (sideW 1) b * (fun w => diff (fun w => be_G (node 0 w)) w ^ 2) b = 0
  rintro (_ | ⟨c, w⟩) l <;> simp at l
  --> c : Bool;  w : List Bool;  l : be_N ≤ w.length
  --> ⊢ Wt (sideW 1) (c :: w) * (fun w => diff (fun w => be_G (node 0 w)) w ^ 2) (c :: w) = 0
  simp [diff, node_cons (l := 0) (w := w) (by have := node_long 0 w; /-> this : min w.length be_N ≤ node 0 w  ⊢ be_N ≤ node 0 w -/ omega)]

theorem resid_le (w : Word) (long : be_I + be_N + ms_M + 2 ≤ w.length) : resid w ≤ ∑ l ∈ range lin_ny, along (rise l) w + along (fun _ => net) w / 65536
    + (sufSum model w - be_h0 - mart steps w) + mart rho w + be_k0 * mart err w ^ 2 := by
  have a (l) : ¬age l w ≤ 1 := by
    obtain _ | ⟨c, w⟩ := w <;> simp at long
    --> c : Bool;  w : List Bool;  long : be_I + be_N + ms_M < w.length  ⊢ ¬age l (c :: w) ≤ 1
    suffices age l w ≠ 0 by simpa [old this c]
    have := node_long l w; have := node_long l (w ++ [false]); have := node_long l (w ++ [true]); have := Nat.mul_le_mul_left ms_M (Nat.sub_le 1 l)
    --> this✝² : min w.length be_N ≤ node l w
    --> this✝¹ : min (w ++ [false]).length be_N ≤ node l (w ++ [false])
    --> this✝ : min (w ++ [true]).length be_N ≤ node l (w ++ [true]);  this : ms_M * (1 - l) ≤ ms_M * 1
    obtain ⟨-, -, v, -, -, -, e⟩ := win_spec w
    --> v : List Bool;  e : win w < be_I → v = w ∧ w.length ≤ win w
    cases w <;> grind [age]
  obtain ⟨n, hn⟩ := Nat.exists_eq_add_one.2 ok.lin_basic.2.2.2.2.2.2
  --> n : ℕ;  hn : lin_ny = n + 1
  obtain ⟨r, b⟩ := top_sums w
  --> r : |mart (dtheta dense) w - ∑ l ∈ range lin_ny, mart (hat l) w - mart err w - be_A (win w)| ≤ be_rad (win w)
  --> b : mart (dlin steps dense) w + be_m (trk w) * mart (dtheta dense) w ≤ be_B (win w) + mart rho w
  have e (c : Bool) : mart dense (w ++ [c]) = be_sg c.toNat * be_g0 + mart dense w + mart (dlin steps dense) w - mart steps w + (1 - 2 * c.toNat) * mart (dtheta dense) w := by
    have : dense [] = be_g0 := rfl
    clear * - this; induction w <;> simp [*, dlin.eq_1, dtheta.eq_1]; /-> tail✝ : List Bool;  tail_ih✝ : mart dense (tail✝ ++ [c]) = be_sg c.toNat * be_g0 + mart dense tail✝ + mart (dlin steps dense) tail✝ - mart steps tail✝ + (1 - 2 * ↑c.toNat) * mart (dtheta dense) tail✝  ⊢ (long) -/ cases c <;> simp <;> ring
  have k (x y : ℝ) (h : |x - y| ≤ be_rad (win w)) : x ^ 2 ≤ 2 * y ^ 2 + 2 * be_rad (win w) ^ 2 := by grw [← h, sq_abs]; /-> ⊢ x ^ 2 ≤ 2 * y ^ 2 + 2 * (x - y) ^ 2 -/ linarith only [sq_nonneg (x - 2 * y)]
  have s (l) : be_R (l + 1) 0 0 0 0 (mart (hat (l + 1)) w) ≤ along (rise (l + 1)) w := by
    rw [rises, if_neg (a _)]; /-> ⊢ … ≤ along (fun x w => ↑(be_dp (node (l + 1) w)) / 65536) w + res (l + 1) w (mart (hat (l + 1)) w) -/ exact le_add_of_nonneg_left (by clear * -; induction w <;> rw [along]; /-> head✝ : Bool;  tail✝ : List Bool;  tail_ih✝ : 0 ≤ along (fun x w => ↑(be_dp (node (l + 1) w)) / 65536) tail✝  ⊢ 0 ≤ along (fun x w => ↑(be_dp (node (l + 1) w)) / 65536) tail✝ + ↑(be_dp (node (l + 1) tail✝)) / 65536 -/ positivity)
  rw [hn, sum_range_succ'] at r ⊢
  --> r : |mart (dtheta dense) w - (∑ k ∈ range n, mart (hat (k + 1)) w + mart (hat 0) w) - mart err w - be_A (win w)| ≤ be_rad (win w)
  --> ⊢ resid w ≤ ∑ k ∈ range n, along (rise (k + 1)) w + along (rise 0) w + along (fun x => net) w / 65536 + … + mart rho w + be_k0 * mart err w ^ 2
  grw [resid, thRef, Psi_split (trk_m w) hn _ _ _ fun l => mart (hat (l + 1)) w, sum_le_sum fun l _ => s l, k (_ - _) (mart err w) (r.trans_eq' ?_),
    rises, if_neg (a _), res, be_R, if_pos rfl, ← le_max_left]
  all_goals simp [be_lin, be_H, th0, be_th0, dlin.eq_1, dtheta.eq_1, total, e, be_sg, ← trk.eq_1]
  · linarith [debt_ge w]
  · congr 1; ring

theorem cap_le (u v) {P} (h : my.y.cap v ≤ P) : my.y.cap (u ++ v) ≤ P * (be_gam ^ u.length * Wt (sideW 1) u) := by
  have := (my.y.cap_pos v).trans_le h; have := weight_pos lamY_pos u
  --> this✝ : 0 < P;  this : 0 < weight lamY u
  grw [← weight_le (W := sideW 1) (fun c => (lamY_pos c).le) fun c => (ok.be_letters _ c.toNat_lt).1.trans' (by cases c <;> rfl), ← h]
  --> ⊢ my.y.cap (u ++ v) ≤ my.y.cap v * weight lamY u
  simp only [Side.cap, weight_append, Params.y]; /-> ⊢ my.Ky * (weight lamY u * weight lamY v) ≤ my.Ky * weight lamY v * weight lamY u -/ linarith

theorem cap_cons (c w) : my.y.cap (c :: w) = be_lam c.toNat * my.y.cap w := by cases c <;> exact mul_left_comm ..

theorem om_small (l v) : Small (sideW 1) (fun u => be_a l * om (u ++ v) / Wt (sideW 1) u) (be_O (st v) * (be_a l * om v)) := by
  refine ⟨by have := om_pos v; rw [be_O]; positivity, (Bdd.zero.of_step
    (fun u => (be_O (st (u ++ v)) * (be_a l * om (u ++ v)) / Wt (sideW 1) u) ^ 2) (fun _ => sq_nonneg _) fun u => ?_).mono (fun _ => le_rfl) (by simp [Wt])⟩
  --> u : Word
  --> ⊢ … u ^ 2 + sideW 1 false * (be_O (st (false :: u ++ v)) * (be_a l * om (false :: u ++ v)) / Wt (sideW 1) (false :: u)) ^ 2 + sideW 1 true * (be_O (st (true :: u ++ v)) * (be_a l * om (true :: u ++ v)) / Wt (sideW 1) (true :: u)) ^ 2 ≤ (be_O (st (u ++ v)) * (be_a l * om (u ++ v)) / Wt (sideW 1) u) ^ 2 + 0
  have a : 0 < lin_w 1 0 := Weights.pos (W := sideW 1) false
  have b : 0 < lin_w 1 1 := Weights.pos (W := sideW 1) true
  have e (c : Bool) : Wt (sideW 1) (c :: u) = lin_w 1 c.toNat * Wt (sideW 1) u := rfl
  simp only [div_pow, mul_pow, List.cons_append, om, st, e, sideW, Bool.toNat_false, Bool.toNat_true, add_zero]
  grw [← (ok.be_states _ (Master.st_lt (u ++ v))).2.1, be_Oc, be_Oc]
  apply le_of_eq; field_simp

theorem cc_le (hl : l < lin_ny) (k n) : be_gam ^ k * be_cc l (k + n) ≤ be_cc l n := by
  have a : Antitone fun n => be_lsh l 0 (min n 127) := antitone_nat_of_succ_le fun n =>
    if h : n < 515 then (ok.be_rates l hl n h).2 else le_of_eq (congrArg _ (by omega))
  have := a (n.le_add_left k)
  --> this : (fun n => be_lsh l 0 (min n 127)) (k + n) ≤ (fun n => be_lsh l 0 (min n 127)) n
  simp only [be_cc, be_rate] at this ⊢
  --> this : be_lsh l 0 (min (k + n) 127) ≤ be_lsh l 0 (min n 127)
  --> ⊢ be_gam ^ k * (0.314 / (be_L l * (be_r ^ (k + n) * rexp (-↑(be_lsh l 0 (min (k + n) 127)) / 64)))) ≤ 0.314 / (be_L l * (be_r ^ n * rexp (-↑(be_lsh l 0 (min n 127)) / 64)))
  grw [this, ok.be_decay.2.1, pow_add]; field_simp; rfl

variable (l) in
def quad (n : ℕ) (o P a b g y : ℝ) : ℝ := g * a * (be_a l * o) * √y + (g * g * be_cc l n + b) * P * y

variable (A : Foe) {g P o : ℝ} {w : Word}

def Foe.spent (l : ℕ) (w : Word) : ℝ := (w.length + 1 - ms_M : ℕ) * be_rate l 0 w.length * (A.δ (false :: w) + A.δ (true :: w))

/-- What the adversary gains at the children of `w`. -/
def Foe.gain (l : ℕ) (w : Word) : ℝ :=
  max 0 (A.p (false :: w) * rise l false w + A.p (true :: w) * rise l true w - A.spent l w - be_rate l 1 w.length * A.δ' w)

theorem gain_le' {s} (h : ∀ c, rise l c w ≤ s) : A.gain l w ≤ max 0 (A.p w * s - A.spent l w) := by
  have := A.pos (false :: w); have := A.pos (true :: w)
  --> this✝ : 0 ≤ A.p (false :: w);  this : 0 ≤ A.p (true :: w)
  grw [Foe.gain, h, h, ← add_mul, A.adv.flow, ← A.nonneg, mul_zero, sub_zero]

theorem rise_le (h : 1 < age l w) (hg : zeta l w ≤ g) (c) : rise l c w ≤ be_inc l g |hat l w| := by
  grw [rise, if_neg (by omega), if_neg h.not_ge, res, R_le (trk_m w) (a := mart (hat l) w), add_sub_cancel_left, mart_cons, add_sub_cancel_left]
  --> ⊢ be_inc l (be_S l (trk w) (ctx (ms_M * (1 - l)) w) (th0 l w) (mart (hat l) w)) |be_sg c.toNat * hat l w| ≤ be_inc l g |hat l w|
  exact inc_mono hg (sg_le ..) ((slope_mem ..).1.trans hg) (abs_nonneg _)

theorem zeta_cons (h : age l w ≠ 0) (c) : zeta l (c :: w) ≤ zeta l w + be_kap l * |hat l w| := by
  simp only [zeta, old h c]
  --> ⊢ slo l w (mart (hat l) (c :: w)) ≤ slo l w (mart (hat l) w) + be_kap l * |hat l w|
  grw [slo, slope_le (a := mart (hat l) w), mart_cons, add_sub_cancel_left, sg_le]

theorem quad_le {s} (hP : my.y.cap w ≤ P) (s0 : 0 ≤ s) : A.p w * s - A.spent l w ≤ be_a l * om w * s + P * be_cc l w.length * s ^ 2 := by
  have k (c) := fits_quad (r := be_rate l 0 w.length) (L := be_L l) (A.adv.fits (c :: w)) (cap_cons ..).le Pos.pos Pos.pos s0
  --> k : ∀ (c : Bool), A.p (c :: w) * s - ↑((c :: w).length - my.n1) * be_rate l 0 (List.length w) * A.δ (c :: w) ≤ (rexp (be_L l) - 1) / be_L l * my.om (c :: w) * s + be_lam c.toNat * my.y.cap w / (4 * be_L l * be_rate l 0 (List.length w)) * s ^ 2
  have := om_pos w; have : 0 < exp (be_L l) - 1 := by simp [Pos.pos]
  grw [← hP, be_a, ← (ok.be_states _ (Master.st_lt w)).1, ← A.adv.flow, Foe.spent, be_cc]
  --> ⊢ (A.p (false :: w) + A.p (true :: w)) * s - ↑(List.length w + 1 - ms_M) * be_rate l 0 (List.length w) * (A.δ (false :: w) + A.δ (true :: w)) ≤ (rexp (be_L l) - 1) / be_L l * (ms_wt (st w) 0 + ms_wt (st w) 1) * om w * s + my.y.cap w * (0.314 / (be_L l * be_rate l 0 (List.length w))) * s ^ 2
  simp [show my.n1 = ms_M ∧ my.om = om from ⟨rfl, rfl⟩, om, be_lam] at k
  linear_combination k.1 + k.2

theorem gain_own {b} (h : ∀ c, rise l c w ≤ |hat l w| * (g + b * |hat l w|)) (g0 : 0 ≤ g) (b0 : 0 ≤ b) (hP : my.y.cap w ≤ P) (ho : om w ≤ o) :
    A.gain l w ≤ quad l w.length o P 1 b g (|hat l w| * |hat l w|) := by
  have := (my.y.cap_pos w).trans_le hP; have := om_pos w
  --> this✝ : 0 < P;  this : 0 < om w
  grw [quad, sqrt_mul_self (abs_nonneg _), ← ho, gain_le' A h]
  --> ⊢ max 0 (A.p w * (|hat l w| * (g + b * |hat l w|)) - A.spent l w) ≤ g * 1 * (be_a l * om w) * |hat l w| + (g * g * be_cc l (List.length w) + b) * P * (|hat l w| * |hat l w|)
  refine max_le (by positivity) ?_
  --> ⊢ … - A.spent l w ≤ …
  linear_combination quad_le (l := l) A hP (s := g * |hat l w|) (by positivity) + b * |hat l w| ^ 2 * (A.adv.fits w).p_le.trans hP

theorem gain_sub (hl : l < lin_ny) (h : age l w ≠ 0) (hP : my.y.cap w ≤ P) (ho : om w ≤ o) (k) {c} (hg : zeta l (c :: w) ≤ g) :
    sub (A.gain l) k (c :: w) ≤ quad l w.length o P √(be_Oc (st w) c.toNat) (be_b l) g (lin_w 1 c.toNat * q (be_hat (trk w) + l) (c :: w)) := by
  have z0 := (slope_mem ..).1.trans hg; have := sub_pos.2 gam_lt
  --> z0 : 0 ≤ g;  this : 0 < 1 - be_gam
  have := (my.y.cap_pos w).trans_le hP; have := (om_pos w).le; have q0 := q_pos (k := be_hat (trk w) + l) (c :: w)
  --> this✝ : 0 < P;  this : 0 ≤ om w;  q0 : 0 < q (be_hat (trk w) + l) (c :: w)
  have W : 0 < lin_w 1 c.toNat := Weights.pos (W := sideW 1) c
  have a (u) : 1 < age l (u ++ c :: w) ∧ trk (u ++ c :: w) = trk w := by
    induction u with | nil => simp [old h c]; omega | cons b u ih => simp [old ih.1.ne_zero b, ih.2]; /-> b : Bool;  u : List Bool;  ih : 1 < age l (u ++ c :: w) ∧ trk (u ++ c :: w) = trk w  ⊢ 0 < age l (u ++ c :: w) -/ omega
  have t := track_eq (trk_lt w) hl
  --> t : lin_nx + lin_ny * trk w + l < lin_count ∧ lin_sideOf (lin_nx + lin_ny * trk w + l) = 1 ∧ lin_track (lin_nx + lin_ny * trk w + l) = trk w
  have s : Small (sideW 1) (fun u => hat l (u ++ c :: w)) √(q (be_hat (trk w) + l) (c :: w)) :=
    (t.2.1 ▸ val_small (c :: w) t.1).mono (fun u => by rw [← (old (a u).1.ne_zero c).2.2.2.2.1, (a u).2]; rfl) le_rfl
  have cap (u) := cap_le u (c :: w) (P := P * (be_gam * lin_w 1 c.toNat)) (by simpa [Wt, sideW] using cap_le [c] w hP)
  --> cap : ∀ (u : Word), my.y.cap (u ++ c :: w) ≤ P * (be_gam * lin_w 1 c.toNat) * (be_gam ^ List.length u * Wt (sideW 1) u)
  grw [sub_eq, sum_le_sum fun u _ => gain_le' A (rise_le (a u).1 le_rfl)]
  --> ⊢ ∑ i ∈ wordsLt k, max 0 (A.p (i ++ c :: w) * be_inc l (zeta l (i ++ c :: w)) |hat l (i ++ c :: w)| - A.spent l (i ++ c :: w)) ≤ …
  refine (sum_second (κ := be_kap l) (ζ := fun u => zeta l (u ++ c :: w)) (b := P * lin_w 1 c.toNat * be_cc l w.length) Pos.pos gam_lt s
    (by positivity) (fun u => (A.adv.fits _).p_le.trans (cap u)) (fun _ => A.pos _) (fun _ => A.adv.flow _) (om_small l (c :: w)) Pos.pos.le z0
    (by positivity) hg (fun b u => zeta_cons (a u).1.ne_zero b) (fun u => le_rfl) (fun u s s0 => ?_) k).trans ?_
  --> u : Word;  s : ℝ;  s0 : 0 ≤ s
  --> ⊢ A.p (u ++ c :: w) * s - A.spent l (u ++ c :: w) ≤ |be_a l * om (u ++ c :: w)| * s + P * lin_w 1 c.toNat * be_cc l (List.length w) * Wt (sideW 1) u * s ^ 2
  · have := Wt_pos (W := sideW 1) u
    --> this : 0 < Wt (sideW 1) u
    grw [quad_le A (cap u) s0, ← le_abs_self, ← cc_le hl (u.length + 1) w.length]
    --> ⊢ be_a l * om (u ++ c :: w) * s + P * (be_gam * lin_w 1 c.toNat) * (be_gam ^ List.length u * Wt (sideW 1) u) * be_cc l (List.length (u ++ c :: w)) * s ^ 2 ≤ be_a l * om (u ++ c :: w) * s + P * lin_w 1 c.toNat * (be_gam ^ (List.length u + 1) * be_cc l (List.length u + 1 + List.length w)) * Wt (sideW 1) u * s ^ 2
    simp only [List.length_append, List.length_cons]; ring_nf; /-> ⊢ be_a l * om (u ++ c :: w) * s + s ^ 2 * P * be_gam * be_gam ^ List.length u * lin_w 1 c.toNat * Wt (sideW 1) u * be_cc l (1 + List.length u + List.length w) ≤ be_a l * om (u ++ c :: w) * s + s ^ 2 * P * be_gam * be_gam ^ List.length u * lin_w 1 c.toNat * Wt (sideW 1) u * be_cc l (1 + List.length u + List.length w) -/ rfl
  --> ⊢ g * (be_O (st (c :: w)) * (be_a l * om (c :: w)) * √(q (be_hat (trk w) + l) (c :: w))) + g ^ 2 * (P * lin_w 1 c.toNat * be_cc l (List.length w)) * √(q (be_hat (trk w) + l) (c :: w)) ^ 2 + be_kap l / 2 * (P * (be_gam * lin_w 1 c.toNat) / (1 - be_gam) * √(q (be_hat (trk w) + l) (c :: w)) ^ 2) ≤ …
  · grw [sq_sqrt q0.le, quad, ← ho, be_Oc, sqrt_div' _ W.le, sqrt_sq_eq_abs, ← le_abs_self, sqrt_mul W.le, om, st, be_b,
      mul_le_of_le_one_left W.le gam_lt.le]
    field_simp; linarith

theorem uses_sum (l k) : ∑ n ∈ range k, be_use l n ≤ be_uses l := by
  have r : ‖be_r‖ < 1 := (abs_of_pos Pos.pos).trans_lt ok.be_decay.2.2
  have h := ((hasSum_geometric_of_norm_lt_one r).mul_left (be_use l 127)).add ((hasSum_coe_mul_geometric_of_norm_lt_one r).mul_left (be_rate l 0 127))
  --> h : HasSum (fun b => be_use l 127 * be_r ^ b + be_rate l 0 127 * (↑b * be_r ^ b)) (be_use l 127 * (1 - be_r)⁻¹ + be_rate l 0 127 * (be_r / (1 - be_r) ^ 2))
  have p (n) : 0 ≤ be_use l n := by rw [be_use]; /-> ⊢ 0 ≤ ↑(n + 1 - ms_M) * be_rate l 0 n + be_rate l 1 n -/ positivity
  grw [sum_le_sum_of_subset_of_nonneg (range_mono (k.le_add_left 127)) fun n _ _ => p n, sum_range_add]
  --> ⊢ ∑ x ∈ range 127, be_use l x + ∑ x ∈ range k, be_use l (127 + x) ≤ be_uses l
  refine add_le_add le_rfl ((sum_le_sum fun n _ => ?_).trans (sum_le_hasSum _ (fun n _ => by have := p 127; positivity) h))
  --> n : ℕ;  x✝ : n ∈ range k
  --> ⊢ be_use l (127 + n) ≤ be_use l 127 * be_r ^ n + be_rate l 0 127 * (↑n * be_r ^ n)
  grw [be_use, show 127 + n + 1 - ms_M ≤ 127 + 1 - ms_M + n by omega]
  --> ⊢ ↑(127 + 1 - ms_M + n) * be_rate l 0 (127 + n) + be_rate l 1 (127 + n) ≤ …
  simp [be_use, be_rate, pow_add]; /-> ⊢ (↑(128 - ms_M) + ↑n) * (be_r ^ 127 * be_r ^ n * rexp (-↑(be_lsh l 0 127) / 64)) + be_r ^ 127 * be_r ^ n * rexp (-↑(be_lsh l 1 127) / 64) ≤ (↑(128 - ms_M) * (be_r ^ 127 * rexp (-↑(be_lsh l 0 127) / 64)) + be_r ^ 127 * rexp (-↑(be_lsh l 1 127) / 64)) * be_r ^ n + be_r ^ 127 * rexp (-↑(be_lsh l 0 127) / 64) * (↑n * be_r ^ n) -/ linarith

theorem rise_sum (out : Output A.p A.δ' A.D) (l k) : ∑ w ∈ words k, A.p w * along (rise l) w ≤ ∑ w ∈ wordsLt k, A.gain l w + be_uses l * A.D := by
  have := A.adv.nonneg
  --> this : 0 ≤ A.D
  grw [sum_along A.adv.flow, ← uses_sum l k, sum_wordsLt, sum_wordsLt, sum_mul, ← sum_add_distrib]
  --> ⊢ ∑ m ∈ range k, ∑ w ∈ words m, (A.p (false :: w) * rise l false w + A.p (true :: w) * rise l true w) ≤ ∑ x ∈ range k, (∑ w ∈ words x, A.gain l w + be_use l x * A.D)
  refine sum_le_sum fun n _ => ?_
  --> n : ℕ;  x✝ : n ∈ range k  ⊢ ∑ w ∈ words n, … ≤ ∑ w ∈ words n, A.gain l w + be_use l n * A.D
  grw [← sum_le_sum (g := A.gain l) fun w _ => le_max_right .., be_use]
  --> ⊢ … ≤ ∑ i ∈ words n, (A.p (false :: i) * rise l false i + A.p (true :: i) * rise l true i - A.spent l i - be_rate l 1 (List.length i) * A.δ' i) + (↑(n + 1 - ms_M) * be_rate l 0 n + be_rate l 1 n) * A.D
  rw [sum_congr rfl (f := fun _ => _ - _) fun w hw => by rw [Foe.spent, mem_words.1 hw]]
  --> ⊢ … ≤ ∑ w ∈ words n, (A.p (false :: w) * rise l false w + A.p (true :: w) * rise l true w - ↑(n + 1 - ms_M) * be_rate l 0 n * (A.δ (false :: w) + A.δ (true :: w)) - be_rate l 1 n * A.δ' w) + …
  have := A.adv.budget (n + 1)
  --> this : ∑ w ∈ words (n + 1), A.δ w ≤ A.D
  simp only [sum_words_cons, sum_sub_distrib, ← mul_sum, sum_add_distrib] at this ⊢
  --> this : ∑ x ∈ words n, A.δ (false :: x) + ∑ x ∈ words n, A.δ (true :: x) ≤ A.D
  --> ⊢ ∑ x ∈ words n, A.p (false :: x) * rise l false x + ∑ x ∈ words n, A.p (true :: x) * rise l true x ≤ ∑ x ∈ words n, A.p (false :: x) * rise l false x + ∑ x ∈ words n, A.p (true :: x) * rise l true x - ↑(n + 1 - ms_M) * be_rate l 0 n * (∑ x ∈ words n, A.δ (false :: x) + ∑ x ∈ words n, A.δ (true :: x)) - be_rate l 1 n * ∑ i ∈ words n, A.δ' i + …
  linear_combination (n + 1 - ms_M : ℕ) * be_rate l 0 n * this + be_rate l 1 n * out.budget n

theorem pays_of_gain {Y} (h : ∀ (A : Foe) k, ∑ l ∈ range lin_ny, ∑ w ∈ wordsLt k, A.gain l w ≤ Y + 1e-20) : PaysY payment be_share (Y + be_fixed) := by
  intro p δ δ' D adv out
  --> p δ δ' : Word → ℝ;  D : ℝ;  adv : my.y.Adversary p δ D;  out : Output p δ' D
  --> ⊢ ∀ᶠ (k : ℕ) in Filter.atTop, ∑ w ∈ wordsLt k, p w * payment w ≤ be_share * D + (Y + be_fixed)
  let A : Foe := ⟨p, δ, δ', D, adv, out.nonneg, .inr out⟩
  obtain ⟨b, r, e, hb, hr, m⟩ := model_sum
  --> b r : Word → ℝ;  e : ℝ;  hb : Small (sideW 1) b e;  hr : Small (sideW 1) r be_errZ
  --> m : ∀ (w : Word), sufSum model w ≤ be_h0 + mart steps w + b w + sufSum (fun x => |r x|) w
  have s {f e} (h : Small (sideW 1) f e) (k) : ∑ w ∈ wordsLt k, p w * |f w| ≤ √(ms_Ky * (9 / 8) / (1 - be_gam)) * e := by
    simpa [div_eq_mul_inv, my, ms, Params.y] using h.pays (fun c => (ok.be_letters _ c.toNat_lt).1.trans' (by cases c <;> rfl)) gam_lt 0 p δ D adv _
  have z := summable_of_sum_range_le (fun k => sum_nonneg fun w _ => mul_nonneg (adv.fits w).1 (abs_nonneg (b w))) fun k => (sum_wordsLt ..).ge.trans (s hb k)
  --> z : Summable fun k => ∑ i ∈ words k, p i * |b i|
  rw [← Filter.map_add_atTop_eq_nat 1, Filter.eventually_map]
  --> ⊢ ∀ᶠ (a : ℕ) in Filter.atTop, ∑ w ∈ wordsLt (a + 1), p w * payment w ≤ be_share * D + (Y + be_fixed)
  filter_upwards [z.tendsto_atTop_zero.eventually_le_const (u := 1e-20) (by norm_num), Filter.eventually_ge_atTop (be_I + be_N + ms_M + 2),
    Filter.eventually_gt_atTop be_T] with k z long tame
  --> k : ℕ;  z : ∑ i ∈ words k, p i * |b i| ≤ 1e-20;  long : be_I + be_N + ms_M + 2 ≤ k;  tame : be_T < k
  --> ⊢ ∑ w ∈ wordsLt (k + 1), p w * payment w ≤ be_share * D + (Y + be_fixed)
  have key (w) (hw : w ∈ words k) : p w * sufSum payment w ≤ ∑ l ∈ range lin_ny, p w * along (rise l) w + p w * along (fun _ => net) w / 65536
      + p w * |b w| + p w * sufSum (|r ·|) w + p w * sufSum (|rho ·|) w + be_k0 * (p w * sufSum (spread be_gam (|err ·|)) w) := by
    have := (adv.fits w).1
    --> this : 0 ≤ p w
    grw [payment, sufSum_diff, resid_le w (mem_words.1 hw ▸ long), m, ← sufSum_sq Pos.pos gam_lt, ← mart_le rho, ← mart_le err, sq_abs, ← le_abs_self (b w), ← le_abs_self (mart ..), ← mul_sum]
    --> ⊢ p w * (∑ l ∈ range lin_ny, along (rise l) w + along (fun x => net) w / 65536 + (be_h0 + mart steps w + b w + sufSum (fun x => |r x|) w - be_h0 - mart steps w) + mart rho w + be_k0 * mart err w ^ 2) ≤ p w * ∑ i ∈ range lin_ny, along (rise i) w + … + p w * b w + p w * sufSum (fun x => |r x|) w + p w * mart rho w + be_k0 * (p w * mart err w ^ 2)
    linarith
  --> key : ∀ w ∈ words k, p w * sufSum payment w ≤ ∑ l ∈ range lin_ny, p w * along (rise l) w + p w * along (fun x => net) w / 65536 + p w * |b w| + p w * sufSum (fun x => |r x|) w + p w * sufSum (fun x => |rho x|) w + be_k0 * (p w * sufSum (spread be_gam fun x => |err x|) w)
  grw [← sum_sufSum adv.flow, sum_le_sum key]
  --> ⊢ ∑ i ∈ words k, (∑ l ∈ range lin_ny, p i * along (rise l) i + p i * along (fun x => net) i / 65536 + p i * |b i| + p i * sufSum (fun x => |r x|) i + p i * sufSum (fun x => |rho x|) i + be_k0 * (p i * sufSum (spread be_gam fun x => |err x|) i)) ≤ be_share * D + (Y + be_fixed)
  simp only [sum_add_distrib, ← mul_sum _ _ be_k0, sum_sufSum adv.flow, ← sum_div, sum_along adv.flow, ← add_mul, adv.flow]
  --> ⊢ ∑ x ∈ words k, ∑ l ∈ range lin_ny, p x * along (rise l) x + (∑ x ∈ wordsLt k, p x * net x) / 65536 + ∑ x ∈ words k, p x * |b x| + ∑ w ∈ wordsLt (k + 1), p w * |r w| + ∑ w ∈ wordsLt (k + 1), p w * |rho w| + be_k0 * ∑ w ∈ wordsLt (k + 1), p w * spread be_gam (fun x => |err x|) w ≤ be_share * D + (Y + be_fixed)
  grw [sum_comm, sum_le_sum fun l _ => rise_sum A out l k, sum_add_distrib, h, ← sum_mul, net_le A out tame, z, s hr, s rho_small,
    sum_spread (P := ms_Ky) Pos.pos gam_lt (err_small.mono (by simp) le_rfl) ms.Ky_pos.le
      fun w => (adv.fits w).p_le.trans (by simpa using cap_le w [] (P := ms_Ky) (mul_one _).le), be_fixed, be_share]
  linarith

end
end Lin.Bell
end

section -- Mart.Logs
/-! The bounds in integer logarithms. -/

namespace Lin.Bell
open Real Base Numerics Search

def Le (x : ℝ) (a : ℕ) : Prop := 0 ≤ x ∧ x ≤ se_pw a

scoped infix:50 " ≼ " => Le

variable {x y z u : ℝ} {a b c d : ℕ}

theorem Le.refl (a) : se_pw a ≼ a := ⟨(pw_pos a).le, le_rfl⟩

theorem Le.mono (h : x ≼ a) (l : a ≤ b) : x ≼ b := ⟨h.1, h.2.trans (pw_mono l)⟩

theorem Le.mul (h : x ≼ a) (k : y ≼ b) : x * y ≼ se_mul a b := ⟨mul_nonneg h.1 k.1, (mul_le_mul h.2 k.2 k.1 (pw_pos a).le).trans (pw_mul ..)⟩

theorem Le.sqrt (h : x ≼ a) : √x ≼ (a + se_Z + 1) / 2 := ⟨sqrt_nonneg _, by grw [← pw_mean, ← h.2]; /-> ⊢ √x ≤ √(x * se_pw se_Z) -/ simp [se_pw]⟩

theorem Le.up (h : x ≼ be_ls) (l : x ≤ y) : x ≼ be_up y := by
  have k (z a s) : be_down s z a = a ∨ z ≤ be_down s z a := by clear * -; fun_induction be_down <;> grind
  have := unit_pos
  --> this : 0 < se_unit
  rw [be_up]
  --> ⊢ x ≼ be_down 16777216 (log y / se_unit + ↑se_Z) be_ls
  rcases k _ be_ls 16777216 with k | k
  --> k : be_down 16777216 ?m.34 be_ls = be_ls
  · rwa [k]
  --> k : log y / se_unit + ↑se_Z ≤ ↑(be_down 16777216 (log y / se_unit + ↑se_Z) be_ls)
  · exact ⟨h.1, by grw [se_pw, ← k, add_sub_cancel_right, mul_div_cancel₀ _ this.ne', ← le_exp_log, l]⟩

theorem Le.one : 1 ≼ se_Z := by simp [Le, se_pw]

theorem mag_eq (k w) : |Lin.val k w| = scale k w * (be_mag (colV k w) / 2 ^ 61) := by
  have this (v) : be_mag v = |(v - 2 ^ 62 : ℤ)| := by rw [be_mag]; /-> ⊢ ↑(2 * max 4611686018427387904 v - (4611686018427387904 + v)) = |↑v - 2 ^ 62| -/ grind
  rify at this
  rw [Lin.val, abs_mul, abs_of_pos (scale_pos w), this, ← abs_of_pos (a := (2 : ℝ) ^ 61) (by simp), ← abs_div, rv]
  --> ⊢ scale k w * |↑(colV k w) / 2305843009213693952 - 2| = scale k w * |(↑(colV k w) - 2 ^ 62) / 2 ^ 61|
  congr 2; /-> ⊢ ↑(colV k w) / 2305843009213693952 - 2 = (↑(colV k w) - 2 ^ 62) / 2 ^ 61 -/ ring

theorem scale_near {v} (h : v < 9223372036854775808) (c : Bool) : |be_scale v c.toNat - 2 ^ 62 - be_sg c.toNat * (v - 2 ^ 62)| ≤ 1 := by
  have : 32 * be_scale v 0 ≤ 3 * 2 ^ 62 + 29 * v ∧ 3 * 2 ^ 62 + 29 * v ≤ 32 * be_scale v 0 + 32 := by rw [be_scale, if_pos rfl]; /-> ⊢ 32 * (432345564227567616 + v / 32 * 29 + v % 32 * 29 / 32) ≤ 3 * 2 ^ 62 + 29 * v ∧ 3 * 2 ^ 62 + 29 * v ≤ 32 * (432345564227567616 + v / 32 * 29 + v % 32 * 29 / 32) + 32 -/ omega
  rify at this
  --> this : 32 * ↑(be_scale v 0) ≤ 3 * 2 ^ 62 + 29 * ↑v ∧ 3 * 2 ^ 62 + 29 * ↑v ≤ 32 * ↑(be_scale v 0) + 32
  cases c
  --> ⊢ |↑(be_scale v false.toNat) - 2 ^ 62 - be_sg false.toNat * (↑v - 2 ^ 62)| ≤ 1
  · simp [be_sg, abs_le]; /-> ⊢ 0.90625 * (↑v - 2 ^ 62) ≤ ↑(be_scale v 0) - 2 ^ 62 + 1 ∧ ↑(be_scale v 0) ≤ 1 + 0.90625 * (↑v - 2 ^ 62) + 2 ^ 62 -/ constructor <;> linarith
  --> ⊢ |↑(be_scale v true.toNat) - 2 ^ 62 - be_sg true.toNat * (↑v - 2 ^ 62)| ≤ 1
  · rw [be_scale, if_neg (by simp), Nat.cast_sub h.le]; simp [be_sg]; ring_nf; /-> ⊢ |0| ≤ 1 -/ simp

theorem add_near (z k w) (c : Bool) : letI y := be_add z w.length (colU k w) (colV k w) c.toNat
    y ≠ 0 → z ≠ 0 ∧ |be_z y - be_z z - be_sg c.toNat * Lin.val k w| ≤ 2 * be_ulp := by
  simp only [be_add, Lin.val, scale, rv, be_z, be_ulp]
  generalize w.length = n, colU k w = u, colV k w = v
  --> n u v : ℕ  ⊢ (long)
  split_ifs with h; swap; /-> h : ¬(z ≠ 0 ∧ n ≤ u + 9 ∧ v < 9223372036854775808 ∧ z < 9223372036854775808)  ⊢ 0 ≠ 0 → z ≠ 0 ∧ |(↑0 - 4611686018427387904) * (1 / 4503599627370496) - (↑z - 4611686018427387904) * (1 / 4503599627370496) - be_sg c.toNat * (2 ^ n / 2 ^ u * (↑v / 2305843009213693952 - 2))| ≤ 2 * (1 / 4503599627370496) -/ simp
  --> h : z ≠ 0 ∧ n ≤ u + 9 ∧ v < 9223372036854775808 ∧ z < 9223372036854775808
  --> ⊢ be_shift z (u + 9 - n) (be_scale v c.toNat) ≠ 0 → z ≠ 0 ∧ |(↑(be_shift z (u + 9 - n) (be_scale v c.toNat)) - 4611686018427387904) * (1 / 4503599627370496) - (↑z - 4611686018427387904) * (1 / 4503599627370496) - be_sg c.toNat * (2 ^ n / 2 ^ u * (↑v / 2305843009213693952 - 2))| ≤ 2 * (1 / 4503599627370496)
  obtain ⟨h, l, hv, -⟩ := h
  --> h : z ≠ 0;  l : n ≤ u + 9;  hv : v < 9223372036854775808
  have s := abs_le.1 (scale_near hv c)
  --> s : -1 ≤ ↑(be_scale v c.toNat) - 2 ^ 62 - be_sg c.toNat * (↑v - 2 ^ 62) ∧ ↑(be_scale v c.toNat) - 2 ^ 62 - be_sg c.toNat * (↑v - 2 ^ 62) ≤ 1
  generalize be_scale _ _ = x at s
  --> x : ℕ
  --> s : -1 ≤ ↑x - 2 ^ 62 - be_sg c.toNat * (↑v - 2 ^ 62) ∧ ↑x - 2 ^ 62 - be_sg c.toNat * (↑v - 2 ^ 62) ≤ 1
  --> ⊢ be_shift z (u + 9 - n) x ≠ 0 → z ≠ 0 ∧ |(↑(be_shift z (u + 9 - n) x) - 4611686018427387904) * (1 / 4503599627370496) - … - …| ≤ 2 * (1 / 4503599627370496)
  obtain ⟨k, e⟩ := exists_add_of_le l
  --> e : u + 9 = n + k
  rw [e, Nat.add_sub_cancel_left, be_shift, show (2 : ℝ) ^ n / 2 ^ u = 2 ^ 9 / 2 ^ k by field_simp; /-> ⊢ 2 ^ n * 2 ^ k = 2 ^ u * 2 ^ 9 -/ simp only [← pow_add, e]]
  --> ⊢ (if 62 < k then z else z + x / 2 ^ k - 2 ^ (62 - k)) ≠ 0 → z ≠ 0 ∧ |(↑(if 62 < k then z else z + x / 2 ^ k - 2 ^ (62 - k)) - 4611686018427387904) * (1 / 4503599627370496) - … - be_sg c.toNat * (2 ^ 9 / 2 ^ k * (↑v / 2305843009213693952 - 2))| ≤ 2 * (1 / 4503599627370496)
  split_ifs with l <;> refine fun y => ⟨h, ?_⟩
  --> l : 62 < k;  y : z ≠ 0
  --> ⊢ |… - (↑z - 4611686018427387904) * (1 / 4503599627370496) - …| ≤ 2 * (1 / 4503599627370496)
  · rify at hv
    --> hv : ↑v < 9223372036854775808
    grw [sub_self, zero_sub, abs_neg, sg_le, abs_mul, abs_of_pos (by positivity), ← l, show |(_ - 2 : ℝ)| ≤ 2 from
      (abs_le (a := (v / 2305843009213693952 - 2 : ℝ))).2 ⟨by simp; positivity, by linarith⟩] <;> norm_num
  --> l : ¬62 < k;  y : z + x / 2 ^ k - 2 ^ (62 - k) ≠ 0
  --> ⊢ |(↑(z + x / 2 ^ k - 2 ^ (62 - k)) - 4611686018427387904) * (1 / 4503599627370496) - … - …| ≤ 2 * (1 / 4503599627370496)
  obtain ⟨a, b⟩ : (x / 2 ^ k : ℕ) ≤ (x / 2 ^ k : ℝ) ∧ (x / 2 ^ k : ℝ) < (x / 2 ^ k : ℕ) + 1 :=
    (Nat.floor_eq_iff (by positivity)).1 (mod_cast Nat.floor_div_eq_div ..)
  rw [Nat.cast_sub (Nat.lt_of_sub_ne_zero y).le]; push_cast
  --> ⊢ |(↑z + ↑(x / 2 ^ k) - 2 ^ (62 - k) - 4611686018427387904) * (1 / 4503599627370496) - … - …| ≤ 2 * (1 / 4503599627370496)
  rw [pow_sub₀ _ two_ne_zero (not_lt.1 l), abs_le]
  --> ⊢ -(2 * (1 / 4503599627370496)) ≤ (↑z + ↑(x / 2 ^ k) - 2 ^ 62 * (2 ^ k)⁻¹ - 4611686018427387904) * (1 / 4503599627370496) - … - … ∧ (↑z + ↑(x / 2 ^ k) - 2 ^ 62 * (2 ^ k)⁻¹ - 4611686018427387904) * (1 / 4503599627370496) - (↑z - 4611686018427387904) * (1 / 4503599627370496) - be_sg c.toNat * (2 ^ 9 / 2 ^ k * (↑v / 2305843009213693952 - 2)) ≤ 2 * (1 / 4503599627370496)
  have o : (1 : ℝ) / 2 ^ k ≤ 1 := by grw [← one_le_two (α := ℝ)]; /-> ⊢ 1 / 1 ^ k ≤ 1 -/ simp
  constructor; linear_combination (b + o + s.1 / 2 ^ k) / 2 ^ 52; /-> ⊢ (↑z + ↑(x / 2 ^ k) - 2 ^ 62 * (2 ^ k)⁻¹ - 4611686018427387904) * (1 / 4503599627370496) - (↑z - 4611686018427387904) * (1 / 4503599627370496) - be_sg c.toNat * (2 ^ 9 / 2 ^ k * (↑v / 2305843009213693952 - 2)) ≤ 2 * (1 / 4503599627370496) -/ linear_combination (a + o + s.2 / 2 ^ k) / 2 ^ 52

theorem used_le (k w) : scale k w ^ 2 * (be_used (colQ k (true :: w)) (colU k (true :: w) - colU k w) / 2 ^ 60) ≤ lin_w 1 1 * q k (true :: w) := by
  grw [be_used, Nat.cast_mul, Nat.cast_mul, Nat.cast_div_le, Nat.cast_div_le, q, scale_cons, gain, colU, Nat.add_sub_cancel_left, lin_w,
    show 4 = 2 * 2 from rfl, mul_pow]
  --> ⊢ scale k w ^ 2 * (↑(2 * 2 * (1048576 + colQ k (true :: w))) / ↑(2 ^ lin_shift (colQ k w) * 2 ^ lin_shift (colQ k w)) / ↑4294967296 * ↑(lin_wq 1 1) * ↑(lin_wq 1 1) / 2 ^ 60) ≤ (↑(lin_wq 1 1) / 65536) ^ 2 * ((scale k w / (↑(2 ^ lin_shift (colQ k w)) / ↑2)) ^ 2 * ((1048576 + ↑(colQ k (true :: w))) / 2 ^ 60))
  apply le_of_eq; push_cast; field_simp; /-> ⊢ scale k w ^ 2 * 4 * ↑(lin_wq 1 1) ^ 2 * 65536 ^ 2 = scale k w ^ 2 * 4294967296 * ↑(lin_wq 1 1) ^ 2 * 2 ^ 2 -/ ring

variable [ok : Mart.Y.Ok]

theorem Le.add (h : x ≼ a) (k : y ≼ b) : x + y ≼ se_add a b := ⟨add_nonneg h.1 k.1, (add_le_add h.2 k.2).trans (pw_add ..)⟩

theorem const_le {l} (hl : l < lin_ny) (i) (h : i < 515 := by omega) : be_const l i ≼ be_lk l i :=
  ⟨by rw [be_const]; positivity, (ok.be_rates l hl i h).1⟩

theorem lh_ge (k w) : |Lin.val k w| ≼ be_lh w.length (colU k w) (colV k w) :=
  ⟨abs_nonneg _, by grw [be_lh, ← pw_halve, pw_double, ← pw_lg, mag_eq, scale, pow_add _ 61 (colU k w)]; field_simp; /-> ⊢ ↑(be_mag (colV k w)) ≤ ↑(be_mag (colV k w)) -/ rfl⟩

theorem ly_ge {k w} (h : 0 ≤ y) (l : y ≤ q k w - Lin.val k w ^ 2 - scale k w ^ 2 * (a / 2 ^ 60)) :
    y ≼ be_ly w.length (colU k w) (colQ k w) (colV k w) a := by
  refine ⟨h, l.trans ?_⟩
  --> ⊢ q k w - val k w ^ 2 - scale k w ^ 2 * (↑a / 2 ^ 60) ≤ se_pw (be_ly (List.length w) (colU k w) (colQ k w) (colV k w) a)
  simp only [be_ly]
  --> ⊢ … ≤ se_pw (1048576 * (2 * List.length w) + se_lg (1048576 + colQ k w - be_mag (colV k w) / 2147483648 * (be_mag (colV k w) / 2147483648) - a) - 1048576 * (60 + 2 * colU k w))
  grw [← pw_halve, pw_double, ← pw_lg, ← cast_sub_ge, ← cast_sub_ge, ← sq, Nat.cast_pow, Nat.cast_div_le, ← sq_abs, mag_eq, q, scale, pow_add _ 60 (2 * _)]
  --> ⊢ (2 ^ List.length w / 2 ^ colU k w) ^ 2 * ((1048576 + ↑(colQ k w)) / 2 ^ 60) - (2 ^ List.length w / 2 ^ colU k w * (↑(be_mag (colV k w)) / 2 ^ 61)) ^ 2 - (2 ^ List.length w / 2 ^ colU k w) ^ 2 * (↑a / 2 ^ 60) ≤ 2 ^ (2 * List.length w) * (↑(1048576 + colQ k w) - (↑(be_mag (colV k w)) / ↑2147483648) ^ 2 - ↑a) / (2 ^ 60 * 2 ^ (2 * colU k w))
  push_cast; apply le_of_eq; field_simp; /-> ⊢ (2 ^ List.length w) ^ 2 * ((1048576 + ↑(colQ k w)) * 2 ^ 62 - ↑(be_mag (colV k w)) ^ 2 - 2 ^ 62 * ↑a) * 2147483648 ^ 2 * 2 ^ (2 * colU k w) = (2 ^ colU k w) ^ 2 * 2 ^ 62 * 2 ^ (2 * List.length w) * ((1048576 + ↑(colQ k w)) * 2147483648 ^ 2 - ↑(be_mag (colV k w)) ^ 2 - ↑a * 2147483648 ^ 2) -/ ring

theorem coef_ge {l n} (hl : l < lin_ny) (hn : ¬512 ≤ n) (h : x ≼ a) (k : y ≼ b) : x * x * be_cc l n + y ≼ be_coef l n a b :=
  ((h.mul h).mul (const_le hl (n + 3))).add k

theorem bound_ge {l n o P b'} (hl : l < lin_ny) (h : x ≼ a) (k : z * z * be_cc l n + b' ≼ b) (g : z ≼ c) (m : y ≼ d) :
    quad l n (se_pw o) (se_pw P) x b' z y ≼ be_bound l o P a b c d :=
  (((g.mul h).mul ((const_le hl 1).mul (.refl o))).mul m.sqrt).add ((k.mul (.refl P)).mul m)

end Lin.Bell
end

section -- Mart.Main
/-! R3: `sy_run` estimates the cost of the violations. -/

namespace Lin.Bell
open Finset Real Base Master Numerics Prob
open Search (sub sub_eq Has Machine Spec pw_mul pw_pos)
noncomputable section
set_option maxHeartbeats 300000

def limb (w : Word) (i : ℕ) : ℕ := enc w / 2 ^ (60 * i) % 2 ^ 60

def lom : Word → ℕ
  | [] => be_lom
  | c :: w => se_mul (be_lwt (st w) c.toNat) (lom w)

def lcap : Word → ℕ
  | [] => be_lcap 2
  | c :: w => se_mul (be_lcap c.toNat) (lcap w)

def acc (k : ℕ) : Word → ℕ
  | [] => 4611686018427387904
  | c :: w => if win w < be_I then acc k w else be_add (acc k w) w.length (colU k w) (colV k w) c.toNat

variable {α : Type} (t l : ℕ)

set_option hygiene false in
local notation "κ" => be_hat t + l

def lg : Word → ℕ
  | [] => 0
  | c :: w => be_g l (win (c :: w)) (node l (c :: w ++ [false])) (node l (c :: w ++ [true])) (c :: w).length (ctx (ms_M * (1 - l)) (c :: w)) (acc κ (c :: w))
      (age l (c :: w)) (be_gg l w.length (lg w) (colU κ w) (colV κ w))

abbrev Row (α : Type) := (_ _ _ _ _ _ _ _ _ _ _ _ _ _ _ _ _ _ _ _ _ : ℕ) → α

def atWord (f : Row α) (w : Word) : α := f (win w) (node l w) (node l (w ++ [false])) (node l (w ++ [true])) w.length (ctx (ms_M * (1 - l)) w) (st w)
  (lom w) (lcap w) (acc κ w) (age l w) (limb w 0) (limb w 1) (ess w) (dees w) (gaps w) (debt l w) (lg t l w) (colU κ w) (colQ κ w) (colV κ w)

def atRow (f : Row α) (G : ℕ → ℕ) (m : ℕ) : α := letI g (i) := G (m + i); letI h (i) := G (m + 18 + i)
  f (g 0) (g 1) (g 2) (g 3) (g 4) (g 5) (g 6) (g 7) (g 8) (g 9) (g 10) (g 11) (g 12) (g 13) (g 14) (g 15) (g 16) (g 17) (h 1) (h (lin_width κ - 2)) (h (lin_width κ - 1))

def cols (w : Word) (i : ℕ) : ℕ := if i < 18 then (atWord t l (fun a b c d e f g h j k l m n o p q r s _ _ _ => [a, b, c, d, e, f, g, h, j, k, l, m, n, o, p, q, r, s]) w).getD i 0
  else state κ w (i - 18)

def spec : Spec where
  state := cols t l
  own := atWord t l (be_own t l)
  kids := atWord t l (be_below t 1 0 l)
  sib w := atWord t l (be_below t 0 (be_used (colQ κ (true :: w)) (colU κ (true :: w) - colU κ w)) l) w
  test w thr := atWord t l (be_test t l) w + 2 * |thr|

def machine (k : ℕ) : Machine where
  width := 18 + lin_width κ
  gap := sy_gap k
  root := sy_root k
  lam := sy_lam k
  g := sy_grain k
  start j := if j < 18 then be_init l j else lin_start κ (j - 18)
  col G p m c i := if i < 18 then if i = 17 then atRow t l (fun e _ a b n x _ _ _ z k _ _ _ _ _ _ _ _ _ _ => be_g l e a b n x z k) G m
      (atRow t l (fun _ _ _ _ n _ _ _ _ _ _ _ _ _ _ _ _ g u _ v => be_gg l n g u v) G p)
    else atRow t l (be_col i c l) G p else step κ G (p + 18) (m + 18) c (i - 18)
  own G m _ := atRow t l (be_own t l) G m
  kids G m _ := atRow t l (be_below t 1 0 l) G m
  sib G p m _ := atRow t l (be_below t 0 (be_used (G (m + 18 + (lin_width κ - 2))) (G (m + 18 + 1) - G (p + 18 + 1))) l) G p
  test G m _ thr := atRow t l (be_test t l) G m + 2 * |thr|

theorem runs (m k) : ((machine (k / lin_ny) (k % lin_ny) k).thin m).Runs (sy_task m k) := fun x0 x1 d =>
  letI t := k / lin_ny; letI l := k % lin_ny; letI a := lin_aut κ; letI n := lin_width κ
  ⟨sy_try.T m k x0 x1 d t l κ a (lin_r a) (lin_off a) n (sy_gap k) (4 + (18 + n)) (4 + (18 + n) + 7),
    fun e => by rw [sy_try.T]; simp only [↓earlier]; rfl, fun cap n => sy_task.eq_def ..⟩

variable {t l}

theorem quad_join {n} {o P a b g x y z : ℝ} (k : x + y ≤ z) (h : 0 ≤ a ∧ 0 ≤ b ∧ 0 ≤ x ∧ 0 ≤ y ∧ 0 ≤ g ∧ 0 ≤ o ∧
    0 ≤ (g * g * be_cc l n + be_b l) * P) :
    quad l n o P √b (be_b l) g x + quad l n o P √a (be_b l) g y ≤ quad l n o P √(a + b) (be_b l) g z := by
  have cs := sum_sqrt_mul_sqrt_le univ (f := ![a, b]) (g := ![y, x]) (by simp [h]) (by simp [h])
  --> cs : ∑ i, √(![a, b] i) * √(![y, x] i) ≤ √(∑ i, ![a, b] i) * √(∑ i, ![y, x] i)
  obtain ⟨-, -, -, -, _, _, _⟩ := h
  --> left✝¹ : 0 ≤ g;  left✝ : 0 ≤ o;  right✝ : 0 ≤ (g * g * be_cc l n + be_b l) * P
  simp [quad, add_comm y] at cs ⊢
  --> cs : √a * √y + √b * √x ≤ √(a + b) * √(x + y)
  --> ⊢ g * √b * (be_a l * o) * √x + (g * g * be_cc l n + be_b l) * P * x + (g * √a * (be_a l * o) * √y + (g * g * be_cc l n + be_b l) * P * y) ≤ g * √(a + b) * (be_a l * o) * √z + (g * g * be_cc l n + be_b l) * P * z
  grw [← k]; /-> ⊢ … ≤ g * √(a + b) * (be_a l * o) * √(x + y) + (g * g * be_cc l n + be_b l) * P * (x + y) -/ linear_combination g * be_a l * o * cs

theorem limbs (c : Bool) (w) : be_limb (limb w 0) c.toNat = limb (c :: w) 0 ∧ be_limb (limb w 1) (limb w 0 / 576460752303423488) = limb (c :: w) 1 := by
  have := c.toNat_le
  --> this : c.toNat ≤ 1
  simp [be_limb, limb, enc]; /-> ⊢ (2 * (enc w % 1152921504606846976) + c.toNat) % 1152921504606846976 = (c.toNat + 2 * enc w) % 1152921504606846976 ∧ (2 * (enc w / 1152921504606846976 % 1152921504606846976) + enc w % 1152921504606846976 / 576460752303423488) % 1152921504606846976 = (c.toNat + 2 * enc w) / 1152921504606846976 % 1152921504606846976 -/ omega

theorem sub_root {x : Word → ℝ} (h : ∀ w, 0 ≤ x w) (w k) : sub x k w ≤ sub x (w.length + k) [] := by
  have p (k w) : 0 ≤ sub x k w := by simp [sub_eq, sum_nonneg, h]
  induction w generalizing k with
  --> ⊢ sub x k [] ≤ sub x ([].length + k) []
  | nil => simp
  --> c : Bool;  w : List Bool;  ih : ∀ (k : ℕ), sub x k w ≤ sub x (w.length + k) []
  --> ⊢ sub x k (c :: w) ≤ sub x ((c :: w).length + k) []
  | cons c w ih => grw [List.length_cons, add_right_comm, add_assoc, ← ih, sub, ← h]; /-> ⊢ sub x k (c :: w) ≤ 0 + (sub x k (true :: w) + sub x k (false :: w)) -/ cases c <;> simp [p]

variable [ok : Mart.Y.Ok]

theorem computes (ht : t < lin_tracks) (hl : l < lin_ny) (k) : (machine t l k).Computes (spec t l) := by
  have a {G m n w} (h : Has G m (18 + n) (cols t l w)) : Has G (m + 18) n (state κ w) := fun i hi => by
    --> G : ℕ → ℕ;  m n : ℕ;  w : Word;  h : Has G m (18 + n) (cols t l w);  i : ℕ;  hi : i < n
    --> ⊢ G (m + 18 + i) = state (be_hat t + l) w i
    rw [add_assoc, h _ (by omega)]; /-> ⊢ cols t l w (18 + i) = state (be_hat t + l) w i -/ simp [cols]
  have b {α G m w} (h : Has G m (18 + lin_width κ) (cols t l w)) (f : Row α) : atRow t l f G m = atWord t l f w := by
    have e (i) (hi : i < 18) := h i (by omega)
    --> e : ∀ i < 18, G (m + i) = cols t l w i
    simp only [atRow, has_cols (a h)]; simp only [e, Nat.reduceLT]; /-> ⊢ f (cols t l w 0) (cols t l w 1) (cols t l w 2) (cols t l w 3) (cols t l w 4) (cols t l w 5) (cols t l w 6) (cols t l w 7) (cols t l w 8) (cols t l w 9) (cols t l w 10) (cols t l w 11) (cols t l w 12) (cols t l w 13) (cols t l w 14) (cols t l w 15) (cols t l w 16) (cols t l w 17) (colU (be_hat t + l) w) (colQ (be_hat t + l) w) (colV (be_hat t + l) w) = atWord t l f w -/ rfl
  refine ⟨fun j _ => ?_, fun {G p m w j} c hp hm hj => ?_, fun h => b h (be_own t l), fun h => b h (be_below t 1 0 l), fun h h' => ?_, fun h => ?_⟩
  --> j : ℕ;  x✝ : j < (machine t l k).width  ⊢ (machine t l k).start j = (spec t l).state [] j
  · exact ite_congr rfl (fun _ => by interval_cases j <;> rfl) fun _ => by rw [state_nil]
  --> G : ℕ → ℕ;  p m : ℕ;  w : Word;  j : ℕ;  c : Bool
  --> hp : Has G p (machine t l k).width ((spec t l).state w);  hm : Has G m j ((spec t l).state (c :: w))
  --> hj : j < (machine t l k).width  ⊢ (machine t l k).col G p m c.toNat j = (spec t l).state (c :: w) j
  · refine ite_congr rfl (fun k => ?_) fun k => ?_
    --> hp : Has G p (machine t l k✝).width ((spec t l).state w);  hj : j < (machine t l k✝).width
    --> k : j < 18  ⊢ (long)
    · rw [b hp, b hp]; split
      --> h✝ : j = 17
      --> ⊢ atRow t l (fun e x a b n x_1 x_2 x_3 x_4 z k x_5 x_6 x_7 x_8 x_9 x_10 x_11 x_12 x_13 x_14 => be_g l e a b n x_1 z k) G m (atWord t l (fun x x_1 x_2 x_3 n x_4 x_5 x_6 x_7 x_8 x_9 x_10 x_11 x_12 x_13 x_14 x_15 g u x_16 v => be_gg l n g u v) w) = (atWord t l (fun a b c d e f g h j k l m n o p q r s x x_1 x_2 => [a, b, c, d, e, f, g, h, j, k, l, m, n, o, p, q, r, s]) (c :: w)).getD j 0
      · subst j; rw [Has] at hm; simp only [atRow, hm, Nat.reduceLT]; /-> hm : ∀ i < 17, G (m + i) = (spec t l).state (c :: w) i;  hj : 17 < (machine t l k✝).width;  k : 17 < 18  ⊢ be_g l ((spec t l).state (c :: w) 0) ((spec t l).state (c :: w) 2) ((spec t l).state (c :: w) 3) ((spec t l).state (c :: w) 4) ((spec t l).state (c :: w) 5) ((spec t l).state (c :: w) 9) ((spec t l).state (c :: w) 10) … = … 17 0 -/ rfl
      --> h✝ : ¬j = 17
      --> ⊢ atWord t l (be_col j c.toNat l) w = (atWord t l (fun a b c d e f g h j k l m n o p q r s x x_1 x_2 => [a, b, c, d, e, f, g, h, j, k, l, m, n, o, p, q, r, s]) (c :: w)).getD j 0
      replace k : j < 17 := by omega
      rw [atWord, atWord, ctx_cons, ← (limbs ..).1, ← (limbs ..).2]; clear * - k; interval_cases j <;> rfl
    --> hp : Has G p (machine t l k✝).width ((spec t l).state w);  hj : j < (machine t l k✝).width
    --> k : ¬j < 18
    --> ⊢ step (be_hat t + l) G (p + 18) (m + 18) c.toNat (j - 18) = state (be_hat t + l) (c :: w) (j - 18)
    · rw [not_lt] at k
      --> k : 18 ≤ j
      exact step_eq (track_eq ht hl).1 (a hp) (a (by rwa [Nat.add_sub_cancel' k])) (Nat.sub_lt_left_of_lt_add k hj)
  --> G✝ : ℕ → ℕ;  w✝ : Word;  h : Has G✝ p✝ (machine t l k).width ((spec t l).state w✝)
  --> h' : Has G✝ m✝ (machine t l k).width ((spec t l).state (true :: w✝))
  --> ⊢ (machine t l k).sib G✝ p✝ m✝ (List.length w✝) = (spec t l).sib w✝
  · simp only [machine, spec, b h, has_cols (a h'), has_cols (a h)]
  --> G✝ : ℕ → ℕ;  w✝ : Word;  h : Has G✝ m✝ (machine t l k).width ((spec t l).state w✝)
  --> ⊢ (machine t l k).test G✝ m✝ (List.length w✝) = (spec t l).test w✝
  · simp only [machine, spec, b h]

theorem logs_ge (w) : om w ≤ se_pw (lom w) ∧ my.y.cap w ≤ se_pw (lcap w) := by
  induction w with
  --> ⊢ om [] ≤ se_pw (lom []) ∧ my.y.cap [] ≤ se_pw (lcap [])
  | nil => simp [om, lom, lcap, Side.cap, ms, my, Params.y, ok.be_consts]
  | cons c w ih =>
    --> c : Bool;  w : List Bool;  ih : om w ≤ se_pw (lom w) ∧ my.y.cap w ≤ se_pw (lcap w)
    --> ⊢ om (c :: w) ≤ se_pw (lom (c :: w)) ∧ my.y.cap (c :: w) ≤ se_pw (lcap (c :: w))
    have := om_pos w; have := my.y.cap_pos w
    --> this✝ : 0 < om w;  this : 0 < my.y.cap w
    grw [lom, lcap, ← pw_mul, ← pw_mul, ← ih.1, ← ih.2, ← (ok.be_states _ (Master.st_lt w)).2.2 _ c.toNat_lt, ← (ok.be_letters _ c.toNat_lt).2]
    --> ⊢ om (c :: w) ≤ ms_wt (st w) c.toNat * om w ∧ my.y.cap (c :: w) ≤ be_lam c.toNat * my.y.cap w
    exact ⟨le_rfl, by cases c <;> exact (mul_left_comm ..).le⟩

omit ok in
theorem acc_near (w) (h : win w < be_I ∨ t = trk w) (z : acc κ w ≠ 0) : |mart (hat l) w - be_z (acc κ w)| ≤ w.length * (2 * be_ulp) := by
  have : 0 < be_ulp := Pos.pos
  induction w with
  --> h : win [] < be_I ∨ t = trk [];  z : acc (be_hat t + l) [] ≠ 0
  --> ⊢ |mart (hat l) [] - be_z (acc (be_hat t + l) [])| ≤ ↑[].length * (2 * be_ulp)
  | nil => norm_num [acc, be_z]
  | cons c w ih =>
    --> c : Bool;  w : List Bool
    --> ih : win w < be_I ∨ t = trk w → acc (be_hat t + l) w ≠ 0 → |mart (hat l) w - be_z (acc (be_hat t + l) w)| ≤ ↑w.length * (2 * be_ulp)
    --> h : win (c :: w) < be_I ∨ t = trk (c :: w);  z : acc (be_hat t + l) (c :: w) ≠ 0
    --> ⊢ |mart (hat l) (c :: w) - be_z (acc (be_hat t + l) (c :: w))| ≤ ↑(c :: w).length * (2 * be_ulp)
    simp only [acc, mart_cons, hat.eq_1 l w, trk, win, List.length_cons, Nat.cast_succ] at *
    --> ih : win w < be_I ∨ t = be_hi (win w) → …
    --> h : (if win w < be_I then be_kid (win w) c.toNat else win w) < be_I ∨ t = be_hi (if win w < be_I then be_kid (win w) c.toNat else win w)
    --> z : (if win w < be_I then acc (be_hat t + l) w else be_add (acc (be_hat t + l) w) w.length (colU (be_hat t + l) w) (colV (be_hat t + l) w) c.toNat) ≠ 0
    --> ⊢ |(mart (hat l) w + be_sg c.toNat * if win w < be_I then 0 else val (be_hat (be_hi (win w)) + l) w) - be_z (if win w < be_I then acc (be_hat t + l) w else be_add (acc (be_hat t + l) w) w.length (colU (be_hat t + l) w) (colV (be_hat t + l) w) c.toNat)| ≤ (↑w.length + 1) * (2 * be_ulp)
    have := add_near (acc κ w) κ w c
    --> this : be_add (acc (be_hat t + l) w) w.length (colU (be_hat t + l) w) (colV (be_hat t + l) w) c.toNat ≠ 0 → acc (be_hat t + l) w ≠ 0 ∧ |be_z (be_add (acc (be_hat t + l) w) w.length (colU (be_hat t + l) w) (colV (be_hat t + l) w) c.toNat) - be_z (acc (be_hat t + l) w) - be_sg c.toNat * val (be_hat t + l) w| ≤ 2 * be_ulp
    generalize be_add _ _ _ _ _ = y at *
    --> y : ℕ;  z : (if win w < be_I then acc (be_hat t + l) w else y) ≠ 0
    --> this : y ≠ 0 → acc (be_hat t + l) w ≠ 0 ∧ |be_z y - be_z (acc (be_hat t + l) w) - …| ≤ 2 * be_ulp
    --> ⊢ |… - be_z (if win w < be_I then acc (be_hat t + l) w else y)| ≤ (↑w.length + 1) * (2 * be_ulp)
    grind

section
variable (hl : l < lin_ny)
include hl

theorem gg_ge {w g} (a : age l w ≠ 0) (h : zeta l w ≼ g) (c) :
    zeta l (c :: w) ≼ be_gg l w.length g (colU (be_hat (trk w) + l) w) (colV (be_hat (trk w) + l) w) :=
  ⟨(slope_mem ..).1, min_rec' (_ ≤ se_pw ·) ((slope_mem ..).2.trans ok.be_logs.1)
    (le_trans (by simpa only [old a c] using! zeta_cons a c) (h.add ((const_le hl 0).mul (lh_ge ..))).2)⟩

theorem lg_ge {w} (a : age l w ≠ 0) : zeta l w ≼ lg (trk w) l w := by
  induction w with
  --> a : age l [] ≠ 0  ⊢ zeta l [] ≼ lg (trk []) l []
  | nil => cases a rfl
  | cons c w ih =>
    --> c : Bool;  w : List Bool;  ih : age l w ≠ 0 → zeta l w ≼ lg (trk w) l w;  a : age l (c :: w) ≠ 0
    --> ⊢ zeta l (c :: w) ≼ lg (trk (c :: w)) l (c :: w)
    have s : zeta l (c :: w) ≼ be_ls := ⟨(slope_mem ..).1, (slope_mem ..).2.trans ok.be_logs.1⟩
    rw [lg, be_g]; split_ifs with h z
    --> h : age l (c :: w) ≠ 1
    --> ⊢ zeta l (c :: w) ≼ be_gg l w.length (lg (trk (c :: w)) l w) (colU (be_hat (trk (c :: w)) + l) w) (colV (be_hat (trk (c :: w)) + l) w)
    · have a : age l w ≠ 0 := by clear * - a h; grind [age]
      simpa only [old a c] using gg_ge hl a (ih a) c
    --> h : ¬age l (c :: w) ≠ 1;  z : acc (be_hat (trk (c :: w)) + l) (c :: w) = 0  ⊢ zeta l (c :: w) ≼ be_ls
    · exact s
    --> h : ¬age l (c :: w) ≠ 1;  z : ¬acc (be_hat (trk (c :: w)) + l) (c :: w) = 0
    --> ⊢ zeta l (c :: w) ≼ be_up (be_S l (be_hi (win (c :: w))) (ctx (ms_M * (1 - l)) (c :: w)) (be_th0 (win (c :: w)) (node l (c :: w ++ [false])) (node l (c :: w ++ [true]))) (be_z (acc (be_hat (trk (c :: w)) + l) (c :: w))) + be_kap l * (↑(c :: w).length * (2 * be_ulp)))
    · exact s.up (by grw [← acc_near _ (.inr rfl) z, ← slope_le]; /-> ⊢ zeta l (c :: w) ≤ be_S l (be_hi (win (c :: w))) (ctx (ms_M * (1 - l)) (c :: w)) … (mart (hat l) (c :: w)) -/ rfl)

end

variable (A : Foe)

theorem excess_ge {w P} (h : my.y.cap w ≤ P) (d b) : A.p w * max d 0 ≤ P * be_excess w.length (limb w 0) (limb w 1) (max d 0) b := by
  rw [be_excess]; split; /-> h✝ : max d 0 < 1e-9 * (1 + b)  ⊢ A.p w * max d 0 ≤ P * max d 0 -/ grw [(A.adv.fits w).p_le, h]
  --> h✝ : ¬max d 0 < 1e-9 * (1 + b)
  --> ⊢ A.p w * max d 0 ≤ P * (max d 0 * |my_K (List.length w) (limb w 0) (limb w 1)| / ms_Ky)
  have := weight_pos lamY_pos w; have : 0 < ms_Ky := ms.Ky_pos
  have k : A.p w ≤ |my_K w.length (limb w 0) (limb w 1)| * weight lamY w :=
    A.out.elim (fun e => by simp [e]; positivity) fun o => by grw [o.cap, ← le_abs_self]; /-> o : Output A.p A.δ' A.D  ⊢ my_K (List.length w) (enc w / 2 ^ (60 * 0) % 2 ^ 60) (enc w / 2 ^ (60 * 1) % 2 ^ 60) * weight lamY w ≤ … * weight lamY w -/ rfl
  grw [k, ← show ms_Ky * weight lamY w ≤ P from h]; field_simp; /-> ⊢ … * max d 0 ≤ |my_K (List.length w) (limb w 0) (limb w 1)| * max d 0 -/ rfl

theorem tiers_ge (w a b) : A.p (false :: w) * a + A.p (true :: w) * b - A.spent l w ≤ be_tiers l w.length (st w) (lom w) (lcap w) (limb w 0) (limb w 1) a b := by
  have := Search.unit_pos
  --> this : 0 < se_unit
  simp only [be_tiers]
  generalize hL : se_unit * _ = L
  --> L : ℝ;  hL : se_unit * ↑(max (lcap w - lom w - be_hint 515) 1048576) = L  ⊢ (long)
  generalize min a b - _ = h
  --> h : ℝ  ⊢ (long)
  have k (c : Bool) (d) : A.p (c :: w) * (d - max h 0) - (w.length + 1 - ms_M : ℕ) * be_rate l 0 w.length * A.δ (c :: w) ≤
      be_rate l 0 w.length * (exp (min (max d 0 / be_rate l 0 w.length) L) - 1) * (ms_wt (st w) c.toNat * se_pw (lom w)) + be_lam c.toNat * se_pw (lcap w) *
      be_excess (c :: w).length (limb (c :: w) 0) (limb (c :: w) 1) (max (d - be_rate l 0 w.length * L - max h 0) 0) (max h 0) := by
    have := A.pos (c :: w)
    --> this : 0 ≤ A.p (c :: w)
    grw [← excess_ge A (by grw [cap_cons, be_lam, (logs_ge w).2]), mul_sub, sub_right_comm, ← List.length_cons (a := c), show ms_M = my.n1 from rfl,
      fits_kink (L := min (max d 0 / be_rate l 0 w.length) L) (A.adv.fits (c :: w))
        (mul_le_mul_of_nonneg_left (logs_ge w).1 (ok.ms_step _ (Master.st_lt w) _ c.toNat_lt).2.1.le) Pos.pos.le (by subst L; /-> ⊢ 0 ≤ min (max d 0 / be_rate l 0 w.length) (se_unit * ↑(max (lcap w - lom w - be_hint 515) 1048576)) -/ positivity),
      add_sub_assoc, ← mul_sub, mul_min_of_nonneg _ _ Pos.pos.le, mul_div_cancel₀ _ Pos.pos.ne']
    --> ⊢ … + A.p (c :: w) * (max (d - min (max d 0) (be_rate l 0 w.length * L)) 0 - max h 0) ≤ be_rate l 0 w.length * (rexp (min (max d 0 / be_rate l 0 w.length) L) - 1) * (ms_wt (st w) c.toNat * se_pw (lom w)) + A.p (c :: w) * max … 0
    gcongr _ + _ * ?_; clear * -; /-> ⊢ … - max h 0 ≤ … -/ grind
  simp only [← limbs] at k
  --> k : ∀ (c : Bool) (d : ℝ), … ≤ … + be_lam c.toNat * se_pw (lcap w) * be_excess (c :: w).length (be_limb (limb w 0) c.toNat) (be_limb (limb w 1) (limb w 0 / 576460752303423488)) … (max h 0)
  --> ⊢ (long)
  have u := k false a; have v := k true b
  simp only [Bool.toNat_false, Bool.toNat_true, List.length_cons, Foe.spent] at u v ⊢
  --> u : A.p (false :: w) * (a - max h 0) - ↑(w.length + 1 - ms_M) * be_rate l 0 w.length * A.δ (false :: w) ≤ be_rate l 0 w.length * (rexp (min (max a 0 / be_rate l 0 w.length) L) - 1) * (ms_wt (st w) 0 * se_pw (lom w)) + be_lam 0 * se_pw (lcap w) * be_excess (w.length + 1) (be_limb (limb w 0) 0) (be_limb (limb w 1) (limb w 0 / 576460752303423488)) (max (a - be_rate l 0 w.length * L - max h 0) 0) (max h 0)
  --> v : A.p (true :: w) * (b - max h 0) - ↑(w.length + 1 - ms_M) * be_rate l 0 w.length * A.δ (true :: w) ≤ be_rate l 0 w.length * (rexp (min (max b 0 / be_rate l 0 w.length) L) - 1) * (ms_wt (st w) 1 * se_pw (lom w)) + be_lam 1 * se_pw (lcap w) * be_excess (w.length + 1) (be_limb (limb w 0) 1) (be_limb (limb w 1) (limb w 0 / 576460752303423488)) (max (b - be_rate l 0 w.length * L - max h 0) 0) (max h 0)
  --> ⊢ (long)
  linear_combination u + v + excess_ge A (logs_ge w).2 h 0 + max h 0 * A.adv.flow w

theorem cost_ge {w} (d : ℕ → ℝ) (h : ∀ c, rise l c w ≤ d c.toNat) :
    A.gain l w ≤ max 0 (be_cost l w.length (st w) (lom w) (lcap w) (limb w 0) (limb w 1) (d 0) (d 1)) := by
  have := A.pos (false :: w); have := A.pos (true :: w)
  --> this✝ : 0 ≤ A.p (false :: w);  this : 0 ≤ A.p (true :: w)
  have e : limb w 0 % 2 ^ ms_M = enc w % 2 ^ ms_M := by rw [limb, Nat.mod_mod_of_dvd _ (pow_dvd_pow 2 (by simp [ok.be_consts]))]; /-> ⊢ enc w / 2 ^ (60 * 0) % 2 ^ ms_M = enc w % 2 ^ ms_M -/ simp
  simp only [be_cost, ← tnh.eq_1, e]
  generalize ht : ite (ms_M ≤ _) _ (0 : ℝ) = t
  --> t : ℝ
  --> ht : (if ms_M ≤ List.length w then be_clamp (2 * be_rate l 1 (List.length w)) 0.9 (d 0 - d 1) else 0) = t
  --> ⊢ A.gain l w ≤ max 0 (be_tiers l (List.length w) (st w) (lom w) (lcap w) (limb w 0) (limb w 1) (d 0 + be_rate l 1 (List.length w) * (max (t * tnh (ms_lo (enc w % 2 ^ ms_M))) (t * tnh (ms_hi (enc w % 2 ^ ms_M))) + t ^ 2 / 2 - t)) (d 1 + be_rate l 1 (List.length w) * (max (t * tnh (ms_lo (enc w % 2 ^ ms_M))) (t * tnh (ms_hi (enc w % 2 ^ ms_M))) + t ^ 2 / 2 + t)))
  have k : t * (A.p (false :: w) - A.p (true :: w)) ≤ _ := open Classical in if l : ms_M ≤ w.length ∧ A.p ≠ 0 then (A.out.resolve_left l.2).back w t l.1
    else by rcases not_and_or.1 l with l | l; simp [← ht, l, A.nonneg]; /-> h : ∀ (c : Bool), rise l✝¹ c w ≤ d c.toNat;  ht : (if ms_M ≤ List.length w then be_clamp (2 * be_rate l✝¹ 1 (List.length w)) 0.9 (d 0 - d 1) else 0) = t;  l✝ : ¬(ms_M ≤ List.length w ∧ A.p ≠ 0);  l : ¬A.p ≠ 0  ⊢ t * (A.p (false :: w) - A.p (true :: w)) ≤ A.p w * (… + t ^ 2 / 2) + A.δ' w -/ simp [not_not.1 l, A.nonneg]
  --> k : t * (A.p (false :: w) - A.p (true :: w)) ≤ A.p w * (max (t * tnh (ms_lo (enc w % 2 ^ ms_M))) (t * tnh (ms_hi (enc w % 2 ^ ms_M))) + t ^ 2 / 2) + A.δ' w
  grw [← tiers_ge A, Foe.gain, h, h]; gcongr max 0 ?_
  --> ⊢ A.p (false :: w) * d false.toNat + A.p (true :: w) * d true.toNat - A.spent l w - be_rate l 1 (List.length w) * A.δ' w ≤ A.p (false :: w) * … + A.p (true :: w) * … - A.spent l w
  rw [← A.adv.flow w] at k
  --> k : … ≤ (A.p (false :: w) + A.p (true :: w)) * … + A.δ' w
  simp only [Bool.toNat_false, Bool.toNat_true]
  --> ⊢ A.p (false :: w) * d 0 + A.p (true :: w) * d 1 - A.spent l w - … ≤ …
  linear_combination be_rate l 1 w.length * k

theorem test_ge (hl : l < lin_ny) {w} (e : t = trk w) (b : ¬(age l w = 0 ∧ be_dp (node l w) = 0 ∨ t ≠ be_hi (win w))) :
    min 1 (A.gain l w) ≤ atWord t l (be_test t l) w := by
  delta atWord be_test; extract_lets; rename_i rad err base d
  --> A✝ B✝ h✝ : ℝ;  R✝ : ℝ → ℝ;  rad err base : ℝ;  d : ℕ → ℝ
  --> ⊢ min 1 (A.gain l w) ≤ if age l w = 0 ∧ be_dp (node l w) = 0 ∨ t ≠ be_hi (win w) then 0 else if acc (be_hat t + l) w = 0 ∧ age l w = 1 then 1 else max (max 0 (be_cost l (List.length w) (st w) (lom w) (lcap w) (limb w 0) (limb w 1) (d 0) (d 1))) (1e-21 * se_pw (lom w))
  rw [if_neg b]; split; /-> h✝ : acc (be_hat t + l) w = 0 ∧ age l w = 1  ⊢ min 1 (A.gain l w) ≤ 1 -/ exact min_le_left ..
  --> h✝ : ¬(acc (be_hat t + l) w = 0 ∧ age l w = 1)  ⊢ min 1 (A.gain l w) ≤ …
  refine min_le_of_right_le (le_max_of_le_left (cost_ge A d fun c => ?_))
  --> c : Bool  ⊢ rise l c w ≤ d c.toNat
  by_cases a : age l w = 0
  --> a : age l w = 0
  · simp [rise, d, a]
  --> a : ¬age l w = 0
  subst e
  --> b : ¬(age l w = 0 ∧ be_dp (node l w) = 0 ∨ trk w ≠ be_hi (win w))
  --> h✝ : ¬(acc (be_hat (trk w) + l) w = 0 ∧ age l w = 1)
  simp +zetaDelta only [if_neg a, show be_val w.length (colU _ w) (colV _ w) = _ from (old a c).2.2.2.2.1]
  split
  --> h✝ : acc (be_hat (trk w) + l) w = 0  ⊢ rise l c w ≤ be_inc l be_smax |hat l w|
  · exact rise_le (by omega) (slope_mem ..).2 c
  --> h✝ : ¬acc (be_hat (trk w) + l) w = 0  ⊢ (long)
  split
  --> h✝ : 1 < age l w ∧ lg (trk w) l w + be_lh (List.length w) (colU (be_hat (trk w) + l) w) (colV (be_hat (trk w) + l) w) < 8535408640
  --> ⊢ rise l c w ≤ be_inc l (se_pw (lg (trk w) l w)) |hat l w|
  · exact rise_le (by omega) (lg_ge hl a).2 c
  --> h✝ : ¬(1 < age l w ∧ lg (trk w) l w + be_lh (List.length w) (colU (be_hat (trk w) + l) w) (colV (be_hat (trk w) + l) w) < 8535408640)
  --> ⊢ (long)
  have k : _ ≤ rad := acc_near w (.inr rfl) ‹_›
  --> k : |mart (hat l) w - be_z (acc (be_hat (trk w) + l) w)| ≤ rad  ⊢ (long)
  have k' := (abs_sub_comm ..).trans_le k; have := (abs_nonneg _).trans k
  --> k' : |be_z (acc (be_hat (trk w) + l) w) - mart (hat l) w| ≤ rad;  this : 0 ≤ rad  ⊢ (long)
  have n (a b) (ha : |a - mart (hat l) w| ≤ |hat l w| + rad) (hb : |b - a| ≤ rad) :
      res l w b ≤ res l w a + be_inc l (se_pw (lg (trk w) l w) + be_kap l * (|hat l w| + rad)) rad :=
    (R_le (trk_m w) ..).trans (add_le_add le_rfl (inc_mono (by grw [← ha, ← (lg_ge hl ‹_›).2]; exact slope_le ..) hb (by positivity) (abs_nonneg _)))
  rw [rise, if_neg a]
  refine sub_le_sub (n _ _ (by grw [add_sub_right_comm, abs_add_le, sg_le, k', add_comm]) (by simpa)) ?_
  split; /-> h✝ : age l w ≤ 1  ⊢ 0 ≤ 0 -/ rfl
  --> h✝ : ¬age l w ≤ 1
  --> ⊢ be_R l (trk w) (ctx (ms_M * (1 - l)) w) (be_th0 (win w) (node l (w ++ [false])) (node l (w ++ [true]))) (be_lin (win w) (node l w) (node l (w ++ [false])) (node l (w ++ [true])) (debt l w)) (be_z (acc (be_hat (trk w) + l) w) + 0) - be_inc l (se_pw (lg (trk w) l w) + be_kap l * (|hat l w| + ↑(List.length w) * (2 * be_ulp))) (↑(List.length w) * (2 * be_ulp)) ≤ res l w (mart (hat l) w)
  exact sub_le_iff_le_add.2 (n _ _ (by simp; positivity) (by simpa))

theorem bounds (hl : l < lin_ny) {x : Word → ℝ} {N} (x0 : ∀ w, 0 ≤ x w) (le : ∀ w, x w ≤ A.gain l w) (off : ∀ w, t ≠ trk w → x w = 0) (tot : sub x N [] ≤ 1) :
    (spec t l).Bounds N x := by
  have Z : se_pw se_Z = 1 := by simp [se_pw]
  have s0 (k w) : 0 ≤ sub x k w := by simp [sub_eq, sum_nonneg, x0]
  have one {k w} (h : w.length + 1 + k = N) : x w + (sub x k (true :: w) + sub x k (false :: w)) ≤ 1 :=
    (sub_root x0 w (k + 1)).trans (by rwa [add_comm k, ← add_assoc, h])
  have le1 {w : Word} (h : w.length < N) : x w ≤ 1 := by grw [← one (w := w) (Nat.add_sub_cancel' h), ← s0, ← s0]; /-> ⊢ x w ≤ x w + (0 + 0) -/ simp
  have le0 {w} (a : age l w = 0 ∧ be_dp (node l w) = 0 ∨ t ≠ be_hi (win w)) : x w ≤ 0 := by
    refine a.elim (fun a => ?_) fun a => (off w a).le
    --> a : age l w = 0 ∧ be_dp (node l w) = 0
    grw [le, gain_le' (s := 0) A (by simp [rise, a]), Foe.spent, ← (A.adv.fits _).2, ← (A.adv.fits _).2]; /-> ⊢ max 0 (A.p w * 0 - ↑(List.length w + 1 - ms_M) * be_rate l 0 (List.length w) * (0 + 0)) ≤ 0 -/ simp
  have below {k w} (h : w.length + 1 + k = N) (i : ℕ) (hi : i < 2) {u : ℕ}
      (e : scale κ w ^ 2 * (u / 2 ^ 60) ≤ (1 - i) * (lin_w 1 1 * q κ (true :: w))) :
      i * sub x k (true :: w) + sub x k (false :: w) ≤ se_pw (atWord t l (be_below t i u l) w) := by
    have : i * sub x k (true :: w) + sub x k (false :: w) ≤ 1 := by grw [← one h, ← x0]; /-> ⊢ ↑i * sub x k (true :: w) + sub x k (false :: w) ≤ 0 + (sub x k (true :: w) + sub x k (false :: w)) -/ interval_cases i <;> simp [s0]
    rw [atWord, be_below]; split
    --> h✝ : t < be_lo (win w) ∨ be_hi (win w) < t
    --> ⊢ ↑i * sub x k (true :: w) + sub x k (false :: w) ≤ se_pw 0
    · have this (u c) := off (u ++ c :: w) (by have := trk_mem (u ++ [c]) w; rw [← List.append_cons, trk.eq_1 w] at this; /-> e : scale (be_hat t + l) w ^ 2 * (↑u✝ / 2 ^ 60) ≤ (1 - ↑i) * (lin_w 1 1 * q (be_hat t + l) (true :: w));  u : Word;  c : Bool;  this : be_lo (win w) ≤ trk (u ++ c :: w) ∧ trk (u ++ c :: w) ≤ be_hi (win w)  ⊢ t ≠ trk (u ++ c :: w) -/ omega)
      --> this : ∀ (u : Word) (c : Bool), x (u ++ c :: w) = 0
      simp [sub_eq, this, le_of_lt]
    --> h✝ : ¬(t < be_lo (win w) ∨ be_hi (win w) < t)
    --> ⊢ … ≤ se_pw (if age l w = 0 ∨ 512 ≤ List.length w then se_Z else 18000 * i + be_bound l (lom w) (lcap w) (be_lO (st w) i) (be_coarse l (List.length w) (be_gg l (List.length w) (lg t l w) (colU (be_hat t + l) w) (colV (be_hat t + l) w))) (be_gg l (List.length w) (lg t l w) (colU (be_hat t + l) w) (colV (be_hat t + l) w)) (be_ly (List.length w) (colU (be_hat t + l) w) (colQ (be_hat t + l) w) (colV (be_hat t + l) w) u))
    split_ifs with a; /-> a : age l w = 0 ∨ 512 ≤ List.length w  ⊢ ↑i * sub x k (true :: w) + sub x k (false :: w) ≤ se_pw se_Z -/ rwa [Z]
    --> a : ¬(age l w = 0 ∨ 512 ≤ List.length w)  ⊢ … ≤ se_pw (18000 * i + …)
    obtain ⟨a, n⟩ := not_or.1 a
    --> a : ¬age l w = 0;  n : ¬512 ≤ List.length w
    obtain rfl : t = trk w := by
      have := ((ok.be_nodes _ (win_spec w).1).2.2.2 0 two_pos).2
      --> this : win w < be_I ∨ be_I ≤ be_ext (win w) 0 ∧ be_lo (win w) = be_hi (win w)
      have := (old a true).2.2.2.2.2.2
      --> this : ¬win w < be_I
      rw [trk]; /-> ⊢ t = be_hi (win w) -/ omega
    --> ⊢ … ≤ se_pw (18000 * i + be_bound l (lom w) (lcap w) (be_lO (st w) i) (be_coarse l (List.length w) (be_gg l (List.length w) (lg (trk w) l w) (colU (be_hat (trk w) + l) w) (colV (be_hat (trk w) + l) w))) (be_gg l (List.length w) (lg (trk w) l w) (colU (be_hat (trk w) + l) w) (colV (be_hat (trk w) + l) w)) (be_ly (List.length w) (colU (be_hat (trk w) + l) w) (colQ (be_hat (trk w) + l) w) (colV (be_hat (trk w) + l) w) u))
    have hg (c) := (gg_ge hl a (lg_ge hl a) c).2
    --> hg : ∀ (c : Bool), zeta l (c :: w) ≤ se_pw (be_gg l (List.length w) (lg (trk w) l w) (colU (be_hat (trk w) + l) w) (colV (be_hat (trk w) + l) w))
    have s (c) := le_trans (by simp only [sub_eq]; exact sum_le_sum fun _ _ => le _ : sub x k (c :: w) ≤ _) (gain_sub A hl a (logs_ge w).2 (logs_ge w).1 k (hg c))
    --> s : ∀ (c : Bool), sub x k (c :: w) ≤ quad l (List.length w) (se_pw (lom w)) (se_pw (lcap w)) (√(be_Oc (st w) c.toNat)) (be_b l) (se_pw (be_gg l (List.length w) (lg (trk w) l w) (colU (be_hat (trk w) + l) w) (colV (be_hat (trk w) + l) w))) (lin_w 1 c.toNat * q (be_hat (trk w) + l) (c :: w))
    have t := track_eq (trk_lt w) hl
    --> t : lin_nx + lin_ny * trk w + l < lin_count ∧ lin_sideOf (lin_nx + lin_ny * trk w + l) = 1 ∧ lin_track (lin_nx + lin_ny * trk w + l) = trk w
    rw [← be_hat] at t
    --> t : be_hat (trk w) + l < lin_count ∧ lin_sideOf (be_hat (trk w) + l) = 1 ∧ lin_track (be_hat (trk w) + l) = trk w
    generalize be_hat _ + l = K at *
    --> K : ℕ;  e : scale K w ^ 2 * (↑u / 2 ^ 60) ≤ (1 - ↑i) * (lin_w 1 1 * q K (true :: w))
    --> hg : ∀ (c : Bool), zeta l (c :: w) ≤ se_pw (be_gg l (List.length w) (lg (trk w) l w) (colU K w) (colV K w))
    --> s : ∀ (c : Bool), sub x k (c :: w) ≤ quad l (List.length w) (se_pw (lom w)) (se_pw (lcap w)) (√(be_Oc (st w) c.toNat)) (be_b l) (se_pw (be_gg l (List.length w) (lg (trk w) l w) (colU K w) (colV K w))) (lin_w 1 c.toNat * q K (c :: w))
    --> t : K < lin_count ∧ lin_sideOf K = 1 ∧ lin_track K = trk w
    --> ⊢ … ≤ se_pw (18000 * i + be_bound l (lom w) (lcap w) (be_lO (st w) i) (be_coarse l (List.length w) (be_gg l (List.length w) (lg (trk w) l w) (colU K w) (colV K w))) (be_gg l (List.length w) (lg (trk w) l w) (colU K w) (colV K w)) (be_ly (List.length w) (colU K w) (colQ K w) (colV K w) u))
    have ly := q_step w t.1
    --> ly : val K w ^ 2 + lin_W K 0 * q K (false :: w) + lin_W K 1 * q K (true :: w) ≤ q K w
    rw [lin_W, lin_W, t.2.1] at ly
    --> ly : val K w ^ 2 + lin_w 1 0 * q K (false :: w) + lin_w 1 1 * q K (true :: w) ≤ q K w
    have := q_pos (k := K) (true :: w); have := q_pos (k := K) (false :: w)
    --> this✝ : 0 < q K (true :: w);  this : 0 < q K (false :: w)
    refine le_trans ?_ ((bound_ge hl ⟨sqrt_nonneg _, ok.be_logs.2 _ (Master.st_lt w) _ hi⟩
      ((coef_ge hl n ((Le.refl _).mono le_self_add) (const_le hl 2)).mono (le_max_left ..)) (.refl _) (ly_ge (y := i * (lin_w 1 1 * q K (true :: w))
        + lin_w 1 0 * q K (false :: w)) (by unfold lin_w; positivity) (by linarith))).mono le_add_self).2
    --> ⊢ … ≤ quad l (List.length w) (se_pw (lom w)) (se_pw (lcap w)) (√(be_Oc (st w) 0 + ↑i * be_Oc (st w) 1)) (be_const l 2) (se_pw …) (↑i * (lin_w 1 1 * q K (true :: w)) + lin_w 1 0 * q K (false :: w))
    grw [s, s, show be_const l 2 = be_b l from rfl, ← quad_join le_rfl]
    · interval_cases i <;> simp [quad]
    --> ⊢ 0 ≤ be_Oc (st w) 0 ∧ 0 ≤ ↑i * be_Oc (st w) 1 ∧ 0 ≤ ↑i * (lin_w 1 1 * q K (true :: w)) ∧ 0 ≤ lin_w 1 0 * q K (false :: w) ∧ 0 ≤ se_pw … ∧ 0 ≤ se_pw (lom w) ∧ 0 ≤ (se_pw (be_gg l (List.length w) (lg (trk w) l w) (colU K w) (colV K w)) * se_pw (be_gg l (List.length w) (lg (trk w) l w) (colU K w) (colV K w)) * be_cc l (List.length w) + be_b l) * se_pw (lcap w)
    · unfold be_Oc lin_w; /-> ⊢ 0 ≤ (ms_wt (st w) 0 * be_O (ms_nxt (st w) 0)) ^ 2 / (↑(lin_wq 1 0) / 65536) ^ 2 ∧ 0 ≤ ↑i * ((ms_wt (st w) 1 * be_O (ms_nxt (st w) 1)) ^ 2 / (↑(lin_wq 1 1) / 65536) ^ 2) ∧ 0 ≤ ↑i * ((↑(lin_wq 1 1) / 65536) ^ 2 * q K (true :: w)) ∧ 0 ≤ (↑(lin_wq 1 0) / 65536) ^ 2 * q K (false :: w) ∧ … -/ and_intros <;> positivity
  refine ⟨x0, fun w h => ?_, fun k w h => by simpa [spec] using below h 1 one_lt_two (u := 0) (by simp),
    fun k w h => by simpa [spec] using below h 0 two_pos ((used_le ..).trans (by simp)), fun w _ h => le_add_of_le_of_nonneg ?_ (by positivity), fun w _ => ?_⟩
  --> w : Word;  h : List.length w < N  ⊢ x w ≤ se_pw ((spec t l).own w)
  · simp only [spec, atWord, be_own]
    split; /-> h✝ : age l w = 0 ∧ be_dp (node l w) = 0 ∨ t ≠ be_hi (win w)  ⊢ x w ≤ se_pw 0 -/ exact (le0 ‹_›).trans (pw_pos _).le
    --> h✝ : ¬(age l w = 0 ∧ be_dp (node l w) = 0 ∨ t ≠ be_hi (win w))  ⊢ (long)
    obtain rfl : t = trk w := by rw [trk]; omega
    split; /-> h✝ : age l w ≤ 1 ∨ 512 ≤ List.length w  ⊢ x w ≤ se_pw se_Z -/ exact Z ▸ le1 h
    --> h✝ : ¬(age l w ≤ 1 ∨ 512 ≤ List.length w)  ⊢ (long)
    have a : age l w ≠ 0 := by omega
    have n := (not_or.1 ‹_›).2
    --> n : ¬512 ≤ List.length w  ⊢ (long)
    have K : be_kap l ≼ _ := const_le hl 0
    --> K : be_kap l ≼ be_lk l 0  ⊢ (long)
    have g := lg_ge hl a; have d := (old a true).2.2.2.2.1 ▸ lh_ge _ w; have G := g.add (K.mul d); have k := (K.mul d).1
    --> g : zeta l w ≼ lg (trk w) l w
    --> d : |hat l w| ≼ be_lh (List.length w) (colU (be_hat (trk w) + l) w) (colV (be_hat (trk w) + l) w)
    --> G : zeta l w + be_kap l * |hat l w| ≼ se_add (lg (trk w) l w) (se_mul (be_lk l 0) (be_lh (List.length w) (colU (be_hat (trk w) + l) w) (colV (be_hat (trk w) + l) w)))
    --> k : 0 ≤ be_kap l * |hat l w|  ⊢ (long)
    have v (c) : rise l c w ≤ |hat l w| * (zeta l w + be_kap l * |hat l w|) := by grw [rise_le (by omega) le_rfl, be_inc, half_le_self k]
    grw [le]; split
    --> h✝ : be_hint 514 + se_mul (se_mul (se_add (lg (trk w) l w) (se_mul (be_lk l 0) (be_lh (List.length w) (colU (be_hat (trk w) + l) w) (colV (be_hat (trk w) + l) w)))) (be_lh (List.length w) (colU (be_hat (trk w) + l) w) (colV (be_hat (trk w) + l) w))) (be_lk l (List.length w + 3)) < se_Z
    --> ⊢ (long)
    · exact (gain_own A (by rwa [zero_mul, add_zero]) G.1 le_rfl (logs_ge w).2 (logs_ge w).1).trans
        (bound_ge hl .one (coef_ge hl n G ⟨le_rfl, (pw_pos _).le⟩) G (d.mul d)).2
    --> h✝ : ¬be_hint 514 + se_mul (se_mul (se_add (lg (trk w) l w) (se_mul (be_lk l 0) (be_lh (List.length w) (colU (be_hat (trk w) + l) w) (colV (be_hat (trk w) + l) w)))) (be_lh (List.length w) (colU (be_hat (trk w) + l) w) (colV (be_hat (trk w) + l) w))) (be_lk l (List.length w + 3)) < se_Z
    --> ⊢ (long)
    · exact (gain_own A v g.1 K.1 (logs_ge w).2 (logs_ge w).1).trans
        (bound_ge hl .one ((coef_ge hl n g K).mono (le_max_left ..)) ⟨g.1, (le_add_of_nonneg_right k).trans G.2⟩ (d.mul d)).2
  --> w : Word;  x✝ : ℝ;  h : List.length w < N  ⊢ x w ≤ atWord t l (be_test t l) w
  · exact (em _).elim (fun a => (le0 a).trans (if_pos a).ge) fun a => (le_min (le1 h) (le w)).trans (test_ge A hl (by rw [trk]; omega) a)
  --> w : Word;  x✝ : ℝ  ⊢ 0 ≤ (spec t l).test w x✝
  · simp only [spec, atWord, be_test]; positivity

def Foe.all (N : ℕ) : ℝ := ∑ l ∈ range lin_ny, ∑ w ∈ wordsLt N, A.gain l w

theorem est (N m) : Est (min 1 (A.all N) / (2 ^ m * sy_tau)) (sy_run m) := by
  obtain ⟨s, t⟩ := ok.sy_settings
  --> s : ∀ k < lin_ny * lin_tracks, 0 < sy_lam k ∧ rexp (-(sy_lam k * rexp (se_unit * ↑(sy_gap k)))) ≤ 1 - sy_lam k ∧ 0 < sy_grain k ∧ sy_grain k < 1 ∧ se_pw (sy_root k) / sy_lam k ≤ sy_tau ∧ sy_cut (sy_first k) = 0 ∧ se_span 0 ≤ sy_cut (sy_first k + sy_parts * sy_tasks k)
  --> t : 0 < sy_tau
  have ny := ok.lin_basic.2.2.2.2.2.2
  --> ny : 0 < lin_ny
  let x (k w) := if k / lin_ny = trk w then A.gain (k % lin_ny) w / max 1 (A.all N) else 0
  have g0 (l w) : 0 ≤ A.gain l w := le_max_left ..
  have x0 (k w) : 0 ≤ x k w := ite_nonneg (div_nonneg (g0 ..) (by simp)) le_rfl
  have e : ∑ k ∈ range (lin_ny * lin_tracks), ∑ w ∈ wordsLt N, x k w = min 1 (A.all N) := by
    have this (w n) : ∑ k ∈ range (lin_ny * n), x k w = ∑ t ∈ range n, ∑ l ∈ range lin_ny, if t = trk w then A.gain l w / max 1 (A.all N) else 0 := by
      induction n with | zero => rfl | succ n ih =>
      --> ih : ∑ k ∈ range (lin_ny * n), x k w = ∑ t ∈ range n, ∑ l ∈ range lin_ny, if t = trk w then A.gain l w / max 1 (A.all N) else 0
      --> ⊢ ∑ k ∈ range (lin_ny * (n + 1)), x k w = ∑ t ∈ range (n + 1), …
      rw [mul_add_one, sum_range_add, sum_range_succ, ih]
      --> ⊢ (∑ t ∈ range n, …) + ∑ x_1 ∈ range lin_ny, x (lin_ny * n + x_1) w = (∑ x ∈ range n, ∑ l ∈ range lin_ny, if x = trk w then A.gain l w / max 1 (A.all N) else 0) + ∑ l ∈ range lin_ny, if n = trk w then A.gain l w / max 1 (A.all N) else 0
      exact congrArg _ (sum_congr rfl (by simp +contextual [x, Nat.mul_add_div ny, Nat.div_eq_of_lt, Nat.mod_eq_of_lt]))
    rw [sum_comm]; simp [this, trk_lt, ← sum_div]; rw [sum_comm, ← Foe.all]; field_simp; /-> ⊢ A.all N = max 1 (A.all N) * min 1 (A.all N) -/ simp
  rw [← e]
  --> ⊢ Est ((∑ k ∈ range (lin_ny * lin_tracks), ∑ w ∈ wordsLt N, x k w) / (2 ^ m * sy_tau)) (sy_run m)
  refine Search.est_run (cut := fun k i => sy_cut (sy_first k + i)) (task := sy_job m) (by positivity) x0 (fun k hk => (s k hk).2.2.2.2.2) fun k hk i => ?_
  --> k : ℕ;  hk : k < lin_ny * lin_tracks;  i : ℕ
  --> ⊢ Est ((∑ w ∈ wordsLt N, if sy_cut (sy_first k + i) ≤ Search.pos w ∧ Search.pos w < sy_cut (sy_first k + (i + 1)) then x k w else 0) / (2 ^ m * sy_tau)) (sy_job m k i)
  obtain ⟨a, b, c, d, f, -⟩ := s k hk
  --> a : 0 < sy_lam k;  b : rexp (-(sy_lam k * rexp (se_unit * ↑(sy_gap k)))) ≤ 1 - sy_lam k
  --> c : 0 < sy_grain k;  d : sy_grain k < 1;  f : se_pw (sy_root k) / sy_lam k ≤ sy_tau
  refine (runs m k).thin (computes (Nat.div_lt_of_lt_mul hk) (k.mod_lt ny) k) (bounds A (k.mod_lt ny) (x0 k) (fun w => ?_) (fun _ h => if_neg h) ?_) ⟨a, b, c, d⟩ f ..
  --> w : Word  ⊢ x k w ≤ A.gain (k % lin_ny) w
  · simp only [x]; split; /-> h✝ : k / lin_ny = trk w  ⊢ A.gain (k % lin_ny) w / max 1 (A.all N) ≤ A.gain (k % lin_ny) w -/ exacts [div_le_self (g0 ..) (by simp), g0 ..]
  --> ⊢ sub (x k) N [] ≤ 1
  · grw [← min_le_left 1 (A.all N), ← e, ← single_le_sum (fun t _ => sum_nonneg fun w _ => x0 t w) (mem_range.2 hk)]; /-> ⊢ sub (x k) N [] ≤ ∑ i ∈ wordsLt N, x k i -/ simp [sub_eq]

/-- With `bellman` and `potential_tame`, this is the y side of `master`. -/
theorem pays : ∃ Y, 0 ≤ Y ∧ (∀ m, Est (Y / (2 ^ m * sy_tau)) (sy_run m)) ∧ (Y ≤ 0.5 → PaysY payment be_share (Y + be_fixed)) := by
  let S := {y | (0 ≤ y ∧ y ≤ 1) ∧ (∀ m, Est (y / (2 ^ m * sy_tau)) (sy_run m))}
  have mem (A : Foe) (N) : min 1 (A.all N) ∈ S := ⟨⟨by unfold Foe.all Foe.gain; positivity, min_le_left ..⟩, est A N⟩
  obtain ⟨Y, hY, l⟩ := exists_lt_of_lt_csSup ⟨_, mem ⟨0, 0, 0, 0,
    ⟨my.y.fits_zero, by simp, by simp [my.y.mass_pos.le], by simp, my.D0_pos.le⟩, by simp, .inl rfl⟩ 0⟩ (sub_lt_self (sSup S) (b := 1e-20) (by norm_num))
  --> Y : ℝ;  hY : Y ∈ S;  l : sSup S - 1e-20 < Y
  exact ⟨Y, hY.1.1, hY.2, fun h => pays_of_gain fun A N =>
    (min_le_iff.1 ((le_csSup ⟨1, fun _ h => h.1.2⟩ (mem A N)).trans (sub_le_iff_le_add.1 l.le))).resolve_left (by linarith)⟩

end
end Lin.Bell
end

section -- Master.Main
/-! The master theorem. See docs/MASTER.md. -/

namespace Master
open Finset Real Base Filter

variable {p q th : Word → ℝ} {H : ℝ}

theorem Stat.excess_eq (hq : Stat q) (H : ℝ) (th : Word → ℝ) (k : ℕ) : excess q H th k =
    ∑ u ∈ words k, (q u * lc (th u) - (q (u ++ [false]) - q (u ++ [true])) * th u) - H := …  -- left out, as it's much like another proof

theorem Stat.excess_le (hq : Stat q) {B : ℝ} {k : ℕ} (h : ∀ u ∈ words k, |th u| ≤ B) :
    excess q H th k ≤ q [] * (log (exp B + exp B) + B) - H := …  -- left out, as it's much like another proof

theorem Stat.telescope (hq : Stat q) (h g : Word → ℝ) (k : ℕ) :
    q [] * g [] + ∑ u ∈ words k, q u * sufSum (dlin h g) u
      + ∑ u ∈ words k, (q (u ++ [false]) - q (u ++ [true])) * sufSum (dtheta g) u =
    ∑ y ∈ wordsLt (k + 1), q y * h y + ∑ y ∈ words (k + 1), q y * g y := …  -- left out, as it's much like another proof

theorem Source.bellman (S : Source p q H) {h g f : Word → ℝ} {c sh : ℝ} {k : ℕ} (sh_lt : sh < 1)
    (le : ∀ w ∈ words k, g [] + sufSum (dlin h g) w + Psi sh (th w) (sufSum (dtheta g) w) ≤ c + sufSum f w) :
    H + sh * excess q H th k + ∑ y ∈ wordsLt (k + 1), q y * h y + ∑ y ∈ words (k + 1), q y * g y ≤
      9 / 8 * c + ∑ y ∈ wordsLt (k + 1), q y * f y := …  -- left out, as it's much like another proof

theorem master [ok : Cert.Ok] {h g th f : Word → ℝ} {c sh shx shy X Y : ℝ} {n0 : ℕ}
    (l2 : PhiL2 Numerics.ms_len) (hh : Tame h) (hg : Tame g) (cl : Clipped th n0)
    (sh_pos : 0 < sh) (sh_lt : sh < 1)
    (bellman : ∀ w, n0 ≤ w.length →
      g [] + sufSum (dlin h g) w + Psi sh (th w) (sufSum (dtheta g) w) ≤ c + sufSum f w)
    (px : ms.x.Pays (fun w => phi w - lift h w) shx X) (py : ms.y.Pays f shy Y)
    (shares : X + Y ≤ (sh - shx - shy) * ms.D0) :
    capacity ≤ 9 / 8 * c - h [] / 8 - HZ + X + Y + 1e-13 := by
  obtain ⟨p, q, sp, S⟩ := exists_source unifAmb ok.ms_sizes.2.2.2.2.1 l2
  --> p q : Word → ℝ;  sp : Sparse Numerics.ms_len p
  --> S : Source p q (capacity + HZ - 1e-13 - ∑ w ∈ wordsLt Numerics.ms_len, p w * phi w)
  generalize wordsLt Numerics.ms_len = s at S
  --> s : Finset Word;  S : Source p q (capacity + HZ - 1e-13 - ∑ w ∈ s, p w * phi w)
  have rate := Sparse.cap_y @sp S
  --> rate : ∀ (y : Word), Numerics.ms_depth + 1 < List.length y → q y ≤ Numerics.ms_Ky * weight lamY y
  refine le_of_forall_pos_le_add fun ε hε => not_lt.1 fun lt => ?_
  --> ε : ℝ;  hε : 0 < ε;  lt : 9 / 8 * c - h [] / 8 - HZ + X + Y + 1e-13 + ε < capacity  ⊢ False
  have ε0 : 0 < ε / 3 := by positivity
  -- If the bound is false, every bound on the relative entropy can be improved.
  have step (D) (hD : ∀ᶠ k in atTop, excess q (capacity + HZ - 1e-13 - ∑ w ∈ s, p w * phi w) th k ≤ D) :
      ∀ᶠ k in atTop, excess q (capacity + HZ - 1e-13 - ∑ w ∈ s, p w * phi w) th k ≤ D - ε / 3 := by
    have D0 := ms.D0_pos
    --> D0 : 0 < ms.D0
    obtain ⟨t, rfl⟩ := mul_left_surjective₀ D0.ne' D
    --> t : ℝ
    --> hD : ∀ᶠ (k : ℕ) in atTop, excess q (capacity + HZ - 1e-13 - ∑ w ∈ s, p w * phi w) th k ≤ (fun g => ms.D0 * g) t
    --> ⊢ ∀ᶠ (k : ℕ) in atTop, … ≤ (fun g => ms.D0 * g) t - ε / 3
    obtain ⟨ν, N, dom⟩ := S.dominated cl hD
    --> ν : Word → ℝ;  N : Near q ν Numerics.ms_n1 (Numerics.ms_D0 * t)
    --> dom : ∀ (w : Word), ν w ≤ (1 + t) * om w
    have t0 := (S.le_pi cl hD).1
    --> t0 : 0 ≤ t
    have tD : ms.D0 * t / (1 + t) ≤ ms.D0 := by field_simp; simp
    filter_upwards [eventually_ge_atTop n0, eventually_ge_atTop (s.sup List.length),
      (tendsto_add_atTop_nat 1).eventually ((S.eventually_lift_le (P := ms) rate hh ε0).and
        ((S.summable (P := ms) rate hg).tendsto_atTop_zero.eventually_le_const ε0))] with k k0 ks ⟨eh, eg⟩
    --> k : ℕ;  k0 : n0 ≤ k;  ks : s.sup List.length ≤ k
    --> eh : ∑ w ∈ wordsLt (k + 1), p w * lift h w + h [] / 8 ≤ ∑ y ∈ wordsLt (k + 1), q y * h y + ε / 3
    --> eg : ∑ y ∈ words (k + 1), q y * |g y| ≤ ε / 3
    --> ⊢ excess q (capacity + HZ - 1e-13 - ∑ w ∈ s, p w * phi w) th k ≤ ms.D0 * t - ε / 3
    have a := S.bellman (k := k) sh_lt fun w hw => bellman w (mem_words.1 hw ▸ k0)
    --> a : capacity + HZ - 1e-13 - ∑ w ∈ s, p w * phi w + sh * excess q (capacity + HZ - 1e-13 - ∑ w ∈ s, p w * phi w) th k + ∑ y ∈ wordsLt (k + 1), q y * h y + ∑ y ∈ words (k + 1), q y * g y ≤ 9 / 8 * c + ∑ y ∈ wordsLt (k + 1), q y * f y
    have b := sum_le_sum_of_subset_of_nonneg (s := s) (t := wordsLt (k + 1))
      (fun w hw => by simpa using (le_sup hw).trans ks) fun w _ _ => mul_nonneg (S.x.1 w) (phi_nonneg w)
    --> b : ∑ i ∈ s, p i * phi i ≤ ∑ i ∈ wordsLt (k + 1), p i * phi i
    have d := sum_le_sum (s := words (k + 1)) fun y _ => mul_le_mul_of_nonneg_left (neg_le_abs (g y)) (S.y.1 y)
    --> d : ∑ i ∈ words (k + 1), q i * -g i ≤ ∑ i ∈ words (k + 1), q i * |g i|
    have x := N.pays_x (P := ms) (D := ms.D0 * t) S dom (by simpa) tD inserts (fun w => (le_or_gt ..).imp
      (cap_eq ▸ Sparse.cap_x @sp S.x) fun _ => (short (by omega)).1) px (wordsLt (k + 1))
    --> x : ∑ w ∈ wordsLt (k + 1), p w * (phi w - lift h w) ≤ shx * (ms.D0 * t) + X * (1 + t)
    have y := N.pays_y (P := ms) (D := ms.D0 * t) S dom (by simpa) tD (fun w => (lt_or_ge ..).imp
      (rate w) fun _ => (short (by omega)).2) py (wordsLt (k + 1))
    --> y : ∑ w ∈ wordsLt (k + 1), q w * f w ≤ shy * (ms.D0 * t) + Y * (1 + t)
    simp only [mul_sub, sum_sub_distrib, mul_neg, sum_neg_distrib] at x d
    --> x : ∑ x ∈ wordsLt (k + 1), p x * phi x - ∑ x ∈ wordsLt (k + 1), p x * lift h x ≤ shx * (ms.D0 * t) + X * (1 + t)
    --> d : -∑ x ∈ words (k + 1), q x * g x ≤ ∑ i ∈ words (k + 1), q i * |g i|
    refine le_of_mul_le_mul_left ?_ sh_pos
    --> ⊢ sh * excess q (capacity + HZ - 1e-13 - ∑ w ∈ s, p w * phi w) th k ≤ sh * (ms.D0 * t - ε / 3)
    linear_combination a + b + d + x + y + eh + eg + lt + t * shares + ε / 3 * sh_lt
  have hB (w : Word) (hw : n0 ≤ w.length) : |th w| ≤ 1 := by obtain ⟨y, e⟩ := cl w hw; have := ok.ms_ranges _ (ctx_lt w); clear * - e this; /-> y : ℝ;  e : th w = max (Numerics.ms_lo (ctx Numerics.ms_M w)) (min (Numerics.ms_hi (ctx Numerics.ms_M w)) y);  this : -1 ≤ Numerics.ms_lo (ctx Numerics.ms_M w) ∧ Numerics.ms_lo (ctx Numerics.ms_M w) ≤ Numerics.ms_hi (ctx Numerics.ms_M w) ∧ Numerics.ms_hi (ctx Numerics.ms_M w) ≤ 1 ∧ 0 < Numerics.ms_pi (ctx Numerics.ms_M w) -/ grind
  generalize capacity + HZ - 1e-13 - _ = H at S step
  --> H : ℝ;  S : Source p q H
  --> step : ∀ (D : ℝ), (∀ᶠ (k : ℕ) in atTop, excess q H th k ≤ D) → ∀ᶠ (k : ℕ) in atTop, excess q H th k ≤ D - ε / 3
  obtain ⟨D, hD⟩ : ∃ D, ∀ᶠ k in atTop, excess q H th k ≤ D := 
    ⟨_, (eventually_ge_atTop n0).mono fun k l => S.y.excess_le fun w hw => hB w (mem_words.1 hw ▸ l)⟩
  have this (n : ℕ) : ∀ᶠ k in atTop, excess q H th k ≤ D - n • (ε / 3) := by
    induction n with
    --> ⊢ ∀ᶠ (k : ℕ) in atTop, excess q H th k ≤ D - 0 • (ε / 3)
    | zero => simpa using hD
    --> ih : ∀ᶠ (k : ℕ) in atTop, excess q H th k ≤ D - n • (ε / 3)
    --> ⊢ ∀ᶠ (k : ℕ) in atTop, excess q H th k ≤ D - (n + 1) • (ε / 3)
    | succ n ih => simpa only [succ_nsmul, sub_sub] using step _ ih
  obtain ⟨n, hn⟩ := exists_lt_nsmul ε0 D
  --> n : ℕ;  hn : D < n • (ε / 3)
  obtain ⟨k, hk⟩ := (this n).exists
  --> k : ℕ;  hk : excess q H th k ≤ D - n • (ε / 3)
  linarith [S.excess_nonneg th k]

end Master
end

section -- Out.Two
/-! The information of a 2×2 table made by two sites, by comparing second derivatives. -/

namespace Rain.Out
open Real Base Set
open Env (mi)
noncomputable section
set_option maxHeartbeats 400000
variable {a b c d p q r s t u v x y h k : ℝ} {φ ψ w w' P Q : ℝ → ℝ}

theorem mi_transpose (a b c d : ℝ) : mi a b c d = mi a c b d := by simp only [mi, h2]; ring_nf

theorem mi_swap (a b c d : ℝ) : mi a b c d = mi b a d c := by simp only [mi, h2]; /-> ⊢ (a + b).negMulLog + (c + d).negMulLog - (a + b + (c + d)).negMulLog - (a.negMulLog + c.negMulLog - (a + c).negMulLog) - (b.negMulLog + d.negMulLog - (b + d).negMulLog) = (b + a).negMulLog + (d + c).negMulLog - (b + a + (d + c)).negMulLog - (b.negMulLog + d.negMulLog - (b + d).negMulLog) - (a.negMulLog + c.negMulLog - (a + c).negMulLog) -/ ring_nf

theorem mi_nonneg (ha : 0 ≤ a) (hb : 0 ≤ b) (hc : 0 ≤ c) (hd : 0 ≤ d) : 0 ≤ mi a b c d := by
  rw [mi]; linarith [le_h2_add ha hc hb hd]

theorem mi_eq_zero (h : a * d = b * c) : mi a b c d = 0 := …  -- left out, as it's much like another proof

theorem polar (ha : 0 ≤ a) (hc : 0 ≤ c) : ∃ m ≥ 0, ∃ t ∈ Icc 0 1, a = m * (1 - t) ∧ c = m * t := …  -- left out, as it's much like another proof

/-- `φ'' = -w` on the unit interval. -/
def Curv (φ w : ℝ → ℝ) : Prop := ContinuousOn φ (Icc 0 1) ∧ ∃ f : ℝ → ℝ, ∀ t > 0, 0 < 1 - t → HasDerivAt φ (f t) t ∧ HasDerivAt f (-w t) t

theorem Curv.add (a b : ℝ) : Curv φ w → Curv ψ w' → Curv (fun t => a * φ t + b * ψ t) fun t => a * w t + b * w' t
  | ⟨c, f, h⟩, ⟨d, g, k⟩ => ⟨by fun_prop, fun t => a * f t + b * g t, fun t x y => ⟨((h t x y).1.const_mul a).add ((k t x y).1.const_mul b),
    (((h t x y).2.const_mul a).add ((k t x y).2.const_mul b)).congr_deriv (by ring)⟩⟩

theorem Curv.concave (h : Curv φ w) (p : ∀ t > 0, 0 < 1 - t → 0 ≤ w t) : ConcaveOn ℝ (Icc 0 1) φ := by
  obtain ⟨c, f, h⟩ := h
  --> c : ContinuousOn φ (Icc 0 1);  f : ℝ → ℝ
  --> h : ∀ t > 0, 0 < 1 - t → HasDerivAt φ (f t) t ∧ HasDerivAt f (-w t) t
  apply concaveOn_of_hasDerivWithinAt2_nonpos (convex_Icc _ _) c (f' := f) (f'' := (-w ·)) <;> simp only [interior_Icc, mem_Ioo, and_imp, sub_pos] at *
  --> p : ∀ t > 0, t < 1 → 0 ≤ w t;  h : ∀ t > 0, t < 1 → HasDerivAt φ (f t) t ∧ HasDerivAt f (-w t) t
  --> ⊢ ∀ (x : ℝ), 0 < x → x < 1 → HasDerivWithinAt φ (f x) (Ioo 0 1) x
  exacts [fun t a b => (h t a b).1.hasDerivWithinAt, fun t a b => (h t a b).2.hasDerivWithinAt, by simpa]

theorem deriv_line (p q t : ℝ) : HasDerivAt (fun t => p * (1 - t) + q * t) (q - p) t := …  -- left out, as it's much like another proof

theorem curv_h2 (p q r s : ℝ) (hp : 0 < p := by positivity) (hq : 0 ≤ q := by positivity) (hr : 0 ≤ r := by positivity) (hs : 0 < s := by positivity) :
    Curv (fun t => h2 (p * (1 - t) + q * t) (r * (1 - t) + s * t))
      fun t => (p * s - q * r) ^ 2 / ((p * (1 - t) + q * t) * (r * (1 - t) + s * t) * (p * (1 - t) + q * t + (r * (1 - t) + s * t))) := by
  refine ⟨by unfold h2; fun_prop, fun t => (-log (p * (1 - t) + q * t) - 1) * (q - p) + (-log (r * (1 - t) + s * t) - 1) * (s - r) -
    (-log (p * (1 - t) + q * t + (r * (1 - t) + s * t)) - 1) * (q - p + (s - r)), fun t _ _ => ?_⟩
  --> t : ℝ;  x✝¹ : t > 0;  x✝ : 0 < 1 - t  ⊢ (long)
  have k {f : ℝ → ℝ} {d} (h : HasDerivAt f d t) (p : f t ≠ 0) := And.intro ((hasDerivAt_negMulLog p).comp t h) (((h.log p).neg.sub_const 1).mul_const d)
  --> k : ∀ {f : ℝ → ℝ} {d : ℝ}, HasDerivAt f d t → f t ≠ 0 → HasDerivAt (negMulLog ∘ f) ((-log (f t) - 1) * d) t ∧ HasDerivAt (fun y => ((-fun y => log (f y)) y - 1) * d) (-(d / f t) * d) t
  --> ⊢ (long)
  have x := k (deriv_line p q t) (by positivity)
  --> x : HasDerivAt (negMulLog ∘ fun t => p * (1 - t) + q * t) ((-log (p * (1 - t) + q * t) - 1) * (q - p)) t ∧ HasDerivAt (fun y => ((-fun y => log (p * (1 - y) + q * y)) y - 1) * (q - p)) (-((q - p) / (p * (1 - t) + q * t)) * (q - p)) t
  --> ⊢ (long)
  have y := k (deriv_line r s t) (by positivity)
  --> y : HasDerivAt (negMulLog ∘ fun t => r * (1 - t) + s * t) ((-log (r * (1 - t) + s * t) - 1) * (s - r)) t ∧ HasDerivAt (fun y => ((-fun y => log (r * (1 - y) + s * y)) y - 1) * (s - r)) (-((s - r) / (r * (1 - t) + s * t)) * (s - r)) t
  --> ⊢ (long)
  have z := k ((deriv_line p q t).fun_add (deriv_line r s t)) (by positivity)
  --> z : HasDerivAt (negMulLog ∘ fun i => p * (1 - i) + q * i + (r * (1 - i) + s * i)) ((-log (p * (1 - t) + q * t + (r * (1 - t) + s * t)) - 1) * (q - p + (s - r))) t ∧ HasDerivAt (fun y => ((-fun y => log (p * (1 - y) + q * y + (r * (1 - y) + s * y))) y - 1) * (q - p + (s - r))) (-((q - p + (s - r)) / (p * (1 - t) + q * t + (r * (1 - t) + s * t))) * (q - p + (s - r))) t
  --> ⊢ (long)
  exact ⟨(x.1.add y.1).sub z.1, ((x.2.add y.2).sub z.2).congr_deriv (by field)⟩

/-- Integrating `h / P` twice gives at most `√(2 t (1 - t))`. These pairs form a cone. -/
def Dom (P : ℝ → ℝ) (h : ℝ) : Prop := ∃ φ w, Curv φ w ∧ (φ 0 = 0 ∧ φ 1 = 0) ∧
  ∀ t > 0, 0 < 1 - t → φ t ≤ h * √(2 * (t * (1 - t))) ∧ ∀ z, 2 * h * z ≤ w t + P t * z ^ 2

theorem Dom.add (A : Dom P h) (B : Dom Q k) (a b : ℝ) (ha : 0 ≤ a := by positivity) (hb : 0 ≤ b := by positivity) :
    Dom (fun t => a * P t + b * Q t) (a * h + b * k) := by
  obtain ⟨_, _, c, e, A⟩ := A; obtain ⟨_, _, d, f, B⟩ := B
  --> c : Curv w✝³ w✝²;  e : w✝³ 0 = 0 ∧ w✝³ 1 = 0
  --> A : ∀ t > 0, 0 < 1 - t → w✝³ t ≤ h * √(2 * (t * (1 - t))) ∧ ∀ (z : ℝ), 2 * h * z ≤ w✝² t + P t * z ^ 2
  --> d : Curv w✝¹ w✝;  f : w✝¹ 0 = 0 ∧ w✝¹ 1 = 0
  --> B : ∀ t > 0, 0 < 1 - t → w✝¹ t ≤ k * √(2 * (t * (1 - t))) ∧ ∀ (z : ℝ), 2 * k * z ≤ w✝ t + Q t * z ^ 2
  exact ⟨_, _, c.add a b d, by simp [e, f], fun t x y =>
    ⟨by linear_combination a * (A t x y).1 + b * (B t x y).1, fun z => by linear_combination a * (A t x y).2 z + b * (B t x y).2 z⟩⟩

theorem Dom.flip : Dom P h → Dom (fun t => P (1 - t)) h
  | ⟨φ, w, ⟨c, f, d⟩, e, A⟩ => ⟨fun t => φ (1 - t), fun t => w (1 - t), ⟨c.comp (by fun_prop) fun _ => Icc.one_sub_mem, fun t => -f (1 - t), fun t x y =>
    have ⟨a, b⟩ := d _ y (by simpa); ⟨a.comp_const_sub, by simpa using b.comp_const_sub.fun_neg⟩⟩, by simp [e], fun t x y => by simpa [mul_comm t] using A _ y (by simpa)⟩

theorem Dom.of (c : Curv φ w) (p : 0 < h) (k : ℝ) (H : ∀ t > 0, 0 < 1 - t → 0 < P t ∧ k * w t * P t = h ∧ k * φ t ≤ √(2 * (t * (1 - t))))
    (e : φ 0 = 0 ∧ φ 1 = 0 := by norm_num) : Dom P h :=
  ⟨_, _, c.add (h * k) 0 c, by simp [e], fun t x y => have ⟨a, b, c⟩ := H t x y
    ⟨by linear_combination h * c, fun z => le_of_mul_le_mul_left (by linear_combination sq_nonneg (h - P t * z) - h * b) a⟩⟩

theorem dom_h2 : Dom (fun t => t * (1 - t)) 1 := .of (curv_h2 1 0 0 1) one_pos 1 fun t a b => by
  --> ⊢ 0 < t * (1 - t) ∧ 1 * ((1 * 1 - 0 * 0) ^ 2 / ((1 * (1 - t) + 0 * t) * (0 * (1 - t) + 1 * t) * (1 * (1 - t) + 0 * t + (0 * (1 - t) + 1 * t)))) * (t * (1 - t)) = 1 ∧ 1 * h2 (1 * (1 - t) + 0 * t) (0 * (1 - t) + 1 * t) ≤ √(2 * (t * (1 - t)))
  have k {t : ℝ} (a : 0 < t) (b : t < 1) : negMulLog t ≤ √t * (1 - t) := by
    have := sinh_le_self_iff.2 (log_nonpos (sqrt_nonneg t) (sqrt_le_one.2 b.le))
    --> this : sinh (log √t) ≤ log √t
    rw [sinh_log (sqrt_pos.2 a), log_sqrt a.le] at this
    --> this : (√t - (√t)⁻¹) / 2 ≤ log t / 2
    rw [negMulLog]; /-> ⊢ -t * log t ≤ √t * (1 - t) -/ linear_combination 2 * t * this + @div_sqrt t
  refine ⟨by positivity, by simp; field, ?_⟩
  --> ⊢ 1 * h2 (1 * (1 - t) + 0 * t) (0 * (1 - t) + 1 * t) ≤ √(2 * (t * (1 - t)))
  simp [h2, -sqrt_mul]; grw [k a (by linarith), k b (by linarith)]
  --> ⊢ √(1 - t) * (1 - (1 - t)) + √t * (1 - t) ≤ √(2 * (t * (1 - t)))
  have x := sq_sqrt a.le; have y := sq_sqrt b.le
  --> x : √t ^ 2 = t;  y : √(1 - t) ^ 2 = 1 - t
  exact le_sqrt_of_sq_le (by linear_combination t * (1 - t) * sq_nonneg (√t - √(1 - t)) + (1 - t) * x + t * y)

theorem dom_log : Dom (fun t => t * (3 * (1 - t) + 1 * t) ^ 2) 9 := by
  refine .of (φ := fun t => negMulLog t + t * log (3 * (1 - t) + 1 * t)) (w := fun t => 9 / (t * (3 * (1 - t) + 1 * t) ^ 2))
    ⟨by fun_prop (disch := grind), fun t => log (3 * (1 - t) + 1 * t) - log t - 3 * (3 * (1 - t) + 1 * t)⁻¹, fun t a b => ?_⟩ (by simp) 1
    fun t a b => ⟨by positivity, by field, ?_⟩ <;> have n : 3 * (1 - t) + 1 * t ≠ 0 := by positivity
  --> t : ℝ;  a : t > 0;  b : 0 < 1 - t;  n : 3 * (1 - t) + 1 * t ≠ 0
  --> ⊢ HasDerivAt (fun t => t.negMulLog + t * log (3 * (1 - t) + 1 * t)) ((fun t => log (3 * (1 - t) + 1 * t) - log t - 3 * (3 * (1 - t) + 1 * t)⁻¹) t) t ∧ HasDerivAt (fun t => log (3 * (1 - t) + 1 * t) - log t - 3 * (3 * (1 - t) + 1 * t)⁻¹) (-(fun t => 9 / (t * (3 * (1 - t) + 1 * t) ^ 2)) t) t
  · have l := deriv_line 3 1 t
    --> l : HasDerivAt (fun t => 3 * (1 - t) + 1 * t) (1 - 3) t
    exact ⟨((hasDerivAt_negMulLog a.ne').add ((hasDerivAt_id' t).mul (l.log n))).congr_deriv (by field),
      (((l.log n).sub (hasDerivAt_log a.ne')).sub ((l.inv n).const_mul 3)).congr_deriv (by field)⟩
  --> t : ℝ;  a : t > 0;  b : 0 < 1 - t;  n : 3 * (1 - t) + 1 * t ≠ 0
  --> ⊢ 1 * (t.negMulLog + t * log (3 * (1 - t) + 1 * t)) ≤ √(2 * (t * (1 - t)))
  obtain ⟨z, p, e⟩ : ∃ z ≥ 0, √(2 * (t * (1 - t))) = t * z := ⟨_, by positivity, (mul_div_cancel₀ _ a.ne').symm⟩
  have : log ((3 * (1 - t) + 1 * t) / t) ≤ z := by
    rw [sqrt_eq_iff_eq_sq (by positivity) (by positivity)] at e
    --> e : 2 * (t * (1 - t)) = (t * z) ^ 2
    grw [log_le_iff_le_exp (by positivity), ← sum_le_exp_of_nonneg p 6, show _ / t = 1 + 3 / 2 * z ^ 2 by field_simp at e ⊢; /-> e : 2 * (1 - t) = t * z ^ 2  ⊢ 2 * ((1 - t) * 3 + t) = t * (2 + z ^ 2 * 3) -/ linarith]
    --> ⊢ 1 + 3 / 2 * z ^ 2 ≤ ∑ i ∈ Finset.range 6, z ^ i / ↑i.factorial
    simp [Finset.sum_range_succ, Nat.factorial]
    --> ⊢ 1 + 3 / 2 * z ^ 2 ≤ 1 + z + z ^ 2 / 2 + z ^ 3 / 6 + z ^ 4 / 24 + z ^ 5 / 120
    linarith [(by positivity : 0 ≤ (z ^ 3 + 8.3 * z ^ 2) * (z - 1.65) ^ 2 + 44.6675 * z * (z - 1.6) ^ 2 + 0.33925 * z ^ 2)]
  rw [log_div n a.ne'] at this; rw [e, negMulLog]; /-> this : log (3 * (1 - t) + 1 * t) - log t ≤ z  ⊢ 1 * (-t * log t + t * log (3 * (1 - t) + 1 * t)) ≤ t * z -/ linear_combination t * this

theorem dom_cube (p q h : ℝ) (l : h ^ 2 ≤ 32 * (p * q) ^ 3) (hp : 0 < p := by positivity) (hq : 0 < q := by positivity) (hh : 0 < h := by positivity) :
    Dom (fun t => (p * (1 - t) + q * t) ^ 3) h := by
  refine .of (φ := fun t => t * (1 - t) / (p * (1 - t) + q * t)) (w := fun t => 2 * p * q / (p * (1 - t) + q * t) ^ 3)
    ⟨.div (by fun_prop) (by fun_prop) fun t ⟨a, b⟩ => by cases le_total p q <;> nlinarith, fun t => (p * (1 - t) ^ 2 - q * t ^ 2) / (p * (1 - t) + q * t) ^ 2,
      fun t a b => ?_⟩ hh (h / (2 * p * q)) fun t a b => ⟨by positivity, by field, le_sqrt_of_sq_le ?_⟩
  --> t : ℝ;  a : t > 0;  b : 0 < 1 - t
  --> ⊢ HasDerivAt (fun t => t * (1 - t) / (p * (1 - t) + q * t)) ((fun t => (p * (1 - t) ^ 2 - q * t ^ 2) / (p * (1 - t) + q * t) ^ 2) t) t ∧ HasDerivAt (fun t => (p * (1 - t) ^ 2 - q * t ^ 2) / (p * (1 - t) + q * t) ^ 2) (-(fun t => 2 * p * q / (p * (1 - t) + q * t) ^ 3) t) t
  · have l := deriv_line p q t; have i := hasDerivAt_id' t
    --> l : HasDerivAt (fun t => p * (1 - t) + q * t) (q - p) t;  i : HasDerivAt (fun x => x) 1 t
    exact ⟨((i.fun_mul (i.const_sub 1)).div l (by positivity)).congr_deriv (by ring),
      (((((i.const_sub 1).fun_pow 2).const_mul p).fun_sub ((i.fun_pow 2).const_mul q)).div (l.fun_pow 2) (by positivity)).congr_deriv (by field)⟩
  --> t : ℝ;  a : t > 0;  b : 0 < 1 - t
  --> ⊢ (h / (2 * p * q) * (t * (1 - t) / (p * (1 - t) + q * t))) ^ 2 ≤ 2 * (t * (1 - t))
  grw [mul_pow, div_pow, l]; field_simp; /-> ⊢ 32 * p * q * t * (1 - t) ≤ 2 ^ 3 * (p * (1 - t) + q * t) ^ 2 -/ linear_combination 8 * sq_nonneg (p * (1 - t) - q * t)

/-- The coefficient of `(1 - y, y)` against `(x, 1 - x)`. -/
def cn (μ κ x y d : ℝ) : ℝ := d ^ 2 / ((d + (1 + μ) * (x * y)) * (y + d + κ * x))

section
variable (hx : 0 ≤ x) (hy : 0 ≤ y) (hd : 0 < d) (e : d = 1 - x - y)
include hx hy hd e

theorem near_le (ha : 0 ≤ a) (hb : 0 ≤ b) :
    mi ((x + d) * a) (x * b) (y * a) ((y + d) * b) ^ 2 ≤ 2 * (a * b) * (cn (5 / 3) 3 x y d * cn (5 / 3) 3 y x d) := by
  have A := dom_log.add dom_log.flip (x * (19 * d + 56 * x * y ^ 2 + 140 * x * y + 54 * x + 51) / 105) (y * (19 * d + 56 * y * x ^ 2 + 140 * x * y + 54 * y + 51) / 105)
  --> A : Dom (fun t => x * (19 * d + 56 * x * y ^ 2 + 140 * x * y + 54 * x + 51) / 105 * (t * (3 * (1 - t) + 1 * t) ^ 2) + y * (19 * d + 56 * y * x ^ 2 + 140 * x * y + 54 * y + 51) / 105 * ((1 - t) * (3 * (1 - (1 - t)) + 1 * (1 - t)) ^ 2)) (x * (19 * d + 56 * x * y ^ 2 + 140 * x * y + 54 * x + 51) / 105 * 9 + y * (19 * d + 56 * y * x ^ 2 + 140 * x * y + 54 * y + 51) / 105 * 9)
  have B := dom_h2.add (dom_cube 1 1 5 (by norm_num)) (d ^ 2) (32 / 7 * x * y)
  --> B : Dom (fun t => d ^ 2 * (t * (1 - t)) + 32 / 7 * x * y * (1 * (1 - t) + 1 * t) ^ 3) (d ^ 2 * 1 + 32 / 7 * x * y * 5)
  have N : (1 + 2 * x) * (1 + 2 * y) ≤ 9 / 2 := by nlinarith [sq_nonneg (x - y)]
  obtain ⟨φ, w, c, z, H⟩ := (A.add B 1 1).add (dom_cube (1 + 2 * x) (1 + 2 * y) (8 / 3 * ((1 + 2 * x) * (1 + 2 * y)) ^ 2)
    (by linear_combination 64 / 9 * ((1 + 2 * x) * (1 + 2 * y)) ^ 3 * N)) d (x * y)
  --> φ w : ℝ → ℝ;  c : Curv φ w;  z : φ 0 = 0 ∧ φ 1 = 0
  generalize E : d * _ + x * y * _ = h at H
  --> h : ℝ
  --> E : d * (1 * (x * (19 * d + 56 * x * y ^ 2 + 140 * x * y + 54 * x + 51) / 105 * 9 + y * (19 * d + 56 * y * x ^ 2 + 140 * x * y + 54 * y + 51) / 105 * 9) + 1 * (d ^ 2 * 1 + 32 / 7 * x * y * 5)) + x * y * (8 / 3 * ((1 + 2 * x) * (1 + 2 * y)) ^ 2) = h
  have l : (d + 8 / 3 * (x * y)) * ((1 + 2 * x) * (1 + 2 * y)) ^ 2 ≤ h := by
    subst E e; linear_combination (by positivity : 0 ≤ (1 - x - y) * x * y * ((1 - x - y) * (8 * x + 8 * y + 28) + 8 * (x - y) ^ 2) / 5)
  have h0 : 0 < h := l.trans_lt' (by positivity)
  have det : (x + d) * (1 + 2 * x) * ((y + d) * (1 + 2 * y)) - x * (1 + 2 * y) * (y * (1 + 2 * x)) = d * ((1 + 2 * x) * (1 + 2 * y)) := by subst e; ring
  clear A B N E
  have C := (c.add ((d * ((1 + 2 * x) * (1 + 2 * y))) ^ 2 / h ^ 2) (-1)
      (curv_h2 ((x + d) * (1 + 2 * x)) (x * (1 + 2 * y)) (y * (1 + 2 * x)) ((y + d) * (1 + 2 * y)))).concave fun t a b => by
    --> ha : 0 ≤ a✝;  hb : 0 ≤ b✝;  t : ℝ;  a : t > 0;  b : 0 < 1 - t
    --> ⊢ 0 ≤ (d * ((1 + 2 * x) * (1 + 2 * y))) ^ 2 / h ^ 2 * w t + -1 * (((x + d) * (1 + 2 * x) * ((y + d) * (1 + 2 * y)) - x * (1 + 2 * y) * (y * (1 + 2 * x))) ^ 2 / (((x + d) * (1 + 2 * x) * (1 - t) + x * (1 + 2 * y) * t) * (y * (1 + 2 * x) * (1 - t) + (y + d) * (1 + 2 * y) * t) * ((x + d) * (1 + 2 * x) * (1 - t) + x * (1 + 2 * y) * t + (y * (1 + 2 * x) * (1 - t) + (y + d) * (1 + 2 * y) * t))))
    have k := (H t a b).2
    --> k : ∀ (z : ℝ), 2 * h * z ≤ w t + (fun t => d * (1 * (x * (19 * d + 56 * x * y ^ 2 + 140 * x * y + 54 * x + 51) / 105 * (t * (3 * (1 - t) + 1 * t) ^ 2) + y * (19 * d + 56 * y * x ^ 2 + 140 * x * y + 54 * y + 51) / 105 * ((1 - t) * (3 * (1 - (1 - t)) + 1 * (1 - t)) ^ 2)) + 1 * (d ^ 2 * (t * (1 - t)) + 32 / 7 * x * y * (1 * (1 - t) + 1 * t) ^ 3)) + x * y * ((1 + 2 * x) * (1 - t) + (1 + 2 * y) * t) ^ 3) t * z ^ 2
    rw [det]; generalize E : (_ * (1 - t) + _) * _ * _ = P; beta_reduce at k; generalize F : d * _ + x * y * _ = Q at k
    --> P : ℝ
    --> E : ((x + d) * (1 + 2 * x) * (1 - t) + x * (1 + 2 * y) * t) * (y * (1 + 2 * x) * (1 - t) + (y + d) * (1 + 2 * y) * t) * ((x + d) * (1 + 2 * x) * (1 - t) + x * (1 + 2 * y) * t + (y * (1 + 2 * x) * (1 - t) + (y + d) * (1 + 2 * y) * t)) = P
    --> Q : ℝ
    --> F : d * (1 * (x * (19 * d + 56 * x * y ^ 2 + 140 * x * y + 54 * x + 51) / 105 * (t * (3 * (1 - t) + 1 * t) ^ 2) + y * (19 * d + 56 * y * x ^ 2 + 140 * x * y + 54 * y + 51) / 105 * ((1 - t) * (3 * (1 - (1 - t)) + 1 * (1 - t)) ^ 2)) + 1 * (d ^ 2 * (t * (1 - t)) + 32 / 7 * x * y * (1 * (1 - t) + 1 * t) ^ 3)) + x * y * ((1 + 2 * x) * (1 - t) + (1 + 2 * y) * t) ^ 3 = Q
    --> k : ∀ (z : ℝ), 2 * h * z ≤ w t + Q * z ^ 2
    --> ⊢ 0 ≤ (d * ((1 + 2 * x) * (1 + 2 * y))) ^ 2 / h ^ 2 * w t + -1 * ((d * ((1 + 2 * x) * (1 + 2 * y))) ^ 2 / P)
    have p : 0 < P := by subst E; /-> ⊢ 0 < ((x + d) * (1 + 2 * x) * (1 - t) + x * (1 + 2 * y) * t) * (y * (1 + 2 * x) * (1 - t) + (y + d) * (1 + 2 * y) * t) * ((x + d) * (1 + 2 * x) * (1 - t) + x * (1 + 2 * y) * t + (y * (1 + 2 * x) * (1 - t) + (y + d) * (1 + 2 * y) * t)) -/ positivity
    have s (x y t : ℝ) (_ : 0 ≤ x) (_ : 0 ≤ y) (_ : 0 < t) (_ : 0 < 1 - t) :
      0 ≤ d * t ^ 2 * y * (d * (1 - t) + t * (d / 3 + x * (8 * d * y + 68 * d + 352 * x ^ 2 + 608 * x + 8 * (x - y) ^ 2 + 136 / 7) / 45)) := by positivity
    have : Q ≤ P := by subst E F e; linear_combination s x y _ hx hy b (by simpa) + s y x _ hy hx a b
    specialize k (h / P); grw [this, ← sub_le_iff_le_add] at k; grw [← k]; /-> k : 2 * h * (h / P) - P * (h / P) ^ 2 ≤ w t  ⊢ 0 ≤ … * (2 * h * (h / P) - P * (h / P) ^ 2) + … -/ exact le_of_eq (by field)
  --> C : ConcaveOn ℝ (Icc 0 1) fun t => (d * ((1 + 2 * x) * (1 + 2 * y))) ^ 2 / h ^ 2 * φ t + -1 * h2 ((x + d) * (1 + 2 * x) * (1 - t) + x * (1 + 2 * y) * t) (y * (1 + 2 * x) * (1 - t) + (y + d) * (1 + 2 * y) * t)
  obtain ⟨m, hm, t, ht, i, j⟩ := polar (a := a / (1 + 2 * x)) (c := b / (1 + 2 * y)) (by positivity) (by positivity)
  --> m : ℝ;  hm : m ≥ 0;  t : ℝ;  ht : t ∈ Icc 0 1;  i : a / (1 + 2 * x) = m * (1 - t)
  --> j : b / (1 + 2 * y) = m * t
  rw [div_eq_iff (by positivity)] at i j
  --> i : a = m * (1 - t) * (1 + 2 * x);  j : b = m * t * (1 + 2 * y)
  by_cases n : a * b = 0
  --> n : a * b = 0
  · rw [mi_eq_zero (by linear_combination d * (x + y + d) * n), n]; /-> ⊢ 0 ^ 2 ≤ 2 * 0 * (cn (5 / 3) 3 x y d * cn (5 / 3) 3 y x d) -/ simp
  --> n : ¬a * b = 0
  obtain ⟨t0, t1⟩ : 0 < t ∧ 0 < 1 - t := by simp [i, j] at n; clear * - n ht; /-> n : ((¬m = 0 ∧ ¬1 - t = 0) ∧ ¬1 + 2 * x = 0) ∧ (¬m = 0 ∧ ¬t = 0) ∧ ¬1 + 2 * y = 0 -/ grind
  have k := C.2 (left_mem_Icc.2 zero_le_one) (right_mem_Icc.2 zero_le_one) t1.le t0.le (by ring)
  simp [z, ← h2_mul] at k; grw [(H t t0 t1).1] at k
  --> k : -h2 ((1 - t) * ((x + d) * (1 + 2 * x))) ((1 - t) * (y * (1 + 2 * x))) + -h2 (t * (x * (1 + 2 * y))) (t * ((y + d) * (1 + 2 * y))) + h2 ((x + d) * (1 + 2 * x) * (1 - t) + x * (1 + 2 * y) * t) (y * (1 + 2 * x) * (1 - t) + (y + d) * (1 + 2 * y) * t) ≤ (d * ((1 + 2 * x) * (1 + 2 * y))) ^ 2 / h ^ 2 * (h * √(2 * (t * (1 - t))))
  have : mi ((x + d) * a) (x * b) (y * a) ((y + d) * b) ≤ m * ((d * ((1 + 2 * x) * (1 + 2 * y))) ^ 2 / h ^ 2 * (h * √(2 * (t * (1 - t))))) := by
    replace k := mul_le_mul_of_nonneg_left k hm
    --> k : m * (… + …) ≤ m * (… * (h * √(2 * (t * (1 - t)))))
    simp only [mul_add m, mul_neg, ← h2_mul] at k; subst i j; unfold mi; linear_combination (norm := (ring_nf; rfl)) k
  grw [pow_le_pow_left₀ (by apply mi_nonneg <;> positivity) this, sq h, ← div_div, ← mul_assoc _ h, div_mul_cancel₀ _ h0.ne', ← l, mul_pow, mul_pow, sq_sqrt (by positivity), i, j]
  --> ⊢ m ^ 2 * (((d * ((1 + 2 * x) * (1 + 2 * y))) ^ 2 / ((d + 8 / 3 * (x * y)) * ((1 + 2 * x) * (1 + 2 * y)) ^ 2)) ^ 2 * (2 * (t * (1 - t)))) ≤ 2 * (m * (1 - t) * (1 + 2 * x) * (m * t * (1 + 2 * y))) * …
  apply le_of_eq; unfold cn; field_simp; subst e; ring

theorem far_le : ∃ p > 0, ∃ s > 0, p * s ≤ cn (4 / 3) (7 / 3) x y d * cn (4 / 3) (7 / 3) y x d ∧ ∀ a ≥ 0, ∀ b ≥ 0, ∀ u ≥ 0, ∀ v ≥ 0,
    mi ((x + d) * a + x * u) ((x + d) * b + x * v) (y * a + (y + d) * u) (y * b + (y + d) * v) ≤ mi (p * a) (p * b) (s * u) (s * v) := by
  obtain ⟨p, ep, hp⟩ : ∃ p, p = d ^ 2 / (4 * x * y + d * (8 + 16 * x + d) / 9) ∧ 0 < p := ⟨_, rfl, by positivity⟩
  obtain ⟨s, es, hs⟩ : ∃ p, p = d ^ 2 / (4 * x * y + d * (8 + 16 * y + d) / 9) ∧ 0 < p := ⟨_, rfl, by positivity⟩
  refine ⟨p, hp, s, hs, ?_, fun a ha b hb u hu v hv => ?_⟩
  --> ⊢ p * s ≤ cn (4 / 3) (7 / 3) x y d * cn (4 / 3) (7 / 3) y x d
  · simp only [ep, es, cn, div_mul_div_comm]; refine div_le_div_of_nonneg_left (by positivity) (by positivity) ?_
    --> ⊢ (d + (1 + 4 / 3) * (x * y)) * (y + d + 7 / 3 * x) * ((d + (1 + 4 / 3) * (y * x)) * (x + d + 7 / 3 * y)) ≤ (4 * x * y + d * (8 + 16 * x + d) / 9) * (4 * x * y + d * (8 + 16 * y + d) / 9)
    have l : 4 * x * y ≤ 1 := by nlinarith [sq_nonneg (x - y)]
    have : 0 ≤ (x * y) ^ 2 * (71 + 588 * d) / 81 + 34 / 27 * x * y * d + d ^ 2 * ((x + y) * (1 + 5 * d) + 37 * x * y) / 27 + d ^ 2 * x * y / 81 := by positivity
    subst e; linear_combination this + (196 / 81 * (x * y) ^ 2 + 56 / 27 * x * y * (1 - x - y)) * l
  --> a : ℝ;  ha : a ≥ 0;  b : ℝ;  hb : b ≥ 0;  u : ℝ;  hu : u ≥ 0;  v : ℝ;  hv : v ≥ 0
  have C := ((curv_h2 p 0 0 s).add 1 (-1) (curv_h2 (x + d) x y (y + d))).concave fun t a b => by
    --> ha : a✝ ≥ 0;  hb : b✝ ≥ 0;  t : ℝ;  a : t > 0;  b : 0 < 1 - t
    --> ⊢ 0 ≤ 1 * ((p * s - 0 * 0) ^ 2 / ((p * (1 - t) + 0 * t) * (0 * (1 - t) + s * t) * (p * (1 - t) + 0 * t + (0 * (1 - t) + s * t)))) + -1 * (((x + d) * (y + d) - x * y) ^ 2 / (((x + d) * (1 - t) + x * t) * (y * (1 - t) + (y + d) * t) * ((x + d) * (1 - t) + x * t + (y * (1 - t) + (y + d) * t))))
    simp; rw [show (x + d) * (y + d) - x * y = d by subst e; /-> hd : 0 < 1 - x - y;  ep : p = (1 - x - y) ^ 2 / (4 * x * y + (1 - x - y) * (8 + 16 * x + (1 - x - y)) / 9);  es : s = (1 - x - y) ^ 2 / (4 * x * y + (1 - x - y) * (8 + 16 * y + (1 - x - y)) / 9)  ⊢ (x + (1 - x - y)) * (y + (1 - x - y)) - x * y = 1 - x - y -/ ring]
    --> ⊢ d ^ 2 / … ≤ (p * s) ^ 2 / (p * (1 - t) * (s * t) * (p * (1 - t) + s * t))
    trans d ^ 2 / (t * (1 - t) * (d ^ 2 / s * (1 - t) + d ^ 2 / p * t)); swap; /-> ⊢ d ^ 2 / (t * (1 - t) * (d ^ 2 / s * (1 - t) + d ^ 2 / p * t)) ≤ … -/ · exact le_of_eq (by field)
    --> ⊢ … ≤ d ^ 2 / (t * (1 - t) * (d ^ 2 / s * (1 - t) + d ^ 2 / p * t))
    refine div_le_div_of_nonneg_left (by positivity) (by positivity) ?_
    --> ⊢ t * (1 - t) * … ≤ ((x + d) * (1 - t) + x * t) * (y * (1 - t) + (y + d) * t) * ((x + d) * (1 - t) + x * t + (y * (1 - t) + (y + d) * t))
    simp (disch := positivity) only [ep, es, div_div_cancel₀]
    --> ⊢ t * (1 - t) * ((4 * x * y + d * (8 + 16 * y + d) / 9) * (1 - t) + (4 * x * y + d * (8 + 16 * x + d) / 9) * t) ≤ …
    have : 0 ≤ x * y * (1 - 2 * t) ^ 2 + d * (x * t * (1 - 4 * t) ^ 2 + y * (1 - t) * (3 - 4 * t) ^ 2) / 9 := by positivity
    subst e; linear_combination this
  --> C : ConcaveOn ℝ (Icc 0 1) fun t => 1 * h2 (p * (1 - t) + 0 * t) (0 * (1 - t) + s * t) + -1 * h2 ((x + d) * (1 - t) + x * t) (y * (1 - t) + (y + d) * t)
  obtain ⟨m, hm, t, ht, rfl, rfl⟩ := polar ha hu
  --> m : ℝ;  hm : m ≥ 0;  t : ℝ;  ht : t ∈ Icc 0 1;  ha : m * (1 - t) ≥ 0;  hu : m * t ≥ 0
  --> ⊢ mi ((x + d) * (m * (1 - t)) + x * (m * t)) ((x + d) * b + x * v) (y * (m * (1 - t)) + (y + d) * (m * t)) (y * b + (y + d) * v) ≤ mi (p * (m * (1 - t))) (p * b) (s * (m * t)) (s * v)
  obtain ⟨n, hn, z, hz, rfl, rfl⟩ := polar hb hv
  --> n : ℝ;  hn : n ≥ 0;  z : ℝ;  hz : z ∈ Icc 0 1;  hb : n * (1 - z) ≥ 0;  hv : n * z ≥ 0
  --> ⊢ mi … ((x + d) * (n * (1 - z)) + x * (n * z)) … (y * (n * (1 - z)) + (y + d) * (n * z)) ≤ mi (p * (m * (1 - t))) (p * (n * (1 - z))) (s * (m * t)) (s * (n * z))
  obtain ⟨l, hl, r, hr, rfl, rfl⟩ := polar hm hn
  --> l : ℝ;  hl : l ≥ 0;  r : ℝ;  hr : r ∈ Icc 0 1;  hm : l * (1 - r) ≥ 0;  ha : l * (1 - r) * (1 - t) ≥ 0
  --> hu : l * (1 - r) * t ≥ 0;  hn : l * r ≥ 0;  hb : l * r * (1 - z) ≥ 0;  hv : l * r * z ≥ 0
  --> ⊢ mi ((x + d) * (l * (1 - r) * (1 - t)) + x * (l * (1 - r) * t)) ((x + d) * (l * r * (1 - z)) + x * (l * r * z)) (y * (l * (1 - r) * (1 - t)) + (y + d) * (l * (1 - r) * t)) (y * (l * r * (1 - z)) + (y + d) * (l * r * z)) ≤ mi (p * (l * (1 - r) * (1 - t))) (p * (l * r * (1 - z))) (s * (l * (1 - r) * t)) (s * (l * r * z))
  have k := mul_le_mul_of_nonneg_left (C.2 ht hz (sub_nonneg.2 hr.2) hr.1 (by ring)) hl
  simp only [smul_eq_mul, neg_mul, mul_neg, one_mul, mul_add] at k; simp only [← h2_mul] at k
  unfold mi; linear_combination (norm := (ring_nf; rfl)) k
end

/-- How far `(a, b)` is above the ray of `(c, d)`. -/
def co (μ κ a b c d : ℝ) : ℝ := (a * d - c * b) ^ 2 / (a * d + μ * (c * b)) / (d + κ * c)

theorem normal (ha : 0 ≤ a) (hb : 0 ≤ b) (hc : 0 ≤ c) (hd : 0 ≤ d) (h : c * b < a * d) : ∃ m > 0, ∃ n > 0, ∃ x ≥ 0, ∃ y ≥ 0, ∃ z > 0, z = 1 - x - y ∧
    (∀ μ κ, co μ κ a b c d = m * cn μ κ x y z ∧ co μ κ d c b a = n * cn μ κ y x z) ∧ a = m * (x + z) ∧ b = m * y ∧ c = n * x ∧ d = n * (y + z) := by
  obtain ⟨m, hm, y, hy, rfl, rfl⟩ := polar ha hb
  --> m : ℝ;  hm : m ≥ 0;  y : ℝ;  hy : y ∈ Icc 0 1;  ha : 0 ≤ m * (1 - y);  hb : 0 ≤ m * y
  --> h : c * (m * y) < m * (1 - y) * d
  --> ⊢ ∃ m_1 > 0, ∃ n > 0, ∃ x ≥ 0, ∃ y_1 ≥ 0, ∃ z > 0, z = 1 - x - y_1 ∧ (∀ (μ κ : ℝ), co μ κ (m * (1 - y)) (m * y) c d = m_1 * cn μ κ x y_1 z ∧ co μ κ d c (m * y) (m * (1 - y)) = n * cn μ κ y_1 x z) ∧ m * (1 - y) = m_1 * (x + z) ∧ m * y = m_1 * y_1 ∧ c = n * x ∧ d = n * (y_1 + z)
  obtain ⟨n, hn, x, hx, rfl, rfl⟩ := polar hd hc
  --> n : ℝ;  hn : n ≥ 0;  x : ℝ;  hx : x ∈ Icc 0 1;  hd : 0 ≤ n * (1 - x);  hc : 0 ≤ n * x
  --> h : n * x * (m * y) < m * (1 - y) * (n * (1 - x))
  --> ⊢ ∃ m_1 > 0, ∃ n_1 > 0, ∃ x_1 ≥ 0, ∃ y_1 ≥ 0, ∃ z > 0, z = 1 - x_1 - y_1 ∧ (∀ (μ κ : ℝ), co μ κ (m * (1 - y)) (m * y) (n * x) (n * (1 - x)) = m_1 * cn μ κ x_1 y_1 z ∧ co μ κ (n * (1 - x)) (n * x) (m * y) (m * (1 - y)) = n_1 * cn μ κ y_1 x_1 z) ∧ m * (1 - y) = m_1 * (x_1 + z) ∧ m * y = m_1 * y_1 ∧ n * x = n_1 * x_1 ∧ n * (1 - x) = n_1 * (y_1 + z)
  replace hm := hm.lt_of_ne' fun e => by simp [e] at h
  --> hm : 0 < m
  replace hn := hn.lt_of_ne' fun e => by simp [e] at h
  --> hn : 0 < n
  have k {m n μ κ x y : ℝ} (_ : 0 < m) (_ : 0 < n) : co μ κ (m * (1 - y)) (m * y) (n * x) (n * (1 - x)) = m * cn μ κ x y (1 - x - y) := by
    rw [co, cn, div_div, ← mul_div_assoc, ← mul_div_mul_left (m * _) _ (c := m * n * n) (by positivity)]; /-> ⊢ (m * (1 - y) * (n * (1 - x)) - n * x * (m * y)) ^ 2 / ((m * (1 - y) * (n * (1 - x)) + μ * (n * x * (m * y))) * (n * (1 - x) + κ * (n * x))) = m * n * n * (m * (1 - x - y) ^ 2) / (m * n * n * ((1 - x - y + (1 + μ) * (x * y)) * (y + (1 - x - y) + κ * x))) -/ congr 1 <;> ring
  exact ⟨m, hm, n, hn, x, hx.1, y, hy.1, _, by field_simp at h; linarith, rfl, fun _ _ => ⟨k hm hn, sub_right_comm 1 x y ▸ k hn hm⟩, by ring, rfl, rfl, by ring⟩

theorem mi_pair (a b c d p q r s : ℕ) (h : c * b < a * d) (k : r * q < p * s) (hu : 0 ≤ u) (hv : 0 ≤ v) :
    mi (u * (a * p) + v * (c * r)) (u * (a * q) + v * (c * s)) (u * (b * p) + v * (d * r)) (u * (b * q) + v * (d * s)) ^ 2 ≤
      2 * (u * (co (5 / 3) 3 a b c d * co (4 / 3) (7 / 3) p q r s)) * (v * (co (5 / 3) 3 d c b a * co (4 / 3) (7 / 3) s r q p)) := by
  obtain ⟨m, _, n, _, x, hx, y, hy, z, hz, e, A, B⟩ := normal a.cast_nonneg b.cast_nonneg c.cast_nonneg d.cast_nonneg (mod_cast h)
  --> m : ℝ;  left✝¹ : m > 0;  n : ℝ;  left✝ : n > 0;  x : ℝ;  hx : x ≥ 0;  y : ℝ;  hy : y ≥ 0;  z : ℝ
  --> hz : z > 0;  e : z = 1 - x - y
  --> A : ∀ (μ κ : ℝ), co μ κ ↑a ↑b ↑c ↑d = m * cn μ κ x y z ∧ co μ κ ↑d ↑c ↑b ↑a = n * cn μ κ y x z
  --> B : ↑a = m * (x + z) ∧ ↑b = m * y ∧ ↑c = n * x ∧ ↑d = n * (y + z)
  obtain ⟨m', _, n', _, x', hx', y', hy', z', hz', e', A', B'⟩ := normal p.cast_nonneg q.cast_nonneg r.cast_nonneg s.cast_nonneg (mod_cast k)
  --> m' : ℝ;  left✝¹ : m' > 0;  n' : ℝ;  left✝ : n' > 0;  x' : ℝ;  hx' : x' ≥ 0;  y' : ℝ;  hy' : y' ≥ 0
  --> z' : ℝ;  hz' : z' > 0;  e' : z' = 1 - x' - y'
  --> A' : ∀ (μ κ : ℝ), co μ κ ↑p ↑q ↑r ↑s = m' * cn μ κ x' y' z' ∧ co μ κ ↑s ↑r ↑q ↑p = n' * cn μ κ y' x' z'
  --> B' : ↑p = m' * (x' + z') ∧ ↑q = m' * y' ∧ ↑r = n' * x' ∧ ↑s = n' * (y' + z')
  simp only [A, A']; simp only [B, B']
  --> ⊢ mi (u * (m * (x + z) * (m' * (x' + z'))) + v * (n * x * (n' * x'))) (u * (m * (x + z) * (m' * y')) + v * (n * x * (n' * (y' + z')))) (u * (m * y * (m' * (x' + z'))) + v * (n * (y + z) * (n' * x'))) (u * (m * y * (m' * y')) + v * (n * (y + z) * (n' * (y' + z')))) ^ 2 ≤ 2 * (u * (m * cn (5 / 3) 3 x y z * (m' * cn (4 / 3) (7 / 3) x' y' z'))) * (v * (n * cn (5 / 3) 3 y x z * (n' * cn (4 / 3) (7 / 3) y' x' z')))
  obtain ⟨p, _, s, _, l, H⟩ := far_le hx' hy' hz' e'
  --> k : r * q < p✝ * s✝
  --> A' : ∀ (μ κ : ℝ), co μ κ ↑p✝ ↑q ↑r ↑s✝ = m' * cn μ κ x' y' z' ∧ co μ κ ↑s✝ ↑r ↑q ↑p✝ = n' * cn μ κ y' x' z'
  --> B' : ↑p✝ = m' * (x' + z') ∧ ↑q = m' * y' ∧ ↑r = n' * x' ∧ ↑s✝ = n' * (y' + z');  p : ℝ
  --> left✝¹ : p > 0;  s : ℝ;  left✝ : s > 0
  --> l : p * s ≤ cn (4 / 3) (7 / 3) x' y' z' * cn (4 / 3) (7 / 3) y' x' z'
  --> H : ∀ a ≥ 0, ∀ b ≥ 0, ∀ u ≥ 0, ∀ v ≥ 0, mi ((x' + z') * a + x' * u) ((x' + z') * b + x' * v) (y' * a + (y' + z') * u) (y' * b + (y' + z') * v) ≤ mi (p * a) (p * b) (s * u) (s * v)
  specialize H ((x + z) * (u * m * m')) (by positivity) (y * (u * m * m')) (by positivity) (x * (v * n * n')) (by positivity) ((y + z) * (v * n * n')) (by positivity)
  --> H : mi ((x' + z') * ((x + z) * (u * m * m')) + x' * (x * (v * n * n'))) ((x' + z') * (y * (u * m * m')) + x' * ((y + z) * (v * n * n'))) (y' * ((x + z) * (u * m * m')) + (y' + z') * (x * (v * n * n'))) (y' * (y * (u * m * m')) + (y' + z') * ((y + z) * (v * n * n'))) ≤ mi (p * ((x + z) * (u * m * m'))) (p * (y * (u * m * m'))) (s * (x * (v * n * n'))) (s * ((y + z) * (v * n * n')))
  rw [mi_transpose, mi_transpose (p * _)] at H
  --> H : mi … … ((x' + z') * (y * (u * m * m')) + x' * ((y + z) * (v * n * n'))) … ≤ mi (p * ((x + z) * (u * m * m'))) (s * (x * (v * n * n'))) (p * (y * (u * m * m'))) (s * ((y + z) * (v * n * n')))
  refine (pow_le_pow_left₀ (by apply mi_nonneg <;> positivity) (H.trans_eq' (by ring_nf)) 2).trans <|
    ((near_le hx hy hz e (a := p * (u * m * m')) (b := s * (v * n * n')) (by positivity) (by positivity)).trans_eq' (by ring_nf)).trans ?_
  --> ⊢ 2 * (p * (u * m * m') * (s * (v * n * n'))) * (cn (5 / 3) 3 x y z * cn (5 / 3) 3 y x z) ≤ …
  have : 0 ≤ cn (5 / 3) 3 x y z * cn (5 / 3) 3 y x z := by unfold cn; /-> ⊢ 0 ≤ z ^ 2 / ((z + (1 + 5 / 3) * (x * y)) * (y + z + 3 * x)) * (z ^ 2 / ((z + (1 + 5 / 3) * (y * x)) * (x + z + 3 * y))) -/ positivity
  linear_combination 2 * u * m * m' * v * n * n' * mul_le_mul_of_nonneg_left l this

end
end Rain.Out
end

section -- Rain.Way
/-! A way is an output with two disjoint paths `f` and `g`, of which `g` is the lowest (`e = 0`) or highest (`e = 1`) of all. See docs/RAIN.md. -/

namespace Rain
open Finset Base Numerics
noncomputable section

/-- Its bit `i` is the difference of the bits `i` and `i + 1` of `X`. -/
def wordOf (n X : ℕ) : Word := (Env.word X.testBit n).reverse

def near (n X : ℕ) : ℕ := X / 2 ^ (n - 27 + 14)

def far (X : ℕ) : ℕ := 16384 + rn_flip X 8192

def Past (e g r : ℕ) : Prop := if e = 0 then r < g else g < r

def Next (X b r r' : ℕ) : Prop := r % 2 = 1 ∧ r' + 1 = r ∨ rn_bit X (r / 2 - 1) = b ∧ r' + 1 = 2 * (r / 2)

/-- `S` are the sites from which the rest of the output can be spelled, and `b` is the symbol. -/
structure Move (X e : ℕ) (S : ℕ → Prop) (m b f g f' g' : ℕ) : Prop where
  code : m < 8 ∧ f' + (m / 2 % 2 + 1) = f ∧ g' + (m / 4 + 1) = g ∧ b = (m + rn_bit X (min f g / 2 - 1)) % 2
  nextf : Next X b f f'
  nextg : Next X b g g'
  past : Past e f g
  first : ∀ r, Next X b g r → S r → ¬Past e g' r

/-- The moves lead from `(S, f, g)` to `(S0, f0, g0)`. -/
inductive Trail (X e : ℕ) (S0 : ℕ → Prop) (f0 g0 : ℕ) : List ℕ → (ℕ → Prop) → ℕ → ℕ → Prop
  | nil : S0 g0 → Trail X e S0 f0 g0 [] S0 f0 g0
  | cons {ms : List ℕ} {S : ℕ → Prop} {m b f g f' g' : ℕ} : Trail X e S0 f0 g0 ms S f' g' → Move X e S m b f g f' g' →
    Trail X e S0 f0 g0 (m :: ms) (fun r => ∃ r', Next X b r r' ∧ S r') f g

/-- Two sites of the `j`-th leaf of a root. -/
structure End where (j f g : ℕ)

def End.Ok (e root : ℕ) (a : End) : Prop := a.j < rn_leaves root ∧ a.f < 16 ∧ a.g < 16 ∧ Past e a.f a.g

def End.cnt (root : ℕ) (a : End) : ℕ → ℕ := rn_at (rn_leaf root + a.j)

def End.coef (e root : ℕ) (a : End) : ℕ := rn_dev (root / 16384) e (a.cnt root a.f) (a.cnt root a.g) 1 * rn_lam e (rn_leaf root + a.j)

structure Way where (a : End) (ms : List ℕ) (z : End)

def Way.Ok (n X e : ℕ) (o : Way) : Prop := letI J := 2 * (n - 27 + 14)
  o.a.Ok e (near n X) ∧ o.z.Ok e (far X) ∧ 0 < min o.a.f o.a.g ∧
  ∃ S, Trail X e (fun r => 14 ≤ r ∧ o.z.cnt (far X) (r - 14) ≠ 0) (o.z.f + 14) (o.z.g + 14) o.ms S (o.a.f + J) (o.a.g + J) ∧
    (∀ r, o.a.cnt (near n X) r ≠ 0 → S (r + J) → ¬Past e o.a.g r) ∧ ∀ r, r % 2 = 0 → o.z.cnt (far X) r ≠ 0 → o.z.cnt (far X) (r + 1) ≠ 0

def Way.weight (n X e : ℕ) (o : Way) : ℝ :=
  (49 / 4) ^ (n + 1) / 14 ^ (min n 27 + o.ms.length) / 2 ^ 60 * o.a.coef e (near n X) * o.z.coef e (far X)

/-- A bound on `p` by a sum (`t = 1`) or by a geometric mean (`t = 0`). -/
def Under (t : ℕ) (p : ℝ) (Z : ℕ → ℝ) : Prop := if t = 1 then p ≤ Z 0 + Z 1 else p ^ 2 ≤ 4 * (Z 0 * Z 1)

/-- The digits after the leading 1. -/
def octal (q : ℕ) : List ℕ := if q < 8 then [] else octal (q / 8) ++ [q % 8]

/-- The last moves are in `q 0`. -/
def Spells (q : ℕ → ℕ) (ms : List ℕ) : Prop := ∃ k ≤ 24, ms = (List.range k).reverse.flatMap (octal <| q ·) ∧ ∀ i, (0 < i → i < k → 8 ≤ q i) ∧ (k ≤ i → q i < 8)

end
end Rain
end

section -- Rain.Bits
namespace Rain
open Finset Base Numerics
variable {X a i n : ℕ}

theorem bit_eq (X i) : rn_bit X i = X / 2 ^ i % 2 := rfl

theorem bit_lt (X i) : rn_bit X i < 2 := Nat.mod_lt _ two_pos

theorem bit_test (X i) : rn_bit X i = (Nat.testBit X i).toNat := (Nat.toNat_testBit ..).symm

theorem bit_div (X a i) : rn_bit (X / 2 ^ a) i = rn_bit X (i + a) := by simp [bit_test, Nat.testBit_div_two_pow]

theorem bit_mod (X) (h : i < a) : rn_bit (X % 2 ^ a) i = rn_bit X i := by simp [bit_test, h]

theorem bit_flip (X) (h : i ≤ a) : rn_bit (rn_flip X (2 ^ a)) i = (rn_bit X i + rn_bit X a) % 2 := by
  rw [rn_flip, ← bit_eq, Nat.sub_right_comm, Nat.sub_sub]
  --> ⊢ rn_bit (if rn_bit X a = 0 then X % 2 ^ a else 2 ^ a - (X % 2 ^ a + 1)) i = (rn_bit X i + rn_bit X a) % 2
  simp only [bit_test]
  --> ⊢ ((if (X.testBit a).toNat = 0 then X % 2 ^ a else 2 ^ a - (X % 2 ^ a + 1)).testBit i).toNat = ((X.testBit i).toNat + (X.testBit a).toNat) % 2
  cases e : X.testBit a <;> simp [Nat.testBit_two_pow_sub_succ (X.mod_lt a.two_pow_pos)] <;> cases f : X.testBit i <;>
    rcases h.eq_or_lt with rfl | h <;> simp_all

theorem flip_lt (X) (h : 0 < a := by decide) : rn_flip X a < a := by have := Nat.mod_lt X h; rw [rn_flip]; /-> this : X % a < a  ⊢ (if X / a % 2 = 0 then X % a else a - 1 - X % a) < a -/ split <;> omega

@[simp] theorem length_wordOf : (wordOf n X).length = n := by simp [wordOf]

theorem wordOf_succ : wordOf (n + 1) X = (X.testBit 1 ^^ X.testBit 0) :: wordOf n (X / 2) := by
  induction n with | zero => rfl | succ n ih =>
  --> ih : wordOf (n + 1) X = (X.testBit 1 ^^ X.testBit 0) :: wordOf n (X / 2)
  --> ⊢ wordOf (n + 1 + 1) X = (X.testBit 1 ^^ X.testBit 0) :: wordOf (n + 1) (X / 2)
  rw [wordOf, Env.word, List.reverse_cons, ← wordOf, ih]; /-> ⊢ (X.testBit 1 ^^ X.testBit 0) :: wordOf n (X / 2) ++ [X.testBit (n + 1 + 1) ^^ X.testBit (n + 1)] = … -/ simp [wordOf, Env.word, Nat.testBit_div_two]

theorem bit_wordOf : rn_bit (enc (wordOf n X)) i = if i < n then (rn_bit X i + rn_bit X (i + 1)) % 2 else 0 := by
  induction n generalizing X i with | zero => simp [wordOf, Env.word, bit_eq] | succ n ih =>
  --> ih : ∀ {X i : ℕ}, rn_bit (enc (wordOf n X)) i = if i < n then (rn_bit X i + rn_bit X (i + 1)) % 2 else 0
  --> ⊢ rn_bit (enc (wordOf (n + 1) X)) i = if i < n + 1 then (rn_bit X i + rn_bit X (i + 1)) % 2 else 0
  rw [wordOf_succ]; cases i
  --> ⊢ rn_bit (enc ((X.testBit 1 ^^ X.testBit 0) :: wordOf n (X / 2))) 0 = if 0 < n + 1 then (rn_bit X 0 + rn_bit X (0 + 1)) % 2 else 0
  · rw [bit_eq, bit_test, bit_test]; /-> ⊢ enc … / 2 ^ 0 % 2 = if 0 < n + 1 then ((X.testBit 0).toNat + (X.testBit (0 + 1)).toNat) % 2 else 0 -/ cases X.testBit 0 <;> cases X.testBit 1 <;> simp
  --> ⊢ rn_bit (enc ((X.testBit 1 ^^ X.testBit 0) :: wordOf n (X / 2))) (n✝ + 1) = if n✝ + 1 < n + 1 then (rn_bit X (n✝ + 1) + rn_bit X (n✝ + 1 + 1)) % 2 else 0
  simp [← bit_div _ 1, ih]

theorem exists_bits (w : Word) : ∃ X, X / 2 ^ w.length = 1 ∧ wordOf w.length X = w := by
  induction w with | nil => exact ⟨1, rfl, rfl⟩ | cons c w ih =>
  --> c : Bool;  w : List Bool;  ih : ∃ X, X / 2 ^ w.length = 1 ∧ wordOf w.length X = w
  --> ⊢ ∃ X, X / 2 ^ (c :: w).length = 1 ∧ wordOf (c :: w).length X = c :: w
  obtain ⟨X, a, b⟩ := ih
  --> X : ℕ;  a : X / 2 ^ w.length = 1;  b : wordOf w.length X = w
  obtain ⟨Y, rfl, h⟩ : ∃ Y, Y / 2 = X ∧ (Y + X) % 2 = c.toNat := ⟨2 * X + (X + c.toNat) % 2, by have := c.toNat_le; /-> this : c.toNat ≤ 1  ⊢ (2 * X + (X + c.toNat) % 2) / 2 = X ∧ (2 * X + (X + c.toNat) % 2 + X) % 2 = c.toNat -/ omega⟩
  refine ⟨Y, by rwa [List.length_cons, pow_succ', ← Nat.div_div_eq_div_mul], ?_⟩
  --> ⊢ wordOf (c :: w).length Y = c :: w
  simp [wordOf_succ, b, Nat.testBit_succ]; /-> ⊢ (decide (Y / 2 % 2 = 1) ^^ decide (Y % 2 = 1)) = c -/ cases c <;> grind

end Rain
end

section -- Out.Cut
/-! The information of one output, from the counts `F` before a cut and `C` after it. -/

namespace Rain.Out
open Finset Real Base
open Env (mi)
noncomputable section
set_option maxHeartbeats 200000

theorem mi_away {a b c d z : ℝ} (h : 0 ≤ (z - a) * (a * d - b * c)) (ha : 0 ≤ a := by positivity) (hb : 0 ≤ b := by positivity)
    (hc : 0 ≤ c := by positivity) (hd : 0 ≤ d := by positivity) (hz : 0 ≤ z := by positivity) : mi a b c d ≤ mi z b c d := by
  have k {p q : ℝ} (n : 0 ≤ p) (l : p < q) := exists_hasDerivAt_eq_slope (mi · b c d) (fun t => log (t * (t + b + (c + d))) - log ((t + b) * (t + c))) l
    (by unfold mi h2; fun_prop) fun t h => by
      --> p q : ℝ;  n : 0 ≤ p;  l : p < q;  t : ℝ;  h : t ∈ Set.Ioo p q
      --> ⊢ HasDerivAt (fun x => mi x b c d) (log (t * (t + b + (c + d))) - log ((t + b) * (t + c))) t
      have := n.trans_lt h.1
      --> this : 0 < t
      have k {t c : ℝ} (_ : 0 < t) (_ : 0 ≤ c) := ((hasDerivAt_negMulLog (x := t) (by positivity)).add_const c.negMulLog).fun_sub ((hasDerivAt_negMulLog (by positivity)).comp_add_const t c)
      --> k : ∀ {t c : ℝ}, 0 < t → 0 ≤ c → HasDerivAt (fun i => i.negMulLog + c.negMulLog - (i + c).negMulLog) (-log t - 1 - (-log (t + c) - 1)) t
      refine ((((k (by positivity) (add_nonneg hc hd)).comp_add_const t b).sub (k this hc)).sub_const _).congr_deriv ?_
      --> ⊢ -log (t + b) - 1 - (-log (t + b + (c + d)) - 1) - (-log t - 1 - (-log (t + c) - 1)) = log (t * (t + b + (c + d))) - log ((t + b) * (t + c))
      simp (disch := positivity) only [log_mul]; /-> ⊢ … = log t + log (t + b + (c + d)) - (log (t + b) + log (t + c)) -/ ring
  --> k : ∀ {p q : ℝ}, 0 ≤ p → p < q → ∃ c_1 ∈ Set.Ioo p q, log (c_1 * (c_1 + b + (c + d))) - log ((c_1 + b) * (c_1 + c)) = (mi q b c d - mi p b c d) / (q - p)
  rcases lt_trichotomy a z with l | rfl | l; swap; /-> h : 0 ≤ (a - a) * (a * d - b * c);  hz : 0 ≤ a  ⊢ mi a b c d ≤ mi a b c d -/ · rfl
  --> l : a < z
  all_goals
    obtain ⟨t, ⟨x, y⟩, e⟩ := k ‹_› l
    have : 0 < t := by linarith
    have := sub_pos.2 l
    rw [eq_div_iff this.ne'] at e
  --> t : ℝ
  --> e : (log (t * (t + b + (c + d))) - log ((t + b) * (t + c))) * (z - a) = mi z b c d - mi a b c d
  --> x : a < t;  y : t < z;  this✝ : 0 < t;  this : 0 < z - a
  · rw [← sub_nonneg, ← e]; /-> ⊢ 0 ≤ (log (t * (t + b + (c + d))) - log ((t + b) * (t + c))) * (z - a) -/ exact mul_nonneg (sub_nonneg.2 (log_le_log (by positivity) (by linear_combination nonneg_of_mul_nonneg_right h this + d * x.le))) this.le
  --> l : z < a;  t : ℝ
  --> e : (log (t * (t + b + (c + d))) - log ((t + b) * (t + c))) * (a - z) = mi a b c d - mi z b c d
  --> x : z < t;  y : t < a;  this✝ : 0 < t;  this : 0 < a - z
  · rw [← sub_nonpos, ← e]; exact mul_nonpos_of_nonpos_of_nonneg
      (sub_nonpos.2 (log_le_log (by positivity) (by linear_combination nonpos_of_mul_nonneg_right h (sub_neg.2 l) + d * y.le))) this.le

theorem mi_mono {a b c d p q r s : ℕ} (h : b * c ≤ a * d) (ha : a ≤ p) (hb : q ≤ b) (hc : r ≤ c) (hd : d ≤ s) : mi a b c d ≤ mi p q r s := by
  have k {a b c d p q : ℕ} (h : b * c ≤ a * d) (ha : a ≤ p) (hb : q ≤ b) : mi a b c d ≤ mi d c q p := by
    rify at h ha hb
    --> h : ↑b * ↑c ≤ ↑a * ↑d;  ha : ↑a ≤ ↑p;  hb : ↑q ≤ ↑b
    grw [mi_away (mul_nonneg (sub_nonneg.2 ha) (sub_nonneg.2 h)), mi_swap, mi_away (mul_nonneg_of_nonpos_of_nonpos (sub_nonpos.2 hb) (by linear_combination h + (d : ℝ) * ha))]
    --> ⊢ mi ↑q ↑p ↑d ↑c ≤ mi ↑d ↑c ↑q ↑p
    rw [mi_transpose, mi_swap, mi_transpose]
  exact (k h ha hb).trans (k (by grw [hb, ← ha]; linarith) hd hc)

/-- Split the table into pairs with the same ratio of rows. -/
theorem exists_pairs (s : Finset ℕ) (a b c d : ℕ → ℕ) : ∃ W : ℕ → ℕ → ℝ, (∀ i j, 0 ≤ W i j) ∧
    letI T (f : ℕ → ℝ) (p : ℕ × ℕ) := W p.1 p.2 * f p.1 + W p.2 p.1 * f p.2
    (∀ f, ∑ p ∈ s ×ˢ s, T f p = ∑ i ∈ s, f i) ∧
    mi (∑ i ∈ s, a i) (∑ i ∈ s, b i) (∑ i ∈ s, c i) (∑ i ∈ s, d i) ≤ ∑ p ∈ s ×ˢ s, mi (T (a ·) p) (T (b ·) p) (T (c ·) p) (T (d ·) p) := by
  obtain ⟨m, -, t, -, x, y⟩ := @polar (∑ i ∈ s, (a i + b i)) (∑ i ∈ s, (c i + d i)) (by positivity) (by positivity)
  --> m t : ℝ;  x : ∑ i ∈ s, (↑(a i) + ↑(b i)) = m * (1 - t);  y : ∑ i ∈ s, (↑(c i) + ↑(d i)) = m * t
  obtain ⟨D, e, z⟩ : ∃ D : ℕ → ℝ, (∀ i, D i = t * (a i + b i) - (1 - t) * (c i + d i)) ∧ ∑ i ∈ s, D i = 0 :=
    ⟨_, fun _ => rfl, by simp only [sum_sub_distrib, ← mul_sum, x, y]; /-> ⊢ t * (m * (1 - t)) - (1 - t) * (m * t) = 0 -/ ring⟩
  have L : ∑ i ∈ s, (D i)⁺ = ∑ i ∈ s, (D i)⁻ := by rw [← sub_eq_zero, ← sum_sub_distrib]; /-> ⊢ ∑ x ∈ s, ((D x)⁺ - (D x)⁻) = 0 -/ simpa only [posPart_sub_negPart]
  obtain ⟨W, n, r, B⟩ : ∃ W : ℕ → ℕ → NNReal, True ∧ (∀ i ∈ s, ∑ j ∈ s, (W i j : ℝ) = 1 / 2) ∧ ∀ i j, W i j * D i + W j i * D j = 0 := by
    refine ⟨fun i j => .mk ((if D i = 0 then if i = j then 1 else 0 else if D i < 0 then (D j)⁺ / ∑ i ∈ s, (D i)⁻ else (D j)⁻ / ∑ i ∈ s, (D i)⁺) / 2)
      (by positivity), trivial, fun i h => ?_, fun i j => ?_⟩ <;> simp only [NNReal.coe_mk, ← sum_div]
    --> i : ℕ;  h : i ∈ s
    --> ⊢ (∑ i_1 ∈ s, if D i = 0 then if i = i_1 then 1 else 0 else if D i < 0 then (D i_1)⁺ / ∑ i ∈ s, (D i)⁻ else (D i_1)⁻ / ∑ i ∈ s, (D i)⁺) / 2 = 1 / 2
    · split_ifs <;> [simp [h]; rw [← sum_div, L, div_self]; rw [← sum_div, ← L, div_self]] <;>
        exact (sum_pos' (fun _ _ => by positivity) ⟨i, h, by simp; order⟩).ne'
    --> i j : ℕ
    --> ⊢ (if D i = 0 then if i = j then 1 else 0 else if D i < 0 then (D j)⁺ / ∑ i ∈ s, (D i)⁻ else (D j)⁻ / ∑ i ∈ s, (D i)⁺) / 2 * D i + (if D j = 0 then if j = i then 1 else 0 else if D j < 0 then (D i)⁺ / ∑ i ∈ s, (D i)⁻ else (D i)⁻ / ∑ i ∈ s, (D i)⁺) / 2 * D j = 0
    rw [L]; generalize ∑ i ∈ s, (D i)⁻ = L; clear * -; simp only [posPart, negPart]; /-> L : ℝ  ⊢ (if D i = 0 then if i = j then 1 else 0 else if D i < 0 then max (D j) 0 / L else max (-D j) 0 / L) / 2 * D i + (if D j = 0 then if j = i then 1 else 0 else if D j < 0 then max (D i) 0 / L else max (-D i) 0 / L) / 2 * D j = 0 -/ grind
  have T (f : ℕ → ℝ) : ∑ p ∈ s ×ˢ s, (W p.1 p.2 * f p.1 + W p.2 p.1 * f p.2) = ∑ i ∈ s, f i := by
    rw [sum_add_distrib, sum_product, sum_product_right, ← sum_add_distrib]
    --> ⊢ ∑ x ∈ s, (∑ y ∈ s, ↑(W (x, y).1 (x, y).2) * f (x, y).1 + ∑ x_1 ∈ s, ↑(W (x_1, x).2 (x_1, x).1) * f (x_1, x).2) = ∑ i ∈ s, f i
    exact sum_congr rfl fun i h => by simp only [← sum_mul, r i h]; /-> i : ℕ;  h : i ∈ s  ⊢ 1 / 2 * f i + 1 / 2 * f i = f i -/ ring
  have H {u v} (h : t * u - (1 - t) * v = 0) : h2 u v = (u + v) * h2 (1 - t) t := by rw [← h2_mul]; /-> ⊢ h2 u v = h2 ((u + v) * (1 - t)) ((u + v) * t) -/ congr 1 <;> linarith
  refine ⟨(W · ·), by simp, T, ?_⟩
  have S (a c : ℕ → ℕ) := le_h2_sum (s := s ×ˢ s) (p := fun p => W p.1 p.2 * a p.1 + W p.2 p.1 * a p.2) (q := fun p => W p.1 p.2 * c p.1 + W p.2 p.1 * c p.2)
    (fun _ _ => by positivity) fun _ _ => by positivity
  --> S : ∀ (a c : ℕ → ℕ), ∑ i ∈ s ×ˢ s, h2 (↑(W i.1 i.2) * ↑(a i.1) + ↑(W i.2 i.1) * ↑(a i.2)) (↑(W i.1 i.2) * ↑(c i.1) + ↑(W i.2 i.1) * ↑(c i.2)) ≤ h2 (∑ i ∈ s ×ˢ s, (↑(W i.1 i.2) * ↑(a i.1) + ↑(W i.2 i.1) * ↑(a i.2))) (∑ i ∈ s ×ˢ s, (↑(W i.1 i.2) * ↑(c i.1) + ↑(W i.2 i.1) * ↑(c i.2)))
  --> ⊢ (long)
  simp only [mi, sum_sub_distrib]; grw [S, S, T (a ·), T (b ·), T (c ·), T (d ·)]; gcongr
  --> ⊢ h2 (∑ i ∈ s, ↑(a i) + ∑ i ∈ s, ↑(b i)) (∑ i ∈ s, ↑(c i) + ∑ i ∈ s, ↑(d i)) ≤ ∑ x ∈ s ×ˢ s, h2 (↑(W x.1 x.2) * ↑(a x.1) + ↑(W x.2 x.1) * ↑(a x.2) + (↑(W x.1 x.2) * ↑(b x.1) + ↑(W x.2 x.1) * ↑(b x.2))) (↑(W x.1 x.2) * ↑(c x.1) + ↑(W x.2 x.1) * ↑(c x.2) + (↑(W x.1 x.2) * ↑(d x.1) + ↑(W x.2 x.1) * ↑(d x.2)))
  rw [H (by simpa only [e, sum_sub_distrib, ← mul_sum, sum_add_distrib] using z)]
  --> ⊢ (∑ i ∈ s, ↑(a i) + ∑ i ∈ s, ↑(b i) + (∑ i ∈ s, ↑(c i) + ∑ i ∈ s, ↑(d i))) * h2 (1 - t) t ≤ …
  simp only [← T]; simp only [← sum_add_distrib, sum_mul]
  --> ⊢ ∑ i ∈ s ×ˢ s, (↑(W i.1 i.2) * ↑(a i.1) + ↑(W i.2 i.1) * ↑(a i.2) + (↑(W i.1 i.2) * ↑(b i.1) + ↑(W i.2 i.1) * ↑(b i.2)) + (↑(W i.1 i.2) * ↑(c i.1) + ↑(W i.2 i.1) * ↑(c i.2) + (↑(W i.1 i.2) * ↑(d i.1) + ↑(W i.2 i.1) * ↑(d i.2)))) * h2 (1 - t) t ≤ …
  exact sum_le_sum fun p _ => (H (by rw [← B p.1 p.2, e, e]; ring)).ge

/-- The numbers of paths that leave the higher and the lower of the two sites at an end. -/
abbrev Cnt := Bool → ℕ

def Le (e : ℕ) (u v : Cnt) : Prop := u (e != 0) * v (e == 0) ≤ v (e != 0) * u (e == 0)

/-- Total positivity. -/
def Tp (C : ℕ → Cnt) : Prop := ∀ g f, g < f → Le 0 (C g) (C f)

def cf (s e : ℕ) (u v : Cnt) : ℝ := co (1 + (2 - s : ℕ) / 3) (1 + (6 - 2 * s : ℕ) / 3) (u (e != 0)) (u (e == 0)) (v (e != 0)) (v (e == 0))

variable {e s f g lo hi : ℕ} {u v w : Cnt} {F C : ℕ → Cnt}

theorem cnt_eq : u = v ↔ u false = v false ∧ u true = v true := by simp [funext_iff]

@[simp] theorem le_simp : Le e u u ∧ Le e 0 u ∧ Le e u 0 := by simp [Le]

theorem Le.right (a : Le e u v) (b : Le e u w) : Le e u (v + w) := by simp [Le] at *; /-> a : u (e != 0) * v (e == 0) ≤ v (e != 0) * u (e == 0);  b : u (e != 0) * w (e == 0) ≤ w (e != 0) * u (e == 0)  ⊢ u (e != 0) * (v (e == 0) + w (e == 0)) ≤ (v (e != 0) + w (e != 0)) * u (e == 0) -/ linarith

theorem Le.left (a : Le e v u) (b : Le e w u) : Le e (v + w) u := by simp [Le] at *; /-> a : v (e != 0) * u (e == 0) ≤ u (e != 0) * v (e == 0);  b : w (e != 0) * u (e == 0) ≤ u (e != 0) * w (e == 0)  ⊢ (v (e != 0) + w (e != 0)) * u (e == 0) ≤ u (e != 0) * (v (e == 0) + w (e == 0)) -/ linarith

theorem Tp.le (h : Tp C) (l : ¬Past e g f) : Le e (C g) (C f) := by
  rcases e with _ | e <;> simp [Past] at l <;> rcases l.eq_or_lt with rfl | l <;> first | exact le_rfl | simpa [Le, mul_comm] using h _ _ l

theorem cf_nonneg : 0 ≤ cf s e u v := by unfold cf co; /-> ⊢ 0 ≤ (↑(u (e != 0)) * ↑(v (e == 0)) - ↑(v (e != 0)) * ↑(u (e == 0))) ^ 2 / (↑(u (e != 0)) * ↑(v (e == 0)) + (1 + ↑(2 - s) / 3) * (↑(v (e != 0)) * ↑(u (e == 0)))) / (↑(v (e == 0)) + (1 + ↑(6 - 2 * s) / 3) * ↑(v (e != 0))) -/ positivity

@[simp] theorem cf_simp : cf s e u u = 0 ∧ cf s e 0 u = 0 ∧ cf s e u 0 = 0 := by simp [cf, co]

theorem cf_add : cf s e (u + w) v ≤ cf s e u v + cf s e w v := by
  have k {a b p q : ℝ} (hp : 0 ≤ p) (hq : 0 ≤ q) (x : p = 0 → a = 0) (y : q = 0 → b = 0) : (a + b) ^ 2 / (p + q) ≤ a ^ 2 / p + b ^ 2 / q := by
    rcases hp.eq_or_lt with rfl | hp; /-> hp : 0 ≤ 0;  x : 0 = 0 → a = 0  ⊢ (a + b) ^ 2 / (0 + q) ≤ a ^ 2 / 0 + b ^ 2 / q -/ · simp [x]
    --> hp : 0 < p
    rcases hq.eq_or_lt with rfl | hq; /-> hq : 0 ≤ 0;  y : 0 = 0 → b = 0  ⊢ (a + b) ^ 2 / (p + 0) ≤ a ^ 2 / p + b ^ 2 / 0 -/ · simp [y]
    --> hq : 0 < q
    field_simp; /-> ⊢ (a + b) ^ 2 * p * q ≤ (p + q) * (a ^ 2 * q + b ^ 2 * p) -/ linear_combination sq_nonneg (a * q - b * p)
  have z {a b μ : ℝ} (ha : 0 ≤ a) (hb : 0 ≤ b) (p : 0 < μ) (h : a + μ * b = 0) : a - b = 0 := by
    simp [add_eq_zero_iff_of_nonneg ha (mul_nonneg p.le hb), p.ne'] at h; /-> h : a = 0 ∧ b = 0 -/ simp [h]
  simp only [cf, co, ← add_div]; gcongr ?_ / _
  refine (k ?_ ?_ (z ?_ ?_ ?_) (z ?_ ?_ ?_)).trans_eq' (by simp; ring) <;> positivity

theorem cf_mono (n : w ≠ 0) (a : Le e w v) (b : Le e v u) : cf s e u v ≤ cf s e u w := by
  replace n : w (e != 0) + w (e == 0) ≠ 0 := by cases e <;> simp [cnt_eq] at n ⊢ <;> omega
  unfold Le cf at *
  --> a : w (e != 0) * v (e == 0) ≤ v (e != 0) * w (e == 0)
  --> b : v (e != 0) * u (e == 0) ≤ u (e != 0) * v (e == 0)
  --> ⊢ co (1 + ↑(2 - s) / 3) (1 + ↑(6 - 2 * s) / 3) ↑(u (e != 0)) ↑(u (e == 0)) ↑(v (e != 0)) ↑(v (e == 0)) ≤ co (1 + ↑(2 - s) / 3) (1 + ↑(6 - 2 * s) / 3) ↑(u (e != 0)) ↑(u (e == 0)) ↑(w (e != 0)) ↑(w (e == 0))
  generalize u (e != 0) = A, u (e == 0) = B, v (e != 0) = c, v (e == 0) = d, w (e != 0) = p, w (e == 0) = q at *
  --> A B c d p q : ℕ;  a : p * d ≤ c * q;  b : c * B ≤ A * d;  n : p + q ≠ 0
  --> ⊢ co (1 + ↑(2 - s) / 3) (1 + ↑(6 - 2 * s) / 3) ↑A ↑B ↑c ↑d ≤ co (1 + ↑(2 - s) / 3) (1 + ↑(6 - 2 * s) / 3) ↑A ↑B ↑p ↑q
  rcases b.eq_or_lt with b | b
  --> b : c * B = A * d
  · rify at b; simp [co, b]; /-> b : ↑c * ↑B = ↑A * ↑d  ⊢ 0 ≤ (↑A * ↑q - ↑p * ↑B) ^ 2 / (↑A * ↑q + (1 + ↑(2 - s) / 3) * (↑p * ↑B)) / (↑q + (1 + ↑(6 - 2 * s) / 3) * ↑p) -/ positivity
  --> b : c * B < A * d
  have hd : 0 < d := Nat.pos_of_lt_mul_left b
  have hq : 0 < q := by cases q <;> simp_all
  have k {μ κ} {c d : ℕ} (h : 0 < d) : co μ κ A B c d = (A - c / d * B) ^ 2 / (A + μ * (c / d * B)) / (1 + κ * (c / d)) := by rw [co]; /-> ⊢ (↑A * ↑d - ↑c * ↑B) ^ 2 / (↑A * ↑d + μ * (↑c * ↑B)) / (↑d + κ * ↑c) = … -/ field_simp
  have := Nat.pos_of_lt_mul_right b
  --> this : 0 < A
  rw [k hd, k hq]
  --> ⊢ (↑A - ↑c / ↑d * ↑B) ^ 2 / (↑A + (1 + ↑(2 - s) / 3) * (↑c / ↑d * ↑B)) / (1 + (1 + ↑(6 - 2 * s) / 3) * (↑c / ↑d)) ≤ (↑A - ↑p / ↑q * ↑B) ^ 2 / (↑A + (1 + ↑(2 - s) / 3) * (↑p / ↑q * ↑B)) / (1 + (1 + ↑(6 - 2 * s) / 3) * (↑p / ↑q))
  have l : (p / q : ℝ) ≤ c / d := by rw [div_le_div_iff₀] <;> norm_cast
  have : (0 : ℝ) ≤ A - c / d * B := by rify at b; field_simp; /-> b : ↑c * ↑B < ↑A * ↑d  ⊢ 0 * ↑d ≤ ↑A * ↑d - ↑c * ↑B -/ linarith
  generalize (c / d : ℝ) = r at *; /-> r : ℝ;  l : ↑p / ↑q ≤ r;  this : 0 ≤ ↑A - r * ↑B  ⊢ (↑A - r * ↑B) ^ 2 / (↑A + (1 + ↑(2 - s) / 3) * (r * ↑B)) / (1 + (1 + ↑(6 - 2 * s) / 3) * r) ≤ … -/ gcongr

def dot (F C : ℕ → Cnt) (i j : Bool) : ℕ := ∑ r ∈ range 16, F r i * C r j

def Mi (F C : ℕ → Cnt) : ℝ := mi (dot F C false false) (dot F C false true) (dot F C true false) (dot F C true true)

theorem Tp.det (h : Tp F) (k : Tp C) : dot F C false true * dot F C true false ≤ dot F C false false * dot F C true true := by
  unfold dot; induction 16 with | zero => rfl | succ n ih =>
  --> n : ℕ
  --> ih : (∑ r ∈ range n, F r false * C r true) * ∑ r ∈ range n, F r true * C r false ≤ (∑ r ∈ range n, F r false * C r false) * ∑ r ∈ range n, F r true * C r true
  --> ⊢ (∑ r ∈ range (n + 1), F r false * C r true) * ∑ r ∈ range (n + 1), F r true * C r false ≤ (∑ r ∈ range (n + 1), F r false * C r false) * ∑ r ∈ range (n + 1), F r true * C r true
  simp only [sum_range_succ, mul_add, add_mul, add_assoc]
  refine add_le_add ih ?_
  --> ⊢ F n false * C n true * ∑ r ∈ range n, F r true * C r false + ((∑ r ∈ range n, F r false * C r true) * (F n true * C n false) + F n false * C n true * (F n true * C n false)) ≤ F n false * C n false * ∑ r ∈ range n, F r true * C r true + ((∑ r ∈ range n, F r false * C r false) * (F n true * C n true) + F n false * C n false * (F n true * C n true))
  simp only [← add_assoc, mul_sum, sum_mul, ← sum_add_distrib]
  --> ⊢ ∑ x ∈ range n, (F n false * C n true * (F x true * C x false) + F x false * C x true * (F n true * C n false)) + … ≤ ∑ x ∈ range n, (F n false * C n false * (F x true * C x true) + F x false * C x false * (F n true * C n true)) + …
  refine add_le_add (sum_le_sum fun r l => ?_) (by linarith)
  --> r : ℕ;  l : r ∈ range n
  --> ⊢ F n false * C n true * (F r true * C r false) + F r false * C r true * (F n true * C n false) ≤ F n false * C n false * (F r true * C r true) + F r false * C r false * (F n true * C n true)
  have := mul_add_mul_le_mul_add_mul (h r n (mem_range.1 l)) (k r n (mem_range.1 l)); simp at this; /-> this : F r false * F n true * (C n false * C r true) + F n false * F r true * (C r false * C n true) ≤ F r false * F n true * (C r false * C n true) + F n false * F r true * (C n false * C r true) -/ linarith

/-- The lowest and highest sites through which a path passes. -/
structure Cut (F C : ℕ → Cnt) (lo hi : ℕ) : Prop where
  left : Tp F
  right : Tp C
  low : F lo ≠ 0 ∧ C lo ≠ 0
  high : F hi ≠ 0 ∧ C hi ≠ 0
  all : ∀ r, F r ≠ 0 ∧ C r ≠ 0 → lo ≤ r ∧ r ≤ hi
  range : 0 < lo ∧ lo ≤ hi ∧ hi < 16

theorem exists_cut (h : Tp F) (k : Tp C) (z : F 0 = 0) (l : ∀ r, F r ≠ 0 → r < 16) (n : Mi F C ≠ 0) : ∃ lo hi, Cut F C lo hi ∧ 0 < Mi F C := by
  have a : {r | F r ≠ 0 ∧ C r ≠ 0}.Nonempty := by_contra fun e => n <| by
    --> e : ¬{r | F r ≠ 0 ∧ C r ≠ 0}.Nonempty  ⊢ Mi F C = 0
    have this (r i j) : F r i * C r j = 0 := by rcases or_iff_not_and_not.2 (e ⟨r, ·⟩) with e | e <;> simp [e]
    simp [Mi, dot, this]
  have b : BddAbove {r | F r ≠ 0 ∧ C r ≠ 0} := ⟨16, fun r a => (l r a.1).le⟩
  have x := Nat.sInf_mem a; have y := Nat.sSup_mem a b
  --> x : sInf {r | F r ≠ 0 ∧ C r ≠ 0} ∈ {r | F r ≠ 0 ∧ C r ≠ 0}
  --> y : sSup {r | F r ≠ 0 ∧ C r ≠ 0} ∈ {r | F r ≠ 0 ∧ C r ≠ 0}
  exact ⟨_, _, ⟨h, k, x, y, fun r m => ⟨Nat.sInf_le m, le_csSup b m⟩, Nat.pos_of_ne_zero fun e => x.1 (by rw [e, z]), Nat.sInf_le y, l _ y.1⟩,
    n.lt_of_le' (by apply mi_nonneg <;> apply Nat.cast_nonneg)⟩

def term (F C : ℕ → Cnt) (e f g : ℕ) : ℝ := cf 0 e (F f) (F g) * cf 1 e (C f) (C g)

def K (F C : ℕ → Cnt) (lo hi e : ℕ) : ℝ := ∑ f ∈ Ico (lo + 1 - e) (hi + 1 - e), term F C e f (if e = 0 then lo else hi)

@[simp] theorem term_nonneg : 0 ≤ term F C e f g := mul_nonneg cf_nonneg cf_nonneg

@[simp] theorem K_nonneg : 0 ≤ K F C lo hi e := sum_nonneg (by simp)

theorem Cut.mi_le (h : Cut F C lo hi) : Mi F C ^ 2 ≤ 2 * K F C lo hi 0 * K F C lo hi 1 := by
  let k (e f) := if f ∈ Ico (lo + 1 - e) (hi + 1 - e) then term F C e f (if e = 0 then lo else hi) else 0
  have k0 (e f) : 0 ≤ k e f := ite_nonneg term_nonneg le_rfl
  have E (e) : K F C lo hi e = ∑ f ∈ .range 16, k e f := by rw [sum_ite_mem, inter_eq_right.2 (by have := h.range; grind), K]
  have M {e f g} (l : e < 2) (p : Past e f g) : term F C e f g ≤ k e f := by
    by_cases z : term F C e f g = 0; /-> z : term F C e f g = 0 -/ · exact z ▸ k0 ..
    --> z : ¬term F C e f g = 0
    have a := h.all f (by constructor <;> intro e <;> simp [term, e] at z)
    --> a : lo ≤ f ∧ f ≤ hi
    have b := h.all g (by constructor <;> intro e <;> simp [term, e] at z)
    --> b : lo ≤ g ∧ g ≤ hi
    have m {s F} (t : Tp F) (x : F lo ≠ 0) (y : F hi ≠ 0) : cf s e (F f) (F g) ≤ cf s e (F f) (F (if e = 0 then lo else hi)) := by
      refine cf_mono (by split <;> assumption) (t.le ?_) (t.le ?_) <;> clear * - p b <;> grind [Past]
    exact (mul_le_mul (m h.left h.low.1 h.high.1) (m h.right h.low.2 h.high.2) cf_nonneg cf_nonneg).trans (if_pos (by clear * - a b p l; grind [Past])).ge
  obtain ⟨W, n, T, l⟩ := exists_pairs (.range 16) (fun r => F r false * C r false) (fun r => F r false * C r true) (fun r => F r true * C r false) fun r => F r true * C r true
  --> W : ℕ → ℕ → ℝ;  n : ∀ (i j : ℕ), 0 ≤ W i j
  --> T : ∀ (f : ℕ → ℝ), ∑ p ∈ Finset.range 16 ×ˢ Finset.range 16, (fun f p => W p.1 p.2 * f p.1 + W p.2 p.1 * f p.2) f p = ∑ i ∈ Finset.range 16, f i
  rw [E, E, ← T, ← T, mul_sum _ _ 2]; simp only [← Nat.cast_sum] at l
  --> ⊢ Mi F C ^ 2 ≤ (∑ i ∈ Finset.range 16 ×ˢ Finset.range 16, 2 * (fun f p => W p.1 p.2 * f p.1 + W p.2 p.1 * f p.2) (k 0) i) * ∑ p ∈ Finset.range 16 ×ˢ Finset.range 16, (fun f p => W p.1 p.2 * f p.1 + W p.2 p.1 * f p.2) (k 1) p
  refine (pow_le_pow_left₀ (by apply mi_nonneg <;> positivity) l 2).trans (sum_sq_le_sum_mul_sum_of_sq_le_mul _ ?_ ?_ ?_) <;> rintro ⟨i, j⟩ - <;>
    clear T l E <;> clear_value k <;> simp only [Nat.cast_mul]
  --> i j : ℕ  ⊢ 0 ≤ 2 * (W i j * k 0 i + W j i * k 0 j)
  iterate 2 bound
  --> i j : ℕ
  --> ⊢ mi (W i j * (↑(F i false) * ↑(C i false)) + W j i * (↑(F j false) * ↑(C j false))) (W i j * (↑(F i false) * ↑(C i true)) + W j i * (↑(F j false) * ↑(C j true))) (W i j * (↑(F i true) * ↑(C i false)) + W j i * (↑(F j true) * ↑(C j false))) (W i j * (↑(F i true) * ↑(C i true)) + W j i * (↑(F j true) * ↑(C j true))) ^ 2 ≤ 2 * (W i j * k 0 i + W j i * k 0 j) * (W i j * k 1 i + W j i * k 1 j)
  wlog l : j ≤ i; /-> l : ¬j ≤ i -/ · simpa only [add_comm] using this h k k0 M W n j i (by omega)
  --> l : j ≤ i
  have a := h.left.le (e := 0) l.not_gt; have b := h.right.le (e := 0) l.not_gt
  --> a : Le 0 (F j) (F i);  b : Le 0 (C j) (C i)
  simp [Le] at a b
  --> a : F j false * F i true ≤ F i false * F j true;  b : C j false * C i true ≤ C i false * C j true
  by_cases z : F j false * F i true = F i false * F j true ∨ C j false * C i true = C i false * C j true
  --> z : F j false * F i true = F i false * F j true ∨ C j false * C i true = C i false * C j true
  · rify at z; rw [mi_eq_zero (by clear * - z; grind), sq, zero_mul]; /-> z : ↑(F j false) * ↑(F i true) = ↑(F i false) * ↑(F j true) ∨ ↑(C j false) * ↑(C i true) = ↑(C i false) * ↑(C j true)  ⊢ 0 ≤ 2 * (W i j * k 0 i + W j i * k 0 j) * (W i j * k 1 i + W j i * k 1 j) -/ bound
  --> z : ¬(F j false * F i true = F i false * F j true ∨ C j false * C i true = C i false * C j true)
  push Not at z
  --> z : F j false * F i true ≠ F i false * F j true ∧ C j false * C i true ≠ C i false * C j true
  replace l := l.lt_of_ne fun e => z.1 (by rw [e])
  --> l : j < i
  have := n i j; have := n j i
  --> this✝ : 0 ≤ W i j;  this : 0 ≤ W j i
  grw [mi_pair _ _ _ _ _ _ _ _ (a.lt_of_ne z.1) (b.lt_of_ne z.2) (n ..) (n ..)]; gcongr 2 * ?_ * ?_
  --> ⊢ 0 ≤ W j i * (co (5 / 3) 3 ↑(F j true) ↑(F j false) ↑(F i true) ↑(F i false) * co (4 / 3) (7 / 3) ↑(C j true) ↑(C j false) ↑(C i true) ↑(C i false))
  · unfold co; /-> ⊢ 0 ≤ W j i * ((↑(F j true) * ↑(F i false) - ↑(F i true) * ↑(F j false)) ^ 2 / (↑(F j true) * ↑(F i false) + 5 / 3 * (↑(F i true) * ↑(F j false))) / (↑(F i false) + 3 * ↑(F i true)) * ((↑(C j true) * ↑(C i false) - ↑(C i true) * ↑(C j false)) ^ 2 / (↑(C j true) * ↑(C i false) + 4 / 3 * (↑(C i true) * ↑(C j false))) / (↑(C i false) + 7 / 3 * ↑(C i true)))) -/ positivity
  --> ⊢ 0 ≤ 2 * (W i j * k 0 i + W j i * k 0 j)
  · bound
  --> ⊢ W i j * (co (5 / 3) 3 ↑(F i false) ↑(F i true) ↑(F j false) ↑(F j true) * co (4 / 3) (7 / 3) ↑(C i false) ↑(C i true) ↑(C j false) ↑(C j true)) ≤ W i j * k 0 i + W j i * k 0 j
  · grw [← M two_pos l, ← k0]; /-> ⊢ … ≤ W i j * term F C 0 i j + W j i * 0 -/ norm_num [term, cf]
  --> ⊢ W j i * (co (5 / 3) 3 ↑(F j true) ↑(F j false) ↑(F i true) ↑(F i false) * co (4 / 3) (7 / 3) ↑(C j true) ↑(C j false) ↑(C i true) ↑(C i false)) ≤ W i j * k 1 i + W j i * k 1 j
  · grw [← M one_lt_two l, ← k0]; norm_num [term, cf]; /-> ⊢ … ≤ W j i * (co (5 / 3) 3 ↑(F j (1 != 0)) ↑(F j (1 == 0)) ↑(F i (1 != 0)) ↑(F i (1 == 0)) * co (4 / 3) (7 / 3) ↑(C j (1 != 0)) ↑(C j (1 == 0)) ↑(C i (1 != 0)) ↑(C i (1 == 0))) -/ rfl

end
end Rain.Out
end

section -- Out.Route
/-! For a fixed output, the coefficient at the cut is a sum over paths `f` beside the extreme path `g`. -/

namespace Rain.Out
open Finset Base Numerics
noncomputable section
set_option maxHeartbeats 200000

def stp (X b : ℕ) (C : ℕ → Cnt) (r : ℕ) : Cnt :=
  (if r % 2 = 1 then C (r - 1) else 0) + if 2 ≤ r ∧ rn_bit X (r / 2 - 1) = b then C (2 * (r / 2) - 1) else 0

def bk (X : ℕ) (z : Word) (C : ℕ → Cnt) : ℕ → Cnt := z.foldr (stp X ·.toNat) C

def seed (s r : ℕ) : Cnt := fun a => if r = s + (!a).toNat then 1 else 0

variable {X e b f g f' g' f0 g0 m n r : ℕ} {C C0 F : ℕ → Cnt} {u v : Cnt} {ms : List ℕ} {ρ a c : ℝ} {z : Word}

theorem bk_cons {b} : bk X (b :: z) C = stp X b.toNat (bk X z C) := rfl

theorem Le.stp (h : ∀ i, Next X b r i → Le e u (C i)) : Le e u (stp X b C r) := by
  apply Le.right <;> split <;> first | exact le_simp.2.2 | exact h _ (by unfold Next; omega)

theorem Le.stp' (h : ∀ i, Next X b r i → Le e (C i) u) : Le e (Out.stp X b C r) u := by
  apply Le.left <;> split <;> first | exact le_simp.2.1 | exact h _ (by unfold Next; omega)

theorem planar (a : Next X b f f') (c : Next X b g g') (h : Past e f g) : ¬Past e g' f' := by
  unfold Next Past at *; /-> a : f % 2 = 1 ∧ f' + 1 = f ∨ rn_bit X (f / 2 - 1) = b ∧ f' + 1 = 2 * (f / 2);  c : g % 2 = 1 ∧ g' + 1 = g ∨ rn_bit X (g / 2 - 1) = b ∧ g' + 1 = 2 * (g / 2);  h : if e = 0 then g < f else f < g  ⊢ ¬if e = 0 then f' < g' else g' < f' -/ split_ifs at * <;> omega

theorem Tp.stp (h : Tp C) : Tp (stp X b C) := fun _ _ l => .stp fun _ a => .stp' fun _ c => h.le (planar a c l)

theorem Tp.bk (h : Tp C) : Tp (bk X z C) := z.rec h fun _ _ => Tp.stp

theorem tp_seed : Tp (seed r) := fun _ _ _ => by simp [Le, seed]; /-> ⊢ (if x✝¹ = r then if x✝² = r + 1 then 1 else 0 else 0) ≤ if x✝² = r then if x✝¹ = r + 1 then 1 else 0 else 0 -/ grind

theorem stp_ne : stp X b C r ≠ 0 ↔ ∃ i, Next X b r i ∧ C i ≠ 0 := by rw [stp, Ne, add_eq_zero]; /-> ⊢ ¬((if r % 2 = 1 then C (r - 1) else 0) = 0 ∧ (if 2 ≤ r ∧ rn_bit X (r / 2 - 1) = b then C (2 * (r / 2) - 1) else 0) = 0) ↔ ∃ i, Next X b r i ∧ C i ≠ 0 -/ grind [Next]

theorem bk_range (h : bk X z (seed 0) r ≠ 0) : z.length ≤ r ∧ r ≤ 2 * z.length + 1 := by
  induction z generalizing r with
  --> h : bk X [] (seed 0) r ≠ 0  ⊢ [].length ≤ r ∧ r ≤ 2 * [].length + 1
  | nil => simp [bk, cnt_eq, seed] at h; /-> h : ¬r = 1 → r = 0 -/ grind
  --> b : Bool;  z : List Bool;  ih : ∀ {r : ℕ}, bk X z (seed 0) r ≠ 0 → z.length ≤ r ∧ r ≤ 2 * z.length + 1
  --> h : bk X (b :: z) (seed 0) r ≠ 0  ⊢ (b :: z).length ≤ r ∧ r ≤ 2 * (b :: z).length + 1
  | cons b z ih => obtain ⟨i, a | a, c⟩ := stp_ne.1 h <;> have := ih c <;> simp <;> omega

theorem length_of (h : Mi (seed 1) (bk X z (seed 0) <| · + 2 * n) ≠ 0) : z.length ≤ 2 + 2 * n ∧ 2 + 2 * n ≤ 2 * z.length + 1 :=
  @bk_range X _ _ fun e => by simp [Mi, dot, seed, e] at h

theorem phi_eq (n X) : phi (wordOf n X) = ∑ y ∈ wordsLt (2 * n + 3), (49 / 4) ^ (n + 1) / 16 / 14 ^ y.length * Mi (seed 1) (bk X y (seed 0) <| · + 2 * n) := by
  have this (y r a) : bk X y (seed 0) r a = Env.back X.testBit y (Env.delta (!a).toNat) r := by
    induction y generalizing r with
    --> ⊢ ↑(bk X [] (seed 0) r a) = Env.back X.testBit [] (Env.delta (!a).toNat) r
    | nil => simp [bk, seed, Env.delta]
    --> b : Bool;  y : List Bool
    --> ih : ∀ (r : ℕ), ↑(bk X y (seed 0) r a) = Env.back X.testBit y (Env.delta (!a).toNat) r
    --> ⊢ ↑(bk X (b :: y) (seed 0) r a) = Env.back X.testBit (b :: y) (Env.delta (!a).toNat) r
    | cons b y ih => cases b <;> simp [bk_cons, stp, Env.back_cons, Env.step, ite_apply, ih, bit_test]
  rw [wordOf, phi_reverse, Env.phi_word, Env.tot, ← tsum_mul_left]
  --> ⊢ ∑' (x : Word), (49 / 4) ^ (n + 1) / 16 * (Env.mi (Env.P X.testBit x (2 * n + 2)) (Env.Q X.testBit x (2 * n + 2)) (Env.P X.testBit x (2 * n + 1)) (Env.Q X.testBit x (2 * n + 1)) / 14 ^ List.length x) = …
  refine (tsum_congr fun y => ?_).trans (tsum_eq_sum fun y l => mul_eq_zero_of_right _ (not_not.1 (mt length_of (by simp at l; /-> y : Word;  l : 2 * n + 3 ≤ List.length y  ⊢ ¬(List.length y ≤ 2 + 2 * n ∧ 2 + 2 * n ≤ 2 * List.length y + 1) -/ omega))))
  --> y : Word
  --> ⊢ (49 / 4) ^ (n + 1) / 16 * (Env.mi (Env.P X.testBit y (2 * n + 2)) (Env.Q X.testBit y (2 * n + 2)) (Env.P X.testBit y (2 * n + 1)) (Env.Q X.testBit y (2 * n + 1)) / 14 ^ List.length y) = …
  simp [Mi, dot, seed, this, Env.P, Env.Q, add_comm]; ring

def Ratio (e bad : ℕ) (u v u' v' : Cnt) (σ : ℝ) : Prop := (0 < σ ∧ σ ≤ 1) ∧ (bad ≠ 0 → v = v') ∧
  ∃ w, u = u' + w ∧ Le e v u ∧ Le e v' u' ∧ Le e v' w ∧ 0 < cf 1 e u v ∧ σ * (cf 1 e u' v' + cf 1 e w v') = cf 1 e u v

inductive Route (X e : ℕ) (C0 : ℕ → Cnt) (f0 g0 : ℕ) : List ℕ → (ℕ → Cnt) → ℕ → ℕ → ℝ → Prop
  | nil : C0 f0 ≠ 0 ∧ C0 g0 ≠ 0 ∧ Past e f0 g0 → Route X e C0 f0 g0 [] C0 f0 g0 1
  | cons {m b f g f' g' : ℕ} {ms : List ℕ} {C : ℕ → Cnt} {ρ σ : ℝ} : Route X e C0 f0 g0 ms C f' g' ρ → Move X e (C · ≠ 0) m b f g f' g' →
    Ratio e ((e + m / 4 + 1) % 2) (stp X b C f) (stp X b C g) (C f') (C g') σ → Route X e C0 f0 g0 (m :: ms) (stp X b C) f g (ρ * σ)

theorem Route.basic (h : Route X e C0 f0 g0 ms C f g ρ) :
    (0 < ρ ∧ ρ ≤ 1) ∧ (C0 f0 ≠ 0 ∧ C0 g0 ≠ 0 ∧ Past e f0 g0) ∧ Trail X e (C0 · ≠ 0) f0 g0 ms (C · ≠ 0) f g := by
  induction h with
  --> h : C0 f0 ≠ 0 ∧ C0 g0 ≠ 0 ∧ Past e f0 g0
  --> ⊢ (0 < 1 ∧ 1 ≤ 1) ∧ … ∧ Trail X e (fun x => C0 x ≠ 0) f0 g0 [] (fun x => C0 x ≠ 0) f0 g0
  | nil h => exact ⟨by simp, h, .nil h.2.1⟩
  --> a✝ : Route X e C0 f0 g0 ms✝ C✝ f'✝ g'✝ ρ✝;  M : Move X e (fun x => C✝ x ≠ 0) m✝ b✝ f✝ g✝ f'✝ g'✝
  --> r : Ratio e ((e + m✝ / 4 + 1) % 2) (stp X b✝ C✝ f✝) (stp X b✝ C✝ g✝) (C✝ f'✝) (C✝ g'✝) σ✝
  --> ih : (0 < ρ✝ ∧ ρ✝ ≤ 1) ∧ (C0 f0 ≠ 0 ∧ C0 g0 ≠ 0 ∧ Past e f0 g0) ∧ Trail X e (fun x => C0 x ≠ 0) f0 g0 ms✝ (fun x => C✝ x ≠ 0) f'✝ g'✝
  --> ⊢ (0 < ρ✝ * σ✝ ∧ ρ✝ * σ✝ ≤ 1) ∧ … ∧ Trail X e (fun x => C0 x ≠ 0) f0 g0 (m✝ :: ms✝) (fun x => stp X b✝ C✝ x ≠ 0) f✝ g✝
  | cons _ M r ih => simp only [stp_ne]; /-> ⊢ (0 < ρ✝ * σ✝ ∧ ρ✝ * σ✝ ≤ 1) ∧ … ∧ Trail X e (fun x => C0 x ≠ 0) f0 g0 (m✝ :: ms✝) (fun x => ∃ i, Next X b✝ x i ∧ C✝ i ≠ 0) f✝ g✝ -/ exact ⟨⟨mul_pos ih.1.1 r.1.1, mul_le_one₀ ih.1.2 r.1.1.le r.1.2⟩, ih.2.1, ih.2.2.cons M⟩

/-- Ways with the property `P` are worth `a`. -/
def Has (V : Way → ℝ → Prop) (w : Way → ℝ) (P : Way → Prop) (a : ℝ) : Prop :=
  ∃ (S : Finset Way) (ρ : Way → ℝ), (∀ o ∈ S, P o ∧ V o (ρ o)) ∧ a ≤ ∑ o ∈ S, w o * ρ o

variable {V : Way → ℝ → Prop} {w : Way → ℝ} {P Q : Way → Prop}

@[simp] theorem Has.zero : Has V w P 0 := ⟨∅, 0, by simp⟩

theorem Has.mono (h : Has V w P a) (H : ∀ o, P o → Q o) (e : a = c) : Has V w Q c :=
  have ⟨S, ρ, h, k⟩ := h; ⟨S, ρ, fun o m => (h o m).imp_left (H o), e ▸ k⟩

theorem Has.one {o} (h : V o ρ) (p : P o) (l : a ≤ w o * ρ) : Has V w P a := ⟨{o}, fun _ => ρ, by simp [*]⟩

theorem Has.sum {α : Type} {s : Finset α} {a : α → ℝ} (X : Way → α) (h : ∀ i ∈ s, Has V w (fun o => P o ∧ X o = i) (a i)) : Has V w P (∑ i ∈ s, a i) := by
  classical
  choose! S ρ h e using h
  --> S : α → Finset Way;  ρ : α → Way → ℝ
  --> h : ∀ i ∈ s, ∀ o ∈ S i, (fun o => P o ∧ X o = i) o ∧ V o (ρ i o)
  --> e : ∀ i ∈ s, a i ≤ ∑ o ∈ S i, w o * ρ i o
  refine ⟨s.biUnion S, fun o => ρ (X o) o, by grind, le_of_le_of_eq ?_ (sum_biUnion fun i a j b _ => disjoint_left.2 (by grind)).symm⟩
  --> ⊢ ∑ i ∈ s, a i ≤ ∑ x ∈ s, ∑ i ∈ S x, w i * (fun o => ρ (X o) o) i
  exact sum_le_sum fun i a => (e i a).trans_eq (sum_congr rfl fun o b => by simp only [h i a o b])

def syms (X f g : ℕ) : List ℕ → Word
  | [] => []
  | m :: l => ((m + rn_bit X (min f g / 2 - 1)) % 2 == 1) :: syms X (f - (m / 2 % 2 + 1)) (g - (m / 4 + 1)) l

theorem of_cf_ne {s} (l : ¬Past e g f) (z : cf s e (C f) (C g) ≠ 0) : C f ≠ 0 ∧ C g ≠ 0 ∧ Past e f g := by
  refine ⟨fun e => ?_, fun e => ?_, by_contra fun _ => have e : f = g := (by grind [Past]); ?_⟩ <;> simp [e] at z

theorem Has.flow (he : e < 2) (tp : Tp C0) (l : ¬Past e g f) (L : Way → List ℕ) (h : ∀ ms f0 g0 ρ, ms.length = z.length → Route X e C0 f0 g0 ms (bk X z C0) f g ρ →
    Has V w (fun o => P o ∧ L o = ms) (c * ρ * cf 1 e (C0 f0) (C0 g0))) :
    Has V w (fun o => P o ∧ syms X f g (L o) = z) (c * cf 1 e (bk X z C0 f) (bk X z C0 g)) := by
  induction z generalizing f g c P L with refine (eq_or_ne (cf ..) 0).elim (fun e => .mono (P := _) .zero (fun _ => id) (mul_eq_zero_of_right c e).symm) fun p => ?_
  --> h : ∀ (ms : List ℕ) (f0 g0 : ℕ) (ρ : ℝ), ms.length = [].length → Route X e C0 f0 g0 ms (bk X [] C0) f g ρ → …
  --> p : cf 1 e (bk X [] C0 f) (bk X [] C0 g) ≠ 0
  --> ⊢ Has V w (fun o => P o ∧ syms X f g (L o) = []) (c * cf 1 e (bk X [] C0 f) (bk X [] C0 g))
  | nil => exact (h _ _ _ _ rfl (.nil (of_cf_ne l p))).mono (by simp +contextual [syms]) (by simp [bk])
  | cons b z ih =>
  --> b : Bool;  z : List Bool
  --> ih : ∀ {f g : ℕ} {c : ℝ} {P : Way → Prop}, ¬Past e g f → ∀ (L : Way → List ℕ), (∀ (ms : List ℕ) (f0 g0 : ℕ) (ρ : ℝ), ms.length = z.length → Route X e C0 f0 g0 ms (bk X z C0) f g ρ → Has V w (fun o => P o ∧ L o = ms) (c * ρ * cf 1 e (C0 f0) (C0 g0))) → Has V w (fun o => P o ∧ syms X f g (L o) = z) (c * cf 1 e (bk X z C0 f) (bk X z C0 g))
  --> h : ∀ (ms : List ℕ) (f0 g0 : ℕ) (ρ : ℝ), ms.length = (b :: z).length → Route X e C0 f0 g0 ms (bk X (b :: z) C0) f g ρ → …
  --> p : cf 1 e (bk X (b :: z) C0 f) (bk X (b :: z) C0 g) ≠ 0
  --> ⊢ Has V w (fun o => P o ∧ syms X f g (L o) = b :: z) (c * cf 1 e (bk X (b :: z) C0 f) (bk X (b :: z) C0 g))
  have t : Tp (bk X z C0) := tp.bk
  rw [bk_cons] at *; generalize bk X z C0 = C at *
  --> C : ℕ → Cnt
  --> ih : ∀ {f g : ℕ} {c : ℝ} {P : Way → Prop}, ¬Past e g f → ∀ (L : Way → List ℕ), (∀ (ms : List ℕ) (f0 g0 : ℕ) (ρ : ℝ), ms.length = z.length → Route X e C0 f0 g0 ms C f g ρ → …) → Has V w … (c * cf 1 e (C f) (C g))
  --> h : ∀ (ms : List ℕ) (f0 g0 : ℕ) (ρ : ℝ), ms.length = (b :: z).length → Route X e C0 f0 g0 ms (stp X b.toNat C) f g ρ → …
  --> p : cf 1 e (stp X b.toNat C f) (stp X b.toNat C g) ≠ 0;  t : Tp C
  --> ⊢ Has V w (fun o => P o ∧ syms X f g (L o) = b :: z) (c * cf 1 e (stp X b.toNat C f) (stp X b.toNat C g))
  obtain ⟨-, live, lt⟩ := of_cf_ne l p
  --> live : stp X b.toNat C g ≠ 0;  lt : Past e f g
  obtain ⟨g', ⟨ag, live⟩, first⟩ := Set.exists_min_image {r | Next X b.toNat g r ∧ C r ≠ 0} (fun r => if e = 0 then (r : ℤ) else -r)
    ((Set.finite_Iio g).subset (by clear * -; grind [Next])) (stp_ne.1 live)
  --> g' : ℕ
  --> first : ∀ b_1 ∈ {r | Next X b.toNat g r ∧ C r ≠ 0}, (if e = 0 then ↑g' else -↑g') ≤ if e = 0 then ↑b_1 else -↑b_1
  --> ag : Next X b.toNat g g';  live : C g' ≠ 0
  replace first (r) (a : Next X b.toNat g r) (b : C r ≠ 0) : ¬Past e g' r := by have := first r ⟨a, b⟩; clear * - this; /-> this : (if e = 0 then ↑g' else -↑g') ≤ if e = 0 then ↑r else -↑r -/ grind [Past]
  replace p := p.lt_of_le' cf_nonneg
  --> p : 0 < cf 1 e (stp X b.toNat C f) (stp X b.toNat C g)
  obtain ⟨D, E, le, two⟩ : ∃ D, D = ∑ i ∈ range f, (open Classical in if Next X b.toNat f i then cf 1 e (C i) (C g') else 0) ∧
      cf 1 e (stp X b.toNat C f) (C g') ≤ D ∧ ∀ i, Next X b.toNat f i → ∃ w, stp X b.toNat C f = C i + w ∧ Le e (C g') w ∧ cf 1 e (C i) (C g') + cf 1 e w (C g') = D := by
    refine ⟨_, ?_, cf_add, ?_⟩
    --> ⊢ cf 1 e (if f % 2 = 1 then C (f - 1) else 0) (C g') + cf 1 e (if 2 ≤ f ∧ rn_bit X (f / 2 - 1) = b.toNat then C (2 * (f / 2) - 1) else 0) (C g') = …
    · clear * -
      have k (p) [Decidable p] (i) (h : p → i < f) : cf 1 e (if p then C i else 0) (C g') = ∑ j ∈ range f, if p ∧ j = i then cf 1 e (C j) (C g') else 0 := by
        split <;> simp [*]
      rw [k _ _ (by omega), k _ _ (by omega), ← sum_add_distrib]
      --> ⊢ ∑ x ∈ range f, ((if f % 2 = 1 ∧ x = f - 1 then cf 1 e (C x) (C g') else 0) + if (2 ≤ f ∧ rn_bit X (f / 2 - 1) = b.toNat) ∧ x = 2 * (f / 2) - 1 then cf 1 e (C x) (C g') else 0) = …
      exact sum_congr rfl fun j _ => by unfold Next; /-> j : ℕ;  x✝ : j ∈ range f  ⊢ ((if f % 2 = 1 ∧ j = f - 1 then cf 1 e (C j) (C g') else 0) + if … ∧ j = 2 * (f / 2) - 1 then cf 1 e (C j) (C g') else 0) = if f % 2 = 1 ∧ j + 1 = f ∨ rn_bit X (f / 2 - 1) = b.toNat ∧ j + 1 = 2 * (f / 2) then cf 1 e (C j) (C g') else 0 -/ split_ifs <;> first | omega | simp
    --> ⊢ ∀ (i : ℕ), Next X b.toNat f i → ∃ w, stp X b.toNat C f = C i + w ∧ Le e (C g') w ∧ … = cf 1 e (if f % 2 = 1 then C (f - 1) else 0) (C g') + cf 1 e (if 2 ≤ f ∧ rn_bit X (f / 2 - 1) = b.toNat then C (2 * (f / 2) - 1) else 0) (C g')
    have k {p : Prop} [Decidable p] {i} (h : p → Next X b.toNat f i) : Le e (C g') (if p then C i else 0) := by
      split; /-> h✝ : p  ⊢ Le e (C g') (C i) -/ exacts [t.le (planar (h ‹_›) ag lt), by simp]
    rintro i (⟨a, c⟩ | ⟨a, c⟩)
    --> h : ∀ (ms : List ℕ) (f0 g0 : ℕ) (ρ : ℝ), ms.length = (b :: z).length → … → Has V w (fun o => P o ∧ L o = ms) (c✝ * ρ * cf 1 e (C0 f0) (C0 g0))
    --> i : ℕ;  a : f % 2 = 1;  c : i + 1 = f
    · rw [stp, if_pos a, Nat.eq_sub_of_add_eq c]; /-> ⊢ ∃ w, (C (f - 1) + if … then C (2 * (f / 2) - 1) else 0) = C (f - 1) + w ∧ Le e (C g') w ∧ cf 1 e (C (f - 1)) (C g') + cf 1 e w (C g') = cf 1 e (C (f - 1)) (C g') + cf 1 e (if 2 ≤ f ∧ rn_bit X (f / 2 - 1) = b.toNat then C (2 * (f / 2) - 1) else 0) (C g') -/ exact ⟨_, rfl, k (by unfold Next; omega), rfl⟩
    --> h : ∀ (ms : List ℕ) (f0 g0 : ℕ) (ρ : ℝ), ms.length = (b :: z).length → … → Has V w (fun o => P o ∧ L o = ms) (c✝ * ρ * cf 1 e (C0 f0) (C0 g0))
    --> i : ℕ;  a : rn_bit X (f / 2 - 1) = b.toNat;  c : i + 1 = 2 * (f / 2)
    · rw [stp, if_pos (And.intro (by omega : 2 ≤ f) a), Nat.eq_sub_of_add_eq c]; /-> ⊢ ∃ w, … + C (2 * (f / 2) - 1) = C (2 * (f / 2) - 1) + w ∧ Le e (C g') w ∧ cf 1 e (C (2 * (f / 2) - 1)) (C g') + cf 1 e w (C g') = cf 1 e (if f % 2 = 1 then C (f - 1) else 0) (C g') + cf 1 e (C (2 * (f / 2) - 1)) (C g') -/ exact ⟨_, add_comm .., k (by unfold Next; omega), add_comm ..⟩
  grw [← cf_mono live (.stp fun i a => if n : C i = 0 then by simp [n] else t.le (first i a n)) (t.stp.le l)] at le
  --> le : cf 1 e (stp X b.toNat C f) (stp X b.toNat (fun i => C i) g) ≤ D
  have q := p.trans_le le
  --> q : 0 < D
  rw [← div_mul_cancel₀ (cf ..) q.ne', ← mul_assoc]; nth_rw 2 [E]; rw [mul_sum]
  --> ⊢ Has V w … (∑ i ∈ range f, c * (… / D) * if Next X b.toNat f i then cf 1 e (C i) (C g') else 0)
  refine .sum (fun o => f - ((L o).headD 0 / 2 % 2 + 1)) fun i _ => ?_
  --> i : ℕ;  x✝ : i ∈ range f
  --> ⊢ Has V w (fun o => (P o ∧ syms X f g (L o) = b :: z) ∧ f - ((L o).headD 0 / 2 % 2 + 1) = i) (… * …)
  split_ifs with af; swap; /-> af : ¬Next X b.toNat f i  ⊢ Has V w … (… * 0) -/ · simp
  --> af : Next X b.toNat f i  ⊢ Has V w … (… * cf 1 e (C i) (C g'))
  obtain ⟨m, s⟩ : ∃ m, m < 8 ∧ i + (m / 2 % 2 + 1) = f ∧ g' + (m / 4 + 1) = g ∧ b.toNat = (m + rn_bit X (min f g / 2 - 1)) % 2 := by
    use (b.toNat + rn_bit X (min f g / 2 - 1)) % 2 + 2 * (f - i - 1) + 4 * (g - g' - 1); have := b.toNat_le; unfold Next at af ag; omega
  obtain ⟨u, x, y, d⟩ := two i af
  --> u : Cnt;  x : stp X b.toNat C f = C i + u;  y : Le e (C g') u
  --> d : cf 1 e (C i) (C g') + cf 1 e u (C g') = D
  refine (ih (P := fun o => P o ∧ L o = m :: (L o).tail) (c := c * (_ / D)) (planar af ag lt) (L · |>.tail) fun ms f0 g0 ρ a R => ?_).mono ?_ rfl
  --> ms : List ℕ;  f0 g0 : ℕ;  ρ : ℝ;  a : ms.length = z.length;  R : Route X e C0 f0 g0 ms C i g' ρ
  --> ⊢ Has V w (fun o => (P o ∧ L o = m :: (L o).tail) ∧ (L o).tail = ms) (… * ρ * cf 1 e (C0 f0) (C0 g0))
  · refine (h _ _ _ _ (by simpa) (R.cons ⟨s, af, ag, lt, first⟩ ⟨⟨div_pos p q, (div_le_one q).2 le⟩, ?_, u, x, t.stp.le l, t.le (planar af ag lt), y, p,
      by rw [d]; field⟩)).mono (by simp +contextual) (by ring)
    --> ⊢ (e + m / 4 + 1) % 2 ≠ 0 → stp X b.toNat C g = C g'
    have x := first (g - 1); have y := first (2 * (g / 2) - 1); clear * - x y ag he s
    --> x : Next X b.toNat g (g - 1) → C (g - 1) ≠ 0 → ¬Past e g' (g - 1)
    --> y : Next X b.toNat g (2 * (g / 2) - 1) → C (2 * (g / 2) - 1) ≠ 0 → ¬Past e g' (2 * (g / 2) - 1)
    rw [stp]; have := add_zero (C g'); have := zero_add (C g'); /-> this✝ : C g' + 0 = C g';  this : 0 + C g' = C g'  ⊢ (e + m / 4 + 1) % 2 ≠ 0 → ((if g % 2 = 1 then C (g - 1) else 0) + if 2 ≤ g ∧ rn_bit X (g / 2 - 1) = b.toNat then C (2 * (g / 2) - 1) else 0) = C g' -/ grind -funext (splits := 30) [Next, Past]
  --> ⊢ ∀ (o : Way), (P o ∧ L o = m :: (L o).tail) ∧ syms X i g' (L o).tail = z → …
  · rintro o ⟨⟨a, c⟩, rfl⟩; rw [c, syms, ← s.2.2.2, ← s.2.1, ← s.2.2.1]; simp [a]

end
end Rain.Out
end

section -- Out.Leaf
/-! The trees of the two ends. -/

namespace Rain.Out
open Finset Base Numerics
noncomputable section
set_option maxHeartbeats 200000

scoped notation "SAT" => (4611686018427387904 : ℕ)

def pk (u : Cnt) : ℕ := 4294967296 * (u false + u true) + u false

variable {X n b i k r root : ℕ} {u v : Cnt} {F C : ℕ → Cnt} {z : Word}

@[simp] theorem pk_eq_zero : pk u = 0 ↔ u = 0 := by simp +contextual [pk, cnt_eq]

@[simp] theorem pk_zero : pk 0 = 0 := by simp

theorem pk_add : pk (u + v) = pk u + pk v := by simp [pk]; /-> ⊢ 4294967296 * (u false + v false + (u true + v true)) + (u false + v false) = 4294967296 * (u false + u true) + u false + (4294967296 * (v false + v true) + v false) -/ ring

theorem pk_smul : pk (k • u) = k • pk u := by simp [pk]; /-> ⊢ 4294967296 * (k * u false + k * u true) + k * u false = k * (4294967296 * (u false + u true) + u false) -/ ring

theorem fields (h : pk u < SAT) : pk u % 4294967296 = u false ∧ pk u / 4294967296 = u false + u true := by rw [pk] at *; /-> h : 4294967296 * (u false + u true) + u false < 4611686018427387904  ⊢ (4294967296 * (u false + u true) + u false) % 4294967296 = u false ∧ (4294967296 * (u false + u true) + u false) / 4294967296 = u false + u true -/ omega

def Flat (C : ℕ → Cnt) : Prop := ∃ q : ℝ, ∀ r, (1 - q) * C r false = q * C r true

theorem Flat.bk : Flat C → Flat (bk X z C) := fun ⟨q, h⟩ => ⟨q, by induction z; /-> ⊢ ∀ (r : ℕ), (1 - q) * ↑(Out.bk X [] C r false) = q * ↑(Out.bk X [] C r true) -/ exacts [h, by simp [bk_cons, stp, ite_apply, mul_add, *]]⟩

theorem Flat.mi_eq (h : Flat C) : Mi F C = 0 ∧ Mi C F = 0 := by
  obtain ⟨q, h⟩ := h
  --> q : ℝ;  h : ∀ (r : ℕ), (1 - q) * ↑(C r false) = q * ↑(C r true)
  have k (a) : (1 - q) * dot F C a false = q * dot F C a true := by simp only [dot, Nat.cast_sum, Nat.cast_mul, mul_sum, mul_left_comm _ (F _ _ : ℝ), h]
  have this (a b) : dot C F a b = dot F C b a := by simp [dot, mul_comm]
  constructor <;> apply mi_eq_zero <;> grind

def child {α} [AddCommMonoid α] (root k b : ℕ) (A : ℕ → α) (r : ℕ) : α := letI m := rn_match root k (r / 2) b
  if 16 ≤ r then 0 else if root < 16384 then if r % 2 = 1 then m • (A (r - 1) + A r) else if r = 0 then 0 else A (r - 1)
  else (if r % 2 = 1 then A (r + 1) else 0) + m • A (2 * (r / 2) + 1)

def grow (root : ℕ) : Word → ℕ → Cnt
  | [] => seed (1 + 13 * (root / 16384))
  | b :: z => child root z.length b.toNat (grow root z)

/-- The output that leads to a node. -/
def lab : ℕ → ℕ → Word | 0, _ => [] | k + 1, i => (i % 2 == 1) :: lab k (rn_up i)

def Node (i : ℕ) (C : ℕ → Cnt) : Prop := ∀ r, rn_at i r = pk (C r) ∧ pk (C r) < SAT

theorem at_zero (h : 16 ≤ r) : rn_at i r = 0 := by simp [rn_at, h.not_gt]

theorem Node.lt (h : Node i C) (z : C r ≠ 0) : r < 16 := not_le.1 fun n => z (pk_eq_zero.1 ((h r).1 ▸ at_zero n))

theorem Node.flat (h : Node i C) (s : rn_skew i = 0) : Flat C := by
  simp only [rn_skew] at s
  --> s : (if (∑ j ∈ range 16, rn_at i j) / 4294967296 = 0 ∧ ∑ j ∈ range 16, rn_at i j ≠ 0 then 1 else ∑ j ∈ range 16, if rn_at i j % 4294967296 * ((∑ j ∈ range 16, rn_at i j) / 4294967296) = rn_at i j / 4294967296 * ((∑ j ∈ range 16, rn_at i j) % 4294967296) then 0 else 1) = 0
  generalize e : ∑ j ∈ range 16, rn_at i j = w at s
  --> w : ℕ;  e : ∑ j ∈ range 16, rn_at i j = w
  --> s : (if w / 4294967296 = 0 ∧ w ≠ 0 then 1 else ∑ j ∈ range 16, if rn_at i j % 4294967296 * (w / 4294967296) = rn_at i j / 4294967296 * (w % 4294967296) then 0 else 1) = 0
  split_ifs at s with z
  --> z : ¬(w / 4294967296 = 0 ∧ w ≠ 0);  s : (∑ j ∈ range 16, …) = 0
  refine ⟨(w % 4294967296 : ℕ) / (w / 4294967296 : ℕ), fun r => ?_⟩
  --> r : ℕ
  --> ⊢ (1 - ↑(w % 4294967296) / ↑(w / 4294967296)) * ↑(C r false) = ↑(w % 4294967296) / ↑(w / 4294967296) * ↑(C r true)
  by_cases a : C r = 0; /-> a : C r = 0 -/ · simp [a]
  --> a : ¬C r = 0
  have m := mem_range.2 (h.lt a)
  --> m : r ∈ range 16
  replace s := sum_eq_zero_iff.1 s r m
  --> s : (if rn_at i r % 4294967296 * (w / 4294967296) = rn_at i r / 4294967296 * (w % 4294967296) then 0 else 1) = 0
  have : w / 4294967296 ≠ 0 := fun n => z ⟨n, fun n => by simpa [h r, a] using sum_eq_zero_iff.1 (e.trans n) r m⟩
  simp [h r, fields] at s; simp only [← Nat.cast_inj (R := ℝ), Nat.cast_mul, Nat.cast_add] at s; field_simp; /-> s : ↑(C r false) * ↑(w / 4294967296) = (↑(C r false) + ↑(C r true)) * ↑(w % 4294967296)  ⊢ (↑(w / 4294967296) - ↑(w % 4294967296)) * ↑(C r false) = ↑(w % 4294967296) * ↑(C r true) -/ linarith

theorem grow_lt (h : z.length ≤ 14) : pk (grow root z r) < SAT := by
  suffices pk (grow root z r) ≤ 4294967297 * 2 ^ z.length by grw [this, h] <;> norm_num
  clear h; induction z generalizing r with
  --> ⊢ pk (grow root [] r) ≤ 4294967297 * 2 ^ [].length
  | nil => simp [grow, seed, pk]; /-> ⊢ (4294967296 * ((if r = 1 + 13 * (root / 16384) + 1 then 1 else 0) + if r = 1 + 13 * (root / 16384) then 1 else 0) + if r = 1 + 13 * (root / 16384) + 1 then 1 else 0) ≤ 4294967297 -/ grind
  | cons b z ih =>
  --> b : Bool;  z : List Bool;  ih : ∀ {r : ℕ}, pk (grow root z r) ≤ 4294967297 * 2 ^ z.length
  --> ⊢ pk (grow root (b :: z) r) ≤ 4294967297 * 2 ^ (b :: z).length
  have m (a) : rn_match root z.length a b.toNat ≤ 1 := by rw [rn_match]; /-> ⊢ (rn_bit root (if root < 16384 then rn_depth root + a - (z.length + 1) else a + z.length - 7) + b.toNat + 1) % 2 ≤ 1 -/ omega
  simp only [grow, child, apply_ite pk, pk_add, pk_smul, pk_zero]; /-> ⊢ (if 16 ≤ r then 0 else if root < 16384 then if r % 2 = 1 then rn_match root z.length (r / 2) b.toNat • (pk (grow root z (r - 1)) + pk (grow root z r)) else if r = 0 then 0 else pk (grow root z (r - 1)) else (if r % 2 = 1 then pk (grow root z (r + 1)) else 0) + rn_match root z.length (r / 2) b.toNat • pk (grow root z (2 * (r / 2) + 1))) ≤ 4294967297 * 2 ^ (b :: z).length -/ split_ifs <;> (repeat grw [ih]) <;> (try grw [m]) <;> simp [pow_succ] <;> omega

theorem near_lt (h : X / 2 ^ n = 1) : near n X < 16384 := Nat.div_lt_of_lt_mul <| (Nat.lt_mul_div_succ X n.two_pow_pos).trans_le <| by
  --> ⊢ 2 ^ n * (X / 2 ^ n + 1) ≤ 2 ^ (n - 27 + 14) * 16384
  rw [h, ← pow_succ, show 16384 = 2 ^ 14 by simp, ← pow_add]; /-> ⊢ 2 ^ (n + 1) ≤ 2 ^ (n - 27 + 14 + 14) -/ exact Nat.pow_le_pow_right two_pos (by omega)

theorem far_range (X) : far X < 24576 ∧ far X / 16384 = 1 ∧ ¬far X < 16384 := by have := flip_lt (a := 8192) X; rw [far]; /-> this : rn_flip X 8192 < 8192  ⊢ 16384 + rn_flip X 8192 < 24576 ∧ (16384 + rn_flip X 8192) / 16384 = 1 ∧ ¬16384 + rn_flip X 8192 < 16384 -/ omega

variable [ok : Tree.Ok]

theorem tree (hr : root < 24576) (ht : rn_depth root ≤ 14) (hz : z.length ≤ rn_depth root) (nf : ¬Flat (grow root z)) :
    ∃ j < rn_width z.length root, lab z.length (rn_first z.length root + j) = z ∧ Node (rn_first z.length root + j) (grow root z) := by
  have R := ok.rn_depths.1 ▸ hr
  --> R : root < rn_R
  induction z with
  | nil =>
    --> hz : [].length ≤ rn_depth root;  nf : ¬Flat (grow root [])
    --> ⊢ ∃ j < rn_width [].length root, lab [].length (rn_first [].length root + j) = [] ∧ Node (rn_first [].length root + j) (grow root [])
    refine ⟨0, by simp [rn_width, rn_first], rfl, fun r => ⟨?_, grow_lt (by simp)⟩⟩
    --> r : ℕ  ⊢ rn_at (rn_first [].length root + 0) r = pk (grow root [] r)
    have := ok.rn_seeds _ R r; have := @at_zero root r
    --> this✝ : r < 16 → rn_at root r = if r = 1 + 13 * (root / 16384) then 4294967296 else if r = 2 + 13 * (root / 16384) then 4294967297 else 0
    --> this : 16 ≤ r → rn_at root r = 0
    simp [rn_first, grow, seed, pk]; /-> ⊢ rn_at root r = 4294967296 * ((if r = 1 + 13 * (root / 16384) + 1 then 1 else 0) + if r = 1 + 13 * (root / 16384) then 1 else 0) + if r = 1 + 13 * (root / 16384) + 1 then 1 else 0 -/ grind only
  | cons b z ih =>
  --> b : Bool;  z : List Bool
  --> ih : z.length ≤ rn_depth root → ¬Flat (grow root z) → ∃ j < rn_width z.length root, lab z.length (rn_first z.length root + j) = z ∧ Node (rn_first z.length root + j) (grow root z)
  --> hz : (b :: z).length ≤ rn_depth root;  nf : ¬Flat (grow root (b :: z))
  --> ⊢ ∃ j < rn_width (b :: z).length root, lab (b :: z).length (rn_first (b :: z).length root + j) = b :: z ∧ Node (rn_first (b :: z).length root + j) (grow root (b :: z))
  have f : ¬Flat (grow root z) := fun ⟨q, h⟩ => nf ⟨q, fun r => by rw [grow, child]; /-> x✝ : Flat (grow root z);  q : ℝ;  h : ∀ (r : ℕ), (1 - q) * ↑(grow root z r false) = q * ↑(grow root z r true);  r : ℕ  ⊢ (long) -/ split_ifs <;> simp [mul_add, mul_left_comm _ (rn_match .. : ℝ), h]⟩
  obtain ⟨j, l, e, N⟩ := ih (le_of_lt hz) f
  --> j : ℕ;  l : j < rn_width z.length root;  e : lab z.length (rn_first z.length root + j) = z
  --> N : Node (rn_first z.length root + j) (grow root z)
  have c := ok.rn_grown _ R _ hz j l
  --> c : rn_check root z.length (rn_first z.length root + j) = 0
  generalize _ + j = i at *
  --> i : ℕ;  e : lab z.length i = z;  N : Node i (grow root z);  c : rn_check root z.length i = 0
  simp only [rn_check] at c; split_ifs at c with _ p; /-> _ : rn_kid (i + 1) = rn_kid i;  c : rn_skew i = 0 -/ · exact (f (N.flat c)).elim
  --> _ : ¬rn_kid (i + 1) = rn_kid i
  --> p : rn_kid i % 2 = 0 ∧ rn_up (rn_kid i) = i ∧ rn_up (rn_kid i + 1) = i ∧ rn_first (z.length + 1) root ≤ rn_kid i ∧ rn_kid i + 1 < rn_first (z.length + 1) (root + 1)
  --> c : ∑ b ∈ range 2, ∑ a ∈ range 8, rn_wrong root z.length i b a = 0
  obtain ⟨j, E⟩ := Nat.exists_eq_add_of_le (p.2.2.2.1.trans (le_self_add (b := b.toNat)))
  --> l : j✝ < rn_width z.length root;  E : rn_kid i + b.toNat = rn_first (z.length + 1) root + j
  refine ⟨j, by have := b.toNat_le; simp [rn_width]; omega, E ▸ ⟨by cases b <;> simp [lab, p, e]; omega, fun r => ⟨?_, grow_lt (hz.trans ht)⟩⟩⟩
  --> r : ℕ  ⊢ rn_at (rn_kid i + b.toNat) r = pk (grow root (b :: z) r)
  simp only [grow, child, apply_ite pk, pk_add, pk_smul, ← (N _).1]
  --> ⊢ rn_at (rn_kid i + b.toNat) r = if 16 ≤ r then pk 0 else if root < 16384 then if r % 2 = 1 then rn_match root z.length (r / 2) b.toNat • (rn_at i (r - 1) + rn_at i r) else if r = 0 then pk 0 else rn_at i (r - 1) else (if r % 2 = 1 then rn_at i (r + 1) else pk 0) + rn_match root z.length (r / 2) b.toNat • rn_at i (2 * (r / 2) + 1)
  by_cases l : 16 ≤ r; /-> l : 16 ≤ r -/ · simp [l, at_zero]
  --> l : ¬16 ≤ r
  simp only [sum_eq_zero_iff, mem_range] at c
  --> c : ∀ i_1 < 2, ∀ i_2 < 8, rn_wrong root z.length i i_1 i_2 = 0
  specialize c _ b.toNat_lt (r / 2) (by omega)
  --> c : rn_wrong root z.length i b.toNat (r / 2) = 0
  clear * - c l; simp only [rn_wrong, smul_eq_mul, pk_zero] at *; /-> ⊢ rn_at (rn_kid i + b.toNat) r = if 16 ≤ r then 0 else if root < 16384 then if r % 2 = 1 then … * (rn_at i (r - 1) + rn_at i r) else if r = 0 then 0 else rn_at i (r - 1) else (if r % 2 = 1 then rn_at i (r + 1) else 0) + … * rn_at i (2 * (r / 2) + 1) -/ grind

theorem depth_eq (h : root / 2 ^ k = 1) (l : k < 15) (hr : root < 24576) : rn_depth root = k := by
  simpa [ok.rn_depths.1, hr.not_ge, show 2 ^ k + root % 2 ^ k = root by simpa [h] using root.div_add_mod (2 ^ k)] using ok.rn_depths.2 k l _ (root.mod_lt k.two_pow_pos)

theorem near_leaf (hX : X / 2 ^ n = 1) (hz : n = n - 27 + 14 + z.length) (ne : Mi (seed 1) (bk X z.reverse C <| · + 2 * n) ≠ 0) :
    ∃ F, (Tp F ∧ F 0 = 0) ∧ Mi (seed 1) (bk X z.reverse C <| · + 2 * n) = Mi F (C <| · + 2 * (n - 27 + 14)) ∧
      ∃ j < rn_leaves (near n X), lab z.length (rn_leaf (near n X) + j) = z ∧ Node (rn_leaf (near n X) + j) F := by
  have l : z.length ≤ 13 := by omega
  have lt := near_lt hX; unfold near at *; generalize n - 27 + 14 = s at *
  --> s : ℕ;  hz : n = s + List.length z;  lt : X / 2 ^ s < 16384
  --> ⊢ ∃ F, (Tp F ∧ F 0 = 0) ∧ (… = Mi F fun x => C (x + 2 * s)) ∧ ∃ j < rn_leaves (X / 2 ^ s), lab (List.length z) (rn_leaf (X / 2 ^ s) + j) = z ∧ Node (rn_leaf (X / 2 ^ s) + j) F
  rw [hz, pow_add, ← Nat.div_div_eq_div_mul] at hX
  --> hX : X / 2 ^ s / 2 ^ List.length z = 1
  have d := depth_eq hX (by omega) (by omega)
  --> d : rn_depth (X / 2 ^ s) = List.length z
  suffices ∀ z p, n = p + z.length → s ≤ p → letI F := grow (X / 2 ^ s) z; Tp F ∧ (∀ r, r = 0 ∨ z.length + 2 < r → F r = 0) ∧
      ∀ C, dot (seed 1) (bk X z.reverse C <| · + 2 * n) = dot F (C <| · + 2 * p) by
    --> this : ∀ (z : Word) (p : ℕ), n = p + List.length z → s ≤ p → Tp (grow (X / 2 ^ s) z) ∧ (∀ (r : ℕ), r = 0 ∨ List.length z + 2 < r → grow (X / 2 ^ s) z r = 0) ∧ ∀ (C : ℕ → Cnt), (dot (seed 1) fun x => bk X (List.reverse z) C (x + 2 * n)) = dot (grow (X / 2 ^ s) z) fun x => C (x + 2 * p)
    obtain ⟨a, b, c⟩ := this z s hz le_rfl
    --> a : Tp (grow (X / 2 ^ s) z);  b : ∀ (r : ℕ), r = 0 ∨ List.length z + 2 < r → grow (X / 2 ^ s) z r = 0
    --> c : ∀ (C : ℕ → Cnt), (dot (seed 1) fun x => bk X (List.reverse z) C (x + 2 * n)) = dot (grow (X / 2 ^ s) z) fun x => C (x + 2 * s)
    rw [Mi, c] at ne ⊢; rw [rn_leaves, rn_leaf, d]
    --> ne : Env.mi ↑(dot (grow (X / 2 ^ s) z) (fun x => C (x + 2 * s)) false false) ↑(dot (grow (X / 2 ^ s) z) (fun x => C (x + 2 * s)) false true) ↑(dot (grow (X / 2 ^ s) z) (fun x => C (x + 2 * s)) true false) ↑(dot (grow (X / 2 ^ s) z) (fun x => C (x + 2 * s)) true true) ≠ 0
    --> ⊢ (long)
    exact ⟨_, ⟨a, b 0 (.inl rfl)⟩, rfl, tree (by omega) (by omega) d.ge fun h => ne h.mi_eq.2⟩
  generalize z.length = t at l d hz; clear * - l d hz lt
  --> t : ℕ;  l : t ≤ 13;  d : rn_depth (X / 2 ^ s) = t;  hz : n = s + t
  intro z; induction z with intro p e _
  --> p : ℕ;  e : n = p + [].length;  a✝ : s ≤ p
  --> ⊢ Tp (grow (X / 2 ^ s) []) ∧ (∀ (r : ℕ), r = 0 ∨ [].length + 2 < r → grow (X / 2 ^ s) [] r = 0) ∧ ∀ (C : ℕ → Cnt), (dot (seed 1) fun x => bk X [].reverse C (x + 2 * n)) = dot (grow (X / 2 ^ s) []) fun x => C (x + 2 * p)
  | nil => simp only [grow, Nat.div_eq_of_lt lt, e]; /-> ⊢ Tp (seed (1 + 13 * 0)) ∧ (∀ (r : ℕ), r = 0 ∨ [].length + 2 < r → seed (1 + 13 * 0) r = 0) ∧ ∀ (C : ℕ → Cnt), (dot (seed 1) fun x => bk X [].reverse C (x + 2 * (p + [].length))) = dot (seed (1 + 13 * 0)) fun x => C (x + 2 * p) -/ exact ⟨tp_seed, by simp [cnt_eq, seed]; omega, fun _ => rfl⟩
  | cons b z ih =>
  --> b : Bool;  z : List Bool
  --> ih : ∀ (p : ℕ), n = p + z.length → s ≤ p → Tp (grow (X / 2 ^ s) z) ∧ (∀ (r : ℕ), r = 0 ∨ z.length + 2 < r → grow (X / 2 ^ s) z r = 0) ∧ ∀ (C : ℕ → Cnt), (dot (seed 1) fun x => bk X z.reverse C (x + 2 * n)) = dot (grow (X / 2 ^ s) z) fun x => C (x + 2 * p)
  --> p : ℕ;  e : n = p + (b :: z).length;  a✝ : s ≤ p
  --> ⊢ Tp (grow (X / 2 ^ s) (b :: z)) ∧ (∀ (r : ℕ), r = 0 ∨ (b :: z).length + 2 < r → grow (X / 2 ^ s) (b :: z) r = 0) ∧ ∀ (C : ℕ → Cnt), (dot (seed 1) fun x => bk X (b :: z).reverse C (x + 2 * n)) = dot (grow (X / 2 ^ s) (b :: z)) fun x => C (x + 2 * p)
  rw [List.length_cons] at *
  --> e : n = p + (z.length + 1)
  --> ⊢ Tp (grow (X / 2 ^ s) (b :: z)) ∧ (∀ (r : ℕ), r = 0 ∨ z.length + 1 + 2 < r → grow (X / 2 ^ s) (b :: z) r = 0) ∧ …
  obtain ⟨T, Z, D⟩ := ih (p + 1) (by omega) (by omega)
  --> T : Tp (grow (X / 2 ^ s) z);  Z : ∀ (r : ℕ), r = 0 ∨ z.length + 2 < r → grow (X / 2 ^ s) z r = 0
  --> D : ∀ (C : ℕ → Cnt), (dot (seed 1) fun x => bk X z.reverse C (x + 2 * n)) = dot (grow (X / 2 ^ s) z) fun x => C (x + 2 * (p + 1))
  rw [grow]; generalize grow _ z = F at *; clear ih
  --> F : ℕ → Cnt;  T : Tp F;  Z : ∀ (r : ℕ), r = 0 ∨ z.length + 2 < r → F r = 0
  --> D : ∀ (C : ℕ → Cnt), (dot (seed 1) fun x => bk X z.reverse C (x + 2 * n)) = dot F fun x => C (x + 2 * (p + 1))
  --> ⊢ Tp (child (X / 2 ^ s) z.length b.toNat F) ∧ (∀ (r : ℕ), r = 0 ∨ z.length + 1 + 2 < r → child (X / 2 ^ s) z.length b.toNat F r = 0) ∧ ∀ (C : ℕ → Cnt), … = dot (child (X / 2 ^ s) z.length b.toNat F) fun x => C (x + 2 * p)
  refine ⟨fun g f l => ?_, fun r _ => ?_, fun C => ?_⟩
  --> g f : ℕ;  l : g < f
  --> ⊢ Le 0 (child (X / 2 ^ s) z.length b.toNat F g) (child (X / 2 ^ s) z.length b.toNat F f)
  · have k {u v} (m : ℕ) (h : Le 0 u v) : Le 0 (m • u) v ∧ Le 0 u (m • v) := by simp [Le] at h ⊢; /-> h : u false * v true ≤ v false * u true  ⊢ m * u false * v true ≤ v false * (m * u true) ∧ u false * (m * v true) ≤ m * v false * u true -/ constructor <;> linear_combination m * h
    simp only [child, lt, ite_true]; split_ifs <;> (try simp only [le_simp]) <;>
      (repeat' with_reducible first | refine (k _ ?_).1 | refine (k _ ?_).2 | apply Le.left | apply Le.right) <;> exact T.le (show ¬_ < _ by omega)
  --> r : ℕ;  x✝ : r = 0 ∨ z.length + 1 + 2 < r  ⊢ child (X / 2 ^ s) z.length b.toNat F r = 0
  · simp only [child, lt, ite_true]; /-> ⊢ (if 16 ≤ r then 0 else if r % 2 = 1 then rn_match (X / 2 ^ s) z.length (r / 2) b.toNat • (F (r - 1) + F r) else if r = 0 then 0 else F (r - 1)) = 0 -/ split_ifs <;> simp (disch := omega) only [Z, add_zero, smul_zero]
  rw [List.reverse_cons, bk, List.foldr_append]
  --> ⊢ (dot (seed 1) fun x => List.foldr (fun x => stp X x.toNat) (List.foldr (fun x => stp X x.toNat) C [b]) z.reverse (x + 2 * n)) = …
  refine (D (stp X b.toNat C)).trans (funext₂ fun i j => ?_)
  --> i j : Bool
  --> ⊢ dot F (fun x => stp X b.toNat C (x + 2 * (p + 1))) i j = dot … (fun x => C (x + 2 * p)) i j
  have this (r) : stp X b.toNat C (r + 2 * (p + 1)) = (if r % 2 = 1 then C (r + 1 + 2 * p) else 0) + rn_match (X / 2 ^ s) z.length (r / 2) b.toNat • C (2 * (r / 2) + 1 + 2 * p) := by
    simp only [stp, rn_match, lt, ite_true, bit_div, d, show t + r / 2 - (z.length + 1) + s = r / 2 + p ∧ (r + 2 * (p + 1)) / 2 - 1 = r / 2 + p ∧ 2 ≤ r + 2 * (p + 1) ∧
      r + 2 * (p + 1) - 1 = r + 1 + 2 * p ∧ 2 * ((r + 2 * (p + 1)) / 2) - 1 = 2 * (r / 2) + 1 + 2 * p by omega]
    --> ⊢ ((if (r + 2 * (p + 1)) % 2 = 1 then C (r + 1 + 2 * p) else 0) + if True ∧ rn_bit X (r / 2 + p) = b.toNat then C (2 * (r / 2) + 1 + 2 * p) else 0) = … + ((rn_bit X (r / 2 + p) + b.toNat + 1) % 2) • C (2 * (r / 2) + 1 + 2 * p)
    rw [bit_test]; /-> ⊢ (… + if True ∧ (X.testBit (r / 2 + p)).toNat = b.toNat then C (2 * (r / 2) + 1 + 2 * p) else 0) = … + (((X.testBit (r / 2 + p)).toNat + b.toNat + 1) % 2) • C (2 * (r / 2) + 1 + 2 * p) -/ cases b <;> cases X.testBit _ <;> simp
  simp [dot, this, sum_range_succ, child, lt, Z 15 (by omega)]; ring

def tint (X : ℕ) (z : Word) : Word := z.map (· ^^ X.testBit 13)

theorem far_leaf (hz : z.length = 14) (nf : ¬Flat (bk X z (seed 0))) :
    ∃ j < rn_leaves (far X), tint X (lab 14 (rn_leaf (far X) + j)) = z ∧ Node (rn_leaf (far X) + j) (bk X z (seed 0) <| · + 14) := by
  have l := far_range X
  --> l : far X < 24576 ∧ far X / 16384 = 1 ∧ ¬far X < 16384
  have d := depth_eq (k := 14) l.2.1 (by simp) l.1
  --> d : rn_depth (far X) = 14
  have Z (z : Word) (r) (_ : 2 * z.length + 1 < r ∨ r < z.length) : bk X z (seed 0) r = 0 := not_not.1 (mt bk_range (by omega))
  suffices ∀ r, grow (far X) (tint X z) r = if r + 2 * z.length < 14 then 0 else bk X z (seed 0) (r + 2 * z.length - 14) by
    --> this : ∀ (r : ℕ), grow (far X) (tint X z) r = if r + 2 * List.length z < 14 then 0 else bk X z (seed 0) (r + 2 * List.length z - 14)
    simp [hz, ← not_le] at this
    --> this : ∀ (r : ℕ), grow (far X) (tint X z) r = bk X z (seed 0) (r + 14)
    obtain ⟨j, h⟩ := tree (z := tint X z) l.1 d.le (by simp [tint, hz, d]) fun ⟨q, h⟩ =>
      nf ⟨q, fun r => if l : r < 14 then by simp [Z, hz, l] else by simpa [this, not_lt.1 l] using h (r - 14)⟩
    --> j : ℕ
    --> h : j < rn_width (List.length (tint X z)) (far X) ∧ lab (List.length (tint X z)) (rn_first (List.length (tint X z)) (far X) + j) = tint X z ∧ Node (rn_first (List.length (tint X z)) (far X) + j) (grow (far X) (tint X z))
    rw [funext this, tint, List.length_map, hz] at h
    --> h : j < rn_width 14 (far X) ∧ lab 14 (rn_first 14 (far X) + j) = List.map (fun x => x ^^ X.testBit 13) z ∧ Node (rn_first 14 (far X) + j) fun x => bk X z (seed 0) (x + 14)
    exact ⟨j, by simp [rn_leaves, rn_leaf, d, h, tint, Function.comp_def]⟩
  replace hz := hz.le; clear nf
  --> hz : List.length z ≤ 14
  induction z with intro r
  --> hz : [].length ≤ 14;  r : ℕ
  --> ⊢ grow (far X) (tint X []) r = if r + 2 * [].length < 14 then 0 else bk X [] (seed 0) (r + 2 * [].length - 14)
  | nil => simp [tint, grow, bk, l, cnt_eq, seed, ite_apply]; /-> ⊢ ((if r = 15 then 1 else 0) = if r < 14 then 0 else if r - 14 = 1 then 1 else 0) ∧ (if r = 14 then 1 else 0) = if r < 14 then 0 else if r - 14 = 0 then 1 else 0 -/ grind only
  | cons b z ih =>
  --> b : Bool;  z : List Bool
  --> ih : z.length ≤ 14 → ∀ (r : ℕ), grow (far X) (tint X z) r = if r + 2 * z.length < 14 then 0 else bk X z (seed 0) (r + 2 * z.length - 14)
  --> hz : (b :: z).length ≤ 14;  r : ℕ
  --> ⊢ grow (far X) (tint X (b :: z)) r = if r + 2 * (b :: z).length < 14 then 0 else bk X (b :: z) (seed 0) (r + 2 * (b :: z).length - 14)
  rw [tint, List.map_cons, grow, child, List.length_map, ← tint, if_neg l.2.2]; split
  --> h✝ : 16 ≤ r
  --> ⊢ 0 = if r + 2 * (b :: z).length < 14 then 0 else bk X (b :: z) (seed 0) (r + 2 * (b :: z).length - 14)
  · rw [Z _ _ (by omega), ite_self]
  --> h✝ : ¬16 ≤ r
  --> ⊢ (if r % 2 = 1 then grow (far X) (tint X z) (r + 1) else 0) + rn_match (far X) z.length (r / 2) (b ^^ X.testBit 13).toNat • grow (far X) (tint X z) (2 * (r / 2) + 1) = …
  simp only [ih (le_of_lt hz), List.length_cons, rn_match, l, ite_false] at hz ⊢
  --> hz : z.length + 1 ≤ 14
  --> ⊢ ((if r % 2 = 1 then if r + 1 + 2 * z.length < 14 then 0 else bk X z (seed 0) (r + 1 + 2 * z.length - 14) else 0) + ((rn_bit (far X) (r / 2 + z.length - 7) + (b ^^ X.testBit 13).toNat + 1) % 2) • if 2 * (r / 2) + 1 + 2 * z.length < 14 then 0 else bk X z (seed 0) (2 * (r / 2) + 1 + 2 * z.length - 14)) = if r + 2 * (z.length + 1) < 14 then 0 else bk X (b :: z) (seed 0) (r + 2 * (z.length + 1) - 14)
  rw [← bit_mod _ (a := 14) (by omega), show far X % 2 ^ 14 = rn_flip X (2 ^ 13) by simp [far] at l ⊢; omega, bit_flip _ (by omega), bk_cons, stp,
    show (r + 2 * (z.length + 1) - 14) / 2 - 1 = r / 2 + z.length - 7 by omega, bit_test, bit_test]
  have this (a c : Bool) (u : Cnt) : (((a.toNat + c.toNat) % 2 + (b ^^ c).toNat + 1) % 2) • u = if a.toNat = b.toNat then u else 0 := by
    cases a <;> cases b <;> cases c <;> simp
  rw [this]; clear * -; /-> ⊢ (… + if (X.testBit (r / 2 + z.length - 7)).toNat = b.toNat then … else 0) = if r + 2 * (z.length + 1) < 14 then 0 else (if (r + 2 * (z.length + 1) - 14) % 2 = 1 then bk X z (seed 0) (r + 2 * (z.length + 1) - 14 - 1) else 0) + if 2 ≤ r + 2 * (z.length + 1) - 14 ∧ (X.testBit (r / 2 + z.length - 7)).toNat = b.toNat then bk X z (seed 0) (2 * ((r + 2 * (z.length + 1) - 14) / 2) - 1) else 0 -/ grind

end
end Rain.Out
end

section -- Out.Last
/-! The arithmetic of a step, and of the cut. -/

namespace Rain.Out
open Finset Base Numerics
open Env (mi)
noncomputable section
set_option maxHeartbeats 200000
variable {a b c d e t f g f1 g1 rho bad top leaf tail lo hi k n s : ℕ} {u v u' v' : Cnt} {F C : ℕ → Cnt} {ρ σ m x y : ℝ} {R : ℕ → ℕ}

def Is (w : ℕ) (u : Cnt) : Prop := w < SAT → w = pk u

theorem Is.add (h : Is a u) (k : Is b v) : Is (a + b) (u + v) := by simp only [Is, pk_add] at *; /-> h : a < 4611686018427387904 → a = pk u;  k : b < 4611686018427387904 → b = pk v  ⊢ a + b < 4611686018427387904 → a + b = pk u + pk v -/ omega

theorem Is.min (h : Is a u) : Is (min SAT a) u := by rw [Is] at *; /-> h : a < 4611686018427387904 → a = pk u  ⊢ Min.min 4611686018427387904 a < 4611686018427387904 → Min.min 4611686018427387904 a = pk u -/ omega

def Frac (ρ : ℝ) (rho : ℕ) : Prop := 16777216 * ρ ≤ rho ∧ rho ≤ 33554432

theorem div_le_succ (a b : ℕ) : (a / b : ℝ) ≤ (a / b + 1 : ℕ) := by simpa [Nat.floor_div_eq_div] using (Nat.lt_floor_add_one (a / b : ℝ)).le

theorem Frac.mul (h : Frac ρ rho) (p : 0 < σ ∧ σ ≤ 1) : Frac (ρ * σ) rho := ⟨by have := p.1; grw [← mul_assoc, h.1, p.2, mul_one], h.2⟩

theorem Frac.two (h : Frac ρ rho) : Frac ρ 33554432 := ⟨by grw [h.1, h.2], le_rfl⟩

theorem Frac.times (h : Frac ρ rho) (p : 0 < σ ∧ σ ≤ 1) (l : σ * b ≤ a) : Frac (ρ * σ) (rn_times rho a b) := by
  have := p.1; have := h.2
  --> this✝ : 0 < σ;  this : rho ≤ 33554432
  rw [rn_times, min_def]; split_ifs with _ _ k <;> try exact h.mul p
  --> _✝ : ¬b ≤ a;  _ : b < 1099511627776  ⊢ Frac (ρ * σ) (rho * a / b + 1)
  all_goals refine ⟨le_trans ((le_div_iff₀ (Nat.cast_pos.2 ?_)).2 ?_) (div_le_succ ..), ?_⟩ <;> try omega
  --> ⊢ 16777216 * (ρ * σ) * ↑b ≤ ↑(rho * a)
  · grw [← mul_assoc, h.1, mul_assoc, l]; /-> ⊢ ↑rho * ↑a ≤ ↑(rho * a) -/ simp
  --> ⊢ rho * a / b + 1 ≤ 33554432
  · exact Nat.div_lt_of_lt_mul (by grw [this]; /-> ⊢ 33554432 * a < b * 33554432 -/ omega)
  --> _ : ¬b < 1099511627776;  k : ¬rho ≤ a / (b / rho) + 1  ⊢ 0 < b / rho
  · exact Nat.div_pos (by omega) (not_le.1 k).pos
  --> _ : ¬b < 1099511627776;  k : ¬rho ≤ a / (b / rho) + 1  ⊢ 16777216 * (ρ * σ) * ↑(b / rho) ≤ ↑a
  · grw [← mul_assoc, h.1, ← l, mul_comm _ σ, mul_assoc, ← Nat.cast_mul, Nat.mul_div_le]

theorem split_div (a b n : ℕ) : a / n * b + a % n * b / n = a * b / n := by
  rcases n.eq_zero_or_pos with rfl | h; · simp
  rw [← Nat.mul_add_div h, ← mul_assoc, ← add_mul, Nat.div_add_mod]

theorem fix_eq : rn_fix a b = a * b / 1048576 := by simp only [rn_fix, mul_comm a, split_div]

theorem coef_spec (h : a ≤ b) (e : x = a * (9437184 * a / b) / n) : rn_coef a b n 0 ≤ x ∧ x ≤ rn_coef a b n 1 := by
  simp only [rn_coef, split_div, add_zero, Nat.sub_zero, Nat.add_sub_cancel, e]
  --> ⊢ ↑(if a < 1099511627776 then a * (9437184 * a / b) / n else a * (9 * a / (b / 1048576 + 1)) / n) ≤ ↑a * (9437184 * ↑a / ↑b) / ↑n ∧ ↑a * (9437184 * ↑a / ↑b) / ↑n ≤ ↑((if a < 1099511627776 then a * (9437184 * a / b + 1) / n else a * (9 * a / (b / 1048576) + 1) / n) + 1)
  constructor <;> split <;> (first | grw [← div_le_succ _ n, Nat.cast_mul, ← div_le_succ] | grw [Nat.cast_div_le, Nat.cast_mul, Nat.cast_div_le]) <;> try (simp; done)
  --> h✝ : ¬a < 1099511627776  ⊢ ↑a * (↑(9 * a) / ↑(b / 1048576 + 1)) / ↑n ≤ ↑a * (9437184 * ↑a / ↑b) / ↑n
  all_goals have : 0 < b ∧ 0 < b / 1048576 := by omega
  --> this : 0 < b ∧ 0 < b / 1048576
  all_goals obtain ⟨_, _⟩ := this
  --> left✝ : 0 < b;  right✝ : 0 < b / 1048576
  · grw [← div_le_succ]; apply le_of_eq; push_cast; field_simp; /-> ⊢ ↑a ^ 2 * 9 * 1048576 / ↑n = ↑a ^ 2 * 9437184 / ↑n -/ ring
  --> left✝ : 0 < b;  right✝ : 0 < b / 1048576
  --> ⊢ ↑a * (9437184 * ↑a / ↑b) / ↑n ≤ ↑a * (↑(9 * a) / ↑(b / 1048576)) / ↑n
  · grw [Nat.cast_div_le]; apply le_of_eq; push_cast; field_simp; /-> ⊢ ↑a ^ 2 * 9437184 / ↑n = ↑a ^ 2 * 9 * 1048576 / ↑n -/ ring

theorem dev_spec (s) (hu : pk u < SAT) (hv : pk v < SAT) (l : Le e v u) :
    rn_dev s e (pk u) (pk v) 0 ≤ 2 ^ 20 * cf s e u v ∧ 2 ^ 20 * cf s e u v ≤ rn_dev s e (pk u) (pk v) 1 := by
  have k {a b : ℕ} (p q c d : ℕ) (l : b ≤ a) := @coef_spec (a - b) (3 * (a + b) + p * b) (3 * (c + d) + q * c)
    (2 ^ 20 * ((a - b) ^ 2 / (a + (1 + p / 3) * b) / (d + (1 + q / 3) * c))) (by omega) (by push_cast [l]; field_simp; /-> a b p q c d : ℕ;  l : b ≤ a  ⊢ 2 ^ 20 * (↑a - ↑b) ^ 2 * 3 ^ 2 / ((↑a * 3 + ↑b * (3 + ↑p)) * (3 * ↑d + (3 + ↑q) * ↑c)) = (↑a - ↑b) ^ 2 * 9437184 / ((3 * (↑a + ↑b) + ↑b * ↑p) * (3 * (↑c + ↑d) + ↑q * ↑c)) -/ congr 1 <;> ring)
  --> k : ∀ {a b : ℕ} (p q c d : ℕ), b ≤ a → ↑(rn_coef (a - b) (3 * (a + b) + p * b) (3 * (c + d) + q * c) 0) ≤ 2 ^ 20 * ((↑a - ↑b) ^ 2 / (↑a + (1 + ↑p / 3) * ↑b) / (↑d + (1 + ↑q / 3) * ↑c)) ∧ 2 ^ 20 * ((↑a - ↑b) ^ 2 / (↑a + (1 + ↑p / 3) * ↑b) / (↑d + (1 + ↑q / 3) * ↑c)) ≤ ↑(rn_coef (a - b) (3 * (a + b) + p * b) (3 * (c + d) + q * c) 1)
  specialize k (2 - s) (6 - 2 * s) (v (e != 0)) (v (e == 0)) l
  simp only [rn_dev, rn_part, fields hu, fields hv, Nat.add_sub_cancel_left, cf, co, ← Nat.cast_mul, Le] at l ⊢
  --> l : v (e != 0) * u (e == 0) ≤ u (e != 0) * v (e == 0)  ⊢ (long)
  cases e <;> simp only [bne, Nat.reduceBeqDiff, Nat.reduceBEq, Bool.not_true, Bool.not_false, mul_comm (u true), mul_comm (v true)] at l k ⊢ <;>
    generalize u false * v true = a, v false * u true = b at * <;> rcases l.eq_or_lt with l | l
  --> a b : ℕ;  l✝ : b ≤ a;  l : b = a  ⊢ (long)
  exacts [by simp [l], by simpa [l.ne', l.le, l.not_gt] using k, by simp [l], by simpa [l.ne, l.le, l, add_comm] using k]

theorem Frac.ratio (h : Frac ρ rho) (r : Ratio e bad u v u' v' σ) (a : Is f u) (b : Is g v) (c : Is f1 u') (d : Is g1 v') (p) [Decidable p] :
    Frac (ρ * σ) (if p then rho else rn_ratio rho e bad f g f1 g1) := by
  obtain ⟨r, same, w, rfl, x, y, z, pos, E⟩ := r
  --> r : 0 < σ ∧ σ ≤ 1;  same : bad ≠ 0 → v = v';  w : Cnt;  a : Is f (u' + w);  x : Le e v (u' + w)
  --> y : Le e v' u';  z : Le e v' w;  pos : 0 < cf 1 e (u' + w) v
  --> E : σ * (cf 1 e u' v' + cf 1 e w v') = cf 1 e (u' + w) v
  rw [show rn_ratio .. = if SAT ≤ max (max f g) (max f1 g1) then rho else if bad * (g - g1) ≠ 0 then 0 else
    if rn_dev 1 e f g 1 = 0 then 0 else rn_times rho (rn_dev 1 e f g 1) (rn_dev 1 e f1 g1 0 + rn_dev 1 e (f - f1) g1 0) from rfl]; split; /-> h✝ : p  ⊢ Frac (ρ * σ) rho -/ · exact h.mul r
  --> h✝ : ¬p
  --> ⊢ Frac (ρ * σ) (if 4611686018427387904 ≤ max (max f g) (max f1 g1) then rho else if bad * (g - g1) ≠ 0 then 0 else if rn_dev 1 e f g 1 = 0 then 0 else rn_times rho (rn_dev 1 e f g 1) (rn_dev 1 e f1 g1 0 + rn_dev 1 e (f - f1) g1 0))
  split; /-> h✝ : 4611686018427387904 ≤ max (max f g) (max f1 g1)  ⊢ Frac (ρ * σ) rho -/ · exact h.mul r
  --> h✝ : ¬4611686018427387904 ≤ max (max f g) (max f1 g1)
  --> ⊢ Frac (ρ * σ) (if bad * (g - g1) ≠ 0 then 0 else …)
  rename_i s; simp only [not_le, max_lt_iff] at s; obtain ⟨⟨i, j⟩, k, l⟩ := s
  --> i : f < 4611686018427387904;  j : g < 4611686018427387904;  k : f1 < 4611686018427387904
  --> l : g1 < 4611686018427387904
  obtain ⟨rfl, rfl, rfl, rfl⟩ : _ ∧ _ ∧ _ ∧ _ := ⟨a i, b j, c k, d l⟩
  --> a : Is (pk (u' + w)) (u' + w);  i : pk (u' + w) < 4611686018427387904;  b : Is (pk v) v
  --> j : pk v < 4611686018427387904;  c : Is (pk u') u';  k : pk u' < 4611686018427387904
  --> d : Is (pk v') v';  l : pk v' < 4611686018427387904
  --> ⊢ Frac (ρ * σ) (if bad * (pk v - pk v') ≠ 0 then 0 else if rn_dev 1 e (pk (u' + w)) (pk v) 1 = 0 then 0 else rn_times rho (rn_dev 1 e (pk (u' + w)) (pk v) 1) (rn_dev 1 e (pk u') (pk v') 0 + rn_dev 1 e (pk (u' + w) - pk u') (pk v') 0))
  have o := (dev_spec 1 i j x).2
  --> o : 2 ^ 20 * cf 1 e (u' + w) v ≤ ↑(rn_dev 1 e (pk (u' + w)) (pk v) 1)
  rw [if_neg (by by_cases b : bad = 0 <;> simp [b, same]), if_neg fun e => by simp [e] at o; /-> x : Le e✝ v (u' + w);  y : Le e✝ v' u';  z : Le e✝ v' w;  pos : 0 < cf 1 e✝ (u' + w) v;  E : σ * (cf 1 e✝ u' v' + cf 1 e✝ w v') = cf 1 e✝ (u' + w) v;  e : rn_dev 1 e✝ (pk (u' + w)) (pk v) 1 = 0;  o : 2 ^ 20 * cf 1 e✝ (u' + w) v ≤ 0  ⊢ False -/ linarith]
  --> ⊢ Frac (ρ * σ) (rn_times rho (rn_dev 1 e (pk (u' + w)) (pk v) 1) …)
  refine h.times r ?_; have := r.1
  --> this : 0 < σ  ⊢ σ * ↑… ≤ ↑(rn_dev 1 e (pk (u' + w)) (pk v) 1)
  grw [← o, ← E, pk_add, Nat.add_sub_cancel_left, Nat.cast_add, (dev_spec 1 k l y).1, (dev_spec 1 (by rw [pk_add] at i; omega) l z).1]; /-> ⊢ σ * (2 ^ 20 * cf 1 e u' v' + 2 ^ 20 * cf 1 e w v') ≤ 2 ^ 20 * (σ * (cf 1 e u' v' + cf 1 e w v')) -/ linarith

theorem round_spec (a) (p : 0 < s) : s * rn_round a s 0 ≤ a ∧ a ≤ s * rn_round a s 1 ∧ s * rn_round a s 1 ≤ a + s := by
  have := (a + (s - 1)).div_add_mod s; have := (a + (s - 1)).mod_lt p
  --> this✝ : s * ((a + (s - 1)) / s) + (a + (s - 1)) % s = a + (s - 1);  this : (a + (s - 1)) % s < s
  simp [rn_round, Nat.mul_div_le]; /-> ⊢ a ≤ s * ((a + (s - 1)) / s) ∧ s * ((a + (s - 1)) / s) ≤ a + s -/ omega

def wide (a b c d : ℕ) : ℝ := cf 1 0 (cond · b a) (cond · d c)

theorem wide_mono {p q r} (h : c * b ≤ a * d) (ha : a ≤ p) (hb : q ≤ b) (hc : r ≤ c) (hd : d ≤ s) : wide a b c d ≤ wide p q r s := by
  rcases h.eq_or_lt with e | l
  --> e : c * b = a * d
  · exact cf_nonneg.trans_eq' (by rify at e; /-> e : ↑c * ↑b = ↑a * ↑d  ⊢ 0 = wide a b c d -/ simp [wide, cf, co, e])
  --> l : c * b < a * d
  have := (Nat.pos_of_lt_mul_left l).trans_le hd
  --> this : 0 < s
  refine (cf_mono (e := 0) (u := (cond · q p)) (v := (cond · d c)) (by simp [cnt_eq, this.ne']) (Nat.mul_le_mul hc hd) (show c * q ≤ p * d by grw [hb, h, ha])).trans' ?_
  --> ⊢ wide a b c d ≤ cf 1 0 (fun x => bif x then q else p) fun x => bif x then d else c
  have k {x y z w μ : ℝ} (a : 0 ≤ w) (b : w ≤ y) (c : y < x) (d : x ≤ z) (_ : 0 ≤ μ) : (x - y) ^ 2 / (x + μ * y) ≤ (z - w) ^ 2 / (z + μ * w) := by
    obtain ⟨_, _, _, _⟩ : 0 ≤ y ∧ 0 < x ∧ 0 < z ∧ 0 < x - y := by refine ⟨?_, ?_, ?_, ?_⟩ <;> linarith
    simp only [sq, mul_div_assoc]; refine mul_le_mul (by linarith) ?_ (by positivity) (by linarith)
    --> ⊢ (x - y) / (x + μ * y) ≤ (z - w) / (z + μ * w)
    field_simp; /-> ⊢ (x - y) * (z + μ * w) ≤ (x + y * μ) * (z - w) -/ linear_combination (1 + μ) * (x * b + y * d)
  refine div_le_div_of_nonneg_right (k (by positivity) ?_ (mod_cast l) ?_ (by positivity)) (by positivity) <;> gcongr <;> assumption

theorem wide_spec (h : c * b ≤ a * d) (l : a + b < 536870912 * s) : rn_wide s a b c d 0 ≤ 2 ^ 20 / s * wide a b c d ∧ 2 ^ 20 / s * wide a b c d ≤ rn_wide s a b c d 1 := by
  simp only [rn_wide, Nat.reduceSub]; generalize e : _ / 536870912 + 1 = t
  --> t : ℕ;  e : (c + d) / 536870912 + 1 = t  ⊢ (long)
  obtain ⟨p, q, m⟩ : 0 < s ∧ 0 < t ∧ c + d < 536870912 * t := by omega
  have A := round_spec a p; have B := round_spec b p; have C := round_spec c q; have D := round_spec d q
  --> A : s * rn_round a s 0 ≤ a ∧ a ≤ s * rn_round a s 1 ∧ s * rn_round a s 1 ≤ a + s
  --> B : s * rn_round b s 0 ≤ b ∧ b ≤ s * rn_round b s 1 ∧ s * rn_round b s 1 ≤ b + s
  --> C : t * rn_round c t 0 ≤ c ∧ c ≤ t * rn_round c t 1 ∧ t * rn_round c t 1 ≤ c + t
  --> D : t * rn_round d t 0 ≤ d ∧ d ≤ t * rn_round d t 1 ∧ t * rn_round d t 1 ≤ d + t  ⊢ (long)
  have H (a b c d) : 2 ^ 20 * wide a b c d = 2 ^ 20 / s * wide (s * a) (s * b) (t * c) (t * d) := by simp only [wide, cf, co]; simp; /-> ⊢ 2 ^ 20 * ((↑a * ↑d - ↑c * ↑b) ^ 2 / (↑a * ↑d + (1 + 3⁻¹) * (↑c * ↑b)) / (↑d + (1 + 4 / 3) * ↑c)) = 2 ^ 20 / ↑s * ((↑s * ↑a * (↑t * ↑d) - ↑t * ↑c * (↑s * ↑b)) ^ 2 / (↑s * ↑a * (↑t * ↑d) + (1 + 3⁻¹) * (↑t * ↑c * (↑s * ↑b))) / (↑t * ↑d + (1 + 4 / 3) * (↑t * ↑c))) -/ field_simp
  have L {a b} (s) (h : s * (a + b) < s * 1000000000) : pk (cond · b a) < SAT := by have := Nat.lt_of_mul_lt_mul_left h; clear * - this; simp [pk]; /-> this : a + b < 1000000000  ⊢ 4294967296 * (a + b) + a < 4611686018427387904 -/ omega
  have S {a b c d} (o : c * b ≤ a * d) (x y) := dev_spec (e := 0) 1 (@L a b s x) (@L c d t y) o
  constructor
  --> ⊢ ↑(if rn_round c t 1 * rn_round b s 1 ≤ rn_round a s 0 * rn_round d t 0 then rn_dev 1 0 (4294967296 * (rn_round a s 0 + rn_round b s 1) + rn_round a s 0) (4294967296 * (rn_round c t 1 + rn_round d t 0) + rn_round c t 1) 0 else 0) ≤ 2 ^ 20 / ↑s * wide a b c d
  · split_ifs with o; swap; /-> o : ¬rn_round c t 1 * rn_round b s 1 ≤ rn_round a s 0 * rn_round d t 0  ⊢ ↑0 ≤ 2 ^ 20 / ↑s * wide a b c d -/ · exact Nat.cast_zero.trans_le (mul_nonneg (by positivity) cf_nonneg)
    --> o : rn_round c t 1 * rn_round b s 1 ≤ rn_round a s 0 * rn_round d t 0
    --> ⊢ ↑(rn_dev 1 0 … … 0) ≤ 2 ^ 20 / ↑s * wide a b c d
    grw [← wide_mono (by linear_combination s * t * o) A.1 B.2.1 C.2.1 D.1, ← H]; replace S := S o (by linarith) (by linarith); /-> ⊢ … ≤ 2 ^ 20 * wide (rn_round a s 0) (rn_round b s 1) (rn_round c t 1) (rn_round d t 0) -/ exact S.1
  --> ⊢ 2 ^ 20 / ↑s * wide a b c d ≤ ↑(if rn_round c t 0 * rn_round b s 0 ≤ rn_round a s 1 * rn_round d t 1 then rn_dev 1 0 (4294967296 * (rn_round a s 1 + rn_round b s 0) + rn_round a s 1) (4294967296 * (rn_round c t 0 + rn_round d t 1) + rn_round c t 0) 1 else 0)
  suffices o : _ by grw [if_pos o, wide_mono h A.2.1 B.1 C.1 D.2.1, ← H]; replace S := S o (by linarith) (by linarith); /-> o : rn_round c t 0 * rn_round b s 0 ≤ rn_round a s 1 * rn_round d t 1  ⊢ 2 ^ 20 * wide (rn_round a s 1) (rn_round b s 0) (rn_round c t 0) (rn_round d t 1) ≤ ↑(rn_dev 1 0 … … 1) -/ exact S.2
  --> ⊢ rn_round c t 0 * rn_round b s 0 ≤ rn_round a s 1 * rn_round d t 1
  exact Nat.le_of_mul_le_mul_left (by linear_combination h + Nat.mul_le_mul C.1 B.1 + Nat.mul_le_mul A.2.1 D.2.1) (mul_pos p q)

scoped notation "BIG" => (1125899906842624 : ℕ)

def Are (w : ℕ → ℕ) (u : Cnt) : Prop := ∀ a < 2, min BIG (w a) = min BIG (u (a != 0))

theorem Are.eq (h : Are R u) (he : e < 2) (l : R e + R (1 - e) < BIG) : R e = u (e != 0) ∧ R (1 - e) = u (e == 0) := by
  have a := h e he; have b := h (1 - e) (by omega)
  --> a : min 1125899906842624 (R e) = min 1125899906842624 (u (e != 0))
  --> b : min 1125899906842624 (R (1 - e)) = min 1125899906842624 (u (1 - e != 0))
  rw [show (1 - e != 0) = (e == 0) by interval_cases e <;> rfl] at b; /-> b : min 1125899906842624 (R (1 - e)) = min 1125899906842624 (u (e == 0)) -/ omega

theorem Frac.shrink {f g f1 g1} (h : Frac ρ rho) (r : Ratio e bad u v u' v' σ) (he : e < 2) (a : Are f u) (b : Are g v) (c : Are f1 u') (d : Are g1 v') :
    Frac (ρ * σ) (rn_shrink rho bad (f e) (f (1 - e)) (g e) (g (1 - e)) (f1 e) (f1 (1 - e)) (g1 e) (g1 (1 - e))) := by
  obtain ⟨r, same, w, rfl, x, y, z, pos, E⟩ := r
  --> r : 0 < σ ∧ σ ≤ 1;  same : bad ≠ 0 → v = v';  w : Cnt;  a : Are f (u' + w);  x : Le e v (u' + w)
  --> y : Le e v' u';  z : Le e v' w;  pos : 0 < cf 1 e (u' + w) v
  --> E : σ * (cf 1 e u' v' + cf 1 e w v') = cf 1 e (u' + w) v
  simp only [rn_shrink]; split; /-> h✝ : f e + f (1 - e) + g e + g (1 - e) = f1 e + f1 (1 - e) + g1 e + g1 (1 - e) ∨ 1125899906842624 ≤ f e + f (1 - e) + g e + g (1 - e) + (f1 e + f1 (1 - e) + g1 e + g1 (1 - e))  ⊢ Frac (ρ * σ) rho -/ · exact h.mul r
  --> h✝ : ¬(f e + f (1 - e) + g e + g (1 - e) = f1 e + f1 (1 - e) + g1 e + g1 (1 - e) ∨ 1125899906842624 ≤ f e + f (1 - e) + g e + g (1 - e) + (f1 e + f1 (1 - e) + g1 e + g1 (1 - e)))
  --> ⊢ (long)
  simp only [a.eq he (by omega), b.eq he (by omega), c.eq he (by omega), d.eq he (by omega), Pi.add_apply, Nat.add_sub_cancel_left, Le] at x ⊢
  --> x : v (e != 0) * (u' (e == 0) + w (e == 0)) ≤ (u' (e != 0) + w (e != 0)) * v (e == 0)  ⊢ (long)
  clear * - h r same x y z pos E; generalize es : _ / 536870912 + 1 = s
  --> s : ℕ;  es : (u' (e != 0) + w (e != 0) + (u' (e == 0) + w (e == 0))) / 536870912 + 1 = s  ⊢ (long)
  have p : 0 < s := by omega
  have o := (wide_spec (s := s) x (by omega)).2
  --> o : 2 ^ 20 / ↑s * wide (u' (e != 0) + w (e != 0)) (u' (e == 0) + w (e == 0)) (v (e != 0)) (v (e == 0)) ≤ ↑(rn_wide s (u' (e != 0) + w (e != 0)) (u' (e == 0) + w (e == 0)) (v (e != 0)) (v (e == 0)) 1)
  --> ⊢ (long)
  rw [if_neg (by by_cases b : bad = 0 <;> simp [b, same]), if_neg (Nat.cast_pos.1 (o.trans_lt' (mul_pos (by positivity) pos))).ne']
  --> ⊢ Frac (ρ * σ) (rn_times rho (rn_wide s (u' (e != 0) + w (e != 0)) (u' (e == 0) + w (e == 0)) (v (e != 0)) (v (e == 0)) 1) (rn_wide s (u' (e != 0)) (u' (e == 0)) (v' (e != 0)) (v' (e == 0)) 0 + rn_wide s (w (e != 0)) (w (e == 0)) (v' (e != 0)) (v' (e == 0)) 0))
  refine h.times r ?_; have := r.1
  --> this : 0 < σ
  --> ⊢ σ * ↑… ≤ ↑(rn_wide s (u' (e != 0) + w (e != 0)) (u' (e == 0) + w (e == 0)) (v (e != 0)) (v (e == 0)) 1)
  grw [← o, Nat.cast_add, (wide_spec y (by omega)).1, (wide_spec z (by omega)).1, ← mul_add, mul_left_comm]; /-> ⊢ 2 ^ 20 / ↑s * (σ * (wide (u' (e != 0)) (u' (e == 0)) (v' (e != 0)) (v' (e == 0)) + wide (w (e != 0)) (w (e == 0)) (v' (e != 0)) (v' (e == 0)))) ≤ 2 ^ 20 / ↑s * wide (u' (e != 0) + w (e != 0)) (u' (e == 0) + w (e == 0)) (v (e != 0)) (v (e == 0)) -/ exact (congrArg _ E).le

theorem le_mi {f : ℕ → ℕ} (h : ∀ k ≤ a + b + (c + d), |f k + m * Real.negMulLog k| ≤ x + k / y) (l : 9 * x + 4 * (a + b + (c + d) : ℕ) / y ≤ n) :
    m * mi a b c d ≤ (n + f (a + b + (c + d)) + f a + f b + f c + f d - (f (a + b) + f (c + d) + f (a + c) + f (b + d)) : ℕ) := by
  replace h (i) (m : i ∈ [a, b, c, d, a + b, c + d, a + c, b + d, a + b + (c + d)]) := abs_le.1 (h i (by simp at m; /-> h : ∀ k ≤ a + b + (c + d), |↑(f k) + m✝ * (↑k).negMulLog| ≤ x + ↑k / y;  i : ℕ;  m : i = a ∨ i = b ∨ i = c ∨ i = d ∨ i = a + b ∨ i = c + d ∨ i = a + c ∨ i = b + d ∨ i = a + b + (c + d)  ⊢ i ≤ a + b + (c + d) -/ omega))
  --> h : ∀ i ∈ [a, b, c, d, a + b, c + d, a + c, b + d, a + b + (c + d)], -(x + ↑i / y) ≤ ↑(f i) + m * (↑i).negMulLog ∧ ↑(f i) + m * (↑i).negMulLog ≤ x + ↑i / y
  have s (x y : ℕ) : (x - y : ℝ) ≤ (x - y : ℕ) := sub_le_iff_le_add.2 (mod_cast le_tsub_add)
  grw [← s]; simp [mi, h2, add_add_add_comm (a : ℝ) c, div_eq_mul_inv] at h l ⊢; /-> l : 9 * x + 4 * (↑a + ↑b + (↑c + ↑d)) * y⁻¹ ≤ ↑n  ⊢ m * ((↑a + ↑b).negMulLog + (↑c + ↑d).negMulLog - (↑a + ↑b + (↑c + ↑d)).negMulLog - ((↑a).negMulLog + (↑c).negMulLog - (↑a + ↑c).negMulLog) - ((↑b).negMulLog + (↑d).negMulLog - (↑b + ↑d).negMulLog)) ≤ ↑n + ↑(f (a + b + (c + d))) + ↑(f a) + ↑(f b) + ↑(f c) + ↑(f d) - (↑(f (a + b)) + ↑(f (c + d)) + ↑(f (a + c)) + ↑(f (b + d))) -/ linarith

theorem ent_spec [ok : Worth.Ok] (l : k < 2 ^ 31) : |rn_ent k + 2 ^ 27 * Real.negMulLog k| ≤ (3 : ℝ) + k / 2 ^ 19 := by
  simp only [rn_ent, fix_eq]
  --> ⊢ |↑(k * ((tr_ln (k / (k / 524288 + 1)) + tr_ln (k / 524288 + 1)) / 4096) / 1048576 + 134217728 * (k % (k / 524288 + 1)) + 67108864 * (k % (k / 524288 + 1)) * (k % (k / 524288 + 1)) / k) + 2 ^ 27 * (↑k).negMulLog| ≤ 3 + ↑k / 2 ^ 19
  rcases k.eq_zero_or_pos with rfl | p; /-> l : 0 < 2 ^ 31  ⊢ |↑(0 * ((tr_ln (0 / (0 / 524288 + 1)) + tr_ln (0 / 524288 + 1)) / 4096) / 1048576 + 134217728 * (0 % (0 / 524288 + 1)) + 67108864 * (0 % (0 / 524288 + 1)) * (0 % (0 / 524288 + 1)) / 0) + 2 ^ 27 * (↑0).negMulLog| ≤ 3 + ↑0 / 2 ^ 19 -/ · simp
  --> p : k > 0
  generalize e : _ / 524288 + 1 = s
  --> s : ℕ;  e : k / 524288 + 1 = s
  --> ⊢ |↑(k * ((tr_ln (k / s) + tr_ln s) / 4096) / 1048576 + 134217728 * (k % s) + 67108864 * (k % s) * (k % s) / k) + 2 ^ 27 * (↑k).negMulLog| ≤ 3 + ↑k / 2 ^ 19
  obtain ⟨s0, s1, s2, s3⟩ : 0 < s ∧ s < 524288 ∧ s ≤ k ∧ k < 524288 * s := by omega
  have m0 := Nat.div_pos s2 s0
  --> m0 : 0 < k / s
  have L {i} (a : 0 < i) (b : i < 524288) : |tr_ln i - 576460752303423488 * Real.log i| ≤ 128 := Nat.sub_one_add_one a.ne' ▸ ok.rn_logs (i - 1) (by omega)
  have A := L s0 s1; have B := L m0 ((Nat.div_lt_iff_lt_mul s0).2 s3)
  --> A : |↑(tr_ln s) - 576460752303423488 * Real.log ↑s| ≤ 128
  --> B : |↑(tr_ln (k / s)) - 576460752303423488 * Real.log ↑(k / s)| ≤ 128
  have u : (k % s : ℕ) / k ≤ (1 / 524288 : ℝ) := by have := k.mod_lt s0; field_simp; norm_cast; /-> this : k % s < s  ⊢ k % s * 524288 ≤ k -/ omega
  have n : |(k % s : ℕ) / (k : ℝ)| ≤ 1 / 524288 := (abs_of_nonneg (by positivity)).trans_le u
  have T := Real.abs_log_sub_add_sum_range_le (n.trans_lt (by norm_num)) 2
  --> T : |∑ i ∈ range 2, (↑(k % s) / ↑k) ^ (i + 1) / (↑i + 1) + Real.log (1 - ↑(k % s) / ↑k)| ≤ |↑(k % s) / ↑k| ^ (2 + 1) / (1 - |↑(k % s) / ↑k|)
  have := n.trans (c := 1) (by norm_num)
  --> this : |↑(k % s) / ↑k| ≤ 1
  grw [n, n, show 1 - (k % s : ℕ) / (k : ℝ) = s * (k / s : ℕ) / k by field_simp; exact sub_eq_of_eq_add (mod_cast (k.div_add_mod s).symm)] at T
  --> T : |… + Real.log (↑s * ↑(k / s) / ↑k)| ≤ (1 / 524288) ^ (2 + 1) / (1 - 1 / 524288)
  generalize k / s = m, k % s = r at *
  --> m r : ℕ;  m0 : 0 < m;  B : |↑(tr_ln m) - 576460752303423488 * Real.log ↑m| ≤ 128
  --> u : ↑r / ↑k ≤ 1 / 524288;  n : |↑r / ↑k| ≤ 1 / 524288
  --> T : |∑ i ∈ range 2, (↑r / ↑k) ^ (i + 1) / (↑i + 1) + Real.log (↑s * ↑m / ↑k)| ≤ …
  --> this : |↑r / ↑k| ≤ 1
  --> ⊢ |↑(k * ((tr_ln m + tr_ln s) / 4096) / 1048576 + 134217728 * r + 67108864 * r * r / k) + 2 ^ 27 * (↑k).negMulLog| ≤ 3 + ↑k / 2 ^ 19
  simp (disch := positivity) only [Real.log_div, Real.log_mul, sum_range_succ, sum_range_zero] at T
  --> T : |0 + (↑r / ↑k) ^ (0 + 1) / (↑0 + 1) + (↑r / ↑k) ^ (1 + 1) / (↑1 + 1) + (Real.log ↑s + Real.log ↑m - Real.log ↑k)| ≤ …
  have F (a b : ℕ) := And.intro (@Nat.cast_div_le ℝ _ _ _ a b) (div_le_succ a b)
  --> F : ∀ (a b : ℕ), ↑(a / b) ≤ ↑a / ↑b ∧ ↑a / ↑b ≤ ↑(a / b + 1)
  have a := F (tr_ln m + tr_ln s) 4096; generalize (_ + _ : ℕ) / 4096 = w at a ⊢
  --> w : ℕ;  a : ↑w ≤ ↑(tr_ln m + tr_ln s) / ↑4096 ∧ ↑(tr_ln m + tr_ln s) / ↑4096 ≤ ↑(w + 1)
  --> ⊢ |↑(k * w / 1048576 + 134217728 * r + 67108864 * r * r / k) + 2 ^ 27 * (↑k).negMulLog| ≤ 3 + ↑k / 2 ^ 19
  have b := F (k * w) 1048576; have c := F (67108864 * r * r) k
  --> b : ↑(k * w / 1048576) ≤ ↑(k * w) / ↑1048576 ∧ ↑(k * w) / ↑1048576 ≤ ↑(k * w / 1048576 + 1)
  --> c : ↑(67108864 * r * r / k) ≤ ↑(67108864 * r * r) / ↑k ∧ ↑(67108864 * r * r) / ↑k ≤ ↑(67108864 * r * r / k + 1)
  obtain ⟨x, e⟩ : ∃ x : ℝ, r = x * k := ⟨r / k, by field⟩
  rw [abs_le] at A B T ⊢; push_cast [Real.negMulLog, e, mul_div_assoc, div_self (by positivity : (k : ℝ) ≠ 0)] at a b c T ⊢
  --> A : -128 ≤ ↑(tr_ln s) - 576460752303423488 * Real.log ↑s ∧ ↑(tr_ln s) - 576460752303423488 * Real.log ↑s ≤ 128
  --> B : -128 ≤ ↑(tr_ln m) - 576460752303423488 * Real.log ↑m ∧ ↑(tr_ln m) - 576460752303423488 * Real.log ↑m ≤ 128
  --> a : ↑w ≤ (↑(tr_ln m) + ↑(tr_ln s)) / 4096 ∧ (↑(tr_ln m) + ↑(tr_ln s)) / 4096 ≤ ↑w + 1
  --> b : ↑(k * w / 1048576) ≤ ↑k * (↑w / 1048576) ∧ ↑k * (↑w / 1048576) ≤ ↑(k * w / 1048576) + 1
  --> c : ↑(67108864 * r * r / k) ≤ 67108864 * (x * ↑k) * (x * 1) ∧ 67108864 * (x * ↑k) * (x * 1) ≤ ↑(67108864 * r * r / k) + 1
  --> T : -((1 / 524288) ^ 3 / (1 - 1 / 524288)) ≤ 0 + (x * 1) ^ 1 / (0 + 1) + (x * 1) ^ 2 / (1 + 1) + … ∧ 0 + (x * 1) ^ 1 / (0 + 1) + (x * 1) ^ 2 / (1 + 1) + (Real.log ↑s + Real.log ↑m - Real.log ↑k) ≤ (1 / 524288) ^ 3 / (1 - 1 / 524288)
  --> ⊢ -(3 + ↑k / 2 ^ 19) ≤ ↑(k * w / 1048576) + 134217728 * (x * ↑k) + ↑(67108864 * r * r / k) + 2 ^ 27 * (-↑k * Real.log ↑k) ∧ ↑(k * w / 1048576) + 134217728 * (x * ↑k) + ↑(67108864 * r * r / k) + 2 ^ 27 * (-↑k * Real.log ↑k) ≤ 3 + ↑k / 2 ^ 19
  have := k.cast_nonneg (α := ℝ); constructor
  --> this : 0 ≤ ↑k
  --> ⊢ -(3 + ↑k / 2 ^ 19) ≤ ↑(k * w / 1048576) + 134217728 * (x * ↑k) + ↑(67108864 * r * r / k) + 2 ^ 27 * (-↑k * Real.log ↑k)
  · linear_combination b.2 + c.2 + (k : ℝ) * (a.2 / 2 ^ 20 + (A.1 + B.1) / 2 ^ 32 + 2 ^ 27 * T.1) + (1 / 2 ^ 20 - 1 / 2 ^ 24 - 1 / 2048 / 524287) * this
  --> this : 0 ≤ ↑k
  --> ⊢ ↑(k * w / 1048576) + 134217728 * (x * ↑k) + ↑(67108864 * r * r / k) + 2 ^ 27 * (-↑k * Real.log ↑k) ≤ 3 + ↑k / 2 ^ 19
  · linear_combination b.1 + c.1 + (k : ℝ) * (a.1 / 2 ^ 20 + (A.2 + B.2) / 2 ^ 32 + 2 ^ 27 * T.2) + (1 / 2 ^ 19 - 1 / 2 ^ 24 - 1 / 2048 / 524287) * this

theorem info_le [ok : Worth.Ok] (h : b * c ≤ a * d) (l : a + b + (c + d) < 1073741824 * s) : 2 ^ 20 / s * mi a b c d ≤ rn_info s a b c d := by
  have p : 1 ≤ s := by omega
  rw [rn_info]; split_ifs with n <;> grw [← div_le_succ]
  --> n : a + b + (c + d) < 524288  ⊢ (long)
  · have : 0 ≤ mi a b c d := by apply mi_nonneg <;> apply Nat.cast_nonneg
    grw [← le_mi (m := 2 ^ 40) (x := 1) (y := 4096) (fun k _ => ?_) (by grw [n]; norm_num), ← p]; push_cast; /-> ⊢ 2 ^ 20 / 1 * mi ↑a ↑b ↑c ↑d ≤ 2 ^ 40 * mi ↑a ↑b ↑c ↑d / 1048576 -/ linarith
    --> k : ℕ;  x✝ : k ≤ a + b + (c + d)  ⊢ |↑(tr_f k) + 2 ^ 40 * (↑k).negMulLog| ≤ 1 + ↑k / 4096
    rcases k with _ | k; /-> x✝ : 0 ≤ a + b + (c + d)  ⊢ |↑(tr_f 0) + 2 ^ 40 * (↑0).negMulLog| ≤ 1 + ↑0 / 4096 -/ · simp [tr_f]
    --> x✝ : k + 1 ≤ a + b + (c + d)
    --> ⊢ |↑(tr_f (k + 1)) + 2 ^ 40 * (↑(k + 1)).negMulLog| ≤ 1 + ↑(k + 1) / 4096
    refine (Eq.trans_le ?_ (ok.tr_log k (by omega))).trans ?_
    --> ⊢ … = |↑(tr_f (k + 1)) - 1099511627776 * (↑(k + 1) * Real.log ↑(k + 1))|
    · rw [Real.negMulLog]; congr 1; /-> ⊢ ↑(tr_f (k + 1)) + 2 ^ 40 * (-↑(k + 1) * Real.log ↑(k + 1)) = … -/ ring
    --> ⊢ ↑(1 + (k + 1) / 4096) ≤ 1 + ↑(k + 1) / 4096
    · grw [Nat.cast_add, Nat.cast_div_le]; /-> ⊢ ↑1 + ↑(k + 1) / ↑4096 ≤ 1 + ↑(k + 1) / 4096 -/ simp
  --> n : ¬a + b + (c + d) < 524288
  --> ⊢ 2 ^ 20 / ↑s * mi ↑a ↑b ↑c ↑d ≤ ↑(rn_mi (rn_round a s 1) (rn_round b s 0) (rn_round c s 0) (rn_round d s 1)) / ↑128
  have A := round_spec a p; have B := round_spec b p; have C := round_spec c p; have D := round_spec d p
  --> A : s * rn_round a s 0 ≤ a ∧ a ≤ s * rn_round a s 1 ∧ s * rn_round a s 1 ≤ a + s
  --> B : s * rn_round b s 0 ≤ b ∧ b ≤ s * rn_round b s 1 ∧ s * rn_round b s 1 ≤ b + s
  --> C : s * rn_round c s 0 ≤ c ∧ c ≤ s * rn_round c s 1 ∧ s * rn_round c s 1 ≤ c + s
  --> D : s * rn_round d s 0 ≤ d ∧ d ≤ s * rn_round d s 1 ∧ s * rn_round d s 1 ≤ d + s
  grw [mi_mono h A.2.1 B.1 C.1 D.2.1, rn_mi, ← le_mi fun k l => ent_spec (l.trans_lt (Nat.lt_of_mul_lt_mul_left (a := s) (by linarith)))]
  --> ⊢ 2 ^ 20 / ↑s * mi ↑(s * rn_round a s 1) ↑(s * rn_round b s 0) ↑(s * rn_round c s 0) ↑(s * rn_round d s 1) ≤ 2 ^ 27 * mi ↑(rn_round a s 1) ↑(rn_round b s 0) ↑(rn_round c s 0) ↑(rn_round d s 1) / ↑128
  · simp only [mi, Nat.cast_mul, ← mul_add, h2_mul, Nat.cast_ofNat]; /-> ⊢ 2 ^ 20 / ↑s * (↑s * h2 (↑(rn_round a s 1) + ↑(rn_round b s 0)) (↑(rn_round c s 0) + ↑(rn_round d s 1)) - ↑s * h2 ↑(rn_round a s 1) ↑(rn_round c s 0) - ↑s * h2 ↑(rn_round b s 0) ↑(rn_round d s 1)) ≤ 2 ^ 27 * (h2 (↑(rn_round a s 1) + ↑(rn_round b s 0)) (↑(rn_round c s 0) + ↑(rn_round d s 1)) - h2 ↑(rn_round a s 1) ↑(rn_round c s 0) - h2 ↑(rn_round b s 0) ↑(rn_round d s 1)) / 128 -/ exact le_of_eq (by field)
  --> ⊢ 9 * 3 + 4 * ↑(rn_round a s 1 + rn_round b s 0 + (rn_round c s 0 + rn_round d s 1)) / 2 ^ 19 ≤ ↑((rn_round a s 1 + rn_round b s 0 + (rn_round c s 0 + rn_round d s 1)) / 131072 + 30)
  generalize rn_round a s 1 + _ + _ = k; have := div_le_succ k 131072; push_cast at this ⊢; /-> k : ℕ;  this : ↑k / 131072 ≤ ↑(k / 131072) + 1  ⊢ 9 * 3 + 4 * ↑k / 2 ^ 19 ≤ ↑(k / 131072) + 30 -/ linarith

/-- The fraction of its bound `x` that a side keeps, if the information is `m` and the other bound `y`. -/
def share (t : ℕ) (m x y : ℝ) : ℝ := m / max m (if t = 1 then x + y else min (2 * x) (4 * x * y / m))

theorem share_mem (p : 0 < m) : 0 < share t m x y ∧ share t m x y ≤ 1 := ⟨by rw [share]; positivity, div_le_one_of_le₀ (by simp) (by positivity)⟩

theorem Frac.last (h : Frac ρ rho) (p : 0 < m) (_ : 0 < σ) (l : σ * m ≤ c) (ha : a ≤ σ * x) (hb : b ≤ σ * y) : Frac (ρ * share t m x y) (rn_last rho t c a b) := by
  have := nonneg_of_mul_nonneg_right (a.cast_nonneg.trans ha) ‹_›
  --> this : 0 ≤ x
  have := nonneg_of_mul_nonneg_right (b.cast_nonneg.trans hb) ‹_›
  --> this : 0 ≤ y
  have k {D w : ℝ} (h : w / σ ≤ D) : m / max m D * w ≤ c := by grw [← l]; field_simp at h ⊢; grw [← le_max_right]; /-> h : w ≤ σ * D  ⊢ w ≤ σ * D -/ linarith
  refine h.times (share_mem p) (k ?_)
  --> ⊢ ↑(if t = 1 then a + b else if c ≤ 2 * b then 2 * a else a / 512 * (b / (c / 2048 + 1))) / σ ≤ if t = 1 then x + y else min (2 * x) (4 * x * y / m)
  split_ifs with _ q
  --> _ : t = 1  ⊢ ↑(a + b) / σ ≤ x + y
  · push_cast; field_simp; /-> ⊢ ↑a + ↑b ≤ σ * (x + y) -/ linarith
  --> _ : ¬t = 1;  q : c ≤ 2 * b  ⊢ ↑(2 * a) / σ ≤ min (2 * x) (4 * x * y / m)
  all_goals rify at q
  --> q : ↑c ≤ 2 * ↑b
  · grw [Nat.cast_mul, ha, le_min_iff, le_div_iff₀ p]; push_cast; grw [show m ≤ 2 * y from le_of_mul_le_mul_left (by linarith) ‹0 < σ›]; field_simp; /-> ⊢ x ≤ x ∧ 2 ^ 2 * x * y ≤ x * y * 4 -/ constructor <;> linarith
  --> q : ¬↑c ≤ 2 * ↑b  ⊢ ↑(a / 512 * (b / (c / 2048 + 1))) / σ ≤ min (2 * x) (4 * x * y / m)
  have : (0 : ℝ) < c := l.trans_lt' (by positivity)
  grw [Nat.cast_mul, Nat.cast_div_le, Nat.cast_div_le, ← div_le_succ, ha]; push_cast
  --> ⊢ σ * x / 512 * (↑b / (↑c / 2048)) / σ ≤ min (2 * x) (4 * x * y / m)
  apply le_min <;> [grw [show (b : ℝ) ≤ c / 2 by linarith]; grw [hb, ← l]] <;> exact le_of_eq (by field)

def sel (n : ℕ) (R : ℕ → ℕ) (z k : ℕ) : ℕ := (List.range n).foldr (fun i z => if k = i then R i else z) z

theorem sel_eq {z} : sel n R z k = if k < n then R k else z := by
  simp only [sel, ← List.mem_range]; generalize List.range n = l; induction l <;> simp [*]; /-> tail✝ : List ℕ;  tail_ih✝ : List.foldr (fun i z => if k = i then R i else z) z tail✝ = if k ∈ tail✝ then R k else z  ⊢ (if k = head✝ then R head✝ else if k ∈ tail✝ then R k else z) = if k = head✝ ∨ k ∈ tail✝ then R k else z -/ grind only

def finish (rho g top e t leaf tail : ℕ) (R : ℕ → ℕ) :=
  rn_end rho g top e t leaf tail (R 0) (R 1) (R 2) (R 3) (R 4) (R 5) (R 6) (R 7) (R 8) (R 9) (R 10) (R 11) (R 12) (R 13) (R 14) (R 15)

def half (w k : ℕ) := bif k % 2 == 0 then w / 4294967296 else w % 4294967296

def raw (leaf top k : ℕ) := half (rn_tree (10 * leaf + min (top - k / 2) 9) * ((min (top - k / 2) 9 + 7) / 8 % 2)) k

def side (leaf tail : ℕ) (p : ℕ → ℕ) (D : ℕ → ℕ → ℕ → ℕ) (e g : ℕ) :=
  rn_fix (16 * rn_lam e leaf * rn_lam e tail) (∑ k ∈ range 16, if p k = 0 ∨ k = g then 0 else D e k g)

def last (rho g e t leaf tail s : ℕ) (u v x y : ℕ → ℕ) (D : ℕ → ℕ → ℕ → ℕ) := letI S (f g : ℕ → ℕ) := ∑ k ∈ range 16, f k * g k
  letI m := ∑ k ∈ range 16, 2 ^ k * min 1 (v k * y k); letI side := side leaf tail (fun k => v k * y k) D
  if g ≠ if e = 0 then rn_msb m else rn_lsb m then 0 else rn_both rho e t (rn_info s (S u x) (S u y - S u x) (S v x - S u x) (S v y + S u x - (S u y + S v x)))
    (side 0 (rn_msb m)) (side 1 (rn_lsb m))

theorem bits_spec (b : ℕ → ℕ) (l : k < n) (p : b k ≠ 0) : letI m := ∑ i ∈ range n, 2 ^ i * min 1 (b i)
    m ≠ 0 ∧ ((∀ i < n, b i ≠ 0 → i ≤ k) → rn_msb m = k) ∧ ((∀ i < n, b i ≠ 0 → k ≤ i) → rn_lsb m = k) := by
  induction n generalizing b k with | zero => cases l | succ n ih =>
  --> ih : ∀ {k : ℕ} (b : ℕ → ℕ), k < n → b k ≠ 0 → ∑ i ∈ range n, 2 ^ i * min 1 (b i) ≠ 0 ∧ ((∀ i < n, b i ≠ 0 → i ≤ k) → rn_msb (∑ i ∈ range n, 2 ^ i * min 1 (b i)) = k) ∧ ((∀ i < n, b i ≠ 0 → k ≤ i) → rn_lsb (∑ i ∈ range n, 2 ^ i * min 1 (b i)) = k)
  --> l : k < n + 1
  --> ⊢ ∑ i ∈ range (n + 1), 2 ^ i * min 1 (b i) ≠ 0 ∧ ((∀ i < n + 1, b i ≠ 0 → i ≤ k) → rn_msb (∑ i ∈ range (n + 1), 2 ^ i * min 1 (b i)) = k) ∧ ((∀ i < n + 1, b i ≠ 0 → k ≤ i) → rn_lsb (∑ i ∈ range (n + 1), 2 ^ i * min 1 (b i)) = k)
  simp only [sum_range_succ', pow_succ', mul_assoc, ← mul_sum, Nat.forall_lt_succ_left, pow_zero, one_mul]
  --> ⊢ 2 * ∑ i ∈ range n, 2 ^ i * min 1 (b (i + 1)) + min 1 (b 0) ≠ 0 ∧ (((b 0 ≠ 0 → 0 ≤ k) ∧ ∀ m < n, b (m + 1) ≠ 0 → m + 1 ≤ k) → rn_msb (2 * ∑ i ∈ range n, 2 ^ i * min 1 (b (i + 1)) + min 1 (b 0)) = k) ∧ (((b 0 ≠ 0 → k ≤ 0) ∧ ∀ m < n, b (m + 1) ≠ 0 → k ≤ m + 1) → rn_lsb (2 * ∑ i ∈ range n, 2 ^ i * min 1 (b (i + 1)) + min 1 (b 0)) = k)
  rw [rn_msb, rn_lsb, Nat.mul_add_div two_pos, Nat.div_eq_of_lt (by omega), add_zero]
  --> ⊢ … ∧ (… → (if … + min 1 (b 0) < 2 then 0 else rn_msb (∑ i ∈ range n, 2 ^ i * min 1 (b (i + 1))) + 1) = k) ∧ (… → (if … + min 1 (b 0) < 2 then 0 else (1 - (2 * ∑ i ∈ range n, 2 ^ i * min 1 (b (i + 1)) + min 1 (b 0)) % 2) * (rn_lsb (∑ i ∈ range n, 2 ^ i * min 1 (b (i + 1))) + 1)) = k)
  rcases k with _ | k
  --> l : 0 < n + 1;  p : b 0 ≠ 0
  --> ⊢ … ∧ (((b 0 ≠ 0 → 0 ≤ 0) ∧ ∀ m < n, b (m + 1) ≠ 0 → m + 1 ≤ 0) → … = 0) ∧ (((b 0 ≠ 0 → 0 ≤ 0) ∧ ∀ m < n, b (m + 1) ≠ 0 → 0 ≤ m + 1) → … = 0)
  · rw [min_eq_left p.bot_lt]; /-> ⊢ … + 1 ≠ 0 ∧ (… → (if … + 1 < 2 then 0 else …) = 0) ∧ (… → (if … + 1 < 2 then 0 else (1 - (… + 1) % 2) * …) = 0) -/ exact ⟨by simp, fun h => if_pos (by rw [sum_eq_zero (by simpa using h.2)]; simp), by simp⟩
  --> l : k + 1 < n + 1;  p : b (k + 1) ≠ 0
  --> ⊢ … ∧ (((b 0 ≠ 0 → 0 ≤ k + 1) ∧ ∀ m < n, b (m + 1) ≠ 0 → m + 1 ≤ k + 1) → … = k + 1) ∧ (((b 0 ≠ 0 → k + 1 ≤ 0) ∧ ∀ m < n, b (m + 1) ≠ 0 → k + 1 ≤ m + 1) → … = k + 1)
  obtain ⟨x, y, z⟩ := ih (k := k) (b <| · + 1) (by omega) p
  --> x : ∑ i ∈ range n, 2 ^ i * min 1 (b (i + 1)) ≠ 0
  --> y : (∀ i < n, b (i + 1) ≠ 0 → i ≤ k) → rn_msb (∑ i ∈ range n, 2 ^ i * min 1 (b (i + 1))) = k
  --> z : (∀ i < n, b (i + 1) ≠ 0 → k ≤ i) → rn_lsb (∑ i ∈ range n, 2 ^ i * min 1 (b (i + 1))) = k
  rw [if_neg (by omega), if_neg (by omega)]
  --> ⊢ … ∧ (… → … = k + 1) ∧ (… → … = k + 1)
  exact ⟨by omega, fun h => by rw [y (by simpa using h.2)], fun h => by simp [z (by simpa using h.2), show b 0 = 0 by omega]⟩

theorem unroll (f : ℕ → ℕ) : ∑ k ∈ range 16, f k = (List.range 16).foldr (f · + ·) 0 := rfl

theorem finish_eq : finish rho g top e t leaf tail R = if 1073741824 ≤ ∑ k ∈ range 16, raw leaf top k / 65536 * (R k / 4294967296) then 33554432 else
    last rho g e t leaf tail 1 (raw leaf top · % 65536) (raw leaf top · / 65536) (R · % 4294967296) (R · / 4294967296)
      fun a k j => rn_term a (raw leaf top k) (rn_at leaf (2 * top - 1 - j)) (R k) (sel 16 R 0 j) := by
  rw [finish, rn_end]
  simp only [last, unroll, sel, side, raw, half, List.range, List.range.loop, List.foldr, Nat.reduceSub, Nat.reduceDiv, Nat.reduceMod, Nat.reduceBEq, Nat.reducePow, cond]

def tilted (leaf tail : ℕ) (K : ℕ → ℝ) (e : ℕ) : ℝ := rn_lam e leaf * rn_lam e tail / 2 ^ 16 * K e

/-- The cut keeps the fraction `σ` of a way that ends at site `g` of the leaf, where the counts are `C`. -/
def Ends (e t leaf tail g : ℕ) (C : ℕ → Cnt) (σ : ℝ) : Prop := ∃ F, Node leaf F ∧ F 0 = 0 ∧ (0 < σ ∧ σ ≤ 1) ∧ ∀ ⦃ρ rho k T s⦄ ⦃x y : ℕ → ℕ⦄ ⦃D : ℕ → ℕ → ℕ → ℕ⦄,
  letI v (F : ℕ → Cnt) (k) := F (T - k) false + F (T - k) true
  Frac ρ rho → k = T - g → (∀ r, F r ≠ 0 → C r ≠ 0 → r ≤ T ∧ T < r + 16) → ∑ k ∈ range 16, v F k * y k < 1073741824 * s →
  (∀ k < 16, F (T - k) ≠ 0 → x k = C (T - k) false ∧ y k = v C k) →
  (∀ a < 2, ∀ k < 16, ∀ j < 16, F (T - k) ≠ 0 → F (T - j) ≠ 0 → Le a (C (T - j)) (C (T - k)) →
    ∃ c : ℕ, c ≤ 2 ^ 20 / s * cf 1 a (C (T - k)) (C (T - j)) ∧ D a k j ≤ rn_fix (rn_dev 0 a (rn_at leaf (T - k)) (rn_at leaf (T - j)) 0) c) →
  Frac (ρ * σ) (last rho k e t leaf tail s (fun k => F (T - k) false) (v F) x y D)

theorem Cut.ends [Worth.Ok] (h : Cut F C lo hi) (N : Node leaf F) (z : F 0 = 0) (pos : 0 < Mi F C) (he : e < 2) :
    Ends e t leaf tail (if e = 0 then lo else hi) C (share t (Mi F C) (tilted leaf tail (K F C lo hi) e) (tilted leaf tail (K F C lo hi) (1 - e))) := by
  refine ⟨F, N, z, share_mem pos, ?_⟩; rintro ρ rho _ T s x y X fr rfl w L I H
  --> ρ : ℝ;  rho T s : ℕ;  x y : ℕ → ℕ;  X : ℕ → ℕ → ℕ → ℕ;  fr : Frac ρ rho
  --> w : ∀ (r : ℕ), F r ≠ 0 → C r ≠ 0 → r ≤ T ∧ T < r + 16
  --> L : ∑ k ∈ Finset.range 16, (fun F k => F (T - k) false + F (T - k) true) F k * y k < 1073741824 * s
  --> I : ∀ k < 16, F (T - k) ≠ 0 → x k = C (T - k) false ∧ y k = (fun F k => F (T - k) false + F (T - k) true) C k
  --> H : ∀ a < 2, ∀ k < 16, ∀ j < 16, F (T - k) ≠ 0 → F (T - j) ≠ 0 → Le a (C (T - j)) (C (T - k)) → ∃ c, ↑c ≤ 2 ^ 20 / ↑s * cf 1 a (C (T - k)) (C (T - j)) ∧ X a k j ≤ rn_fix (rn_dev 0 a (rn_at leaf (T - k)) (rn_at leaf (T - j)) 0) c
  --> ⊢ Frac (ρ * share t (Mi F C) (tilted leaf tail (K F C lo hi) e) …) (last rho (T - if e = 0 then lo else hi) e t leaf tail s (fun k => F (T - k) false) ((fun F k => F (T - k) false + F (T - k) true) F) x y X)
  have P {r} (n : F r ≠ 0) : 0 < r := Nat.pos_of_ne_zero fun e => n (e ▸ z)
  replace w {r} (n : F r ≠ 0 ∧ C r ≠ 0) : r ≤ T ∧ T - r < 16 ∧ T - (T - r) = r := by have := w r n.1 n.2; /-> this : r ≤ T ∧ T < r + 16 -/ omega
  have Z (u : Cnt) : u false + u true = 0 ↔ u = 0 := by simp [cnt_eq]
  have s0 := Nat.pos_of_lt_mul_left L
  --> s0 : 0 < s
  simp only [last] at L ⊢
  --> L : ∑ x ∈ Finset.range 16, (F (T - x) false + F (T - x) true) * y x < 1073741824 * s  ⊢ (long)
  have q {k} (l : k < 16) : (F (T - k) false + F (T - k) true) * y k ≠ 0 ↔ F (T - k) ≠ 0 ∧ C (T - k) ≠ 0 := by
    by_cases n : F (T - k) = 0; /-> n : F (T - k) = 0 -/ exacts [by simp [n], by simp only [I k l n, Ne, ← Z, not_or, Nat.mul_eq_zero]]
  have S {r} (a : F r ≠ 0 ∧ C r ≠ 0) := (bits_spec (fun k => (F (T - k) false + F (T - k) true) * y k) (w a).2.1 ((q (w a).2.1).2 (by rwa [(w a).2.2]))).2
  --> S : ∀ {r : ℕ}, F r ≠ 0 ∧ C r ≠ 0 → ((∀ i < 16, (F (T - i) false + F (T - i) true) * y i ≠ 0 → i ≤ T - r) → rn_msb (∑ i ∈ Finset.range 16, 2 ^ i * min 1 ((F (T - i) false + F (T - i) true) * y i)) = T - r) ∧ ((∀ i < 16, (F (T - i) false + F (T - i) true) * y i ≠ 0 → T - r ≤ i) → rn_lsb (∑ i ∈ Finset.range 16, 2 ^ i * min 1 ((F (T - i) false + F (T - i) true) * y i)) = T - r)
  --> ⊢ (long)
  have l := w h.low; have u := w h.high; have o := h.range
  --> l : lo ≤ T ∧ T - lo < 16 ∧ T - (T - lo) = lo;  u : hi ≤ T ∧ T - hi < 16 ∧ T - (T - hi) = hi
  --> o : 0 < lo ∧ lo ≤ hi ∧ hi < 16  ⊢ (long)
  rw [(S h.low).1, (S h.high).2, if_neg (by simp [apply_ite (T - ·)])]; rotate_left
  --> ⊢ ∀ i < 16, (F (T - i) false + F (T - i) true) * y i ≠ 0 → T - hi ≤ i
  iterate 2 intro i a b; have := h.all _ ((q a).1 b); omega
  have D (a b : Cnt → ℕ) (c : ℕ → ℕ) (e : ∀ k < 16, F (T - k) ≠ 0 → c k = b (C (T - k))) (z : a 0 = 0 ∧ b 0 = 0) :
      ∑ k ∈ .range 16, a (F (T - k)) * c k = ∑ r ∈ .range 16, a (F r) * b (C r) := by
    trans ∑ k ∈ .range 16, a (F (T - k)) * b (C (T - k))
    --> ⊢ ∑ k ∈ Finset.range 16, a (F (T - k)) * c k = ∑ k ∈ Finset.range 16, a (F (T - k)) * b (C (T - k))
    · exact sum_congr rfl fun k l => if n : F (T - k) = 0 then by simp [n, z] else by simp [e k (mem_range.1 l) n]
    --> ⊢ ∑ k ∈ Finset.range 16, a (F (T - k)) * b (C (T - k)) = ∑ r ∈ Finset.range 16, a (F r) * b (C r)
    replace z {r} (h : a (F r) * b (C r) ≠ 0) : F r ≠ 0 ∧ C r ≠ 0 := by constructor <;> intro e <;> simp [e, z] at h
    refine sum_bij_ne_zero (fun k _ _ => T - k) (fun k _ n => mem_range.2 (N.lt (z n).1)) (fun _ _ a _ _ _ => ?_) (fun r _ n => ⟨T - r, ?_⟩) (by simp)
    --> z : ∀ {r : ℕ}, a✝ (F r) * b (C r) ≠ 0 → F r ≠ 0 ∧ C r ≠ 0;  x✝³ : x✝⁴ ∈ Finset.range 16
    --> a : a✝ (F (T - x✝⁴)) * b (C (T - x✝⁴)) ≠ 0;  x✝¹ : x✝² ∈ Finset.range 16
    --> x✝ : a✝ (F (T - x✝²)) * b (C (T - x✝²)) ≠ 0  ⊢ T - x✝⁴ = T - x✝² → x✝⁴ = x✝²
    exacts [by have := P (z a).1; omega, by simpa [w (z n)] using n]
  have A (a) := D a (· false) x fun k l n => (I k l n).1
  --> A : ∀ (a : Cnt → ℕ), a 0 = 0 ∧ 0 false = 0 → ∑ k ∈ Finset.range 16, a (F (T - k)) * x k = ∑ r ∈ Finset.range 16, a (F r) * C r false
  --> ⊢ (long)
  have B (a) := D a (fun u => u false + u true) y fun k l n => (I k l n).2
  --> B : ∀ (a : Cnt → ℕ), a 0 = 0 ∧ 0 false + 0 true = 0 → ∑ k ∈ Finset.range 16, a (F (T - k)) * y k = ∑ r ∈ Finset.range 16, a (F r) * (C r false + C r true)
  --> ⊢ (long)
  revert L; rw [A (· false), B (· false), A fun u => u false + u true, B fun u => u false + u true] <;> try exact ⟨rfl, rfl⟩
  clear A B D S; intro L
  --> L : ∑ r ∈ Finset.range 16, (F r false + F r true) * (C r false + C r true) < 1073741824 * s  ⊢ (long)
  suffices ∀ e < 2, (side leaf tail (fun k => (F (T - k) false + F (T - k) true) * y k) X e (T - if e = 0 then lo else hi) : ℝ) ≤ 2 ^ 20 / s * tilted leaf tail (K F C lo hi) e by
    --> this : ∀ e < 2, ↑(side leaf tail (fun k => (F (T - k) false + F (T - k) true) * y k) X e (T - if e = 0 then lo else hi)) ≤ 2 ^ 20 / ↑s * tilted leaf tail (K F C lo hi) e
    --> ⊢ (long)
    simp only [mul_add, add_mul, sum_add_distrib, ← dot.eq_1] at L this ⊢
    --> L : dot F C false false + dot F C true false + (dot F C false true + dot F C true true) < 1073741824 * s
    --> this : ∀ e < 2, ↑(side leaf tail (fun k => F (T - k) false * y k + F (T - k) true * y k) X e (T - if e = 0 then lo else hi)) ≤ …
    --> ⊢ (long)
    have a := this 0 two_pos; have b := this 1 one_lt_two
    --> a : ↑(side leaf tail (fun k => F (T - k) false * y k + F (T - k) true * y k) X 0 (T - if 0 = 0 then lo else hi)) ≤ 2 ^ 20 / ↑s * tilted leaf tail (K F C lo hi) 0
    --> b : ↑(side leaf tail (fun k => F (T - k) false * y k + F (T - k) true * y k) X 1 (T - if 1 = 0 then lo else hi)) ≤ 2 ^ 20 / ↑s * tilted leaf tail (K F C lo hi) 1
    --> ⊢ (long)
    refine fr.last (σ := 2 ^ 20 / s) pos (by positivity) ((info_le (h.left.det h.right) (by omega)).trans_eq ?_) ?_ ?_; rotate_left
    --> ⊢ ↑(if e = 0 then side leaf tail (fun x => F (T - x) false * y x + F (T - x) true * y x) X 0 (T - lo) else side leaf tail (fun x => F (T - x) false * y x + F (T - x) true * y x) X 1 (T - hi)) ≤ 2 ^ 20 / ↑s * tilted leaf tail (K F C lo hi) e
    iterate 2 clear * - a b he; interval_cases e <;> with_reducible simp only [ite_true, one_ne_zero, ite_false, Nat.reduceSub] at a b ⊢; assumption
    clear * -; generalize dot F C = D, rn_info = f; /-> D : Bool → Bool → ℕ;  f : ℕ → ℕ → ℕ → ℕ → ℕ → ℕ  ⊢ ↑(f s (D false false) (D false true) (D true false) (D true true)) = ↑(f s (D false false) (D false false + D false true - D false false) (D false false + D true false - D false false) (D false false + D true false + (D false true + D true true) + D false false - (D false false + D false true + (D false false + D true false)))) -/ congr 2 <;> omega
  intro e he
  --> he✝ : e✝ < 2
  grw [side, fix_eq, Nat.cast_div_le, sum_le_sum_of_ne_zero (t := (Ico (lo + 1 - e) (hi + 1 - e)).image (T - ·)) fun k m n => ?_,
    sum_image_le_of_nonneg (by simp), Nat.cast_mul, Nat.cast_sum, sum_le_sum (g := fun f => 2 ^ 20 / s * term F C e f (if e = 0 then lo else hi)) fun f m => ?_]
  --> ⊢ (↑(16 * rn_lam e leaf * rn_lam e tail) * ∑ i ∈ Ico (lo + 1 - e) (hi + 1 - e), 2 ^ 20 / ↑s * term F C e i (if e = 0 then lo else hi)) / ↑1048576 ≤ …
  · rw [tilted, K, ← mul_sum]; push_cast; /-> ⊢ 16 * ↑(rn_lam e leaf) * ↑(rn_lam e tail) * (2 ^ 20 / ↑s * ∑ i ∈ Ico (lo + 1 - e) (hi + 1 - e), …) / 1048576 ≤ 2 ^ 20 / ↑s * (↑(rn_lam e leaf) * ↑(rn_lam e tail) / 2 ^ 16 * ∑ i ∈ Ico (lo + 1 - e) (hi + 1 - e), term F C e i (if e = 0 then lo else hi)) -/ exact le_of_eq (by ring)
  swap
  --> k : ℕ;  m : k ∈ Finset.range 16
  --> n : (if (F (T - k) false + F (T - k) true) * y k = 0 ∨ k = T - if e = 0 then lo else hi then 0 else X e k (T - if e = 0 then lo else hi)) ≠ 0
  --> ⊢ k ∈ image (fun x => T - x) (Ico (lo + 1 - e) (hi + 1 - e))
  · obtain ⟨a, b⟩ := not_or.1 (ite_ne_left_iff.1 n).1
    --> a : ¬(F (T - k) false + F (T - k) true) * y k = 0;  b : ¬k = T - if e = 0 then lo else hi
    have := h.all _ ((q (mem_range.1 m)).1 a); clear * - this b o he
    --> this : lo ≤ T - k ∧ T - k ≤ hi
    exact mem_image.2 ⟨T - k, by rw [mem_Ico]; /-> ⊢ (lo + 1 - e ≤ T - k ∧ T - k < hi + 1 - e) ∧ T - (T - k) = k -/ split at b <;> omega⟩
  --> f : ℕ;  m : f ∈ Ico (lo + 1 - e) (hi + 1 - e)
  --> ⊢ ↑(if (F (T - (T - f)) false + F (T - (T - f)) true) * y (T - f) = 0 ∨ T - f = T - if e = 0 then lo else hi then 0 else X e (T - f) (T - if e = 0 then lo else hi)) ≤ 2 ^ 20 / ↑s * term F C e f (if e = 0 then lo else hi)
  rw [mem_Ico] at m; clear q
  --> m : lo + 1 - e ≤ f ∧ f < hi + 1 - e
  have ng : F (if e = 0 then lo else hi) ≠ 0 := by split; /-> h✝ : e = 0  ⊢ F lo ≠ 0 -/ exacts [h.low.1, h.high.1]
  generalize eg : ite (e = 0) lo hi = g at ng ⊢
  --> g : ℕ;  eg : (if e = 0 then lo else hi) = g;  ng : F g ≠ 0
  --> ⊢ ↑(if … ∨ T - f = T - g then 0 else X e (T - f) (T - g)) ≤ 2 ^ 20 / ↑s * term F C e f g
  obtain ⟨p, q, a, b⟩ : ¬Past e g f ∧ (T - (T - f) = f ∧ T - (T - g) = g) ∧ T - f < 16 ∧ T - g < 16 := by rw [Past]; /-> ⊢ (¬if e = 0 then f < g else g < f) ∧ (T - (T - f) = f ∧ T - (T - g) = g) ∧ T - f < 16 ∧ T - g < 16 -/ split_ifs at eg ⊢ <;> omega
  split_ifs with n; /-> n : (F (T - (T - f)) false + F (T - (T - f)) true) * y (T - f) = 0 ∨ T - f = T - g  ⊢ ↑0 ≤ 2 ^ 20 / ↑s * term F C e f g -/ · exact Nat.cast_zero.trans_le (mul_nonneg (by positivity) term_nonneg)
  --> n : ¬((F (T - (T - f)) false + F (T - (T - f)) true) * y (T - f) = 0 ∨ T - f = T - g)
  --> ⊢ ↑(X e (T - f) (T - g)) ≤ 2 ^ 20 / ↑s * term F C e f g
  specialize H e he _ a _ b; simp only [q, N _] at H n
  --> H : F f ≠ 0 → F g ≠ 0 → Le e (C g) (C f) → ∃ c, ↑c ≤ 2 ^ 20 / ↑s * cf 1 e (C f) (C g) ∧ X e (T - f) (T - g) ≤ rn_fix (rn_dev 0 e (pk (F f)) (pk (F g)) 0) c
  --> n : ¬((F f false + F f true) * y (T - f) = 0 ∨ T - f = T - g)
  obtain ⟨c, H, l⟩ := H (fun e => by simp [e] at n) ng (h.right.le p)
  --> c : ℕ;  H : ↑c ≤ 2 ^ 20 / ↑s * cf 1 e (C f) (C g)
  --> l : X e (T - f) (T - g) ≤ rn_fix (rn_dev 0 e (pk (F f)) (pk (F g)) 0) c
  have := @cf_nonneg e 0 (F f) (F g)
  --> this : 0 ≤ cf 0 e (F f) (F g)
  grw [l, fix_eq, Nat.cast_div_le, Nat.cast_mul, (dev_spec 0 (N f).2 (N g).2 (h.left.le p)).1, H, term]
  --> ⊢ 2 ^ 20 * cf 0 e (F f) (F g) * (2 ^ 20 / ↑s * cf 1 e (C f) (C g)) / ↑1048576 ≤ 2 ^ 20 / ↑s * (cf 0 e (F f) (F g) * cf 1 e (C f) (C g))
  push_cast; /-> ⊢ … / 1048576 ≤ … -/ exact le_of_eq (by ring)

theorem le_paths (y : ℕ → ℕ) (l : k < 16) (n : F (top - k) ≠ 0) : y k ≤ ∑ k ∈ range 16, (F (top - k) false + F (top - k) true) * y k :=
  (single_le_sum (by simp) (mem_range.2 l)).trans' (Nat.le_mul_of_pos_left _ (by simp [cnt_eq] at n; /-> n : F (top - k) false = 0 → ¬F (top - k) true = 0  ⊢ 0 < F (top - k) false + F (top - k) true -/ omega))

theorem Ends.finish (E : Ends e t leaf tail g C σ) (fr : Frac ρ rho) (hk : k = 2 * top - 1 - g)
    (I : ∀ r, 0 < r → rn_at leaf r ≠ 0 → if r < 2 * top ∧ 2 * top ≤ r + 16 then Is (R (2 * top - 1 - r)) (C r) else C r = 0) :
    Frac (ρ * σ) (finish rho k top e t leaf tail R) := by
  obtain ⟨F, N, z, p, E⟩ := E
  --> F : ℕ → Cnt;  N : Node leaf F;  z : F 0 = 0;  p : 0 < σ ∧ σ ≤ 1
  have V (k) : raw leaf top k % 65536 = F (2 * top - 1 - k) false ∧ raw leaf top k / 65536 = F (2 * top - 1 - k) false + F (2 * top - 1 - k) true := by
    suffices rn_at leaf (2 * top - 1 - k) = 4294967296 * (raw leaf top k / 65536) + raw leaf top k % 65536 by
      --> this : rn_at leaf (2 * top - 1 - k) = 4294967296 * (raw leaf top k / 65536) + raw leaf top k % 65536
      have f := fields (N (2 * top - 1 - k)).2; rw [← (N _).1, this] at f; /-> f : (4294967296 * (raw leaf top k / 65536) + raw leaf top k % 65536) % 4294967296 = F (2 * top - 1 - k) false ∧ (4294967296 * (raw leaf top k / 65536) + raw leaf top k % 65536) / 4294967296 = F (2 * top - 1 - k) false + F (2 * top - 1 - k) true -/ omega
    rw [raw, half]; by_cases l : 0 < top - k / 2 ∧ top - k / 2 < 9
    --> l : 0 < top - k / 2 ∧ top - k / 2 < 9  ⊢ (long)
    · simp only [rn_at, add_assoc, show min ((2 * top - 1 - k) / 2) 7 + 1 = min (top - k / 2) 9 ∧ (min (top - k / 2) 9 + 7) / 8 = 1 ∧ 2 * top - 1 - k < 16 ∧
        ((2 * top - 1 - k) % 2 = 0 ↔ ¬k % 2 = 0) by omega, ite_not]; simp [cond_eq_ite]
    --> l : ¬(0 < top - k / 2 ∧ top - k / 2 < 9)  ⊢ (long)
    rw [show (min (top - k / 2) 9 + 7) / 8 % 2 = 0 by omega]
    --> ⊢ rn_at leaf (2 * top - 1 - k) = 4294967296 * ((bif k % 2 == 0 then rn_tree (10 * leaf + min (top - k / 2) 9) * 0 / 4294967296 else rn_tree (10 * leaf + min (top - k / 2) 9) * 0 % 4294967296) / 65536) + (bif k % 2 == 0 then rn_tree (10 * leaf + min (top - k / 2) 9) * 0 / 4294967296 else rn_tree (10 * leaf + min (top - k / 2) 9) * 0 % 4294967296) % 65536
    obtain l | l : 2 * top - 1 - k = 0 ∨ 16 ≤ 2 * top - 1 - k := by omega
    exacts [by simp [l, N 0, z], by simp [at_zero l]]
  simp only [finish_eq, V]; split_ifs with s; /-> s : 1073741824 ≤ ∑ x ∈ range 16, (F (2 * top - 1 - x) false + F (2 * top - 1 - x) true) * (R x / 4294967296)  ⊢ Frac (ρ * σ) 33554432 -/ · exact fr.two.mul p
  --> s : ¬1073741824 ≤ ∑ x ∈ range 16, (F (2 * top - 1 - x) false + F (2 * top - 1 - x) true) * (R x / 4294967296)
  --> ⊢ Frac (ρ * σ) (last rho k e t leaf tail 1 (fun x => F (2 * top - 1 - x) false) (fun x => F (2 * top - 1 - x) false + F (2 * top - 1 - x) true) (fun x => R x % 4294967296) (fun x => R x / 4294967296) fun a k j => rn_term a (raw leaf top k) (rn_at leaf (2 * top - 1 - j)) (R k) (sel 16 R 0 j))
  generalize eT : 2 * top - 1 = T at *
  --> T : ℕ;  eT : 2 * top - 1 = T;  hk : k = T - g
  --> I : ∀ (r : ℕ), 0 < r → rn_at leaf r ≠ 0 → if r < 2 * top ∧ 2 * top ≤ r + 16 then Is (R (T - r)) (C r) else C r = 0
  --> V : ∀ (k : ℕ), raw leaf top k % 65536 = F (T - k) false ∧ raw leaf top k / 65536 = F (T - k) false + F (T - k) true
  --> s : ¬1073741824 ≤ ∑ x ∈ range 16, (F (T - x) false + F (T - x) true) * (R x / 4294967296)
  --> ⊢ Frac (ρ * σ) (last rho k e t leaf tail 1 (fun x => F (T - x) false) (fun x => F (T - x) false + F (T - x) true) (fun x => R x % 4294967296) (fun x => R x / 4294967296) fun a k j => rn_term a (raw leaf top k) (rn_at leaf (T - j)) (R k) (sel 16 R 0 j))
  have P {r} (n : F r ≠ 0) : 0 < r := Nat.pos_of_ne_zero fun e => n (e ▸ z)
  replace I {r} (n : F r ≠ 0) := ite_prop_iff_and.1 (I r (P n) (by simpa [N r]))
  --> I : ∀ {r : ℕ}, F r ≠ 0 → (r < 2 * top ∧ 2 * top ≤ r + 16 → Is (R (T - r)) (C r)) ∧ (¬(r < 2 * top ∧ 2 * top ≤ r + 16) → C r = 0)
  have J {k} (l : k < 16) (n : F (T - k) ≠ 0) : R k = pk (C (T - k)) ∧ pk (C (T - k)) < SAT := by
    have := P n; have := le_paths (R · / 4294967296) l n
    --> this✝ : 0 < T - k
    --> this : R k / 4294967296 ≤ ∑ k ∈ range 16, (F (T - k) false + F (T - k) true) * (R k / 4294967296)
    have i := (I n).1 (by omega); rw [Nat.sub_sub_self (by omega), Is] at i; /-> i : R k < 4611686018427387904 → R k = pk (C (T - k)) -/ omega
  refine E fr hk (fun r a b => by have := mt (I a).2 b; omega) (not_le.1 s) (fun k l n => by simp [J l n, fields]) fun e _ k a _ b c d l => ⟨_, by simpa using (dev_spec 1 (J a c).2 (J b d).2 l).1, ?_⟩
  --> hk : k✝ = T - g;  x✝¹ : e < 2;  a : k < 16;  b : x✝ < 16;  c : F (T - k) ≠ 0;  d : F (T - x✝) ≠ 0
  --> l : Le e (C (T - x✝)) (C (T - k))
  --> ⊢ rn_term e (raw leaf top k) (rn_at leaf (T - x✝)) (R k) (sel 16 R 0 x✝) ≤ rn_fix (rn_dev 0 e (rn_at leaf (T - k)) (rn_at leaf (T - x✝)) 0) (rn_dev 1 e (pk (C (T - k))) (pk (C (T - x✝))) 0)
  have this (f u c v) : rn_term e f u c v = if 4294967296 ≤ f then 0 else rn_fix (rn_dev 0 e (4294967296 * (f / 65536) + f % 65536) u 0) (rn_dev 1 e c v 0) := rfl
  rw [this]; split; /-> h✝ : 4294967296 ≤ raw leaf top k  ⊢ 0 ≤ rn_fix (rn_dev 0 e (rn_at leaf (T - k)) (rn_at leaf (T - x✝)) 0) (rn_dev 1 e (pk (C (T - k))) (pk (C (T - x✝))) 0) -/ exacts [bot_le, by simp [sel_eq, b, J a c, J b d, V, N (T - k), pk]]

end
end Rain.Out
end

section -- Out.Fast
/-! `rn_run` bounds the worth of a route. -/

namespace Rain.Out
open Finset Base Numerics
noncomputable section
set_option maxHeartbeats 200000
variable {X b e t f g f' g' f0 g0 top leaf tail i k m n s res floor : ℕ} {C C0 : ℕ → Cnt} {ρ σ : ℝ} {R q : ℕ → ℕ} {ms : List ℕ}

/-- The moves that are left are the digits of `s`, `q i`, `q (i + 1)`, ... -/
def Reads (q : ℕ → ℕ) (s i : ℕ) (ms : List ℕ) : Prop :=
  ∃ k, ms = (List.range' i k).reverse.flatMap (octal <| q ·) ++ octal s ∧ ∀ j ≥ i, 8 ≤ q j ↔ j < i + k

theorem reads_start {w} (h : Spells q ms) (l : n < 23 → q (n + 1) < 8) (e : ∀ j, w j = if j < n then q (j + 1) else 0) : Reads w (q 0) 0 ms := by
  obtain ⟨k, _, rfl, h⟩ := h
  --> k : ℕ;  left✝ : k ≤ 24;  h : ∀ (i : ℕ), (0 < i → i < k → 8 ≤ q i) ∧ (k ≤ i → q i < 8)
  --> ⊢ Reads w (q 0) 0 (List.flatMap (fun x => octal (q x)) (List.range k).reverse)
  have := h (n + 1)
  --> this : (0 < n + 1 → n + 1 < k → 8 ≤ q (n + 1)) ∧ (k ≤ n + 1 → q (n + 1) < 8)
  refine ⟨k - 1, ?_, fun j _ => by have := h (j + 1); rw [e]; /-> j : ℕ;  x✝ : j ≥ 0;  this : (0 < j + 1 → j + 1 < k → 8 ≤ q (j + 1)) ∧ (k ≤ j + 1 → q (j + 1) < 8)  ⊢ (8 ≤ if j < n then q (j + 1) else 0) ↔ j < 0 + (k - 1) -/ split <;> omega⟩
  --> ⊢ List.flatMap (fun x => octal (q x)) (List.range k).reverse = List.flatMap (fun x => octal (w x)) (List.range' 0 (k - 1)).reverse ++ octal (q 0)
  cases k; /-> left✝ : 0 ≤ 24;  h : ∀ (i : ℕ), (0 < i → i < 0 → 8 ≤ q i) ∧ (0 ≤ i → q i < 8);  this : (0 < n + 1 → n + 1 < 0 → 8 ≤ q (n + 1)) ∧ (0 ≤ n + 1 → q (n + 1) < 8)  ⊢ List.flatMap (fun x => octal (q x)) (List.range 0).reverse = List.flatMap (fun x => octal (w x)) (List.range' 0 (0 - 1)).reverse ++ octal (q 0) -/ · rw [octal]; /-> ⊢ … = … ++ if q 0 < 8 then [] else octal (q 0 / 8) ++ [q 0 % 8] -/ simp [h]
  --> left✝ : n✝ + 1 ≤ 24;  h : ∀ (i : ℕ), (0 < i → i < n✝ + 1 → 8 ≤ q i) ∧ (n✝ + 1 ≤ i → q i < 8)
  --> this : (0 < n + 1 → n + 1 < n✝ + 1 → 8 ≤ q (n + 1)) ∧ (n✝ + 1 ≤ n + 1 → q (n + 1) < 8)
  --> ⊢ List.flatMap (fun x => octal (q x)) (List.range (n✝ + 1)).reverse = List.flatMap (fun x => octal (w x)) (List.range' 0 (n✝ + 1 - 1)).reverse ++ octal (q 0)
  simp [List.range_succ_eq_map, ← List.range_eq_range', ← List.map_reverse, List.flatMap_map]
  --> ⊢ List.flatMap (fun a => octal (q (a + 1))) (List.range n✝).reverse = List.flatMap (fun x => octal (w x)) (List.range n✝).reverse
  exact List.flatMap_congr fun j l => by rw [e, if_pos (by simp at l; /-> j : ℕ;  l : j < n✝  ⊢ j < n -/ omega)]

theorem Reads.pop (h : Reads q s i ms) (e : (if 8 ≤ s then s else q i) = m) :
    if m < 8 then ms = [] else ∃ l, ms = l ++ [m % 8] ∧ Reads q (m / 8) (i + (1 - s / 8)) l := by
  obtain ⟨k, rfl, h⟩ := h
  --> k : ℕ;  h : ∀ j ≥ i, 8 ≤ q j ↔ j < i + k
  --> ⊢ if m < 8 then List.flatMap (fun x => octal (q x)) (List.range' i k).reverse ++ octal s = [] else ∃ l, List.flatMap (fun x => octal (q x)) (List.range' i k).reverse ++ octal s = l ++ [m % 8] ∧ Reads q (m / 8) (i + (1 - s / 8)) l
  rw [octal]; split at e <;> subst e <;> rename_i l
  --> l : 8 ≤ s
  --> ⊢ if s < 8 then (… ++ if s < 8 then [] else octal (s / 8) ++ [s % 8]) = [] else ∃ l, (… ++ if s < 8 then [] else octal (s / 8) ++ [s % 8]) = l ++ [s % 8] ∧ Reads q (s / 8) (i + (1 - s / 8)) l
  · simpa [l.not_gt, show 1 - s / 8 = 0 by omega, ← List.append_assoc] using ⟨k, rfl, h⟩
  --> l : ¬8 ≤ s
  --> ⊢ if q i < 8 then (… ++ if s < 8 then [] else octal (s / 8) ++ [s % 8]) = [] else ∃ l, (… ++ if s < 8 then [] else octal (s / 8) ++ [s % 8]) = l ++ [q i % 8] ∧ Reads q (q i / 8) (i + (1 - s / 8)) l
  have := h i le_rfl
  --> this : 8 ≤ q i ↔ i < i + k
  rw [if_pos (not_le.1 l), show 1 - s / 8 = 1 by omega]; rcases k with _ | k; /-> h : ∀ j ≥ i, 8 ≤ q j ↔ j < i + 0;  this : 8 ≤ q i ↔ i < i + 0  ⊢ if q i < 8 then List.flatMap (fun x => octal (q x)) (List.range' i 0).reverse ++ [] = [] else ∃ l, List.flatMap (fun x => octal (q x)) (List.range' i 0).reverse ++ [] = l ++ [q i % 8] ∧ Reads q (q i / 8) (i + 1) l -/ · rw [if_pos (by omega)]; /-> ⊢ List.flatMap (fun x => octal (q x)) (List.range' i 0).reverse ++ [] = [] -/ rfl
  --> h : ∀ j ≥ i, 8 ≤ q j ↔ j < i + (k + 1);  this : 8 ≤ q i ↔ i < i + (k + 1)
  --> ⊢ if q i < 8 then List.flatMap (fun x => octal (q x)) (List.range' i (k + 1)).reverse ++ [] = [] else ∃ l, List.flatMap (fun x => octal (q x)) (List.range' i (k + 1)).reverse ++ [] = l ++ [q i % 8] ∧ Reads q (q i / 8) (i + 1) l
  rw [if_neg (by omega)]; refine ⟨_, ?_, k, rfl, fun j _ => by rw [h] <;> omega⟩
  --> ⊢ … = List.flatMap (fun x => octal (q x)) (List.range' (i + 1) k).reverse ++ octal (q i / 8) ++ [q i % 8]
  simp [List.range'_succ]; /-> ⊢ octal (q i) = octal (q i / 8) ++ [q i % 8] -/ rw [octal, if_neg (by omega)]

def run (t h f g bad f1 g1 rho x0 x1 : ℕ) (R : ℕ → ℕ) (s i : ℕ) (q : ℕ → ℕ) := rn_run t h f g bad f1 g1 rho x0 x1 (R 0) (R 1) (R 2) (R 3) (R 4) (R 5) (R 6) (R 7) (R 8)
  (R 9) (R 10) (R 11) (R 12) (R 13) (R 14) (R 15) (R 16) s i (q 0) (q 1) (q 2) (q 3) (q 4) (q 5) (q 6) (q 7) (q 8) (q 9)

def shift (y : ℕ) (R : ℕ → ℕ) (k : ℕ) : ℕ := letI v := y / 2 ^ (8 - k / 2) % 2 * R (2 * (k / 2))
  bif k = 0 ∨ k % 2 = 1 then v else min SAT (R (k - 1) + v)

def pad (R : ℕ → ℕ) (z k : ℕ) : ℕ := bif k < 16 then R k else z

theorem run_eq {h bad f1 g1 rho x0 x1} : run k h f g bad f1 g1 rho x0 x1 R s i q n floor e t leaf tail =
    letI u := sel 16 R SAT f; letI v := sel 16 R SAT g
    letI new := if SAT ≤ max u v then 33554432 else if u + v = f1 + g1 ∨ g1 = 0 then rho else rn_ratio rho e bad u v f1 g1
    letI p := if 8 ≤ s then s else sel 10 q 0 i
    letI f2 := f + (1 - p / 2 % 2); letI g2 := g + (1 - p / 4 % 2); letI top := h - (13 + (n - 27))
    letI c := (x0 % 32768 * tr_two (max f2 g2 / 2) / 16384 + p + 1) % 2
    letI N := shift ((x0 / 64 % 512 + c) * (510 * c + 1)) R
    letI next (h f g x0 x1 R') := run (k - 1) h f g ((e + p / 4 + 1) % 2) u v new x0 x1 R' (p / 8) (i + (1 - s / 8)) q n floor e t leaf tail
    if new ≤ floor then 0 else if k = 0 ∨ new = 33554432 then 33554432 else
    if p < 8 then if R 16 ≠ 0 ∧ ∑ r ∈ range (2 * top - 16), rn_at leaf r ≠ 0 then 33554432 else finish new g top e t leaf tail R else
    if N 0 = 0 then next h (f2 - 2) (g2 - 2) x0 x1 (pad (N <| · + 2) (R 16)) else
    next (h + 1) f2 g2 (576460752303423488 * (x1 % 2) + x0 / 2) (x1 / 2) (pad N (max (R 16) (SAT * min 1 (R 15)))) := rn_run.eq_def ..

def Supp (top : ℕ) (C : ℕ → Cnt) : Prop := ∀ r, r = 0 ∨ top < r → C r = 0

theorem Supp.stp (h : Supp (2 * k + 1) C) : Supp (2 * (k + 1) + 1) (stp X b C) := fun r _ => by rw [Out.stp, h _ (by omega), h _ (by omega)]; /-> ⊢ ((if r % 2 = 1 then 0 else 0) + if 2 ≤ r ∧ rn_bit X (r / 2 - 1) = b then 0 else 0) = 0 -/ simp

theorem is_shift {y h} (z : Supp (2 * h + 1) C) (I : ∀ k, Is (R k) (C (2 * h + 1 - k))) (l : k < 18 ∨ R (2 * (k / 2)) = 0) (hh : 14 ≤ h)
    (hy : ∀ l < 9, y / 2 ^ (8 - l) % 2 = if rn_bit X (h - l) = b then 1 else 0) : Is (shift y R k) (stp X b C (2 * (h + 1) + 1 - k)) := by
  rw [stp, shift]; generalize e : _ - k = r
  --> r : ℕ;  e : 2 * (h + 1) + 1 - k = r
  --> ⊢ Is (bif decide (k = 0 ∨ k % 2 = 1) then y / 2 ^ (8 - k / 2) % 2 * R (2 * (k / 2)) else min 4611686018427387904 (R (k - 1) + y / 2 ^ (8 - k / 2) % 2 * R (2 * (k / 2)))) ((if r % 2 = 1 then C (r - 1) else 0) + if 2 ≤ r ∧ rn_bit X (r / 2 - 1) = b then C (2 * (r / 2) - 1) else 0)
  have v : Is (y / 2 ^ (8 - k / 2) % 2 * R (2 * (k / 2))) (if 2 ≤ r ∧ rn_bit X (r / 2 - 1) = b then C (2 * (r / 2) - 1) else 0) := by
    have a := I (2 * (k / 2))
    --> a : Is (R (2 * (k / 2))) (C (2 * h + 1 - 2 * (k / 2)))
    rw [show 2 * h + 1 - _ = 2 * (r / 2) - 1 by omega] at a
    --> a : Is (R (2 * (k / 2))) (C (2 * (r / 2) - 1))
    rcases l with l | l
    --> l : k < 18
    · simp only [hy, show k / 2 < 9 ∧ h - k / 2 = r / 2 - 1 ∧ 2 ≤ r by omega, true_and]; split; /-> h✝ : rn_bit X (r / 2 - 1) = b  ⊢ Is (1 * R (2 * (k / 2))) (C (2 * (r / 2) - 1)) -/ exacts [by simpa, by simp [Is]]
    --> l : R (2 * (k / 2)) = 0
    · rw [l] at a; /-> a : Is 0 (C (2 * (r / 2) - 1)) -/ simp [l, pk_eq_zero.1 (a (by simp)).symm, Is]
  simp only [Bool.cond_decide]; split
  --> h✝ : k = 0 ∨ k % 2 = 1  ⊢ Is (y / 2 ^ (8 - k / 2) % 2 * R (2 * (k / 2))) …
  · rwa [ite_eq_right_iff.2 fun _ => z _ (by omega), zero_add]
  --> h✝ : ¬(k = 0 ∨ k % 2 = 1)  ⊢ Is (min 4611686018427387904 …) …
  rw [ite_eq_left_iff.2 fun _ => (z _ (by omega)).symm, show r - 1 = 2 * h + 1 - (k - 1) by omega]
  --> ⊢ Is … (C (2 * h + 1 - (k - 1)) + …)
  exact ((I _).add v).min

/-- With the moves `ms` to go, the result will be `res`. -/
def Running (X : ℕ) (q : ℕ → ℕ) (n floor e t leaf tail res : ℕ) (ms : List ℕ) (C : ℕ → Cnt) (f g : ℕ) (ρ : ℝ) : Prop := Frac ρ res ∨
  ∃ k h a b bad f1 g1 rho x0 x1 R s i, res = run k h a b bad f1 g1 rho x0 x1 R s i q n floor e t leaf tail ∧ (k ≠ 0 → Reads (sel 10 q 0) s i ms) ∧
    (∀ u v, Is u (C f) → Is v (C g) → Frac ρ (if u + v = f1 + g1 ∨ g1 = 0 then rho else rn_ratio rho e bad u v f1 g1)) ∧
    (a + f = 2 * h + 1 ∧ b + g = 2 * h + 1 ∧ 14 ≤ h) ∧ (∀ k ≥ 16, R k = R 16) ∧
    (∃ y, X / 2 ^ (h - 14) = 32768 * (2 ^ k * y) + 1152921504606846976 * x1 + x0) ∧ Supp (2 * h + 1) C ∧ ∀ k, Is (R k) (C (2 * h + 1 - k))

theorem flip_bit {x c} (l : i < 9) (h : b + c = 1) : (x % 512 + c) * (510 * c + 1) / 2 ^ i % 2 = if rn_bit x i = b then 1 else 0 := by
  rw [← bit_eq, ← bit_mod _ l, ← bit_mod x l]
  --> ⊢ rn_bit ((x % 512 + c) * (510 * c + 1) % 2 ^ 9) i = if rn_bit (x % 2 ^ 9) i = b then 1 else 0
  obtain ⟨rfl, rfl⟩ | ⟨rfl, rfl⟩ := Nat.add_eq_one_iff.1 h
  --> h : 0 + 1 = 1
  --> ⊢ rn_bit ((x % 512 + 1) * (510 * 1 + 1) % 2 ^ 9) i = if rn_bit (x % 2 ^ 9) i = 0 then 1 else 0
  · rw [show _ * _ % 2 ^ 9 = 2 ^ 9 - (x % 2 ^ 9 + 1) by omega, bit_test, bit_test, Nat.testBit_two_pow_sub_succ (by omega)]; /-> ⊢ (decide (i < 9) && !(x % 2 ^ 9).testBit i).toNat = if ((x % 2 ^ 9).testBit i).toNat = 0 then 1 else 0 -/ cases Nat.testBit .. <;> simp [l]
  --> h : 1 + 0 = 1
  --> ⊢ rn_bit ((x % 512 + 0) * (510 * 0 + 1) % 2 ^ 9) i = if rn_bit (x % 2 ^ 9) i = 1 then 1 else 0
  · simp [bit_test]; /-> ⊢ ((x % 512).testBit i).toNat = if (x % 512).testBit i = true then 1 else 0 -/ cases Nat.testBit .. <;> rfl

theorem Running.move (I : Running X q n floor e t leaf tail res (ms ++ [m]) C f' g' ρ) (M : Move X e (C · ≠ 0) m b f g f' g')
    (ra : Ratio e ((e + m / 4 + 1) % 2) (stp X b C f) (stp X b C g) (C f') (C g') σ) (fl : floor < 16777216 * ρ) :
    Running X q n floor e t leaf tail res ms (stp X b C) f g (ρ * σ) := by
  obtain I | ⟨k, h, u, v, bad, f1, g1, rho, x0, x1, R, s, i, rfl, Q, r, ⟨hu, hv, hh⟩, R16, ⟨y, Y⟩, Z, I⟩ := I; /-> I : Frac ρ res -/ · exact .inl (I.mul ra.1)
  --> k h u v bad f1 g1 rho x0 x1 : ℕ;  R : ℕ → ℕ;  s i : ℕ;  Q : k ≠ 0 → Reads (sel 10 q 0) s i (ms ++ [m])
  --> r : ∀ (u v : ℕ), Is u (C f') → Is v (C g') → Frac ρ (if u + v = f1 + g1 ∨ g1 = 0 then rho else rn_ratio rho e bad u v f1 g1)
  --> hu : u + f' = 2 * h + 1;  hv : v + g' = 2 * h + 1;  hh : 14 ≤ h;  R16 : ∀ k ≥ 16, R k = R 16;  y : ℕ
  --> Y : X / 2 ^ (h - 14) = 32768 * (2 ^ k * y) + 1152921504606846976 * x1 + x0;  Z : Supp (2 * h + 1) C
  --> I : ∀ (k : ℕ), Is (R k) (C (2 * h + 1 - k))
  --> ⊢ Running X q n floor e t leaf tail (run k h u v bad f1 g1 rho x0 x1 R s i q n floor e t leaf tail) ms (stp X b C) f g (ρ * σ)
  have S {k r} (e : k + r = 2 * h + 1) : Is (sel 16 R SAT k) (C r) := by rw [sel_eq]; split; /-> h✝ : k < 16  ⊢ Is (R k) (C r) -/ exacts [by simpa [← e] using I k, by simp [Is]]
  replace r := r _ _ (S hu) (S hv)
  --> r : Frac ρ (if sel 16 R 4611686018427387904 u + sel 16 R 4611686018427387904 v = f1 + g1 ∨ g1 = 0 then rho else rn_ratio rho e bad (sel 16 R 4611686018427387904 u) (sel 16 R 4611686018427387904 v) f1 g1)
  have up {x} (r : Frac ρ x) : ¬x ≤ floor := not_le.2 (mod_cast fl.trans_le r.1)
  rw [run_eq]; generalize ite (_ = f1 + g1 ∨ g1 = 0) rho _ = new, P : ite (8 ≤ s) s _ = p at r ⊢
  --> new p : ℕ;  P : (if 8 ≤ s then s else sel 10 q 0 i) = p;  r : Frac ρ new  ⊢ (long)
  by_cases sat : SAT ≤ max (sel 16 R SAT u) (sel 16 R SAT v)
  --> sat : 4611686018427387904 ≤ max (sel 16 R 4611686018427387904 u) (sel 16 R 4611686018427387904 v)
  --> ⊢ (long)
  · rw [if_pos sat, if_neg (up r.two), if_pos (.inr rfl)]; /-> ⊢ Running X q n floor e t leaf tail 33554432 ms (stp X b C) f g (ρ * σ) -/ exact .inl (r.two.mul ra.1)
  --> sat : ¬4611686018427387904 ≤ max (sel 16 R 4611686018427387904 u) (sel 16 R 4611686018427387904 v)
  --> ⊢ (long)
  rw [if_neg sat, if_neg (up r)]; by_cases fuel : k = 0 ∨ new = 33554432
  --> fuel : k = 0 ∨ new = 33554432  ⊢ (long)
  · rw [if_pos fuel]; exact .inl (r.two.mul ra.1)
  --> fuel : ¬(k = 0 ∨ new = 33554432)  ⊢ (long)
  replace Q : 8 ≤ p ∧ m = p % 8 ∧ Reads (sel 10 q 0) (p / 8) (i + (1 - s / 8)) ms := by simpa [and_assoc] using (Q (not_or.1 fuel).1).pop P
  obtain ⟨l, rfl, Q⟩ := Q
  --> l : 8 ≤ p;  Q : Reads (sel 10 q 0) (p / 8) (i + (1 - s / 8)) ms
  --> M : Move X e (fun x => C x ≠ 0) (p % 8) b f g f' g'
  --> ra : Ratio e ((e + p % 8 / 4 + 1) % 2) (stp X b C f) (stp X b C g) (C f') (C g') σ  ⊢ (long)
  replace r (u v a b) := r.ratio (f := u) (g := v) ra a b (S hu) (S hv)
  --> r : ∀ (u_1 v_1 : ℕ), Is u_1 (stp X b C f) → Is v_1 (stp X b C g) → ∀ (p_1 : Prop) [inst : Decidable p_1], Frac (ρ * σ) (if p_1 then new else rn_ratio new e ((e + p % 8 / 4 + 1) % 2) u_1 v_1 (sel 16 R 4611686018427387904 u) (sel 16 R 4611686018427387904 v))
  --> ⊢ (long)
  obtain ⟨k, rfl⟩ := Nat.exists_eq_add_one_of_ne_zero (not_or.1 fuel).1
  --> Y : X / 2 ^ (h - 14) = 32768 * (2 ^ (k + 1) * y) + 1152921504606846976 * x1 + x0
  --> fuel : ¬(k + 1 = 0 ∨ new = 33554432)  ⊢ (long)
  rw [if_neg fuel, if_neg l.not_gt, show (e + p / 4 + 1) % 2 = (e + p % 8 / 4 + 1) % 2 by clear * -; omega]
  replace sat : u < 16 ∧ v < 16 := by clear * - sat; simp only [sel_eq] at sat; /-> sat : ¬4611686018427387904 ≤ max (if u < 16 then R u else 4611686018427387904) (if v < 16 then R v else 4611686018427387904) -/ grind
  obtain ⟨-, hf, hg, hb⟩ := M.code
  --> hf : f' + (p % 8 / 2 % 2 + 1) = f;  hg : g' + (p % 8 / 4 + 1) = g
  --> hb : b = (p % 8 + rn_bit X (min f g / 2 - 1)) % 2  ⊢ (long)
  generalize eu : u + _ = a, ev : v + _ = c
  --> a c : ℕ;  eu : u + (1 - p / 2 % 2) = a;  ev : v + (1 - p / 4 % 2) = c  ⊢ (long)
  replace hu : a + f = 2 * (h + 1) + 1 ∧ a < 17 := by clear * - hu eu hf sat; omega
  replace hv : c + g = 2 * (h + 1) + 1 ∧ c < 17 := by clear * - hv ev hg sat; omega
  clear eu ev hf hg sat fuel l P
  have B {j} (l : j < 15) : rn_bit x0 j = rn_bit X (j + (h - 14)) := by
    rw [← bit_div, ← bit_mod x0 l, ← bit_mod (X / _) l, Y]; /-> ⊢ rn_bit (x0 % 2 ^ 15) j = rn_bit ((32768 * (2 ^ (k + 1) * y) + 1152921504606846976 * x1 + x0) % 2 ^ 15) j -/ exact congrArg (rn_bit · j) (by clear * -; /-> ⊢ x0 % 2 ^ 15 = (32768 * (2 ^ (k + 1) * y) + 1152921504606846976 * x1 + x0) % 2 ^ 15 -/ omega)
  generalize ed : (_ + p + 1) % 2 = d
  --> d : ℕ;  ed : (x0 % 32768 * tr_two (max a c / 2) / 16384 + p + 1) % 2 = d  ⊢ (long)
  replace ed : b + d = 1 := by
    have := @B (14 - max a c / 2) (by omega)
    --> this : rn_bit x0 (14 - max a c / 2) = rn_bit X (14 - max a c / 2 + (h - 14))
    rw [show _ + (h - 14) = min f g / 2 - 1 by omega, ← bit_mod x0 (a := 15) (by omega), bit_eq, ← Nat.mul_div_mul_right _ _ (max a c / 2).two_pow_pos, ← pow_add, Nat.sub_add_cancel (by omega)] at this
    --> this : x0 % 2 ^ 15 * 2 ^ (max a c / 2) / 2 ^ 14 % 2 = rn_bit X (min f g / 2 - 1)
    rw [← ed, hb, ← this, tr_two]; clear * -; simp only [Nat.reducePow]; /-> ⊢ (p % 8 + x0 % 32768 * 2 ^ (max a c / 2) / 16384 % 2) % 2 + (x0 % 32768 * 2 ^ (max a c / 2) / 16384 + p + 1) % 2 = 1 -/ omega
  have J (k l) := is_shift (X := X) (b := b) (k := k) Z I l hh fun l _ => by rw [flip_bit (x := x0 / 2 ^ 6) _ ed, bit_div x0 6, B, show _ + (h - 14) = h - l by omega] <;> omega
  --> J : ∀ (k : ℕ), k < 18 ∨ R (2 * (k / 2)) = 0 → Is (shift ((x0 / 2 ^ 6 % 512 + d) * (510 * d + 1)) R k) (stp X b C (2 * (h + 1) + 1 - k))
  --> ⊢ (long)
  clear ed hb B; generalize _ * (510 * d + 1) = w at J ⊢
  --> w : ℕ
  --> J : ∀ (k : ℕ), k < 18 ∨ R (2 * (k / 2)) = 0 → Is (shift w R k) (stp X b C (2 * (h + 1) + 1 - k))
  --> ⊢ (long)
  replace I := I (2 * h + 1); rw [R16 _ (by omega), Z _ (by simp), Is, pk_zero] at I
  --> I : R 16 < 4611686018427387904 → R 16 = 0  ⊢ (long)
  split_ifs with z
  --> z : shift w R 0 = 0
  --> ⊢ Running X q n floor e t leaf tail ((fun h f g x0 x1 R' => run (k + 1 - 1) h f g ((e + p % 8 / 4 + 1) % 2) (sel 16 R 4611686018427387904 u) (sel 16 R 4611686018427387904 v) new x0 x1 R' (p / 8) (i + (1 - s / 8)) q n floor e t leaf tail) h (a - 2) (c - 2) x0 x1 (pad (fun x => shift w R (x + 2)) (R 16))) ms (stp X b C) f g (ρ * σ)
  · have Z' : Supp (2 * h + 1) (stp X b C) := fun r l => by
      --> r : ℕ;  l : r = 0 ∨ 2 * h + 1 < r  ⊢ stp X b C r = 0
      obtain l | rfl | rfl : (r = 0 ∨ 2 * (h + 1) + 1 < r) ∨ r = 2 * (h + 1) + 1 - 0 ∨ r = 2 * (h + 1) + 1 - 1 := by omega
      · exact Z.stp _ l
      --> ⊢ stp X b C (2 * (h + 1) + 1 - 0) = 0
      all_goals exact pk_eq_zero.1 (Eq.trans (.symm (J _ (by simp) (by exact z.trans_lt (by simp)))) (by exact z))
    obtain ⟨-, -, -, -, -, -, -, p, -⟩ := ra
    --> Q : Reads (sel 10 q 0) (p✝ / 8) (i + (1 - s / 8)) ms
    --> M : Move X e (fun x => C x ≠ 0) (p✝ % 8) b f g f' g'
    --> r : ∀ (u_1 v_1 : ℕ), Is u_1 (stp X b C f) → Is v_1 (stp X b C g) → ∀ (p : Prop) [inst : Decidable p], Frac (ρ * σ) (if p then new else rn_ratio new e ((e + p✝ % 8 / 4 + 1) % 2) u_1 v_1 (sel 16 R 4611686018427387904 u) (sel 16 R 4611686018427387904 v))
    --> p : 0 < cf 1 e (stp X b C f) (stp X b C g)
    --> ⊢ Running X q n floor e t leaf tail ((fun h f g x0 x1 R' => run (k + 1 - 1) h f g ((e + p✝ % 8 / 4 + 1) % 2) (sel 16 R 4611686018427387904 u) (sel 16 R 4611686018427387904 v) new x0 x1 R' (p✝ / 8) (i + (1 - s / 8)) q n floor e t leaf tail) h (a - 2) (c - 2) x0 x1 …) ms (stp X b C) f g (ρ * σ)
    have := mt (Z' f) fun e => by simp [e] at p
    --> this : ¬(f = 0 ∨ 2 * h + 1 < f)
    have := mt (Z' g) fun e => by simp [e] at p
    --> this : ¬(g = 0 ∨ 2 * h + 1 < g)
    refine .inr ⟨_, _, _, _, _, _, _, _, _, _, _, _, _, rfl, fun _ => Q, fun u v a b => r u v a b _, by omega, by simp +contextual [pad, ← not_le],
      ⟨2 * y, by rw [Y, pow_succ, mul_assoc, Nat.add_sub_cancel]⟩, Z', fun k => ?_⟩
    --> Y : X / 2 ^ (h - 14) = 32768 * (2 ^ (k✝ + 1) * y) + 1152921504606846976 * x1 + x0
    --> ⊢ Is (pad (fun x => shift w R (x + 2)) (R 16) k) (stp X b C (2 * h + 1 - k))
    specialize J (k + 2); rw [show _ - (k + 2) = 2 * h + 1 - k by omega] at J
    --> J : k + 2 < 18 ∨ R (2 * ((k + 2) / 2)) = 0 → Is (shift w R (k + 2)) (stp X b C (2 * h + 1 - k))
    rw [pad, Bool.cond_decide]; split; /-> h✝ : k < 16  ⊢ Is (shift w R (k + 2)) (stp X b C (2 * h + 1 - k)) -/ · exact J (by omega)
    --> h✝ : ¬k < 16  ⊢ Is (R 16) (stp X b C (2 * h + 1 - k))
    intro l; /-> l : R 16 < 4611686018427387904  ⊢ R 16 = pk (stp X b C (2 * h + 1 - k)) -/ simpa [shift, R16 (2 * (k / 2 + 1)) (by omega), R16 (k + 1) (by omega), I l, Is] using J
  --> z : ¬shift w R 0 = 0
  --> ⊢ Running X q n floor e t leaf tail ((fun h f g x0 x1 R' => run (k + 1 - 1) h f g ((e + p % 8 / 4 + 1) % 2) (sel 16 R 4611686018427387904 u) (sel 16 R 4611686018427387904 v) new x0 x1 R' (p / 8) (i + (1 - s / 8)) q n floor e t leaf tail) (h + 1) a c (576460752303423488 * (x1 % 2) + x0 / 2) (x1 / 2) (pad (shift w R) (max (R 16) (4611686018427387904 * min 1 (R 15))))) ms (stp X b C) f g (ρ * σ)
  refine .inr ⟨_, _, _, _, _, _, _, _, _, _, _, _, _, rfl, fun _ => Q, fun u v a b => r u v a b _, by omega, by simp +contextual [pad, ← not_le], ⟨y, ?_⟩, Z.stp, fun k => ?_⟩
  --> ⊢ X / 2 ^ (h + 1 - 14) = 32768 * (2 ^ (k + 1 - 1) * y) + 1152921504606846976 * (x1 / 2) + …
  · rw [Nat.sub_add_comm hh, pow_succ, ← Nat.div_div_eq_div_mul, Y, pow_succ', mul_assoc, Nat.add_sub_cancel]; clear * -; /-> ⊢ (32768 * (2 * (2 ^ k * y)) + 1152921504606846976 * x1 + x0) / 2 = 32768 * (2 ^ k * y) + 1152921504606846976 * (x1 / 2) + … -/ omega
  --> Y : X / 2 ^ (h - 14) = 32768 * (2 ^ (k✝ + 1) * y) + 1152921504606846976 * x1 + x0
  --> ⊢ Is (pad (shift w R) (max (R 16) (4611686018427387904 * min 1 (R 15))) k) (stp X b C (2 * (h + 1) + 1 - k))
  rw [pad, Bool.cond_decide]; split; /-> h✝ : k < 16  ⊢ Is (shift w R k) (stp X b C (2 * (h + 1) + 1 - k)) -/ · exact J k (by omega)
  --> h✝ : ¬k < 16
  --> ⊢ Is (max (R 16) (4611686018427387904 * min 1 (R 15))) (stp X b C (2 * (h + 1) + 1 - k))
  rename_i p; intro l
  --> Q : Reads (sel 10 q 0) (p✝ / 8) (i + (1 - s / 8)) ms
  --> M : Move X e (fun x => C x ≠ 0) (p✝ % 8) b f g f' g'
  --> ra : Ratio e ((e + p✝ % 8 / 4 + 1) % 2) (stp X b C f) (stp X b C g) (C f') (C g') σ
  --> r : ∀ (u_1 v_1 : ℕ), Is u_1 (stp X b C f) → Is v_1 (stp X b C g) → ∀ (p : Prop) [inst : Decidable p], Frac (ρ * σ) (if p then new else rn_ratio new e ((e + p✝ % 8 / 4 + 1) % 2) u_1 v_1 (sel 16 R 4611686018427387904 u) (sel 16 R 4611686018427387904 v))
  --> p : ¬k < 16;  l : max (R 16) (4611686018427387904 * min 1 (R 15)) < 4611686018427387904
  --> ⊢ max (R 16) (4611686018427387904 * min 1 (R 15)) = pk (stp X b C (2 * (h + 1) + 1 - k))
  replace l : R 16 = 0 ∧ R 15 = 0 := by clear * - l I; omega
  replace l (k) (h : 15 ≤ k) : R k = 0 := h.eq_or_lt.elim (· ▸ l.2) (R16 k · ▸ l.1)
  specialize J k; clear * - J l p; simp (disch := omega) only [shift, l] at J ⊢; /-> J : k < 18 ∨ True → Is (bif decide (k = 0 ∨ k % 2 = 1) then w / 2 ^ (8 - k / 2) % 2 * 0 else min 4611686018427387904 (0 + w / 2 ^ (8 - k / 2) % 2 * 0)) (stp X b C (2 * (h + 1) + 1 - k))  ⊢ max 0 (4611686018427387904 * min 1 0) = pk (stp X b C (2 * (h + 1) + 1 - k)) -/ simpa [Is] using J

theorem Route.fast (R : Route X e C0 f0 g0 ms C f (g + 2 * (n - 27 + 14)) ρ) (E : Ends e t leaf tail g (C <| · + 2 * (n - 27 + 14)) σ) (p : 0 < σ ∧ σ ≤ 1)
    (I : Running X q n floor e t leaf tail res ms C0 f0 g0 1) (fl : floor < 16777216 * ρ) : Frac (ρ * σ) res := by
  have H {l C f g ρ} (S : Route X e C0 f0 g0 l C f g ρ) : ∀ p, ms = p ++ l → floor < 16777216 * ρ → Running X q n floor e t leaf tail res p C f g ρ := by
    induction S with rintro p rfl fl | nil => simpa using I | cons S M r ih =>
    --> E : Ends e t leaf tail g✝¹ (fun x => C✝¹ (x + 2 * (n - 27 + 14))) σ;  fl✝ : ↑floor < 16777216 * ρ✝¹
    --> S : Route X e C0 f0 g0 ms✝ C✝ f'✝ g'✝ ρ✝;  M : Move X e (fun x => C✝ x ≠ 0) m✝ b✝ f✝ g✝ f'✝ g'✝
    --> r : Ratio e ((e + m✝ / 4 + 1) % 2) (stp X b✝ C✝ f✝) (stp X b✝ C✝ g✝) (C✝ f'✝) (C✝ g'✝) σ✝;  p : List ℕ
    --> R : Route X e C0 f0 g0 (p ++ m✝ :: ms✝) C✝¹ f✝¹ (g✝¹ + 2 * (n - 27 + 14)) ρ✝¹
    --> I : Running X q n floor e t leaf tail res (p ++ m✝ :: ms✝) C0 f0 g0 1
    --> ih : ∀ (p_1 : List ℕ), p ++ m✝ :: ms✝ = p_1 ++ ms✝ → ↑floor < 16777216 * ρ✝ → Running X q n floor e t leaf tail res p_1 C✝ f'✝ g'✝ ρ✝
    --> fl : ↑floor < 16777216 * (ρ✝ * σ✝)
    --> ⊢ Running X q n floor e t leaf tail res p (stp X b✝ C✝) f✝ g✝ (ρ✝ * σ✝)
    have := S.basic.1.1; grw [r.1.2, mul_one] at fl
    --> fl : ↑floor < 16777216 * ρ✝;  this : 0 < ρ✝
    exact (ih _ (by simp) fl).move M r fl
  obtain I | ⟨k, h, u, v, bad, f1, g1, rho, x0, x1, R, s, i, rfl, Q, r, ⟨hu, hv, -⟩, R16, -, Z, I⟩ := H R [] rfl fl; · exact I.mul p
  --> k h u v bad f1 g1 rho x0 x1 : ℕ;  R : ℕ → ℕ;  s i : ℕ
  --> I✝ : Running X q n floor e t leaf tail (run k h u v bad f1 g1 rho x0 x1 R s i q n floor e t leaf tail) ms C0 f0 g0 1
  --> H : ∀ {l : List ℕ} {C : ℕ → Cnt} {f g : ℕ} {ρ : ℝ}, Route X e C0 f0 g0 l C f g ρ → ∀ (p : List ℕ), ms = p ++ l → ↑floor < 16777216 * ρ → Running X q n floor e t leaf tail (run k h u v bad f1 g1 rho x0 x1 R s i q n floor e t leaf tail) p C f g ρ
  --> Q : k ≠ 0 → Reads (sel 10 q 0) s i []
  --> r : ∀ (u v : ℕ), Is u (C f) → Is v (C (g + 2 * (n - 27 + 14))) → Frac ρ (if u + v = f1 + g1 ∨ g1 = 0 then rho else rn_ratio rho e bad u v f1 g1)
  --> hu : u + f = 2 * h + 1;  hv : v + (g + 2 * (n - 27 + 14)) = 2 * h + 1;  R16 : ∀ k ≥ 16, R k = R 16
  --> Z : Supp (2 * h + 1) C;  I : ∀ (k : ℕ), Is (R k) (C (2 * h + 1 - k))
  --> ⊢ Frac (ρ * σ) (run k h u v bad f1 g1 rho x0 x1 R s i q n floor e t leaf tail)
  have S {k r} (e : k + r = 2 * h + 1) : Is (sel 16 R SAT k) (C r) := by rw [sel_eq]; split; exacts [by simpa [← e] using I k, by simp [Is]]
  replace r := r _ _ (S hu) (S hv)
  --> r : Frac ρ (if sel 16 R 4611686018427387904 u + sel 16 R 4611686018427387904 v = f1 + g1 ∨ g1 = 0 then rho else rn_ratio rho e bad (sel 16 R 4611686018427387904 u) (sel 16 R 4611686018427387904 v) f1 g1)
  rw [run_eq]; generalize N : ite (SAT ≤ _) 33554432 _ = new
  --> new : ℕ
  --> N : (if 4611686018427387904 ≤ max (sel 16 R 4611686018427387904 u) (sel 16 R 4611686018427387904 v) then 33554432 else if sel 16 R 4611686018427387904 u + sel 16 R 4611686018427387904 v = f1 + g1 ∨ g1 = 0 then rho else rn_ratio rho e bad (sel 16 R 4611686018427387904 u) (sel 16 R 4611686018427387904 v) f1 g1) = new
  --> ⊢ (long)
  replace r : Frac ρ new := by rw [← N]; split; /-> h✝ : 4611686018427387904 ≤ max (sel 16 R 4611686018427387904 u) (sel 16 R 4611686018427387904 v)  ⊢ Frac ρ 33554432 -/ exacts [r.two, r]
  rw [if_neg (not_le.2 (mod_cast fl.trans_le r.1))]; by_cases fuel : k = 0 ∨ new = 33554432
  --> fuel : k = 0 ∨ new = 33554432  ⊢ (long)
  · rw [if_pos fuel]; /-> ⊢ Frac (ρ * σ) 33554432 -/ exact r.two.mul p
  --> fuel : ¬(k = 0 ∨ new = 33554432)  ⊢ (long)
  rw [if_neg fuel, if_pos (by simpa using (Q (not_or.1 fuel).1).pop rfl)]; clear N fuel
  --> ⊢ Frac (ρ * σ) (if R 16 ≠ 0 ∧ ∑ r ∈ range (2 * (h - (13 + (n - 27))) - 16), rn_at leaf r ≠ 0 then 33554432 else finish new v (h - (13 + (n - 27))) e t leaf tail R)
  split_ifs with z; /-> z : R 16 ≠ 0 ∧ ∑ r ∈ range (2 * (h - (13 + (n - 27))) - 16), rn_at leaf r ≠ 0  ⊢ Frac (ρ * σ) 33554432 -/ · exact r.two.mul p
  --> z : ¬(R 16 ≠ 0 ∧ ∑ r ∈ range (2 * (h - (13 + (n - 27))) - 16), rn_at leaf r ≠ 0)
  --> ⊢ Frac (ρ * σ) (finish new v (h - (13 + (n - 27))) e t leaf tail R)
  refine E.finish r (by omega) fun r _ a => ?_
  --> r : ℕ;  x✝ : 0 < r;  a : rn_at leaf r ≠ 0
  --> ⊢ if r < 2 * (h - (13 + (n - 27))) ∧ 2 * (h - (13 + (n - 27))) ≤ r + 16 then Is (R (2 * (h - (13 + (n - 27))) - 1 - r)) (C (r + 2 * (n - 27 + 14))) else C (r + 2 * (n - 27 + 14)) = 0
  specialize I (2 * h + 1 - (r + 2 * (n - 27 + 14))); split
  --> I : Is (R (2 * h + 1 - (r + 2 * (n - 27 + 14)))) (C (2 * h + 1 - (2 * h + 1 - (r + 2 * (n - 27 + 14)))))
  --> h✝ : r < 2 * (h - (13 + (n - 27))) ∧ 2 * (h - (13 + (n - 27))) ≤ r + 16
  --> ⊢ Is (R (2 * (h - (13 + (n - 27))) - 1 - r)) (C (r + 2 * (n - 27 + 14)))
  · convert I using 2 <;> omega
  --> I : Is (R (2 * h + 1 - (r + 2 * (n - 27 + 14)))) (C (2 * h + 1 - (2 * h + 1 - (r + 2 * (n - 27 + 14)))))
  --> h✝ : ¬(r < 2 * (h - (13 + (n - 27))) ∧ 2 * (h - (13 + (n - 27))) ≤ r + 16)
  --> ⊢ C (r + 2 * (n - 27 + 14)) = 0
  by_cases l : 2 * h + 1 < r + 2 * (n - 27 + 14); /-> l : 2 * h + 1 < r + 2 * (n - 27 + 14) -/ · exact Z _ (.inr l)
  --> l : ¬2 * h + 1 < r + 2 * (n - 27 + 14)
  rw [R16 _ (by omega), Nat.sub_sub_self (not_lt.1 l), not_not.1 (z ⟨·, fun e => a (sum_eq_zero_iff.1 e r (mem_range.2 (by omega)))⟩)] at I
  --> I : Is 0 (C (r + 2 * (n - 27 + 14)))
  exact pk_eq_zero.1 (I (by simp)).symm

end
end Rain.Out
end

section -- Out.Slow
/-! So does `rn_slow`. -/

namespace Rain.Out
open Finset Base Numerics
set_option maxHeartbeats 200000

class Args where (n floor e t leaf tail f0 g0 X : ℕ) (q : ℕ → ℕ)

open Args in
name_lets Slow [A : Args] := rn_slow n A.floor e t leaf tail f0 g0 (X % 2 ^ 60) (X / 2 ^ 60 % 2 ^ 60) (X / 2 ^ 120 % 2 ^ 60) (X / 2 ^ 180 % 2 ^ 60)
  (q 0) (q 1) (q 2) (q 3) (q 4) (q 5) (q 6) (q 7) (q 8) (q 9) (q 10) (q 11) (q 12) (q 13) (q 14) (q 15) (q 16) (q 17) (q 18) (q 19) (q 20) (q 21) (q 22) (q 23)

structure Far (tail : ℕ) (B : ℕ → Cnt) : Prop where
  node : Node tail (B <| · + 14)
  zero : ∀ r, r < 14 ∨ 29 < r → B r = 0
  top : B 29 = B 28
  odd : ∀ i, B (2 * i) ≤ B (2 * i + 1)

namespace Slow
variable [A : Args] {b f g k : ℕ} {B B0 : ℕ → Cnt} {ρ σ : ℝ} {ms : List ℕ}

def Row (k : ℕ) (B : ℕ → Cnt) : Prop := ∀ r < 480, k + 14 + (A.n - 27) ≤ r / 2 + len → Are (count k r) (B r)

theorem index {j a} (h : j < span) (l : a < 2) : letI z := 2 * (span * k + j) + a; z % 2 = a ∧ even.k z = k ∧ even.j z = j := by
  rw [even.k, even.j, Nat.mul_add_div two_pos, Nat.div_eq_of_lt l, Nat.div_mod_unique h.pos]; /-> ⊢ (2 * (span * k + j) + a) % 2 = a ∧ j + span * k = span * k + j + 0 ∧ j < span -/ omega

theorem row_zero (h : Far A.tail B) : Row 0 B := fun r _ _ a ha => congrArg _ <| by
  --> ⊢ count 0 r a = B r (a != 0)
  by_cases l : 29 < r; /-> l : 29 < r -/ · simp [count, cell, h.zero, l, show 14 < r / 2 ∧ 13 < r / 2 by omega]
  --> l : ¬29 < r
  have p (r) : rn_part a (rn_at A.tail r) = B (r + 14) (a != 0) := by cases a <;> simp [rn_part, h.node r, fields, bne]
  have e (k) (l : k < 2) := even.def (2 * (span * k + (k + 13 - r / 2)) + a)
  simp +contextual (disch := rw [span]; omega) only [index _ ha, ite_true] at e
  --> e : ∀ k < 2, even (2 * (span * k + (k + 13 - r / 2)) + a) = if 7 + k ≤ k + 13 - r / 2 then 0 else rn_part a (rn_at Args.tail (13 + k - 2 * (k + 13 - r / 2))) - (1 - k) * rn_part a (rn_at Args.tail (12 - 2 * (k + 13 - r / 2)))
  simp only [count, cell, e 0 two_pos, e (0 + 1) one_lt_two, p]; clear * - h l; generalize (a != 0) = a
  --> a : Bool
  --> ⊢ ((if 0 + 1 + 13 < r / 2 then 0 else if 7 + (0 + 1) ≤ 0 + 1 + 13 - r / 2 then 0 else B (13 + (0 + 1) - 2 * (0 + 1 + 13 - r / 2) + 14) a - (1 - (0 + 1)) * B (12 - 2 * (0 + 1 + 13 - r / 2) + 14) a) + r % 2 * if 0 + 13 < r / 2 then 0 else if 7 + 0 ≤ 0 + 13 - r / 2 then 0 else B (13 + 0 - 2 * (0 + 13 - r / 2) + 14) a - (1 - 0) * B (12 - 2 * (0 + 13 - r / 2) + 14) a) = B r a
  have := h.odd (r / 2) a; have := congrFun h.top a; have this (l) : B r a = 0 := congrFun (h.zero r l) a
  grind -funext (splits := 30) only

theorem Row.succ (h : Row k B) (l : k < len) (s : ∀ i < 240, (bit i + step (k + 1) + 1) % 2 = if rn_bit A.X i = b then 1 else 0) : Row (k + 1) (stp A.X b B) := fun r _ _ a ha => by
  --> ⊢ min 1125899906842624 (count (k + 1) r a) = min 1125899906842624 (stp Args.X b B r (a != 0))
  have add {m a b c d : ℕ} (x : min m a = min m c) (y : min m b = min m d) : min m (a + b) = min m (d + c) := by clear * - x y; omega
  replace h (r x y) := h r x y a ha
  --> h : ∀ r < 480, k + 14 + (Args.n - 27) ≤ r / 2 + len → min 1125899906842624 (count k r a) = min 1125899906842624 (B r (a != 0))
  refine add ?_ ?_ <;> simp only [ite_apply]; swap
  --> ⊢ min 1125899906842624 (r % 2 * cell (k + 1) (r / 2) a) = min 1125899906842624 (if r % 2 = 1 then B (r - 1) (a != 0) else 0 (a != 0))
  · rcases r.mod_two_eq_zero_or_one with e | e; /-> e : r % 2 = 0 -/ · simp [e]
    --> e : r % 2 = 1
    simpa [e, count, show (r - 1) / 2 = r / 2 ∧ (r - 1) % 2 = 0 by omega] using h (r - 1) (by omega) (by omega)
  --> ⊢ min 1125899906842624 (cell (k + 1 + 1) (r / 2) a) = min 1125899906842624 (if 2 ≤ r ∧ rn_bit Args.X (r / 2 - 1) = b then B (2 * (r / 2) - 1) (a != 0) else 0 (a != 0))
  specialize h (2 * (r / 2) - 1) (by omega) (by omega)
  --> h : min 1125899906842624 (count k (2 * (r / 2) - 1) a) = min 1125899906842624 (B (2 * (r / 2) - 1) (a != 0))
  rw [cell]; split
  --> h✝ : k + 1 + 1 + 13 < r / 2  ⊢ min 1125899906842624 0 = …
  · rw [count, cell, cell, if_pos (by omega), if_pos (by omega)] at h; split; /-> h : min 1125899906842624 (0 + (2 * (r / 2) - 1) % 2 * 0) = min 1125899906842624 (B (2 * (r / 2) - 1) (a != 0));  h✝ : 2 ≤ r ∧ rn_bit Args.X (r / 2 - 1) = b  ⊢ min 1125899906842624 0 = min 1125899906842624 (B (2 * (r / 2) - 1) (a != 0)) -/ exacts [h, rfl]
  --> h✝ : ¬k + 1 + 1 + 13 < r / 2
  --> ⊢ min 1125899906842624 (even (2 * (span * (k + 1 + 1) + (k + 1 + 1 + 13 - r / 2)) + a)) = …
  generalize e : _ - r / 2 = j
  --> j : ℕ;  e : k + 1 + 1 + 13 - r / 2 = j
  --> ⊢ min 1125899906842624 (even (2 * (span * (k + 1 + 1) + j) + a)) = …
  replace e : j + r / 2 = k + 15 := by omega
  have p : j < span := by rw [span]; /-> ⊢ j < len + 1 - (Args.n - 27) -/ omega
  simp only [even.def (2 * _ + a), index p ha]
  rw [if_neg (by omega), show k + 1 + 1 + 13 - j = r / 2 by omega, Nat.add_sub_cancel, s _ (by omega)]
  --> ⊢ min 1125899906842624 (min (r / 2) (if rn_bit Args.X (r / 2 - 1) = b then 1 else 0) * min 1125899906842624 (Prob.early even (2 * (span * (k + 1 + 1) + j) + a) (2 * (span * (k + 1 + 1) + j) + a - 2 * span) + min 1 j * Prob.early even (2 * (span * (k + 1 + 1) + j) + a) (2 * (span * (k + 1 + 1) + j) + a - (4 * span + 2)))) = …
  by_cases l : 2 ≤ r; swap; /-> l : ¬2 ≤ r -/ · simp [l, Nat.div_eq_of_lt (not_le.1 l)]
  --> l : 2 ≤ r
  simp only [l, true_and]; split; swap; /-> h✝ : ¬rn_bit Args.X (r / 2 - 1) = b  ⊢ min 1125899906842624 (min (r / 2) 0 * …) = min 1125899906842624 (0 (a != 0)) -/ · simp
  --> h✝ : rn_bit Args.X (r / 2 - 1) = b
  --> ⊢ min 1125899906842624 (min (r / 2) 1 * …) = min 1125899906842624 (B (2 * (r / 2) - 1) (a != 0))
  rw [count, show (2 * (r / 2) - 1) / 2 = r / 2 - 1 by omega, show (2 * (r / 2) - 1) % 2 = 1 by omega, one_mul] at h
  --> h : min 1125899906842624 (cell (k + 1) (r / 2 - 1) a + cell k (r / 2 - 1) a) = …
  rw [min_eq_right (a := r / 2) (by omega), one_mul, ← min_assoc, min_self, ← h]; clear * - e p l
  --> ⊢ … = min 1125899906842624 (cell (k + 1) (r / 2 - 1) a + cell k (r / 2 - 1) a)
  simp (disch := omega) only [cell, mul_add, mul_one, Prob.early_eq]
  --> ⊢ min 1125899906842624 (even (2 * (span * k) + 2 * span + 2 * span + 2 * j + a - 2 * span) + min 1 j * even (2 * (span * k) + 2 * span + 2 * span + 2 * j + a - (4 * span + 2))) = min 1125899906842624 ((if k + 1 + 13 < r / 2 - 1 then 0 else even (2 * (span * k) + 2 * span + 2 * (k + 1 + 13 - (r / 2 - 1)) + a)) + if k + 13 < r / 2 - 1 then 0 else even (2 * (span * k) + 2 * (k + 13 - (r / 2 - 1)) + a))
  refine congrArg _ (congrArg₂ _ ?_ ?_); /-> ⊢ … = if k + 1 + 13 < r / 2 - 1 then 0 else … -/ · rw [if_neg (by omega)]; /-> ⊢ even (2 * (span * k) + 2 * span + 2 * span + 2 * j + a - 2 * span) = even (2 * (span * k) + 2 * span + 2 * (k + 1 + 13 - (r / 2 - 1)) + a) -/ exact congrArg _ (by omega)
  --> ⊢ min 1 j * even (2 * (span * k) + 2 * span + 2 * span + 2 * j + a - (4 * span + 2)) = if k + 13 < r / 2 - 1 then 0 else even (2 * (span * k) + 2 * (k + 13 - (r / 2 - 1)) + a)
  split; /-> h✝ : k + 13 < r / 2 - 1  ⊢ min 1 j * even (2 * (span * k) + 2 * span + 2 * span + 2 * j + a - (4 * span + 2)) = 0 -/ · simp [show j = 0 by omega]
  --> h✝ : ¬k + 13 < r / 2 - 1
  --> ⊢ min 1 j * even (2 * (span * k) + 2 * span + 2 * span + 2 * j + a - (4 * span + 2)) = even (2 * (span * k) + 2 * (k + 13 - (r / 2 - 1)) + a)
  rw [min_eq_left (by omega), one_mul]; /-> ⊢ even (2 * (span * k) + 2 * span + 2 * span + 2 * j + a - (4 * span + 2)) = even (2 * (span * k) + 2 * (k + 13 - (r / 2 - 1)) + a) -/ exact congrArg _ (by omega)

theorem spec (R : Route A.X A.e B0 (A.f0 + 14) (A.g0 + 14) ms B (f + 2 * (A.n - 27 + 14)) (g + 2 * (A.n - 27 + 14)) ρ) (N : Far A.tail B0)
    (E : Ends A.e A.t A.leaf A.tail g (B <| · + 2 * (A.n - 27 + 14)) σ) (p : 0 < σ ∧ σ ≤ 1) (Q : Spells A.q ms) (fl : A.floor < 16777216 * ρ)
    (hn : A.n ≤ 240) (he : A.e < 2) (hf : f < 16 ∧ g < 16 ∧ 0 < min f g) {x y : ℕ} (e : x = y)
    (hy : y = if BIG ≤ paths then rho len else finish (rho len) (2 * (A.n - 27) + 43 - step len / 16384 % 4096)
      (∑ k ∈ range 16, rn_at A.leaf (15 - k) % 4294967296 * C k 0) (∑ k ∈ range 16, rn_at A.leaf (15 - k) % 4294967296 * (C k 0 + C k 1))
      (∑ k ∈ range 16, rn_at A.leaf (15 - k) / 4294967296 * C k 0) paths) : Frac (ρ * σ) x := by
  rw [e, hy]; clear e hy
  --> ⊢ Frac (ρ * σ) (if 1125899906842624 ≤ paths then rho len else finish (rho len) (2 * (Args.n - 27) + 43 - step len / 16384 % 4096) (∑ k ∈ range 16, rn_at Args.leaf (15 - k) % 4294967296 * C k 0) (∑ k ∈ range 16, rn_at Args.leaf (15 - k) % 4294967296 * (C k 0 + C k 1)) (∑ k ∈ range 16, rn_at Args.leaf (15 - k) / 4294967296 * C k 0) paths)
  have W (i) : word i = if i < 24 then A.q i else 0 := sel_eq (n := 24)
  have L : len = ms.length := by
    have this (q) : (octal q).length = rn_len q := by clear * -; fun_induction octal <;> rw [rn_len] <;> simp [*]
    obtain ⟨k, l, rfl, h⟩ := Q
    --> k : ℕ;  l : k ≤ 24;  h : ∀ (i : ℕ), (0 < i → i < k → 8 ≤ Args.q i) ∧ (k ≤ i → Args.q i < 8)
    --> R : Route Args.X Args.e B0 (Args.f0 + 14) (Args.g0 + 14) (List.flatMap (fun x => octal (Args.q x)) (List.range k).reverse) B (f + 2 * (Args.n - 27 + 14)) (g + 2 * (Args.n - 27 + 14)) ρ
    --> ⊢ len = (List.flatMap (fun x => octal (Args.q x)) (List.range k).reverse).length
    simp only [List.length_flatMap, List.map_reverse, List.sum_reverse, this]
    --> ⊢ len = (List.map (fun a => rn_len (Args.q a)) (List.range k)).sum
    refine (sum_subset_zero_on_sdiff (range_mono l) (fun i m => ?_) fun i m => ?_).symm <;> simp at m <;> rw [W, if_pos (by omega)]
    --> i : ℕ;  m : i < 24 ∧ k ≤ i  ⊢ rn_len (Args.q i) = 0
    rw [rn_len, if_pos ((h i).2 m.2)]
  have X {i} (l : i < 240) : bit i = rn_bit A.X i := by
    clear * - l; rw [bit]; /-> ⊢ rn_bit (if i < 60 then Args.X % 2 ^ 60 else if i < 120 then Args.X / 2 ^ 60 % 2 ^ 60 else if i < 180 then Args.X / 2 ^ 120 % 2 ^ 60 else Args.X / 2 ^ 180 % 2 ^ 60) (i % 60) = rn_bit Args.X i -/ split_ifs <;> simp only [bit_mod _ (i.mod_lt (by simp : 0 < 60)), bit_div] <;> exact congrArg _ (by omega)
  have H {l B f g ρ} (S : Route A.X A.e B0 (A.f0 + 14) (A.g0 + 14) l B f g ρ) : ∀ p, ms = p ++ l → A.floor < 16777216 * ρ →
      f < 480 ∧ g < 480 ∧ A.n - 27 + 14 ≤ min f g / 2 + p.length → Row l.length B ∧ (step l.length / 4 % 4096 = f ∧ step l.length / 16384 % 4096 = g) ∧
      Reads (word <| · + 1) (queue l.length / 32) (queue l.length % 32) p ∧ Frac ρ (rho l.length) := by
    clear * - S N Q W L X he
    induction S with intro p E fl w
    | nil =>
      --> a✝ : B0 (Args.f0 + 14) ≠ 0 ∧ B0 (Args.g0 + 14) ≠ 0 ∧ Past Args.e (Args.f0 + 14) (Args.g0 + 14)
      --> p : List ℕ;  E : ms = p ++ [];  fl : ↑Args.floor < 16777216 * 1
      --> w : Args.f0 + 14 < 480 ∧ Args.g0 + 14 < 480 ∧ Args.n - 27 + 14 ≤ min (Args.f0 + 14) (Args.g0 + 14) / 2 + p.length
      --> ⊢ Row [].length B0 ∧ (step [].length / 4 % 4096 = Args.f0 + 14 ∧ step [].length / 16384 % 4096 = Args.g0 + 14) ∧ Reads (fun x => word (x + 1)) (queue [].length / 32) (queue [].length % 32) p ∧ Frac 1 (rho [].length)
      rw [List.length_nil, step.def, queue.def, rho.def]; simp only [ite_true]
      --> ⊢ Row 0 B0 ∧ ((16384 * (Args.g0 + 14) + 4 * (Args.f0 + 14)) / 4 % 4096 = Args.f0 + 14 ∧ (16384 * (Args.g0 + 14) + 4 * (Args.f0 + 14)) / 16384 % 4096 = Args.g0 + 14) ∧ Reads (fun x => word (x + 1)) (32 * Args.q 0 / 32) (32 * Args.q 0 % 32) p ∧ Frac 1 16777216
      exact ⟨row_zero N, by omega, by simpa [E] using reads_start (n := 23) (w := (word <| · + 1)) Q (by simp) (by simp [W, Nat.lt_succ_iff]), by simp [Frac]⟩
    | @cons m b f g f' g' l B ρ σ S M r ih =>
    --> m b f' g' : ℕ;  S : Route Args.X Args.e B0 (Args.f0 + 14) (Args.g0 + 14) l B f' g' ρ
    --> M : Move Args.X Args.e (fun x => B x ≠ 0) m b f g f' g'
    --> r : Ratio Args.e ((Args.e + m / 4 + 1) % 2) (stp Args.X b B f) (stp Args.X b B g) (B f') (B g') σ
    --> ih : ∀ (p : List ℕ), ms = p ++ l → ↑Args.floor < 16777216 * ρ → f' < 480 ∧ g' < 480 ∧ Args.n - 27 + 14 ≤ min f' g' / 2 + p.length → Row l.length B ∧ (step l.length / 4 % 4096 = f' ∧ step l.length / 16384 % 4096 = g') ∧ Reads (fun x => word (x + 1)) (queue l.length / 32) (queue l.length % 32) p ∧ Frac ρ (rho l.length)
    --> p : List ℕ;  E : ms = p ++ m :: l;  fl : ↑Args.floor < 16777216 * (ρ * σ)
    --> w : f < 480 ∧ g < 480 ∧ Args.n - 27 + 14 ≤ min f g / 2 + p.length
    --> ⊢ Row (m :: l).length (stp Args.X b B) ∧ (step (m :: l).length / 4 % 4096 = f ∧ step (m :: l).length / 16384 % 4096 = g) ∧ Reads (fun x => word (x + 1)) (queue (m :: l).length / 32) (queue (m :: l).length % 32) p ∧ Frac (ρ * σ) (rho (m :: l).length)
    obtain ⟨hm, hf, hg, hb⟩ := M.code
    --> hm : m < 8;  hf : f' + (m / 2 % 2 + 1) = f;  hg : g' + (m / 4 + 1) = g
    --> hb : b = (m + rn_bit Args.X (min f g / 2 - 1)) % 2
    have := S.basic.1.1; grw [r.1.2, mul_one] at fl
    --> fl : ↑Args.floor < 16777216 * ρ;  this : 0 < ρ
    obtain ⟨I, J, Q, K⟩ := ih (p ++ [m]) (by simpa) fl (by simp; /-> ⊢ f' < 480 ∧ g' < 480 ∧ Args.n - 27 + 14 ≤ min f' g' / 2 + (p.length + 1) -/ omega)
    --> I : Row l.length B;  J : step l.length / 4 % 4096 = f' ∧ step l.length / 16384 % 4096 = g'
    --> Q : Reads (fun x => word (x + 1)) (queue l.length / 32) (queue l.length % 32) (p ++ [m])
    --> K : Frac ρ (rho l.length)
    clear ih; simp [E] at L; rw [List.length_cons]; generalize l.length = k at *
    --> k : ℕ;  I : Row k B;  J : step k / 4 % 4096 = f' ∧ step k / 16384 % 4096 = g'
    --> Q : Reads (fun x => word (x + 1)) (queue k / 32) (queue k % 32) (p ++ [m]);  K : Frac ρ (rho k)
    --> L : len = p.length + (k + 1)
    --> ⊢ Row (k + 1) (stp Args.X b B) ∧ (step (k + 1) / 4 % 4096 = f ∧ step (k + 1) / 16384 % 4096 = g) ∧ Reads (fun x => word (x + 1)) (queue (k + 1) / 32) (queue (k + 1) % 32) p ∧ Frac (ρ * σ) (rho (k + 1))
    have P := Q.pop (m := load (queue k)) rfl; simp [and_assoc] at P
    --> P : 8 ≤ load (queue k) ∧ m = load (queue k) % 8 ∧ Reads (fun x => word (x + 1)) (load (queue k) / 8) (queue k % 32 + (1 - queue k / 32 / 8)) p
    have s : step (k + 1) = 16384 * g + 4 * f + 2 * ((A.e + m / 4 + 1) % 2) + b := by
      rw [step.def]; /-> ⊢ (if k + 1 = 0 then 16384 * (Args.g0 + 14) + 4 * (Args.f0 + 14) else move (step (k + 1 - 1)) (load (queue (k + 1 - 1)) % 8)) = … -/ simp [move, move.f, move.g, ← P.2.1, J, hf, hg, hb, X (show min f g / 2 - 1 < _ by omega)]
    have I' := I.succ (b := b) (by omega) fun i l => by rw [X l, s]; have := bit_lt A.X i; clear * - this hb; /-> i : ℕ;  this : rn_bit Args.X i < 2  ⊢ (rn_bit Args.X i + (16384 * g + 4 * f + 2 * ((Args.e + m / 4 + 1) % 2) + b) + 1) % 2 = if rn_bit Args.X i = b then 1 else 0 -/ split <;> omega
    --> I' : Row (k + 1) (stp Args.X b B)
    replace s : step (k + 1) / 4 % 4096 = f ∧ step (k + 1) / 16384 % 4096 = g ∧ step (k + 1) / 2 % 2 = (A.e + m / 4 + 1) % 2 := by
      rw [s]; clear * - w hb; /-> ⊢ (16384 * g + 4 * f + 2 * ((Args.e + m / 4 + 1) % 2) + b) / 4 % 4096 = f ∧ (16384 * g + 4 * f + 2 * ((Args.e + m / 4 + 1) % 2) + b) / 16384 % 4096 = g ∧ (16384 * g + 4 * f + 2 * ((Args.e + m / 4 + 1) % 2) + b) / 2 % 2 = (Args.e + m / 4 + 1) % 2 -/ refine ⟨?_, ?_, ?_⟩ <;> omega
    refine ⟨I', ⟨s.1, s.2.1⟩, ?_, ?_⟩
    --> ⊢ Reads (fun x => word (x + 1)) (queue (k + 1) / 32) (queue (k + 1) % 32) p
    · have l : queue k % 32 + (1 - queue k / 32 / 8) < 32 := by have := P.1; rw [load, W] at this; clear * - this; /-> this : 8 ≤ if 8 ≤ queue k / 32 then queue k / 32 else if queue k % 32 + 1 < 24 then Args.q (queue k % 32 + 1) else 0 -/ split_ifs at this <;> omega
      rw [queue.def]; /-> ⊢ Reads (fun x => word (x + 1)) ((if k + 1 = 0 then 32 * Args.q 0 else queue.pop (queue (k + 1 - 1))) / 32) ((if k + 1 = 0 then 32 * Args.q 0 else queue.pop (queue (k + 1 - 1))) % 32) p -/ simp [queue.pop, Nat.mul_add_div, Nat.mod_eq_of_lt l, Nat.div_eq_of_lt l, P.2.2]
    --> ⊢ Frac (ρ * σ) (rho (k + 1))
    rw [rho.def, if_neg k.succ_ne_zero, Nat.add_sub_cancel, shrink, if_neg (not_le.2 (mod_cast fl.trans_le K.1))]
    simp only [s, J]; clear * - K r I I' w L hm hf hg he
    --> ⊢ Frac (ρ * σ) (rn_shrink (rho k) ((Args.e + m / 4 + 1) % 2) (count (k + 1) f Args.e) (count (k + 1) f (1 - Args.e)) (count (k + 1) g Args.e) (count (k + 1) g (1 - Args.e)) (count k f' Args.e) (count k f' (1 - Args.e)) (count k g' Args.e) (count k g' (1 - Args.e)))
    refine K.shrink r he (I' _ ?_ ?_) (I' _ ?_ ?_) (I _ ?_ ?_) (I _ ?_ ?_) <;> omega
  obtain ⟨I, J, -, K⟩ := L ▸ H R [] rfl fl (by omega)
  --> I : Row len B
  --> J : step len / 4 % 4096 = f + 2 * (Args.n - 27 + 14) ∧ step len / 16384 % 4096 = g + 2 * (Args.n - 27 + 14)
  --> K : Frac ρ (rho len)
  rw [J.2]; clear J H; split_ifs with l; /-> l : 1125899906842624 ≤ paths  ⊢ Frac (ρ * σ) (rho len) -/ · exact K.mul p
  --> l : ¬1125899906842624 ≤ paths
  --> ⊢ Frac (ρ * σ) (finish (rho len) (2 * (Args.n - 27) + 43 - (g + 2 * (Args.n - 27 + 14))) … … … paths)
  obtain ⟨F, N, -, -, E⟩ := E
  --> F : ℕ → Cnt;  N : Node Args.leaf F
  have V (r) := (N r).1 ▸ fields (N r).2
  --> V : ∀ (r : ℕ), rn_at Args.leaf r % 4294967296 = F r false ∧ rn_at Args.leaf r / 4294967296 = F r false + F r true
  have e := paths.eq_1; simp only [P, V] at e
  --> e : paths = ∑ k ∈ range 16, (F (15 - k) false + F (15 - k) true) * (C k 0 + C k 1)
  have J {k a} (hk : k < 16) (n : F (15 - k) ≠ 0) (ha : a < 2) :=
    have l : C k a + C k (1 - a) < BIG ∧ C k a + C k (1 - a) < 536870912 * s := by
      have := e ▸ le_paths (fun k => C k 0 + C k 1) hk n; rw [s]; clear * - this l ha; /-> this : C k 0 + C k 1 ≤ paths  ⊢ C k a + C k (1 - a) < 1125899906842624 ∧ C k a + C k (1 - a) < 536870912 * (paths / 536870912 + 1) -/ interval_cases a <;> simp at * <;> omega
    And.intro (Are.eq (R := C k) (I _ (by omega) (by omega)) ha l.1) l.2
  --> J : ∀ {k a : ℕ}, k < 16 → F (15 - k) ≠ 0 → a < 2 → (C k a = B (15 - k + 2 * (Args.n - 27 + 14)) (a != 0) ∧ C k (1 - a) = B (15 - k + 2 * (Args.n - 27 + 14)) (a == 0)) ∧ C k a + C k (1 - a) < 536870912 * s
  have := @E ρ _ (2 * (A.n - 27) + 43 - (g + 2 * (A.n - 27 + 14))) 15 s (C · 0) (fun k => C k 0 + C k 1)
    (fun a k j => rn_fix (rn_dev 0 a (rn_at A.leaf (15 - k)) (rn_at A.leaf (15 - j)) 0) (rn_wide s (C k a) (C k (1 - a)) (C j a) (C j (1 - a)) 0)) K (by omega) (fun r a _ => by have := N.lt a; /-> r : ℕ;  a : F r ≠ 0;  x✝ : (fun x => B (x + 2 * (Args.n - 27 + 14))) r ≠ 0;  this : r < 16  ⊢ r ≤ 15 ∧ 15 < r + 16 -/ omega)
    (e.ge.trans_lt (by rw [s]; omega)) (fun k l n => have ⟨a, b⟩ := (J l n two_pos).1; ⟨a, congrArg₂ _ a b⟩) fun _ h _ a _ b c d l => by
      --> h : x✝² < 2;  a : x✝¹ < 16;  b : x✝ < 16;  c : F (15 - x✝¹) ≠ 0;  d : F (15 - x✝) ≠ 0
      --> l : Le x✝² ((fun x => B (x + 2 * (Args.n - 27 + 14))) (15 - x✝)) ((fun x => B (x + 2 * (Args.n - 27 + 14))) (15 - x✝¹))
      --> ⊢ ∃ c, ↑c ≤ 2 ^ 20 / ↑s * cf 1 x✝² ((fun x => B (x + 2 * (Args.n - 27 + 14))) (15 - x✝¹)) ((fun x => B (x + 2 * (Args.n - 27 + 14))) (15 - x✝)) ∧ rn_fix (rn_dev 0 x✝² (rn_at Args.leaf (15 - x✝¹)) (rn_at Args.leaf (15 - x✝)) 0) (rn_wide s (C x✝¹ x✝²) (C x✝¹ (1 - x✝²)) (C x✝ x✝²) (C x✝ (1 - x✝²)) 0) ≤ rn_fix (rn_dev 0 x✝² (rn_at Args.leaf (15 - x✝¹)) (rn_at Args.leaf (15 - x✝)) 0) c
      refine ⟨_, ?_, le_rfl⟩; have := (J a c h).2; simp only [(J a c h).1, (J b d h).1] at this ⊢; exact (wide_spec l this).1
  --> this : Frac (ρ * σ) (last (rho len) (2 * (Args.n - 27) + 43 - (g + 2 * (Args.n - 27 + 14))) Args.e Args.t Args.leaf Args.tail s (fun k => F (15 - k) false) ((fun F k => F (15 - k) false + F (15 - k) true) F) (fun x => C x 0) (fun k => C k 0 + C k 1) fun a k j => rn_fix (rn_dev 0 a (rn_at Args.leaf (15 - k)) (rn_at Args.leaf (15 - j)) 0) (rn_wide s (C k a) (C k (1 - a)) (C j a) (C j (1 - a)) 0))
  simp only [← (V _).2] at this
  --> this : Frac (ρ * σ) (last (rho len) … Args.e Args.t Args.leaf Args.tail s (fun k => F (15 - k) false) (fun k => rn_at Args.leaf (15 - k) / 4294967296) (fun x => C x 0) (fun k => C k 0 + C k 1) …)
  simp only [← (V _).1, last, ← P.eq_1, ← live.eq_1, ← low.eq_1, ← high.eq_1] at this
  exact this

end Slow

theorem Far.start {X n floor e t leaf tail f g q ms B} (N : Far tail B) (Q : Spells q ms) (h : f < 16 ∧ g < 16) :
    letI v (k) := half (rn_tree (10 * tail + (8 - k / 2))) k
    Running X (q <| · + 1) n floor e t leaf tail (run (if q 11 < 8 then 90 else 0) 14 (15 - f) (15 - g) 0 0 0 16777216 (X % 2 ^ 60) (X / 2 ^ 60 % 2 ^ 60)
      (pad (fun k => 4294967296 * (v k / 65536) + v k % 65536) 0) (q 0) 0 (q <| · + 1) n floor e t leaf tail) ms B (f + 14) (g + 14) 1 := by
  refine .inr ⟨_, _, _, _, _, _, _, _, _, _, _, _, _, rfl, ?_, by simp [Frac], by omega, by simp +contextual [pad, ← not_le], ?_, fun r _ => N.zero r (by omega), fun k _ => ?_⟩
  --> ⊢ (if q 11 < 8 then 90 else 0) ≠ 0 → Reads (sel 10 (fun x => q (x + 1)) 0) (q 0) 0 ms
  · exact fun h => reads_start Q (fun _ => by simpa using h) fun _ => sel_eq
  --> ⊢ ∃ y, X / 2 ^ (14 - 14) = 32768 * ((2 ^ if q 11 < 8 then 90 else 0) * y) + 1152921504606846976 * (X / 2 ^ 60 % 2 ^ 60) + X % 2 ^ 60
  · split; /-> h✝ : q 11 < 8  ⊢ ∃ y, X / 2 ^ (14 - 14) = 32768 * (2 ^ 90 * y) + 1152921504606846976 * (X / 2 ^ 60 % 2 ^ 60) + X % 2 ^ 60 -/ exacts [⟨2 ^ 15 * (X / 2 ^ 60 / 2 ^ 60), by omega⟩, ⟨2 ^ 105 * (X / 2 ^ 60 / 2 ^ 60), by omega⟩]
  --> k : ℕ
  --> x✝ : pad (fun k => 4294967296 * ((fun k => half (rn_tree (10 * tail + (8 - k / 2))) k) k / 65536) + (fun k => half (rn_tree (10 * tail + (8 - k / 2))) k) k % 65536) 0 k < 4611686018427387904
  --> ⊢ pad … 0 k = pk (B (2 * 14 + 1 - k))
  rw [pad, Bool.cond_decide]; split; swap; /-> h✝ : ¬k < 16  ⊢ 0 = pk (B (2 * 14 + 1 - k)) -/ · rw [N.zero _ (by omega), pk_zero]
  --> h✝ : k < 16  ⊢ … = pk (B (2 * 14 + 1 - k))
  rw [show _ - k = 15 - k + 14 by omega, ← (N.node _).1]
  --> ⊢ … = rn_at tail (15 - k)
  simp only [rn_at, add_assoc, show min ((15 - k) / 2) 7 + 1 = 8 - k / 2 ∧ 15 - k < 16 ∧ ((15 - k) % 2 = 0 ↔ ¬k % 2 = 0) by omega, ite_not]; /-> ⊢ 4294967296 * (… / 65536) + … % 65536 = 4294967296 * ((if True then if k % 2 = 0 then rn_tree (10 * tail + (8 - k / 2)) / 4294967296 else rn_tree (10 * tail + (8 - k / 2)) % 4294967296 else 0) / 65536) + (if True then if k % 2 = 0 then rn_tree (10 * tail + (8 - k / 2)) / 4294967296 else rn_tree (10 * tail + (8 - k / 2)) % 4294967296 else 0) % 65536 -/ simp [half, cond_eq_ite]

end Rain.Out
end

section -- Prob.Example
/-! How to use the library, on the program Demo.py. Not part of any hand-in. -/

open Prob Chance Numerics Finset
set_option maxHeartbeats 200000

-- A tree whose node `w` has the unknown cost `x w`; `X w` is the cost of its subtree.
variable {x X : ℕ → ℝ} (split : ∀ w, X w ≤ x w + (X (2 * w) + X (2 * w + 1))) (hx : ∀ w, x w ≤ own w)
  (hX : ∀ w, X w ≤ bound w) (hbad : ∀ w (s : ℕ), s < x w → bad w s ≠ 0)

include split hx hX hbad in
theorem walk_ok (n w m : ℕ) (hm : X w ≤ m) : PG (walk n w m · ≠ 0) (X w / m) := by
  induction n using Nat.strong_induction_on generalizing w m with | _ n ih
  --> ih : ∀ m < n, ∀ (w m_1 : ℕ), X w ≤ ↑m_1 → PG (fun x => walk m w m_1 x ≠ 0) (X w / ↑m_1)
  conv => enter [1, d]; rw [walk]
  --> ⊢ PG (fun d => (if n = 0 ∨ m < own w + bound (2 * w) + bound (2 * w + 1) then 1 else if randint d 0 m < own w then bad w (randint d 0 m) else if randint d 0 m < own w + bound (2 * w) then walk (n - 1) (2 * w) (bound (2 * w)) (part d 0) else if randint d 0 m < own w + bound (2 * w) + bound (2 * w + 1) then walk (n - 1) (2 * w + 1) (bound (2 * w + 1)) (part d 0) else 0) ≠ 0) (X w / ↑m)
  by_cases h : n = 0 ∨ m < own w + bound (2 * w) + bound (2 * w + 1) <;> simp only [h, ↓reduceIte]
  --> h : n = 0 ∨ m < own w + bound (2 * w) + bound (2 * w + 1)  ⊢ PG (fun d => 1 ≠ 0) (X w / ↑m)
  · exact .of_all (by simp) (div_le_one_of_le₀ hm (by simp))
  --> h : ¬(n = 0 ∨ m < own w + bound (2 * w) + bound (2 * w + 1))
  --> ⊢ PG (fun d => (if randint d 0 m < own w then bad w (randint d 0 m) else …) ≠ 0) (X w / ↑m)
  have kid (v) := (ih (n - 1) (by omega) v _ (hX v)).part 0
  --> kid : ∀ (v : ℕ), PG (fun d => walk (n - 1) v (bound v) (part d 0) ≠ 0) (X v / ↑(bound v))
  have me : Covers (1 * x w) 0 (own w) fun u _ => bad w u :=
    .below (fun k hk => .of_all (by simp [hbad w k hk]) le_rfl) zero_le_one (hx w)
  --> me : Covers (1 * x w) 0 (own w) fun u x => bad w u
  peel
  --> ⊢ PG (Then (fun d => randint d 0 m) fun a d => (if a < own w then bad w a else if a < own w + bound (2 * w) then … else if a < … then … else 0) ≠ 0) (X w / ↑m)
  refine .covers (me.ite (.ite (.const (kid _) _ rfl) (.ite (.const (kid _) _ rfl) .zero))) ?_
  --> ⊢ X w / ↑m ≤ (1 * x w + (↑(bound (2 * w)) * (X (2 * w) / ↑(bound (2 * w))) + (↑(bound (2 * w + 1)) * (X (2 * w + 1) / ↑(bound (2 * w + 1))) + 0))) / ↑m
  have e (v) : X v ≤ bound v * (X v / bound v) := by
    have := hX v; /-> this : X v ≤ ↑(bound v) -/ by_cases z : bound v = 0 <;> simp_all [mul_div_cancel₀]
  grw [← e, ← e, split]; /-> ⊢ (x w + (X (2 * w) + X (2 * w + 1))) / ↑m ≤ (1 * x w + (X (2 * w) + (X (2 * w + 1) + 0))) / ↑m -/ simp

include split hx hX hbad in
theorem visit_ok (n w t : ℕ) : Hits (X w / t) (visit n w t) := by
  induction n using Nat.strong_induction_on generalizing w with | _ n ih
  --> ih : ∀ m < n, ∀ (w : ℕ), Hits (X w / ↑t) (visit m w t)
  conv => enter [2, d]; rw [visit]
  --> ⊢ Hits (X w / ↑t) fun d => if n = 0 then 1000000 else if bound w ≤ t then walk n w t d else if bad w t ≠ 0 then 1000000 else bad w (randint d 0 t) + ∑ c ∈ range 2, visit (n - 1) (2 * w + c) t (part d c)
  split_ifs with a b c
  --> a : n = 0  ⊢ Hits (X w / ↑t) fun d => 1000000
  · exact .fail (by simp)
  --> a : ¬n = 0;  b : bound w ≤ t  ⊢ Hits (X w / ↑t) fun d => walk n w t d
  · exact .of_prob (walk_ok split hx hX hbad n w t ((hX w).trans (mod_cast b)))
  --> a : ¬n = 0;  b : ¬bound w ≤ t;  c : bad w t ≠ 0  ⊢ Hits (X w / ↑t) fun d => 1000000
  · exact .fail (by simp)
  --> a : ¬n = 0;  b : ¬bound w ≤ t;  c : ¬bad w t ≠ 0
  --> ⊢ Hits (X w / ↑t) fun d => bad w (randint d 0 t) + ∑ c ∈ range 2, visit (n - 1) (2 * w + c) t (part d c)
  have me : Covers (1 * x w) 0 t fun u _ => bad w u :=
    .below (fun k hk => .of_all (by simp [hbad w k hk]) le_rfl) zero_le_one (not_lt.1 (mt (hbad w t) c))
  --> me : Covers (1 * x w) 0 t fun u x => bad w u
  refine ((me.hits (j := 0)).add (.sum fun c _ => (ih (n - 1) (by omega) (2 * w + c)).part c)).le ?_
  --> ⊢ X w / ↑t ≤ 1 * x w / ↑t + ∑ i ∈ range 2, X (2 * w + i) / ↑t
  grw [split]; /-> ⊢ (x w + (X (2 * w) + X (2 * w + 1))) / ↑t ≤ 1 * x w / ↑t + ∑ i ∈ range 2, X (2 * w + i) / ↑t -/ simp [sum_range_succ, add_div]

theorem sample_mean : EG (sample ·) (9 / 2) := by
  refine (EG.chain 9 sample.x 0 (fun t a d => a + randint d (t + 1) 2) (fun t a => a + (9 - t) / 2)
    (by simp [sample.x]) (fun d t _ => by rw [sample.x]; simp) (fun d t _ => ?_) (· - 1)).mono
    (by simp [sample]) (by simp)
  --> d : Draw;  t : ℕ;  x✝ : t < 9
  --> ⊢ EG (fun e => ↑(sample.x d t + randint e (t + 1) 2) + (9 - ↑(t + 1)) / 2) (↑(sample.x d t) + (9 - ↑t) / 2)
  peel
  --> ⊢ EG (Then (fun d => randint d (t + 1) 2) fun a d_1 => ↑(sample.x d t + a) + (9 - ↑(t + 1)) / 2) (↑(sample.x d t) + (9 - ↑t) / 2)
  refine .rand _ two_pos (fun k _ => .of_le fun _ => le_rfl) ?_
  --> ⊢ ↑2 * (↑(sample.x d t) + (9 - ↑t) / 2) ≤ ∑ k ∈ range 2, (↑(sample.x d t + k) + (9 - ↑(t + 1)) / 2)
  simp [sum_range_succ]; /-> ⊢ 2 * (↑(sample.x d t) + (9 - ↑t) / 2) ≤ ↑(sample.x d t) + (9 - (↑t + 1)) / 2 + (↑(sample.x d t) + 1 + (9 - (↑t + 1)) / 2) -/ linarith

theorem loop_ok {m : ℝ} (h : Bet m (sample · / 90)) : PL (loop 0 0 · = 0) (Real.exp (-(10 * (m - 0.05)))) := by
  refine (h.test 10 0.05 (by norm_num) 100).mono (fun d => ?_) le_rfl
  --> d : Draw
  --> ⊢ loop 0 0 d = 0 → ∃ t ≤ 100, 10 ≤ ↑t ∧ ∑ i ∈ range t, ↑(sample (part d i)) / 90 ≤ ↑t * 5e-2
  suffices ∀ t s, t ≤ 100 → s = ∑ i ∈ range t, (sample (part d i) / 90 : ℝ) → loop t s d = 0 → _ from
    this 0 0 (by simp) (by simp)
  --> ⊢ ∀ (t : ℕ) (s : ℝ), t ≤ 100 → s = … → loop t s d = 0 → ∃ t ≤ 100, 10 ≤ ↑t ∧ ∑ i ∈ range t, ↑(sample (part d i)) / 90 ≤ ↑t * 5e-2
  intro t s
  --> t : ℕ;  s : ℝ
  fun_induction loop t s d with
  --> h : 10 ≤ t ∧ s ≤ ↑t * 5e-2  ⊢ t ≤ 100 → … → 0 = 0 → …
  | case1 t s h => exact fun a b _ => ⟨t, a, mod_cast h.1, b ▸ h.2⟩
  --> h✝ : ¬(10 ≤ t ∧ s ≤ ↑t * 5e-2);  h : t < 100
  --> ih : t + 1 ≤ 100 → s + ↑(sample (part d t)) / 90 = ∑ i ∈ range (t + 1), ↑(sample (part d i)) / 90 → loop (t + 1) (s + ↑(sample (part d t)) / 90) d = 0 → ∃ t ≤ 100, 10 ≤ ↑t ∧ ∑ i ∈ range t, ↑(sample (part d i)) / 90 ≤ ↑t * 5e-2
  --> ⊢ t ≤ 100 → … → loop (t + 1) (s + ↑(sample (part d t)) / 90) d = 0 → …
  | case2 t s _ h ih => exact fun _ b => ih h (by rw [sum_range_succ, b])
  --> h✝¹ : ¬(10 ≤ t✝ ∧ s✝ ≤ ↑t✝ * 5e-2);  h✝ : ¬t✝ < 100
  --> ⊢ t✝ ≤ 100 → s✝ = ∑ i ∈ range t✝, ↑(sample (part d i)) / 90 → 1 = 0 → …
  | case3 => simp

-- Measurability is needed only for `bind` and `chain`, which use a result adaptively.
theorem sample_simple : Simple sample := by
  have h (t) : Simple (sample.x · t) := by
    induction t using Nat.strong_induction_on with | _ t ih
    --> ih : ∀ m < t, Simple fun x => sample.x x m
    conv => enter [1, d]; rw [sample.x]
    --> ⊢ Simple fun d => if t = 0 then 0 else sample.x d (t - 1) + randint d t 2
    simple
  exact h 9

theorem walk_simple (n w m) : Simple (walk n w m) := by
  induction n using Nat.strong_induction_on generalizing w m with | _ n ih
  --> ih : ∀ m < n, ∀ (w m_1 : ℕ), Simple (walk m w m_1)
  conv => enter [1, d]; rw [walk]
  --> ⊢ Simple fun d => if n = 0 ∨ m < own w + bound (2 * w) + bound (2 * w + 1) then 1 else if randint d 0 m < own w then bad w (randint d 0 m) else if randint d 0 m < own w + bound (2 * w) then walk (n - 1) (2 * w) (bound (2 * w)) (part d 0) else if randint d 0 m < own w + bound (2 * w) + bound (2 * w + 1) then walk (n - 1) (2 * w + 1) (bound (2 * w + 1)) (part d 0) else 0
  simple

example (n w m) : Simple (visit n w m) := by
  have := walk_simple
  induction n using Nat.strong_induction_on generalizing w m with | _ n ih
  conv => enter [1, d]; rw [visit]
  simple

example : Simple fun d => walk (sample (part d 1)) 1 2 (part (part d (randint (part d 3) 0 5)) 1) := by
  have := walk_simple; have := sample_simple
  simple

example (n) : Indep (fun d => ∑ i ∈ range n, sample (part (part d i) 3)) fun d => sample (part d n) + randint d 0 2 := by
  indep
end

section -- Prob.Twice
/-! Further attempts, each `k` times weaker, if the first one fails. -/

namespace Prob.Est
open Chance Real
variable {X R : ℝ} {C : Draw → ℝ}

theorem thin (h : Est X C) {k : ℝ} (hk : 1 ≤ k) : Est (X / k) fun d => C d / if C d < 999 then k else 1 := by
  have l := inv_le_one_of_one_le₀ hk
  --> l : k⁻¹ ≤ 1
  refine ⟨fun d => by have := h.1 d; positivity, ((((h.2.const_mul (exp_nonneg X)).const_mul (a := (k : ℝ)⁻¹) (by positivity)).add
    (.of_le fun _ => le_refl (1 - (k : ℝ)⁻¹))).const_mul (exp_nonneg (-(X / k)))).mono (fun d => ?_) (by simp [← exp_add])⟩
  --> d : Draw
  --> ⊢ disc ((fun d => C d / if C d < 999 then k else 1) d) ≤ rexp (-(X / k)) * (k⁻¹ * (rexp X * disc (C d)) + (1 - k⁻¹))
  dsimp only; by_cases c : C d < 1000
  --> c : C d < 1000
  --> ⊢ disc (C d / if C d < 999 then k else 1) ≤ rexp (-(X / k)) * (k⁻¹ * (rexp X * disc (C d)) + (1 - k⁻¹))
  · have := h.1 d
    --> this : 0 ≤ C d
    have : C d / k ≤ C d / (if C d < 999 then k else 1) := by split; rfl; grw [div_eq_mul_inv, l]; /-> h✝ : ¬C d < 999  ⊢ C d * 1 ≤ C d / 1 -/ simp
    grw [disc_le, ← this, disc, if_pos c, ← exp_add, show X + -C d = -(C d - X) by ring, ← exp_chord (by positivity) l, ← exp_add]
    --> ⊢ rexp (-(C d / k)) ≤ rexp (-(X / k) + -(k⁻¹ * (C d - X)))
    gcongr exp ?_; /-> ⊢ -(C d / k) ≤ -(X / k) + -(k⁻¹ * (C d - X)) -/ exact le_of_eq (by ring)
  --> c : ¬C d < 1000
  --> ⊢ disc (C d / if C d < 999 then k else 1) ≤ rexp (-(X / k)) * (k⁻¹ * (rexp X * disc (C d)) + (1 - k⁻¹))
  · simpa [disc, c, show ¬C d < 999 by linarith, exp_pos]

theorem bet (h : Est X C) (l : X ≤ 500) : Bet (X - 1e-5) C := by
  refine (h.2.add (.of_le fun _ => le_refl (exp (-500 + -X)))).mono (fun d => by rw [disc]; split <;> simp [exp_nonneg]; linarith) ?_
  --> ⊢ rexp (-X) + rexp (-500 + -X) ≤ rexp (-(X - 1e-5))
  have : exp (-500) ≤ 1e-5 := by grw [exp_neg, ← quadratic_le_exp_of_nonneg (x := 500)] <;> norm_num
  grw [neg_sub, sub_eq_add_neg, exp_add, exp_add, this, ← add_one_le_exp 1e-5]; /-> ⊢ rexp (-X) + 1e-5 * rexp (-X) ≤ (1e-5 + 1) * rexp (-X) -/ linarith

theorem sequel {k : ℕ → ℕ} {C : ℕ → Draw → ℝ} {P : Draw → Prop} (h : ∀ i, Est (X / k i) (C i)) (hR : R ≤ 500) (pass : (1 : ℝ) / 10 ^ 9 < law.real {d | P d})
    (hP : ∀ d, P d → ∃ t ≤ 30, 20.725 ≤ ∑ i ∈ .range t, (R / k i - C i (part d i))) : X ≤ R := by
  by_contra! l
  --> l : R < X  ⊢ False
  have (i) (_ : i < 30) := ((h i).le (Y := R / k i) (by gcongr)).bet (by grw [hR, div_eq_mul_inv, Nat.cast_inv_le_one, mul_one])
  --> this : ∀ i < 30, Bet (R / ↑(k i) - 1e-5) (C i)
  refine absurd (PL.final (c := 0) (X := 20.7247) ((Bet.ville this 20.7247).mono (fun d ⟨t, l, p⟩ => ⟨t, l, ?_⟩) (by simp)) pass hP) (by norm_num)
  --> d : Draw;  x✝ : ∃ t ≤ 30, 20.725 ≤ ∑ i ∈ Finset.range t, (R / ↑(k i) - C i (part d i));  t : ℕ
  --> l : t ≤ 30;  p : 20.725 ≤ ∑ i ∈ Finset.range t, (R / ↑(k i) - C i (part d i))
  --> ⊢ 20.7247 ≤ ∑ i ∈ Finset.range t, (R / ↑(k i) - 1e-5 - C i (part d i))
  rify at l; simp at p ⊢; /-> l : ↑t ≤ 30;  p : 20.725 ≤ ∑ x ∈ Finset.range t, R / ↑(k x) - ∑ x ∈ Finset.range t, C x (part d x)  ⊢ 20.7247 ≤ ∑ x ∈ Finset.range t, R / ↑(k x) - ↑t * 1e-5 - ∑ x ∈ Finset.range t, C x (part d x) -/ linarith only [l, p]

end Prob.Est
end

section -- Rain.Bow
/-! From the rate of a test to the probability that a survivor needs. -/

namespace Rain.Trial
open Chance Finset Prob Real
noncomputable section
variable {φ a s b v z x k : ℝ} {typ bent : ℕ} {N : Draw → ℕ}

/-- What a test with the span `z` does to the violation `v`. -/
def Tested (typ : ℕ) (s b z v : ℝ) (N : Draw → ℕ) : Prop :=
  if typ = 2 then Hits (b * v) N else (∀ d, N d ≠ 0) ∨ 0 < z ∧ Hits ((if typ = 1 then b / z else b * max s (0.1 * z) / (z * z)) * v) N

theorem tail (h : 0 ≤ v) : exp (-(6 * v)) ≤ 1 - 3.98 * v / (1 + v) ^ 2 := by
  grw [exp_neg, ← sum_le_exp_of_nonneg (x := 6 * v) (by positivity) 8] <;> norm_num [sum_range_succ, Nat.factorial]; swap; /-> ⊢ 0 < 1 + 6 * v + (6 * v) ^ 2 / 2 + (6 * v) ^ 3 / 6 + (6 * v) ^ 4 / 24 + (6 * v) ^ 5 / 120 + (6 * v) ^ 6 / 720 + (6 * v) ^ 7 / 5040 -/ positivity
  --> ⊢ (1 + 6 * v + (6 * v) ^ 2 / 2 + (6 * v) ^ 3 / 6 + (6 * v) ^ 4 / 24 + (6 * v) ^ 5 / 120 + (6 * v) ^ 6 / 720 + (6 * v) ^ 7 / 5040)⁻¹ ≤ 1 - 199 / 50 * v / (1 + v) ^ 2
  have a (k) : 0 ≤ v ^ k * (v - 0.95) ^ 2 := by positivity
  have b := pow_nonneg h
  --> b : ∀ (n : ℕ), 0 ≤ v ^ n
  field_simp; /-> ⊢ 2 * 24 * 120 * 720 * 5040 * 50 * (1 + v) ^ 2 ≤ ((((((1 + 6 * v) * 2 + 6 ^ 2 * v ^ 2 + 6 ^ 2 * v ^ 3 * 2) * 24 + 6 ^ 4 * v ^ 4 * 2) * 120 + 6 ^ 5 * v ^ 5 * 2 * 24) * 720 + 6 ^ 6 * v ^ 6 * 2 * 24 * 120) * 5040 + 6 ^ 7 * v ^ 7 * 2 * 24 * 120 * 720) * (50 * (1 + v) ^ 2 - v * 199) -/ linarith only [a 1, a 2, a 3, a 4, a 5, a 6, a 7, b 1, b 2, b 3, b 4, b 5, b 6, b 7, b 8, b 9]

def arc (typ : ℕ) (s v : ℝ) : ℝ := if typ = 0 then 3.98 * (s * v + max (v - s) 0 ^ 2 / 4) else v

def Done (typ bent : ℕ) (s b φ v : ℝ) (N : Draw → ℕ) : Prop :=
  0 < v → if typ = 2 then Hits (b * v) N else typ < 2 ∧ bent ≤ typ ∧ b = (if typ = 0 then 6 else 1) → Rate (arc typ s v) (φ ^ (2 - typ)) N

theorem arc_eq (h : s ≤ v) : arc 0 s v = 0.995 * (s + v) ^ 2 := by simp [arc, h]; /-> ⊢ 3.98 * (s * v + (v - s) ^ 2 / 4) = 0.995 * (s + v) ^ 2 -/ ring

theorem odds_lt (h : 0 ≤ x) : x / (x + 1) ≤ 1 - exp (-x) := by grw [exp_neg, ← add_one_le_exp]; /-> ⊢ x / (x + 1) ≤ 1 - (x + 1)⁻¹ -/ exact le_of_eq (by field)

theorem arc_le (s0 : 0 ≤ s) (v0 : 0 < v) (z0 : 0 < z) (l : s ≤ z) : arc 0 s v ≤ (z + v) ^ 2 * (1 - exp (-(6 * max s (0.1 * z) / (z * z) * v))) := by
  have k {s v z : ℝ} (s0 : 0 ≤ s) (v0 : 0 < v) (z0 : 0 < z) (l : s ≤ z) : 3.98 * (s * v) ≤ (z + v) ^ 2 * (1 - exp (-(6 * s / (z * z) * v))) := by
    grw [show 6 * s / (z * z) * v = s / z * (6 * (v / z)) by ring, exp_chord (by positivity) (by bound), tail (by positivity)]
    --> ⊢ 3.98 * (s * v) ≤ (z + v) ^ 2 * (1 - (s / z * (1 - 3.98 * (v / z) / (1 + v / z) ^ 2) + (1 - s / z)))
    exact le_of_eq (by field)
  obtain h | h := le_total v s
  --> h : v ≤ s
  · grw [← le_max_left, ← k s0 v0 z0 l]; /-> ⊢ arc 0 s v ≤ 3.98 * (s * v) -/ simp [arc, h]
  --> h : s ≤ v
  rw [arc_eq h]
  --> ⊢ 0.995 * (s + v) ^ 2 ≤ (z + v) ^ 2 * (1 - rexp (-(6 * max s (0.1 * z) / (z * z) * v)))
  obtain c | c := le_total z (2 * s)
  --> c : z ≤ 2 * s
  · obtain ⟨e, e0, rfl⟩ : ∃ e ≥ 0, v = e + (s + e) := ⟨(v - s) / 2, by linarith, by ring⟩
    --> ⊢ 0.995 * (s + (e + (s + e))) ^ 2 ≤ (z + (e + (s + e))) ^ 2 * (1 - rexp (-(6 * max s (0.1 * z) / (z * z) * (e + (s + e)))))
    refine le_trans (by linarith only) ((@k (s + e) (s + e) (z + e) (by linarith) (by linarith) (by linarith) (by linarith)).trans ?_)
    --> ⊢ (z + e + (s + e)) ^ 2 * (1 - rexp (-(6 * (s + e) / ((z + e) * (z + e)) * (s + e)))) ≤ …
    grw [← le_max_left, add_assoc]; gcongr _ * (1 - exp (-(?_ * ?_))); swap; /-> ⊢ s + e ≤ e + (s + e) -/ linarith
    --> ⊢ 6 * (s + e) / ((z + e) * (z + e)) ≤ 6 * s / (z * z)
    field_simp; /-> ⊢ (s + e) * z ^ 2 ≤ s * (z + e) ^ 2 -/ linear_combination z * e * c + s * sq_nonneg e
  --> c : 2 * s ≤ z
  have a := le_max_left s (0.1 * z); have b := le_max_right s (0.1 * z); have := s0.trans a
  --> a : s ≤ max s (0.1 * z);  b : 0.1 * z ≤ max s (0.1 * z);  this : 0 ≤ max s (0.1 * z)
  generalize max s _ = m at *
  --> m : ℝ;  a : s ≤ m;  b : 0.1 * z ≤ m;  this : 0 ≤ m
  --> ⊢ 0.995 * (s + v) ^ 2 ≤ (z + v) ^ 2 * (1 - rexp (-(6 * m / (z * z) * v)))
  grw [← odds_lt (by positivity)]; field_simp
  --> ⊢ 0.995 * (s + v) ^ 2 * (v * 6 * m + z ^ 2) ≤ v * (z + v) ^ 2 * 6 * m
  have p : z ^ 2 ≤ 12 * m * (z - s) := by obtain e | e := le_total s (0.1 * z) <;> nlinarith only [a, b, c, e, z0]
  have q : s * z ≤ m * (2 * (z - s)) := by gcongr; /-> ⊢ z ≤ 2 * (z - s) -/ linarith
  linear_combination v ^ 2 * p + 3 * v * (z + s) * q + z ^ 2 * s * h + (by positivity : 0 ≤ 3 * v * s ^ 2 * z + 0.005 * (s + v) ^ 2 * (6 * m * v + z ^ 2))

theorem Tested.rate (h : Tested typ s b z v N) (t : typ ≠ 2) (b0 : 0 ≤ b) (v0 : 0 < v) (l : x ≤ a)
    (e : 0 < z → x ≤ a * (1 - exp (-((if typ = 1 then b / z else b * max s (0.1 * z) / (z * z)) * v)))) : Rate x a N := by
  obtain h | ⟨z0, h⟩ := (if_neg t).mp h
  --> h : ∀ (d : Draw), N d ≠ 0
  exacts [⟨1, zero_le_one, .of_all h le_rfl, by simpa⟩, ⟨_, by simp only [sub_nonneg, exp_le_one_iff, neg_nonpos]; positivity, h.prob, e z0⟩]

theorem Tested.done (h : Tested typ s b z v N) (s0 : 0 ≤ s) (l : s ≤ z) (e : z + v ≤ φ) : Done typ bent s b φ v N := fun v0 => by
  --> ⊢ if typ = 2 then Hits (b * v) N else (typ < 2 ∧ bent ≤ typ ∧ b = if typ = 0 then 6 else 1) → Rate (arc typ s v) (φ ^ (2 - typ)) N
  split; /-> h✝ : typ = 2  ⊢ Hits (b * v) N -/ exact (if_pos ‹_›).mp h
  --> h✝ : ¬typ = 2
  --> ⊢ (typ < 2 ∧ bent ≤ typ ∧ b = if typ = 0 then 6 else 1) → Rate (arc typ s v) (φ ^ (2 - typ)) N
  rintro ⟨t, -, rfl⟩
  --> t : typ < 2;  h : Tested typ s (if typ = 0 then 6 else 1) z v N
  have := s0.trans l
  --> this : 0 ≤ z
  refine .le (h.rate t.ne (by positivity) v0 ?_ fun z0 => ?_) le_rfl (pow_le_pow_left₀ (by positivity) e _) <;> interval_cases typ
  --> h✝ : ¬0 = 2;  t : 0 < 2;  h : Tested 0 s (if 0 = 0 then 6 else 1) z v N
  --> ⊢ arc 0 s v ≤ (z + v) ^ (2 - 0)
  · grw [arc, if_pos rfl, ← l, max_le (le_abs_self (v - s)) (abs_nonneg _), sq_abs]; /-> ⊢ 3.98 * (s * v + (v - s) ^ 2 / 4) ≤ (s + v) ^ (2 - 0) -/ linarith [sq_nonneg (s + v)]
  --> h✝ : ¬1 = 2;  t : 1 < 2;  h : Tested 1 s (if 1 = 0 then 6 else 1) z v N
  --> ⊢ arc 1 s v ≤ (z + v) ^ (2 - 1)
  · simpa [arc]
  --> z0 : 0 < z;  h✝ : ¬0 = 2;  t : 0 < 2;  h : Tested 0 s (if 0 = 0 then 6 else 1) z v N
  --> ⊢ arc 0 s v ≤ (z + v) ^ (2 - 0) * (1 - rexp (-((if 0 = 1 then (if 0 = 0 then 6 else 1) / z else (if 0 = 0 then 6 else 1) * max s (0.1 * z) / (z * z)) * v)))
  · exact arc_le s0 v0 z0 l
  --> z0 : 0 < z;  h✝ : ¬1 = 2;  t : 1 < 2;  h : Tested 1 s (if 1 = 0 then 6 else 1) z v N
  --> ⊢ arc 1 s v ≤ (z + v) ^ (2 - 1) * (1 - rexp (-((if 1 = 1 then (if 1 = 0 then 6 else 1) / z else (if 1 = 0 then 6 else 1) * max s (0.1 * z) / (z * z)) * v)))
  · grw [← odds_lt (by positivity)]; /-> ⊢ arc 1 s v ≤ (z + v) ^ (2 - 1) * (… * v / ((if 1 = 1 then (if 1 = 0 then 6 else 1) / z else (if 1 = 0 then 6 else 1) * max s (0.1 * z) / (z * z)) * v + 1)) -/ simp [arc, field, add_comm]

/-- A small violation is found more often than it need be. -/
theorem Tested.small (h : Tested 0 s 6 z v N) (s0 : 0 ≤ s) (v0 : 0 < v) (l : s ≤ z) (e : z + v ≤ φ) (a : s ≤ k / 7) (b : s + v ≤ 2 * (k / 7)) : Rate (arc 0 s v) (k * φ) N := by
  have := s0.trans l
  --> this : 0 ≤ z
  refine ((h.rate (x := 0.6 * v) (by simp) (by simp) v0 (by linarith) fun z0 => ?_).le le_rfl e).scale k ?_ le_rfl (by linarith)
  --> z0 : 0 < z
  --> ⊢ 0.6 * v ≤ (z + v) * (1 - rexp (-((if 0 = 1 then 6 / z else 6 * max s (0.1 * z) / (z * z)) * v)))
  · grw [if_neg zero_ne_one, ← le_max_right, ← odds_lt (by positivity)]; field_simp; /-> ⊢ 0.6 * (v * 6 * 0.1 + z) ≤ (z + v) * 6 * 0.1 -/ linarith
  --> ⊢ arc 0 s v ≤ k * (0.6 * v)
  obtain h | h := le_total v s <;> simp [arc, h] <;> nlinarith

theorem toss {K : ℝ → Draw → ℕ} (h : Rate x (φ ^ 2) (K s) ∧ Rate x (φ ^ 2) (K z) ∨ Rate x (k * φ) (K s)) (p : 0 < φ) (l : k ≤ a) (e : a ≤ φ) :
    Rate x (φ ^ 2) fun d => K (if randint d 0 16777216 * a < 16777216 * k then s else z) (part d 0) := by
  obtain ⟨⟨p, p0, P, i⟩, q, q0, Q, j⟩ | ⟨q, q0, Q, j⟩ := h
  --> p : ℝ;  p0 : p ≥ 0;  P : PG (fun x => K s x ≠ 0) p;  i : x ≤ φ ^ 2 * p;  q : ℝ;  q0 : q ≥ 0
  --> Q : PG (fun x => K z x ≠ 0) q;  j : x ≤ φ ^ 2 * q
  · refine ⟨min p q, le_min p0 q0, PG.rand (g := fun (u : ℕ) d => K (if u * a < 16777216 * k then s else z) (part d 0) ≠ 0) (fun _ => min p q) (by simp) (fun _ _ => ?_) (by simp), ?_⟩
    --> x✝¹ : ℕ;  x✝ : x✝¹ < 16777216
    --> ⊢ PG (fun d => K (if ↑x✝¹ * a < 16777216 * k then s else z) (part d 0) ≠ 0) (min p q)
    · split; /-> h✝ : ↑x✝¹ * a < 16777216 * k  ⊢ PG (fun d => K s (part d 0) ≠ 0) (min p q) -/ exacts [(P.part 0).le (by simp), (Q.part 0).le (by simp)]
    --> ⊢ x ≤ φ ^ 2 * min p q
    · exact min_rec' (x ≤ _ * ·) i j
  --> q : ℝ;  q0 : q ≥ 0;  Q : PG (fun x => K s x ≠ 0) q;  j : x ≤ k * φ * q
  refine ⟨max (k / φ * q) 0, by simp, max_rec' _ (((PG.rand_lt 0 (n := 16777216) ((div_le_one p).2 (l.trans e)) (by simp)).and (Q.part 0) q0).mono (fun d h => ?_) le_rfl)
    (.zero le_rfl), by grw [j, ← le_max_left]; /-> ⊢ k * φ * q ≤ φ ^ 2 * (k / φ * q) -/ exact le_of_eq (by field)⟩
  --> d : Draw;  h : ↑(randint d 0 16777216) < ↑16777216 * (k / φ) ∧ K s (part d 0) ≠ 0
  --> ⊢ (fun d => K (if ↑(randint d 0 16777216) * a < 16777216 * k then s else z) (part d 0)) d ≠ 0
  beta_reduce; rw [if_pos (by grw [e, ← lt_div_iff₀ p, mul_div_assoc]; simpa using h.1)]; /-> ⊢ K s (part d 0) ≠ 0 -/ exact h.2

end
end Rain.Trial
end

section -- Rain.Pick
/-! Lists of edges. -/

namespace Rain
open Numerics

def edge (id wt mv next : ℕ) : ℕ := 67108864 * next + 524288 * mv + 2048 * wt + id

def InGroup (g c : ℕ) : Prop := g / 16 ≤ c ∧ c < g / 16 + g % 16

noncomputable def pick (T : ℕ → ℕ) : ℕ → ℕ → ℕ → ℕ → ℕ
  | 0, _, _, _ => 0
  | t + 1, i, k, r => letI w := rn_edges i; letI m := k * (w / 2048 % 256 * T (w % 2048))
    if r < m then 16 * r + (t + 1) else if w = 0 then 0 else pick T t (i + 1) k (r - m)

/-- `sum` and `F` come from the template `scan`, with the values `T`. -/
structure Scan (T : ℕ → ℕ) (sum : ℕ → ℕ → ℕ) (t : ℕ) (F : ℕ → ℕ → ℕ → ℕ) : Prop where
  add (t i) : letI w := rn_edges i; sum t i = if t = 0 then 0 else if t ≠ 0 ∧ w ≠ 0 then w / 2048 % 256 * T (w % 2048) + sum (t - 1) (i + 1) else 0
  take (i k r) : F i k r = pick T t i k r := by intros; simp only [pick, add_assoc, Nat.reduceAdd]; rfl

variable {T sum t F} (S : Scan T sum t F) {i w : ℕ}
include S

theorem Scan.miss (k r) : F i k (k * sum t i + r) = 0 := by
  rw [S.take]; replace S := S.add
  --> S : ∀ (t i : ℕ), sum t i = if t = 0 then 0 else if t ≠ 0 ∧ rn_edges i ≠ 0 then rn_edges i / 2048 % 256 * T (rn_edges i % 2048) + sum (t - 1) (i + 1) else 0
  --> ⊢ pick T t i k (k * sum t i + r) = 0
  induction t generalizing i with rw [S, pick] | succ t ih =>
  --> ih : ∀ {i : ℕ}, pick T t i k (k * sum t i + r) = 0  ⊢ (long)
  by_cases z : rn_edges i = 0 <;> simp [z, mul_add, add_assoc, ih]

theorem Scan.hit (h : rn_has t i w = 1) : ∃ lo s, (0 < s ∧ s ≤ t) ∧ rn_edges (i + t - s) = w ∧ lo + w / 2048 % 256 * T (w % 2048) ≤ sum t i ∧
    ∀ k, ∀ r < k * (w / 2048 % 256 * T (w % 2048)), F i k (k * lo + r) = 16 * r + s := by
  simp only [S.take]; replace S := S.add
  --> S : ∀ (t i : ℕ), sum t i = if t = 0 then 0 else if t ≠ 0 ∧ rn_edges i ≠ 0 then rn_edges i / 2048 % 256 * T (rn_edges i % 2048) + sum (t - 1) (i + 1) else 0
  --> ⊢ ∃ lo s, (0 < s ∧ s ≤ t) ∧ rn_edges (i + t - s) = w ∧ … ∧ ∀ (k r : ℕ), … → pick T t i k (k * lo + r) = 16 * r + s
  fun_induction rn_has t i w with try omega
  --> z : ¬(t = 0 ∨ rn_edges i = 0);  e : rn_edges i = w;  h : 1 = 1
  | case2 t i z e => exact ⟨0, t, by omega, by simpa, by rw [S]; clear S; grind, fun k r l => by cases t <;> simp [pick, e, l] at z ⊢⟩
  | case3 t i z e ih =>
    --> z : ¬(t = 0 ∨ rn_edges i = 0);  e : ¬rn_edges i = w
    --> ih : rn_has (t - 1) (i + 1) w = 1 → ∃ lo s, (0 < s ∧ s ≤ t - 1) ∧ rn_edges (i + 1 + (t - 1) - s) = w ∧ lo + w / 2048 % 256 * T (w % 2048) ≤ sum (t - 1) (i + 1) ∧ ∀ (k r : ℕ), r < k * (w / 2048 % 256 * T (w % 2048)) → pick T (t - 1) (i + 1) k (k * lo + r) = 16 * r + s
    --> h : rn_has (t - 1) (i + 1) w = 1
    obtain ⟨lo, s, a, b, c, d⟩ := ih h
    --> lo s : ℕ;  a : 0 < s ∧ s ≤ t - 1;  b : rn_edges (i + 1 + (t - 1) - s) = w
    --> c : lo + w / 2048 % 256 * T (w % 2048) ≤ sum (t - 1) (i + 1)
    --> d : ∀ (k r : ℕ), r < k * (w / 2048 % 256 * T (w % 2048)) → pick T (t - 1) (i + 1) k (k * lo + r) = 16 * r + s
    rw [not_or] at z
    --> z : ¬t = 0 ∧ ¬rn_edges i = 0
    exact ⟨rn_edges i / 2048 % 256 * T (rn_edges i % 2048) + lo, s, by omega, b ▸ congrArg _ (by omega), by rw [S, if_neg z.1, if_pos z]; /-> ⊢ rn_edges i / 2048 % 256 * T (rn_edges i % 2048) + lo + w / 2048 % 256 * T (w % 2048) ≤ rn_edges i / 2048 % 256 * T (rn_edges i % 2048) + sum (t - 1) (i + 1) -/ omega,
      fun k r l => by rw [← Nat.sub_one_add_one z.1, pick]; simp [z, mul_add, add_assoc, d k r l]⟩

end Rain
end

section -- Rain.Track
/-! A track is the middle of a way. Its entry `i ≤ n - 27` is `128 q + mv`: the state after `i` more bits, and the moves that led to it. -/

namespace Rain
open Finset Base Numerics Prob Chance
noncomputable section

/-- The name of the state `q`, when `j` bits of the middle are left. -/
def idOf (X j q : ℕ) : ℕ := rn_case (rn_state q (X / 2 ^ (j + 14)))

def diff (X i : ℕ) : ℕ := (rn_bit X i + rn_bit X (i + 1)) % 2

def nameOf (t X j q : ℕ) : ℕ := rn_case (rn_state q (X / 2 ^ (j + 14)) + 3 * t)

def caseOf (t X j q : ℕ) : ℕ := rn_case (rn_state q (X / 2 ^ (j + 15)) + 3 * t + (1 + diff X (j + 14)))

structure Step (X j q q' wt mv : ℕ) : Prop where
  small : wt < 256 ∧ q / 12 ≤ q' / 12 + 1
  has : ∀ t < 2, InGroup (rn_group (2048 * (2 * (3 * t + (1 + diff X (j + 14))) + q % 12 / 6) + nameOf t X (j + 1) q)) (caseOf t X j q) ∧
    rn_has 6 (6 * caseOf t X j q) (edge (nameOf t X j q') wt mv (q' - 12 * (q / 12 - 1))) = 1
  plain : rn_has 6 (6 * (12 * (X / 2 ^ (j + 14) % 4 + 4 * (X / 2 ^ (j + 12 + q / 12) % 8)) + q % 12)) (edge (q' - 12 * (q / 12 - 1)) wt mv (q' - 12 * (q / 12 - 1))) = 1
  rise : q' < 12 * (q / 12 - 1) + 36

def wordAt (n : ℕ) (acc : ℕ → ℕ) (a i : ℕ) : ℕ := if i < n - 27 + 10 then if i < n - 27 then acc (n - 27 - (i + 1)) else a / 262144 else 0

/-- The template `route`. -/
def worthOf (n X e t floor : ℕ) (acc : ℕ → ℕ) (a z : ℕ) : ℕ := letI w := wordAt n acc a
  rn_worth n floor e t (rn_leaf (near n X) + a % 1024) (rn_leaf (far X) + z % 1024) (z / 1024 % 16) (z / 16384 % 16) (X % 2 ^ 60) (X / 2 ^ 60 % 2 ^ 60) (X / 2 ^ 120 % 2 ^ 60) (X / 2 ^ 180 % 2 ^ 60) (z / 262144)
    (w 0) (w 10) (w 20) (w 30) (w 40) (w 50) (w 60) (w 70) (w 80) (w 90) (w 100) (w 110) (w 120) (w 130) (w 140) (w 150) (w 160) (w 170) (w 180) (w 190) (w 200) (w 210) (w 220)

def Packs (n : ℕ) (o acc : ℕ → ℕ) : Prop := ∀ i < n - 27, acc i = rn_push (if i = 0 ∨ (n - 27 - i) % 10 = 0 then 1 else acc (i - 1)) (o (i + 1) % 128)

structure Track (n X e t : ℕ) (o wt : ℕ → ℕ) (ρ : ℝ) : Prop where
  ends : o 0 % 128 = 0 ∧ o (n - 27) / 128 < 192
  state : ∀ i ≤ n - 27, letI q := o i / 128; 12 ≤ q ∧ q % 12 / 6 = e ∧ 2 * (q / 12) ≤ 15 + i
  step : ∀ i < n - 27, Step X (n - 27 - (i + 1)) (o i / 128) (o (i + 1) / 128) (wt i) (o (i + 1) % 128)
  nonneg : 0 ≤ ρ
  mean (acc) : Packs n o acc → n ≤ 240 → EG (fun d => letI a := rn_near (near n X) (o 0 / 128) d; letI z := rn_far (X % 2 ^ 60) (o (n - 27) / 128) d
    (if min z a = 0 then 0 else worthOf n X e t 0 acc a z : ℕ)) (16777216 * ρ)
  alive (acc) : Packs n o acc → PG (fun d => letI a := rn_near (near n X) (o 0 / 128) d; letI z := rn_far (X % 2 ^ 60) (o (n - 27) / 128) d
    z ≠ 0 ∧ a ≠ 0 ∧ (n ≤ 240 → randint d 0 16777216 < worthOf n X e t (randint d 0 16777216) acc a z)) ρ

def trackMass (n X e : ℕ) (o wt : ℕ → ℕ) : ℝ :=
  rn_total (near n X) (o 0 / 128) * (∏ i ∈ range (n - 27), (wt i / 256 : ℝ)) * rn_layer (rn_S * (9 * (2 * rn_flip X 16384 + e) + 8) + idOf X 0 (o (n - 27) / 128))

end
end Rain
end

section -- Rain.Kinds
/-! A trail is a path of the chain, whose kinds remember which sites beyond `g` are dead. -/

namespace Rain.Chain
open Numerics
noncomputable section
set_option synthInstance.maxSize 200000

structure St where (k h i : ℕ)

namespace St
variable (X : ℕ) (s : St) (m : ℕ)
def site (e : ℕ) := if s.k / 6 = e then s.i else 2 * s.h + rn_odd s.k
def Ok := s.k < 12 ∧ 14 ≤ s.i ∧ s.i < 2 * s.h + rn_odd s.k
def bits := (rn_bit X (s.i / 2 - 1) + rn_bit X (s.h - 1)) % 2 + 2 * diff X (if s.k < 6 then s.i / 2 - 1 else s.h - 2)
def next := rn_next s.k (1 - s.i % 2) (s.bits X) m
end St

variable {X e m b f g f' g' f0 g0 k z : ℕ} {S S0 : ℕ → Prop} {s t : St} {ms : List ℕ} {a : ℝ} {P : St → ℝ → Prop}

theorem odd_lt (k) : rn_odd k < 2 := by rw [rn_odd]; /-> ⊢ (if k = 10 then 1 else k % 2) < 2 -/ split <;> omega

theorem bits_lt : s.bits X < 4 := by rw [St.bits, diff]; /-> ⊢ (rn_bit X (s.i / 2 - 1) + rn_bit X (s.h - 1)) % 2 + 2 * ((rn_bit X (if s.k < 6 then s.i / 2 - 1 else s.h - 2) + rn_bit X ((if s.k < 6 then s.i / 2 - 1 else s.h - 2) + 1)) % 2) < 4 -/ omega

structure Link (X : ℕ) (s : St) (m z : ℕ) (t : St) : Prop where
  next : s.next X m = z
  small : m < 8 ∧ 0 < z / 64 ∧ z / 64 < 29
  after : t.k = z % 16 ∧ t.h + z / 16 % 2 = s.h ∧ t.i + 1 + z / 32 % 2 = s.i
  same : t.k / 6 = s.k / 6 ∧ rn_odd t.k = z / 16 % 2 ∧ z / 32 % 2 ≤ s.i % 2
  fall : 2 * t.h + rn_odd t.k < 2 * s.h + rn_odd s.k

inductive Path (X : ℕ) (P : St → ℝ → Prop) : St → List ℕ → ℝ → Prop
  | nil {s : St} {a : ℝ} : s.Ok → s.h ≤ 14 → P s a → Path X P s [] a
  | cons {s t : St} {m z : ℕ} {ms : List ℕ} {a : ℝ} : s.Ok → Link X s m z t → Path X P t ms a → Path X P s (m :: ms) ((z / 64 : ℕ) / 32 * a)

theorem Path.ok (h : Path X P s ms a) : s.Ok := by cases h <;> assumption

theorem Path.length (h : Path X P s ms a) : ms.length + 14 ≤ s.i ∧ s.h ≤ 14 + ms.length := by
  induction h with
  --> a : s✝.Ok;  b : s✝.h ≤ 14;  a✝ : P s✝ a✝¹  ⊢ [].length + 14 ≤ s✝.i ∧ s✝.h ≤ 14 + [].length
  | nil a b => exact ⟨a.2.1, b⟩
  --> a✝¹ : s✝.Ok;  l : Link X s✝ m✝ z✝ t✝;  a✝ : Path X P t✝ ms✝ a✝²
  --> ih : ms✝.length + 14 ≤ t✝.i ∧ t✝.h ≤ 14 + ms✝.length
  --> ⊢ (m✝ :: ms✝).length + 14 ≤ s✝.i ∧ s✝.h ≤ 14 + (m✝ :: ms✝).length
  | cons _ l _ ih => have := l.after; rw [List.length_cons]; /-> this : t✝.k = z✝ % 16 ∧ t✝.h + z✝ / 16 % 2 = s✝.h ∧ t✝.i + 1 + z✝ / 32 % 2 = s✝.i  ⊢ ms✝.length + 1 + 14 ≤ s✝.i ∧ s✝.h ≤ 14 + (ms✝.length + 1) -/ omega

theorem next_spec : ∀ k < 12, ∀ v < 2, ∀ b < 4, ∀ m < 8, letI z := rn_next k v b m; letI h := z / 16 % 2; letI l := z / 32 % 2; z ≠ 0 →
    (0 < z / 64 ∧ z / 64 < 29) ∧ (z % 16 / 6 = k / 6 ∧ rn_odd (z % 16) = h ∧ v + l < 2) ∧ z / 64 = (4 + 3 * (m / 4)) * 4 ^ (if k < 6 then h else v + l) ∧
    if k < 6 then l = m / 4 ∧ h + rn_odd k = m / 2 % 2 + 1 else l = m / 2 % 2 ∧ h + rn_odd k = m / 4 + 1 := by decide +kernel

def Mono (S : ℕ → Prop) : Prop := ∀ r, r % 2 = 0 → S r → S (r + 1)

def Claim (k g d r : ℕ) : Prop :=
  if k < 6 then r + 1 = g ∧ 4 ≤ k ∨ r + 2 = g ∧ 2 ≤ k ∧ g % 2 + d < 2 else r = g + 1 ∧ 9 ≤ k ∨ r = g + 2 ∧ k % 3 = 2
deriving Decidable

def Knows (k d : ℕ) : Prop := k < 8 ∨ d = if k = 9 then 1 else 0 deriving Decidable

deriving instance Decidable for Next, Past

def Dead (x b k g g' r : ℕ) : Prop := Next x b g r ∧ Past (k / 6) g' r ∨ ∃ j ∈ [r + 1, r + 2], Claim k g (diff x 1) j ∧ Next x b j r deriving Decidable

/-- In coordinates where `g` is 4 or 5. The next bit of `f` is `y`. -/
def Local (k v m : ℕ) : Prop := ∀ y < 2, ∀ x < 8,
    letI g := 4 + if k < 6 then 1 - v else rn_odd k; letI f := 2 + if k < 6 then rn_odd k else 1 - v
    letI g' := g - (m / 4 + 1); letI b := (m + if k < 6 then rn_bit x 1 else y) % 2
    letI z := rn_next k v ((y + rn_bit x 1) % 2 + 2 * diff x (1 - k / 6)) m
    letI K r := Dead x b k g g' r ∨ r % 2 = 0 ∧ Dead x b k g g' (r + 1)
    Next x b g g' → Next y b f (f - (m / 2 % 2 + 1)) → Knows k (diff x 1) → ¬K g' →
      z ≠ 0 ∧ Knows (z % 16) (diff x (g' / 2 - 1)) ∧ ∀ r < 7, Claim (z % 16) g' (diff x (g' / 2 - 1)) r → K r
deriving Decidable

theorem local_step : ∀ k < 12, ∀ v < 2, ∀ m < 8, Local k v m := by decide +kernel

theorem claim_add {d r c} : Claim k (g + 2 * c) d (r + 2 * c) ↔ Claim k g d r := by simp [Claim, add_right_comm _ (2 * c)]

theorem past_add {c} : Past e (g + c) (f + c) ↔ Past e g f := by simp [Past]

def St.At (s : St) (e f g : ℕ) : Prop := s.k < 6 ∧ e = 0 ∧ s.i = g ∧ 2 * s.h + rn_odd s.k = f ∨ s.k / 6 = 1 ∧ e = 1 ∧ s.i = f ∧ 2 * s.h + rn_odd s.k = g

def Fits (X : ℕ) (S : ℕ → Prop) (k g : ℕ) : Prop := Knows k (diff X (g / 2 - 1)) ∧ ∀ r, Claim k g (diff X (g / 2 - 1)) r → ¬S r

theorem fits_step (M : Move X e S m b f g f' g') (l : S g') (mono : Mono S) (ok : s.Ok) (A : s.At e f g) (F : Fits X (fun r => ∃ r', Next X b r r' ∧ S r') s.k g) :
    s.next X m ≠ 0 ∧ Fits X S (s.next X m % 16) g' := by
  obtain ⟨⟨hm, hf, hg, hb⟩, nf, ng, -, first⟩ := M
  --> nf : Next X b f f';  ng : Next X b g g';  first : ∀ (r : ℕ), Next X b g r → S r → ¬Past e g' r
  --> hm : m < 8;  hf : f' + (m / 2 % 2 + 1) = f;  hg : g' + (m / 4 + 1) = g
  --> hb : b = (m + rn_bit X (min f g / 2 - 1)) % 2
  have := odd_lt s.k; rw [St.Ok] at ok; rw [St.At] at A
  --> ok : s.k < 12 ∧ 14 ≤ s.i ∧ s.i < 2 * s.h + rn_odd s.k
  --> A : s.k < 6 ∧ e = 0 ∧ s.i = g ∧ 2 * s.h + rn_odd s.k = f ∨ s.k / 6 = 1 ∧ e = 1 ∧ s.i = f ∧ 2 * s.h + rn_odd s.k = g
  --> this : rn_odd s.k < 2
  obtain ⟨c, g, g', rfl, rfl, h, h'⟩ : ∃ c u v, g = u + 2 * c ∧ g' = v + 2 * c ∧ u / 2 = 2 ∧ (v = 3 ∨ v = 4) :=
    ⟨g / 2 - 2, g % 2 + 4, 4 - g' % 2, by clear hb hf hg; /-> ⊢ g = g % 2 + 4 + 2 * (g / 2 - 2) ∧ g' = 4 - g' % 2 + 2 * (g / 2 - 2) ∧ (g % 2 + 4) / 2 = 2 ∧ (4 - g' % 2 = 3 ∨ 4 - g' % 2 = 4) -/ rcases ng with _ | ⟨-, _⟩ <;> omega⟩
  --> ⊢ St.next X s m ≠ 0 ∧ Fits X S (St.next X s m % 16) (g' + 2 * c)
  obtain ⟨x, hx, B⟩ : ∃ x < 8, ∀ i < 3, rn_bit x i = rn_bit X (i + c) := ⟨X / 2 ^ c % 2 ^ 3, Nat.mod_lt _ (by simp), fun i h => by rw [bit_mod _ h, bit_div]⟩
  have D (i j) (h : i < 2 ∧ j = i + c) : diff X j = diff x i := by rw [diff, diff, B _ (by omega), B _ (by omega), h.2, add_right_comm]
  have N {r r'} (h : 2 ≤ r ∧ r < 8) : Next X b (r + 2 * c) (r' + 2 * c) ↔ Next x b r r' := by
    clear * - h B; rw [Next, Next, B _ (by omega), show (r + 2 * c) / 2 - 1 = r / 2 - 1 + c by omega]; /-> ⊢ (r + 2 * c) % 2 = 1 ∧ r' + 2 * c + 1 = r + 2 * c ∨ rn_bit X (r / 2 - 1 + c) = b ∧ r' + 2 * c + 1 = 2 * ((r + 2 * c) / 2) ↔ r % 2 = 1 ∧ r' + 1 = r ∨ rn_bit X (r / 2 - 1 + c) = b ∧ r' + 1 = 2 * (r / 2) -/ omega
  have K (r) (h : Dead x b s.k g g' r) : ¬S (r + 2 * c) := fun l => by
    --> r : ℕ;  h : Dead x b s.k g g' r;  l : S (r + 2 * c)  ⊢ False
    obtain rfl : s.k / 6 = e := by clear * - A; omega
    clear A hb hf hg h'
    obtain ⟨a, b⟩ | ⟨j, -, b, d⟩ := h
    --> nf : Next X b✝ f f';  F : Fits X (fun r => ∃ r', Next X b✝ r r' ∧ S r') s.k (g + 2 * c)
    --> ng : Next X b✝ (g + 2 * c) (g' + 2 * c);  h : g / 2 = 2
    --> N : ∀ {r r' : ℕ}, 2 ≤ r ∧ r < 8 → (Next X b✝ (r + 2 * c) (r' + 2 * c) ↔ Next x b✝ r r')
    --> first : ∀ (r : ℕ), Next X b✝ (g + 2 * c) r → S r → ¬Past (s.k / 6) (g' + 2 * c) r;  a : Next x b✝ g r
    --> b : Past (s.k / 6) g' r
    · exact first _ ((N (by omega)).2 a) l (past_add.2 b)
    --> nf : Next X b✝ f f';  F : Fits X (fun r => ∃ r', Next X b✝ r r' ∧ S r') s.k (g + 2 * c)
    --> ng : Next X b✝ (g + 2 * c) (g' + 2 * c);  h : g / 2 = 2
    --> N : ∀ {r r' : ℕ}, 2 ≤ r ∧ r < 8 → (Next X b✝ (r + 2 * c) (r' + 2 * c) ↔ Next x b✝ r r')
    --> first : ∀ (r : ℕ), Next X b✝ (g + 2 * c) r → S r → ¬Past (s.k / 6) (g' + 2 * c) r;  j : ℕ
    --> b : Claim s.k g (diff x 1) j;  d : Next x b✝ j r
    exact F.2 (j + 2 * c) (by rwa [claim_add, D 1 _ (by omega)]) ⟨_, (N (by rw [Claim] at b; split at b <;> omega)).2 d, l⟩
  replace K (r) (h : Dead x b s.k g g' r ∨ r % 2 = 0 ∧ Dead x b s.k g g' (r + 1)) (l : S (r + 2 * c)) : False :=
    h.elim (K _ · l) fun a => K _ a.2 (add_right_comm r .. ▸ mono _ (by simpa using a.1) l)
  have L := local_step s.k ok.1 (1 - s.i % 2) (by omega) m hm _ (bit_lt X (f / 2 - 1)) x hx
  have E : s.k / 6 = e ∧ (4 + if s.k < 6 then 1 - (1 - s.i % 2) else rn_odd s.k) = g ∧ (if s.k < 6 then rn_odd s.k else 1 - (1 - s.i % 2)) = f % 2 ∧ g - (m / 4 + 1) = g' := by
    clear hb hf h'; split <;> omega
  have G : (m + if s.k < 6 then rn_bit x 1 else rn_bit X (f / 2 - 1)) % 2 = b ∧ (rn_bit X (f / 2 - 1) + rn_bit x 1) % 2 + 2 * diff x (1 - e) = s.bits X := by
    rw [hb, St.bits, B 1 (by simp)]; clear hb hf hg h' E; rw [D (1 - e) _ (by split <;> omega)]
    --> ⊢ (m + if s.k < 6 then rn_bit X (1 + c) else rn_bit X (f / 2 - 1)) % 2 = (m + rn_bit X (min f (g + 2 * c) / 2 - 1)) % 2 ∧ (rn_bit X (f / 2 - 1) + rn_bit X (1 + c)) % 2 + 2 * diff x (1 - e) = (rn_bit X (s.i / 2 - 1) + rn_bit X (s.h - 1)) % 2 + 2 * diff x (1 - e)
    split; rw [add_comm (rn_bit ..)]
    --> h✝ : s.k < 6
    --> ⊢ (m + rn_bit X (1 + c)) % 2 = … ∧ (rn_bit X (1 + c) + rn_bit X (f / 2 - 1)) % 2 + 2 * diff x (1 - e) = …
    all_goals constructor <;> congr 4 <;> omega
  simp only [E, G] at L; clear E G A hb hg
  obtain ⟨z, k, C⟩ := L ((N (by omega)).1 ng) (by have := bit_lt X (f / 2 - 1); clear * - this nf hf; simp [Next, bit_eq _ 0] at nf ⊢; /-> nf : f % 2 = 1 ∧ f' + 1 = f ∨ rn_bit X (f / 2 - 1) = b ∧ f' + 1 = 2 * (f / 2);  this : rn_bit X (f / 2 - 1) < 2  ⊢ f % 2 = 1 ∧ 2 + f % 2 - (m / 2 % 2 + 1) + 1 = 2 + f % 2 ∨ rn_bit X (f / 2 - 1) % 2 = b ∧ 2 + f % 2 - (m / 2 % 2 + 1) = 1 -/ omega)
    (by rw [← D 1]; exacts [F.1, by omega]) (K _ · l)
  --> z : rn_next s.k (1 - s.i % 2) (St.bits X s) m ≠ 0
  --> k : Knows (rn_next s.k (1 - s.i % 2) (St.bits X s) m % 16) (diff x (g' / 2 - 1))
  --> C : ∀ r < 7, Claim (rn_next s.k (1 - s.i % 2) (St.bits X s) m % 16) g' (diff x (g' / 2 - 1)) r → Dead x b s.k g g' r ∨ r % 2 = 0 ∧ Dead x b s.k g g' (r + 1)
  rw [Fits, D (g' / 2 - 1) _ (by omega)]
  --> ⊢ St.next X s m ≠ 0 ∧ Knows (St.next X s m % 16) (diff x (g' / 2 - 1)) ∧ ∀ (r : ℕ), Claim (St.next X s m % 16) (g' + 2 * c) (diff x (g' / 2 - 1)) r → ¬S r
  refine ⟨z, k, fun r a l => ?_⟩
  --> r : ℕ;  a : Claim (St.next X s m % 16) (g' + 2 * c) (diff x (g' / 2 - 1)) r;  l : S r  ⊢ False
  obtain ⟨r, hr, rfl⟩ : ∃ u < 7, r = u + 2 * c := ⟨r - 2 * c, by clear * - a h'; rw [Claim] at a; /-> a : if St.next X s m % 16 < 6 then r + 1 = g' + 2 * c ∧ 4 ≤ St.next X s m % 16 ∨ r + 2 = g' + 2 * c ∧ 2 ≤ St.next X s m % 16 ∧ (g' + 2 * c) % 2 + diff x (g' / 2 - 1) < 2 else r = g' + 2 * c + 1 ∧ 9 ≤ St.next X s m % 16 ∨ r = g' + 2 * c + 2 ∧ St.next X s m % 16 % 3 = 2  ⊢ r - 2 * c < 7 ∧ r = r - 2 * c + 2 * c -/ split at a <;> omega⟩
  exact K _ (C r hr (claim_add.1 a)) l

theorem St.At.ok (A : s.At e f g) (p : Past e f g) (l : 14 ≤ min f g) : s.Ok := by
  obtain ⟨_, rfl, _⟩ | ⟨_, rfl, _⟩ := A <;> change _ < _ at p <;> refine ⟨?_, ?_, ?_⟩ <;> omega

theorem trail_basic (T : Trail X e S0 f0 g0 ms S f g) (mono : Mono S0) (p : Past e f0 g0) : S g ∧ Mono S ∧ Past e f g ∧ min f0 g0 ≤ min f g := by
  induction T with | nil h => simp [*] | cons _ M ih =>
  --> a✝ : Trail X e S0 f0 g0 ms✝ S✝ f'✝ g'✝;  M : Move X e S✝ m✝ b✝ f✝ g✝ f'✝ g'✝
  --> ih : S✝ g'✝ ∧ Mono S✝ ∧ Past e f'✝ g'✝ ∧ min f0 g0 ≤ min f'✝ g'✝
  --> ⊢ (fun r => ∃ r', Next X b✝ r r' ∧ S✝ r') g✝ ∧ (Mono fun r => ∃ r', Next X b✝ r r' ∧ S✝ r') ∧ Past e f✝ g✝ ∧ min f0 g0 ≤ min f✝ g✝
  refine ⟨⟨_, M.nextg, ih.1⟩, fun r e ⟨u, n, l⟩ => ⟨u, ?_, l⟩, M.past, ih.2.2.2.trans (min_le_min (Nat.le.intro M.code.2.1) (Nat.le.intro M.code.2.2.1))⟩
  --> p : Past e✝ f0 g0;  a✝ : Trail X e✝ S0 f0 g0 ms✝ S✝ f'✝ g'✝;  M : Move X e✝ S✝ m✝ b✝ f✝ g✝ f'✝ g'✝
  --> ih : S✝ g'✝ ∧ Mono S✝ ∧ Past e✝ f'✝ g'✝ ∧ min f0 g0 ≤ min f'✝ g'✝;  r : ℕ;  e : r % 2 = 0
  --> x✝ : (fun r => ∃ r', Next X b✝ r r' ∧ S✝ r') r;  u : ℕ;  n : Next X b✝ r u;  l : S✝ u
  --> ⊢ Next X b✝ (r + 1) u
  clear ih; rw [Next] at n ⊢; rw [show (r + 1) / 2 = r / 2 by omega]; /-> n : r % 2 = 1 ∧ u + 1 = r ∨ rn_bit X (r / 2 - 1) = b✝ ∧ u + 1 = 2 * (r / 2)  ⊢ (r + 1) % 2 = 1 ∧ u + 1 = r + 1 ∨ rn_bit X (r / 2 - 1) = b✝ ∧ u + 1 = 2 * (r / 2) -/ omega

theorem trail_path (T : Trail X e S0 f0 g0 ms S f g) (mono : Mono S0) (p : Past e f0 g0) (l : 14 ≤ min f0 g0 ∧ max f0 g0 < 30)
    (h : ∀ s : St, s.Ok → s.At e f0 g0 → Fits X S0 s.k g0 → P s (rn_gauge f0 g0 * a)) (A : s.At e f g) (F : Fits X S s.k g) :
    Path X P s ms (rn_gauge f g * a / 14 ^ ms.length) := by
  induction T generalizing s with
  --> a✝ : S0 g0;  A : s.At e f0 g0;  F : Fits X S0 s.k g0
  --> ⊢ Path X P s [] (rn_gauge f0 g0 * a / 14 ^ [].length)
  | nil => exact .nil (A.ok p l.1) (by rw [St.At] at A; omega) (by simpa using h s (A.ok p l.1) A F)
  | @cons ms S m b f g f' g' T M ih =>
  --> m b f' g' : ℕ;  T : Trail X e S0 f0 g0 ms S f' g';  M : Move X e S m b f g f' g'
  --> ih : ∀ {s : St}, s.At e f' g' → Fits X S s.k g' → Path X P s ms (rn_gauge f' g' * a / 14 ^ ms.length)
  --> F : Fits X (fun r => ∃ r', Next X b r r' ∧ S r') s.k g
  --> ⊢ Path X P s (m :: ms) (rn_gauge f g * a / 14 ^ (m :: ms).length)
  obtain ⟨live, mono, -, le⟩ := trail_basic T mono p
  --> live : S g';  mono : Mono S;  le : min f0 g0 ≤ min f' g'
  obtain ⟨hm, rfl, rfl, -⟩ := M.code
  --> hm : m < 8;  F : Fits X (fun r => ∃ r', Next X b r r' ∧ S r') s.k (g' + (m / 4 + 1))
  --> M : Move X e S m b (f' + (m / 2 % 2 + 1)) (g' + (m / 4 + 1)) f' g'
  --> A : s.At e (f' + (m / 2 % 2 + 1)) (g' + (m / 4 + 1))
  --> ⊢ Path X P s (m :: ms) (rn_gauge (f' + (m / 2 % 2 + 1)) (g' + (m / 4 + 1)) * a / 14 ^ (m :: ms).length)
  have ok := A.ok M.past (by omega)
  --> ok : s.Ok
  obtain ⟨nz, F⟩ := fits_step M live mono ok A F
  --> nz : St.next X s m ≠ 0;  F : Fits X S (St.next X s m % 16) g'
  have N := next_spec _ ok.1 _ (by omega) _ bits_lt m hm nz
  rw [← St.next] at N; generalize E : s.next X m = z at *
  --> z : ℕ;  E : St.next X s m = z;  nz : z ≠ 0;  F : Fits X S (z % 16) g'
  --> N : (0 < z / 64 ∧ z / 64 < 29) ∧ (z % 16 / 6 = s.k / 6 ∧ rn_odd (z % 16) = z / 16 % 2 ∧ 1 - s.i % 2 + z / 32 % 2 < 2) ∧ (z / 64 = (4 + 3 * (m / 4)) * 4 ^ if s.k < 6 then z / 16 % 2 else 1 - s.i % 2 + z / 32 % 2) ∧ if s.k < 6 then z / 32 % 2 = m / 4 ∧ z / 16 % 2 + rn_odd s.k = m / 2 % 2 + 1 else z / 32 % 2 = m / 2 % 2 ∧ z / 16 % 2 + rn_odd s.k = m / 4 + 1
  obtain ⟨small, same, gain, N⟩ := N
  --> small : 0 < z / 64 ∧ z / 64 < 29
  --> same : z % 16 / 6 = s.k / 6 ∧ rn_odd (z % 16) = z / 16 % 2 ∧ 1 - s.i % 2 + z / 32 % 2 < 2
  --> gain : z / 64 = (4 + 3 * (m / 4)) * 4 ^ if s.k < 6 then z / 16 % 2 else 1 - s.i % 2 + z / 32 % 2
  --> N : if s.k < 6 then z / 32 % 2 = m / 4 ∧ z / 16 % 2 + rn_odd s.k = m / 2 % 2 + 1 else z / 32 % 2 = m / 2 % 2 ∧ z / 16 % 2 + rn_odd s.k = m / 4 + 1
  have := odd_lt s.k; have o : _ ∧ _ := ok; clear l le nz; rw [St.At] at A
  --> A : s.k < 6 ∧ e = 0 ∧ s.i = g' + (m / 4 + 1) ∧ 2 * s.h + rn_odd s.k = f' + (m / 2 % 2 + 1) ∨ s.k / 6 = 1 ∧ e = 1 ∧ s.i = f' + (m / 2 % 2 + 1) ∧ 2 * s.h + rn_odd s.k = g' + (m / 4 + 1)
  --> this : rn_odd s.k < 2;  o : s.k < 12 ∧ 14 ≤ s.i ∧ s.i < 2 * s.h + rn_odd s.k
  convert Path.cons (t := ⟨z % 16, s.h - z / 16 % 2, s.i - 1 - z / 32 % 2⟩) ok ⟨E, ⟨hm, small⟩, ?_, ?_, ?_⟩ (ih ?_ F) using 1
  --> ⊢ … / 14 ^ (m :: ms).length = ↑(z / 64) / 32 * (rn_gauge f' g' * a / 14 ^ ms.length)
  · rw [rn_gauge, show (f' + _) / 2 = f' / 2 + if s.k < 6 then z / 16 % 2 else 1 - s.i % 2 + z / 32 % 2 by clear gain small; split_ifs at N ⊢ <;> omega, gain, rn_gauge]
    --> ⊢ 1.75 ^ (g' + (m / 4 + 1)) * ↑(4 ^ (f' / 2 + if s.k < 6 then z / 16 % 2 else 1 - s.i % 2 + z / 32 % 2)) * a / 14 ^ (m :: ms).length = ↑((4 + 3 * (m / 4)) * 4 ^ if s.k < 6 then z / 16 % 2 else 1 - s.i % 2 + z / 32 % 2) / 32 * (1.75 ^ g' * ↑(4 ^ (f' / 2)) * a / 14 ^ ms.length)
    generalize (if s.k < 6 then z / 16 % 2 else _) = j
    --> j : ℕ
    --> ⊢ 1.75 ^ (g' + (m / 4 + 1)) * ↑(4 ^ (f' / 2 + j)) * a / 14 ^ (m :: ms).length = ↑((4 + 3 * (m / 4)) * 4 ^ j) / 32 * …
    obtain e | e : m / 4 = 0 ∨ m / 4 = 1 := by clear * - hm; omega
    all_goals simp [e]; ring
  --> ⊢ { k := z % 16, h := s.h - z / 16 % 2, i := s.i - 1 - z / 32 % 2 }.k = z % 16 ∧ { k := z % 16, h := s.h - z / 16 % 2, i := s.i - 1 - z / 32 % 2 }.h + z / 16 % 2 = s.h ∧ { k := z % 16, h := s.h - z / 16 % 2, i := s.i - 1 - z / 32 % 2 }.i + 1 + z / 32 % 2 = s.i
  all_goals clear gain small; simp only [St.At, true_and]; split at N <;> omega

end
end Rain.Chain
end

section -- Rain.Ends
/-! Walking through the rows to a leaf. -/

namespace Rain.Chain
open Finset Numerics Prob Chance
noncomputable section
variable {A B : ℕ → Draw → Prop} {a b : ℝ} {n m root c acc unit res e i : ℕ} {E : End} {d d' : Draw}

/-- The probabilities of `A u`, `u < n`, add up to at least `a`. -/
def Cov (a : ℝ) (n : ℕ) (A : ℕ → Draw → Prop) : Prop := ∃ lo len p, lo + len ≤ n ∧ a ≤ len * p ∧ 0 ≤ p ∧ ∀ r < len, PG (A (lo + r)) p

theorem Cov.all : Cov n n fun _ _ => True := ⟨0, n, 1, by simp [PG.of_all]⟩

theorem Cov.shift (h : Cov a n A) (o) (l : o + n ≤ m) (hb : b ≤ a) (H : ∀ u < n, ∀ d, A u d → B (o + u) d) : Cov b m B :=
  let ⟨lo, len, p, a, b, c, h⟩ := h
  ⟨o + lo, len, p, by omega, hb.trans b, c, fun r l => (h r l).mono (add_assoc o .. ▸ H _ (by omega)) le_rfl⟩

theorem Cov.rand (h : Cov a n A) (j) (u : ∀ u, Uses (· ≠ j) (A u)) : ∃ p ≥ 0, a ≤ n * p ∧ PG (fun d => A (randint d j n) d) p := by
  obtain ⟨lo, len, p, l, b, c, h⟩ := h
  --> lo len : ℕ;  p : ℝ;  l : lo + len ≤ n;  b : a ≤ ↑len * p;  c : 0 ≤ p
  --> h : ∀ r < len, PG (A (lo + r)) p
  rcases n.eq_zero_or_pos with rfl | hn
  --> l : lo + len ≤ 0  ⊢ ∃ p ≥ 0, a ≤ ↑0 * p ∧ PG (fun d => A (randint d j 0) d) p
  · exact ⟨0, le_rfl, by simp_all, .zero le_rfl⟩
  --> hn : n > 0
  refine ⟨len * p / n, by positivity, by rwa [mul_div_cancel₀ _ (by positivity)], PG.rand (if · ∈ Ico lo (lo + len) then p else 0) hn (fun k _ => ?_) ?_
    fun k => Uses.indep (A := (· = j)) (by indep) (u k) fun _ => id⟩
  --> k : ℕ;  x✝ : k < n  ⊢ PG (A k) (if k ∈ Ico lo (lo + len) then p else 0)
  · split; /-> h✝ : k ∈ Ico lo (lo + len)  ⊢ PG (A k) p -/ exacts [by have := h (k - lo); grind, .zero le_rfl]
  --> ⊢ ↑n * (↑len * p / ↑n) ≤ ∑ k ∈ range n, if k ∈ Ico lo (lo + len) then p else 0
  rw [sum_ite_mem, inter_eq_right.2 (by grind)]; /-> ⊢ ↑n * (↑len * p / ↑n) ≤ ∑ i ∈ Ico lo (lo + len), p -/ simp [field]

theorem redraw {F : ℕ → ℕ → Draw → ℕ} {U : ℕ} (hU : U ∣ 524288) (u : ∀ u, Uses (· ≠ i) (F 524288 u))
    (h : ∀ K u d, K % U ≠ 0 → F K u d = F 524288 (randint d i (524288 * n)) d)
    (H : ∀ k : ℕ, Cov (k * (U * a)) (k * (U * n)) (F (U * k) · · = res)) (K : ℕ) : Cov (K * a) (K * n) (F K · · = res) := by
  replace H (K : ℕ) : U ∣ K → Cov (K * a) (K * n) (F K · · = res) := by rintro ⟨k, rfl⟩; /-> k : ℕ  ⊢ Cov (↑(U * k) * a) (U * k * n) fun x1 x2 => F (U * k) x1 x2 = res -/ convert H k using 1 <;> push_cast <;> ring
  refine if z : K % U = 0 then H K (Nat.dvd_of_mod_eq_zero z) else ?_
  --> z : ¬K % U = 0
  obtain ⟨p, p0, l, P⟩ := (H _ hU).rand i fun _ d e => congrArg (· = res) (u _ d e)
  --> p : ℝ;  p0 : p ≥ 0;  l : ↑524288 * a ≤ ↑(524288 * n) * p
  --> P : PG (fun d => F 524288 (randint d i (524288 * n)) d = res) p
  refine ⟨0, K * n, p, by simp, ?_, p0, fun r l => ?_⟩
  --> ⊢ ↑K * a ≤ ↑(K * n) * p
  · push_cast at l ⊢; /-> l : 524288 * a ≤ 524288 * ↑n * p  ⊢ ↑K * a ≤ ↑K * ↑n * p -/ linear_combination (K : ℝ) * l / 524288
  --> r : ℕ;  l : r < K * n  ⊢ PG ((fun x1 x2 => F K x1 x2 = res) (0 + r)) p
  simpa only [h K _ _ z] using P

theorem le_mul (a b : ℕ) : a * b / 2 ^ 32 ≤ (rn_mul a b : ℝ) := by
  have : a * b = a * (4294967296 * (b / 4294967296) + 65536 * (b / 65536 % 65536) + b % 65536) := congrArg _ (by omega)
  simp only [mul_add, mul_left_comm a] at this
  --> this : a * b = 4294967296 * (a * (b / 4294967296)) + 65536 * (a * (b / 65536 % 65536)) + a * (b % 65536)
  rw [div_le_iff₀' (by simp), rn_mul]; norm_cast; /-> ⊢ a * b ≤ 2 ^ 32 * (a * (b / 4294967296) + (a * (b / 65536 % 65536) + (4294967295 + a * (b % 65536)) / 65536) / 65536) -/ omega

name_lets Halt (root s r acc : ℕ) := rn_stop root s r acc
name_lets R (t row K u acc unit : ℕ) := rn_rows t row K u acc unit with k u1

theorem rows_uses {A t row K u} (h : ∀ i < t + min 1 (K % 32), A (4 * i + 1 + min 1 unit)) : Uses A (rn_rows t row K u acc unit) := fun d e => by
  --> ⊢ rn_rows t row K u acc unit (mix A A d e) = rn_rows t row K u acc unit d
  induction t using Nat.strongRecOn generalizing row K u acc unit with | _ t ih =>
  --> ih : ∀ m < t, ∀ {acc unit row K u : ℕ}, (∀ i < m + min 1 (K % 32), A (4 * i + 1 + min 1 unit)) → rn_rows m row K u acc unit (mix A A d e) = rn_rows m row K u acc unit d
  rw [R.def, R.def t, show R.u1 t row K u unit (mix A A d e) = R.u1 t row K u unit d from if_ctx_congr .rfl (fun _ => rfl) fun _ => randint_mix (h t (by omega))]
  exact if_ctx_congr .rfl (fun _ => rfl) fun _ => ih _ (by omega) fun i _ => by convert h i (by omega) using 2; /-> x✝¹ : ¬(R.r row (R.k K) (R.u1 t row K u unit d) = 0 ∨ t = 0);  i : ℕ;  x✝ : i < t - 1 + min 1 (R.k K * (R.w row (R.k K) (R.u1 t row K u unit d) / 2048 % 256) % 32)  ⊢ min 1 (8 * unit) = min 1 unit -/ omega

theorem rows_again {t row} (K u d) (h : K % 32 ≠ 0) :
    rn_rows t row K u acc unit d = rn_rows t row 524288 (randint d (4 * t + 1 + min 1 unit) (524288 * (rn_row row / 65536))) acc unit d := by
  simp only [R.def t, R.k, R.u1, R.z, h, Nat.reduceMod, ↓reduceIte]

theorem scan_rows (o) : Scan (fun i => rn_row (o + i) / 65536) (rn_sumR · · o) 12 (rn_pickR · o) where add _ _ := rn_sumR.eq_def ..

/-- Within `n` moves, the result `res` has the mass `a`. -/
def Rows (row n acc unit res : ℕ) (a : ℝ) : Prop := ∀ t ≥ n, ∀ K : ℕ, Cov (K * a) (K * (rn_row row / 65536)) (rn_rows t row K · acc unit · = res)

theorem Rows.of_go {row} (h : ∀ t ≥ n, ∀ k : ℕ, Cov (k * (32 * a)) (k * (32 * (rn_row row / 65536))) (rn_rows t row (32 * k) · acc unit · = res)) : Rows row n acc unit res a :=
  fun t l => redraw (F := (rn_rows t row · · acc unit)) (by simp) (fun _ => rows_uses (by omega)) rows_again (h t l)

theorem rows_go {t row k u} : R.k (32 * k) = k ∧ R.u1 t row (32 * k) u unit d = u := by simp [R.k, R.u1]

def rowOf (root c : ℕ) : ℕ := 2048 * root + rn_pos (root / 16384) c

theorem pos_lt (h : c < 2048) : rn_pos e c < 2048 := by rw [rn_pos]; /-> ⊢ (if e = 1 then c else 2047 - c) < 2048 -/ split <;> omega

def Row (root c : ℕ) : Prop := root < 24576 ∧ c < 2048 ∧ rn_valid c = 1

theorem Row.fields (h : Row root c) : rowOf root c / 2048 = root ∧ rn_pos (rowOf root c / 33554432) (rowOf root c % 2048) = c := by
  have l := h.2.1; have := pos_lt (e := root / 16384) l
  --> l : c < 2048;  this : rn_pos (root / 16384) c < 2048
  rw [rowOf, show _ / 33554432 = root / 16384 by omega, Nat.mul_add_mod]; unfold rn_pos; /-> ⊢ (2048 * root + if root / 16384 = 1 then c else 2047 - c) / 2048 = root ∧ (if root / 16384 = 1 then (if root / 16384 = 1 then c else 2047 - c) % 2048 else 2047 - (if root / 16384 = 1 then c else 2047 - c) % 2048) = c -/ split <;> omega

theorem below_succ : rn_below (i + 1) = rn_below i + rn_item i / 65536 := by rw [rn_below]; simp

theorem below_mono : Monotone rn_below := monotone_nat_of_le_succ (by simp [below_succ])

theorem ptr_mono : Monotone rn_ptr := monotone_nat_of_le_succ fun i => by rw [rn_ptr.eq_def (i + 1)]; simp

theorem find_eq (l : i ≤ e ∧ e < i + n) (a : rn_below e ≤ m) (b : m < rn_below (e + 1)) : rn_find n i m = e := by
  induction n using Nat.strongRecOn generalizing i with | _ n ih =>
  --> ih : ∀ m_1 < n, ∀ {i : ℕ}, i ≤ e ∧ e < i + m_1 → rn_find m_1 i m = e
  rw [rn_find]; simp only []; split; /-> h✝ : n < 2  ⊢ i = e -/ omega
  --> h✝ : ¬n < 2  ⊢ rn_find ((n + 1) / 2) (i + n / 2 * min 1 (m + 1 - rn_below (i + n / 2))) m = e
  have := @below_mono (i + n / 2) e; have := @below_mono (e + 1) (i + n / 2)
  --> this✝ : i + n / 2 ≤ e → rn_below (i + n / 2) ≤ rn_below e
  --> this : e + 1 ≤ i + n / 2 → rn_below (e + 1) ≤ rn_below (i + n / 2)
  obtain z | z : min 1 (m + 1 - rn_below (i + n / 2)) = 0 ∨ _ := Nat.le_one_iff_eq_zero_or_eq_one.1 inf_le_left
  --> z : min 1 (m + 1 - rn_below (i + n / 2)) = 0
  all_goals rw [z]; apply ih <;> omega

def _root_.Rain.End.code (E : End) (acc : ℕ) : ℕ := 262144 * acc + 16384 * E.g + 1024 * E.f + E.j

def flag (root : ℕ) (E : End) : ℕ → ℕ := rn_flag (rn_leaf root + E.j) E.f E.g

def InSpan (w c : ℕ) : Prop := w % 8 ≤ c ∧ c < w / 8

def seen (root g : ℕ) : ℕ := letI p := g / 2 + 7 * (root / 16384); (rn_bit root p + rn_bit root (p - 1)) % 2

variable [ok : Rain.Rows.Ok]

theorem Row.total (h : Row root c) : R.z (rowOf root c) % 65536 = rn_links root c ∧ rn_sumR 12 (6 * rn_links root c) (2048 * root) +
    32 * (rn_below (rn_ptr (rn_range root c / 4294967296)) - rn_below (rn_ptr (rn_range root c % 4294967296))) ≤ 32 * (rn_row (rowOf root c) / 65536) := by
  have s := ok.rn_summing (rowOf root c) (by have := ok.rn_depths.1; have := h.fields.1; have := h.1; /-> this✝¹ : rn_R = 24576;  this✝ : rowOf root c / 2048 = root;  this : root < 24576  ⊢ rowOf root c < 2048 * rn_R -/ omega)
  --> s : rn_summed (rowOf root c) ≠ 0
  have : 0 < rn_links root c ∧ rn_links root c < 65536 := by
    obtain ⟨a, b, -⟩ := h; have this (a b c) : rn_bits a b c ≤ 3 := by rw [rn_bits]; /-> ⊢ (b + c / 2) % 2 + 2 * ((if a < 6 then b + b / 2 else c + c / 2) % 2) ≤ 3 -/ omega
    --> a : root < 24576;  b : c < 2048
    simp only [rn_links, rn_link]; refine ⟨by positivity, ?_⟩; /-> ⊢ (1024 + 16 * c + 8 * (root / 16384) + 2 * if root < 16384 then rn_bits (c % 16) (root / tr_two ((c / 128 % 16 - 1) / 2)) (2 * root / tr_two (c / 16 % 8 + rn_odd (c % 16) - 1)) else rn_bits (c % 16) (root / tr_two (c / 128 % 16 / 2 + 6)) (root / tr_two (c / 16 % 8 + 5))) < 65536 -/ split <;> grw [this] <;> omega
  simp only [rn_summed, rn_tally, h.fields, h.2.2, one_ne_zero, if_false, ite_ne_right_iff] at s
  rw [Nat.mul_add_mod, Nat.mod_eq_of_lt this.2, Nat.mul_add_div (by simp), Nat.div_eq_of_lt this.2] at s
  obtain ⟨a, -, b⟩ := s.1.resolve_left (Nat.add_pos_right _ this.1).ne'
  --> a : rn_row (rowOf root c) % 65536 = rn_links root c
  --> b : rn_sumR 12 (6 * (rn_row (rowOf root c) % 65536)) (2048 * root) + 32 * (rn_below (rn_ptr (rn_range root c / 4294967296)) - rn_below (rn_ptr (rn_range root c % 4294967296)) + 0) ≤ 32 * (rn_row (rowOf root c) / 65536)
  exact ⟨a, a ▸ b⟩

theorem Row.link (h : Row root c) {g} (l : i < 2048 ∧ m < 8 ∧ 0 < g ∧ g < 29) (H : rn_has 12 (6 * rn_links root c) (524288 * (8 + m) + 2048 * g + rn_pos (root / 16384) i) = 1)
    (ih : Rows (rowOf root i) n (if unit = 0 then rn_push acc (8 + m) else acc + (8 + m - 1) * unit) (8 * unit) res a) :
    Rows (rowOf root c) (n + 1) acc unit res (g / 32 * a) := .of_go fun t ht k => by
  --> ⊢ Cov (↑k * (32 * (↑g / 32 * a))) (k * (32 * (rn_row (rowOf root c) / 65536))) fun x1 x2 => rn_rows t (rowOf root c) (32 * k) x1 acc unit x2 = res
  obtain ⟨lo, s, hs, w, le, p⟩ := (scan_rows (2048 * root)).hit H
  --> lo s : ℕ;  hs : 0 < s ∧ s ≤ 12
  --> w : rn_edges (6 * rn_links root c + 12 - s) = 524288 * (8 + m) + 2048 * g + rn_pos (root / 16384) i
  --> le : lo + (524288 * (8 + m) + 2048 * g + rn_pos (root / 16384) i) / 2048 % 256 * (rn_row (2048 * root + (524288 * (8 + m) + 2048 * g + rn_pos (root / 16384) i) % 2048) / 65536) ≤ rn_sumR 12 (6 * rn_links root c) (2048 * root)
  --> p : ∀ (k r : ℕ), r < k * ((524288 * (8 + m) + 2048 * g + rn_pos (root / 16384) i) / 2048 % 256 * (rn_row (2048 * root + (524288 * (8 + m) + 2048 * g + rn_pos (root / 16384) i) % 2048) / 65536)) → rn_pickR (6 * rn_links root c) (2048 * root) k (k * lo + r) = 16 * r + s
  generalize e : 524288 * _ + _ + _ = v at w le p
  --> v : ℕ;  e : 524288 * (8 + m) + 2048 * g + rn_pos (root / 16384) i = v
  --> w : rn_edges (6 * rn_links root c + 12 - s) = v
  --> le : lo + v / 2048 % 256 * (rn_row (2048 * root + v % 2048) / 65536) ≤ …
  --> p : ∀ (k r : ℕ), r < k * (v / 2048 % 256 * (rn_row (2048 * root + v % 2048) / 65536)) → …
  obtain ⟨x, y, z⟩ : v % 2048 = rn_pos (root / 16384) i ∧ v / 2048 % 256 = g ∧ v / 524288 % 128 = 8 + m := by
    clear * - e l; have := pos_lt (e := root / 16384) l.1; /-> this : rn_pos (root / 16384) i < 2048 -/ omega
  rw [x, y, ← rowOf] at le p
  --> le : lo + g * (rn_row (rowOf root i) / 65536) ≤ rn_sumR 12 (6 * rn_links root c) (2048 * root)
  --> p : ∀ (k r : ℕ), r < k * (g * (rn_row (rowOf root i) / 65536)) → …
  refine (ih (t - 1) (Nat.le_sub_of_add_le ht) (k * g)).shift (k * lo) ?_ (by push_cast; linarith only) fun u l d e => ?_
  --> ⊢ k * lo + k * g * (rn_row (rowOf root i) / 65536) ≤ k * (32 * (rn_row (rowOf root c) / 65536))
  · grw [← h.total.2, ← le]; /-> ⊢ … ≤ k * (lo + g * (rn_row (rowOf root i) / 65536) + 32 * (rn_below (rn_ptr (rn_range root c / 4294967296)) - rn_below (rn_ptr (rn_range root c % 4294967296)))) -/ linarith only [Nat.zero_le (k * (rn_below (rn_ptr (rn_range root c / 4294967296)) - rn_below (rn_ptr (rn_range root c % 4294967296))))]
  --> u : ℕ;  l : u < k * g * (rn_row (rowOf root i) / 65536);  d : Draw
  --> e : rn_rows (t - 1) (rowOf root i) (k * g) u (if unit = 0 then rn_push acc (8 + m) else acc + (8 + m - 1) * unit) (8 * unit) d = res
  --> ⊢ rn_rows t (rowOf root c) (32 * k) (k * lo + u) acc unit d = res
  have : (16 * u + s) % 16 = s ∧ (16 * u + s) / 16 = u ∧ ¬(16 * u + s = 0 ∨ t = 0) := by clear * - hs ht; omega
  simpa only [R.def t, rows_go.2, (@rows_go 0 d 0 0 k 0).1, R.w, R.r, h.fields, h.total.1, p k u (mul_assoc k .. ▸ l), this, w, x, y, z, if_false, ← rowOf.eq_1] using e

theorem listed (r : root < 24576) (h : E.Ok e root) (z : E.coef e root ≠ 0) : E.j < 1024 ∧ ∃ i,
    letI z := 1024 * root + 64 * E.g + 4 * E.f + rn_class (root / 16384) (flag root E 1) (flag root E 2)
    rn_ptr z ≤ i ∧ i < rn_ptr (z + 1) ∧ rn_item i = rn_entry root E.j E.f E.g := by
  have l := sum_eq_zero_iff.1 (ok.rn_listing root (ok.rn_depths.1 ▸ r) _ h.1) _ (mem_range.2 h.2.2.1)
  have n : E.cnt root E.f % 4294967296 * (E.cnt root E.g / 4294967296) ≠ E.cnt root E.f / 4294967296 * (E.cnt root E.g % 4294967296) := fun e =>
    left_ne_zero_of_mul z (if_pos (by simp only [Nat.mul_sub, e]; simp only [mul_comm]))
  rw [End.cnt] at n; simp only [] at l
  --> n : rn_at (rn_leaf root + E.j) E.f % 4294967296 * (rn_at (rn_leaf root + E.j) E.g / 4294967296) ≠ rn_at (rn_leaf root + E.j) E.f / 4294967296 * (rn_at (rn_leaf root + E.j) E.g % 4294967296)
  --> l : (if rn_at (rn_leaf root + E.j) E.g = 0 then 0 else ∑ x ∈ range 16, if rn_at (rn_leaf root + E.j) x % 4294967296 * (rn_at (rn_leaf root + E.j) E.g / 4294967296) = rn_at (rn_leaf root + E.j) x / 4294967296 * (rn_at (rn_leaf root + E.j) E.g % 4294967296) then 0 else rn_missed root E.j x E.g) = 0
  rw [if_neg fun z => by simp [z] at n] at l
  --> l : (∑ x ∈ range 16, …) = 0
  have := (if_neg n).symm.trans (sum_eq_zero_iff.1 l _ (mem_range.2 h.2.1))
  --> this : rn_missed root E.j E.f E.g = 0
  simp only [rn_missed, ite_eq_left_iff, one_ne_zero, imp_false, not_not] at this
  exact ⟨this.1, _, this.2⟩

theorem le_entry (r : rn_depth root < 15) (he : e < 2) (h : E.Ok e root) (j : E.j < 1024) : rn_entry root E.j E.f E.g % 65536 = E.j ∧
    rn_scale (rn_depth root) E.f E.g * E.coef e root / 2 ^ 28 ≤ (rn_entry root E.j E.f E.g / 65536 : ℕ) := by
  obtain ⟨-, f, g, p⟩ := h
  --> f : E.f < 16;  g : E.g < 16;  p : Past e E.f E.g
  have u := ok.rn_units (256 * rn_depth root + 16 * E.g + E.f) (by omega)
  --> u : rn_scale ((256 * rn_depth root + 16 * E.g + E.f) / 256) ((256 * rn_depth root + 16 * E.g + E.f) % 16) ((256 * rn_depth root + 16 * E.g + E.f) / 16 % 16) ≤ ↑(rn_unit (256 * rn_depth root + 16 * E.g + E.f))
  rw [show _ / 256 = rn_depth root by omega, show _ / 16 % 16 = E.g by omega, show _ % 16 = E.f by omega] at u
  --> u : rn_scale (rn_depth root) E.f E.g ≤ ↑(rn_unit (256 * rn_depth root + 16 * E.g + E.f))
  have this (x) : (65536 * x + E.j) % 65536 = E.j ∧ (65536 * x + E.j) / 65536 = x := by omega
  simp only [rn_entry, this, true_and, show min 1 (E.g - E.f) = e by rw [Past] at p; /-> p : if e = 0 then E.g < E.f else E.f < E.g -/ split at p <;> omega]
  --> ⊢ … ≤ ↑(rn_mul (16 * rn_dev (root / 16384) e (rn_at (rn_leaf root + E.j) E.f) (rn_at (rn_leaf root + E.j) E.g) 1 * rn_lam e (rn_leaf root + E.j)) (rn_unit (256 * rn_depth root + 16 * E.g + E.f)))
  grw [← le_mul, u, End.coef, End.cnt]; push_cast; /-> ⊢ ↑… * (↑(rn_dev (root / 16384) e (rn_at (rn_leaf root + E.j) E.f) (rn_at (rn_leaf root + E.j) E.g) 1) * ↑(rn_lam e (rn_leaf root + E.j))) / 2 ^ 28 ≤ 16 * ↑(rn_dev (root / 16384) e (rn_at (rn_leaf root + E.j) E.f) (rn_at (rn_leaf root + E.j) E.g) 1) * ↑(rn_lam e (rn_leaf root + E.j)) * ↑(rn_unit (256 * rn_depth root + 16 * E.g + E.f)) / 2 ^ 32 -/ linarith only

theorem Row.stop (h : Row root c) (r : rn_depth root < 15) (he : e < 2) (o : E.Ok e root) (z : E.coef e root ≠ 0) (s : rn_site c 1 = E.f ∧ rn_site c 0 = E.g)
    (H : InSpan (rn_span (root / 16384) (E.g % 2) (seen root E.g) (c % 16)) (rn_class (root / 16384) (flag root E 1) (flag root E 2))) :
    Rows (rowOf root c) 0 acc unit (E.code acc) (rn_scale (rn_depth root) E.f E.g * E.coef e root / 2 ^ 28) := .of_go fun t _ k => by
  --> ⊢ Cov (↑k * (32 * (rn_scale (rn_depth root) E.f E.g * ↑(End.coef e root E) / 2 ^ 28))) (k * (32 * (rn_row (rowOf root c) / 65536))) fun x1 x2 => rn_rows t (rowOf root c) (32 * k) x1 acc unit x2 = E.code acc
  obtain ⟨j, i, a, b, e⟩ := listed h.1 o z
  --> he : e✝ < 2;  o : End.Ok e✝ root E;  z : End.coef e✝ root E ≠ 0;  j : E.j < 1024;  i : ℕ
  --> a : rn_ptr (1024 * root + 64 * E.g + 4 * E.f + rn_class (root / 16384) (flag root E 1) (flag root E 2)) ≤ i
  --> b : i < rn_ptr (1024 * root + 64 * E.g + 4 * E.f + rn_class (root / 16384) (flag root E 1) (flag root E 2) + 1)
  --> e : rn_item i = rn_entry root E.j E.f E.g
  --> ⊢ Cov (↑k * (32 * (rn_scale (rn_depth root) E.f E.g * ↑(End.coef e✝ root E) / 2 ^ 28))) … …
  obtain ⟨j, le⟩ := e ▸ le_entry r he o j
  --> j : rn_item i % 65536 = E.j
  --> le : rn_scale (rn_depth root) E.f E.g * ↑(End.coef e✝ root E) / 2 ^ 28 ≤ ↑(rn_item i / 65536)
  obtain ⟨cs, T⟩ := h.total
  --> cs : R.z (rowOf root c) % 65536 = rn_links root c
  --> T : rn_sumR 12 (6 * rn_links root c) (2048 * root) + 32 * (rn_below (rn_ptr (rn_range root c / 4294967296)) - rn_below (rn_ptr (rn_range root c % 4294967296))) ≤ 32 * (rn_row (rowOf root c) / 65536)
  generalize x : rn_ptr (_ % _) = lo, y : rn_ptr (_ / _) = hi at T
  --> lo hi : ℕ;  x : rn_ptr (rn_range root c % 4294967296) = lo
  --> y : rn_ptr (rn_range root c / 4294967296) = hi;  T : … + 32 * (rn_below hi - rn_below lo) ≤ …
  have l : lo ≤ i ∧ i < hi := by
    subst x y; refine ⟨(ptr_mono ?_).trans a, b.trans_le (ptr_mono ?_)⟩ <;> clear * - H s o h <;> obtain ⟨-, _, _, -⟩ := o <;> have := h.1 <;>
      simp only [rn_range, s, InSpan, seen] at H ⊢ <;> generalize rn_span .. = w at * <;> omega
  obtain ⟨p, hp⟩ := Nat.le.dest (below_mono l.1)
  --> p : ℕ;  hp : rn_below lo + p = rn_below i
  have q := below_succ ▸ below_mono l.2
  --> q : rn_below i + rn_item i / 65536 ≤ rn_below hi
  clear a b e H
  --> e : ℕ;  he : e < 2;  o : End.Ok e root E;  z : End.coef e root E ≠ 0
  --> le : rn_scale (rn_depth root) E.f E.g * ↑(End.coef e root E) / 2 ^ 28 ≤ ↑(rn_item i / 65536)
  --> ⊢ Cov (↑k * (32 * (rn_scale (rn_depth root) E.f E.g * ↑(End.coef e root E) / 2 ^ 28))) … …
  generalize hm : rn_item i / _ = m, hM : rn_row _ / _ = M, hS : rn_sumR .. = S at *
  --> m M S : ℕ;  hm : rn_item i / 65536 = m;  hM : rn_row (rowOf root c) / 65536 = M
  --> hS : rn_sumR 12 (6 * rn_links root c) (2048 * root) = S
  --> le : rn_scale (rn_depth root) E.f E.g * ↑(End.coef e root E) / 2 ^ 28 ≤ ↑m
  --> T : S + 32 * (rn_below hi - rn_below lo) ≤ 32 * M;  q : rn_below i + m ≤ rn_below hi
  --> ⊢ Cov … (k * (32 * M)) …
  obtain ⟨o, rfl, ho⟩ : ∃ o, M = o + m + p ∧ S ≤ 32 * o := ⟨M - (m + p), by clear * - T q hp; /-> ⊢ M = M - (m + p) + m + p ∧ S ≤ 32 * (M - (m + p)) -/ omega⟩
  --> ⊢ Cov … (k * (32 * (o + m + p))) …
  refine (Cov.all (n := 32 * k * m)).shift (32 * k * o) (Nat.le.intro (k := 32 * k * p) (by ring)) (by grw [le]; push_cast; linarith only) fun u hu d _ => ?_
  --> u : ℕ;  hu : u < 32 * k * m;  d : Draw;  x✝ : True
  --> ⊢ rn_rows t (rowOf root c) (32 * k) (32 * k * o + u) acc unit d = E.code acc
  have z : R.r (rowOf root c) k (32 * k * o + u) = 0 := by
    obtain ⟨r, e⟩ := Nat.le.dest (show k * S ≤ 32 * k * o + u by grw [ho]; /-> ⊢ k * (32 * o) ≤ 32 * k * o + u -/ linarith only [u.zero_le])
    --> he : e✝ < 2;  z : End.coef e✝ root E ≠ 0
    --> le : rn_scale (rn_depth root) E.f E.g * ↑(End.coef e✝ root E) / 2 ^ 28 ≤ ↑m;  r : ℕ
    --> e : k * S + r = 32 * k * o + u
    simp only [R.r, cs, h.fields, ← e, ← hS]; /-> ⊢ rn_pickR (6 * rn_links root c) (2048 * root) k (k * rn_sumR 12 (6 * rn_links root c) (2048 * root) + r) = 0 -/ exact (scan_rows _).miss ..
  have v := Nat.div_lt_of_lt_mul hu
  --> v : u / (32 * k) < m
  rw [R.def, rows_go.2, (@rows_go 0 d 0 0 k 0).1, if_pos (.inl z), Nat.mul_add_div (Nat.pos_of_mul_pos_right hu.pos)]
  --> ⊢ rn_stop (rowOf root c / 2048) (rn_pos (rowOf root c / 33554432) (rowOf root c % 2048)) (R.z (rowOf root c) / 65536 - 1 - (o + u / (32 * k))) acc = E.code acc
  generalize u / _ = w at *
  --> w : ℕ;  v : w < m
  --> ⊢ rn_stop (rowOf root c / 2048) … (R.z (rowOf root c) / 65536 - 1 - (o + w)) acc = E.code acc
  simp only [h.fields, Halt.def, Halt.u, Halt.a, Halt.b, Halt.z, x, y, s, R.z, hM]
  --> ⊢ (if rn_below lo + (o + m + p - 1 - (o + w)) < rn_below hi then 262144 * acc + 16384 * E.g + 1024 * E.f + rn_item (rn_find (hi - lo) lo (rn_below lo + (o + m + p - 1 - (o + w)))) % 65536 else 0) = E.code acc
  rw [if_pos, find_eq (e := i), j, End.code] <;> try rw [below_succ, hm]
  --> ⊢ lo ≤ i ∧ i < lo + (hi - lo)
  all_goals clear * - l hp q v; omega

end
end Rain.Chain
end

section -- Rain.Links
/-! The parts of a path that lie within the roots. -/

namespace Rain.Chain
open Numerics Prob Chance
noncomputable section
variable {X n m z o k xl xh acc mv res : ℕ} {s t : St} {ms : List ℕ} {a : ℝ} {E : End} {P : St → ℝ → Prop}

def Moves (mv : ℕ) : Prop := mv / 8 = 1 ∨ mv / 64 = 1

theorem octal_nil (h : m < 8) : octal m = [] := by rw [octal, if_pos h]

theorem octal_snoc (p : 0 < acc) (h : m < 8) : octal (8 * acc + m) = octal acc ++ [m] := by rw [octal, if_neg (by omega)]; /-> ⊢ octal ((8 * acc + m) / 8) ++ [(8 * acc + m) % 8] = octal acc ++ [m] -/ congr <;> omega

theorem octal_push (p : 0 < acc) (h : Moves mv) : 8 ≤ rn_push acc mv ∧ octal (rn_push acc mv) = octal acc ++ octal mv := by
  rw [rn_push]; rcases h with h | h <;> split <;> refine ⟨by omega, ?_⟩ <;> try omega
  --> h : mv / 8 = 1;  h✝ : mv < 64  ⊢ octal (8 * (acc - 1) + mv) = octal acc ++ octal mv
  · rw [octal, octal.eq_def mv, if_neg, if_neg, h, octal_nil (m := 1)]; congr 2; /-> ⊢ (8 * (acc - 1) + mv) / 8 = acc -/ all_goals omega
  --> h : mv / 64 = 1;  h✝ : ¬mv < 64  ⊢ octal (64 * (acc - 1) + mv) = octal acc ++ octal mv
  rw [octal, octal, octal.eq_def mv, octal.eq_def (mv / 8), if_neg, if_neg, if_neg, if_neg, octal_nil (m := mv / 8 / 8), List.append_assoc]
  --> ⊢ octal ((64 * (acc - 1) + mv) / 8 / 8) ++ ([(64 * (acc - 1) + mv) / 8 % 8] ++ [(64 * (acc - 1) + mv) % 8]) = octal acc ++ ([] ++ [mv / 8 % 8] ++ [mv % 8])
  simp only [List.nil_append]; congr 3; /-> ⊢ (64 * (acc - 1) + mv) / 8 / 8 = acc -/ all_goals omega

theorem bits_eq (ok : s.Ok) (p) (a : (rn_bit xl 0 + p) % 2 = rn_bit X (s.i / 2 - 1)) (b : (rn_bit xh 1 + p) % 2 = rn_bit X (s.h - 1)) :
    rn_bits s.k xl xh % 2 = s.bits X % 2 ∧
    ((if s.k < 6 then (rn_bit xl 1 + p) % 2 = rn_bit X (s.i / 2) else (rn_bit xh 0 + p) % 2 = rn_bit X (s.h - 2)) → rn_bits s.k xl xh = s.bits X) := by
  have e : s.i / 2 - 1 + 1 = s.i / 2 ∧ s.h - 2 + 1 = s.h - 1 := by clear a b; have := odd_lt s.k; have := ok.2; /-> this✝ : rn_odd s.k < 2;  this : 14 ≤ s.i ∧ s.i < 2 * s.h + rn_odd s.k -/ omega
  have k (a b) : (a + p + (b + p)) % 2 = (a + b) % 2 := by clear * -; omega
  rw [rn_bits, St.bits, diff]; split <;> refine ⟨?_, fun c => ?_⟩ <;> simp only [e, ← a, ← b] <;> (try rw [← c]) <;> simp [bit_eq, k]

def St.code (s : St) (o : ℕ) : ℕ := 128 * (s.i - 2 * o) + 16 * (s.h - o) + s.k

def St.In (s : St) (o : ℕ) : Prop := s.Ok ∧ 2 * o ≤ s.i ∧ s.h ≤ o + 7

theorem St.In.fields (h : s.In o) : s.code o < 2048 ∧ s.code o % 16 = s.k ∧ s.code o / 16 % 8 + o = s.h ∧ s.code o / 128 % 16 + 2 * o = s.i := by
  have := odd_lt s.k; unfold In Ok code at *; /-> h : (s.k < 12 ∧ 14 ≤ s.i ∧ s.i < 2 * s.h + rn_odd s.k) ∧ 2 * o ≤ s.i ∧ s.h ≤ o + 7;  this : rn_odd s.k < 2  ⊢ 128 * (s.i - 2 * o) + 16 * (s.h - o) + s.k < 2048 ∧ (128 * (s.i - 2 * o) + 16 * (s.h - o) + s.k) % 16 = s.k ∧ (128 * (s.i - 2 * o) + 16 * (s.h - o) + s.k) / 16 % 8 + o = s.h ∧ (128 * (s.i - 2 * o) + 16 * (s.h - o) + s.k) / 128 % 16 + 2 * o = s.i -/ omega

theorem St.In.valid (h : s.In o) : rn_valid (s.code o) = 1 := if_pos <| by
  --> ⊢ s.code o % 16 < 12 ∧ s.code o / 128 % 16 < 2 * (s.code o / 16 % 8) + rn_odd (s.code o % 16)
  obtain ⟨-, a, b⟩ := h.fields; have := h.1.2.2; rw [a]; /-> a : s.code o % 16 = s.k;  b : s.code o / 16 % 8 + o = s.h ∧ s.code o / 128 % 16 + 2 * o = s.i;  this : s.i < 2 * s.h + rn_odd s.k  ⊢ s.k < 12 ∧ s.code o / 128 % 16 < 2 * (s.code o / 16 % 8) + rn_odd s.k -/ exact ⟨h.1.1, by clear a; /-> ⊢ s.code o / 128 % 16 < 2 * (s.code o / 16 % 8) + rn_odd s.k -/ omega⟩

theorem near_root (hn : 14 ≤ n) (hX : X / 2 ^ n = 1) : near n X / 2 ^ (min n 27 - 14) = 1 ∧ near n X < 16384 := by
  have : near n X / 2 ^ (min n 27 - 14) = 1 := by rw [near, Nat.div_div_eq_div_mul, ← pow_add, ← hX]; congr; /-> ⊢ n - 27 + 14 + (min n 27 - 14) = n -/ omega
  exact ⟨this, (Nat.lt_mul_div_succ _ (Nat.two_pow_pos (min n 27 - 14))).trans_le (by grw [this, min_le_right] <;> simp)⟩

theorem far_root (X) : far X / 16384 = 1 ∧ far X < 24576 ∧ ¬far X < 16384 := by have := flip_lt (a := 8192) X; rw [far]; /-> this : rn_flip X 8192 < 8192  ⊢ (16384 + rn_flip X 8192) / 16384 = 1 ∧ 16384 + rn_flip X 8192 < 24576 ∧ ¬16384 + rn_flip X 8192 < 16384 -/ omega

theorem bit_far {i j} (h : i = j ∧ i ≤ 13) : (rn_bit (far X) i + rn_bit X 13) % 2 = rn_bit X j := by
  rw [← h.1, ← bit_mod _ (Nat.lt_succ_of_le h.2), show far X = 2 ^ 14 + rn_flip X (2 ^ 13) by simp [far], Nat.add_mod_left, bit_mod _ (by omega), bit_flip _ h.2]
  --> ⊢ ((rn_bit X i + rn_bit X 13) % 2 + rn_bit X 13) % 2 = rn_bit X i
  have := bit_lt X i; /-> this : rn_bit X i < 2 -/ omega

theorem bit_near {i j} (h : i + (n - 27 + 14) = j) : (rn_bit (near n X) i + 0) % 2 = rn_bit X j := by rw [near, bit_div, h]; /-> ⊢ (rn_bit X j + 0) % 2 = rn_bit X j -/ exact Nat.mod_mod ..

def Stop (X : ℕ) (E : End) (s : St) (a : ℝ) : Prop := ∀ acc, Rows (rowOf (far X) (s.code 7)) 0 acc 0 (E.code acc) a

/-- From `s`, the walk back to the near leaf finds the moves `octal k` and the end `E`. -/
def Back (n X : ℕ) (E : End) (s : St) (k : ℕ) (a : ℝ) : Prop := letI J := n - 27 + 14
  (s.h ≤ J + 7 ∧ 2 * J < s.i ∧ (octal (k + 1)).length + s.i ≤ 2 * J + 16) ∧
  ∀ acc, ∀ unit ≠ 0, Rows (rowOf (near n X) (s.code J)) (octal (k + 1)).length acc unit (E.code (acc + unit * k)) a

variable [ok : Rain.Rows.Ok]

theorem Link.has (L : Link X s m z t) (hs : s.In o) (ht : t.In o) (e : rn_bits s.k xl xh % 2 = s.bits X % 2) :
    letI b := rn_bits s.k xl xh; letI H far p q := rn_has 12 (6 * rn_link far p b) (524288 * (8 + m) + 2048 * (z / 64) + rn_pos far q) = 1
    ((6 ≤ s.k ∨ s.i ≠ 2 * o + 14 → b = s.bits X) → H 1 (s.code o) (t.code o)) ∧ (2 * o < t.i → (s.k < 6 ∨ s.h ≠ o + 1 → b = s.bits X) → H 0 (t.code o) (s.code o)) := by
  obtain ⟨l, k, h, i⟩ := hs.fields
  --> l : s.code o < 2048;  k : s.code o % 16 = s.k;  h : s.code o / 16 % 8 + o = s.h
  --> i : s.code o / 128 % 16 + 2 * o = s.i
  have lt : rn_bits s.k xl xh < 4 := by clear * -; rw [rn_bits]; /-> ⊢ (xl + xh / 2) % 2 + 2 * ((if s.k < 6 then xl + xl / 2 else xh + xh / 2) % 2) < 4 -/ omega
  have H := ok.rn_linking _ l (4 * s.bits X + rn_bits s.k xl xh) (by have := @bits_lt X s; clear * - this lt; omega) m L.small.1
  --> H : rn_linked (s.code o) ((4 * St.bits X s + rn_bits s.k xl xh) / 4) ((4 * St.bits X s + rn_bits s.k xl xh) % 4) m ≠ 0
  have n : rn_next s.k (1 - s.code o / 128 % 16 % 2) (s.bits X) m = z := by rw [← L.next, St.next, ← i, Nat.add_mul_mod_self_left]
  obtain ⟨a, b, c⟩ := L.after; obtain ⟨-, -, h', i'⟩ := ht.fields
  --> a : t.k = z % 16;  b : t.h + z / 16 % 2 = s.h;  c : t.i + 1 + z / 32 % 2 = s.i
  --> h' : t.code o / 16 % 8 + o = t.h;  i' : t.code o / 128 % 16 + 2 * o = t.i
  have A : rn_after (s.code o) z = t.code o := by
    rw [rn_after, hs.valid, ← a]; rw [St.code.eq_1 t]
    --> ⊢ (if z ≠ 0 ∧ 1 = 1 ∧ z / 32 % 2 < s.code o / 128 % 16 then 128 * (s.code o / 128 % 16 - 1 - z / 32 % 2) + 16 * (s.code o / 16 % 8 - z / 16 % 2) + t.k else 0) = 128 * (t.i - 2 * o) + 16 * (t.h - o) + t.k
    have := (Nat.div_pos_iff.1 L.small.2.1).2; replace h' := Nat.le.intro (add_comm _ o ▸ h'); replace i' := ht.2.1
    --> this : 64 ≤ z;  h' : o ≤ t.h;  i' : 2 * o ≤ t.i
    generalize _ / 128 % 16 = p, _ % 8 = q, z / 16 % 2 = r, z / 32 % 2 = u at h i b c ⊢
    --> p q r u : ℕ;  h : q + o = s.h;  i : p + 2 * o = s.i;  b : t.h + r = s.h;  c : t.i + 1 + u = s.i
    --> ⊢ (if z ≠ 0 ∧ 1 = 1 ∧ u < p then 128 * (p - 1 - u) + 16 * (q - r) + t.k else 0) = …
    clear * - h i b c h' i' this; rw [if_pos] <;> omega
  simp only [rn_linked, Nat.mul_add_mod, Nat.mod_eq_of_lt lt, Nat.mul_add_div four_pos, Nat.div_eq_of_lt lt, add_zero, k, n, A, ht.valid, e, ite_ne_right_iff] at H
  obtain ⟨F, N⟩ := (H.1.resolve_left one_ne_zero).resolve_left (· rfl); clear * - F N h i i'
  --> F : rn_bits s.k xl xh ≠ St.bits X s ∧ (6 ≤ s.k ∨ s.code o / 128 % 16 ≠ 14) ∨ rn_has 12 (6 * rn_link 1 (s.code o) (rn_bits s.k xl xh)) (524288 * (8 + m) + 2048 * (z / 64) + rn_pos 1 (t.code o)) = 1
  --> N : t.code o / 128 % 16 = 0 ∨ rn_bits s.k xl xh ≠ St.bits X s ∧ (s.k < 6 ∨ s.code o / 16 % 8 ≠ 1) ∨ rn_has 12 (6 * rn_link 0 (t.code o) (rn_bits s.k xl xh)) (524288 * (8 + m) + 2048 * (z / 64) + rn_pos 0 (s.code o)) = 1
  generalize s.code o / 128 % 16 = p, s.code o / 16 % 8 = q, t.code o / 128 % 16 = r at *
  --> p q r : ℕ;  h : q + o = s.h;  i : p + 2 * o = s.i;  i' : r + 2 * o = t.i
  --> F : rn_bits s.k xl xh ≠ St.bits X s ∧ (6 ≤ s.k ∨ p ≠ 14) ∨ …
  --> N : r = 0 ∨ rn_bits s.k xl xh ≠ St.bits X s ∧ (s.k < 6 ∨ q ≠ 1) ∨ …
  exact ⟨fun h => F.resolve_left (by clear F N; omega), by clear F; beta_reduce; /-> ⊢ 2 * o < t.i → … → rn_has 12 (6 * rn_link 0 (t.code o) (rn_bits s.k xl xh)) (524288 * (8 + m) + 2048 * (z / 64) + rn_pos 0 (s.code o)) = 1 -/ omega⟩

theorem Path.rows (h : Path X (Stop X E) s ms a) (l : s.h ≤ 14) (p : 0 < acc) :
    ∃ k > 0, octal k = octal acc ++ ms ∧ Rows (rowOf (far X) (s.code 7)) ms.length acc 0 (E.code k) a := by
  induction h generalizing acc with | nil _ _ h => exact ⟨acc, p, by simp, h _⟩ | @cons s t m z ms a o L h ih =>
  --> t : St;  m z : ℕ;  o : s.Ok;  L : Link X s m z t;  h : Path X (Stop X E) t ms a
  --> ih : ∀ {acc : ℕ}, t.h ≤ 14 → 0 < acc → ∃ k > 0, octal k = octal acc ++ ms ∧ Rows (rowOf (far X) (t.code 7)) ms.length acc 0 (E.code k) a
  --> ⊢ ∃ k > 0, octal k = octal acc ++ m :: ms ∧ Rows (rowOf (far X) (s.code 7)) (m :: ms).length acc 0 (E.code k) (↑(z / 64) / 32 * a)
  have b := (Nat.le.intro L.after.2.1).trans l
  --> b : t.h ≤ 14
  have I : s.In 7 := ⟨o, o.2.1, l⟩; have J : t.In 7 := ⟨h.ok, h.ok.2.1, b⟩
  obtain ⟨k, k0, e, R⟩ := ih b (acc := 8 * acc + m) (by positivity)
  --> k : ℕ;  k0 : k > 0;  e : octal k = octal (8 * acc + m) ++ ms
  --> R : Rows (rowOf (far X) (t.code 7)) ms.length (8 * acc + m) 0 (E.code k) a
  have := L.small.1
  --> this : m < 8
  refine ⟨k, k0, by simp [e, octal_snoc p this], Row.link ⟨(far_root X).2.1, I.fields.1, I.valid⟩ ⟨J.fields.1, L.small⟩ ?_ ?_⟩; swap
  --> ⊢ Rows (rowOf (far X) (t.code 7)) ms.length (if 0 = 0 then rn_push acc (8 + m) else acc + (8 + m - 1) * 0) (8 * 0) (E.code k) a
  · convert R; /-> ⊢ (if 0 = 0 then rn_push acc (8 + m) else acc + (8 + m - 1) * 0) = 8 * acc + m -/ rw [if_pos rfl, rn_push, if_pos] <;> omega
  --> ⊢ rn_has 12 (6 * rn_links (far X) (s.code 7)) (524288 * (8 + m) + 2048 * (z / 64) + rn_pos (far X / 16384) (t.code 7)) = 1
  obtain ⟨-, k, h, i⟩ := I.fields
  --> k0 : k✝ > 0;  e : octal k✝ = octal (8 * acc + m) ++ ms
  --> R : Rows (rowOf (far X) (t.code 7)) ms.length (8 * acc + m) 0 (E.code k✝) a;  k : s.code 7 % 16 = s.k
  --> h : s.code 7 / 16 % 8 + 7 = s.h;  i : s.code 7 / 128 % 16 + 2 * 7 = s.i
  simp only [rn_links, far_root, if_false, k, tr_two]
  --> ⊢ rn_has 12 (6 * rn_link 1 (s.code 7) (rn_bits s.k (far X / 2 ^ (s.code 7 / 128 % 16 / 2 + 6)) (far X / 2 ^ (s.code 7 / 16 % 8 + 5)))) (524288 * (8 + m) + 2048 * (z / 64) + rn_pos 1 (t.code 7)) = 1
  generalize _ / 128 % 16 = p, _ % 8 = q at h i ⊢; clear k this b
  --> k : ℕ;  k0 : k > 0;  e : octal k = octal (8 * acc + m) ++ ms
  --> R : Rows (rowOf (far X) (t.code 7)) ms.length (8 * acc + m) 0 (E.code k) a;  p q : ℕ;  h : q + 7 = s.h
  --> i : p + 2 * 7 = s.i
  --> ⊢ rn_has 12 (6 * rn_link 1 (s.code 7) (rn_bits s.k (far X / 2 ^ (p / 2 + 6)) (far X / 2 ^ (q + 5)))) … = 1
  have r : p ≤ 14 := by have := odd_lt s.k; have := o.2.2; /-> this✝ : rn_odd s.k < 2;  this : s.i < 2 * s.h + rn_odd s.k -/ omega
  obtain ⟨u, v⟩ := bits_eq (X := X) (xl := far X / 2 ^ (p / 2 + 6)) (xh := far X / 2 ^ (q + 5)) o _
    (by rw [bit_div, bit_far]; omega) (by rw [bit_div, bit_far]; /-> ⊢ 1 + (q + 5) = s.h - 1 ∧ 1 + (q + 5) ≤ 13 -/ omega)
  --> u : rn_bits s.k (far X / 2 ^ (p / 2 + 6)) (far X / 2 ^ (q + 5)) % 2 = St.bits X s % 2
  --> v : (if s.k < 6 then (rn_bit (far X / 2 ^ (p / 2 + 6)) 1 + rn_bit X 13) % 2 = rn_bit X (s.i / 2) else (rn_bit (far X / 2 ^ (q + 5)) 0 + rn_bit X 13) % 2 = rn_bit X (s.h - 2)) → rn_bits s.k (far X / 2 ^ (p / 2 + 6)) (far X / 2 ^ (q + 5)) = St.bits X s
  refine (L.has I J u).1 fun _ => v ?_; clear u v
  --> x✝ : 6 ≤ s.k ∨ s.i ≠ 2 * 7 + 14
  --> ⊢ if s.k < 6 then (rn_bit (far X / 2 ^ (p / 2 + 6)) 1 + rn_bit X 13) % 2 = rn_bit X (s.i / 2) else (rn_bit (far X / 2 ^ (q + 5)) 0 + rn_bit X 13) % 2 = rn_bit X (s.h - 2)
  split <;> rw [bit_div, bit_far] <;> omega

theorem Back.step (B : Back n X E s k a) (r : near n X < 16384) (L : Link X s m z t) (o : s.Ok) (o' : t.Ok) (l : s.i ≠ 2 * (n - 27 + 14) + 1) :
    Back n X E t (8 * k + 7 + m) ((z / 64 : ℕ) / 32 * a) := by
  have N := @bit_near X n
  --> N : ∀ {i j : ℕ}, i + (n - 27 + 14) = j → (rn_bit (near n X) i + 0) % 2 = rn_bit X j
  rw [Back, show 8 * k + 7 + m + 1 = 8 * (k + 1) + m by ring, octal_snoc k.succ_pos L.small.1, List.length_append, List.length_singleton]
  --> ⊢ (t.h ≤ n - 27 + 14 + 7 ∧ 2 * (n - 27 + 14) < t.i ∧ (octal k.succ).length + 1 + t.i ≤ 2 * (n - 27 + 14) + 16) ∧ ∀ (acc unit : ℕ), unit ≠ 0 → Rows (rowOf (near n X) (t.code (n - 27 + 14))) ((octal k.succ).length + 1) acc unit (E.code (acc + unit * (8 * k + 7 + m))) (↑(z / 64) / 32 * a)
  rw [Back] at B; generalize n - 27 + 14 = J, (octal (k + 1)).length = len at *
  --> J len : ℕ
  --> B : (s.h ≤ J + 7 ∧ 2 * J < s.i ∧ len + s.i ≤ 2 * J + 16) ∧ ∀ (acc unit : ℕ), unit ≠ 0 → Rows (rowOf (near n X) (s.code J)) len acc unit (E.code (acc + unit * k)) a
  --> l : s.i ≠ 2 * J + 1;  N : ∀ {i j : ℕ}, i + J = j → (rn_bit (near n X) i + 0) % 2 = rn_bit X j
  --> ⊢ (t.h ≤ J + 7 ∧ 2 * J < t.i ∧ len + 1 + t.i ≤ 2 * J + 16) ∧ ∀ (acc unit : ℕ), unit ≠ 0 → Rows (rowOf (near n X) (t.code J)) (len + 1) acc unit … (↑(z / 64) / 32 * a)
  obtain ⟨b, R⟩ := B
  --> b : s.h ≤ J + 7 ∧ 2 * J < s.i ∧ len + s.i ≤ 2 * J + 16
  --> R : ∀ (acc unit : ℕ), unit ≠ 0 → Rows (rowOf (near n X) (s.code J)) len acc unit (E.code (acc + unit * k)) a
  have c : t.h + rn_odd t.k = s.h ∧ 2 * J < t.i ∧ t.i < s.i ∧ (t.i + 1) / 2 = s.i / 2 := by
    have a := L.after.2; have c := L.same.2; generalize z / 16 % 2 = p, z / 32 % 2 = q at a c; /-> R : ∀ (acc unit : ℕ), unit ≠ 0 → Rows (rowOf (near n X) (s.code J)) len acc unit (E.code (acc + unit * k)) a✝;  p q : ℕ;  a : t.h + p = s.h ∧ t.i + 1 + q = s.i;  c : rn_odd t.k = p ∧ q ≤ s.i % 2 -/ omega
  have I : s.In J := ⟨o, b.2.1.le, b.1⟩; have K : t.In J := ⟨o', by omega⟩
  refine ⟨by omega, fun acc unit u => Row.link ⟨by omega, K.fields.1, K.valid⟩ ⟨I.fields.1, L.small⟩ ?_ ?_⟩; swap
  --> acc unit : ℕ;  u : unit ≠ 0
  --> ⊢ Rows (rowOf (near n X) (s.code J)) len (if unit = 0 then rn_push acc (8 + m) else acc + (8 + m - 1) * unit) (8 * unit) … a
  · convert R _ (8 * unit) (by simpa) using 2; rw [if_neg u, Nat.succ_add_sub_one]; /-> ⊢ acc + unit * (8 * k + 7 + m) = acc + (7 + m) * unit + 8 * unit * k -/ ring
  --> acc unit : ℕ;  u : unit ≠ 0
  --> ⊢ rn_has 12 (6 * rn_links (near n X) (t.code J)) (524288 * (8 + m) + 2048 * (z / 64) + rn_pos (near n X / 16384) (s.code J)) = 1
  obtain ⟨-, k, h, i⟩ := K.fields
  --> R : ∀ (acc unit : ℕ), unit ≠ 0 → Rows (rowOf (near n X) (s.code J)) len acc unit (E.code (acc + unit * k✝)) a
  --> k : t.code J % 16 = t.k;  h : t.code J / 16 % 8 + J = t.h;  i : t.code J / 128 % 16 + 2 * J = t.i
  have e (x y) : rn_bits t.k x y = rn_bits s.k x y := by have := L.same.1; /-> this : t.k / 6 = s.k / 6 -/ simp only [rn_bits, show t.k < 6 ↔ s.k < 6 by clear * - this; /-> k : ℕ -/ omega]
  simp only [rn_links, r, Nat.div_eq_of_lt r, if_true, k, tr_two, e]
  --> ⊢ rn_has 12 (6 * rn_link 0 (t.code J) (rn_bits s.k (near n X / 2 ^ ((t.code J / 128 % 16 - 1) / 2)) (2 * near n X / 2 ^ (t.code J / 16 % 8 + rn_odd t.k - 1)))) (524288 * (8 + m) + 2048 * (z / 64) + rn_pos 0 (s.code J)) = 1
  generalize _ / 128 % 16 = p, _ % 8 = q at h i ⊢; clear k b l r u
  --> k : ℕ
  --> R : ∀ (acc unit : ℕ), unit ≠ 0 → Rows (rowOf (near n X) (s.code J)) len acc unit (E.code (acc + unit * k)) a
  --> p q : ℕ;  h : q + J = t.h;  i : p + 2 * J = t.i
  --> ⊢ rn_has 12 (6 * rn_link 0 (t.code J) (rn_bits s.k (near n X / 2 ^ ((p - 1) / 2)) (2 * near n X / 2 ^ (q + rn_odd t.k - 1)))) … = 1
  obtain ⟨q, e, h⟩ : ∃ u, q + rn_odd t.k - 1 = u ∧ s.h = u + J + 1 := ⟨_, rfl, by have := odd_lt t.k; have := o'.2.2; /-> this✝ : rn_odd t.k < 2;  this : t.i < 2 * t.h + rn_odd t.k  ⊢ s.h = q + rn_odd t.k - 1 + J + 1 -/ omega⟩
  --> ⊢ rn_has 12 (6 * rn_link 0 (t.code J) (rn_bits s.k (near n X / 2 ^ ((p - 1) / 2)) (2 * near n X / 2 ^ (q✝ + rn_odd t.k - 1)))) … = 1
  rw [e]; replace c := c.2; clear * - c h i N L I K ok
  --> c : 2 * J < t.i ∧ t.i < s.i ∧ (t.i + 1) / 2 = s.i / 2
  --> ⊢ rn_has 12 (6 * rn_link 0 (t.code J) (rn_bits s.k (near n X / 2 ^ ((p - 1) / 2)) (2 * near n X / 2 ^ q))) … = 1
  have D (i) : rn_bit (2 * near n X) (1 + i) = rn_bit (near n X) i := by simp [add_comm 1, ← bit_div _ 1]
  obtain ⟨u, v⟩ := bits_eq (X := X) (xl := near n X / 2 ^ ((p - 1) / 2)) (xh := 2 * near n X / 2 ^ q) I.1 0
    (by rw [bit_div, N]; omega) (by rw [bit_div, D, N]; /-> ⊢ q + J = s.h - 1 -/ omega)
  --> u : rn_bits s.k (near n X / 2 ^ ((p - 1) / 2)) (2 * near n X / 2 ^ q) % 2 = St.bits X s % 2
  --> v : (if s.k < 6 then (rn_bit (near n X / 2 ^ ((p - 1) / 2)) 1 + 0) % 2 = rn_bit X (s.i / 2) else (rn_bit (2 * near n X / 2 ^ q) 0 + 0) % 2 = rn_bit X (s.h - 2)) → rn_bits s.k (near n X / 2 ^ ((p - 1) / 2)) (2 * near n X / 2 ^ q) = St.bits X s
  refine (L.has I K u).2 c.1 fun _ => v ?_; clear u v
  --> x✝ : s.k < 6 ∨ s.h ≠ J + 1
  --> ⊢ if s.k < 6 then (rn_bit (near n X / 2 ^ ((p - 1) / 2)) 1 + 0) % 2 = rn_bit X (s.i / 2) else (rn_bit (2 * near n X / 2 ^ q) 0 + 0) % 2 = rn_bit X (s.h - 2)
  split; rw [bit_div, N]; /-> h✝ : s.k < 6  ⊢ 1 + (p - 1) / 2 + J = s.i / 2 -/ omega
  --> h✝ : ¬s.k < 6  ⊢ (rn_bit (2 * near n X / 2 ^ q) 0 + 0) % 2 = rn_bit X (s.h - 2)
  rw [bit_div, show 0 + q = 1 + (q - 1) by omega, D, N]; /-> ⊢ q - 1 + J = s.h - 2 -/ omega

theorem Path.back (h : Path X P s ms a) (r : near n X < 16384) {b} (B : Back n X E s k b) :
    ∃ t l c j e, Path X P t l c ∧ Back n X E t j e ∧ t.i = 2 * (n - 27 + 14) + 1 ∧ octal (k + 1) ++ ms = octal (j + 1) ++ l ∧ b * a = e * c ∧ t.k / 6 = s.k / 6 ∧ (0 ≤ b → 0 ≤ e) := by
  induction h generalizing k b with
  --> o : s.Ok;  l : s.h ≤ 14;  p : P s a✝
  --> ⊢ ∃ t l c j e, Path X P t l c ∧ Back n X E t j e ∧ t.i = 2 * (n - 27 + 14) + 1 ∧ octal (k + 1) ++ [] = octal (j + 1) ++ l ∧ b * a✝ = e * c ∧ t.k / 6 = s.k / 6 ∧ (0 ≤ b → 0 ≤ e)
  | @nil s _ o l p => exact ⟨_, _, _, _, _, .nil o l p, B, by have := B.1.2.1; have := o.2.2; have := odd_lt s.k; omega, rfl, rfl, rfl, id⟩
  | cons o L h ih =>
  --> o : s✝.Ok;  L : Link X s✝ m✝ z✝ t✝;  h : Path X P t✝ ms✝ a✝
  --> ih : ∀ {k : ℕ} {b : ℝ}, Back n X E t✝ k b → ∃ t l c j e, Path X P t l c ∧ Back n X E t j e ∧ t.i = 2 * (n - 27 + 14) + 1 ∧ octal (k + 1) ++ ms✝ = octal (j + 1) ++ l ∧ b * a✝ = e * c ∧ t.k / 6 = t✝.k / 6 ∧ (0 ≤ b → 0 ≤ e)
  --> B : Back n X E s✝ k b
  --> ⊢ ∃ t l c j e, Path X P t l c ∧ Back n X E t j e ∧ t.i = 2 * (n - 27 + 14) + 1 ∧ octal (k + 1) ++ m✝ :: ms✝ = octal (j + 1) ++ l ∧ b * (↑(z✝ / 64) / 32 * a✝) = e * c ∧ t.k / 6 = s✝.k / 6 ∧ (0 ≤ b → 0 ≤ e)
  refine by_cases (fun l => ⟨_, _, _, _, _, .cons o L h, B, l, rfl, rfl, rfl, id⟩) fun l => ?_
  --> l : ¬s✝.i = 2 * (n - 27 + 14) + 1
  obtain ⟨_, _, _, _, _, h, B, i, e, f, k6, g⟩ := ih (B.step r L o h.ok l)
  --> h : Path X P w✝⁴ w✝³ w✝²;  B : Back n X E w✝⁴ w✝¹ w✝;  i : w✝⁴.i = 2 * (n - 27 + 14) + 1
  --> e : octal (8 * k + 7 + m✝ + 1) ++ ms✝ = octal (w✝¹ + 1) ++ w✝³
  --> f : ↑(z✝ / 64) / 32 * b * a✝ = w✝ * w✝²;  k6 : w✝⁴.k / 6 = t✝.k / 6
  --> g : 0 ≤ ↑(z✝ / 64) / 32 * b → 0 ≤ w✝
  rw [show ∀ m, 8 * k + 7 + m + 1 = 8 * (k + 1) + m by intro; ring, octal_snoc k.succ_pos L.small.1] at e
  --> e : octal k.succ ++ [m✝] ++ ms✝ = octal (w✝¹ + 1) ++ w✝³
  exact ⟨_, _, _, _, _, h, B, i, by simpa using e, by linarith only [f], k6.trans L.same.1, fun _ => g (by positivity)⟩

end
end Rain.Chain
end

section -- Rain.Cases
/-! The lower site reads one bit. -/

namespace Rain.Chain
open Finset Numerics Prob Chance
noncomputable section
variable {X y z o p q k r xl xh acc mv wt next : ℕ} {s : St} {ms : List ℕ} {a : ℝ} {E : End} {P : St → ℝ → Prop}

def edgeOf (f k mv : ℕ) : ℕ := rn_edge f k ((if mv < 64 then mv else mv / 8) % 8) (mv % 8)

theorem div_pow (X : ℕ) {a b c : ℕ} (h : a + b = c := by omega) : X / 2 ^ a / 2 ^ b = X / 2 ^ c := by rw [Nat.div_div_eq_div_mul, ← pow_add, h]

theorem bits_window (ok : s.Ok) (a : xl % 4 = X / 2 ^ (s.i / 2 - 1) % 4) (b : xh % 4 = X / 2 ^ (s.h - 2) % 4) : rn_bits s.k xl xh = s.bits X := by
  have k {x o i j} (e : x % 2 ^ 2 = X / 2 ^ o % 2 ^ 2) (h : i < 2 ∧ i + o = j) : (rn_bit x i + 0) % 2 = rn_bit X j := by
    rw [← bit_mod x h.1, e, bit_mod _ h.1, bit_div, h.2]; exact Nat.mod_mod ..
  have := odd_lt s.k; have := ok.2
  --> this✝ : rn_odd s.k < 2;  this : 14 ≤ s.i ∧ s.i < 2 * s.h + rn_odd s.k
  refine (bits_eq ok 0 (k a ?_) (k b ?_)).2 ?_; rotate_right; split; apply k a; swap; apply k b
  --> h✝ : ¬s.k < 6  ⊢ 0 < 2 ∧ 0 + (s.h - 2) = s.h - 2
  all_goals clear a b; omega

theorem gain_even : ∀ k < 12, ∀ b < 4, ∀ m < 8, 4 ∣ rn_next k 1 b m / 64 := by decide +kernel

theorem Path.edge (h : Path X P s ms a) (l : 15 ≤ s.h) (hr : s.h = 15 → r ≠ 0) (i : s.i % 2 = 1) {f} (hf : f = X / 2 ^ (s.i / 2 - 1) % 4 + 4 * (X / 2 ^ (s.h - 3) % 8) + 32 * r) :
    ∃ t l b wt mv next, Path X P t l b ∧ ms = octal mv ++ l ∧ a = (wt : ℕ) / 256 * b ∧ (Moves mv ∧ wt < 256 ∧ next < 36) ∧ edgeOf f s.k mv = Rain.edge 0 wt mv next ∧
      2 * t.h + rn_odd t.k < 2 * s.h + rn_odd s.k ∧ (next % 12 = t.k ∧ t.k / 6 = s.k / 6) ∧ (t.i + 2 = s.i ∧ t.h + 2 = s.h + next / 12 ∧ (r = 0 ∨ 12 ≤ next) ∨ r ≠ 0 ∧ t.i + 1 = s.i ∧ t.h + 1 = s.h ∧ next < 12) := by
  obtain ⟨f1, f2, f3, f4⟩ : f % 4 = X / 2 ^ (s.i / 2 - 1) % 4 ∧ f / 8 % 4 = X / 2 ^ (s.h - 3) / 2 ^ 1 % 4 ∧ f / 4 % 4 = X / 2 ^ (s.h - 3) % 4 ∧ f / 32 = r := by
    generalize X / _ = u, X / _ = v at hf ⊢; /-> u v : ℕ;  hf : f = v % 4 + 4 * (X / 2 ^ (s.h - 3) % 8) + 32 * r  ⊢ f % 4 = v % 4 ∧ f / 8 % 4 = X / 2 ^ (s.h - 3) / 2 ^ 1 % 4 ∧ f / 4 % 4 = X / 2 ^ (s.h - 3) % 4 ∧ f / 32 = r -/ omega
  clear hf; rw [div_pow X (c := s.h - 2) (by clear * - l; omega)] at f2
  --> f2 : f / 8 % 4 = X / 2 ^ (s.h - 2) % 4
  obtain ⟨_, b⟩ | @⟨_, t, m, y, ms, a, o, L, h⟩ := h; /-> a✝¹ : s.Ok;  b : s.h ≤ 14;  a✝ : P s a  ⊢ ∃ t l b wt mv next, Path X P t l b ∧ [] = octal mv ++ l ∧ … -/ exact (b.not_gt l).elim
  --> t : St;  m y : ℕ;  h : Path X P t ms a;  o : s.Ok;  L : Link X s m y t
  --> ⊢ ∃ t l b wt mv next, Path X P t l b ∧ m :: ms = octal mv ++ l ∧ ↑(y / 64) / 32 * a = ↑wt / 256 * b ∧ …
  have e := L.next; rw [St.next, ← bits_window o f1 f2, i] at e
  --> e : rn_next s.k (1 - 1) (rn_bits s.k f (f / 8)) m = y
  obtain ⟨-, sm, ⟨k, A⟩, ⟨same, -⟩, fall⟩ := L
  --> sm : m < 8 ∧ 0 < y / 64 ∧ y / 64 < 29;  fall : 2 * t.h + rn_odd t.k < 2 * s.h + rn_odd s.k
  --> k : t.k = y % 16;  A : t.h + y / 16 % 2 = s.h ∧ t.i + 1 + y / 32 % 2 = s.i;  same : t.k / 6 = s.k / 6
  have one := octal_snoc one_pos sm.1; rw [octal_nil (m := 1) (by simp)] at one
  --> one : octal (8 * 1 + m) = [] ++ [m]
  have lt := h.ok.1; have u := Nat.mod_two_eq_zero_or_one (y / 16); have v := Nat.mod_two_eq_zero_or_one (y / 32)
  --> lt : t.k < 12;  u : y / 16 % 2 = 0 ∨ y / 16 % 2 = 1;  v : y / 32 % 2 = 0 ∨ y / 32 % 2 = 1
  generalize hu : y / 16 % 2 = mh, hv : y / 32 % 2 = dl, hg : y / 64 = g at *
  --> mh dl g : ℕ;  hu : y / 16 % 2 = mh;  hv : y / 32 % 2 = dl;  hg : y / 64 = g
  --> sm : m < 8 ∧ 0 < g ∧ g < 29;  A : t.h + mh = s.h ∧ t.i + 1 + dl = s.i;  u : mh = 0 ∨ mh = 1
  --> v : dl = 0 ∨ dl = 1
  --> ⊢ ∃ t l b wt mv next, Path X P t l b ∧ m :: ms = octal mv ++ l ∧ ↑g / 32 * a = ↑wt / 256 * b ∧ …
  have nz : y ≠ 0 := by rintro rfl; /-> e : rn_next s.k (1 - 1) (rn_bits s.k f (f / 8)) m = 0;  k : t.k = 0 % 16;  hu : 0 / 16 % 2 = mh;  hv : 0 / 32 % 2 = dl;  hg : 0 / 64 = g  ⊢ False -/ simp [← hg] at sm
  by_cases c : dl + r * mh = 0; swap
  --> c : ¬dl + r * mh = 0
  · refine ⟨t, ms, a, 8 * g, 8 + m, 12 * (dl * (2 - mh)) + t.k, h, congrArg (· ++ ms) one.symm, by push_cast; ring, ?_, ?_, fall, ?_⟩; rotate_left
    --> ⊢ edgeOf f s.k (8 + m) = Rain.edge 0 (8 * g) (8 + m) (12 * (dl * (2 - mh)) + t.k)
    · simp only [edgeOf, if_pos (Nat.add_lt_add (show 8 < 56 by simp) sm.1), Nat.add_mod_left, Nat.mod_eq_of_lt sm.1, rn_edge, e, nz, hu, hv, hg, f4, ← k, if_pos c, if_false, Rain.edge, add_zero]
    --> ⊢ ((12 * (dl * (2 - mh)) + t.k) % 12 = t.k ∧ t.k / 6 = s.k / 6) ∧ (t.i + 2 = s.i ∧ t.h + 2 = s.h + (12 * (dl * (2 - mh)) + t.k) / 12 ∧ (r = 0 ∨ 12 ≤ 12 * (dl * (2 - mh)) + t.k) ∨ r ≠ 0 ∧ t.i + 1 = s.i ∧ t.h + 1 = s.h ∧ 12 * (dl * (2 - mh)) + t.k < 12)
    all_goals clear * - u v c A lt sm same; rcases u with rfl | rfl <;> rcases v with rfl | rfl <;> (try simp [Moves, same] at c ⊢) <;> clear same <;> omega
  --> c : dl + r * mh = 0
  obtain ⟨rfl, c'⟩ := (Nat.add_eq_zero_iff.1 c).imp_right mul_eq_zero.1
  --> c' : r = 0 ∨ mh = 0;  hv : y / 32 % 2 = 0;  A : t.h + mh = s.h ∧ t.i + 1 + 0 = s.i;  v : 0 = 0 ∨ 0 = 1
  --> c : 0 + r * mh = 0
  obtain ⟨_, b⟩ | @⟨_, t', m', z, ms, a, o, L, h⟩ := h; exfalso; clear * - b l A c' u hr; /-> b : t.h ≤ 14  ⊢ False -/ omega
  --> t' : St;  m' z : ℕ;  h : Path X P t' ms a;  o : t.Ok;  L : Link X t m' z t'
  --> ⊢ ∃ t l b wt mv next, Path X P t l b ∧ m :: m' :: ms = octal mv ++ l ∧ ↑g / 32 * (↑(z / 64) / 32 * a) = ↑wt / 256 * b ∧ …
  have ti : t.i % 2 = 0 ∧ t.i / 2 = s.i / 2 := by clear * - A i; omega
  have e' := L.next; rw [St.next, ti.1] at e'
  --> e' : rn_next t.k (1 - 0) (St.bits X t) m' = z
  obtain ⟨g', hg'⟩ : 4 ∣ z / 64 := e' ▸ gain_even _ lt _ bits_lt _ L.small.1
  rw [← bits_window (xh := f / (8 - 4 * mh)) o (ti.2 ▸ f1) (by rcases u with rfl | rfl; exacts [f2.trans (A.1 ▸ rfl), by simp [f3, ← A.1]])] at e'
  --> e' : rn_next t.k (1 - 0) (rn_bits t.k f (f / (8 - 4 * mh))) m' = z
  obtain ⟨-, sm', ⟨k', B⟩, ⟨same', -, w⟩, fall'⟩ := L
  --> sm' : m' < 8 ∧ 0 < z / 64 ∧ z / 64 < 29;  fall' : 2 * t'.h + rn_odd t'.k < 2 * t.h + rn_odd t.k
  --> k' : t'.k = z % 16;  B : t'.h + z / 16 % 2 = t.h ∧ t'.i + 1 + z / 32 % 2 = t.i
  --> same' : t'.k / 6 = t.k / 6;  w : z / 32 % 2 ≤ t.i % 2
  rw [ti.1, Nat.le_zero] at w; rw [w] at B
  --> B : t'.h + z / 16 % 2 = t.h ∧ t'.i + 1 + 0 = t.i;  w : z / 32 % 2 = 0
  have nz' : z ≠ 0 := by rintro rfl; /-> e' : rn_next t.k (1 - 0) (rn_bits t.k f (f / (8 - 4 * mh))) m' = 0;  hg' : 0 / 64 = 4 * g';  sm' : m' < 8 ∧ 0 < 0 / 64 ∧ 0 / 64 < 29;  k' : t'.k = 0 % 16;  B : t'.h + 0 / 16 % 2 = t.h ∧ t'.i + 1 + 0 = t.i;  w : 0 / 32 % 2 = 0  ⊢ False -/ simp at sm'
  have v := Nat.mod_lt (z / 16) two_pos; rw [hg'] at sm'
  --> sm' : m' < 8 ∧ 0 < 4 * g' ∧ 4 * g' < 29;  v : z / 16 % 2 < 2
  generalize hw : z / 16 % 2 = mh' at B v
  --> mh' : ℕ;  hw : z / 16 % 2 = mh';  B : t'.h + mh' = t.h ∧ t'.i + 1 + 0 = t.i;  v : mh' < 2
  have M : ¬64 + 8 * m + m' < 64 ∧ (64 + 8 * m + m') / 8 % 8 = m ∧ (64 + 8 * m + m') % 8 = m' ∧ (64 + 8 * m + m') / 64 = 1 := by clear * - sm sm'; omega
  have lt := h.ok.1
  --> lt : t'.k < 12
  refine ⟨t', ms, a, g * g', 64 + 8 * m + m', 12 * (2 - mh - mh') + t'.k, h, ?_, by rw [hg']; push_cast; ring, ⟨.inr M.2.2.2, ?_, by clear * - lt; omega⟩, ?_, fall'.trans fall, ?_⟩
  --> ⊢ m :: m' :: ms = octal (64 + 8 * m + m') ++ ms
  · rw [show 64 + 8 * m = 8 * (8 * 1 + m) by ring, octal_snoc (by positivity) sm'.1, one]; /-> ⊢ m :: m' :: ms = [] ++ [m] ++ [m'] ++ ms -/ rfl
  --> ⊢ g * g' < 256
  · exact Nat.mul_lt_mul'' (c := 32) (d := 8) (by clear * - sm; omega) (by clear * - sm'; /-> ⊢ g' < 8 -/ omega)
  --> ⊢ edgeOf f s.k (64 + 8 * m + m') = Rain.edge 0 (g * g') (64 + 8 * m + m') (12 * (2 - mh - mh') + t'.k)
  · simp only [edgeOf, M, rn_edge, e, e', nz, nz', hu, hv, hw, hg, hg', f4, ← k, ← k', c, if_false, Rain.edge, add_zero, ne_eq, not_true,
      mul_left_comm g, Nat.mul_div_cancel_left _ four_pos]
  --> ⊢ ((12 * (2 - mh - mh') + t'.k) % 12 = t'.k ∧ t'.k / 6 = s.k / 6) ∧ (t'.i + 2 = s.i ∧ t'.h + 2 = s.h + (12 * (2 - mh - mh') + t'.k) / 12 ∧ (r = 0 ∨ 12 ≤ 12 * (2 - mh - mh') + t'.k) ∨ r ≠ 0 ∧ t'.i + 1 = s.i ∧ t'.h + 1 = s.h ∧ 12 * (2 - mh - mh') + t'.k < 12)
  refine ⟨⟨by rwa [Nat.mul_add_mod, Nat.mod_eq_of_lt], same'.trans same⟩, .inl ?_⟩; clear * - A B c' u v lt; /-> ⊢ t'.i + 2 = s.i ∧ t'.h + 2 = s.h + (12 * (2 - mh - mh') + t'.k) / 12 ∧ (r = 0 ∨ 12 ≤ 12 * (2 - mh - mh') + t'.k) -/ omega

def Cased (far q z xl : ℕ) : Prop :=
  letI key := rn_state q (z / 4); letI c := rn_case (key + rn_mode far z xl); letI f := rn_form far (q / 12) z xl
  letI s := rn_fine far xl; letI id := rn_case (key + 3 * s)
  (id < rn_ids s ∧ rn_ids s ≤ 2048 ∧ rn_owner s (q % 12 / 6) id = rn_case key) ∧ InGroup (rn_group (2048 * (2 * rn_mode far z xl + q % 12 / 6) + id)) c ∧
  ∀ wt mv next, Moves mv ∧ wt < 256 ∧ next < 36 → edgeOf f (q % 12) mv = edge 0 wt mv next → letI t := 12 * (q / 12 - 1) + next; 12 ≤ t + 12 * far →
    rn_has 6 (6 * c) (edge (rn_target far s t z) wt mv next) = 1 ∧ (far = 1 ∨ rn_has 6 (6 * (12 * f + q % 12)) (edge next wt mv next) = 1)

theorem edge_fields (h : k < 2048) (w : wt < 256) (m : mv < 128) :
    letI e := edge k wt mv next; e % 2048 = k ∧ e / 2048 % 256 = wt ∧ e / 524288 % 128 = mv ∧ e / 67108864 = next := by rw [edge]; /-> ⊢ (67108864 * next + 524288 * mv + 2048 * wt + k) % 2048 = k ∧ (67108864 * next + 524288 * mv + 2048 * wt + k) / 2048 % 256 = wt ∧ (67108864 * next + 524288 * mv + 2048 * wt + k) / 524288 % 128 = mv ∧ (67108864 * next + 524288 * mv + 2048 * wt + k) / 67108864 = next -/ omega

theorem Moves.lt (h : Moves mv) : 0 < mv ∧ mv < 128 := by rw [Moves] at h; /-> h : mv / 8 = 1 ∨ mv / 64 = 1 -/ omega

theorem state_congr {y' d} (h : d = 0 ∨ 108 ≤ q) (H : ∀ i < q / 12, Nat.testBit y i = Nat.testBit y' (if i = 0 then 0 else i + d) ∨ d ≠ 0 ∧ 0 < i ∧ i + 9 ≤ q / 12) :
    rn_state (q + 12 * d) y' = rn_state q y := by
  have k (q y) : (if q < 120 then y else y / 2 ^ (q / 12 - 9)) = y / 2 ^ (q / 12 - 9) := ite_eq_right_iff.2 fun _ => by rw [Nat.sub_eq_zero_of_le (by omega)]; /-> h : d = 0 ∨ 108 ≤ q✝;  H : ∀ i < q✝ / 12, y✝.testBit i = y'.testBit (if i = 0 then 0 else i + d) ∨ d ≠ 0 ∧ 0 < i ∧ i + 9 ≤ q✝ / 12;  x✝ : q < 120  ⊢ y = y / 2 ^ 0 -/ simp
  simp only [rn_state, rn_key, tr_two, k, show min ((q + 12 * d) / 12) 9 = min (q / 12) 9 by omega, Nat.add_mul_mod_self_left]
  --> ⊢ 16 * (12 * (2 ^ min (q / 12) 9 + (2 * (y' / 2 ^ ((q + 12 * d) / 12 - 9) / 2) + y' % 2) % 2 ^ min (q / 12) 9) + q % 12) = 16 * (12 * (2 ^ min (q / 12) 9 + (2 * (y / 2 ^ (q / 12 - 9) / 2) + y % 2) % 2 ^ min (q / 12) 9) + q % 12)
  congr 4; refine Nat.eq_of_testBit_eq fun i => ?_
  --> i : ℕ  ⊢ (… % 2 ^ min (q / 12) 9).testBit i = (… % 2 ^ min (q / 12) 9).testBit i
  simp only [Nat.testBit_mod_two_pow]
  --> ⊢ (decide (i < min (q / 12) 9) && ….testBit i) = (decide (i < min (q / 12) 9) && ….testBit i)
  by_cases l : i < min (q / 12) 9; swap; /-> l : ¬i < min (q / 12) 9 -/ simp only [l, decide_false, Bool.false_and]
  --> l : i < min (q / 12) 9
  congr 1; rcases i with _ | i
  --> l : 0 < min (q / 12) 9
  --> ⊢ (2 * (y' / 2 ^ ((q + 12 * d) / 12 - 9) / 2) + y' % 2).testBit 0 = (2 * (y / 2 ^ (q / 12 - 9) / 2) + y % 2).testBit 0
  · simpa [Iff.comm] using H 0 (by omega)
  --> l : i + 1 < min (q / 12) 9  ⊢ … (i + 1) = … (i + 1)
  have k (a b) : (2 * (a / 2) + b % 2) / 2 = a / 2 := by clear * -; omega
  simp only [Nat.testBit_succ, k]; simp only [Nat.testBit_div_two, Nat.testBit_div_two_pow]
  --> ⊢ y'.testBit (i + 1 + ((q + 12 * d) / 12 - 9)) = y.testBit (i + 1 + (q / 12 - 9))
  rw [(H _ (by omega)).resolve_right (by omega), if_neg (by simp)]; congr 1; /-> ⊢ i + 1 + ((q + 12 * d) / 12 - 9) = i + 1 + (q / 12 - 9) + d -/ omega

theorem cased [ok : Ok] {far} (hf : far < 2) (hq : 12 ≤ q) (z) (hx : xl < 4) : Cased far q z xl := by
  obtain ⟨q, d, rfl, hq, hd⟩ : ∃ p d, q = p + 12 * d ∧ (12 ≤ p ∧ p < 144) ∧ (d = 0 ∨ p / 12 = 11) := ⟨q - 12 * (q / 12 - 11), q / 12 - 11, by omega⟩
  --> ⊢ Cased far (q + 12 * d) z xl
  obtain ⟨y, lt, B⟩ : ∃ y < 2 ^ (q / 12 + 2), ∀ i < q / 12 + 2, Nat.testBit y i = z.testBit (if i < 3 then i else i + d) :=
    ⟨Nat.ofBits fun i : Fin _ => z.testBit (if i.1 < 3 then i else i + d), Nat.ofBits_lt_two_pow _, fun _ h => Nat.testBit_ofBits_lt _ _ h⟩
  have c := (ok.rn_casing y (lt.trans_le (Nat.pow_le_pow_right two_pos (j := 13) (by omega))) (q - 12) (by omega) (4 * far + xl) (by omega)).resolve_left
    (not_le.2 (by rwa [tr_two, show (q - 12) / 12 + 3 = q / 12 + 2 by omega]))
  --> c : rn_cased ((4 * far + xl) / 4) (q - 12 + 12) y ((4 * far + xl) % 4) ≠ 0
  rw [Nat.sub_add_cancel hq.1, show (4 * far + xl) / 4 = far by omega, show (4 * far + xl) % 4 = xl by omega] at c
  --> c : rn_cased far q y xl ≠ 0
  simp only [rn_cased, ite_ne_right_iff] at c
  obtain ⟨⟨c1, c3, c4, c⟩, -⟩ := c
  --> c1 : rn_case (rn_state q (y / 4) + 3 * rn_fine far xl) < rn_ids (rn_fine far xl) ∧ rn_ids (rn_fine far xl) ≤ 2048 ∧ rn_owner (rn_fine far xl) (q % 12 / 6) (rn_case (rn_state q (y / 4) + 3 * rn_fine far xl)) = rn_case (rn_state q (y / 4))
  --> c3 : rn_group (2048 * (2 * rn_mode far y xl + q % 12 / 6) + rn_case (rn_state q (y / 4) + 3 * rn_fine far xl)) / 16 ≤ rn_case (rn_state q (y / 4) + rn_mode far y xl)
  --> c4 : rn_case (rn_state q (y / 4) + rn_mode far y xl) < rn_group (2048 * (2 * rn_mode far y xl + q % 12 / 6) + rn_case (rn_state q (y / 4) + 3 * rn_fine far xl)) / 16 + rn_group (2048 * (2 * rn_mode far y xl + q % 12 / 6) + rn_case (rn_state q (y / 4) + 3 * rn_fine far xl)) % 16
  suffices (rn_mode far z xl = rn_mode far y xl ∧ rn_form far (q / 12 + d) z xl = rn_form far (q / 12) y xl ∧ rn_state (q + 12 * d) (z / 4) = rn_state q (y / 4)) ∧
      ∀ n < 36, ∀ s, rn_target far s (12 * (q / 12 + d - 1) + n) z = rn_target far s (12 * (q / 12 - 1) + n) y by
    --> this : (rn_mode far z xl = rn_mode far y xl ∧ rn_form far (q / 12 + d) z xl = rn_form far (q / 12) y xl ∧ rn_state (q + 12 * d) (z / 4) = rn_state q (y / 4)) ∧ ∀ n < 36, ∀ (s : ℕ), rn_target far s (12 * (q / 12 + d - 1) + n) z = rn_target far s (12 * (q / 12 - 1) + n) y
    simp only [Cased, Nat.add_mul_div_left _ _ (show 0 < 12 by simp), Nat.add_mul_mod_self_left, this.1]
    refine ⟨c1, ⟨c3, c4⟩, fun wt mv next s e l => ?_⟩
    --> wt mv next : ℕ;  s : Moves mv ∧ wt < 256 ∧ next < 36
    --> e : edgeOf (rn_form far (q / 12) y xl) (q % 12) mv = edge 0 wt mv next
    --> l : 12 ≤ 12 * (q / 12 + d - 1) + next + 12 * far
    --> ⊢ rn_has 6 (6 * rn_case (rn_state q (y / 4) + rn_mode far y xl)) (edge (rn_target far (rn_fine far xl) (12 * (q / 12 + d - 1) + next) z) wt mv next) = 1 ∧ (far = 1 ∨ rn_has 6 (6 * (12 * rn_form far (q / 12) y xl + q % 12)) (edge next wt mv next) = 1)
    rw [edgeOf] at e; generalize (if mv < 64 then mv else _) = m at e; clear c1 c3 c4 lt
    --> m : ℕ;  e : rn_edge (rn_form far (q / 12) y xl) (q % 12) (m % 8) (mv % 8) = edge 0 wt mv next
    replace c := sum_eq_zero_iff.1 c (8 * (m % 8) + mv % 8) (mem_range.2 (by clear * -; /-> ⊢ 8 * (m % 8) + mv % 8 < 64 -/ omega))
    rw [show _ / 8 = m % 8 by clear * -; omega, Nat.mul_add_mod, Nat.mod_mod, e, (edge_fields (by simp) s.2.1 s.1.lt.2).2.2.2] at c
    --> c : (if edge 0 wt mv next = 0 ∨ 12 * (q / 12 - 1) + next + 12 * far < 12 ∨ rn_has 6 (6 * rn_case (rn_state q (y / 4) + rn_mode far y xl)) (edge 0 wt mv next + rn_target far (rn_fine far xl) (12 * (q / 12 - 1) + next) y) = 1 ∧ (far = 1 ∨ rn_has 6 (6 * (12 * rn_form far (q / 12) y xl + q % 12)) (edge 0 wt mv next + next) = 1) then 0 else 1) = 0
    rw [this.2 _ s.2.2]
    --> ⊢ rn_has 6 … (edge (rn_target far (rn_fine far xl) (12 * (q / 12 - 1) + next) y) wt mv next) = 1 ∧ …
    exact ((by_contra (ite_eq_left_iff.1 c · |> one_ne_zero)).resolve_left (by have := s.1.lt.1; rw [edge]; positivity)).resolve_left (by clear * - l hd; /-> ⊢ ¬12 * (q / 12 - 1) + next + 12 * far < 12 -/ omega)
  clear * - hq hd B
  have W (a b e) (h : a + b ≤ q / 12 + 2 ∧ (a + b = 3 ∧ e = a ∨ e = a + d ∧ (d = 0 ∨ 3 ≤ a))) : z / 2 ^ e % 2 ^ b = y / 2 ^ a % 2 ^ b := Nat.eq_of_testBit_eq fun i => by
    --> a b e : ℕ;  h : a + b ≤ q / 12 + 2 ∧ (a + b = 3 ∧ e = a ∨ e = a + d ∧ (d = 0 ∨ 3 ≤ a));  i : ℕ
    --> ⊢ (z / 2 ^ e % 2 ^ b).testBit i = (y / 2 ^ a % 2 ^ b).testBit i
    by_cases l : i < b <;> simp [l, Nat.testBit_div_two_pow]
    --> l : i < b  ⊢ z.testBit (i + e) = y.testBit (i + a)
    rw [B _ (by omega)]; congr 1; /-> ⊢ i + e = if i + a < 3 then i + a else i + a + d -/ split <;> omega
  have S (c p r) (h : r = p + 12 * d ∧ c ≤ 2 ∧ p / 12 + c ≤ q / 12 + 2 ∧ q / 12 ≤ p / 12 + c) : rn_state r (z / 2 ^ c) = rn_state p (y / 2 ^ c) :=
    h.1 ▸ state_congr (by omega) fun i l => or_iff_not_imp_right.2 fun n => by
      --> c p r : ℕ;  h : r = p + 12 * d ∧ c ≤ 2 ∧ p / 12 + c ≤ q / 12 + 2 ∧ q / 12 ≤ p / 12 + c;  i : ℕ
      --> l : i < p / 12;  n : ¬(d ≠ 0 ∧ 0 < i ∧ i + 9 ≤ p / 12)
      --> ⊢ (y / 2 ^ c).testBit i = (z / 2 ^ c).testBit (if i = 0 then 0 else i + d)
      simp only [Nat.testBit_div_two_pow]; rw [B _ (by omega)]; congr 1; /-> ⊢ (if i + c < 3 then i + c else i + c + d) = (if i = 0 then 0 else i + d) + c -/ split_ifs <;> omega
  obtain ⟨a, b, c⟩ : z / 2 % 4 = y / 2 % 4 ∧ z / 2 % 2 = y / 2 % 2 ∧ z / 4 % 2 = y / 4 % 2 := by have := W 0 3 0 (by omega); clear * - this; /-> this : z / 2 ^ 0 % 2 ^ 3 = y / 2 ^ 0 % 2 ^ 3 -/ omega
  refine ⟨⟨by simp only [rn_mode, Nat.add_mod _ (_ / 4), b, c], ?_, S 2 _ _ (by omega)⟩, fun n l s => ?_⟩
  --> ⊢ rn_form far (q / 12 + d) z xl = rn_form far (q / 12) y xl
  · simp only [rn_form, apply_ite (· % 4), a, show z / _ % 8 = _ from W (q / 12 - 1) 3 (q / 12 + d - 1) (by omega), show q / 12 + d = 1 ↔ q / 12 = 1 by omega]; /-> ⊢ ((if far = 0 then y / 2 % 4 else xl % 4) + 4 * (y / 2 ^ (q / 12 - 1) % 2 ^ 3) + if q / 12 = 1 then 32 * far else 0) = (if far = 0 then y / 2 % 4 else xl % 4) + 4 * (y / 2 ^ (q / 12 - 1) % 8) + if q / 12 = 1 then 32 * far else 0 -/ rfl
  --> n : ℕ;  l : n < 36;  s : ℕ
  clear a b c
  exact if_congr .rfl (congrArg (rn_case <| · + _) (S 1 _ _ (by omega))) (if_ctx_congr (by omega) (fun _ => by rw [show d = 0 by omega]; rfl) fun _ => congrArg _ (S 2 _ _ (by omega)))

theorem _root_.Rain.id_lt [Ok] (y) (h : 12 ≤ q) : rn_case (rn_state q y) < rn_S ∧ rn_S ≤ 2048 := by
  simpa [rn_fine, rn_ids] using (cased two_pos h (4 * y) four_pos).1.imp_right And.left

name_lets T (p q K u acc v y : ℕ) := rn_tail p q K u acc v y with k u1

theorem tail_uses {A K u v} (h : ∀ i, i % 4 = 1 ∨ i % 4 = 3 ∧ i / 4 < p + min 1 (K % 256) → A i) : Uses A (rn_tail p q K u acc v y) := fun d e => by
  --> ⊢ rn_tail p q K u acc v y (mix A A d e) = rn_tail p q K u acc v y d
  induction p using Nat.strongRecOn generalizing q K u acc with | _ p ih =>
  --> ih : ∀ m < p, ∀ {q acc K u : ℕ}, (∀ (i : ℕ), i % 4 = 1 ∨ i % 4 = 3 ∧ i / 4 < m + min 1 (K % 256) → A i) → rn_tail m q K u acc v y (mix A A d e) = rn_tail m q K u acc v y d
  rw [T.def, T.def p, show T.u1 p q K u v y (mix A A d e) = T.u1 p q K u v y d from if_ctx_congr .rfl (fun _ => rfl) fun _ => randint_mix (h _ (by omega))]
  exact if_ctx_congr .rfl (fun _ => rfl) fun _ => if_congr .rfl (rows_uses (fun _ _ => h _ (by omega)) d e) (ih _ (by omega) fun _ _ => h _ (by omega))

theorem tail_again {v} (K u d) (h : K % 256 ≠ 0) :
    rn_tail p q K u acc v y d = rn_tail p q 524288 (randint d (4 * p + 3) (524288 * rn_layer (T.at p q v + rn_S + rn_case (T.key q y)))) acc v y d := by
  simp only [T.def p, T.k, T.u1, h, Nat.reduceMod, ↓reduceIte]

theorem scan_layer (o) : Scan (fun i => rn_layer (o + i)) (rn_sumL · · o) 6 (rn_pickL · o) where add _ _ := rn_sumL.eq_def ..

theorem phase_eq (h : p ≤ 8) : rn_mode 1 (X / 2 ^ 12) (X / 2 ^ (p + 5) % 4) = rn_phase (rn_flip X 16384) p := by
  have a := bit_flip X (i := p + 5) (a := 14) (by omega)
  --> a : rn_bit (rn_flip X (2 ^ 14)) (p + 5) = (rn_bit X (p + 5) + rn_bit X 14) % 2
  have b := bit_flip X (i := 1 + (p + 5)) (a := 14) (by omega)
  --> b : rn_bit (rn_flip X (2 ^ 14)) (1 + (p + 5)) = (rn_bit X (1 + (p + 5)) + rn_bit X 14) % 2
  have c : rn_flip X 16384 / 8192 = (X / 2 ^ 12 / 2 + X / 2 ^ 14) % 2 := by clear * -; rw [rn_flip]; /-> ⊢ (if X / 16384 % 2 = 0 then X % 16384 else 16384 - 1 - X % 16384) / 8192 = (X / 2 ^ 12 / 2 + X / 2 ^ 14) % 2 -/ split <;> omega
  simp only [← bit_div _ (p + 5)] at b; simp only [bit_eq, ← Nat.add_mod] at a b
  --> a : rn_flip X (2 ^ 14) / 2 ^ (p + 5) % 2 = (X / 2 ^ (p + 5) + X / 2 ^ 14) % 2
  --> b : rn_flip X (2 ^ 14) / 2 ^ (p + 5) / 2 ^ 1 % 2 = (X / 2 ^ (p + 5) / 2 ^ 1 + X / 2 ^ 14) % 2
  simp only [rn_phase, tr_two]
  --> ⊢ … = 8 + rn_flip X 16384 / 2 ^ (p + 5) % 4 + 4 * (rn_flip X 16384 / 8192)
  rw [rn_mode, if_neg one_ne_zero, c, show X / 2 ^ 12 / 4 = X / 2 ^ 14 from div_pow (b := 2) X, show 16384 = 2 ^ 14 from rfl]; clear c
  --> ⊢ 8 + (X / 2 ^ (p + 5) % 4 + X / 2 ^ 14) % 2 + 2 * ((X / 2 ^ (p + 5) % 4 / 2 + X / 2 ^ 14) % 2) + 4 * ((X / 2 ^ 12 / 2 + X / 2 ^ 14) % 2) = 8 + rn_flip X (2 ^ 14) / 2 ^ (p + 5) % 4 + 4 * ((X / 2 ^ 12 / 2 + X / 2 ^ 14) % 2)
  generalize X / 2 ^ 14 = u, X / 2 ^ (p + 5) = v, rn_flip .. / _ = w at *; /-> u v w : ℕ;  a : w % 2 = (v + u) % 2;  b : w / 2 ^ 1 % 2 = (v / 2 ^ 1 + u) % 2  ⊢ 8 + (v % 4 + u) % 2 + 2 * ((v % 4 / 2 + u) % 2) + 4 * ((X / 2 ^ 12 / 2 + u) % 2) = 8 + w % 4 + 4 * ((X / 2 ^ 12 / 2 + u) % 2) -/ omega

def layer (X e p : ℕ) : ℕ := rn_S * (9 * (2 * rn_flip X 16384 + e) + p)

theorem id_sorted [ok : Tail.Ok] : rn_case (rn_state q y) < 12 * 2 ^ (q / 12) + 6 := by
  simp only [rn_state, rn_key, tr_two]
  --> ⊢ rn_case (16 * (12 * (2 ^ min (q / 12) 9 + (2 * ((if q < 120 then y else y / 2 ^ (q / 12 - 9)) / 2) + y % 2) % 2 ^ min (q / 12) 9) + q % 12)) < 12 * 2 ^ (q / 12) + 6
  have a := Nat.pow_le_pow_right two_pos (min_le_left (q / 12) 9)
  --> a : 2 ^ min (q / 12) 9 ≤ 2 ^ (q / 12)
  have b := Nat.pow_le_pow_right two_pos (min_le_right (q / 12) 9)
  --> b : 2 ^ min (q / 12) 9 ≤ 2 ^ 9
  generalize 2 * _ + y % 2 = z; have c := z.mod_lt (min (q / 12) 9).two_pow_pos
  --> z : ℕ;  c : z % 2 ^ min (q / 12) 9 < 2 ^ min (q / 12) 9
  --> ⊢ rn_case (16 * (12 * (2 ^ min (q / 12) 9 + z % 2 ^ min (q / 12) 9) + q % 12)) < 12 * 2 ^ (q / 12) + 6
  generalize z % _ = z, 2 ^ min _ 9 = u, 2 ^ (q / 12) = v at *
  --> u v : ℕ;  a : u ≤ v;  b : u ≤ 2 ^ 9;  c : z✝ % u < u
  --> ⊢ rn_case (16 * (12 * (u + z✝ % u) + q % 12)) < 12 * v + 6
  exact (ok.rn_sorted _ (by omega)).trans_le (by omega)

theorem state_mod (h : q / 12 < 16) : rn_state q (X % 2 ^ 60 / 16384) = rn_state q (X / 16384) := state_congr (d := 0) (.inl rfl) fun i l => .inl <| by
  --> ⊢ (X / 16384).testBit i = (X % 2 ^ 60 / 16384).testBit (if i = 0 then 0 else i + 0)
  simp only [Nat.testBit_div_two_pow (n := 14), Nat.testBit_mod_two_pow, add_zero, ite_eq_right_iff.2 Eq.symm, show i + 14 < 60 by omega]; /-> ⊢ X.testBit (i + 14) = (decide True && X.testBit (i + 14)) -/ rfl

theorem Path.tail [ok : Tail.Ok] (h : Path X (Stop X E) s ms a) (H : s.i = 2 * p + 13 ∧ p ≤ 8 ∧ q % 12 = s.k ∧ s.h = q / 12 + 14 ∧ 12 ≤ q) (pos : 0 < acc) :
    ∃ k > 0, octal k = octal acc ++ ms ∧ ∀ K : ℕ, Cov (K * a) (K * rn_layer (layer X (s.k / 6) p + idOf X 0 q)) (rn_tail p q K · acc (rn_flip X 16384) (X % 2 ^ 60 / 16384) · = E.code k) := by
  induction p generalizing s ms a q acc with | zero => have := h.ok.2.1; omega | succ p ih =>
  --> ih : ∀ {q acc : ℕ} {s : St} {ms : List ℕ} {a : ℝ}, Path X (Stop X E) s ms a → s.i = 2 * p + 13 ∧ p ≤ 8 ∧ q % 12 = s.k ∧ s.h = q / 12 + 14 ∧ 12 ≤ q → 0 < acc → ∃ k > 0, octal k = octal acc ++ ms ∧ ∀ (K : ℕ), Cov (↑K * a) (K * rn_layer (layer X (s.k / 6) p + idOf X 0 q)) fun x1 x2 => rn_tail p q K x1 acc (rn_flip X 16384) (X % 2 ^ 60 / 16384) x2 = E.code k
  --> H : s.i = 2 * (p + 1) + 13 ∧ p + 1 ≤ 8 ∧ q % 12 = s.k ∧ s.h = q / 12 + 14 ∧ 12 ≤ q
  --> ⊢ ∃ k > 0, octal k = octal acc ++ ms ∧ ∀ (K : ℕ), Cov (↑K * a) (K * rn_layer (layer X (s.k / 6) (p + 1) + idOf X 0 q)) fun x1 x2 => rn_tail (p + 1) q K x1 acc (rn_flip X 16384) (X % 2 ^ 60 / 16384) x2 = E.code k
  obtain ⟨hi, hp, hk, hh, hq⟩ := H
  --> hi : s.i = 2 * (p + 1) + 13;  hp : p + 1 ≤ 8;  hk : q % 12 = s.k;  hh : s.h = q / 12 + 14
  --> hq : 12 ≤ q
  have lag : q / 12 ≤ 2 * p + 1 := by have := h.length; /-> this : ms.length + 14 ≤ s.i ∧ s.h ≤ 14 + ms.length -/ omega
  obtain ⟨t, l, b, wt, mv, next, ht, rfl, rfl, sm, e, -, ⟨tk, same⟩, A⟩ := h.edge (r := if q / 12 = 1 then 1 else 0) (by omega) (by simp; omega) (by omega)
    (f := rn_form 1 (q / 12) (X / 2 ^ 12) (X / 2 ^ (p + 1 + 5) % 4)) (by rw [rn_form, div_pow X (c := s.h - 3), show s.i / 2 - 1 = p + 1 + 5 by omega]; /-> ⊢ ((if 1 = 0 then X / 2 ^ 12 / 2 else X / 2 ^ (p + 1 + 5) % 4) % 4 + 4 * (X / 2 ^ (s.h - 3) % 8) + if q / 12 = 1 then 32 * 1 else 0) = X / 2 ^ (p + 1 + 5) % 4 + 4 * (X / 2 ^ (s.h - 3) % 8) + 32 * if q / 12 = 1 then 1 else 0 -/ simp)
  --> t : St;  l : List ℕ;  b : ℝ;  wt mv next : ℕ;  ht : Path X (Stop X E) t l b
  --> h : Path X (Stop X E) s (octal mv ++ l) (↑wt / 256 * b);  sm : Moves mv ∧ wt < 256 ∧ next < 36
  --> e : edgeOf (rn_form 1 (q / 12) (X / 2 ^ 12) (X / 2 ^ (p + 1 + 5) % 4)) s.k mv = Rain.edge 0 wt mv next
  --> A : t.i + 2 = s.i ∧ t.h + 2 = s.h + next / 12 ∧ ((if q / 12 = 1 then 1 else 0) = 0 ∨ 12 ≤ next) ∨ (if q / 12 = 1 then 1 else 0) ≠ 0 ∧ t.i + 1 = s.i ∧ t.h + 1 = s.h ∧ next < 12
  --> tk : next % 12 = t.k;  same : t.k / 6 = s.k / 6
  --> ⊢ ∃ k > 0, octal k = octal acc ++ (octal mv ++ l) ∧ ∀ (K : ℕ), Cov (↑K * (↑wt / 256 * b)) … …
  generalize hr : 12 * (q / 12 - 1) + next = r
  --> r : ℕ;  hr : 12 * (q / 12 - 1) + next = r
  replace A : r % 12 = t.k ∧ (r < 24 → t.h = 14 ∧ t.i + r / 12 = 2 * p + 14) ∧ (24 ≤ r → t.i = 2 * p + 13 ∧ t.h = r / 12 + 13) := by
    clear sm e same lag hk; simp only [ite_eq_right_iff, one_ne_zero, imp_false, ne_eq] at A; /-> A : t.i + 2 = s.i ∧ t.h + 2 = s.h + next / 12 ∧ (¬q / 12 = 1 ∨ 12 ≤ next) ∨ ¬¬q / 12 = 1 ∧ … -/ omega
  have he : s.k / 6 < 2 := by clear * - hk; omega
  have L := ok.rn_layering (16 * rn_flip X 16384 + 8 * (s.k / 6) + p) (by clear * - he hp; have := flip_lt (a := 16384) X; /-> this : rn_flip X 16384 < 16384  ⊢ 16 * rn_flip X 16384 + 8 * (s.k / 6) + p < 262144 -/ omega)
  --> L : rn_layered ((16 * rn_flip X 16384 + 8 * (s.k / 6) + p) / 16) ((16 * rn_flip X 16384 + 8 * (s.k / 6) + p) / 8 % 2) ((16 * rn_flip X 16384 + 8 * (s.k / 6) + p) % 8) = 0
  have this (v e) (h : e < 2) : letI i := 16 * v + 8 * e + p; i / 16 = v ∧ i / 8 % 2 = e ∧ i % 8 = p := by clear * - h hp; omega
  simp only [this _ _ he, rn_layered, Nat.add_eq_zero_iff, sum_eq_zero_iff, mem_range, Nat.sub_eq_zero_iff_le, ← layer.eq_1] at L
  have y : X / 2 ^ 12 / 4 = X / 16384 := Nat.div_div_eq_div_mul ..
  obtain ⟨⟨id, -⟩, G, H⟩ := cased one_lt_two hq (X / 2 ^ 12) (Nat.mod_lt (X / 2 ^ (p + 1 + 5)) four_pos)
  --> id : rn_case (rn_state q (X / 2 ^ 12 / 4) + 3 * rn_fine 1 (X / 2 ^ (p + 1 + 5) % 4)) < rn_ids (rn_fine 1 (X / 2 ^ (p + 1 + 5) % 4))
  --> G : InGroup (rn_group (2048 * (2 * rn_mode 1 (X / 2 ^ 12) (X / 2 ^ (p + 1 + 5) % 4) + q % 12 / 6) + rn_case (rn_state q (X / 2 ^ 12 / 4) + 3 * rn_fine 1 (X / 2 ^ (p + 1 + 5) % 4)))) (rn_case (rn_state q (X / 2 ^ 12 / 4) + rn_mode 1 (X / 2 ^ 12) (X / 2 ^ (p + 1 + 5) % 4)))
  replace H := (H _ _ _ sm (hk ▸ e) le_add_self).1
  --> H : rn_has 6 (6 * rn_case (rn_state q (X / 2 ^ 12 / 4) + rn_mode 1 (X / 2 ^ 12) (X / 2 ^ (p + 1 + 5) % 4))) (Rain.edge (rn_target 1 (rn_fine 1 (X / 2 ^ (p + 1 + 5) % 4)) (12 * (q / 12 - 1) + next) (X / 2 ^ 12)) wt mv next) = 1
  simp only [phase_eq hp, y, hk, hr, rn_fine, Nat.sub_self, Nat.min_zero, mul_zero, add_zero, rn_ids, if_true] at id G H
  --> id : rn_case (rn_state q (X / 16384)) < rn_S
  --> G : InGroup (rn_group (2048 * (2 * rn_phase (rn_flip X 16384) (p + 1) + s.k / 6) + rn_case (rn_state q (X / 16384)))) (rn_case (rn_state q (X / 16384) + rn_phase (rn_flip X 16384) (p + 1)))
  --> H : rn_has 6 (6 * rn_case (rn_state q (X / 16384) + rn_phase (rn_flip X 16384) (p + 1))) (Rain.edge (rn_target 1 0 r (X / 2 ^ 12)) wt mv next) = 1
  obtain ⟨p8, oct⟩ := octal_push pos sm.1
  --> p8 : 8 ≤ rn_push acc mv;  oct : octal (rn_push acc mv) = octal acc ++ octal mv
  generalize hj : rn_target .. = j at H
  --> j : ℕ;  hj : rn_target 1 0 r (X / 2 ^ 12) = j;  H : rn_has 6 … (Rain.edge j wt mv next) = 1
  obtain ⟨lt, k, k0, e, C⟩ : j < 2048 ∧ ∃ k > 0, octal k = octal (rn_push acc mv) ++ l ∧ ∀ K : ℕ, Cov (K * b) (K * rn_layer (layer X (s.k / 6) p + j)) fun u d =>
      (if r < 24 then rn_rows 16 (rn_exit (rn_flip X 16384) (s.k / 6) p j) K u (rn_push acc mv) 0 d
        else rn_tail p (r - 12) K u (rn_push acc mv) (rn_flip X 16384) (X % 2 ^ 60 / 16384) d) = E.code k := by
    rw [rn_target, if_neg one_ne_zero, y] at hj; replace L := L.1; rw [← same] at L ⊢; clear * - hj L A ht ih p8 hp ok
    --> hj : (if r < 24 then 6 * (r / 12) + r % 6 else rn_case (rn_state (r - 12) (X / 16384))) = j
    --> L : ∀ i < 12, rn_row (rn_exit (rn_flip X 16384) (t.k / 6) p i) / 65536 ≤ rn_layer (layer X (t.k / 6) p + i)
    --> ⊢ j < 2048 ∧ ∃ k > 0, … ∧ ∀ (K : ℕ), Cov (↑K * b) (K * rn_layer (layer X (t.k / 6) p + j)) fun u d => (if r < 24 then rn_rows 16 (rn_exit (rn_flip X 16384) (t.k / 6) p j) K u (rn_push acc mv) 0 d else …) = E.code k
    split_ifs at hj ⊢ with c; swap
    --> c : ¬r < 24;  hj : rn_case (rn_state (r - 12) (X / 16384)) = j
    --> ⊢ j < 2048 ∧ ∃ k > 0, … ∧ ∀ (K : ℕ), Cov (↑K * b) … fun u d => … = E.code k
    · subst hj; /-> ⊢ rn_case (rn_state (r - 12) (X / 16384)) < 2048 ∧ ∃ k > 0, … ∧ ∀ (K : ℕ), Cov (↑K * b) (K * rn_layer (layer X (t.k / 6) p + rn_case (rn_state (r - 12) (X / 16384)))) … -/ exact ⟨And.elim lt_of_lt_of_le (id_lt _ (by omega)), ih ht (by omega) (by omega)⟩
    --> c : r < 24;  hj : 6 * (r / 12) + r % 6 = j
    --> ⊢ j < 2048 ∧ ∃ k > 0, … ∧ ∀ (K : ℕ), Cov (↑K * b) … fun u d => … = E.code k
    obtain ⟨k, k0, e, R⟩ := ht.rows (by omega) (Nat.zero_lt_of_lt p8)
    --> k : ℕ;  k0 : k > 0;  e : octal k = octal (rn_push acc mv) ++ l
    --> R : Rows (rowOf (far X) (t.code 7)) l.length (rn_push acc mv) 0 (E.code k) b
    have len := ht.length.1
    --> len : l.length + 14 ≤ t.i
    have x : rn_exit (rn_flip X 16384) (t.k / 6) p j = rowOf (far X) (t.code 7) := by
      rw [rowOf, (far_root X).1, rn_pos, if_pos rfl, rn_exit, far, St.code]; congr 1; swap; /-> ⊢ 128 * min 15 ((2 * p + 32 - j / 6) % 32) + 16 * 7 + (6 * (t.k / 6) + j % 6) = 128 * (t.i - 2 * 7) + 16 * (t.h - 7) + t.k -/ omega
      --> ⊢ 2048 * (16384 + rn_flip (rn_flip X 16384) 8192) = 2048 * (16384 + rn_flip X 8192)
      congr 2; clear * -; unfold rn_flip; /-> ⊢ (if (if X / 16384 % 2 = 0 then X % 16384 else 16384 - 1 - X % 16384) / 8192 % 2 = 0 then (if X / 16384 % 2 = 0 then X % 16384 else 16384 - 1 - X % 16384) % 8192 else 8192 - 1 - (if X / 16384 % 2 = 0 then X % 16384 else 16384 - 1 - X % 16384) % 8192) = if X / 8192 % 2 = 0 then X % 8192 else 8192 - 1 - X % 8192 -/ split_ifs <;> omega
    exact ⟨by omega, k, k0, e, fun K => (R 16 (by omega) K).shift 0 (by grw [zero_add, ← L j (by omega), x]) le_rfl (by simp [x])⟩
  obtain ⟨lo, i, hi, w, le, P⟩ := (scan_layer (layer X (s.k / 6) p)).hit H
  --> lo i : ℕ;  hi : 0 < i ∧ i ≤ 6
  --> w : rn_edges (6 * rn_case (rn_state q (X / 16384) + rn_phase (rn_flip X 16384) (p + 1)) + 6 - i) = Rain.edge j wt mv next
  --> le : lo + Rain.edge j wt mv next / 2048 % 256 * rn_layer (layer X (s.k / 6) p + Rain.edge j wt mv next % 2048) ≤ rn_sumL 6 (6 * rn_case (rn_state q (X / 16384) + rn_phase (rn_flip X 16384) (p + 1))) (layer X (s.k / 6) p)
  --> P : ∀ (k r : ℕ), r < k * (Rain.edge j wt mv next / 2048 % 256 * rn_layer (layer X (s.k / 6) p + Rain.edge j wt mv next % 2048)) → rn_pickL (6 * rn_case (rn_state q (X / 16384) + rn_phase (rn_flip X 16384) (p + 1))) (layer X (s.k / 6) p) k (k * lo + r) = 16 * r + i
  replace L := (L.2 _ (lt_min id (id_sorted.trans_le (by grw [lag, tr_two] <;> omega)))).2 _ (Nat.sub_lt_left_of_lt_add G.1 G.2)
  --> L : rn_sumL 6 (6 * (rn_group (2048 * (2 * rn_phase (rn_flip X 16384) (p + 1) + s.k / 6) + rn_case (rn_state q (X / 16384))) / 16 + (rn_case (rn_state q (X / 16384) + rn_phase (rn_flip X 16384) (p + 1)) - rn_group (2048 * (2 * rn_phase (rn_flip X 16384) (p + 1) + s.k / 6) + rn_case (rn_state q (X / 16384))) / 16))) (layer X (s.k / 6) p) ≤ 256 * rn_layer (layer X (s.k / 6) p + rn_S + rn_case (rn_state q (X / 16384)))
  have up : layer X (s.k / 6) p + rn_S = layer X (s.k / 6) (p + 1) := by unfold layer; /-> ⊢ rn_S * (9 * (2 * rn_flip X 16384 + s.k / 6) + p) + rn_S = rn_S * (9 * (2 * rn_flip X 16384 + s.k / 6) + (p + 1)) -/ ring
  rw [Nat.add_sub_cancel' G.1, up] at L
  --> L : rn_sumL 6 (6 * …) (layer X (s.k / 6) p) ≤ 256 * rn_layer (layer X (s.k / 6) (p + 1) + rn_case (rn_state q (X / 16384)))
  have F := edge_fields (next := next) lt sm.2.1 sm.1.lt.2; simp only [F] at le P
  --> F : Rain.edge j wt mv next % 2048 = j ∧ Rain.edge j wt mv next / 2048 % 256 = wt ∧ Rain.edge j wt mv next / 524288 % 128 = mv ∧ Rain.edge j wt mv next / 67108864 = next
  --> le : lo + wt * rn_layer (layer X (s.k / 6) p + j) ≤ …
  --> P : ∀ (k r : ℕ), r < k * (wt * rn_layer (layer X (s.k / 6) p + j)) → …
  have base : T.at (p + 1) q (rn_flip X 16384) = layer X (s.k / 6) p := hk ▸ rfl
  have key : T.key q _ = _ := (T.key.eq_1 ..).trans (state_mod (X := X) (by clear * - lag hp; /-> ⊢ q / 12 < 16 -/ omega))
  --> key : T.key q (X % 2 ^ 60 / 16384) = rn_state q (X / 16384)
  rw [show idOf X 0 q = rn_case (rn_state q (X / 16384)) from rfl]
  --> ⊢ ∃ k > 0, … ∧ ∀ (K : ℕ), Cov (↑K * (↑wt / 256 * b)) (K * rn_layer (layer X (s.k / 6) (p + 1) + rn_case (rn_state q (X / 16384)))) …
  refine ⟨k, k0, by simp [e, oct], redraw (U := 256) (i := 4 * (p + 1) + 3) (by simp) (fun _ => tail_uses (by clear * -; omega)) (fun K u d n => ?_) fun k =>
    (C (k * wt)).shift (k * lo) (by grw [← L, ← le]; linarith only) (by push_cast; linarith only) fun u l d e => ?_⟩
  --> K u : ℕ;  d : Draw;  n : K % 256 ≠ 0
  --> ⊢ rn_tail (p + 1) q K u acc (rn_flip X 16384) (X % 2 ^ 60 / 16384) d = rn_tail (p + 1) q 524288 (randint d (4 * (p + 1) + 3) (524288 * …)) acc (rn_flip X 16384) (X % 2 ^ 60 / 16384) d
  · rw [tail_again K u d n, base, up, key]
  --> ht : Path X (Stop X E) t l✝ b;  h : Path X (Stop X E) s (octal mv ++ l✝) (↑wt / 256 * b);  k0 : k✝ > 0
  --> e✝ : octal k✝ = octal (rn_push acc mv) ++ l✝;  C : ∀ (K : ℕ), Cov (↑K * b) … fun u d => … = E.code k✝
  --> u : ℕ;  l : u < k * wt * rn_layer (layer X (s.k / 6) p + j);  d : Draw
  --> e : (if r < 24 then rn_rows 16 (rn_exit (rn_flip X 16384) (s.k / 6) p j) (k * wt) u (rn_push acc mv) 0 d else rn_tail p (r - 12) (k * wt) u (rn_push acc mv) (rn_flip X 16384) (X % 2 ^ 60 / 16384) d) = E.code k✝
  --> ⊢ rn_tail (p + 1) q (256 * k) (k * lo + u) acc (rn_flip X 16384) (X % 2 ^ 60 / 16384) d = E.code k✝
  have : (16 * u + i) % 16 = i ∧ (16 * u + i) / 16 = u ∧ ¬(p + 1 = 0 ∨ 16 * u + i = 0) := by clear * - hi; omega
  simpa only [T.def (p + 1), T.k, T.u1, if_pos (Nat.mul_mod_right ..), Nat.mul_div_cancel_left _ (show 0 < 256 by simp), T.to, T.w, T.r, T.case, key, base, P k u (mul_assoc k .. ▸ l), this, w, F, hr, hk, if_false, Nat.add_sub_cancel] using e

end
end Rain.Chain
end

section -- Rain.Debt
/-! The maximal ergodic lemma: a random debt is never paid off with probability at least `(μ - θ) / n`. -/

namespace Rain.Debt
open Chance MeasureTheory Finset Prob
noncomputable section
variable {G : Draw → ℝ} {x : ℕ → ℝ} {θ μ : ℝ} {K n : ℕ}

def peak (x : ℕ → ℝ) : ℕ → ℝ
  | 0 => 0
  | K + 1 => max 0 (x 0 + peak (x <| · + 1) K)

theorem sum_le_peak {k} (h : k ≤ K) : ∑ i ∈ range k, x i ≤ peak x K := by
  induction K generalizing k x with | zero => simp_all [peak] | succ K ih =>
  --> ih : ∀ {x : ℕ → ℝ} {k : ℕ}, k ≤ K → ∑ i ∈ range k, x i ≤ peak x K;  h : k ≤ K + 1
  --> ⊢ ∑ i ∈ range k, x i ≤ peak x (K + 1)
  cases k; /-> h : 0 ≤ K + 1  ⊢ ∑ i ∈ range 0, x i ≤ peak x (K + 1) -/ simp [peak]
  --> h : n✝ + 1 ≤ K + 1  ⊢ ∑ i ∈ range (n✝ + 1), x i ≤ peak x (K + 1)
  grw [sum_range_succ', ih (by omega), peak, ← le_max_right, add_comm]

theorem peak_succ : peak x K ≤ peak x (K + 1) := by
  induction K generalizing x with | zero => simp [peak] | succ K ih => exact max_le_max_left _ (add_le_add le_rfl ih)

theorem mean_comp {f : Draw → Draw} (h : EG G μ) (P : MeasurePreserving f law law) : EG (fun d => G (f d)) μ := by
  obtain ⟨H, s, l, h⟩ := h
  --> H : Draw → ℝ;  s : Simple H;  l : ∀ (d : Draw), (fun d => -G d) d ≤ H d
  --> h : ∫ (d : Draw), H d ∂law ≤ -μ
  refine ⟨fun d => H (f d), ⟨s.fin.subset (Set.range_comp_subset_range f H), fun t => P.1 (s.meas t)⟩, fun _ => l _, ?_⟩
  --> ⊢ ∫ (d : Draw), (fun d => H (f d)) d ∂law ≤ -μ
  rwa [← integral_map P.aemeasurable (Measurable.aestronglyMeasurable fun t _ => s.meas t), P.2]

theorem exists_turn (h : K ≤ n) : ∃ f : unitInterval → unitInterval, MeasurePreserving f ∧ ∀ x, ⌊n * (f x).1⌋₊ % n = (⌊n * x.1⌋₊ % n + K) % n := by
  let g (z : UnitAddCircle) : unitInterval := Set.inclusion (by simp [Set.Ico_subset_Icc_self]) (AddCircle.equivIco 1 0 z)
  have e (x : ℝ) : (g x).1 = Int.fract x := by simp [g]
  have m : Measurable g := (AddCircle.measurableEquivIco 1 0).measurable.subtype_coe.subtype_mk
  have P := UnitAddCircle.measurePreserving_mk 0
  --> P : MeasurePreserving QuotientAddGroup.mk (volume.restrict (Set.Ioc 0 (0 + 1))) volume
  rw [zero_add, restrict_Ioc_eq_restrict_Icc] at P
  --> P : MeasurePreserving QuotientAddGroup.mk (volume.restrict (Set.Icc 0 1)) volume
  replace P := P.comp unitInterval.measurePreserving_coe
  --> P : MeasurePreserving (QuotientAddGroup.mk ∘ Subtype.val) volume volume
  refine ⟨_, .comp ⟨m, ?_⟩ (P.add_right _ ↑(K / n : ℝ)), fun x => ?_⟩
  --> ⊢ Measure.map g volume = volume
  · rw [← P.2, Measure.map_map m P.1]
    --> ⊢ Measure.map (g ∘ QuotientAddGroup.mk ∘ Subtype.val) volume = volume
    exact (Measure.map_congr ((Measure.ae_ne _ 1).mono fun x h => Subtype.ext ((e _).trans (Int.fract_eq_self.2 ⟨x.2.1, unitInterval.lt_one_iff_ne_one.2 h⟩)))).trans Measure.map_id
  --> x : ↑unitInterval
  obtain rfl | p := n.eq_zero_or_pos; simp [Nat.le_zero.1 h]
  --> p : n > 0
  have := x.2.1
  --> this : 0 ≤ ↑x
  simp only [Function.comp, ← AddCircle.coe_add, e, Nat.mod_add_mod]; zify
  rw [Int.natCast_floor_eq_floor (by simp [p]), Int.natCast_floor_eq_floor (by positivity), Int.fract]
  --> ⊢ ⌊↑n * (↑x + ↑K / ↑n - ↑⌊↑x + ↑K / ↑n⌋)⌋ % ↑n = (⌊↑n * ↑x⌋ + ↑K) % ↑n
  generalize ⌊x.1 + _⌋ = k
  --> k : ℤ  ⊢ ⌊↑n * (↑x + ↑K / ↑n - ↑k)⌋ % ↑n = (⌊↑n * ↑x⌋ + ↑K) % ↑n
  rw [show n * (x.1 + K / n - k) = n * x + (K + n * -k : ℤ) by push_cast; field, Int.floor_add_intCast, ← add_assoc, Int.add_mul_emod_self_left]

theorem mean_le (s : Simple G) : EL G (∫ d, G d ∂law) := ⟨G, s, fun _ => le_rfl, le_rfl⟩

theorem mean_ge (s : Simple G) : EG G (∫ d, G d ∂law) := (mean_le (s.map (-·))).le (integral_neg _).le

theorem count {a b : ℝ} (ha : 0 ≤ a) (hb : b ≤ n) : b - a ≤ ∑ u ∈ range n, ind (u < b ∧ a < u + 1) := by
  induction n generalizing b with | zero => simp at *; linarith | succ n ih =>
  --> ih : ∀ {b : ℝ}, b ≤ ↑n → b - a ≤ ∑ u ∈ range n, ind (↑u < b ∧ a < ↑u + 1);  hb : b ≤ ↑(n + 1)
  --> ⊢ b - a ≤ ∑ u ∈ range (n + 1), ind (↑u < b ∧ a < ↑u + 1)
  have := ih (min_le_right b n)
  --> this : min b ↑n - a ≤ ∑ u ∈ range n, ind (↑u < min b ↑n ∧ a < ↑u + 1)
  rw [sum_congr rfl fun u hu => by rw [lt_min_iff, and_iff_left (Nat.cast_lt.2 (mem_range.1 hu))]] at this
  --> this : min b ↑n - a ≤ ∑ u ∈ range n, ind (↑u < b ∧ a < ↑u + 1)
  have := sum_nonneg fun (u : ℕ) (_ : u ∈ range n) => ind_nonneg (u < b ∧ a < u + 1)
  --> this : 0 ≤ ∑ i ∈ range n, ind (↑i < b ∧ a < ↑i + 1)
  rw [sum_range_succ, ind_eq]; /-> ⊢ b - a ≤ ∑ x ∈ range n, ind (↑x < b ∧ a < ↑x + 1) + if ↑n < b ∧ a < ↑n + 1 then 1 else 0 -/ grind

/-- The samples `G i` may depend on each other in any way, because we go round them from a random start. -/
theorem unpaid {G : ℕ → Draw → ℝ} {P} (h : ∀ i, EG (G i) μ) (le : ∀ i d, G i d ≤ n) (n0 : 0 < n) (P0 : 0 < P) (t0 : 0 ≤ θ) (K) :
    PG (fun d => letI X (j) := G ((randint d 1 P + j) % P) (part d 0)
      randint d 0 n < X 0 ∧ ∀ k ≤ K, (k + 1) * θ < randint d 0 n + 1 + ∑ j ∈ range k, X (j + 1)) ((μ - θ) / n) := by
  choose H s l h using h
  --> H : ℕ → Draw → ℝ;  s : ∀ (i : ℕ), Simple (H i);  l : ∀ (i : ℕ) (d : Draw), (fun d => -G i d) d ≤ H i d
  --> h : ∀ (i : ℕ), ∫ (d : Draw), H i d ∂law ≤ -μ
  replace l (i d) : -H i d ≤ G i d := neg_le.1 (l i d)
  let M (i d) := peak (fun j => θ + H ((i + j) % P) d) K
  have m (i) : Simple (M i) := by
    suffices ∀ f : ℕ → ℕ, Simple fun d => peak (fun j => θ + H (f j) d) K from this _
    --> ⊢ ∀ (f : ℕ → ℕ), Simple fun d => peak (fun j => θ + H (f j) d) K
    induction K with intro f | zero => exact .const _ | succ K ih => exact (s _).map₂ (ih _) (max 0 <| θ + · + ·)
  peel (randint · 1 P)
  --> ⊢ PG (Then (fun d => randint d 1 P) fun a d => ↑(randint d 0 n) < G ((a + 0) % P) (part d 0) ∧ ∀ k ≤ K, (↑k + 1) * θ < ↑(randint d 0 n) + 1 + ∑ j ∈ range k, G ((a + (j + 1)) % P) (part d 0)) ((μ - θ) / ↑n)
  refine PG.rand (fun i => (n : ℝ)⁻¹ * (μ - θ + (∫ d, M i d ∂law - ∫ d, M (i + 1) d ∂law))) P0 (fun i _ => ?_) ?_; swap
  --> ⊢ ↑P * ((μ - θ) / ↑n) ≤ ∑ k ∈ range P, (↑n)⁻¹ * (μ - θ + (∫ (d : Draw), M k d ∂law - ∫ (d : Draw), M (k + 1) d ∂law))
  · rw [← mul_sum, sum_add_distrib, sum_range_sub']; /-> ⊢ ↑P * ((μ - θ) / ↑n) ≤ (↑n)⁻¹ * (∑ x ∈ range P, (μ - θ) + (∫ (d : Draw), M 0 d ∂law - ∫ (d : Draw), M P d ∂law)) -/ simp [M, field]
  --> i : ℕ;  x✝ : i < P
  --> ⊢ PG (fun d => ↑(randint d 0 n) < G ((i + 0) % P) (part d 0) ∧ ∀ k ≤ K, (↑k + 1) * θ < ↑(randint d 0 n) + 1 + ∑ j ∈ range k, G ((i + (j + 1)) % P) (part d 0)) ((↑n)⁻¹ * (μ - θ + (∫ (d : Draw), M i d ∂law - ∫ (d : Draw), M (i + 1) d ∂law)))
  refine PG.mono (EG.bind (f := fun d => (θ + M (i + 1) (part d 0), -H (i % P) (part d 0))) (g := fun p d => ind (randint d 0 n < p.2 ∧ p.1 < randint d 0 n + 1))
    (fun p => (n : ℝ)⁻¹ * max (p.2 - p.1) 0) (.const_mul (((((mean_ge (m i)).add (((mean_le (m (i + 1))).sub 0).add ((mean_le (s (i % P))).sub (-θ)))).part 0).mono
      (fun d => ?_) ?_)) (by simp)) (fun d => ?_) (((m _).part 0).map₂ ((s _).part 0) (θ + ·, -·))) ?_ le_rfl
  --> d : Draw
  --> ⊢ M i (part d 0) + (0 - M (i + 1) (part d 0) + (-θ - H (i % P) (part d 0))) ≤ max ((θ + M (i + 1) (part d 0), -H (i % P) (part d 0)).2 - (θ + M (i + 1) (part d 0), -H (i % P) (part d 0)).1) 0
  · have : M i (part d 0) ≤ _ := peak_succ
    --> this : M i (part d 0) ≤ peak (fun j => θ + H ((i + j) % P) (part d 0)) (K + 1)
    simp only [peak, add_zero, ← Nat.succ_add_eq_add_succ i] at this
    --> this : M i (part d 0) ≤ max 0 (θ + H (i % P) (part d 0) + peak (fun x => θ + H ((i.succ + x) % P) (part d 0)) K)
    change _ ≤ max 0 (_ + M (i + 1) _) at this; clear * - this; /-> this : M i (part d 0) ≤ max 0 (θ + H (i % P) (part d 0) + M (i + 1) (part d 0)) -/ grind
  --> ⊢ μ - θ + … ≤ ∫ (d : Draw), M i d ∂law + (0 - ∫ (d : Draw), M (i + 1) d ∂law + (-θ - ∫ (d : Draw), H (i % P) d ∂law))
  · linarith only [h (i % P)]
  --> d : Draw
  --> ⊢ EG (fun d_1 => ind (↑(randint d_1 0 n) < (θ + M (i + 1) (part d 0), -H (i % P) (part d 0)).2 ∧ (θ + M (i + 1) (part d 0), -H (i % P) (part d 0)).1 < ↑(randint d_1 0 n) + 1)) ((↑n)⁻¹ * max ((θ + M (i + 1) (part d 0), -H (i % P) (part d 0)).2 - (θ + M (i + 1) (part d 0), -H (i % P) (part d 0)).1) 0)
  · peel (randint · 0 n)
    --> ⊢ EG (Then (fun d => randint d 0 n) fun a d_1 => ind (↑a < … ∧ … < ↑a + 1)) …
    refine .rand _ n0 (fun _ _ => .of_le fun _ => le_rfl) ?_
    --> ⊢ ↑n * … ≤ ∑ k ∈ range n, ind (↑k < (θ + M (i + 1) (part d 0), -H (i % P) (part d 0)).2 ∧ (θ + M (i + 1) (part d 0), -H (i % P) (part d 0)).1 < ↑k + 1)
    rw [mul_inv_cancel_left₀ (by positivity)]
    --> ⊢ max ((θ + M (i + 1) (part d 0), -H (i % P) (part d 0)).2 - (θ + M (i + 1) (part d 0), -H (i % P) (part d 0)).1) 0 ≤ ∑ k ∈ range n, ind (↑k < (θ + M (i + 1) (part d 0), -H (i % P) (part d 0)).2 ∧ (θ + M (i + 1) (part d 0), -H (i % P) (part d 0)).1 < ↑k + 1)
    exact max_le (count (add_nonneg t0 (sum_le_peak K.zero_le)) ((l ..).trans (le ..))) (sum_nonneg (by simp))
  --> ⊢ ∀ (d : Draw), ↑(randint d 0 n) < ((fun d => (θ + M (i + 1) (part d 0), -H (i % P) (part d 0))) d).2 ∧ ((fun d => (θ + M (i + 1) (part d 0), -H (i % P) (part d 0))) d).1 < ↑(randint d 0 n) + 1 → …
  refine fun d ⟨a, b⟩ => ⟨a.trans_le (l ..), fun k hk => ?_⟩
  --> d : Draw
  --> x✝ : ↑(randint d 0 n) < ((fun d => (θ + M (i + 1) (part d 0), -H (i % P) (part d 0))) d).2 ∧ ((fun d => (θ + M (i + 1) (part d 0), -H (i % P) (part d 0))) d).1 < ↑(randint d 0 n) + 1
  --> a : ↑(randint d 0 n) < ((fun d => (θ + M (i + 1) (part d 0), -H (i % P) (part d 0))) d).2
  --> b : ((fun d => (θ + M (i + 1) (part d 0), -H (i % P) (part d 0))) d).1 < ↑(randint d 0 n) + 1;  k : ℕ
  --> hk : k ≤ K
  have : _ ≤ M (i + 1) (part d 0) := sum_le_peak hk
  --> this : ∑ i_1 ∈ range k, (θ + H ((i + 1 + i_1) % P) (part d 0)) ≤ M (i + 1) (part d 0)
  grw [← sum_le_sum fun j _ => l ((i + (j + 1)) % P) (part d 0)]
  --> ⊢ (↑k + 1) * θ < ↑(randint d 0 n) + 1 + ∑ i_1 ∈ range k, -H ((i + (i_1 + 1)) % P) (part d 0)
  simp [sum_add_distrib, Nat.succ_add_eq_add_succ i] at this b ⊢; /-> b : θ + M (i + 1) (part d 0) < ↑(randint d 0 n) + 1;  this : ↑k * θ + ∑ x ∈ range k, H ((i + (x + 1)) % P) (part d 0) ≤ M (i + 1) (part d 0)  ⊢ (↑k + 1) * θ + ∑ x ∈ range k, H ((i + (x + 1)) % P) (part d 0) < ↑(randint d 0 n) + 1 -/ linarith

end
end Rain.Debt
end

section -- Rain.Pair
/-! How many random numbers lead to each choice. -/

namespace Rain.Pair
open Finset Numerics
noncomputable section
set_option maxHeartbeats 200000
variable {a b c j k m t v y N : ℕ} {P Q : ℕ → Prop}

def Span (m N : ℕ) (P : ℕ → Prop) : Prop := ∃ lo, lo + m ≤ N ∧ ∀ r < m, P (lo + r)

theorem Span.mono (h : Span m k P) (l : k ≤ N) (e : ∀ u, P u → Q u) : Span m N Q := h.imp fun _ h => ⟨h.1.trans l, fun r l => e _ (h.2 r l)⟩

theorem seek (f : ℕ → ℕ) (F : ℕ → ℕ → ℕ → ℕ) (h : ∀ t i r, F t i r = if t = 0 then 0 else if r < f i then i + 1 else F (t - 1) (i + 1) (r - f i))
    (l : k < t) (i) : Span (f (i + k)) (∑ l ∈ range t, f (i + l)) (F t i · = i + k + 1) := by
  induction t generalizing i k with | zero => cases l | succ t ih =>
  --> ih : ∀ {k : ℕ}, k < t → ∀ (i : ℕ), Span (f (i + k)) (∑ l ∈ range t, f (i + l)) fun x => F t i x = i + k + 1
  --> l : k < t + 1  ⊢ Span (f (i + k)) (∑ l ∈ range (t + 1), f (i + l)) fun x => F (t + 1) i x = i + k + 1
  simp only [h (t + 1), sum_range_succ']; clear h
  --> ⊢ Span (f (i + k)) (∑ k ∈ range t, f (i + (k + 1)) + f (i + 0)) fun x => (if t + 1 = 0 then 0 else if x < f i then i + 1 else F (t + 1 - 1) (i + 1) (x - f i)) = i + k + 1
  obtain _ | k := k; /-> l : 0 < t + 1  ⊢ Span (f (i + 0)) … fun x => … = i + 0 + 1 -/ exact ⟨0, by simp +contextual⟩
  --> l : k + 1 < t + 1  ⊢ Span (f (i + (k + 1))) … fun x => … = i + (k + 1) + 1
  obtain ⟨lo, a, b⟩ := @ih k (by omega) (i + 1)
  --> lo : ℕ;  a : lo + f (i + 1 + k) ≤ ∑ l ∈ range t, f (i + 1 + l)
  --> b : ∀ r < f (i + 1 + k), (fun x => F t (i + 1) x = i + 1 + k + 1) (lo + r)
  simp only [add_assoc, add_comm 1] at a b
  --> a : lo + f (i + (k + 1)) ≤ ∑ x ∈ range t, f (i + (x + 1))
  --> b : ∀ r < f (i + (k + 1)), F t (i + 1) (lo + r) = i + (k + (1 + 1))
  exact ⟨f i + lo, by simp; omega, by simpa [add_assoc]⟩

theorem scan (hb : b < rn_S) (hv : v < 16384) : Span (rn_top (16384 * a + v) * rn_top (rn_second a b + v)) (33554432 * rn_gram (rn_S * a + b))
    (rn_scan (rn_S * a + b) (16384 * a) (rn_second a b) · = v + 1) := by
  obtain ⟨z, e, rfl, rfl⟩ : ∃ z, rn_S * a + b = z ∧ z / rn_S = a ∧ z % rn_S = b := ⟨_, rfl, (Nat.div_mod_unique hb.pos).2 ⟨add_comm .., hb⟩⟩
  --> ⊢ Span (rn_top (16384 * (z / rn_S) + v) * rn_top (rn_second (z / rn_S) (z % rn_S) + v)) (33554432 * rn_gram (rn_S * (z / rn_S) + z % rn_S)) fun x => rn_scan (rn_S * (z / rn_S) + z % rn_S) (16384 * (z / rn_S)) (rn_second (z / rn_S) (z % rn_S)) x = v + 1
  rw [e]; clear e hb
  --> ⊢ Span … (33554432 * rn_gram z) fun x => rn_scan z (16384 * (z / rn_S)) (rn_second (z / rn_S) (z % rn_S)) x = v + 1
  obtain ⟨C, E⟩ : ∃ C : ℕ → ℕ, ∀ i, rn_upto (513 * z + i) = C i := ⟨_, fun _ => rfl⟩
  have e (i) (h : i < 512) : C (i + 1) = C i + ∑ l ∈ range 32, rn_top (16384 * (z / rn_S) + (32 * i + l)) * rn_top (rn_second (z / rn_S) (z % rn_S) + (32 * i + l)) := by
    rw [← E, rn_upto]; dsimp only
    --> ⊢ (if (513 * z + (i + 1)) % 513 = 0 then 0 else rn_upto (513 * z + (i + 1) - 1) + rn_block (513 * z + (i + 1) - 1)) = …
    rw [if_neg (by omega), ← add_assoc, Nat.add_sub_cancel, E, rn_block, show _ / 513 = z by omega, show _ % 513 = i by omega]; simp [add_assoc, h]
  generalize 16384 * _ = o, rn_second _ _ = p at *
  --> o p : ℕ
  --> e : ∀ i < 512, C (i + 1) = C i + ∑ l ∈ range 32, rn_top (o + (32 * i + l)) * rn_top (p + (32 * i + l))
  --> ⊢ Span (rn_top (o + v) * rn_top (p + v)) (33554432 * rn_gram z) fun x => rn_scan z o p x = v + 1
  have mono {i j} (h : i ≤ j) (l : j ≤ 512) : C i ≤ C j := by induction h with | refl => rfl | step _ ih => exact e _ l ▸ le_add_right (ih (Nat.le_of_lt l))
  obtain ⟨lo, a, b⟩ := seek (fun i => rn_top (o + i) * rn_top (p + i)) (rn_sweep · · o p) (fun _ _ _ => rn_sweep.eq_def ..) (v.mod_lt (by simp : 0 < 32)) (32 * (v / 32))
  --> lo : ℕ
  --> a : lo + rn_top (o + (32 * (v / 32) + v % 32)) * rn_top (p + (32 * (v / 32) + v % 32)) ≤ ∑ l ∈ range 32, rn_top (o + (32 * (v / 32) + l)) * rn_top (p + (32 * (v / 32) + l))
  --> b : ∀ r < rn_top (o + (32 * (v / 32) + v % 32)) * rn_top (p + (32 * (v / 32) + v % 32)), (fun x => rn_sweep 32 (32 * (v / 32)) o p x = 32 * (v / 32) + v % 32 + 1) (lo + r)
  rw [Nat.div_add_mod] at a b
  --> a : lo + rn_top (o + v) * rn_top (p + v) ≤ …
  --> b : ∀ r < rn_top (o + v) * rn_top (p + v), (fun x => rn_sweep 32 (32 * (v / 32)) o p x = v + 1) (lo + r)
  replace hv : v / 32 < 512 := by omega
  generalize v / 32 = k at *
  --> k : ℕ
  --> a : lo + rn_top (o + v) * rn_top (p + v) ≤ ∑ l ∈ range 32, rn_top (o + (32 * k + l)) * rn_top (p + (32 * k + l))
  --> b : ∀ r < rn_top (o + v) * rn_top (p + v), (fun x => rn_sweep 32 (32 * k) o p x = v + 1) (lo + r)
  --> hv : k < 512
  replace a := (Nat.add_le_add_left a _).trans (e k hv).ge
  --> a : C k + (lo + rn_top (o + v) * rn_top (p + v)) ≤ C (k + 1)
  refine ⟨C k + lo, by have := @mono (k + 1) _ hv le_rfl; rw [rn_gram, add_comm 512, E]; omega, fun r l => ?_⟩
  --> r : ℕ;  l : r < rn_top (o + v) * rn_top (p + v)  ⊢ (fun x => rn_scan z o p x = v + 1) (C k + lo + r)
  suffices ∀ t i, i ≤ k ∧ k < i + 2 ^ t ∧ i + 2 ^ t ≤ 512 → rn_locate (2 ^ t) (513 * z + i) (C k + (lo + r)) = 513 * z + k by
    --> this : ∀ (t i : ℕ), i ≤ k ∧ k < i + 2 ^ t ∧ i + 2 ^ t ≤ 512 → rn_locate (2 ^ t) (513 * z + i) (C k + (lo + r)) = 513 * z + k
    specialize this 9 0 (by omega); simp at this; /-> this : rn_locate 512 (513 * z) (C k + (lo + r)) = 513 * z + k -/ simpa [rn_scan, add_assoc, this, E] using b r l
  intro t
  --> t : ℕ
  --> ⊢ ∀ (i : ℕ), i ≤ k ∧ k < i + 2 ^ t ∧ i + 2 ^ t ≤ 512 → rn_locate (2 ^ t) (513 * z + i) (C k + (lo + r)) = 513 * z + k
  induction t with (intro i h; rw [rn_locate]; dsimp only) | zero => simp; omega | succ t ih =>
  --> ih : ∀ (i : ℕ), i ≤ k ∧ k < i + 2 ^ t ∧ i + 2 ^ t ≤ 512 → rn_locate (2 ^ t) (513 * z + i) (C k + (lo + r)) = 513 * z + k
  --> i : ℕ;  h : i ≤ k ∧ k < i + 2 ^ (t + 1) ∧ i + 2 ^ (t + 1) ≤ 512
  --> ⊢ (if 2 ^ (t + 1) < 2 then 513 * z + i else rn_locate ((2 ^ (t + 1) + 1) / 2) (513 * z + i + 2 ^ (t + 1) / 2 * min 1 (C k + (lo + r) + 1 - rn_upto (513 * z + i + 2 ^ (t + 1) / 2))) (C k + (lo + r))) = 513 * z + k
  have := @mono (i + 2 ^ t) k; have := @mono (k + 1) (i + 2 ^ t)
  --> this✝ : i + 2 ^ t ≤ k → k ≤ 512 → C (i + 2 ^ t) ≤ C k
  --> this : k + 1 ≤ i + 2 ^ t → i + 2 ^ t ≤ 512 → C (k + 1) ≤ C (i + 2 ^ t)
  rw [if_neg (by omega), show _ / 2 = 2 ^ t by omega, show _ / 2 = 2 ^ t by omega, add_assoc _ i, add_assoc _ i, E]
  --> ⊢ rn_locate (2 ^ t) (513 * z + (i + 2 ^ t * min 1 (C k + (lo + r) + 1 - C (i + 2 ^ t)))) (C k + (lo + r)) = 513 * z + k
  obtain z | z : min 1 (C k + (lo + r) + 1 - C (i + 2 ^ t)) = 0 ∨ _ := Nat.le_one_iff_eq_zero_or_eq_one.1 inf_le_left
  --> E : ∀ (i : ℕ), rn_upto (513 * z✝ + i) = C i
  --> ih : ∀ (i : ℕ), … → rn_locate (2 ^ t) (513 * z✝ + i) (C k + (lo + r)) = 513 * z✝ + k
  --> z : min 1 (C k + (lo + r) + 1 - C (i + 2 ^ t)) = 0
  --> ⊢ rn_locate (2 ^ t) (513 * z✝ + …) (C k + (lo + r)) = 513 * z✝ + k
  all_goals rw [z]; apply ih; omega

def val (j a b : ℕ) : ℕ := rn_pair (rn_whole j a + 256 * b)

theorem scans (o) : Scan (fun i => rn_pair (o + 256 * i)) (rn_sumP · · o) 6 (rn_pickP · o) where add _ _ := rn_sumP.eq_def ..

theorem whole_min : rn_whole (min j rn_J) = rn_whole j := by ext; /-> ⊢ rn_whole (min j rn_J) x✝ = rn_whole j x✝ -/ simp [rn_whole]

variable [ok : Pairs.Ok] (ha : a < rn_A) (hb : b < rn_T)
include ha hb

theorem paired (j) (hc : c < 2) : letI m := rn_pair (rn_whole j a + 256 * b + 3)
    m ≤ 1024 * val (j + 1) a b ∧ (j = 0 → rn_gram (rn_S * a + rn_coarse a b) ≤ val 0 a b) ∧
    (∀ i, InGroup (rn_legs (2 * a + c)) i → rn_factor (2 * a + c) * rn_sumP 6 (6 * i) (rn_half j b (min 2 (a / rn_O)) c) ≤ 256 * if c = 0 then m else 1024 * val (j + 1) a b - m) ∧
    ∀ i, InGroup (rn_group (2048 * (2 * (3 * 1 + (1 + c)) + min 1 (a / rn_O)) + b)) i → 1 * rn_sumP 6 (6 * i) (rn_whole j a) ≤ 256 * rn_pair (rn_half j b (min 2 (a / rn_O)) c + 256 * (a - min 2 (a / rn_O) * rn_O)) := by
  have h := ok.rn_pairing a ha b hb (min j rn_J) (by omega)
  --> h : rn_paired (min j rn_J) a b ≠ 0
  rw [rn_paired] at h; dsimp only at h
  replace h := (ite_ne_right_iff.1 h).1
  rw [whole_min, show rn_whole (_ + 1) a = rn_whole (j + 1) a by rw [rn_whole, rn_whole]; congr 3; /-> ⊢ min (min j rn_J + 1) rn_J = min (j + 1) rn_J -/ omega,
    show rn_half _ = rn_half j by ext; simp [rn_half], Nat.add_eq_zero_iff, Nat.add_eq_zero_iff] at h
  have k {g k o m} (h : ∑ i ∈ range (g % 16), (k * rn_sumP 6 (6 * (g / 16 + i)) o - m) = 0) (i) (l : InGroup g i) : k * rn_sumP 6 (6 * i) o ≤ m :=
    Nat.add_sub_cancel' l.1 ▸ Nat.le_of_sub_eq_zero (sum_eq_zero_iff.1 h _ (mem_range.2 (Nat.sub_lt_left_of_lt_add l.1 l.2)))
  refine ⟨h.1, fun e => h.2.2.2.2.resolve_left (by simp [e]), ?_⟩
  interval_cases c; /-> hc : 0 < 2  ⊢ (∀ (i : ℕ), InGroup (rn_legs (2 * a + 0)) i → rn_factor (2 * a + 0) * rn_sumP 6 (6 * i) (rn_half j b (min 2 (a / rn_O)) 0) ≤ 256 * if 0 = 0 then … else …) ∧ ∀ (i : ℕ), InGroup (rn_group (2048 * (2 * (3 * 1 + (1 + 0)) + min 1 (a / rn_O)) + b)) i → … ≤ 256 * rn_pair (rn_half j b (min 2 (a / rn_O)) 0 + 256 * (a - min 2 (a / rn_O) * rn_O)) -/ exacts [h.2.2.1.imp k k, h.2.2.2.1.imp k k]

theorem picks {i1 i2 w1 w2} (j) (hc : c < 2) (hy : min 2 (a / rn_O) = y) (h : y * rn_O + w1 % 2048 < rn_A ∧ min 2 ((y * rn_O + w1 % 2048) / rn_O) = y)
    (g1 : InGroup (rn_legs (2 * a + c)) i1) (g2 : InGroup (rn_group (2048 * (2 * (3 * 1 + (1 + c)) + min y 1) + b)) i2) (h1 : if y < 2 then rn_edges (6 * i1) = w1 else rn_has 6 (6 * i1) w1 = 1) (h2 : rn_has 6 (6 * i2) w2 = 1) :
    letI k := rn_factor (2 * a + c); letI m := 65536 * rn_pair (rn_whole j a + 256 * b + 3)
    Span (k * (w1 / 2048 % 256) * (w2 / 2048 % 256 * val j (y * rn_O + w1 % 2048) (w2 % 2048))) (67108864 * val (j + 1) a b) fun u =>
      letI r := if y < 2 then 16 * (u - c * m) + 6 else rn_pickP (6 * i1) (rn_half j b y c) (256 * k) (u - c * m)
      letI s := rn_pickP (6 * i2) (rn_whole j (y * rn_O + w1 % 2048)) (k * (w1 / 2048 % 256)) (r / 16)
      min 1 (u + 1 - m) = c ∧ ¬r = 0 ∧ rn_edges (6 * i1 + 6 - r % 16) = w1 ∧ ¬s = 0 ∧ rn_edges (6 * i2 + 6 - s % 16) = w2 := by
  obtain ⟨l, -, a1, -⟩ := paired ha hb j hc
  --> l : rn_pair (rn_whole j a + 256 * b + 3) ≤ 1024 * val (j + 1) a b
  --> a1 : ∀ (i : ℕ), InGroup (rn_legs (2 * a + c)) i → rn_factor (2 * a + c) * rn_sumP 6 (6 * i) (rn_half j b (min 2 (a / rn_O)) c) ≤ 256 * if c = 0 then rn_pair (rn_whole j a + 256 * b + 3) else 1024 * val (j + 1) a b - rn_pair (rn_whole j a + 256 * b + 3)
  have a2 := (paired h.1 hb j hc).2.2.2 i2 (by rwa [show min 1 _ = min y 1 by omega])
  --> a2 : 1 * rn_sumP 6 (6 * i2) (rn_whole j (y * rn_O + w1 % 2048)) ≤ 256 * rn_pair (rn_half j b (min 2 ((y * rn_O + w1 % 2048) / rn_O)) c + 256 * (y * rn_O + w1 % 2048 - min 2 ((y * rn_O + w1 % 2048) / rn_O) * rn_O))
  specialize a1 _ g1
  --> a1 : rn_factor (2 * a + c) * rn_sumP 6 (6 * i1) (rn_half j b (min 2 (a / rn_O)) c) ≤ …
  obtain ⟨o1, s1, b1, e1, l1, p1⟩ : ∃ o s, letI V := w1 / 2048 % 256 * rn_pair (rn_half j b y c + 256 * (w1 % 2048))
      (0 < s ∧ s ≤ 6) ∧ rn_edges (6 * i1 + 6 - s) = w1 ∧ o + V ≤ rn_sumP 6 (6 * i1) (rn_half j b y c) ∧
      ∀ k, ∀ r < k * V, (if y < 2 then 16 * (k * o + r) + 6 else rn_pickP (6 * i1) (rn_half j b y c) k (k * o + r)) = 16 * r + s := by
    clear * - h1; split_ifs at h1 ⊢; swap; /-> h✝ : ¬y < 2;  h1 : rn_has 6 (6 * i1) w1 = 1  ⊢ ∃ o s, (0 < s ∧ s ≤ 6) ∧ rn_edges (6 * i1 + 6 - s) = w1 ∧ … ∧ ∀ (k r : ℕ), … → … = 16 * r + s -/ exact (scans _).hit h1
    --> h✝ : y < 2;  h1 : rn_edges (6 * i1) = w1
    --> ⊢ ∃ o s, (0 < s ∧ s ≤ 6) ∧ rn_edges (6 * i1 + 6 - s) = w1 ∧ … ∧ ∀ (k r : ℕ), … → 16 * (k * o + r) + 6 = 16 * r + s
    exact ⟨0, 6, by rw [(scans _).add]; /-> ⊢ (0 < 6 ∧ 6 ≤ 6) ∧ rn_edges (6 * i1 + 6 - 6) = w1 ∧ (0 + … ≤ if 6 = 0 then 0 else if 6 ≠ 0 ∧ rn_edges (6 * i1) ≠ 0 then rn_edges (6 * i1) / 2048 % 256 * rn_pair (rn_half j b y c + 256 * (rn_edges (6 * i1) % 2048)) + rn_sumP (6 - 1) (6 * i1 + 1) (rn_half j b y c) else 0) ∧ ∀ (k r : ℕ), … → 16 * (k * 0 + r) + 6 = 16 * r + 6 -/ by_cases z : w1 = 0 <;> simp [h1, z]⟩
  obtain ⟨o2, s2, b2, e2, l2, p2⟩ := (scans (rn_whole j (y * rn_O + w1 % 2048))).hit h2
  --> o2 s2 : ℕ;  b2 : 0 < s2 ∧ s2 ≤ 6;  e2 : rn_edges (6 * i2 + 6 - s2) = w2
  --> l2 : o2 + w2 / 2048 % 256 * rn_pair (rn_whole j (y * rn_O + w1 % 2048) + 256 * (w2 % 2048)) ≤ rn_sumP 6 (6 * i2) (rn_whole j (y * rn_O + w1 % 2048))
  --> p2 : ∀ (k r : ℕ), r < k * (w2 / 2048 % 256 * rn_pair (rn_whole j (y * rn_O + w1 % 2048) + 256 * (w2 % 2048))) → rn_pickP (6 * i2) (rn_whole j (y * rn_O + w1 % 2048)) k (k * o2 + r) = 16 * r + s2
  beta_reduce at *
  grw [hy, ← l1] at a1
  --> a1 : rn_factor (2 * a + c) * (o1 + w1 / 2048 % 256 * rn_pair (rn_half j b y c + 256 * (w1 % 2048))) ≤ …
  grw [← l2, h.2, Nat.add_sub_cancel_left] at a2
  --> a2 : 1 * (o2 + w2 / 2048 % 256 * rn_pair (rn_whole j (y * rn_O + w1 % 2048) + 256 * (w2 % 2048))) ≤ 256 * rn_pair (rn_half j b y c + 256 * (w1 % 2048))
  clear l1 l2 h hy g1 g2 h1 h2
  rw [← val] at a2 p2
  --> a2 : 1 * (o2 + w2 / 2048 % 256 * val j (y * rn_O + w1 % 2048) (w2 % 2048)) ≤ …
  --> p2 : ∀ (k r : ℕ), r < k * (w2 / 2048 % 256 * val j (y * rn_O + w1 % 2048) (w2 % 2048)) → …
  generalize rn_factor _ = k, w1 / 2048 % 256 = x, w2 / 2048 % 256 * _ = V, rn_pair (rn_half j b y c + _) = H, rn_pair (_ + 3) = m, val _ a b = v at *
  --> k x V H m v : ℕ;  l : m ≤ 1024 * v;  a1 : k * (o1 + x * H) ≤ 256 * if c = 0 then m else 1024 * v - m
  --> p1 : ∀ (k r : ℕ), r < k * (x * H) → …;  a2 : 1 * (o2 + V) ≤ 256 * H
  --> p2 : ∀ (k r : ℕ), r < k * V → rn_pickP (6 * i2) (rn_whole j (y * rn_O + w1 % 2048)) k (k * o2 + r) = 16 * r + s2
  --> ⊢ (long)
  replace a2 := Nat.mul_le_mul_left (k * x) a2
  --> a2 : k * x * (1 * (o2 + V)) ≤ k * x * (256 * H)  ⊢ (long)
  refine ⟨c * (65536 * m) + (256 * k * o1 + k * x * o2), by interval_cases c <;> simp at a1 <;> linarith [Nat.sub_add_cancel l], fun r hr => ?_⟩
  --> r : ℕ;  hr : r < k * x * V  ⊢ (long)
  beta_reduce
  rw [add_assoc (c * _), Nat.add_sub_cancel_left, add_assoc (_ * o1), p1 _ _ (by linarith), Nat.mul_add_mod, Nat.mul_add_div (by simp), Nat.div_eq_of_lt (by omega), add_zero,
    p2 _ _ hr, Nat.mul_add_mod, Nat.mod_eq_of_lt (by omega), Nat.mod_eq_of_lt (by omega)]
  --> ⊢ min 1 (c * (65536 * m) + (256 * k * o1 + (k * x * o2 + r)) + 1 - 65536 * m) = c ∧ ¬16 * (k * x * o2 + r) + s1 = 0 ∧ rn_edges (6 * i1 + 6 - s1) = w1 ∧ ¬16 * r + s2 = 0 ∧ rn_edges (6 * i2 + 6 - s2) = w2
  refine ⟨?_, by omega, e1, by omega, e2⟩
  --> ⊢ min 1 (c * (65536 * m) + (256 * k * o1 + (k * x * o2 + r)) + 1 - 65536 * m) = c
  interval_cases c; swap; /-> hc : 1 < 2;  a1 : k * (o1 + x * H) ≤ 256 * if 1 = 0 then m else 1024 * v - m;  p1 : ∀ (k r : ℕ), r < k * (x * H) → (if y < 2 then 16 * (k * o1 + r) + 6 else rn_pickP (6 * i1) (rn_half j b y 1) k (k * o1 + r)) = 16 * r + s1  ⊢ min 1 (1 * (65536 * m) + (256 * k * o1 + (k * x * o2 + r)) + 1 - 65536 * m) = 1 -/ omega
  --> hc : 0 < 2;  a1 : k * (o1 + x * H) ≤ 256 * if 0 = 0 then m else 1024 * v - m
  --> p1 : ∀ (k r : ℕ), r < k * (x * H) → (if y < 2 then 16 * (k * o1 + r) + 6 else rn_pickP (6 * i1) (rn_half j b y 0) k (k * o1 + r)) = 16 * r + s1
  --> ⊢ min 1 (0 * (65536 * m) + (256 * k * o1 + (k * x * o2 + r)) + 1 - 65536 * m) = 0
  rw [Nat.sub_eq_zero_of_le (by simp at a1; linarith)]; /-> ⊢ min 1 0 = 0 -/ rfl

end
end Rain.Pair
end

section -- Rain.Middle
/-! A way is found by the walks to both leaves and the steps between them. -/

namespace Rain.Chain
open Finset Numerics Prob Chance
noncomputable section
set_option synthInstance.maxSize 200000
variable {X n e q i j k root B : ℕ} {s : St} {ms : List ℕ} {a : ℝ} {E : End} {P : St → ℝ → Prop} {S : ℕ → Prop} {o acc : ℕ → ℕ}

theorem holds_spec : ∀ k < 12, ∀ o < 2, ∀ d < 2, ∀ p < 2, ∀ q < 2,
    letI A := k = 4 ∨ k = 5 ∨ 9 ≤ k; letI B := 2 ≤ k ∧ k < 6 ∧ o + d < 2 ∨ k = 8 ∨ k = 11
    (rn_holds k o d (1 - p) (1 - q) = 0 → p ≠ 0 ∧ A ∨ q ≠ 0 ∧ B) ∧
    (rn_holds k o d p q ≠ 0 → k < 6 ∨ o = rn_odd k → (A → p ≠ 0 ∨ q ≠ 0 ∧ 6 ≤ k ∧ o = 1) ∧ (B → q ≠ 0 ∨ p ≠ 0 ∧ k < 6 ∧ o = 0)) := by decide +kernel

theorem flag_lt : flag root E i < 2 := by rw [flag, rn_flag]; /-> ⊢ (if E.g < min E.f i then 0 else min 1 (rn_at (rn_leaf root + E.j) (if E.g < E.f then E.g - i else E.g + i))) < 2 -/ split <;> omega

theorem flag_ne (h : flag root E i ≠ 0) : ∃ r, E.cnt root r ≠ 0 ∧ (E.g < E.f ∧ r + i = E.g ∨ E.f ≤ E.g ∧ r = E.g + i) := by
  obtain ⟨a, b⟩ := ite_ne_left_iff.1 h
  --> a : ¬E.g < min E.f i
  --> b : 0 ≠ min 1 (rn_at (rn_leaf root + E.j) (if E.g < E.f then E.g - i else E.g + i))
  exact ⟨_, fun z : rn_at _ _ = 0 => b (congrArg (min 1) z).symm, by clear * - a; /-> ⊢ E.g < E.f ∧ (if E.g < E.f then E.g - i else E.g + i) + i = E.g ∨ E.f ≤ E.g ∧ (if E.g < E.f then E.g - i else E.g + i) = E.g + i -/ split <;> omega⟩

theorem St.At.sites (A : s.At e (E.f + 2 * j) (E.g + 2 * j)) (h : E.Ok e root) (l : 7 ≤ j) : s.In j ∧ rn_site (s.code j) 1 = E.f ∧ rn_site (s.code j) 0 = E.g := by
  obtain ⟨-, f, g, p⟩ := h
  --> f : E.f < 16;  g : E.g < 16;  p : Past e E.f E.g
  have I : s.In j := ⟨A.ok (past_add.2 p) (by omega), by rw [St.At] at A; /-> A : s.k < 6 ∧ e = 0 ∧ s.i = E.g + 2 * j ∧ 2 * s.h + rn_odd s.k = E.f + 2 * j ∨ s.k / 6 = 1 ∧ e = 1 ∧ s.i = E.f + 2 * j ∧ 2 * s.h + rn_odd s.k = E.g + 2 * j  ⊢ 2 * j ≤ s.i ∧ s.h ≤ j + 7 -/ omega⟩
  obtain ⟨-, a, b⟩ := I.fields
  --> a : s.code j % 16 = s.k;  b : s.code j / 16 % 8 + j = s.h ∧ s.code j / 128 % 16 + 2 * j = s.i
  simp only [I, rn_site, a, true_and]; generalize _ / 128 % 16 = p, _ % 8 = q at b ⊢; clear * - A b
  --> p q : ℕ;  b : q + j = s.h ∧ p + 2 * j = s.i
  --> ⊢ (if s.k / 6 = 1 then p else 2 * q + rn_odd s.k) = E.f ∧ (if s.k / 6 = 0 then p else 2 * q + rn_odd s.k) = E.g
  obtain ⟨a, _⟩ | ⟨a, _⟩ := A <;> simp [a, Nat.div_eq_of_lt] <;> omega

theorem St.At.side (A : s.At e (E.f + j) (E.g + j)) (h : E.Ok e root) : e < 2 ∧ s.k < 12 ∧ (s.k < 6 ↔ E.g < E.f) := by
  have p := h.2.2.2; /-> p : Past e E.f E.g -/ obtain ⟨_, rfl, -⟩ | ⟨_, rfl, -⟩ := A <;> change _ < _ at p <;> omega

theorem gauge_add (f g j) : rn_gauge (f + 2 * j) (g + 2 * j) = rn_gauge f g * (49 / 4) ^ j := by
  rw [rn_gauge, rn_gauge, Nat.add_mul_div_left _ _ two_pos, pow_add, pow_add, pow_mul]; push_cast; rw [mul_mul_mul_comm, ← mul_pow]; /-> ⊢ 1.75 ^ g * 4 ^ (f / 2) * (1.75 ^ 2 * 4) ^ j = 1.75 ^ g * 4 ^ (f / 2) * (49 / 4) ^ j -/ norm_num

def St.Mid (s : St) (j q : ℕ) : Prop := s.i = 2 * j + 29 ∧ q % 12 = s.k ∧ s.h = q / 12 + 14 + j

theorem St.Mid.le (M : s.Mid j q) (o : s.Ok) : 12 ≤ q := by have := odd_lt s.k; have := o.2.2; rw [St.Mid] at M; /-> M : s.i = 2 * j + 29 ∧ q % 12 = s.k ∧ s.h = q / 12 + 14 + j;  this✝ : rn_odd s.k < 2;  this : s.i < 2 * s.h + rn_odd s.k -/ omega

def weights (X j : ℕ) (o : ℕ → ℕ) (i : ℕ) : ℕ := letI j := j - (i + 1); letI q := o i / 128
  edgeOf (X / 2 ^ (j + 14) % 4 + 4 * (X / 2 ^ (j + 12 + q / 12) % 8)) (q % 12) (o (i + 1) % 128) / 2048 % 256

def moves (o : ℕ → ℕ) (j : ℕ) : List ℕ := (List.range j).flatMap fun i => octal (o (i + 1) % 128)

def Steps (X e B j : ℕ) (o : ℕ → ℕ) : Prop := (∀ i > j, o i = 0) ∧ (∀ i < j + 1, letI q := o i / 128; 12 ≤ q ∧ q % 12 / 6 = e ∧ 2 * (q / 12) ≤ B + i) ∧
  ∀ i < j, Moves (o (i + 1) % 128) ∧ Step X (j - (i + 1)) (o i / 128) (o (i + 1) / 128) (weights X j o i) (o (i + 1) % 128)

theorem spells (P : Packs n o acc) (h : ∀ i < n - 27, Moves (o (i + 1) % 128)) (l : n ≤ 240) (a) (q : ℕ → ℕ) (Q : ∀ k, q (k + 1) = wordAt n acc a (10 * k)) :
    Spells q (octal (a / 262144) ++ (moves o (n - 27) ++ octal (q 0))) := by
  replace l : n - 27 ≤ 213 := by omega
  unfold wordAt Packs at *; generalize n - 27 = m, a / _ = a at *
  --> m : ℕ
  --> P : ∀ i < m, acc i = rn_push (if i = 0 ∨ (m - i) % 10 = 0 then 1 else acc (i - 1)) (o (i + 1) % 128)
  --> h : ∀ i < m, Moves (o (i + 1) % 128)
  --> Q : ∀ (k : ℕ), q (k + 1) = if 10 * k < m + 10 then if 10 * k < m then acc (m - (10 * k + 1)) else a else 0
  --> l : m ≤ 213  ⊢ Spells q (octal a ++ (moves o m ++ octal (q 0)))
  have H (i k) (l : i < m - 10 * k ∧ m - 10 * (k + 1) ≤ i) : 8 ≤ acc i ∧ moves o (i + 1) = moves o (m - 10 * (k + 1)) ++ octal (acc i) := by
    induction i using Nat.strongRecOn with | _ i ih =>
    --> ih : ∀ m_1 < i, m_1 < m - 10 * k ∧ m - 10 * (k + 1) ≤ m_1 → 8 ≤ acc m_1 ∧ moves o (m_1 + 1) = moves o (m - 10 * (k + 1)) ++ octal (acc m_1)
    have lt : i < m := by omega
    rw [P i lt, show moves o (i + 1) = moves o i ++ octal (o (i + 1) % 128) by simp [moves, List.range_succ]]; split
    --> h✝ : i = 0 ∨ (m - i) % 10 = 0
    --> ⊢ 8 ≤ rn_push 1 (o (i + 1) % 128) ∧ moves o i ++ octal (o (i + 1) % 128) = moves o (m - 10 * (k + 1)) ++ octal (rn_push 1 (o (i + 1) % 128))
    · simp [octal_push one_pos (h i lt), octal_nil, show m - 10 * (k + 1) = i by omega]
    --> h✝ : ¬(i = 0 ∨ (m - i) % 10 = 0)
    --> ⊢ 8 ≤ rn_push (acc (i - 1)) (o (i + 1) % 128) ∧ moves o i ++ octal (o (i + 1) % 128) = moves o (m - 10 * (k + 1)) ++ octal (rn_push (acc (i - 1)) (o (i + 1) % 128))
    obtain ⟨a, b⟩ := ih (i - 1) (by omega) (by omega)
    --> Q : ∀ (k : ℕ), q (k + 1) = if 10 * k < m + 10 then if 10 * k < m then acc (m - (10 * k + 1)) else a✝ else 0
    --> a : 8 ≤ acc (i - 1);  b : moves o (i - 1 + 1) = moves o (m - 10 * (k + 1)) ++ octal (acc (i - 1))
    rw [Nat.sub_add_cancel (by omega)] at b; /-> b : moves o i = moves o (m - 10 * (k + 1)) ++ octal (acc (i - 1)) -/ simp [octal_push (Nat.zero_lt_of_lt a) (h i lt), b]
  have K (k) (l : 10 * k < m + 10) : moves o m ++ octal (q 0) = moves o (m - 10 * k) ++ (List.range (k + 1)).reverse.flatMap (octal <| q ·) := by
    induction k with | zero => simp | succ k ih =>
    --> ih : 10 * k < m + 10 → moves o m ++ octal (q 0) = moves o (m - 10 * k) ++ List.flatMap (fun x => octal (q x)) (List.range (k + 1)).reverse
    --> l : 10 * (k + 1) < m + 10
    --> ⊢ moves o m ++ octal (q 0) = moves o (m - 10 * (k + 1)) ++ List.flatMap (fun x => octal (q x)) (List.range (k + 1 + 1)).reverse
    have := (H (m - (10 * k + 1)) k (by omega)).2
    --> this : moves o (m - (10 * k + 1) + 1) = moves o (m - 10 * (k + 1)) ++ octal (acc (m - (10 * k + 1)))
    rw [ih (by omega), show m - 10 * k = m - (10 * k + 1) + 1 by omega, this]; /-> ⊢ moves o (m - 10 * (k + 1)) ++ octal (acc (m - (10 * k + 1))) ++ List.flatMap (fun x => octal (q x)) (List.range (k + 1)).reverse = … -/ simp [List.range_succ (n := k + 1), Q, show 10 * k < m by omega, Nat.lt_add_right]
  obtain ⟨k, a', b⟩ : ∃ k, 10 * k < m + 10 ∧ m ≤ 10 * k := ⟨(m + 9) / 10, by omega⟩
  refine ⟨k + 1 + if a < 8 then 0 else 1, by split <;> omega, ?_, fun i => ?_⟩
  --> ⊢ octal a ++ (moves o m ++ octal (q 0)) = List.flatMap (fun x => octal (q x)) (List.range (k + 1 + if a < 8 then 0 else 1)).reverse
  · rw [K k a', Nat.sub_eq_zero_of_le b]; /-> ⊢ octal a ++ (moves o 0 ++ List.flatMap (fun x => octal (q x)) (List.range (k + 1)).reverse) = … -/ split <;> simp [moves, octal_nil, List.range_succ (n := k + 1), Q, a', b.not_gt, *]
  --> i : ℕ
  --> ⊢ (0 < i → (i < k + 1 + if a < 8 then 0 else 1) → 8 ≤ q i) ∧ ((k + 1 + if a < 8 then 0 else 1) ≤ i → q i < 8)
  rcases i with _ | i; /-> ⊢ (0 < 0 → (0 < k + 1 + if a < 8 then 0 else 1) → 8 ≤ q 0) ∧ ((k + 1 + if a < 8 then 0 else 1) ≤ 0 → q 0 < 8) -/ omega
  --> ⊢ (0 < i + 1 → (i + 1 < k + 1 + if a < 8 then 0 else 1) → 8 ≤ q (i + 1)) ∧ ((k + 1 + if a < 8 then 0 else 1) ≤ i + 1 → q (i + 1) < 8)
  have := fun h => (H (m - (10 * i + 1)) i h).1; rw [Q]; clear * - this a' b; /-> this : m - (10 * i + 1) < m - 10 * i ∧ m - 10 * (i + 1) ≤ m - (10 * i + 1) → 8 ≤ acc (m - (10 * i + 1))  ⊢ (0 < i + 1 → … → 8 ≤ if 10 * i < m + 10 then if 10 * i < m then acc (m - (10 * i + 1)) else a else 0) ∧ (… → (if 10 * i < m + 10 then if 10 * i < m then acc (m - (10 * i + 1)) else a else 0) < 8) -/ split_ifs <;> omega

def _root_.Rain.End.of (a : ℕ) : End := ⟨a % 1024, a / 1024 % 16, a / 16384 % 16⟩

/-- `f` returns `E` and `ms` with the probability `a / n`. -/
def Finds (f : Draw → ℕ) (E : End) (ms : List ℕ) (a : ℝ) (n : ℕ) : Prop :=
  ∃ p ≥ 0, a ≤ n * p ∧ ∃ v ≠ 0, End.of v = E ∧ octal (v / 262144) = ms ∧ PG (f · = v) p

theorem Cov.finds {F : ℕ → Draw → ℕ} (C : Cov ((1 : ℕ) * a) (1 * n) (F · · = E.code k)) (h : E.Ok e root) (l : E.j < 1024) (p : 0 < k)
    {G : Draw → ℕ} (H : ∀ u d, F u d = G d) : Finds (F 0) E (octal k) a n := by
  obtain ⟨p, p0, le, P⟩ : ∃ p ≥ 0, a ≤ n * p ∧ PG (F 0 · = E.code k) p := by
    simp only [H, Nat.cast_one, one_mul] at C ⊢
    --> C : Cov a n fun x1 x2 => G x2 = E.code k  ⊢ ∃ p ≥ 0, a ≤ ↑n * p ∧ PG (fun x => G x = E.code k) p
    obtain ⟨_, _ | len, p, a, b, c, h⟩ := C
    --> p : ℝ;  a : w✝ + 0 ≤ n;  b : a✝ ≤ ↑0 * p;  c : 0 ≤ p
    --> h : ∀ r < 0, PG ((fun x1 x2 => G x2 = E.code k) (w✝ + r)) p
    --> ⊢ ∃ p ≥ 0, a✝ ≤ ↑n * p ∧ PG (fun x => G x = E.code k) p
    exacts [⟨0, le_rfl, by simpa using b, .zero le_rfl⟩, ⟨p, c, by grw [b, le_add_self.trans a], h 0 (by simp)⟩]
  refine ⟨p, p0, le, _, ?_, ?_, congrArg _ ?_, P⟩
  --> ⊢ E.code k ≠ 0
  all_goals obtain ⟨-, f, g, -⟩ := h; cases E; simp only [End.code, End.of, End.mk.injEq] at l f g ⊢; omega

theorem flip_mod : rn_flip (X % 2 ^ 60) 16384 = rn_flip X 16384 := by unfold rn_flip; /-> ⊢ (if X % 2 ^ 60 / 16384 % 2 = 0 then X % 2 ^ 60 % 16384 else 16384 - 1 - X % 2 ^ 60 % 16384) = if X / 16384 % 2 = 0 then X % 16384 else 16384 - 1 - X % 16384 -/ split_ifs <;> omega

theorem value_eq (h : 12 ≤ q) (l : q < 192) : rn_value (X % 2 ^ 60) q = rn_layer (layer X (q % 12 / 6) 8 + idOf X 0 q) := by
  simp only [rn_value, flip_mod, state_mod (Nat.div_lt_of_lt_mul l), l, h]; /-> ⊢ (if True ∧ True then rn_layer (rn_S * (9 * (2 * rn_flip X 16384 + q % 12 / 6) + 8) + rn_case (rn_state q (X / 16384))) else 0) = … -/ rfl

variable [ok : Tail.Ok]

theorem spanned (root E) (h : k < 12) : letI o := E.g % 2; letI d := seen root E.g; letI p := flag root E 1; letI q := flag root E 2
    (rn_holds k o d (1 - p) (1 - q) ≠ 0 → InSpan (rn_span 1 o d k) (rn_class 1 p q)) ∧
    ∃ j < 12, (j / 6 = k / 6 ∧ rn_odd j = rn_odd k ∧ Knows j d) ∧ rn_holds j o d p q ≠ 0 ∧ InSpan (rn_span 0 o d j) (rn_class 0 p q) := by
  have l : E.g % 2 < 2 ∧ seen root E.g < 2 ∧ flag root E 1 < 2 ∧ flag root E 2 < 2 := ⟨Nat.mod_lt _ two_pos, Nat.mod_lt _ two_pos, flag_lt, flag_lt⟩
  generalize E.g % 2 = o, seen .. = d, flag _ _ 1 = p, flag _ _ 2 = q at *
  --> o d p q : ℕ;  l : o < 2 ∧ d < 2 ∧ p < 2 ∧ q < 2
  --> ⊢ (rn_holds k o d (1 - p) (1 - q) ≠ 0 → InSpan (rn_span 1 o d k) (rn_class 1 p q)) ∧ ∃ j < 12, (j / 6 = k / 6 ∧ rn_odd j = rn_odd k ∧ Knows j d) ∧ rn_holds j o d p q ≠ 0 ∧ InSpan (rn_span 0 o d j) (rn_class 0 p q)
  obtain ⟨i, l, e⟩ : ∃ i < 192, i / 16 = k ∧ i / 8 % 2 = o ∧ i / 4 % 2 = d ∧ i / 2 % 2 = p ∧ i % 2 = q := ⟨16 * k + 8 * o + 4 * d + 2 * p + q, by omega⟩
  have H := Rows.Ok.rn_spanning i l
  --> H : rn_spanned (i / 16) (i / 8 % 2) (i / 4 % 2) (i / 2 % 2) (i % 2) ≠ 0
  simp only [e, rn_spanned] at H
  --> H : (if rn_holds k o d (1 - p) (1 - q) ≤ if rn_span 1 o d k % 8 ≤ rn_class 1 p q ∧ rn_class 1 p q < rn_span 1 o d k / 8 then 1 else 0 then ∑ x ∈ range 12, if x / 6 = k / 6 ∧ rn_odd x = rn_odd k ∧ (x < 8 ∨ d = if x = 9 then 1 else 0) then rn_holds x o d p q * if rn_span 0 o d x % 8 ≤ rn_class 0 p q ∧ rn_class 0 p q < rn_span 0 o d x / 8 then 1 else 0 else 0 else 0) ≠ 0
  obtain ⟨a, H⟩ := ite_ne_right_iff.1 H
  --> a : rn_holds k o d (1 - p) (1 - q) ≤ if rn_span 1 o d k % 8 ≤ rn_class 1 p q ∧ rn_class 1 p q < rn_span 1 o d k / 8 then 1 else 0
  --> H : (∑ x ∈ range 12, …) ≠ 0
  obtain ⟨j, l, H⟩ := exists_ne_zero_of_sum_ne_zero H
  --> j : ℕ;  l : j ∈ range 12
  --> H : (if j / 6 = k / 6 ∧ rn_odd j = rn_odd k ∧ (j < 8 ∨ d = if j = 9 then 1 else 0) then rn_holds j o d p q * if rn_span 0 o d j % 8 ≤ rn_class 0 p q ∧ rn_class 0 p q < rn_span 0 o d j / 8 then 1 else 0 else 0) ≠ 0
  simp only [ite_ne_right_iff, mul_ne_zero_iff] at H
  --> H : (j / 6 = k / 6 ∧ …) ∧ rn_holds j o d p q ≠ 0 ∧ (… ∧ …) ∧ 1 ≠ 0
  exact ⟨fun n => (ite_ne_right_iff.1 (n.bot_lt.trans_le a).ne').1, j, mem_range.1 l, H.1, H.2.1, H.2.2.1⟩

theorem depth_eq (h : root / 2 ^ k = 1) (l : root < 24576) (hk : k < 15) : rn_depth root = k := by
  have := Tree.Ok.rn_depths.2 k hk _ (root.mod_lt k.two_pow_pos)
  --> this : 24576 ≤ 2 ^ k + root % 2 ^ k ∨ rn_depth (2 ^ k + root % 2 ^ k) = k
  have e := root.div_add_mod (2 ^ k); rw [h, mul_one] at e
  --> e : 2 ^ k + root % 2 ^ k = root
  rw [e] at this; /-> this : 24576 ≤ root ∨ rn_depth root = k -/ omega

theorem stops (h : E.Ok e (far X)) (z : E.coef e (far X) ≠ 0) (A : s.At e (E.f + 2 * 7) (E.g + 2 * 7))
    (F : Fits X (fun r => 14 ≤ r ∧ E.cnt (far X) (r - 14) ≠ 0) s.k (E.g + 14)) : Stop X E s (rn_scale 14 E.f E.g * E.coef e (far X) / 2 ^ 28) := fun acc => by
  --> ⊢ Rows (rowOf (far X) (s.code 7)) 0 acc 0 (E.code acc) (rn_scale 14 E.f E.g * ↑(End.coef e (far X) E) / 2 ^ 28)
  obtain ⟨I, st⟩ := A.sites h le_rfl; obtain ⟨he, k, sd⟩ := A.side h; obtain ⟨r, l, -⟩ := far_root X
  --> I : s.In 7;  st : rn_site (s.code 7) 1 = E.f ∧ rn_site (s.code 7) 0 = E.g;  he : e < 2;  k : s.k < 12
  --> sd : s.k < 6 ↔ E.g < E.f;  r : far X / 16384 = 1;  l : far X < 24576
  have D := depth_eq (k := 14) r l (by simp)
  --> D : rn_depth (far X) = 14
  refine D ▸ Row.stop ⟨l, I.fields.1, I.valid⟩ (by simp [D]) he h z st ?_
  --> ⊢ InSpan (rn_span (far X / 16384) (E.g % 2) (seen (far X) E.g) (s.code 7 % 16)) (rn_class (far X / 16384) (flag (far X) E 1) (flag (far X) E 2))
  rw [r, I.fields.2.1]; refine (spanned _ E k).1 fun z => ?_
  --> z : rn_holds s.k (E.g % 2) (seen (far X) E.g) (1 - flag (far X) E 1) (1 - flag (far X) E 2) = 0
  --> ⊢ False
  have d : seen (far X) E.g < 2 := Nat.mod_lt _ two_pos
  have d' : diff X ((E.g + 14) / 2 - 1) < 2 := Nat.mod_lt _ two_pos
  have eq (l : E.g < 14) : seen (far X) E.g = diff X ((E.g + 14) / 2 - 1) := by
    rw [seen, r, diff]; clear * - l
    --> ⊢ (rn_bit (far X) (E.g / 2 + 7 * 1) + rn_bit (far X) (E.g / 2 + 7 * 1 - 1)) % 2 = (rn_bit X ((E.g + 14) / 2 - 1) + rn_bit X ((E.g + 14) / 2 - 1 + 1)) % 2
    rw [← bit_far (X := X) (i := E.g / 2 + 7 * 1 - 1) (by omega), ← bit_far (X := X) (i := E.g / 2 + 7 * 1) (j := _ - 1 + 1) (by omega)]; /-> ⊢ … = ((rn_bit (far X) (E.g / 2 + 7 * 1 - 1) + rn_bit X 13) % 2 + (rn_bit (far X) (E.g / 2 + 7 * 1) + rn_bit X 13) % 2) % 2 -/ omega
  have f := h.2.1
  --> f : E.f < 16
  obtain ⟨p, c⟩ | ⟨p, c⟩ := (holds_spec _ k _ (Nat.mod_lt _ two_pos) _ d _ flag_lt _ flag_lt).1 z
  --> p : flag (far X) E 1 ≠ 0;  c : s.k = 4 ∨ s.k = 5 ∨ 9 ≤ s.k
  all_goals
    obtain ⟨r, a, b⟩ := flag_ne p
    refine F.2 (r + 14) ?_ ⟨le_add_self, a⟩; generalize diff .. = v at *; clear * - b c eq d' f sd; rw [Claim]; split <;> omega

theorem starts (hn : 14 ≤ n) (hX : X / 2 ^ n = 1) (he : e < 2) (h : E.Ok e (near n X)) (z : E.coef e (near n X) ≠ 0) (p : 0 < min E.f E.g) (mono : Mono S)
    (hj : n - 27 + 14 = j) (H : ∀ r, E.cnt (near n X) r ≠ 0 → S (r + 2 * j) → ¬Past e E.g r) :
    ∃ s : St, s.At e (E.f + 2 * j) (E.g + 2 * j) ∧ Fits X S s.k (E.g + 2 * j) ∧ Back n X E s 0 (rn_scale (min n 27 - 14) E.f E.g * E.coef e (near n X) / 2 ^ 28) := by
  obtain ⟨r, l⟩ := near_root hn hX
  --> r : near n X / 2 ^ (min n 27 - 14) = 1;  l : near n X < 16384
  have D := depth_eq r (by omega) (by omega); clear r hX hn
  --> D : rn_depth (near n X) = min n 27 - 14
  have j7 : 7 ≤ j := by omega
  have eq (l : 2 ≤ E.g) : diff X ((E.g + 2 * j) / 2 - 1) = seen (near n X) E.g := by
    rw [seen, Nat.div_eq_of_lt ‹_ < 16384›, diff, add_comm (rn_bit ..)]; clear * - l hj; simp only [near, bit_div]; /-> ⊢ (rn_bit X ((E.g + 2 * j) / 2 - 1 + 1) + rn_bit X ((E.g + 2 * j) / 2 - 1)) % 2 = (rn_bit X (E.g / 2 + 7 * 0 + (n - 27 + 14)) + rn_bit X (E.g / 2 + 7 * 0 - 1 + (n - 27 + 14))) % 2 -/ congr 3 <;> omega
  have d : seen (near n X) E.g < 2 := Nat.mod_lt _ two_pos
  have d' : seen (near n X) E.g ≤ diff X ((E.g + 2 * j) / 2 - 1) := (le_or_gt 2 E.g).elim (eq · |>.ge) fun h => by
    --> h : E.g < 2  ⊢ seen (near n X) E.g ≤ diff X ((E.g + 2 * j) / 2 - 1)
    simp [seen, Nat.div_eq_of_lt, l, h, ← two_mul]
  obtain ⟨k, hk, ⟨a, b, K⟩, hold, I⟩ := (spanned (near n X) E (k := 6 * e + max E.f E.g % 2) (by clear * - he; omega)).2
  --> k : ℕ;  hk : k < 12;  a : k / 6 = (6 * e + max E.f E.g % 2) / 6
  --> b : rn_odd k = rn_odd (6 * e + max E.f E.g % 2);  K : Knows k (seen (near n X) E.g)
  --> hold : rn_holds k (E.g % 2) (seen (near n X) E.g) (flag (near n X) E 1) (flag (near n X) E 2) ≠ 0
  --> I : InSpan (rn_span 0 (E.g % 2) (seen (near n X) E.g) k) (rn_class 0 (flag (near n X) E 1) (flag (near n X) E 2))
  rw [rn_odd.eq_1 (_ + _), if_neg (by clear * -; omega)] at b
  --> b : rn_odd k = (6 * e + max E.f E.g % 2) % 2
  have A : St.At ⟨k, max E.f E.g / 2 + j, min E.f E.g + 2 * j⟩ e (E.f + 2 * j) (E.g + 2 * j) := by
    have p := h.2.2.2; clear * - a b p he; interval_cases e <;> change _ < _ at p <;> simp [St.At, p.le] at a b ⊢ <;> omega
  obtain ⟨i, st⟩ := A.sites h j7; have sd : k < 6 ↔ _ := (A.side h).2.2
  --> i : { k := k, h := max E.f E.g / 2 + j, i := min E.f E.g + 2 * j }.In j
  --> st : rn_site ({ k := k, h := max E.f E.g / 2 + j, i := min E.f E.g + 2 * j }.code j) 1 = E.f ∧ rn_site ({ k := k, h := max E.f E.g / 2 + j, i := min E.f E.g + 2 * j }.code j) 0 = E.g
  --> sd : k < 6 ↔ E.g < E.f
  have ne : E.f ≠ E.g := fun e => by simpa [Past, e] using h.2.2.2
  refine ⟨_, A, ⟨(le_or_gt 2 E.g).elim (eq · ▸ K) fun l => .inl (by clear * - l ne p sd; simp only; omega), fun r c live => ?_⟩, ?_⟩; swap
  --> ⊢ Back n X E { k := k, h := max E.f E.g / 2 + j, i := min E.f E.g + 2 * j } 0 …
  · simp only [Back, hj, octal_nil (show 0 + 1 < 8 by simp), List.length_nil, mul_zero, add_zero, ← D]
    --> ⊢ (max E.f E.g / 2 + j ≤ j + 7 ∧ 2 * j < min E.f E.g + 2 * j ∧ 0 + (min E.f E.g + 2 * j) ≤ 2 * j + 16) ∧ ∀ (acc unit : ℕ), unit ≠ 0 → Rows (rowOf (near n X) (….code j)) 0 acc unit (E.code acc) (rn_scale (rn_depth (near n X)) E.f E.g * ↑(End.coef e (near n X) E) / 2 ^ 28)
    refine ⟨⟨i.2.2, by have := h.2.1; clear * - this p; omega⟩, fun _ _ _ => Row.stop ⟨l.trans (by simp), i.fields.1, i.valid⟩ (by clear * - D; omega) he h z st ?_⟩
    --> x✝ : x✝¹ ≠ 0
    --> ⊢ InSpan (rn_span (near n X / 16384) (E.g % 2) (seen (near n X) E.g) (… j % 16)) (rn_class (near n X / 16384) (flag (near n X) E 1) (flag (near n X) E 2))
    rwa [Nat.div_eq_of_lt l, i.fields.2.1]
  --> r : ℕ
  --> c : Claim { k := k, h := max E.f E.g / 2 + j, i := min E.f E.g + 2 * j }.k (E.g + 2 * j) (diff X ((E.g + 2 * j) / 2 - 1)) r
  --> live : S r  ⊢ False
  obtain ⟨one, two⟩ := (holds_spec _ hk _ (Nat.mod_lt _ two_pos) _ d _ flag_lt _ flag_lt).2 hold (A.imp (·.1) fun h => by clear * - h; have := odd_lt k; have := h.2.2.2; clear h; simp only at this; /-> this✝ : rn_odd k < 2;  this : 2 * (max E.f E.g / 2 + j) + rn_odd k = E.g + 2 * j  ⊢ E.g % 2 = rn_odd k -/ omega)
  --> one : k = 4 ∨ k = 5 ∨ 9 ≤ k → flag (near n X) E 1 ≠ 0 ∨ flag (near n X) E 2 ≠ 0 ∧ 6 ≤ k ∧ E.g % 2 = 1
  --> two : 2 ≤ k ∧ k < 6 ∧ E.g % 2 + seen (near n X) E.g < 2 ∨ k = 8 ∨ k = 11 → flag (near n X) E 2 ≠ 0 ∨ flag (near n X) E 1 ≠ 0 ∧ k < 6 ∧ E.g % 2 = 0
  have kill {i} (p : flag (near n X) E (i + 1) ≠ 0) (u) (l : u = r ∨ r % 2 = 0 ∧ u = r + 1) (b : if k < 6 then u + i + 1 = E.g + 2 * j else u = E.g + 2 * j + i + 1) : False := by
    obtain ⟨v, a, c⟩ := flag_ne p; have p := h.2.2.2
    --> v : ℕ;  a : End.cnt (near n X) E v ≠ 0
    --> c : E.g < E.f ∧ v + (i + 1) = E.g ∨ E.f ≤ E.g ∧ v = E.g + (i + 1);  p : Past e E.f E.g
    obtain ⟨rfl, p⟩ : v + 2 * j = u ∧ Past e E.g v := by clear * - b c p sd; rw [Past] at p ⊢; /-> p : if e = 0 then E.g < E.f else E.f < E.g  ⊢ v + 2 * j = u ∧ if e = 0 then v < E.g else E.g < v -/ split_ifs at * <;> omega
    exact H v a (l.elim (· ▸ live) fun h => h.2 ▸ mono _ h.1 live) p
  simp only [Claim] at c; generalize diff .. = v at *; clear * - kill c one two d' hk
  --> v : ℕ;  d' : seen (near n X) E.g ≤ v
  --> c : if k < 6 then r + 1 = E.g + 2 * j ∧ 4 ≤ k ∨ r + 2 = E.g + 2 * j ∧ 2 ≤ k ∧ (E.g + 2 * j) % 2 + v < 2 else r = E.g + 2 * j + 1 ∧ 9 ≤ k ∨ r = E.g + 2 * j + 2 ∧ k % 3 = 2
  split at c <;> simp only [*, if_true, if_false] at kill <;> rcases c with c | c
  --> h✝ : k < 6
  --> kill : ∀ {i : ℕ}, flag (near n X) E (i + 1) ≠ 0 → ∀ (u : ℕ), u = r ∨ r % 2 = 0 ∧ u = r + 1 → u + i + 1 = E.g + 2 * j → False
  --> c : r + 1 = E.g + 2 * j ∧ 4 ≤ k
  · exact kill (i := 0) ((one (by clear one two; omega)).resolve_right (by clear one two; omega)) r (.inl rfl) c.1
  --> h✝ : k < 6
  --> kill : ∀ {i : ℕ}, flag (near n X) E (i + 1) ≠ 0 → ∀ (u : ℕ), u = r ∨ r % 2 = 0 ∧ u = r + 1 → u + i + 1 = E.g + 2 * j → False
  --> c : r + 2 = E.g + 2 * j ∧ 2 ≤ k ∧ (E.g + 2 * j) % 2 + v < 2
  · obtain p | ⟨p, _⟩ := two (by clear one two; omega) <;> clear one two
    --> p : flag (near n X) E 2 ≠ 0
    exacts [kill p r (.inl rfl) c.1, kill (i := 0) p (r + 1) (by omega) c.1]
  --> h✝ : ¬k < 6
  --> kill : ∀ {i : ℕ}, flag (near n X) E (i + 1) ≠ 0 → ∀ (u : ℕ), u = r ∨ r % 2 = 0 ∧ u = r + 1 → u = E.g + 2 * j + i + 1 → False
  --> c : r = E.g + 2 * j + 1 ∧ 9 ≤ k
  · obtain p | ⟨p, _⟩ := one (by simp [c]) <;> clear one two
    --> p : flag (near n X) E 1 ≠ 0
    exacts [kill (i := 0) p r (.inl rfl) c.1, kill p (r + 1) (by omega) (by omega)]
  --> h✝ : ¬k < 6
  --> kill : ∀ {i : ℕ}, flag (near n X) E (i + 1) ≠ 0 → ∀ (u : ℕ), u = r ∨ r % 2 = 0 ∧ u = r + 1 → u = E.g + 2 * j + i + 1 → False
  --> c : r = E.g + 2 * j + 2 ∧ k % 3 = 2
  · exact kill ((two (by clear one two; omega)).resolve_right (by clear one two; omega)) r (.inl rfl) c.1

theorem Path.middle (h : Path X P s ms a) (M : s.Mid j (k / 128)) (l : 2 * (k / 128 / 12) + rn_odd s.k ≤ B) : ∃ o t l b, o 0 = k ∧ Path X P t l b ∧ t.Mid 0 (o j / 128) ∧
    ms = moves o j ++ l ∧ a = (∏ i ∈ range j, (weights X j o i / 256 : ℝ)) * b ∧ Steps X (s.k / 6) B j o := by
  induction j generalizing s ms a k B with have hq := M.le h.ok
  --> M : s.Mid 0 (k / 128);  hq : 12 ≤ k / 128
  --> ⊢ ∃ o t l b, o 0 = k ∧ Path X P t l b ∧ t.Mid 0 (o 0 / 128) ∧ ms = moves o 0 ++ l ∧ a = (∏ i ∈ range 0, ↑(weights X 0 o i) / 256) * b ∧ Steps X (s.k / 6) B 0 o
  | zero => exact ⟨(if · = 0 then k else 0), s, ms, a, rfl, h, M, rfl, by simp, fun _ h => if_neg h.ne', by simp [hq, M.2.1, le_self_add.trans l], nofun⟩
  | succ j ih =>
  --> ih : ∀ {k B : ℕ} {s : St} {ms : List ℕ} {a : ℝ}, Path X P s ms a → s.Mid j (k / 128) → 2 * (k / 128 / 12) + rn_odd s.k ≤ B → ∃ o t l b, o 0 = k ∧ Path X P t l b ∧ t.Mid 0 (o j / 128) ∧ ms = moves o j ++ l ∧ a = (∏ i ∈ range j, ↑(weights X j o i) / 256) * b ∧ Steps X (s.k / 6) B j o
  --> M : s.Mid (j + 1) (k / 128);  hq : 12 ≤ k / 128
  --> ⊢ ∃ o t l b, o 0 = k ∧ Path X P t l b ∧ t.Mid 0 (o (j + 1) / 128) ∧ ms = moves o (j + 1) ++ l ∧ a = (∏ i ∈ range (j + 1), ↑(weights X (j + 1) o i) / 256) * b ∧ Steps X (s.k / 6) B (j + 1) o
  generalize e0 : k / 128 = q at M l hq; obtain ⟨hi, hk, hh⟩ := M
  --> q : ℕ;  e0 : k / 128 = q;  l : 2 * (q / 12) + rn_odd s.k ≤ B;  hq : 12 ≤ q
  --> hi : s.i = 2 * (j + 1) + 29;  hk : q % 12 = s.k;  hh : s.h = q / 12 + 14 + (j + 1)
  obtain ⟨t, ms, b, wt, mv, next, ht, rfl, rfl, sm, e, fall, ⟨tk, same⟩, A⟩ := h.edge (r := 0) (by omega) (by omega) (by omega)
    (f := X / 2 ^ (j + 14) % 4 + 4 * (X / 2 ^ (j + 12 + q / 12) % 8)) (by rw [show s.i / 2 - 1 = j + 14 by omega, show s.h - 3 = j + 12 + q / 12 by omega]; /-> ⊢ X / 2 ^ (j + 14) % 4 + 4 * (X / 2 ^ (j + 12 + q / 12) % 8) = X / 2 ^ (j + 14) % 4 + 4 * (X / 2 ^ (j + 12 + q / 12) % 8) + 32 * 0 -/ rfl)
  --> t : St;  b : ℝ;  wt mv next : ℕ;  ht : Path X P t ms b
  --> h : Path X P s (octal mv ++ ms) (↑wt / 256 * b);  sm : Moves mv ∧ wt < 256 ∧ next < 36
  --> e : edgeOf (X / 2 ^ (j + 14) % 4 + 4 * (X / 2 ^ (j + 12 + q / 12) % 8)) s.k mv = Rain.edge 0 wt mv next
  --> fall : 2 * t.h + rn_odd t.k < 2 * s.h + rn_odd s.k
  --> A : t.i + 2 = s.i ∧ t.h + 2 = s.h + next / 12 ∧ (0 = 0 ∨ 12 ≤ next) ∨ 0 ≠ 0 ∧ t.i + 1 = s.i ∧ t.h + 1 = s.h ∧ next < 12
  --> tk : next % 12 = t.k;  same : t.k / 6 = s.k / 6
  --> ⊢ ∃ o t l b_1, o 0 = k ∧ Path X P t l b_1 ∧ t.Mid 0 (o (j + 1) / 128) ∧ octal mv ++ ms = moves o (j + 1) ++ l ∧ ↑wt / 256 * b = … * b_1 ∧ Steps X (s.k / 6) B (j + 1) o
  obtain ⟨A, A', -⟩ := A.resolve_right (·.1 rfl)
  --> A : t.i + 2 = s.i;  A' : t.h + 2 = s.h + next / 12
  obtain ⟨v, e1, e2⟩ : ∃ v, 12 * (q / 12 - 1) + next = v / 128 ∧ v % 128 = mv := ⟨128 * (12 * (q / 12 - 1) + next) + mv, by have := sm.1.lt; clear * - this; /-> this : 0 < mv ∧ mv < 128  ⊢ 12 * (q / 12 - 1) + next = (128 * (12 * (q / 12 - 1) + next) + mv) / 128 ∧ (128 * (12 * (q / 12 - 1) + next) + mv) % 128 = mv -/ omega⟩
  obtain ⟨M, le⟩ : t.Mid j (v / 128) ∧ 2 * (v / 128 / 12) + rn_odd t.k ≤ B + 1 := by rw [St.Mid, ← e1]; clear e0 e1 e2 e sm same hk; /-> ⊢ (t.i = 2 * j + 29 ∧ (12 * (q / 12 - 1) + next) % 12 = t.k ∧ t.h = (12 * (q / 12 - 1) + next) / 12 + 14 + j) ∧ 2 * ((12 * (q / 12 - 1) + next) / 12) + rn_odd t.k ≤ B + 1 -/ omega
  obtain ⟨o, t', ms, b, rfl, p, M', rfl, rfl, Z, S, T⟩ := ih ht M le
  --> o : ℕ → ℕ;  t' : St;  e1 : 12 * (q / 12 - 1) + next = o 0 / 128;  e2 : o 0 % 128 = mv
  --> M : t.Mid j (o 0 / 128);  le : 2 * (o 0 / 128 / 12) + rn_odd t.k ≤ B + 1;  p : Path X P t' ms b
  --> M' : t'.Mid 0 (o j / 128)
  --> ht : Path X P t (moves o j ++ ms) ((∏ i ∈ range j, ↑(weights X j o i) / 256) * b)
  --> h : Path X P s (octal mv ++ (moves o j ++ ms)) (↑wt / 256 * ((∏ i ∈ range j, ↑(weights X j o i) / 256) * b))
  --> Z : ∀ i > j, o i = 0
  --> S : ∀ i < j + 1, 12 ≤ o i / 128 ∧ o i / 128 % 12 / 6 = t.k / 6 ∧ 2 * (o i / 128 / 12) ≤ B + 1 + i
  --> T : ∀ i < j, Moves (o (i + 1) % 128) ∧ Step X (j - (i + 1)) (o i / 128) (o (i + 1) / 128) (weights X j o i) (o (i + 1) % 128)
  --> ⊢ ∃ o_1 t l b_1, o_1 0 = k ∧ Path X P t l b_1 ∧ t.Mid 0 (o_1 (j + 1) / 128) ∧ octal mv ++ (moves o j ++ ms) = moves o_1 (j + 1) ++ l ∧ ↑wt / 256 * ((∏ i ∈ range j, ↑(weights X j o i) / 256) * b) = (∏ i ∈ range (j + 1), ↑(weights X (j + 1) o_1 i) / 256) * b_1 ∧ Steps X (s.k / 6) B (j + 1) o_1
  have H (t) (l : t < 2) := (cased two_pos hq (X / 2 ^ (j + 13)) (l.trans (by simp))).2
  have x : X / 2 ^ (j + 13) / 2 = X / 2 ^ (j + 14) ∧ X / 2 ^ (j + 13) / 4 = X / 2 ^ (j + 15) := ⟨div_pow (b := 1) X rfl, div_pow (b := 2) X rfl⟩
  have m (t) (l : t < 2) : rn_fine 0 t = t ∧ rn_mode 0 (X / 2 ^ (j + 13)) t = 3 * t + (1 + diff X (j + 14)) := by simp [rn_mode, rn_fine, Nat.le_of_lt_succ l, x, diff, bit_eq]
  simp only [rn_form, x, ite_self, if_true, mul_zero, add_zero, div_pow X (show j + 13 + (q / 12 - 1) = j + 12 + q / 12 by clear * - hq; omega)] at H
  replace H (t l) := (H t l).imp_right (· _ _ _ sm (hk ▸ e) (e1 ▸ M.le ht.ok))
  simp +contextual only [m, x, rn_target, e1, if_true, zero_ne_one, false_or, ← add_assoc (rn_state ..) (3 * _)] at H
  have W : weights X (j + 1) (·.casesOn k o) = (·.casesOn wt (weights X j o)) := by
    ext (_ | i) <;> simp [weights, e0, e2, hk, e, edge_fields (k := 0) (by simp) sm.2.1 sm.1.lt.2]
  refine ⟨(·.casesOn k o), t', ms, b, rfl, p, M', by simp [moves, List.range_succ_eq_map, List.flatMap_map, e2], by rw [prod_range_succ', W]; /-> ⊢ … = (∏ k ∈ range j, ↑((fun x => Nat.casesOn x wt (weights X j o)) (k + 1)) / 256) * (↑((fun x => Nat.casesOn x wt (weights X j o)) 0) / 256) * b -/ ring!,
    fun | i + 1, h => Z i (Nat.lt_of_succ_lt_succ h), ?_, ?_⟩ <;> rw [Nat.forall_lt_succ_left]
  --> ⊢ (12 ≤ (fun x => Nat.casesOn x k o) 0 / 128 ∧ (fun x => Nat.casesOn x k o) 0 / 128 % 12 / 6 = s.k / 6 ∧ 2 * ((fun x => Nat.casesOn x k o) 0 / 128 / 12) ≤ B + 0) ∧ ∀ m < j + 1, 12 ≤ (fun x => Nat.casesOn x k o) (m + 1) / 128 ∧ (fun x => Nat.casesOn x k o) (m + 1) / 128 % 12 / 6 = s.k / 6 ∧ 2 * ((fun x => Nat.casesOn x k o) (m + 1) / 128 / 12) ≤ B + (m + 1)
  · exact ⟨by simp [e0, hq, hk, le_self_add.trans l], by simpa only [same, add_assoc, add_comm 1] using S⟩
  simp only [W, Nat.add_sub_add_right]; refine ⟨?_, T⟩
  --> ⊢ Moves (o 0 % 128) ∧ Step X (j - 0) (Nat.rec k (fun n n_ih => o n) 0 / 128) (o 0 / 128) (Nat.rec wt (fun n n_ih => weights X j o n) 0) (o 0 % 128)
  have n : o 0 / 128 - 12 * (q / 12 - 1) = next := by simp [← e1]
  simp only [Nat.rec_zero, e0, e2]
  --> ⊢ Moves mv ∧ Step X (j - 0) q (o 0 / 128) wt mv
  exact ⟨sm.1, by clear * - sm e1 hq; omega, fun t l => ⟨(H t l).1, n ▸ (H t l).2.1⟩, n ▸ (H 0 two_pos).2.2, e1 ▸ Nat.add_lt_add_left sm.2.2 _⟩

theorem Path.finds (h : Path X (Stop X E) s ms a) (M : s.Mid 0 q) (o : E.Ok e (far X)) (z : E.coef e (far X) ≠ 0) :
    q < 192 ∧ Finds (rn_far (X % 2 ^ 60) q) E ms a (rn_layer (layer X (q % 12 / 6) 8 + idOf X 0 q)) := by
  have l : q < 192 := by have := h.length; rw [St.Mid] at M; /-> M : s.i = 2 * 0 + 29 ∧ q % 12 = s.k ∧ s.h = q / 12 + 14 + 0;  this : ms.length + 14 ≤ s.i ∧ s.h ≤ 14 + ms.length -/ omega
  obtain ⟨k, k0, e, C⟩ := h.tail (p := 8) ⟨M.1, le_rfl, M.2.1, M.2.2, M.le h.ok⟩ one_pos
  --> o : End.Ok e✝ (far X) E;  z : End.coef e✝ (far X) E ≠ 0;  k : ℕ;  k0 : k > 0
  --> e : octal k = octal 1 ++ ms
  --> C : ∀ (K : ℕ), Cov (↑K * a) (K * rn_layer (layer X (s.k / 6) 8 + idOf X 0 q)) fun x1 x2 => rn_tail 8 q K x1 1 (rn_flip X 16384) (X % 2 ^ 60 / 16384) x2 = E.code k
  have F := (C _).finds o (listed (far_root X).2.1 o z).1 k0 fun _ _ => tail_again _ _ _ (by simp)
  --> F : Finds (rn_tail 8 q 1 0 1 (rn_flip X 16384) (X % 2 ^ 60 / 16384)) E (octal k) a (rn_layer (layer X (s.k / 6) 8 + idOf X 0 q))
  rw [e, octal_nil (m := 1) (by simp)] at F
  --> F : Finds … E ([] ++ ms) a …
  exact ⟨l, by delta rn_far; simp only [M.2.1, M.le h.ok, l, flip_mod, and_self, if_true]; /-> ⊢ Finds (fun d => rn_tail 8 q 1 0 1 (rn_flip X 16384) (X % 2 ^ 60 / 16384) d) E ms a (rn_layer (layer X (s.k / 6) 8 + idOf X 0 q)) -/ exact F⟩

omit ok

theorem Back.finds (B : Back n X E s j a) (o : s.Ok) (i : s.i = 2 * (n - 27 + 14) + 1) (h : E.Ok e root) (l : E.j < 1024) (r : near n X < 16384) :
    ∃ q, s.Mid (n - 27) q ∧ 2 * (q / 12) + rn_odd s.k ≤ 15 ∧ Finds (rn_near (near n X) q) E (octal (j + 1)) a (rn_total (near n X) q) := by
  obtain ⟨⟨le, -, len⟩, R⟩ := B; generalize n - 27 = m at *
  --> m : ℕ;  i : s.i = 2 * (m + 14) + 1
  --> R : ∀ (acc unit : ℕ), unit ≠ 0 → Rows (rowOf (near n X) (s.code (m + 14))) (octal (j + 1)).length acc unit (E.code (acc + unit * j)) a
  --> le : s.h ≤ m + 14 + 7;  len : (octal (j + 1)).length + s.i ≤ 2 * (m + 14) + 16  ⊢ ∃ q, s.Mid m q ∧ …
  have F := (R 1 1 one_ne_zero 16 (by omega) _).finds h l (by simp) fun _ _ => rows_again _ _ _ (by simp)
  --> F : Finds (rn_rows 16 (rowOf (near n X) (s.code (m + 14))) 1 0 1 1) E (octal (1 + 1 * j)) a (rn_row (rowOf (near n X) (s.code (m + 14))) / 65536)
  obtain ⟨q, a, b⟩ : ∃ q, q % 12 = s.k ∧ q / 12 = s.h - (m + 14) := ⟨12 * (s.h - (m + 14)) + s.k, by have := o.1; /-> this : s.k < 12  ⊢ (12 * (s.h - (m + 14)) + s.k) % 12 = s.k ∧ (12 * (s.h - (m + 14)) + s.k) / 12 = s.h - (m + 14) -/ omega⟩
  --> ⊢ ∃ q, s.Mid m q ∧ 2 * (q / 12) + rn_odd s.k ≤ 15 ∧ Finds (rn_near (near n X) q) E (octal (j + 1)) a✝ (rn_total (near n X) q)
  have := odd_lt s.k; have := o.2.2
  --> this✝ : rn_odd s.k < 2;  this : s.i < 2 * s.h + rn_odd s.k
  rw [one_mul, add_comm 1 j, rowOf, St.code, i, Nat.add_sub_cancel_left, ← a, ← b, Nat.div_eq_of_lt r] at F
  --> F : Finds (rn_rows 16 (2048 * near n X + rn_pos 0 (128 * 1 + 16 * (q / 12) + q % 12)) 1 0 1 1) E (octal (j + 1)) a✝ (rn_row (2048 * near n X + rn_pos 0 (128 * 1 + 16 * (q / 12) + q % 12)) / 65536)
  exact ⟨q, ⟨i, a, by clear a; omega⟩, by clear a; omega, by delta rn_near rn_total; exact F⟩

theorem far_uses : Uses (· % 2 = 1) (rn_far X q) := fun d e => if_congr .rfl (tail_uses (by omega) d e) rfl

theorem near_uses : Uses (· % 4 = 2) (rn_near X q) := by delta rn_near; /-> ⊢ Uses (fun x => x % 4 = 2) fun d => rn_rows 16 (2048 * X + rn_pos 0 (128 * 1 + 16 * (q / 12) + q % 12)) 1 0 1 1 d -/ exact rows_uses (by omega)

end
end Rain.Chain
end

section -- Rain.Ways
/-! `phi` is a sum over ways. -/

namespace Rain
open Finset Base Numerics

noncomputable def worth (n X e t floor : ℕ) (o : Way) (q : ℕ → ℕ) : ℕ :=
  rn_worth n floor e t (rn_leaf (near n X) + o.a.j) (rn_leaf (far X) + o.z.j) o.z.f o.z.g (X % 2 ^ 60) (X / 2 ^ 60 % 2 ^ 60) (X / 2 ^ 120 % 2 ^ 60) (X / 2 ^ 180 % 2 ^ 60)
    (q 0) (q 1) (q 2) (q 3) (q 4) (q 5) (q 6) (q 7) (q 8) (q 9) (q 10) (q 11) (q 12) (q 13) (q 14) (q 15) (q 16) (q 17) (q 18) (q 19) (q 20) (q 21) (q 22) (q 23)

def Worth (n X e t : ℕ) (o : Way) (ρ : ℝ) : Prop :=
  0 ≤ ρ ∧ ρ ≤ 1 ∧ (n ≤ 240 → ∀ q, Spells q o.ms → ∀ floor : ℕ, floor < 16777216 * ρ → 16777216 * ρ ≤ worth n X e t floor o q)

namespace Out
set_option maxHeartbeats 200000
variable {n X e t i j f g f0 g0 : ℕ} {B B0 F : ℕ → Cnt} {ρ σ m : ℝ} {ms : List ℕ} {z : Word}

theorem far_of (hz : z.length = 14) (N : Node i (bk X z (seed 0) <| · + 14)) : Far i (bk X z (seed 0)) := by
  have Z (z : Word) (r) (_ : 2 * z.length + 1 < r ∨ r < z.length) : bk X z (seed 0) r = 0 := not_not.1 (mt bk_range (by omega))
  refine ⟨N, fun _ _ => Z _ _ (by omega), ?_, ?_⟩ <;> rcases z with _ | ⟨b, z⟩ <;> simp at hz <;> simp [bk_cons, stp, Z z 28 (by omega), pk_add, Nat.mul_add_div, Nat.one_le_iff_ne_zero]

theorem Route.way (R : Route X e B0 (f0 + 14) (g0 + 14) ms B (f + 2 * (n - 27 + 14)) (g + 2 * (n - 27 + 14)) ρ) (N : Far (rn_leaf (far X) + j) B0)
    (E : Ends e t (rn_leaf (near n X) + i) (rn_leaf (far X) + j) g (B <| · + 2 * (n - 27 + 14)) σ) (p : 0 < σ ∧ σ ≤ 1)
    (a : End.Ok e (near n X) ⟨i, f, g⟩) (b : 0 < min f g) (he : e < 2) (hj : j < rn_leaves (far X))
    (first : ∀ r, rn_at (rn_leaf (near n X) + i) r ≠ 0 → B (r + 2 * (n - 27 + 14)) ≠ 0 → ¬Past e g r) :
    letI o : Way := ⟨⟨i, f, g⟩, ms, ⟨j, f0, g0⟩⟩; o.Ok n X e ∧ Worth n X e t o (ρ * σ) := by
  obtain ⟨⟨r0, r1⟩, ⟨x, y, z⟩, T⟩ := R.basic
  --> r0 : 0 < ρ;  r1 : ρ ≤ 1
  --> T : Trail X e (fun x => B0 x ≠ 0) (f0 + 14) (g0 + 14) ms (fun x => B x ≠ 0) (f + 2 * (n - 27 + 14)) (g + 2 * (n - 27 + 14))
  --> x : B0 (f0 + 14) ≠ 0;  y : B0 (g0 + 14) ≠ 0;  z : Past e (f0 + 14) (g0 + 14)
  have l : f0 < 16 ∧ g0 < 16 := by have := mt (N.zero _) x; have := mt (N.zero _) y; /-> this✝ : ¬(f0 + 14 < 14 ∨ 29 < f0 + 14);  this : ¬(g0 + 14 < 14 ∨ 29 < g0 + 14) -/ omega
  refine ⟨⟨a, ⟨hj, l.1, l.2, by simpa [Past] using z⟩, b, (B · ≠ 0), ?_, first, fun r e => ?_⟩, (mul_pos r0 p.1).le, mul_le_one₀ r1 p.1.le p.2, fun hn q Q floor fl => ?_⟩
  · convert T using 2 with r; /-> r : ℕ  ⊢ 14 ≤ r ∧ End.cnt (far X) ….z (r - 14) ≠ 0 ↔ B0 r ≠ 0 -/ rcases le_or_gt 14 r with l | l <;> simp [End.cnt, N.node _, l, N.zero]
  --> R : Route X e✝ B0 (f0 + 14) (g0 + 14) ms B (f + 2 * (n - 27 + 14)) (g + 2 * (n - 27 + 14)) ρ
  --> E : Ends e✝ t (rn_leaf (near n X) + i) (rn_leaf (far X) + j) g (fun x => B (x + 2 * (n - 27 + 14))) σ
  --> a : End.Ok e✝ (near n X) { j := i, f := f, g := g };  he : e✝ < 2
  --> first : ∀ (r : ℕ), rn_at (rn_leaf (near n X) + i) r ≠ 0 → B (r + 2 * (n - 27 + 14)) ≠ 0 → ¬Past e✝ g r
  --> T : Trail X e✝ (fun x => B0 x ≠ 0) (f0 + 14) (g0 + 14) ms (fun x => B x ≠ 0) (f + 2 * (n - 27 + 14)) (g + 2 * (n - 27 + 14))
  --> z : Past e✝ (f0 + 14) (g0 + 14);  r : ℕ;  e : r % 2 = 0
  --> ⊢ End.cnt (far X) ….z r ≠ 0 → End.cnt (far X) ….z (r + 1) ≠ 0
  · have := N.odd (r / 2 + 7); simp only [End.cnt, N.node _, Ne, pk_eq_zero]; rw [show 2 * _ = r + 14 by omega] at this; /-> this : B0 (r + 14) ≤ B0 (r + 14 + 1)  ⊢ ¬B0 (r + 14) = 0 → ¬B0 (r + 1 + 14) = 0 -/ exact mt fun e => le_bot_iff.1 (this.trans_eq e)
  --> hn : n ≤ 240;  q : ℕ → ℕ
  --> Q : Spells q { a := { j := i, f := f, g := g }, ms := ms, z := { j := j, f := f0, g := g0 } }.ms
  --> floor : ℕ;  fl : ↑floor < 16777216 * (ρ * σ)  ⊢ 16777216 * (ρ * σ) ≤ ↑(worth n X e t floor … q)
  grw [p.2, mul_one] at fl
  --> fl : ↑floor < 16777216 * ρ
  have F := R.fast E p (N.start Q l) fl
  --> F : Frac (ρ * σ) (run (if q 11 < 8 then 90 else 0) 14 (15 - f0) (15 - g0) 0 0 0 16777216 (X % 2 ^ 60) (X / 2 ^ 60 % 2 ^ 60) (pad (fun k => 4294967296 * ((fun k => half (rn_tree (10 * (rn_leaf (far X) + j) + (8 - k / 2))) k) k / 65536) + (fun k => half (rn_tree (10 * (rn_leaf (far X) + j) + (8 - k / 2))) k) k % 65536) 0) (q 0) 0 (fun x => q (x + 1)) n floor e t (rn_leaf (near n X) + i) (rn_leaf (far X) + j))
  have S := @Slow.spec ⟨n, floor, e, t, _, _, f0, g0, X, q⟩ _ _ _ _ _ _ _ R N E p Q fl hn he ⟨a.2.1, a.2.2.1, b⟩ _ _ (@Slow.def ⟨n, floor, e, t, rn_leaf (near n X) + i, rn_leaf (far X) + j, f0, g0, X, q⟩) rfl
  have k {u w} (F : Frac (ρ * σ) u) (S : Frac (ρ * σ) w) : 16777216 * (ρ * σ) ≤ (if u ≤ 16777216 then u else min 16777216 w : ℕ) := by
    split; /-> h✝ : u ≤ 16777216  ⊢ 16777216 * (ρ * σ) ≤ ↑u -/ exacts [F.1, by simp [S.1, mul_le_one₀ r1 p.1.le p.2]]
  exact k F S

theorem under_share {k : ℕ → ℝ} (p : 0 < m) (n : ∀ e, 0 ≤ k e) (h : m ^ 2 ≤ 4 * k 0 * k 1) : Under t m fun e => share t m (k e) (k (1 - e)) * k e := by
  have x := n 0; have y := n 1
  --> x : 0 ≤ k 0;  y : 0 ≤ k 1
  simp only [Under, share, Nat.reduceSub, add_comm (k 1), mul_right_comm 4 (k 1)]; split_ifs
  --> h✝ : t = 1  ⊢ m ≤ m / max m (k 0 + k 1) * k 0 + m / max m (k 0 + k 1) * k 1
  · have l : m ≤ k 0 + k 1 := le_of_sq_le_sq (by linear_combination h + sq_nonneg (k 0 - k 1)) (by positivity)
    rw [max_eq_right l, ← mul_add, div_mul_cancel₀ _ (p.trans_le l).ne']
  --> h✝ : ¬t = 1
  --> ⊢ m ^ 2 ≤ 4 * (m / max m (min (2 * k 0) (4 * k 0 * k 1 / m)) * k 0 * (m / max m (min (2 * k 1) (4 * k 0 * k 1 / m)) * k 1))
  obtain ⟨w, e⟩ : ∃ w, 4 * k 0 * k 1 = m * w := ⟨_, (mul_div_cancel₀ _ p.ne').symm⟩
  have l : max m (min (2 * k 0) w) * max m (min (2 * k 1) w) ≤ 4 * k 0 * k 1 := by
    rcases max_cases m (min (2 * k 0) w) with a | a <;> rcases max_cases m (min (2 * k 1) w) with b | b <;> rw [a.1, b.1]
    --> a : max m (min (2 * k 0) w) = m ∧ min (2 * k 0) w ≤ m
    --> b : max m (min (2 * k 1) w) = m ∧ min (2 * k 1) w ≤ m  ⊢ m * m ≤ 4 * k 0 * k 1
    · linarith
    --> a : max m (min (2 * k 0) w) = m ∧ min (2 * k 0) w ≤ m
    --> b : max m (min (2 * k 1) w) = min (2 * k 1) w ∧ m < min (2 * k 1) w
    --> ⊢ m * min (2 * k 1) w ≤ 4 * k 0 * k 1
    iterate 2 grw [min_le_right]; linarith
    --> a : max m (min (2 * k 0) w) = min (2 * k 0) w ∧ m < min (2 * k 0) w
    --> b : max m (min (2 * k 1) w) = min (2 * k 1) w ∧ m < min (2 * k 1) w
    --> ⊢ min (2 * k 0) w * min (2 * k 1) w ≤ 4 * k 0 * k 1
    exact (mul_le_mul (min_le_left ..) (min_le_left ..) (p.trans b.2).le (by positivity)).trans (by linarith)
  rw [e, mul_div_cancel_left₀ _ p.ne']; field_simp; /-> ⊢ max m (min (2 * k 0) w) * max m (min (2 * k 1) w) ≤ 4 * k 0 * k 1 -/ linarith

theorem under_sum {s : Finset Word} {c m : Word → ℝ} {k : Word → ℕ → ℝ} (p : ∀ y, 0 ≤ c y) (n : ∀ y e, 0 ≤ k y e) (h : ∀ y, Under t (m y) (k y)) :
    Under t (∑ y ∈ s, c y * m y) fun e => ∑ y ∈ s, c y * k y e := by
  unfold Under at *; split_ifs at *
  --> h✝ : t = 1;  h : ∀ (y : Word), m y ≤ k y 0 + k y 1
  --> ⊢ ∑ y ∈ s, c y * m y ≤ (fun e => ∑ y ∈ s, c y * k y e) 0 + (fun e => ∑ y ∈ s, c y * k y e) 1
  · grw [h] <;> simp [mul_add, sum_add_distrib, p]
  --> h✝ : ¬t = 1;  h : ∀ (y : Word), m y ^ 2 ≤ 4 * (k y 0 * k y 1)
  --> ⊢ (∑ y ∈ s, c y * m y) ^ 2 ≤ 4 * ((fun e => ∑ y ∈ s, c y * k y e) 0 * (fun e => ∑ y ∈ s, c y * k y e) 1)
  rw [← mul_assoc, mul_sum _ _ 4]; apply sum_sq_le_sum_mul_sum_of_sq_le_mul <;> intro y _
  --> y : Word;  a✝ : y ∈ s  ⊢ 0 ≤ 4 * (c y * k y 0)
  exacts [by bound, by bound, by linear_combination c y ^ 2 * h y]

noncomputable def output (n X : ℕ) (o : Way) : Word := (lab (n - (n - 27 + 14)) (rn_leaf (near n X) + o.a.j)).reverse ++
  (syms X (o.a.f + 2 * (n - 27 + 14)) (o.a.g + 2 * (n - 27 + 14)) o.ms ++ tint X (lab 14 (rn_leaf (far X) + o.z.j)))

variable [ok : Worth.Ok]

theorem le_lam (i) : 46341 ≤ rn_lam 0 i * rn_lam 1 i := by
  simp only [rn_lam, rn_tilt, ite_true, one_ne_zero, ite_false]
  generalize e : min _ 1024 = k
  --> k : ℕ  ⊢ (long)
  obtain ⟨a, b⟩ := ok.rn_tilted k (e ▸ Nat.lt_succ_of_le (min_le_right ..))
  --> a : 46341 ≤ rn_tilts k % 4294967296 * (rn_tilts k / 4294967296);  b : rn_tilts k / 4294967296 < 4096
  --> ⊢ (long)
  split; /-> ⊢ 46341 ≤ rn_tilts k % 4294967296 * (rn_tilts k / 4294967296) -/ · exact a
  --> ⊢ 46341 ≤ (4294967296 * (rn_tilts k % 4294967296) + rn_tilts k / 4294967296) % 4294967296 * ((4294967296 * (rn_tilts k % 4294967296) + rn_tilts k / 4294967296) / 4294967296)
  clear * - a b; rw [mul_comm]; /-> ⊢ 46341 ≤ … / 4294967296 * (… % 4294967296) -/ convert a using 2 <;> omega

theorem has_output (hn : 14 ≤ n) (hX : X / 2 ^ n = 1) (y : Word) : ∃ k : ℕ → ℝ, (∀ e, 0 ≤ k e) ∧ Under t (Mi (seed 1) (bk X y (seed 0) <| · + 2 * n)) k ∧
    ∀ e < 2, Has (fun o ρ => o.Ok n X e ∧ Worth n X e t o ρ) (Way.weight n X e) (True ∧ output n X · = y) ((49 / 4) ^ (n + 1) / 16 / 14 ^ y.length * k e) := by
  by_cases ne : Mi (seed 1) (bk X y (seed 0) <| · + 2 * n) = 0; /-> ne : (Mi (seed 1) fun x => bk X y (seed 0) (x + 2 * n)) = 0 -/ · exact ⟨0, by simp [ne, Under]⟩
  --> ne : ¬(Mi (seed 1) fun x => bk X y (seed 0) (x + 2 * n)) = 0
  obtain ⟨u, z, v, rfl, hu, hv⟩ : ∃ u z v : Word, y = u.reverse ++ (z ++ v) ∧ n = n - 27 + 14 + u.length ∧ v.length = 14 :=
    ⟨(y.take (min n 27 - 14)).reverse, _, _, by rw [(y.drop (min n 27 - 14)).take_append_drop (y.length - min n 27)]; simp, by have := length_of ne; simp; /-> this : List.length y ≤ 2 + 2 * n ∧ 2 + 2 * n ≤ 2 * List.length y + 1  ⊢ n = n - 27 + 14 + min (min n 27 - 14) (List.length y) ∧ List.length y - (min n 27 - 14 + (List.length y - min n 27)) = 14 -/ omega⟩
  --> ⊢ ∃ k, (∀ (e : ℕ), 0 ≤ k e) ∧ Under t (Mi (seed 1) fun x => bk X (List.reverse u ++ (z ++ v)) (seed 0) (x + 2 * n)) k ∧ ∀ e < 2, Has … (Way.weight n X e) (fun x => True ∧ output n X x = List.reverse u ++ (z ++ v)) ((49 / 4) ^ (n + 1) / 16 / 14 ^ (List.reverse u ++ (z ++ v)).length * k e)
  rw [show bk X (_ ++ _) _ = bk X u.reverse (bk X z (bk X v (seed 0))) by simp only [bk, List.foldr_append]] at ne ⊢
  --> ne : ¬(Mi (seed 1) fun x => bk X (List.reverse u) (bk X z (bk X v (seed 0))) (x + 2 * n)) = 0
  --> ⊢ ∃ k, (∀ (e : ℕ), 0 ≤ k e) ∧ Under t (Mi (seed 1) fun x => bk X (List.reverse u) (bk X z (bk X v (seed 0))) (x + 2 * n)) k ∧ …
  obtain ⟨F, ⟨tp, F0⟩, E, i, hi, lu, N⟩ := near_leaf hX hu ne
  --> F : ℕ → Cnt;  tp : Tp F;  F0 : F 0 = 0
  --> E : (Mi (seed 1) fun x => bk X (List.reverse u) (bk X z (bk X v (seed 0))) (x + 2 * n)) = Mi F fun x => bk X z (bk X v (seed 0)) (x + 2 * (n - 27 + 14))
  --> i : ℕ;  hi : i < rn_leaves (near n X);  lu : lab (List.length u) (rn_leaf (near n X) + i) = u
  --> N : Node (rn_leaf (near n X) + i) F
  rw [E] at ne ⊢; clear E
  --> ne : ¬(Mi F fun x => bk X z (bk X v (seed 0)) (x + 2 * (n - 27 + 14))) = 0
  --> ⊢ ∃ k, (∀ (e : ℕ), 0 ≤ k e) ∧ Under t (Mi F fun x => bk X z (bk X v (seed 0)) (x + 2 * (n - 27 + 14))) k ∧ …
  obtain ⟨j, hj, lv, N'⟩ := far_leaf (X := X) hv fun h => have ⟨q, h⟩ := h.bk (X := X) (z := z); ne (Flat.mi_eq ⟨q, fun _ => h _⟩).1
  --> j : ℕ;  hj : j < rn_leaves (far X);  lv : tint X (lab 14 (rn_leaf (far X) + j)) = v
  --> N' : Node (rn_leaf (far X) + j) fun x => bk X v (seed 0) (x + 14)
  obtain ⟨lo, up, h, pos⟩ := exists_cut tp (fun _ _ _ => tp_seed.bk.bk _ _ (by simpa)) F0 (fun _ => N.lt) ne
  --> lo up : ℕ;  h : Cut F (fun x => bk X z (bk X v (seed 0)) (x + 2 * (n - 27 + 14))) lo up
  --> pos : 0 < Mi F fun x => bk X z (bk X v (seed 0)) (x + 2 * (n - 27 + 14))
  have n0 {a b F C} (e) : 0 ≤ tilted a b (K F C lo up) e := mul_nonneg (by positivity) K_nonneg
  refine ⟨_, fun _ => mul_nonneg (share_mem pos).1.le (n0 _), under_share (k := tilted (rn_leaf (near n X) + i) (rn_leaf (far X) + j)
    (K F (bk X z (bk X v (seed 0)) <| · + 2 * (n - 27 + 14)) lo up)) pos n0 (h.mi_le.trans ?_), fun e he => ?_⟩
  --> ⊢ 2 * K F (fun x => …) lo up 0 * K F (fun x => bk X z (bk X v (seed 0)) (x + 2 * (n - 27 + 14))) lo up 1 ≤ 4 * tilted (rn_leaf (near n X) + i) (rn_leaf (far X) + j) (K F (fun x => bk X z (bk X v (seed 0)) (x + 2 * (n - 27 + 14))) lo up) 0 * tilted (rn_leaf (near n X) + i) (rn_leaf (far X) + j) (K F (fun x => bk X z (bk X v (seed 0)) (x + 2 * (n - 27 + 14))) lo up) 1
  · have k {a b} {K : ℕ → ℝ} (_ : 0 ≤ K 0) (_ : 0 ≤ K 1) : 2 * K 0 * K 1 ≤ 4 * tilted a b K 0 * tilted a b K 1 := by
      have : 2 ^ 31 ≤ _ := le_trans (by simp) (Nat.mul_le_mul (le_lam a) (le_lam b))
      --> this : 2 ^ 31 ≤ rn_lam 0 a * rn_lam 1 a * (rn_lam 0 b * rn_lam 1 b)
      rify at this; unfold tilted; /-> this : 2 ^ 31 ≤ ↑(rn_lam 0 a) * ↑(rn_lam 1 a) * (↑(rn_lam 0 b) * ↑(rn_lam 1 b))  ⊢ 2 * K 0 * K 1 ≤ 4 * (↑(rn_lam 0 a) * ↑(rn_lam 0 b) / 2 ^ 16 * K 0) * (↑(rn_lam 1 a) * ↑(rn_lam 1 b) / 2 ^ 16 * K 1) -/ linear_combination K 0 * K 1 * this / 2 ^ 30
    exact k K_nonneg K_nonneg
  --> e : ℕ;  he : e < 2  ⊢ (long)
  have E := h.ends (t := t) (tail := rn_leaf (far X) + j) N F0 pos he
  generalize es : share .. = σ, eg : ite (e = 0) lo up = g at E ⊢
  --> σ : ℝ;  g : ℕ
  --> es : share t (Mi F fun x => bk X z (bk X v (seed 0)) (x + 2 * (n - 27 + 14))) (tilted (rn_leaf (near n X) + i) (rn_leaf (far X) + j) (K F (fun x => bk X z (bk X v (seed 0)) (x + 2 * (n - 27 + 14))) lo up) e) (tilted (rn_leaf (near n X) + i) (rn_leaf (far X) + j) (K F (fun x => bk X z (bk X v (seed 0)) (x + 2 * (n - 27 + 14))) lo up) (1 - e)) = σ
  --> eg : (if e = 0 then lo else up) = g
  --> E : Ends e t (rn_leaf (near n X) + i) (rn_leaf (far X) + j) g (fun x => …) σ
  --> ⊢ Has … (Way.weight n X e) … (… * (σ * tilted (rn_leaf (near n X) + i) (rn_leaf (far X) + j) (K F (fun x => bk X z (bk X v (seed 0)) (x + 2 * (n - 27 + 14))) lo up) e))
  replace es := es ▸ share_mem pos
  --> es : 0 < σ ∧ σ ≤ 1
  rw [tilted, K, eg]; simp only [mul_sum]; refine .sum (·.a.f) fun f hf => ?_
  --> f : ℕ;  hf : f ∈ Ico (lo + 1 - e) (up + 1 - e)
  --> ⊢ Has … (Way.weight n X e) (fun o => (True ∧ output n X o = List.reverse u ++ (z ++ v)) ∧ o.a.f = f) (… * (σ * (↑(rn_lam e (rn_leaf (near n X) + i)) * ↑(rn_lam e (rn_leaf (far X) + j)) / 2 ^ 16 * term F … e f g)))
  obtain ⟨a, b, l⟩ : (f < 16 ∧ g < 16 ∧ Past e f g) ∧ 0 < min f g ∧ ¬Past e (g + 2 * (n - 27 + 14)) (f + 2 * (n - 27 + 14)) := by
    have := h.range; clear * - this hf eg he; /-> this : 0 < lo ∧ lo ≤ up ∧ up < 16 -/ grind [Past]
  have := es.1; have := @cf_nonneg e 0 (F f) (F g)
  --> this✝ : 0 < σ;  this : 0 ≤ cf 0 e (F f) (F g)
  refine (Has.flow (X := X) (z := z) (C0 := bk X v (seed 0)) (P := fun o => o.a = ⟨i, f, g⟩ ∧ o.z.j = j) (c := (49 / 4) ^ (n + 1) / 14 ^ (min n 27 + z.length) / 2 ^ 20 *
    σ * rn_lam e (rn_leaf (near n X) + i) * rn_lam e (rn_leaf (far X) + j) * cf 0 e (F f) (F g)) he tp_seed.bk l (·.ms) fun ms f0 g0 ρ L R => ?_).mono
    (by simp +contextual [output, Nat.sub_eq_of_eq_add' hu, lu, lv]) (by rw [show (_ ++ _ : Word).length = min n 27 + z.length by simp; omega, term]; ring)
  --> ms : List ℕ;  f0 g0 : ℕ;  ρ : ℝ;  L : ms.length = List.length z
  --> R : Route X e (bk X v (seed 0)) f0 g0 ms (bk X z (bk X v (seed 0))) (f + 2 * (n - 27 + 14)) (g + 2 * (n - 27 + 14)) ρ
  --> ⊢ Has … (Way.weight n X e) (fun o => (o.a = { j := i, f := f, g := g } ∧ o.z.j = j) ∧ o.ms = ms) ((49 / 4) ^ (n + 1) / 14 ^ (min n 27 + List.length z) / 2 ^ 20 * σ * … * ↑(rn_lam e (rn_leaf (far X) + j)) * cf 0 e (F f) (F g) * ρ * cf 1 e (bk X v (seed 0) f0) (bk X v (seed 0) g0))
  obtain ⟨⟨_, -⟩, ⟨x, y, p⟩, -⟩ := R.basic
  --> left✝ : 0 < ρ;  x : bk X v (seed 0) f0 ≠ 0;  y : bk X v (seed 0) g0 ≠ 0;  p : Past e f0 g0
  replace N' := far_of hv N'
  --> N' : Far (rn_leaf (far X) + j) (bk X v (seed 0))
  obtain ⟨f0, rfl⟩ := Nat.exists_eq_add_of_le' (not_lt.1 (x <| N'.zero _ <| .inl ·))
  --> R : Route X e (bk X v (seed 0)) (f0 + 14) g0 ms (bk X z (bk X v (seed 0))) (f + 2 * (n - 27 + 14)) (g + 2 * (n - 27 + 14)) ρ
  --> x : bk X v (seed 0) (f0 + 14) ≠ 0;  p : Past e (f0 + 14) g0
  --> ⊢ Has … (Way.weight n X e) … (… * cf 1 e (bk X v (seed 0) (f0 + 14)) (bk X v (seed 0) g0))
  obtain ⟨g0, rfl⟩ := Nat.exists_eq_add_of_le' (not_lt.1 (y <| N'.zero _ <| .inl ·))
  --> y : bk X v (seed 0) (g0 + 14) ≠ 0
  --> R : Route X e (bk X v (seed 0)) (f0 + 14) (g0 + 14) ms (bk X z (bk X v (seed 0))) (f + 2 * (n - 27 + 14)) (g + 2 * (n - 27 + 14)) ρ
  --> p : Past e (f0 + 14) (g0 + 14)
  --> ⊢ Has … (Way.weight n X e) … (… * cf 1 e (bk X v (seed 0) (f0 + 14)) (bk X v (seed 0) (g0 + 14)))
  refine .one (R.way N' E es ⟨hi, a⟩ b he hj fun r a b => ?_) (by simp) ?_
  --> r : ℕ;  a : rn_at (rn_leaf (near n X) + i) r ≠ 0
  --> b : bk X z (bk X v (seed 0)) (r + 2 * (n - 27 + 14)) ≠ 0  ⊢ ¬Past e g r
  · have := h.all r ⟨by simpa [N r] using a, b⟩; clear * - this eg; /-> this : lo ≤ r ∧ r ≤ up -/ grind [Past]
  --> ⊢ … * … ≤ Way.weight n X e { a := { j := i, f := f, g := g }, ms := ms, z := { j := j, f := f0, g := g0 } } * (ρ * σ)
  simp only [Way.weight, End.coef, End.cnt, N _, N'.node _, L, Nat.cast_mul, far_range, Nat.div_eq_of_lt (near_lt hX)]
  --> ⊢ … ≤ (49 / 4) ^ (n + 1) / 14 ^ (min n 27 + List.length z) / 2 ^ 60 * (↑(rn_dev 0 e (pk (F f)) (pk (F g)) 1) * ↑(rn_lam e (rn_leaf (near n X) + i))) * (↑(rn_dev 1 e (pk (bk X v (seed 0) (f0 + 14))) (pk (bk X v (seed 0) (g0 + 14))) 1) * ↑(rn_lam e (rn_leaf (far X) + j))) * (ρ * σ)
  have := @cf_nonneg e 1 (bk X v (seed 0) (f0 + 14)) (bk X v (seed 0) (g0 + 14))
  --> this : 0 ≤ cf 1 e (bk X v (seed 0) (f0 + 14)) (bk X v (seed 0) (g0 + 14))
  grw [← (dev_spec 0 (N f).2 (N g).2 (tp.le (e := e) (by simpa [Past] using l))).2,
    ← (dev_spec 1 (N'.node f0).2 (N'.node g0).2 (tp_seed.bk.le (e := e) (by clear * - p; grind [Past]))).2]
  --> ⊢ … ≤ … * (2 ^ 20 * cf 0 e (F f) (F g) * …) * (2 ^ 20 * cf 1 e ((fun x => bk X v (seed 0) (x + 14)) f0) ((fun x => bk X v (seed 0) (x + 14)) g0) * ↑(rn_lam e (rn_leaf (far X) + j))) * (ρ * σ)
  exact le_of_eq (by ring)

end Out

theorem exists_ways [Worth.Ok] {n X t : ℕ} (hn : 14 ≤ n) (hX : X / 2 ^ n = 1) (ht : t < 2) : ∃ (S : ℕ → Finset Way) (ρ : ℕ → Way → ℝ),
    (∀ e < 2, ∀ o ∈ S e, o.Ok n X e ∧ Worth n X e t o (ρ e o)) ∧ Under t (phi (wordOf n X)) fun e => ∑ o ∈ S e, o.weight n X e * ρ e o := by
  choose k p U H using Out.has_output (t := t) hn hX
  --> k : Word → ℕ → ℝ;  p : ∀ (y : Word) (e : ℕ), 0 ≤ k y e
  --> U : ∀ (y : Word), Under t (Out.Mi (Out.seed 1) fun x => Out.bk X y (Out.seed 0) (x + 2 * n)) (k y)
  --> H : ∀ (y : Word), ∀ e < 2, Out.Has (fun o ρ => Way.Ok n X e o ∧ Worth n X e t o ρ) (Way.weight n X e) (fun x => True ∧ Out.output n X x = y) ((49 / 4) ^ (n + 1) / 16 / 14 ^ List.length y * k y e)
  choose! S ρ h E using fun e l => Out.Has.sum (s := wordsLt (2 * n + 3)) _ fun y _ => H y e l
  --> S : ℕ → Finset Way;  ρ : ℕ → Way → ℝ
  --> h : ∀ e < 2, ∀ o ∈ S e, (fun o => True) o ∧ (fun o ρ => Way.Ok n X e o ∧ Worth n X e t o ρ) o (ρ e o)
  --> E : ∀ e < 2, ∑ i ∈ wordsLt (2 * n + 3), (49 / 4) ^ (n + 1) / 16 / 14 ^ List.length i * k i e ≤ ∑ o ∈ S e, Way.weight n X e o * ρ e o
  refine ⟨S, ρ, fun e l o m => (h e l o m).2, ?_⟩
  --> ⊢ Under t (phi (wordOf n X)) fun e => ∑ o ∈ S e, Way.weight n X e o * ρ e o
  replace U := Out.phi_eq n X ▸ Out.under_sum (fun _ => by positivity) p U
  --> U : Under t (phi (wordOf n X)) fun e => ∑ y ∈ wordsLt (2 * n + 3), (49 / 4) ^ (n + 1) / 16 / 14 ^ List.length y * k y e
  have z (e) : 0 ≤ ∑ y ∈ wordsLt (2 * n + 3), (49 / 4) ^ (n + 1) / 16 / 14 ^ y.length * k y e := sum_nonneg fun y _ => mul_nonneg (by positivity) (p y e)
  have a := E 0 two_pos; have b := E 1 one_lt_two
  --> a : ∑ i ∈ wordsLt (2 * n + 3), (49 / 4) ^ (n + 1) / 16 / 14 ^ List.length i * k i 0 ≤ ∑ o ∈ S 0, Way.weight n X 0 o * ρ 0 o
  --> b : ∑ i ∈ wordsLt (2 * n + 3), (49 / 4) ^ (n + 1) / 16 / 14 ^ List.length i * k i 1 ≤ ∑ o ∈ S 1, Way.weight n X 1 o * ρ 1 o
  unfold Under at *; split_ifs at *
  --> h✝ : t = 1
  --> U : phi (wordOf n X) ≤ (fun e => …) 0 + (fun e => ∑ y ∈ wordsLt (2 * n + 3), (49 / 4) ^ (n + 1) / 16 / 14 ^ List.length y * k y e) 1
  --> ⊢ phi (wordOf n X) ≤ (fun e => …) 0 + (fun e => ∑ o ∈ S e, Way.weight n X e o * ρ e o) 1
  exacts [by linarith, by linarith [mul_le_mul a b (z 1) ((z 0).trans a)]]

end Rain
end

section -- Rain.Tracks
/-! `phi` is a sum over tracks. -/

namespace Rain
open Finset Base Numerics Prob Chance Chain
variable {n X e t : ℕ}

theorem Chain.sum_values {s : Finset Way} {b : Way → ℝ} {F : Draw → ℝ} (x : Draw → Way) (p : ∀ d, 0 ≤ F d)
    (h : ∀ w ∈ s, ∃ A p c, PG A p ∧ 0 ≤ c ∧ b w = c * p ∧ ∀ d, A d → x d = w ∧ c ≤ F d) : EG F (∑ w ∈ s, b w) := by
  classical
  refine (EG.sum (F := fun w d => if x d = w then F d else 0) fun w m => ?_).mono (fun d => by rw [sum_ite_eq]; split <;> simp [p]) le_rfl
  --> w : Way;  m : w ∈ s  ⊢ EG (fun d => if x d = w then F d else 0) (b w)
  obtain ⟨A, _, c, P, c0, e, H⟩ := h w m
  --> A : Draw → Prop;  w✝ c : ℝ;  P : PG A w✝;  c0 : 0 ≤ c;  e : b w = c * w✝
  --> H : ∀ (d : Draw), A d → x d = w ∧ c ≤ F d
  exact (EG.const_mul P c0).mono (fun d => by by_cases a : A d <;> simp [a, H, p, ite_nonneg]) e.le

theorem Chain.ends_uses {r q x p a z} : Uses (· % 4 ≠ 0) fun d => rn_far x p d = z ∧ rn_near r q d = a := fun d e =>
  congrArg₂ (· = z ∧ · = a) (far_uses.mono (by omega) d e) (near_uses.mono (by omega) d e)

def Chain.decode (ms : List ℕ) (a z : ℕ) : Way := ⟨.of a, octal (a / 262144) ++ (ms ++ octal (z / 262144)), .of z⟩

variable [Sample.Ok] (hn : 14 ≤ n) (hX : X / 2 ^ n = 1)
include hn hX

theorem Chain.way_track {w : Way} (h : w.Ok n X e) (he : e < 2) (nz : w.weight n X e ≠ 0) : ∃ o a z p, (o 0 % 128 = 0 ∧ o (n - 27) / 128 < 192) ∧ Steps X e 15 (n - 27) o ∧
    0 ≤ p ∧ 2 ^ 78 * w.weight n X e ≤ trackMass n X e o (weights X (n - 27) o) * p ∧ (a ≠ 0 ∧ z ≠ 0 ∧ decode (moves o (n - 27)) a z = w) ∧
    PG (fun d => rn_far (X % 2 ^ 60) (o (n - 27) / 128) d = z ∧ rn_near (near n X) (o 0 / 128) d = a) p := by
  obtain ⟨A, ms, Z⟩ := w; obtain ⟨oa, oz, pos, S, T, dead, mono⟩ := h
  --> A : End;  ms : List ℕ;  Z : End;  nz : Way.weight n X e { a := A, ms := ms, z := Z } ≠ 0
  --> oa : End.Ok e (near n X) { a := A, ms := ms, z := Z }.a
  --> oz : End.Ok e (far X) { a := A, ms := ms, z := Z }.z
  --> pos : 0 < min { a := A, ms := ms, z := Z }.a.f { a := A, ms := ms, z := Z }.a.g;  S : ℕ → Prop
  --> T : Trail X e (fun r => 14 ≤ r ∧ End.cnt (far X) { a := A, ms := ms, z := Z }.z (r - 14) ≠ 0) ({ a := A, ms := ms, z := Z }.z.f + 14) ({ a := A, ms := ms, z := Z }.z.g + 14) { a := A, ms := ms, z := Z }.ms S ({ a := A, ms := ms, z := Z }.a.f + 2 * (n - 27 + 14)) ({ a := A, ms := ms, z := Z }.a.g + 2 * (n - 27 + 14))
  --> dead : ∀ (r : ℕ), End.cnt (near n X) { a := A, ms := ms, z := Z }.a r ≠ 0 → S (r + 2 * (n - 27 + 14)) → ¬Past e { a := A, ms := ms, z := Z }.a.g r
  --> mono : ∀ (r : ℕ), r % 2 = 0 → End.cnt (far X) { a := A, ms := ms, z := Z }.z r ≠ 0 → End.cnt (far X) { a := A, ms := ms, z := Z }.z (r + 1) ≠ 0
  --> ⊢ ∃ o a z p, … ∧ Steps X e 15 (n - 27) o ∧ 0 ≤ p ∧ 2 ^ 78 * Way.weight n X e { a := A, ms := ms, z := Z } ≤ … ∧ (a ≠ 0 ∧ z ≠ 0 ∧ decode (moves o (n - 27)) a z = { a := A, ms := ms, z := Z }) ∧ …
  simp only [Way.weight, mul_ne_zero_iff, Nat.cast_ne_zero] at *
  --> oa : End.Ok e (near n X) A;  oz : End.Ok e (far X) Z;  pos : 0 < min A.f A.g
  --> T : Trail X e (fun r => 14 ≤ r ∧ End.cnt (far X) Z (r - 14) ≠ 0) (Z.f + 14) (Z.g + 14) ms S (A.f + 2 * (n - 27 + 14)) (A.g + 2 * (n - 27 + 14))
  --> dead : ∀ (r : ℕ), End.cnt (near n X) A r ≠ 0 → S (r + 2 * (n - 27 + 14)) → ¬Past e A.g r
  --> mono : ∀ (r : ℕ), r % 2 = 0 → End.cnt (far X) Z r ≠ 0 → End.cnt (far X) Z (r + 1) ≠ 0
  --> nz : ((49 / 4) ^ (n + 1) / 14 ^ (min n 27 + ms.length) / 2 ^ 60 ≠ 0 ∧ End.coef e (near n X) A ≠ 0) ∧ End.coef e (far X) Z ≠ 0
  --> ⊢ ∃ o a z p, … ∧ Steps X e 15 (n - 27) o ∧ 0 ≤ p ∧ 2 ^ 78 * ((49 / 4) ^ (n + 1) / 14 ^ (min n 27 + ms.length) / 2 ^ 60 * ↑(End.coef e (near n X) A) * ↑(End.coef e (far X) Z)) ≤ … ∧ …
  replace mono : Mono fun r => 14 ≤ r ∧ Z.cnt (far X) (r - 14) ≠ 0 := fun r e h => ⟨h.1.step, Nat.sub_add_comm h.1 ▸ mono _ (by clear * - e; omega) h.2⟩
  obtain ⟨s, at', F, B⟩ := starts hn hX he oa nz.1.2 pos (trail_basic T mono (past_add.2 oz.2.2.2)).2.1 rfl dead
  --> s : St;  at' : s.At e (A.f + 2 * (n - 27 + 14)) (A.g + 2 * (n - 27 + 14))
  --> F : Fits X S s.k (A.g + 2 * (n - 27 + 14))
  --> B : Back n X A s 0 (rn_scale (min n 27 - 14) A.f A.g * ↑(End.coef e (near n X) A) / 2 ^ 28)
  have h := trail_path (P := Stop X Z) (a := Z.coef e (far X) / 2 ^ 17 / (49 / 4) ^ 7) T mono (past_add.2 oz.2.2.2) (by clear * - oz; obtain ⟨-, _, _, -⟩ := oz; /-> left✝¹ : Z.f < 16;  left✝ : Z.g < 16  ⊢ 14 ≤ min (Z.f + 14) (Z.g + 14) ∧ max (Z.f + 14) (Z.g + 14) < 30 -/ omega)
    (fun s _ A F => by convert stops oz nz.2 A F using 1; rw [gauge_add _ _ 7, rn_scale, if_pos rfl]; ring) at' F
  --> h : Path X (Stop X Z) s ms (rn_gauge (A.f + 2 * (n - 27 + 14)) (A.g + 2 * (n - 27 + 14)) * (↑(End.coef e (far X) Z) / 2 ^ 17 / (49 / 4) ^ 7) / 14 ^ ms.length)
  have lt := (near_root hn hX).2
  --> lt : near n X < 16384
  obtain ⟨s', l, c, j, b, h, B, i, rest, eq, side, b0⟩ := h.back lt B
  --> s' : St;  l : List ℕ;  c : ℝ;  j : ℕ;  b : ℝ;  h : Path X (Stop X Z) s' l c;  B : Back n X A s' j b
  --> i : s'.i = 2 * (n - 27 + 14) + 1;  rest : octal (0 + 1) ++ ms = octal (j + 1) ++ l
  --> eq : rn_scale (min n 27 - 14) A.f A.g * ↑(End.coef e (near n X) A) / 2 ^ 28 * (rn_gauge (A.f + 2 * (n - 27 + 14)) (A.g + 2 * (n - 27 + 14)) * (↑(End.coef e (far X) Z) / 2 ^ 17 / (49 / 4) ^ 7) / 14 ^ ms.length) = b * c
  --> side : s'.k / 6 = s.k / 6
  --> b0 : 0 ≤ rn_scale (min n 27 - 14) A.f A.g * ↑(End.coef e (near n X) A) / 2 ^ 28 → 0 ≤ b
  replace b0 := b0 (by rw [rn_scale, rn_gauge]; /-> ⊢ 0 ≤ (if min n 27 - 14 = 14 then 2048 * (1.75 ^ A.g * ↑(4 ^ (A.f / 2))) else 549755813888 * 0.875 ^ (min n 27 - 14 + 2) / (1.75 ^ A.g * ↑(4 ^ (A.f / 2)))) * ↑(End.coef e (near n X) A) / 2 ^ 28 -/ positivity)
  --> b0 : 0 ≤ b
  replace side : s'.k / 6 = e := by clear * - side at'; rw [St.At] at at'; /-> at' : s.k < 6 ∧ e = 0 ∧ s.i = A.g + 2 * (n - 27 + 14) ∧ 2 * s.h + rn_odd s.k = A.f + 2 * (n - 27 + 14) ∨ s.k / 6 = 1 ∧ e = 1 ∧ s.i = A.f + 2 * (n - 27 + 14) ∧ 2 * s.h + rn_odd s.k = A.g + 2 * (n - 27 + 14) -/ omega
  obtain ⟨q, M, le, r, r0, lr, a, a0, ea, oct, Q⟩ := B.finds h.ok i oa (listed (lt.trans (by simp)) oa nz.1.2).1 lt
  --> q : ℕ;  M : s'.Mid (n - 27) q;  le : 2 * (q / 12) + rn_odd s'.k ≤ 15;  r : ℝ;  r0 : r ≥ 0
  --> lr : b ≤ ↑(rn_total (near n X) q) * r;  a : ℕ;  a0 : a ≠ 0;  ea : End.of a = A
  --> oct : octal (a / 262144) = octal (j + 1);  Q : PG (fun x => rn_near (near n X) q x = a) r
  obtain ⟨k, rfl, k0⟩ : ∃ k, k / 128 = q ∧ k % 128 = 0 := ⟨128 * q, by simp⟩
  obtain ⟨o, t, l, c, rfl, ht, M', rfl, rfl, st⟩ := h.middle M le
  --> o : ℕ → ℕ;  t : St;  k0 : o 0 % 128 = 0;  M : s'.Mid (n - 27) (o 0 / 128)
  --> le : 2 * (o 0 / 128 / 12) + rn_odd s'.k ≤ 15;  lr : b ≤ ↑(rn_total (near n X) (o 0 / 128)) * r
  --> Q : PG (fun x => rn_near (near n X) (o 0 / 128) x = a) r;  ht : Path X (Stop X Z) t l c
  --> M' : t.Mid 0 (o (n - 27) / 128)
  --> rest : octal (0 + 1) ++ ms = octal (j + 1) ++ (moves o (n - 27) ++ l)
  --> st : Steps X (s'.k / 6) 15 (n - 27) o
  --> eq : … = b * ((∏ i ∈ range (n - 27), ↑(weights X (n - 27) o i) / 256) * c)
  --> h : Path X (Stop X Z) s' (moves o (n - 27) ++ l) ((∏ i ∈ range (n - 27), ↑(weights X (n - 27) o i) / 256) * c)
  obtain ⟨last, p, p0, lp, z, z0, ez, rfl, P⟩ := ht.finds M' oz nz.2
  --> last : o (n - 27) / 128 < 192;  p : ℝ;  p0 : p ≥ 0
  --> lp : c ≤ ↑(rn_layer (layer X (o (n - 27) / 128 % 12 / 6) 8 + idOf X 0 (o (n - 27) / 128))) * p;  z : ℕ
  --> z0 : z ≠ 0;  ez : End.of z = Z;  P : PG (fun x => rn_far (X % 2 ^ 60) (o (n - 27) / 128) x = z) p
  --> ht : Path X (Stop X Z) t (octal (z / 262144)) c
  --> rest : octal (0 + 1) ++ ms = octal (j + 1) ++ (moves o (n - 27) ++ octal (z / 262144))
  --> h : Path X (Stop X Z) s' (moves o (n - 27) ++ octal (z / 262144)) …
  rw [side] at st; rw [(st.2.1 _ (lt_add_one _)).2.1] at lp; rw [octal_nil (by simp)] at rest
  --> st : Steps X e 15 (n - 27) o;  lp : c ≤ ↑(rn_layer (layer X e 8 + idOf X 0 (o (n - 27) / 128))) * p
  --> rest : [] ++ ms = octal (j + 1) ++ (moves o (n - 27) ++ octal (z / 262144))
  refine ⟨o, a, z, p * r, ⟨k0, last⟩, st, by positivity, ?_, ⟨a0, z0, by rw [decode, ea, ez, oct, ← rest]; rfl⟩, P.and Q r0 ((far_uses.indep near_uses (by clear * -; omega)).map (· = z) (· = a))⟩
  --> ⊢ 2 ^ 78 * ((49 / 4) ^ (n + 1) / 14 ^ (min n 27 + ms.length) / 2 ^ 60 * ↑(End.coef e (near n X) A) * ↑(End.coef e (far X) Z)) ≤ trackMass n X e o (weights X (n - 27) o) * (p * r)
  replace eq := eq.le; grw [lp, lr] at eq; refine le_of_eq_of_le ?_ (eq.trans_eq (by rw [trackMass, layer]; ring))
  --> eq : … ≤ ↑(rn_total (near n X) (o 0 / 128)) * r * (… * (↑(rn_layer (layer X e 8 + idOf X 0 (o (n - 27) / 128))) * p))
  --> ⊢ … = rn_scale (min n 27 - 14) A.f A.g * ↑(End.coef e (near n X) A) / 2 ^ 28 * (rn_gauge (A.f + 2 * (n - 27 + 14)) (A.g + 2 * (n - 27 + 14)) * (↑(End.coef e (far X) Z) / 2 ^ 17 / (49 / 4) ^ 7) / 14 ^ ms.length)
  clear * - hn
  obtain ⟨t, e, l⟩ : ∃ t, min n 27 = t + 14 ∧ n + 1 = t + (n - 27) + 15 := ⟨min n 27 - 14, by omega⟩
  --> ⊢ 2 ^ 78 * (… * ↑(End.coef e✝ (near n X) A) * ↑(End.coef e✝ (far X) Z)) = rn_scale (min n 27 - 14) A.f A.g * ↑(End.coef e✝ (near n X) A) / 2 ^ 28 * (… * (↑(End.coef e✝ (far X) Z) / 2 ^ 17 / (49 / 4) ^ 7) / 14 ^ ms.length)
  have : 0 < rn_gauge A.f A.g := by rw [rn_gauge]; /-> ⊢ 0 < 1.75 ^ A.g * ↑(4 ^ (A.f / 2)) -/ positivity
  rw [gauge_add, rn_scale, if_neg (by omega), e, l, Nat.add_sub_cancel, show (0.875 : ℝ) = 49 / 4 / 14 by norm_num, _root_.div_pow _ 14]
  --> ⊢ 2 ^ 78 * ((49 / 4) ^ (t + (n - 27) + 15) / 14 ^ (t + 14 + ms.length) / 2 ^ 60 * ↑(End.coef e✝ (near n X) A) * ↑(End.coef e✝ (far X) Z)) = 549755813888 * ((49 / 4) ^ (t + 2) / 14 ^ (t + 2)) / rn_gauge A.f A.g * ↑(End.coef e✝ (near n X) A) / 2 ^ 28 * (rn_gauge A.f A.g * (49 / 4) ^ (n - 27 + 14) * … / 14 ^ ms.length)
  simp only [pow_add]; field_simp; /-> ⊢ 2 ^ 63 * 49 ^ 6 * ↑(End.coef e✝ (near n X) A) * ↑(End.coef e✝ (far X) Z) = 4 ^ 6 * 14 ^ 12 * ↑(End.coef e✝ (near n X) A) * ↑(End.coef e✝ (far X) Z) * 549755813888 -/ ring

theorem exists_tracks (ht : t < 2) : ∃ (S : ℕ → Finset (ℕ → ℕ)) (wt : ℕ → (ℕ → ℕ) → ℕ → ℕ) (ρ : ℕ → (ℕ → ℕ) → ℝ),
    (∀ e < 2, ∀ o ∈ S e, (∀ i > n - 27, o i = 0) ∧ Track n X e t o (wt e o) (ρ e o)) ∧
    Under t (2 ^ 78 * phi (wordOf n X)) fun e => ∑ o ∈ S e, trackMass n X e o (wt e o) * ρ e o := by
  classical
  obtain ⟨S, ρ, W, U⟩ := exists_ways hn hX ht
  --> S : ℕ → Finset Way;  ρ : ℕ → Way → ℝ
  --> W : ∀ e < 2, ∀ o ∈ S e, Way.Ok n X e o ∧ Worth n X e t o (ρ e o)
  --> U : Under t (phi (wordOf n X)) fun e => ∑ o ∈ S e, Way.weight n X e o * ρ e o
  let T e := (S e).filter (·.weight n X e ≠ 0)
  choose! o a z p ends st p0 le dec P using fun e he w (m : w ∈ T e) => way_track hn hX (W e he w (mem_filter.1 m).1).1 he (mem_filter.1 m).2
  --> o : ℕ → Way → ℕ → ℕ;  a z : ℕ → Way → ℕ;  p : ℕ → Way → ℝ
  --> ends : ∀ e < 2, ∀ w ∈ T e, o e w 0 % 128 = 0 ∧ o e w (n - 27) / 128 < 192
  --> st : ∀ e < 2, ∀ w ∈ T e, Steps X e 15 (n - 27) (o e w);  p0 : ∀ e < 2, ∀ w ∈ T e, 0 ≤ p e w
  --> le : ∀ e < 2, ∀ w ∈ T e, 2 ^ 78 * Way.weight n X e w ≤ trackMass n X e (o e w) (weights X (n - 27) (o e w)) * p e w
  --> dec : ∀ e < 2, ∀ w ∈ T e, a e w ≠ 0 ∧ z e w ≠ 0 ∧ decode (moves (o e w) (n - 27)) (a e w) (z e w) = w
  --> P : ∀ e < 2, ∀ w ∈ T e, PG (fun d => rn_far (X % 2 ^ 60) (o e w (n - 27) / 128) d = z e w ∧ rn_near (near n X) (o e w 0 / 128) d = a e w) (p e w)
  replace W (e he w) (m : w ∈ T e) := (W e he w (mem_filter.1 m).1).2
  --> W : ∀ e < 2, ∀ w ∈ T e, Worth n X e t w (ρ e w)
  refine ⟨fun e => (T e).image (o e), fun _ => weights X (n - 27), fun e k => ∑ w ∈ T e with o e w = k, ρ e w * p e w, fun e he k m => ?_, ?_⟩; swap
  --> ⊢ Under t (2 ^ 78 * phi (wordOf n X)) fun e => ∑ o_1 ∈ (fun e => image (o e) (T e)) e, trackMass n X e o_1 ((fun x => weights X (n - 27)) e o_1) * (fun e k => ∑ w ∈ T e with o e w = k, ρ e w * p e w) e o_1
  · have H (e) (he : e < 2) : letI Z := ∑ w ∈ S e, w.weight n X e * ρ e w
        0 ≤ Z ∧ 2 ^ 78 * Z ≤ ∑ k ∈ (T e).image (o e), trackMass n X e k (weights X (n - 27) k) * ∑ w ∈ T e with o e w = k, ρ e w * p e w := by
      rw [← sum_filter_of_ne fun _ _ => left_ne_zero_of_mul]
      --> ⊢ 0 ≤ ∑ x ∈ S e with Way.weight n X e x ≠ 0, Way.weight n X e x * ρ e x ∧ 2 ^ 78 * ∑ x ∈ S e with Way.weight n X e x ≠ 0, Way.weight n X e x * ρ e x ≤ …
      refine ⟨sum_nonneg fun w m => mul_nonneg (by rw [Way.weight]; positivity) (W e he w m).1, ?_⟩
      --> ⊢ 2 ^ 78 * ∑ x ∈ S e with Way.weight n X e x ≠ 0, Way.weight n X e x * ρ e x ≤ ∑ k ∈ image (o e) (T e), trackMass n X e k (weights X (n - 27) k) * ∑ w ∈ T e with o e w = k, ρ e w * p e w
      simp only [mul_sum]; rw [← sum_fiberwise_of_maps_to fun _ => mem_image_of_mem (o e)]
      --> ⊢ ∑ j ∈ image (o e) ({x ∈ S e | Way.weight n X e x ≠ 0}), ∑ i ∈ {x ∈ S e | Way.weight n X e x ≠ 0} with o e i = j, 2 ^ 78 * (Way.weight n X e i * ρ e i) ≤ ∑ x ∈ image (o e) (T e), ∑ i ∈ T e with o e i = x, trackMass n X e x (weights X (n - 27) x) * (ρ e i * p e i)
      refine sum_le_sum fun k _ => sum_le_sum fun w h => ?_
      --> k : ℕ → ℕ;  x✝ : k ∈ image (o e) ({x ∈ S e | Way.weight n X e x ≠ 0});  w : Way
      --> h : w ∈ {i ∈ {x ∈ S e | Way.weight n X e x ≠ 0} | o e i = k}
      --> ⊢ 2 ^ 78 * (Way.weight n X e w * ρ e w) ≤ trackMass n X e k (weights X (n - 27) k) * (ρ e w * p e w)
      obtain ⟨m, rfl⟩ := mem_filter.1 h; have := (W e he w m).1; /-> m : w ∈ {x ∈ S e | Way.weight n X e x ≠ 0};  x✝ : o e w ∈ image (o e) ({x ∈ S e | Way.weight n X e x ≠ 0});  h : w ∈ {i ∈ {x ∈ S e | Way.weight n X e x ≠ 0} | o e i = o e w};  this : 0 ≤ ρ e w  ⊢ 2 ^ 78 * (Way.weight n X e w * ρ e w) ≤ trackMass n X e (o e w) (weights X (n - 27) (o e w)) * (ρ e w * p e w) -/ linear_combination ρ e w * le e he w m
    obtain ⟨a, b⟩ := H 0 two_pos; obtain ⟨c, d⟩ := H 1 one_lt_two
    --> dec : ∀ e < 2, ∀ w ∈ T e, a✝ e w ≠ 0 ∧ z e w ≠ 0 ∧ decode (moves (o e w) (n - 27)) (a✝ e w) (z e w) = w
    --> P : ∀ e < 2, ∀ w ∈ T e, PG (fun d => … ∧ … = a✝ e w) (p e w)
    --> a : 0 ≤ ∑ w ∈ S 0, Way.weight n X 0 w * ρ 0 w
    --> b : 2 ^ 78 * ∑ w ∈ S 0, Way.weight n X 0 w * ρ 0 w ≤ ∑ k ∈ image (o 0) (T 0), trackMass n X 0 k (weights X (n - 27) k) * ∑ w ∈ T 0 with o 0 w = k, ρ 0 w * p 0 w
    --> c : 0 ≤ ∑ w ∈ S 1, Way.weight n X 1 w * ρ 1 w
    --> d : 2 ^ 78 * ∑ w ∈ S 1, Way.weight n X 1 w * ρ 1 w ≤ ∑ k ∈ image (o 1) (T 1), trackMass n X 1 k (weights X (n - 27) k) * ∑ w ∈ T 1 with o 1 w = k, ρ 1 w * p 1 w
    rw [Under] at U ⊢; split_ifs at U ⊢; /-> h✝ : t = 1;  U : phi (wordOf n X) ≤ ∑ o ∈ S 0, Way.weight n X 0 o * ρ 0 o + ∑ o ∈ S 1, Way.weight n X 1 o * ρ 1 o  ⊢ 2 ^ 78 * phi (wordOf n X) ≤ ∑ o_1 ∈ (fun e => image (o e) (T e)) 0, trackMass n X 0 o_1 ((fun x => weights X (n - 27)) 0 o_1) * … 0 o_1 + ∑ o_1 ∈ (fun e => image (o e) (T e)) 1, trackMass n X 1 o_1 ((fun x => weights X (n - 27)) 1 o_1) * (fun e k => ∑ w ∈ T e with o e w = k, ρ e w * p e w) 1 o_1 -/ linarith only [U, b, d]
    --> h✝ : ¬t = 1
    --> U : phi (wordOf n X) ^ 2 ≤ 4 * ((∑ o ∈ S 0, Way.weight n X 0 o * ρ 0 o) * ∑ o ∈ S 1, Way.weight n X 1 o * ρ 1 o)
    --> ⊢ (2 ^ 78 * phi (wordOf n X)) ^ 2 ≤ 4 * ((∑ o_1 ∈ (fun e => image (o e) (T e)) 0, trackMass n X 0 o_1 ((fun x => weights X (n - 27)) 0 o_1) * … 0 o_1) * ∑ o_1 ∈ (fun e => image (o e) (T e)) 1, trackMass n X 1 o_1 ((fun x => weights X (n - 27)) 1 o_1) * (fun e k => ∑ w ∈ T e with o e w = k, ρ e w * p e w) 1 o_1)
    linarith only [U, mul_le_mul_of_nonneg b d (by positivity) (d.trans' (by positivity))]
  --> e : ℕ;  he : e < 2;  k : ℕ → ℕ;  m : k ∈ (fun e => image (o e) (T e)) e
  --> ⊢ (∀ i > n - 27, k i = 0) ∧ Track n X e t k ((fun x => weights X (n - 27)) e k) ((fun e k => ∑ w ∈ T e with o e w = k, ρ e w * p e w) e k)
  obtain ⟨w, m, eq⟩ := mem_image.1 m
  --> w : Way;  m : w ∈ T e;  eq : o e w = k
  obtain ⟨Z, state, step⟩ := eq ▸ st e he w m
  --> Z : ∀ i > n - 27, k i = 0
  --> state : ∀ i < n - 27 + 1, 12 ≤ k i / 128 ∧ k i / 128 % 12 / 6 = e ∧ 2 * (k i / 128 / 12) ≤ 15 + i
  --> step : ∀ i < n - 27, Moves (k (i + 1) % 128) ∧ Step X (n - 27 - (i + 1)) (k i / 128) (k (i + 1) / 128) (weights X (n - 27) k i) (k (i + 1) % 128)
  have H (w) (h : w ∈ (T e).filter (o e · = k)) := have m := mem_filter.1 h; m.2 ▸ And.intro (And.intro (W e he w m.1) (p0 e he w m.1)) (And.intro (dec e he w m.1) (P e he w m.1))
  --> H : ∀ w ∈ {x ∈ T e | o e x = k}, (Worth n X e t w (ρ e w) ∧ 0 ≤ p e w) ∧ (a e w ≠ 0 ∧ z e w ≠ 0 ∧ decode (moves k (n - 27)) (a e w) (z e w) = w) ∧ PG (fun d => rn_far (X % 2 ^ 60) (k (n - 27) / 128) d = z e w ∧ rn_near (near n X) (k 0 / 128) d = a e w) (p e w)
  have V {acc} (pk : Packs n k acc) (l : n ≤ 240) {w} (m : w ∈ (T e).filter (o e · = k)) {u : ℕ} (h : u < 16777216 * ρ e w) : 16777216 * ρ e w ≤ worthOf n X e t u acc (a e w) (z e w) := by
    obtain ⟨⟨W, -⟩, ⟨-, -, D⟩, -⟩ := H w m
    --> W : Worth n X e t w (ρ e w);  D : decode (moves k (n - 27)) (a e w) (z e w) = w
    generalize ρ e w = ρ, a e w = a, z e w = z at W D h; subst D
    --> U : Under t (phi (wordOf n X)) fun e => ∑ o ∈ S e, Way.weight n X e o * ρ✝ e o
    --> dec : ∀ e < 2, ∀ w ∈ T e, a✝ e w ≠ 0 ∧ z✝ e w ≠ 0 ∧ decode (moves (o e w) (n - 27)) (a✝ e w) (z✝ e w) = w
    --> P : ∀ e < 2, ∀ w ∈ T e, PG (fun d => … = z✝ e w ∧ … = a✝ e w) (p e w)
    --> W✝ : ∀ e < 2, ∀ w ∈ T e, Worth n X e t w (ρ✝ e w);  eq : o e w = k
    --> H : ∀ w ∈ {x ∈ T e | o e x = k}, (Worth n X e t w (ρ✝ e w) ∧ 0 ≤ p e w) ∧ (a✝ e w ≠ 0 ∧ z✝ e w ≠ 0 ∧ decode (moves k (n - 27)) (a✝ e w) (z✝ e w) = w) ∧ PG (fun d => … = z✝ e w ∧ rn_near (near n X) (k 0 / 128) d = a✝ e w) (p e w)
    --> ρ : ℝ;  a z : ℕ;  h : ↑u < 16777216 * ρ;  m : decode (moves k (n - 27)) a z ∈ {x ∈ T e | o e x = k}
    --> W : Worth n X e t (decode (moves k (n - 27)) a z) ρ  ⊢ 16777216 * ρ ≤ ↑(worthOf n X e t u acc a z)
    have := W.2.2 l (fun k => if k = 0 then z / 262144 else wordAt n acc a (10 * (k - 1))) (by
      --> ⊢ Spells (fun k => if k = 0 then z / 262144 else wordAt n acc a (10 * (k - 1))) (decode (moves k (n - 27)) a z).ms
      convert spells pk (step · · |>.1) l a _ fun _ => ?_ <;> simp [decode]) u h
    --> this : 16777216 * ρ ≤ ↑(worth n X e t u (decode (moves k (n - 27)) a z) fun k => if k = 0 then z / 262144 else wordAt n acc a (10 * (k - 1)))
    simpa [worth, worthOf, decode, End.of] using this
  refine ⟨Z, eq ▸ ends e he w m, (state · <| Nat.lt_succ_of_le ·), (step · · |>.2), sum_nonneg fun w m => mul_nonneg (H w m).1.1.1 (H w m).1.2, fun acc pk l => ?_, fun acc pk => ?_⟩
  --> acc : ℕ → ℕ;  pk : Packs n k acc;  l : n ≤ 240
  --> ⊢ EG (fun d => ↑(if min (rn_far (X % 2 ^ 60) (k (n - 27) / 128) d) (rn_near (near n X) (k 0 / 128) d) = 0 then 0 else worthOf n X e t 0 acc (rn_near (near n X) (k 0 / 128) d) (rn_far (X % 2 ^ 60) (k (n - 27) / 128) d))) (16777216 * … e k)
  rw [mul_sum]
  --> ⊢ EG … (∑ i ∈ T e with o e i = k, 16777216 * (ρ e i * p e i))
  all_goals
    refine sum_values (fun d => decode (moves k (n - 27)) (rn_near (near n X) (k 0 / 128) d) (rn_far (X % 2 ^ 60) (k (n - 27) / 128) d))
      (fun _ => by simp only [Nat.cast_nonneg, ind_nonneg]) fun w m => ?_
    obtain ⟨⟨⟨r0, r1, -⟩, p0⟩, ⟨a0, z0, D⟩, P⟩ := H w m
  --> m✝ : w✝ ∈ T e;  eq : o e w✝ = k;  m : w ∈ {w ∈ T e | o e w = k};  p0 : 0 ≤ p e w;  r0 : 0 ≤ ρ e w
  --> r1 : ρ e w ≤ 1
  --> P : PG (fun d => rn_far (X % 2 ^ 60) (k (n - 27) / 128) d = z e w ∧ rn_near (near n X) (k 0 / 128) d = a e w) (p e w)
  --> a0 : a e w ≠ 0;  z0 : z e w ≠ 0;  D : decode (moves k (n - 27)) (a e w) (z e w) = w
  --> ⊢ ∃ A p_1 c, PG A p_1 ∧ 0 ≤ c ∧ 16777216 * (ρ e w * p e w) = c * p_1 ∧ ∀ (d : Draw), A d → decode (moves k (n - 27)) (rn_near (near n X) (k 0 / 128) d) … = w ∧ c ≤ ↑(if min … (rn_near (near n X) (k 0 / 128) d) = 0 then 0 else worthOf n X e t 0 acc (rn_near (near n X) (k 0 / 128) d) (rn_far (X % 2 ^ 60) (k (n - 27) / 128) d))
  · refine ⟨_, _, _, P, by positivity, (mul_assoc ..).symm, fun d h => ?_⟩
    --> d : Draw
    --> h : rn_far (X % 2 ^ 60) (k (n - 27) / 128) d = z e w ∧ rn_near (near n X) (k 0 / 128) d = a e w
    --> ⊢ … ∧ 16777216 * ρ e w ≤ …
    rw [h.1, h.2, if_neg (by simp [a0, z0])]
    --> ⊢ decode (moves k (n - 27)) (a e w) (z e w) = w ∧ 16777216 * ρ e w ≤ ↑(worthOf n X e t 0 acc (a e w) (z e w))
    exact ⟨D, (le_or_gt ..).elim (·.trans (Nat.cast_le.2 (Nat.zero_le _))) (V pk l m)⟩
  --> m✝ : w✝ ∈ T e;  eq : o e w✝ = k;  m : w ∈ {w ∈ T e | o e w = k};  p0 : 0 ≤ p e w;  r0 : 0 ≤ ρ e w
  --> r1 : ρ e w ≤ 1
  --> P : PG (fun d => rn_far (X % 2 ^ 60) (k (n - 27) / 128) d = z e w ∧ rn_near (near n X) (k 0 / 128) d = a e w) (p e w)
  --> a0 : a e w ≠ 0;  z0 : z e w ≠ 0;  D : decode (moves k (n - 27)) (a e w) (z e w) = w
  --> ⊢ ∃ A p_1 c, PG A p_1 ∧ 0 ≤ c ∧ ρ e w * p e w = c * p_1 ∧ ∀ (d : Draw), A d → decode (moves k (n - 27)) (rn_near (near n X) (k 0 / 128) d) … = w ∧ c ≤ ind ((fun d => rn_far (X % 2 ^ 60) (k (n - 27) / 128) d ≠ 0 ∧ rn_near (near n X) (k 0 / 128) d ≠ 0 ∧ (n ≤ 240 → randint d 0 16777216 < worthOf n X e t (randint d 0 16777216) acc (rn_near (near n X) (k 0 / 128) d) …)) d)
  refine ⟨_, _, 1, (PG.rand_lt 0 r1 (n := 16777216) (by simp)).and P p0 (Uses.indep (A := (· = 0)) (by indep) ends_uses (by clear * -; omega)), zero_le_one, (one_mul _).symm, fun d ⟨u, h⟩ => ?_⟩
  --> d : Draw
  --> x✝ : ↑(randint d 0 16777216) < ↑16777216 * ρ e w ∧ rn_far (X % 2 ^ 60) (k (n - 27) / 128) d = z e w ∧ rn_near (near n X) (k 0 / 128) d = a e w
  --> u : ↑(randint d 0 16777216) < ↑16777216 * ρ e w
  --> h : rn_far (X % 2 ^ 60) (k (n - 27) / 128) d = z e w ∧ rn_near (near n X) (k 0 / 128) d = a e w
  --> ⊢ decode (moves k (n - 27)) (rn_near (near n X) (k 0 / 128) d) (rn_far (X % 2 ^ 60) (k (n - 27) / 128) d) = w ∧ 1 ≤ ind ((fun d => rn_far (X % 2 ^ 60) (k (n - 27) / 128) d ≠ 0 ∧ rn_near (near n X) (k 0 / 128) d ≠ 0 ∧ (n ≤ 240 → randint d 0 16777216 < worthOf n X e t (randint d 0 16777216) acc (rn_near (near n X) (k 0 / 128) d) (rn_far (X % 2 ^ 60) (k (n - 27) / 128) d))) d)
  simp only [h]; push_cast at u
  --> u : ↑(randint d 0 16777216) < 16777216 * ρ e w
  --> ⊢ decode (moves k (n - 27)) (a e w) (z e w) = w ∧ 1 ≤ ind (z e w ≠ 0 ∧ a e w ≠ 0 ∧ (n ≤ 240 → randint d 0 16777216 < worthOf n X e t (randint d 0 16777216) acc (a e w) (z e w)))
  exact ⟨D, (if_pos ⟨z0, a0, fun l => Nat.cast_lt.1 (u.trans_le (V pk l m u))⟩).ge⟩

end Rain
end

section -- Rain.First
/-! The first leg of a point is a track or the automaton of `om`. -/

namespace Rain.Pair
open Finset Base Numerics
open Chain (div_pow edge_fields depth_eq)
noncomputable section
set_option maxHeartbeats 200000
variable {n X Y y e t i j k q q' v x mv : ℕ} {o w : ℕ → ℕ} {ρ M s : ℝ}

def omState (X : ℕ) : ℕ := if X / 2 = 0 then 0 else r2_nxt (omState (X / 2)) (diff X 0)

def omMass (X : ℕ) : ℝ := if X / 2 = 0 then 1 else omMass (X / 2) * (r2_wt (omState (X / 2)) (diff X 0) / 3072)

theorem om_succ (h : X / 2 ^ n ≠ 0) (l : k < n) : letI Y := X / 2 ^ (k + 1)
    omState (X / 2 ^ k) = r2_nxt (omState Y) (diff X k) ∧ omMass (X / 2 ^ k) = omMass Y * (r2_wt (omState Y) (diff X k) / 3072) := by
  have := (Nat.pow_le_pow_right two_pos l).trans (Nat.div_ne_zero_iff.1 h).2
  --> this : 2 ^ k.succ ≤ X
  rw [omState, omMass, show X / 2 ^ k / 2 = X / 2 ^ (k + 1) from div_pow (b := 1) X]
  --> ⊢ (if X / 2 ^ (k + 1) = 0 then 0 else r2_nxt (omState (X / 2 ^ (k + 1))) (diff (X / 2 ^ k) 0)) = … ∧ (if X / 2 ^ (k + 1) = 0 then 1 else omMass (X / 2 ^ (k + 1)) * (↑(r2_wt (omState (X / 2 ^ (k + 1))) (diff (X / 2 ^ k) 0)) / 3072)) = …
  simp [this.not_gt, diff, bit_div, add_comm 1]

theorem omR_eq (h : X / 2 ^ n = 1) : Master.omR (wordOf n X) = omMass X := by
  suffices ∀ k ≤ n, omMass X = omMass (X / 2 ^ k) * rn_omega k (omState (X / 2 ^ k)) (enc (wordOf n X)) by
    --> this : ∀ k ≤ n, omMass X = omMass (X / 2 ^ k) * rn_omega k (omState (X / 2 ^ k)) (enc (wordOf n X))
    rw [this n le_rfl, h, omMass]; /-> ⊢ Master.omR (wordOf n X) = (if 1 / 2 = 0 then 1 else omMass (1 / 2) * (↑(r2_wt (omState (1 / 2)) (diff 1 0)) / 3072)) * rn_omega n (omState 1) (enc (wordOf n X)) -/ simp [Master.omR, omState]
  intro k l
  --> k : ℕ;  l : k ≤ n
  induction k with rw [rn_omega] | zero => simp | succ k ih =>
  --> ih : k ≤ n → omMass X = omMass (X / 2 ^ k) * rn_omega k (omState (X / 2 ^ k)) (enc (wordOf n X))
  --> l : k + 1 ≤ n
  --> ⊢ omMass X = omMass (X / 2 ^ (k + 1)) * if k + 1 = 0 then 1 else ↑(r2_wt (omState (X / 2 ^ (k + 1))) (enc (wordOf n X) / tr_two (k + 1 - 1) % 2)) / 3072 * rn_omega (k + 1 - 1) (r2_nxt (omState (X / 2 ^ (k + 1))) (enc (wordOf n X) / tr_two (k + 1 - 1) % 2)) (enc (wordOf n X))
  have := om_succ (h ▸ one_ne_zero) l
  --> this : omState (X / 2 ^ k) = r2_nxt (omState (X / 2 ^ (k + 1))) (diff X k) ∧ omMass (X / 2 ^ k) = omMass (X / 2 ^ (k + 1)) * (↑(r2_wt (omState (X / 2 ^ (k + 1))) (diff X k)) / 3072)
  simp [ih (by omega), this, ← rn_bit.eq_1, bit_wordOf, Nat.lt_of_succ_le l, diff, mul_assoc]

theorem diff_lt : diff X i < 2 := Nat.mod_lt _ two_pos

theorem near_spec (hn : 14 ≤ n) (h : X / 2 ^ n = 1) : near n X / 2 ^ min (n - 14) 13 = 1 ∧ near n X < 16384 := by
  have : near n X / 2 ^ min (n - 14) 13 = 1 := (div_pow X).trans h
  exact ⟨this, (Nat.lt_mul_div_succ _ (Nat.two_pow_pos _)).trans_le (by grw [this, min_le_right] <;> simp)⟩

def ix (X y j q : ℕ) : ℕ := y * rn_O + if y < 2 then q else idOf X j q

def gain (n X y : ℕ) (o w : ℕ → ℕ) (i : ℕ) : ℝ := rn_factor (2 * ix X y (n - 27 - i) (o i / 128) + diff X (n - 27 - (i + 1) + 14)) / 1024 * (w i / 256)

inductive First (n X : ℕ) : ℕ → (ℕ → ℕ) → (ℕ → ℕ) → ℝ → ℝ → Prop
  | track {o w : ℕ → ℕ} {ρ : ℝ} : Track n X 0 0 o w ρ → First n X 2 o w ρ ((rn_F / 1024) ^ (n - 27) * trackMass n X 0 o w / 2 ^ 22)
  | om {y : ℕ} : y < 2 → First n X y (fun i => 128 * omState (X / 2 ^ (n - 27 - i + 14))) (fun _ => 128) 1
    (2 ^ (min (n - 14) 13 + 62) / rn_mu ^ (n - 27) * omMass X)

variable [ok : Pairs.Ok]

theorem omState_lt (X) : omState X < rn_O := by
  fun_induction omState; /-> h✝ : x✝ / 2 = 0  ⊢ 0 < rn_O -/ exacts [ok.rn_factors.1, (ok.rn_factors.2.2.2.2.1 _ ‹_› _ diff_lt 0 two_pos).1]

theorem om_spec (v) (h : X / 2 ^ n ≠ 0) (l : k ≤ n) (e : ∀ i < k, diff x i = diff X i) : letI r := rn_om k (omState (X / 2 ^ k)) v x
    r % 65536 = omState X ∧ ∀ s ≥ 0, omMass (X / 2 ^ k) ≤ s * v → omMass X ≤ s * (r / 65536 : ℕ) := by
  induction k generalizing v with rw [rn_om]
  | zero =>
    --> l : 0 ≤ n;  e : ∀ i < 0, diff x i = diff X i  ⊢ (long)
    have : omState X < 65536 := by grw [omState_lt, ok.rn_factors.2.1]; /-> ⊢ 640 ≤ 65536 -/ simp
    simp [Nat.mul_add_div, Nat.div_eq_of_lt, this]
  | succ k ih =>
    --> ih : ∀ (v : ℕ), k ≤ n → (∀ i < k, diff x i = diff X i) → rn_om k (omState (X / 2 ^ k)) v x % 65536 = omState X ∧ ∀ s ≥ 0, omMass (X / 2 ^ k) ≤ s * ↑v → omMass X ≤ s * ↑(rn_om k (omState (X / 2 ^ k)) v x / 65536)
    --> l : k + 1 ≤ n;  e : ∀ i < k + 1, diff x i = diff X i  ⊢ (long)
    rw [Nat.forall_lt_succ_right] at e
    --> e : (∀ m < k, diff x m = diff X m) ∧ diff x k = diff X k  ⊢ (long)
    rw [if_neg k.succ_ne_zero, Nat.add_sub_cancel, add_comm (rn_bit ..), ← diff, e.2, ← (om_succ h l).1]
    --> ⊢ rn_om k (omState (X / 2 ^ k)) ((3071 + r2_wt (omState (X / 2 ^ (k + 1))) (diff X k) * v) / 3072) x % 65536 = omState X ∧ ∀ s ≥ 0, omMass (X / 2 ^ (k + 1)) ≤ s * ↑v → omMass X ≤ s * ↑(rn_om k (omState (X / 2 ^ k)) ((3071 + r2_wt (omState (X / 2 ^ (k + 1))) (diff X k) * v) / 3072) x / 65536)
    refine (ih _ (by omega) e.1).imp_right fun H s s0 a => H s s0 ?_
    --> H : ∀ s ≥ 0, omMass (X / 2 ^ k) ≤ s * ↑((3071 + r2_wt (omState (X / 2 ^ (k + 1))) (diff X k) * v) / 3072) → omMass X ≤ s * ↑(rn_om k (omState (X / 2 ^ k)) ((3071 + r2_wt (omState (X / 2 ^ (k + 1))) (diff X k) * v) / 3072) x / 65536)
    --> s : ℝ;  s0 : s ≥ 0;  a : omMass (X / 2 ^ (k + 1)) ≤ s * ↑v
    --> ⊢ omMass (X / 2 ^ k) ≤ s * ↑((3071 + r2_wt (omState (X / 2 ^ (k + 1))) (diff X k) * v) / 3072)
    grw [(om_succ h l).2, a, mul_assoc]; gcongr
    --> ⊢ ↑v * (↑(r2_wt (omState (X / 2 ^ (k + 1))) (diff X k)) / 3072) ≤ …
    rw [mul_div, div_le_iff₀ (by simp), mul_comm]; norm_cast; /-> ⊢ … ≤ (3071 + r2_wt (omState (X / 2 ^ (k + 1))) (diff X k) * v) / 3072 * 3072 -/ omega

theorem name_lt (X j) (l : t < 2) (h : 12 ≤ q) : nameOf t X j q < rn_ids t ∧ rn_ids t ≤ 2048 ∧ rn_owner t (q % 12 / 6) (nameOf t X j q) = idOf X j q := by
  simpa [rn_fine, Nat.le_of_lt_succ l, nameOf, idOf] using (Chain.cased two_pos h (4 * (X / 2 ^ (j + 14))) (l.trans (by simp))).1

theorem step_edge (h : Step X j q q' v mv) (ht : t < 2) (l : 12 ≤ q') (m : mv < 128) : ∃ z, rn_has 6 (6 * caseOf t X j q) z = 1 ∧
    z % 2048 = nameOf t X j q' ∧ z / 2048 % 256 = v ∧ z / 524288 % 128 = mv ∧ 12 * (q / 12 - 1) + z / 67108864 = q' :=
  have a := name_lt X j ht l
  ⟨_, (h.has t ht).2, by simp only [edge_fields (a.1.trans_le a.2.1) h.1.1 m, true_and]; have := h.1.2; /-> this : q / 12 ≤ q' / 12 + 1  ⊢ 12 * (q / 12 - 1) + (q' - 12 * (q / 12 - 1)) = q' -/ omega⟩

theorem track_start (T : Track n X e t o w ρ) (he : x / 2 = e) : ∃ k < 42, letI s := rn_start (172 * near n X + 43 * x + k)
    rn_nth k e = o 0 / 128 ∧ s % 65536 = nameOf (min x 1) X (n - 27) (o 0 / 128) ∧ trackMass n X e o w / 2 ^ 22 ≤
    (s / 65536 : ℕ) * (∏ i ∈ range (n - 27), (w i / 256 : ℝ)) * rn_top (16384 * (2 * rn_O + (rn_S * e + idOf X 0 (o (n - 27) / 128))) + rn_flip X 16384) := by
  have a := T.state 0 bot_le
  --> a : 12 ≤ o 0 / 128 ∧ o 0 / 128 % 12 / 6 = e ∧ 2 * (o 0 / 128 / 12) ≤ 15 + 0
  have b := (id_lt (X / 2 ^ 14) (T.state _ le_rfl).1).1
  --> b : rn_case (rn_state (o (n - 27) / 128) (X / 2 ^ 14)) < rn_S
  have c := (name_lt X (n - 27) (Nat.lt_succ_of_le (min_le_right x 1)) a.1).imp_right And.left
  --> c : nameOf (min x 1) X (n - 27) (o 0 / 128) < rn_ids (min x 1) ∧ rn_ids (min x 1) ≤ 2048
  rw [nameOf, ← near] at c ⊢
  --> c : rn_case (rn_state (o 0 / 128) (near n X) + 3 * min x 1) < rn_ids (min x 1) ∧ rn_ids (min x 1) ≤ 2048
  --> ⊢ ∃ k < 42, rn_nth k e = o 0 / 128 ∧ … = rn_case (rn_state (o 0 / 128) (near n X) + 3 * min x 1) ∧ …
  have f : rn_flip X 16384 < _ := flip_lt X
  --> f : rn_flip X 16384 < 16384
  rw [trackMass, idOf]
  --> ⊢ ∃ k < 42, rn_nth k e = o 0 / 128 ∧ … ∧ (↑(rn_total (near n X) (o 0 / 128)) * ∏ i ∈ range (n - 27), ↑(w i) / 256) * ↑(rn_layer (rn_S * (9 * (2 * rn_flip X 16384 + e) + 8) + rn_case (rn_state (o (n - 27) / 128) (X / 2 ^ (0 + 14))))) / 2 ^ 22 ≤ … * ↑(rn_top (16384 * (2 * rn_O + (rn_S * e + rn_case (rn_state (o (n - 27) / 128) (X / 2 ^ (0 + 14))))) + rn_flip X 16384))
  generalize o 0 / 128 = q, near n X = r, rn_flip X _ = v, rn_case (rn_state _ (X / _)) = z at *
  --> q r v z : ℕ;  a : 12 ≤ q ∧ q % 12 / 6 = e ∧ 2 * (q / 12) ≤ 15 + 0;  b : z < rn_S
  --> c : rn_case (rn_state q r + 3 * min x 1) < rn_ids (min x 1) ∧ rn_ids (min x 1) ≤ 2048;  f : v < 16384
  --> ⊢ ∃ k < 42, rn_nth k e = q ∧ rn_start (172 * r + 43 * x + k) % 65536 = rn_case (rn_state q r + 3 * min x 1) ∧ (↑(rn_total r q) * ∏ i ∈ range (n - 27), ↑(w i) / 256) * ↑(rn_layer (rn_S * (9 * (2 * v + e) + 8) + z)) / 2 ^ 22 ≤ (↑(rn_start (172 * r + 43 * x + k) / 65536) * ∏ i ∈ range (n - 27), ↑(w i) / 256) * ↑(rn_top (16384 * (2 * rn_O + (rn_S * e + z)) + v))
  obtain ⟨k, l, h, _⟩ : ∃ k < 42, rn_nth k e = q ∧ e < 2 := ⟨6 * (q / 12 - 1) + q % 6, by rw [rn_nth]; /-> ⊢ 6 * (q / 12 - 1) + q % 6 < 42 ∧ 12 * ((6 * (q / 12 - 1) + q % 6) / 6 + 1) + 6 * e + (6 * (q / 12 - 1) + q % 6) % 6 = q ∧ e < 2 -/ omega⟩
  refine ⟨k, l, h, ?_⟩; clear a
  --> ⊢ rn_start (172 * r + 43 * x + k) % 65536 = rn_case (rn_state q r + 3 * min x 1) ∧ (↑(rn_total r q) * ∏ i ∈ range (n - 27), ↑(w i) / 256) * ↑(rn_layer (rn_S * (9 * (2 * v + e) + 8) + z)) / 2 ^ 22 ≤ (↑(rn_start (172 * r + 43 * x + k) / 65536) * ∏ i ∈ range (n - 27), ↑(w i) / 256) * ↑(rn_top (16384 * (2 * rn_O + (rn_S * e + z)) + v))
  rw [rn_start, rn_top, if_neg (by omega), if_neg (by omega), show _ / 172 = r by omega, show _ % 43 = k by omega, show _ / 43 % 4 = x by omega, he, h]
  replace c : _ < 65536 := c.1.trans (by omega)
  --> c : rn_case (rn_state q r + 3 * min x 1) < 65536  ⊢ (long)
  simp only [Nat.mul_add_div, b.pos, Nat.ofNat_pos, Nat.mul_add_mod, Nat.mod_eq_of_lt, Nat.div_eq_of_lt, b, c, f, add_zero, Nat.add_sub_cancel_left, true_and]
  --> ⊢ … ≤ (↑((8191 + rn_total r q) / 8192) * ∏ i ∈ range (n - 27), ↑(w i) / 256) * ↑((511 + rn_layer (rn_S * (9 * (2 * v + e) + 8) + z)) / 512)
  have k (m a : ℕ) : (a : ℝ) ≤ (m + 1) * ((m + a) / (m + 1) : ℕ) := mod_cast by linarith [Nat.lt_mul_div_succ (m + a) m.add_one_pos]
  grw [k 8191 (rn_total ..), k 511 (rn_layer _)]; push_cast; /-> ⊢ ((8191 + 1) * ↑((8191 + rn_total r q) / 8192) * ∏ i ∈ range (n - 27), ↑(w i) / 256) * ((511 + 1) * …) / 2 ^ 22 ≤ (↑((8191 + rn_total r q) / 8192) * ∏ i ∈ range (n - 27), ↑(w i) / 256) * ↑((511 + rn_layer (rn_S * (9 * (2 * v + e) + 8) + z)) / 512) -/ linarith

namespace First
variable (F : First n X y o w ρ M)
include F

theorem state (j) (l : i ≤ n - 27) : (ix X y j (o i / 128) < rn_A ∧ min 2 (ix X y j (o i / 128) / rn_O) = y) ∧ o 0 % 128 = 0 ∧ 0 ≤ ρ ∧
    (y < 2 ∨ y = 2 ∧ 12 ≤ o i / 128 ∧ o i / 128 / 12 ≤ i + 8) := by
  rw [ix, rn_A, mul_comm, Nat.mul_add_div ok.rn_factors.1]
  --> ⊢ ((rn_O * y + if y < 2 then o i / 128 else idOf X j (o i / 128)) < 2 * rn_O + rn_S ∧ min 2 (y + (if y < 2 then o i / 128 else idOf X j (o i / 128)) / rn_O) = y) ∧ …
  obtain T | h := F
  --> T : Track n X 0 0 o w ρ
  --> ⊢ ((rn_O * 2 + if 2 < 2 then o i / 128 else idOf X j (o i / 128)) < 2 * rn_O + rn_S ∧ min 2 (2 + (if 2 < 2 then o i / 128 else idOf X j (o i / 128)) / rn_O) = 2) ∧ o 0 % 128 = 0 ∧ 0 ≤ ρ ∧ (2 < 2 ∨ 2 = 2 ∧ …)
  · have := T.state i l
    --> this : 12 ≤ o i / 128 ∧ o i / 128 % 12 / 6 = 0 ∧ 2 * (o i / 128 / 12) ≤ 15 + i
    exact ⟨by simp [idOf, id_lt _ this.1, mul_comm], T.ends.1, T.nonneg, by omega⟩
  --> h : y < 2  ⊢ (long)
  simp [h, Nat.div_eq_of_lt, omState_lt, h.le]
  --> ⊢ rn_O * y + omState (X / 2 ^ (n - 27 - i + 14)) < 2 * rn_O + rn_S
  grw [omState_lt]; /-> ⊢ rn_O * y + rn_O ≤ 2 * rn_O + rn_S -/ nlinarith

variable (hX : X / 2 ^ n = 1)
include hX

theorem step (e : i + (j + 1) = n - 27) : letI q := o i / 128; letI c := diff X (j + 14); letI k := if y < 2 then 384 + r2_nxt q c else caseOf 0 X j q
    InGroup (rn_legs (2 * ix X y (j + 1) q + c)) k ∧ ∃ z, (if y < 2 then rn_edges (6 * k) = z else rn_has 6 (6 * k) z = 1) ∧ y * rn_O + z % 2048 = ix X y j (o (i + 1) / 128) ∧
    z / 2048 % 256 = w i ∧ z / 524288 % 128 = o (i + 1) % 128 ∧ y / 2 * (12 * (q / 12 - 1)) + z / 67108864 = o (i + 1) / 128 := by
  have c := @diff_lt X (j + 14)
  --> c : diff X (j + 14) < 2
  rw [rn_legs, Nat.mul_add_div two_pos, Nat.mul_add_mod, Nat.mod_eq_of_lt c, Nat.div_eq_of_lt c, ix, ix]
  obtain T | h := F
  --> T : Track n X 0 0 o w ρ  ⊢ (long)
  · have S := T.step i (by omega)
    --> S : Step X (n - 27 - (i + 1)) (o i / 128) (o (i + 1) / 128) (w i) (o (i + 1) % 128)  ⊢ (long)
    rw [show n - 27 - _ = j by omega] at S
    --> S : Step X j (o i / 128) (o (i + 1) / 128) (w i) (o (i + 1) % 128)  ⊢ (long)
    rw [if_neg (by omega)]
    exact ⟨by simpa [T.state i (by omega), mul_add 2, nameOf, idOf] using (S.has 0 two_pos).1, by simpa [nameOf, idOf] using step_edge S two_pos (T.state _ (by omega)).1 (by omega)⟩
  --> h : y < 2  ⊢ (long)
  simp only [if_pos h, Nat.mul_div_cancel_left, Nat.ofNat_pos]
  rw [if_pos (by have := omState_lt (X / 2 ^ (n - 27 - i + 14)); /-> this : omState (X / 2 ^ (n - 27 - i + 14)) < rn_O  ⊢ 2 * (y * rn_O + omState (X / 2 ^ (n - 27 - i + 14))) + diff X (j + 14) < 4 * rn_O -/ nlinarith)]
  refine ⟨by simp [InGroup, Nat.mod_eq_of_lt, omState_lt, Nat.mul_add_div], ?_⟩
  --> ⊢ ∃ z, rn_edges (6 * (384 + r2_nxt (omState (X / 2 ^ (n - 27 - i + 14))) (diff X (j + 14)))) = z ∧ y * rn_O + z % 2048 = y * rn_O + omState (X / 2 ^ (n - 27 - (i + 1) + 14)) ∧ z / 2048 % 256 = 128 ∧ z / 524288 % 128 = 128 * omState (X / 2 ^ (n - 27 - (i + 1) + 14)) % 128 ∧ y / 2 * (12 * (omState (X / 2 ^ (n - 27 - i + 14)) / 12 - 1)) + z / 67108864 = omState (X / 2 ^ (n - 27 - (i + 1) + 14))
  rw [show n - 27 - i + 14 = j + 14 + 1 by omega, show n - 27 - _ = j by omega, ← (om_succ (hX ▸ one_ne_zero) (by omega)).1]
  --> ⊢ ∃ z, rn_edges (6 * (384 + omState (X / 2 ^ (j + 14)))) = z ∧ y * rn_O + z % 2048 = y * rn_O + omState (X / 2 ^ (j + 14)) ∧ z / 2048 % 256 = 128 ∧ z / 524288 % 128 = 128 * omState (X / 2 ^ (j + 14)) % 128 ∧ y / 2 * (12 * (omState (X / 2 ^ (j + 14 + 1)) / 12 - 1)) + z / 67108864 = omState (X / 2 ^ (j + 14))
  have := (omState_lt (X / 2 ^ (j + 14))).trans_le ok.rn_factors.2.1
  --> this : omState (X / 2 ^ (j + 14)) < 640
  exact ⟨edge _ 128 0 _, ok.rn_singles _ this, by simp [edge_fields (this.trans (by simp)), h]⟩

theorem start (hn : 14 ≤ n) : ∃ k, (42 * (1 - y / 2) ≤ k ∧ k < 42 + 2 * (1 - y / 2)) ∧ letI s := rn_start (172 * near n X + min k 42)
    rn_side k = y ∧ (if y < 2 then s % 65536 else rn_nth k 0) = o 0 / 128 ∧ y * rn_O + s % 65536 = ix X y (n - 27) (o 0 / 128) ∧
    M ≤ (s / 65536 : ℕ) * (∏ i ∈ range (n - 27), gain n X y o w i) * rn_top (16384 * ix X y 0 (o (n - 27) / 128) + rn_flip X 16384) := by
  obtain ⟨-, -, -, μ, K, K'⟩ := ok.rn_factors
  --> μ : 0 < rn_mu
  --> K : ∀ o < rn_O, ∀ c < 2, ∀ y < 2, r2_nxt o c < rn_O ∧ ↑(r2_wt o c) ≤ 1.5 * rn_mu * ↑(rn_factor (2 * (y * rn_O + o) + c))
  --> K' : ∀ i < 2 * rn_S, rn_factor (4 * rn_O + i) = rn_F
  obtain T | h := F
  --> T : Track n X 0 0 o w ρ
  --> ⊢ ∃ k, (42 * (1 - 2 / 2) ≤ k ∧ k < 42 + 2 * (1 - 2 / 2)) ∧ rn_side k = 2 ∧ (if 2 < 2 then … else rn_nth k 0) = o 0 / 128 ∧ 2 * rn_O + … = ix X 2 (n - 27) (o 0 / 128) ∧ (↑rn_F / 1024) ^ (n - 27) * trackMass n X 0 o w / 2 ^ 22 ≤ (… * ∏ i ∈ range (n - 27), gain n X 2 o w i) * ↑(rn_top (16384 * ix X 2 0 (o (n - 27) / 128) + rn_flip X 16384))
  · obtain ⟨k, l, a, b, c⟩ := track_start (x := 0) T rfl
    --> k : ℕ;  l : k < 42;  a : rn_nth k 0 = o 0 / 128
    --> b : rn_start (172 * near n X + 43 * 0 + k) % 65536 = nameOf (min 0 1) X (n - 27) (o 0 / 128)
    --> c : trackMass n X 0 o w / 2 ^ 22 ≤ (↑(rn_start (172 * near n X + 43 * 0 + k) / 65536) * ∏ i ∈ range (n - 27), ↑(w i) / 256) * ↑(rn_top (16384 * (2 * rn_O + (rn_S * 0 + idOf X 0 (o (n - 27) / 128))) + rn_flip X 16384))
    simp only [mul_zero, add_zero, zero_add] at b c
    --> b : rn_start (172 * near n X + k) % 65536 = nameOf (min 0 1) X (n - 27) (o 0 / 128)
    --> c : trackMass n X 0 o w / 2 ^ 22 ≤ (↑(rn_start (172 * near n X + k) / 65536) * ∏ i ∈ range (n - 27), ↑(w i) / 256) * ↑(rn_top (16384 * (2 * rn_O + idOf X 0 (o (n - 27) / 128)) + rn_flip X 16384))
    refine ⟨k, by omega, if_pos l, a, by rw [min_eq_left l.le, b]; rfl, ?_⟩
    --> ⊢ (↑rn_F / 1024) ^ (n - 27) * trackMass n X 0 o w / 2 ^ 22 ≤ (↑(rn_start (172 * near n X + min k 42) / 65536) * ∏ i ∈ range (n - 27), gain n X 2 o w i) * ↑(rn_top (16384 * ix X 2 0 (o (n - 27) / 128) + rn_flip X 16384))
    have this (i) (l : i ∈ range (n - 27)) : gain n X 2 o w i = rn_F / 1024 * (w i / 256) := by
      rw [gain, ix, mul_add, ← mul_assoc, add_assoc, show 2 * 2 = 4 from rfl, K']
      --> ⊢ (2 * if 2 < 2 then o i / 128 else idOf X (n - 27 - i) (o i / 128)) + diff X (n - 27 - (i + 1) + 14) < 2 * rn_S
      have := (id_lt (X / 2 ^ (n - 27 - i + 14)) (T.state i (mem_range_le l)).1).1
      --> this : rn_case (rn_state (o i / 128) (X / 2 ^ (n - 27 - i + 14))) < rn_S
      grw [diff_lt, if_neg (by simp), idOf]; /-> ⊢ 2 * rn_case (rn_state (o i / 128) (X / 2 ^ (n - 27 - i + 14))) + 2 ≤ 2 * rn_S -/ omega
    grw [mul_div_assoc, c, prod_congr rfl this, prod_mul_distrib, prod_const, card_range, min_eq_left l.le]
    --> ⊢ (↑rn_F / 1024) ^ (n - 27) * ((↑(rn_start (172 * near n X + k) / 65536) * ∏ i ∈ range (n - 27), ↑(w i) / 256) * ↑(rn_top (16384 * (2 * rn_O + idOf X 0 (o (n - 27) / 128)) + rn_flip X 16384))) ≤ ↑(rn_start (172 * near n X + k) / 65536) * ((↑rn_F / 1024) ^ (n - 27) * ∏ x ∈ range (n - 27), ↑(w x) / 256) * …
    simp [ix]; /-> ⊢ (↑rn_F / 1024) ^ (n - 27) * (… * ((∏ x ∈ range (n - 27), ↑(w x)) / 256 ^ (n - 27)) * …) ≤ … * ((↑rn_F / 1024) ^ (n - 27) * ((∏ x ∈ range (n - 27), ↑(w x)) / 256 ^ (n - 27))) * ↑(rn_top (16384 * (2 * rn_O + idOf X 0 (o (n - 27) / 128)) + rn_flip X 16384)) -/ linarith
  --> h : y < 2  ⊢ (long)
  obtain ⟨r, l⟩ := near_spec hn hX
  --> r : near n X / 2 ^ min (n - 14) 13 = 1;  l : near n X < 16384  ⊢ (long)
  obtain ⟨a, b⟩ := om_spec (2 ^ (min (n - 14) 13 + 24)) (r ▸ one_ne_zero) le_rfl fun _ _ => rfl
  --> a : rn_om (min (n - 14) 13) (omState (near n X / 2 ^ min (n - 14) 13)) (2 ^ (min (n - 14) 13 + 24)) (near n X) % 65536 = omState (near n X)
  --> b : ∀ s ≥ 0, omMass (near n X / 2 ^ min (n - 14) 13) ≤ s * ↑(2 ^ (min (n - 14) 13 + 24)) → omMass (near n X) ≤ s * ↑(rn_om (min (n - 14) 13) (omState (near n X / 2 ^ min (n - 14) 13)) (2 ^ (min (n - 14) 13 + 24)) (near n X) / 65536)
  --> ⊢ (long)
  have c := (om_spec (x := rn_flip X (2 ^ 14)) (2 ^ 38) (hX ▸ one_ne_zero) hn fun i l => by rw [diff, diff, bit_flip X l.le, bit_flip X (i := i + 1) l]; omega).2
  --> c : ∀ s ≥ 0, omMass (X / 2 ^ 14) ≤ s * ↑(2 ^ 38) → omMass X ≤ s * ↑(rn_om 14 (omState (X / 2 ^ 14)) (2 ^ 38) (rn_flip X (2 ^ 14)) / 65536)
  --> ⊢ (long)
  rw [r, show omState 1 = 0 by simp [omState]] at a b
  --> a : rn_om (min (n - 14) 13) 0 (2 ^ (min (n - 14) 13 + 24)) (near n X) % 65536 = omState (near n X)
  --> b : ∀ s ≥ 0, omMass 1 ≤ s * ↑(2 ^ (min (n - 14) 13 + 24)) → omMass (near n X) ≤ s * ↑(rn_om (min (n - 14) 13) 0 (2 ^ (min (n - 14) 13 + 24)) (near n X) / 65536)
  --> ⊢ (long)
  have f : rn_flip X 16384 < _ := flip_lt X
  --> f : rn_flip X 16384 < 16384  ⊢ (long)
  refine ⟨42 + y, by omega, by simp [rn_side], ?_⟩
  rw [min_eq_right le_self_add, rn_start, if_pos h, if_pos (by omega), show _ / 172 = near n X by omega, depth_eq r (by omega) (by omega), tr_two, a]
  refine ⟨by simp [near], by simp [near, ix, h], ?_⟩
  --> ⊢ 2 ^ (min (n - 14) 13 + 62) / rn_mu ^ (n - 27) * omMass X ≤ (↑(rn_om (min (n - 14) 13) 0 (2 ^ (min (n - 14) 13 + 24)) (near n X) / 65536) * ∏ i ∈ range (n - 27), gain n X y (fun i => 128 * omState (X / 2 ^ (n - 27 - i + 14))) (fun x => 128) i) * ↑(rn_top (16384 * ix X y 0 ((fun i => 128 * omState (X / 2 ^ (n - 27 - i + 14))) (n - 27) / 128) + rn_flip X 16384))
  generalize rn_om _ 0 .. / _ = S at b ⊢; generalize min (n - 14) 13 = D at b ⊢
  --> S D : ℕ;  b : ∀ s ≥ 0, omMass 1 ≤ s * ↑(2 ^ (D + 24)) → omMass (near n X) ≤ s * ↑S
  --> ⊢ 2 ^ (D + 62) / rn_mu ^ (n - 27) * omMass X ≤ (↑S * …) * …
  set G := gain _ _ _ _ _
  --> ⊢ … ≤ (↑S * ∏ i ∈ range (n - 27), G i) * …
  have G0 (i) : 0 ≤ ∏ i ∈ range i, G i := by unfold G gain; /-> ⊢ 0 ≤ ∏ i ∈ range i, ↑(rn_factor (2 * ix X y (n - 27 - i) ((fun i => 128 * omState (X / 2 ^ (n - 27 - i + 14))) i / 128) + diff X (n - 27 - (i + 1) + 14))) / 1024 * (↑((fun x => 128) i) / 256) -/ positivity
  have this (i) (l : i ≤ n - 27) : omMass (X / 2 ^ (n - 27 - i + 14)) ≤ S / 2 ^ D / 2 ^ 62 * rn_mu ^ i * (∏ i ∈ range i, G i) * (2 ^ 38 : ℕ) := by
    induction i with
    | zero =>
      --> l : 0 ≤ n - 27
      --> ⊢ omMass (X / 2 ^ (n - 27 - 0 + 14)) ≤ (↑S / 2 ^ D / 2 ^ 62 * rn_mu ^ 0 * ∏ i ∈ range 0, G i) * ↑(2 ^ 38)
      grw [Nat.sub_zero, ← near, b (2 ^ (D + 24))⁻¹ (by positivity) (by rw [omMass, if_pos rfl, le_inv_mul_iff₀ (by positivity)]; push_cast; /-> ⊢ 2 ^ (D + 24) * 1 ≤ 2 ^ (D + 24) -/ linarith)]
      --> ⊢ (2 ^ (D + 24))⁻¹ * ↑S ≤ (↑S / 2 ^ D / 2 ^ 62 * rn_mu ^ 0 * ∏ i ∈ range 0, G i) * ↑(2 ^ 38)
      rw [pow_add]; simp [field]; /-> ⊢ 2 ^ 38 * ↑S ≤ ↑S * 274877906944 -/ linarith
    | succ i ih =>
      --> ih : i ≤ n - 27 → omMass (X / 2 ^ (n - 27 - i + 14)) ≤ (↑S / 2 ^ D / 2 ^ 62 * rn_mu ^ i * ∏ i ∈ range i, G i) * ↑(2 ^ 38)
      --> l : i + 1 ≤ n - 27
      --> ⊢ omMass (X / 2 ^ (n - 27 - (i + 1) + 14)) ≤ (↑S / 2 ^ D / 2 ^ 62 * rn_mu ^ (i + 1) * ∏ i ∈ range (i + 1), G i) * ↑(2 ^ 38)
      specialize G0 i
      --> G0 : 0 ≤ ∏ i ∈ range i, G i
      grw [(om_succ (hX ▸ one_ne_zero) (by omega)).2, show _ + 14 + 1 = n - 27 - i + 14 by omega, ih (by omega), (K _ (omState_lt _) _ diff_lt y h).2, prod_range_succ]
      --> ⊢ (↑S / 2 ^ D / 2 ^ 62 * rn_mu ^ i * ∏ i ∈ range i, G i) * ↑(2 ^ 38) * (1.5 * rn_mu * ↑(rn_factor (2 * (y * rn_O + omState (X / 2 ^ (n - 27 - i + 14))) + diff X (n - 27 - (i + 1) + 14))) / 3072) ≤ … * ((∏ x ∈ range i, G x) * G i) * ↑(2 ^ 38)
      simp [G, gain, ix, h]; ring_nf; rfl
  specialize this _ le_rfl; specialize G0 (n - 27); rw [Nat.sub_self] at this
  --> G0 : 0 ≤ ∏ i ∈ range (n - 27), G i
  --> this : omMass (X / 2 ^ (0 + 14)) ≤ (↑S / 2 ^ D / 2 ^ 62 * rn_mu ^ (n - 27) * ∏ i ∈ range (n - 27), G i) * ↑(2 ^ 38)
  have O := omState_lt (X / 16384)
  --> O : omState (X / 16384) < rn_O
  grw [c _ (by positivity) this, pow_add]
  --> ⊢ 2 ^ D * 2 ^ 62 / rn_mu ^ (n - 27) * ((↑S / 2 ^ D / 2 ^ 62 * rn_mu ^ (n - 27) * ∏ i ∈ range (n - 27), G i) * ↑(rn_om 14 (omState (X / 2 ^ 14)) (2 ^ 38) (rn_flip X (2 ^ 14)) / 65536)) ≤ …
  simp [rn_top, ix, h, Nat.mul_add_div, Nat.div_eq_of_lt f, Nat.mod_eq_of_lt, f, O, show y * rn_O + omState (X / 16384) < 2 * rn_O by nlinarith only [O, h], field]

end First
end
end Rain.Pair
end

section -- Rain.Odds
/-! Products of independent choices, and sums of exclusive events. -/

namespace Rain.Pair
open Finset Prob Chance
variable {x y V : ℝ} {k m N : ℕ} {P : ℕ → Prop} {E E' : Draw → Prop} {K L : ℕ → Draw → Prop}

/-- With probability `x / V`, the numbers below `k` and the parts ensure `E`. -/
def Odds (x V : ℝ) (k : ℕ) (E : Draw → Prop) : Prop := ∃ A, ∃ p ≥ 0, PG A p ∧ x ≤ V * p ∧ (∀ d, A d → E d) ∧
  ∀ j ≥ k, ∀ d e, A (mix (· = j) (fun _ => False) d e) = A e

theorem Odds.scale (h : Odds x V k E) (c) (a : y ≤ c * x) (b : c * V ≤ m) (hc : 0 ≤ c := by positivity) : Odds y m k E :=
  let ⟨A, p, z, h, l, e⟩ := h; ⟨A, p, z, h, by grw [a, l, ← b, mul_assoc], e⟩

theorem Span.set (s : Span m N P) : ∃ s ⊆ range N, s.card = m ∧ ∀ u ∈ s, P u :=
  let ⟨o, l, s⟩ := s; ⟨Ico o (o + m), by grind, by simp, fun u _ => by have := s (u - o); /-> this : u - o < m → P (o + (u - o))  ⊢ P u -/ grind⟩

theorem Span.odds (s : Span m N fun u => ∀ d, randint d k N = u → E d → E' d) (h : Odds x m k E) : Odds x N (k + 1) E' := by
  obtain ⟨s, l, rfl, S⟩ := s.set
  --> s✝ : Finset ℕ;  l : s✝ ⊆ range N;  S : ∀ u ∈ s✝, ∀ (d : Draw), randint d k N = u → E d → E' d
  --> s : Span (#s✝) N fun u => ∀ (d : Draw), randint d k N = u → E d → E' d;  h : Odds x (↑(#s✝)) k E
  obtain ⟨A, p, z, h, a, b, c⟩ := h
  --> A : Draw → Prop;  p : ℝ;  z : p ≥ 0;  h : PG A p;  a : x ≤ ↑(#s✝) * p;  b : ∀ (d : Draw), A d → E d
  --> c : ∀ j ≥ k, ∀ (d e : Draw), A (mix (fun x => x = j) (fun x => False) d e) = A e
  refine ⟨_, _, by positivity, (PG.rand_mem k l).and h z ⟨_, _, fun d e => ⟨by simp [randint_mix], c k le_rfl d e⟩⟩, a.trans ?_,
    fun d h => S _ h.1 d rfl (b d h.2), fun j l d e => by rw [c j (by omega), randint_mix' (by omega)]⟩
  --> ⊢ ↑(#s✝) * p ≤ ↑N * (↑(#s✝) / ↑N * p)
  clear * - l; /-> s : Finset ℕ;  l : s ⊆ range N  ⊢ ↑(#s) * p ≤ ↑N * (↑(#s) / ↑N * p) -/ by_cases N = 0 <;> simp_all [field]

def Mass (x : ℝ) (N : ℕ) (K : ℕ → Draw → Prop) : Prop := ∃ p : ℕ → ℝ, (∀ u, PG (K u) (p u)) ∧ x ≤ ∑ u ∈ range N, p u

theorem Span.mass (S : Span m N fun u => ∀ d, E d → K u d) (h : Odds x m k E) : Mass x N K := by
  obtain ⟨s, l, rfl, H⟩ := S.set
  --> s : Finset ℕ;  l : s ⊆ range N;  H : ∀ u ∈ s, ∀ (d : Draw), E d → K u d
  --> S : Span (#s) N fun u => ∀ (d : Draw), E d → K u d;  h : Odds x (↑(#s)) k E
  obtain ⟨A, p, -, h, a, b, -⟩ := h
  --> A : Draw → Prop;  p : ℝ;  h : PG A p;  a : x ≤ ↑(#s) * p;  b : ∀ (d : Draw), A d → E d
  refine ⟨fun u => if u ∈ s then p else 0, fun u => ?_, by simpa [inter_eq_right.2 l]⟩
  --> u : ℕ  ⊢ PG (K u) ((fun u => if u ∈ s then p else 0) u)
  beta_reduce; split; /-> h✝ : u ∈ s  ⊢ PG (K u) p -/ exacts [h.mono (fun d e => H u ‹_› d (b d e)) le_rfl, .zero le_rfl]

theorem Mass.zero (h : x ≤ 0) : Mass x N K := ⟨0, fun _ => .zero le_rfl, by simpa⟩

theorem Mass.le (h : Mass x N K) (l : y ≤ x) : Mass y N K := h.imp fun _ => .imp_right l.trans

theorem Mass.sum {ι : Type} {s : Finset ι} {x : ι → ℝ} {K : ι → ℕ → Draw → Prop} (h : ∀ i ∈ s, Mass (x i) N (K i))
    (e : ∀ i ∈ s, ∀ u d, K i u d → L u d ∧ ∀ j ∈ s, K j u d → j = i) : Mass (∑ i ∈ s, x i) N L := by
  choose! p h l using h
  --> p : ι → ℕ → ℝ;  h : ∀ i ∈ s, ∀ (u : ℕ), PG (K i u) (p i u);  l : ∀ i ∈ s, x i ≤ ∑ u ∈ range N, p i u
  refine ⟨_, fun u => (EG.sum fun (i : ι) hi => h i hi u).mono (fun d => ?_) le_rfl, (sum_le_sum l).trans_eq sum_comm⟩
  --> u : ℕ;  d : Draw  ⊢ ∑ i ∈ s, ind (K i u d) ≤ ind (L u d)
  by_cases! c : ∀ i ∈ s, ¬K i u d; /-> c : ∀ i ∈ s, ¬K i u d -/ simp +contextual [c]
  --> c : ∃ i ∈ s, K i u d
  obtain ⟨i, hi, c⟩ := c
  --> i : ι;  hi : i ∈ s;  c : K i u d
  obtain ⟨a, b⟩ := e i hi u d c
  --> a : L u d;  b : ∀ j ∈ s, K j u d → j = i
  rw [sum_eq_single_of_mem i hi fun j hj n => by simp [mt (b j hj) n]]; /-> ⊢ ind (K i u d) ≤ ind (L u d) -/ simp [a]

end Rain.Pair
end

section -- Rain.Spot
/-! A point follows two given legs. -/

namespace Rain
open Finset Base Numerics Prob Chance Pair

class At where (n y root a0 b0 : ℕ)

name_lets Pt [A : At] := rn_point A.n A.y A.root A.a0 A.b0

namespace Pt
open At (n y root a0 b0)
open Chain (div_pow)
noncomputable section
set_option maxHeartbeats 200000
variable {X i j q u v e : ℕ} {o o1 o2 w w1 w2 : ℕ → ℕ} {ρ ρ1 ρ2 M p : ℝ} {d : Draw}

theorem sum_bits (X k) : ∑ i ∈ range k, tr_two i * rn_bit X i = X % 2 ^ k := by
  induction k with | zero => simp [Nat.mod_one] | succ k ih => rw [sum_range_succ, ih, Nat.mod_pow_succ]; /-> ih : ∑ i ∈ range k, tr_two i * rn_bit X i = X % 2 ^ k  ⊢ X % 2 ^ k + tr_two k * rn_bit X k = X % 2 ^ k + 2 ^ k * (X / 2 ^ k % 2) -/ rfl

theorem fine_name : rn_case (rn_state q (X / 2 ^ (j + 14)) + 3) = nameOf 1 X j q := rfl

theorem fine_case : rn_case (rn_state q (X / 2 ^ (i + 1 + 14)) + 3 + (1 + diff X (i + 14))) = caseOf 1 X i q := rfl

theorem exists_packs (m o) : ∃ a, Packs m o a ∧ ∀ b, Packs m o b → wordAt m b = wordAt m a := by
  obtain ⟨a, h⟩ : ∃ a, Packs m o a := ⟨Nat.rec (rn_push 1 (o 1 % 128)) fun i a => rn_push (if (m - 27 - (i + 1)) % 10 = 0 then 1 else a) (o (i + 2) % 128),
    fun i _ => by cases i <;> simp⟩
  refine ⟨a, h, fun b k => funext₂ fun _ i => ?_⟩
  --> b : ℕ → ℕ;  k : Packs m o b;  i : ℕ  ⊢ wordAt m b x✝ i = wordAt m a x✝ i
  have this (i) (l : i < m - 27) : b i = a i := by induction i with rw [h _ l, k _ l] | zero => rfl | succ i ih => simp [ih (by omega)]
  rw [wordAt, wordAt]; congr! 2; /-> a✝¹ : i < m - 27 + 10;  a✝ : i < m - 27  ⊢ b (m - 27 - (i + 1)) = a (m - 27 - (i + 1)) -/ exact this _ (by omega)

variable [At]

abbrev Row (z Y a b : ℕ) : Prop := z % 1048576 = Y % 1048576 ∧ (z / 17179869184 / radix = a / 128 ∧ z / 17179869184 % radix = b / 128) ∧
  z / 1048576 % 128 = a % 128 ∧ z / 134217728 % 128 = b % 128

theorem row (Y a) (h : v / 128 < radix) : Row (17179869184 * (radix * (a / 128) + v / 128) + 134217728 * (v % 128) + 1048576 * (a % 128) + Y % 1048576) Y a v := by
  rw [Row, Nat.div_mod_unique h.pos]; refine ⟨?_, ?_, ?_, ?_⟩ <;> omega

def Upto (X : ℕ) (o1 o2 : ℕ → ℕ) (i : ℕ) (d : Draw) : Prop := ∀ k ≤ i, Row (walk d k) (X / 2 ^ (mid - k + 14)) (o1 k) (o2 k)

theorem Upto.key (U : Upto X o1 o2 i d) (l : i ≤ mid ∧ q / 12 ≤ i + 8) (a : u % 1048576 = walk d (i - (q / 12 - 9)) % 1048576) (b : v % 2 = walk d i % 2) :
    rn_key q u v = rn_state q (X / 2 ^ (mid - i + 14)) := by
  rw [(U _ tsub_le_self).1, ← @div_pow X (mid - i + 14) (q / 12 - 9) _ (by omega)] at a
  --> a : u % 1048576 = X / 2 ^ (mid - i + 14) / 2 ^ (q / 12 - 9) % 1048576
  have := (U i le_rfl).1
  --> this : walk d i % 1048576 = X / 2 ^ (mid - i + 14) % 1048576
  rw [rn_state, ite_eq_right_iff.2 fun _ => by rw [show q / 12 - 9 = 0 by omega]; simp [tr_two], rn_key, rn_key]
  congr 4; refine Nat.ModEq.of_dvd (pow_dvd_pow 2 (min_le_right _ 9)) ?_
  --> ⊢ 2 * (u / 2) + v % 2 ≡ 2 * (X / 2 ^ (mid - i + 14) / tr_two (q / 12 - 9) / 2) + X / 2 ^ (mid - i + 14) % 2 [MOD 2 ^ 9]
  rw [Nat.ModEq, tr_two]; generalize X / _ / _ = s, X / _ = t at *; /-> s t : ℕ;  a : u % 1048576 = t / 2 ^ (q / 12 - 9) % 1048576;  this : walk d i % 1048576 = t % 1048576  ⊢ (2 * (u / 2) + v % 2) % 2 ^ 9 = (2 * (t / 2 ^ (q / 12 - 9) / 2) + t % 2) % 2 ^ 9 -/ omega

def low (d : Draw) : ℕ := letI i := suffix.i d (index (qa d) (key d (qa d))) (key d (qb d))
  if walk d mid % 2 = 0 then i - 1 else 16384 - i

def Hit (X : ℕ) (o1 o2 : ℕ → ℕ) (d : Draw) : Prop := Upto X o1 o2 mid d ∧ low d = X % 16384 ∧ root = near n X ∧ rn_point n y root a0 b0 d ≠ 0

theorem Hit.unique (h : Hit X o1 o2 d) (k : Hit u w1 w2 d) : u = X ∧ ∀ i ≤ n - 27, w1 i = o1 i ∧ w2 i = o2 i := by
  refine ⟨?_, fun i l => ?_⟩; swap
  --> i : ℕ;  l : i ≤ n - 27
  · simp only [Nat.ext_div_mod_iff 128 (w1 i), Nat.ext_div_mod_iff 128 (w2 i)]
    --> ⊢ (w1 i / 128 = o1 i / 128 ∧ w1 i % 128 = o1 i % 128) ∧ w2 i / 128 = o2 i / 128 ∧ w2 i % 128 = o2 i % 128
    simpa only [k.1 i l, and_and_and_comm] using (h.1 i l).2
  --> ⊢ u = X
  suffices ∀ i ≤ mid, u / 2 ^ (mid - i + 14) = X / 2 ^ (mid - i + 14) from Nat.ext_div_mod (by simpa using this _ le_rfl) (k.2.1.symm.trans h.2.1)
  --> ⊢ ∀ i ≤ mid, u / 2 ^ (mid - i + 14) = X / 2 ^ (mid - i + 14)
  intro i l
  --> i : ℕ;  l : i ≤ mid
  induction i with | zero => exact k.2.2.1.symm.trans h.2.2.1 | succ i ih =>
  --> ih : i ≤ mid → u / 2 ^ (mid - i + 14) = X / 2 ^ (mid - i + 14);  l : i + 1 ≤ mid
  --> ⊢ u / 2 ^ (mid - (i + 1) + 14) = X / 2 ^ (mid - (i + 1) + 14)
  refine Nat.ext_div_mod (n := 2 ^ 1) ?_ (Nat.ModEq.of_dvd (by simp) ((k.1 _ l).1.symm.trans (h.1 _ l).1))
  --> ⊢ u / 2 ^ (mid - (i + 1) + 14) / 2 ^ 1 = X / 2 ^ (mid - (i + 1) + 14) / 2 ^ 1
  exact (div_pow u).trans ((ih (by omega)).trans (div_pow X).symm)

structure Legs (X : ℕ) (o1 o2 w1 w2 : ℕ → ℕ) (ρ1 ρ2 M : ℝ) : Prop where
  len : 14 ≤ n
  top : X / 2 ^ n = 1
  start : root = near n X ∧ a0 = o1 0 / 128 ∧ b0 = o2 0 / 128
  first : First n X y o1 w1 ρ1 M
  second : Track n X (min y 1) (1 - y / 2) o2 w2 ρ2

scoped macro:max F:term:max noWs "⟪" X:term "⟫" : term => `($F ($X % 2 ^ 60) ($X / 2 ^ 60 % 2 ^ 60) ($X / 2 ^ 120 % 2 ^ 60) ($X / 2 ^ 180 % 2 ^ 60))

theorem lives (T : Track n X e (1 - y / 2) o w ρ) (r : root = near n X) (s) (h : o = if s = 0 then o1 else o2) :
    PG (fun e => ∀ d, Upto X o1 o2 mid d → ¬(finish.alive d)⟪X⟫ s (o 0 / 128) (o mid / 128) e = 0) ρ := by
  obtain ⟨a, P, E⟩ := exists_packs n o
  --> a : ℕ → ℕ;  P : Packs n o a;  E : ∀ (b : ℕ → ℕ), Packs n o b → wordAt n b = wordAt n a
  refine (T.alive a P).mono (fun e ⟨a, b, c⟩ d U => ?_) le_rfl
  --> T : Track n X e✝ (1 - y / 2) o w ρ;  P : Packs n o a✝
  --> E : ∀ (b : ℕ → ℕ), Packs n o b → wordAt n b = wordAt n a✝;  e : Draw
  --> x✝ : rn_far (X % 2 ^ 60) (o (n - 27) / 128) e ≠ 0 ∧ rn_near (near n X) (o 0 / 128) e ≠ 0 ∧ (n ≤ 240 → randint e 0 16777216 < worthOf n X e✝ (1 - y / 2) (randint e 0 16777216) a✝ (rn_near (near n X) (o 0 / 128) e) (rn_far (X % 2 ^ 60) (o (n - 27) / 128) e))
  --> d : Draw;  U : Upto X o1 o2 mid d;  a : rn_far (X % 2 ^ 60) (o (n - 27) / 128) e ≠ 0
  --> b : rn_near (near n X) (o 0 / 128) e ≠ 0
  --> c : n ≤ 240 → randint e 0 16777216 < worthOf n X e✝ (1 - y / 2) (randint e 0 16777216) a✝ (rn_near (near n X) (o 0 / 128) e) (rn_far (X % 2 ^ 60) (o (n - 27) / 128) e)
  --> ⊢ ¬finish.alive d (X % 2 ^ 60) (X / 2 ^ 60 % 2 ^ 60) (X / 2 ^ 120 % 2 ^ 60) (X / 2 ^ 180 % 2 ^ 60) s (o 0 / 128) (o mid / 128) e = 0
  have N : finish.alive.near (X % 2 ^ 60) (o 0 / 128) (o mid / 128) e = _ := if_neg a
  --> N : finish.alive.near (X % 2 ^ 60) (o 0 / 128) (o mid / 128) e = rn_near root (o 0 / 128) e
  rw [worthOf, ← E (acc d s) fun i l => by rw [acc.def, h]; congr 1; split <;> simp only [(U _ l).2.2]] at c
  rw [finish.alive, N, r, if_neg b]; split; /-> h✝ : 240 < n  ⊢ ¬1 = 0 -/ simp
  --> h✝ : ¬240 < n
  --> ⊢ ¬finish.alive.coin d (X % 2 ^ 60) (X / 2 ^ 60 % 2 ^ 60) (X / 2 ^ 120 % 2 ^ 60) (X / 2 ^ 180 % 2 ^ 60) s (o 0 / 128) (o mid / 128) e (randint e 0 16777216) = 0
  delta finish.alive.coin finish.alive.worth finish.alive.worth.word finish.alive.worth.block
  rw [N, r, (T.state 0 bot_le).2.1, show rn_flip _ _ = rn_flip X 8192 by rw [rn_flip, rn_flip]; clear * -; /-> e : ℕ  ⊢ (if X % 2 ^ 60 / 8192 % 2 = 0 then X % 2 ^ 60 % 8192 else 8192 - 1 - X % 2 ^ 60 % 8192) = if X / 8192 % 2 = 0 then X % 8192 else 8192 - 1 - X % 8192 -/ split_ifs <;> omega]
  exact Nat.sub_ne_zero_of_lt (c (by omega))

namespace Legs
variable (L : Legs X o1 o2 w1 w2 ρ1 ρ2 M)
include L

theorem wide_eq (U : Upto X o1 o2 mid d) (h : 14 ≤ i) : wide d i = X / 2 ^ i % 2 ^ 60 := by
  have this (k) : window d (i + k) = X / 2 ^ i / 2 ^ k % 1048576 := by
    rw [window, J, (U _ (by omega)).1, tr_two]
    --> ⊢ X / 2 ^ (mid - (mid + 14 - (i + k)) + 14) % 1048576 / 2 ^ min (i + k - (mid + 14)) 20 = X / 2 ^ i / 2 ^ k % 1048576
    by_cases l : i + k ≤ mid + 14
    --> l : i + k ≤ mid + 14
    · rw [Nat.sub_eq_zero_of_le l, div_pow X rfl, show mid - _ + 14 = i + k by omega]; /-> ⊢ X / 2 ^ (i + k) % 1048576 / 2 ^ min 0 20 = X / 2 ^ (i + k) % 1048576 -/ simp
    --> l : ¬i + k ≤ mid + 14
    have r : near n X < 2 ^ 20 := (near_spec L.len L.top).2.trans (by simp)
    rw [Nat.sub_eq_zero_of_le (not_le.1 l).le, div_pow X rfl, ← @div_pow X (mid + 14) (i + k - (mid + 14)) (i + k) (by omega), Nat.sub_zero, mid, ← near,
      Nat.mod_eq_of_lt (by omega), Nat.mod_eq_of_lt (by grw [Nat.div_le_self]; omega), min_def]
    --> ⊢ (near n X / 2 ^ if i + k - (n - 27 + 14) ≤ 20 then i + k - (n - 27 + 14) else 20) = near n X / 2 ^ (i + k - (n - 27 + 14))
    split; /-> h✝ : i + k - (n - 27 + 14) ≤ 20  ⊢ near n X / 2 ^ (i + k - (n - 27 + 14)) = near n X / 2 ^ (i + k - (n - 27 + 14)) -/ rfl
    --> h✝ : ¬i + k - (n - 27 + 14) ≤ 20  ⊢ near n X / 2 ^ 20 = near n X / 2 ^ (i + k - (n - 27 + 14))
    rw [Nat.div_eq_of_lt r, Nat.div_eq_of_lt (r.trans (by gcongr <;> omega))]
  rw [wide]; split
  --> h✝ : n < i  ⊢ 0 = X / 2 ^ i % 2 ^ 60
  · rw [← @div_pow X n (i - n) _ (by omega), L.top, Nat.div_eq_of_lt (Nat.one_lt_two_pow (by omega))]; /-> ⊢ 0 = 0 % 2 ^ 60 -/ rfl
  --> h✝ : ¬n < i
  --> ⊢ window d i + 1048576 * (window d (i + 20) + 1048576 * window d (i + 40)) = X / 2 ^ i % 2 ^ 60
  rw [this, this, show window d i = _ from this 0]; generalize X / _ = Y; /-> Y : ℕ  ⊢ Y / 2 ^ 0 % 1048576 + 1048576 * (Y / 2 ^ 20 % 1048576 + 1048576 * (Y / 2 ^ 40 % 1048576)) = Y % 2 ^ 60 -/ omega

theorem limb_eq (U : Upto X o1 o2 mid d) (b) : finish.limb d (X / 2 ^ b % 2 ^ 60) b = enc (wordOf n X) / 2 ^ b % 2 ^ 60 := by
  delta finish.limb finish.limb.one finish.limb.x
  --> ⊢ ∑ i ∈ range (min (n - b) 60), tr_two i * (((X / 2 ^ b % 2 ^ 60 + 1152921504606846976 * (wide d (b + 60) % 2)) / tr_two i + 1) / 2 % 2) = enc (wordOf n X) / 2 ^ b % 2 ^ 60
  rw [L.wide_eq U (by omega), ← div_pow X (Eq.refl (b + 60)), show ∀ Y : ℕ, Y % 2 ^ 60 + 1152921504606846976 * (Y / 2 ^ 60 % 2 ^ 60 % 2) = Y % 2 ^ 61 by omega,
    ← sum_bits (enc _ / _), min_comm, ← range_inter_range, ← sum_ite_mem]
  --> ⊢ (∑ i ∈ range 60, if i ∈ range (n - b) then tr_two i * ((X / 2 ^ b % 2 ^ 61 / tr_two i + 1) / 2 % 2) else 0) = ∑ i ∈ range 60, tr_two i * rn_bit (enc (wordOf n X) / 2 ^ b) i
  refine sum_congr rfl fun i l => ?_
  --> i : ℕ;  l : i ∈ range 60  ⊢ (if i ∈ range (n - b) then … else 0) = …
  have e (x) : (x / tr_two i + 1) / 2 % 2 = (rn_bit x i + rn_bit x (i + 1)) % 2 := by
    rw [bit_eq, bit_eq, tr_two, ← @div_pow x i 1 _ rfl]; generalize x / _ = y; clear * -; /-> y : ℕ  ⊢ (y + 1) / 2 % 2 = (y % 2 + y / 2 ^ 1 % 2) % 2 -/ omega
  rw [mem_range] at l; rw [e, bit_mod _ (by omega), bit_mod _ (by omega)]
  --> l : i < 60
  --> ⊢ (if i ∈ range (n - b) then tr_two i * ((rn_bit (X / 2 ^ b) i + rn_bit (X / 2 ^ b) (i + 1)) % 2) else 0) = …
  simp [bit_div, bit_wordOf, lt_tsub_iff_right, add_right_comm]

variable [Pairs.Ok]

theorem finishes (z : 0 ≤ p) (P : PG (letI w := Search.limb (wordOf n X); (rn_survivor n (w 0) (w 1) (w 2) (w 3) (1 - y / 2) · ≠ 0)) p) :
    Odds (ρ2 * ρ1 * p) 1 0 fun d => Upto X o1 o2 mid d → (finish d)⟪X⟫ ≠ 0 := by
  have A : PG (fun e => y = 2 → ∀ d, Upto X o1 o2 mid d → ¬(finish.alive d)⟪X⟫ 0 (o1 0 / 128) (o1 mid / 128) e = 0) ρ1 := by
    have F := L.first; generalize e : y = t at F
    --> t : ℕ;  e : y = t;  F : First n X t o1 w1 ρ1 M  ⊢ PG (fun e => t = 2 → …) ρ1
    obtain T | h := F; /-> e : y = 2;  T : Track n X 0 0 o1 w1 ρ1;  L : Legs X o1 o2 w1 w2 ρ1 ρ2 ((↑rn_F / 1024) ^ (n - 27) * trackMass n X 0 o1 w1 / 2 ^ 22)  ⊢ PG (fun e => 2 = 2 → …) ρ1 -/ exacts [(lives (by rwa [e]) L.start.1 0 rfl).mono (fun _ h _ => h) le_rfl, .of_all (by simp [h.ne]) le_rfl]
  have r := (L.first.state 0 le_rfl).2.2.1; have := L.second.nonneg
  --> r : 0 ≤ ρ1;  this : 0 ≤ ρ2
  refine ⟨_, _, by positivity, (((lives (o1 := o1) L.second L.start.1 1 (if_neg one_ne_zero).symm).part 0).and (A.part 1) r).and (P.part 2) z, by simp,
    fun d ⟨⟨a, b⟩, c⟩ U => ?_, by simp [part_mix']⟩
  --> d : Draw;  U : Upto X o1 o2 mid d
  --> a : ∀ (d_1 : Draw), Upto X o1 o2 mid d_1 → ¬finish.alive d_1 (X % 2 ^ 60) (X / 2 ^ 60 % 2 ^ 60) (X / 2 ^ 120 % 2 ^ 60) (X / 2 ^ 180 % 2 ^ 60) 1 (o2 0 / 128) (o2 mid / 128) (part d 0) = 0
  --> b : y = 2 → ∀ (d_1 : Draw), Upto X o1 o2 mid d_1 → ¬finish.alive d_1 (X % 2 ^ 60) (X / 2 ^ 60 % 2 ^ 60) (X / 2 ^ 120 % 2 ^ 60) (X / 2 ^ 180 % 2 ^ 60) 0 (o1 0 / 128) (o1 mid / 128) (part d 1) = 0
  --> c : rn_survivor n (Search.limb (wordOf n X) 0) (Search.limb (wordOf n X) 1) (Search.limb (wordOf n X) 2) (Search.limb (wordOf n X) 3) (1 - y / 2) (part d 2) ≠ 0
  obtain ⟨e, f⟩ := (U _ le_rfl).2.1
  --> e : walk d mid / 17179869184 / radix = o1 mid / 128
  --> f : walk d mid / 17179869184 % radix = o2 mid / 128
  have l := L.limb_eq U; have l0 := l 0; rw [pow_zero, Nat.div_one] at l0
  --> l : ∀ (b : ℕ), finish.limb d (X / 2 ^ b % 2 ^ 60) b = enc (wordOf n X) / 2 ^ b % 2 ^ 60
  --> l0 : finish.limb d (X % 2 ^ 60) 0 = enc (wordOf n X) / 1 % 2 ^ 60
  rwa [finish, qa, qb, e, f, L.start.2.1, L.start.2.2, l, l, l, l0, if_neg (not_or.2 ⟨fun h => c (if_pos h.2), not_or.2 ⟨a d U, fun h => b h.1 d U h.2⟩⟩)]

omit [Pairs.Ok] in
theorem bounds (l : i ≤ mid) : 12 ≤ o2 i / 128 ∧ o2 i / 128 < radix ∧ o2 i / 128 / 12 ≤ i + 8 := by have := L.second.state i l; rw [radix, J]; /-> this : 12 ≤ o2 i / 128 ∧ o2 i / 128 % 12 / 6 = min y 1 ∧ 2 * (o2 i / 128 / 12) ≤ 15 + i  ⊢ 12 ≤ o2 i / 128 ∧ o2 i / 128 < 12 * (mid + 14) ∧ o2 i / 128 / 12 ≤ i + 8 -/ omega

theorem begins : Upto X o1 o2 0 d := by
  rintro _ ⟨⟩
  --> ⊢ Row (walk d 0) (X / 2 ^ (mid - 0 + 14)) (o1 0) (o2 0)
  have := row (near n X) (o1 0) (L.bounds bot_le).2.1
  --> this : Row (17179869184 * (radix * (o1 0 / 128) + o2 ⊥ / 128) + 134217728 * (o2 ⊥ % 128) + 1048576 * (o1 0 % 128) + near n X % 1048576) (near n X) (o1 0) (o2 ⊥)
  rw [walk.def, if_pos rfl]
  --> ⊢ Row (17179869184 * (radix * a0 + b0) + root) (X / 2 ^ (mid - 0 + 14)) (o1 0) (o2 0)
  simpa only [L.start, L.second.ends, L.first.state 0 le_rfl, Nat.mod_eq_of_lt ((near_spec L.len L.top).2.trans (by simp : _ < 1048576)), Nat.bot_eq_zero, mul_zero, add_zero] using! this

theorem steps (e : i + (j + 1) = mid) {E : Draw → Prop} {x} (h : Odds x (val j (ix X y j (o1 (i + 1) / 128)) (nameOf 1 X j (o2 (i + 1) / 128))) (j + 1) fun d => Upto X o1 o2 (i + 1) d → E d) :
    Odds (gain n X y o1 w1 i * (w2 i / 256) * x) (val (j + 1) (ix X y (j + 1) (o1 i / 128)) (nameOf 1 X (j + 1) (o2 i / 128))) (j + 2) fun d => Upto X o1 o2 i d → E d := by
  obtain ⟨l, e1, e2⟩ : i < mid ∧ mid - i = j + 1 ∧ mid - (i + 1) = j := by omega
  have S := L.second.step i l; rw [← mid, e2] at S
  --> S : Step X j (o2 i / 128) (o2 (i + 1) / 128) (w2 i) (o2 (i + 1) % 128)
  obtain ⟨a, -, -, A⟩ := L.first.state (j + 1) l.le
  --> a : ix X y (j + 1) (o1 i / 128) < rn_A ∧ min 2 (ix X y (j + 1) (o1 i / 128) / rn_O) = y
  --> A : y < 2 ∨ y = 2 ∧ 12 ≤ o1 i / 128 ∧ o1 i / 128 / 12 ≤ i + 8
  obtain ⟨g, z1, h1, f1⟩ := L.first.step L.top e
  --> g : InGroup (rn_legs (2 * ix X y (j + 1) (o1 i / 128) + diff X (j + 14))) (if y < 2 then 384 + r2_nxt (o1 i / 128) (diff X (j + 14)) else caseOf 0 X j (o1 i / 128))
  --> z1 : ℕ
  --> h1 : if y < 2 then rn_edges (6 * if y < 2 then 384 + r2_nxt (o1 i / 128) (diff X (j + 14)) else caseOf 0 X j (o1 i / 128)) = z1 else rn_has 6 (6 * if y < 2 then 384 + r2_nxt (o1 i / 128) (diff X (j + 14)) else caseOf 0 X j (o1 i / 128)) z1 = 1
  --> f1 : y * rn_O + z1 % 2048 = ix X y j (o1 (i + 1) / 128) ∧ z1 / 2048 % 256 = w1 i ∧ z1 / 524288 % 128 = o1 (i + 1) % 128 ∧ y / 2 * (12 * (o1 i / 128 / 12 - 1)) + z1 / 67108864 = o1 (i + 1) / 128
  have t := Nat.one_lt_two
  --> t : 1 < 2
  obtain ⟨z2, h2, f2⟩ := step_edge S t (L.bounds l).1 (by omega)
  --> z2 : ℕ;  h2 : rn_has 6 (6 * caseOf 1 X j (o2 i / 128)) z2 = 1
  --> f2 : z2 % 2048 = nameOf 1 X j (o2 (i + 1) / 128) ∧ z2 / 2048 % 256 = w2 i ∧ z2 / 524288 % 128 = o2 (i + 1) % 128 ∧ 12 * (o2 i / 128 / 12 - 1) + z2 / 67108864 = o2 (i + 1) / 128
  have B := L.bounds l.le
  --> B : 12 ≤ o2 i / 128 ∧ o2 i / 128 < radix ∧ o2 i / 128 / 12 ≤ i + 8
  have P := picks a.1 ((name_lt X (j + 1) t B.1).1 : nameOf 1 X (j + 1) (o2 i / 128) < _) j diff_lt a.2 (f1.1 ▸ (L.first.state j l).1) g (by rw [← (L.second.state i l.le).2.1]; exact (S.has _ t).1) h1 h2
  refine (Span.odds (P.mono le_rfl fun u ⟨c, r1, k1, r2, k2⟩ d hu H U => H fun k hk => ?_) (h.scale (67108864 * (gain n X y o1 w1 i * (w2 i / 256))) le_rfl
    (by simp [gain, ← mid.eq_1, e1, e2, f1, f2]; linarith) (by rw [gain]; positivity))).scale 67108864⁻¹ (by linarith) (by simp)
  --> u : ℕ;  d : Draw
  --> hu : randint d (j + 1) (67108864 * Pair.val (j + 1) (ix X y (j + 1) (o1 i / 128)) (nameOf 1 X (j + 1) (o2 i / 128))) = u
  --> H : Upto X o1 o2 (i + 1) d → E d;  U : Upto X o1 o2 i d
  --> c : min 1 (u + 1 - 65536 * rn_pair (rn_whole j (ix X y (j + 1) (o1 i / 128)) + 256 * nameOf 1 X (j + 1) (o2 i / 128) + 3)) = diff X (j + 14)
  --> k : ℕ;  hk : k ≤ i + 1  ⊢ Row (walk d k) (X / 2 ^ (mid - k + 14)) (o1 k) (o2 k)
  obtain hk | rfl := Nat.le_add_one_iff.1 hk; /-> hk : k ≤ i -/ exact U k hk
  --> hk : i + 1 ≤ i + 1  ⊢ Row (walk d (i + 1)) (X / 2 ^ (mid - (i + 1) + 14)) (o1 (i + 1)) (o2 (i + 1))
  obtain ⟨W, ⟨q1, q2⟩, -⟩ := U i le_rfl
  --> W : walk d i % 1048576 = X / 2 ^ (mid - i + 14) % 1048576
  --> q1 : walk d i / 17179869184 / radix = o1 i / 128;  q2 : walk d i / 17179869184 % radix = o2 i / 128
  have K {q} (h : q / 12 ≤ i + 8) : walk.key d (i + 1) q (walk d i % 1048576) = rn_state q (X / 2 ^ (j + 1 + 14)) :=
    e1 ▸ U.key ⟨l.le, h⟩ (by split; simp [show q / 12 - 9 = 0 by omega]; rw [early_eq (by omega)]; rfl) (by simp)
  rw [walk.def, if_neg i.add_one_ne_zero, Nat.add_sub_cancel, early_eq i.lt_add_one, walk.old, if_neg fun z => by simp [← q2, z] at B, q1, q2, walk.go, if_neg (by clear * - A B; omega), K B.2.2, e2]
  --> ⊢ Row (step j (walk d i % 1048576) (o1 i / 128) (o2 i / 128) (if y = 2 then walk.key d (i + 1) (o1 i / 128) (walk d i % 1048576) else 0) (rn_state (o2 i / 128) (X / 2 ^ (j + 1 + 14)) + 3) d) (X / 2 ^ (j + 14)) (o1 (i + 1)) (o2 (i + 1))
  generalize hk : ite (y = 2) _ 0 = k
  --> hk : (if y = 2 then walk.key d (i + 1) (o1 i / 128) (walk d i % 1048576) else 0) = k
  --> ⊢ Row (step j (walk d i % 1048576) (o1 i / 128) (o2 i / 128) k … d) (X / 2 ^ (j + 14)) (o1 (i + 1)) (o2 (i + 1))
  replace hk (h : ¬y < 2) := (A.resolve_left h).elim fun a b => hk.symm.trans ((if_pos a).trans (K b.2))
  --> hk : ¬y < 2 → k = rn_state (o1 i / 128) (X / 2 ^ (j + 1 + 14))
  have ea : step.a (o1 i / 128) k = ix X y (j + 1) (o1 i / 128) := by rw [step.a, index, ix, idOf]; congr! 3; /-> a✝ : ¬y < 2  ⊢ k = rn_state (o1 i / 128) (X / 2 ^ (j + 1 + 14)) -/ exact hk ‹_›
  have ei (s) : (if y < 2 then s else rn_case (k + (1 + diff X (j + 14)))) = if y < 2 then s else caseOf 0 X j (o1 i / 128) := by rw [caseOf]; congr! 3; /-> a✝ : ¬y < 2  ⊢ k = rn_state (o1 i / 128) (X / 2 ^ (j + 15)) + 3 * 0 -/ exact hk ‹_›
  delta step step.w2 step.r2 step.w1 step.r1 step.i2 step.i1 step.k step.c step.u step.m step.b
  rw [ea, fine_name, ← Pair.val, hu, c, ei, fine_case, if_neg r1, k1, if_neg r2, k2, W]
  --> ⊢ Row (17179869184 * (radix * (y / 2 * (12 * (o1 i / 128 / 12 - 1)) + z1 / 67108864) + (12 * (o2 i / 128 / 12 - 1) + z2 / 67108864)) + 134217728 * (z2 / 524288 % 128) + 1048576 * (z1 / 524288 % 128) + (2 * (X / 2 ^ (mid - i + 14) % 1048576) + (X / 2 ^ (mid - i + 14) % 1048576 + diff X (j + 14)) % 2) % 1048576) (X / 2 ^ (j + 14)) (o1 (i + 1)) (o2 (i + 1))
  simp only [f1, f2]
  --> ⊢ Row (17179869184 * (radix * (o1 (i + 1) / 128) + o2 (i + 1) / 128) + 134217728 * (o2 (i + 1) % 128) + 1048576 * (o1 (i + 1) % 128) + …) (X / 2 ^ (j + 14)) (o1 (i + 1)) (o2 (i + 1))
  rw [show (2 * _ + _) % _ = X / 2 ^ (j + 14) % 1048576 from ?_]; /-> ⊢ Row (… + X / 2 ^ (j + 14) % 1048576) (X / 2 ^ (j + 14)) (o1 (i + 1)) (o2 (i + 1)) -/ exact row _ _ (L.bounds l).2.1
  --> ⊢ … = X / 2 ^ (j + 14) % 1048576
  rw [diff, bit_eq, bit_eq, e1, ← @div_pow X (j + 14) 1 _ rfl]; generalize X / _ = Y; clear * -
  --> Y : ℕ
  --> ⊢ (2 * (Y / 2 ^ 1 % 1048576) + (Y / 2 ^ 1 % 1048576 + (Y % 2 + Y / 2 ^ 1 % 2) % 2) % 2) % 1048576 = Y % 1048576
  rw [show (_ + _) % 2 = Y % 2 by omega]; /-> ⊢ (2 * (Y / 2 ^ 1 % 1048576) + Y % 2) % 1048576 = Y % 1048576 -/ omega

theorem ends {x} (h : Odds x 1 0 fun d => Upto X o1 o2 mid d → (finish d)⟪X⟫ ≠ 0) : letI a := ix X y 0 (o1 mid / 128); letI b := nameOf 1 X 0 (o2 mid / 128)
    Odds (rn_top (16384 * a + rn_flip X 16384) * rn_top (rn_second a (idOf X 0 (o2 mid / 128)) + rn_flip X 16384) * x / 2 ^ 25) (val 0 a b) 1 fun d => Upto X o1 o2 mid d → Hit X o1 o2 d := by
  obtain ⟨a, -, -, A⟩ := L.first.state 0 (le_refl mid)
  --> a : ix X y 0 (o1 mid / 128) < rn_A ∧ min 2 (ix X y 0 (o1 mid / 128) / rn_O) = y
  --> A : y < 2 ∨ y = 2 ∧ 12 ≤ o1 mid / 128 ∧ o1 mid / 128 / 12 ≤ mid + 8
  have B := L.bounds le_rfl
  --> B : 12 ≤ o2 mid / 128 ∧ o2 mid / 128 < radix ∧ o2 mid / 128 / 12 ≤ mid + 8
  have b : idOf X 0 _ < _ := (id_lt _ B.1).1
  --> b : idOf X 0 (o2 mid / 128) < rn_S
  obtain ⟨l, -, e⟩ := name_lt X 0 one_lt_two B.1
  --> l : nameOf 1 X 0 (o2 mid / 128) < rn_ids 1
  --> e : rn_owner 1 (o2 mid / 128 % 12 / 6) (nameOf 1 X 0 (o2 mid / 128)) = idOf X 0 (o2 mid / 128)
  replace l := (paired a.1 l 0 two_pos).2.1 rfl
  --> l : rn_gram (rn_S * ix X y 0 (o1 mid / 128) + rn_coarse (ix X y 0 (o1 mid / 128)) (nameOf 1 X 0 (o2 mid / 128))) ≤ Pair.val 0 (ix X y 0 (o1 mid / 128)) (nameOf 1 X 0 (o2 mid / 128))
  rw [rn_coarse, show min 1 _ = min y 1 by clear * - a; omega, ← (L.second.state mid le_rfl).2.1, e] at l
  --> l : rn_gram (rn_S * ix X y 0 (o1 mid / 128) + idOf X 0 (o2 mid / 128)) ≤ …
  refine (Span.odds ((scan b (flip_lt X)).mono (Nat.mul_le_mul_left _ l) fun u S d hu H U => ?_)
    (h.scale _ le_rfl (mul_one _).le)).scale 33554432⁻¹ (by push_cast; linarith) (by simp)
  --> u : ℕ
  --> S : rn_scan (rn_S * ix X y 0 (o1 mid / 128) + idOf X 0 (o2 mid / 128)) (16384 * ix X y 0 (o1 mid / 128)) (rn_second (ix X y 0 (o1 mid / 128)) (idOf X 0 (o2 mid / 128))) u = rn_flip X 16384 + 1
  --> d : Draw
  --> hu : randint d 0 (33554432 * Pair.val 0 (ix X y 0 (o1 mid / 128)) (nameOf 1 X 0 (o2 mid / 128))) = u
  --> H : Upto X o1 o2 mid d → finish d (X % 2 ^ 60) (X / 2 ^ 60 % 2 ^ 60) (X / 2 ^ 120 % 2 ^ 60) (X / 2 ^ 180 % 2 ^ 60) ≠ 0
  --> U : Upto X o1 o2 mid d
  obtain ⟨W, ⟨q1, q2⟩, -⟩ := U _ le_rfl
  --> W : walk d mid % 1048576 = X / 2 ^ (mid - mid + 14) % 1048576
  --> q1 : walk d mid / 17179869184 / radix = o1 mid / 128
  --> q2 : walk d mid / 17179869184 % radix = o2 mid / 128
  have K {q} (h : q / 12 ≤ mid + 8) : key d q = rn_state q (X / 2 ^ (0 + 14)) := by rw [key, Upto.key U ⟨le_rfl, h⟩ rfl rfl, Nat.sub_self]
  replace S : suffix.i d (index (qa d) (key d (qa d))) (key d (qb d)) = rn_flip X 16384 + 1 := by
    rwa [qa, qb, q1, q2, K B.2.2, show index _ _ = ix X y 0 (o1 mid / 128) by rw [index, ix]; congr! 2; exact congrArg _ (K (by omega)), suffix.i, ← idOf, fine_name, ← Pair.val, hu]
  have e : low d = X % 16384 := by
    rw [low, S, rn_flip]; simp at W; clear * - W; /-> W : walk d mid % 1048576 = X / 16384 % 1048576  ⊢ (if walk d mid % 2 = 0 then (if X / 16384 % 2 = 0 then X % 16384 else 16384 - 1 - X % 16384) + 1 - 1 else 16384 - ((if X / 16384 % 2 = 0 then X % 16384 else 16384 - 1 - X % 16384) + 1)) = X % 16384 -/ split_ifs <;> omega
  refine ⟨U, e, L.start.1, ?_⟩
  --> ⊢ rn_point n y root a0 b0 d ≠ 0
  rw [Pt.def, if_neg (by rw [qb, q2]; exact B.1.not_gt), suffix, ← low, e, if_neg (by simp [S])]
  --> ⊢ finish d (16384 * (wide d 14 % 70368744177664) + X % 16384) (wide d 60) (wide d 120) (wide d 180) ≠ 0
  simp (disch := decide) only [L.wide_eq U]
  --> ⊢ finish d (16384 * (X / 2 ^ 14 % 2 ^ 60 % 70368744177664) + X % 16384) (X / 2 ^ 60 % 2 ^ 60) (X / 2 ^ 120 % 2 ^ 60) (X / 2 ^ 180 % 2 ^ 60) ≠ 0
  convert H U using 2; clear * -; /-> ⊢ 16384 * (X / 2 ^ 14 % 2 ^ 60 % 70368744177664) + X % 16384 = X % 2 ^ 60 -/ omega

theorem odds {x} (h : Odds x (val 0 (ix X y 0 (o1 mid / 128)) (nameOf 1 X 0 (o2 mid / 128))) 1 fun d => Upto X o1 o2 mid d → Hit X o1 o2 d) (e : i + j = mid) :
    Odds ((∏ k ∈ Ico i mid, gain n X y o1 w1 k * (w2 k / 256)) * x) (val j (ix X y j (o1 i / 128)) (nameOf 1 X j (o2 i / 128))) (j + 1) fun d => Upto X o1 o2 i d → Hit X o1 o2 d := by
  induction j generalizing i with | zero => simpa [show i = mid from e] | succ j ih =>
  --> ih : ∀ {i : ℕ}, i + j = mid → Odds ((∏ k ∈ Ico i mid, gain n X y o1 w1 k * (↑(w2 k) / 256)) * x) (↑(Pair.val j (ix X y j (o1 i / 128)) (nameOf 1 X j (o2 i / 128)))) (j + 1) fun d => Upto X o1 o2 i d → Hit X o1 o2 d
  --> e : i + (j + 1) = mid
  --> ⊢ Odds … (↑(Pair.val (j + 1) (ix X y (j + 1) (o1 i / 128)) (nameOf 1 X (j + 1) (o2 i / 128)))) (j + 1 + 1) …
  rw [prod_eq_prod_Ico_succ_bot (by omega), mul_assoc]; /-> ⊢ Odds (gain n X y o1 w1 i * (↑(w2 i) / 256) * ((∏ k ∈ Ico (i + 1) mid, …) * x)) … (j + 1 + 1) … -/ exact L.steps e (ih (by omega))

end Legs
end
end Pt
end Rain
end

section -- Rain.Drop
/-! Drops fall on each word in proportion to `om * phi` or `phi ^ 2`. -/

namespace Rain
open Finset Base Numerics Prob Chance Pair Pt
open Search (limb)
noncomputable section
set_option maxHeartbeats 200000
variable {n t X y : ℕ} {o1 o2 w1 w2 : ℕ → ℕ} {ρ1 ρ2 M p : ℝ}

abbrev Pt.spot (n t root r : ℕ) (d : Draw) : At :=
  letI j := min (n - 27) rn_J; letI i := rn_former (42 - 40 * t) (42 * t) j root r - 1; letI y := rn_side i; letI a := rn_start (172 * root + min i 42) % 65536
  ⟨n, y, root, if y < 2 then a else rn_nth i 0,
    rn_nth (rn_later 42 0 (172 * root + 43 * (y + 1)) (rn_whole j (y * rn_O + a)) (randint d (n - 27 + 1) (rn_inner (45 * (16384 * j + root) + i))) - 1) (min y 1)⟩

variable [Point.Ok] (hn : 14 ≤ n)
include hn

theorem Pt.legs_mass (hX : X / 2 ^ n = 1) (F : First n X y o1 w1 ρ1 M) (T : Track n X (min y 1) t o2 w2 ρ2) (ht : t = 1 - y / 2)
    (P : letI w := limb (wordOf n X); 0 ≤ p ∧ PG (rn_survivor n (w 0) (w 1) (w 2) (w 3) t · ≠ 0) p) :
    Mass (p / 2 ^ 57 * (M * ρ1) * (trackMass n X (min y 1) o2 w2 / 2 ^ 22 * ρ2)) (rn_mass (min (n - 27) rn_J) t (near n X))
      fun r d => letI := spot n t (near n X) r d; At.y = y ∧ Hit X o1 o2 d := by
  obtain ⟨k, hk, a1, a2, a3, a4⟩ := F.start hX hn
  --> k : ℕ;  hk : 42 * (1 - y / 2) ≤ k ∧ k < 42 + 2 * (1 - y / 2);  a1 : rn_side k = y
  --> a2 : (if y < 2 then rn_start (172 * near n X + min k 42) % 65536 else rn_nth k 0) = o1 0 / 128
  --> a3 : y * rn_O + rn_start (172 * near n X + min k 42) % 65536 = ix X y (n - 27) (o1 0 / 128)
  --> a4 : M ≤ (↑(rn_start (172 * near n X + min k 42) / 65536) * ∏ i ∈ range (n - 27), gain n X y o1 w1 i) * ↑(rn_top (16384 * ix X y 0 (o1 (n - 27) / 128) + rn_flip X 16384))
  have y2 : y ≤ 2 := (F.state 0 le_rfl).1.2 ▸ inf_le_left
  obtain ⟨l, hl, b1, b2, b3⟩ := track_start (x := y + 1) T (by clear * - y2; /-> ⊢ (y + 1) / 2 = min y 1 -/ omega)
  --> l : ℕ;  hl : l < 42;  b1 : rn_nth l (min y 1) = o2 0 / 128
  --> b2 : rn_start (172 * near n X + 43 * (y + 1) + l) % 65536 = nameOf (min (y + 1) 1) X (n - 27) (o2 0 / 128)
  --> b3 : trackMass n X (min y 1) o2 w2 / 2 ^ 22 ≤ (↑(rn_start (172 * near n X + 43 * (y + 1) + l) / 65536) * ∏ i ∈ range (n - 27), ↑(w2 i) / 256) * ↑(rn_top (16384 * (2 * rn_O + (rn_S * min y 1 + idOf X 0 (o2 (n - 27) / 128))) + rn_flip X 16384))
  rw [min_eq_right le_add_self] at b2
  --> b2 : rn_start (172 * near n X + 43 * (y + 1) + l) % 65536 = nameOf 1 X (n - 27) (o2 0 / 128)
  have := T.nonneg; have := (F.state 0 le_rfl).2.2.1; have p0 := P.1
  --> this✝ : 0 ≤ ρ2;  this : 0 ≤ ρ1;  p0 : 0 ≤ p
  have : 0 ≤ trackMass n X (min y 1) o2 w2 := by rw [trackMass]; /-> ⊢ 0 ≤ (↑(rn_total (near n X) (o2 0 / 128)) * ∏ i ∈ range (n - 27), ↑(w2 i) / 256) * ↑(rn_layer (rn_S * (9 * (2 * rn_flip X 16384 + min y 1) + 8) + idOf X 0 (o2 (n - 27) / 128))) -/ positivity
  by_cases z : rn_start (172 * near n X + min k 42) / 65536 = 0
  --> z : rn_start (172 * near n X + min k 42) / 65536 = 0
  · exact .zero (by grw [a4, z]; /-> ⊢ p / 2 ^ 57 * ((↑0 * ∏ i ∈ range (n - 27), gain n X y o1 w1 i) * ↑(rn_top (16384 * ix X y 0 (o1 (n - 27) / 128) + rn_flip X 16384)) * ρ1) * … ≤ 0 -/ simp)
  --> z : ¬rn_start (172 * near n X + min k 42) / 65536 = 0
  let A : At := ⟨n, y, near n X, o1 0 / 128, o2 0 / 128⟩
  have L : Legs X o1 o2 w1 w2 ρ1 ρ2 M := ⟨hn, hX, ⟨rfl, rfl, rfl⟩, F, by subst ht; /-> T : Track n X (min y 1) (1 - y / 2) o2 w2 ρ2;  P : 0 ≤ p ∧ PG (fun x => rn_survivor n (limb (wordOf n X) 0) (limb (wordOf n X) 1) (limb (wordOf n X) 2) (limb (wordOf n X) 3) (1 - y / 2) x ≠ 0) p  ⊢ Track At.n X (min At.y 1) (1 - At.y / 2) o2 w2 ρ2 -/ exact T⟩
  have O := L.odds (L.ends (L.finishes p0 (ht ▸ P.2 :))) (zero_add _)
  --> O : Odds ((∏ k ∈ Ico 0 mid, gain At.n X At.y o1 w1 k * (↑(w2 k) / 256)) * (↑(rn_top (16384 * ix X At.y 0 (o1 mid / 128) + rn_flip X 16384)) * ↑(rn_top (rn_second (ix X At.y 0 (o1 mid / 128)) (idOf X 0 (o2 mid / 128)) + rn_flip X 16384)) * (ρ2 * ρ1 * p) / 2 ^ 25)) (↑(Pair.val mid (ix X At.y mid (o1 0 / 128)) (nameOf 1 X mid (o2 0 / 128)))) (mid + 1) fun d => Upto X o1 o2 0 d → Hit X o1 o2 d
  rw [show mid = n - 27 from rfl, show At.y = y from rfl, show At.n = n from rfl, ← range_eq_Ico, prod_mul_distrib] at O
  --> O : Odds (((∏ x ∈ range (n - 27), gain n X y o1 w1 x) * ∏ x ∈ range (n - 27), ↑(w2 x) / 256) * (↑(rn_top (16384 * ix X y 0 (o1 (n - 27) / 128) + rn_flip X 16384)) * ↑(rn_top (rn_second (ix X y 0 (o1 (n - 27) / 128)) (idOf X 0 (o2 (n - 27) / 128)) + rn_flip X 16384)) * (ρ2 * ρ1 * p) / 2 ^ 25)) (↑(Pair.val (n - 27) (ix X y (n - 27) (o1 0 / 128)) (nameOf 1 X (n - 27) (o2 0 / 128)))) (n - 27 + 1) …
  have I : ∑ i ∈ range 42, rn_latermass (0 + i) (172 * near n X + 43 * (y + 1)) (rn_whole (n - 27) (ix X y (n - 27) (o1 0 / 128))) =
      rn_inner (45 * (16384 * min (n - 27) rn_J + near n X) + k) := by
    obtain ⟨a, b⟩ := near_spec hn hX
    --> a : near n X / 2 ^ min (n - 14) 13 = 1;  b : near n X < 16384
    replace a (h : 27 < n) : near n X / 2 ^ 13 = 1 := by rwa [min_eq_right (by omega)] at a
    rw [rn_inner]; dsimp only
    rw [show _ / 45 = 16384 * min (n - 27) rn_J + near n X by omega, show _ % 45 = k by omega, Nat.mul_add_mod, Nat.mod_eq_of_lt b, if_neg (by omega),
      Nat.mul_add_div b.pos, Nat.div_eq_of_lt b, add_zero, whole_min, a1, a3]
    --> ⊢ … = ∑ i ∈ range 42, rn_start (172 * near n X + 43 * (y + 1) + i) / 65536 * rn_pair (rn_whole (n - 27) (ix X y (n - 27) (o1 0 / 128)) + 256 * (rn_start (172 * near n X + 43 * (y + 1) + i) % 65536))
    simp only [zero_add]; /-> ⊢ ∑ x ∈ range 42, rn_latermass x (172 * near n X + 43 * (y + 1)) … = … -/ rfl
  have S := seek (rn_formermass · (min (n - 27) rn_J) (near n X)) (rn_former · · _ _) (fun _ _ _ => rn_former.eq_def ..) (by omega : k - 42 * t < 42 - 40 * t) (42 * t)
  --> S : Span (rn_formermass (42 * t + (k - 42 * t)) (min (n - 27) rn_J) (near n X)) (∑ l ∈ range (42 - 40 * t), rn_formermass (42 * t + l) (min (n - 27) rn_J) (near n X)) fun x => rn_former (42 - 40 * t) (42 * t) (min (n - 27) rn_J) (near n X) x = 42 * t + (k - 42 * t) + 1
  rw [Nat.add_sub_cancel' (by omega)] at S
  --> S : Span (rn_formermass k (min (n - 27) rn_J) (near n X)) … fun x => … = k + 1
  replace O := Span.odds (E' := fun d => _ - 1 = 0 + l ∧ Hit X o1 o2 d)
    ((seek (rn_latermass · _ _) (rn_later · · _ _) (fun _ _ _ => rn_later.eq_def ..) hl 0).mono I.le fun u h d e H => ⟨(congrArg (rn_later 42 0 _ _ · - 1) e).trans (Nat.sub_eq_of_eq_add h), H L.begins⟩)
    (O.scale (rn_start (172 * near n X + 43 * (y + 1) + l) / 65536 : ℕ) le_rfl (by rw [zero_add, ← b2, ← Nat.cast_mul]; rfl) (Nat.cast_nonneg _))
  --> O : Odds (↑(rn_start (172 * near n X + 43 * (y + 1) + l) / 65536) * …) (↑(rn_inner (45 * (16384 * min (n - 27) rn_J + near n X) + k))) (n - 27 + 1 + 1) fun d => rn_later 42 0 (172 * near n X + 43 * (y + 1)) (rn_whole (n - 27) (ix X y (n - 27) (o1 0 / 128))) (randint d (n - 27 + 1) (rn_inner (45 * (16384 * min (n - 27) rn_J + near n X) + k))) - 1 = 0 + l ∧ Hit X o1 o2 d
  refine Span.mass (S.mono le_rfl fun r e d h => ?_) (O.scale ((rn_start (172 * near n X + min k 42) / 65536 : ℕ) / 2 ^ 32) ?_
    ((div_mul_eq_mul_div ..).trans_le (Chain.le_mul ..)) (by clear * -; positivity)) <;> clear O S I z
  --> r : ℕ;  e : rn_former (42 - 40 * t) (42 * t) (min (n - 27) rn_J) (near n X) r = k + 1;  d : Draw
  --> h : rn_later 42 0 (172 * near n X + 43 * (y + 1)) (rn_whole (n - 27) (ix X y (n - 27) (o1 0 / 128))) (randint d (n - 27 + 1) (rn_inner (45 * (16384 * min (n - 27) rn_J + near n X) + k))) - 1 = 0 + l ∧ Hit X o1 o2 d
  --> ⊢ At.y = y ∧ Hit X o1 o2 d
  · rw [spot, Nat.sub_eq_of_eq_add e, a1, a2, a3, whole_min, h.1, zero_add, b1]; exact ⟨rfl, h.2⟩
  have e := (F.state 0 le_rfl).1.2
  --> e : min 2 (ix X y 0 (o1 (n - 27) / 128) / rn_O) = y  ⊢ (long)
  have f := Nat.div_eq_zero_iff_lt (x := ix X y 0 (o1 (n - 27) / 128)) Pairs.Ok.rn_factors.1
  --> f : ix X y 0 (o1 (n - 27) / 128) / rn_O = 0 ↔ ix X y 0 (o1 (n - 27) / 128) < rn_O  ⊢ (long)
  have : 0 ≤ ∏ i ∈ range (n - 27), gain n X y o1 w1 i := by unfold gain; /-> ⊢ 0 ≤ ∏ i ∈ range (n - 27), ↑(rn_factor (2 * ix X y (n - 27 - i) (o1 i / 128) + diff X (n - 27 - (i + 1) + 14))) / 1024 * (↑(w1 i) / 256) -/ positivity
  grw [a4, b3, rn_second, ← add_assoc, show ite .. = 2 * rn_O + rn_S * min y 1 by rw [rn_A]; generalize ix .. = a at e f; clear * - e f; /-> a : ℕ;  e : min 2 (a / rn_O) = y;  f : a / rn_O = 0 ↔ a < rn_O  ⊢ (if a < rn_O then 2 * rn_O else 2 * rn_O + rn_S) = 2 * rn_O + rn_S * min y 1 -/ cases y <;> simp <;> omega]
  linarith only

theorem Pt.word_mass (hX : X / 2 ^ n = 1) (ht : t < 2) {w} (e : wordOf n X = w) (P : 0 ≤ p ∧ PG (rn_survivor n (limb w 0) (limb w 1) (limb w 2) (limb w 3) t · ≠ 0) p) :
    Mass (p * if t = 0 then 2 ^ 53 * (rn_F / 1024) ^ (n - 27) * phi w ^ 2 else 2 ^ (min n 27 + 47) / rn_mu ^ (n - 27) * Master.omR w * phi w)
      (rn_mass (min (n - 27) rn_J) t (near n X)) fun r d => ∃ a b, @Hit (spot n t (near n X) r d) X a b d := by
  subst e
  --> P : 0 ≤ p ∧ PG (fun x => rn_survivor n (limb (wordOf n X) 0) (limb (wordOf n X) 1) (limb (wordOf n X) 2) (limb (wordOf n X) 3) t x ≠ 0) p
  --> ⊢ Mass (p * if t = 0 then 2 ^ 53 * (↑rn_F / 1024) ^ (n - 27) * phi (wordOf n X) ^ 2 else … * Master.omR (wordOf n X) * phi (wordOf n X)) … fun r d => ∃ a b, Hit X a b d
  obtain ⟨S, w, ρ, T, U⟩ := exists_tracks hn hX ht
  --> S : ℕ → Finset (ℕ → ℕ);  w : ℕ → (ℕ → ℕ) → ℕ → ℕ;  ρ : ℕ → (ℕ → ℕ) → ℝ
  --> T : ∀ e < 2, ∀ o ∈ S e, (∀ i > n - 27, o i = 0) ∧ Track n X e t o (w e o) (ρ e o)
  --> U : Under t (2 ^ 78 * phi (wordOf n X)) fun e => ∑ o ∈ S e, trackMass n X e o (w e o) * ρ e o
  have E {e a b} (he) (ha : a ∈ S e) (hb : b ∈ S e) (h : ∀ i ≤ n - 27, a i = b i) : a = b :=
    funext fun i => (le_or_gt ..).elim (h i) fun l => ((T e he a ha).1 i l).trans ((T e he b hb).1 i l).symm
  have p0 := P.1
  --> p0 : 0 ≤ p
  interval_cases t
  --> ht : 0 < 2
  --> P : 0 ≤ p ∧ PG (fun x => rn_survivor n (limb (wordOf n X) 0) (limb (wordOf n X) 1) (limb (wordOf n X) 2) (limb (wordOf n X) 3) 0 x ≠ 0) p
  --> T : ∀ e < 2, ∀ o ∈ S e, (∀ i > n - 27, o i = 0) ∧ Track n X e 0 o (w e o) (ρ e o)
  --> U : Under 0 (2 ^ 78 * phi (wordOf n X)) fun e => ∑ o ∈ S e, trackMass n X e o (w e o) * ρ e o
  --> ⊢ Mass (p * if 0 = 0 then … else …) (rn_mass (min (n - 27) rn_J) 0 (near n X)) fun r d => ∃ a b, Hit X a b d
  · refine (Mass.sum (s := S 0 ×ˢ S 1) (fun a h => legs_mass hn hX (.track (T 0 two_pos _ (mem_product.1 h).1).2) (T 1 one_lt_two _ (mem_product.1 h).2).2 rfl P)
      fun a ha r d h => ⟨⟨_, _, h.2⟩, fun b hb k => ?_⟩).le ?_
    --> a : (ℕ → ℕ) × (ℕ → ℕ);  ha : a ∈ S 0 ×ˢ S 1;  r : ℕ;  d : Draw;  h : At.y = 2 ∧ Hit X a.1 a.2 d
    --> b : (ℕ → ℕ) × (ℕ → ℕ);  hb : b ∈ S 0 ×ˢ S 1;  k : At.y = 2 ∧ Hit X b.1 b.2 d  ⊢ b = a
    · let := spot n 0 (near n X) r d
      rw [mem_product] at ha hb
      --> ha : a.1 ∈ S 0 ∧ a.2 ∈ S 1;  hb : b.1 ∈ S 0 ∧ b.2 ∈ S 1
      exact Prod.ext_iff.2 ((forall₂_and.1 (h.2.unique k.2).2).imp (E two_pos hb.1 ha.1) (E one_lt_two hb.2 ha.2))
    --> ⊢ … ≤ ∑ i ∈ S 0 ×ˢ S 1, p / 2 ^ 57 * ((↑rn_F / 1024) ^ (n - 27) * trackMass n X 0 i.1 (w 0 i.1) / 2 ^ 22 * ρ 0 i.1) * (trackMass n X (min 2 1) i.2 (w 1 i.2) / 2 ^ 22 * ρ 1 i.2)
    rw [Under, if_neg zero_ne_one] at U
    --> U : (2 ^ 78 * phi (wordOf n X)) ^ 2 ≤ 4 * ((∑ o ∈ S 0, trackMass n X 0 o (w 0 o) * ρ 0 o) * ∑ o ∈ S 1, trackMass n X 1 o (w 1 o) * ρ 1 o)
    simp only [sum_product, ← mul_sum, ← sum_mul]; simp [div_mul_eq_mul_div, mul_assoc, ← mul_sum, ← sum_div]
    --> ⊢ p * (2 ^ 53 * ((↑rn_F / 1024) ^ (n - 27) * phi (wordOf n X) ^ 2)) ≤ p * ((↑rn_F / 1024) ^ (n - 27) * ((∑ i ∈ S 0, trackMass n X 0 i (w 0 i) * ρ 0 i) * ((∑ i ∈ S 1, trackMass n X 1 i (w 1 i) * ρ 1 i) / 2 ^ 22)) / 2 ^ 22) / 2 ^ 57
    linear_combination p * (rn_F / 1024) ^ (n - 27) / 2 ^ 103 * U
  --> ht : 1 < 2
  --> P : 0 ≤ p ∧ PG (fun x => rn_survivor n (limb (wordOf n X) 0) (limb (wordOf n X) 1) (limb (wordOf n X) 2) (limb (wordOf n X) 3) 1 x ≠ 0) p
  --> T : ∀ e < 2, ∀ o ∈ S e, (∀ i > n - 27, o i = 0) ∧ Track n X e 1 o (w e o) (ρ e o)
  --> U : Under 1 (2 ^ 78 * phi (wordOf n X)) fun e => ∑ o ∈ S e, trackMass n X e o (w e o) * ρ e o
  --> ⊢ Mass (p * if 1 = 0 then … else …) (rn_mass (min (n - 27) rn_J) 1 (near n X)) fun r d => ∃ a b, Hit X a b d
  refine (Mass.sum (s := range 2) (K := fun y r d => letI := spot n 1 (near n X) r d; At.y = y ∧ ∃ a b, Hit X a b d)
    (fun e he => have he := mem_range.1 he; Mass.sum (s := S e) (fun a h => legs_mass hn hX (.om he) (w2 := w e a) (ρ2 := ρ e a) (o2 := a)
      (by rw [min_eq_left (by omega)]; exact (T e he a h).2) (by omega) P)
      fun a ha r d h => letI := spot n 1 (near n X) r d; ⟨⟨h.1, _, _, h.2⟩, fun b hb k => E he hb ha (forall₂_and.1 (h.2.unique k.2).2).2⟩)
    fun _ _ _ _ h => ⟨h.2, fun _ _ k => k.1.symm.trans h.1⟩).le ?_
  --> ⊢ … ≤ ∑ i ∈ range 2, ∑ i_1 ∈ S i, p / 2 ^ 57 * (2 ^ (min (n - 14) 13 + 62) / rn_mu ^ (n - 27) * omMass X * 1) * (trackMass n X (min i 1) i_1 (w i i_1) / 2 ^ 22 * ρ i i_1)
  rw [Under, if_pos rfl] at U
  --> U : 2 ^ 78 * phi (wordOf n X) ≤ ∑ o ∈ S 0, trackMass n X 0 o (w 0 o) * ρ 0 o + ∑ o ∈ S 1, trackMass n X 1 o (w 1 o) * ρ 1 o
  rw [omR_eq hX, show min n 27 + 47 = min (n - 14) 13 + 61 by omega, pow_add, pow_add]
  --> ⊢ (p * if 1 = 0 then … else 2 ^ min (n - 14) 13 * 2 ^ 61 / rn_mu ^ (n - 27) * omMass X * phi (wordOf n X)) ≤ ∑ i ∈ range 2, ∑ i_1 ∈ S i, p / 2 ^ 57 * (2 ^ min (n - 14) 13 * 2 ^ 62 / rn_mu ^ (n - 27) * omMass X * 1) * …
  simp [sum_range_succ, ← mul_sum, div_mul_eq_mul_div, ← sum_div]
  --> ⊢ p * (2 ^ min (n - 14) 13 * 2 ^ 61 * omMass X * phi (wordOf n X) / rn_mu ^ (n - 27)) ≤ p * (2 ^ min (n - 14) 13 * 2 ^ 62 * omMass X / rn_mu ^ (n - 27)) * ((∑ x ∈ S 0, trackMass n X 0 x (w 0 x) * ρ 0 x + ∑ x ∈ S 1, trackMass n X 1 x (w 1 x) * ρ 1 x) / 2 ^ 22) / 2 ^ 57
  have := Pairs.Ok.rn_factors.2.2.2.1; have := (Master.omega_nonneg ..).trans_eq (omR_eq hX)
  --> this✝ : 0 < rn_mu;  this : 0 ≤ omMass X
  linear_combination p * 2 ^ min (n - 14) 13 / rn_mu ^ (n - 27) * omMass X / 2 ^ 17 * U

theorem drop_covers (ht : t < 2) {p : Word → ℝ}
    (hp : ∀ w ∈ words n, 0 ≤ p w ∧ PG (rn_survivor n (limb w 0) (limb w 1) (limb w 2) (limb w 3) t · ≠ 0) (p w)) : ∃ Y : ℕ → ℝ,
    (∀ root, Covers (Y root) 0 (rn_mass (min (n - 27) rn_J) t root) (rn_drop n t root)) ∧
    ∑ w ∈ words n, p w * (if t = 0 then 2 ^ 53 * (rn_F / 1024) ^ (n - 27) * phi w ^ 2 else 2 ^ (min n 27 + 47) / rn_mu ^ (n - 27) * Master.omR w * phi w) ≤
      ∑ u ∈ range (2 ^ min (n - 14) 13), Y (2 ^ min (n - 14) 13 + u) := by
  choose! X a b using fun w (e : w ∈ words n) => mem_words.1 e ▸ exists_bits w
  --> X : Word → ℕ;  a : ∀ w ∈ words n, X w / 2 ^ n = 1;  b : ∀ w ∈ words n, wordOf n (X w) = w
  rw [← sum_fiberwise_of_maps_to (g := (near n <| X ·))
    (t := Ico (2 ^ min (n - 14) 13) (2 ^ min (n - 14) 13 + 2 ^ min (n - 14) 13)) (fun w e => ?_), sum_Ico_eq_sum_range, Nat.add_sub_cancel]; swap
  --> w : Word;  e : w ∈ words n
  --> ⊢ near n (X w) ∈ Ico (2 ^ min (n - 14) 13) (2 ^ min (n - 14) 13 + 2 ^ min (n - 14) 13)
  · have := (Nat.div_eq_iff (Nat.two_pow_pos _)).1 (near_spec hn (a w e)).1; have := (min (n - 14) 13).two_pow_pos
    --> this✝ : 1 * 2 ^ min (n - 14) 13 ≤ near n (X w) ∧ near n (X w) ≤ 1 * 2 ^ min (n - 14) 13 + 2 ^ min (n - 14) 13 - 1
    --> this : 0 < 2 ^ min (n - 14) 13
    rw [mem_Ico]; /-> ⊢ 2 ^ min (n - 14) 13 ≤ near n (X w) ∧ near n (X w) < 2 ^ min (n - 14) 13 + 2 ^ min (n - 14) 13 -/ omega
  --> ⊢ ∃ Y, … ∧ (∑ k ∈ range (2 ^ min (n - 14) 13), ∑ i ∈ words n with near n (X i) = 2 ^ min (n - 14) 13 + k, p i * if t = 0 then 2 ^ 53 * (↑rn_F / 1024) ^ (n - 27) * phi i ^ 2 else … * Master.omR i * phi i) ≤ …
  have C {x N K} (h : Mass x N (K · · ≠ 0)) : Covers x 0 N K := ⟨bot_le, h.imp fun _ h => ⟨fun u _ => h.1 u, range_eq_Ico N ▸ h.2⟩⟩
  refine ⟨_, fun root => C (.sum (s := {w ∈ words n | near n (X w) = root}) (K := fun w r d => ∃ a b, @Hit (spot n t root r d) (X w) a b d) 
    (fun w e => have e := mem_filter.1 e; e.2 ▸ word_mass hn (a w e.1) ht (b w e.1) (hp w e.1)) fun w e r d ⟨_, _, h⟩ => ⟨h.2.2.2, fun v f ⟨_, _, k⟩ => ?_⟩), le_rfl⟩
  --> root : ℕ;  w : Word;  e : w ∈ {w ∈ words n | near n (X w) = root};  r : ℕ;  d : Draw
  --> x✝¹ : ∃ a b, Hit (X w) a b d;  w✝³ w✝² : ℕ → ℕ;  h : Hit (X w) w✝³ w✝² d;  v : Word
  --> f : v ∈ {w ∈ words n | near n (X w) = root};  x✝ : ∃ a b, Hit (X v) a b d;  w✝¹ w✝ : ℕ → ℕ
  --> k : Hit (X v) w✝¹ w✝ d  ⊢ v = w
  let := spot n t root r d
  rw [mem_filter] at e f
  --> e : w ∈ words n ∧ near n (X w) = root;  f : v ∈ words n ∧ near n (X v) = root
  rw [← b w e.1, ← (h.unique k).1, b v f.1]

end
end Rain
end

section -- Rain.Names
namespace Rain
open Numerics

class Args where (n w0 w1 w2 w3 shrink : ℕ)

name_lets Core [A : Args] := rn_core A.n A.w0 A.w1 A.w2 A.w3 A.shrink

end Rain
end

section -- Rain.Trial
/-! `rn_test`, given the sampler and the exact evaluator. -/

namespace Rain.Trial
open Chance Finset Prob Numerics Real Rain.Core
noncomputable section
variable {φ a s t b v z θ allow : ℝ} {typ bent u w th : ℕ} {d : Draw}

theorem rand_div (b0 : 0 < b) (h : b * v ≤ 1) : PG (randint · 0 1125899906842624 / (1125899906842624 * b) < v) (b * v) :=
  (PG.rand_lt 0 h (n := 1125899906842624) (by simp)).mono (fun d h => by push_cast at h; field_simp; linarith) le_rfl

theorem always {n w0 w1 w2 w3} (h : ∀ u < v, rn_sure n w0 w1 w2 w3 (s + u) ≠ 0) (b0 : 0 < b) : Hits (b * v) (rn_always n w0 w1 w2 w3 s b) := by
  delta rn_always
  --> ⊢ Hits (b * v) fun d => if rn_sure n w0 w1 w2 w3 (s + ↑(randint d 0 1125899906842624) / (1125899906842624 * b)) = 0 then 0 else if rn_sure n w0 w1 w2 w3 (s + 1 / b) = 0 then 1 else 1000000
  by_cases! l : b * v ≤ 1
  --> l : b * v ≤ 1
  · exact .of_prob ((rand_div b0 l).mono (fun d l => by rw [if_neg (h _ l)]; split <;> simp) le_rfl)
  --> l : 1 < b * v
  refine .fail fun d => ?_
  --> d : Draw  ⊢ 1000000 ≤ …
  rw [if_neg (h _ _), if_neg (h _ _)]
  --> ⊢ 1 / b < v
  · field_simp; /-> ⊢ 1 < b * v -/ linarith
  --> ⊢ ↑(randint d 0 1125899906842624) / (1125899906842624 * b) < v
  · grw [randint_lt d 0 (by simp)]; push_cast; field_simp; /-> ⊢ 1 ≤ b * v -/ linarith

theorem split_mean {F G : Draw → ℝ} (h : EG (fun d => F d + G d) a) (s : Simple F) : ∃ x, EG F x ∧ EG G (a - x) :=
  ⟨_, Debt.mean_ge s, (h.add ((Debt.mean_le s).sub 0)).mono (by simp) (by linarith)⟩

def odds (n w0 bent : ℕ) (knee : ℝ) : ℝ := letI b := rn_omega n 0 w0 * r2_slope n 1 0
  if bent = 0 ∨ 60 < n then 1 else r2_least n w0 knee b / b

def bend (n w0 bent : ℕ) (knee v : ℝ) : ℝ := v - (1 - odds n w0 bent knee) * min v knee

theorem odds_le {n} : odds n w bent z ≤ 1 ∨ rn_omega n 0 w * r2_slope n 1 0 < 0 := by
  refine (le_or_gt _ _).imp_left fun h => ?_
  --> h : 0 ≤ rn_omega n 0 w * r2_slope n 1 0  ⊢ odds n w bent z ≤ 1
  rw [odds, r2_least]; split_ifs; /-> h✝ : bent = 0 ∨ 60 < n  ⊢ 1 ≤ 1 -/ exacts [le_rfl, div_le_one_of_le₀ (min_le_left ..) h, div_self_le_one _]

variable [A : Args]

def seq (d : Draw) (j : ℕ) : ℕ := sample ((randint d 1 4294967296 + j) % 4294967296) (part d 0)

def Owes (u : ℕ) (d : Draw) (w th : ℕ) : Prop := u + 1 + ∑ j ∈ range (w % 16777216), seq d (j + 1) ≤ w / 16777216 + (w % 16777216 + 1) * th

def Never (u : ℕ) (d : Draw) (θ : ℝ) : Prop := ∀ k ≤ 16777216, ((k : ℕ) + 1) * θ < u + 1 + ∑ j ∈ range k, (seq d (j + 1) : ℝ)

theorem Never.ne (N : Never u d θ) (l : th ≤ θ) (h : Owes u d w th) : w / 16777216 ≠ 0 := by
  have := N (w % 16777216) (by omega)
  --> this : (↑(w % 16777216) + 1) * θ < ↑u + 1 + ∑ j ∈ range (w % 16777216), ↑(seq d (j + 1))
  grw [← l] at this; norm_cast at this; rw [Owes] at h; /-> h : u + 1 + ∑ j ∈ range (w % 16777216), seq d (j + 1) ≤ w / 16777216 + (w % 16777216 + 1) * th;  this : (w % 16777216 + 1) * th < u + 1 + ∑ x ∈ range (w % 16777216), seq d (x + 1) -/ omega

theorem Owes.pack {x k} (l : k < 16777216) (h : u + 1 + ∑ j ∈ range k, seq d (j + 1) ≤ x + (k + 1) * th) : Owes u d (16777216 * x + k) th := by
  rw [Owes, Nat.mul_add_mod, Nat.mod_eq_of_lt l]; /-> ⊢ u + 1 + ∑ j ∈ range k, seq d (j + 1) ≤ (16777216 * x + k) / 16777216 + (k + 1) * th -/ omega

theorem Owes.pay (h : Owes u d w th) (r) : Owes u d (pay w th r d) th := by
  rw [Core.pay]
  --> ⊢ Owes u d (stage w th r d (rn_stages r)) th
  induction rn_stages r using Nat.strong_induction_on with | _ i ih
  --> i : ℕ;  ih : ∀ m < i, Owes u d (stage w th r d m) th  ⊢ Owes u d (stage w th r d i) th
  replace h : Owes u d (stage.old w th r d i) th := by rw [stage.old]; split; /-> h✝ : i = 0  ⊢ Owes u d w th -/ exacts [h, ih _ (by omega)]
  have l : stage.k w th r d i ≤ _ := (stage.k.eq_1 ..).trans_le (min_le_right ..)
  --> l : stage.k w th r d i ≤ 16777215 - stage.old w th r d i % 16777216
  rw [stage.def]; refine .pack (by omega) ?_
  --> ⊢ u + 1 + ∑ j ∈ range (stage.old w th r d i % 16777216 + stage.k w th r d i), seq d (j + 1) ≤ stage.old w th r d i / 16777216 + ∑ j ∈ range (stage.k w th r d i), sample ((pay.start d + (stage.old w th r d i % 16777216 + j + 1)) % 4294967296) (pay.d2 d) - stage.k w th r d i * th + (stage.old w th r d i % 16777216 + stage.k w th r d i + 1) * th
  rw [Owes] at h; simp only [pay.start, pay.d2, ← seq.eq_1]; rw [sum_range_add, add_right_comm _ _ 1, add_mul]; omega

theorem level_le (z0 : 0 ≤ z) (h : v ≤ z) : level u v ≤ 16777216 * z / size := by
  have k (h x a) : rn_ceil u h x a = a ∨ x < rn_ceil u h x a := by fun_induction rn_ceil <;> grind
  have : 0 ≤ size := by rw [size]; /-> ⊢ 0 ≤ ↑Z / 144115188075855872 * ↑Args.shrink -/ positivity
  rw [level, ← Nat.le_floor_iff (by positivity), tsub_le_iff_right]
  --> ⊢ 16777216 ≤ ⌊16777216 * z / size⌋₊ + rn_ceil u 8388608 (16777216 * (1.00000000123 - v / size)) 16777216
  refine (k ..).elim (fun e => e.ge.trans le_add_self) fun l => Nat.le_of_lt_succ ?_
  --> l : 16777216 * (1.00000000123 - v / size) < ↑(rn_ceil u 8388608 (16777216 * (1.00000000123 - v / size)) 16777216)
  --> ⊢ 16777216 < (⌊16777216 * z / size⌋₊ + rn_ceil u 8388608 (16777216 * (1.00000000123 - v / size)) 16777216).succ
  grw [h] at l
  --> l : 16777216 * (1.00000000123 - z / size) < ↑(rn_ceil u 8388608 (16777216 * (1.00000000123 - v / size)) 16777216)
  rify; /-> ⊢ 16777216 < ↑⌊16777216 * z / size⌋₊ + ↑(rn_ceil u 8388608 (16777216 * (1.00000000123 - v / size)) 16777216) + 1 -/ linear_combination l + Nat.lt_floor_add_one (16777216 * z / size)

theorem simple_kept : Simple (run.kept bent allow) := by delta run.kept rn_keep; /-> ⊢ Simple fun d => if bent = 0 ∨ 60 < Args.n then 1 else have b := rn_omega Args.n 0 Args.w0 * r2_slope Args.n 1 0; if ↑(randint (part d 1) 0 16777216) * b < 16777216 * r2_least Args.n Args.w0 (run.knee allow) b then 1 else 0 -/ simple

structure Knows (a s v : ℝ) : Prop where
  le : ∀ i d, sample i d ≤ 16777216
  mean (i) : EG (fun d => size * sample i d) (16777216 * (a + s + v))
  allow : ∀ goal tol, sx_allow A.n A.w0 A.w1 A.w2 A.w3 goal tol ≤ a
  sure : ∀ u < v, rn_sure A.n A.w0 A.w1 A.w2 A.w3 (s + u) ≠ 0
  pos : 0 ≤ a ∧ 0 ≤ s ∧ 0 < v ∧ 0 ≤ rn_omega A.n 0 A.w0 * r2_slope A.n 1 0

variable (K : Knows a s v)
include K

theorem le_size : a + s + v ≤ size := by
  have := (K.mean 0).ge (a := size * (16777216 : ℕ)) fun d => by gcongr; /-> d : Draw  ⊢ 0 ≤ size -/ exacts [by rw [size]; positivity, K.le ..]
  --> this : 16777216 * (a + s + v) ≤ size * ↑16777216
  push_cast at this; /-> this : 16777216 * (a + s + v) ≤ size * 16777216 -/ linarith

theorem size_pos : 0 < size := by have := K.pos; /-> this : 0 ≤ a ∧ 0 ≤ s ∧ 0 < v ∧ 0 ≤ rn_omega Args.n 0 Args.w0 * r2_slope Args.n 1 0 -/ linarith [le_size K]

theorem kept_ge : PG (run.kept bent allow · ≠ 0) (odds A.n A.w0 bent (run.knee allow)) := by
  refine (PG.rand_lt 0 (odds_le.resolve_right K.pos.2.2.2.not_gt) (n := 16777216) (by simp)).part 1 |>.mono (fun d h => ?_) le_rfl
  --> d : Draw
  --> h : ↑(randint (part d 1) 0 16777216) < ↑16777216 * odds Args.n Args.w0 bent (run.knee allow)
  --> ⊢ run.kept bent allow d ≠ 0
  rw [odds] at h; rw [run.kept]; split_ifs at *; /-> h✝ : bent = 0 ∨ 60 < Args.n;  h : ↑(randint (part d 1) 0 16777216) < ↑16777216 * 1  ⊢ 1 ≠ 0 -/ simp
  --> h✝ : ¬(bent = 0 ∨ 60 < Args.n)
  --> h : ↑(randint (part d 1) 0 16777216) < ↑16777216 * (r2_least Args.n Args.w0 (run.knee allow) (rn_omega Args.n 0 Args.w0 * r2_slope Args.n 1 0) / (rn_omega Args.n 0 Args.w0 * r2_slope Args.n 1 0))
  --> ⊢ rn_keep Args.n Args.w0 (run.knee allow) (part d 1) ≠ 0
  rw [rn_keep, if_pos]; /-> ⊢ 1 ≠ 0 -/ simp
  --> ⊢ ↑(randint (part d 1) 0 16777216) * (rn_omega Args.n 0 Args.w0 * r2_slope Args.n 1 0) < 16777216 * r2_least Args.n Args.w0 (run.knee allow) (rn_omega Args.n 0 Args.w0 * r2_slope Args.n 1 0)
  obtain e | p := K.pos.2.2.2.eq_or_lt
  --> e : 0 = rn_omega Args.n 0 Args.w0 * r2_slope Args.n 1 0
  · rw [← e, div_zero, mul_zero] at h; /-> h : ↑(randint (part d 1) 0 16777216) < 0 -/ norm_cast at h
  --> p : 0 < rn_omega Args.n 0 Args.w0 * r2_slope Args.n 1 0
  · rwa [← mul_div_assoc, lt_div_iff₀ p] at h

variable (ha : allow ≤ a) (t0 : 0 ≤ t) (k0 : 0 ≤ run.knee allow)
include ha t0 k0

theorem trial_ne {off} (e : (if run.kept bent allow d ≠ 0 then t else run.knee allow) = off) (l : off < v) (h : u < seq d 0)
    (N : Never u d (16777216 * (a + s + off) / size)) : run.trial bent s allow t u d ≠ 0 := by
  have k {u v} := level_le (u := u) (v := v) (z := a + s + off) (by have := K.pos; /-> K : Knows a s v✝;  l : off < v✝;  h : u✝ < seq d 0;  N : Never u✝ d (16777216 * (a + s + off) / size);  this : 0 ≤ a ∧ 0 ≤ s ∧ 0 < v✝ ∧ 0 ≤ rn_omega Args.n 0 Args.w0 * r2_slope Args.n 1 0  ⊢ 0 ≤ a + s + off -/ split_ifs at e <;> linarith)
  --> k : ∀ {u : ℕ} {v : ℝ}, v ≤ a + s + off → ↑(level u v) ≤ 16777216 * (a + s + off) / size
  have low : run.low bent s allow t ≤ (_ : ℝ) := (Nat.cast_le.2 (run.low.eq_1 ..).le).trans (k (by rw [← e]; gcongr; /-> ⊢ min t (run.knee allow) ≤ if run.kept bent allow d ≠ 0 then t else run.knee allow -/ split <;> simp))
  --> low : ↑(run.low bent s allow t) ≤ 16777216 * (a + s + off) / size
  generalize _ / size = θ at *
  --> θ : ℝ;  N : Never u d θ;  k : ∀ {u : ℕ} {v : ℝ}, v ≤ a + s + off → ↑(level u v) ≤ θ
  --> low : ↑(run.low bent s allow t) ≤ θ
  have lu : run.low bent s allow t < u + 1 := by rify; /-> ⊢ ↑(run.low bent s allow t) < ↑u + 1 -/ exact low.trans_lt (by simpa using N 0)
  have o := (Owes.pack (u := u) (d := d) (th := run.low bent s allow t) (x := u + 1 - run.low bent s allow t) (k := 0) (by simp) (by simp; omega)).pay (rn_budget 0 16777216)
  --> o : Owes u d (pay (16777216 * (u + 1 - run.low bent s allow t) + 0) (run.low bent s allow t) (rn_budget 0 16777216) d) (run.low bent s allow t)
  rw [seq] at h; rw [add_zero] at o h
  --> h : u < sample (randint d 1 4294967296 % 4294967296) (part d 0)
  --> o : Owes u d (pay (16777216 * (u + 1 - run.low bent s allow t)) (run.low bent s allow t) (rn_budget 0 16777216) d) (run.low bent s allow t)
  rw [run.trial, if_neg (by omega), run.unpaid, if_neg (N.ne low o), e, run.finish, if_neg]; /-> ⊢ rn_sure Args.n Args.w0 Args.w1 Args.w2 Args.w3 (s + off) ≠ 0 -/ exact K.sure _ l
  --> ⊢ ¬Core.round bent s allow t (pay (16777216 * (u + 1 - run.low bent s allow t)) (run.low bent s allow t) (rn_budget 0 16777216) d) off d 13 / 16777216 = 0
  generalize pay .. = w at *
  --> w : ℕ;  o : Owes u d w (run.low bent s allow t)
  --> ⊢ ¬Core.round bent s allow t w off d 13 / 16777216 = 0
  suffices ∀ i, Core.round bent s allow t w off d (2 * i) ≤ θ ∧
      Owes u d (Core.round bent s allow t w off d (2 * i + 1)) (Core.round bent s allow t w off d (2 * i)) from (this 6).elim N.ne
  have E := round.def bent s allow t w off d
  simp only [round.old] at E
  intro i
  --> i : ℕ
  induction i with | zero => rw [E, E (_ + 1)]; exact ⟨low, o⟩ | succ i ih =>
  --> ih : ↑(Core.round bent s allow t w off d (2 * i)) ≤ θ ∧ Owes u d (Core.round bent s allow t w off d (2 * i + 1)) (Core.round bent s allow t w off d (2 * i))
  --> ⊢ ↑(Core.round bent s allow t w off d (2 * (i + 1))) ≤ θ ∧ Owes u d (Core.round bent s allow t w off d (2 * (i + 1) + 1)) (Core.round bent s allow t w off d (2 * (i + 1)))
  have a := E (2 * i + 2); have b := E (2 * i + 3); have n := ih.elim N.ne
  --> K : Knows a✝ s v;  ha : allow ≤ a✝;  k : ∀ {u : ℕ} {v : ℝ}, v ≤ a✝ + s + off → ↑(level u v) ≤ θ
  --> n : Core.round bent s allow t w off d (2 * i + 1) / 16777216 ≠ 0
  clear E
  simp [-Nat.div_eq_zero_iff, n] at a b
  --> a : Core.round bent s allow t w off d (2 * i + 2) = max (Core.round bent s allow t w off d (2 * i)) (level 16777216 (rn_eval Args.n Args.w0 Args.w1 Args.w2 Args.w3 (rn_regoal Args.n (i + 1) run.finish.most (Core.round bent s allow t w off d (2 * i + 1) % 16777216)) (s + off) + s + off))
  rw [mul_add_one, b]
  refine ⟨by rw [a, Nat.cast_max]; exact max_le ih.1 (k (by rw [rn_eval]; split; exacts [by grw [← K.pos.1], by grw [K.allow]])), .pay (.pack (Nat.mod_lt _ (by simp)) (le_trans ih.2 ?_)) _⟩
  have := Nat.mul_le_mul_left (Core.round bent s allow t w off d (2 * i + 1) % 16777216 + 1) ((le_max_left ..).trans a.ge)
  --> this : (Core.round bent s allow t w off d (2 * i + 1) % 16777216 + 1) * Core.round bent s allow t w off d (2 * i) ≤ (Core.round bent s allow t w off d (2 * i + 1) % 16777216 + 1) * Core.round bent s allow t w off d (2 * i + 2)
  --> ⊢ (long)
  rw [Nat.mul_sub]; clear * - this; /-> a : ℝ  ⊢ (long) -/ omega

theorem trial_ge {x} (h : EG (fun d => max (v - if run.kept bent allow d ≠ 0 then t else run.knee allow) 0) x) :
    Rate x size fun d => run.trial bent s allow t (randint d 0 16777216) d := by
  have := size_pos K; obtain ⟨_, _, -⟩ := K.pos
  --> this : 0 < size;  left✝¹ : 0 ≤ a;  left✝ : 0 ≤ s
  refine ⟨max (size⁻¹ * x) 0, by simp, max_rec' _ ?_ (.zero le_rfl), by grw [← le_max_left]; /-> ⊢ x ≤ size * (size⁻¹ * x) -/ simp [field]⟩
  --> ⊢ PG (fun x => (fun d => run.trial bent s allow t (randint d 0 16777216) d) x ≠ 0) (size⁻¹ * x)
  let off (k : ℕ) := if k ≠ 0 then t else run.knee allow
  refine PG.mono (EG.bind (f := run.kept bent allow) (g := fun k d => ind (off k < v ∧ randint d 0 16777216 < seq d 0 ∧
    Never (randint d 0 16777216) d (16777216 * (a + s + off k) / size))) (fun k => size⁻¹ * max (v - off k) 0) (h.const_mul (by positivity))
    (fun d => ?_) simple_kept (by delta run.kept Never seq; indep)) (fun d h => trial_ne K ha t0 k0 rfl h.1 h.2.1 h.2.2) le_rfl
  --> d : Draw
  --> ⊢ EG (fun d_1 => ind (off (run.kept bent allow d) < v ∧ randint d_1 0 16777216 < seq d_1 0 ∧ Never (randint d_1 0 16777216) d_1 (16777216 * (a + s + off (run.kept bent allow d)) / size))) (size⁻¹ * max (v - off (run.kept bent allow d)) 0)
  have : 0 ≤ off (run.kept bent allow d) := ite_nonneg t0 k0
  generalize off _ = o at *
  --> o : ℝ;  this : 0 ≤ o
  --> ⊢ EG (fun d => ind (o < v ∧ randint d 0 16777216 < seq d 0 ∧ Never (randint d 0 16777216) d (16777216 * (a + s + o) / size))) (size⁻¹ * max (v - o) 0)
  by_cases! l : v ≤ o
  --> l : v ≤ o
  · exact PG.zero (by simp [l])
  --> l : o < v
  refine (Debt.unpaid (G := (sample · ·)) (P := 4294967296) (θ := 16777216 * (a + s + o) / size) (fun i => ((K.mean i).const_mul (a := size⁻¹) (by positivity)).mono (fun _ => by simp [field]) le_rfl)
    (fun _ _ => Nat.cast_le.2 (K.le ..)) (by simp) (by simp) (by positivity) 16777216).mono (fun d h => ⟨l, Nat.cast_lt.1 h.1, h.2⟩) ?_
  --> ⊢ size⁻¹ * max (v - o) 0 ≤ (size⁻¹ * (16777216 * (a + s + v)) - 16777216 * (a + s + o) / size) / ↑16777216
  rw [max_eq_left (by linarith)]; /-> ⊢ size⁻¹ * (v - o) ≤ (size⁻¹ * (16777216 * (a + s + v)) - 16777216 * (a + s + o) / size) / ↑16777216 -/ exact le_of_eq (by ring)

theorem trials_hits {x} (b0 : 0 < b) (l : b * size ≤ run.k b) (h : EG (fun d => max (v - if run.kept bent allow d ≠ 0 then t else run.knee allow) 0) x) :
    Hits (b * x) fun d => if run.low bent s allow t < 16777216 then run.trials typ bent s allow b t d else 0 := by
  have := size_pos K; have p := l.trans_lt' (c := 0) (by positivity)
  --> this : 0 < size;  p : 0 < ↑(run.k b)
  obtain ⟨q, q0, h, e⟩ := trial_ge K ha t0 k0 h
  --> q : ℝ;  q0 : q ≥ 0
  --> h : PG (fun x => (fun d => run.trial bent s allow t (randint d 0 16777216) d) x ≠ 0) q
  --> e : x ≤ size * q
  have r : Rate (b * x / run.k b) (b * size / run.k b) fun d => min 1 (run.trial bent s allow t (randint d 0 16777216) d) :=
    ⟨q, q0, by simpa, by grw [e]; /-> ⊢ b * (size * q) / ↑(run.k b) ≤ b * size / ↑(run.k b) * q -/ simp [field]⟩
  refine (Hits.sum (n := run.k b) fun i _ => r.coin (by positivity) (by bound) i 1125899906842624 (by simp)).mono (fun d => ?_) (by simp [field])
  --> d : Draw
  --> ⊢ (∑ i ∈ range (run.k b), if ↑(randint d i 1125899906842624) < ↑1125899906842624 * (b * size / ↑(run.k b)) then min 1 (run.trial bent s allow t (randint (part d i) 0 16777216) (part d i)) else 0) ≤ …
  split; swap
  --> h✝ : ¬run.low bent s allow t < 16777216
  --> ⊢ (∑ i ∈ range (run.k b), if ↑(randint d i 1125899906842624) < ↑1125899906842624 * (b * size / ↑(run.k b)) then min 1 (run.trial bent s allow t (randint (part d i) 0 16777216) (part d i)) else 0) ≤ 0
  · exact sum_nonpos fun i _ => by rw [run.trial, if_pos (Or.inl ((randint_lt _ _ (by simp)).trans_le (by omega)))]; /-> i : ℕ;  x✝ : i ∈ range (run.k b)  ⊢ (if ↑(randint d i 1125899906842624) < ↑1125899906842624 * (b * size / ↑(run.k b)) then min 1 0 else 0) ≤ 0 -/ simp
  --> h✝ : run.low bent s allow t < 16777216  ⊢ … ≤ run.trials typ bent s allow b t d
  rw [← mul_div_assoc, Nat.cast_ofNat, ← run.p, run.trials]
  --> ⊢ (∑ i ∈ range (run.k b), if ↑(randint d i 1125899906842624) < run.p b then … else 0) ≤ hits typ bent s allow b t d (run.k b)
  induction run.k b with | zero => simp | succ k ih =>
  --> k : ℕ
  --> ih : (∑ i ∈ range k, if ↑(randint d i 1125899906842624) < run.p b then min 1 (run.trial bent s allow t (randint (part d i) 0 16777216) (part d i)) else 0) ≤ hits typ bent s allow b t d k
  --> ⊢ (∑ i ∈ range (k + 1), …) ≤ hits typ bent s allow b t d (k + 1)
  rw [sum_range_succ, hits.def, hits.old]; simp only [Nat.add_one_ne_zero, ↓reduceIte, Nat.add_sub_cancel]; gcongr; /-> ⊢ (if ↑(randint d k 1125899906842624) < run.p b then min 1 (run.trial bent s allow t (randint (part d k) 0 16777216) (part d k)) else 0) ≤ if 30 * (typ - 1) < hits typ bent s allow b t d k then 1 else if ↑(randint d k 1125899906842624) < run.p b then run.trial bent s allow t (randint (part d k) 0 16777216) (part d k) else 0 -/ split_ifs <;> simp

theorem run_hits (b0 : 0 < b) (l : t * b ≤ 1) : Hits (b * bend A.n A.w0 bent (run.knee allow) v) (run typ bent s · allow b t) := by
  delta run; by_cases! h : run.k b < b * size
  --> h : ↑(run.k b) < b * size
  --> ⊢ Hits … fun x => if ↑(run.k b) < b * size then 1000000 else run.exact bent s x allow t (↑(randint x 0 1125899906842624) / (1125899906842624 * b)) + if run.low bent s allow t < 16777216 then run.trials typ bent s allow b t (part x 0) else 0
  · exact .fail fun _ => (if_pos h).ge
  --> h : b * size ≤ ↑(run.k b)
  --> ⊢ Hits … fun x => if ↑(run.k b) < b * size then 1000000 else run.exact bent s x allow t (↑(randint x 0 1125899906842624) / (1125899906842624 * b)) + if run.low bent s allow t < 16777216 then run.trials typ bent s allow b t (part x 0) else 0
  simp only [if_neg h.not_gt]
  --> ⊢ Hits … fun x => …
  obtain ⟨x, h1, h2⟩ := split_mean (F := fun d => max (v - if run.kept bent allow d ≠ 0 then t else run.knee allow) 0)
    (G := fun d => min t v * ind (run.kept bent allow d ≠ 0)) (a := bend A.n A.w0 bent (run.knee allow) v)
    (((EG.const_mul (kept_ge K (bent := bent) (allow := allow)) (le_min K.pos.2.2.1.le k0)).add (.of_le fun _ => le_refl (v - min v (run.knee allow)))).mono
      (fun d => by rw [ind_eq]; clear * -; split <;> grind) (by rw [bend]; linarith)) (simple_kept.map fun k => max (v - if k ≠ 0 then t else _) 0)
  --> x : ℝ;  h1 : EG (fun d => max (v - if run.kept bent allow d ≠ 0 then t else run.knee allow) 0) x
  --> h2 : EG (fun d => min t v * ind (run.kept bent allow d ≠ 0)) (bend Args.n Args.w0 bent (run.knee allow) v - x)
  refine (Hits.add (X := b * _) (.of_prob ?_) ((trials_hits K ha t0 k0 b0 h h1).part 0) (by delta run.exact run.kept; indep)).le (by rw [← mul_add, sub_add_cancel])
  --> ⊢ PG (fun x => … ≠ 0) (b * (bend Args.n Args.w0 bent (run.knee allow) v - x))
  refine PG.mono (EG.bind (f := run.kept bent allow) (g := fun k d => ind (k ≠ 0 ∧ randint d 0 1125899906842624 / (1125899906842624 * b) < min t v))
    (fun k => b * (min t v * ind (k ≠ 0))) (h2.const_mul b0.le) (fun d => ?_) simple_kept (by delta run.kept; indep)) (fun d h => ?_) le_rfl
  --> d : Draw
  --> ⊢ EG (fun d_1 => ind (run.kept bent allow d ≠ 0 ∧ ↑(randint d_1 0 1125899906842624) / (1125899906842624 * b) < min t v)) (b * (min t v * ind (run.kept bent allow d ≠ 0)))
  · exact (EG.const_mul (rand_div b0 (v := min t v) (by grw [min_le_left]; linarith)) (ind_nonneg _)).mono (fun _ => (ind_and ..).ge) (by linarith)
  --> d : Draw
  --> h : run.kept bent allow d ≠ 0 ∧ ↑(randint d 0 1125899906842624) / (1125899906842624 * b) < min t v
  --> ⊢ run.exact bent s d allow t (↑(randint d 0 1125899906842624) / (1125899906842624 * b)) ≠ 0
  rw [lt_min_iff] at h
  --> h : run.kept bent allow d ≠ 0 ∧ … < t ∧ ↑(randint d 0 1125899906842624) / (1125899906842624 * b) < v
  rw [run.exact, if_pos ⟨h.2.1, h.1⟩]; /-> ⊢ rn_sure Args.n Args.w0 Args.w1 Args.w2 Args.w3 (s + ↑(randint d 0 1125899906842624) / (1125899906842624 * b)) ≠ 0 -/ exact K.sure _ h.2.2

omit t0 in
theorem at_hits (b0 : 0 ≤ b) : Hits (b * bend A.n A.w0 bent (run.knee allow) v) (begin.at typ bent s · allow b) := by
  obtain rfl | b0 := b0.eq_or_lt; /-> b0 : 0 ≤ 0  ⊢ Hits (0 * bend Args.n Args.w0 bent (run.knee allow) v) fun x => begin.at typ bent s x allow 0 -/ exact .zero (by simp)
  --> b0 : 0 < b
  delta begin.at; split
  --> h✝ : 1 < begin.at.t s allow b * b
  --> ⊢ Hits … fun x => rn_always Args.n Args.w0 Args.w1 Args.w2 Args.w3 s b x
  exacts [always K.sure b0 |>.le (by
    --> ⊢ b * bend Args.n Args.w0 bent (run.knee allow) v ≤ b * v
    have := K.pos.2.2.1; grw [bend, odds_le.resolve_right K.pos.2.2.2.not_gt]; simp), run_hits K ha (le_max_left ..) k0 b0 (by linarith)]

omit ha t0 k0

theorem begin_tested (b0 : 0 ≤ b) (ha : allow ≤ a) : Tested typ s b (allow + s) (bend A.n A.w0 bent (run.knee allow) v) (begin typ bent b s · allow) := by
  have k0 : 0 ≤ run.knee allow := sqrt_nonneg _
  rw [← begin.z]; delta Tested begin
  split; /-> h✝ : typ = 2  ⊢ Hits (b * bend Args.n Args.w0 bent (run.knee allow) v) fun x => begin.at typ bent s x allow b -/ exact at_hits K ha k0 b0
  --> h✝ : ¬typ = 2  ⊢ (long)
  by_cases! l : begin.z s allow < 1e-25; /-> l : begin.z s allow < 1e-25  ⊢ (long) -/ simp [l]
  --> l : 1e-25 ≤ begin.z s allow  ⊢ (long)
  simp only [if_neg l.not_gt]
  exact .inr ⟨by positivity, at_hits K ha k0 (by positivity)⟩

theorem begin_done (b0 : 0 ≤ b) (a0 : 0 ≤ allow) (ha : allow ≤ a) : Done typ bent s b (a + s + v) (bend A.n A.w0 bent (run.knee allow) v) (begin typ bent b s · allow) := by
  obtain ⟨-, s0, v0, o⟩ := K.pos
  --> s0 : 0 ≤ s;  v0 : 0 < v;  o : 0 ≤ rn_omega Args.n 0 Args.w0 * r2_slope Args.n 1 0
  have : 0 ≤ run.knee allow := sqrt_nonneg _
  exact (begin_tested K b0 ha).done s0 (by simpa) (add_le_add (by simpa) (by grw [bend, odds_le.resolve_right o.not_gt]; /-> ⊢ v - (1 - 1) * min v (run.knee allow) ≤ v -/ simp))

theorem elect_done (b0 : 0 ≤ b) (a0 : 0 ≤ allow) (ha : allow ≤ a) : Done typ bent s b (a + s + v) (bend A.n A.w0 bent (run.knee allow) v) (elect typ bent s b · allow) := by
  have D := begin_done (typ := typ) (bent := bent) K b0 a0 ha
  --> D : Done typ bent s b (a + s + v) (bend Args.n Args.w0 bent (run.knee allow) v) fun x => begin typ bent b s x allow
  delta elect; by_cases c : typ = 0 ∧ 1e-25 < allow; swap; /-> c : ¬(typ = 0 ∧ 1e-25 < allow)  ⊢ Done typ bent s b (a + s + v) … fun x => if typ = 0 ∧ 1e-25 < allow then elect.toss typ bent s b x allow (min allow (rn_knot Args.n allow s)) else begin typ bent b s x allow -/ simpa only [if_neg c]
  --> c : typ = 0 ∧ 1e-25 < allow
  --> ⊢ Done typ bent s b (a + s + v) … fun x => if typ = 0 ∧ 1e-25 < allow then elect.toss typ bent s b x allow (min allow (rn_knot Args.n allow s)) else begin typ bent b s x allow
  simp only [if_pos c]; obtain ⟨rfl, -⟩ := c
  --> D : Done 0 bent s b (a + s + v) (bend Args.n Args.w0 bent (run.knee allow) v) fun x => begin 0 bent b s x allow
  --> ⊢ Done 0 bent s b (a + s + v) … fun x => elect.toss 0 bent s b x allow …
  intro _; rw [if_neg (by simp), if_pos rfl, Nat.le_zero]; rintro ⟨-, rfl, rfl⟩
  --> a✝ : 0 < bend Args.n Args.w0 0 (run.knee allow) v;  b0 : 0 ≤ 6
  --> D : Done 0 0 s 6 (a + s + v) (bend Args.n Args.w0 0 (run.knee allow) v) fun x => begin 0 0 6 s x allow
  --> ⊢ Rate (arc 0 s (bend Args.n Args.w0 0 (run.knee allow) v)) ((a + s + v) ^ (2 - 0)) fun x => elect.toss 0 0 s 6 x allow …
  obtain ⟨p, s0, v0, o⟩ := K.pos
  --> p : 0 ≤ a;  s0 : 0 ≤ s;  v0 : 0 < v;  o : 0 ≤ rn_omega Args.n 0 Args.w0 * r2_slope Args.n 1 0
  have e (k v) : bend A.n A.w0 0 k v = v := by simp [bend, odds]
  have T := begin_tested (typ := 0) (bent := 0) K b0 ha
  --> T : Tested 0 s 6 (allow + s) (bend Args.n Args.w0 0 (run.knee allow) v) fun x => begin 0 0 6 s x allow
  have l := min_le_left allow (rn_knot A.n allow s); generalize min allow _ = k at l
  --> k : ℝ;  l : k ≤ allow  ⊢ Rate … ((a + s + v) ^ (2 - 0)) fun x => elect.toss 0 0 s 6 x allow k
  rw [e] at D T ⊢; replace D := D v0 (by simp); delta elect.toss
  --> T : Tested 0 s 6 (allow + s) v fun x => begin 0 0 6 s x allow
  --> D : Rate (arc 0 s v) ((a + s + v) ^ (2 - 0)) fun x => begin 0 0 6 s x allow
  --> ⊢ Rate (arc 0 s v) ((a + s + v) ^ (2 - 0)) fun x => begin 0 0 6 (if ↑(randint x 0 16777216) * allow < 16777216 * k then s else max s (k / 7)) (part x 0) allow
  refine toss (K := fun s d => begin 0 0 6 s d allow) ?_ (by positivity) l (by linarith only [ha, s0, v0])
  --> ⊢ ((Rate (arc 0 s v) ((a + s + v) ^ 2) fun d => begin 0 0 6 s d allow) ∧ Rate (arc 0 s v) ((a + s + v) ^ 2) fun d => begin 0 0 6 (max s (k / 7)) d allow) ∨ Rate (arc 0 s v) (k * (a + s + v)) fun d => begin 0 0 6 s d allow
  obtain h | h := le_total (k / 7) s; rw [max_eq_left h]; /-> h : k / 7 ≤ s  ⊢ (… ∧ Rate (arc 0 s v) ((a + s + v) ^ 2) fun d => begin 0 0 6 s d allow) ∨ … -/ exact .inl ⟨D, D⟩
  --> h : s ≤ k / 7
  obtain i | i := le_or_gt (s + v) (2 * (k / 7)); /-> i : s + v ≤ 2 * (k / 7) -/ exact .inr (T.small s0 v0 (by simpa) (by simpa) h i)
  --> i : 2 * (k / 7) < s + v
  have v1 : 0 < s + v - k / 7 := by linarith only [i, h, s0]
  have L : Knows a (k / 7) (s + v - k / 7) := ⟨K.le, fun i => (K.mean i).le (by linarith only), K.allow,
    fun u l => by rw [← add_sub_cancel s (_ + u)]; exact K.sure _ (by linarith only [l]), p, s0.trans h, v1, o⟩
  have := begin_done (typ := 0) (bent := 0) L b0 a0 ha
  --> this : Done 0 0 (k / 7) 6 (a + k / 7 + (s + v - k / 7)) (bend Args.n Args.w0 0 (run.knee allow) (s + v - k / 7)) fun x => begin 0 0 6 (k / 7) x allow
  rw [e] at this; rw [max_eq_right h]
  --> this : Done 0 0 (k / 7) 6 (a + k / 7 + (s + v - k / 7)) (s + v - k / 7) fun x => begin 0 0 6 (k / 7) x allow
  --> ⊢ (… ∧ Rate (arc 0 s v) ((a + s + v) ^ 2) fun d => begin 0 0 6 (k / 7) d allow) ∨ …
  exact .inl ⟨D, .le (this v1 (by simp)) (by rw [arc_eq, arc_eq] <;> linarith only [h, i]) (by linarith only)⟩

theorem core_tested (b0 : 0 ≤ b) (h : full = 0) : ∃ knee ≥ 0, ∃ N,
    Done typ bent s b (a + s + v) (bend A.n A.w0 bent knee v) N ∧ ∀ d, rn_core A.n A.w0 A.w1 A.w2 A.w3 A.shrink typ bent s b d = 1 + N d := by
  obtain ⟨_, _, _, -⟩ := K.pos
  --> left✝² : 0 ≤ a;  left✝¹ : 0 ≤ s;  left✝ : 0 < v
  simp only [Core.def, if_neg (not_not.2 h), if_neg (show ¬size ≤ s by linarith [le_size K])]
  --> ⊢ ∃ knee ≥ 0, ∃ N, … ∧ ∀ (d : Draw), 1 + elect typ bent s b d (sx_allow Args.n Args.w0 Args.w1 Args.w2 Args.w3 (rn_goal typ size b) (rn_tol Args.n typ size s b)) = 1 + N d
  exact ⟨_, sqrt_nonneg _, _, elect_done K b0 (by rw [sx_allow]; positivity) (K.allow (rn_goal typ size b) (rn_tol A.n typ size s b)), fun _ => rfl⟩

end
end Rain.Trial
end

section -- Rain.Spread
/-! Each quasi-random sample has the law of a random one. -/

namespace Rain
open Numerics Prob Chance MeasureTheory Chain
variable {i j N : ℕ} {d : Draw}

theorem spread_eq (i j N) : ∃ o, ∀ d, rn_spread i j N d = (randint d j N + o) % N ∧ o ≤ N := by
  refine ⟨N - rn_mul (i * rn_turn j % 4294967296) N, fun d => ⟨?_, Nat.sub_le ..⟩⟩
  --> d : Draw  ⊢ rn_spread i j N d = (randint d j N + (N - rn_mul (i * rn_turn j % 4294967296) N)) % N
  simp only [rn_spread]; generalize rn_mul .. = o
  --> o : ℕ
  --> ⊢ (if o ≤ randint d j N then randint d j N - o else randint d j N + (N - o)) = (randint d j N + (N - o)) % N
  obtain rfl | p := N.eq_zero_or_pos; /-> ⊢ (if o ≤ randint d j 0 then randint d j 0 - o else randint d j 0 + (0 - o)) = (randint d j 0 + (0 - o)) % 0 -/ simp [randint]
  --> p : N > 0
  have := randint_lt d j p
  --> this : randint d j N < N
  split; rw [Nat.mod_eq_sub_mod (by omega)]; /-> h✝ : o ≤ randint d j N  ⊢ randint d j N - o = (randint d j N + (N - o) - N) % N -/ all_goals rw [Nat.mod_eq_of_lt] <;> omega

theorem exists_spread (A : ℕ → Prop) (N : ℕ → ℕ) (i m) : ∃ f : Draw → Draw, MeasurePreserving f law law ∧
    ∀ d, (∀ j, A j → randint (f d) j (N j) = rn_spread i j (N j) d) ∧ ∀ k, ¬A (k.1.headD k.2) → f d k = part d m k := by
  classical
  choose o e l using fun j => spread_eq i j (N j)
  --> o : ℕ → ℕ;  e : ∀ (j : ℕ) (d : Draw), rn_spread i j (N j) d = (randint d j (N j) + o j) % N j
  --> l : ∀ (j : ℕ) (d : Draw), o j ≤ N j
  choose r P R using fun j => Debt.exists_turn (l j 0)
  --> r : ℕ → ↑unitInterval → ↑unitInterval;  P : ∀ (j : ℕ), MeasurePreserving (r j) volume volume
  let B (k : List ℕ × ℕ) := k.1 = [] ∧ A k.2
  let g (k) := if B k then r k.2 else id
  have G (k) : MeasurePreserving (g k) := by unfold g; split; /-> h✝ : B k  ⊢ MeasurePreserving (r k.2) volume volume -/ exacts [P _, .id _]
  refine ⟨_, .comp (g := fun d k => g k (d k)) (f := fun d k => d (if B k then [] else m :: k.1, k.2)) (μb := law)
    ⟨measurable_pi_lambda _ fun k => (G k).1.comp (measurable_pi_apply k), (Measure.infinitePi_map_pi _ fun k => (G k).1).trans (by simp only [(G _).2, law])⟩
    ⟨by fun_prop, Measure.map_infinitePi_infinitePi_of_inj fun a b => by clear * -; grind⟩, fun d => ⟨fun j a => ?_, fun k a => ?_⟩⟩
  --> d : Draw;  j : ℕ;  a : A j
  --> ⊢ randint (((fun d k => g k (d k)) ∘ fun d k => d (if B k then [] else m :: k.1, k.2)) d) j (N j) = rn_spread i j (N j) d
  · simp only [randint, uniform, Function.comp, g, B, a, and_self, if_true, R, e]
  --> d : Draw;  k : List ℕ × ℕ;  a : ¬A (k.1.headD k.2)
  --> ⊢ ((fun d k => g k (d k)) ∘ fun d k => d (if B k then [] else m :: k.1, k.2)) d k = part d m k
  simp [g, show ¬B k by clear * - a; grind, part]

theorem spread_mem {s : Finset ℕ} (i j) (h : s ⊆ .range N) : PG (rn_spread i j N · ∈ s) (s.card / N) :=
  let ⟨_, P, e⟩ := exists_spread (· = j) (fun _ => N) i 0
  (Debt.mean_comp (PG.rand_mem j h) P).mono (fun d => by simp only [(e d).1 j rfl, le_rfl]) le_rfl

theorem exists_ends (x q r p i m) : ∃ f : Draw → Draw, MeasurePreserving f law law ∧
    ∀ d, rn_far x q (f d) = rn_ahead x q i d (part d m) ∧ rn_near r p (f d) = rn_behind r p i d (part d m) := by
  refine (exists_spread (fun j => j = 35 ∨ j = 66) (fun j => 524288 * if j = 35 then rn_value x q else rn_total r p) i m).imp fun f => And.imp_right fun h d => ?_
  --> f : Draw → Draw
  --> h : ∀ (d : Draw), (∀ (j : ℕ), j = 35 ∨ j = 66 → randint (f d) j (524288 * if j = 35 then rn_value x q else rn_total r p) = rn_spread i j (524288 * if j = 35 then rn_value x q else rn_total r p) d) ∧ ∀ (k : List ℕ × ℕ), ¬(k.1.headD k.2 = 35 ∨ k.1.headD k.2 = 66) → f d k = part d m k
  --> d : Draw
  obtain ⟨a, b⟩ := h d
  --> a : ∀ (j : ℕ), j = 35 ∨ j = 66 → randint (f d) j (524288 * if j = 35 then rn_value x q else rn_total r p) = rn_spread i j (524288 * if j = 35 then rn_value x q else rn_total r p) d
  --> b : ∀ (k : List ℕ × ℕ), ¬(k.1.headD k.2 = 35 ∨ k.1.headD k.2 = 66) → f d k = part d m k
  simp only [forall_eq_or_imp, forall_eq, ↓reduceIte, Nat.reduceEqDiff] at a
  --> a : randint (f d) 35 (524288 * rn_value x q) = rn_spread i 35 (524288 * rn_value x q) d ∧ randint (f d) 66 (524288 * rn_total r p) = rn_spread i 66 (524288 * rn_total r p) d
  rw [rn_far, rn_near, rn_ahead, rn_behind, ← a.1, ← a.2, tail_again _ _ _ (by simp), rows_again _ _ _ (by simp)]
  refine ⟨if_ctx_congr .rfl (fun c => ?_) fun _ => rfl, ?_⟩
  --> c : 12 ≤ q ∧ q < 192
  --> ⊢ rn_tail 8 q 524288 (randint (f d) (4 * 8 + 3) (524288 * rn_layer (T.at 8 q (rn_flip x 16384) + rn_S + rn_case (T.key q (x / 16384))))) 1 (rn_flip x 16384) (x / 16384) (f d) = rn_tail 8 q 524288 (randint (f d) 35 (524288 * rn_value x q)) 1 (rn_flip x 16384) (x / 16384) (part d m)
  · rw [rn_value, if_pos c, T.at, T.key, ← mul_add_one]; exact (tail_uses (by clear * -; omega)).congr (A := fun j => ¬(j = 35 ∨ j = 66)) b
  --> ⊢ rn_rows 16 (2048 * r + rn_pos 0 (128 * 1 + 16 * (p / 12) + p % 12)) 524288 (randint (f d) (4 * 16 + 1 + min 1 1) (524288 * (rn_row (2048 * r + rn_pos 0 (128 * 1 + 16 * (p / 12) + p % 12)) / 65536))) 1 1 (f d) = rn_rows 16 (2048 * r + rn_pos 0 (128 * 1 + 16 * (p / 12) + p % 12)) 524288 (randint (f d) 66 (524288 * rn_total r p)) 1 1 (part d m)
  rw [rn_total]; exact (rows_uses (by clear * -; omega)).congr (A := fun j => ¬(j = 35 ∨ j = 66)) b

end Rain
end

section -- Rain.Sampler
/-! The sampler of a given word follows each track in proportion to its mass. -/

namespace Rain
open Finset Base Numerics Prob Search Chance

abbrev Args.of (w : Word) (shrink : ℕ) : Args := ⟨w.length, limb w 0, limb w 1, limb w 2, limb w 3, shrink⟩

def Samples [Args] (p : ℝ) : Prop := ∀ nth, (∀ d, Core.sample nth d ≤ 16777216) ∧ (Core.full = 0 → EG (fun d => Core.size * Core.sample nth d) (16777216 * p))

namespace Core
open Args (n shrink)
open Pair (Span)
noncomputable section
set_option maxHeartbeats 200000
variable {nth X i j k q w e m N : ℕ} {o wt : ℕ → ℕ} {x ρ : ℝ} {d : Draw}

theorem thin {P} {G : Draw → ℝ} (H : Span m N P) (h : EG G (N * x)) (p : ∀ d, 0 ≤ G d) (z : 0 ≤ x) (u : Uses (· ≠ j) G) : EG (fun d => ind (P (rn_spread nth j N d)) * G d) (m * x) := by
  obtain ⟨s, l, rfl, S⟩ := H.set
  --> s : Finset ℕ;  l : s ⊆ range N;  S : ∀ u ∈ s, P u;  H : Span (#s) N P
  --> ⊢ EG (fun d => ind (P (rn_spread nth j N d)) * G d) (↑(#s) * x)
  refine (EG.mul ((spread_mem nth j l).mono (fun _ => S _) le_rfl) h (by simp) p (by positivity) (Uses.indep (A := (· = j)) (by delta rn_spread; indep) u fun _ => id)).le ?_
  --> ⊢ ↑(#s) * x ≤ ↑(#s) / ↑N * (↑N * x)
  clear * - l; by_cases N = 0 <;> simp_all [field]

theorem worth_le {n a b c d e f g x0 x1 x2 x3 z} {w : ℕ → ℕ} : rn_worth n a b c d e f g x0 x1 x2 x3 z
    (w 0) (w 10) (w 20) (w 30) (w 40) (w 50) (w 60) (w 70) (w 80) (w 90) (w 100) (w 110) (w 120) (w 130) (w 140) (w 150) (w 160) (w 170) (w 180) (w 190) (w 200) (w 210) (w 220) ≤ 16777216 := by
  have this (v u c : ℕ) : (if v ≤ c then v else min c u) ≤ c := by split <;> omega
  delta rn_worth; exact this ..

variable [A : Args]

def scan (j q : ℕ) : ℕ → ℕ → ℕ → ℕ
  | 0, _, _ => 0
  | t + 1, i, r => if r < edge.mass j q (rn_edges i) then rn_edges i + 67108864 * (12 * (q / 12 - 1)) else scan j q t (i + 1) (r - edge.mass j q (rn_edges i))

theorem scan_span {t} (h : rn_has t i w = 1) :
    Span (edge.mass j q w) (∑ k ∈ range t, edge.mass j q (rn_edges (i + k))) (scan j q t i · = w + 67108864 * (12 * (q / 12 - 1))) := by
  induction t generalizing i with rw [rn_has] at h | zero => cases h | succ t ih =>
  --> ih : ∀ {i : ℕ}, rn_has t i w = 1 → Span (edge.mass j q w) (∑ k ∈ range t, edge.mass j q (rn_edges (i + k))) fun x => scan j q t i x = w + 67108864 * (12 * (q / 12 - 1))
  --> h : (if t + 1 = 0 ∨ rn_edges i = 0 then 0 else if rn_edges i = w then 1 else rn_has (t + 1 - 1) (i + 1) w) = 1
  --> ⊢ Span (edge.mass j q w) (∑ k ∈ range (t + 1), edge.mass j q (rn_edges (i + k))) fun x => scan j q (t + 1) i x = w + 67108864 * (12 * (q / 12 - 1))
  simp only [sum_range_succ', ← add_assoc, add_right_comm i _ 1, add_zero]; obtain ⟨-, ⟨⟩⟩ | ⟨-, h⟩ := ite_eq_iff.1 h
  --> h : (if rn_edges i = w then 1 else rn_has (t + 1 - 1) (i + 1) w) = 1
  --> ⊢ Span (edge.mass j q w) (∑ x ∈ range t, edge.mass j q (rn_edges (i + 1 + x)) + edge.mass j q (rn_edges i)) …
  obtain ⟨rfl, -⟩ | ⟨-, h⟩ := ite_eq_iff.1 h
  --> ih : ∀ {i_1 : ℕ}, rn_has t i_1 (rn_edges i) = 1 → Span (edge.mass j q (rn_edges i)) (∑ k ∈ range t, edge.mass j q (rn_edges (i_1 + k))) fun x => scan j q t i_1 x = rn_edges i + 67108864 * (12 * (q / 12 - 1))
  --> h✝ : (if t + 1 = 0 ∨ rn_edges i = 0 then 0 else if rn_edges i = rn_edges i then 1 else rn_has (t + 1 - 1) (i + 1) (rn_edges i)) = 1
  --> h : (if rn_edges i = rn_edges i then 1 else rn_has (t + 1 - 1) (i + 1) (rn_edges i)) = 1
  --> ⊢ Span (edge.mass j q (rn_edges i)) … fun x => scan j q (t + 1) i x = rn_edges i + 67108864 * (12 * (q / 12 - 1))
  · exact ⟨0, by simp, fun _ l => by simp [scan, l]⟩
  --> h : rn_has (t + 1 - 1) (i + 1) w = 1
  obtain ⟨o, l, h⟩ := ih h
  --> o : ℕ;  l : o + edge.mass j q w ≤ ∑ k ∈ range t, edge.mass j q (rn_edges (i + 1 + k))
  --> h : ∀ r < edge.mass j q w, (fun x => scan j q t (i + 1) x = w + 67108864 * (12 * (q / 12 - 1))) (o + r)
  exact ⟨edge.mass j q (rn_edges i) + o, by omega, fun u l => by simpa [scan, add_assoc] using h u l⟩

theorem edge_eq (u) : edge j q u = scan j q 6 (6 * form j q) u := by simp only [scan, add_assoc, Nat.reduceAdd]; rfl

theorem plan_eq (a : 12 ≤ q) (b : 2 * (q / 12) + j ≤ mid + 15) :
    V.p (width * j + q) = if j = 0 then 2 * rn_state (12 * min (q / 12) 16) (x0 / 16384) + 2 else form j (12 * (q / 12)) + 1 := by
  have l : q / 12 < lags := by rw [lags]; /-> ⊢ q / 12 < mid / 2 + 9 -/ omega
  have : plan.j (lags * j + q / 12) = j ∧ plan.l (lags * j + q / 12) = q / 12 := (Nat.div_mod_unique l.pos).2 ⟨add_comm .., l⟩
  rw [V.p, width, mul_assoc, Nat.mul_add_div (by simp), plan, this.1, this.2, if_neg (by omega)]

theorem seed_eq (a : 12 ≤ q) (b : q < 192) : seed (rn_state (12 * (q / 12)) (x0 / 16384) + 16 * (q % 12)) = (2048 * rn_value x0 q + shrink - 1) / shrink := by
  simp only [seed, last, rn_value, a, b, and_self, if_true, rn_state, rn_key, Nat.mul_div_right _ (by simp : 0 < 12), show 12 * (q / 12) < 120 ↔ q < 120 by omega,
    Nat.mul_mod_right, add_zero, ← mul_add, Nat.mul_div_right _ (by simp : 0 < 16), Nat.mul_add_mod, Nat.mod_mod]
  congr 6; /-> ⊢ rn_S * (18 * rn_flip x0 16384 + 8) + 9 * rn_S * (q % 12 / 6) = rn_S * (9 * (2 * rn_flip x0 16384 + q % 12 / 6) + 8) -/ ring

theorem V_eq (p : 0 < shrink) (a : 12 ≤ q) (b : 2 * (q / 12) + j ≤ mid + 15) :
    V (width * j + q) = if j = 0 then (2048 * rn_value x0 q + shrink - 1) / shrink else min 36028797018963968 ((255 + V.six (width * j + q) (form j q)) / 256) := by
  rw [V.def, plan_eq a b, show (width * j + q) % 12 = q % 12 by simp [width, mul_assoc]]
  obtain rfl | h := eq_or_ne j 0
  --> b : 2 * (q / 12) + 0 ≤ mid + 15  ⊢ (long)
  · by_cases h : q < 192; simp [h, seed_eq a h, show q / 12 ≤ 16 by omega]; /-> h : ¬q < 192  ⊢ (long) -/ simp [h, rn_value, Nat.div_eq_of_lt (Nat.sub_one_lt p.ne')]
  --> h : j ≠ 0  ⊢ (long)
  simp [h, form, Nat.add_mod, Nat.mul_mod]

theorem six_eq (a : 12 ≤ q) (l : q < width) (c) : V.six (width * (j + 1) + q) c = ∑ k ∈ range 6, edge.mass (j + 1) q (rn_edges (6 * c + k)) := by
  have this (i) : V.three (width * (j + 1) + q) (rn_trio i) = ∑ k ∈ range 3, edge.mass (j + 1) q (rn_edges (3 * i + k)) := by
    have this (u v) (h : u % 524288 = v % 524288) : u / 2048 % 256 * early V (width * (j + 1) + q) (V.at (width * (j + 1) + q) + u % 2048 % 64) = edge.mass (j + 1) q v := by
      simp only [show V.at (width * (j + 1) + q) = width * j + 12 * (q / 12 - 1) by clear * - a; rw [V.at, width, mul_add_one, mul_assoc]; omega, edge.mass, edge.at, Nat.add_sub_cancel]
      --> ⊢ u / 2048 % 256 * early V (width * (j + 1) + q) (width * j + 12 * (q / 12 - 1) + u % 2048 % 64) = v / 2048 % 256 * V (width * j + 12 * (q / 12 - 1) + v % 2048 % 64)
      rw [early_eq (by have := width.eq_1; rw [lags] at this; rw [mul_add]; omega), ← Nat.mod_mul_right_div_self, ← Nat.mod_mul_right_mod u 2048 256, h, Nat.mod_mul_right_div_self _ 2048 256, Nat.mod_mul_right_mod _ 2048 256]
    simp only [V.three, sum_range_succ, sum_range_zero, zero_add, add_zero, Nat.div_one]; rw [this, this, this] <;> rw [rn_trio] <;> clear * - <;> omega
  rw [V.six, ite_eq_right_iff.2 fun h => by simp [h, V.three], this, this, sum_range_add _ 3 3]; /-> ⊢ ∑ k ∈ range 3, edge.mass (j + 1) q (rn_edges (3 * (2 * c) + k)) + ∑ k ∈ range 3, edge.mass (j + 1) q (rn_edges (3 * (2 * c + 1) + k)) = ∑ x ∈ range 3, edge.mass (j + 1) q (rn_edges (6 * c + x)) + ∑ x ∈ range 3, edge.mass (j + 1) q (rn_edges (6 * c + (3 + x))) -/ simp [mul_add, ← mul_assoc, add_assoc]

theorem search_span (l : q < 96) : Span (rn_mul (rn_total root q) (V (width * mid + q))) Z (search · = q) := by
  have e (k) : cum (k + 1) = cum k + rn_mul (rn_total root k) (V (width * mid + k)) := by
    rw [cum.def, if_neg k.succ_ne_zero, early_eq (by simp), ite_eq_right_iff.2 fun h => by simp [h, rn_mul]]; /-> ⊢ cum (k + 1 - 1) + rn_mul (cum.a (k + 1)) (V (width * mid + (k + 1 - 1))) = … -/ rfl
  have mono : Monotone cum := monotone_nat_of_le_succ (by simp [e])
  refine ⟨cum q, (e q).ge.trans (mono l), fun u h => ?_⟩
  --> u : ℕ;  h : u < rn_mul (rn_total root q) (V (width * mid + q))  ⊢ (fun x => search x = q) (cum q + u)
  have b : cum q ≤ cum q + u ∧ cum q + u < cum (q + 1) := by simpa [e]
  clear h; generalize _ + u = r at *
  --> r : ℕ;  b : cum q ≤ r ∧ r < cum (q + 1)  ⊢ (fun x => search x = q) r
  have s {j} (h) (a : j ≤ q ∧ q < j + 2 * h) : letI j := j + h * min 1 (r + 1 - cum (min (j + h) 96)); j ≤ q ∧ q < j + h := by
    obtain c | c := le_or_gt (min (j + h) 96) q <;> have := mono c
    --> c : min (j + h) 96 ≤ q;  this : cum (min (j + h) 96) ≤ cum q
    · rw [min_eq_left] <;> omega
    --> c : q < min (j + h) 96;  this : cum q.succ ≤ cum (min (j + h) 96)
    rw [Nat.sub_eq_zero_of_le (b.2.trans_le this)]; simp; /-> ⊢ j ≤ q ∧ q < j + h -/ omega
  have : search.j7 r ≤ q ∧ q < search.j7 r + 1 := s (j := search.j6 r) 1 <| s (j := search.j5 r) 2 <| s (j := search.j4 r) 4 <| s (j := search.j3 r) 8 <|
    s (j := search.j2 r) 16 <| s (j := search.j1 r) 32 <| s (j := search.j0) 64 (by rw [search.j0]; /-> ⊢ 0 ≤ q ∧ q < 0 + 2 * 64 -/ omega)
  exact this.1.antisymm (Nat.le_of_lt_add_one this.2)

def track (nth : ℕ) (d : Draw) (i : ℕ) : ℕ := if i = 0 then 128 * sample.q nth d else if i ≤ mid then walk nth d (i - 1) / 524288 else 0

def Goes (o : ℕ → ℕ) (i u : ℕ) : Prop := edge (mid - i) (o i / 128) u / 524288 = o (i + 1)

def value (o : ℕ → ℕ) (i : ℕ) : ℕ := V (width * (mid - i) + o i / 128)

structure Given (X : ℕ) : Prop where
  len : 14 ≤ n ∧ n ≤ 240
  pre (k i : ℕ) : k = n + 1 - i → pre k = X / 2 ^ i % 2 ^ 60
  full : full = 0
  pos : 0 < shrink
  root : root = near n X

variable (G : Given X) (T : Track n X e 1 o wt ρ)
include G T

theorem value_eq (l : i ≤ mid) : letI q := o i / 128; q < width ∧ value o i < 36028797018963968 ∧ value o i =
    if mid - i = 0 then (2048 * rn_value x0 q + shrink - 1) / shrink else min 36028797018963968 ((255 + V.six (width * (mid - i) + q) (form (mid - i) q)) / 256) := by
  obtain ⟨a, -, b⟩ := T.state i l
  --> a : 12 ≤ o i / 128;  b : 2 * (o i / 128 / 12) ≤ 15 + i
  rw [value]; generalize o i / 128 = q at a b
  --> q : ℕ;  a : 12 ≤ q;  b : 2 * (q / 12) ≤ 15 + i
  --> ⊢ q < width ∧ V (width * (mid - i) + q) < 36028797018963968 ∧ V (width * (mid - i) + q) = if mid - i = 0 then (2048 * rn_value x0 q + shrink - 1) / shrink else min 36028797018963968 ((255 + V.six (width * (mid - i) + q) (form (mid - i) q)) / 256)
  have w : q < width := by rw [width, lags]; /-> ⊢ q < 12 * (mid / 2 + 9) -/ omega
  refine ⟨w, Nat.lt_of_div_eq_zero (by simp) (sum_eq_zero_iff.1 G.full _ (by grw [mem_range, mul_add_one, Nat.sub_le]; omega)), ?_⟩
  --> ⊢ V (width * (mid - i) + q) = if mid - i = 0 then (2048 * rn_value x0 q + shrink - 1) / shrink else min 36028797018963968 ((255 + V.six (width * (mid - i) + q) (form (mid - i) q)) / 256)
  exact V_eq G.pos a (by omega)

theorem step_span (l : i < mid) : Span (wt i * value o (i + 1)) (256 * value o i) (Goes o i) := by
  obtain ⟨j, a, b⟩ : ∃ j, mid - i = j + 1 ∧ mid - (i + 1) = j := ⟨_, by omega, rfl⟩
  obtain ⟨⟨sm, lo⟩, -, H, up⟩ := T.step i l
  --> H : rn_has 6 (6 * (12 * (X / 2 ^ (n - 27 - (i + 1) + 14) % 4 + 4 * (X / 2 ^ (n - 27 - (i + 1) + 12 + o i / 128 / 12) % 8)) + o i / 128 % 12)) (Rain.edge (o (i + 1) / 128 - 12 * (o i / 128 / 12 - 1)) (wt i) (o (i + 1) % 128) (o (i + 1) / 128 - 12 * (o i / 128 / 12 - 1))) = 1
  --> up : o (i + 1) / 128 < 12 * (o i / 128 / 12 - 1) + 36;  sm : wt i < 256
  --> lo : o i / 128 / 12 ≤ o (i + 1) / 128 / 12 + 1
  obtain ⟨w, lt, E⟩ := value_eq G T l.le
  --> w : o i / 128 < width;  lt : value o i < 36028797018963968
  --> E : value o i = if mid - i = 0 then (2048 * rn_value x0 (o i / 128) + shrink - 1) / shrink else min 36028797018963968 ((255 + V.six (width * (mid - i) + o i / 128) (form (mid - i) (o i / 128))) / 256)
  obtain ⟨c, -, hi⟩ := T.state i l.le
  --> c : 12 ≤ o i / 128;  hi : 2 * (o i / 128 / 12) ≤ 15 + i
  delta Goes; rw [value]; rw [← mid, b] at H; simp only [a, b, j.add_one_ne_zero, if_false, six_eq c w] at E ⊢
  --> H : rn_has 6 (6 * (12 * (X / 2 ^ (j + 14) % 4 + 4 * (X / 2 ^ (j + 12 + o i / 128 / 12) % 8)) + o i / 128 % 12)) … = 1
  --> E : value o i = min 36028797018963968 ((255 + ∑ k ∈ range 6, edge.mass (j + 1) (o i / 128) (rn_edges (6 * form (j + 1) (o i / 128) + k))) / 256)
  --> ⊢ Span (wt i * V (width * j + o (i + 1) / 128)) (256 * value o i) fun u => edge (j + 1) (o i / 128) u / 524288 = o (i + 1)
  generalize o i / 128 = q, o (i + 1) = v at *
  --> q v : ℕ
  --> H : rn_has 6 (6 * (12 * (X / 2 ^ (j + 14) % 4 + 4 * (X / 2 ^ (j + 12 + q / 12) % 8)) + q % 12)) (Rain.edge (v / 128 - 12 * (q / 12 - 1)) (wt i) (v % 128) (v / 128 - 12 * (q / 12 - 1))) = 1
  --> up : v / 128 < 12 * (q / 12 - 1) + 36;  lo : q / 12 ≤ v / 128 / 12 + 1;  w : q < width;  c : 12 ≤ q
  --> hi : 2 * (q / 12) ≤ 15 + i
  --> E : value o i = min 36028797018963968 ((255 + ∑ k ∈ range 6, edge.mass (j + 1) q (rn_edges (6 * form (j + 1) q + k))) / 256)
  --> ⊢ Span (wt i * V (width * j + v / 128)) (256 * value o i) fun u => edge (j + 1) q u / 524288 = v
  have f : form (j + 1) q = 12 * (X / 2 ^ (j + 14) % 4 + 4 * (X / 2 ^ (j + 12 + q / 12) % 8)) + q % 12 := by
    clear * - G; rw [form, G.pre _ (j + 14) (by omega), G.pre _ (j + 12 + q / 12) (by omega)]; /-> ⊢ 12 * (X / 2 ^ (j + 14) % 2 ^ 60 % 4 + 4 * (X / 2 ^ (j + 12 + q / 12) % 2 ^ 60 % 8)) + q % 12 = … -/ simp
  obtain ⟨u, le, S⟩ := scan_span (j := j + 1) (q := q) (f ▸ H)
  --> u : ℕ
  --> le : u + edge.mass (j + 1) q (Rain.edge (v / 128 - 12 * (q / 12 - 1)) (wt i) (v % 128) (v / 128 - 12 * (q / 12 - 1))) ≤ ∑ k ∈ range 6, edge.mass (j + 1) q (rn_edges (6 * form (j + 1) q + k))
  --> S : ∀ r < edge.mass (j + 1) q (Rain.edge (v / 128 - 12 * (q / 12 - 1)) (wt i) (v % 128) (v / 128 - 12 * (q / 12 - 1))), (fun x => scan (j + 1) q 6 (6 * form (j + 1) q) x = Rain.edge (v / 128 - 12 * (q / 12 - 1)) (wt i) (v % 128) (v / 128 - 12 * (q / 12 - 1)) + 67108864 * (12 * (q / 12 - 1))) (u + r)
  obtain ⟨k, k0, k1, k2⟩ : ∃ k, v / 128 - 12 * (q / 12 - 1) = k ∧ 12 * (q / 12 - 1) + k = v / 128 ∧ k < 64 := ⟨_, rfl, by clear * - lo up; /-> ⊢ 12 * (q / 12 - 1) + (v / 128 - 12 * (q / 12 - 1)) = v / 128 ∧ v / 128 - 12 * (q / 12 - 1) < 64 -/ omega⟩
  simp only [k0, edge.mass.eq_1 _ _ (Rain.edge ..), Chain.edge_fields (k2.trans (by simp)) sm (v.mod_lt (by simp)), edge.at, Nat.add_sub_cancel, add_assoc, Nat.mod_eq_of_lt k2, k1] at le
  --> le : u + wt i * V (width * j + v / 128) ≤ ∑ k ∈ range 6, edge.mass (j + 1) q (rn_edges (6 * form (j + 1) q + k))
  refine ⟨u, le.trans (by clear * - E lt; omega), fun r l => ?_⟩
  --> r : ℕ;  l : r < wt i * V (width * j + v / 128)  ⊢ (fun u => edge (j + 1) q u / 524288 = v) (u + r)
  beta_reduce at S ⊢; rw [edge_eq, S r, k0, Rain.edge]; clear * - k1 k2 sm; /-> ⊢ (67108864 * k + 524288 * (v % 128) + 2048 * wt i + k + 67108864 * (12 * (q / 12 - 1))) / 524288 = v -/ omega
  --> S : ∀ r < …, scan (j + 1) q 6 (6 * form (j + 1) q) (u + r) = …
  --> ⊢ r < edge.mass (j + 1) q (Rain.edge (v / 128 - 12 * (q / 12 - 1)) (wt i) (v % 128) (v / 128 - 12 * (q / 12 - 1)))
  simpa only [k0, edge.mass, Chain.edge_fields (k2.trans (by simp)) sm (v.mod_lt (by simp)), edge.at, Nat.add_sub_cancel, add_assoc, Nat.mod_eq_of_lt k2, k1]

theorem follows (zero : ∀ i > mid, o i = 0) : EG (fun d => ind (track nth d = o) * (size * sample nth d)) (trackMass n X e o wt * ρ / 2 ^ 54) := by
  obtain ⟨a, P, same⟩ : ∃ a, Packs n o a ∧ ∀ b, Packs n o b → ∀ i < mid, b i = a i := by
    obtain ⟨a, h⟩ : ∃ a, Packs n o a := ⟨Nat.rec (rn_push 1 (o 1 % 128)) fun i a => rn_push (if (n - 27 - (i + 1)) % 10 = 0 then 1 else a) (o (i + 2) % 128),
      fun i _ => by cases i <;> simp⟩
    exact ⟨a, h, fun b k i l => by induction i with rw [h _ l, k _ l] | zero => rfl | succ i ih => simp [ih l.le]⟩
  obtain ⟨f, law, ends⟩ := exists_ends (X % 2 ^ 60) (o (n - 27) / 128) (near n X) (o 0 / 128) nth (2 * nth + 1)
  --> f : Draw → Draw;  law : MeasureTheory.MeasurePreserving f Chance.law Chance.law
  --> ends : ∀ (d : Draw), rn_far (X % 2 ^ 60) (o (n - 27) / 128) (f d) = rn_ahead (X % 2 ^ 60) (o (n - 27) / 128) nth d (part d (2 * nth + 1)) ∧ rn_near (near n X) (o 0 / 128) (f d) = rn_behind (near n X) (o 0 / 128) nth d (part d (2 * nth + 1))
  have M := (Debt.mean_comp (T.mean a P G.len.2) law).const_mul Z.cast_nonneg; have z := T.nonneg
  --> M : EG (fun d => ↑Z * ↑(if min (rn_far (X % 2 ^ 60) (o (n - 27) / 128) (f d)) (rn_near (near n X) (o 0 / 128) (f d)) = 0 then 0 else worthOf n X e 1 0 a (rn_near (near n X) (o 0 / 128) (f d)) (rn_far (X % 2 ^ 60) (o (n - 27) / 128) (f d)))) (↑Z * (16777216 * ρ))
  --> z : 0 ≤ ρ
  simp only [ends] at M; clear ends law f
  --> M : EG (fun d => ↑Z * ↑(if min (rn_ahead (X % 2 ^ 60) (o (n - 27) / 128) nth d (part d (2 * nth + 1))) (rn_behind (near n X) (o 0 / 128) nth d (part d (2 * nth + 1))) = 0 then 0 else worthOf n X e 1 0 a (rn_behind (near n X) (o 0 / 128) nth d (part d (2 * nth + 1))) (rn_ahead (X % 2 ^ 60) (o (n - 27) / 128) nth d (part d (2 * nth + 1))))) (↑Z * (16777216 * ρ))
  generalize hF : (fun d => (Z * _ : ℝ)) = F at M
  --> F : Draw → ℝ
  --> hF : (fun d => ↑Z * ↑(if min (rn_ahead (X % 2 ^ 60) (o (n - 27) / 128) nth d (part d (2 * nth + 1))) (rn_behind (near n X) (o 0 / 128) nth d (part d (2 * nth + 1))) = 0 then 0 else worthOf n X e 1 0 a (rn_behind (near n X) (o 0 / 128) nth d (part d (2 * nth + 1))) (rn_ahead (X % 2 ^ 60) (o (n - 27) / 128) nth d (part d (2 * nth + 1))))) = F
  --> M : EG F (↑Z * (16777216 * ρ))
  have F0 (d) : 0 ≤ F d := by rw [← hF]; /-> ⊢ 0 ≤ (fun d => ↑Z * ↑(if min (rn_ahead (X % 2 ^ 60) (o (n - 27) / 128) nth d (part d (2 * nth + 1))) (rn_behind (near n X) (o 0 / 128) nth d (part d (2 * nth + 1))) = 0 then 0 else worthOf n X e 1 0 a (rn_behind (near n X) (o 0 / 128) nth d (part d (2 * nth + 1))) (rn_ahead (X % 2 ^ 60) (o (n - 27) / 128) nth d (part d (2 * nth + 1))))) d -/ positivity
  have U {B} (a : ∀ i, i % 4 ≠ 0 → B i) : Uses B F := .mono (fun d e => by
    --> T : Track n X e✝ 1 o wt ρ;  P : Packs n o a✝
    --> same : ∀ (b : ℕ → ℕ), Packs n o b → ∀ i < mid, b i = a✝ i
    --> hF : (fun d => ↑Z * ↑(if … then 0 else worthOf n X e✝ 1 0 a✝ … …)) = F;  B : ℕ → Prop
    --> a : ∀ (i : ℕ), i % 4 ≠ 0 → B i;  d e : Draw
    --> ⊢ F (mix (fun i => i % 4 ≠ 0) (fun i => i % 4 ≠ 0) d e) = F d
    simp only [← hF]; clear * -; delta rn_ahead rn_behind rn_spread; mix_simp) a
  have H (i) (l : i ≤ mid) : EG (fun d => ind ((∀ k < i, Goes o k (rn_spread nth (4 * k + 4) (256 * value o k) d)) ∧ search (rn_spread nth 0 Z d) = o 0 / 128) * F d)
      (value o i * (rn_total root (o 0 / 128) * (∏ k ∈ range i, (wt k / 256 : ℝ)) * ρ / 256)) := by
    clear hF; induction i with
    | zero =>
      --> l : 0 ≤ mid
      --> ⊢ EG (fun d => ind ((∀ k < 0, …) ∧ …) * F d) (↑(value o 0) * ((↑(rn_total root (o 0 / 128)) * ∏ k ∈ range 0, ↑(wt k) / 256) * ρ / 256))
      refine (thin (nth := nth) (j := 0) (search_span (q := o 0 / 128) (by have := T.state 0 l; omega)) M F0 (by positivity) (U (by clear * -; omega))).mono (by simp) ?_
      --> ⊢ ↑(value o 0) * … ≤ ↑(rn_mul (rn_total root (o 0 / 128)) (V (width * mid + o 0 / 128))) * (16777216 * ρ)
      grw [← Chain.le_mul, value, Nat.sub_zero]; /-> ⊢ ↑(V (width * mid + o 0 / 128)) * … ≤ ↑(rn_total root (o 0 / 128)) * ↑(V (width * mid + o 0 / 128)) / 2 ^ 32 * (16777216 * ρ) -/ linarith only
    | succ i ih =>
      --> ih : i ≤ mid → EG (fun d => ind ((∀ k < i, Goes o k (rn_spread nth (4 * k + 4) (256 * value o k) d)) ∧ search (rn_spread nth 0 Z d) = o 0 / 128) * F d) (↑(value o i) * ((↑(rn_total root (o 0 / 128)) * ∏ k ∈ range i, ↑(wt k) / 256) * ρ / 256))
      --> l : i + 1 ≤ mid
      --> ⊢ EG (fun d => ind ((∀ k < i + 1, …) ∧ …) * F d) (↑(value o (i + 1)) * ((↑(rn_total root (o 0 / 128)) * ∏ k ∈ range (i + 1), ↑(wt k) / 256) * ρ / 256))
      refine (thin (nth := nth) (j := 4 * i + 4) (x := rn_total root (o 0 / 128) * (∏ k ∈ range i, (wt k / 256 : ℝ)) * ρ / 65536) (step_span G T l) ((ih (Nat.le_of_lt l)).le (by push_cast; /-> ⊢ 256 * ↑(value o i) * ((↑(rn_total root (o 0 / 128)) * ∏ k ∈ range i, ↑(wt k) / 256) * ρ / 65536) ≤ ↑(value o i) * ((↑(rn_total root (o 0 / 128)) * ∏ k ∈ range i, ↑(wt k) / 256) * ρ / 256) -/ linarith only))
        (fun d => mul_nonneg (by simp) (F0 d)) (by positivity) fun d e => ?_).mono (fun d => ?_) (by rw [prod_range_succ]; push_cast; /-> ⊢ ↑(value o (i + 1)) * (↑(rn_total root (o 0 / 128)) * ((∏ x ∈ range i, ↑(wt x) / 256) * (↑(wt i) / 256)) * ρ / 256) ≤ ↑(wt i) * ↑(value o (i + 1)) * ((↑(rn_total root (o 0 / 128)) * ∏ x ∈ range i, ↑(wt x) / 256) * ρ / 65536) -/ linarith only)
      --> T : Track n X e✝ 1 o wt ρ;  d e : Draw
      --> ⊢ ind ((∀ k < i, Goes o k (rn_spread nth (4 * k + 4) (256 * value o k) (mix (fun x => x ≠ 4 * i + 4) (fun x => x ≠ 4 * i + 4) d e))) ∧ search (rn_spread nth 0 Z (mix (fun x => x ≠ 4 * i + 4) (fun x => x ≠ 4 * i + 4) d e)) = o 0 / 128) * F (mix (fun x => x ≠ 4 * i + 4) (fun x => x ≠ 4 * i + 4) d e) = ind ((∀ k < i, …) ∧ …) * F d
      · rw [U (by clear * -; omega)]; delta rn_spread; mix_simp
      --> d : Draw
      --> ⊢ ind (Goes o i (rn_spread nth (4 * i + 4) (256 * value o i) d)) * (ind ((∀ k < i, …) ∧ …) * F d) ≤ ind ((∀ k < i + 1, Goes o k (rn_spread nth (4 * k + 4) (256 * value o k) d)) ∧ search (rn_spread nth 0 Z d) = o 0 / 128) * F d
      simp only [Nat.forall_lt_succ_right, ind_and]; /-> ⊢ … * (ind … * ind (search (rn_spread nth 0 Z d) = o 0 / 128) * F d) ≤ ind (∀ k < i, …) * ind (Goes o i (rn_spread nth (4 * i + 4) (256 * value o i) d)) * ind (search (rn_spread nth 0 Z d) = o 0 / 128) * F d -/ linarith only
  have s0 : 0 ≤ size := by rw [size]; /-> ⊢ 0 ≤ ↑Z / 144115188075855872 * ↑shrink -/ positivity
  have x : x0 = X % 2 ^ 60 := (G.pre _ 0 rfl).trans (by simp)
  refine ((H _ le_rfl).const_mul (a := shrink / 2 ^ 57) (by positivity)).mono (fun d => ?_) ?_ <;> clear H U F0 M; swap
  --> ⊢ trackMass n X e o wt * ρ / 2 ^ 54 ≤ ↑shrink / 2 ^ 57 * (↑(value o mid) * ((↑(rn_total root (o 0 / 128)) * ∏ k ∈ range mid, ↑(wt k) / 256) * ρ / 256))
  · obtain ⟨a, b, -⟩ := T.state mid le_rfl
    --> P : Packs n o a✝;  same : ∀ (b : ℕ → ℕ), Packs n o b → ∀ i < mid, b i = a✝ i
    --> hF : (fun d => ↑Z * ↑(if … then 0 else worthOf n X e 1 0 a✝ … …)) = F;  a : 12 ≤ o mid / 128
    --> b : o mid / 128 % 12 / 6 = e
    have : 2048 * rn_value x0 (o mid / 128) ≤ shrink * value o mid := by
      rw [(value_eq G T le_rfl).2.2, if_pos (Nat.sub_self _)]; /-> ⊢ 2048 * rn_value x0 (o mid / 128) ≤ shrink * ((2048 * rn_value x0 (o mid / 128) + shrink - 1) / shrink) -/ exact le_smul_ceilDiv G.pos
    rw [x, Chain.value_eq a T.ends.2, b, Chain.layer] at this; rify at this; rw [trackMass]; delta mid at this ⊢
    --> this : 2048 * ↑(rn_layer (rn_S * (9 * (2 * rn_flip X 16384 + e) + 8) + idOf X 0 (o (n - 27) / 128))) ≤ ↑shrink * ↑(value o (n - 27))
    --> ⊢ (↑(rn_total (near n X) (o 0 / 128)) * ∏ i ∈ range (n - 27), ↑(wt i) / 256) * ↑(rn_layer (rn_S * (9 * (2 * rn_flip X 16384 + e) + 8) + idOf X 0 (o (n - 27) / 128))) * ρ / 2 ^ 54 ≤ ↑shrink / 2 ^ 57 * (↑(value o (n - 27)) * ((↑(rn_total root (o 0 / 128)) * ∏ k ∈ range (n - 27), ↑(wt k) / 256) * ρ / 256))
    linear_combination (norm := (rw [G.root]; linarith only)) (rn_total root (o 0 / 128) * (∏ k ∈ range (n - 27), (wt k / 256 : ℝ)) * ρ / 2 ^ 65) * this
  --> d : Draw
  --> ⊢ ↑shrink / 2 ^ 57 * (ind ((∀ k < mid, Goes o k (rn_spread nth (4 * k + 4) (256 * value o k) d)) ∧ search (rn_spread nth 0 Z d) = o 0 / 128) * F d) ≤ …
  rw [ind]; split; swap; /-> h✝ : ¬((∀ k < mid, Goes o k (rn_spread nth (4 * k + 4) (256 * value o k) d)) ∧ search (rn_spread nth 0 Z d) = o 0 / 128)  ⊢ ↑shrink / 2 ^ 57 * (0 * F d) ≤ ind (track nth d = o) * (size * ↑(sample nth d)) -/ simp [mul_nonneg, s0]
  --> h✝ : (∀ k < mid, Goes o k (rn_spread nth (4 * k + 4) (256 * value o k) d)) ∧ search (rn_spread nth 0 Z d) = o 0 / 128
  --> ⊢ ↑shrink / 2 ^ 57 * (1 * F d) ≤ ind (track nth d = o) * (size * ↑(sample nth d))
  obtain ⟨S, q : sample.q nth d = _⟩ := ‹_ ∧ _›
  --> S : ∀ k < mid, Goes o k (rn_spread nth (4 * k + 4) (256 * value o k) d)
  --> q : sample.q nth d = o 0 / 128
  have W (i) (l : i < mid) (h : walk.old nth d i = o i / 128) : walk nth d i / 524288 = o (i + 1) := by
    rw [walk.def, h, if_neg (Nat.ne_zero_of_lt (T.state i l.le).1)]; /-> ⊢ edge (mid - i) (o i / 128) (rn_spread nth (4 * i + 4) (256 * V (width * (mid - i) + o i / 128)) d) / 524288 = o (i + 1) -/ exact S i l
  have O (i) (l : i ≤ mid) : walk.old nth d i = o i / 128 := by
    induction i with rw [walk.old] | zero => exact q | succ i ih => simp [← W i l (ih (Nat.le_of_lt l)), Nat.div_div_eq_div_mul]
  replace W (i l) := W i l (O i l.le)
  --> W : ∀ i < mid, walk nth d i / 524288 = o (i + 1)
  have : track nth d = o := funext fun i => by
    --> i : ℕ  ⊢ track nth d i = o i
    rw [track]; split_ifs with a b
    --> P : Packs n o a✝;  same : ∀ (b : ℕ → ℕ), Packs n o b → ∀ i < mid, b i = a✝ i
    --> hF : (fun d => ↑Z * ↑(if … then 0 else worthOf n X e 1 0 a✝ … …)) = F;  a : i = 0
    --> ⊢ 128 * sample.q nth d = o i
    exacts [a ▸ q ▸ Nat.mul_div_cancel' (Nat.dvd_of_mod_eq_zero T.ends.1), by rw [W _ (by omega), Nat.sub_one_add_one a], (zero i (not_le.1 b)).symm]
  replace same : wordAt n a = wordAt n (acc nth d) := funext₂ fun _ _ => by
    --> ⊢ wordAt n a x✝¹ x✝ = wordAt n (acc nth d) x✝¹ x✝
    rw [wordAt, wordAt]; congr! 2; /-> a✝¹ : x✝ < n - 27 + 10;  a✝ : x✝ < n - 27  ⊢ a (n - 27 - (x✝ + 1)) = acc nth d (n - 27 - (x✝ + 1)) -/ exact (same _ (fun i l => by rw [acc.def, W i l]; rfl) _ (Nat.sub_lt (Nat.zero_lt_of_lt ‹_›) (by simp))).symm
  have f : sample.far nth d = rn_ahead x0 (o (n - 27) / 128) nth d (sample.d1 nth d) := congrArg (rn_ahead x0 · nth d _) (O _ le_rfl)
  simp only [this, ind_true, ← hF, ← x, ← sample.d1.eq_1, ← f, ← q, ← G.root, ← sample.near.eq_1]
  --> ⊢ ↑shrink / 2 ^ 57 * (1 * (↑Z * ↑(if min (sample.far nth d) (sample.near nth d) = 0 then 0 else worthOf n X e 1 0 a (sample.near nth d) (sample.far nth d)))) ≤ 1 * (size * ↑(sample nth d))
  rw [show worthOf .. = sample.worth nth d by
    rw [worthOf, same, ← (T.state 0 bot_le).2.1, ← q, ← G.root, far, show rn_flip X 8192 = rn_flip (X % 2 ^ 60) 8192 by clear * -; unfold rn_flip; /-> ⊢ (if X / 8192 % 2 = 0 then X % 8192 else 8192 - 1 - X % 8192) = if X % 2 ^ 60 / 8192 % 2 = 0 then X % 2 ^ 60 % 8192 else 8192 - 1 - X % 2 ^ 60 % 8192 -/ split_ifs <;> omega,
      ← x, ← G.pre _ 60 rfl, ← G.pre (n + 1 - 60 - 60) 120 (by omega), ← G.pre (n + 1 - 60 - 60 - 60) 180 (by omega)]
    delta sample.worth sample.worth.word sample.worth.block wordAt x1 x2 x3 mid; rfl, ← sample, size]
  --> ⊢ ↑shrink / 2 ^ 57 * (1 * (↑Z * ↑(sample nth d))) ≤ 1 * (↑Z / 144115188075855872 * ↑shrink * ↑(sample nth d))
  linarith only

end
end Core

theorem samples [Sample.Ok] {w : Word} {shrink : ℕ} (h : 14 ≤ w.length) (l : w.length ≤ 240) (p : 0 < shrink) : @Samples (.of w shrink) (phi w) := by
  letI A := Args.of w shrink
  refine fun nth => ⟨fun d => by rw [Core.sample]; split; exacts [bot_le, Core.worth_le], fun f => ?_⟩
  --> nth : ℕ;  f : Core.full = 0  ⊢ EG (fun d => Core.size * ↑(Core.sample nth d)) (16777216 * phi w)
  obtain ⟨X, top, e⟩ := exists_bits w
  --> X : ℕ;  top : X / 2 ^ List.length w = 1;  e : wordOf (List.length w) X = w
  have n : A.n = w.length := rfl
  have P (k i) (a : k = A.n + 1 - i) : Core.pre k = X / 2 ^ i % 2 ^ 60 := by
    induction k using Nat.strongRecOn generalizing i with | _ k ih =>
    --> ih : ∀ m < k, ∀ (i : ℕ), m = Args.n + 1 - i → Core.pre m = X / 2 ^ i % 2 ^ 60
    rw [Core.pre.def]; split
    --> h✝ : k < 2  ⊢ k = X / 2 ^ i % 2 ^ 60
    · rw [← @Chain.div_pow X w.length (i - w.length) _ (by omega), top]; interval_cases k
      --> ih : ∀ m < 0, ∀ (i : ℕ), m = Args.n + 1 - i → Core.pre m = X / 2 ^ i % 2 ^ 60;  a : 0 = Args.n + 1 - i
      --> h✝ : 0 < 2  ⊢ 0 = 1 / 2 ^ (i - List.length w) % 2 ^ 60
      · rw [Nat.div_eq_of_lt (Nat.one_lt_two_pow (by omega))]; rfl
      --> ih : ∀ m < 1, ∀ (i : ℕ), m = Args.n + 1 - i → Core.pre m = X / 2 ^ i % 2 ^ 60;  a : 1 = Args.n + 1 - i
      --> h✝ : 1 < 2  ⊢ 1 = 1 / 2 ^ (i - List.length w) % 2 ^ 60
      rw [Nat.sub_eq_zero_of_le (by omega)]; /-> ⊢ 1 = 1 / 2 ^ 0 % 2 ^ 60 -/ rfl
    --> h✝ : ¬k < 2
    --> ⊢ (2 * Core.pre.old k + (Core.pre.old k + (if Core.pre.i k < 60 then Args.w0 else if Core.pre.i k < 120 then Args.w1 else if Core.pre.i k < 180 then Args.w2 else Args.w3) / tr_two (Core.pre.i k % 60)) % 2) % 1152921504606846976 = X / 2 ^ i % 2 ^ 60
    have b := @bit_wordOf X i w.length
    --> b : rn_bit (enc (wordOf (List.length w) X)) i = if i < List.length w then (rn_bit X i + rn_bit X (i + 1)) % 2 else 0
    rw [e, if_pos (by omega), bit_eq, ← enc_drop, ← limb_bit w (by omega), bit_eq, bit_eq] at b
    --> b : (if i < 60 then limb w 0 else if i < 120 then limb w 1 else if i < 180 then limb w 2 else limb w 3) / 2 ^ (i % 60) % 2 = (X / 2 ^ i % 2 + X / 2 ^ (i + 1) % 2) % 2
    rw [Core.pre.old, if_neg (by omega), ih _ (by omega) (i + 1) (by omega), show Core.pre.i k = i by rw [Core.pre.i]; omega, ← Nat.add_mod_mod (_ % _)]
    --> ⊢ (2 * (X / 2 ^ (i + 1) % 2 ^ 60) + (X / 2 ^ (i + 1) % 2 ^ 60 + (if i < 60 then Args.w0 else if i < 120 then Args.w1 else if i < 180 then Args.w2 else Args.w3) / tr_two (i % 60) % 2) % 2) % 1152921504606846976 = X / 2 ^ i % 2 ^ 60
    erw [b, ← @Chain.div_pow X i 1 _ rfl]; generalize X / _ = Y; clear * -; /-> Y : ℕ  ⊢ (2 * (Y / 2 ^ 1 % 2 ^ 60) + (Y / 2 ^ 1 % 2 ^ 60 + (Y % 2 + Y / 2 ^ 1 % 2) % 2) % 2) % 1152921504606846976 = Y % 2 ^ 60 -/ omega
  obtain ⟨S, wt, ρ, T, U⟩ := exists_tracks h top one_lt_two
  --> S : ℕ → Finset (ℕ → ℕ);  wt : ℕ → (ℕ → ℕ) → ℕ → ℕ;  ρ : ℕ → (ℕ → ℕ) → ℝ
  --> T : ∀ e < 2, ∀ o ∈ S e, (∀ i > List.length w - 27, o i = 0) ∧ Track (List.length w) X e 1 o (wt e o) (ρ e o)
  --> U : Under 1 (2 ^ 78 * phi (wordOf (List.length w) X)) fun e => ∑ o ∈ S e, trackMass (List.length w) X e o (wt e o) * ρ e o
  have H (e he) := EG.sum fun o m => Core.follows (nth := nth) ⟨⟨h, l⟩, P, f, p, (P _ (A.n - 27 + 14) (by rw [Core.mid]; omega)).trans
    (Nat.mod_eq_of_lt ((Chain.near_root h top).2.trans (by simp)))⟩ (T e he o m).2 (T e he o m).1
  --> H : ∀ e < 2, EG (fun d => ∑ i ∈ S e, ind (Core.track nth d = i) * (Core.size * ↑(Core.sample nth d))) (∑ i ∈ S e, trackMass Args.n X e i (wt e i) * ρ e i / 2 ^ 54)
  rw [Under, if_pos rfl, e] at U
  --> U : 2 ^ 78 * phi w ≤ ∑ o ∈ S 0, trackMass (List.length w) X 0 o (wt 0 o) * ρ 0 o + ∑ o ∈ S 1, trackMass (List.length w) X 1 o (wt 1 o) * ρ 1 o
  refine ((H 0 two_pos).add (H 1 one_lt_two)).mono (fun d => ?_) (by simp only [← sum_div, n]; /-> ⊢ 16777216 * phi w ≤ (∑ i ∈ S 0, trackMass (List.length w) X 0 i (wt 0 i) * ρ 0 i) / 2 ^ 54 + (∑ i ∈ S 1, trackMass (List.length w) X 1 i (wt 1 i) * ρ 1 i) / 2 ^ 54 -/ linarith only [U])
  --> d : Draw
  --> ⊢ ∑ i ∈ S 0, ind (Core.track nth d = i) * (Core.size * ↑(Core.sample nth d)) + ∑ i ∈ S 1, ind (Core.track nth d = i) * (Core.size * ↑(Core.sample nth d)) ≤ Core.size * ↑(Core.sample nth d)
  classical
  have this (e he m) := ((T e he (Core.track nth d) m).2.state 0 bot_le).2.1
  --> this : ∀ e < 2, Core.track nth d ∈ S e → Core.track nth d 0 / 128 % 12 / 6 = e
  simp only [ind_eq, boole_mul, sum_ite_eq]; split_ifs with a b <;> try linarith only
  --> a : Core.track nth d ∈ S 0;  b : Core.track nth d ∈ S 1
  --> ⊢ Core.size * ↑(Core.sample nth d) + Core.size * ↑(Core.sample nth d) ≤ Core.size * ↑(Core.sample nth d)
  · cases (this 0 two_pos a).symm.trans (this 1 one_lt_two b)
  --> a : Core.track nth d ∉ S 0;  h✝ : Core.track nth d ∉ S 1  ⊢ 0 + 0 ≤ Core.size * ↑(Core.sample nth d)
  rw [add_zero, Core.size]; /-> ⊢ 0 ≤ ↑Core.Z / 144115188075855872 * ↑Args.shrink * ↑(Core.sample nth d) -/ positivity

end Rain
end

section -- Rain.Jobs
/-! `r2_run` estimates the charge. -/

namespace Rain.Jobs
open Chance Finset Prob Numerics Real Base Search Trial
open Exact (short)
open Master (omR omega_nonneg ramp rebate extra bow)
noncomputable section
set_option maxHeartbeats 200000
variable {w : Word} {n t i k m typ bent thin : ℕ} {s b z v : ℝ} {N : Draw → ℕ}

scoped macro:max F:term:max noWs "⟪" w:term "⟫" : term => `($F (limb $w 0) (limb $w 1) (limb $w 2) (limb $w 3))

def gap (w : Word) : ℝ := phi w - allow w

def Sure : Prop := ∀ w s, (rn_sure w.length)⟪w⟫ s = 0 → phi w ≤ allow w + s

/-- It is enough to count `v` for the ramp from `s`. -/
def Fair (w : Word) (bent : ℕ) (s v : ℝ) : Prop := v ≤ max (gap w - s) 0 ∧
  ∃ knee, if bent = 0 then v = max (gap w - s) 0 else omR w * r2_slope w.length 1 0 * (max (gap w - s) 0 - v) ≤ rebate gap knee w

theorem fair_max : Fair w bent s (max (gap w - s) 0) := ⟨le_rfl, 0, by simp [rebate]⟩

def om (t : ℕ) (w : Word) : ℝ := if t = 0 then 1 else omR w

def due (w : Word) (t : ℕ) (V : ℕ → ℝ) : ℝ := ∑ i ∈ range r2_ramps, om t w * r2_slope w.length t i * V i

def Paid (w : Word) (x : ℝ) : Prop := ∃ knee, ∑ t ∈ range 2, ∑ i ∈ range r2_ramps, ramp gap t i w - rebate gap knee w + bow gap w ≤ x

theorem om_nonneg : 0 ≤ om t w := ite_nonneg zero_le_one (omega_nonneg ..)

theorem sum_grid (f : ℕ → ℝ) : ∑ j ∈ range (m * k), f j = ∑ u ∈ range m, ∑ i ∈ range k, f (m * i + u) := by
  rw [sum_comm]; induction k <;> simp [mul_add, sum_range_add, *]

theorem sum_cut (f : ℕ → ℝ) (h : n ≤ m * k) : ∑ j ∈ range n, f j = ∑ u ∈ range m, ∑ i ∈ range k, if m * i + u < n then f (m * i + u) else 0 := by
  rw [← sum_grid fun j => if j < n then f j else 0, ← sum_filter]; congr; /-> ⊢ range n = {a ∈ range (m * k) | a < n} -/ grind

theorem sum_pairs (f : ℕ → ℕ → ℝ) : ∑ j ∈ range (m * k), f (j % m) (j / m) = ∑ u ∈ range m, ∑ i ∈ range k, f u i := by
  rw [sum_grid]; /-> ⊢ ∑ u ∈ range m, ∑ i ∈ range k, f ((m * i + u) % m) ((m * i + u) / m) = ∑ u ∈ range m, ∑ i ∈ range k, f u i -/ congr! with u hu <;> rw [mem_range] at hu <;> simp [Nat.mod_eq_of_lt, hu, Nat.mul_add_div hu.pos]

theorem hits_ite {c} [Decidable c] (h : c → Hits v N) : Hits (if c then v else 0) fun d => if c then N d else 0 := by
  split; /-> h✝ : c  ⊢ Hits v fun d => N d -/ exacts [h ‹_›, .zero le_rfl]

theorem rate_eq : rn_rate w.length (limb w 0) t i = if rn_direct w.length (limb w 0) t i = 0 then 0 else (if t = 0 then 1 else rn_omega w.length 0 (limb w 0)) * r2_slope w.length t i := by
  have this (n o w) : rn_weight n o w / rn_power n = rn_omega n o w := by
    induction n generalizing o <;> rw [rn_weight, rn_omega] <;> simp [rn_power]
    --> a✝ : ∀ (o : ℕ), rn_weight n✝ o w / rn_power n✝ = rn_omega n✝ o w
    --> ⊢ ↑(r2_wt o (rn_bit w n✝)) * rn_weight n✝ (r2_nxt o (rn_bit w n✝)) w / 3072 ^ (n✝ + 1) = ↑(r2_wt o (w / tr_two n✝ % 2)) / 3072 * rn_omega n✝ (r2_nxt o (w / tr_two n✝ % 2)) w
    simp [← ‹∀ o, _›, rn_power, rn_bit]; /-> ⊢ ↑(r2_wt o (w / tr_two n✝ % 2)) * rn_weight n✝ (r2_nxt o (w / tr_two n✝ % 2)) w / 3072 ^ (n✝ + 1) = … * (rn_weight n✝ (r2_nxt o (w / tr_two n✝ % 2)) w / 3072 ^ n✝) -/ ring
  rw [rn_rate, this]; clear this; /-> ⊢ (if … ∨ r2_slope (List.length w) t i = 0 then 0 else …) = if rn_direct (List.length w) (limb w 0) t i = 0 then 0 else (if t = 0 then 1 else rn_omega (List.length w) 0 (limb w 0)) * r2_slope (List.length w) t i -/ grind

def direct (w : Word) (V : ℕ → ℕ → ℝ) : ℝ := ∑ t ∈ range 2, ∑ i ∈ range r2_ramps, rn_rate w.length (limb w 0) t i * V t i

def Fairs (w : Word) (V : ℕ → ℕ → ℝ) : Prop := ∀ t < 2, ∀ i < r2_ramps, Fair w (t - i) (r2_from w.length t i) (V t i)

theorem Sure.ne (S : Sure) (u) (h : u < gap w - s) : (rn_sure w.length)⟪w⟫ (s + u) ≠ 0 := fun e => by rw [gap] at h; /-> h : u < phi w - allow w - s  ⊢ False -/ linarith [S _ _ e]

variable [ok : Run.Ok]

theorem paid {V : ℕ → ℕ → ℝ} (h : Fairs w V) : Paid w (∑ t ∈ range 2, due w t (V t) + bow gap w) := by
  obtain ⟨-, k, e⟩ := h 1 one_lt_two 0 ok.rn_periods.1
  --> k : ℝ
  --> e : if 1 - 0 = 0 then V 1 0 = max (gap w - r2_from (List.length w) 1 0) 0 else omR w * r2_slope (List.length w) 1 0 * (max (gap w - r2_from (List.length w) 1 0) 0 - V 1 0) ≤ rebate gap k w
  refine ⟨k, add_le_add (sub_le_comm.1 ?_) le_rfl⟩
  --> ⊢ ∑ t ∈ range 2, ∑ i ∈ range r2_ramps, ramp gap t i w - ∑ t ∈ range 2, due w t (V t) ≤ rebate gap k w
  simp only [due, ← sum_sub_distrib]
  --> ⊢ ∑ x ∈ range 2, ∑ x_1 ∈ range r2_ramps, (ramp gap x x_1 w - om x w * r2_slope (List.length w) x x_1 * V x x_1) ≤ rebate gap k w
  trans ∑ t ∈ range 2, ∑ i ∈ range r2_ramps, if t = 1 ∧ i = 0 then rebate gap k w else 0; swap
  --> ⊢ (∑ t ∈ range 2, ∑ i ∈ range r2_ramps, if t = 1 ∧ i = 0 then rebate gap k w else 0) ≤ rebate gap k w
  · simp [ite_and, ok.rn_periods.1]
  --> ⊢ … ≤ ∑ t ∈ range 2, ∑ i ∈ range r2_ramps, if t = 1 ∧ i = 0 then rebate gap k w else 0
  gcongr with t ht i hi
  --> t : ℕ;  ht : t ∈ range 2;  i : ℕ;  hi : i ∈ range r2_ramps
  --> ⊢ ramp gap t i w - om t w * r2_slope (List.length w) t i * V t i ≤ if t = 1 ∧ i = 0 then rebate gap k w else 0
  rw [mem_range] at ht hi; rw [ramp, om, ← mul_sub]; by_cases c : t = 1 ∧ i = 0
  --> ht : t < 2;  hi : i < r2_ramps;  c : t = 1 ∧ i = 0
  --> ⊢ (if t = 0 then 1 else omR w) * r2_slope (List.length w) t i * (max (gap w - r2_from (List.length w) t i) 0 - V t i) ≤ …
  · simpa [*] using e
  --> ht : t < 2;  hi : i < r2_ramps;  c : ¬(t = 1 ∧ i = 0)
  --> ⊢ (if t = 0 then 1 else omR w) * r2_slope (List.length w) t i * (max (gap w - r2_from (List.length w) t i) 0 - V t i) ≤ …
  obtain ⟨-, _, e⟩ := h t ht i hi
  --> e : if t - i = 0 then V t i = max (gap w - r2_from (List.length w) t i) 0 else … * (max (gap w - r2_from (List.length w) t i) 0 - V t i) ≤ rebate gap w✝ w
  rw [if_pos (by omega)] at e; /-> e : V t i = max (gap w - r2_from (List.length w) t i) 0 -/ simp [e, c]

def unit (n t : ℕ) : ℝ := if t = 0 then 2 ^ 53 * (rn_F / 1024) ^ (n - 27) else 2 ^ (min n 27 + 47) / rn_mu ^ (n - 27)

theorem direct_ne (h : rn_direct n k t i ≠ 0) : n < 27 ∧ rn_direct n k 1 0 ≠ 0 := by
  obtain ⟨a, b, -⟩ := ok.rn_gaps
  --> a : 14 ≤ rn_short;  b : rn_short < 28
  have : ¬n < 27 → rn_heavy n k = 0 := fun h => by rw [rn_heavy]; /-> h : ¬n < 27  ⊢ (long) -/ exact if_neg h
  simp only [rn_direct, rn_wet] at *; /-> h : (if n < if t = 0 then 14 else rn_short then 1 else if i < t then rn_heavy n k else 0) ≠ 0  ⊢ n < 27 ∧ (if n < if 1 = 0 then 14 else rn_short then 1 else if 0 < 1 then rn_heavy n k else 0) ≠ 0 -/ split_ifs at * <;> omega

section
variable (S : Sure) (hn : w.length < r2_N)
include S hn

theorem tested (typ bent) (h : 14 ≤ w.length) (l : w.length ≤ 240) (s0 : 0 ≤ s) (b0 : 0 ≤ b) :
    ∃ v, Fair w bent s v ∧ Done typ bent s b (phi w) v ((rn_test w.length)⟪w⟫ typ bent s b) := by
  by_cases! p : gap w - s ≤ 0
  --> p : gap w - s ≤ 0
  · exact ⟨_, fair_max, by simp [p, Done]⟩
  --> p : 0 < gap w - s
  have o := mul_nonneg (omega_nonneg w.length 0 (limb w 0)) (ok.r2_signs.2 _ hn 1 one_lt_two 0 ok.rn_periods.1).1
  --> o : 0 ≤ rn_omega (List.length w) 0 (limb w 0) * r2_slope (List.length w) 1 0
  have K (k) (hk : 0 < k) (f) := @core_tested (allow w) s b (gap w - s) typ bent (.of w k) (@Knows.mk (_) _ _ _ (fun i => (samples h l hk i).1)
    (fun i => ((samples h l hk i).2 f).le (by rw [gap]; linarith)) (sx_allow_le w) S.ne ⟨allow_nonneg w, s0, p, o⟩) b0 f
  --> K : ∀ (k : ℕ), 0 < k → Core.full = 0 → ∃ knee ≥ 0, ∃ N, Done typ bent s b (allow w + s + (gap w - s)) (bend Args.n Args.w0 bent knee (gap w - s)) N ∧ ∀ (d : Draw), rn_core Args.n Args.w0 Args.w1 Args.w2 Args.w3 Args.shrink typ bent s b d = 1 + N d
  have F (k d) (f) := (@Core.def (.of w k) typ bent s b d).trans (if_pos f)
  --> F : ∀ (k : ℕ) (d : Draw), Core.full ≠ 0 → rn_core Args.n Args.w0 Args.w1 Args.w2 Args.w3 Args.shrink typ bent s b d = 0
  dsimp only [Args.n, Args.w0, Args.w1, Args.w2, Args.w3, Args.shrink] at K F
  --> K : ∀ (k : ℕ), 0 < k → Core.full = 0 → ∃ knee ≥ 0, ∃ N, Done typ bent s b (allow w + s + (gap w - s)) (bend (List.length w) (limb w 0) bent knee (gap w - s)) N ∧ ∀ (d : Draw), rn_core (List.length w) (limb w 0) (limb w 1) (limb w 2) (limb w 3) k typ bent s b d = 1 + N d
  --> F : ∀ (k : ℕ) (d : Draw), Core.full ≠ 0 → rn_core (List.length w) (limb w 0) (limb w 1) (limb w 2) (limb w 3) k typ bent s b d = 0
  rw [show allow w + s + (gap w - s) = phi w by simp [gap]] at K
  --> K : ∀ (k : ℕ), 0 < k → Core.full = 0 → ∃ knee ≥ 0, ∃ N, Done typ bent s b (phi w) … N ∧ …
  obtain ⟨k, k0, T⟩ : ∃ k ≥ 0, Done typ bent s b (phi w) (bend w.length (limb w 0) bent k (gap w - s)) ((rn_test w.length)⟪w⟫ typ bent s b) := by
    delta rn_test
    --> ⊢ ∃ k ≥ 0, Done typ bent s b (phi w) … fun d => have v := rn_core (List.length w) (limb w 0) (limb w 1) (limb w 2) (limb w 3) 1 typ bent s b d; have u := if v ≠ 0 then v else rn_core (List.length w) (limb w 0) (limb w 1) (limb w 2) (limb w 3) 16777216 typ bent s b d; if u ≠ 0 then u - 1 else 1000000
    by_cases f : @Core.full (.of w 1) = 0
    --> f : Core.full = 0
    · obtain ⟨k, k0, N, T, e⟩ := K 1 one_pos f
      --> k : ℝ;  k0 : k ≥ 0;  N : Draw → ℕ
      --> T : Done typ bent s b (phi w) (bend (List.length w) (limb w 0) bent k (gap w - s)) N
      --> e : ∀ (d : Draw), rn_core (List.length w) (limb w 0) (limb w 1) (limb w 2) (limb w 3) 1 typ bent s b d = 1 + N d
      exact ⟨k, k0, by simpa [e]⟩
    --> f : ¬Core.full = 0
    by_cases g : @Core.full (.of w 16777216) = 0
    --> g : Core.full = 0
    · obtain ⟨k, k0, N, T, e⟩ := K _ (by simp) g
      --> k : ℝ;  k0 : k ≥ 0;  N : Draw → ℕ
      --> T : Done typ bent s b (phi w) (bend (List.length w) (limb w 0) bent k (gap w - s)) N
      --> e : ∀ (d : Draw), rn_core (List.length w) (limb w 0) (limb w 1) (limb w 2) (limb w 3) 16777216 typ bent s b d = 1 + N d
      exact ⟨k, k0, by simpa [e, F _ _ f]⟩
    --> g : ¬Core.full = 0
    refine ⟨0, le_rfl, Tested.done ?_ s0 le_rfl (by rw [bend, min_eq_right p.le]; /-> ⊢ s + (gap w - s - (1 - odds (List.length w) (limb w 0) bent 0) * 0) ≤ phi w -/ simp [gap, allow_nonneg])⟩
    --> ⊢ Tested typ s b s (bend (List.length w) (limb w 0) bent 0 (gap w - s)) …
    simp [F _ _ f, F _ _ g, Tested, Hits.fail]
  have le (bent) := (@odds_le k bent _ _).resolve_right o.not_gt
  --> le : ∀ (bent : ℕ), odds (List.length w) (limb w 0) bent k ≤ 1
  have : bend w.length (limb w 0) bent k (gap w - s) ≤ gap w - s := by grw [bend, le]; /-> ⊢ gap w - s - (1 - 1) * min (gap w - s) k ≤ gap w - s -/ simp
  refine ⟨_, ⟨le_max_of_le_left this, k, ?_⟩, T⟩
  --> ⊢ if bent = 0 then bend (List.length w) (limb w 0) bent k (gap w - s) = max (gap w - s) 0 else omR w * r2_slope (List.length w) 1 0 * (max (gap w - s) 0 - bend (List.length w) (limb w 0) bent k (gap w - s)) ≤ rebate gap k w
  rw [max_eq_left p.le, bend, sub_sub_cancel, rebate]; clear * - p s0 k0
  --> ⊢ if bent = 0 then gap w - s - (1 - odds (List.length w) (limb w 0) bent k) * min (gap w - s) k = gap w - s else … * ((1 - odds (List.length w) (limb w 0) bent k) * min (gap w - s) k) ≤ (omR w * r2_slope (List.length w) 1 0 - r2_least (List.length w) (enc w % 2 ^ 60) k (omR w * r2_slope (List.length w) 1 0)) * (max (gap w) 0 - max (gap w - k) 0)
  split; /-> h✝ : bent = 0  ⊢ gap w - s - (1 - odds (List.length w) (limb w 0) bent k) * min (gap w - s) k = gap w - s -/ simp [odds, *]
  --> h✝ : ¬bent = 0
  --> ⊢ omR w * r2_slope (List.length w) 1 0 * ((1 - odds (List.length w) (limb w 0) bent k) * min (gap w - s) k) ≤ (omR w * r2_slope (List.length w) 1 0 - r2_least (List.length w) (enc w % 2 ^ 60) k (omR w * r2_slope (List.length w) 1 0)) * (max (gap w) 0 - max (gap w - k) 0)
  have c : r2_least w.length (enc w % 2 ^ 60) k (omR w * r2_slope w.length 1 0) ≤ omR w * r2_slope w.length 1 0 := by rw [r2_least]; /-> ⊢ (if 18 ≤ List.length w ∧ List.length w ≤ 60 ∧ 0 < r2_sh2 (List.length w) ∧ 0 < k then min … (ms_signed (List.length w) (enc w % 2 ^ 60) (k / r2_sh2 (List.length w)) / r2_unit (List.length w)) else …) ≤ omR w * r2_slope (List.length w) 1 0 -/ split <;> simp
  rw [← mul_assoc]; refine mul_le_mul ?_ (by clear c; grind) (by positivity) (sub_nonneg.2 c)
  --> ⊢ omR w * r2_slope (List.length w) 1 0 * (1 - odds (List.length w) (limb w 0) bent k) ≤ omR w * r2_slope (List.length w) 1 0 - r2_least (List.length w) (enc w % 2 ^ 60) k (omR w * r2_slope (List.length w) 1 0)
  rw [odds]; split; /-> h✝ : bent = 0 ∨ 60 < List.length w  ⊢ omR w * r2_slope (List.length w) 1 0 * (1 - 1) ≤ omR w * r2_slope (List.length w) 1 0 - r2_least (List.length w) (enc w % 2 ^ 60) k (omR w * r2_slope (List.length w) 1 0) -/ simpa using c
  --> h✝ : ¬(bent = 0 ∨ 60 < List.length w)
  --> ⊢ … * (1 - r2_least (List.length w) (limb w 0) k (rn_omega (List.length w) 0 (limb w 0) * r2_slope (List.length w) 1 0) / (rn_omega (List.length w) 0 (limb w 0) * r2_slope (List.length w) 1 0)) ≤ …
  rw [← show limb w 0 = enc w % 2 ^ 60 by simp [limb], limb_short (by omega)] at c ⊢
  --> c : r2_least (List.length w) (enc w) k … ≤ …
  --> ⊢ … * (1 - r2_least (List.length w) (enc w) k (rn_omega (List.length w) 0 (enc w) * r2_slope (List.length w) 1 0) / (rn_omega (List.length w) 0 (enc w) * r2_slope (List.length w) 1 0)) ≤ … - r2_least (List.length w) (enc w) k …
  rw [← omR]; generalize omR w * _ = B at *
  --> B : ℝ;  c : r2_least (List.length w) (enc w) k B ≤ B
  --> ⊢ B * (1 - r2_least (List.length w) (enc w) k B / B) ≤ B - r2_least (List.length w) (enc w) k B
  by_cases z : B = 0 <;> simp_all [field]

theorem ramp_hits (bent b) (l : w.length ≤ 60) (s0 : 0 ≤ s) : ∃ v, Fair w bent s v ∧ Hits (b * v / thin) (rn_ramp w.length (enc w) bent s (b / thin)) := by
  simp only [mul_div_right_comm b]; generalize b / thin = b
  --> ⊢ ∃ v, Fair w bent s v ∧ Hits (b * v) (rn_ramp (List.length w) (enc w) bent s b)
  by_cases! b0 : b ≤ 0
  --> b0 : b ≤ 0
  · exact ⟨_, fair_max, .zero (by grw [b0, zero_mul])⟩
  --> b0 : 0 < b
  delta rn_ramp; simp only [if_neg b0.ne', ← short l (rn_always _), ← short l (rn_test _)]; split
  --> h✝ : List.length w < 14
  --> ⊢ ∃ v, Fair w bent s v ∧ Hits (b * v) fun d => rn_always (List.length w) (limb w 0) (limb w 1) (limb w 2) (limb w 3) s b d
  · exact ⟨_, fair_max, max_rec' (fun v => Hits (b * v) _) (always S.ne b0) (.zero (by simp))⟩
  --> h✝ : ¬List.length w < 14
  --> ⊢ ∃ v, Fair w bent s v ∧ Hits (b * v) fun d => rn_test (List.length w) (limb w 0) (limb w 1) (limb w 2) (limb w 3) 2 bent s b d
  obtain ⟨v, f, h⟩ := tested S hn 2 bent (by omega) (by omega) s0 b0.le
  --> v : ℝ;  f : Fair w bent s v
  --> h : Done 2 bent s b (phi w) v (rn_test (List.length w) (limb w 0) (limb w 1) (limb w 2) (limb w 3) 2 bent s b)
  exact ⟨v, f, (le_or_gt v 0).elim (fun h => .zero (by grw [h, mul_zero])) fun p => h p⟩

theorem word_hits : ∃ V, Fairs w V ∧ (w.length ≤ 60 → Hits (direct w V / thin) (rn_word thin w.length (enc w))) := by
  by_cases l : w.length ≤ 60; swap; /-> l : ¬List.length w ≤ 60 -/ exact ⟨_, fun _ _ _ _ => fair_max, l.elim⟩
  --> l : List.length w ≤ 60
  choose! V f h using fun t ht i hi => ramp_hits S hn (thin := thin) (t - i) (rn_rate w.length (enc w) t i) l (ok.r2_signs.2 _ hn t ht i hi).2
  --> V : ℕ → ℕ → ℝ;  f : ∀ t < 2, ∀ i < r2_ramps, Fair w (t - i) (r2_from (List.length w) t i) (V t i)
  --> h : ∀ t < 2, ∀ i < r2_ramps, Hits (rn_rate (List.length w) (enc w) t i * V t i / ↑thin) (rn_ramp (List.length w) (enc w) (t - i) (r2_from (List.length w) t i) (rn_rate (List.length w) (enc w) t i / ↑thin))
  refine ⟨V, f, fun _ => ?_⟩
  --> ⊢ Hits (direct w V / ↑thin) (rn_word thin (List.length w) (enc w))
  rw [direct, ← sum_pairs, sum_div, limb_short l]
  --> ⊢ Hits (∑ i ∈ range (2 * r2_ramps), rn_rate (List.length w) (enc w) (i % 2) (i / 2) * V (i % 2) (i / 2) / ↑thin) …
  refine .sum fun k hk => .part (N := fun d => ite _ 0 (rn_ramp _ _ _ _ _ d)) ?_ k
  --> k : ℕ;  hk : k < 2 * r2_ramps
  --> ⊢ Hits (rn_rate (List.length w) (enc w) (k % 2) (k / 2) * V (k % 2) (k / 2) / ↑thin) fun d => if rn_rate (List.length w) (enc w) (k % 2) (k / 2) = 0 then 0 else rn_ramp (List.length w) (enc w) (k % 2 - k / 2) (r2_from (List.length w) (k % 2) (k / 2)) (rn_rate (List.length w) (enc w) (k % 2) (k / 2) / ↑thin) d
  split; /-> h✝ : rn_rate (List.length w) (enc w) (k % 2) (k / 2) = 0  ⊢ Hits (rn_rate (List.length w) (enc w) (k % 2) (k / 2) * V (k % 2) (k / 2) / ↑thin) fun d => 0 -/ exacts [.zero (by simp [*]), h _ (by omega) _ (by omega)]

omit S in
theorem direct_le {V} (l : w.length ≤ 60) (f : Fairs w V) : 0 ≤ rn_rates w.length (enc w) ∧ direct w V ≤ rn_rates w.length (enc w) * max (gap w) 0 := by
  have p (t) (ht : t ∈ range 2) (i) (hi : i ∈ range r2_ramps) : 0 ≤ rn_rate w.length (limb w 0) t i ∧ V t i ≤ max (gap w) 0 := by
    rw [mem_range] at ht hi
    --> ht : t < 2;  hi : i < r2_ramps
    obtain ⟨a, b⟩ := ok.r2_signs.2 _ hn t ht i hi
    --> a : 0 ≤ r2_slope (List.length w) t i;  b : 0 ≤ r2_from (List.length w) t i
    have := omega_nonneg w.length 0 (limb w 0)
    --> this : 0 ≤ rn_omega (List.length w) 0 (limb w 0)
    exact ⟨by rw [rate_eq]; positivity, by grw [(f t ht i hi).1, ← b, sub_zero]⟩
  simp only [rn_rates, sum_pairs, direct, sum_mul, ← limb_short l]
  --> ⊢ 0 ≤ ∑ u ∈ range 2, ∑ i ∈ range r2_ramps, rn_rate (List.length w) (limb w 0) u i ∧ ∑ t ∈ range 2, ∑ i ∈ range r2_ramps, rn_rate (List.length w) (limb w 0) t i * V t i ≤ ∑ x ∈ range 2, ∑ i ∈ range r2_ramps, rn_rate (List.length w) (limb w 0) x i * max (gap w) 0
  exact ⟨sum_nonneg fun t ht => sum_nonneg fun i hi => (p t ht i hi).1, sum_le_sum fun t ht => sum_le_sum fun i hi => (p t ht i hi).symm.elim mul_le_mul_of_nonneg_left⟩

theorem survivor (h : rn_wet t ≤ w.length) (ht : t < 2) : ∃ V : ℕ → ℝ,
    (∀ i < r2_ramps, if rn_direct w.length (limb w 0) t i = 0 then Fair w (t - i) (r2_from w.length t i) (V i) else V i = 0) ∧
    Rate ((due w t V + if t = 0 then bow gap w else 0) * rn_gap w.length t) (unit w.length t * om t w * phi w ^ (2 - t)) ((rn_survivor w.length)⟪w⟫ t) := by
  obtain ⟨a, -, G⟩ := ok.rn_gaps
  --> a : 14 ≤ rn_short
  --> G : ∀ n < r2_N, ∀ t < 2, n < rn_wet t ∨ 0 < rn_gap n t ∧ 0 < rn_cum n t r2_ramps ∧ ∀ i < r2_ramps, r2_slope n t i * ↑(rn_gap n t) * ↑(rn_cum n t r2_ramps) ≤ ↑(rn_share n t i) * if t = 0 then 9007199254740992 * 3.98 * r2_from n t i * (↑rn_F / 1024) ^ (n - 27) else 2 ^ (min n 27 + 47) / rn_mu ^ (n - 27)
  obtain ⟨g0, c0, G⟩ := (G _ hn t ht).resolve_left h.not_gt
  --> g0 : 0 < rn_gap (List.length w) t;  c0 : 0 < rn_cum (List.length w) t r2_ramps
  --> G : ∀ i < r2_ramps, r2_slope (List.length w) t i * ↑(rn_gap (List.length w) t) * ↑(rn_cum (List.length w) t r2_ramps) ≤ ↑(rn_share (List.length w) t i) * if t = 0 then 9007199254740992 * 3.98 * r2_from (List.length w) t i * (↑rn_F / 1024) ^ (List.length w - 27) else 2 ^ (min (List.length w) 27 + 47) / rn_mu ^ (List.length w - 27)
  replace a : 14 ≤ w.length := le_trans (by rw [rn_wet]; split; exacts [le_rfl, a]) h
  have this (i) (hi : i < r2_ramps) : ∃ v, Fair w (t - i) (r2_from w.length t i) v ∧ (0 < v → Rate (arc t (r2_from w.length t i) v) (phi w ^ (2 - t))
      fun d => if 240 < w.length then 1 else (rn_test w.length)⟪w⟫ t (t - i) (r2_from w.length t i) (if t = 0 then 6 else 1) d) := by
    have s0 := (ok.r2_signs.2 _ hn t ht i hi).2
    --> s0 : 0 ≤ r2_from (List.length w) t i
    have k {v N} (h : Done t (t - i) (r2_from w.length t i) (if t = 0 then 6 else 1) (phi w) v N) (v0) := (if_neg ht.ne).mp (h v0) ⟨ht, t.sub_le i, rfl⟩
    --> k : ∀ {v : ℝ} {N : Draw → ℕ}, Done t (t - i) (r2_from (List.length w) t i) (if t = 0 then 6 else 1) (phi w) v N → 0 < v → Rate (arc t (r2_from (List.length w) t i) v) (phi w ^ (2 - t)) N
    by_cases l : 240 < w.length <;> simp only [l, ↓reduceIte]
    --> l : 240 < List.length w  ⊢ ∃ v, … ∧ (0 < v → Rate … (phi w ^ (2 - t)) fun d => 1)
    · exact ⟨_, fair_max, fun v0 => k (Tested.done (by simp [Tested, ht.ne]) s0 le_rfl (by have := allow_nonneg w; clear * - this v0; grind [gap])) v0⟩
    --> l : ¬240 < List.length w  ⊢ ∃ v, … ∧ (0 < v → Rate … (phi w ^ (2 - t)) fun d => …)
    exact (tested S hn t _ a (by omega) s0 (by positivity)).imp fun v => And.imp_right k
  choose! V f r using this
  --> V : ℕ → ℝ;  f : ∀ i < r2_ramps, Fair w (t - i) (r2_from (List.length w) t i) (V i)
  --> r : ∀ i < r2_ramps, 0 < V i → Rate (arc t (r2_from (List.length w) t i) (V i)) (phi w ^ (2 - t)) fun d => if 240 < List.length w then 1 else rn_test (List.length w) (limb w 0) (limb w 1) (limb w 2) (limb w 3) t (t - i) (r2_from (List.length w) t i) (if t = 0 then 6 else 1) d
  have := @om_nonneg w t; have := phi_nonneg w; have := ok.rn_factors.2.2.2.1
  --> this✝¹ : 0 ≤ om t w;  this✝ : 0 ≤ phi w;  this : 0 < rn_mu
  have : 0 ≤ unit w.length t := by rw [unit]; /-> ⊢ 0 ≤ if t = 0 then 2 ^ 53 * (↑rn_F / 1024) ^ (List.length w - 27) else 2 ^ (min (List.length w) 27 + 47) / rn_mu ^ (List.length w - 27) -/ positivity
  have D0 (i) (e : t = 0) : rn_direct w.length (limb w 0) t i = 0 := by rw [rn_direct, if_neg h.not_gt, if_neg (by omega)]
  delta rn_survivor rn_which; simp only [Nat.cast_ite, Nat.cast_ofNat, Nat.cast_one]; generalize rn_direct w.length (limb w 0) t = D at D0
  --> D : ℕ → ℕ;  D0 : ∀ (i : ℕ), t = 0 → D i = 0  ⊢ (long)
  refine ⟨fun i => if D i = 0 then V i else 0, fun i hi => by dsimp only; split; exacts [f i hi, rfl], .le (.pick (c := unit w.length t * om t w * phi w ^ (2 - t) / rn_cum w.length t r2_ramps) (C := rn_cum w.length t)
    (X := fun i => om t w * r2_slope w.length t i * (if D i = 0 then V i + if t = 0 then max (V i - r2_from w.length t i) 0 ^ 2 / (4 * r2_from w.length t i) else 0 else 0) * rn_gap w.length t)
    (K := fun i d => if D i ≠ 0 then 0 else if 240 < w.length then 1 else min 1 ((rn_test w.length)⟪w⟫ t (t - i) (r2_from w.length t i) (if t = 0 then 6 else 1) (part d 0)))
    (fun _ => rfl) (by positivity) fun i hi => ?_) ?_ (by simp [field])⟩; swap
  --> ⊢ ((due w t fun i => if D i = 0 then V i else 0) + if t = 0 then bow gap w else 0) * ↑(rn_gap (List.length w) t) ≤ ∑ k ∈ range r2_ramps, (om t w * r2_slope (List.length w) t k * if D k = 0 then V k + if t = 0 then max (V k - r2_from (List.length w) t k) 0 ^ 2 / (4 * r2_from (List.length w) t k) else 0 else 0) * ↑(rn_gap (List.length w) t)
  · rw [← sum_mul, due]; gcongr; split; swap; /-> h✝ : ¬t = 0  ⊢ (∑ i ∈ range r2_ramps, om t w * r2_slope (List.length w) t i * if D i = 0 then V i else 0) + 0 ≤ ∑ x ∈ range r2_ramps, om t w * r2_slope (List.length w) t x * if D x = 0 then V x + 0 else 0 -/ simp
    --> h✝ : t = 0
    --> ⊢ (∑ i ∈ range r2_ramps, om t w * r2_slope (List.length w) t i * if D i = 0 then V i else 0) + bow gap w ≤ ∑ x ∈ range r2_ramps, om t w * r2_slope (List.length w) t x * if D x = 0 then V x + max (V x - r2_from (List.length w) t x) 0 ^ 2 / (4 * r2_from (List.length w) t x) else 0
    subst t; have m := ok.rn_periods.1; obtain ⟨-, _, e⟩ := f 0 m; have p := ok.r2_signs.2 _ hn 0 ht
    --> h : rn_wet 0 ≤ List.length w;  ht : 0 < 2;  g0 : 0 < rn_gap (List.length w) 0
    --> c0 : 0 < rn_cum (List.length w) 0 r2_ramps
    --> G : ∀ i < r2_ramps, r2_slope (List.length w) 0 i * ↑(rn_gap (List.length w) 0) * ↑(rn_cum (List.length w) 0 r2_ramps) ≤ ↑(rn_share (List.length w) 0 i) * if 0 = 0 then 9007199254740992 * 3.98 * r2_from (List.length w) 0 i * … else …
    --> f : ∀ i < r2_ramps, Fair w (0 - i) (r2_from (List.length w) 0 i) (V i)
    --> r : ∀ i < r2_ramps, 0 < V i → Rate (arc 0 (r2_from (List.length w) 0 i) (V i)) (phi w ^ (2 - 0)) fun d => if 240 < List.length w then 1 else rn_test (List.length w) (limb w 0) (limb w 1) (limb w 2) (limb w 3) 0 (0 - i) (r2_from (List.length w) 0 i) (if 0 = 0 then 6 else 1) d
    --> this✝ : 0 ≤ om 0 w;  this : 0 ≤ unit (List.length w) 0;  D0 : ∀ (i : ℕ), 0 = 0 → D i = 0
    --> m : 0 < r2_ramps;  w✝ : ℝ
    --> e : if 0 - 0 = 0 then V 0 = max (gap w - r2_from (List.length w) 0 0) 0 else omR w * r2_slope (List.length w) 1 0 * (max (gap w - r2_from (List.length w) 0 0) 0 - V 0) ≤ rebate gap w✝ w
    --> p : ∀ i < r2_ramps, 0 ≤ r2_slope (List.length w) 0 i ∧ 0 ≤ r2_from (List.length w) 0 i
    --> ⊢ (∑ i ∈ range r2_ramps, om 0 w * r2_slope (List.length w) 0 i * if D i = 0 then V i else 0) + bow gap w ≤ ∑ x ∈ range r2_ramps, om 0 w * r2_slope (List.length w) 0 x * if D x = 0 then V x + max (V x - r2_from (List.length w) 0 x) 0 ^ 2 / (4 * r2_from (List.length w) 0 x) else 0
    simp only [D0 _ rfl, ↓reduceIte, mul_add, sum_add_distrib, om, bow, a, one_mul, Nat.sub_self, add_le_add_iff_left] at e ⊢
    --> e : V 0 = max (gap w - r2_from (List.length w) 0 0) 0
    --> ⊢ r2_slope (List.length w) 0 0 * max (gap w - 2 * r2_from (List.length w) 0 0) 0 ^ 2 / (4 * r2_from (List.length w) 0 0) ≤ ∑ x ∈ range r2_ramps, r2_slope (List.length w) 0 x * (… / (4 * r2_from (List.length w) 0 x))
    refine le_trans ?_ (single_le_sum (fun i hi => by obtain ⟨_, _⟩ := p i (mem_range.1 hi); positivity) (mem_range.2 m))
    --> ⊢ … ≤ r2_slope (List.length w) 0 0 * (max (V 0 - r2_from (List.length w) 0 0) 0 ^ 2 / (4 * r2_from (List.length w) 0 0))
    obtain ⟨_, _⟩ := p 0 m; rw [mul_div_assoc, e, two_mul, ← sub_sub]; gcongr; /-> left✝ : 0 ≤ r2_slope (List.length w) 0 0;  right✝ : 0 ≤ r2_from (List.length w) 0 0  ⊢ gap w - r2_from (List.length w) 0 0 ≤ max (gap w - r2_from (List.length w) 0 0) 0 -/ exact le_max_left ..
  --> i : ℕ;  hi : i < r2_ramps  ⊢ (long)
  obtain ⟨b0, s0⟩ := ok.r2_signs.2 _ hn t ht i hi
  --> b0 : 0 ≤ r2_slope (List.length w) t i;  s0 : 0 ≤ r2_from (List.length w) t i  ⊢ (long)
  beta_reduce; by_cases c : D i = 0; swap
  --> c : ¬D i = 0  ⊢ (long)
  · rw [if_neg c, mul_zero, zero_mul]; /-> ⊢ Rate 0 (unit (List.length w) t * om t w * phi w ^ (2 - t) / ↑(rn_cum (List.length w) t r2_ramps) * ↑(rn_share (List.length w) t i)) fun d => if D i ≠ 0 then 0 else if 240 < List.length w then 1 else min 1 (rn_test (List.length w) (limb w 0) (limb w 1) (limb w 2) (limb w 3) t (t - i) (r2_from (List.length w) t i) (if t = 0 then 6 else 1) (part d 0)) -/ exact .zero le_rfl
  --> c : D i = 0  ⊢ (long)
  rw [if_pos c]; refine .congr ?_ fun _ => (if_neg (not_not.2 c)).symm
  by_cases! v0 : V i ≤ 0
  --> v0 : V i ≤ 0  ⊢ (long)
  · exact .zero (by grw [max_eq_right (sub_nonpos.2 (v0.trans s0)), v0]; /-> ⊢ om t w * r2_slope (List.length w) t i * (0 + if t = 0 then 0 ^ 2 / (4 * r2_from (List.length w) t i) else 0) * ↑(rn_gap (List.length w) t) ≤ 0 -/ simp)
  --> v0 : 0 < V i  ⊢ (long)
  obtain ⟨p, p0, P, e⟩ := (r i hi v0).part 0
  --> p : ℝ;  p0 : p ≥ 0
  --> P : PG (fun x => (fun d => if 240 < List.length w then 1 else rn_test (List.length w) (limb w 0) (limb w 1) (limb w 2) (limb w 3) t (t - i) (r2_from (List.length w) t i) (if t = 0 then 6 else 1) (part d 0)) x ≠ 0) p
  --> e : arc t (r2_from (List.length w) t i) (V i) ≤ phi w ^ (2 - t) * p  ⊢ (long)
  refine ⟨p, p0, P.mono (fun d => by split <;> simp) le_rfl, ?_⟩
  --> ⊢ om t w * r2_slope (List.length w) t i * (V i + if t = 0 then max (V i - r2_from (List.length w) t i) 0 ^ 2 / (4 * r2_from (List.length w) t i) else 0) * ↑(rn_gap (List.length w) t) ≤ unit (List.length w) t * om t w * phi w ^ (2 - t) / ↑(rn_cum (List.length w) t r2_ramps) * ↑(rn_share (List.length w) t i) * p
  rw [div_mul_eq_mul_div, div_mul_eq_mul_div, le_div_iff₀ (by positivity)]
  --> ⊢ … * … ≤ unit (List.length w) t * om t w * phi w ^ (2 - t) * ↑(rn_share (List.length w) t i) * p
  replace G := (G i hi).trans_eq (c := rn_share w.length t i * unit w.length t * if t = 0 then 3.98 * r2_from w.length t i else 1) (by rw [unit]; split <;> ring)
  --> G : … ≤ ↑(rn_share (List.length w) t i) * unit (List.length w) t * if t = 0 then 3.98 * r2_from (List.length w) t i else 1
  rw [arc] at e; split_ifs at G e ⊢; swap
  --> h✝ : ¬t = 0
  --> G : r2_slope (List.length w) t i * ↑(rn_gap (List.length w) t) * ↑(rn_cum (List.length w) t r2_ramps) ≤ ↑(rn_share (List.length w) t i) * unit (List.length w) t * 1
  --> e : V i ≤ phi w ^ (2 - t) * p  ⊢ … * (V i + 0) * ↑(rn_gap (List.length w) t) * … ≤ …
  · linear_combination om t w * (V i * G + rn_share w.length t i * unit w.length t * e)
  --> h✝ : t = 0;  G : … ≤ … * (3.98 * r2_from (List.length w) t i)
  --> e : 3.98 * (r2_from (List.length w) t i * V i + max (V i - r2_from (List.length w) t i) 0 ^ 2 / 4) ≤ phi w ^ (2 - t) * p
  --> ⊢ … * (V i + …) * ↑(rn_gap (List.length w) t) * … ≤ …
  generalize r2_from w.length t i = s at G e s0
  --> s : ℝ;  G : … ≤ … * (3.98 * s);  e : 3.98 * (s * V i + max (V i - s) 0 ^ 2 / 4) ≤ phi w ^ (2 - t) * p
  --> s0 : 0 ≤ s  ⊢ … * (V i + max (V i - s) 0 ^ 2 / (4 * s)) * ↑(rn_gap (List.length w) t) * … ≤ …
  have : s / s ≤ 1 := div_self_le_one _
  linear_combination om t w * ((V i + max (V i - s) 0 ^ 2 / (4 * s)) * G + rn_share w.length t i * unit w.length t * (e + 0.995 * max (V i - s) 0 ^ 2 * this))

end

theorem twin_hits (b0 : 0 ≤ b) : Hits (b * max (max (gap w) (gap w.reverse)) 0) (rn_always w.length (enc w) (enc w.reverse + 1) 0 0 0 b) := by
  obtain rfl | b0 := b0.eq_or_lt; /-> b0 : 0 ≤ 0  ⊢ Hits (0 * …) (rn_always (List.length w) (enc w) (enc (List.reverse w) + 1) 0 0 0 0) -/ exact .zero (by simp)
  --> b0 : 0 < b
  refine max_rec' (fun v => Hits (b * v) _) (always (fun u l h => l.not_ge ?_) b0) (.zero (by simp))
  --> u : ℝ;  l : u < max (gap w) (gap (List.reverse w))
  --> h : rn_sure (List.length w) (enc w) (enc (List.reverse w) + 1) 0 0 (0 + u) = 0
  --> ⊢ max (gap w) (gap (List.reverse w)) ≤ u
  rw [rn_sure, zero_add] at h; split_ifs at h; /-> h✝ : List.length w ≤ 30;  h : tr_sure (List.length w) (enc w) (enc (List.reverse w) + 1) 0 0 u = 0 -/ exact Exact.twin_le h

section
variable (S : Sure) (t0 : 0 < thin) (hn : n < r2_N)
include S hn

theorem visited : ∃ (V : Word → ℕ → ℕ → ℝ) (X : Word → ℝ), (∀ w ∈ words n, Fairs w (V w) ∧
    if n < 27 ∧ rn_direct n (enc w) 1 0 ≠ 0 then Hits (X w / thin) (rn_visit thin n (enc w)) else X w = 0) ∧ ∑ w ∈ words n, direct w (V w) ≤ ∑ w ∈ words n, X w := by
  choose! V f h using fun (w : Word) (e : w.length = n) => word_hits S (thin := thin) (w := w) (e ▸ hn)
  --> V : Word → ℕ → ℕ → ℝ;  f : ∀ (w : Word), List.length w = n → Fairs w (V w)
  --> h : ∀ (w : Word), List.length w = n → List.length w ≤ 60 → Hits (direct w (V w) / ↑thin) (rn_word thin (List.length w) (enc w))
  have M {k} (h : min thin 2 < rn_heavy n k) : n < 27 ∧ rn_direct n k 1 0 ≠ 0 := direct_ne (t := 1) (i := 0) (by rw [rn_direct]; /-> k : ℕ;  h : min thin 2 < rn_heavy n k  ⊢ (if n < rn_wet 1 then 1 else if 0 < 1 then rn_heavy n k else 0) ≠ 0 -/ split_ifs <;> omega)
  let y (w : Word) := rn_rates w.length (enc w) * max (gap w) 0
  have D (w : Word) (e : w.length = n) (l : n < 27) := direct_le (e ▸ hn) (by omega) (f w e)
  --> D : ∀ (w : Word), List.length w = n → n < 27 → 0 ≤ rn_rates (List.length w) (enc w) ∧ direct w (V w) ≤ rn_rates (List.length w) (enc w) * max (gap w) 0
  refine ⟨V, fun w => if min thin 2 < rn_heavy n (enc w) ∧ min thin 2 < rn_heavy n (enc w.reverse) then if enc w.reverse < enc w then 0 else y w + y w.reverse else direct w (V w),
    fun w e => ⟨f w (mem_words.1 e), ?_⟩, ?_⟩
  --> w : Word;  e : w ∈ words n  ⊢ (long)
  · obtain rfl := mem_words.1 e
    --> hn : List.length w < r2_N;  f : ∀ (w_1 : Word), List.length w_1 = List.length w → Fairs w_1 (V w_1)
    --> h : ∀ (w_1 : Word), List.length w_1 = List.length w → List.length w_1 ≤ 60 → Hits (direct w_1 (V w_1) / ↑thin) (rn_word thin (List.length w_1) (enc w_1))
    --> M : ∀ {k : ℕ}, min thin 2 < rn_heavy (List.length w) k → List.length w < 27 ∧ rn_direct (List.length w) k 1 0 ≠ 0
    --> D : ∀ (w_1 : Word), List.length w_1 = List.length w → List.length w < 27 → 0 ≤ rn_rates (List.length w_1) (enc w_1) ∧ direct w_1 (V w_1) ≤ rn_rates (List.length w_1) (enc w_1) * max (gap w_1) 0
    --> e : w ∈ words (List.length w)  ⊢ (long)
    dsimp only; split <;> rename_i c; swap
    --> c : ¬(List.length w < 27 ∧ rn_direct (List.length w) (enc w) 1 0 ≠ 0)
    --> ⊢ (if min thin 2 < rn_heavy (List.length w) (enc w) ∧ min thin 2 < rn_heavy (List.length w) (enc (List.reverse w)) then if enc (List.reverse w) < enc w then 0 else y w + y (List.reverse w) else direct w (V w)) = 0
    · rw [if_neg fun h => c (M h.1)]
      --> ⊢ direct w (V w) = 0
      exact sum_eq_zero fun t _ => sum_eq_zero fun i _ => by
        --> t : ℕ;  x✝¹ : t ∈ range 2;  i : ℕ;  x✝ : i ∈ range r2_ramps
        --> ⊢ rn_rate (List.length w) (limb w 0) t i * V w t i = 0
        rw [rate_eq, if_pos (by_contra fun h => c (by have := direct_ne h; rwa [limb_short (by omega)] at this)), zero_mul]
    --> c : List.length w < 27 ∧ rn_direct (List.length w) (enc w) 1 0 ≠ 0
    --> ⊢ Hits ((if min thin 2 < rn_heavy (List.length w) (enc w) ∧ min thin 2 < rn_heavy (List.length w) (enc (List.reverse w)) then if enc (List.reverse w) < enc w then 0 else y w + y (List.reverse w) else direct w (V w)) / ↑thin) (rn_visit thin (List.length w) (enc w))
    have r : ms_rev w.length (enc w) 0 = enc w.reverse := by simpa [enc] using Master.rev_eq w []
    replace h := h w rfl (by omega)
    --> h : Hits (direct w (V w) / ↑thin) (rn_word thin (List.length w) (enc w))
    delta rn_visit; rw [r]
    --> ⊢ Hits … fun d => have v := if min thin 2 < rn_heavy (List.length w) (enc w) then enc (List.reverse w) else enc w; if min thin 2 < rn_heavy (List.length w) v then if v < enc w then 0 else rn_always (List.length w) (enc w) (v + 1) 0 0 0 ((rn_rates (List.length w) (enc w) + rn_rates (List.length w) v) / ↑thin) d else rn_word thin (List.length w) (enc w) d
    by_cases a : min thin 2 < rn_heavy w.length (enc w) <;> by_cases b : min thin 2 < rn_heavy w.length (enc w.reverse) <;>
      simp only [a, b, h, and_true, and_false, ↓reduceIte]
    --> a : min thin 2 < rn_heavy (List.length w) (enc w)
    --> b : min thin 2 < rn_heavy (List.length w) (enc (List.reverse w))
    --> ⊢ Hits ((if enc (List.reverse w) < enc w then 0 else y w + y (List.reverse w)) / ↑thin) fun d => if enc (List.reverse w) < enc w then 0 else rn_always (List.length w) (enc w) (enc (List.reverse w) + 1) 0 0 0 ((rn_rates (List.length w) (enc w) + rn_rates (List.length w) (enc (List.reverse w))) / ↑thin) d
    split; /-> h✝ : enc (List.reverse w) < enc w  ⊢ Hits (0 / ↑thin) fun d => 0 -/ exact .zero (by simp)
    --> h✝ : ¬enc (List.reverse w) < enc w  ⊢ Hits ((y w + y (List.reverse w)) / ↑thin) fun d => …
    have := (D w rfl c.1).1; have := (D w.reverse (by simp) c.1).1
    --> this✝ : 0 ≤ rn_rates (List.length w) (enc w)
    --> this : 0 ≤ rn_rates (List.reverse w).length (enc (List.reverse w))
    simp only [y, w.length_reverse] at *
    --> this : 0 ≤ rn_rates (List.length w) (enc (List.reverse w))
    --> ⊢ Hits ((rn_rates (List.length w) (enc w) * max (gap w) 0 + … * max (gap (List.reverse w)) 0) / ↑thin) fun d => rn_always (List.length w) (enc w) (enc (List.reverse w) + 1) 0 0 0 ((rn_rates (List.length w) (enc w) + rn_rates (List.length w) (enc (List.reverse w))) / ↑thin) d
    refine (twin_hits (by positivity)).le ?_
    --> ⊢ … / ↑thin ≤ … / ↑thin * max (max (gap w) (gap (List.reverse w))) 0
    rw [div_mul_eq_mul_div, add_mul]; /-> ⊢ … ≤ (rn_rates (List.length w) (enc w) * … + rn_rates (List.length w) (enc (List.reverse w)) * max (max (gap w) (gap (List.reverse w))) 0) / ↑thin -/ gcongr <;> simp
  --> ⊢ ∑ w ∈ words n, direct w (V w) ≤ ∑ w ∈ words n, (fun w => if min thin 2 < rn_heavy n (enc w) ∧ min thin 2 < rn_heavy n (enc (List.reverse w)) then if enc (List.reverse w) < enc w then 0 else y w + y (List.reverse w) else direct w (V w)) w
  have k {F G : Word → ℝ} (h : ∀ w, w.length = n → F w + F w.reverse ≤ G w + G w.reverse) : ∑ w ∈ words n, F w ≤ ∑ w ∈ words n, G w := by
    simpa [sum_add_distrib, sum_words_reverse, ← two_mul] using sum_le_sum fun w e => h w (mem_words.1 e)
  refine k fun w e => ?_
  --> w : Word;  e : List.length w = n
  --> ⊢ direct w (V w) + direct (List.reverse w) (V (List.reverse w)) ≤ (if … then … else direct w (V w)) + if min thin 2 < rn_heavy n (enc (List.reverse w)) ∧ min thin 2 < rn_heavy n (enc (List.reverse w).reverse) then if enc (List.reverse w).reverse < enc (List.reverse w) then 0 else y (List.reverse w) + y (List.reverse w).reverse else direct (List.reverse w) (V (List.reverse w))
  rw [w.reverse_reverse, if_congr and_comm rfl rfl (x := ite (enc w < _) ..)]; split <;> rename_i c; swap; /-> c : ¬(min thin 2 < rn_heavy n (enc w) ∧ min thin 2 < rn_heavy n (enc (List.reverse w)))  ⊢ … ≤ direct w (V w) + … -/ rfl
  --> c : min thin 2 < rn_heavy n (enc w) ∧ min thin 2 < rn_heavy n (enc (List.reverse w))
  --> ⊢ … ≤ (if enc (List.reverse w) < enc w then 0 else y w + y (List.reverse w)) + if enc w < enc (List.reverse w) then 0 else y (List.reverse w) + y w
  obtain ⟨a, b⟩ := D w e (M c.1).1; obtain ⟨c, d⟩ := D w.reverse (by simpa) (M c.1).1
  --> a : 0 ≤ rn_rates (List.length w) (enc w)
  --> b : direct w (V w) ≤ rn_rates (List.length w) (enc w) * max (gap w) 0
  --> c : 0 ≤ rn_rates (List.reverse w).length (enc (List.reverse w))
  --> d : direct (List.reverse w) (V (List.reverse w)) ≤ rn_rates (List.reverse w).length (enc (List.reverse w)) * max (gap (List.reverse w)) 0
  split_ifs <;> first | omega | linarith only [b, d, mul_nonneg a (le_max_right (gap w) 0), mul_nonneg c (le_max_right (gap w.reverse) 0)]

theorem listed : ∃ (V : Word → ℕ → ℕ → ℝ) (X : ℕ → ℝ), (∀ w ∈ words n, Fairs w (V w)) ∧ (∀ u, Hits (X u) fun d => if n < 27 then ∑ i ∈ range (tr_two (n - 13)),
    if rn_direct n (8192 * i + u) 1 0 ≠ 0 ∧ 8192 * i + u < tr_two n then rn_visit thin n (8192 * i + u) (part d i) else 0 else 0) ∧
    ∑ w ∈ words n, direct w (V w) / thin ≤ ∑ u ∈ range 8192, X u := by
  obtain ⟨V, X, h, e⟩ := visited S hn (thin := thin)
  --> V : Word → ℕ → ℕ → ℝ;  X : Word → ℝ
  --> h : ∀ w ∈ words n, Fairs w (V w) ∧ if n < 27 ∧ rn_direct n (enc w) 1 0 ≠ 0 then Hits (X w / ↑thin) (rn_visit thin n (enc w)) else X w = 0
  --> e : ∑ w ∈ words n, direct w (V w) ≤ ∑ w ∈ words n, X w
  have W (k) (hk : k < tr_two n) := (enc_dec n k).trans (Nat.mod_eq_of_lt hk) ▸ (h (dec n k) (by simp)).2
  --> W : ∀ k < tr_two n, if n < 27 ∧ rn_direct n k 1 0 ≠ 0 then Hits (X (dec n k) / ↑thin) (rn_visit thin n k) else X (dec n k) = 0
  refine ⟨V, _, fun w e => (h w e).1, fun u => hits_ite fun l => .sum fun i _ => hits_ite fun c => ((if_pos (And.intro l c.1)).mp (W _ c.2)).part i, ?_⟩
  --> ⊢ … ≤ ∑ u ∈ range 8192, if n < 27 then ∑ i ∈ range (tr_two (n - 13)), if rn_direct n (8192 * i + u) 1 0 ≠ 0 ∧ 8192 * i + u < tr_two n then X (dec n (8192 * i + u)) / ↑thin else 0 else 0
  grw [← sum_div, e, sum_div, sum_words_dec, sum_cut (m := 8192) (k := tr_two (n - 13)) _ ((Nat.pow_le_pow_right two_pos le_add_tsub).trans_eq (pow_add 2 13 _))]
  --> ⊢ (∑ u ∈ range 8192, ∑ i ∈ range (tr_two (n - 13)), if 8192 * i + u < 2 ^ n then X (dec n (8192 * i + u)) / ↑thin else 0) ≤ …
  refine sum_le_sum fun u _ => ?_
  --> u : ℕ;  x✝ : u ∈ range 8192  ⊢ (∑ i ∈ range (tr_two (n - 13)), …) ≤ …
  rw [ite_sum_zero]; refine sum_le_sum fun i _ => ?_
  --> i : ℕ;  x✝ : i ∈ range (tr_two (n - 13))
  --> ⊢ (if 8192 * i + u < 2 ^ n then X (dec n (8192 * i + u)) / ↑thin else 0) ≤ if n < 27 then … else 0
  specialize W (8192 * i + u); clear * - W; /-> W : 8192 * i + u < tr_two n → if n < 27 ∧ rn_direct n (8192 * i + u) 1 0 ≠ 0 then Hits (X (dec n (8192 * i + u)) / ↑thin) (rn_visit thin n (8192 * i + u)) else X (dec n (8192 * i + u)) = 0 -/ grind [tr_two]

include t0

theorem rained (ht : t < 2) : ∃ (V : Word → ℕ → ℝ) (X : ℕ → ℝ),
    (∀ w ∈ words n, ∀ i < r2_ramps, if rn_direct w.length (limb w 0) t i = 0 then Fair w (t - i) (r2_from w.length t i) (V w i) else V w i = 0) ∧
    (∀ u, Hits (X u) fun d => if rn_wet t ≤ n ∧ u < tr_two (min (n - 14) 13) then rn_shower thin n t (tr_two (min (n - 14) 13) + u) d else 0) ∧
    ∑ w ∈ words n, (due w t (V w) + if t = 0 then bow gap w else 0) / thin ≤ ∑ u ∈ range 8192, X u := by
  by_cases! l : n < rn_wet t
  --> l : n < rn_wet t
  · exact ⟨0, 0, by simp +contextual [rn_direct, l], fun _ => .zero le_rfl, (sum_nonpos fun w e => by 
      --> w : Word;  e : w ∈ words n  ⊢ (due w t (0 w) + if t = 0 then bow gap w else 0) / ↑thin ≤ 0
      rw [bow, ← ite_and, mem_words.1 e, if_neg (by rintro ⟨rfl, h⟩; exact l.not_ge h)]; simp [due]).trans (by simp)⟩
  --> l : rn_wet t ≤ n
  obtain ⟨a, -, G⟩ := ok.rn_gaps
  --> a : 14 ≤ rn_short
  --> G : ∀ n < r2_N, ∀ t < 2, n < rn_wet t ∨ 0 < rn_gap n t ∧ 0 < rn_cum n t r2_ramps ∧ ∀ i < r2_ramps, r2_slope n t i * ↑(rn_gap n t) * ↑(rn_cum n t r2_ramps) ≤ ↑(rn_share n t i) * if t = 0 then 9007199254740992 * 3.98 * r2_from n t i * (↑rn_F / 1024) ^ (n - 27) else 2 ^ (min n 27 + 47) / rn_mu ^ (n - 27)
  choose! V f p p0 P e using fun w (e : w ∈ words n) => survivor S (w := w) (mem_words.1 e ▸ hn) (mem_words.1 e ▸ l) ht
  --> V : Word → ℕ → ℝ
  --> f : ∀ w ∈ words n, ∀ i < r2_ramps, if rn_direct (List.length w) (limb w 0) t i = 0 then Fair w (t - i) (r2_from (List.length w) t i) (V w i) else V w i = 0
  --> p : Word → ℝ;  p0 : ∀ w ∈ words n, p w ≥ 0
  --> P : ∀ w ∈ words n, PG (fun x => rn_survivor (List.length w) (limb w 0) (limb w 1) (limb w 2) (limb w 3) t x ≠ 0) (p w)
  --> e : ∀ w ∈ words n, (due w t (V w) + if t = 0 then bow gap w else 0) * ↑(rn_gap (List.length w) t) ≤ unit (List.length w) t * om t w * phi w ^ (2 - t) * p w
  obtain ⟨Y, c, y⟩ := drop_covers (n := n) (by rw [rn_wet] at l; split at l <;> omega) ht fun w e => ⟨p0 w e, mem_words.1 e ▸ P w e⟩
  --> Y : ℕ → ℝ
  --> c : ∀ (root : ℕ), Covers (Y root) 0 (rn_mass (min (n - 27) rn_J) t root) (rn_drop n t root)
  --> y : (∑ w ∈ words n, p w * if t = 0 then 2 ^ 53 * (↑rn_F / 1024) ^ (n - 27) * phi w ^ 2 else 2 ^ (min n 27 + 47) / rn_mu ^ (n - 27) * omR w * phi w) ≤ ∑ u ∈ range (2 ^ min (n - 14) 13), Y (2 ^ min (n - 14) 13 + u)
  have g0 := ((G n hn t ht).resolve_left l.not_gt).1
  --> g0 : 0 < rn_gap n t
  have W (r) : Hits (Y r / rn_gap n t / thin) (rn_shower thin n t r) := by
    rw [div_div, ← Nat.cast_mul]
    --> ⊢ Hits (Y r / ↑(rn_gap n t * thin)) (rn_shower thin n t r)
    simpa only [add_zero] using! ((c r).ite (L := 0) (.zero (Nat.lt_mul_div_succ _ (mul_pos g0 t0)).le)).strata
  simp only [l, true_and]
  --> ⊢ ∃ V X, … ∧ (∀ (u : ℕ), Hits (X u) fun d => if u < tr_two (min (n - 14) 13) then … else 0) ∧ …
  refine ⟨V, _, f, fun u => hits_ite fun _ => W _, ?_⟩
  --> ⊢ … ≤ ∑ u ∈ range 8192, if u < tr_two (min (n - 14) 13) then Y (tr_two (min (n - 14) 13) + u) / ↑(rn_gap n t) / ↑thin else 0
  rw [← sum_filter, show {u ∈ range 8192 | u < tr_two (min (n - 14) 13)} = range (2 ^ min (n - 14) 13) by
    have := Nat.pow_le_pow_right two_pos (min_le_right (n - 14) 13); ext; rw [mem_filter, mem_range, mem_range, tr_two]; omega, ← sum_div, ← sum_div]
  --> ⊢ (∑ i ∈ words n, (due i t (V i) + if t = 0 then bow gap i else 0)) / ↑thin ≤ (∑ i ∈ range (2 ^ min (n - 14) 13), Y (tr_two (min (n - 14) 13) + i) / ↑(rn_gap n t)) / ↑thin
  refine div_le_div_of_nonneg_right ?_ thin.cast_nonneg
  --> ⊢ ∑ i ∈ words n, … ≤ ∑ i ∈ range (2 ^ min (n - 14) 13), …
  rw [← sum_div, le_div_iff₀ (Nat.cast_pos.2 g0), sum_mul]
  --> ⊢ ∑ i ∈ words n, … * ↑(rn_gap n t) ≤ ∑ i ∈ range (2 ^ min (n - 14) 13), Y (tr_two (min (n - 14) 13) + i)
  exact le_trans (sum_le_sum fun w hw => by interval_cases t <;> simpa [unit, om, mul_comm, mem_words.1 hw] using e w hw) y

theorem job_hits : ∃ (x : Word → ℝ) (X : ℕ → ℝ), (∀ w ∈ words n, Paid w (x w)) ∧ (∀ u, Hits (X u) (rn_job thin n u)) ∧
    ∑ w ∈ words n, x w / thin + ∑ k ∈ range (r2_cycles n), extra gap (dec n (r2_cycle n k)) / thin ≤ ∑ u ∈ range 8192, X u := by
  have C (k) (hk : k < r2_cycles n) : Hits (extra gap (dec n (r2_cycle n k)) / thin) (rn_ramp n (r2_cycle n k) 0 (r2_from n 0 0) (r2_extra n / thin)) := by
    obtain ⟨_, ⟨-, _, rfl⟩, h⟩ := ramp_hits S (thin := thin) (w := dec n (r2_cycle n k)) (by simpa) 0 (r2_extra n) (by have := ok.rn_periods.2 n hn; simp; /-> this : n ≤ 60 ∨ r2_cycles n = 0  ⊢ n ≤ 60 -/ omega)
      (ok.r2_signs.2 n hn 0 two_pos 0 ok.rn_periods.1).2
    --> w✝ : ℝ
    --> h : Hits (r2_extra n * max (gap (dec n (r2_cycle n k)) - r2_from n 0 0) 0 / ↑thin) (rn_ramp (List.length (dec n (r2_cycle n k))) (enc (dec n (r2_cycle n k))) 0 (r2_from n 0 0) (r2_extra n / ↑thin))
    have this (n k) : r2_repeat n k < 2 ^ n := by induction n generalizing k <;> rw [r2_repeat] <;> grind
    simpa [extra, enc_dec, r2_cycle, Nat.mod_eq_of_lt (this ..)] using h
  replace C (u) := (Hits.sum (n := (8191 + r2_cycles n) / 8192) (fun i _ => hits_ite fun h => (C (8192 * i + u) h).part (8192 * i + u)) (fun k => (k - u) / 8192)).part 0
  --> C : ∀ (u : ℕ), Hits (∑ i ∈ range ((8191 + r2_cycles n) / 8192), if 8192 * i + u < r2_cycles n then extra gap (dec n (r2_cycle n (8192 * i + u))) / ↑thin else 0) fun d => ∑ i ∈ range ((8191 + r2_cycles n) / 8192), if 8192 * i + u < r2_cycles n then rn_ramp n (r2_cycle n (8192 * i + u)) 0 (r2_from n 0 0) (r2_extra n / ↑thin) (part (part d 0) (8192 * i + u)) else 0
  obtain ⟨V, X, f, h, e⟩ := listed S hn (thin := thin)
  --> V : Word → ℕ → ℕ → ℝ;  X : ℕ → ℝ;  f : ∀ w ∈ words n, Fairs w (V w)
  --> h : ∀ (u : ℕ), Hits (X u) fun d => if n < 27 then ∑ i ∈ range (tr_two (n - 13)), if rn_direct n (8192 * i + u) 1 0 ≠ 0 ∧ 8192 * i + u < tr_two n then rn_visit thin n (8192 * i + u) (part d i) else 0 else 0
  --> e : ∑ w ∈ words n, direct w (V w) / ↑thin ≤ ∑ u ∈ range 8192, X u
  choose! U Y g k c using fun t => rained S t0 hn (t := t)
  --> U : ℕ → Word → ℕ → ℝ;  Y : ℕ → ℕ → ℝ
  --> g : ∀ t < 2, ∀ w ∈ words n, ∀ i < r2_ramps, if rn_direct (List.length w) (limb w 0) t i = 0 then Fair w (t - i) (r2_from (List.length w) t i) (U t w i) else U t w i = 0
  --> k : ∀ t < 2, ∀ (u : ℕ), Hits (Y t u) fun d => if rn_wet t ≤ n ∧ u < tr_two (min (n - 14) 13) then rn_shower thin n t (tr_two (min (n - 14) 13) + u) d else 0
  --> c : ∀ t < 2, ∑ w ∈ words n, (due w t (U t w) + if t = 0 then bow gap w else 0) / ↑thin ≤ ∑ u ∈ range 8192, Y t u
  delta rn_job; dsimp only
  refine ⟨fun w => ∑ t ∈ range 2, due w t (U t w) + direct w (V w) + bow gap w, _, fun w hw => ?_,
    fun u => ((((k 0 two_pos u).part (0 + 1)).add ((k 1 one_lt_two u).part (1 + 1))).add ((h u).part 3)).add (C u), ?_⟩ <;> clear C h k
  --> w : Word;  hw : w ∈ words n
  --> ⊢ Paid w ((fun w => ∑ t ∈ range 2, due w t (U t w) + direct w (V w) + bow gap w) w)
  · convert paid (w := w) (V := fun t i => if rn_direct w.length (limb w 0) t i = 0 then U t w i else V w t i) fun t ht i hi => ?_ using 1
    --> ⊢ … w = (∑ t ∈ range 2, due w t fun i => if rn_direct (List.length w) (limb w 0) t i = 0 then U t w i else V w t i) + bow gap w
    · simp only [due, direct, ← sum_add_distrib, add_left_inj]
      --> ⊢ ∑ x ∈ range 2, ∑ x_1 ∈ range r2_ramps, (om x w * r2_slope (List.length w) x x_1 * U x w x_1 + rn_rate (List.length w) (limb w 0) x x_1 * V w x x_1) = ∑ t ∈ range 2, ∑ x ∈ range r2_ramps, om t w * r2_slope (List.length w) t x * if rn_direct (List.length w) (limb w 0) t x = 0 then U t w x else V w t x
      refine sum_congr rfl fun t ht => sum_congr rfl fun i hi => ?_
      --> t : ℕ;  ht : t ∈ range 2;  i : ℕ;  hi : i ∈ range r2_ramps
      --> ⊢ om t w * r2_slope (List.length w) t i * U t w i + rn_rate (List.length w) (limb w 0) t i * V w t i = om t w * r2_slope (List.length w) t i * if rn_direct (List.length w) (limb w 0) t i = 0 then U t w i else V w t i
      replace g := g t (mem_range.1 ht) w hw i (mem_range.1 hi)
      --> g : if rn_direct (List.length w) (limb w 0) t i = 0 then Fair w (t - i) (r2_from (List.length w) t i) (U t w i) else U t w i = 0
      rw [rate_eq]; split <;> rename_i z; /-> z : rn_direct (List.length w) (limb w 0) t i = 0  ⊢ … + 0 * V w t i = … * U t w i -/ simp
      --> z : ¬rn_direct (List.length w) (limb w 0) t i = 0
      --> ⊢ … + (if t = 0 then 1 else rn_omega (List.length w) 0 (limb w 0)) * r2_slope (List.length w) t i * V w t i = … * V w t i
      simp [(if_neg z).mp g, om, omR, limb_short ((direct_ne z).1.le.trans (by simp))]
    --> t : ℕ;  ht : t < 2;  i : ℕ;  hi : i < r2_ramps
    --> ⊢ Fair w (t - i) (r2_from (List.length w) t i) ((fun t i => if rn_direct (List.length w) (limb w 0) t i = 0 then U t w i else V w t i) t i)
    replace g := g t ht w hw i hi
    --> g : if rn_direct (List.length w) (limb w 0) t i = 0 then Fair w (t - i) (r2_from (List.length w) t i) (U t w i) else U t w i = 0
    dsimp only; split_ifs at g ⊢; /-> h✝ : rn_direct (List.length w) (limb w 0) t i = 0;  g : Fair w (t - i) (r2_from (List.length w) t i) (U t w i)  ⊢ Fair w (t - i) (r2_from (List.length w) t i) (U t w i) -/ exacts [g, f w hw t ht i hi]
  --> ⊢ ∑ w ∈ words n, (fun w => ∑ t ∈ range 2, due w t (U t w) + direct w (V w) + bow gap w) w / ↑thin + … ≤ ∑ u ∈ range 8192, (Y 0 u + Y 1 u + X u + ∑ i ∈ range ((8191 + r2_cycles n) / 8192), if 8192 * i + u < r2_cycles n then extra gap (dec n (r2_cycle n (8192 * i + u))) / ↑thin else 0)
  simp only [sum_range_succ _ 1, sum_range_one, add_div, sum_add_distrib] at c ⊢
  --> c : ∀ t < 2, ∑ x ∈ words n, due x t (U t x) / ↑thin + ∑ x ∈ words n, (if t = 0 then bow gap x else 0) / ↑thin ≤ ∑ u ∈ range 8192, Y t u
  --> ⊢ ∑ x ∈ words n, due x 0 (U 0 x) / ↑thin + ∑ x ∈ words n, due x 1 (U 1 x) / ↑thin + ∑ x ∈ words n, direct x (V x) / ↑thin + ∑ x ∈ words n, bow gap x / ↑thin + … ≤ ∑ x ∈ range 8192, Y 0 x + ∑ x ∈ range 8192, Y 1 x + ∑ x ∈ range 8192, X x + ∑ x ∈ range 8192, ∑ i ∈ range ((8191 + r2_cycles n) / 8192), if 8192 * i + x < r2_cycles n then extra gap (dec n (r2_cycle n (8192 * i + x))) / ↑thin else 0
  exact add_le_add (by have a := c 0 two_pos; have b := c 1 one_lt_two; simp at a b; linarith only [a, b, e]) (sum_cut _ (by omega)).le

end

theorem sure : Sure := fun _ _ h => Exact.sure_le (by rw [rn_sure] at h; split_ifs at h; /-> h✝ : List.length x✝¹ ≤ 30;  h : tr_sure (List.length x✝¹) (limb x✝¹ 0) (limb x✝¹ 1) (limb x✝¹ 2) (limb x✝¹ 3) x✝ = 0  ⊢ tr_sure (List.length x✝¹) (limb x✝¹ 0) (limb x✝¹ 1) (limb x✝¹ 2) (limb x✝¹ 3) x✝ = 0 -/ exact h)

theorem run_hits (t0 : 0 < thin) : ∃ knee, Est (Master.charge gap knee / thin) (r2_run thin) := by
  choose! x X p h e using fun n => job_hits (n := n) sure t0
  --> x : ℕ → Word → ℝ;  X : ℕ → ℕ → ℝ;  p : ∀ n < r2_N, ∀ w ∈ words n, Paid w (x n w)
  --> h : ∀ n < r2_N, ∀ (u : ℕ), Hits (X n u) (rn_job thin n u)
  --> e : ∀ n < r2_N, ∑ w ∈ words n, x n w / ↑thin + ∑ k ∈ range (r2_cycles n), extra gap (dec n (r2_cycle n k)) / ↑thin ≤ ∑ u ∈ range 8192, X n u
  choose! k p using p
  --> k : ℕ → Word → ℝ
  --> p : ∀ n < r2_N, ∀ w ∈ words n, ∑ t ∈ range 2, ∑ i ∈ range r2_ramps, ramp gap t i w - rebate gap (k n w) w + bow gap w ≤ x n w
  refine ⟨fun w => k w.length w, (Est.sum fun k hk => have l := k.mod_lt (y := r2_N) (by omega)
    ((h _ l ((6560 + k / r2_N) % 8192)).est (ok.r2_signs.1.2 _ l).1).part k).mono (fun d => sum_le_sum fun k _ => ?_) ?_⟩
  --> p : ∀ n < r2_N, ∀ w ∈ words n, … - rebate gap (k✝ n w) w + bow gap w ≤ x n w;  d : Draw;  k : ℕ
  --> x✝ : k ∈ range (8192 * r2_N)
  --> ⊢ r2_hit (k % r2_N) * ↑(rn_job thin (k % r2_N) ((6560 + k / r2_N) % 8192) (part d k)) ≤ if (fun k => rn_job thin (k % r2_N) ((6560 + k / r2_N) % 8192) (part d k)) k = 0 then 0 else r2_hit (k % r2_N) * ↑((fun k => rn_job thin (k % r2_N) ((6560 + k / r2_N) % 8192) (part d k)) k)
  · dsimp only; split; /-> h✝ : rn_job thin (k % r2_N) ((6560 + k / r2_N) % 8192) (part d k) = 0  ⊢ r2_hit (k % r2_N) * ↑(rn_job thin (k % r2_N) ((6560 + k / r2_N) % 8192) (part d k)) ≤ 0 -/ exacts [(mul_eq_zero_of_right _ (Nat.cast_eq_zero.2 ‹_›)).le, le_rfl]
  --> ⊢ (Master.charge gap fun w => k (List.length w) w) / ↑thin ≤ ∑ i ∈ range (8192 * r2_N), (1 - rexp (-r2_hit (i % r2_N))) * X (i % r2_N) ((6560 + i / r2_N) % 8192)
  have turn (f : ℕ → ℝ) : ∑ u ∈ range 8192, f ((6560 + u) % 8192) = ∑ u ∈ range 8192, f u := by
    apply sum_nbij' (fun u => (6560 + u) % 8192) fun u => (1632 + u) % 8192 <;> clear * - <;> simp only [mem_range, implies_true] <;> omega
  rw [mul_comm, sum_pairs fun n u => (1 - exp (-r2_hit n)) * X n ((6560 + u) % 8192)]; simp only [← mul_sum, turn]
  --> ⊢ … ≤ ∑ x ∈ range r2_N, (1 - rexp (-r2_hit x)) * ∑ u ∈ range 8192, X x u
  refine (sum_div ..).trans_le (sum_le_sum fun n hn => ?_)
  --> n : ℕ;  hn : n ∈ range r2_N
  --> ⊢ (1 - rexp (-r2_hit n)) * (∑ w ∈ words n, (∑ t ∈ range 2, ∑ i ∈ range r2_ramps, ramp gap t i w - rebate gap ((fun w => k (List.length w) w) w) w + bow gap w) + ∑ k ∈ range (r2_cycles n), extra gap (dec n (r2_cycle n k))) / ↑thin ≤ (1 - rexp (-r2_hit n)) * ∑ u ∈ range 8192, X n u
  rw [mem_range] at hn; rw [mul_div_assoc]
  --> hn : n < r2_N  ⊢ (1 - rexp (-r2_hit n)) * (… / ↑thin) ≤ …
  refine mul_le_mul_of_nonneg_left ?_ (by simp; /-> ⊢ 0 ≤ r2_hit n -/ linarith only [(ok.r2_signs.1.2 _ hn).1])
  --> ⊢ … / ↑thin ≤ ∑ u ∈ range 8192, X n u
  grw [← e n hn, ← sum_div, ← sum_div, ← add_div]; refine div_le_div_of_nonneg_right ?_ thin.cast_nonneg
  --> ⊢ … + … ≤ ∑ i ∈ words n, x n i + ∑ i ∈ range (r2_cycles n), extra gap (dec n (r2_cycle n i))
  refine add_le_add (sum_le_sum fun w hw => ?_) le_rfl
  --> w : Word;  hw : w ∈ words n  ⊢ … + bow gap w ≤ x n w
  simpa only [mem_words.1 hw] using! p n hn w hw

theorem hits (t0 : 0 < thin) : ∃ knee, ∀ i, letI k := if i = 0 then 1 else thin; Est (Master.charge (fun w => phi w - allow w) knee / k) (r2_run k) := by
  obtain ⟨a, A⟩ := run_hits one_pos
  --> a : Word → ℝ;  A : Est (Master.charge gap a / ↑1) (r2_run 1)
  obtain ⟨b, B⟩ := run_hits t0
  --> b : Word → ℝ;  B : Est (Master.charge gap b / ↑thin) (r2_run thin)
  obtain ⟨c, p, q⟩ : ∃ c, Master.charge gap c ≤ Master.charge gap a ∧ Master.charge gap c ≤ Master.charge gap b := (le_total _ _).elim (⟨a, le_rfl, ·⟩) (⟨b, ·, le_rfl⟩)
  exact ⟨c, fun i => by split; /-> i : ℕ;  h✝ : i = 0  ⊢ Est (Master.charge (fun w => phi w - allow w) c / ↑1) (r2_run 1) -/ exacts [A.le (by gcongr; exact p), B.le (by gcongr; /-> h✝ : ¬i = 0  ⊢ Master.charge (fun w => phi w - allow w) c ≤ Master.charge gap b -/ exact q)]⟩

end
end Rain.Jobs
end

section -- Rain.L2
/-! Long words always survive, so the sum of `phi ^ 2` is at most the mass of the drops. -/

namespace Rain
open Finset Base Numerics Prob
set_option maxHeartbeats 200000

theorem phiL2 [Run.Ok] [ok : Decay.Ok] : Master.PhiL2 ms_len := by
  obtain ⟨a, b, c⟩ := ok.rn_decays
  --> a : 240 < ms_len;  b : rn_J + 27 ≤ ms_len;  c : 0 < ms_decay rn_C (1024 / ↑rn_F)
  have := ok.rn_factors.2.2.1
  --> this : 0 < rn_F
  refine Master.phiL2 (by positivity) (fun n h => ?_) c
  --> n : ℕ;  h : n ≥ ms_len  ⊢ ∑ w ∈ words n, phi w ^ 2 ≤ rn_C * (1024 / ↑rn_F) ^ n
  obtain ⟨Y, C, l⟩ := drop_covers (n := n) (p := fun _ => 1) (by omega) two_pos fun _ _ => ⟨zero_le_one, .of_all (by simp [rn_survivor, rn_direct, rn_wet, a.trans_le h, show 14 ≤ n by omega]) le_rfl⟩
  --> Y : ℕ → ℝ
  --> C : ∀ (root : ℕ), Covers (Y root) 0 (rn_mass (min (n - 27) rn_J) 0 root) (rn_drop n 0 root)
  --> l : (∑ w ∈ words n, 1 * if 0 = 0 then 2 ^ 53 * (↑rn_F / 1024) ^ (n - 27) * phi w ^ 2 else 2 ^ (min n 27 + 47) / rn_mu ^ (n - 27) * Master.omR w * phi w) ≤ ∑ u ∈ range (2 ^ min (n - 14) 13), Y (2 ^ min (n - 14) 13 + u)
  replace C (r) : Y r ≤ rn_mass rn_J 0 r := by
    obtain ⟨-, p, P, e⟩ := C r
    --> p : ℕ → ℝ
    --> P : ∀ u ∈ Ico 0 (rn_mass (min (n - 27) rn_J) 0 r), PG (fun x => rn_drop n 0 r u x ≠ 0) (p u)
    --> e : Y r ≤ ∑ u ∈ Ico 0 (rn_mass (min (n - 27) rn_J) 0 r), p u
    grw [e, sum_le_sum fun u h => EG.ge (P u h) fun _ => ind_le_one _, min_eq_right (by omega), sum_const, Nat.card_Ico, Nat.sub_zero, nsmul_one]
  grw [sum_le_sum fun _ _ => C _, min_eq_right (by omega : 13 ≤ n - 14)] at l
  --> l : … ≤ ∑ i ∈ range (2 ^ 13), ↑(rn_mass rn_J 0 (2 ^ 13 + i))
  simp only [Nat.reducePow, ↓reduceIte, ← mul_sum] at l
  --> l : 1 * (2 ^ 53 * (↑rn_F / 1024) ^ (n - 27) * ∑ i ∈ words n, phi i ^ 2) ≤ ∑ x ∈ range 8192, ↑(rn_mass rn_J 0 (8192 + x))
  rw [rn_C]; generalize (Finset.sum (range _) _ : ℝ) = S at l ⊢
  --> S : ℝ;  l : 1 * (2 ^ 53 * (↑rn_F / 1024) ^ (n - 27) * ∑ i ∈ words n, phi i ^ 2) ≤ S
  --> ⊢ ∑ w ∈ words n, phi w ^ 2 ≤ (↑rn_F / 1024) ^ 27 / ↑(2 ^ 53) * S * (1024 / ↑rn_F) ^ n
  grw [← l, ← pow_sub_mul_pow _ (by omega : 27 ≤ n)]
  --> ⊢ ∑ w ∈ words n, phi w ^ 2 ≤ (↑rn_F / 1024) ^ 27 / ↑(2 ^ 53) * (1 * (2 ^ 53 * (↑rn_F / 1024) ^ (n - 27) * ∑ i ∈ words n, phi i ^ 2)) * ((1024 / ↑rn_F) ^ (n - 27) * (1024 / ↑rn_F) ^ 27)
  simp [div_pow]; field_simp; /-> ⊢ (∑ x ∈ words n, phi x ^ 2) * 9007199254740992 ≤ (∑ x ∈ words n, phi x ^ 2) * 2 ^ 53 -/ linarith

end Rain
end

section -- Search.R1
/-! R1: `sx_run` estimates the cost of the levels' targets. -/

namespace Search
open Real Numerics Finset Base Lin Prob
open Master (ms st om om_pos lift)
noncomputable section

/-- The bound with coefficients `C` on words whose weighted squares add up to `q`. -/
def qb (C : ℕ → ℕ) (om q : ℝ) : ℝ := om * √(se_pw (C 0) * q) + (om * se_pw (C 1) + se_pw (C 2)) * q

section
variable {C D : ℕ → ℕ} {o o' x y : ℝ}

theorem qb_mono (h : 0 ≤ o) (hx : 0 ≤ x) (a : o ≤ o') (b : x ≤ y) : qb C o x ≤ qb C o' y := by
  have := h.trans a; unfold qb; /-> this : 0 ≤ o'  ⊢ o * √(se_pw (C 0) * x) + (o * se_pw (C 1) + se_pw (C 2)) * x ≤ o' * √(se_pw (C 0) * y) + (o' * se_pw (C 1) + se_pw (C 2)) * y -/ gcongr

theorem qb_join [Eng.Ok] (h : 0 ≤ o) (hx : 0 ≤ x) (hy : 0 ≤ y) :
    qb C o x + qb D o y ≤ qb (fun z => sx_join z (C z) (D z)) o (x + y) := by
  have cs := Real.sum_sqrt_mul_sqrt_le univ (f := ![se_pw (C 0), se_pw (D 0)]) (g := ![x, y]) (by simp [(pw_pos _).le]) (by simp [*])
  --> cs : ∑ i, √(![se_pw (C 0), se_pw (D 0)] i) * √(![x, y] i) ≤ √(∑ i, ![se_pw (C 0), se_pw (D 0)] i) * √(∑ i, ![x, y] i)
  have m (z) : se_pw (C z) * x + se_pw (D z) * y ≤ se_pw (max (C z) (D z)) * (x + y) := by rw [mul_add]; /-> ⊢ se_pw (C z) * x + se_pw (D z) * y ≤ se_pw (max (C z) (D z)) * x + se_pw (max (C z) (D z)) * y -/ gcongr <;> simp
  simp [qb, sx_join, sqrt_mul (pw_pos _).le] at cs ⊢
  --> cs : √(se_pw (C 0)) * √x + √(se_pw (D 0)) * √y ≤ √(se_pw (C 0) + se_pw (D 0)) * √(x + y)
  --> ⊢ o * (√(se_pw (C 0)) * √x) + (o * se_pw (C 1) + se_pw (C 2)) * x + (o * (√(se_pw (D 0)) * √y) + (o * se_pw (D 1) + se_pw (D 2)) * y) ≤ o * (√(se_pw (se_add (C 0) (D 0))) * √(x + y)) + (o * se_pw (max (C 1) (D 1)) + se_pw (max (C 2) (D 2))) * (x + y)
  grw [← pw_add]
  --> ⊢ … ≤ o * (√(se_pw (C 0) + se_pw (D 0)) * √(x + y)) + …
  linear_combination o * cs + o * m 1 + m 2

theorem qb_mul {t W : ℝ} (h : 0 ≤ o) (hx : 0 ≤ x) (hW : 0 < W) (l : ∀ z < 3, t ^ (2 - z) / W ≤ se_pw (D z)) :
    qb C (t * o) x ≤ qb (fun z => se_mul (D z) (C z)) o (W * x) := by
  grw [qb, qb, ← pw_mul, ← pw_mul, ← pw_mul, ← l 0 (by simp), ← l 1 (by simp), ← l 2 (by simp),
    show t ^ (2 - 0) / W * se_pw (C 0) * (W * x) = t ^ 2 * (se_pw (C 0) * x) by simp [field], sqrt_mul (sq_nonneg t), sqrt_sq_eq_abs,
    ← le_abs_self]
  --> ⊢ t * o * √(se_pw (C 0) * x) + (t * o * se_pw (C 1) + se_pw (C 2)) * x ≤ o * (t * √(se_pw (C 0) * x)) + (o * (t ^ (2 - 1) / W * se_pw (C 1)) + t ^ (2 - 2) / W * se_pw (C 2)) * (W * x)
  field_simp; /-> ⊢ t * o * √(se_pw (C 0) * x) + x * (t * o * se_pw (C 1) + se_pw (C 2)) ≤ t * o * √(se_pw (C 0) * x) + x * (o * se_pw (C 1) * t ^ (2 - 1) + se_pw (C 2) * t ^ (2 - 2)) -/ simp [mul_comm, mul_left_comm, mul_assoc]

end

theorem cast_sub_ge (a b : ℕ) : (a - b : ℝ) ≤ (a - b : ℕ) := by rw [sub_le_iff_le_add]; norm_cast; omega

theorem shrink_le (x w) : (sx_shrink x w : ℝ) ≤ x * (w / 65536) := by
  field_simp; norm_cast
  --> ⊢ sx_shrink x w * 65536 ≤ x * w
  rw [sx_shrink]; /-> ⊢ (x / 65536 * w + x % 65536 * w / 65536) * 65536 ≤ x * w -/ nlinarith [Nat.div_add_mod x 65536, Nat.div_mul_le_self (x % 65536 * w) 65536]

theorem lq_ge [Eng.Ok] (k w) (x : ℕ) : scale k w ^ 2 * (x / 2 ^ 60) ≤ se_pw (sx_lq w.length (colU k w) x) := by
  grw [sx_lq, ← pw_halve, pw_double, ← pw_lg, scale]
  --> ⊢ (2 ^ List.length w / 2 ^ colU k w) ^ 2 * (↑x / 2 ^ 60) ≤ 2 ^ (2 * List.length w) * ↑x / 2 ^ (60 + 2 * colU k w)
  apply le_of_eq; field_simp; /-> ⊢ (2 ^ List.length w) ^ 2 * ↑x * 2 ^ (60 + 2 * colU k w) = (2 ^ colU k w) ^ 2 * ↑x * 2 ^ 60 * 2 ^ (2 * List.length w) -/ ring

theorem rem_ge (k w) : q k w - val k w ^ 2 ≤ scale k w ^ 2 * (sx_rem (colQ k w) (colV k w) / 2 ^ 60) := by
  rw [q, Lin.val, mul_pow, ← mul_sub]
  --> ⊢ scale k w ^ 2 * ((1048576 + ↑(colQ k w)) / 2 ^ 60 - rv (colV k w) ^ 2) ≤ …
  refine mul_le_mul_of_nonneg_left ?_ (sq_nonneg _)
  --> ⊢ (1048576 + ↑(colQ k w)) / 2 ^ 60 - rv (colV k w) ^ 2 ≤ ↑(sx_rem (colQ k w) (colV k w)) / 2 ^ 60
  generalize colV k w = v
  --> v : ℕ  ⊢ (1048576 + ↑(colQ k w)) / 2 ^ 60 - rv v ^ 2 ≤ ↑(sx_rem (colQ k w) v) / 2 ^ 60
  obtain ⟨x, e, this⟩ : ∃ x : ℕ, sx_rem (colQ k w) v = 1048576 + colQ k w - x * x ∧ (x : ℤ) * 2 ^ 31 ≤ |(v : ℤ) - 2 ^ 62| :=
    ⟨_, sx_rem.eq_1 .., by rw [le_abs]; /-> ⊢ ↑((2 * max 4611686018427387904 v - (4611686018427387904 + v)) / 2147483648) * 2 ^ 31 ≤ ↑v - 2 ^ 62 ∨ ↑((2 * max 4611686018427387904 v - (4611686018427387904 + v)) / 2147483648) * 2 ^ 31 ≤ -(↑v - 2 ^ 62) -/ omega⟩
  rw [e]
  --> ⊢ (1048576 + ↑(colQ k w)) / 2 ^ 60 - rv v ^ 2 ≤ ↑(1048576 + colQ k w - x * x) / 2 ^ 60
  replace := pow_le_pow_left₀ (by positivity) this 2
  --> this : (↑x * 2 ^ 31) ^ 2 ≤ |↑v - 2 ^ 62| ^ 2
  rw [sq_abs] at this
  --> this : (↑x * 2 ^ 31) ^ 2 ≤ (↑v - 2 ^ 62) ^ 2
  rify at this
  grw [← cast_sub_ge, rv]; push_cast; /-> ⊢ (1048576 + ↑(colQ k w)) / 2 ^ 60 - (↑v / 2305843009213693952 - 2) ^ 2 ≤ (1048576 + ↑(colQ k w) - ↑x * ↑x) / 2 ^ 60 -/ linarith

theorem used_le (k w) : scale k w ^ 2 * (sx_used (colQ k (true :: w)) (colU k (true :: w) - colU k w) / 2 ^ 60) ≤ lin_w 0 1 * q k (true :: w) := by
  simp only [sx_used]
  --> ⊢ scale k w ^ 2 * (↑(sx_shrink (sx_shrink (4 * (1048576 + colQ k (true :: w)) / 4 ^ (colU k (true :: w) - colU k w)) (lin_wq 0 1)) (lin_wq 0 1)) / 2 ^ 60) ≤ lin_w 0 1 * q k (true :: w)
  grw [shrink_le, shrink_le, Nat.cast_div_le, q, scale_cons, gain, colU, Nat.add_sub_cancel_left, lin_w, show 4 = 2 * 2 from rfl, mul_pow]
  --> ⊢ scale k w ^ 2 * (↑(2 * 2 * (1048576 + colQ k (true :: w))) / ↑(2 ^ lin_shift (colQ k w) * 2 ^ lin_shift (colQ k w)) * (↑(lin_wq 0 1) / 65536) * (↑(lin_wq 0 1) / 65536) / 2 ^ 60) ≤ (↑(lin_wq 0 1) / 65536) ^ 2 * ((scale k w / (↑(2 ^ lin_shift (colQ k w)) / ↑2)) ^ 2 * ((1048576 + ↑(colQ k (true :: w))) / 2 ^ 60))
  apply le_of_eq; push_cast; field_simp; /-> ⊢ scale k w ^ 2 * 4 * ↑(lin_wq 0 1) ^ 2 = scale k w ^ 2 * ↑(lin_wq 0 1) ^ 2 * 2 ^ 2 -/ ring

namespace R1
variable (k : ℕ)

def lom : Word → ℕ
  | [] => sx_lom0
  | c :: w => se_mul (sx_lwt (st w) c.toNat) (lom w)

def spec : Spec where
  state w j := if 5 < j then state k w (j - 6) else if j < 4 then limb w j else if j = 4 then st w else lom w
  own w := sx_own k w.length (st w) (lom w) (colU k w) (colV k w)
  kids w := sx_bound k w.length (st w) 2 (lom w) (sx_lq w.length (colU k w) (sx_rem (colQ k w) (colV k w)))
  sib w := sx_bound k w.length (st w) 1 (lom w) (sx_lq w.length (colU k w)
    (sx_rem (colQ k w) (colV k w) - sx_used (colQ k (true :: w)) (colU k (true :: w) - colU k w)))
  test w := sx_test k w.length (limb w 0) (limb w 1) (limb w 2) (limb w 3) (st w) (lom w) (val k w)

def machine : Machine where
  width := 6 + lin_width k
  gap := sx_gap k
  root := sx_root k
  lam := sx_lam k
  g := sx_grain k
  start j := if j < 5 then 0 else if j = 5 then sx_lom0 else lin_start k (j - 6)
  col G p m c i := if 5 < i then step k G (p + 6) (m + 6) c (i - 6)
    else if i < 4 then (2 * G (p + i) + if i = 0 then c else G (p + (i - 1)) / 576460752303423488) % 1152921504606846976
    else if i = 4 then ms_nxt (G (p + 4)) c else se_mul (sx_lwt (G (p + 4)) c) (G (p + 5))
  own G m n := sx_own k n (G (m + 4)) (G (m + 5)) (G (m + 6 + 1)) (G (m + 6 + (lin_width k - 1)))
  kids G m n := sx_bound k n (G (m + 4)) 2 (G (m + 5))
    (sx_lq n (G (m + 6 + 1)) (sx_rem (G (m + 6 + (lin_width k - 2))) (G (m + 6 + (lin_width k - 1)))))
  sib G p m n := sx_bound k n (G (p + 4)) 1 (G (p + 5)) (sx_lq n (G (p + 6 + 1))
    (sx_rem (G (p + 6 + (lin_width k - 2))) (G (p + 6 + (lin_width k - 1))) - sx_used (G (m + 6 + (lin_width k - 2))) (G (m + 6 + 1) - G (p + 6 + 1))))
  test G m n := sx_test k n (G (m + 0)) (G (m + 1)) (G (m + 2)) (G (m + 3)) (G (m + 4)) (G (m + 5)) (sx_val n (G (m + 6 + 1)) (G (m + 6 + (lin_width k - 1))))

theorem runs (m) : ((machine k).thin m).Runs (sx_task m k) := fun x0 x1 d =>
  ⟨sx_try.T m k x0 x1 d (lin_aut k) (lin_r (lin_aut k)) (lin_off (lin_aut k)) (lin_width k) (sx_gap k) (4 + (6 + lin_width k)) (4 + (6 + lin_width k) + 7),
    fun e => by rw [sx_try.T]; simp only [↓earlier]; rfl, fun cap n => sx_task.eq_def ..⟩

variable [ok : X.Ok] {k} (hk : k < lin_nx)

def cst (k : ℕ) (w : Word) : ℝ → ℝ := ms.x.cost w (sx_sh k w.length)

theorem cst_nonneg (k w s) : 0 ≤ cst k w s := Master.Side.cost_nonneg

theorem cst_mono (k w) : Monotone (cst k w) := fun _ _ => Master.Side.cost_mono le_rfl

theorem ends (w : Word) : letI e := sx_e w.length (st w); Master.Ends w e ∧ e < 17 ∧ ¬(96 ≤ w.length ∧ e ≠ 0) := by
  simp only [sx_e, Master.Ends, Master.e_eq, Master.ends, Master.lead]; split <;> omega

theorem om_le (w) : om w ≤ se_pw (lom w) := by
  induction w with
  --> ⊢ om [] ≤ se_pw (lom [])
  | nil => exact  ok.sx_Fok.1
  --> c : Bool;  w : List Bool;  ih : om w ≤ se_pw (lom w)  ⊢ om (c :: w) ≤ se_pw (lom (c :: w))
  | cons c w ih => have := om_pos w; /-> this : 0 < om w -/ grw [om, (ok.sx_Fok.2 _ (Master.st_lt w) _ c.toNat_lt).1, ih, pw_mul, lom]

include hk

theorem computes : (machine k).Computes (spec k) := by
  have a {G m n w} (h : Has G m (6 + n) ((spec k).state w)) : Has G (m + 6) n (state k w) := fun i hi => by
    --> G : ℕ → ℕ;  m n : ℕ;  w : Word;  h : Has G m (6 + n) ((spec k).state w);  i : ℕ;  hi : i < n
    --> ⊢ G (m + 6 + i) = state k w i
    rw [add_assoc, h _ (by omega)]; /-> ⊢ (spec k).state w (6 + i) = state k w i -/ simp [spec, Nat.lt_add_right]
  have b {G m n w} (h : Has G m (6 + n) ((spec k).state w)) : G (m + 4) = st w ∧ G (m + 5) = lom w ∧ ∀ i < 4, G (m + i) = limb w i :=
    ⟨h 4 (by omega), h 5 (by omega), fun i hi => (h i (by omega)).trans (by grind [spec])⟩
  refine ⟨fun j _ => ?_, fun {G p m w j} c hp hm hj => ?_, fun h => ?_, fun h => ?_, fun h h' => ?_, fun h => ?_⟩
  --> j : ℕ;  x✝ : j < (machine k).width  ⊢ (machine k).start j = (spec k).state [] j
  · simp [machine, spec, state_nil, st, lom, limb]; /-> ⊢ (if j < 5 then 0 else if j = 5 then sx_lom0 else lin_start k (j - 6)) = if 5 < j then lin_start k (j - 6) else if j < 4 then 0 else if j = 4 then 0 else sx_lom0 -/ grind
  --> G : ℕ → ℕ;  p m : ℕ;  w : Word;  j : ℕ;  c : Bool;  hp : Has G p (machine k).width ((spec k).state w)
  --> hm : Has G m j ((spec k).state (c :: w));  hj : j < (machine k).width
  --> ⊢ (machine k).col G p m c.toNat j = (spec k).state (c :: w) j
  · simp only [machine, spec, b hp] at hj ⊢
    --> hj : j < 6 + lin_width k
    --> ⊢ (if 5 < j then step k G (p + 6) (m + 6) c.toNat (j - 6) else if j < 4 then (2 * G (p + j) + if j = 0 then c.toNat else G (p + (j - 1)) / 576460752303423488) % 1152921504606846976 else if j = 4 then ms_nxt (st w) c.toNat else se_mul (sx_lwt (st w) c.toNat) (lom w)) = if 5 < j then state k (c :: w) (j - 6) else if j < 4 then limb (c :: w) j else if j = 4 then st (c :: w) else lom (c :: w)
    refine ite_congr rfl (fun l => ?_) fun _ => ite_congr rfl (fun l => ?_) fun _ => by rw [st, lom]
    --> l : 5 < j  ⊢ step k G (p + 6) (m + 6) c.toNat (j - 6) = state k (c :: w) (j - 6)
    · exact step_eq (nx_lt hk) (a hp) (a (by rwa [Nat.add_sub_cancel' l])) (by omega)
    --> x✝ : ¬5 < j;  l : j < 4  ⊢ … = limb (c :: w) j
    · rw [(b hp).2.2 _ l, (b hp).2.2 _ (by omega), limb_cons c w l]
  --> G✝ : ℕ → ℕ;  w✝ : Word;  h : Has G✝ m✝ (machine k).width ((spec k).state w✝)
  --> ⊢ (machine k).own G✝ m✝ (List.length w✝) = (spec k).own w✝
  · simp only [machine, spec, b h, (a h).cols]
  --> G✝ : ℕ → ℕ;  w✝ : Word;  h : Has G✝ m✝ (machine k).width ((spec k).state w✝)
  --> ⊢ (machine k).kids G✝ m✝ (List.length w✝) = (spec k).kids w✝
  · simp only [machine, spec, b h, (a h).cols]
  --> G✝ : ℕ → ℕ;  w✝ : Word;  h : Has G✝ p✝ (machine k).width ((spec k).state w✝)
  --> h' : Has G✝ m✝ (machine k).width ((spec k).state (true :: w✝))
  --> ⊢ (machine k).sib G✝ p✝ m✝ (List.length w✝) = (spec k).sib w✝
  · simp only [machine, spec, b h, (a h).cols, (a h').cols]
  --> G✝ : ℕ → ℕ;  w✝ : Word;  h : Has G✝ m✝ (machine k).width ((spec k).state w✝)
  --> ⊢ (machine k).test G✝ m✝ (List.length w✝) = (spec k).test w✝
  · simp only [machine, spec, b h, (a h).cols, val_eq, Nat.reduceLT]

theorem lyap (w) : val k w ^ 2 + (lin_w 0 1 * q k (true :: w) + lin_w 0 0 * q k (false :: w)) ≤ q k w := by
  have := q_step w (nx_lt hk)
  --> this : Lin.val k w ^ 2 + lin_W k 0 * q k (false :: w) + lin_W k 1 * q k (true :: w) ≤ q k w
  simp only [lin_W, lin_sideOf, if_pos hk] at this; /-> this : Lin.val k w ^ 2 + lin_w 0 0 * q k (false :: w) + lin_w 0 1 * q k (true :: w) ≤ q k w -/ linarith

theorem own_le {w x} (hw : w.length < sx_N) (h : max (-val k w) 0 ^ 2 ≤ x) : cst k w (target k w) ≤ qb (sx_O k w.length (sx_e w.length (st w))) (om w) x := by
  have := om_pos w
  --> this : 0 < om w
  have o := ok.sx_Ook k hk _ hw _ (ends w).2.1
  --> o : ∀ z < 3, sx_quad k (List.length w) (sx_e (List.length w) (st w)) z ≤ se_pw (sx_O k (List.length w) (sx_e (List.length w) (st w)) z)
  simp only [sx_quad, if_neg (ends w).2.2] at o
  have a := (ms.x.tier_nonneg (Master.ms_tier (ends w).1 0).2).1
  --> a : 0 ≤ ms_A (List.length w) (sx_e (List.length w) (st w)) 0
  grw [cst_mono k w ((target_le k w).trans (le_max_left _ 0)), cst, Master.cost_le_quad (sh := sx_sh ..) (ends w).1
    (le_mul_of_one_le_right a (b := (1 : ℝ) + sx_over k w.length / 64) (by simp; positivity)) (sx_tier k w.length) (exp_pos _) (by simp),
    qb, ← h, ← o 0 (by simp), ← o 1 (by simp), ← o 2 (by simp),
    if_pos rfl, ← mul_pow, sqrt_sq_eq_abs, ← le_abs_self]
  simp; linarith

theorem sub_le (m) (c : Bool) {w} (h : w.length + 1 + m = sx_N) :
    sub (fun w => cst k w (target k w)) m (c :: w) ≤ qb (sx_K k m (st w) c.toNat) (om w) (lin_w 0 c.toNat * q k (c :: w)) := by
  have W (c : Bool) : 0 < lin_w 0 c.toNat := Weights.pos (W := sideW 0) c
  have p (c w) := (mul_pos (W c) (q_pos (k := k) w)).le
  --> p : ∀ (c : Bool) (w : Word), 0 ≤ lin_w 0 c.toNat * q k w
  have o (w) := (om_pos w).le
  --> o : ∀ (w : Word), 0 ≤ om w
  induction m generalizing c w with
  --> h : w.length + 1 + 0 = sx_N
  --> ⊢ sub (fun w => cst k w (target k w)) 0 (c :: w) ≤ qb (sx_K k 0 (st w) c.toNat) (om w) (lin_w 0 c.toNat * q k (c :: w))
  | zero => exact le_trans (by simp [sub, qb]) (qb_mono le_rfl le_rfl (o _) (p _ _))
  | succ m ih =>
    --> ih : ∀ (c : Bool) {w : List Bool}, w.length + 1 + m = sx_N → sub (fun w => cst k w (target k w)) m (c :: w) ≤ qb (sx_K k m (st w) c.toNat) (om w) (lin_w 0 c.toNat * q k (c :: w))
    --> h : w.length + 1 + (m + 1) = sx_N
    --> ⊢ sub (fun w => cst k w (target k w)) (m + 1) (c :: w) ≤ qb (sx_K k (m + 1) (st w) c.toNat) (om w) (lin_w 0 c.toNat * q k (c :: w))
    have a := (add_le_add (ih true (w := c :: w) (by simp; omega)) (ih false (w := c :: w) (by simp; omega))).trans (qb_join (o _) (p _ _) (p _ _))
    --> a : sub (fun w => cst k w (target k w)) m (true :: c :: w) + sub (fun w => cst k w (target k w)) m (false :: c :: w) ≤ qb (fun z => sx_join z (sx_K k m (st (c :: w)) true.toNat z) (sx_K k m (st (c :: w)) false.toNat z)) (om (c :: w)) (lin_w 0 true.toNat * q k (true :: c :: w) + lin_w 0 false.toNat * q k (false :: c :: w))
    have n := add_nonneg (p true (true :: c :: w)) (p false (false :: c :: w))
    --> n : 0 ≤ lin_w 0 true.toNat * q k (true :: c :: w) + lin_w 0 false.toNat * q k (false :: c :: w)
    grw [sub, a, own_le hk (x := val k (c :: w) ^ 2) (by simp; omega) (by rw [sq_le_sq]; grind), qb_join (o _) (sq_nonneg _) n,
      qb_mono (o _) (add_nonneg (sq_nonneg _) n) le_rfl (lyap hk _), om,
      qb_mul (o _) (q_pos _).le (W c) (ok.sx_Fok.2 _ (Master.st_lt w) _ c.toNat_lt).2]
    --> ⊢ qb (fun z => se_mul (sx_F (st w) c.toNat z) (sx_join z (sx_O k (c :: w).length (sx_e (c :: w).length (st (c :: w))) z) (sx_join z (sx_K k m (st (c :: w)) true.toNat z) (sx_K k m (st (c :: w)) false.toNat z)))) (om w) (lin_w 0 c.toNat * q k (c :: w)) ≤ …
    refine (congrArg (qb · _ _) (funext fun z => ?_)).le
    --> z : ℕ  ⊢ … = sx_K k (m + 1) (st w) c.toNat z
    rw [sx_K.eq_def k (m + 1), st, show sx_N - (m + 1) = w.length + 1 by omega]; rfl

theorem bound_ge {w x l} (i) (hi : i < 3) (p : 0 ≤ x) (h : x ≤ se_pw l) :
    qb (sx_coef k w.length (st w) i) (om w) x ≤ se_pw (sx_bound k w.length (st w) i (lom w) l) := by
  have (z) (hz : z < 3) : sx_C (lin_nx * w.length + k) (9 * st w + 3 * i + z) = sx_coef k w.length (st w) i z := by
    rw [sx_C, Nat.mul_add_mod, Nat.mod_eq_of_lt hk, Nat.mul_add_div hk.pos, Nat.div_eq_of_lt hk]; /-> ⊢ sx_coef k (List.length w + 0) ((9 * st w + 3 * i + z) / 9) ((9 * st w + 3 * i + z) / 3 % 3) ((9 * st w + 3 * i + z) % 3) = … -/ congr 1 <;> omega
  simp only [sx_bound, ↓this, Nat.reduceLT]
  --> ⊢ … ≤ se_pw (se_add (se_mul (lom w) ((sx_coef k (List.length w) (st w) i 0 + l + 1) / 2)) (se_mul (se_add (se_mul (lom w) (sx_coef k (List.length w) (st w) i 1)) (sx_coef k (List.length w) (st w) i 2)) l))
  grw [qb_mono (om_pos w).le p (om_le w) h, qb, pw_mean, pw_mul, pw_mul, pw_add, pw_mul, pw_add]

theorem bounds : (spec k).Bounds sx_N fun w => cst k w (target k w) := by
  have p (c : Bool) (w) : 0 ≤ lin_w 0 c.toNat * q k w := (mul_pos (Weights.pos (W := sideW 0) c) (q_pos w)).le
  refine ⟨fun w => cst_nonneg .., fun w hw => ?_, fun m w h => ?_, fun m w h => ?_, fun w t hw => ?_, fun _ _ => le_max_left ..⟩
  --> w : Word;  hw : List.length w < sx_N  ⊢ cst k w (target k w) ≤ se_pw ((spec k).own w)
  · simp only [spec, sx_own]
    --> ⊢ cst k w (target k w) ≤ se_pw (if (4611686020574871551 - colV k w) / 2147483648 = 0 then 0 else sx_bound k (List.length w) (st w) 0 (lom w) (sx_lq (List.length w) (colU k w) ((4611686020574871551 - colV k w) / 2147483648 * ((4611686020574871551 - colV k w) / 2147483648))))
    generalize e : (_ / _ : ℕ) = x
    --> x : ℕ;  e : (4611686020574871551 - colV k w) / 2147483648 = x
    --> ⊢ cst k w (target k w) ≤ se_pw (if x = 0 then 0 else sx_bound k (List.length w) (st w) 0 (lom w) (sx_lq (List.length w) (colU k w) (x * x)))
    replace e : 2 ^ 62 ≤ 2 ^ 31 * x + colV k w := by omega
    have s := scale_pos (k := k) w
    --> s : 0 < scale k w
    have : max (-val k w) 0 ≤ scale k w * (x / 2 ^ 30) :=
      max_le (by rw [Lin.val, ← mul_neg, rv]; gcongr _ * ?_; rify at e; linarith) (by positivity)
    grw [own_le hk hw (x := scale k w ^ 2 * ((x * x : ℕ) / 2 ^ 60)) (by grw [this]; push_cast; /-> ⊢ (scale k w * (↑x / 2 ^ 30)) ^ 2 ≤ scale k w ^ 2 * (↑x * ↑x / 2 ^ 60) -/ linarith)]
    --> ⊢ qb (sx_O k (List.length w) (sx_e (List.length w) (st w))) (om w) (scale k w ^ 2 * (↑(x * x) / 2 ^ 60)) ≤ …
    split
    --> h✝ : x = 0  ⊢ … ≤ se_pw 0
    · simp [qb, ‹x = 0›, (pw_pos _).le]
    --> h✝ : ¬x = 0  ⊢ … ≤ se_pw (sx_bound k (List.length w) (st w) 0 (lom w) …)
    · exact bound_ge hk 0 (by simp) (by positivity) (lq_ge ..)
  --> m : ℕ;  w : List Bool;  h : w.length + 1 + m = sx_N
  --> ⊢ sub (fun w => cst k w (target k w)) m (true :: w) + sub (fun w => cst k w (target k w)) m (false :: w) ≤ se_pw ((spec k).kids w)
  · grw [sub_le hk m _ h, sub_le hk m _ h, qb_join (om_pos w).le (p _ _) (p _ _), show m = sx_N - (w.length + 1) by omega]
    --> ⊢ qb (fun z => sx_join z (sx_K k (sx_N - (w.length + 1)) (st w) true.toNat z) (sx_K k (sx_N - (w.length + 1)) (st w) false.toNat z)) (om w) (lin_w 0 true.toNat * q k (true :: w) + lin_w 0 false.toNat * q k (false :: w)) ≤ se_pw ((spec k).kids w)
    exact bound_ge hk 2 (by simp) (add_nonneg (p _ _) (p _ _)) (by grw [← lq_ge, ← rem_ge, ← lyap hk w]; /-> ⊢ … + … ≤ Lin.val k w ^ 2 + (lin_w 0 1 * q k (true :: w) + lin_w 0 0 * q k (false :: w)) - Lin.val k w ^ 2 -/ simp)
  --> m : ℕ;  w : List Bool;  h : w.length + 1 + m = sx_N
  --> ⊢ sub (fun w => cst k w (target k w)) m (false :: w) ≤ se_pw ((spec k).sib w)
  · grw [sub_le hk m _ h, show m = sx_N - (w.length + 1) by omega]
    --> ⊢ qb (sx_K k (sx_N - (w.length + 1)) (st w) false.toNat) (om w) (lin_w 0 false.toNat * q k (false :: w)) ≤ se_pw ((spec k).sib w)
    refine bound_ge hk 1 (by simp) (p _ _) ?_
    --> ⊢ lin_w 0 false.toNat * q k (false :: w) ≤ se_pw (sx_lq w.length (colU k w) (sx_rem (colQ k w) (colV k w) - sx_used (colQ k (true :: w)) (colU k (true :: w) - colU k w)))
    grw [← lq_ge, ← cast_sub_ge, Bool.toNat_false]
    --> ⊢ lin_w 0 0 * q k (false :: w) ≤ scale k w ^ 2 * ((↑(sx_rem (colQ k w) (colV k w)) - ↑(sx_used (colQ k (true :: w)) (colU k (true :: w) - colU k w))) / 2 ^ 60)
    linarith [lyap hk w, rem_ge k w, used_le k w]
  --> w : Word;  t : ℝ;  hw : List.length w < sx_N  ⊢ cst k w (target k w) ≤ (spec k).test w t
  · refine le_max_of_le_right ?_
    simp only [if_pos hw]
    split <;> refine (cst_mono k w (le_max_of_le_left ?_)).trans (Master.cost_le_ms (ends w).1 (om_le w) (exp_pos _).le (le_max_right ..))
    --> h✝ : ms_cost (List.length w) (sx_e (List.length w) (st w)) (se_pw (lom w)) (sx_sh k (List.length w)) (max (-Lin.val k w) 0) ≤ t ∨ 240 < List.length w
    --> ⊢ target k w ≤ -Lin.val k w
    exacts [target_le k w, le_sx_target (by grind) hk _]

omit hk

theorem ceil_ge (h x a) : x ≤ sx_ceil h x a ∨ sx_ceil h x a = a := by fun_induction sx_ceil <;> grind

def dfs (x0 x1 f : ℕ) : Item → Chance.Draw → ℕ
  | ⟨[], _, _⟩ => 0
  | ⟨c :: w, s, m⟩ => letI y := mantissa 0 w; sx_dfs x0 x1 f s m c.toNat w.length (limb w 0) (limb w 1) (limb w 2) (limb w 3) (pos w) (st w) (lom w)
    ((aut sx_a).st w) (colU 0 w) (y 0) (y 1) (y 2) (y 3) (colQ 0 w) (colV 0 w)

theorem dfs_eq (x0 x1 f i) (h : i.v ≠ []) (d) : letI R := (machine 0).tree (spec 0) x0 x1
    dfs x0 x1 f i d = if f = 0 then 1073741824 else
      R.node (fun c => sx_ceil 536870912 (1048576 * c) 1073741823) (dfs x0 x1 (f - 1)) i (R.dec i (Chance.randint d 0 1099511627776)) d := by
  obtain ⟨_ | ⟨c, w⟩, s, m⟩ := i
  --> s m : ℕ;  h : { v := [], st := s, m := m }.v ≠ []
  --> ⊢ dfs x0 x1 f { v := [], st := s, m := m } d = if f = 0 then 1073741824 else … … (dfs x0 x1 (f - 1)) { v := [], st := s, m := m } (… { v := [], st := s, m := m } (Chance.randint d 0 1099511627776)) d
  · contradiction
  --> s m : ℕ;  c : Bool;  w : List Bool;  h : { v := c :: w, st := s, m := m }.v ≠ []
  --> ⊢ dfs x0 x1 f { v := c :: w, st := s, m := m } d = if f = 0 then 1073741824 else … … (dfs x0 x1 (f - 1)) { v := c :: w, st := s, m := m } (… { v := c :: w, st := s, m := m } (Chance.randint d 0 1099511627776)) d
  have l := @limb_cons c w
  --> l : ∀ {i : ℕ}, i < 4 → (2 * limb w i + if i = 0 then c.toNat else limb w (i - 1) / 576460752303423488) % 1152921504606846976 = limb (c :: w) i
  simp only [Nat.forall_lt_succ_right, Nat.not_lt_zero, false_imp_iff, Nat.reduceEqDiff, Nat.reduceSub, ↓reduceIte] at l
  --> l : ((((∀ (m : ℕ), True) ∧ (2 * limb w 0 + c.toNat) % 1152921504606846976 = limb (c :: w) 0) ∧ (2 * limb w 1 + limb w 0 / 576460752303423488) % 1152921504606846976 = limb (c :: w) 1) ∧ (2 * limb w 2 + limb w 1 / 576460752303423488) % 1152921504606846976 = limb (c :: w) 2) ∧ (2 * limb w 3 + limb w 2 / 576460752303423488) % 1152921504606846976 = limb (c :: w) 3
  have e : w.length + 1 = (c :: w).length ∧ (pos w + if c.toNat = 1 then 0 else se_span w.length / 2) = pos (c :: w) ∧
      lin_nxt sx_a ((aut sx_a).st w) c.toNat = (aut sx_a).st (c :: w) := ⟨rfl, by simp [pos], rfl⟩
  have b : (Machine.tree (machine 0) (spec 0) x0 x1).b2 (c :: w) = if c.toNat = 1 ∧ pos w + se_span w.length / 2 < x1 ∧ (x0 ≤ pos w ∨ x0 < pos w + se_span w.length)
      then max (sx_gap 0 + 1) (sx_bound 0 w.length (st w) 1 (lom w) (sx_lq w.length (colU 0 w)
        (sx_rem (colQ 0 w) (colV 0 w) - sx_used (colQ 0 (c :: w)) (colU 0 (c :: w) - colU 0 w)))) else 0 := by
    cases c <;> simp [Machine.tree, machine, spec]
  generalize hd : Tree.dec .. = dec
  --> dec : ℕ
  --> hd : ((machine 0).tree (spec 0) x0 x1).dec { v := c :: w, st := s, m := m } (Chance.randint d 0 1099511627776) = dec
  --> ⊢ … = if f = 0 then 1073741824 else … … (dfs x0 x1 (f - 1)) { v := c :: w, st := s, m := m } dec d
  rw [Tree.node, Tree.charge, Tree.unit]
  rw [Tree.dec] at hd
  --> hd : se_decide (Chance.randint d 0 1099511627776) (((machine 0).tree (spec 0) x0 x1).budget { v := c :: w, st := s, m := m }) (((machine 0).tree (spec 0) x0 x1).b0 { v := c :: w, st := s, m := m }.v) (((machine 0).tree (spec 0) x0 x1).b1 { v := c :: w, st := s, m := m }.v) (((machine 0).tree (spec 0) x0 x1).b2 { v := c :: w, st := s, m := m }.v) = dec
  --> ⊢ (long)
  generalize hm : Tree.budget .. = M at hd ⊢
  --> M : ℕ;  hm : ((machine 0).tree (spec 0) x0 x1).budget { v := c :: w, st := s, m := m } = M
  --> hd : se_decide (Chance.randint d 0 1099511627776) M … … … = dec  ⊢ (long)
  simp only [Tree.budget] at hd hm ⊢
  --> hm : se_budget s ((machine 0).tree (spec 0) x0 x1).gap m (((machine 0).tree (spec 0) x0 x1).b0 (c :: w)) (((machine 0).tree (spec 0) x0 x1).b1 (c :: w)) (((machine 0).tree (spec 0) x0 x1).b2 (c :: w)) = M
  --> hd : se_decide (Chance.randint d 0 1099511627776) M (… (c :: w)) (… (c :: w)) (… (c :: w)) = dec
  --> ⊢ (long)
  generalize h0 : Tree.b0 _ _ = b0, h1 : Tree.b1 _ _ = b1, Tree.b2 _ _ = b2 at hd hm b ⊢
  --> b0 b1 b2 : ℕ;  h0 : ((machine 0).tree (spec 0) x0 x1).b0 (c :: w) = b0
  --> h1 : ((machine 0).tree (spec 0) x0 x1).b1 (c :: w) = b1
  --> hd : se_decide (Chance.randint d 0 1099511627776) M b0 b1 b2 = dec
  --> hm : se_budget s ((machine 0).tree (spec 0) x0 x1).gap m b0 b1 b2 = M
  --> b : b2 = if c.toNat = 1 ∧ pos w + se_span w.length / 2 < x1 ∧ (x0 ≤ pos w ∨ x0 < pos w + se_span w.length) then max (sx_gap 0 + 1) (sx_bound 0 w.length (st w) 1 (lom w) (sx_lq w.length (colU 0 w) (sx_rem (colQ 0 w) (colV 0 w) - sx_used (colQ 0 (c :: w)) (colU 0 (c :: w) - colU 0 w)))) else 0
  --> ⊢ (long)
  simp only [Machine.tree, machine, spec] at h0 h1 hm ⊢
  --> h0 : (if x0 ≤ pos (c :: w) ∧ pos (c :: w) < x1 then max (sx_gap 0 + 1) (sx_own 0 (c :: w).length (st (c :: w)) (lom (c :: w)) (colU 0 (c :: w)) (colV 0 (c :: w))) else 0) = b0
  --> h1 : (if pos (c :: w) < x1 ∧ (x0 ≤ pos (c :: w) ∨ x0 < pos (c :: w) + se_span (c :: w).length) then max (sx_gap 0 + 1) (sx_bound 0 (c :: w).length (st (c :: w)) 2 (lom (c :: w)) (sx_lq (c :: w).length (colU 0 (c :: w)) (sx_rem (colQ 0 (c :: w)) (colV 0 (c :: w))))) else 0) = b1
  --> hm : se_budget s (sx_gap 0) m b0 b1 b2 = M  ⊢ (long)
  rw [dfs, sx_dfs]
  simp +contextual only [sx_span, l, e, ← st.eq_2, ← lom.eq_2, ← colU.eq_2 0 c, scalar, Nat.reduceLT, sx_gap0, sx_pay, h0, h1, ← b, hm, hd,
    visit, dfs, List.tail_cons, Bool.toNat_true, Bool.toNat_false, val_eq, if_false]

theorem top_est (m x0 x1) (r : Rates (sx_gap 0) (sx_lam 0) (sx_grain 0)) :
    Est ((∑ w ∈ wordsLt sx_N, if x0 ≤ pos w ∧ pos w < x1 then cst 0 w (target 0 w) else 0) / (se_pw m / sx_lam 0)) (sx_top m x0 x1) := by
  have B := bounds ok.sx_rank.2.pos
  --> B : (spec 0).Bounds sx_N fun w => cst 0 w (target 0 w)
  obtain ⟨y, Y, v, e⟩ := (machine 0).tree_valid (spec 0) x0 x1 r B
  --> y Y : Word → ℝ;  v : ((machine 0).tree (spec 0) x0 x1).Valid y Y
  --> e : Y [] = ∑ w ∈ wordsLt sx_N, if x0 ≤ pos w ∧ pos w < x1 then cst 0 w (target 0 w) else 0
  have := r.lam_pos
  --> this : 0 < sx_lam 0
  have k : Est (Y [true] / (se_pw m / sx_lam 0)) (dfs x0 x1 2000 ⟨[true], 2, m⟩ · / 1048576) := by
    refine ⟨fun _ => by positivity, v.dfs (fun c => ?_) (dfs_eq x0 x1) _ _ (by simp) (by simp [Tree.Good])⟩
    --> c : ℝ  ⊢ disc (↑(sx_ceil 536870912 (1048576 * c) 1073741823) / 1048576) ≤ rexp (-c)
    obtain h | h := ceil_ge 536870912 (1048576 * c) 1073741823
    --> h : 1048576 * c ≤ ↑(sx_ceil 536870912 (1048576 * c) 1073741823)
    exacts [(disc_anti (by linarith only [h])).trans (disc_le c), by rw [h, disc, if_neg (by norm_num)]; /-> h : sx_ceil 536870912 (1048576 * c) 1073741823 = 1073741823  ⊢ 0 ≤ rexp (-c) -/ positivity]
  have p : 0 ≤ if x0 = 0 then (spec 0).test [] 0 else 0 := ite_nonneg (B.test_nonneg ..) le_rfl
  refine ((Est.of_le (fun _ => div_nonneg p (div_pos (pw_pos m) this).le) fun _ => le_rfl).add k
    ⟨fun _ => False, fun _ => False, fun d e => by rw [show mix _ _ d e = e from funext fun i => if_neg (by cases i.1 <;> simp)]; simp⟩).mono (fun d => ?_) ?_
  --> d : Chance.Draw
  --> ⊢ (if x0 = 0 then (spec 0).test [] 0 else 0) / (se_pw m / sx_lam 0) + ↑(dfs x0 x1 2000 { v := [true], st := 2, m := m } d) / 1048576 ≤ sx_top m x0 x1 d
  · simp only [sx_top, ← state_nil, scalar_cols, dfs, spec, ← val_eq]; simp [limb, pos, st, lom]
  --> ⊢ … / (se_pw m / sx_lam 0) ≤ (if x0 = 0 then (spec 0).test [] 0 else 0) / (se_pw m / sx_lam 0) + Y [true] / (se_pw m / sx_lam 0)
  rw [← e, ← add_div]; gcongr
  --> ⊢ Y [] ≤ (if x0 = 0 then (spec 0).test [] 0 else 0) + Y [true]
  refine (v.split []).trans (add_le_add ?_ ?_)
  --> ⊢ mass (((machine 0).tree (spec 0) x0 x1).b0 []) (y []) ≤ if x0 = 0 then (spec 0).test [] 0 else 0
  · rw [mass]; split
    --> h✝ : ((machine 0).tree (spec 0) x0 x1).b0 [] = 0  ⊢ 0 ≤ if x0 = 0 then (spec 0).test [] 0 else 0
    · exact p
    --> h✝ : ¬((machine 0).tree (spec 0) x0 x1).b0 [] = 0  ⊢ y [] ≤ if x0 = 0 then (spec 0).test [] 0 else 0
    obtain rfl : x0 = 0 := by simp_all only [Machine.tree, pos, ite_eq_right_iff, not_forall, exists_prop, Nat.le_zero]
    --> ⊢ y [] ≤ if 0 = 0 then (spec 0).test [] 0 else 0
    exact v.test [] 0
  --> ⊢ mass (((machine 0).tree (spec 0) x0 x1).b1 []) (Y [true]) + mass (((machine 0).tree (spec 0) x0 x1).b2 []) (Y (false :: [].tail)) ≤ Y [true]
  · refine (add_le_of_nonpos_right (if_pos rfl).le).trans ?_
    --> ⊢ mass (((machine 0).tree (spec 0) x0 x1).b1 []) (Y [true]) ≤ Y [true]
    rw [mass]; /-> ⊢ (if ((machine 0).tree (spec 0) x0 x1).b1 [] = 0 then 0 else Y [true]) ≤ Y [true] -/ split <;> simp [v.nonneg]

def total : ℝ := ∑ k ∈ range lin_nx, ∑ w ∈ wordsLt sx_N, cst k w (target k w)

theorem est (m) : Est (total / (2 ^ m * sx_tau)) (sx_run m) := by
  obtain ⟨s, t⟩ := ok.sx_settings
  --> s : ∀ k < lin_nx, 0 < sx_lam k ∧ rexp (-(sx_lam k * rexp (se_unit * ↑(sx_gap k)))) ≤ 1 - sx_lam k ∧ 0 < sx_grain k ∧ sx_grain k < 1 ∧ se_pw (sx_root k) / sx_lam k ≤ sx_tau ∧ sx_cut (sx_first k) = 0 ∧ se_span 0 ≤ sx_cut (sx_first k + sx_parts * sx_tasks k)
  --> t : 0 < sx_tau
  refine est_run (cut := fun k i => sx_cut (sx_first k + i)) (task := sx_job m) (by positivity) (fun _ _ => cst_nonneg ..) (fun k hk => (s k hk).2.2.2.2.2) fun k hk i => ?_
  --> k : ℕ;  hk : k < lin_nx;  i : ℕ
  --> ⊢ Est ((∑ w ∈ wordsLt sx_N, if sx_cut (sx_first k + i) ≤ pos w ∧ pos w < sx_cut (sx_first k + (i + 1)) then cst k w (target k w) else 0) / (2 ^ m * sx_tau)) (sx_job m k i)
  obtain ⟨a, b, c, d, e, -⟩ := s k hk
  --> a : 0 < sx_lam k;  b : rexp (-(sx_lam k * rexp (se_unit * ↑(sx_gap k)))) ≤ 1 - sx_lam k
  --> c : 0 < sx_grain k;  d : sx_grain k < 1;  e : se_pw (sx_root k) / sx_lam k ≤ sx_tau
  unfold sx_job; split_ifs with z
  --> z : k = 0
  --> ⊢ Est … fun d => have o := sx_first k; sx_top (1048576 * m + sx_root 0) (sx_cut (o + i)) (sx_cut (o + (i + 1))) d
  · subst z
    --> hk : 0 < lin_nx;  a : 0 < sx_lam 0
    --> b : rexp (-(sx_lam 0 * rexp (se_unit * ↑(sx_gap 0)))) ≤ 1 - sx_lam 0;  c : 0 < sx_grain 0
    --> d : sx_grain 0 < 1;  e : se_pw (sx_root 0) / sx_lam 0 ≤ sx_tau
    --> ⊢ Est ((∑ w ∈ wordsLt sx_N, if sx_cut (sx_first 0 + i) ≤ pos w ∧ pos w < sx_cut (sx_first 0 + (i + 1)) then cst 0 w (target 0 w) else 0) / (2 ^ m * sx_tau)) fun d => have o := sx_first 0; …
    exact (top_est _ _ _ ⟨a, b, c, d⟩).le (div_le_div_of_nonneg_left (sum_nonneg fun _ _ => ite_nonneg (cst_nonneg ..) le_rfl) (div_pos (pw_pos _) a) (pw_thin e m))
  --> z : ¬k = 0
  --> ⊢ Est … fun d => have o := sx_first k; sx_task m k (sx_cut (o + i)) (sx_cut (o + (i + 1))) (sx_cap (o + i)) 12 d
  exact (runs k m).thin (computes hk) (bounds hk) ⟨a, b, c, d⟩ e ..

theorem pays : ms.x.Pays (fun w => allow w - lift model w) sx_share (total + sx_fixed) := by
  have le (c) : ms.x.lam c ≤ sx_decay * sideW 0 c := by
    have W := Weights.pos (W := sideW 0)
    --> W : ∀ (b : Bool), 0 < sideW 0 b
    rw [sx_decay, div_mul_comm]
    --> ⊢ ms.x.lam c ≤ sideW 0 c / min (lin_w 0 0) (lin_w 0 1) * 0.66
    exact le_mul_of_one_le_left (ms.x.lam_pos c).le ((one_le_div (lt_min (W false) (W true))).2 (by cases c <;> simp))
  have abs {f e} (h : Small (sideW 0) f e) : Small (sideW 0) (|f ·|) e := h.mono (by simp) le_rfl
  have a := ((abs lift_near).add (abs (tower_small (t := 0) (by simp [ok.lin_basic])
    (fun k hk => by simp [lin_count, lin_sideOf, lin_track]; omega) ok.lin_towera))).pays le ok.sx_decays 0
  --> a : ms.x.Pays (fun w => if List.length w < 0 then 0 else ||lift model w - exactVal 1 0 w| + |exactVal 1 0 w - ∑ k ∈ range lin_nx, Lin.val (0 + k) w||) 0 (√(ms.x.K * ms.x.mass * (sx_decay ^ 0 / (1 - sx_decay))) * (lin_loss (lin_r 1) (lin_n2 1 0) 0 + ∑ k ∈ range lin_nx, lin_err (0 + k)))
  have b (n) (h : n ≤ lin_nx) : ms.x.Pays (fun w => ∑ k ∈ range n, max (target k w) 0) (∑ k ∈ range n, ∑ i ∈ range sx_N, sx_sh k i)
      (∑ k ∈ range n, (∑ w ∈ wordsLt sx_N, cst k w (target k w) + sx_tail sx_N * √(se_pw (sx_lq 0 (lin_u0 k) (1048576 + lin_s0 k))))) := by
    induction n with
    --> h : 0 ≤ lin_nx
    --> ⊢ ms.x.Pays (fun w => ∑ k ∈ range 0, max (target k w) 0) (∑ k ∈ range 0, ∑ i ∈ range sx_N, sx_sh k i) (∑ k ∈ range 0, …)
    | zero => simp [Master.Side.Pays]
    | succ k ih =>
      --> k : ℕ
      --> ih : k ≤ lin_nx → ms.x.Pays (fun w => ∑ k ∈ range k, max (target k w) 0) (∑ k ∈ range k, ∑ i ∈ range sx_N, sx_sh k i) (∑ k ∈ range k, (∑ w ∈ wordsLt sx_N, cst k w (target k w) + sx_tail sx_N * √(se_pw (sx_lq 0 (lin_u0 k) (1048576 + lin_s0 k)))))
      --> h : k + 1 ≤ lin_nx
      --> ⊢ ms.x.Pays (fun w => ∑ k ∈ range (k + 1), max (target k w) 0) (∑ k ∈ range (k + 1), ∑ i ∈ range sx_N, sx_sh k i) (∑ k ∈ range (k + 1), …)
      have s := val_small [] (nx_lt h)
      --> s : Lin.Small (sideW (lin_sideOf k)) (fun u => Lin.val k (u ++ [])) √(q k [])
      rw [lin_sideOf, if_pos (show k < _ from h)] at s
      --> s : Lin.Small (sideW 0) (fun u => Lin.val k (u ++ [])) √(q k [])
      replace s := (s.mono (fun _ => le_rfl) (sqrt_le_sqrt (le_trans (by simp [q]) (lq_ge k [] (1048576 + colQ k []))))).pays le ok.sx_decays sx_N
      --> s : ms.x.Pays (fun w => if List.length w < sx_N then 0 else |Lin.val k (w ++ [])|) 0 (√(ms.x.K * ms.x.mass * (sx_decay ^ sx_N / (1 - sx_decay))) * √(se_pw (sx_lq [].length (colU k []) (1048576 + colQ k []))))
      simp only [sum_range_succ]
      --> ⊢ ms.x.Pays (fun w => ∑ k ∈ range k, max (target k w) 0 + max (target k w) 0) (∑ k ∈ range k, ∑ i ∈ range sx_N, sx_sh k i + ∑ i ∈ range sx_N, sx_sh k i) (∑ k ∈ range k, … + (∑ w ∈ wordsLt sx_N, cst k w (target k w) + sx_tail sx_N * √(se_pw (sx_lq 0 (lin_u0 k) (1048576 + lin_s0 k)))))
      refine (ih (by omega)).add ((ms.x.pays_cost sx_N _ (sh := sx_sh k) fun _ _ => (exp_pos _).le).split (s.mono (fun w => ?_) le_rfl le_rfl)
        |>.mono (fun _ => le_rfl) (add_zero _).le le_rfl)
      --> w : Word
      --> ⊢ (if List.length w < sx_N then 0 else target k w) ≤ max (if List.length w < sx_N then 0 else |Lin.val k (w ++ [])|) 0
      have := target_le k w
      --> this : target k w ≤ -Lin.val k w
      grind
  refine ((a.add (ms.x.pays_flat sx_N fun n _ => abs_nonneg (sx_flat n))).add (b _ le_rfl)).mono (fun w => ?_) (by simp [sx_share]) ?_
  --> w : Word
  --> ⊢ allow w - lift model w ≤ max (((if List.length w < 0 then 0 else ||lift model w - exactVal 1 0 w| + |exactVal 1 0 w - ∑ k ∈ range lin_nx, Lin.val (0 + k) w||) + if List.length w < sx_N then |sx_flat (List.length w)| else 0) + ∑ k ∈ range lin_nx, max (target k w) 0) 0
  · grw [allow_le, ← le_max_left _ (0 : ℝ), sx_t]; simp only [zero_add]; /-> ⊢ (max (∑ k ∈ range lin_nx, Lin.val k w) (exactVal 1 0 w) + …) + … - lift model w ≤ ((if List.length w < 0 then 0 else ||lift model w - exactVal 1 0 w| + |exactVal 1 0 w - ∑ k ∈ range lin_nx, Lin.val k w||) + if List.length w < sx_N then |sx_flat (List.length w)| else 0) + ∑ k ∈ range lin_nx, max (target k w) 0 -/ grind
  --> ⊢ √(ms.x.K * ms.x.mass * (sx_decay ^ 0 / (1 - sx_decay))) * (lin_loss (lin_r 1) (lin_n2 1 0) 0 + ∑ k ∈ range lin_nx, lin_err (0 + k)) + ms.x.mass * ∑ n ∈ range sx_N, |sx_flat n| + ∑ k ∈ range lin_nx, (∑ w ∈ wordsLt sx_N, cst k w (target k w) + sx_tail sx_N * √(se_pw (sx_lq 0 (lin_u0 k) (1048576 + lin_s0 k)))) ≤ total + sx_fixed
  · rw [sum_add_distrib, sx_fixed]
    --> ⊢ … + (∑ x ∈ range lin_nx, ∑ w ∈ wordsLt sx_N, cst x w (target x w) + ∑ x ∈ range lin_nx, sx_tail sx_N * √(se_pw (sx_lq 0 (lin_u0 x) (1048576 + lin_s0 x)))) ≤ total + (sx_tail 0 * lin_errA + ∑ n ∈ range sx_N, |sx_flat n| + ∑ k ∈ range lin_nx, …)
    change sx_tail 0 * lin_errA + 1 * _ + (total + _) ≤ _
    --> ⊢ sx_tail 0 * lin_errA + 1 * ∑ n ∈ range sx_N, |sx_flat n| + (total + …) ≤ …
    linarith

end R1
end
end Search
end

section -- Truth.Path
/-! The mathematics of the sampler: for a fixed output, `mi` is a sum over paths `f`, beside the extreme path `g`. -/

namespace Truth
open Finset Real Base Env Prob Chance Classical
noncomputable section
set_option maxHeartbeats 400000

section
variable {e : Bool} {A B F G : ℕ → ℝ} {f g m : ℕ} (h : TP e A B)
include h

theorem mix_le (live : Alive A B g) (l : key e g ≤ key e f) (n : ∀ r < m, Alive A B r → G r = 0 ∨ 0 ≤ G r ∧ key e g ≤ key e r) :
    dev (A f) (B f) (dot m G A) (dot m G B) ≤ dev (A f) (B f) (A g) (B g) :=
  (h.dev_dot live n).trans (by rw [coef]; split; /-> h✝ : key e g < key e f  ⊢ dev (A f) (B f) (A g) (B g) ≤ dev (A f) (B f) (A g) (B g) -/ exacts [le_rfl, h.dev_nonneg l])

theorem half_le {t s} (k : TP e F G) (ht : Alive A B t) (mt : ∀ r, Alive F G r ∧ Alive A B r → key e t ≤ key e r)
    (ms : ∀ r, Alive F G r ∧ Alive A B r → key (!e) s ≤ key (!e) r) {U V}
    (hU : U = fun r => dev (F r) (G r) (F t) (G t)) (hV : V = fun r => dev (G r) (F r) (G s) (F s)) :
    0 ≤ dot m U A ∧ 0 ≤ dot m U B ∧ (∀ C, dot m U C = dev (dot m F C) (dot m G C) (F t) (G t)) ∧
      dev (dot m U A) (dot m U B) (dot m V A) (dot m V B) ≤ dev (dot m U A) (dot m U B) (A t) (B t) := by
  have u (r) : U r = 0 ∨ A r = 0 ∧ B r = 0 ∨ 0 ≤ U r ∧ key e t ≤ key e r := by
    have := @k.dev_nonneg _ _ _ r t; have := mt r; /-> this✝ : key e t ≤ key e r → 0 ≤ dev (F r) (G r) (F t) (G t);  this : Alive F G r ∧ Alive A B r → key e t ≤ key e r -/ grind [Alive, dev_zero_left]
  refine ⟨sum_nonneg fun r _ => ?_, sum_nonneg fun r _ => ?_, by simp [hU, dot, ← dev_sum, mul_comm (dev ..), mul_comm (F _), mul_comm (G _)],
    ((dev_sum ..).trans_le (sum_le_sum fun r _ => ?_)).trans (dev_sum ..).ge⟩ <;> rcases u r with z | z | z <;> try (simp [z]; done)
  --> r : ℕ;  x✝ : r ∈ range m;  z : 0 ≤ U r ∧ key e t ≤ key e r  ⊢ 0 ≤ U r * A r
  · exact mul_nonneg z.1 (h.1 r)
  --> r : ℕ;  x✝ : r ∈ range m;  z : 0 ≤ U r ∧ key e t ≤ key e r  ⊢ 0 ≤ U r * B r
  · exact mul_nonneg z.1 (h.2 r)
  --> r : ℕ;  x✝ : r ∈ range m;  z : 0 ≤ U r ∧ key e t ≤ key e r
  --> ⊢ U r * dev (A r) (B r) (dot m V A) (dot m V B) ≤ U r * dev (A r) (B r) (A t) (B t)
  subst hV
  --> ⊢ U r * dev (A r) (B r) (dot m (fun r => dev (G r) (F r) (G s) (F s)) A) (dot m (fun r => dev (G r) (F r) (G s) (F s)) B) ≤ U r * dev (A r) (B r) (A t) (B t)
  exact mul_le_mul_of_nonneg_left (mix_le h ht z.2 fun r _ l => if z : F r = 0 ∧ G r = 0 then by simp [z] else
    .inr ⟨k.swap.dev_nonneg (ms r ⟨z, l⟩), mt r ⟨z, l⟩⟩) z.1
end

/-- The numbers of paths without and with an insertion at the end. -/
abbrev Cnt := Bool → ℝ

def dv (e : Bool) (u v : Cnt) : ℝ := dev (u e) (u !e) (v e) (v !e)

def Tp (C : ℕ → Cnt) : Prop := ∀ e, TP e (C · e) (C · !e)

def stp (x : ℕ → Bool) (b : Bool) (C : ℕ → Cnt) (r : ℕ) : Cnt := fun a => step x b (C · a) r

def bk (x : ℕ → Bool) (z : Word) (C : ℕ → Cnt) : ℕ → Cnt := z.foldr (stp x) C

def seed (s r : ℕ) : Cnt := fun a => delta (s + (!a).toNat) r

/-- The latest symbol comes first. -/
def fw (x : ℕ → Bool) (n : ℕ) (u : Word) : ℕ → Cnt := u.foldr (fun b F r a => fwd x b (F · a) r) (seed (2 * n + 1))

def tbl (m : ℕ) (F C : ℕ → Cnt) (a : Bool) : Cnt := fun b => dot m (F · a) (C · b)

def Mi (M : Bool → Cnt) : ℝ := mi (M false false) (M false true) (M true false) (M true true)

def corner (e : Bool) (M : Bool → Cnt) (u v : Cnt) : ℝ := dv e (fun b => dv e (M · b) u) v

def Flat (C : ℕ → Cnt) : Prop := ∃ q : ℝ, ∀ r, (1 - q) * C r false = q * C r true

structure Extreme (e : Bool) (m : ℕ) (F C : ℕ → Cnt) (t : ℕ) : Prop where
  live : F t ≠ 0 ∧ C t ≠ 0
  first : ∀ r, F r ≠ 0 ∧ C r ≠ 0 → key e t ≤ key e r
  inner : 0 ≤ dv e (tbl m F C · e) (F t)
  outer : 0 ≤ corner e (tbl m F C) (F t) (C t)

variable {x : ℕ → Bool} {e b : Bool} {C C0 F : ℕ → Cnt} {u v : Cnt} {f g f' g' f0 g0 m n r : ℕ} {ms : List ℕ} {ρ : ℝ} {z : Word}

theorem cnt_eq : u = v ↔ u false = v false ∧ u true = v true := by simp [funext_iff]

theorem alive_iff (e) : Alive (C · e) (C · !e) r ↔ C r ≠ 0 := by cases e <;> simp [Alive, cnt_eq]; /-> ⊢ C r true = 0 → ¬C r false = 0 ↔ C r false = 0 → ¬C r true = 0 -/ tauto

theorem Tp.stp (h : Tp C) : Tp (stp x b C) := fun e => (h e).step

theorem Tp.bk (h : Tp C) : Tp (bk x z C) := z.rec h fun _ _ => Tp.stp

theorem tp_seed : Tp (seed r) := fun e => tp_delta (by cases e <;> simp [key])

theorem tp_fw : Tp (fw x n z) := z.rec tp_seed fun _ _ h e => (h e).fwd

theorem Tp.of_pos (h : Tp C) (p : 0 < dv e (C f) (C g)) : key e g < key e f ∧ C f ≠ 0 ∧ C g ≠ 0 := by
  refine ⟨by_contra fun l => ?_, fun z => ?_, fun z => ?_⟩
  --> l : ¬key e g < key e f  ⊢ False
  · exact p.not_ge ((h e).dev_le_coef.trans (if_neg l).le)
  --> z : C f = 0  ⊢ False
  all_goals simp [dv, z] at p

theorem stp_eq : stp x b C r = (if r % 2 = 1 then C (r - 1) else 0) + if 2 ≤ r ∧ x (r / 2 - 1) = b then C (2 * (r / 2) - 1) else 0 := by
  ext; /-> ⊢ stp x b C r x✝ = (… + …) x✝ -/ simp [stp, step, ite_apply]

theorem bk_range (h : bk x z (seed 0) r ≠ 0) : z.length ≤ r ∧ r ≤ 2 * z.length + 1 := by
  induction z generalizing r with
  --> h : bk x [] (seed 0) r ≠ 0  ⊢ [].length ≤ r ∧ r ≤ 2 * [].length + 1
  | nil => simp [bk, cnt_eq, seed, delta] at h; grind
  --> b : Bool;  z : List Bool;  ih : ∀ {r : ℕ}, bk x z (seed 0) r ≠ 0 → z.length ≤ r ∧ r ≤ 2 * z.length + 1
  --> h : bk x (b :: z) (seed 0) r ≠ 0  ⊢ (b :: z).length ≤ r ∧ r ≤ 2 * (b :: z).length + 1
  | cons b z ih => change stp x b (bk x z _) r ≠ 0 at h; /-> h : stp x b (bk x z (seed 0)) r ≠ 0 -/ grind [stp_eq]

theorem fw_range (h : fw x n z r ≠ 0) : 2 * n + 1 ≤ r + 2 * z.length ∧ r + z.length ≤ 2 * n + 2 := by
  obtain ⟨a, h⟩ := Function.ne_iff.1 h; clear * - h
  --> a : Bool;  h : fw x n z r a ≠ 0 a
  induction z generalizing r with
  --> h : fw x n [] r a ≠ 0 a  ⊢ 2 * n + 1 ≤ r + 2 * [].length ∧ r + [].length ≤ 2 * n + 2
  | nil => simp [fw, seed, delta] at h; have := (!a).toNat_le; /-> h : r = 2 * n + 1 + (!a).toNat;  this : (!a).toNat ≤ 1 -/ grind
  --> b : Bool;  z : List Bool
  --> ih : ∀ {r : ℕ}, fw x n z r a ≠ 0 a → 2 * n + 1 ≤ r + 2 * z.length ∧ r + z.length ≤ 2 * n + 2
  --> h : fw x n (b :: z) r a ≠ 0 a
  --> ⊢ 2 * n + 1 ≤ r + 2 * (b :: z).length ∧ r + (b :: z).length ≤ 2 * n + 2
  | cons b z ih => change fwd x b (fw x n z · a) r ≠ 0 at h; simp only [Pi.zero_apply] at ih; /-> ih : ∀ {r : ℕ}, fw x n z r a ≠ 0 → 2 * n + 1 ≤ r + 2 * z.length ∧ r + z.length ≤ 2 * n + 2 -/ grind [fwd]

theorem tbl_append (u : Word) : tbl (2 * n + 3) (seed (2 * n + 1)) (bk x u.reverse C) = tbl (2 * n + 3) (fw x n u) C := by
  induction u generalizing C with | nil => rfl | cons b u ih =>
  --> b : Bool;  u : List Bool
  --> ih : ∀ {C : ℕ → Cnt}, tbl (2 * n + 3) (seed (2 * n + 1)) (bk x u.reverse C) = tbl (2 * n + 3) (fw x n u) C
  --> ⊢ tbl (2 * n + 3) (seed (2 * n + 1)) (bk x (b :: u).reverse C) = tbl (2 * n + 3) (fw x n (b :: u)) C
  rw [List.reverse_cons, bk, List.foldr_append]
  --> ⊢ tbl (2 * n + 3) (seed (2 * n + 1)) (List.foldr (stp x) (List.foldr (stp x) C [b]) u.reverse) = tbl (2 * n + 3) (fw x n (b :: u)) C
  refine ih.trans (funext₂ fun a c => dot_step (F := (fw x n u · a)) (A := (C · c)) fun r _ => ?_)
  --> a c : Bool;  r : ℕ;  x✝ : r ≥ 2 * n + 3  ⊢ fw x n u r a = 0
  exact congrFun (not_not.1 (mt fw_range (by omega))) a

theorem phi_eq_tot (x n) : HasSum (fun y => (49 / 4) ^ (n + 1) / 16 * (Mi (tbl (2 * n + 3) (seed (2 * n + 1)) (bk x y (seed 0))) / 14 ^ y.length))
    (phi (word x n)) := by
  have this (y a) : (bk x y (seed 0) · a) = back x y (seed 0 · a) := y.rec rfl fun b _ => congrArg (step x b)
  simp only [Mi, tbl, this, phi_word]
  refine .mul_left _ (cast (congrArg (HasSum _ ·) ?_) short_dot.hasSum)
  simp [dot, seed, delta]; /-> ⊢ (tot fun z => mi (back x z (fun x => if x = 1 then 1 else 0) (2 * n + 1 + 1)) (back x z (fun x => if x = 0 then 1 else 0) (2 * n + 1 + 1)) (back x z (fun x => if x = 1 then 1 else 0) (2 * n + 1)) (back x z (fun x => if x = 0 then 1 else 0) (2 * n + 1))) = tot fun z => mi (P x z (2 * n + 2)) (Q x z (2 * n + 2)) (P x z (2 * n + 1)) (Q x z (2 * n + 1)) -/ rfl

theorem Flat.mi_eq (h : Flat C) : Mi (tbl m F C) = 0 ∧ Mi (tbl m C F) = 0 := by
  obtain ⟨q, h⟩ := h
  --> q : ℝ;  h : ∀ (r : ℕ), (1 - q) * C r false = q * C r true
  have k (a) : (1 - q) * tbl m F C a false = q * tbl m F C a true := by simp only [tbl, dot, mul_sum, mul_left_comm _ (F _ _), h]
  have this (a b) : tbl m C F a b = tbl m F C b a := dot_comm
  constructor <;> apply mi_eq_zero <;> grind

theorem cut_le (h : Tp C) (k : Tp F) (hm : ∀ r, F r ≠ 0 → r < m) (z : Mi (tbl m F C) ≠ 0) : ∃ t : Bool → ℕ, (∀ e, Extreme e m F C (t e)) ∧
    Mi (tbl m F C) ≤ h2 (corner false (tbl m F C) (F (t false)) (C (t false))) (corner true (tbl m F C) (F (t true)) (C (t true))) := by
  replace hm (r) (a : Alive (F · false) (F · true) r ∧ Alive (C · false) (C · true) r) := hm r ((alive_iff false).1 a.1)
  --> hm : ∀ (r : ℕ), Alive (fun x => F x false) (fun x => F x true) r ∧ Alive (fun x => C x false) (fun x => C x true) r → r < m
  specialize h false; specialize k false
  --> h : TP false (fun x => C x false) fun x => C x !false
  --> k : TP false (fun x => F x false) fun x => F x !false
  have al (C r) := @alive_iff C r false
  --> al : ∀ (C : ℕ → Cnt) (r : ℕ), Alive (fun x => C x false) (fun x => C x !false) r ↔ C r ≠ 0
  simp only [Bool.not_false] at *
  --> h : TP false (fun x => C x false) fun x => C x true
  --> k : TP false (fun x => F x false) fun x => F x true
  --> al : ∀ (C : ℕ → Cnt) (r : ℕ), Alive (fun x => C x false) (fun x => C x true) r ↔ C r ≠ 0
  obtain ⟨f, g, z⟩ : ∃ f g, (F f false * F g true - F f true * F g false) * (C f false * C g true - C f true * C g false) ≠ 0 := by
    contrapose! z; apply mi_eq_zero
    --> z : ∀ (f g : ℕ), (F f false * F g true - F f true * F g false) * (C f false * C g true - C f true * C g false) = 0
    --> ⊢ tbl m F C false false * tbl m F C true true = tbl m F C false true * tbl m F C true false
    simpa [z, sub_eq_zero, tbl] using binet m (F · false) (F · true) (C · false) (C · true)
  have af : Alive (F · false) (F · true) f ∧ Alive (C · false) (C · true) f := ⟨fun a => by simp [a] at z, fun a => by simp [a] at z⟩
  have ag : Alive (F · false) (F · true) g ∧ Alive (C · false) (C · true) g := ⟨fun a => by simp [a] at z, fun a => by simp [a] at z⟩
  obtain ⟨t, ht, mt⟩ := extreme false _ hm af
  --> t : ℕ
  --> ht : Alive (fun x => F x false) (fun x => F x true) t ∧ Alive (fun x => C x false) (fun x => C x true) t
  --> mt : ∀ (r : ℕ), Alive (fun x => F x false) (fun x => F x true) r ∧ Alive (fun x => C x false) (fun x => C x true) r → key false t ≤ key false r
  obtain ⟨s, hs, ms⟩ := extreme true _ hm af
  --> s : ℕ
  --> hs : Alive (fun x => F x false) (fun x => F x true) s ∧ Alive (fun x => C x false) (fun x => C x true) s
  --> ms : ∀ (r : ℕ), Alive (fun x => F x false) (fun x => F x true) r ∧ Alive (fun x => C x false) (fun x => C x true) r → key true s ≤ key true r
  obtain ⟨a, b, eu, lo⟩ := half_le (m := m) h k ht.2 mt ms rfl rfl
  --> a : 0 ≤ dot m (fun r => dev (F r false) (F r true) (F t false) (F t true)) fun x => C x false
  --> b : 0 ≤ dot m (fun r => dev (F r false) (F r true) (F t false) (F t true)) fun x => C x true
  --> eu : ∀ (C : ℕ → ℝ), dot m (fun r => dev (F r false) (F r true) (F t false) (F t true)) C = dev (dot m (fun x => F x false) C) (dot m (fun x => F x true) C) (F t false) (F t true)
  obtain ⟨d, c, ev, hi⟩ := half_le (m := m) (s := t) h.swap k.swap (alive_comm ▸ hs.2)
    (by rwa [alive_comm, @alive_comm (C · true)]) (by rwa [alive_comm, @alive_comm (C · true), Bool.not_not]) rfl rfl
  --> d : 0 ≤ dot m (fun r => dev (F r true) (F r false) (F s true) (F s false)) fun x => C x true
  --> c : 0 ≤ dot m (fun r => dev (F r true) (F r false) (F s true) (F s false)) fun x => C x false
  --> ev : ∀ (C : ℕ → ℝ), dot m (fun r => dev (F r true) (F r false) (F s true) (F s false)) C = dev (dot m (fun x => F x true) C) (dot m (fun x => F x false) C) (F s true) (F s false)
  have pt := k.pos ht.1
  --> pt : 0 < F t true + 2 * F t false
  have ps := k.swap.pos (alive_comm ▸ hs.1)
  --> ps : 0 < F s false + 2 * F s true
  have st := k.le (mt s hs)
  --> st : F s true * F t false ≤ F s false * F t true
  have lt : F t false * F s true < F s false * F t true := lt_of_not_ge fun l => left_ne_zero_of_mul z <| by
    --> l : F s false * F t true ≤ F t false * F s true  ⊢ F f false * F g true - F f true * F g false = 0
    have o (r) (a : Alive (F · false) (F · true) r ∧ Alive (C · false) (C · true) r) : F r false * F t true = F r true * F t false :=
      le_antisymm (le_of_mul_le_mul_left
        (by have := k.1; have := k.2
            --> r : ℕ
            --> a : Alive (fun x => F x false) (fun x => F x true) r ∧ Alive (fun x => C x false) (fun x => C x true) r
            --> this✝ : ∀ (r : ℕ), 0 ≤ F r false;  this : ∀ (r : ℕ), 0 ≤ F r true
            --> ⊢ (F s false + 2 * F s true) * (F r false * F t true) ≤ (F s false + 2 * F s true) * (F r true * F t false)
            linear_combination mul_le_mul_of_nonneg_left (k.swap.le (ms r a)) (a := F t false + 2 * F t true) (by grind) +
              mul_le_mul_of_nonneg_left l (a := F r false + 2 * F r true) (by grind)) ps) (k.le (mt r a))
    apply mul_left_cancel₀ pt.ne'
    --> ⊢ (F t true + 2 * F t false) * (F f false * F g true - F f true * F g false) = (F t true + 2 * F t false) * 0
    linear_combination (F g true + 2 * F g false) * o f af - (F f true + 2 * F f false) * o g ag
  have le := mi_le_dev (k.1 s) (k.1 t) (k.2 s) (k.2 t) lt (eu (C · false) ▸ a) (eu (C · true) ▸ b) (ev (C · false) ▸ c) (ev (C · true) ▸ d)
  suffices l : _ by
    --> l : ?m.579
    have y := mi_le_h2 a b c d l
    --> l : ((dot m (fun r => dev (F r false) (F r true) (F t false) (F t true)) fun x => C x true) * dot m (fun r => dev (F r true) (F r false) (F s true) (F s false)) fun x => C x false) ≤ (dot m (fun r => dev (F r false) (F r true) (F t false) (F t true)) fun x => C x false) * dot m (fun r => dev (F r true) (F r false) (F s true) (F s false)) fun x => C x true
    have p := Env.dev_nonneg c d l
    --> p : 0 ≤ dev (dot m (fun r => dev (F r false) (F r true) (F t false) (F t true)) fun x => C x false) (dot m (fun r => dev (F r false) (F r true) (F t false) (F t true)) fun x => C x true) (dot m (fun r => dev (F r true) (F r false) (F s true) (F s false)) fun x => C x false) (dot m (fun r => dev (F r true) (F r false) (F s true) (F s false)) fun x => C x true)
    have q := Env.dev_nonneg b a ((mul_comm ..).trans_le (l.trans_eq (mul_comm ..)))
    --> q : 0 ≤ dev (dot m (fun r => dev (F r true) (F r false) (F s true) (F s false)) fun x => C x true) (dot m (fun r => dev (F r true) (F r false) (F s true) (F s false)) fun x => C x false) (dot m (fun r => dev (F r false) (F r true) (F t false) (F t true)) fun x => C x true) (dot m (fun r => dev (F r false) (F r true) (F t false) (F t true)) fun x => C x false)
    simp only [eu, ev, al] at y p q a d lo hi ht hs mt ms
    --> a : 0 ≤ dev (dot m (fun x => F x false) fun x => C x false) (dot m (fun x => F x true) fun x => C x false) (F t false) (F t true)
    --> d : 0 ≤ dev (dot m (fun x => F x true) fun x => C x true) (dot m (fun x => F x false) fun x => C x true) (F s true) (F s false)
    --> ht : F t ≠ 0 ∧ C t ≠ 0;  hs : F s ≠ 0 ∧ C s ≠ 0
    --> mt : ∀ (r : ℕ), F r ≠ 0 ∧ C r ≠ 0 → key false t ≤ key false r
    --> ms : ∀ (r : ℕ), F r ≠ 0 ∧ C r ≠ 0 → key true s ≤ key true r
    exact ⟨(cond · s t), Bool.rec ⟨ht, mt, a, p.trans lo⟩ ⟨hs, ms, d, q.trans hi⟩, (le.trans y).trans (h2_mono p q lo hi)⟩
  --> ⊢ ((dot m (fun r => dev (F r false) (F r true) (F t false) (F t true)) fun x => C x true) * dot m (fun r => dev (F r true) (F r false) (F s true) (F s false)) fun x => C x false) ≤ (dot m (fun r => dev (F r false) (F r true) (F t false) (F t true)) fun x => C x false) * dot m (fun r => dev (F r true) (F r false) (F s true) (F s false)) fun x => C x true
  rw [← sub_nonneg, ← mul_nonneg_iff_of_pos_left two_pos, binet]
  --> ⊢ 0 ≤ ∑ f ∈ range m, ∑ g ∈ range m, (dev (F f false) (F f true) (F t false) (F t true) * dev (F g true) (F g false) (F s true) (F s false) - dev (F f true) (F f false) (F s true) (F s false) * dev (F g false) (F g true) (F t false) (F t true)) * (C f false * C g true - C f true * C g false)
  have := sub_nonneg.2 (h.det_nonneg (m := m) k)
  --> this : 0 ≤ ((dot m (fun x => F x false) fun x => C x false) * dot m (fun x => F x true) fun x => C x true) - (dot m (fun x => F x false) fun x => C x true) * dot m (fun x => F x true) fun x => C x false
  have := sub_pos.2 lt
  --> this : 0 < F s false * F t true - F t false * F s true
  refine le_of_le_of_eq (b := (F s false * F t true - F t false * F s true) / (F t true + 2 * F t false) / (F s false + 2 * F s true) *
    (2 * (dot m (F · false) (C · false) * dot m (F · true) (C · true) - dot m (F · false) (C · true) * dot m (F · true) (C · false)))) (by positivity) ?_
  --> ⊢ (F s false * F t true - F t false * F s true) / (F t true + 2 * F t false) / (F s false + 2 * F s true) * (2 * (((dot m (fun x => F x false) fun x => C x false) * dot m (fun x => F x true) fun x => C x true) - (dot m (fun x => F x false) fun x => C x true) * dot m (fun x => F x true) fun x => C x false)) = …
  simp only [binet, mul_sum, dev]
  congr! 2; /-> a✝¹ : x✝¹ ∈ range m;  a✝ : x✝ ∈ range m  ⊢ (long) -/ ring

def sym (m : ℕ) : Bool := m % 2 = 1

structure Move (x : ℕ → Bool) (e : Bool) (C : ℕ → Cnt) (m f g f' g' : ℕ) : Prop where
  sites : m < 8 ∧ f' + (m / 2 % 2 + 1) = f ∧ g' + (m / 4 + 1) = g
  adjf : Adj x (sym m) f f'
  adjg : Adj x (sym m) g g'
  first : ∀ r, Adj x (sym m) g r ∧ C r ≠ 0 → key e g' ≤ key e r
  pos : 0 < dv e (stp x (sym m) C f) (stp x (sym m) C g)
  le : dv e (stp x (sym m) C f) (stp x (sym m) C g) ≤ dv e (stp x (sym m) C f) (C g')

theorem Move.bad (h : Move x e C m f g f' g') (b : (e.toNat + m / 4 + 1) % 2 = 1) : stp x (sym m) C g = C g' := by
  obtain ⟨s, -, a, l, -, -⟩ := h
  --> s : m < 8 ∧ f' + (m / 2 % 2 + 1) = f ∧ g' + (m / 4 + 1) = g;  a : Adj x (sym m) g g'
  --> l : ∀ (r : ℕ), Adj x (sym m) g r ∧ C r ≠ 0 → key e g' ≤ key e r
  have := l (g - 1); have := l (2 * (g / 2) - 1); clear l
  --> this✝ : Adj x (sym m) g (g - 1) ∧ C (g - 1) ≠ 0 → key e g' ≤ key e (g - 1)
  --> this : Adj x (sym m) g (2 * (g / 2) - 1) ∧ C (2 * (g / 2) - 1) ≠ 0 → key e g' ≤ key e (2 * (g / 2) - 1)
  rw [stp_eq]; /-> ⊢ ((if g % 2 = 1 then C (g - 1) else 0) + if 2 ≤ g ∧ x (g / 2 - 1) = sym m then C (2 * (g / 2) - 1) else 0) = C g' -/ cases e <;> grind [Adj, key]

/-- The moves lead from `(f, g)`, where the counts are `C`, to `(f0, g0)`, where they are `C0`. -/
inductive Route (x : ℕ → Bool) (e : Bool) (C0 : ℕ → Cnt) (f0 g0 : ℕ) : List ℕ → (ℕ → Cnt) → ℕ → ℕ → ℝ → Prop
  | nil : Tp C0 → 0 < dv e (C0 f0) (C0 g0) → Route x e C0 f0 g0 [] C0 f0 g0 1
  | cons {m f g f' g' : ℕ} {ms : List ℕ} {C : ℕ → Cnt} {ρ : ℝ} : Route x e C0 f0 g0 ms C f' g' ρ → Move x e C m f g f' g' → Route x e C0 f0 g0 (m :: ms) (stp x (sym m) C) f g
    (ρ * (dv e (stp x (sym m) C f) (stp x (sym m) C g) / dv e (stp x (sym m) C f) (C g')))

theorem Route.basic (h : Route x e C0 f0 g0 ms C f g ρ) :
    Tp C ∧ 0 < dv e (C f) (C g) ∧ 0 < dv e (C0 f0) (C0 g0) ∧ 0 < ρ ∧ ρ ≤ 1 ∧ C = bk x (ms.map sym) C0 := by
  induction h with | nil => simp [*, bk] | cons _ M ih =>
  --> a✝ : Route x e C0 f0 g0 ms✝ C✝ f'✝ g'✝ ρ✝;  M : Move x e C✝ m✝ f✝ g✝ f'✝ g'✝
  --> ih : Tp C✝ ∧ 0 < dv e (C✝ f'✝) (C✝ g'✝) ∧ 0 < dv e (C0 f0) (C0 g0) ∧ 0 < ρ✝ ∧ ρ✝ ≤ 1 ∧ C✝ = bk x (List.map sym ms✝) C0
  --> ⊢ Tp (stp x (sym m✝) C✝) ∧ 0 < dv e (stp x (sym m✝) C✝ f✝) (stp x (sym m✝) C✝ g✝) ∧ 0 < dv e (C0 f0) (C0 g0) ∧ 0 < ρ✝ * (dv e (stp x (sym m✝) C✝ f✝) (stp x (sym m✝) C✝ g✝) / dv e (stp x (sym m✝) C✝ f✝) (C✝ g'✝)) ∧ ρ✝ * (dv e (stp x (sym m✝) C✝ f✝) (stp x (sym m✝) C✝ g✝) / dv e (stp x (sym m✝) C✝ f✝) (C✝ g'✝)) ≤ 1 ∧ stp x (sym m✝) C✝ = bk x (List.map sym (m✝ :: ms✝)) C0
  obtain ⟨a, -, c, d, l, rfl⟩ := ih
  --> c : 0 < dv e (C0 f0) (C0 g0);  d : 0 < ρ✝;  l : ρ✝ ≤ 1
  --> a✝ : Route x e C0 f0 g0 ms✝ (bk x (List.map sym ms✝) C0) f'✝ g'✝ ρ✝
  --> M : Move x e (bk x (List.map sym ms✝) C0) m✝ f✝ g✝ f'✝ g'✝;  a : Tp (bk x (List.map sym ms✝) C0)
  --> ⊢ (long)
  have p := M.pos.trans_le M.le
  --> p : 0 < dv e (stp x (sym m✝) (bk x (List.map sym ms✝) C0) f✝) (bk x (List.map sym ms✝) C0 g'✝)
  --> ⊢ (long)
  exact ⟨a.stp, M.pos, c, mul_pos d (div_pos M.pos p), by grw [M.le, div_self_le_one, mul_one, l], rfl⟩

/-- The mean of `N` on the event `P` is at least `a`. -/
def Gets (N : Draw → ℕ) (P : Draw → Prop) (a : ℝ) : Prop := EG (fun d => ind (P d) * N d) a

variable {N : Draw → ℕ} {P Q : Draw → Prop} {a c : ℝ}

theorem Gets.zero (h : a ≤ 0) : Gets N P a := EG.of_le fun _ => h.trans (mul_nonneg (by simp) (by simp))

theorem Gets.mono (h : Gets N P a) (H : ∀ d, P d → Q d) (l : c ≤ a) : Gets N Q c :=
  EG.mono h (fun d => by grw [ind_mono (H d)]) l

theorem Gets.sum {α : Type} {s : Finset α} {a : α → ℝ} (X : Draw → α) (h : ∀ i ∈ s, Gets N (fun d => P d ∧ X d = i) (a i)) :
    Gets N P (∑ i ∈ s, a i) := (EG.sum h).mono (fun d => by by_cases p : P d <;> simp [p, ind_eq]; split <;> simp) le_rfl

theorem Gets.flow (tp : Tp C0) (c0 : 0 ≤ c) (L : Draw → List ℕ) (h : ∀ ms f0 g0 ρ, ms.map sym = z → Route x e C0 f0 g0 ms (bk x z C0) f g ρ →
    Gets N (fun d => P d ∧ L d = ms) (c * ρ * dv e (C0 f0) (C0 g0))) :
    Gets N (fun d => P d ∧ (L d).map sym = z) (c * dv e (bk x z C0 f) (bk x z C0 g)) := by
  induction z generalizing f g c P L with refine (le_or_gt (dv ..) 0).elim (fun l => .zero (mul_nonpos_of_nonneg_of_nonpos c0 l)) fun p => ?_
  --> h : ∀ (ms : List ℕ) (f0 g0 : ℕ) (ρ : ℝ), List.map sym ms = [] → Route x e C0 f0 g0 ms (bk x [] C0) f g ρ → …
  --> p : 0 < dv e (bk x [] C0 f) (bk x [] C0 g)
  --> ⊢ Gets N (fun d => P d ∧ List.map sym (L d) = []) (c * dv e (bk x [] C0 f) (bk x [] C0 g))
  | nil => simpa [bk] using h _ _ _ _ rfl (.nil tp p)
  | cons b z ih =>
  --> b : Bool;  z : List Bool
  --> ih : ∀ {f g : ℕ} {P : Draw → Prop} {c : ℝ}, 0 ≤ c → ∀ (L : Draw → List ℕ), (∀ (ms : List ℕ) (f0 g0 : ℕ) (ρ : ℝ), List.map sym ms = z → Route x e C0 f0 g0 ms (bk x z C0) f g ρ → Gets N (fun d => P d ∧ L d = ms) (c * ρ * dv e (C0 f0) (C0 g0))) → Gets N (fun d => P d ∧ List.map sym (L d) = z) (c * dv e (bk x z C0 f) (bk x z C0 g))
  --> h : ∀ (ms : List ℕ) (f0 g0 : ℕ) (ρ : ℝ), List.map sym ms = b :: z → Route x e C0 f0 g0 ms (bk x (b :: z) C0) f g ρ → …
  --> p : 0 < dv e (bk x (b :: z) C0 f) (bk x (b :: z) C0 g)
  --> ⊢ Gets N (fun d => P d ∧ List.map sym (L d) = b :: z) (c * dv e (bk x (b :: z) C0 f) (bk x (b :: z) C0 g))
  have t : Tp (bk x z C0) := tp.bk
  rw [show bk x (b :: z) C0 = stp x b (bk x z C0) from rfl] at *
  --> h : ∀ (ms : List ℕ) (f0 g0 : ℕ) (ρ : ℝ), List.map sym ms = b :: z → Route x e C0 f0 g0 ms (stp x b (bk x z C0)) f g ρ → …
  --> p : 0 < dv e (stp x b (bk x z C0) f) (stp x b (bk x z C0) g)
  --> ⊢ Gets N (fun d => P d ∧ List.map sym (L d) = b :: z) (c * dv e (stp x b (bk x z C0) f) (stp x b (bk x z C0) g))
  generalize bk x z C0 = C at *
  --> C : ℕ → Cnt
  --> ih : ∀ {f g : ℕ} {P : Draw → Prop} {c : ℝ}, 0 ≤ c → ∀ (L : Draw → List ℕ), (∀ (ms : List ℕ) (f0 g0 : ℕ) (ρ : ℝ), List.map sym ms = z → Route x e C0 f0 g0 ms C f g ρ → …) → Gets N … (c * dv e (C f) (C g))
  --> h : ∀ (ms : List ℕ) (f0 g0 : ℕ) (ρ : ℝ), List.map sym ms = b :: z → Route x e C0 f0 g0 ms (stp x b C) f g ρ → …
  --> p : 0 < dv e (stp x b C f) (stp x b C g);  t : Tp C
  --> ⊢ Gets N (fun d => P d ∧ List.map sym (L d) = b :: z) (c * dv e (stp x b C f) (stp x b C g))
  obtain ⟨lt, -, live⟩ := t.stp.of_pos p
  --> lt : key e g < key e f;  live : stp x b C g ≠ 0
  obtain ⟨r, hr⟩ : ∃ r, Adj x b g r ∧ C r ≠ 0 := by grind [stp_eq, Adj]
  obtain ⟨g', ⟨adj, live⟩, min⟩ := extreme e (fun r => Adj x b g r ∧ C r ≠ 0) (fun _ a => a.1.lt) hr
  --> g' : ℕ;  min : ∀ (r : ℕ), Adj x b g r ∧ C r ≠ 0 → key e g' ≤ key e r;  adj : Adj x b g g'
  --> live : C g' ≠ 0
  have lin (v) : dv e (stp x b C f) v = ∑ i ∈ range f with Adj x b f i, dv e (C i) v := by
    simp only [dv, stp, step_eq_dot le_rfl, dot, dev_sum]; /-> ⊢ ∑ i ∈ range f, (if Adj x b f i then 1 else 0) * dev (C i e) (C i !e) (v e) (v !e) = ∑ i ∈ range f with Adj x b f i, dev (C i e) (C i !e) (v e) (v !e) -/ simp [sum_filter]
  have le : dv e (stp x b C f) (stp x b C g) ≤ dv e (stp x b C f) (C g') := by
    rw [lin, lin]; refine sum_le_sum fun i hi => ?_
    --> i : ℕ;  hi : i ∈ {i ∈ range f | Adj x b f i}  ⊢ dv e (C i) (stp x b C g) ≤ dv e (C i) (C g')
    simp only [dv, stp, step_eq_dot le_rfl]
    --> ⊢ dev (C i e) (C i !e) (dot g (fun x_1 => if Adj x b g x_1 then 1 else 0) fun x => C x e) (dot g (fun x_1 => if Adj x b g x_1 then 1 else 0) fun x => C x !e) ≤ dev (C i e) (C i !e) (C g' e) (C g' !e)
    exact mix_le (t e) ((alive_iff e).2 live) ((mem_filter.1 hi).2.planar adj lt) fun r _ l => by
      --> hr : Adj x b g r✝ ∧ C r✝ ≠ 0;  x✝ : r < g;  l : Alive (fun x => C x e) (fun x => C x !e) r
      --> ⊢ (if Adj x b g r then 1 else 0) = 0 ∨ (0 ≤ if Adj x b g r then 1 else 0) ∧ key e g' ≤ key e r
      by_cases a : Adj x b g r <;> simp [a, min, (alive_iff e).1 l]
  have q := p.trans_le le
  --> q : 0 < dv e (stp x b C f) (C g')
  rw [← div_mul_cancel₀ (dv ..) q.ne', ← mul_assoc]; nth_rw 2 [lin (C g')]; rw [mul_sum]
  --> ⊢ Gets N … (∑ i ∈ range f with Adj x b f i, c * (dv e (stp x b C f) (stp x b C g) / dv e (stp x b C f) (C g')) * dv e (C i) (C g'))
  refine .sum (fun d => f - ((L d).headD 0 / 2 % 2 + 1)) fun i hi => ?_
  --> i : ℕ;  hi : i ∈ {i ∈ range f | Adj x b f i}
  --> ⊢ Gets N (fun d => (P d ∧ List.map sym (L d) = b :: z) ∧ f - ((L d).headD 0 / 2 % 2 + 1) = i) (… * dv e (C i) (C g'))
  have af := (mem_filter.1 hi).2
  --> af : Adj x b f i
  obtain ⟨m, rfl, s⟩ : ∃ m, sym m = b ∧ m < 8 ∧ i + (m / 2 % 2 + 1) = f ∧ g' + (m / 4 + 1) = g := by
    use b.toNat + 2 * (f - i - 1) + 4 * (g - g' - 1); clear * - af adj; /-> ⊢ sym (b.toNat + 2 * (f - i - 1) + 4 * (g - g' - 1)) = b ∧ b.toNat + 2 * (f - i - 1) + 4 * (g - g' - 1) < 8 ∧ i + ((b.toNat + 2 * (f - i - 1) + 4 * (g - g' - 1)) / 2 % 2 + 1) = f ∧ g' + ((b.toNat + 2 * (f - i - 1) + 4 * (g - g' - 1)) / 4 + 1) = g -/ cases b <;> grind [sym, Adj]
  --> ⊢ Gets N (fun d => (P d ∧ List.map sym (L d) = sym m :: z) ∧ f - ((L d).headD 0 / 2 % 2 + 1) = i) (c * (dv e (stp x (sym m) C f) (stp x (sym m) C g) / dv e (stp x (sym m) C f) (C g')) * dv e (C i) (C g'))
  refine (ih (f := i) (g := g') (P := fun d => P d ∧ L d = m :: (L d).tail) (by positivity) (L · |>.tail) fun ms f0 g0 ρ a R => ?_).mono ?_ le_rfl
  --> ms : List ℕ;  f0 g0 : ℕ;  ρ : ℝ;  a : List.map sym ms = z;  R : Route x e C0 f0 g0 ms C i g' ρ
  --> ⊢ Gets N (fun d => (P d ∧ L d = m :: (L d).tail) ∧ (L d).tail = ms) (… * ρ * dv e (C0 f0) (C0 g0))
  · exact (h _ _ _ _ (by simpa) (R.cons ⟨s, af, adj, min, p, le⟩)).mono (by simp +contextual) (by linarith)
  --> ⊢ ∀ (d : Draw), (P d ∧ L d = m :: (L d).tail) ∧ List.map sym (L d).tail = z → …
  · rintro d ⟨⟨a, c⟩, rfl⟩; rw [c]; simp [a]; omega

end
end Truth
end

section -- Truth.Tree
/-! The tables of the two ends. -/

namespace Truth
open Finset Real Base Env Prob Chance Numerics
noncomputable section

/-- The word `w` holds the counts `c`. -/
def Pk (w : ℕ) (c : Cnt) : Prop := ∃ a s : ℕ, (w = 4294967296 * s + a ∧ a ≤ s) ∧ c false = a ∧ c true = s - a

variable {w w' i j k r root base row : ℕ} {c c' : Cnt} {C : ℕ → Cnt} {e : Bool}

namespace Pk

@[simp] theorem zero : Pk 0 0 := ⟨0, 0, by simp⟩

theorem add : Pk w c → Pk w' c' → Pk (w + w') (c + c')
  | ⟨a, b, h⟩, ⟨a', b', k⟩ => ⟨a + a', b + b', by omega, by simp [h, k]; /-> ⊢ ↑b - ↑a + (↑b' - ↑a') = ↑b + ↑b' - (↑a + ↑a') -/ ring⟩

theorem mul (m : ℕ) : Pk w c → Pk (m * w) (m * c ·)
  | ⟨a, b, h⟩ => ⟨m * a, m * b, ⟨by rw [h.1.1]; ring, by grw [h.1.2]⟩, by simp [h, mul_sub]⟩

theorem sum {w : ℕ → ℕ} {c : ℕ → Cnt} (h : ∀ i < k, Pk (w i) (c i)) : Pk (∑ i ∈ range k, w i) (∑ i ∈ range k, c i ·) := by
  induction k with | zero => exact zero | succ k ih =>
  --> ih : (∀ i < k, Pk (w i) (c i)) → Pk (∑ i ∈ range k, w i) fun x => ∑ i ∈ range k, c i x
  --> h : ∀ i < k + 1, Pk (w i) (c i)  ⊢ Pk (∑ i ∈ range (k + 1), w i) fun x => ∑ i ∈ range (k + 1), c i x
  simp only [sum_range_succ]; /-> ⊢ Pk (∑ i ∈ range k, w i + w k) fun x => ∑ i ∈ range k, c i x + c k x -/ exact (ih fun i _ => h i (by omega)).add (h k (by omega))

theorem eq_zero : Pk w c → (c = 0 ↔ w = 0) | ⟨a, b, h⟩ => by simp [cnt_eq, h.2, sub_eq_zero]; /-> ⊢ a = 0 ∧ b = a ↔ w = 0 -/ omega

theorem fields (h : Pk w c) (l : w < 2251799813685248) : (w % 4294967296 : ℕ) = c false ∧ (w / 4294967296 : ℕ) = c false + c true ∧
    tr_part 0 w = c false ∧ tr_part 1 w = c true := by
  obtain ⟨a, s, h, k⟩ := h; /-> a s : ℕ;  h : w = 4294967296 * s + a ∧ a ≤ s;  k : c false = ↑a ∧ c true = ↑s - ↑a -/ simp [k, tr_part, h.2, show w % 4294967296 = a ∧ w / 4294967296 = s by omega]

theorem part (h : Pk w c) (l : w < 2251799813685248) (e : Bool) :
    tr_part e.toNat w = c e ∧ (w / 4294967296 : ℕ) = c e + c (!e) ∧ tr_norm e.toNat w = c (!e) + 2 * c e := by
  cases e <;> simp [tr_norm, h.fields l] <;> grind

theorem norm_pos (h : Pk w c) (l : w < 2251799813685248) (z : c ≠ 0) : 0 < tr_norm j w := by
  rw [Ne, h.eq_zero] at z; obtain ⟨a, b, h, -⟩ := h; rw [tr_norm]; /-> z : ¬w = 0;  a b : ℕ;  h : w = 4294967296 * b + a ∧ a ≤ b  ⊢ 0 < w / 4294967296 + tr_part j w -/ omega

theorem dv (h : Pk w c) (l : w < 2251799813685248) (h' : Pk w' c') (l' : w' < 2251799813685248) (p : 0 ≤ dv e c c') :
    dv e c c' = tr_det e.toNat w w' / tr_norm e.toNat w' := by
  rw [tr_det, tsub_eq_tsub_min, Nat.cast_sub (min_le_left ..), Nat.cast_min, ← max_sub_sub_left, ← max_div_div_right (by simp), ← max_eq_right p]
  --> ⊢ max 0 (Truth.dv e c c') = max ((↑(tr_part e.toNat w * (w' / 4294967296)) - ↑(tr_part e.toNat w * (w' / 4294967296))) / ↑(tr_norm e.toNat w')) ((↑(tr_part e.toNat w * (w' / 4294967296)) - ↑(w / 4294967296 * tr_part e.toNat w')) / ↑(tr_norm e.toNat w'))
  simp [h.part l e, h'.part l' e, Truth.dv, dev]; /-> ⊢ max 0 (((c e * c' !e) - (c !e) * c' e) / ((c' !e) + 2 * c' e)) = max 0 ((c e * (c' e + c' !e) - (c e + c !e) * c' e) / ((c' !e) + 2 * c' e)) -/ ring_nf

end Pk

def child {α} [Add α] [OfNat α 0] (root b : ℕ) (A : ℕ → α) (r : ℕ) : α :=
  if root % 2 = 0 then if r % 2 = 0 then A (r + 1) else if tr_bit root (r / 2) = b then A (r + 1) + A (r + 2) else 0
  else (if r % 2 = 1 then A (r - 1) else 0) + if 2 ≤ r ∧ tr_bit root (r / 2 - 1) = b then A (2 * (r / 2) - 1) else 0

/-- The output that leads to a node. -/
def lab : ℕ → ℕ → Word | 0, _ => [] | k + 1, i => sym i :: lab k (tr_up i)

def Node (i base : ℕ) (C : ℕ → Cnt) : Prop := ∀ r, Pk (tr_at i base r) (C r)

theorem at_eq : tr_at i base r = if base ≤ r ∧ r - base < 16 then tr_at i 0 (r - base) else 0 := by unfold tr_at; /-> ⊢ (if base ≤ r ∧ r < base + 16 then tr_node (20 * i + (r + 2 - base)) else 0) = if base ≤ r ∧ r - base < 16 then if 0 ≤ r - base ∧ r - base < 0 + 16 then tr_node (20 * i + (r - base + 2 - 0)) else 0 else 0 -/ grind

theorem Node.range (h : Node i base C) (z : C r ≠ 0) : base ≤ r ∧ r < base + 16 := by_contra fun n => z ((h r).eq_zero.2 (if_neg n))

theorem Node.flat (h : Node i base C) (l : ∀ r, tr_at i base r < 2251799813685248) (s : tr_skew i = 0) : Flat C := by
  simp only [tr_skew] at s
  --> s : (if (∑ j ∈ Finset.range 16, tr_at i 0 j) / 4294967296 = 0 ∧ ∑ j ∈ Finset.range 16, tr_at i 0 j ≠ 0 then 1 else ∑ j ∈ Finset.range 16, if tr_at i 0 j % 4294967296 * ((∑ j ∈ Finset.range 16, tr_at i 0 j) / 4294967296) = tr_at i 0 j / 4294967296 * ((∑ j ∈ Finset.range 16, tr_at i 0 j) % 4294967296) then 0 else 1) = 0
  generalize e : ∑ j ∈ .range 16, tr_at i 0 j = w at s
  --> w : ℕ;  e : ∑ j ∈ Finset.range 16, tr_at i 0 j = w
  --> s : (if w / 4294967296 = 0 ∧ w ≠ 0 then 1 else ∑ j ∈ Finset.range 16, if tr_at i 0 j % 4294967296 * (w / 4294967296) = tr_at i 0 j / 4294967296 * (w % 4294967296) then 0 else 1) = 0
  split_ifs at s with z
  --> z : ¬(w / 4294967296 = 0 ∧ w ≠ 0);  s : (∑ j ∈ Finset.range 16, …) = 0
  refine ⟨(w % 4294967296 : ℕ) / (w / 4294967296 : ℕ), fun r => ?_⟩
  --> r : ℕ
  --> ⊢ (1 - ↑(w % 4294967296) / ↑(w / 4294967296)) * C r false = ↑(w % 4294967296) / ↑(w / 4294967296) * C r true
  by_cases a : C r = 0; · simp [a]
  --> a : ¬C r = 0
  have f := (h r).fields (l r)
  --> f : ↑(tr_at i base r % 4294967296) = C r false ∧ ↑(tr_at i base r / 4294967296) = C r false + C r true ∧ ↑(tr_part 0 (tr_at i base r)) = C r false ∧ ↑(tr_part 1 (tr_at i base r)) = C r true
  rw [(h r).eq_zero, at_eq, ite_eq_right_iff, Classical.not_imp] at a
  --> a : (base ≤ r ∧ r - base < 16) ∧ ¬tr_at i 0 (r - base) = 0
  replace s := by_contra (ite_eq_left_iff.1 (sum_eq_zero_iff.1 s _ (mem_range.2 a.1.2)) · |> one_ne_zero)
  --> s : tr_at i 0 (r - base) % 4294967296 * (w / 4294967296) = tr_at i 0 (r - base) / 4294967296 * (w % 4294967296)
  have : w / 4294967296 ≠ 0 := fun n => z ⟨n, fun n => a.2 (sum_eq_zero_iff.1 (e.trans n) _ (mem_range.2 a.1.2))⟩
  rw [at_eq, if_pos a.1] at f
  --> f : ↑(tr_at i 0 (r - base) % 4294967296) = C r false ∧ ↑(tr_at i 0 (r - base) / 4294967296) = C r false + C r true ∧ ↑(tr_part 0 (tr_at i 0 (r - base))) = C r false ∧ ↑(tr_part 1 (tr_at i 0 (r - base))) = C r true
  simp only [← Nat.cast_inj (R := ℝ), Nat.cast_mul, f] at s
  --> s : C r false * ↑(w / 4294967296) = (C r false + C r true) * ↑(w % 4294967296)
  field_simp; /-> ⊢ (↑(w / 4294967296) - ↑(w % 4294967296)) * C r false = ↑(w % 4294967296) * C r true -/ linarith

variable [ok : Ends.Ok]

theorem t_eq (a : 2 ^ (k + 1) ≤ root) (b : root < 2 * 2 ^ (k + 1)) (l : k < tr_T) : tr_t root = k + 1 ∧ 2 ≤ root ∧ root < tr_R :=
  ⟨by simpa [a] using ok.tr_lens.1 k l (root - 2 ^ (k + 1)) (by omega), by omega,
    by have := Nat.pow_le_pow_right two_pos (show k + 1 ≤ _ from l); rw [tr_R]; /-> this : 2 ^ (k + 1) ≤ 2 ^ tr_T  ⊢ root < 2 ^ (tr_T + 1) -/ omega⟩

def IsLeaf (root i : ℕ) : Prop := i < tr_nodes ∧ tr_first (tr_depth root) root ≤ i ∧ i < tr_first (tr_depth root) (root + 1)

theorem tree (hr : 2 ≤ root ∧ root < tr_R) (ht : tr_t root < 15) (G : Word → ℕ → Cnt) (h0 : G [] = seed (tr_base root 0))
    (hs : ∀ u b, u.length < tr_depth root → G (b :: u) = child root b.toNat (G u)) (u : Word) (hu : u.length = tr_depth root)
    (nf : ¬Flat (G u)) : ∃ i, IsLeaf root i ∧ lab u.length i = u ∧ Node i (tr_base root u.length) (G u) := by
  obtain ⟨a, -, s⟩ := (ok.tr_seeds _ hr.2).resolve_left (by omega)
  --> a : tr_first (tr_depth root) (root + 1) ≤ tr_nodes
  --> s : ∀ j < 16, tr_at root 0 j = if 1 < j then 0 else 4294967296 + j
  suffices ∃ i, (tr_first u.length root ≤ i ∧ i < tr_first u.length (root + 1)) ∧ (∀ r, tr_at i (tr_base root u.length) r ≤ 8589934592 * 2 ^ u.length) ∧
    lab u.length i = u ∧ Node i (tr_base root u.length) (G u) from let ⟨i, l, _, h⟩ := this; ⟨i, by unfold IsLeaf; rw [hu] at l; omega, h⟩
  --> ⊢ ∃ i, (tr_first (List.length u) root ≤ i ∧ i < tr_first (List.length u) (root + 1)) ∧ (∀ (r : ℕ), tr_at i (tr_base root (List.length u)) r ≤ 8589934592 * 2 ^ List.length u) ∧ …
  replace hu := hu.le
  --> hu : List.length u ≤ tr_depth root
  induction u with
  | nil =>
    --> nf : ¬Flat (G []);  hu : [].length ≤ tr_depth root
    --> ⊢ ∃ i, (tr_first [].length root ≤ i ∧ i < tr_first [].length (root + 1)) ∧ (∀ (r : ℕ), tr_at i (tr_base root [].length) r ≤ 8589934592 * 2 ^ [].length) ∧ lab [].length i = [] ∧ Node i (tr_base root [].length) (G [])
    refine ⟨root, by simp [tr_first], by simp +contextual [at_eq (base := tr_base ..), s]; grind only, rfl, fun r => ?_⟩
    --> r : ℕ  ⊢ Pk (tr_at root (tr_base root [].length) r) (G [] r)
    use if r = tr_base root 0 + 1 then 1 else 0, if r = tr_base root 0 ∨ r = tr_base root 0 + 1 then 1 else 0
    simp +contextual [at_eq (base := tr_base ..), s, h0, seed, delta]; grind only
  | cons b u ih =>
  --> b : Bool;  u : List Bool
  --> ih : ¬Flat (G u) → u.length ≤ tr_depth root → ∃ i, (tr_first u.length root ≤ i ∧ i < tr_first u.length (root + 1)) ∧ (∀ (r : ℕ), tr_at i (tr_base root u.length) r ≤ 8589934592 * 2 ^ u.length) ∧ lab u.length i = u ∧ Node i (tr_base root u.length) (G u)
  --> nf : ¬Flat (G (b :: u));  hu : (b :: u).length ≤ tr_depth root
  --> ⊢ ∃ i, (tr_first (b :: u).length root ≤ i ∧ i < tr_first (b :: u).length (root + 1)) ∧ (∀ (r : ℕ), tr_at i (tr_base root (b :: u).length) r ≤ 8589934592 * 2 ^ (b :: u).length) ∧ lab (b :: u).length i = b :: u ∧ Node i (tr_base root (b :: u).length) (G (b :: u))
  rw [hs u b hu] at nf ⊢
  --> nf : ¬Flat (child root b.toNat (G u))
  --> ⊢ ∃ i, … ∧ … ∧ lab (b :: u).length i = b :: u ∧ Node i (tr_base root (b :: u).length) (child root b.toNat (G u))
  have f : ¬Flat (G u) := fun ⟨q, h⟩ => nf ⟨q, fun r => by unfold child; /-> x✝ : Flat (G u);  q : ℝ;  h : ∀ (r : ℕ), (1 - q) * G u r false = q * G u r true;  r : ℕ  ⊢ (long) -/ split_ifs <;> simp [mul_add, h]⟩
  obtain ⟨i, l, m, e, N⟩ := ih f (le_of_lt hu)
  --> i : ℕ;  l : tr_first u.length root ≤ i ∧ i < tr_first u.length (root + 1)
  --> m : ∀ (r : ℕ), tr_at i (tr_base root u.length) r ≤ 8589934592 * 2 ^ u.length;  e : lab u.length i = u
  --> N : Node i (tr_base root u.length) (G u)
  have c := ok.tr_tree _ hr.2 u.length hu (i - tr_first u.length root) (by rw [tr_width]; /-> ⊢ i - tr_first u.length root < tr_first u.length (root + 1) - tr_first u.length root -/ omega)
  --> c : tr_check root u.length (tr_first u.length root + (i - tr_first u.length root)) = 0
  simp only [Nat.add_sub_cancel' l.1, tr_check, List.length_cons] at c hu ⊢
  --> hu : u.length + 1 ≤ tr_depth root
  --> c : (if tr_kid (i + 1) = tr_kid i then tr_skew i else if tr_kid i % 2 = 0 ∧ tr_up (tr_kid i) = i ∧ tr_up (tr_kid i + 1) = i ∧ tr_first (u.length + 1) root ≤ tr_kid i ∧ tr_kid i + 1 < tr_first (u.length + 1) (root + 1) then ∑ x ∈ range 2, ∑ x_1 ∈ range 20, tr_wrong root u.length i x (tr_base root u.length - 2 + x_1) else 1) = 0
  --> ⊢ ∃ i, (tr_first (u.length + 1) root ≤ i ∧ i < tr_first (u.length + 1) (root + 1)) ∧ (∀ (r : ℕ), tr_at i (tr_base root (u.length + 1)) r ≤ 8589934592 * 2 ^ (u.length + 1)) ∧ lab (u.length + 1) i = b :: u ∧ Node i (tr_base root (u.length + 1)) (child root b.toNat (G u))
  generalize u.length = k at *; clear ih s hs
  --> k : ℕ;  hu : k + 1 ≤ tr_depth root;  l : tr_first k root ≤ i ∧ i < tr_first k (root + 1)
  --> m : ∀ (r : ℕ), tr_at i (tr_base root k) r ≤ 8589934592 * 2 ^ k;  e : lab k i = u
  --> N : Node i (tr_base root k) (G u)
  --> c : (if tr_kid (i + 1) = tr_kid i then tr_skew i else if tr_kid i % 2 = 0 ∧ tr_up (tr_kid i) = i ∧ tr_up (tr_kid i + 1) = i ∧ tr_first (k + 1) root ≤ tr_kid i ∧ tr_kid i + 1 < tr_first (k + 1) (root + 1) then ∑ x ∈ range 2, ∑ x_1 ∈ range 20, tr_wrong root k i x (tr_base root k - 2 + x_1) else 1) = 0
  --> ⊢ ∃ i, (tr_first (k + 1) root ≤ i ∧ i < tr_first (k + 1) (root + 1)) ∧ (∀ (r : ℕ), tr_at i (tr_base root (k + 1)) r ≤ 8589934592 * 2 ^ (k + 1)) ∧ lab (k + 1) i = b :: u ∧ Node i (tr_base root (k + 1)) (child root b.toNat (G u))
  split_ifs at c with _ p
  --> _ : tr_kid (i + 1) = tr_kid i;  c : tr_skew i = 0
  · exact (f (N.flat (fun r => by grw [m, show k ≤ 14 by rw [tr_depth] at hu; omega] <;> norm_num) c)).elim
  --> _ : ¬tr_kid (i + 1) = tr_kid i
  --> p : tr_kid i % 2 = 0 ∧ tr_up (tr_kid i) = i ∧ tr_up (tr_kid i + 1) = i ∧ tr_first (k + 1) root ≤ tr_kid i ∧ tr_kid i + 1 < tr_first (k + 1) (root + 1)
  --> c : ∑ x ∈ range 2, ∑ x_1 ∈ range 20, tr_wrong root k i x (tr_base root k - 2 + x_1) = 0
  have this (r) : tr_at (tr_kid i + b.toNat) (tr_base root (k + 1)) r = child root b.toNat (tr_at i (tr_base root k)) r := by
    by_cases h : tr_base root k - 2 ≤ r ∧ r - (tr_base root k - 2) < 20
    --> h : tr_base root k - 2 ≤ r ∧ r - (tr_base root k - 2) < 20
    · simp only [sum_eq_zero_iff, mem_range] at c
      --> c : ∀ i_1 < 2, ∀ i_2 < 20, tr_wrong root k i i_1 (tr_base root k - 2 + i_2) = 0
      simpa [Nat.add_sub_cancel' h.1, tr_wrong, child] using c _ b.toNat_lt _ h.2
    --> h : ¬(tr_base root k - 2 ≤ r ∧ r - (tr_base root k - 2) < 20)
    clear * - h; unfold child tr_at tr_base at *; /-> h : ¬((if root % 2 = 0 then 2 * (tr_t root - k) - 1 else k) - 2 ≤ r ∧ r - ((if root % 2 = 0 then 2 * (tr_t root - k) - 1 else k) - 2) < 20)  ⊢ (long) -/ grind
  simp only [Node, this]
  --> ⊢ ∃ i, … ∧ … ∧ lab (k + 1) i = b :: u ∧ ∀ (r : ℕ), Pk (tr_at i (tr_base root (k + 1)) r) (child root b.toNat (G u) r)
  refine ⟨tr_kid i + b.toNat, by have := b.toNat_le; omega, fun r => ?_, by cases b <;> simp [lab, sym, p, e]; omega, fun r => ?_⟩ <;>
    simp only [this, child]
  --> r : ℕ
  --> ⊢ (if root % 2 = 0 then if r % 2 = 0 then tr_at i (tr_base root k) (r + 1) else if tr_bit root (r / 2) = b.toNat then tr_at i (tr_base root k) (r + 1) + tr_at i (tr_base root k) (r + 2) else 0 else (if r % 2 = 1 then tr_at i (tr_base root k) (r - 1) else 0) + if 2 ≤ r ∧ tr_bit root (r / 2 - 1) = b.toNat then tr_at i (tr_base root k) (2 * (r / 2) - 1) else 0) ≤ 8589934592 * 2 ^ (k + 1)
  · clear * - m; grind
  --> r : ℕ  ⊢ (long)
  split_ifs <;> first | exact .zero | exact N _ | apply Pk.add <;> first | exact .zero | exact N _

theorem at_lt (h : i < tr_nodes) : tr_at i base r < 2251799813685248 := by have := ok.tr_pads i h; rw [at_eq]; /-> this : tr_node (20 * i + 1) = 0 ∧ tr_node (20 * i + 18) = 0 ∧ ∀ j < 16, tr_at i 0 j < 2251799813685248  ⊢ (if base ≤ r ∧ r - base < 16 then tr_at i 0 (r - base) else 0) < 2251799813685248 -/ grind

theorem node_eq (h : i < tr_nodes) (base r) (e : k = 20 * i + 1 + min (r + 1 - base) 17 := by omega) : tr_node k = tr_at i base r := by
  obtain ⟨a, b, -⟩ := ok.tr_pads i h; rw [tr_at]; /-> a : tr_node (20 * i + 1) = 0;  b : tr_node (20 * i + 18) = 0  ⊢ tr_node k = if base ≤ r ∧ r < base + 16 then tr_node (20 * i + (r + 2 - base)) else 0 -/ grind

omit ok in
theorem pick_sum (h : ℕ → ℕ) (p : ∀ j < k, 0 < tr_list (i + j) % 137438953472) :
    ∑ r ∈ range (∑ j ∈ range k, tr_list (i + j) % 137438953472), h (tr_pick r i) =
      ∑ j ∈ range k, tr_list (i + j) % 137438953472 * h (tr_list (i + j) / 137438953472) := by
  induction k generalizing i with | zero => rfl | succ k ih =>
  --> ih : ∀ {i : ℕ}, (∀ j < k, 0 < tr_list (i + j) % 137438953472) → ∑ r ∈ range (∑ j ∈ range k, tr_list (i + j) % 137438953472), h (tr_pick r i) = ∑ j ∈ range k, tr_list (i + j) % 137438953472 * h (tr_list (i + j) / 137438953472)
  --> p : ∀ j < k + 1, 0 < tr_list (i + j) % 137438953472
  --> ⊢ ∑ r ∈ range (∑ j ∈ range (k + 1), tr_list (i + j) % 137438953472), h (tr_pick r i) = ∑ j ∈ range (k + 1), …
  simp only [sum_range_succ' _ k, Nat.forall_lt_succ_left (n := k), show ∀ j, i + (j + 1) = i.succ + j by omega, add_zero] at p ⊢
  --> p : 0 < tr_list i % 137438953472 ∧ ∀ m < k, 0 < tr_list (i.succ + m) % 137438953472
  --> ⊢ ∑ x ∈ range (∑ x ∈ range k, tr_list (i.succ + x) % 137438953472 + tr_list i % 137438953472), h (tr_pick x i) = ∑ x ∈ range k, tr_list (i.succ + x) % 137438953472 * h (tr_list (i.succ + x) / 137438953472) + tr_list i % 137438953472 * h (tr_list i / 137438953472)
  rw [add_comm, sum_range_add, ← ih p.2, add_comm]; congr 1
  --> ⊢ ∑ x ∈ range (∑ x ∈ range k, tr_list (i.succ + x) % 137438953472), h (tr_pick (tr_list i % 137438953472 + x) i) = ∑ r ∈ range (∑ j ∈ range k, tr_list (i.succ + j) % 137438953472), h (tr_pick r i.succ)
  · congr! 2; rw [tr_pick]; /-> a✝ : x✝ ∈ range (∑ j ∈ range k, tr_list (i.succ + j) % 137438953472)  ⊢ (long) -/ simp [p]
  --> ⊢ ∑ x ∈ range (tr_list i % 137438953472), h (tr_pick x i) = …
  rw [sum_const_nat, card_range]; intro r l; rw [tr_pick]; /-> r : ℕ;  l : r ∈ range (tr_list i % 137438953472)  ⊢ (long) -/ simp [mem_range.1 l |>.not_ge]

def pick (row j : ℕ) (d : Draw) : ℕ := tr_pick (randint d j (tr_row row % 137438953472)) (tr_row row / 137438953472)

omit ok in
theorem rand_count (j n) (P : ℕ → Prop) [DecidablePred P] : PG (P <| randint · j n) ((∑ r ∈ range n, if P r then 1 else 0 : ℕ) / n) :=
  (PG.rand_mem j (filter_subset P (range n))).mono (by simp) (by simp)

theorem pick_prob (hr : row / 512 < tr_R) (h : IsLeaf (row / 512) i) : tr_weight row i ≤ tr_row row % 137438953472 ∧
    ∀ j, PG (pick row j · = i) (tr_weight row i / (tr_row row % 137438953472 : ℕ)) := by
  obtain ⟨a, b, c, -⟩ := ok.tr_lists row (by omega)
  --> a : tr_misses row = 0
  --> b : tr_row row % 137438953472 = ∑ k ∈ range (tr_len row), tr_list (tr_row row / 137438953472 + k) % 137438953472
  --> c : ∀ k < tr_len row, 0 < tr_list (tr_row row / 137438953472 + k) % 137438953472
  obtain ⟨-, l, h⟩ := h
  --> l : tr_first (tr_depth (row / 512)) (row / 512) ≤ i
  --> h : i < tr_first (tr_depth (row / 512)) (row / 512 + 1)
  replace a := sum_eq_zero_iff.1 a (i - tr_leaf (row / 512) 0) (by simp [tr_leaves, tr_leaf, tr_width]; /-> ⊢ i - tr_first (tr_depth (row / 512)) (row / 512) < tr_first (tr_depth (row / 512)) (row / 512 + 1) - tr_first (tr_depth (row / 512)) (row / 512) -/ omega)
  --> a : tr_missing row (tr_leaf (row / 512) 0 + (i - tr_leaf (row / 512) 0)) = 0
  have : tr_weight row i ≤ ∑ r ∈ range (tr_row row % 137438953472), if tr_pick r (tr_row row / 137438953472) = i then 1 else 0 := by
    rw [b, pick_sum (if · = i then 1 else 0) c]
    --> ⊢ tr_weight row i ≤ ∑ j ∈ range (tr_len row), tr_list (tr_row row / 137438953472 + j) % 137438953472 * if tr_list (tr_row row / 137438953472 + j) / 137438953472 = i then 1 else 0
    simp [tr_missing, tr_leaf, l] at a ⊢; /-> a : ¬tr_weight row i = 0 → (tr_weight row i - ∑ x ∈ range (tr_len row), if tr_list (tr_row row / 137438953472 + x) / 137438953472 = i then tr_list (tr_row row / 137438953472 + x) % 137438953472 else 0) = 0  ⊢ tr_weight row i ≤ ∑ x ∈ range (tr_len row), if tr_list (tr_row row / 137438953472 + x) / 137438953472 = i then tr_list (tr_row row / 137438953472 + x) % 137438953472 else 0 -/ omega
  exact ⟨by grw [this, ← card_filter, card_filter_le, card_range], fun j => (rand_count j _ (tr_pick · _ = i)).le (by grw [this])⟩

/-- The site beyond `g`. -/
abbrev bey (e : Bool) (g : ℕ) : ℕ := g + 2 * e.toNat - 1

theorem weight_ge {f g} (N : Node i base C) (hi : i < tr_nodes) (tp : Tp C) (p : 0 < dv e (C f) (C g))
    (h : 0 < base ∧ f = base + row / 2 % 16 ∧ g = base + row / 32 % 16)
    (flag : if row / 512 % 2 = 0 then row % 2 = min 1 (tr_at i base (bey e g)) else row % 2 = 1 → C (bey e g) = 0) :
    tr_unit (row / 512 % 2) (tr_t (row / 512)) e.toNat (row / 2 % 16) * dv e (C f) (C g) ≤ tr_weight row i := by
  obtain ⟨l, a, b⟩ := tp.of_pos p
  --> l : key e g < key e f;  a : C f ≠ 0;  b : C g ≠ 0
  have n := (N g).norm_pos (j := e.toNat) (at_lt hi) b
  --> n : 0 < tr_norm e.toNat (tr_at i base g)
  have k (a : ℕ) {b} (h : 0 < b) : a / (b : ℕ) ≤ (((a + (b - 1)) / b : ℕ) : ℝ) := by
    field_simp; norm_cast; /-> ⊢ a ≤ b * ((a + (b - 1)) / b) -/ grind [Nat.lt_mul_div_succ (a + (b - 1)) h]
  grw [(N f).dv (at_lt hi) (N g) (at_lt hi) p.le, ← mul_div_assoc, ← Nat.cast_mul, k _ n]
  --> ⊢ ↑((tr_unit (row / 512 % 2) (tr_t (row / 512)) e.toNat (row / 2 % 16) * tr_det e.toNat (tr_at i base f) (tr_at i base g) + (tr_norm e.toNat (tr_at i base g) - 1)) / tr_norm e.toNat (tr_at i base g)) ≤ ↑(tr_weight row i)
  simp only [Ne, (N _).eq_zero] at a b flag
  --> a : ¬tr_at i base f = 0;  b : ¬tr_at i base g = 0
  --> flag : if row / 512 % 2 = 0 then … else row % 2 = 1 → tr_at i base (bey e g) = 0
  simp only [tr_weight]
  rw [node_eq (k := 20 * i + (row / 2 % 16 + 2)) hi base f, node_eq (k := 20 * i + (row / 32 % 16 + 2)) hi base g]
  rw [← node_eq (k := 20 * i + (row / 32 % 16 + (2 * e.toNat + 1))) hi _ _ (by have := e.toNat_le; rw [bey]; omega)] at flag
  --> flag : if row / 512 % 2 = 0 then row % 2 = min 1 (tr_node (20 * i + (row / 32 % 16 + (2 * e.toNat + 1)))) else row % 2 = 1 → tr_node (20 * i + (row / 32 % 16 + (2 * e.toNat + 1))) = 0
  --> ⊢ (long)
  clear * - l a b h flag
  cases e <;> simp [key, a, b] at l flag ⊢ <;> grind

end
end Truth
end

section -- Truth.Word
/-! The bits of the word, its two trees, and the choice of the first state. -/

namespace Truth
open Finset Prob Chance Numerics Core
open Base (Word)
noncomputable section
variable [A : Args] {i j k r row : ℕ}

def xb (i : ℕ) : Bool := sym (pre (A.n + 1 - i))

omit A in
theorem sym_iff {b} : sym k = b ↔ k % 2 = b.toNat := by cases b <;> simp [sym]

theorem pre_bit (h : j < 62) : pre k / 2 ^ j % 2 = pre (k - j) % 2 := by
  induction j generalizing k with | zero => simp | succ j ih =>
  --> ih : ∀ {k : ℕ}, j < 62 → pre k / 2 ^ j % 2 = pre (k - j) % 2;  h : j + 1 < 62
  --> ⊢ pre k / 2 ^ (j + 1) % 2 = pre (k - (j + 1)) % 2
  have : pre k / 2 = pre (k - 1) % 2 ^ 61 := by
    rw [pre.def, pre.old]; split
    --> h✝ : k < 2  ⊢ k / 2 = pre (k - 1) % 2 ^ 61
    · rw [pre.def, if_pos] <;> omega
    --> h✝ : ¬k < 2
    --> ⊢ ((2 * if k = 0 then 0 else pre (k - 1)) + ((if k = 0 then 0 else pre (k - 1)) + (if pre.i k < 60 then Args.w0 else if pre.i k < 120 then Args.w1 else if pre.i k < 180 then Args.w2 else Args.w3) / tr_two (pre.i k % 60)) % 2) % 4611686018427387904 / 2 = pre (k - 1) % 2 ^ 61
    · rw [if_neg] <;> omega
  rw [show k - (j + 1) = k - 1 - j by omega, ← ih (by omega)]
  --> ⊢ pre k / 2 ^ (j + 1) % 2 = pre (k - 1) / 2 ^ j % 2
  simp only [← Nat.toNat_testBit, Nat.testBit_add_one, this, Nat.testBit_mod_two_pow, show j < 61 by omega]; /-> ⊢ (decide True && (pre (k - 1)).testBit j).toNat = ((pre (k - 1)).testBit j).toNat -/ rfl

theorem pre_range (h : k < 20) : 2 ^ k ≤ pre (k + 1) ∧ pre (k + 1) < 2 * 2 ^ k := by
  induction k with rw [pre.def] | zero => simp | succ k ih =>
  --> ih : k < 20 → 2 ^ k ≤ pre (k + 1) ∧ pre (k + 1) < 2 * 2 ^ k;  h : k + 1 < 20  ⊢ (long)
  have := Nat.pow_lt_pow_right one_lt_two h
  --> this : 2 ^ (k + 1) < 2 ^ 20  ⊢ (long)
  rw [if_neg, pre.old, if_neg, Nat.add_sub_cancel] <;> omega

variable [ok : Worth.Ok]

theorem cut_range : 0 < cut ∧ cut < 15 ∧ cut ≤ tr_T ∧ 2 * cut ≤ A.n + 2 ∧ low + 2 * cut = 2 * A.n + 3 := by
  have := ok.tr_lens.2; rw [low, cut, tr_cut]; /-> this : 0 < tr_T ∧ tr_T < 15  ⊢ 0 < min tr_T (Args.n / 2 + 1) ∧ min tr_T (Args.n / 2 + 1) < 15 ∧ min tr_T (Args.n / 2 + 1) ≤ tr_T ∧ 2 * min tr_T (Args.n / 2 + 1) ≤ Args.n + 2 ∧ 2 * (Args.n + 1 - min tr_T (Args.n / 2 + 1)) + 1 + 2 * min tr_T (Args.n / 2 + 1) = 2 * Args.n + 3 -/ omega

theorem left_root : tr_t (2 * pre cut) = cut ∧ 2 ≤ 2 * pre cut ∧ 2 * pre cut < tr_R := by
  have := cut_range; have := pre_range (k := cut - 1)
  --> this✝ : 0 < cut ∧ cut < 15 ∧ cut ≤ tr_T ∧ 2 * cut ≤ Args.n + 2 ∧ low + 2 * cut = 2 * Args.n + 3
  --> this : cut - 1 < 20 → 2 ^ (cut - 1) ≤ pre (cut - 1 + 1) ∧ pre (cut - 1 + 1) < 2 * 2 ^ (cut - 1)
  rw [← Nat.sub_add_cancel cut_range.1]; /-> ⊢ tr_t (2 * pre (cut - Nat.succ 0 + Nat.succ 0)) = cut - Nat.succ 0 + Nat.succ 0 ∧ 2 ≤ 2 * pre (cut - Nat.succ 0 + Nat.succ 0) ∧ 2 * pre (cut - Nat.succ 0 + Nat.succ 0) < tr_R -/ apply t_eq <;> grind

theorem right_root : right % 1024 = 512 ∧ tr_t (right / 512) = cut ∧ 2 ≤ right / 512 ∧ right / 512 < tr_R := by
  have := cut_range; have : key < 2 ^ cut := Nat.mod_lt _ cut.two_pow_pos
  rw [right, tr_two]; rw [← Nat.sub_one_add_one cut_range.1.ne'] at this ⊢
  --> this : key < 2 ^ (cut - 1 + 1)
  --> ⊢ 512 * (2 * max key (2 ^ (cut - 1 + 1) - 1 - key) + 1) % 1024 = 512 ∧ tr_t (512 * (2 * max key (2 ^ (cut - 1 + 1) - 1 - key) + 1) / 512) = cut - 1 + 1 ∧ 2 ≤ 512 * (2 * max key (2 ^ (cut - 1 + 1) - 1 - key) + 1) / 512 ∧ 512 * (2 * max key (2 ^ (cut - 1 + 1) - 1 - key) + 1) / 512 < tr_R
  refine ⟨?_, t_eq ?_ ?_ ?_⟩ <;> omega

theorem left_leaf {u : Word} (hu : u.length = cut - 1) (nf : ¬Flat (fw xb A.n u)) :
    ∃ i, IsLeaf (2 * pre cut) i ∧ lab (cut - 1) i = u ∧ Node i low (fw xb A.n u) := by
  have c := cut_range
  --> c : 0 < cut ∧ cut < 15 ∧ cut ≤ tr_T ∧ 2 * cut ≤ Args.n + 2 ∧ low + 2 * cut = 2 * Args.n + 3
  obtain ⟨s, e⟩ : ∃ s, A.n + 1 = cut + s := Nat.exists_eq_add_of_le (by omega)
  have z {u r} := mt (@fw_range xb A.n r u); simp only [not_not] at z
  --> z : ∀ {u : Word} {r : ℕ}, ¬(2 * Args.n + 1 ≤ r + 2 * List.length u ∧ r + List.length u ≤ 2 * Args.n + 2) → fw xb Args.n u r = 0
  have d : tr_depth (2 * pre cut) = cut - 1 := by simp [tr_depth, left_root]
  have b (k) : tr_base (2 * pre cut) k = 2 * (cut - k) - 1 := by simp [tr_base, left_root]
  refine (tree left_root.2 (left_root.1.trans_lt c.2.1) (fun u r => fw xb A.n u (2 * s + r)) ?_ (fun u b l => ?_) u (by omega)
    fun ⟨q, h⟩ => nf ⟨q, fun r => ?_⟩).imp fun i ⟨a, l, N⟩ => ⟨a, hu ▸ l, fun r => ?_⟩
  --> ⊢ (fun r => fw xb Args.n [] (2 * s + r)) = seed (tr_base (2 * pre cut) 0)
  · ext; /-> x✝ : Bool  ⊢ fw xb Args.n [] (2 * s + x✝¹) x✝ = seed (tr_base (2 * pre cut) 0) x✝¹ x✝ -/ exact if_congr (by rw [b]; omega) rfl rfl
  --> hu : List.length u✝ = cut - 1;  nf : ¬Flat (fw xb Args.n u✝);  u : List Bool;  b : Bool
  --> l : u.length < tr_depth (2 * pre cut)
  --> ⊢ (fun r => fw xb Args.n (b :: u) (2 * s + r)) = child (2 * pre cut) b.toNat fun r => fw xb Args.n u (2 * s + r)
  · ext r a; change Env.fwd xb b (fw xb A.n u · a) _ = _
    --> r : ℕ;  a : Bool
    --> ⊢ Env.fwd xb b (fun x => fw xb Args.n u x a) (2 * s + r) = child (2 * pre cut) b.toNat (fun r => fw xb Args.n u (2 * s + r)) r a
    by_cases h : r / 2 < cut
    --> h : r / 2 < cut
    · simp [Env.fwd, child, ite_apply, add_assoc, tr_bit, tr_two, xb, sym_iff, pre_bit (j := r / 2) (by omega),
        show A.n + 1 - (2 * s + r) / 2 = cut - r / 2 by omega]
    --> h : ¬r / 2 < cut
    · simp (disch := omega) [Env.fwd, child, z]
  --> x✝ : Flat fun r => fw xb Args.n u (2 * s + r);  q : ℝ
  --> h : ∀ (r : ℕ), (1 - q) * (fun r => fw xb Args.n u (2 * s + r)) r false = q * (fun r => fw xb Args.n u (2 * s + r)) r true
  --> r : ℕ  ⊢ (1 - q) * fw xb Args.n u r false = q * fw xb Args.n u r true
  · by_cases l : 2 * s ≤ r
    --> l : 2 * s ≤ r
    · simpa [l] using h (r - 2 * s)
    --> l : ¬2 * s ≤ r
    · rw [z (by omega)]; /-> ⊢ (1 - q) * 0 false = q * 0 true -/ simp
  --> i : ℕ
  --> x✝ : IsLeaf (2 * pre cut) i ∧ lab (List.length u) i = u ∧ Node i (tr_base (2 * pre cut) (List.length u)) fun r => fw xb Args.n u (2 * s + r)
  --> a : IsLeaf (2 * pre cut) i;  l : lab (List.length u) i = u
  --> N : Node i (tr_base (2 * pre cut) (List.length u)) fun r => fw xb Args.n u (2 * s + r);  r : ℕ
  --> ⊢ Pk (tr_at i low r) (fw xb Args.n u r)
  · by_cases l : 2 * s ≤ r
    --> l : 2 * s ≤ r
    · convert N (r - 2 * s) using 1
      --> ⊢ tr_at i low r = tr_at i (tr_base (2 * pre cut) (List.length u)) (r - 2 * s)
      · rw [b]; /-> ⊢ tr_at i low r = tr_at i (2 * (cut - List.length u) - 1) (r - 2 * s) -/ exact ite_congr (by ext; omega) (fun _ => by congr 2; omega) fun _ => rfl
      --> ⊢ fw xb Args.n u r = (fun r => fw xb Args.n u (2 * s + r)) (r - 2 * s)
      · simp [l]
    --> l : ¬2 * s ≤ r
    · rw [z (by omega), tr_at, if_neg (by omega)]; /-> ⊢ Pk 0 0 -/ simp

def tint (b : Bool) : Bool := b ^^ key ≤ 2 ^ cut - 1 - key

theorem right_leaf {v : Word} (hv : v.length = cut) (nf : ¬Flat (bk xb v (seed 0))) :
    ∃ i, IsLeaf (right / 512) i ∧ (lab cut i).map tint = v ∧ Node i cut (bk xb v (seed 0)) := by
  have c := cut_range
  --> c : 0 < cut ∧ cut < 15 ∧ cut ≤ tr_T ∧ 2 * cut ≤ Args.n + 2 ∧ low + 2 * cut = 2 * Args.n + 3
  obtain ⟨o, t, R⟩ := right_root
  --> o : right % 1024 = 512;  t : tr_t (right / 512) = cut;  R : 2 ≤ right / 512 ∧ right / 512 < tr_R
  replace o : right / 512 % 2 = 1 := by omega
  have e : tint ∘ tint = id := by ext; /-> x✝ : Bool  ⊢ (tint ∘ tint) x✝ = id x✝ -/ simp [tint]
  have d : tr_depth (right / 512) = cut := by simp [tr_depth, t, o]
  have bit {i b} (h : i < cut) : tr_bit (right / 512) i = b.toNat ↔ xb i = tint b := by
    have : key < 2 ^ cut := Nat.mod_lt _ cut.two_pow_pos
    rw [xb, sym_iff, ← pre_bit (by omega), tr_bit, show right / 512 / 2 = max key (tr_two cut - 1 - key) by rw [right]; /-> ⊢ 512 * (2 * max key (tr_two cut - 1 - key) + 1) / 512 / 2 = max key (tr_two cut - 1 - key) -/ omega]
    --> ⊢ max key (tr_two cut - 1 - key) / tr_two i % 2 = b.toNat ↔ pre (Args.n + 1) / 2 ^ i % 2 = (tint b).toNat
    simp only [tr_two, ← Nat.toNat_testBit, tint, max_def, Nat.sub_sub, add_comm 1]
    --> ⊢ ((if key ≤ 2 ^ cut - (key + 1) then 2 ^ cut - (key + 1) else key).testBit i).toNat = b.toNat ↔ ((pre (Args.n + 1)).testBit i).toNat = (b ^^ decide (key ≤ 2 ^ cut - (key + 1))).toNat
    split <;> rename_i l <;> simp only [l, Nat.testBit_two_pow_sub_succ this] <;> simp [key, tr_two, h]
    --> l : key ≤ 2 ^ cut - (key + 1)
    --> ⊢ (!(pre (Args.n + 1)).testBit i).toNat = b.toNat ↔ ((pre (Args.n + 1)).testBit i).toNat = (!b).toNat
    cases b <;> simp
  refine (tree R (by omega) (fun v => bk xb (v.map tint) (seed 0)) (by simp [tr_base, o, bk]) (fun u b l => ?_) (v.map tint)
    (by simpa [d]) (by simpa [e])).imp fun i => by simp +contextual [hv, e, tr_base, o]
  --> u : List Bool;  b : Bool;  l : u.length < tr_depth (right / 512)
  --> ⊢ bk xb (List.map tint (b :: u)) (seed 0) = child (right / 512) b.toNat (bk xb (List.map tint u) (seed 0))
  funext r; refine stp_eq.trans ?_
  --> r : ℕ
  --> ⊢ ((if r % 2 = 1 then List.foldr (stp xb) (seed 0) (List.map tint u) (r - 1) else 0) + if 2 ≤ r ∧ xb (r / 2 - 1) = tint b then List.foldr (stp xb) (seed 0) (List.map tint u) (2 * (r / 2) - 1) else 0) = child (right / 512) b.toNat (bk xb (List.map tint u) (seed 0)) r
  rw [child, if_neg (c := _ = 0) (by omega), ← bk]; congr 1
  --> ⊢ (if 2 ≤ r ∧ xb (r / 2 - 1) = tint b then bk xb (List.map tint u) (seed 0) (2 * (r / 2) - 1) else 0) = if 2 ≤ r ∧ tr_bit (right / 512) (r / 2 - 1) = b.toNat then bk xb (List.map tint u) (seed 0) (2 * (r / 2) - 1) else 0
  by_cases h : bk xb (u.map tint) (seed 0) (2 * (r / 2) - 1) = 0; /-> h : bk xb (List.map tint u) (seed 0) (2 * (r / 2) - 1) = 0 -/ · simp [h]
  --> h : ¬bk xb (List.map tint u) (seed 0) (2 * (r / 2) - 1) = 0
  simp only [bit (i := r / 2 - 1) (by have := bk_range h; simp at this; /-> this : u.length ≤ 2 * (r / 2) - 1 ∧ 2 * (r / 2) ≤ 2 * u.length + 1 + 1  ⊢ r / 2 - 1 < cut -/ omega)]

def val (c p : ℕ) : ℕ := if p = 0 then V c / 4294967296 else V c % 4294967296 + 8589934592 * (V c / 4294967296 / 4294967296)

def lam (e : ℕ) : ℕ := tr_tilt (if e = 0 then tilt else 63 - tilt)

def entry (row : ℕ) : ℕ := tr_entry (256 * A.n + row / 2 % 256)

def Row (d : Draw) : ℕ := tr_live (left + sample.k d) / 137438953472

omit ok in
theorem cum_succ : cum (k + 1) = cum k + lam (side (tr_live (left + k) / 137438953472)) * flow (tr_live (left + k)) := by
  rw [cum.def, if_neg k.succ_ne_zero]; /-> ⊢ cum (k + 1 - 1) + tr_tilt (if side (cum.w (k + 1) / 137438953472) = 0 then tilt else 63 - tilt) * flow (cum.w (k + 1)) = … -/ rfl

theorem search_eq (l : k < lives) (a : cum k ≤ r) (b : r < cum (k + 1)) : search r = k := by
  have L : lives < 512 := ((ok.tr_seeds _ left_root.2.2).resolve_left left_root.2.1.not_gt).2.1
  have m : Monotone cum := monotone_nat_of_le_succ (by simp [cum_succ])
  have h (j) : min 1 (r + 1 - cum (min j lives)) = if j ≤ k then 1 else 0 := by
    have := @m (min j lives) k; have := @m (k + 1) (min j lives); /-> this✝ : min j lives ≤ k → cum (min j lives) ≤ cum k;  this : k + 1 ≤ min j lives → cum (k + 1) ≤ cum (min j lives) -/ split <;> omega
  delta search search.j9 search.j8 search.j7 search.j6 search.j5 search.j4 search.j3 search.j2 search.j1 search.j0
  simp only [h]
  replace l := l.trans L; clear * - l; revert k; decide +kernel

theorem row_prob (h : row / 512 = 2 * pre cut) : PG (fun d => sample.k d < lives ∧ Row d = row)
    ((tr_row row % 137438953472 : ℕ) * (lam (side row) * val (entry row) (row % 2) / 2 ^ 17) / (4194304 * Z : ℕ)) := by
  refine (rand_count 100 _ fun r => search r < lives ∧ tr_live (left + search r) / 137438953472 = row).le ?_
  --> ⊢ … / ↑(4194304 * Z) ≤ ↑(∑ r ∈ range (4194304 * Z), if search r < lives ∧ tr_live (left + search r) / 137438953472 = row then 1 else 0) / ↑(4194304 * Z)
  gcongr
  --> ⊢ ↑(tr_row row % 137438953472) * (↑(lam (side row)) * ↑(val (entry row) (row % 2)) / 2 ^ 17) ≤ ↑(∑ r ∈ range (4194304 * Z), if search r < lives ∧ tr_live (left + search r) / 137438953472 = row then 1 else 0)
  have := (ok.tr_lists row (by have := left_root; omega)).2.2.2
  --> this : tr_row row % 137438953472 = 0 ∨ row / 512 % 2 = 1 ∨ tr_row row % 137438953472 ≤ tr_listed row
  grw [show tr_row row % 137438953472 ≤ tr_listed row by omega]
  --> ⊢ ↑(tr_listed row) * … ≤ …
  simp only [tr_listed, h]; rw [← left, ← lives]
  --> ⊢ ↑(∑ x ∈ range lives, if tr_live (left + x) / 137438953472 = row then tr_live (left + x) % 137438953472 else 0) * … ≤ …
  grw [← show cum lives ≤ 4194304 * Z by rw [Z]; /-> ⊢ cum lives ≤ 4194304 * (cum lives / 4194304 + 1) -/ omega]
  --> ⊢ … ≤ ↑(∑ r ∈ range (cum lives), …)
  obtain ⟨k, l, e⟩ : ∃ k ≤ lives, lives = k := by simp
  rw [congrArg range e, congrArg cum e]; clear e
  --> ⊢ ↑(∑ x ∈ range k, …) * … ≤ ↑(∑ r ∈ range (cum k), …)
  induction k with | zero => simp [cum.def] | succ k ih =>
  --> ih : k ≤ lives → ↑(∑ x ∈ range k, if tr_live (left + x) / 137438953472 = row then tr_live (left + x) % 137438953472 else 0) * (↑(lam (side row)) * ↑(val (entry row) (row % 2)) / 2 ^ 17) ≤ ↑(∑ r ∈ range (cum k), if search r < lives ∧ tr_live (left + search r) / 137438953472 = row then 1 else 0)
  --> l : k + 1 ≤ lives  ⊢ ↑(∑ x ∈ range (k + 1), …) * … ≤ ↑(∑ r ∈ range (cum (k + 1)), …)
  grw [sum_range_succ, cum_succ, sum_range_add, Nat.cast_add, Nat.cast_add, add_mul, ih (by omega), add_le_add_iff_left]
  --> ⊢ ↑(if tr_live (left + k) / 137438953472 = row then tr_live (left + k) % 137438953472 else 0) * … ≤ ↑(∑ x ∈ range (lam (side (tr_live (left + k) / 137438953472)) * flow (tr_live (left + k))), if search (cum k + x) < lives ∧ tr_live (left + search (cum k + x)) / 137438953472 = row then 1 else 0)
  split_ifs with e; swap; /-> e : ¬tr_live (left + k) / 137438953472 = row  ⊢ ↑0 * (↑(lam (side row)) * ↑(val (entry row) (row % 2)) / 2 ^ 17) ≤ ↑(∑ x ∈ range (lam (side (tr_live (left + k) / 137438953472)) * flow (tr_live (left + k))), if search (cum k + x) < lives ∧ tr_live (left + search (cum k + x)) / 137438953472 = row then 1 else 0) -/ · simp
  --> e : tr_live (left + k) / 137438953472 = row  ⊢ ↑(tr_live (left + k) % 137438953472) * … ≤ …
  rw [sum_const_nat (m := 1) fun r h => by rw [search_eq l (by simp) (by simpa [cum_succ] using h), if_pos ⟨l, e⟩], card_range, flow, flow.v, e]
  --> ⊢ … ≤ ↑(lam (side row) * (((tr_live (left + k) % 137438953472 / 32 + 1) * if row % 2 = 0 then V (tr_entry (256 * Args.n + row / 2 % 256)) / 4294967296 else V (tr_entry (256 * Args.n + row / 2 % 256)) % 4294967296 + 8589934592 * (V (tr_entry (256 * Args.n + row / 2 % 256)) / 4294967296 / 4294967296)) / 4096 + 1) * 1)
  rw [← entry, ← val]; push_cast
  --> ⊢ … ≤ ↑(lam (side row)) * (↑(… * val (entry row) (row % 2) / 4096) + 1) * 1
  generalize tr_live _ % _ = m, val .. = v, lam _ = t
  --> m v t : ℕ  ⊢ ↑m * (↑t * ↑v / 2 ^ 17) ≤ ↑t * (↑((m / 32 + 1) * v / 4096) + 1) * 1
  have a := Betting.div_succ m (b := 32) (by simp)
  --> a : ↑m ≤ ↑32 * (↑(m / 32) + 1)
  have b := Betting.div_succ ((m / 32 + 1) * v) (b := 4096) (by simp)
  --> b : ↑((m / 32 + 1) * v) ≤ ↑4096 * (↑((m / 32 + 1) * v / 4096) + 1)
  push_cast at a b
  --> a : ↑m ≤ 32 * (↑(m / 32) + 1);  b : (↑(m / 32) + 1) * ↑v ≤ 4096 * (↑((m / 32 + 1) * v / 4096) + 1)
  linear_combination (t : ℝ) * (v / 2 ^ 17 * a + b / 4096)

end
end Truth
end

section -- Truth.Blocks
/-! The probability that the table `block` follows a given trail of states. -/

namespace Truth
open Finset Prob Chance Numerics Core
noncomputable section

theorem sum_grid (a b : ℕ) (f : ℕ → ℕ → ℕ) : ∑ i ∈ range (a * b), f (i / a) (i % a) = ∑ x ∈ range b, ∑ y ∈ range a, f x y := by
  induction b with | zero => rfl | succ b ih =>
  --> ih : ∑ i ∈ range (a * b), f (i / a) (i % a) = ∑ x ∈ range b, ∑ y ∈ range a, f x y
  --> ⊢ ∑ i ∈ range (a * (b + 1)), f (i / a) (i % a) = ∑ x ∈ range (b + 1), ∑ y ∈ range a, f x y
  rw [mul_add_one, sum_range_add, ih, sum_range_succ]; congr! 2 with y h
  --> y : ℕ;  h : y ∈ range a  ⊢ f ((a * b + y) / a) ((a * b + y) % a) = f b y
  rw [mem_range] at h; /-> h : y < a -/ simp [Nat.mul_add_div h.pos, Nat.div_eq_of_lt h, Nat.mod_eq_of_lt h]

variable [A : Args] {i j k m s row : ℕ} {ms : List ℕ} {S : ℕ → ℕ} {W : ℕ → ℝ}

def vs (s : ℕ) : ℕ := val (s / 2) (s % 2)

def after (s : ℕ) (h : ℕ → ℕ) : ℕ := ∑ q ∈ range (16 * vs s), h (step (s / 2) (s % 2) q)

/-- The rest of the trail has probability `W i / vs (S i)`. -/
structure Trail (ms : List ℕ) (S : ℕ → ℕ) (W : ℕ → ℝ) : Prop where
  pos : ∀ i, S i < 262144 ∧ ms.getD i 0 < 8 ∧ 0 < vs (S i) ∧ 0 < W i
  edge : ∀ i < ms.length, ∀ h, 16 * W i / W (i + 1) *
    (∑ r ∈ range (vs (S (i + 1))), h (4194304 * r + 262144 * ms.getD i 0 + S (i + 1)) : ℕ) ≤ after (S i) h
  stop : ∀ h, 16 * W ms.length * (h 2097152 : ℕ) ≤ after (S ms.length) h
  done : ∀ i, ms.length < i → S i = S ms.length ∧ W i = vs (S i)

def go : ℕ → ℕ → ℕ → ℕ → ℕ
  | 0, w, _, acc => 134217728 * acc + 262144 * 8 + w % 262144
  | j + 1, w, u, acc => if go0.v w u / 262144 % 16 = 8 then 134217728 * (8 ^ (j + 1) * acc) + 262144 * (7 - j) + w % 262144
    else go j (go0.v w u) (u / 16) (8 * acc + go0.v w u / 262144 % 16)

theorem go_eq : go0 = go 8 := rfl

def digits (ms : List ℕ) (i : ℕ) : ℕ → ℕ | 0 => 0 | k + 1 => 8 * digits ms i k + ms.getD (i + k) 0

theorem Trail.count (T : Trail ms S W) (e : k + j = 8) (l : i + k ≤ ms.length) (hm : m < 8) :
    16 ^ j * W (i + k) * (vs (S (i + 8)) / W (i + 8)) ≤ (∑ r ∈ range (vs (S (i + k))), ∑ u ∈ range (16 ^ j),
      if go j (4194304 * r + 262144 * m + S (i + k)) u (digits ms i k) =
        134217728 * digits ms i 8 + 262144 * min 8 (ms.length - i) + S (i + 8) then 1 else 0 : ℕ) := by
  induction j generalizing k m with obtain ⟨s, m8, v, w⟩ := T.pos (i + k)
  | zero =>
    --> e : k + 0 = 8;  s : S (i + k) < 262144;  m8 : ms.getD (i + k) 0 < 8;  v : 0 < vs (S (i + k))
    --> w : 0 < W (i + k)
    --> ⊢ 16 ^ 0 * W (i + k) * (↑(vs (S (i + 8))) / W (i + 8)) ≤ ↑(∑ r ∈ range (vs (S (i + k))), ∑ u ∈ range (16 ^ 0), if go 0 … u (digits ms i k) = … then 1 else 0)
    obtain rfl : k = 8 := e
    --> ⊢ 16 ^ 0 * W (i + 8) * (↑(vs (S (i + 8))) / W (i + 8)) ≤ ↑(∑ r ∈ range (vs (S (i + 8))), ∑ u ∈ range (16 ^ 0), if go 0 (4194304 * r + 262144 * m + S (i + 8)) u (digits ms i 8) = … then 1 else 0)
    rw [sum_const_nat (m := 1) fun r _ => by rw [pow_zero, sum_range_one, go, if_pos (by omega)]]; /-> ⊢ 16 ^ 0 * W (i + 8) * (↑(vs (S (i + 8))) / W (i + 8)) ≤ ↑(#(range (vs (S (i + 8)))) * 1) -/ simp [field]
  | succ j ih =>
  --> ih : ∀ {k m : ℕ}, k + j = 8 → i + k ≤ ms.length → m < 8 → 16 ^ j * W (i + k) * (↑(vs (S (i + 8))) / W (i + 8)) ≤ ↑(∑ r ∈ range (vs (S (i + k))), ∑ u ∈ range (16 ^ j), if go j (4194304 * r + 262144 * m + S (i + k)) u (digits ms i k) = 134217728 * digits ms i 8 + 262144 * min 8 (ms.length - i) + S (i + 8) then 1 else 0)
  --> e : k + (j + 1) = 8;  s : S (i + k) < 262144;  m8 : ms.getD (i + k) 0 < 8;  v : 0 < vs (S (i + k))
  --> w : 0 < W (i + k)
  --> ⊢ 16 ^ (j + 1) * W (i + k) * (↑(vs (S (i + 8))) / W (i + 8)) ≤ ↑(∑ r ∈ range (vs (S (i + k))), ∑ u ∈ range (16 ^ (j + 1)), if go (j + 1) … u (digits ms i k) = … then 1 else 0)
  let h (v) := ∑ u ∈ range (16 ^ j), if (if v / 262144 % 16 = 8 then 134217728 * (8 ^ (j + 1) * digits ms i k) + 262144 * (7 - j) + S (i + k)
    else go j v u (8 * digits ms i k + v / 262144 % 16)) = 134217728 * digits ms i 8 + 262144 * min 8 (ms.length - i) + S (i + 8) then 1 else 0
  trans (after (S (i + k)) h : ℝ); swap
  --> ⊢ ↑(after (S (i + k)) h) ≤ …
  · rw [after, ← sum_congr rfl fun q _ => congrArg (h <| step _ _ ·) (Nat.div_add_mod q 16), sum_grid _ _ fun a b => h (step _ _ (16 * a + b))]
    --> ⊢ ↑(∑ x ∈ range (vs (S (i + k))), ∑ y ∈ range 16, h (step (S (i + k) / 2) (S (i + k) % 2) (16 * x + y))) ≤ …
    refine Nat.cast_le.2 (sum_le_sum fun r _ => Eq.le ?_)
    --> r : ℕ;  x✝ : r ∈ range (vs (S (i + k)))
    --> ⊢ ∑ y ∈ range 16, h (step (S (i + k) / 2) (S (i + k) % 2) (16 * r + y)) = …
    rw [sum_comm, ← sum_grid, pow_succ' 16]
    generalize hw : 4194304 * r + _ + _ = w
    --> w : ℕ;  hw : 4194304 * r + 262144 * m + S (i + k) = w  ⊢ (long)
    simp only [go, go0.v, show w % 262144 = S (i + k) ∧ w / 4194304 = r ∧ w % 2 = S (i + k) % 2 ∧ w / 2 % 131072 = S (i + k) / 2 by omega]
  --> ⊢ 16 ^ (j + 1) * W (i + k) * (↑(vs (S (i + 8))) / W (i + 8)) ≤ ↑(after (S (i + k)) h)
  rcases l.lt_or_eq with l | l
  --> l : i + k < ms.length
  · have := (T.pos (i + k + 1)).2.2.2
    --> this : 0 < W (i + k + 1)
    have p (r) : (4194304 * r + 262144 * ms.getD (i + k) 0 + S (i + k + 1)) / 262144 % 16 = ms.getD (i + k) 0 := by
      have := T.pos (i + k + 1); /-> this : S (i + k + 1) < 262144 ∧ ms.getD (i + k + 1) 0 < 8 ∧ 0 < vs (S (i + k + 1)) ∧ 0 < W (i + k + 1) -/ omega
    specialize ih (k := k + 1) (by omega) l m8
    --> ih : 16 ^ j * W (i + (k + 1)) * (↑(vs (S (i + 8))) / W (i + 8)) ≤ ↑(∑ r ∈ range (vs (S (i + (k + 1)))), ∑ u ∈ range (16 ^ j), if go j (4194304 * r + 262144 * ms.getD (i + k) 0 + S (i + (k + 1))) u (digits ms i (k + 1)) = … then 1 else 0)
    rw [← add_assoc, digits] at ih
    --> ih : 16 ^ j * W (i + k + 1) * (↑(vs (S (i + 8))) / W (i + 8)) ≤ ↑(∑ r ∈ range (vs (S (i + k + 1))), ∑ u ∈ range (16 ^ j), if go j (… + S (i + k + 1)) u (8 * digits ms i k + ms.getD (i + k) 0) = … then 1 else 0)
    grw [← T.edge _ l]; simp only [h, p, if_neg m8.ne]
    --> ⊢ … ≤ 16 * W (i + k) / W (i + k + 1) * ↑(∑ x ∈ range (vs (S (i + k + 1))), ∑ x_1 ∈ range (16 ^ j), if go j (4194304 * x + 262144 * ms.getD (i + k) 0 + S (i + k + 1)) x_1 (8 * digits ms i k + ms.getD (i + k) 0) = 134217728 * digits ms i 8 + 262144 * min 8 (ms.length - i) + S (i + 8) then 1 else 0)
    grw [← ih]; field_simp; ring_nf; /-> ⊢ ↑(vs (S (8 + i))) * (W (8 + i))⁻¹ * 16 ^ j * 16 ≤ ↑(vs (S (8 + i))) * (W (8 + i))⁻¹ * 16 ^ j * 16 -/ rfl
  --> l : i + k = ms.length
  have d (j) : 8 ^ j * digits ms i k = digits ms i (k + j) := by
    induction j with | zero => simp | succ j ih => rw [← add_assoc, digits, ← ih, List.getD_eq_default _ _ (by omega)]; /-> ih : 8 ^ j * digits ms i k = digits ms i (k + j)  ⊢ 8 ^ (j + 1) * digits ms i k = 8 * (8 ^ j * digits ms i k) + 0 -/ ring
  obtain ⟨a, b⟩ := T.done (i + 8) (by omega)
  --> a : S (i + 8) = S ms.length;  b : W (i + 8) = ↑(vs (S (i + 8)))
  grw [l, ← T.stop, b, div_self_le_one]
  --> ⊢ 16 ^ (j + 1) * W ms.length * 1 ≤ 16 * W ms.length * ↑(h 2097152)
  · simp [h, d, e, a, l, show min 8 (ms.length - i) = 7 - j by omega]; ring_nf; /-> ⊢ W ms.length * 16 ^ j * 16 ≤ W ms.length * 16 ^ j * 16 -/ rfl
  --> ⊢ 0 ≤ 16 ^ (j + 1) * W ms.length
  · rw [← l]; /-> ⊢ 0 ≤ 16 ^ (j + 1) * W (i + k) -/ positivity

def digit (blk : ℕ → ℕ) (i : ℕ) : ℕ := blk (i / 8 + 1) / 134217728 * 8 ^ (i % 8) / 2097152 % 8

def moves (blk : ℕ → ℕ) : List ℕ := (List.range (walk.end blk / 262144 % 512)).map (digit blk)

theorem Trail.prob (T : Trail ms S W) (e : S 0 = 2 * entry row + row % 2) (l : ms.length ≤ min 500 (2 * A.n + 3 - 2 * cut)) :
    PG (fun d => moves (block row d) = ms ∧ walk.end (block row d) % 262144 = S ms.length) (W 0 / vs (S 0)) := by
  choose s m v w using T.pos
  --> s : ∀ (i : ℕ), S i < 262144;  m : ∀ (i : ℕ), ms.getD i 0 < 8;  v : ∀ (i : ℕ), 0 < vs (S i)
  --> w : ∀ (i : ℕ), 0 < W i
  let R (j) := vs (S (8 * j)) / W (8 * j)
  have R0 (j) : 0 < R j := div_pos (mod_cast v _) (w _)
  refine (PG.all (n := 64) (p := fun j => R (j + 1) / R j) (A := fun j d => 8 * j ≤ ms.length →
    letI u := randint d (j + 1) (4294967296 * vs (S (8 * j))); go0 (S (8 * j) + 4194304 * (u / 4294967296)) (u % 4294967296) 0 =
      134217728 * digits ms (8 * j) 8 + 262144 * min 8 (ms.length - 8 * j) + S (8 * j + 8))
    (fun j _ => ?_) (fun _ _ => (div_pos (R0 _) (R0 _)).le) (· - 1)).mono (fun d h => ?_) ?_
  --> j : ℕ;  x✝ : j < 64
  --> ⊢ PG (fun d => 8 * j ≤ ms.length → go0 (S (8 * j) + 4194304 * (randint d (j + 1) (4294967296 * vs (S (8 * j))) / 4294967296)) (randint d (j + 1) (4294967296 * vs (S (8 * j))) % 4294967296) 0 = 134217728 * digits ms (8 * j) 8 + 262144 * min 8 (ms.length - 8 * j) + S (8 * j + 8)) (R (j + 1) / R j)
  · have := v (8 * j); have := w (8 * j)
    --> this✝ : 0 < vs (S (8 * j));  this : 0 < W (8 * j)
    by_cases l : 8 * j ≤ ms.length; swap
    --> l : ¬8 * j ≤ ms.length
    · exact .of_all (by omega) (by simp [R, (T.done (8 * j) (by omega)).2, (T.done (8 * (j + 1)) (by omega)).2, (v _).ne'])
    --> l : 8 * j ≤ ms.length
    refine (rand_count _ _ fun u => go0 (_ + 4194304 * (u / 4294967296)) (u % 4294967296) 0 = _).mono (fun _ h _ => h) ?_
    --> ⊢ R (j + 1) / R j ≤ ↑(∑ r ∈ range (4294967296 * vs (S (8 * j))), if go0 (S (8 * j) + 4194304 * (r / 4294967296)) (r % 4294967296) 0 = … then 1 else 0) / ↑(4294967296 * vs (S (8 * j)))
    have c := T.count (zero_add _) (i := 8 * j) l (m := 0) (by omega)
    --> c : 16 ^ 8 * W (8 * j + 0) * (↑(vs (S (8 * j + 8))) / W (8 * j + 8)) ≤ ↑(∑ r ∈ range (vs (S (8 * j + 0))), ∑ u ∈ range (16 ^ 8), if go 8 (4194304 * r + 262144 * 0 + S (8 * j + 0)) u (digits ms (8 * j) 0) = 134217728 * digits ms (8 * j) 8 + 262144 * min 8 (ms.length - 8 * j) + S (8 * j + 8) then 1 else 0)
    simp only [add_zero, mul_zero, Nat.reducePow, digits.eq_1, ← go_eq, add_comm _ (S (8 * j))] at c
    --> c : 16 ^ 8 * W (8 * j) * … ≤ ↑(∑ x ∈ range (vs (S (8 * j))), ∑ x_1 ∈ range 4294967296, if go0 (S (8 * j) + 4194304 * x) x_1 0 = … then 1 else 0)
    grw [sum_grid _ _ fun r u => if go0 (_ + 4194304 * r) u 0 = _ then 1 else 0, ← c]
    --> ⊢ R (j + 1) / R j ≤ 16 ^ 8 * W (8 * j) * (↑(vs (S (8 * j + 8))) / W (8 * j + 8)) / ↑(4294967296 * vs (S (8 * j)))
    simp [R, mul_add]; field_simp; /-> ⊢ ↑(vs (S (8 * j + 8))) * 4294967296 / W (8 * j + 8) ≤ ↑(vs (S (8 * j + 8))) * 16 ^ 8 / W (8 * j + 8) -/ norm_num
  swap
  --> ⊢ W 0 / ↑(vs (S 0)) ≤ ∏ i ∈ range 64, R (i + 1) / R i
  · rw [prod_range_induction _ (R · / R 0) (div_self (R0 0).ne') _ fun j _ => by have := R0 j; /-> j : ℕ;  x✝ : j < 64;  this : 0 < R j  ⊢ R (j + 1) / R 0 = R j / R 0 * (R (j + 1) / R j) -/ field_simp]
    --> ⊢ W 0 / ↑(vs (S 0)) ≤ R 64 / R 0
    simp [R, (T.done 512 (by omega)).2, (v _).ne']
  --> d : Draw
  --> h : ∀ i < 64, 8 * i ≤ ms.length → go0 (S (8 * i) + 4194304 * (randint d (i + 1) (4294967296 * vs (S (8 * i))) / 4294967296)) (randint d (i + 1) (4294967296 * vs (S (8 * i))) % 4294967296) 0 = 134217728 * digits ms (8 * i) 8 + 262144 * min 8 (ms.length - 8 * i) + S (8 * i + 8)
  --> ⊢ moves (block row d) = ms ∧ walk.end (block row d) % 262144 = S ms.length
  have k (j) (p : block row d j % 134217728 = 262144 * min (8 * j) ms.length + S (8 * j)) :
      block row d (j + 1) % 134217728 = 262144 * min (8 * (j + 1)) ms.length + S (8 * j + 8) ∧
      (8 * j ≤ ms.length → block row d (j + 1) / 134217728 = digits ms (8 * j) 8) := by
    have := s (8 * j); have := s (8 * j + 8); have := T.done (8 * j); have := T.done (8 * j + 8)
    --> this✝² : S (8 * j) < 262144;  this✝¹ : S (8 * j + 8) < 262144
    --> this✝ : ms.length < 8 * j → S (8 * j) = S ms.length ∧ W (8 * j) = ↑(vs (S (8 * j)))
    --> this : ms.length < 8 * j + 8 → S (8 * j + 8) = S ms.length ∧ W (8 * j + 8) = ↑(vs (S (8 * j + 8)))
    rw [block.def, block.more, block.value, block.old, if_neg j.succ_ne_zero, Nat.add_sub_cancel, ← val]
    generalize block row d j = b at *
    --> b : ℕ;  p : b % 134217728 = 262144 * min (8 * j) ms.length + S (8 * j)  ⊢ (long)
    simp only [show b % 262144 = S (8 * j) ∧ b % 2 = S (8 * j) % 2 ∧ b / 2 % 131072 = S (8 * j) / 2 ∧ b / 262144 % 512 = min (8 * j) ms.length by omega]
    split; /-> h✝ : j + 1 = 0 ∨ min (8 * j) ms.length < 8 * j  ⊢ b % 134217728 = … ∧ (8 * j ≤ ms.length → b / 134217728 = digits ms (8 * j) 8) -/ · omega
    --> h✝ : ¬(j + 1 = 0 ∨ min (8 * j) ms.length < 8 * j)  ⊢ (long)
    rw [← vs, h j (by omega) (by omega)]; /-> ⊢ (262144 * min (8 * j) ms.length + (134217728 * digits ms (8 * j) 8 + 262144 * min 8 (ms.length - 8 * j) + S (8 * j + 8))) % 134217728 = … ∧ (8 * j ≤ ms.length → (262144 * min (8 * j) ms.length + (134217728 * digits ms (8 * j) 8 + 262144 * min 8 (ms.length - 8 * j) + S (8 * j + 8))) / 134217728 = digits ms (8 * j) 8) -/ omega
  have p (j : ℕ) : block row d j % 134217728 = 262144 * min (8 * j) ms.length + S (8 * j) :=
    j.rec (by simp [block.def, block.old, ← entry.eq_1, ← e]; have := s 0; omega) fun j p => (k j p).1
  obtain ⟨a, b⟩ : walk.end (block row d) / 262144 % 512 = ms.length ∧ walk.end (block row d) % 262144 = S ms.length := by
    rw [walk.end]; generalize e : _ / 8 + 1 = j
    --> j : ℕ;  e : (2 * Args.n + 3 - 2 * cut) / 8 + 1 = j
    --> ⊢ block row d j / 262144 % 512 = ms.length ∧ block row d j % 262144 = S ms.length
    have := p j; have := s (8 * j); have := T.done (8 * j); have := @congrArg _ _ (8 * j) ms.length S; /-> this✝² : block row d j % 134217728 = 262144 * min (8 * j) ms.length + S (8 * j);  this✝¹ : S (8 * j) < 262144;  this✝ : ms.length < 8 * j → S (8 * j) = S ms.length ∧ W (8 * j) = ↑(vs (S (8 * j)));  this : 8 * j = ms.length → S (8 * j) = S ms.length -/ omega
  refine ⟨List.ext_getElem (by simp [moves, a]) fun i _ l => ?_, b⟩
  --> i : ℕ;  x✝ : i < (moves (block row d)).length;  l : i < ms.length  ⊢ (moves (block row d))[i] = ms[i]
  simp only [moves, List.getElem_map, List.getElem_range, digit, (k (i / 8) (p _)).2 (by omega), ← List.getD_eq_getElem _ 0 l]
  --> ⊢ digits ms (8 * (i / 8)) 8 * 8 ^ (i % 8) / 2097152 % 8 = ms.getD i 0
  have this (i j k) : digits ms i (j + 1 + k) / 8 ^ k % 8 = ms.getD (i + j) 0 := by
    induction k with
    --> k : ∀ (j : ℕ), block row d j % 134217728 = 262144 * min (8 * j) ms.length + S (8 * j) → block row d (j + 1) % 134217728 = 262144 * min (8 * (j + 1)) ms.length + S (8 * j + 8) ∧ (8 * j ≤ ms.length → block row d (j + 1) / 134217728 = digits ms (8 * j) 8)
    --> ⊢ digits ms i (j + 1 + 0) / 8 ^ 0 % 8 = ms.getD (i + j) 0
    | zero => have := m (i + j); rw [digits]; /-> this : ms.getD (i + j) 0 < 8  ⊢ (8 * digits ms i j + ms.getD (i + j) 0) / 8 ^ 0 % 8 = ms.getD (i + j) 0 -/ omega
    --> ih : digits ms i (j + 1 + k) / 8 ^ k % 8 = ms.getD (i + j) 0
    --> ⊢ digits ms i (j + 1 + (k + 1)) / 8 ^ (k + 1) % 8 = ms.getD (i + j) 0
    | succ k ih => have := m (i + (j + 1 + k)); rw [← ih, pow_succ', ← Nat.div_div_eq_div_mul, ← add_assoc, digits]; congr 2; /-> this : ms.getD (i + (j + 1 + k)) 0 < 8  ⊢ (8 * digits ms i (j + 1 + k) + ms.getD (i + (j + 1 + k)) 0) / 8 = digits ms i (j + 1 + k) -/ omega
  rw [← congrArg (ms.getD · 0) (i.div_add_mod 8), ← this _ _ (7 - i % 8), ← Nat.mul_div_mul_right _ (8 ^ _) (m := 8 ^ (i % 8)) (by positivity),
    ← pow_add, Nat.sub_add_cancel (by omega)]
  --> ⊢ … = digits ms (8 * (i / 8)) (i % 8 + 1 + (7 - i % 8)) * 8 ^ (i % 8) / 8 ^ 7 % 8
  congr 4; /-> ⊢ 8 = i % 8 + 1 + (7 - i % 8) -/ omega

end
end Truth
end

section -- Truth.Kernel
/-! `tr_run` bounds the worth of a route. -/

namespace Truth
open Finset Real Base Env Numerics
noncomputable section
variable {w w' f g f' g' f0 g0 old rho bad tilt m top leaf low K k : ℕ} {u v v' : Cnt} {M : Bool → Cnt} {F C C0 : ℕ → Cnt} {e : Bool} {a ρ : ℝ}
  {t : Bool → ℕ} {R q : ℕ → ℕ} {x : ℕ → Bool} {ms : List ℕ}

def Is (w : ℕ) (c : Cnt) : Prop := w < 2251799813685248 → Pk w c

theorem Is.add (h : Is w u) (k : Is w' v) : Is (min 2251799813685248 (w + w')) (u + v) := fun l => by
  --> ⊢ Pk (min 2251799813685248 (w + w')) (u + v)
  rw [min_eq_right (by omega)]; /-> ⊢ Pk (w + w') (u + v) -/ exact (h (by omega)).add (k (by omega))

def Frac (a : ℝ) (rho : ℕ) : Prop := 4194304 * a ≤ rho ∧ rho ≤ 4194304

theorem le_div_succ (p : 0 < w') (h : a * w' ≤ w) : a ≤ (w / w' + 1 : ℕ) :=
  le_of_mul_le_mul_right (h.trans (mod_cast mul_comm w' _ ▸ (Nat.lt_mul_div_succ w p).le)) (mod_cast p)

theorem Frac.mul (h : Frac a rho) (p : 0 < ρ ∧ ρ ≤ 1) : Frac (a * ρ) rho :=
  ⟨by have := p.1; grw [← mul_assoc, h.1, p.2, mul_one], h.2⟩

theorem Frac.mod (h : Frac a rho) : Frac a (rho % 8388608) := by rwa [Nat.mod_eq_of_lt (h.2.trans_lt (by simp))]

theorem Frac.times (h : Frac a rho) (p : 0 < ρ ∧ ρ ≤ 1) (l : ρ * w' ≤ w) : Frac (a * ρ) (tr_times rho w w') := by
  have := p.1
  --> this : 0 < ρ
  rw [tr_times, min_def]; split_ifs <;> try exact h.mul p
  --> h✝¹ : ¬w' ≤ w;  h✝ : w' < 4398046511104  ⊢ Frac (a * ρ) (rho * w / w' + 1)
  all_goals refine ⟨le_div_succ ?_ ?_, ?_⟩ <;> have := h.2 <;> try omega
  --> this : rho ≤ 4194304  ⊢ 4194304 * (a * ρ) * ↑w' ≤ ↑(rho * w)
  · grw [← mul_assoc, h.1, mul_assoc, l]; /-> ⊢ ↑rho * ↑w ≤ ↑(rho * w) -/ simp
  --> this : rho ≤ 4194304  ⊢ rho * w / w' + 1 ≤ 4194304
  · exact Nat.div_lt_of_lt_mul (by grw [this]; /-> ⊢ 4194304 * w < w' * 4194304 -/ omega)
  --> h✝¹ : ¬w' < 4398046511104;  h✝ : ¬rho ≤ w / (w' / rho) + 1;  this : rho ≤ 4194304  ⊢ 0 < w' / rho
  · exact Nat.div_pos (by omega) (not_le.1 ‹_›).pos
  --> h✝¹ : ¬w' < 4398046511104;  h✝ : ¬rho ≤ w / (w' / rho) + 1;  this : rho ≤ 4194304
  --> ⊢ 4194304 * (a * ρ) * ↑(w' / rho) ≤ ↑w
  · grw [← mul_assoc, h.1, ← l, mul_comm _ ρ, mul_assoc, ← Nat.cast_mul, Nat.mul_div_le]

theorem Frac.ratio (h : Frac a rho) (hf : Is f u) (hg : Is g v) (ho : Is old v') (p : 0 < dv e u v) (l : dv e u v ≤ dv e u v')
    (b : bad = 1 → v = v') : Frac (a * (dv e u v / dv e u v')) (if g = old then rho else tr_ratio rho e.toNat bad f g old) := by
  have q := p.trans_le l
  --> q : 0 < dv e u v'
  have r := And.intro (div_pos p q) ((div_le_one q).2 l)
  --> r : 0 < dv e u v / dv e u v' ∧ dv e u v / dv e u v' ≤ 1
  rw [tr_ratio]; split_ifs with ne s z <;> try exact h.mul r
  --> ne : ¬g = old;  s : ¬2251799813685248 ≤ max f (max g old);  z : bad = 1 ∨ tr_det e.toNat f g = 0
  --> ⊢ Frac (a * (dv e u v / dv e u v')) 0
  all_goals simp only [not_le, max_lt_iff] at s; obtain ⟨i, j, k⟩ := s; have E := (hf i).dv i (hg j) j p.le
  --> i : f < 2251799813685248;  j : g < 2251799813685248;  k : old < 2251799813685248
  --> E : dv e u v = ↑(tr_det e.toNat f g) / ↑(tr_norm e.toNat g)
  · obtain rfl := b (z.resolve_right fun z => by simp [E, z] at p)
    --> ho : Is old v;  l : dv e u v ≤ dv e u v;  b : bad = 1 → v = v;  q : 0 < dv e u v
    --> r : 0 < dv e u v / dv e u v ∧ dv e u v / dv e u v ≤ 1  ⊢ Frac (a * (dv e u v / dv e u v)) 0
    obtain ⟨_, _, c, d, _⟩ := hg j; obtain ⟨_, _, _, y⟩ := ho k
    --> c : g = 4294967296 * w✝² + w✝³ ∧ w✝³ ≤ w✝²;  d : v false = ↑w✝³;  right✝ : v true = ↑w✝² - ↑w✝³
    --> left✝ : old = 4294967296 * w✝ + w✝¹ ∧ w✝¹ ≤ w✝;  y : v false = ↑w✝¹ ∧ v true = ↑w✝ - ↑w✝¹
    simp +contextual [*, -ne] at y; have := y.1; simp [this] at y; /-> this : w✝³ = w✝¹;  y : w✝² = w✝ -/ omega
  --> z : ¬(bad = 1 ∨ tr_det e.toNat f g = 0);  i : f < 2251799813685248;  j : g < 2251799813685248
  --> k : old < 2251799813685248;  E : dv e u v = ↑(tr_det e.toNat f g) / ↑(tr_norm e.toNat g)
  --> ⊢ Frac (a * (dv e u v / dv e u v')) (tr_times rho (tr_det e.toNat f g * tr_norm e.toNat old) (tr_det e.toNat f old * tr_norm e.toNat g))
  refine h.times r ?_
  --> ⊢ dv e u v / dv e u v' * ↑… ≤ ↑(tr_det e.toNat f g * tr_norm e.toNat old)
  have := (hg j).norm_pos (j := e.toNat) j fun z => by simp [z, dv] at p
  --> this : 0 < tr_norm e.toNat g
  have G := (hf i).dv i (ho k) k q.le
  --> G : dv e u v' = ↑(tr_det e.toNat f old) / ↑(tr_norm e.toNat old)
  rw [E]; rw [G] at q ⊢
  --> q : 0 < ↑(tr_det e.toNat f old) / ↑(tr_norm e.toNat old)
  --> ⊢ ↑(tr_det e.toNat f g) / ↑(tr_norm e.toNat g) / (↑(tr_det e.toNat f old) / ↑(tr_norm e.toNat old)) * … ≤ …
  have := (div_ne_zero_iff.1 q.ne').1
  --> this : ↑(tr_det e.toNat f old) ≠ 0
  push_cast; field_simp; /-> ⊢ ↑(tr_det e.toNat f g) * ↑(tr_norm e.toNat old) ≤ ↑(tr_det e.toNat f g) * ↑(tr_norm e.toNat old) -/ rfl

theorem Pk.entry (h : Pk w u) (l : w < 2251799813685248) (e) : 0 ≤ u e := (h.part l e).1 ▸ Nat.cast_nonneg _

theorem side_le (a : Pk w (M e)) (b : Pk w' (M e + M !e)) (c : Pk f u) (d : Pk g v) (i : 0 ≤ dv e (M · e) u) (o : 0 ≤ corner e M u v)
    (z : u ≠ 0 ∧ v ≠ 0) (l : w < 2251799813685248 ∧ w' < 2251799813685248 ∧ f < 2251799813685248 ∧ g < 2251799813685248) :
    tr_side e.toNat w w' f g ≤ 16777216 * corner e M u v := by
  obtain ⟨la, lb, lc, ld⟩ := l
  --> la : w < 2251799813685248;  lb : w' < 2251799813685248;  lc : f < 2251799813685248
  --> ld : g < 2251799813685248
  have p := c.norm_pos (j := e.toNat) lc z.1
  --> p : 0 < tr_norm e.toNat f
  have q := d.norm_pos (j := e.toNat) ld z.2
  --> q : 0 < tr_norm e.toNat g
  rw [tr_side]; grw [Nat.cast_div_le]; rify at p q
  --> p : 0 < ↑(tr_norm e.toNat f);  q : 0 < ↑(tr_norm e.toNat g)
  --> ⊢ ↑(16777216 * ((f / 4294967296 * tr_part e.toNat w - tr_part e.toNat f * tr_part e.toNat w') * (g / 4294967296) - (f / 4294967296 * (w / 4294967296) - tr_part e.toNat f * (w' / 4294967296)) * tr_part e.toNat g)) / ↑(tr_norm e.toNat f * tr_norm e.toNat g) ≤ 16777216 * corner e M u v
  simp only [Nat.cast_mul, Lin.cast_tsub, a.part la e, b.part lb e, c.part lc e, d.part ld e, Pi.add_apply] at p q ⊢
  --> p : 0 < (u !e) + 2 * u e;  q : 0 < (v !e) + 2 * v e
  --> ⊢ ↑16777216 * max (max ((u e + u !e) * M e e - u e * (M e e + M (!e) e)) 0 * (v e + v !e) - max ((u e + u !e) * (M e e + M e !e) - u e * (M e e + M (!e) e + ((M e !e) + M (!e) !e))) 0 * v e) 0 / (((u !e) + 2 * u e) * ((v !e) + 2 * v e)) ≤ 16777216 * corner e M u v
  have := d.entry ld e
  --> this : 0 ≤ v e
  rw [dv, dev, le_div_iff₀ p] at i
  --> i : 0 * ((u !e) + 2 * u e) ≤ (M e e * u !e) - M (!e) e * u e
  grw [max_eq_left (a := _ * M e e - _) (by linarith), ← le_max_left (_ - u e * _), mul_div_assoc, ← max_div_div_right (by positivity), zero_div]
  --> ⊢ ↑16777216 * max ((… * (v e + v !e) - … * v e) / …) 0 ≤ 16777216 * corner e M u v
  refine mul_le_mul_of_nonneg_left (max_le (le_of_eq ?_) o) (by simp)
  --> ⊢ … / … = corner e M u v
  simp only [corner, dv, dev]; field_simp; /-> ⊢ (… - v e * …) / (((u !e) + u e * 2) * ((v !e) + v e * 2)) = ((v !e) * ((u !e) * M e e - u e * M (!e) e) - v e * (((u !e) * M e !e) - u e * M (!e) !e)) / (((u !e) + u e * 2) * ((v !e) + v e * 2)) -/ ring

theorem f_eq [ok : Log.Ok] (h : k < 524288) (e : k = a) : |tr_f k + 2 ^ 40 * negMulLog a| ≤ 1 + a / 4096 := by
  subst e; rcases k with _ | k; /-> h : 0 < 524288  ⊢ |↑(tr_f 0) + 2 ^ 40 * (↑0).negMulLog| ≤ 1 + ↑0 / 4096 -/ · simp [tr_f]
  --> h : k + 1 < 524288  ⊢ |↑(tr_f (k + 1)) + 2 ^ 40 * (↑(k + 1)).negMulLog| ≤ 1 + ↑(k + 1) / 4096
  refine (Eq.trans_le ?_ (ok.tr_log k (by omega))).trans ?_
  --> ⊢ … = |↑(tr_f (k + 1)) - 1099511627776 * (↑(k + 1) * log ↑(k + 1))|
  · rw [negMulLog]; congr 1; /-> ⊢ ↑(tr_f (k + 1)) + 2 ^ 40 * (-↑(k + 1) * log ↑(k + 1)) = … -/ ring
  --> ⊢ ↑(1 + (k + 1) / 4096) ≤ 1 + ↑(k + 1) / 4096
  · grw [Nat.cast_add, Nat.cast_div_le]; simp

theorem le_mi [Log.Ok] (a : Pk w (M false)) (b : Pk w' (M true)) (l : w + w' < 2251799813685248) : 2 ^ 40 * Mi M ≤ tr_mi w w' (w + w') := by
  have k {w u} (a : Pk w u) (l : w < 2251799813685248) :=
    have ⟨b, c, _, d⟩ := a.fields l
    have : w % 4294967296 < 524288 := by obtain ⟨_, _, _, -⟩ := a; /-> a : Pk w✝² (M false);  l✝ : w✝² + w' < 2251799813685248;  left✝ : w = 4294967296 * w✝ + w✝¹ ∧ w✝¹ ≤ w✝ -/ omega
    show _ ∧ _ ∧ |tr_f (_ - _) + (_ : ℝ)| ≤ _ from ⟨f_eq this b, f_eq (by omega) c, f_eq (k := w / 4294967296 - w % 4294967296) (by omega) d⟩
  --> k : ∀ {w : ℕ} {u : Cnt}, Pk w u → w < 2251799813685248 → |↑(tr_f (w % 4294967296)) + 2 ^ 40 * (u false).negMulLog| ≤ 1 + u false / 4096 ∧ |↑(tr_f (w / 4294967296)) + 2 ^ 40 * (u false + u true).negMulLog| ≤ 1 + (u false + u true) / 4096 ∧ |↑(tr_f (w / 4294967296 - w % 4294967296)) + 2 ^ 40 * (u true).negMulLog| ≤ 1 + u true / 4096
  have x := k a (by omega); have y := k b (by omega); have z := k (a.add b) l
  --> x : |↑(tr_f (w % 4294967296)) + 2 ^ 40 * (M false false).negMulLog| ≤ 1 + M false false / 4096 ∧ |↑(tr_f (w / 4294967296)) + 2 ^ 40 * (M false false + M false true).negMulLog| ≤ 1 + (M false false + M false true) / 4096 ∧ |↑(tr_f (w / 4294967296 - w % 4294967296)) + 2 ^ 40 * (M false true).negMulLog| ≤ 1 + M false true / 4096
  --> y : |↑(tr_f (w' % 4294967296)) + 2 ^ 40 * (M true false).negMulLog| ≤ 1 + M true false / 4096 ∧ |↑(tr_f (w' / 4294967296)) + 2 ^ 40 * (M true false + M true true).negMulLog| ≤ 1 + (M true false + M true true) / 4096 ∧ |↑(tr_f (w' / 4294967296 - w' % 4294967296)) + 2 ^ 40 * (M true true).negMulLog| ≤ 1 + M true true / 4096
  have := ((a.add b).fields l).2.1.ge.trans (Nat.cast_le.2 (show _ ≤ 524288 by omega))
  --> this : (M false + M true) false + (M false + M true) true ≤ ↑524288
  simp only [tr_mi]; grw [Lin.cast_tsub, ← le_max_left]
  --> ⊢ 2 ^ 40 * Mi M ≤ ↑(1000 + (tr_f ((w + w') / 4294967296) + tr_f (w % 4294967296) + tr_f (w / 4294967296 - w % 4294967296) + tr_f (w' % 4294967296) + tr_f (w' / 4294967296 - w' % 4294967296))) - ↑(tr_f (w / 4294967296) + tr_f (w' / 4294967296) + tr_f ((w + w') % 4294967296) + tr_f ((w + w') / 4294967296 - (w + w') % 4294967296))
  simp only [abs_le, Pi.add_apply, Mi, mi, h2] at x y z this ⊢; rw [add_add_add_comm (M ..)]
  --> this : M false false + M true false + (M false true + M true true) ≤ ↑524288
  --> y : (-(1 + M true false / 4096) ≤ … ∧ ↑(tr_f (w' % 4294967296)) + 2 ^ 40 * (M true false).negMulLog ≤ 1 + M true false / 4096) ∧ (-(1 + (M true false + M true true) / 4096) ≤ … ∧ ↑(tr_f (w' / 4294967296)) + 2 ^ 40 * (M true false + M true true).negMulLog ≤ …) ∧ -(1 + M true true / 4096) ≤ … ∧ ↑(tr_f (w' / 4294967296 - w' % 4294967296)) + 2 ^ 40 * (M true true).negMulLog ≤ 1 + M true true / 4096
  --> ⊢ 2 ^ 40 * ((M false false + M false true).negMulLog + (M true false + M true true).negMulLog - (M false false + M true false + (M false true + M true true)).negMulLog - ((M false false).negMulLog + (M true false).negMulLog - (M false false + M true false).negMulLog) - ((M false true).negMulLog + (M true true).negMulLog - (M false true + M true true).negMulLog)) ≤ …
  push_cast at this ⊢; /-> this : M false false + M true false + (M false true + M true true) ≤ 524288  ⊢ … ≤ 1000 + (↑(tr_f ((w + w') / 4294967296)) + ↑(tr_f (w % 4294967296)) + ↑(tr_f (w / 4294967296 - w % 4294967296)) + ↑(tr_f (w' % 4294967296)) + ↑(tr_f (w' / 4294967296 - w' % 4294967296))) - (↑(tr_f (w / 4294967296)) + ↑(tr_f (w' / 4294967296)) + ↑(tr_f ((w + w') % 4294967296)) + ↑(tr_f …)) -/ linarith

def den (tilt : ℕ) (M : Bool → Cnt) (F C : ℕ → Cnt) (t : Bool → ℕ) : ℝ :=
  tr_tilt tilt / 256 * corner false M (F (t false)) (C (t false)) + tr_tilt (63 - tilt) / 256 * corner true M (F (t true)) (C (t true))

/-- The information is the fraction `a` of its bound at the cut. -/
structure Cut (tilt m : ℕ) (F C : ℕ → Cnt) (t : Bool → ℕ) (a : ℝ) : Prop where
  ext : ∀ e, Extreme e m F C (t e)
  supp : ∀ r, F r ≠ 0 → r < m
  pos : 0 < a ∧ a ≤ 1
  eq : a * den tilt (tbl m F C) F C t = Mi (tbl m F C)

theorem Cut.window (h : Cut tilt m F C t a) (hK : K ≤ 64) (w : ∀ r, F r ≠ 0 ∧ C r ≠ 0 → 0 < r ∧ r ≤ top ∧ top - r < K)
    (hq : ∀ k < K, q k ≠ 0 ↔ F (top - k) ≠ 0 ∧ C (top - k) ≠ 0) :
    (range K).sup (fun k => k * min 1 (q k)) = top - t false ∧ 64 - (range K).sup (fun k => (64 - k) * min 1 (q k)) = top - t true ∧
      ∀ a, tbl m F C a = (∑ k ∈ range K, F (top - k) a * C (top - k) ·) := by
  have s (e) (f : ℕ → ℕ) (m : ∀ k, 0 < top - k → key e (t e) ≤ key e (top - k) → f k ≤ f (top - t e)) :
      (range K).sup (fun k => f k * min 1 (q k)) = f (top - t e) := by
    obtain ⟨l, b, -⟩ := h.ext e; obtain ⟨-, c, d⟩ := w _ l
    --> l : F (t e) ≠ 0 ∧ C (t e) ≠ 0;  b : ∀ (r : ℕ), F r ≠ 0 ∧ C r ≠ 0 → key e (t e) ≤ key e r
    --> outer✝ : 0 ≤ corner e (tbl m✝ F C) (F (t e)) (C (t e));  c : t e ≤ top;  d : top - t e < K
    refine le_antisymm (Finset.sup_le fun k l => ?_) (le_sup_of_le (mem_range.2 d) ?_)
    --> k : ℕ;  l : k ∈ range K  ⊢ f k * min 1 (q k) ≤ f (top - t e)
    · by_cases z : q k = 0; /-> z : q k = 0 -/ · simp [z]
      --> z : ¬q k = 0
      have := (hq k (mem_range.1 l)).1 z
      --> this : F (top - k) ≠ 0 ∧ C (top - k) ≠ 0
      grw [min_le_left, m k (w _ this).1 (b _ this), mul_one]
    --> ⊢ f (top - t e) ≤ f (top - t e) * min 1 (q (top - t e))
    · rw [min_eq_left (Nat.pos_of_ne_zero ((hq _ d).2 (by rwa [Nat.sub_sub_self c]))), mul_one]
  refine ⟨s false id (by simp [key]; omega), ?_, fun a => funext fun b => ?_⟩
  --> ⊢ (64 - (range K).sup fun k => (64 - k) * min 1 (q k)) = top - t true
  · rw [s true (64 - ·) (by simp [key]; omega)]; have := w _ (h.ext true).1; /-> this : 0 < t true ∧ t true ≤ top ∧ top - t true < K  ⊢ 64 - (64 - (top - t true)) = top - t true -/ omega
  --> h : Cut tilt m F C t a✝;  a b : Bool  ⊢ tbl m F C a b = ∑ k ∈ range K, F (top - k) a * C (top - k) b
  have z {r} (h : F r a * C r b ≠ 0) : F r ≠ 0 ∧ C r ≠ 0 := ⟨fun e => by simp [e] at h, fun e => by simp [e] at h⟩
  refine (sum_bij_ne_zero (fun k _ _ => top - k) (fun k _ n => mem_range.2 (h.supp _ (z n).1)) (fun _ _ a _ _ _ => ?_) (fun r _ n => ?_) (by simp)).symm
  --> h : Cut tilt m F C t a✝¹;  z : ∀ {r : ℕ}, F r a✝ * C r b ≠ 0 → F r ≠ 0 ∧ C r ≠ 0;  x✝³ : x✝⁴ ∈ range K
  --> a : F (top - x✝⁴) a✝ * C (top - x✝⁴) b ≠ 0;  x✝¹ : x✝² ∈ range K
  --> x✝ : F (top - x✝²) a✝ * C (top - x✝²) b ≠ 0  ⊢ top - x✝⁴ = top - x✝² → x✝⁴ = x✝²
  · have := w _ (z a); /-> this : 0 < top - x✝⁴ ∧ top - x✝⁴ ≤ top ∧ top - (top - x✝⁴) < K -/ omega
  --> r : ℕ;  x✝ : r ∈ range m;  n : (fun x => F x a) r * (fun x => C x b) r ≠ 0
  --> ⊢ ∃ a_1, ∃ (_ : a_1 ∈ range K) (_ : F (top - a_1) a * C (top - a_1) b ≠ 0), top - a_1 = r
  · obtain ⟨-, c, d⟩ := w _ (z n); /-> c : r ≤ top;  d : top - r < K -/ exact ⟨top - r, mem_range.2 d, by rwa [Nat.sub_sub_self c], by omega⟩

variable [ok : Worth.Ok]

theorem exists_cut (h : Tp C) (k : Tp F) (hm : ∀ r, F r ≠ 0 → r < m) (z : Mi (tbl m F C) ≠ 0) (l : tilt < 64) : ∃ t a, Cut tilt m F C t a := by
  obtain ⟨t, e, b⟩ := cut_le h k hm z
  --> t : Bool → ℕ;  e : ∀ (e : Bool), Extreme e m F C (t e)
  --> b : Mi (tbl m F C) ≤ h2 (corner false (tbl m F C) (F (t false)) (C (t false))) (corner true (tbl m F C) (F (t true)) (C (t true)))
  have n (a b) : 0 ≤ tbl m F C a b := dot_nonneg (k a).1 (h b).1
  have p := z.lt_of_le' (mi_nonneg (n ..) (n ..) (n ..) (n ..))
  --> p : 0 < Mi (tbl m F C)
  suffices l : Mi (tbl m F C) ≤ den tilt (tbl m F C) F C t from
    have q := p.trans_le l; ⟨t, _, e, hm, ⟨div_pos p q, (div_le_one q).2 l⟩, div_mul_cancel₀ _ q.ne'⟩
  --> ⊢ Mi (tbl m F C) ≤ den tilt (tbl m F C) F C t
  have x := (e false).outer; have y := (e true).outer
  --> x : 0 ≤ corner false (tbl m F C) (F (t false)) (C (t false))
  --> y : 0 ≤ corner true (tbl m F C) (F (t true)) (C (t true))
  grw [b, h2_le x y (exp_pos (-(tr_tilt tilt / 256))) (exp_pos (-(tr_tilt (63 - tilt) / 256))), ok.tr_tilts _ l]
  --> ⊢ (corner false (tbl m F C) (F (t false)) (C (t false)) + corner true (tbl m F C) (F (t true)) (C (t true))) * log 1 - corner false (tbl m F C) (F (t false)) (C (t false)) * log (rexp (-(↑(tr_tilt tilt) / 256))) - corner true (tbl m F C) (F (t true)) (C (t true)) * log (rexp (-(↑(tr_tilt (63 - tilt)) / 256))) ≤ den tilt (tbl m F C) F C t
  simp [den, mul_comm]

def choose24 (k : ℕ) (R : ℕ → ℕ) (s z : ℕ) : ℕ := (List.range 24).foldr (fun i z => if k = i + s then R i else z) z

omit ok in
theorem choose24_eq {s z} : choose24 k R s z = if s ≤ k ∧ k - s < 24 then R (k - s) else z := by
  simp only [choose24, ← List.mem_range]; generalize List.range 24 = l; clear * -; induction l <;> simp [*]; /-> tail✝ : List ℕ;  tail_ih✝ : List.foldr (fun i z => if k = i + s then R i else z) z tail✝ = if s ≤ k ∧ k - s ∈ tail✝ then R (k - s) else z  ⊢ (if k = head✝ + s then R head✝ else if s ≤ k ∧ k - s ∈ tail✝ then R (k - s) else z) = if s ≤ k ∧ (k - s = head✝ ∨ k - s ∈ tail✝) then R (k - s) else z -/ grind only

def finish (top g rho : ℕ) (R : ℕ → ℕ) := tr_end top g rho (R 0) (R 1) (R 2) (R 3) (R 4) (R 5) (R 6) (R 7) (R 8) (R 9) (R 10) (R 11) (R 12) (R 13) (R 14) (R 15) (R 16) (R 17) (R 18) (R 19) (R 20) (R 21) (R 22) (R 23)

omit ok in
theorem finish_eq {e} : finish top g rho R e leaf low tilt =
    letI v (k) := tr_node (20 * leaf + 1 + min (top + 1 - low - k) 17)
    letI w := ∑ k ∈ range 24, v k / 4294967296 * R k
    letI far := (range 24).sup fun k => k * min 1 (v k / 4294967296 * R k)
    letI near := 64 - (range 24).sup fun k => (64 - k) * min 1 (v k / 4294967296 * R k)
    if 2251799813685248 ≤ w ∨ 24 < top + 1 - low ∨ tr_nodes ≤ leaf then 8388608 + rho else if (g + if e = 0 then far else near) ≠ top then 0 else
    tr_last rho tilt (∑ k ∈ range 24, v k % 4294967296 * R k) w (v far) (choose24 far R 0 0) (v near) (choose24 near R 0 0) := by
  have a (f : ℕ → ℕ) : ∑ k ∈ range 24, f k = (List.range 24).foldr (f · + ·) 0 ∧ (range 24).sup f = (List.range 24).foldr (f · ⊔ ·) 0 := ⟨rfl, rfl⟩
  rw [finish, tr_end]; simp only [a, choose24, List.range, List.range.loop, List.foldr, Nat.reduceSub]

def Regs (top : ℕ) (R : ℕ → ℕ) (C : ℕ → Cnt) : Prop := (∀ r, C r ≠ 0 → 0 < r ∧ r ≤ top) ∧ ∀ k < 24, Is (R k) (C (top - k))

theorem finish_spec (h : Cut tilt m F C t a) (N : Node leaf low F) (hl : leaf < tr_nodes) (l0 : 0 < low) (I : Regs top R C) (r : Frac ρ rho) :
    Frac (ρ * a) (finish top (t e) rho R e.toNat leaf low tilt % 8388608) := by
  have n (k) := node_eq (k := 20 * leaf + 1 + min (top + 1 - low - k) 17) hl low (top - k)
  --> n : ∀ (k : ℕ), tr_node (20 * leaf + 1 + min (top + 1 - low - k) 17) = tr_at leaf low (top - k)
  have L (r) := at_lt (base := low) (r := r) hl
  --> L : ∀ (r : ℕ), tr_at leaf low r < 2251799813685248
  have := @N.range
  --> this : ∀ (r : ℕ), F r ≠ 0 → low ≤ r ∧ r < low + 16
  simp only [finish_eq, n]; rw [Node] at N; clear n
  --> N : ∀ (r : ℕ), Pk (tr_at leaf low r) (F r)  ⊢ (long)
  generalize tr_at leaf low = V at *
  --> V : ℕ → ℕ;  N : ∀ (r : ℕ), Pk (V r) (F r);  L : ∀ (r : ℕ), V r < 2251799813685248  ⊢ (long)
  rw [apply_ite (Frac _ <| · % _), ite_prop_iff_and]
  refine ⟨fun _ => by rw [Nat.add_mod_left, Nat.mod_eq_of_lt (r.2.trans_lt (by simp))]; exact r.mul h.pos, fun s => ?_⟩
  --> s : ¬(2251799813685248 ≤ ∑ x ∈ range 24, V (top - x) / 4294967296 * R x ∨ 24 < top + 1 - low ∨ tr_nodes ≤ leaf)
  --> ⊢ (long)
  push Not at s
  --> s : ∑ x ∈ range 24, V (top - x) / 4294967296 * R x < 2251799813685248 ∧ top + 1 - low ≤ 24 ∧ leaf < tr_nodes
  --> ⊢ (long)
  have w (r) (h : F r ≠ 0 ∧ C r ≠ 0) : 0 < r ∧ r ≤ top ∧ top - r < 24 := by have := this _ h.1; have := I.1 r h.2; /-> this✝ : low ≤ r ∧ r < low + 16;  this : 0 < r ∧ r ≤ top -/ omega
  have f (r) := (N r).fields (L r)
  --> f : ∀ (r : ℕ), ↑(V r % 4294967296) = F r false ∧ ↑(V r / 4294967296) = F r false + F r true ∧ ↑(tr_part 0 (V r)) = F r false ∧ ↑(tr_part 1 (V r)) = F r true
  --> ⊢ (long)
  have z (r) : F r = 0 ↔ V r / 4294967296 = 0 := by rw [(N r).eq_zero]; obtain ⟨_, _, _, -⟩ := N r; /-> left✝ : V r = 4294967296 * w✝ + w✝¹ ∧ w✝¹ ≤ w✝  ⊢ V r = 0 ↔ V r / 4294967296 = 0 -/ omega
  have S {k} (l : k < 24) (n : F (top - k) ≠ 0) : R k < 2251799813685248 := s.1.trans_le' <|
    (Nat.le_mul_of_pos_left _ (Nat.pos_of_ne_zero ((z _).not.1 n))).trans (single_le_sum (f := fun k => V (top - k) / _ * R k) (by simp) (mem_range.2 l))
  obtain ⟨far, near, T⟩ := h.window (q := fun k => V (top - k) / 4294967296 * R k) (by simp) w fun k l => by
    --> k : ℕ;  l : k < 24  ⊢ V (top - k) / 4294967296 * R k ≠ 0 ↔ F (top - k) ≠ 0 ∧ C (top - k) ≠ 0
    rw [mul_ne_zero_iff, Ne, ← z]; /-> ⊢ ¬F (top - k) = 0 ∧ R k ≠ 0 ↔ F (top - k) ≠ 0 ∧ C (top - k) ≠ 0 -/ exact and_congr_right fun n => (I.2 k l (S l n)).eq_zero.not.symm
  --> far : ((range 24).sup fun k => k * min 1 (V (top - k) / 4294967296 * R k)) = top - t false
  --> near : (64 - (range 24).sup fun k => (64 - k) * min 1 (V (top - k) / 4294967296 * R k)) = top - t true
  --> T : ∀ (a : Bool), tbl m F C a = fun x => ∑ k ∈ range 24, F (top - k) a * C (top - k) x  ⊢ (long)
  have P (a : Bool) : Pk (∑ k ∈ range 24, tr_part a.toNat (V (top - k)) * R k) (tbl m F C a) := T a ▸ .sum fun k l => by
    --> h : Cut tilt m F C t a✝;  a : Bool;  k : ℕ;  l : k < 24
    --> ⊢ Pk (tr_part a.toNat (V (top - k)) * R k) fun x => F (top - k) a * C (top - k) x
    by_cases n : F (top - k) = 0
    --> n : F (top - k) = 0
    · simp [n, (N _).eq_zero.1 n, tr_part]; /-> ⊢ Pk 0 fun x => 0 -/ exact .zero
    --> n : ¬F (top - k) = 0
    · exact ((N _).part (L _) a).1 ▸ (I.2 k l (S l n)).mul _
  have v (r) : V r / 4294967296 = tr_part false.toNat (V r) + tr_part true.toNat (V r) := Nat.cast_injective (R := ℝ) (by simp [f])
  have x (e) := w _ (h.ext e).1
  --> x : ∀ (e : Bool), 0 < t e ∧ t e ≤ top ∧ top - t e < 24  ⊢ (long)
  have y (e) := S (x e).2.2 (by rw [Nat.sub_sub_self (x e).2.1]; /-> ⊢ F (t e) ≠ 0 -/ exact (h.ext e).1.1)
  --> y : ∀ (e : Bool), R (top - t e) < 2251799813685248  ⊢ (long)
  rw [far, near, if_neg (by cases e <;> simp [x])]
  --> ⊢ Frac (ρ * a) (tr_last rho tilt (∑ x ∈ range 24, V (top - x) % 4294967296 * R x) (∑ x ∈ range 24, V (top - x) / 4294967296 * R x) (V (top - (top - t false))) (choose24 (top - t false) R 0 0) (V (top - (top - t true))) (choose24 (top - t true) R 0 0) % 8388608)
  simp only [choose24_eq, zero_le, Nat.sub_zero, x, and_self, ite_true, Nat.sub_sub_self, v, add_mul, sum_add_distrib,
    show ∀ w, w % 4294967296 = tr_part false.toNat w from fun _ => rfl, tr_last, Nat.add_sub_cancel_left] at s ⊢
  --> s : ∑ x ∈ range 24, tr_part false.toNat (V (top - x)) * R x + ∑ x ∈ range 24, tr_part true.toNat (V (top - x)) * R x < 2251799813685248 ∧ …
  --> ⊢ (long)
  have B := (P false).add (P true)
  --> B : Pk (∑ k ∈ range 24, tr_part false.toNat (V (top - k)) * R k + ∑ k ∈ range 24, tr_part true.toNat (V (top - k)) * R k) (tbl m F C false + tbl m F C true)
  --> ⊢ (long)
  have E (e) := I.2 _ (x e).2.2 (y e)
  --> E : ∀ (e : Bool), Pk (R (top - t e)) (C (top - (top - t e)))  ⊢ (long)
  simp only [Nat.sub_sub_self, x] at E
  --> E : ∀ (e : Bool), Pk (R (top - t e)) (C (t e))  ⊢ (long)
  have D (e w' b l l') := side_le (w' := w') (P e) b (N _) (E e) (h.ext e).inner (h.ext e).outer (h.ext e).1 ⟨l, l', L _, y e⟩
  --> D : ∀ (e : Bool) (w' : ℕ), Pk w' (tbl m F C e + tbl m F C !e) → ∑ k ∈ range 24, tr_part e.toNat (V (top - k)) * R k < 2251799813685248 → w' < 2251799813685248 → ↑(tr_side e.toNat (∑ k ∈ range 24, tr_part e.toNat (V (top - k)) * R k) w' (V (t e)) (R (top - t e))) ≤ 16777216 * corner e (tbl m F C) (F (t e)) (C (t e))
  --> ⊢ (long)
  have lo := D false _ B (by omega) s.1
  --> lo : ↑(tr_side false.toNat (∑ k ∈ range 24, tr_part false.toNat (V (top - k)) * R k) (∑ k ∈ range 24, tr_part false.toNat (V (top - k)) * R k + ∑ k ∈ range 24, tr_part true.toNat (V (top - k)) * R k) (V (t false)) (R (top - t false))) ≤ 16777216 * corner false (tbl m F C) (F (t false)) (C (t false))
  --> ⊢ (long)
  rw [add_comm (G := Cnt)] at B
  --> B : Pk … (tbl m F C true + tbl m F C false)  ⊢ (long)
  have hi := D true _ B (by omega) s.1
  --> hi : ↑(tr_side true.toNat (∑ k ∈ range 24, tr_part true.toNat (V (top - k)) * R k) (∑ k ∈ range 24, tr_part false.toNat (V (top - k)) * R k + ∑ k ∈ range 24, tr_part true.toNat (V (top - k)) * R k) (V (t true)) (R (top - t true))) ≤ 16777216 * corner true (tbl m F C) (F (t true)) (C (t true))
  --> ⊢ (long)
  have mi := le_mi (P _) (P _) s.1
  --> mi : 2 ^ 40 * Mi (tbl m F C) ≤ ↑(tr_mi (∑ k ∈ range 24, tr_part false.toNat (V (top - k)) * R k) (∑ k ∈ range 24, tr_part true.toNat (V (top - k)) * R k) (∑ k ∈ range 24, tr_part false.toNat (V (top - k)) * R k + ∑ k ∈ range 24, tr_part true.toNat (V (top - k)) * R k))
  --> ⊢ (long)
  simp only [Bool.toNat_false, Bool.toNat_true] at lo hi mi ⊢
  --> lo : ↑(tr_side 0 (∑ x ∈ range 24, tr_part 0 (V (top - x)) * R x) (∑ x ∈ range 24, tr_part 0 (V (top - x)) * R x + ∑ x ∈ range 24, tr_part 1 (V (top - x)) * R x) (V (t false)) (R (top - t false))) ≤ …
  --> hi : ↑(tr_side 1 (∑ x ∈ range 24, tr_part 1 (V (top - x)) * R x) (∑ x ∈ range 24, tr_part 0 (V (top - x)) * R x + ∑ x ∈ range 24, tr_part 1 (V (top - x)) * R x) (V (t true)) (R (top - t true))) ≤ …
  --> mi : 2 ^ 40 * Mi (tbl m F C) ≤ ↑(tr_mi (∑ x ∈ range 24, tr_part 0 (V (top - x)) * R x) (∑ x ∈ range 24, tr_part 1 (V (top - x)) * R x) (∑ x ∈ range 24, tr_part 0 (V (top - x)) * R x + ∑ x ∈ range 24, tr_part 1 (V (top - x)) * R x))
  --> ⊢ (long)
  refine (r.times h.pos (le_div_succ (by simp) ?_)).mod
  have := h.pos.1
  --> this : 0 < a  ⊢ (long)
  grw [← mi, ← h.eq, den, Nat.cast_add, Nat.cast_mul, Nat.cast_mul, lo, hi]
  --> ⊢ a * (↑(tr_tilt tilt) * (16777216 * corner false (tbl m F C) (F (t false)) (C (t false))) + ↑(tr_tilt (63 - tilt)) * (16777216 * corner true (tbl m F C) (F (t true)) (C (t true)))) * ↑256 ≤ 2 ^ 40 * (a * (↑(tr_tilt tilt) / 256 * corner false (tbl m F C) (F (t false)) (C (t false)) + ↑(tr_tilt (63 - tilt)) / 256 * corner true (tbl m F C) (F (t true)) (C (t true))))
  rw [Nat.cast_ofNat]; /-> ⊢ a * (↑(tr_tilt tilt) * (16777216 * corner false (tbl m F C) (F (t false)) (C (t false))) + ↑(tr_tilt (63 - tilt)) * (16777216 * corner true (tbl m F C) (F (t true)) (C (t true)))) * 256 ≤ 2 ^ 40 * (a * (↑(tr_tilt tilt) / 256 * corner false (tbl m F C) (F (t false)) (C (t false)) + ↑(tr_tilt (63 - tilt)) / 256 * corner true (tbl m F C) (F (t true)) (C (t true)))) -/ linarith

def run (t top f g bad old rho x0 x1 : ℕ) (R q : ℕ → ℕ) := tr_run t top f g bad old rho x0 x1 (R 0) (R 1) (R 2) (R 3) (R 4) (R 5) (R 6) (R 7) (R 8) (R 9) (R 10) (R 11) (R 12) (R 13) (R 14) (R 15) (R 16) (R 17) (R 18) (R 19) (R 20) (R 21) (R 22) (R 23) (q 0) (q 1) (q 2) (q 3) (q 4) (q 5) (q 6) (q 7)

def sel (top : ℕ) (R : ℕ → ℕ) (r : ℕ) : ℕ := if top + 1 - r = 0 then 0 else choose24 (top + 1 - r) R 1 2251799813685248

def choose8 (k : ℕ) (q : ℕ → ℕ) : ℕ := (List.range 8).foldr (fun i z => if k = i then q i else z) 0

def shift (y : ℕ) (R : ℕ → ℕ) (k : ℕ) : ℕ := letI v := y / 2 ^ (16 - k / 2) % 2 * R (2 * (k / 2))
  bif 24 ≤ k then 2251799813685248 else bif k = 0 ∨ k % 2 = 1 then v else min 2251799813685248 (R (k - 1) + v)

omit ok

theorem run_eq {t x0 x1 e} : run t top f g bad old rho x0 x1 R q e leaf low tilt =
    letI new := if sel top R g = old then rho else tr_ratio rho e bad (sel top R f) (sel top R g) old
    letI m := choose8 ((t - 1) / 8) q * choose8 ((t - 1) % 8) (8 ^ ·) / 2097152 % 8
    letI N := shift ((x0 % 131072 + (m + 1) % 2) * (131070 * ((m + 1) % 2) + 1)) R
    letI next (top' x0 x1 R') := run (t - 1) top' (f + (m / 2 % 2 + 1)) (g + (m / 4 + 1)) ((e + m / 4 + 1) % 2) (sel top R g) new x0 x1 R' q e leaf low tilt
    if new = 0 then 0 else if t = 0 then finish top g new R e leaf low tilt else
    if N 0 = 0 then next top x0 x1 (N <| · + 2) else next (top + 2) (2305843009213693952 * (x1 % 2) + x0 / 2) (x1 / 2) N := tr_run.eq_def ..

theorem Regs.sel (h : Regs top R C) (r) : Is (sel top R r) (C r) := by
  rw [Truth.sel, choose24_eq]; split_ifs with a b
  --> a : top + 1 - r = 0  ⊢ Is 0 (C r)
  · simp [not_not.1 (mt (h.1 r) (by omega)), Is]
  --> a : ¬top + 1 - r = 0;  b : 1 ≤ top + 1 - r ∧ top + 1 - r - 1 < 24  ⊢ Is (R (top + 1 - r - 1)) (C r)
  · convert h.2 _ b.2; /-> ⊢ r = top - (top + 1 - r - 1) -/ omega
  --> a : ¬top + 1 - r = 0;  b : ¬(1 ≤ top + 1 - r ∧ top + 1 - r - 1 < 24)  ⊢ Is 2251799813685248 (C r)
  · simp [Is]

theorem Regs.shift {y h b} (I : Regs (2 * h + 1) R C) (hy : ∀ l < 12, l ≤ h → (y / 2 ^ (16 - l) % 2 = 1 ↔ x (h - l) = b)) :
    Regs (2 * (h + 1) + 1) (shift y R) (stp x b C) := by
  have z (r) (l : r = 0 ∨ 2 * h + 1 < r) : C r = 0 := by_contra fun n => by have := I.1 r n; /-> r : ℕ;  l : r = 0 ∨ 2 * h + 1 < r;  n : ¬C r = 0;  this : 0 < r ∧ r ≤ 2 * h + 1  ⊢ False -/ omega
  refine ⟨fun r n => by_contra fun _ => n ?_, fun k l => ?_⟩
  --> r : ℕ;  n : stp x b C r ≠ 0;  x✝ : ¬(0 < r ∧ r ≤ 2 * (h + 1) + 1)  ⊢ stp x b C r = 0
  · rw [stp_eq, z _ (by omega), z _ (by omega)]; /-> ⊢ ((if r % 2 = 1 then 0 else 0) + if 2 ≤ r ∧ x (r / 2 - 1) = b then 0 else 0) = 0 -/ simp
  --> k : ℕ;  l : k < 24  ⊢ Is (Truth.shift y R k) (stp x b C (2 * (h + 1) + 1 - k))
  rw [stp_eq, Truth.shift]; generalize e : _ - k = r
  --> r : ℕ;  e : 2 * (h + 1) + 1 - k = r
  --> ⊢ Is (bif decide (24 ≤ k) then 2251799813685248 else bif decide (k = 0 ∨ k % 2 = 1) then y / 2 ^ (16 - k / 2) % 2 * R (2 * (k / 2)) else min 2251799813685248 (R (k - 1) + y / 2 ^ (16 - k / 2) % 2 * R (2 * (k / 2)))) ((if r % 2 = 1 then C (r - 1) else 0) + if 2 ≤ r ∧ x (r / 2 - 1) = b then C (2 * (r / 2) - 1) else 0)
  have v : Is (y / 2 ^ (16 - k / 2) % 2 * R (2 * (k / 2))) (if 2 ≤ r ∧ x (r / 2 - 1) = b then C (2 * (r / 2) - 1) else 0) := by
    have a := I.2 (2 * (k / 2)) (by omega)
    --> a : Is (R (2 * (k / 2))) (C (2 * h + 1 - 2 * (k / 2)))
    specialize hy (k / 2) (by omega)
    --> hy : k / 2 ≤ h → (y / 2 ^ (16 - k / 2) % 2 = 1 ↔ x (h - k / 2) = b)
    rw [show 2 * h + 1 - _ = 2 * (r / 2) - 1 by omega] at a
    --> a : Is (R (2 * (k / 2))) (C (2 * (r / 2) - 1))
    rw [show h - _ = r / 2 - 1 by omega, show _ ≤ h ↔ 2 ≤ r by omega] at hy
    --> hy : 2 ≤ r → (y / 2 ^ (16 - k / 2) % 2 = 1 ↔ x (r / 2 - 1) = b)
    by_cases l : 2 ≤ r <;> rcases (y / 2 ^ (16 - k / 2)).mod_two_eq_zero_or_one with c | c
    --> l : 2 ≤ r;  c : y / 2 ^ (16 - k / 2) % 2 = 0
    exacts [by simp [l, ← hy l, c, Is], by simpa [l, ← hy l, c], by simp [l, c, Is], by simpa [l, c, z (2 * (r / 2) - 1) (by omega)] using a]
  simp only [Bool.cond_decide, if_neg l.not_ge]; split
  --> h✝ : k = 0 ∨ k % 2 = 1  ⊢ Is (y / 2 ^ (16 - k / 2) % 2 * R (2 * (k / 2))) …
  · rwa [ite_eq_right_iff.2 fun _ => z _ (by omega), zero_add]
  --> h✝ : ¬(k = 0 ∨ k % 2 = 1)  ⊢ Is (min 2251799813685248 …) …
  rw [ite_eq_left_iff.2 fun _ => (z _ (by omega)).symm, show r - 1 = 2 * h + 1 - (k - 1) by omega]
  --> ⊢ Is … (C (2 * h + 1 - (k - 1)) + …)
  exact (I.2 _ (by omega)).add v

/-- With `t` moves to go, the result will be `res`. -/
def Running (x : ℕ → Bool) (e : Bool) (q : ℕ → ℕ) (leaf low tilt res t : ℕ) (C : ℕ → Cnt) (f g : ℕ) (ρ : ℝ) : Prop :=
  ∃ h bad old rho x0 x1 R, res = run t (2 * h + 1) f g bad old rho x0 x1 R q e.toNat leaf low tilt ∧ Regs (2 * h + 1) R C ∧
    (∀ j < 17 + t, 16 ≤ h + j → sym ((4611686018427387904 * x1 + x0) / 2 ^ j) = x (h + j - 16)) ∧
    ∀ u v, Is u (C f) → Is v (C g) → Frac ρ (if v = old then rho else tr_ratio rho e.toNat bad u v old)

theorem flip_bit {x0 x1 j} (l : j < 17) : (x0 % 131072 + (m + 1) % 2) * (131070 * ((m + 1) % 2) + 1) / 2 ^ j % 2 = 1 ↔
    sym ((4611686018427387904 * x1 + x0) / 2 ^ j) = sym m := by
  have k {a : ℕ} (b) (h : a % 2 ^ 17 = b % 2 ^ 17) : a.testBit j = Nat.testBit b j := by
    simpa only [Nat.testBit_mod_two_pow, l] using! congrArg (Nat.testBit · j) h
  rw [← decide_eq_true_iff (p := _ = 1), sym, ← Nat.testBit_eq_decide_div_mod_eq, ← Nat.testBit_eq_decide_div_mod_eq, ← Nat.mod_add_mod, sym,
    k (a := _ + x0) (x0 % 131072) (by omega)]
  --> ⊢ ((x0 % 131072 + (m % 2 + 1) % 2) * (131070 * ((m % 2 + 1) % 2) + 1)).testBit j = true ↔ (x0 % 131072).testBit j = decide (m % 2 = 1)
  rcases m.mod_two_eq_zero_or_one with h | h <;> simp only [h, Nat.reduceAdd, Nat.reduceMod, Nat.reduceMul]
  --> h : m % 2 = 0
  --> ⊢ ((x0 % 131072 + 1) * 131071).testBit j = true ↔ (x0 % 131072).testBit j = decide (0 = 1)
  · rw [mul_comm, k (2 ^ 17 - (x0 % 131072 + 1)) (by omega), Nat.testBit_two_pow_sub_succ (by omega)]; /-> ⊢ (decide (j < 17) && !(x0 % 131072).testBit j) = true ↔ (x0 % 131072).testBit j = decide (0 = 1) -/ simp [l]
  --> h : m % 2 = 1  ⊢ ((x0 % 131072 + 0) * 1).testBit j = true ↔ (x0 % 131072).testBit j = decide True
  · simp

theorem Running.move {res t} (I : Running x e q leaf low tilt res (t + 1) C f' g' ρ) (M : Move x e C m f g f' g') (p : 0 < ρ)
    (l : t < 64) (hm : q (t / 8) * 8 ^ (t % 8) / 2097152 % 8 = m) : letI D := stp x (sym m) C
    Running x e q leaf low tilt res t D f g (ρ * (dv e (D f) (D g) / dv e (D f) (C g'))) := by
  obtain ⟨h, bad, old, rho, x0, x1, R, rfl, I, X, r⟩ := I
  --> h bad old rho x0 x1 : ℕ;  R : ℕ → ℕ;  I : Regs (2 * h + 1) R C
  --> X : ∀ j < 17 + (t + 1), 16 ≤ h + j → sym ((4611686018427387904 * x1 + x0) / 2 ^ j) = x (h + j - 16)
  --> r : ∀ (u v : ℕ), Is u (C f') → Is v (C g') → Frac ρ (if v = old then rho else tr_ratio rho e.toNat bad u v old)
  --> ⊢ Running x e q leaf low tilt (run (t + 1) (2 * h + 1) f' g' bad old rho x0 x1 R q e.toNat leaf low tilt) t (stp x (sym m) C) f g …
  replace r := r _ _ (I.sel _) (I.sel _)
  --> r : Frac ρ (if sel (2 * h + 1) R g' = old then rho else tr_ratio rho e.toNat bad (sel (2 * h + 1) R f') (sel (2 * h + 1) R g') old)
  have c (k q) (h : k < 8) : choose8 k q = q k := by clear * - h; interval_cases k <;> rfl
  rw [run_eq]; generalize ite (sel .. = old) _ _ = new at r ⊢
  --> new : ℕ;  r : Frac ρ new  ⊢ (long)
  rw [if_neg fun z => by simp [z, Frac] at r; linarith, if_neg t.succ_ne_zero]
  simp only [Nat.add_sub_cancel, c (t / 8) _ (by omega), c (t % 8) _ (by omega), hm, M.sites]
  have J := I.shift (x := x) fun l _ _ => by rw [flip_bit (x0 := x0) (x1 := x1) (m := m), X, show h + _ - 16 = h - l by omega] <;> omega
  --> J : Regs (2 * (h + 1) + 1) (shift ((x0 % 131072 + (m + 1) % 2) * (131070 * ((m + 1) % 2) + 1)) R) (stp x (sym m) C)
  --> ⊢ (long)
  replace r (u v a b) := r.ratio (f := u) (g := v) a b (I.sel g') M.pos M.le M.bad
  --> r : ∀ (u v : ℕ), Is u (stp x (sym m) C f) → Is v (stp x (sym m) C g) → Frac (ρ * (dv e (stp x (sym m) C f) (stp x (sym m) C g) / dv e (stp x (sym m) C f) (C g'))) (if v = sel (2 * h + 1) R g' then new else tr_ratio new e.toNat ((e.toNat + m / 4 + 1) % 2) u v (sel (2 * h + 1) R g'))
  --> ⊢ (long)
  split_ifs with z
  --> z : shift ((x0 % 131072 + (m + 1) % 2) * (131070 * ((m + 1) % 2) + 1)) R 0 = 0
  --> ⊢ Running x e q leaf low tilt (run t (2 * h + 1) f g ((e.toNat + m / 4 + 1) % 2) (sel (2 * h + 1) R g') new x0 x1 (fun x => shift ((x0 % 131072 + (m + 1) % 2) * (131070 * ((m + 1) % 2) + 1)) R (x + 2)) q e.toNat leaf low tilt) t (stp x (sym m) C) f g …
  · refine ⟨_, _, _, _, _, _, _, rfl, ⟨fun r n => ?_, fun k _ => ?_⟩, fun j _ => X j (by omega), r⟩
    --> r : ℕ;  n : stp x (sym m) C r ≠ 0  ⊢ 0 < r ∧ r ≤ 2 * h + 1
    · have := J.1 r n
      --> this : 0 < r ∧ r ≤ 2 * (h + 1) + 1
      refine by_contra fun _ => n ?_
      --> x✝ : ¬(0 < r ∧ r ≤ 2 * h + 1)  ⊢ stp x (sym m) C r = 0
      obtain rfl | rfl : r = 2 * (h + 1) + 1 - 0 ∨ r = 2 * (h + 1) + 1 - 1 := by omega
      --> ⊢ stp x (sym m) C (2 * (h + 1) + 1 - 0) = 0
      exacts [(J.2 0 (by simp) (z.trans_lt (by simp))).eq_zero.2 z, (J.2 1 (by simp) (z.trans_lt (by simp))).eq_zero.2 z]
    --> k : ℕ;  x✝ : k < 24  ⊢ Is (… k) (stp x (sym m) C (2 * h + 1 - k))
    by_cases l : k + 2 < 24
    --> l : k + 2 < 24
    · convert J.2 _ l using 2; /-> ⊢ 2 * h + 1 - k = 2 * (h + 1) + 1 - (k + 2) -/ omega
    --> l : ¬k + 2 < 24
    · simp [Truth.shift, Is, not_lt.1 l]
  --> z : ¬shift ((x0 % 131072 + (m + 1) % 2) * (131070 * ((m + 1) % 2) + 1)) R 0 = 0
  --> ⊢ Running x e q leaf low tilt (run t (2 * h + 1 + 2) f g ((e.toNat + m / 4 + 1) % 2) (sel (2 * h + 1) R g') new (2305843009213693952 * (x1 % 2) + x0 / 2) (x1 / 2) (shift ((x0 % 131072 + (m + 1) % 2) * (131070 * ((m + 1) % 2) + 1)) R) q e.toNat leaf low tilt) t (stp x (sym m) C) f g …
  refine ⟨h + 1, _, _, _, _, _, _, rfl, J, fun j _ _ => ?_, r⟩
  --> j : ℕ;  x✝¹ : j < 17 + t;  x✝ : 16 ≤ h + 1 + j
  --> ⊢ sym ((4611686018427387904 * (x1 / 2) + …) / 2 ^ j) = x (h + 1 + j - 16)
  rw [add_assoc, add_comm 1, ← X _ (by omega) (by omega), pow_succ', ← Nat.div_div_eq_div_mul]
  --> ⊢ … = sym ((4611686018427387904 * x1 + x0) / 2 / 2 ^ j)
  refine congrArg (sym <| · / _) (by omega)

include ok in
theorem Route.fast {res} (R : Route x e C0 f0 g0 ms C f (t e) ρ) (h : Cut tilt m F C t a) (N : Node leaf low F) (hl : leaf < tr_nodes) (l0 : 0 < low)
    (I : Running x e q leaf low tilt res ms.length C0 f0 g0 1) (l : ms.length ≤ 64)
    (hq : ∀ i < ms.length, q (i / 8) * 8 ^ (i % 8) / 2097152 % 8 = ms.getD i 0) : Frac (ρ * a) (res % 8388608) := by
  suffices ∀ {l C f g ρ}, Route x e C0 f0 g0 l C f g ρ → ∀ p, ms = p ++ l → Running x e q leaf low tilt res p.length C f g ρ by
    --> this : ∀ {l : List ℕ} {C : ℕ → Cnt} {f g : ℕ} {ρ : ℝ}, Route x e C0 f0 g0 l C f g ρ → ∀ (p : List ℕ), ms = p ++ l → Running x e q leaf low tilt res p.length C f g ρ
    obtain ⟨_, bad, old, rho, x0, x1, _, rfl, I, -, r⟩ := this R [] rfl
    --> bad old rho x0 x1 : ℕ
    --> I✝ : Running x e q leaf low tilt (run [].length (2 * w✝¹ + 1) f (t e) bad old rho x0 x1 w✝ q e.toNat leaf low tilt) ms.length C0 f0 g0 1
    --> this : ∀ {l : List ℕ} {C : ℕ → Cnt} {f_1 g : ℕ} {ρ : ℝ}, Route x e C0 f0 g0 l C f_1 g ρ → ∀ (p : List ℕ), ms = p ++ l → Running x e q leaf low tilt (run [].length (2 * w✝¹ + 1) f (t e) bad old rho x0 x1 w✝ q e.toNat leaf low tilt) p.length C f_1 g ρ
    --> I : Regs (2 * w✝¹ + 1) w✝ C
    --> r : ∀ (u v : ℕ), Is u (C f) → Is v (C (t e)) → Frac ρ (if v = old then rho else tr_ratio rho e.toNat bad u v old)
    --> ⊢ Frac (ρ * a) (run [].length (2 * w✝¹ + 1) f (t e) bad old rho x0 x1 w✝ q e.toNat leaf low tilt % 8388608)
    replace r := r _ _ (I.sel _) (I.sel _)
    --> r : Frac ρ (if sel (2 * w✝¹ + 1) w✝ (t e) = old then rho else tr_ratio rho e.toNat bad (sel (2 * w✝¹ + 1) w✝ f) (sel (2 * w✝¹ + 1) w✝ (t e)) old)
    rw [run_eq, if_neg fun z => by simp [z, Frac] at r; linarith [R.basic.2.2.2.1], if_pos List.length_nil]
    --> ⊢ Frac (ρ * a) (finish (2 * w✝¹ + 1) (t e) (if sel (2 * w✝¹ + 1) w✝ (t e) = old then rho else tr_ratio rho e.toNat bad (sel (2 * w✝¹ + 1) w✝ f) (sel (2 * w✝¹ + 1) w✝ (t e)) old) w✝ e.toNat leaf low tilt % 8388608)
    exact finish_spec h N hl l0 I r
  intro _ _ _ _ _ R
  --> R : Route x e C0 f0 g0 l✝ C✝ f✝ g✝ ρ✝
  --> ⊢ ∀ (p : List ℕ), ms = p ++ l✝ → Running x e q leaf low tilt res p.length C✝ f✝ g✝ ρ✝
  induction R with rintro p rfl | nil => simpa using I | @cons m _ _ _ _ _ _ _ S M ih =>
  --> h : Cut tilt m✝ F C t a;  S : Route x e C0 f0 g0 ms✝ C✝ f'✝ g'✝ ρ✝;  M : Move x e C✝ m f✝ g✝ f'✝ g'✝
  --> p : List ℕ;  R : Route x e C0 f0 g0 (p ++ m :: ms✝) C f (t e) ρ
  --> I : Running x e q leaf low tilt res (p ++ m :: ms✝).length C0 f0 g0 1
  --> l : (p ++ m :: ms✝).length ≤ 64
  --> hq : ∀ i < (p ++ m :: ms✝).length, q (i / 8) * 8 ^ (i % 8) / 2097152 % 8 = (p ++ m :: ms✝).getD i 0
  --> ih : ∀ (p_1 : List ℕ), p ++ m :: ms✝ = p_1 ++ ms✝ → Running x e q leaf low tilt res p_1.length C✝ f'✝ g'✝ ρ✝
  --> ⊢ Running x e q leaf low tilt res p.length (stp x (sym m) C✝) f✝ g✝ (ρ✝ * (dv e (stp x (sym m) C✝ f✝) (stp x (sym m) C✝ g✝) / dv e (stp x (sym m) C✝ f✝) (C✝ g'✝)))
  exact .move (by simpa using ih (p ++ [m]) (by simp)) M S.basic.2.2.2.1 (by simp at l; omega) (by simp [hq])

end
end Truth
end

section -- Truth.Walk
/-! Every route is a trail. -/

namespace Truth
open Finset Prob Chance Numerics Core
noncomputable section
variable [A : Args] {i j b c p q m s f g f' g' f0 g0 : ℕ} {ms : List ℕ} {e : Bool} {C : ℕ → Cnt} {v : Base.Word} {ρ : ℝ}

def link (c i j : ℕ) : ℕ := c - if j = 0 then if i = 0 then step.w c / 134217728 % 512 else step.w c / 68719476736 % 512
  else if i = 0 then step.w c / 35184372088832 % 512 else step.w c / 18014398509481984

def rival (c : ℕ) : ℕ := if step.w c / 4 % 2 = 0 then step.xg c % 2 else step.xg c / 2

def flag (c p j b : ℕ) : ℕ := if j = 0 then step.pm c p else max p (1 - step.w c / 4 % 2) * ((b + rival c + 1) % 2)

def body (c p : ℕ) : ℕ := letI pr := max p (1 - step.w c / 4 % 2)
  if step.w c / 2 % 2 = 0 then step.s2 c p else step.insert.s4 c p (rival c) pr + val (link c 1 1) pr

def stopRow (s : ℕ) : ℕ := right + (2 * (step.w (s / 2) / 524288 % 256) + s % 2)

theorem body_le (l : ∀ i ≤ 1, ∀ j ≤ 1, link (s / 2) i j < s / 2) :
    body (s / 2) (s % 2) + (if step.w (s / 2) / 524288 % 256 = 0 then 0 else (tr_row (stopRow s) % 137438953472 + 7) / 8) ≤ 16 * vs s := by
  rw [stopRow, vs]; generalize s / 2 = c at *
  --> c : ℕ;  l : ∀ i ≤ 1, ∀ j ≤ 1, link c i j < c
  --> ⊢ (body c (s % 2) + if step.w c / 524288 % 256 = 0 then 0 else (tr_row (right + (2 * (step.w c / 524288 % 256) + s % 2)) % 137438953472 + 7) / 8) ≤ 16 * val c (s % 2)
  trans if s % 2 = 0 then V.v0 c else V.v1 c; swap
  --> ⊢ (if s % 2 = 0 then V.v0 c else V.v1 c) ≤ 16 * val c (s % 2)
  · have := V.def c; rw [val]; /-> this : V c = 4294967296 * ((max (V.v0 c) (V.v1 c) + 15) / 16) + (V.v1 c + 15) / 16  ⊢ … ≤ 16 * if s % 2 = 0 then V c / 4294967296 else V c % 4294967296 + 8589934592 * (V c / 4294967296 / 4294967296) -/ split <;> omega
  --> ⊢ … ≤ if s % 2 = 0 then V.v0 c else V.v1 c
  have a : V.mm c = step.mm c ∧ V.im c = step.im c ∧ V.mi c = step.insert.mi c ∧ V.ii c = step.insert.ii c ∧ V.w c = step.w c ∧ V.cm c = step.cm c :=
    ⟨early_eq (l 0 bot_le 0 bot_le), early_eq (l 1 le_rfl 0 bot_le), early_eq (l 0 bot_le 1 le_rfl), early_eq (l 1 le_rfl 1 le_rfl), rfl, rfl⟩
  have b : (step.xf c + step.xg c + 1) % 2 = V.eq c ∧ (step.xf c + step.xg c % 2 + 1) % 2 = V.eq c ∧
      (step.xf c + step.xg c / 2 + 1) % 2 = (V.xf c + V.xg c / 2 + 1) % 2 := by
    rw [show step.xf c = V.xf c % 2 from rfl, show step.xg c = V.xg c % 4 from rfl, V.eq]; /-> ⊢ (V.xf c % 2 + V.xg c % 4 + 1) % 2 = (V.xf c + V.xg c + 1) % 2 ∧ (V.xf c % 2 + V.xg c % 4 % 2 + 1) % 2 = (V.xf c + V.xg c + 1) % 2 ∧ (V.xf c % 2 + V.xg c % 4 / 2 + 1) % 2 = (V.xf c + V.xg c / 2 + 1) % 2 -/ omega
  delta body rival step.insert.s4 step.insert.s3 step.insert.pi1 step.s2 step.s1 step.free step.pm V.v0 V.v1 V.m0 V.m1 V.i1
  rcases s.mod_two_eq_zero_or_one with x | x <;> rcases (step.w c / 2).mod_two_eq_zero_or_one with y | y <;>
    rcases (step.w c / 4).mod_two_eq_zero_or_one with z | z <;> simp [a, b, x, y, z] <;> simp [two_mul, add_assoc, val, link, step.insert.ii]

theorem step_stop (h : body c p ≤ q) : step c p q = 2097152 := by
  rw [step, step.insert, ← rival]; rw [body, val, link] at h
  unfold step.insert.s4 step.insert.s3 step.s2 step.insert.ii at *
  simp only [one_ne_zero, ↓reduceIte] at h
  split at h <;> simp (disch := omega) only [if_neg, if_pos]

theorem step_edge (hi : i ≤ step.w c % 2) (hj : j ≤ step.w c / 2 % 2) (hb : b ≤ 1) (hf : i = 0 → b = step.xf c)
    (hg : j = 0 → b = step.xg c % 2 ∧ step.free c p = 1) : letI k := if i = 0 then step.cm c else 1
    ∃ lo, lo + k * val (link c i j) (flag c p j b) ≤ body c p ∧ ∀ q < k * val (link c i j) (flag c p j b), step c p (lo + q) =
      4194304 * (q / k) + 262144 * (4 * (step.w c / 2 % 2 - j) + 2 * (step.w c % 2 - i) + b) + 2 * link c i j + flag c p j b := by
  have r : rival c < 2 := by rw [rival, step.xg]; /-> ⊢ (if step.w c / 4 % 2 = 0 then tab (step.w c / 2048 % 256) % 4 % 2 else tab (step.w c / 2048 % 256) % 4 / 2) < 2 -/ split <;> omega
  have s1 : step.s1 c p = step.free c p * ((step.xf c + step.xg c + 1) % 2) * step.cm c * val (link c 0 0) (step.pm c p) := rfl
  have s2 : step.s2 c p = step.s1 c p + step.free c p * val (link c 1 0) (step.pm c p) := rfl
  delta step step.insert body flag; rw [← rival]
  generalize max p _ = pr, rival c = xr at *
  --> pr xr : ℕ;  r : xr < 2  ⊢ (long)
  have s3 : step.insert.s3 c p xr pr = step.s2 c p + step.cm c * val (link c 0 1) (pr * ((step.xf c + xr + 1) % 2)) := rfl
  have s4 : step.insert.s4 c p xr pr = step.insert.s3 c p xr pr + val (link c 1 1) 0 := rfl
  rw [step.insert.ii, ← val, step.insert.pi1, show c - step.w c / _ = link c 1 1 from rfl]
  obtain rfl | rfl : j = 0 ∨ j = 1 := by omega
  all_goals obtain rfl | rfl : i = 0 ∨ i = 1 := by omega
  --> hi : 0 ≤ step.w c % 2;  hf : 0 = 0 → b = step.xf c  ⊢ (long)
  all_goals simp only [one_ne_zero, ↓reduceIte, one_mul, forall_const] at hf hg ⊢
  --> hf : b = step.xf c;  hg : b = step.xg c % 2 ∧ step.free c p = 1  ⊢ (long)
  on_goal 1 => use 0; simp only [hg.2, show (step.xf c + step.xg c + 1) % 2 = 1 by omega, one_mul] at s1
  on_goal 2 => use step.s1 c p; rw [hg.2, one_mul] at s2
  on_goal 3 => use step.s2 c p; subst hf
  on_goal 4 =>
    --> hj : 1 ≤ step.w c / 2 % 2;  hi : 1 ≤ step.w c % 2;  hf : False → b = step.xf c
    --> hg : False → b = step.xg c % 2 ∧ step.free c p = 1  ⊢ (long)
    obtain h | h := (b + xr + 1).mod_two_eq_zero_or_one <;> simp only [h, mul_zero, mul_one] <;> [use step.insert.s3 c p xr pr; use step.insert.s4 c p xr pr]
  --> s1 : step.s1 c p = step.cm c * val (link c 0 0) (step.pm c p)  ⊢ (long)
  all_goals
    refine ⟨by split <;> omega, fun q _ => ?_⟩
    simp (disch := omega) only [if_neg, if_pos]
    simp only [link, one_ne_zero, ↓reduceIte, Nat.add_sub_cancel_left, zero_add]; omega

def At (c f g : ℕ) : Prop := c < tr_size A.n ∧ tr_sites (start + c) / 512 % 512 = f ∧ tr_sites (start + c) % 512 = g

def pot (f : ℕ) : ℝ := tr_pi 0 f * ∏ i ∈ range (f / 2), (tab (i + 1) / 4 : ℕ) / (2 : ℝ)

theorem tab_div : tab i / 4 = if cut < i ∧ i ≤ A.n + 1 - cut then tr_kappa A.boost (i - 1 - cut) + 1 else 2 := by rw [tab]; /-> ⊢ ((4 * …) + pre (Args.n + 2 - i) % 4) / 4 = if cut < i ∧ i ≤ Args.n + 1 - cut then tr_kappa Args.boost (i - 1 - cut) + 1 else 2 -/ omega

theorem pot_pos (f) : 0 < pot f := by simp only [pot, tab_div, tr_pi]; /-> ⊢ 0 < 16 ^ 0 * (14 ^ (f / 2) * (7 / 8) ^ ((f + 1) / 2)) * ∏ x ∈ range (f / 2), ↑(if cut < x + 1 ∧ x + 1 ≤ Args.n + 1 - cut then tr_kappa Args.boost (x + 1 - 1 - cut) + 1 else 2) / 2 -/ positivity

theorem pot_step (h : i ≤ f % 2) (l : i = 0 → 2 ≤ f) : 16 * pot f = 14 * (if i = 0 then (8 - f % 2) * (tab (f / 2) / 4) else 1 : ℕ) * pot (2 * (f / 2) + i - 1) := by
  obtain ⟨k, ⟨rfl, rfl | rfl⟩ | ⟨rfl, rfl⟩⟩ : ∃ k, i = 0 ∧ (f = 2 * k + 2 ∨ f = 2 * k + 3) ∨ i = 1 ∧ f = 2 * k + 1 := ⟨f / 2 + i - 1, by omega⟩
  --> ⊢ 16 * pot (2 * k + 2) = 14 * ↑(if 0 = 0 then (8 - (2 * k + 2) % 2) * (tab ((2 * k + 2) / 2) / 4) else 1) * pot (2 * ((2 * k + 2) / 2) + 0 - 1)
  all_goals simp [pot, tr_pi, add_assoc, Nat.mul_add_div, mul_add, prod_range_succ]; ring

variable [ok : Worth.Ok] (hn : A.n < tr_N)
include hn

theorem At.cell (h : At c f g) (ne : f ≠ g) : letI w := step.w c
    (c < 131072 ∧ w % 2 = f % 2 ∧ w / 2 % 2 = g % 2 ∧ w / 4 % 2 = min 1 (g - f) ∧ w / 8 % 256 = f / 2 ∧ w / 2048 % 256 = g / 2) ∧
    (max f g ≤ 2 * cut + 1 → w / 524288 % 256 = f - cut + 16 * (g - cut)) ∧ ∀ i ≤ 1, ∀ j ≤ 1, link c i j < c ∧
      (i ≤ f % 2 → j ≤ g % 2 → tr_link A.n (2 * (f / 2) + i - 1) (2 * (g / 2) + j - 1) (link c i j) c = 0) := by
  obtain ⟨_, l, -⟩ := ok.tr_grid.2 _ hn
  --> left✝ : tr_size Args.n < 131072;  l : ∀ c < tr_size Args.n, tr_links Args.n c = 0
  replace l := l c h.1
  --> l : tr_links Args.n c = 0
  rw [tr_links, ← start, h.2.1, h.2.2, ← step.w] at l
  dsimp only at l; rw [if_neg ne] at l; split at l; swap; /-> h✝ : ¬(step.w c % 134217728 = tr_label Args.n f g ∧ max f g ≤ 2 * Args.n + 2);  l : 1 = 0 -/ · omega
  --> h✝ : step.w c % 134217728 = tr_label Args.n f g ∧ max f g ≤ 2 * Args.n + 2
  rename_i k; rw [tr_label, ← cut] at k
  --> k : step.w c % 134217728 = (524288 * if max f g ≤ 2 * cut + 1 then f - cut + 16 * (g - cut) else 0) + 2048 * (g / 2) + 8 * (f / 2) + 4 * min 1 (g - f) + 2 * (g % 2) + f % 2 ∧ max f g ≤ 2 * Args.n + 2
  have := ok.tr_grid.1; have := cut_range.2.1; have := h.1
  --> this✝¹ : tr_N ≤ 241;  this✝ : cut < 15;  this : c < tr_size Args.n
  refine and_assoc.1 ⟨?_, ?_⟩
  --> ⊢ (c < 131072 ∧ step.w c % 2 = f % 2 ∧ step.w c / 2 % 2 = g % 2 ∧ step.w c / 4 % 2 = min 1 (g - f) ∧ step.w c / 8 % 256 = f / 2 ∧ step.w c / 2048 % 256 = g / 2) ∧ (max f g ≤ 2 * cut + 1 → step.w c / 524288 % 256 = f - cut + 16 * (g - cut))
  · clear l; obtain ⟨_, _, _, _, _⟩ : f % 2 < 2 ∧ g % 2 < 2 ∧ f / 2 < 256 ∧ g / 2 < 256 ∧ min 1 (g - f) < 2 := by omega
    generalize f % 2 = a, g % 2 = b, f / 2 = x, g / 2 = y, min 1 _ = z at *
    --> a b x y z : ℕ
    --> k : step.w c % 134217728 = … + 2048 * y + 8 * x + 4 * z + 2 * b + a ∧ max f g ≤ 2 * Args.n + 2
    --> left✝³ : a < 2;  left✝² : b < 2;  left✝¹ : x < 256;  left✝ : y < 256;  right✝ : z < 2
    --> ⊢ (c < 131072 ∧ step.w c % 2 = a ∧ step.w c / 2 % 2 = b ∧ step.w c / 4 % 2 = z ∧ step.w c / 8 % 256 = x ∧ step.w c / 2048 % 256 = y) ∧ …
    have : max f g ≤ 2 * cut + 1 → f - cut + 16 * (g - cut) < 256 := by omega
    generalize f - cut + _ = u at *
    --> u : ℕ
    --> k : step.w c % 134217728 = (524288 * if max f g ≤ 2 * cut + 1 then u else 0) + 2048 * y + 8 * x + 4 * z + 2 * b + a ∧ max f g ≤ 2 * Args.n + 2
    --> this : max f g ≤ 2 * cut + 1 → u < 256  ⊢ … ∧ (max f g ≤ 2 * cut + 1 → step.w c / 524288 % 256 = u)
    split at k <;> omega
  --> ⊢ ∀ i ≤ 1, ∀ j ≤ 1, link c i j < c ∧ (i ≤ f % 2 → j ≤ g % 2 → tr_link Args.n (2 * (f / 2) + i - 1) (2 * (g / 2) + j - 1) (link c i j) c = 0)
  have k (a b) : (if c ≤ a then 1 else b) = 0 ↔ a < c ∧ b = 0 := by clear * -; split <;> omega
  simp only [Nat.add_eq_zero_iff, k, ite_eq_right_iff, and_imp] at l
  simp only [Nat.le_one_iff_eq_zero_or_eq_one, forall_eq_or_imp, forall_eq, link, one_ne_zero, ↓reduceIte]
  exact ⟨⟨l.1.1.1, l.1.2⟩, l.1.1.2, l.2⟩

def Inv (e : Bool) (C : ℕ → Cnt) (f g s : ℕ) : Prop := At (s / 2) f g ∧ (s % 2 = 1 → C (bey e g) = 0)

theorem Move.edge (M : Move xb e C m f g f' g') (tp : Tp C) (I : Inv e (stp xb (sym m) C) f g s) (live : C g' ≠ 0) (d : tr_dead cut f' g' = 0) :
    ∃ s', Inv e C f' g' s' ∧ ∀ h, 16 * pot f / 14 / pot f' * (∑ r ∈ range (vs s'), h (4194304 * r + 262144 * m + s') : ℕ) ≤ after s h := by
  have o : f ≠ g ∧ min 1 (g - f) = e.toNat := by have := (tp.stp.of_pos M.pos).1; /-> this : Env.key e g < Env.key e f -/ cases e <;> simp [Env.key] at this ⊢ <;> omega
  obtain ⟨⟨-, w⟩, -, L⟩ := I.1.cell hn o.1
  --> w : step.w (s / 2) % 2 = f % 2 ∧ step.w (s / 2) / 2 % 2 = g % 2 ∧ step.w (s / 2) / 4 % 2 = min 1 (g - f) ∧ step.w (s / 2) / 8 % 256 = f / 2 ∧ step.w (s / 2) / 2048 % 256 = g / 2
  --> L : ∀ i ≤ 1, ∀ j ≤ 1, link (s / 2) i j < s / 2 ∧ (i ≤ f % 2 → j ≤ g % 2 → tr_link Args.n (2 * (f / 2) + i - 1) (2 * (g / 2) + j - 1) (link (s / 2) i j) (s / 2) = 0)
  have B := body_le fun i a j b => (L i a j b).1
  --> B : (body (s / 2) (s % 2) + if step.w (s / 2) / 524288 % 256 = 0 then 0 else (tr_row (stopRow s) % 137438953472 + 7) / 8) ≤ 16 * vs s
  have x (k) : (xb k = sym m ↔ (m % 2 + tab k % 4 / 2 + 1) % 2 = 1) ∧ (0 < k → (xb (k - 1) = sym m ↔ m % 2 = tab k % 2)) := by
    clear * -; have := pre_bit (j := 1) (k := A.n + 2 - k) (by omega)
    --> this : pre (Args.n + 2 - k) / 2 ^ 1 % 2 = pre (Args.n + 2 - k - 1) % 2
    simp only [xb, tab, sym, decide_eq_decide, show A.n + 1 - k = A.n + 2 - k - 1 by omega]
    --> ⊢ ((pre (Args.n + 2 - k - 1) % 2 = 1 ↔ m % 2 = 1) ↔ (m % 2 + ((4 * if cut < k ∧ k ≤ Args.n + 1 - cut then tr_kappa Args.boost (k - 1 - cut) + 1 else 2) + pre (Args.n + 2 - k) % 4) % 4 / 2 + 1) % 2 = 1) ∧ (0 < k → ((pre (Args.n + 1 - (k - 1)) % 2 = 1 ↔ m % 2 = 1) ↔ m % 2 = ((4 * if cut < k ∧ k ≤ Args.n + 1 - cut then tr_kappa Args.boost (k - 1 - cut) + 1 else 2) + pre (Args.n + 2 - k) % 4) % 2))
    exact ⟨by omega, fun _ => by rw [show A.n + 1 - (k - 1) = A.n + 2 - k by omega]; /-> x✝ : 0 < k  ⊢ (pre (Args.n + 2 - k) % 2 = 1 ↔ m % 2 = 1) ↔ … -/ omega⟩
  have k {f f'} (a : Env.Adj xb (sym m) f f') : ∃ i ≤ f % 2, f' = 2 * (f / 2) + i - 1 ∧ (i = 0 → 2 ≤ f ∧ m % 2 = tab (f / 2) % 2) := by
    use (f' + 1) % 2; replace x := (x (f / 2)).2; clear * - a x; /-> x : 0 < f / 2 → (xb (f / 2 - 1) = sym m ↔ m % 2 = tab (f / 2) % 2)  ⊢ (f' + 1) % 2 ≤ f % 2 ∧ f' = 2 * (f / 2) + (f' + 1) % 2 - 1 ∧ ((f' + 1) % 2 = 0 → 2 ≤ f ∧ m % 2 = tab (f / 2) % 2) -/ grind [Env.Adj]
  obtain ⟨i, hi, ef, xf⟩ := k M.adjf
  --> i : ℕ;  hi : i ≤ f % 2;  ef : f' = 2 * (f / 2) + i - 1;  xf : i = 0 → 2 ≤ f ∧ m % 2 = tab (f / 2) % 2
  obtain ⟨j, hj, eg, xg⟩ := k M.adjg
  --> j : ℕ;  hj : j ≤ g % 2;  eg : g' = 2 * (g / 2) + j - 1;  xg : j = 0 → 2 ≤ g ∧ m % 2 = tab (g / 2) % 2
  have F : (j = 0 → step.free (s / 2) (s % 2) = 1) ∧ flag (s / 2) (s % 2) j (m % 2) < 2 ∧ (flag (s / 2) (s % 2) j (m % 2) = 1 → C (bey e g') = 0) := by
    have a := M.first (bey e g')
    --> a : Env.Adj xb (sym m) g (bey e g') ∧ C (bey e g') ≠ 0 → Env.key e g' ≤ Env.key e (bey e g')
    have b (r) (p : s % 2 = 1) (a : Env.Adj xb (sym m) (bey e g) r) : C r = 0 :=
      by_contra fun z => (alive_iff (C := stp xb (sym m) C) e).1 ((tp e).alive_step a ((alive_iff e).2 z)) (I.2 p)
    have g0 : 0 < g' := by have := cut_range.1; rw [tr_dead] at d; /-> d : (if f' = g' ∨ min f' g' < cut ∨ 2 * min f' g' + 1 < max f' g' then 1 else 0) = 0;  this : 0 < cut -/ split at d <;> omega
    have c := b (bey e g'); specialize b g'; specialize x (g / 2)
    --> x : (xb (g / 2) = sym m ↔ (m % 2 + tab (g / 2) % 4 / 2 + 1) % 2 = 1) ∧ (0 < g / 2 → (xb (g / 2 - 1) = sym m ↔ m % 2 = tab (g / 2) % 2))
    --> b : s % 2 = 1 → Env.Adj xb (sym m) (bey e g) g' → C g' = 0
    --> c : s % 2 = 1 → Env.Adj xb (sym m) (bey e g) (bey e g') → C (bey e g') = 0
    rw [step.free, flag, step.pm, rival, step.xg]; simp only [w, o.2]
    clear * - a b c x g0 eg xg hj live
    obtain ⟨k, ⟨rfl, rfl | rfl⟩ | ⟨rfl, rfl⟩⟩ : ∃ k, j = 0 ∧ (g = 2 * k + 2 ∨ g = 2 * k + 3) ∨ j = 1 ∧ g = 2 * k + 3 :=
      ⟨g / 2 - 1, by clear a b c x; /-> ⊢ j = 0 ∧ (g = 2 * (g / 2 - 1) + 2 ∨ g = 2 * (g / 2 - 1) + 3) ∨ j = 1 ∧ g = 2 * (g / 2 - 1) + 3 -/ omega⟩
    all_goals subst eg; cases e <;> simp [Env.Adj, Env.key, bey, Nat.mul_add_div, add_assoc, mul_add] at * <;> grind only [s.mod_two_eq_zero_or_one]
  obtain ⟨lo, a, b⟩ := step_edge (c := s / 2) (p := s % 2) (i := i) (j := j) (b := m % 2) (by omega) (by omega) (by omega)
    (fun h => by rw [step.xf, step.tf, w.2.2.2.1, (xf h).2]) fun h => ⟨by rw [step.xg, w.2.2.2.2]; omega, F.1 h⟩
  --> lo : ℕ
  --> a : lo + (if i = 0 then step.cm (s / 2) else 1) * val (link (s / 2) i j) (flag (s / 2) (s % 2) j (m % 2)) ≤ body (s / 2) (s % 2)
  --> b : ∀ q < (if i = 0 then step.cm (s / 2) else 1) * val (link (s / 2) i j) (flag (s / 2) (s % 2) j (m % 2)), step (s / 2) (s % 2) (lo + q) = 4194304 * (q / if i = 0 then step.cm (s / 2) else 1) + 262144 * (4 * (step.w (s / 2) / 2 % 2 - j) + 2 * (step.w (s / 2) % 2 - i) + m % 2) + 2 * link (s / 2) i j + flag (s / 2) (s % 2) j (m % 2)
  have l := (L i (by omega) j (by omega)).imp_right (· hi hj)
  --> l : link (s / 2) i j < s / 2 ∧ tr_link Args.n (2 * (f / 2) + i - 1) (2 * (g / 2) + j - 1) (link (s / 2) i j) (s / 2) = 0
  rw [← ef, ← eg, tr_link, ← cut, d, ← start] at l
  --> l : link (s / 2) i j < s / 2 ∧ (if 0 ≠ 0 ∨ link (s / 2) i j < s / 2 ∧ tr_sites (start + link (s / 2) i j) / 512 % 512 = f' ∧ tr_sites (start + link (s / 2) i j) % 512 = g' then 0 else 1) = 0
  rw [show _ + m % 2 = m by rw [w.1, w.2.1]; have := M.sites; have := (xf · |>.1); have := (xg · |>.1); clear x xf xg w o F l a B; omega] at b
  --> b : ∀ q < …, step (s / 2) (s % 2) (lo + q) = … + 262144 * m + 2 * link (s / 2) i j + flag (s / 2) (s % 2) j (m % 2)
  generalize flag .. = p, link _ i j = c at *
  --> p c : ℕ;  F : (j = 0 → step.free (s / 2) (s % 2) = 1) ∧ p < 2 ∧ (p = 1 → C (bey e g') = 0)
  --> a : lo + (if i = 0 then step.cm (s / 2) else 1) * val c p ≤ body (s / 2) (s % 2)
  --> b : ∀ q < … * val c p, step (s / 2) (s % 2) (lo + q) = … + 2 * c + p
  --> l : c < s / 2 ∧ (if 0 ≠ 0 ∨ c < s / 2 ∧ tr_sites (start + c) / 512 % 512 = f' ∧ tr_sites (start + c) % 512 = g' then 0 else 1) = 0
  obtain ⟨x, y⟩ : (2 * c + p) / 2 = c ∧ (2 * c + p) % 2 = p := by clear * - F; omega
  refine ⟨2 * c + p, by rw [Inv, x, y, At]; exact ⟨by have := I.1.1; clear * - l this; split at l <;> omega, F.2.2⟩, fun h => ?_⟩
  --> h : ℕ → ℕ
  --> ⊢ 16 * pot f / 14 / pot f' * ↑(∑ r ∈ range (vs (2 * c + p)), h (4194304 * r + 262144 * m + (2 * c + p))) ≤ ↑(after s h)
  rw [step.cm, step.tf, w.1, w.2.2.2.1] at a b
  --> a : lo + (if i = 0 then (8 - f % 2) * (tab (f / 2) / 4) else 1) * val c p ≤ body (s / 2) (s % 2)
  --> b : ∀ q < (if i = 0 then (8 - f % 2) * (tab (f / 2) / 4) else 1) * val c p, step (s / 2) (s % 2) (lo + q) = 4194304 * (q / if i = 0 then (8 - f % 2) * (tab (f / 2) / 4) else 1) + 262144 * m + 2 * c + p
  have := pot_pos f'
  --> this : 0 < pot f'
  rw [vs, x, y, pot_step hi (xf · |>.1), ← ef, after]
  --> ⊢ 14 * ↑(if i = 0 then (8 - f % 2) * (tab (f / 2) / 4) else 1) * pot f' / 14 / pot f' * ↑(∑ r ∈ range (val c p), …) ≤ ↑(∑ q ∈ range (16 * vs s), h (step (s / 2) (s % 2) q))
  generalize @ite _ (i = 0) _ _ _ = k at *
  --> k : ℕ;  a : lo + k * val c p ≤ body (s / 2) (s % 2)
  --> b : ∀ q < k * val c p, step (s / 2) (s % 2) (lo + q) = 4194304 * (q / k) + 262144 * m + 2 * c + p
  --> ⊢ 14 * ↑k * pot f' / 14 / pot f' * … ≤ …
  grw [← B, ← Nat.le_add_right (body ..), ← a, sum_range_add, ← Nat.le_add_left, sum_congr rfl fun q l => congrArg h (b q (mem_range.1 l)),
    sum_grid _ _ fun r _ => h (4194304 * r + _ + _ + _)]
  --> ⊢ … ≤ ↑(∑ x ∈ range (val c p), ∑ y ∈ range k, h (4194304 * x + 262144 * m + 2 * c + p))
  simp [← mul_sum, add_assoc, field]

omit hn in
theorem Route.range (R : Route xb e (bk xb v (seed 0)) f0 g0 ms C f g ρ) : (∀ r, C r ≠ 0 → ms.length + v.length ≤ r ∧ r ≤ 2 * (ms.length + v.length) + 1) ∧
    C g ≠ 0 ∧ (f ≠ g ∧ min 1 (g - f) = e.toNat) ∧ ms.length + v.length ≤ min f g ∧ max f g ≤ 2 * (ms.length + v.length) + 1 := by
  obtain ⟨tp, p, -, -, -, E⟩ := R.basic
  --> tp : Tp C;  p : 0 < dv e (C f) (C g);  E : C = bk xb (List.map sym ms) (bk xb v (seed 0))
  obtain ⟨l, a, b⟩ := tp.of_pos p
  --> l : Env.key e g < Env.key e f;  a : C f ≠ 0;  b : C g ≠ 0
  have h (r) := @bk_range xb r (ms.map sym ++ v)
  --> h : ∀ (r : ℕ), bk xb (List.map sym ms ++ v) (seed 0) r ≠ 0 → (List.map sym ms ++ v).length ≤ r ∧ r ≤ 2 * (List.map sym ms ++ v).length + 1
  rw [bk, List.foldr_append, ← bk, ← bk, ← E, List.length_append, List.length_map] at h
  --> h : ∀ (r : ℕ), C r ≠ 0 → ms.length + List.length v ≤ r ∧ r ≤ 2 * (ms.length + List.length v) + 1
  exact ⟨h, b, by cases e <;> simp [Env.key] at l ⊢ <;> omega, by have := h f a; have := h g b; /-> this✝ : ms.length + List.length v ≤ f ∧ f ≤ 2 * (ms.length + List.length v) + 1;  this : ms.length + List.length v ≤ g ∧ g ≤ 2 * (ms.length + List.length v) + 1  ⊢ ms.length + List.length v ≤ min f g ∧ max f g ≤ 2 * (ms.length + List.length v) + 1 -/ omega⟩

theorem Route.trail (R : Route xb e (bk xb v (seed 0)) f0 g0 ms C f g ρ) (hv : v.length = cut) (I : Inv e C f g s)
    (h : ∀ t, Inv e (bk xb v (seed 0)) f0 g0 t → 0 < tr_row (stopRow t) % 137438953472) :
    ∃ S W, Trail ms S W ∧ S 0 = s ∧ Inv e (bk xb v (seed 0)) f0 g0 (S ms.length) ∧
      W 0 = pot f / pot f0 / 14 ^ ms.length * (tr_row (stopRow (S ms.length)) % 137438953472 : ℕ) / 128 := by
  have := pot_pos f0
  --> this : 0 < pot f0
  have r := R.range.2.2
  --> r : (f ≠ g ∧ min 1 (g - f) = e.toNat) ∧ ms.length + List.length v ≤ min f g ∧ max f g ≤ 2 * (ms.length + List.length v) + 1
  induction R generalizing s with (obtain ⟨⟨l, -⟩, k, L⟩ := I.1.cell hn r.1.1; replace l : s < 262144 := by omega)
  | nil =>
    --> a✝¹ : Tp (bk xb v (seed 0));  a✝ : 0 < dv e (bk xb v (seed 0) f0) (bk xb v (seed 0) g0)
    --> I : Inv e (bk xb v (seed 0)) f0 g0 s
    --> r : (f0 ≠ g0 ∧ min 1 (g0 - f0) = e.toNat) ∧ [].length + List.length v ≤ min f0 g0 ∧ max f0 g0 ≤ 2 * ([].length + List.length v) + 1
    --> k : max f0 g0 ≤ 2 * cut + 1 → step.w (s / 2) / 524288 % 256 = f0 - cut + 16 * (g0 - cut)
    --> L : ∀ i ≤ 1, ∀ j ≤ 1, link (s / 2) i j < s / 2 ∧ (i ≤ f0 % 2 → j ≤ g0 % 2 → tr_link Args.n (2 * (f0 / 2) + i - 1) (2 * (g0 / 2) + j - 1) (link (s / 2) i j) (s / 2) = 0)
    --> l : s < 262144
    --> ⊢ ∃ S W, Trail [] S W ∧ S 0 = s ∧ Inv e (bk xb v (seed 0)) f0 g0 (S [].length) ∧ W 0 = pot f0 / pot f0 / 14 ^ [].length * ↑(tr_row (stopRow (S [].length)) % 137438953472) / 128
    have B := body_le fun i a j b => (L i a j b).1
    --> B : (body (s / 2) (s % 2) + if step.w (s / 2) / 524288 % 256 = 0 then 0 else (tr_row (stopRow s) % 137438953472 + 7) / 8) ≤ 16 * vs s
    specialize h s I
    --> h : 0 < tr_row (stopRow s) % 137438953472
    rw [List.length_nil] at r; rw [if_neg (by omega)] at B
    --> r : … ∧ 0 + List.length v ≤ min f0 g0 ∧ max f0 g0 ≤ 2 * (0 + List.length v) + 1
    --> B : body (s / 2) (s % 2) + (tr_row (stopRow s) % 137438953472 + 7) / 8 ≤ 16 * vs s
    have v : 0 < vs s := by omega
    --> ⊢ ∃ S W, Trail [] S W ∧ S 0 = s ∧ Inv e (bk xb v✝ (seed 0)) f0 g0 (S [].length) ∧ …
    refine ⟨fun _ => s, fun i => if i = 0 then (tr_row (stopRow s) % 137438953472 : ℕ) / 128 else vs s,
      ⟨fun _ => ⟨l, by simp, v, by positivity⟩, by simp, fun h => ?_, by simp +contextual [ne_of_gt]⟩, rfl, I, by simp [field]⟩
    --> h : ℕ → ℕ
    --> ⊢ (16 * if [].length = 0 then ↑(tr_row (stopRow s) % 137438953472) / 128 else ↑(vs s)) * ↑(h 2097152) ≤ ↑(after s h)
    grw [after, ← B, sum_range_add, ← Nat.le_add_left]
    --> ⊢ … ≤ ↑(∑ x ∈ Finset.range ((tr_row (stopRow s) % 137438953472 + 7) / 8), h (step (s / 2) (s % 2) (body (s / 2) (s % 2) + x)))
    simp [step_stop]; gcongr; field_simp; norm_cast; /-> ⊢ 16 * (tr_row (stopRow s) % 137438953472) ≤ 128 * ((tr_row (stopRow s) % 137438953472 + 7) / 8) -/ omega
  | @cons m f g f' g' ms C ρ R M ih =>
  --> m f' g' : ℕ;  R : Route xb e (bk xb v (seed 0)) f0 g0 ms C f' g' ρ;  M : Move xb e C m f g f' g'
  --> ih : ∀ {s : ℕ}, Inv e C f' g' s → (f' ≠ g' ∧ min 1 (g' - f') = e.toNat) ∧ ms.length + List.length v ≤ min f' g' ∧ max f' g' ≤ 2 * (ms.length + List.length v) + 1 → ∃ S W, Trail ms S W ∧ S 0 = s ∧ Inv e (bk xb v (seed 0)) f0 g0 (S ms.length) ∧ W 0 = pot f' / pot f0 / 14 ^ ms.length * ↑(tr_row (stopRow (S ms.length)) % 137438953472) / 128
  --> I : Inv e (stp xb (sym m) C) f g s
  --> r : (f ≠ g ∧ min 1 (g - f) = e.toNat) ∧ (m :: ms).length + List.length v ≤ min f g ∧ max f g ≤ 2 * ((m :: ms).length + List.length v) + 1
  --> k : max f g ≤ 2 * cut + 1 → step.w (s / 2) / 524288 % 256 = f - cut + 16 * (g - cut)
  --> L : ∀ i ≤ 1, ∀ j ≤ 1, link (s / 2) i j < s / 2 ∧ (i ≤ f % 2 → j ≤ g % 2 → tr_link Args.n (2 * (f / 2) + i - 1) (2 * (g / 2) + j - 1) (link (s / 2) i j) (s / 2) = 0)
  --> l : s < 262144
  --> ⊢ ∃ S W, Trail (m :: ms) S W ∧ S 0 = s ∧ Inv e (bk xb v (seed 0)) f0 g0 (S (m :: ms).length) ∧ W 0 = pot f / pot f0 / 14 ^ (m :: ms).length * ↑(tr_row (stopRow (S (m :: ms).length)) % 137438953472) / 128
  obtain ⟨s', I, E⟩ := M.edge hn R.basic.1 I R.range.2.1 (if_neg (by have := R.range.2.2; /-> this : (f' ≠ g' ∧ min 1 (g' - f') = e.toNat) ∧ ms.length + List.length v ≤ min f' g' ∧ max f' g' ≤ 2 * (ms.length + List.length v) + 1  ⊢ ¬(f' = g' ∨ min f' g' < cut ∨ 2 * min f' g' + 1 < max f' g') -/ omega))
  --> s' : ℕ;  I : Inv e C f' g' s'
  --> E : ∀ (h : ℕ → ℕ), 16 * pot f / 14 / pot f' * ↑(∑ r ∈ Finset.range (vs s'), h (4194304 * r + 262144 * m + s')) ≤ ↑(after s h)
  obtain ⟨S, W, T, rfl, I, w⟩ := ih I R.range.2.2
  --> S : ℕ → ℕ;  W : ℕ → ℝ;  T : Trail ms S W;  I✝ : Inv e C f' g' (S 0)
  --> E : ∀ (h : ℕ → ℕ), 16 * pot f / 14 / pot f' * ↑(∑ r ∈ Finset.range (vs (S 0)), h (4194304 * r + 262144 * m + S 0)) ≤ ↑(after s h)
  --> I : Inv e (bk xb v (seed 0)) f0 g0 (S ms.length)
  --> w : W 0 = pot f' / pot f0 / 14 ^ ms.length * ↑(tr_row (stopRow (S ms.length)) % 137438953472) / 128
  obtain ⟨-, -, _, _⟩ := T.pos 0
  --> left✝ : 0 < vs (S 0);  right✝ : 0 < W 0
  have := pot_pos f
  --> this : 0 < pot f
  have := pot_pos f'
  --> this : 0 < pot f'
  have v : 0 < vs s := by simpa [after] using (E 1).trans_lt' (c := 0) (by simp; /-> ⊢ 0 < 16 * pot f / 14 / pot f' * ↑(vs (S 0)) -/ positivity)
  --> ⊢ ∃ S W, Trail (m :: ms) S W ∧ S 0 = s ∧ Inv e (bk xb v✝ (seed 0)) f0 g0 (S (m :: ms).length) ∧ …
  refine ⟨(·.casesOn s S), (·.casesOn (pot f / 14 / pot f' * W 0) W), ⟨(·.casesOn ⟨l, M.1.1, v, by dsimp; positivity⟩ T.pos),
    Nat.forall_lt_succ_left.2 ⟨fun h => by dsimp only [Nat.rec_zero, List.getD_cons_zero]; grw [← E]; gcongr ?_ * _; simp [field], T.edge⟩, T.stop, fun | i + 1, l => T.done i (by simpa using l)⟩, rfl, I, ?_⟩
  --> ⊢ (fun x => Nat.casesOn x (pot f / 14 / pot f' * W 0) W) 0 = … * ↑(tr_row (stopRow ((fun x => Nat.casesOn x s S) (m :: ms).length)) % 137438953472) / 128
  simp [w, pow_succ, field]

end
end Truth
end

section -- Truth.Mean
/-! The mean of `sample`. -/

namespace Truth
open Finset Prob Chance Numerics Core Core.walk Core.walk.worth
open Base (Word)
noncomputable section

theorem ceil_spec {x : ℝ} {a h : ℕ} : tr_ceil x a h ≤ a ∧ min x a ≤ tr_ceil x a h := by
  fun_induction tr_ceil with | case1 => simp | case2 a h _ ih =>
  --> h✝ : ¬h = 0
  --> ih : (tr_ceil x (if h_1 : x + 123e-6 < ↑(a - h) then a - h else a) (h / 2) ≤ if h_1 : x + 123e-6 < ↑(a - h) then a - h else a) ∧ min x ↑(if h_1 : x + 123e-6 < ↑(a - h) then a - h else a) ≤ ↑(tr_ceil x (if h_1 : x + 123e-6 < ↑(a - h) then a - h else a) (h / 2))
  --> ⊢ tr_ceil x (if x + 123e-6 < ↑(a - h) then a - h else a) (h / 2) ≤ a ∧ min x ↑a ≤ ↑(tr_ceil x (if x + 123e-6 < ↑(a - h) then a - h else a) (h / 2))
  rw [dite_eq_ite] at ih
  --> ih : (tr_ceil x (if x + 123e-6 < ↑(a - h) then a - h else a) (h / 2) ≤ if x + 123e-6 < ↑(a - h) then a - h else a) ∧ min x ↑(if x + 123e-6 < ↑(a - h) then a - h else a) ≤ ↑(tr_ceil x (if x + 123e-6 < ↑(a - h) then a - h else a) (h / 2))
  refine ⟨ih.1.trans (by split <;> omega), ih.2.trans' ?_⟩
  --> ⊢ min x ↑a ≤ min x ↑(if x + 123e-6 < ↑(a - h) then a - h else a)
  split; /-> h✝ : x + 123e-6 < ↑(a - h)  ⊢ min x ↑a ≤ min x ↑(a - h) -/ exacts [by grind, le_rfl]

variable [A : Args] {f f0 g0 m leaf tail row j : ℕ} {ms : List ℕ} {e : Bool} {B F : ℕ → Cnt} {u v : Word} {ρ a : ℝ} {t : Bool → ℕ} {blk : ℕ → ℕ}

theorem sample_le (d) : sample d ≤ 4194304 := by
  rw [sample, sample.begin, walk, worth]; split_ifs <;> simp only [*, ceil_spec, zero_le]

theorem tilt_lt : tilt < 64 := Nat.div_lt_of_lt_mul (by omega)

variable [ok : Worth.Ok]

theorem scale_eq {e} : tr_scale 0 cut e j = gain * (49 / 4) ^ (A.n + 1) / 2 ^ 24 / 16 ^ e / 14 ^ (cut - 1) / pot (low + j) ∧
    (j ≤ cut + 1 → tr_scale 1 cut e j = 2 ^ 36 * 16 ^ e * pot (cut + j) / 14 ^ cut) := by
  have p (k) : ∏ i ∈ range k, (tab (i + 1) / 4 : ℕ) / (2 : ℝ) = ∏ j ∈ range (min k (A.n + 1 - cut) - cut), (0.5 : ℝ) * (tr_kappa A.boost j + 1 : ℕ) := by
    induction k with | zero => simp | succ k ih =>
    --> ih : ∏ i ∈ range k, ↑(tab (i + 1) / 4) / 2 = ∏ j ∈ range (min k (Args.n + 1 - cut) - cut), 0.5 * ↑(tr_kappa Args.boost j + 1)
    --> ⊢ ∏ i ∈ range (k + 1), ↑(tab (i + 1) / 4) / 2 = ∏ j ∈ range (min (k + 1) (Args.n + 1 - cut) - cut), 0.5 * ↑(tr_kappa Args.boost j + 1)
    rw [prod_range_succ, ih, tab_div]; split
    --> h✝ : cut < k + 1 ∧ k + 1 ≤ Args.n + 1 - cut
    --> ⊢ (∏ j ∈ range (min k (Args.n + 1 - cut) - cut), 0.5 * ↑(tr_kappa Args.boost j + 1)) * (↑(tr_kappa Args.boost (k + 1 - 1 - cut) + 1) / 2) = …
    · rw [min_eq_left, min_eq_left, Nat.add_sub_cancel, Nat.sub_add_comm, prod_range_succ, div_eq_inv_mul] <;> first | omega | norm_num
    --> h✝ : ¬(cut < k + 1 ∧ k + 1 ≤ Args.n + 1 - cut)
    --> ⊢ (∏ j ∈ range (min k (Args.n + 1 - cut) - cut), 0.5 * ↑(tr_kappa Args.boost j + 1)) * (↑2 / 2) = …
    · simp; congr 2; /-> ⊢ min k (Args.n + 1 - cut) - cut = min (k + 1) (Args.n + 1 - cut) - cut -/ omega
  refine ⟨?_, fun _ => ?_⟩
  --> ⊢ tr_scale 0 cut e j = gain * (49 / 4) ^ (Args.n + 1) / 2 ^ 24 / 16 ^ e / 14 ^ (cut - 1) / pot (low + j)
  · obtain ⟨s, e⟩ : ∃ s, A.n + 1 = cut + s := Nat.exists_eq_add_of_le (by have := cut_range; /-> this : 0 < cut ∧ cut < 15 ∧ cut ≤ tr_T ∧ 2 * cut ≤ Args.n + 2 ∧ low + 2 * cut = 2 * Args.n + 3  ⊢ cut ≤ Args.n + 1 -/ omega)
    --> ⊢ tr_scale 0 cut e✝ j = gain * (49 / 4) ^ (Args.n + 1) / 2 ^ 24 / 16 ^ e✝ / 14 ^ (cut - 1) / pot (low + j)
    rw [eq_div_iff (pot_pos _).ne', pot, p, low, min_eq_right (by omega), gain, show (49 / 4 : ℝ) = 14 * (7 / 8) by norm_num, mul_pow]
    --> ⊢ tr_scale 0 cut e✝ j * (tr_pi 0 (2 * (Args.n + 1 - cut) + 1 + j) * ∏ j ∈ range (Args.n + 1 - cut - cut), 0.5 * ↑(tr_kappa Args.boost j + 1)) = (1152921504606846976 * ∏ j ∈ range (Args.n + 1 - cut - cut), 0.5 * ↑(tr_kappa Args.boost j + 1)) * (14 ^ (Args.n + 1) * (7 / 8) ^ (Args.n + 1)) / 2 ^ 24 / 16 ^ e✝ / 14 ^ (cut - 1)
    generalize ∏ j ∈ _, (_ : ℝ) = κ
    --> κ : ℝ
    --> ⊢ tr_scale 0 cut e✝ j * (… * κ) = 1152921504606846976 * κ * … / 2 ^ 24 / 16 ^ e✝ / 14 ^ (cut - 1)
    simp [tr_scale, tr_pi, e, add_assoc, Nat.mul_add_div, pow_add]; field_simp; /-> ⊢ 68719476736 * κ * 2 ^ 24 = κ * 1152921504606846976 -/ ring
  --> x✝ : j ≤ cut + 1  ⊢ tr_scale 1 cut e j = 2 ^ 36 * 16 ^ e * pot (cut + j) / 14 ^ cut
  · rw [pot, p, Nat.sub_eq_zero_of_le (by omega)]; simp [tr_scale, tr_pi]; /-> ⊢ 68719476736 * (16 ^ e * (14 ^ ((cut + j) / 2) * (7 / 8) ^ ((cut + j + 1) / 2)) / 14 ^ cut) = 2 ^ 36 * 16 ^ e * (14 ^ ((cut + j) / 2) * (7 / 8) ^ ((cut + j + 1) / 2)) / 14 ^ cut -/ ring

section
variable (R : Route xb e (bk xb v (seed 0)) f0 g0 ms B f (t e) ρ) (hv : v.length = cut) (h : Cut tilt m F B t a) (N : Node leaf low F)
  (N' : Node tail cut (bk xb v (seed 0))) (hf : low ≤ f)
include R hv h N N'

section
variable (hl : leaf < tr_nodes) (ht : tail < tr_nodes) (he : walk.e row = e.toNat) (hm : Truth.moves blk = ms)
  (hs : cut + walk.stop blk / 2 % 16 = f0 ∧ cut + walk.stop blk / 32 % 16 = g0)
include hl ht he hm hs

theorem fast_spec : Frac (ρ * a) (rho row leaf blk tail) := by
  have L : walk.end blk / 262144 % 512 = ms.length := by simp [← hm, Truth.moves]
  rw [rho, fast]; split
  --> h✝ : 64 < «end» blk / 262144 % 512 ∨ tr_nodes ≤ tail ∨ tr_bulk leaf ≠ 0
  --> ⊢ Frac (ρ * a) (12582912 % 8388608)
  · obtain ⟨-, -, -, a, b, -⟩ := R.basic
    --> h : Cut tilt m F B t a✝;  a : 0 < ρ;  b : ρ ≤ 1  ⊢ Frac (ρ * a✝) (12582912 % 8388608)
    exact .mul (by simpa [Frac]) h.pos
  --> h✝ : ¬(64 < «end» blk / 262144 % 512 ∨ tr_nodes ≤ tail ∨ tr_bulk leaf ≠ 0)  ⊢ (long)
  simp only [L, hs, he]
  have c := cut_range
  --> c : 0 < cut ∧ cut < 15 ∧ cut ≤ tr_T ∧ 2 * cut ≤ Args.n + 2 ∧ low + 2 * cut = 2 * Args.n + 3  ⊢ (long)
  refine R.fast (q := worth.moves blk) h N hl (by omega) ⟨cut, 0, 2251799813685248, 4194304, pre (A.n + 17 - cut), pre (A.n + 17 - cut - 62),
    fun k => if k < 16 then reg tail k else 0, by simp [run], ⟨fun r n => by have := bk_range n; omega, fun k _ _ => ?_⟩, fun j _ _ => ?_, fun u v _ _ => ?_⟩
    (by omega) fun i l => ?_
  --> k : ℕ;  x✝¹ : k < 24;  x✝ : (fun k => if k < 16 then reg tail k else 0) k < 2251799813685248
  --> ⊢ Pk ((fun k => if k < 16 then reg tail k else 0) k) (bk xb v (seed 0) (2 * cut + 1 - k))
  · convert N' _; beta_reduce; split
    --> h✝ : k < 16  ⊢ reg tail k = tr_at tail cut (2 * cut + 1 - k)
    · exact node_eq ht _ _
    --> h✝ : ¬k < 16  ⊢ 0 = tr_at tail cut (2 * cut + 1 - k)
    · exact (if_neg (by omega)).symm
  --> j : ℕ;  x✝¹ : j < 17 + ms.length;  x✝ : 16 ≤ cut + j
  --> ⊢ sym ((4611686018427387904 * pre (Args.n + 17 - cut - 62) + pre (Args.n + 17 - cut)) / 2 ^ j) = xb (cut + j - 16)
  · have l (k) : pre k < 2 ^ 62 := by clear * -; rw [pre.def]; /-> ⊢ (if k < 2 then k else (2 * pre.old k + (pre.old k + (if pre.i k < 60 then Args.w0 else if pre.i k < 120 then Args.w1 else if pre.i k < 180 then Args.w2 else Args.w3) / tr_two (pre.i k % 60)) % 2) % 4611686018427387904) < 2 ^ 62 -/ split <;> omega
    rw [sym, ← Nat.testBit_eq_decide_div_mod_eq, show 4611686018427387904 = 2 ^ 62 by simp, Nat.testBit_two_pow_mul_add _ (l _)]
    --> ⊢ (if j < 62 then (pre (Args.n + 17 - cut)).testBit j else (pre (Args.n + 17 - cut - 62)).testBit (j - 62)) = xb (cut + j - 16)
    split <;> rw [Nat.testBit_eq_decide_div_mod_eq, pre_bit (by omega)] <;> exact congrArg (sym <| pre ·) (by omega)
  --> R : Route xb e (bk xb v✝ (seed 0)) f0 g0 ms B f (t e) ρ;  hv : List.length v✝ = cut
  --> N' : Node tail cut (bk xb v✝ (seed 0));  u v : ℕ;  x✝¹ : Is u (bk xb v✝ (seed 0) f0)
  --> x✝ : Is v (bk xb v✝ (seed 0) g0)
  --> ⊢ Frac 1 (if v = 2251799813685248 then 4194304 else tr_ratio 4194304 e.toNat 0 u v 2251799813685248)
  · simp [tr_ratio, Frac]
  --> i : ℕ;  l : i < ms.length  ⊢ worth.moves blk (i / 8) * 8 ^ (i % 8) / 2097152 % 8 = ms.getD i 0
  · rw [worth.moves, if_pos (by omega)]; /-> ⊢ blk (i / 8 + 1) / 134217728 * 8 ^ (i % 8) / 2097152 % 8 = ms.getD i 0 -/ simp [← hm, Truth.moves, digit, L ▸ l]

include hf

theorem slow_spec : ρ * a ≤ slow row leaf blk tail := by
  have L : walk.end blk / 262144 % 512 = ms.length := by simp [← hm, Truth.moves]
  have ov {a b : ℝ} (s) (h : a / b ≤ 1) : a / b ≤ tr_Over a b s := by rw [tr_Over]; /-> ⊢ a / b ≤ if 1099511627776 * b ≤ s then 1 else max 0 (a / b) -/ split <;> simp [h]
  obtain ⟨-, -, -, ρ0, ρ1, -⟩ := R.basic
  --> ρ0 : 0 < ρ;  ρ1 : ρ ≤ 1
  obtain ⟨a0, a1⟩ := h.pos
  --> a0 : 0 < a;  a1 : a ≤ 1
  rw [slow]; split; /-> h✝ : ∑ a ∈ range 2, ∑ k ∈ range («end» blk / 262144 % 512 + 1), ∑ j ∈ range (slow.wide blk), C blk tail a k j / 4611686018427387904 ≠ 0  ⊢ ρ * a ≤ 1 -/ · exact mul_le_one₀ ρ1 a0.le a1
  --> h✝ : ¬∑ a ∈ range 2, ∑ k ∈ range («end» blk / 262144 % 512 + 1), ∑ j ∈ range (slow.wide blk), C blk tail a k j / 4611686018427387904 ≠ 0
  --> ⊢ ρ * a ≤ if (site blk («end» blk / 262144 % 512) 1 + if walk.e row = 0 then slow.far leaf blk tail else slow.near leaf blk tail) ≠ low + 15 then 0 else (∏ k ∈ range («end» blk / 262144 % 512), slow.ratio row blk tail k) * slow.last leaf blk tail
  rename_i sat; simp [L] at sat
  --> sat : ∀ x ≤ 1, ∀ x_1 ≤ ms.length, ∀ x_2 < slow.wide blk, C blk tail x x_1 x_2 < 4611686018427387904
  have c := cut_range.1
  --> c : 0 < cut
  have W : slow.wide blk = 2 * (cut + ms.length) + 2 - low := by rw [slow.wide, L]
  let P (k) (B : ℕ → Cnt) := ∀ a, ∀ j < slow.wide blk, C blk tail a.toNat k j = B (2 * (cut + k) + 1 - j) a
  have paths {l B f g ρ} (R : Route xb e (bk xb v (seed 0)) f0 g0 l B f g ρ) (p : P l.length B) (a r) (w : low + 2 * l.length ≤ r + 2 * ms.length) :
      slow.paths blk tail a.toNat l.length r = B r a := by
    rw [slow.paths]; split
    --> h✝ : r ≤ 2 * (cut + l.length) + 1
    --> ⊢ ↑(C blk tail a.toNat l.length (2 * (cut + l.length) + 1 - r)) = B r a
    · rw [p _ _ (by omega), Nat.sub_sub_self ‹_›]
    --> h✝ : ¬r ≤ 2 * (cut + l.length) + 1  ⊢ ↑0 = B r a
    · simp [not_not.1 (mt (R.range.1 r) (by omega))]
  have key {l B f g ρ} (S : Route xb e (bk xb v (seed 0)) f0 g0 l B f g ρ) : ∀ p, ms = p ++ l → low ≤ min f g + 2 * p.length →
      P l.length B ∧ (site blk l.length 0 = f ∧ site blk l.length 1 = g) ∧ ρ ≤ ∏ k ∈ range l.length, slow.ratio row blk tail k := by
    induction S with intro p E w
    --> a✝¹ : Tp (bk xb v (seed 0));  a✝ : 0 < dv e (bk xb v (seed 0) f0) (bk xb v (seed 0) g0);  p : List ℕ
    --> E : ms = p ++ [];  w : low ≤ min f0 g0 + 2 * p.length
    --> ⊢ P [].length (bk xb v (seed 0)) ∧ (site blk [].length 0 = f0 ∧ site blk [].length 1 = g0) ∧ 1 ≤ ∏ k ∈ range [].length, slow.ratio row blk tail k
    | nil => exact ⟨fun a j _ => by rw [C.def]; exact ((N' _).part (at_lt ht) a).1, by simpa [site.def], le_rfl⟩
    | @cons m f g f' g' l B ρ S M ih =>
    --> R : Route xb e (bk xb v (seed 0)) f0 g0 ms B✝¹ f✝¹ (t e) ρ✝¹;  h : Cut tilt m✝ F B✝¹ t a
    --> hf : low ≤ f✝¹;  ρ0 : 0 < ρ✝¹;  ρ1 : ρ✝¹ ≤ 1;  f' g' : ℕ
    --> S : Route xb e (bk xb v (seed 0)) f0 g0 l B f' g' ρ;  M : Move xb e B m f g f' g'
    --> ih : ∀ (p : List ℕ), ms = p ++ l → low ≤ min f' g' + 2 * p.length → P l.length B ∧ (site blk l.length 0 = f' ∧ site blk l.length 1 = g') ∧ ρ ≤ ∏ k ∈ range l.length, slow.ratio row blk tail k
    --> p : List ℕ;  E : ms = p ++ m :: l;  w : low ≤ min f g + 2 * p.length
    --> ⊢ P (m :: l).length (stp xb (sym m) B) ∧ (site blk (m :: l).length 0 = f ∧ site blk (m :: l).length 1 = g) ∧ ρ * (dv e (stp xb (sym m) B f) (stp xb (sym m) B g) / dv e (stp xb (sym m) B f) (B g')) ≤ ∏ k ∈ range (m :: l).length, slow.ratio row blk tail k
    have s := M.sites
    --> s : m < 8 ∧ f' + (m / 2 % 2 + 1) = f ∧ g' + (m / 4 + 1) = g
    obtain ⟨I, J, K⟩ := ih (p ++ [m]) (by simpa) (by simp; /-> ⊢ low ≤ min f' g' + 2 * (p.length + 1) -/ omega)
    --> I : P l.length B;  J : site blk l.length 0 = f' ∧ site blk l.length 1 = g'
    --> K : ρ ≤ ∏ k ∈ range l.length, slow.ratio row blk tail k
    have len : ms.length = p.length + (l.length + 1) := by simp [E]
    have mv : slow.mv blk l.length = m := by
      simpa [Truth.moves, L, len, slow.mv, digit] using congrArg (·[p.length]?) (hm.trans E)
    replace J : (site blk (l.length + 1) 0 = f ∧ site blk (l.length + 1) 1 = g) ∧ site blk l.length 1 = g' := by simp [site.def _ (_ + 1), J, mv, s]
    have I' : P (l.length + 1) (stp xb (sym m) B) := fun a j w => by
      --> h : Cut tilt m✝ F B✝¹ t a✝;  a0 : 0 < a✝;  a1 : a✝ ≤ 1;  a : Bool;  j : ℕ;  w : j < slow.wide blk
      --> ⊢ ↑(C blk tail a.toNat (l.length + 1) j) = stp xb (sym m) B (2 * (cut + (l.length + 1)) + 1 - j) a
      have := sat _ a.toNat_le (l.length + 1) (by omega) j w
      --> this : C blk tail a.toNat (l.length + 1) j < 4611686018427387904
      have z (r) (_ : r = 0 ∨ 2 * (cut + l.length) + 1 < r) : B r = 0 := by_contra fun n => by have := S.range.1 r n; /-> r : ℕ;  x✝ : r = 0 ∨ 2 * (cut + l.length) + 1 < r;  n : ¬B r = 0;  this : l.length + List.length v ≤ r ∧ r ≤ 2 * (l.length + List.length v) + 1  ⊢ False -/ omega
      clear * - this z w I c mv
      rw [C.def, if_neg l.length.succ_ne_zero] at this ⊢
      --> this : min 4611686018427387904 ((if j % 2 = 0 ∧ j ≠ 0 then C blk tail a.toNat (l.length + 1 - 1) (j - 1) else 0) + if pre (Args.n + 1 - (cut + (l.length + 1) - 1 - j / 2)) % 2 = slow.mv blk (l.length + 1 - 1) % 2 then C blk tail a.toNat (l.length + 1 - 1) (2 * (j / 2)) else 0) < 4611686018427387904
      --> ⊢ ↑(min 4611686018427387904 ((if j % 2 = 0 ∧ j ≠ 0 then C blk tail a.toNat (l.length + 1 - 1) (j - 1) else 0) + if pre (Args.n + 1 - (cut + (l.length + 1) - 1 - j / 2)) % 2 = slow.mv blk (l.length + 1 - 1) % 2 then C blk tail a.toNat (l.length + 1 - 1) (2 * (j / 2)) else 0)) = …
      rw [min_eq_right (by omega), Nat.add_sub_cancel, mv]; push_cast; rw [I _ _ (by omega), I _ _ (by omega), stp, Env.step]
      --> ⊢ ((if j % 2 = 0 ∧ j ≠ 0 then B (2 * (cut + l.length) + 1 - (j - 1)) a else 0) + if … = m % 2 then B (2 * (cut + l.length) + 1 - 2 * (j / 2)) a else 0) = (if … % 2 = 1 then B (2 * (cut + (l.length + 1)) + 1 - j - 1) a else 0) + if 2 ≤ 2 * (cut + (l.length + 1)) + 1 - j ∧ xb ((2 * (cut + (l.length + 1)) + 1 - j) / 2 - 1) = sym m then B (2 * ((2 * (cut + (l.length + 1)) + 1 - j) / 2) - 1) a else 0
      generalize e : _ - j = r; simp only [xb, sym, decide_eq_decide]
      --> r : ℕ;  e : 2 * (cut + (l.length + 1)) + 1 - j = r
      --> ⊢ … = (if r % 2 = 1 then B (r - 1) a else 0) + if 2 ≤ r ∧ (pre (Args.n + 1 - (r / 2 - 1)) % 2 = 1 ↔ m % 2 = 1) then B (2 * (r / 2) - 1) a else 0
      by_cases l : r < 2; · simp (disch := omega) only [z]; simp
      --> I : P l✝.length B;  mv : slow.mv blk l✝.length = m
      --> this : min 4611686018427387904 ((if j % 2 = 0 ∧ j ≠ 0 then C blk tail a.toNat (l✝.length + 1 - 1) (j - 1) else 0) + if pre (Args.n + 1 - (cut + (l✝.length + 1) - 1 - j / 2)) % 2 = slow.mv blk (l✝.length + 1 - 1) % 2 then C blk tail a.toNat (l✝.length + 1 - 1) (2 * (j / 2)) else 0) < 4611686018427387904
      --> z : ∀ (r : ℕ), r = 0 ∨ 2 * (cut + l✝.length) + 1 < r → B r = 0
      --> e : 2 * (cut + (l✝.length + 1)) + 1 - j = r;  l : ¬r < 2
      --> ⊢ ((if j % 2 = 0 ∧ j ≠ 0 then B (2 * (cut + l✝.length) + 1 - (j - 1)) a else 0) + if pre (Args.n + 1 - (cut + (l✝.length + 1) - 1 - j / 2)) % 2 = m % 2 then B (2 * (cut + l✝.length) + 1 - 2 * (j / 2)) a else 0) = …
      rw [show _ - j / 2 = r / 2 - 1 by omega]
      --> ⊢ (… + if pre (Args.n + 1 - (r / 2 - 1)) % 2 = m % 2 then … else 0) = …
      congr 1 <;> split_ifs <;> first | omega | (apply congrArg (B · a); omega) | simp (disch := omega) only [z, Pi.zero_apply]
    refine ⟨I', J.1, (mul_le_mul_of_nonneg K ?_ S.basic.2.2.2.1.le (by rw [slow.ratio, tr_Ratio, tr_Over]; positivity)).trans (prod_range_succ ..).ge⟩
    --> ⊢ … / dv e (stp xb (sym m) B f) (B g') ≤ slow.ratio row blk tail l.length
    have r := (div_le_one (M.pos.trans_le M.le)).2 M.le
    --> r : dv e (stp xb (sym m) B f) (stp xb (sym m) B g) / dv e (stp xb (sym m) B f) (B g') ≤ 1
    have x := paths S I; have y := paths (S.cons M) I'
    --> x : ∀ (a : Bool) (r : ℕ), low + 2 * l.length ≤ r + 2 * ms.length → ↑(slow.paths blk tail a.toNat l.length r) = B r a
    --> y : ∀ (a : Bool) (r : ℕ), low + 2 * (m :: l).length ≤ r + 2 * ms.length → ↑(slow.paths blk tail a.toNat (m :: l).length r) = stp xb (sym m) B r a
    rw [List.length_cons] at y
    --> y : ∀ (a : Bool) (r : ℕ), low + 2 * (l.length + 1) ≤ r + 2 * ms.length → ↑(slow.paths blk tail a.toNat (l.length + 1) r) = stp xb (sym m) B r a
    simp only [slow.ratio, tr_Ratio, he, J, mv, show 1 - e.toNat = (!e).toNat by cases e <;> rfl,
      ← Nat.cast_inj (R := ℝ) (m := slow.paths ..), (x · g' (by omega)), (y · f (by omega)), (y · g (by omega))]
    --> ⊢ … ≤ if stp xb (sym m) B g e = B g' e ∧ (stp xb (sym m) B g !e) = B g' !e then 1 else if (e.toNat + m / 4 + 1) % 2 = 1 then 0 else tr_Over (tr_Dev (stp xb (sym m) B f e) (stp xb (sym m) B f !e) (stp xb (sym m) B g e) (stp xb (sym m) B g !e)) (tr_Dev (stp xb (sym m) B f e) (stp xb (sym m) B f !e) (B g' e) (B g' !e)) ↑(max (slow.paths blk tail e.toNat (l.length + 1) f) (slow.paths blk tail (!e).toNat (l.length + 1) f))
    split_ifs with a b
    --> h : Cut tilt m✝ F B✝¹ t a✝;  a0 : 0 < a✝;  a1 : a✝ ≤ 1
    --> a : stp xb (sym m) B g e = B g' e ∧ (stp xb (sym m) B g !e) = B g' !e
    --> ⊢ dv e (stp xb (sym m) B f) (stp xb (sym m) B g) / dv e (stp xb (sym m) B f) (B g') ≤ 1
    exacts [r, by simp [M.bad b] at a, ov _ r]
  obtain ⟨I, J, K⟩ := key R [] rfl (le_min hf (N.range (h.ext e).1.1).1)
  --> I : P ms.length B;  J : site blk ms.length 0 = f ∧ site blk ms.length 1 = t e
  --> K : ρ ≤ ∏ k ∈ range ms.length, slow.ratio row blk tail k
  have x (a k) (l : k < 16) : slow.B blk tail a.toNat k = B (low + 15 - k) a := by rw [slow.B, L, paths R I]; /-> ⊢ low + 2 * ms.length ≤ low + 15 - k + 2 * ms.length -/ omega
  have y (a k) : slow.F leaf a.toNat k = F (low + 15 - k) a := ((N _).part (at_lt hl) a).1
  have w (r) (h : F r ≠ 0 ∧ B r ≠ 0) : 0 < r ∧ r ≤ low + 15 ∧ low + 15 - r < 16 := by have := N.range h.1; rw [low] at this ⊢; /-> this : 2 * (Args.n + 1 - cut) + 1 ≤ r ∧ r < 2 * (Args.n + 1 - cut) + 1 + 16  ⊢ 0 < r ∧ r ≤ 2 * (Args.n + 1 - cut) + 1 + 15 ∧ 2 * (Args.n + 1 - cut) + 1 + 15 - r < 16 -/ omega
  simp only [Bool.forall_bool, Bool.toNat_false, Bool.toNat_true] at x y
  --> x : (∀ k < 16, ↑(slow.B blk tail 0 k) = B (low + 15 - k) false) ∧ ∀ k < 16, ↑(slow.B blk tail 1 k) = B (low + 15 - k) true
  --> y : (∀ (k : ℕ), ↑(slow.F leaf 0 k) = F (low + 15 - k) false) ∧ ∀ (k : ℕ), ↑(slow.F leaf 1 k) = F (low + 15 - k) true
  obtain ⟨far, near, T⟩ := h.window (q := fun k => min (max (slow.F leaf 0 k) (slow.F leaf 1 k)) (max (slow.B blk tail 0 k) (slow.B blk tail 1 k)))
    (by simp) w fun k l => by simp [cnt_eq, ← x.1 k l, ← x.2 k l, ← y.1, ← y.2]
  --> far : ((range 16).sup fun k => k * min 1 (min (max (slow.F leaf 0 k) (slow.F leaf 1 k)) (max (slow.B blk tail 0 k) (slow.B blk tail 1 k)))) = low + 15 - t false
  --> near : (64 - (range 16).sup fun k => (64 - k) * min 1 (min (max (slow.F leaf 0 k) (slow.F leaf 1 k)) (max (slow.B blk tail 0 k) (slow.B blk tail 1 k)))) = low + 15 - t true
  --> T : ∀ (a : Bool), tbl m F B a = fun x => ∑ k ∈ range 16, F (low + 15 - k) a * B (low + 15 - k) x
  have s (f : ℕ → ℕ) : (range 16).sup f = (List.range 16).foldr (f · ⊔ ·) 0 := rfl
  simp only [s, List.range, List.range.loop, List.foldr, Nat.reduceSub, ← slow.meet.eq_1, ← slow.far.eq_1, ← slow.near.eq_1] at far near
  --> far : slow.far leaf blk tail = low + 15 - t false;  near : slow.near leaf blk tail = low + 15 - t true
  replace w (e) := w _ (h.ext e).1
  --> w : ∀ (e : Bool), 0 < t e ∧ t e ≤ low + 15 ∧ low + 15 - t e < 16
  rw [L, J.2, slow.last, far, near, if_neg (by cases e <;> simp [he, w])]
  refine mul_le_mul K ?_ a0.le (ρ0.le.trans K)
  have d (a b) : slow.dot leaf blk tail a.toNat b.toNat = tbl m F B a b := by
    rw [T]; /-> ⊢ slow.dot leaf blk tail a.toNat b.toNat = (fun x => ∑ k ∈ range 16, F (low + 15 - k) a * B (low + 15 - k) x) b -/ exact sum_congr rfl (by cases a <;> cases b <;> simp +contextual [x, y])
  simp only [Bool.forall_bool, Bool.toNat_false, Bool.toNat_true] at d
  --> d : (slow.dot leaf blk tail 0 0 = tbl m F B false false ∧ slow.dot leaf blk tail 0 1 = tbl m F B false true) ∧ slow.dot leaf blk tail 1 0 = tbl m F B true false ∧ slow.dot leaf blk tail 1 1 = tbl m F B true true
  --> ⊢ (long)
  have : tr_Ent = Real.negMulLog := by ext; /-> ⊢ tr_Ent x✝ = x✝.negMulLog -/ simp +contextual [tr_Ent, Real.negMulLog]
  simp only [tr_Last, tr_H2, this, d, x, y, w, Nat.sub_sub_self]
  change a ≤ tr_Over (Mi (tbl m F B)) (den tilt (tbl m F B) F B t) _
  --> ⊢ a ≤ tr_Over (Mi (tbl m F B)) (den tilt (tbl m F B) F B t) (tbl m F B false false + tbl m F B true true)
  by_cases z : den tilt (tbl m F B) F B t = 0
  --> z : den tilt (tbl m F B) F B t = 0
  · rw [z, tr_Over, if_pos (by rw [mul_zero, ← d.1.1, ← d.2.2]; unfold slow.dot; positivity)]; /-> ⊢ a ≤ 1 -/ exact a1
  --> z : ¬den tilt (tbl m F B) F B t = 0
  rw [eq_div_of_mul_eq z h.eq] at a1 ⊢; /-> a1 : Mi (tbl m F B) / den tilt (tbl m F B) F B t ≤ 1  ⊢ Mi (tbl m F B) / den tilt (tbl m F B) F B t ≤ … -/ exact ov _ a1

theorem worth_ge : EG (worth row leaf · blk tail) (4194304 * (ρ * a)) := by
  obtain ⟨x, l⟩ := fast_spec R hv h N N' hl ht he hm hs
  --> x : 4194304 * (ρ * a) ≤ ↑(rho row leaf blk tail);  l : rho row leaf blk tail ≤ 4194304
  have y := slow_spec R hv h N N' hf hl ht he hm hs
  --> y : ρ * a ≤ slow row leaf blk tail
  have p := mul_pos R.basic.2.2.2.1 h.pos.1
  --> p : 0 < ρ * a
  clear * - x l y p; unfold worth; split
  --> h✝ : fast row leaf blk tail ≤ 4194304  ⊢ EG (fun x => ↑(fast row leaf blk tail)) (4194304 * (ρ * a))
  · exact .of_le fun _ => by grw [x, rho, Nat.mod_le]
  --> h✝ : ¬fast row leaf blk tail ≤ 4194304
  --> ⊢ EG (fun x => ↑(if randint x 102 4194304 < rho row leaf blk tail then tr_ceil (17592186044416 * slow row leaf blk tail / ↑(rho row leaf blk tail)) 4194304 2097152 else 0)) (4194304 * (ρ * a))
  generalize rho .. = r, slow .. = s, ρ * a = b at *
  --> r : ℕ;  s b : ℝ;  x : 4194304 * b ≤ ↑r;  l : r ≤ 4194304;  y : b ≤ s;  p : 0 < b
  --> ⊢ EG (fun x => ↑(if randint x 102 4194304 < r then tr_ceil (17592186044416 * s / ↑r) 4194304 2097152 else 0)) (4194304 * b)
  have := x.trans_lt' (c := 0) (by positivity)
  --> this : 0 < ↑r
  refine (EG.const_mul (PG.rand_mem 102 (range_mono l)) (a := 17592186044416 * b / r) (by positivity)).mono (fun d => ?_) (by simp; field_simp; /-> ⊢ 4194304 ^ 2 ≤ 17592186044416 -/ norm_num)
  --> d : Draw
  --> ⊢ 17592186044416 * b / ↑r * ind ((fun x => randint x 102 4194304 ∈ range r) d) ≤ ↑(if randint d 102 4194304 < r then … else 0)
  simp only [mem_range, ind_eq]; split; swap; /-> h✝ : ¬randint d 102 4194304 < r  ⊢ 17592186044416 * b / ↑r * 0 ≤ ↑0 -/ · simp
  --> h✝ : randint d 102 4194304 < r
  --> ⊢ 17592186044416 * b / ↑r * 1 ≤ ↑(tr_ceil (17592186044416 * s / ↑r) 4194304 2097152)
  grw [← ceil_spec.2, ← y]; simp; field_simp; /-> ⊢ 17592186044416 * b ≤ ↑r * 4194304 -/ linarith
end

def Blk (d : Draw) := block (Row d) (part d 0)

theorem route_gets (hn : A.n < tr_N) (hl : IsLeaf (2 * pre cut) leaf) (ht : IsLeaf (right / 512) tail) (tp : Tp F)
    (hF : ∀ r, F r ≠ 0 → r ≤ low + cut) (p : 0 < dv e (F f) (F (t e))) :
    Gets sample (fun d => side (Row d) = e.toNat ∧ low + Row d / 2 % 16 = f ∧ pick (Row d) 101 d = leaf ∧ Truth.moves (Blk d) = ms ∧ pick (walk.stop (Blk d)) 0 d = tail)
      (gain / Z * ((49 / 4) ^ (A.n + 1) / 16) / 14 ^ (cut - 1 + (ms.length + cut)) * a * (lam e.toNat / 256) * dv e (F f) (F (t e)) * ρ *
        dv e (bk xb v (seed 0) f0) (bk xb v (seed 0) g0)) := by
  obtain ⟨o, x, y⟩ := tp.of_pos p
  --> o : Env.key e (t e) < Env.key e f;  x : F f ≠ 0;  y : F (t e) ≠ 0
  have c := cut_range
  --> c : 0 < cut ∧ cut < 15 ∧ cut ≤ tr_T ∧ 2 * cut ≤ Args.n + 2 ∧ low + 2 * cut = 2 * Args.n + 3
  obtain ⟨-, -, p0, ρ0, -⟩ := R.basic
  --> p0 : 0 < dv e (bk xb v (seed 0) f0) (bk xb v (seed 0) g0);  ρ0 : 0 < ρ
  have r0 := (Route.nil tp_seed.bk p0).range.2.2.2
  --> r0 : [].length + List.length v ≤ min f0 g0 ∧ max f0 g0 ≤ 2 * ([].length + List.length v) + 1
  have r := R.range.2.2
  --> r : (f ≠ t e ∧ min 1 (t e - f) = e.toNat) ∧ ms.length + List.length v ≤ min f (t e) ∧ max f (t e) ≤ 2 * (ms.length + List.length v) + 1
  have hf := (N.range x).1; have hg := (N.range y).1; replace x := hF _ x; replace y := hF _ y
  --> hf : low ≤ f;  hg : low ≤ t e;  x : f ≤ low + cut;  y : t e ≤ low + cut
  rw [List.length_nil] at r0
  --> r0 : 0 + List.length v ≤ min f0 g0 ∧ max f0 g0 ≤ 2 * (0 + List.length v) + 1
  obtain ⟨row, q1, q2, q3, q4⟩ : ∃ row, row / 512 = 2 * pre cut ∧ row % 2 = min 1 (tr_at leaf low (bey e (t e))) ∧ f = low + row / 2 % 16 ∧ t e = low + row / 32 % 16 :=
    ⟨1024 * pre cut + 32 * (t e - low) + 2 * (f - low) + min 1 (tr_at leaf low (bey e (t e))), by clear r r0; omega⟩
  have he : side row = e.toNat := by rw [side, ← r.1.2, q3, q4, Nat.add_sub_add_left]
  have E : (2 * entry row + row % 2) / 2 = entry row ∧ (2 * entry row + row % 2) % 2 = row % 2 ∧ 16 * (row / 32 % 16) + row / 2 % 16 = row / 2 % 256 := by
    clear * -; omega
  have I : Inv e B f (t e) (2 * entry row + row % 2) := by
    have := (ok.tr_grid.2 _ hn).2.2 (row / 2 % 16) (show _ < cut + 1 by omega) (row / 32 % 16) (show _ < cut + 1 by omega)
    --> this : tr_link Args.n (2 * (Args.n + 1 - tr_cut Args.n) + 1 + row / 2 % 16) (2 * (Args.n + 1 - tr_cut Args.n) + 1 + row / 32 % 16) (tr_entry (256 * Args.n + (16 * (row / 32 % 16) + row / 2 % 16))) (tr_size Args.n) = 0
    rw [tr_link, ← cut, ← low, ← q3, ← q4, show tr_dead cut f (t e) = 0 from if_neg (by clear * - r hv; omega)] at this
    --> this : (if 0 ≠ 0 ∨ tr_entry … < tr_size Args.n ∧ tr_sites (tr_start Args.n + tr_entry (256 * Args.n + (16 * (row / 32 % 16) + row / 2 % 16))) / 512 % 512 = f ∧ tr_sites (tr_start Args.n + tr_entry (256 * Args.n + (16 * (row / 32 % 16) + row / 2 % 16))) % 512 = t e then 0 else 1) = 0
    simp only [Inv, E] at this ⊢
    --> this : (if 0 ≠ 0 ∨ tr_entry (256 * Args.n + row / 2 % 256) < tr_size Args.n ∧ tr_sites (tr_start Args.n + tr_entry (256 * Args.n + row / 2 % 256)) / 512 % 512 = f ∧ tr_sites (tr_start Args.n + tr_entry (256 * Args.n + row / 2 % 256)) % 512 = t e then 0 else 1) = 0
    --> ⊢ At (entry row) f (t e) ∧ (row % 2 = 1 → B (bey e (t e)) = 0)
    refine ⟨by simpa [At, entry, start] using this, fun p => by_contra fun n => ?_⟩
    --> p : row % 2 = 1;  n : ¬B (bey e (t e)) = 0  ⊢ False
    have := (h.ext e).first _ ⟨(N _).eq_zero.not.2 (by clear * - p q2; omega), n⟩
    --> this : Env.key e (t e) ≤ Env.key e (bey e (t e))
    clear * - this hg; rw [low] at hg; cases e <;> simp [Env.key, bey] at this; /-> hg : 2 * (Args.n + 1 - cut) + 1 ≤ t false;  this : t false ≤ t false - 1 -/ omega
  have unit (s j) (l : s < 2) (h : j ≤ cut + 1) : tr_scale s cut e.toNat j ≤ tr_unit s cut e.toNat j :=
    Nat.sub_one_add_one c.1.ne' ▸ ok.tr_units s l (cut - 1) (by clear * - c; omega) _ e.toNat_lt j (by clear * - h; /-> j : ℕ;  h : j ≤ cut + 1  ⊢ j < cut - 1 + 3 -/ omega)
  have wl := weight_ge N hl.1 tp p ⟨Nat.succ_pos _, q3, q4⟩ (by simpa [q1])
  --> wl : ↑(tr_unit (row / 512 % 2) (tr_t (row / 512)) e.toNat (row / 2 % 16)) * dv e (F f) (F (t e)) ≤ ↑(tr_weight row leaf)
  grw [q1, left_root.1, Nat.mul_mod_right, ← unit _ _ two_pos (by omega), scale_eq.1, ← q3] at wl
  --> wl : gain * (49 / 4) ^ (Args.n + 1) / 2 ^ 24 / 16 ^ e.toNat / 14 ^ (cut - 1) / pot f * dv e (F f) (F (t e)) ≤ ↑(tr_weight row leaf)
  have Stop {s} (I : Inv e (bk xb v (seed 0)) f0 g0 s) : stopRow s / 512 = right / 512 ∧ (cut + stopRow s / 2 % 16 = f0 ∧ cut + stopRow s / 32 % 16 = g0) ∧
      2 ^ 36 * 16 ^ e.toNat * pot f0 / 14 ^ cut * dv e (bk xb v (seed 0) f0) (bk xb v (seed 0) g0) ≤ tr_weight (stopRow s) tail := by
    have k := stopRow.eq_1 s
    --> k : stopRow s = right + (2 * (step.w (s / 2) / 524288 % 256) + s % 2)
    rw [(I.1.cell hn fun e => by simp [e, dv] at p0).2.1 (by omega)] at k
    --> k : stopRow s = right + (2 * (f0 - cut + 16 * (g0 - cut)) + s % 2)
    obtain ⟨a, b, c, d, l, m⟩ : stopRow s / 512 = right / 512 ∧ (cut + stopRow s / 2 % 16 = f0 ∧ cut + stopRow s / 32 % 16 = g0) ∧
      0 < cut ∧ right / 512 % 2 = 1 ∧ stopRow s / 2 % 16 ≤ cut + 1 ∧ stopRow s % 2 = s % 2 := by clear * - k c r0 hv; have := right_root.1; /-> this : right % 1024 = 512 -/ omega
    have w := weight_ge N' ht.1 tp_seed.bk p0 ⟨c, b.1.symm, b.2.symm⟩ (by simpa [a, d, m] using I.2)
    --> w : ↑(tr_unit (stopRow s / 512 % 2) (tr_t (stopRow s / 512)) e.toNat (stopRow s / 2 % 16)) * dv e (bk xb v (seed 0) f0) (bk xb v (seed 0) g0) ≤ ↑(tr_weight (stopRow s) tail)
    grw [a, d, right_root.2.1, ← unit _ _ one_lt_two l, scale_eq.2 l, b.1] at w
    --> w : 2 ^ 36 * 16 ^ e.toNat * pot f0 / 14 ^ cut * … ≤ ↑(tr_weight (stopRow s) tail)
    exact ⟨a, b, w⟩
  have := pot_pos f0; have := pot_pos f; have := h.pos.1
  --> this✝¹ : 0 < pot f0;  this✝ : 0 < pot f;  this : 0 < a
  have : 0 < gain := by rw [gain]; /-> ⊢ 0 < 1152921504606846976 * ∏ j ∈ range (Args.n + 1 - cut - cut), 0.5 * ↑(tr_kappa Args.boost j + 1) -/ positivity
  have : 0 < Z := by rw [Z]; /-> ⊢ 0 < cum lives / 4194304 + 1 -/ positivity
  have PR {s} (I) := pick_prob ((@Stop s I).1 ▸ right_root.2.2.2) ((Stop I).1 ▸ ht)
  --> PR : ∀ {s : ℕ}, Inv e (bk xb v (seed 0)) f0 g0 s → tr_weight (stopRow s) tail ≤ tr_row (stopRow s) % 137438953472 ∧ ∀ (j : ℕ), PG (fun x => pick (stopRow s) j x = tail) (↑(tr_weight (stopRow s) tail) / ↑(tr_row (stopRow s) % 137438953472))
  have mr (s I) := (Nat.cast_pos.1 ((@Stop s I).2.2.trans_lt' (by positivity))).trans_le (PR I).1
  --> mr : ∀ (s : ℕ), Inv e (bk xb v (seed 0)) f0 g0 s → 0 < tr_row (stopRow s) % 137438953472
  have PL := pick_prob (q1 ▸ left_root.2.2) (q1 ▸ hl)
  --> PL : tr_weight row leaf ≤ tr_row row % 137438953472 ∧ ∀ (j : ℕ), PG (fun x => pick row j x = leaf) (↑(tr_weight row leaf) / ↑(tr_row row % 137438953472))
  have ml := (Nat.cast_pos.1 (wl.trans_lt' (by positivity))).trans_le PL.1
  --> ml : 0 < tr_row row % 137438953472
  obtain ⟨S, W, T, S0, I, W0⟩ := R.trail hn hv I mr
  --> S : ℕ → ℕ;  W : ℕ → ℝ;  T : Trail ms S W;  S0 : S 0 = 2 * entry row + row % 2
  --> I : Inv e (bk xb v (seed 0)) f0 g0 (S ms.length)
  --> W0 : W 0 = pot f / pot f0 / 14 ^ ms.length * ↑(tr_row (stopRow (S ms.length)) % 137438953472) / 128
  have v0 := (T.pos 0).2.2.1
  --> v0 : 0 < vs (S 0)
  have P := T.prob S0 (by have := ok.tr_grid.1; clear * - this hn c r x hv; /-> this : tr_N ≤ 241  ⊢ ms.length ≤ min 500 (2 * Args.n + 3 - 2 * cut) -/ omega)
  --> P : PG (fun d => moves (block row d) = ms ∧ «end» (block row d) % 262144 = S ms.length) (W 0 / ↑(vs (S 0)))
  simp only [S0, W0, vs, E] at v0 P
  --> v0 : 0 < val (entry row) (row % 2)
  --> P : PG … (pot f / pot f0 / 14 ^ ms.length * ↑(tr_row (stopRow (S ms.length)) % 137438953472) / 128 / ↑(val (entry row) (row % 2)))
  specialize mr _ I
  --> mr : 0 < tr_row (stopRow (S ms.length)) % 137438953472
  have G (blk : ℕ → ℕ) (H : Truth.moves blk = ms ∧ walk.end blk % 262144 = S ms.length) : walk.stop blk = stopRow (S ms.length) := by
    rw [← H.2, stopRow, walk.stop, step.w, Nat.mod_mul_right_div_self _ 2 131072]; /-> ⊢ right + (2 * (tr_cell (start + «end» blk / 2 % 131072) / 524288 % 256) + «end» blk % 2) = right + (2 * (tr_cell (start + «end» blk / 2 % 131072) / 524288 % 256) + «end» blk % 262144 % 2) -/ simp
  have Q := ((row_prob q1).and (PL.2 101) (by positivity) (by unfold Row sample.k pick; indep)).and ((PR I).2 0) (by positivity)
    (by unfold Row sample.k pick; /-> ⊢ Indep (fun d => (search (randint d 100 (4194304 * Z)) < lives ∧ tr_live (left + search (randint d 100 (4194304 * Z))) / 137438953472 = row) ∧ tr_pick (randint d 101 (tr_row row % 137438953472)) (tr_row row / 137438953472) = leaf) fun x => tr_pick (randint x 0 (tr_row (stopRow (S ms.length)) % 137438953472)) (tr_row (stopRow (S ms.length)) / 137438953472) = tail -/ indep)
  --> Q : PG (fun d => ((sample.k d < lives ∧ Row d = row) ∧ pick row 101 d = leaf) ∧ pick (stopRow (S ms.length)) 0 d = tail) (↑(tr_row row % 137438953472) * (↑(lam (side row)) * ↑(val (entry row) (row % 2)) / 2 ^ 17) / ↑(4194304 * Z) * (↑(tr_weight row leaf) / ↑(tr_row row % 137438953472)) * (↑(tr_weight (stopRow (S ms.length)) tail) / ↑(tr_row (stopRow (S ms.length)) % 137438953472)))
  replace Q (blk H) := EG.mul Q (worth_ge R hv h N N' hf hl.1 ht.1 he (And.left H) (G blk H ▸ (Stop I).2.1)) (by simp) (by simp) (by positivity)
    (by unfold Row sample.k pick worth; clear * -; /-> blk : ℕ → ℕ  ⊢ (long) -/ indep)
  --> Q : ∀ (blk : ℕ → ℕ), moves blk = ms ∧ «end» blk % 262144 = S ms.length → EG (fun d => ind (… d) * ↑(worth row leaf d blk tail)) (… * … * (4194304 * (ρ * a)))
  generalize eq : _ * (4194304 * (ρ * a)) = q at Q
  --> q : ℝ
  --> eq : ↑(tr_row row % 137438953472) * (↑(lam (side row)) * ↑(val (entry row) (row % 2)) / 2 ^ 17) / ↑(4194304 * Z) * (↑(tr_weight row leaf) / ↑(tr_row row % 137438953472)) * (↑(tr_weight (stopRow (S ms.length)) tail) / ↑(tr_row (stopRow (S ms.length)) % 137438953472)) * (4194304 * (ρ * a)) = q
  --> Q : ∀ (blk : ℕ → ℕ), … → EG … q
  refine (EG.bind (f := fun d => block row (part d 0)) (g := fun blk d => if Truth.moves blk = ms ∧ walk.end blk % 262144 = S ms.length then
    ind (((sample.k d < lives ∧ Row d = row) ∧ pick row 101 d = leaf) ∧ pick (stopRow (S ms.length)) 0 d = tail) * worth row leaf d blk tail else 0)
    (fun blk => q * ind (Truth.moves blk = ms ∧ walk.end blk % 262144 = S ms.length)) (EG.const_mul (P.part 0) (by rw [← eq]; have := h.pos.1; clear * - this ρ0; /-> this : 0 < a  ⊢ 0 ≤ ↑(tr_row row % 137438953472) * (↑(lam (side row)) * ↑(val (entry row) (row % 2)) / 2 ^ 17) / ↑(4194304 * Z) * (↑(tr_weight row leaf) / ↑(tr_row row % 137438953472)) * (↑(tr_weight (stopRow (S ms.length)) tail) / ↑(tr_row (stopRow (S ms.length)) % 137438953472)) * (4194304 * (ρ * a)) -/ positivity))
    (fun d => ?_) ((Betting.simple_block _).part 0) (by unfold Row sample.k pick worth; clear * -; indep)).mono (fun d => ?_) ?_
  --> d : Draw
  --> ⊢ EG (fun d_1 => if moves (block row (part d 0)) = ms ∧ «end» (block row (part d 0)) % 262144 = S ms.length then ind (((sample.k d_1 < lives ∧ Row d_1 = row) ∧ pick row 101 d_1 = leaf) ∧ pick (stopRow (S ms.length)) 0 d_1 = tail) * ↑(worth row leaf d_1 (block row (part d 0)) tail) else 0) (q * ind (moves (block row (part d 0)) = ms ∧ «end» (block row (part d 0)) % 262144 = S ms.length))
  · rw [ind_eq]; split; /-> h✝ : moves (block row (part d 0)) = ms ∧ «end» (block row (part d 0)) % 262144 = S ms.length  ⊢ EG (fun d_1 => …) (q * 1) -/ exacts [(Q _ ‹_›).le (by simp), .of_le (by simp)]
  --> d : Draw
  --> ⊢ Then (fun d => block row (part d 0)) (fun blk d => if moves blk = ms ∧ «end» blk % 262144 = S ms.length then ind (((sample.k d < lives ∧ Row d = row) ∧ pick row 101 d = leaf) ∧ pick (stopRow (S ms.length)) 0 d = tail) * ↑(worth row leaf d blk tail) else 0) d ≤ ind (… d) * ↑(sample d)
  · rw [Then, ind_eq, ite_mul, zero_mul, ← ite_and]; split; swap; /-> h✝ : ¬((moves (block row (part d 0)) = ms ∧ «end» (block row (part d 0)) % 262144 = S ms.length) ∧ ((sample.k d < lives ∧ Row d = row) ∧ pick row 101 d = leaf) ∧ pick (stopRow (S ms.length)) 0 d = tail)  ⊢ 0 ≤ ind ((fun d => side (Row d) = e.toNat ∧ low + Row d / 2 % 16 = f ∧ pick (Row d) 101 d = leaf ∧ moves (Blk d) = ms ∧ pick (stop (Blk d)) 0 d = tail) d) * ↑(sample d) -/ · exact mul_nonneg (by simp) (by simp)
    --> h✝ : (moves (block row (part d 0)) = ms ∧ «end» (block row (part d 0)) % 262144 = S ms.length) ∧ ((sample.k d < lives ∧ Row d = row) ∧ pick row 101 d = leaf) ∧ pick (stopRow (S ms.length)) 0 d = tail
    --> ⊢ 1 * ↑(worth row leaf d (block row (part d 0)) tail) ≤ …
    rename_i H; have H' := H.2; rw [Row, pick, pick] at H'
    --> H : (moves (block row (part d 0)) = ms ∧ «end» (block row (part d 0)) % 262144 = S ms.length) ∧ ((sample.k d < lives ∧ Row d = row) ∧ pick row 101 d = leaf) ∧ pick (stopRow (S ms.length)) 0 d = tail
    --> H' : ((sample.k d < lives ∧ tr_live (left + sample.k d) / 137438953472 = row) ∧ tr_pick (randint d 101 (tr_row row % 137438953472)) (tr_row row / 137438953472) = leaf) ∧ tr_pick (randint d 0 (tr_row (stopRow (S ms.length)) % 137438953472)) (tr_row (stopRow (S ms.length)) / 137438953472) = tail
    rw [sample, sample.begin, walk, total]; simp only [Blk, H, H', G _ H.1, he, q3, mr.ne', ↓reduceIte, and_self, ind_true, le_rfl]
  --> ⊢ … * … ≤ q * (pot f / pot f0 / 14 ^ ms.length * ↑(tr_row (stopRow (S ms.length)) % 137438953472) / 128 / ↑(val (entry row) (row % 2)))
  grw [← eq, ← wl, ← (Stop I).2.2, he]; push_cast; simp only [pow_add]; field_simp; /-> ⊢ ↑(lam e.toNat) * 2 ^ 5 * 128 ≤ 16 * ↑(lam e.toNat) * 256 -/ linarith
end

def output (d : Draw) : Word :=
  (lab (cut - 1) (pick (Row d) 101 d)).reverse ++ ((Truth.moves (Blk d)).map sym ++ (lab cut (pick (walk.stop (Blk d)) 0 d)).map tint)

theorem sample_ge (hn : A.n < tr_N) : EG (sample ·) (gain * Base.phi (Env.word xb A.n) / Z) := by
  have len {y} (h : Mi (tbl (2 * A.n + 3) (seed (2 * A.n + 1)) (bk xb y (seed 0))) ≠ 0) := @bk_range xb (2 * A.n + 2) y fun z => by
    --> y : Word;  h : Mi (tbl (2 * Args.n + 3) (seed (2 * Args.n + 1)) (bk xb y (seed 0))) ≠ 0
    --> z : bk xb y (seed 0) (2 * Args.n + 2) = 0  ⊢ False
    simp [Mi, tbl, Env.dot, seed, Env.delta, z] at h
  --> len : ∀ {y : Word}, Mi (tbl (2 * Args.n + 3) (seed (2 * Args.n + 1)) (bk xb y (seed 0))) ≠ 0 → List.length y ≤ 2 * Args.n + 2 ∧ 2 * Args.n + 2 ≤ 2 * List.length y + 1
  rw [mul_div_right_comm, ← (phi_eq_tot xb A.n).tsum_eq, tsum_eq_sum (s := Base.wordsLt (2 * A.n + 3))
    fun y l => by rw [not_not.1 (mt len (by simp at l; omega))]; simp, mul_sum]
  --> ⊢ EG (fun x => ↑(sample x)) (∑ i ∈ Base.wordsLt (2 * Args.n + 3), gain / ↑Z * ((49 / 4) ^ (Args.n + 1) / 16 * (Mi (tbl (2 * Args.n + 3) (seed (2 * Args.n + 1)) (bk xb i (seed 0))) / 14 ^ List.length i)))
  refine EG.mono (Gets.sum (N := sample) (P := fun _ => True) output fun y _ => ?_) (by simp) le_rfl
  --> y : Word;  x✝ : y ∈ Base.wordsLt (2 * Args.n + 3)
  --> ⊢ Gets sample (fun d => True ∧ output d = y) (gain / ↑Z * ((49 / 4) ^ (Args.n + 1) / 16 * (Mi (tbl (2 * Args.n + 3) (seed (2 * Args.n + 1)) (bk xb y (seed 0))) / 14 ^ List.length y)))
  by_cases ne : Mi (tbl (2 * A.n + 3) (seed (2 * A.n + 1)) (bk xb y (seed 0))) = 0; /-> ne : Mi (tbl (2 * Args.n + 3) (seed (2 * Args.n + 1)) (bk xb y (seed 0))) = 0 -/ · exact .zero (by simp [ne])
  --> ne : ¬Mi (tbl (2 * Args.n + 3) (seed (2 * Args.n + 1)) (bk xb y (seed 0))) = 0
  have c := cut_range
  --> c : 0 < cut ∧ cut < 15 ∧ cut ≤ tr_T ∧ 2 * cut ≤ Args.n + 2 ∧ low + 2 * cut = 2 * Args.n + 3
  obtain ⟨u, z, v, rfl, hu, hv⟩ : ∃ u z v : Word, y = u.reverse ++ (z ++ v) ∧ u.length = cut - 1 ∧ v.length = cut :=
    ⟨(y.take (cut - 1)).reverse, _, _, by rw [(y.drop (cut - 1)).take_append_drop (y.length + 1 - 2 * cut)]; simp, by have := len ne; simp; /-> this : List.length y ≤ 2 * Args.n + 2 ∧ 2 * Args.n + 2 ≤ 2 * List.length y + 1  ⊢ cut ≤ List.length y + 1 ∧ List.length y - (cut - 1 + (List.length y + 1 - 2 * cut)) = cut -/ omega⟩
  --> ⊢ Gets sample (fun d => True ∧ output d = List.reverse u ++ (z ++ v)) (gain / ↑Z * ((49 / 4) ^ (Args.n + 1) / 16 * (Mi (tbl (2 * Args.n + 3) (seed (2 * Args.n + 1)) (bk xb (List.reverse u ++ (z ++ v)) (seed 0))) / 14 ^ (List.reverse u ++ (z ++ v)).length)))
  rw [show bk xb (_ ++ _) _ = bk xb u.reverse (bk xb z (bk xb v (seed 0))) by simp only [bk, List.foldr_append], tbl_append] at ne ⊢
  --> ne : ¬Mi (tbl (2 * Args.n + 3) (fw xb Args.n u) (bk xb z (bk xb v (seed 0)))) = 0
  --> ⊢ Gets sample … (gain / ↑Z * ((49 / 4) ^ (Args.n + 1) / 16 * (Mi (tbl (2 * Args.n + 3) (fw xb Args.n u) (bk xb z (bk xb v (seed 0)))) / …)))
  obtain ⟨leaf, hl, lu, N⟩ := left_leaf hu fun h => ne h.mi_eq.2
  --> leaf : ℕ;  hl : IsLeaf (2 * pre cut) leaf;  lu : lab (cut - 1) leaf = u
  --> N : Node leaf low (fw xb Args.n u)
  obtain ⟨tail, ht, lv, N'⟩ := right_leaf hv fun ⟨q, h⟩ => ne (Flat.mi_eq ⟨q, by
    --> x✝ : Flat (bk xb v (seed 0));  q : ℝ
    --> h : ∀ (r : ℕ), (1 - q) * bk xb v (seed 0) r false = q * bk xb v (seed 0) r true
    --> ⊢ ∀ (r : ℕ), (1 - q) * bk xb z (bk xb v (seed 0)) r false = q * bk xb z (bk xb v (seed 0)) r true
    clear * - h; rw [bk]; induction z; exacts [h, by simp [stp, Env.step, mul_add, *]]⟩).1
  --> tail : ℕ;  ht : IsLeaf (right / 512) tail;  lv : List.map tint (lab cut tail) = v
  --> N' : Node tail cut (bk xb v (seed 0))
  obtain ⟨t, a, h⟩ := exists_cut tp_seed.bk.bk tp_fw (fun r n => by have := fw_range n; omega) ne tilt_lt
  --> t : Bool → ℕ;  a : ℝ;  h : Cut tilt (2 * Args.n + 3) (fw xb Args.n u) (bk xb z (bk xb v (seed 0))) t a
  generalize E : bk xb z _ = B at h
  --> B : ℕ → Cnt;  E : bk xb z (bk xb v (seed 0)) = B
  --> h : Cut tilt (2 * Args.n + 3) (fw xb Args.n u) B t a
  --> ⊢ Gets sample … (gain / ↑Z * ((49 / 4) ^ (Args.n + 1) / 16 * (Mi (tbl (2 * Args.n + 3) (fw xb Args.n u) B) / …)))
  have : den tilt (tbl (2 * A.n + 3) (fw xb A.n u) B) (fw xb A.n u) B t =
      ∑ e, ∑ f ∈ range (2 * A.n + 3), lam e.toNat / 256 * (dv e (fw xb A.n u f) (fw xb A.n u (t e)) * dv e (B f) (B (t e))) := by
    have k (m F e u v) : corner e (tbl m F B) u v = ∑ f ∈ range m, dv e (F f) u * dv e (B f) v := by
      simp only [corner, dv, tbl, Env.dot, mul_comm (F ..), Env.dev_sum]; /-> ⊢ Env.dev (∑ i ∈ range m, B i e * Env.dev (F i e) (F i !e) (u e) (u !e)) (∑ i ∈ range m, (B i !e) * Env.dev (F i e) (F i !e) (u e) (u !e)) (v e) (v !e) = ∑ f ∈ range m, Env.dev (F f e) (F f !e) (u e) (u !e) * Env.dev (B f e) (B f !e) (v e) (v !e) -/ simp only [mul_comm (B ..), Env.dev_sum]
    simp [den, k, mul_sum, lam, add_comm (G := ℝ)]
  simp only [← h.eq, this, mul_sum, sum_div]
  --> ⊢ Gets sample … (∑ x, ∑ i ∈ range (2 * Args.n + 3), gain / ↑Z * ((49 / 4) ^ (Args.n + 1) / 16 * (a * (↑(lam x.toNat) / 256 * (dv x (fw xb Args.n u i) (fw xb Args.n u (t x)) * dv x (B i) (B (t x)))) / …)))
  refine .sum (fun d => side (Row d) = 1) fun e _ => .sum (low + Row · / 2 % 16) fun f _ => ?_
  --> e : Bool;  x✝¹ : e ∈ univ;  f : ℕ;  x✝ : f ∈ range (2 * Args.n + 3)
  --> ⊢ Gets sample (fun d => ((True ∧ …) ∧ decide (side (Row d) = 1) = e) ∧ low + Row d / 2 % 16 = f) (gain / ↑Z * ((49 / 4) ^ (Args.n + 1) / 16 * (a * (↑(lam e.toNat) / 256 * (dv e (fw xb Args.n u f) (fw xb Args.n u (t e)) * dv e (B f) (B (t e)))) / …)))
  have : 0 < gain := by rw [gain]; positivity
  have := h.pos.1
  --> this : 0 < a
  by_cases p : 0 < dv e (fw xb A.n u f) (fw xb A.n u (t e)); swap
  --> p : ¬0 < dv e (fw xb Args.n u f) (fw xb Args.n u (t e))
  · refine .zero ?_
    --> ⊢ gain / ↑Z * … ≤ 0
    by_cases! l : fw xb A.n u f = 0 ∨ B f = 0
    --> l : fw xb Args.n u f = 0 ∨ B f = 0
    · rcases l with l | l <;> simp [dv, l]
    --> l : fw xb Args.n u f ≠ 0 ∧ B f ≠ 0
    · simp [le_antisymm (not_lt.1 p) ((tp_fw e).dev_nonneg ((h.ext e).first _ l))]
  --> p : 0 < dv e (fw xb Args.n u f) (fw xb Args.n u (t e))
  subst E
  --> h : Cut tilt (2 * Args.n + 3) (fw xb Args.n u) (bk xb z (bk xb v (seed 0))) t a
  --> this : den tilt (tbl (2 * Args.n + 3) (fw xb Args.n u) (bk xb z (bk xb v (seed 0)))) (fw xb Args.n u) (bk xb z (bk xb v (seed 0))) t = ∑ e, ∑ f ∈ range (2 * Args.n + 3), ↑(lam e.toNat) / 256 * (dv e (fw xb Args.n u f) (fw xb Args.n u (t e)) * dv e (bk xb z (bk xb v (seed 0)) f) (bk xb z (bk xb v (seed 0)) (t e)))
  --> ⊢ Gets sample … (gain / ↑Z * ((49 / 4) ^ (Args.n + 1) / 16 * (a * (↑(lam e.toNat) / 256 * (… * dv e (bk xb z (bk xb v (seed 0)) f) (bk xb z (bk xb v (seed 0)) (t e)))) / …)))
  refine (Gets.flow (x := xb) (e := e) (z := z) (f := f) (g := t e)
    (P := fun d => side (Row d) = e.toNat ∧ low + Row d / 2 % 16 = f ∧ pick (Row d) 101 d = leaf ∧ pick (walk.stop (Blk d)) 0 d = tail)
    (c := gain / Z * ((49 / 4) ^ (A.n + 1) / 16) / 14 ^ (cut - 1 + (z.length + cut)) * a * (lam e.toNat / 256) * dv e (fw xb A.n u f) (fw xb A.n u (t e)))
    (C0 := bk xb v (seed 0)) tp_seed.bk (by positivity) (Truth.moves <| Blk ·) fun ms f0 g0 ρ E R => ?_).mono
    (by simp +contextual [output, lu, lv]) (by simp [hu, hv]; apply le_of_eq; /-> ⊢ gain / ↑Z * ((49 / 4) ^ (Args.n + 1) / 16 * (… / 14 ^ (cut - 1 + (List.length z + cut)))) = gain / ↑Z * ((49 / 4) ^ (Args.n + 1) / 16) / 14 ^ (cut - 1 + (List.length z + cut)) * a * (↑(lam e.toNat) / 256) * dv e (fw xb Args.n u f) (fw xb Args.n u (t e)) * dv e (bk xb z (bk xb v (seed 0)) f) (bk xb z (bk xb v (seed 0)) (t e)) -/ ring)
  --> ms : List ℕ;  f0 g0 : ℕ;  ρ : ℝ;  E : List.map sym ms = z
  --> R : Route xb e (bk xb v (seed 0)) f0 g0 ms (bk xb z (bk xb v (seed 0))) f (t e) ρ
  --> ⊢ Gets sample (fun d => (side (Row d) = e.toNat ∧ low + Row d / 2 % 16 = f ∧ pick (Row d) 101 d = leaf ∧ pick (stop (Blk d)) 0 d = tail) ∧ moves (Blk d) = ms) (gain / ↑Z * ((49 / 4) ^ (Args.n + 1) / 16) / 14 ^ (cut - 1 + (List.length z + cut)) * a * (↑(lam e.toNat) / 256) * … * ρ * dv e (bk xb v (seed 0) f0) (bk xb v (seed 0) g0))
  exact (route_gets R hv h N N' hn hl ht tp_fw (fun r n => by have := fw_range n; omega) p).mono (by simp +contextual) (by simp [← E])

end
end Truth
end

section -- Up.Bound
/-! R1, R2 and R3 share one confidence interval. -/

namespace Up
open Base Numerics Chance Prob Lin Search

theorem spare {r z d t} (h : 20.725 ≤ up_spare r d t z) (F : ℕ → ℝ) (e : z = ∑ i ∈ .range t, F i)
    (f : ∀ i, letI k := if i = 0 then 1 else up_thin; F i = r / k - up_charge k (part d i)) : ∃ t ≤ 30, 20.725 ≤ ∑ i ∈ .range t, F i := by
  rw [up_spare, ← f] at h; split_ifs at h with l
  --> l : t < 30;  h✝ : z < 20.725;  h : 20.725 ≤ up_spare r d (t + 1) (z + F t)
  exacts [spare h F (by rw [Finset.sum_range_succ, e]) f, ⟨t, l.le, e ▸ h⟩, by norm_num at h]
termination_by 30 - t

theorem half {k : ℕ} (h : 0 < k) : 1 ≤ (k / 2 ^ up_half k : ℝ) := by
  rw [one_le_div (by simp)]; norm_cast
  --> ⊢ 2 ^ up_half k ≤ k
  have := up_half.eq_1 k
  --> this : up_half k = min (k / 2) 2
  obtain e | e | e : up_half k = 0 ∨ up_half k = 1 ∨ up_half k = 2 := by omega
  all_goals rw [e]; omega

variable [ok : Up.Sum.Ok]

theorem capacity_le {b : ℝ} (pass : (1 : ℝ) / 10 ^ 9 < law.real
    {d | 20.725 ≤ up_spare ((up_room b - up_fixed) / r2_tau) d 0 0 ∧ True}) :
    capacity ≤ b * Real.log 2 := by
  obtain ⟨t0, t1, ex, ey, k0⟩ := ok.up_units
  --> t0 : 0 < r2_tau;  t1 : r2_tau ≤ 1e-4;  ex : sx_tau = r2_tau;  ey : sy_tau = r2_tau;  k0 : 0 < up_thin
  obtain ⟨knee, r2⟩ := Rain.Jobs.hits k0
  --> knee : Word → ℝ
  --> r2 : ∀ (i : ℕ), Est (Master.charge (fun w => phi w - allow w) knee / ↑(if i = 0 then 1 else up_thin)) (r2_run (if i = 0 then 1 else up_thin))
  obtain ⟨Y, Y0, r3, py⟩ := Bell.pays
  --> Y : ℝ;  Y0 : 0 ≤ Y;  r3 : ∀ (m : ℕ), Est (Y / (2 ^ m * sy_tau)) (sy_run m)
  --> py : Y ≤ 0.5 → Master.PaysY Bell.payment be_share (Y + be_fixed)
  obtain ⟨l1, l2, l3⟩ := (le_min_iff.1 (le_refl (up_room b))).imp_right le_min_iff.1
  --> l1 : up_room b ≤ b * Real.log 2 - up_base - 1e-13
  --> l2 : up_room b ≤ (be_sh - (r2_shares + sx_share) - be_share) * ms_D0 + 7 / 8 * be_fixed
  --> l3 : up_room b ≤ up_fixed + 500 * r2_tau
  have r : (up_room b - up_fixed) / r2_tau ≤ 500 := by rw [div_le_iff₀ t0]; /-> ⊢ up_room b - up_fixed ≤ 500 * r2_tau -/ linarith only [l3]
  have f {X} h := Est.sequel (X := X) (k := fun i => if i = 0 then 1 else up_thin) (C := fun i => up_charge (if i = 0 then 1 else up_thin)) h r pass
    fun d h => spare h.1 _ (Finset.sum_range_zero _).symm fun _ => rfl
  --> f : ∀ {X : ℝ}, (∀ (i : ℕ), Est (X / ↑(if i = 0 then 1 else up_thin)) (up_charge (if i = 0 then 1 else up_thin))) → X ≤ (up_room b - up_fixed) / r2_tau
  rw [funext₂ up_charge.eq_def, funext₂ up_weigh.eq_def] at f
  --> f : ∀ {X : ℝ}, (∀ (i : ℕ), Est … ((fun a b => (fun a b => a / if a < 999 then b else 1) (sx_run (up_half a) (part b 0) + sy_run (up_half a) (part b 1)) (↑a / 2 ^ up_half a) + r2_run a (part b 2)) (if i = 0 then 1 else up_thin))) → X ≤ (up_room b - up_fixed) / r2_tau
  have g {X Z} (h : ∀ m, Est (X / 2 ^ m) fun d => sx_run m (part d 0) + sy_run m (part d 1)) (z : ∀ i, letI k := if i = 0 then 1 else up_thin; Est (Z / k) (r2_run k)) :=
    @f (X + Z) fun i => (((h _).thin (half (by split; exacts [one_pos, k0]))).add ((z i).part 2)).le (by rw [div_div_div_cancel_right₀ (by simp), add_div])
  --> g : ∀ {X Z : ℝ}, (∀ (m : ℕ), Est (X / 2 ^ m) fun d => sx_run m (part d 0) + sy_run m (part d 1)) → (∀ (i : ℕ), Est (Z / ↑(if i = 0 then 1 else up_thin)) (r2_run (if i = 0 then 1 else up_thin))) → X + Z ≤ (up_room b - up_fixed) / r2_tau
  replace r3 (m) := (div_mul_eq_div_div_swap Y _ _ ▸ r3 m).part 1
  --> r3 : ∀ (m : ℕ), Est (Y / sy_tau / 2 ^ m) fun d => sy_run m (part d 1)
  have k := g (fun m => (((div_mul_eq_div_div_swap R1.total _ _ ▸ R1.est m).part 0).add (r3 m)).le (add_div ..).le) r2
  --> k : R1.total / sx_tau + Y / sy_tau + Master.charge (fun w => phi w - allow w) knee ≤ (up_room b - up_fixed) / r2_tau
  have px := Master.ramps_pay knee allow_nonneg R1.pays
  --> px : Master.PaysX (fun w => Master.phiLt w - Master.lift model w) (r2_shares + sx_share) (r2_tau * Master.charge (fun w => phi w - allow w) knee + (R1.total + sx_fixed))
  have y := (g (Z := 0) (fun m => (r3 m).mono (fun d => le_add_of_nonneg_left ((R1.est m).1 _)) le_rfl) fun i => .of_le (r2 i).1 fun d => (zero_div _).trans_le ((r2 i).1 d)).trans r
  --> y : Y / sy_tau + 0 ≤ 500
  rw [add_zero, ey, div_le_iff₀ t0] at y
  --> y : Y ≤ 500 * r2_tau
  clear f g pass r2 r3
  generalize Master.charge _ _ = X at *
  --> X : ℝ;  k : R1.total / sx_tau + Y / sy_tau + X ≤ (up_room b - up_fixed) / r2_tau
  --> px : Master.PaysX … (r2_shares + sx_share) (r2_tau * X + (R1.total + sx_fixed))
  replace k : R1.total + Y + r2_tau * X ≤ up_room b - up_fixed := by
    rw [ex, ey, le_div_iff₀ t0, add_mul, ← add_div, div_mul_cancel₀ _ t0.ne'] at k
    --> k : R1.total + Y + X * r2_tau ≤ up_room b - up_fixed
    linarith only [k]
  rw [up_fixed] at k l3
  --> l3 : up_room b ≤ sx_fixed + be_fixed + 500 * r2_tau
  --> k : R1.total + Y + r2_tau * X ≤ up_room b - (sx_fixed + be_fixed)
  have m := Master.master Rain.phiL2 Bell.tame_model Bell.potential_tame (fun _ _ => ⟨_, rfl⟩) ok.be_consts.1 ok.be_consts.2.1 Bell.bellman px
    (py (by linarith only [y, t1])) (by rw [show Master.ms.D0 = ms_D0 from rfl]; /-> ⊢ r2_tau * X + (R1.total + sx_fixed) + (Y + be_fixed) / 8 ≤ (be_sh - (r2_shares + sx_share) - be_share) * ms_D0 -/ linarith only [k, l2, Y0])
  --> m : capacity ≤ 9 / 8 * be_c - model [] / 8 - HZ + (r2_tau * X + (R1.total + sx_fixed)) + (Y + be_fixed) + 1e-13
  have e : up_base = 9 / 8 * be_c - model [] / 8 - HZ := rfl
  linarith only [m, e, k, l1]

end Up
end

section -- Up.Main
theorem main : Facts → Upper (0.601794791030) :=
  fun h => have := h.ok; Base.upper_iff.2 (Up.capacity_le h.chance)
end
```
